# Néel order of an easy-axis quantum antiferromagnet: bounds proved in Lean

## Problem

Spins 1/2 (S = Pauli matrices / 2) on an L by L torus, with L even, have the Hamiltonian

H = Σ over neighbouring pairs {x, y} of [ Sz(x) Sz(y) + (13/20) (Sx(x) Sx(y) + Sy(x) Sy(y)) ].

The staggered magnetisation is m = (1/L²) Σ over sites (i, j) of (−1)^(i+j) Sz(i, j). The number is the expectation of m² in the ground state, as L goes to infinity.

## Result

The exact value is between 0.201457933242 and 0.201458345300. The gap is 0.0002% of its size. This result is probabilistic: some of the numerical facts use random numbers, and the proof shows that the chance of a false bound passing is at most 10⁻⁹.

## The claim in Lean 4

```lean
import Mathlib

namespace Problem

noncomputable section

abbrev Site (L : ℕ) := ZMod L × ZMod L

/-- A state gives an amplitude to each set of up spins. The Hamiltonian is real, so real amplitudes
suffice. -/
abbrev State (L : ℕ) := Finset (Site L) → ℝ

variable (L : ℕ) [NeZero L]

/-- The expectation of `Sz(x) Sz(y) + (13/20) (Sx(x) Sx(y) + Sy(x) Sy(y))`, for `x ≠ y`. -/
def bond (ψ : State L) (x y : Site L) : ℝ :=
  ∑ S, ψ S * if (x ∈ S ↔ y ∈ S) then ψ S / 4 else 13 / 40 * ψ (symmDiff S {x, y}) - ψ S / 4

def energy (ψ : State L) : ℝ :=
  ∑ x : Site L, (bond L ψ x (x + (1, 0)) + bond L ψ x (x + (0, 1)))

def groundStates : Set (State L) :=
  {ψ | ∑ S, ψ S ^ 2 = 1 ∧ ∀ φ : State L, ∑ S, φ S ^ 2 = 1 → energy L ψ ≤ energy L φ}

def staggered (S : Finset (Site L)) : ℝ :=
  (∑ x : Site L, (-1 : ℝ) ^ (x.1.val + x.2.val) * if x ∈ S then 1 / 2 else -1 / 2) / (L : ℝ) ^ 2

def order : ℝ := sSup ((fun ψ : State L => ∑ S, ψ S ^ 2 * staggered L S ^ 2) '' groundStates L)

end

end Problem

noncomputable def value : ℝ :=
  Filter.limsup (fun n : ℕ => Problem.order (2 * n + 2)) Filter.atTop

def Lower (b : ℝ) : Prop := b ≤ value

def Upper (b : ℝ) : Prop := value ≤ b
```

## Numerical facts for the lower bound

The proof assumes some finite numerical facts, as the proposition `Facts`, with their definitions in the namespace `Numerics`. They were checked in ball arithmetic by a generated program, which isn't shown.

Some assertions are random. `Passes d` says that those hold for a draw `d` of independent uniform numbers, whose law is `Chance.law`. Of them, `Facts` says only that they hold with probability above 10⁻⁹.

## Proof for the lower bound

Comments that start with `-->` or `/->` are Lean's own output: what is new in the first goal and its hypotheses before the next tactic, apart from very long entries. In them, … is a subterm that hasn't changed since that goal or hypothesis was last shown.

```lean
run_cmd Lean.Elab.Command.lintersRef.set #[]
set_option bootstrap.genMatcherCode false
namespace Frag
variable {α : Type} {p q : Prop} {d : Decidable p} {x y : ℕ} {a b u v : α}
noncomputable def If (p : Prop) (a b : α) := @ite α p (Classical.dec p) a b
@[scoped congr high] theorem step (h : p = q) (ha : a = u) (hb : b = v) : ite p a b = @ite α q (Classical.dec q) u v := by subst h ha hb; /-> ⊢ (if p then a else b) = if p then a else b -/ congr
theorem r0 : ite p a b = If p a b := step rfl rfl rfl
theorem r1 : (If p 1 0 = 1) = p := by simp [If]
theorem r2 : (If p (If q x y) 0 = 1) = (p ∧ If q x y = 1) := by by_cases p <;> simp [If, *]
theorem r3 : (If p 1 (If q x y) = 1) = (p ∨ If q x y = 1) := by by_cases p <;> simp [If, *]
end Frag
section
open Numerics Frag
set_option maxRecDepth 9999
set_option maxHeartbeats 2000000
noncomputable def Numerics.«strip_link» («k» : ℕ) («j» : ℕ) («i» : ℕ) («s» : ℕ) («t» : ℕ) («u» : ℕ) («v» : ℕ) («o» : ℕ) : ℝ := (((((Numerics.«fam_id» «s» «t») * (Numerics.«strip_half» «k» «j» («i» + (1 : ℕ)) «u» «v» «o»)) + ((Numerics.«strip_half» «k» «j» «i» «s» «t» «o») * (Numerics.«fam_id» «u» «v»))) - (∑ «a» ∈ Finset.range (3 : ℕ), ((Numerics.«row_J» «a») * (∑ «n» ∈ Finset.range («o» + (1 : ℕ)), ((Numerics.«strip_port» «k» «j» «i» «a» «s» «t» «n») * (Numerics.«strip_port» «k» «j» («i» + (1 : ℕ)) «a» «u» «v» («o» - «n»))))))))
theorem Fstrip_link_eq : Fstrip_link = strip_link := by delta Fstrip_link strip_link; /-> ⊢ (fun k j i s t u v o => fam_id s t * strip_half k j (i + 1) u v o + strip_half k j i s t o * fam_id u v - frag11_sum 0 3 i j k o s t u v) = fun k j i s t u v o => fam_id s t * strip_half k j (i + 1) u v o + strip_half k j i s t o * fam_id u v - ∑ a ∈ Finset.range 3, row_J a * ∑ n ∈ Finset.range (o + 1), strip_port k j i a s t n * strip_port k j (i + 1) a u v (o - n) -/ simp only [frag10_strip_link, frag10_sum, frag11_strip_link, frag11_sum, ↓reduceIte, Nat.reduceLT, Frag.r0, Frag.r1, Frag.r2, Frag.r3]
noncomputable def Numerics.«strip_diff» («k» : ℕ) («g» : ℕ) («a» : ℕ) («b» : ℕ) («s» : ℕ) («t» : ℕ) : ℕ := ((∑ «i» ∈ Finset.range («k» + (2 : ℕ)), (if (((Numerics.«strip_site» «k» «i») ≠ «g») ∨ ((«i» = «a») ∨ ((«i» = «b») ∨ ((Numerics.«strip_digit» «k» «i» «s») = (Numerics.«strip_digit» «k» «i» «t»))))) then (0 : ℕ) else (1 : ℕ))))
theorem Fstrip_diff_eq : Fstrip_diff = strip_diff := by delta Fstrip_diff strip_diff; /-> ⊢ (fun k g a b s t => frag12_sum 0 (k + 2) a b g k s t) = fun k g a b s t => ∑ i ∈ Finset.range (k + 2), if strip_site k i ≠ g ∨ i = a ∨ i = b ∨ strip_digit k i s = strip_digit k i t then 0 else 1 -/ simp only [frag12_strip_diff, frag12_sum, ↓reduceIte, Nat.reduceLT, Frag.r0, Frag.r1, Frag.r2, Frag.r3]
noncomputable def Numerics.«strip_par» («k» : ℕ) («g» : ℕ) («s» : ℕ) : ℝ := ((∏ «i» ∈ Finset.range («k» + (2 : ℕ)), (if ((Numerics.«strip_site» «k» «i») = «g») then (Numerics.«row_par» (Numerics.«strip_kind» «k» «i») (Numerics.«strip_digit» «k» «i» «s»)) else (1 : ℝ))))
theorem Fstrip_par_eq : Fstrip_par = strip_par := by delta Fstrip_par strip_par; /-> ⊢ (fun k g s => frag25_prod 0 (k + 2) g k s) = fun k g s => ∏ i ∈ Finset.range (k + 2), if strip_site k i = g then row_par (strip_kind k i) (strip_digit k i s) else 1 -/ simp only [frag25_prod, frag25_strip_par, ↓reduceIte, Nat.reduceLT, Frag.r0, Frag.r1, Frag.r2, Frag.r3]
noncomputable def Numerics.«strip_rowblk» («k» : ℕ) («j» : ℕ) («g» : ℕ) («i» : ℕ) («c» : ℕ) («d» : ℕ) («s» : ℕ) («t» : ℕ) («o» : ℕ) : ℝ := ((if ((Numerics.«strip_diff» «k» «g» «i» «i» «s» «t») = (0 : ℕ)) then (if ((Numerics.«strip_site» «k» «i») = «g») then (Numerics.«strip_pow» «k» «j» «i» «o» (Numerics.«row_W» (Numerics.«strip_kind» «k» «i») «c» «d» (Numerics.«strip_digit» «k» «i» «s») (Numerics.«strip_digit» «k» «i» «t») «o»)) else (Numerics.«strip_pass» «c» «d» «o»)) else (0 : ℝ)))
theorem Fstrip_rowblk_eq : Fstrip_rowblk = strip_rowblk := by delta Fstrip_rowblk strip_rowblk; /-> ⊢ (fun k j g i c d s t o => if Fstrip_diff k g i i s t = 0 then if strip_site k i = g then strip_pow k j i o (row_W (strip_kind k i) c d (strip_digit k i s) (strip_digit k i t) o) else strip_pass c d o else 0) = fun k j g i c d s t o => if strip_diff k g i i s t = 0 then if strip_site k i = g then strip_pow k j i o (row_W (strip_kind k i) c d (strip_digit k i s) (strip_digit k i t) o) else strip_pass c d o else 0 -/ simp only [Fstrip_diff_eq, ↓reduceIte, Nat.reduceLT, Frag.r0, Frag.r1, Frag.r2, Frag.r3]
noncomputable def Numerics.«strip_linkblk» («k» : ℕ) («j» : ℕ) («g» : ℕ) («i» : ℕ) («c» : ℕ) («d» : ℕ) («s» : ℕ) («t» : ℕ) («o» : ℕ) : ℝ := ((if ((Numerics.«strip_diff» «k» «g» «i» («i» + (1 : ℕ)) «s» «t») = (0 : ℕ)) then (if ((Numerics.«strip_site» «k» «i») = «g») then (if ((Numerics.«strip_site» … (the rest restates the numerics in Lean)
theorem Fstrip_linkblk_eq : Fstrip_linkblk = strip_linkblk := by delta Fstrip_linkblk strip_linkblk; simp only [Fstrip_diff_eq, Fstrip_link_eq, ↓reduceIte, Nat.reduceLT, Frag.r0, Frag.r1, Frag.r2, Frag.r3]
noncomputable def Numerics.«strip_block» («k» : ℕ) («j» : ℕ) («g» : ℕ) («b» : ℕ) («c» : ℕ) («d» : ℕ) («s» : ℕ) («t» : ℕ) («o» : ℕ) : ℝ := ((if ((max «s» «t») < (Numerics.«strip_d» «k» «g»)) then (if («b» < («k» + (2 : ℕ))) then (Numerics.«strip_rowblk» «k» «j» «g» «b» «c» «d» «s» «t» «o») else (Numerics.«strip_linkblk» «k» «j» «g» («b» - («k» + (2 : ℕ))) «c» «d» «s» «t» «o»)) else (0 : ℝ)))
theorem Fstrip_block_eq : Fstrip_block = strip_block := by delta Fstrip_block strip_block; /-> ⊢ (fun k j g b c d s t o => if max s t < strip_d k g then if b < k + 2 then Fstrip_rowblk k j g b c d s t o else Fstrip_linkblk k j g (b - (k + 2)) c d s t o else 0) = fun k j g b c d s t o => if max s t < strip_d k g then if b < k + 2 then strip_rowblk k j g b c d s t o else strip_linkblk k j g (b - (k + 2)) c d s t o else 0 -/ simp only [Fstrip_linkblk_eq, Fstrip_rowblk_eq, ↓reduceIte, Nat.reduceLT, Frag.r0, Frag.r1, Frag.r2, Frag.r3]
noncomputable def Numerics.«strip_h» («k» : ℕ) («j» : ℕ) («g» : ℕ) («s» : ℕ) («t» : ℕ) («o» : ℕ) : ℝ := ((∑ «b» ∈ Finset.range ((«k» + (2 : ℕ)) + («k» + (1 : ℕ))), (Numerics.«strip_block» «k» «j» «g» «b» (0 : ℕ) (0 : ℕ) «s» «t» «o»)))
theorem Fstrip_h_eq : Fstrip_h = strip_h := by delta Fstrip_h strip_h; /-> ⊢ (fun k j g s t o => frag26_sum 0 (k + 2 + (k + 1)) 0 0 g j k o s t) = fun k j g s t o => ∑ b ∈ Finset.range (k + 2 + (k + 1)), strip_block k j g b 0 0 s t o -/ simp only [Fstrip_block_eq, frag26_strip_h, frag26_sum, ↓reduceIte, Nat.reduceLT, Frag.r0, Frag.r1, Frag.r2, Frag.r3]
noncomputable def Numerics.«strip_p» («k» : ℕ) («j» : ℕ) («g» : ℕ) («c» : ℕ) («s» : ℕ) («t» : ℕ) («o» : ℕ) : ℝ := ((Numerics.«strip_block» «k» «j» «g» (Numerics.«strip_blk» «k» «c») (0 : ℕ) ((Numerics.«strip_idx» «k» «c») + (1 : ℕ)) «s» «t» «o»))
theorem Fstrip_p_eq : Fstrip_p = strip_p := by delta Fstrip_p strip_p; /-> ⊢ (fun k j g c s t o => Fstrip_block k j g (strip_blk k c) 0 (strip_idx k c + 1) s t o) = fun k j g c s t o => strip_block k j g (strip_blk k c) 0 (strip_idx k c + 1) s t o -/ simp only [Fstrip_block_eq, ↓reduceIte, Nat.reduceLT, Frag.r0, Frag.r1, Frag.r2, Frag.r3]
noncomputable def Numerics.«strip_q» («k» : ℕ) («j» : ℕ) («g» : ℕ) («c» : ℕ) («s» : ℕ) («t» : ℕ) («o» : ℕ) : ℝ := ((Numerics.«strip_block» «k» «j» «g» (Numerics.«strip_blk» «k» «c») ((Numerics.«strip_idx» «k» «c») + (1 : ℕ)) (0 : ℕ) «s» «t» «o»))
theorem Fstrip_q_eq : Fstrip_q = strip_q := by delta Fstrip_q strip_q; /-> ⊢ (fun k j g c s t o => Fstrip_block k j g (strip_blk k c) (strip_idx k c + 1) 0 s t o) = fun k j g c s t o => strip_block k j g (strip_blk k c) (strip_idx k c + 1) 0 s t o -/ simp only [Fstrip_block_eq, ↓reduceIte, Nat.reduceLT, Frag.r0, Frag.r1, Frag.r2, Frag.r3]
noncomputable def Numerics.«strip_y» («k» : ℕ) («j» : ℕ) («g» : ℕ) («c» : ℕ) («d» : ℕ) («s» : ℕ) («t» : ℕ) («o» : ℕ) : ℝ := ((if ((Numerics.«strip_blk» «k» «c») = (Numerics.«strip_blk» «k» «d»)) then (Numerics.«strip_block» «k» «j» «g» (Numerics.«strip_blk» «k» «c») ((Numerics.«strip_idx» «k» «c») + (1 : ℕ)) ((Numerics.«strip_idx» «k» «d») + (1 : ℕ)) «s» «t» «o») else (0 : ℝ)))
theorem Fstrip_y_eq : Fstrip_y = strip_y := by delta Fstrip_y strip_y; /-> ⊢ (fun k j g c d s t o => if strip_blk k c = strip_blk k d then Fstrip_block k j g (strip_blk k c) (strip_idx k c + 1) (strip_idx k d + 1) s t o else 0) = fun k j g c d s t o => if strip_blk k c = strip_blk k d then strip_block k j g (strip_blk k c) (strip_idx k c + 1) (strip_idx k d + 1) s t o else 0 -/ simp only [Fstrip_block_eq, ↓reduceIte, Nat.reduceLT, Frag.r0, Frag.r1, Frag.r2, Frag.r3]
noncomputable def Numerics.«boot_V» («d» : ℕ) («T» : ℕ) («a» : ℕ) («b» : ℕ) («c» : ℕ) : ℝ := ((∑ «j» ∈ Finset.range (64 : ℕ), ((Numerics.«boot_C» «d» «T» «j») * (Numerics.«boot_B» «d» «j» «a» «b» «c»))))
theorem Fboot_V_eq : Fboot_V = boot_V := by delta Fboot_V boot_V; /-> ⊢ (fun d T a b c => frag10_sum 1 64 0 0 0 0 T a b c d) = fun d T a b c => ∑ j ∈ Finset.range 64, boot_C d T j * boot_B d j a b c -/ simp only [frag10_sum, frag31_boot_V, ↓reduceIte, Nat.reduceLT, Frag.r0, Frag.r1, Frag.r2, Frag.r3]
noncomputable def Numerics.«boot_bad» («T» : ℕ) («U» : ℕ) («V» : ℕ) («W» : ℕ) : ℕ := ((∏ «d» ∈ Finset.range (4 : ℕ), (∑ «j» ∈ Finset.range (64 : ℕ), (if (((Numerics.«boot_C» «d» «T» «j») + (Numerics.«boot_C» «d» «U» «j»)) ≤ ((Numerics.«boot_C» «d» «V» «j») + (Numerics.«boot_C» «d» «W» «j»))) then (0 : ℕ) else (1 : ℕ)))))
theorem Fboot_bad_eq : Fboot_bad = boot_bad := by delta Fboot_bad boot_bad; /-> ⊢ (fun T U V W => frag19_prod 2 4 T U V W) = fun T U V W => ∏ d ∈ Finset.range 4, ∑ j ∈ Finset.range 64, if boot_C d T j + boot_C d U j ≤ boot_C d V j + boot_C d W j then 0 else 1 -/ simp only [frag12_sum, frag19_prod, frag37_boot_bad, frag38_boot_bad, ↓reduceIte, Nat.reduceLT, Frag.r0, Frag.r1, Frag.r2, Frag.r3]
noncomputable def Numerics.«boot_grow» («k» : ℕ) («i» : ℕ) («T» : ℕ) («d» : ℕ) («x» : ℕ) («y» : ℕ) : ℕ := (let «n» : ℕ := (Numerics.«boot_n» «d» «T»); let «q» : ℝ := ((Nat.cast (Numerics.«boot_size» «x» «d») : ℝ) / (Nat.cast (Numerics.«boot_size» «y» «d») : ℝ)); let «r» : ℝ := ((Nat.cast … (the rest restates the numerics in Lean)
theorem Fboot_grow_eq : Fboot_grow = boot_grow := by delta Fboot_grow boot_grow; simp only [frag0_all, frag55_boot_grow, frag55_sum, frag56_boot_grow, ↓reduceIte, Nat.reduceLT, Frag.r0, Frag.r1, Frag.r2, Frag.r3]
noncomputable def Numerics.«boot_decay» («k» : ℕ) («i» : ℕ) («T» : ℕ) («x» : ℕ) : ℕ := (let «a» : ℝ := ((Nat.cast (Numerics.«boot_size» «x» (2 : ℕ)) : ℝ)); let «b» : ℝ := ((Nat.cast (Numerics.«boot_size» «i» (2 : ℕ)) : ℝ)); let «A» : ℝ := (∑ «j» ∈ Finset.range (64 : ℕ), ((Numerics.«boot_C» (2 : ℕ) … (the rest restates the numerics in Lean)
theorem Fboot_decay_eq : Fboot_decay = boot_decay := by delta Fboot_decay boot_decay; simp only [frag0_all, frag57_boot_decay, frag57_sum, frag58_boot_decay, frag59_boot_decay, ↓reduceIte, Nat.reduceLT, Frag.r0, Frag.r1, Frag.r2, Frag.r3]
noncomputable def Numerics.«boot_vol» («i» : ℕ) : ℝ := (((4 : ℝ) * (∏ «d» ∈ Finset.range (3 : ℕ), ((Nat.cast (Numerics.«boot_size» «i» «d») : ℝ)))))
theorem Fboot_vol_eq : Fboot_vol = boot_vol := by delta Fboot_vol boot_vol; /-> ⊢ (fun i => 4 * frag25_prod 1 3 0 0 i) = fun i => 4 * ∏ d ∈ Finset.range 3, ↑(boot_size i d) -/ simp only [frag25_prod, frag61_boot_vol, ↓reduceIte, Nat.reduceLT, Frag.r0, Frag.r1, Frag.r2, Frag.r3]
noncomputable def Numerics.«boot_rule» («k» : ℕ) («i» : ℕ) («T» : ℕ) («d» : ℕ) («x» : ℕ) («y» : ℕ) : ℕ := ((if (((«d» < (3 : ℕ)) ∧ ((Numerics.«boot_grow» «k» «i» «T» «d» «x» «y») = (1 : ℕ))) ∨ (((«d» = (3 : ℕ)) ∧ (((Numerics.«boot_has» «k» «i» «x») = (1 : ℕ)) ∧ (((Numerics.«boot_has» «k» «i» «y») = … (the rest restates the numerics in Lean)
theorem Fboot_rule_eq : Fboot_rule = boot_rule := by delta Fboot_rule boot_rule; simp only [Fboot_bad_eq, Fboot_decay_eq, Fboot_grow_eq, Fboot_vol_eq, frag0_all, frag26_sum, frag62_boot_rule, frag63_boot_rule, ↓reduceIte, Nat.reduceLT, Frag.r0, Frag.r1, Frag.r2, Frag.r3]
noncomputable def Numerics.«four_par» («s» : ℕ) : ℕ := (((∑ «x» ∈ Finset.range (4 : ℕ), (∑ «y» ∈ Finset.range (4 : ℕ), ((Numerics.«four_bit» «s» «x» «y») % (2 : ℕ)))) % (2 : ℕ)))
theorem Ffour_par_eq : Ffour_par = four_par := by delta Ffour_par four_par; /-> ⊢ (fun s => frag74_sum 0 4 0 0 0 s % 2) = fun s => (∑ x ∈ Finset.range 4, ∑ y ∈ Finset.range 4, four_bit s x y % 2) % 2 -/ simp only [frag12_sum, frag73_four_par, frag74_four_par, frag74_sum, ↓reduceIte, Nat.reduceLT, Frag.r0, Frag.r1, Frag.r2, Frag.r3]
noncomputable def Numerics.«four_out» («i» : ℕ) («c» : ℕ) : ℕ := (let «r» : ℕ := (Numerics.«four_shuffle» «i»); (if (((Numerics.«four_rep» «c» (20 : ℕ) «r») = «r») ∧ ((Numerics.«four_used» «c» (Numerics.«four_par» «r»)) ≠ (0 : ℕ))) then (Numerics.«four_run» «c» «r» (Numerics.«four_cls» «c» «r») (Numerics.«four_par» «r»)) else (18446744073709551615 : ℕ)))
theorem Ffour_out_eq : Ffour_out = four_out := by delta Ffour_out four_out; /-> ⊢ (fun i c => have r := four_shuffle i; if four_rep c 20 r = r ∧ four_used c (Ffour_par r) ≠ 0 then four_run c r (four_cls c r) (Ffour_par r) else 18446744073709551615) = fun i c => have r := four_shuffle i; if four_rep c 20 r = r ∧ four_used c (four_par r) ≠ 0 then four_run c r (four_cls c r) (four_par r) else 18446744073709551615 -/ simp only [Ffour_par_eq, ↓reduceIte, Nat.reduceLT, Frag.r0, Frag.r1, Frag.r2, Frag.r3]
noncomputable def Numerics.«four_total» («c» : ℕ) («p» : ℕ) («e» : ℕ) : ℕ := ((∑ «r» ∈ Finset.range (65536 : ℕ), (if ((Numerics.«four_par» «r») = «p») then ((Numerics.«four_part» (Numerics.«four_out» (Numerics.«four_shuffle» (Numerics.«four_rep» «c» (20 : ℕ) «r»)) «c») «e») + (1 : ℕ)) else (0 : ℕ))))
theorem Ffour_total_eq : Ffour_total = four_total := by delta Ffour_total four_total; /-> ⊢ (fun c p e => frag96_sum 0 65536 c e p) = fun c p e => ∑ r ∈ Finset.range 65536, if four_par r = p then four_part (four_out (four_shuffle (four_rep c 20 r)) c) e + 1 else 0 -/ simp only [Ffour_out_eq, Ffour_par_eq, frag96_four_total, frag96_sum, ↓reduceIte, Nat.reduceLT, Frag.r0, Frag.r1, Frag.r2, Frag.r3]
noncomputable def Numerics.«four_trace» («c» : ℕ) («p» : ℕ) («e» : ℕ) : ℝ := ((((Nat.cast ((Numerics.«four_unit» «c» «p») + (1 : ℕ)) : ℝ) / (4 : ℝ)) * (Nat.cast (Numerics.«four_total» «c» «p» «e») : ℝ)))
theorem Ffour_trace_eq : Ffour_trace = four_trace := by delta Ffour_trace four_trace; /-> ⊢ (fun c p e => ↑(four_unit c p + 1) / 4 * ↑(Ffour_total c p e)) = fun c p e => ↑(four_unit c p + 1) / 4 * ↑(four_total c p e) -/ simp only [Ffour_total_eq, ↓reduceIte, Nat.reduceLT, Frag.r0, Frag.r1, Frag.r2, Frag.r3]
noncomputable def Numerics.«four_hi» («c» : ℕ) («p» : ℕ) («e» : ℕ) : ℝ := ((((Numerics.«four_scale» «c» «p») * (Numerics.«four_trace» «c» «p» «e»)) + ((65536 : ℝ) * (Numerics.«four_exp» (Numerics.«four_grid» (0 : ℕ))))))
theorem Ffour_hi_eq : Ffour_hi = four_hi := by delta Ffour_hi four_hi; /-> ⊢ (fun c p e => four_scale c p * Ffour_trace c p e + 65536 * four_exp (four_grid 0)) = fun c p e => four_scale c p * four_trace c p e + 65536 * four_exp (four_grid 0) -/ simp only [Ffour_trace_eq, ↓reduceIte, Nat.reduceLT, Frag.r0, Frag.r1, Frag.r2, Frag.r3]
noncomputable def Numerics.«therm_odd» («f» : ℕ) («x» : ℕ) : ℕ := ((∑ «k» ∈ Finset.range (Numerics.«therm_len» «f»), (Numerics.«therm_par» «f» «k» (Numerics.«therm_digit» «f» «x» «k»))))
theorem Ftherm_odd_eq : Ftherm_odd = therm_odd := by delta Ftherm_odd therm_odd; /-> ⊢ (fun f x => frag12_sum 16 (therm_len f) 0 0 0 0 f x) = fun f x => ∑ k ∈ Finset.range (therm_len f), therm_par f k (therm_digit f x k) -/ simp only [frag125_therm_odd, frag12_sum, ↓reduceIte, Nat.reduceLT, Frag.r0, Frag.r1, Frag.r2, Frag.r3]
noncomputable def Numerics.«therm_weight» («p» : ℕ) («t» : ℕ) («w» : ℕ) : ℕ := ((∑ «r» ∈ Finset.range (Numerics.«therm_tlen» «p» «t»), (if ((Numerics.«therm_tw» «p» «t» «r») = «w») then (Numerics.«therm_ts» «p» «t» «r») else (0 : ℕ))))
theorem Ftherm_weight_eq : Ftherm_weight = therm_weight := by delta Ftherm_weight therm_weight; /-> ⊢ (fun p t w => frag12_sum 17 (therm_tlen p t) 0 0 0 p t w) = fun p t w => ∑ r ∈ Finset.range (therm_tlen p t), if therm_tw p t r = w then therm_ts p t r else 0 -/ simp only [frag12_sum, frag154_therm_weight, ↓reduceIte, Nat.reduceLT, Frag.r0, Frag.r1, Frag.r2, Frag.r3]
noncomputable def Numerics.«therm_first» («k» : ℕ) («i» : ℕ) : ℕ := ((∑ «l» ∈ Finset.range «i», ((Numerics.«row_range» (Numerics.«strip_kind» «k» «l»)) + (min ((«k» + (1 : ℕ)) - «l») (1 : ℕ)))))
theorem Ftherm_first_eq : Ftherm_first = therm_first := …  -- left out, as it's much like another proof
noncomputable def Numerics.«therm_bare» («k» : ℕ) («i» : ℕ) («r» : ℕ) («y» : ℕ) : ℕ := (((((Numerics.«therm_first» «k» «i») + «r») * (Numerics.«therm_L»)) + «y»))
theorem Ftherm_bare_eq : Ftherm_bare = therm_bare := by delta Ftherm_bare therm_bare; /-> ⊢ (fun k i r y => (Ftherm_first k i + r) * therm_L + y) = fun k i r y => (therm_first k i + r) * therm_L + y -/ simp only [Ftherm_first_eq, ↓reduceIte, Nat.reduceLT, Frag.r0, Frag.r1, Frag.r2, Frag.r3]
noncomputable def Numerics.«therm_link» («k» : ℕ) («j» : ℕ) («v» : ℕ) («i» : ℕ) («s» : ℕ) («t» : ℕ) («a» : ℕ) («b» : ℕ) : ℝ := ((∑ «o» ∈ Finset.range (3 : ℕ), (if ((Numerics.«therm_coef» «k» «j» «v» «o») = (0 : ℝ)) then (0 : ℝ) else ((Numerics.«therm_coef» «k» «j» «v» «o») * (Numerics.«strip_link» «k» «j» «i» «s» «t» «a» «b» «o»)))))
theorem Ftherm_link_eq : Ftherm_link = therm_link := by delta Ftherm_link therm_link; /-> ⊢ (fun k j v i s t a b => frag26_sum 3 3 a b i j k s t v) = fun k j v i s t a b => ∑ o ∈ Finset.range 3, if therm_coef k j v o = 0 then 0 else therm_coef k j v o * strip_link k j i s t a b o -/ simp only [Fstrip_link_eq, frag209_therm_link, frag26_sum, ↓reduceIte, Nat.reduceLT, Frag.r0, Frag.r1, Frag.r2, Frag.r3]
noncomputable def Numerics.«therm_count» («p» : ℕ) («x» : ℝ) : ℝ := ((∏ «n» ∈ Finset.range (Numerics.«therm_ns» «p»), (∑ «j» ∈ Finset.range (Numerics.«therm_nj» (Numerics.«therm_gate» «p» «n»)), («x» ^ (Numerics.«therm_cls» (Numerics.«therm_gate» «p» «n») «j»)))))
theorem Ftherm_count_eq : Ftherm_count = therm_count := by delta Ftherm_count therm_count; /-> ⊢ (fun p x => frag231_prod 0 (therm_ns p) p x) = fun p x => ∏ n ∈ Finset.range (therm_ns p), ∑ j ∈ Finset.range (therm_nj (therm_gate p n)), x ^ therm_cls (therm_gate p n) j -/ simp only [frag230_sum, frag230_therm_count, frag231_prod, frag231_therm_count, ↓reduceIte, Nat.reduceLT, Frag.r0, Frag.r1, Frag.r2, Frag.r3]

-- Left out here: 25 repetitive declarations (therm_tail, Ftherm_tail_eq, therm_A, …, sys_0c).
theorem Fsys_0c_eq : Fsys_0c = sys_0c := by delta Fsys_0c sys_0c; simp only [Fsys_PV_c_eq, Fsys_U_c_eq, Fsys_XV_c_eq, Fsys_Xi_c_eq, Fsys_YV_c_eq, Fsys_YX_c_eq, ↓reduceIte, Nat.reduceLT, Frag.r0, Frag.r1, Frag.r2, Frag.r3]
noncomputable def Numerics.«ring_lives» («q» : ℕ) («h» : ℕ) («k» : ℕ) («e» : ℕ) («c» : ℝ) : ℕ := ((if (∀ «I» : ℕ, «I» < (Numerics.«eng_G») → (∀ «J» : ℕ, «J» < (Numerics.«eng_G») → (((Numerics.«vm_pos» «h» «I» «J») = (0 : ℕ)) ∨ ((((Numerics.«ring_bond» «q» «I») = (Numerics.«ring_at» «q» «k»)) ∧ ((Numerics.«ring_bond» «q» «J») = (Numerics.«ring_at» «q» («k» + «e»)))) ∧ (((Numerics.«ring_ch» «q» «k» (0 : ℕ) «I») + «c») = (Numerics.«ring_ch» «q» («k» + «e») (0 : ℕ) «J»)))))) then (1 : ℕ) else (0 : ℕ)))
theorem Fring_lives_eq : Fring_lives = ring_lives := by delta Fring_lives ring_lives; /-> ⊢ (fun q h k e c => if frag282_all 0 eng_G e h k q c = 1 then 1 else 0) = fun q h k e c => if ∀ I < eng_G, ∀ J < eng_G, vm_pos h I J = 0 ∨ (ring_bond q I = ring_at q k ∧ ring_bond q J = ring_at q (k + e)) ∧ ring_ch q k 0 I + c = ring_ch q (k + e) 0 J then 1 else 0 -/ simp only [frag281_all, frag281_ring_lives, frag282_all, frag282_ring_lives, ↓reduceIte, Nat.reduceLT, Frag.r0, Frag.r1, Frag.r2, Frag.r3]
noncomputable def Numerics.«ring_even» («q» : ℕ) («h» : ℕ) («k» : ℕ) («s» : ℕ) : ℕ := ((if (∀ «I» : ℕ, «I» < (Numerics.«eng_G») → (∀ «J» : ℕ, «J» < (Numerics.«eng_G») → (((Numerics.«vm_pos» «h» «I» «J») = (0 : ℕ)) ∨ ((«s» < (Numerics.«strip_d» «q» «k»)) ∧ (((Numerics.«strip_par» «q» «k» «s») * (Numerics.«ring_par» «q» «I»)) = (Numerics.«ring_par» «q» «J»)))))) then (1 : ℕ) else (0 : ℕ)))
theorem Fring_even_eq : Fring_even = ring_even := by delta Fring_even ring_even; /-> ⊢ (fun q h k s => if frag3_all 56 eng_G 0 0 0 0 h k q s = 1 then 1 else 0) = fun q h k s => if ∀ I < eng_G, ∀ J < eng_G, vm_pos h I J = 0 ∨ s < strip_d q k ∧ strip_par q k s * ring_par q I = ring_par q J then 1 else 0 -/ simp only [Fstrip_par_eq, frag0_all, frag283_ring_even, frag284_ring_even, frag3_all, ↓reduceIte, Nat.reduceLT, Frag.r0, Frag.r1, Frag.r2, Frag.r3]
noncomputable def Numerics.«ring_sum» («q» : ℕ) : ℝ := ((∑ «I» ∈ Finset.range (Numerics.«eng_G»), (∑ «i» ∈ Finset.range (Numerics.«eng_dim» «q» «I»), (if ((Numerics.«ring_bond» «q» «I») = (0 : ℕ)) then ((Numerics.«ring_d» «q» (1 : ℕ) «I» «i») ^ (2 : ℕ)) else (0 : ℝ)))))
theorem Fring_sum_eq : Fring_sum = ring_sum := by delta Fring_sum ring_sum; /-> ⊢ (fun q => frag11_sum 2 eng_G 0 0 0 0 0 0 0 q) = fun q => ∑ I ∈ Finset.range eng_G, ∑ i ∈ Finset.range (eng_dim q I), if ring_bond q I = 0 then ring_d q 1 I i ^ 2 else 0 -/ simp only [frag10_sum, frag11_sum, frag301_ring_sum, frag302_ring_sum, ↓reduceIte, Nat.reduceLT, Frag.r0, Frag.r1, Frag.r2, Frag.r3]
noncomputable def Numerics.«ring_sing» («luck» : ℕ) («q» : ℕ) («h» : ℕ) : ℝ := ((Real.sqrt (Real.sqrt (Real.sqrt (Real.sqrt (∑ «a» ∈ Finset.range (3 : ℕ), (∑ «b» ∈ Finset.range (3 : ℕ), (∑ «x» ∈ Finset.range (3 : ℕ), (∑ «y» ∈ Finset.range (3 : ℕ), ((Numerics.«ring_square» «luck» «q» «h» (3 : ℕ) «a» «b» «x» «y») ^ (2 : ℕ)))))))))))
theorem Fring_sing_eq : Fring_sing = ring_sing := by delta Fring_sing ring_sing; /-> ⊢ (fun luck q h => √√√√(frag177_sum 1 3 0 h luck q)) = fun luck q h => √√√√(∑ a ∈ Finset.range 3, ∑ b ∈ Finset.range 3, ∑ x ∈ Finset.range 3, ∑ y ∈ Finset.range 3, ring_square luck q h 3 a b x y ^ 2) -/ simp only [frag10_sum, frag11_sum, frag177_sum, frag26_sum, frag303_ring_sing, frag304_ring_sing, frag305_ring_sing, frag306_ring_sing, ↓reduceIte, Nat.reduceLT, Frag.r0, Frag.r1, Frag.r2, Frag.r3]

-- Left out here: 19 repetitive declarations (ring_total, Fring_total_eq, ring_card, …, ring_wedge).
theorem Fring_wedge_eq : Fring_wedge = ring_wedge := by delta Fring_wedge ring_wedge; simp only [Fring_sing0_eq, Fring_sing1_eq, Fring_step_eq, ↓reduceIte, Nat.reduceLT, Frag.r0, Frag.r1, Frag.r2, Frag.r3]

-- Left out here: 17 repetitive declarations (ring_mid, Fring_mid_eq, ring_mix, …, ring_O).
theorem Fring_O_eq : Fring_O = ring_O := by delta Fring_O ring_O; simp only [Fring_Z_eq, Fring_inv_eq, Fring_leak_eq, Fring_main_eq, Fring_slip_eq, ↓reduceIte, Nat.reduceLT, Frag.r0, Frag.r1, Frag.r2, Frag.r3]
noncomputable def Numerics.«ring_N» («luck» : ℕ) («q» : ℕ) («j» : ℕ) («u» : ℕ) («n» : ℕ) : ℝ := (let «x0» : ℝ := (Numerics.«ring_slip» «luck» «q» «j» «u» (0 : ℕ)); let «x1» : ℝ := ((1 : ℝ) - «x0»); let «x2» : ℝ := ((1 : ℝ) / «x1»); let «x3» : ℝ := (Numerics.«ring_inv» «luck» «q» «j» «u» (0 : ℕ)); … (the rest restates the numerics in Lean)
theorem Fring_N_eq : Fring_N = ring_N := by delta Fring_N ring_N; simp only [Fring_inv_eq, Fring_leak_eq, Fring_slip_eq, ↓reduceIte, Nat.reduceLT, Frag.r0, Frag.r1, Frag.r2, Frag.r3]

-- Left out here: 7 repetitive declarations (ring_gram, Fring_gram_eq, ring_wrap, …, ring_psi).
theorem Fring_psi_eq : Fring_psi = ring_psi := by delta Fring_psi ring_psi; simp only [Fring_inv_eq, Fring_slip_eq, Fring_wrap_eq, ↓reduceIte, Nat.reduceLT, Frag.r0, Frag.r1, Frag.r2, Frag.r3]
noncomputable def Numerics.«ring_B» («luck» : ℕ) («q» : ℕ) («f» : ℕ) («n» : ℕ) : ℝ := ((if ((13 : ℕ) < «n») then (Numerics.«ring_pol» «q» «f» ((«n» % (2 : ℕ)) + (1 : ℕ)) ((«n» / (2 : ℕ)) - (6 : ℕ))) else ((1.001 : ℝ) * (if («n» < (3 : ℕ)) then (Numerics.«ring_R» «luck» «q» («f» - (1 : ℕ)) (0 : ℕ) «n») else (if («n» < (6 : ℕ)) then (Numerics.«ring_O» «luck» «q» («f» - (1 : ℕ)) (3 : ℕ) («n» - (3 : ℕ))) else (if («n» < (8 : ℕ)) then (Numerics.«ring_N» «luck» «q» («f» - (1 : ℕ)) (3 : ℕ) («n» - (5 : ℕ))) else (if («n» < (10 : ℕ)) then (Numerics.«ring_psi» «luck» «q» («f» - (1 : ℕ)) (3 : ℕ) («n» - (7 : ℕ))) else (if («n» < (12 : ℕ)) then (Numerics.«ring_R» «luck» «q» («f» - (1 : ℕ)) («n» - (6 : ℕ)) (1 : ℕ)) else (Numerics.«ring_R» «luck» «q» («f» - (1 : ℕ)) («n» - (11 : ℕ)) (2 : ℕ))))))))))
theorem Fring_B_eq : Fring_B = ring_B := …  -- left out, as it's much like another proof
noncomputable def Numerics.«luck_bound» («shape» : ℕ) («n» : ℕ) («l» : ℕ) («eps» : ℝ) («op» : ℝ) («tr» : ℝ) : ℝ := ((if ((«n» < (12 : ℕ)) ∧ (((0 : ℝ) < «tr») ∧ ((∑ «t» ∈ Finset.range («n» + (1 : ℕ)), ((8 : ℕ) - (Numerics.«luck_k» «shape» «t»))) = (0 : ℕ)))) then ((Numerics.«luck_loss» «shape» «n» «l» «eps» ((min «op» «tr») / «tr»)) * («tr» / (∏ «t» ∈ Finset.range («n» + (1 : ℕ)), ((Nat.cast (Numerics.«luck_k» «shape» «t») : ℝ))))) else (0 : ℝ)))
theorem Fluck_bound_eq : Fluck_bound = luck_bound := …  -- left out, as it's much like another proof
noncomputable def Numerics.«vm_stripOk» («o» : ℕ) («t» : ℕ) («l» : ℕ) («w» : ℕ) («r» : ℕ) («c» : ℕ) : ℕ := ((if (((((«w» / (16 : ℕ)) % (16 : ℕ)) + («w» % (16 : ℕ))) ≤ ((«c» + (31 : ℕ)) / (32 : ℕ))) ∧ (((8 : ℕ) ≤ («w» / (256 : ℕ))) ∧ ((∀ «u» : ℕ, «u» < ((«c» + (31 : ℕ)) / (32 : ℕ)) → ((min ((if … (the rest restates the numerics in Lean)
theorem Fvm_stripOk_eq : Fvm_stripOk = vm_stripOk := by delta Fvm_stripOk vm_stripOk; simp only [frag0_all, frag335_vm_stripOk, frag336_vm_stripOk, frag337_vm_stripOk, frag3_all, ↓reduceIte, Nat.reduceLT, Frag.r0, Frag.r1, Frag.r2, Frag.r3]
noncomputable def Numerics.«vm_obOk» («a» : ℕ) («q» : ℕ) («I» : ℕ) («K» : ℕ) : ℕ := (let «o» : ℕ := (Numerics.«vm_ob» «a» «I» «K»); (if ((«o» = (0 : ℕ)) ∨ (((Numerics.«vm_klo» «a» «I») ≤ «K») ∧ ((«K» < (Numerics.«vm_khi» «a» «I»)) ∧ (((Numerics.«vm_e» («o» / (2 : ℕ))) ≠ (0 : ℕ)) ∧ ((((Numerics.«vm_nin») ≤ («a» / (4 : ℕ))) ∨ ((«o» / (2 : ℕ)) < (Numerics.«vm_ng»))) ∧ (∀ «t» : ℕ, «t» < (((Numerics.«eng_dim» «q» «I») + (31 : ℕ)) / (32 : ℕ)) → (∀ «l» : ℕ, «l» < (2 : ℕ) → ((Numerics.«vm_stripOk» «o» «t» «l» (Numerics.«vm_span» «o» «t» «l») (Numerics.«eng_dim» «q» «I») (Numerics.«eng_dim» «q» «K»)) = (1 : ℕ))))))))) then (1 : ℕ) else (0 : ℕ)))
theorem Fvm_obOk_eq : Fvm_obOk = vm_obOk := by delta Fvm_obOk vm_obOk; simp only [Fvm_stripOk_eq, frag338_vm_obOk, frag339_vm_obOk, frag4_all, frag7_all, ↓reduceIte, Nat.reduceLT, Frag.r0, Frag.r1, Frag.r2, Frag.r3]
noncomputable def Numerics.«vm_phaseOk» («f» : ℕ) : ℕ := ((if (((Numerics.«vm_k» «f») = (Numerics.«luck_k» (Numerics.«vm_shape» («f» / (16 : ℕ))) («f» % (16 : ℕ)))) ∧ (((Numerics.«vm_letters» «f») ≤ (Numerics.«vm_d» («f» / (16 : ℕ)))) ∧ (((8 : ℕ) ≤ (Numerics.«vm_top» «f»)) ∧ (((Numerics.«vm_top» … (the rest restates the numerics in Lean)
theorem Fvm_phaseOk_eq : Fvm_phaseOk = vm_phaseOk := by delta Fvm_phaseOk vm_phaseOk; simp only [frag0_all, frag343_vm_phaseOk, frag344_vm_phaseOk, frag345_vm_phaseOk, frag3_all, ↓reduceIte, Nat.reduceLT, Frag.r0, Frag.r1, Frag.r2, Frag.r3]
noncomputable def Numerics.«vm_err» («f» : ℕ) : ℝ := ((∑ «y» ∈ Finset.range (Numerics.«vm_size» «f»), (if («y» < (Numerics.«vm_gam» «f»)) then (0 : ℝ) else ((Nat.cast (min (32 : ℕ) (Numerics.«vm_rows» ((Numerics.«vm_p0» «f») + «y»))) : ℝ) * ((Numerics.«vm_eta» ((Numerics.«vm_p0» «f») + «y»)) ^ (2 : ℕ))))))
theorem Fvm_err_eq : Fvm_err = vm_err := …  -- left out, as it's much like another proof
noncomputable def Numerics.«vm_tileOk» («v» : ℕ) («I» : ℕ) («b» : ℕ) («l» : ℕ) («t» : ℕ) : ℕ := (let «P» : ℕ := ((Numerics.«vm_p0» (Numerics.«vm_ph» «b»)) + ((Numerics.«vm_at» «b» «l») + «t»)); let «s0» : ℕ := (Numerics.«vm_first» «P»); (if ((((Numerics.«vm_rows» «P») = ((Numerics.«eng_dim» … (the rest restates the numerics in Lean)
theorem Fvm_tileOk_eq : Fvm_tileOk = vm_tileOk := by delta Fvm_tileOk vm_tileOk; simp only [frag0_all, frag331_sum, frag348_vm_tileOk, frag349_vm_tileOk, frag350_vm_tileOk, frag96_sum, ↓reduceIte, Nat.reduceLT, Frag.r0, Frag.r1, Frag.r2, Frag.r3]
noncomputable def Numerics.«vm_blockOk» («v» : ℕ) («I» : ℕ) («b» : ℕ) : ℕ := (let «f» : ℕ := (Numerics.«vm_ph» «b»); (if ((«b» = (0 : ℕ)) ∨ ((«b» = (4 : ℕ)) ∨ ((((16 : ℕ) ≤ «f») ∧ ((«f» < ((16 : ℕ) * (Numerics.«vm_nj»))) ∧ (((«f» % (16 : ℕ)) < (12 : ℕ)) ∧ (((Numerics.«vm_k» «f») ≠ (0 : ℕ)) ∧ … (the rest restates the numerics in Lean)
theorem Fvm_blockOk_eq : Fvm_blockOk = vm_blockOk := by delta Fvm_blockOk vm_blockOk; simp only [Fvm_tileOk_eq, frag351_vm_blockOk, frag352_vm_blockOk, frag3_all, frag4_all, ↓reduceIte, Nat.reduceLT, Frag.r0, Frag.r1, Frag.r2, Frag.r3]
noncomputable def Numerics.«vm_shareOk» («c» : ℕ) («n» : ℕ) («f» : ℕ) («g» : ℕ) : ℕ := ((if ((((Numerics.«vm_rc» ((Numerics.«vm_r0» «c») + «n»)) = «c») ∧ (((16 : ℕ) ≤ «f») ∧ ((«f» < ((16 : ℕ) * (Numerics.«vm_nj»))) ∧ (((«f» % (16 : ℕ)) = («g» % (16 : ℕ))) ∧ (((Numerics.«vm_shape» («f» / (16 : ℕ))) = (Numerics.«vm_shape» («g» / (16 : ℕ)))) ∧ ((Numerics.«vm_cd» «c») ≤ (Numerics.«vm_d» («f» / (16 : ℕ))))))))) ∧ ((∀ «i» : ℕ, «i» < «n» → ((Numerics.«vm_rf» ((Numerics.«vm_r0» «c») + «i»)) ≠ «f»)) ∧ (∀ «t» : ℕ, «t» < ((«f» % (16 : ℕ)) + (1 : ℕ)) → (((Numerics.«vm_k» (((16 : ℕ) * («f» / (16 : ℕ))) + «t»)) ≠ (0 : ℕ)) ∧ (((Numerics.«vm_letters» (((16 : ℕ) * («f» / (16 : ℕ))) + «t»)) ≤ (Numerics.«vm_cd» «c»)) ∧ ((Numerics.«vm_err» (((16 : ℕ) * («f» / (16 : ℕ))) + «t»)) ≤ (((256 : ℝ) * (Numerics.«vm_eps» «c»)) ^ (2 : ℕ)))))))) then (1 : ℕ) else (0 : ℕ)))
theorem Fvm_shareOk_eq : Fvm_shareOk = vm_shareOk := …  -- left out, as it's much like another proof
noncomputable def Numerics.«vm_outOk» («c» : ℕ) («u» : ℕ) («I» : ℕ) : ℕ := (let «b» : ℕ := (Numerics.«vm_blk» «u» «I»); (if ((«b» = (0 : ℕ)) ∨ ((∑ «n» ∈ Finset.range (Numerics.«vm_nr» «c»), (if ((Numerics.«vm_rf» ((Numerics.«vm_r0» «c») + «n»)) = (Numerics.«vm_ph» «b»)) then (1 : ℕ) else (0 : ℕ))) ≠ (0 : ℕ))) then (1 : ℕ) else (0 : ℕ)))
theorem Fvm_outOk_eq : Fvm_outOk = vm_outOk := …  -- left out, as it's much like another proof
noncomputable def Numerics.«vm_claimOk» («c» : ℕ) («v» : ℕ) («g» : ℕ) : ℕ := (let «B» («i» : ℕ) : ℝ := ((Numerics.«luck_bound» (Numerics.«vm_shape» («g» / (16 : ℕ))) («g» % (16 : ℕ)) (Numerics.«vm_nats» ((Numerics.«vm_side» («g» / (16 : ℕ))) % (4 : ℕ)) «i») (Numerics.«vm_eps» «c») (Numerics.«vm_op» … (the rest restates the numerics in Lean)
theorem Fvm_claimOk_eq : Fvm_claimOk = vm_claimOk := by delta Fvm_claimOk vm_claimOk; simp only [Fluck_bound_eq, Fvm_outOk_eq, Fvm_shareOk_eq, frag0_all, frag359_vm_claimOk, frag360_vm_claimOk, frag361_vm_claimOk, frag362_vm_claimOk, frag3_all, ↓reduceIte, Nat.reduceLT, Frag.r0, Frag.r1, Frag.r2, Frag.r3]
noncomputable def Numerics.«sys_0leaf» («q» : ℕ) («k» : ℕ) («r» : ℕ) («I» : ℕ) («J» : ℕ) («g» : ℕ) : ℕ := (let «ty» : ℕ := (Numerics.«sys_0ty» «q» «k» «r»); let «e» : ℕ := (if ((«I» = «J») ∨ («ty» = (2 : ℕ))) then (Numerics.«sys_0e» «q» «k» «r» «I» «J») else (0 : ℕ)); (if (((«ty» / (2 : ℕ)) = (1 : ℕ)) ∧ (if («g» = (0 : ℕ)) then («e» = (0 : ℕ)) else ((«e» = (Numerics.«vm_e» «g»)) ∧ (∀ «i» : ℕ, «i» < (Numerics.«eng_dim» «q» «I») → (∀ «j» : ℕ, «j» < (Numerics.«eng_dim» «q» «J») → ((Numerics.«vm_cut» (Numerics.«vm_raw» «g» «i» «j») (Numerics.«vm_mask» «g» («i» / (32 : ℕ)) («j» / (32 : ℕ)))) = (if (((«I» = «J») ∧ («i» = «j»)) ∨ («ty» = (2 : ℕ))) then (Numerics.«sys_0z» «q» «k» «r» «I» «i» «J» «j») else (18014398509481984 : ℕ)))))))) then (1 : ℕ) else (0 : ℕ)))
theorem Fsys_0leaf_eq : Fsys_0leaf = sys_0leaf := …  -- left out, as it's much like another proof
noncomputable def Numerics.«sys_0term» («q» : ℕ) («k» : ℕ) («r» : ℕ) («v» : ℕ) («u» : ℕ) : ℕ := (let «c» : ℝ := (Numerics.«sys_0c» «q» «k» «r» «u»); let «n» : ℕ := (Numerics.«vm_ti» «v» «u»); (if (if ((«n» < (Numerics.«vm_nt» «v»)) ∧ ((Numerics.«vm_tu» ((Numerics.«vm_t0» «v») + «n»)) = «u»)) then ((Numerics.«vm_same» «q» ((Numerics.«vm_t0» «v») + «n») (Numerics.«sys_0ty» «q» «k» «r») «c» (Numerics.«sys_0a» «q» «k» «r» «u») (Numerics.«sys_0b» «q» «k» «r» «u»)) = (1 : ℕ)) else («c» = (0 : ℝ))) then (1 : ℕ) else (0 : ℕ)))
theorem Fsys_0term_eq : Fsys_0term = sys_0term := …  -- left out, as it's much like another proof
noncomputable def Numerics.«sys_0value» («q» : ℕ) («k» : ℕ) («r» : ℕ) («v» : ℕ) : ℕ := (let «ty» : ℕ := (Numerics.«sys_0ty» «q» «k» «r»); let «N» : ℕ := (Numerics.«sys_0n» «q» «k» «r»); (if (if ((«ty» = (4 : ℕ)) ∧ («v» < (Numerics.«vm_nv»))) then (((Numerics.«vm_nt» «v») = (0 : ℕ)) ∧ (((Numerics.«vm_id» «v») = («N» + (1 : ℕ))) ∧ (∀ «I» : ℕ, «I» < (Numerics.«eng_G») → ((min (Numerics.«vm_blk» «v» «I») (1 : ℕ)) = (min (Numerics.«sys_0e» «q» «k» «r» «I» «I») (1 : ℕ)))))) else ((«ty» = (if («v» < (Numerics.«vm_nv»)) then (1 : ℕ) else (5 : ℕ))) ∧ (((Numerics.«vm_id» «v») = (0 : ℕ)) ∧ ((∀ «n» : ℕ, «n» < (Numerics.«vm_nt» «v») → (((Numerics.«vm_tu» ((Numerics.«vm_t0» «v») + «n»)) < «N») ∧ ((Numerics.«vm_ti» «v» (Numerics.«vm_tu» ((Numerics.«vm_t0» «v») + «n»))) = «n»))) ∧ (∀ «u» : ℕ, «u» < «N» → ((Numerics.«sys_0term» «q» «k» «r» «v» «u») = (1 : ℕ))))))) then (1 : ℕ) else (0 : ℕ)))
theorem Fsys_0value_eq : Fsys_0value = sys_0value := by delta Fsys_0value sys_0value; simp only [Fsys_0term_eq, frag0_all, frag376_sys_0value, frag377_sys_0value, frag378_sys_0value, ↓reduceIte, Nat.reduceLT, Frag.r0, Frag.r1, Frag.r2, Frag.r3]
noncomputable def Numerics.«sym_ok» («m» : ℕ) («g» : ℕ) («L» : ℕ) : ℕ := (let «p» («i» : ℕ) : ℕ := ((Numerics.«sym_pi» «m» «g» «i»)); let «f» («e» : ℕ) : ℕ := ((Numerics.«sym_eps» «m» «g» «e»)); (if ((∀ «i» : ℕ, «i» < («L» * «L») → (((«p» «i») < («L» * «L»)) ∧ (∀ «j» : ℕ, «j» < «i» → ((«p» «i») ≠ … (the rest restates the numerics in Lean)
theorem Fsym_ok_eq : Fsym_ok = sym_ok := by delta Fsym_ok sym_ok; simp only [frag380_sum, frag380_sym_ok, frag381_all, frag381_sym_ok, frag382_sym_ok, frag383_sym_ok, ↓reduceIte, Nat.reduceLT, Frag.r0, Frag.r1, Frag.r2, Frag.r3]
noncomputable def Numerics.«gap_plain» («d» : ℕ) («T» : ℕ) : ℕ := ((if (∀ «j» : ℕ, «j» < (64 : ℕ) → (((Numerics.«boot_C» «d» «T» «j») = (0 : ℝ)) ∨ ((Numerics.«boot_C» «d» «T» «j») = (1 : ℝ)))) then (1 : ℕ) else (0 : ℕ)))
theorem Fgap_plain_eq : Fgap_plain = gap_plain := …  -- left out, as it's much like another proof
noncomputable def Numerics.«gap_below» («i» : ℕ) («x» : ℕ) («T» : ℕ) («d» : ℕ) («m» : ℕ) («a» : ℕ) («b» : ℕ) : ℕ := ((if (((«d» < (3 : ℕ)) ∧ (((2 : ℕ) ≤ «a») ∧ ((2 : ℕ) ≤ «b»))) ∧ (((2 : ℕ) ≤ «m») ∧ ((«x» < «i») ∧ (((Numerics.«gap_kind» «x») < (5 : ℕ)) ∧ (∀ «c» : ℕ, «c» < (3 : ℕ) → (((Numerics.«gap_size» «x» «c») = (Numerics.«gap_pick» «d» «m» «a» «b» «c»)) ∨ (((Numerics.«gap_size» «x» «c») ≤ (Numerics.«gap_pick» «d» «m» «a» «b» «c»)) ∧ ((Numerics.«gap_plain» «c» «T») = (1 : ℕ))))))))) then (1 : ℕ) else (0 : ℕ)))
theorem Fgap_below_eq : Fgap_below = gap_below := by delta Fgap_below gap_below; /-> ⊢ (fun i x T d m a b => if (d < 3 ∧ 2 ≤ a ∧ 2 ≤ b) ∧ 2 ≤ m ∧ x < i ∧ gap_kind x < 5 ∧ frag384_all 9 3 T a b d m x = 1 then 1 else 0) = fun i x T d m a b => if (d < 3 ∧ 2 ≤ a ∧ 2 ≤ b) ∧ 2 ≤ m ∧ x < i ∧ gap_kind x < 5 ∧ ∀ c < 3, gap_size x c = gap_pick d m a b c ∨ gap_size x c ≤ gap_pick d m a b c ∧ gap_plain c T = 1 then 1 else 0 -/ simp only [Fgap_plain_eq, frag384_all, frag421_gap_below, ↓reduceIte, Nat.reduceLT, Frag.r0, Frag.r1, Frag.r2, Frag.r3]

-- Left out here: 7 repetitive declarations (gap_has, Fgap_has_eq, gap_on, …, gap_mean).
theorem Fgap_mean_eq : Fgap_mean = gap_mean := by delta Fgap_mean gap_mean; simp only [Fboot_bad_eq, Fgap_below_eq, Fgap_has_eq, ↓reduceIte, Nat.reduceLT, Frag.r0, Frag.r1, Frag.r2, Frag.r3]
noncomputable def Numerics.«gap_grow» («i» : ℕ) («d» : ℕ) («m» : ℕ) («a» : ℕ) («b» : ℕ) : ℕ := (let «c» : ℝ := (Numerics.«gap_val» «i» (1 : ℕ)); let «x» («o» : ℕ) («h» : ℕ) : ℕ := ((Numerics.«gap_arg» «i» (((1 : ℕ) + ((4 : ℕ) * «o»)) + «h»))); let «X» («o» : ℕ) : ℝ := (((∑ «h» ∈ Finset.range … (the rest restates the numerics in Lean)
theorem Fgap_grow_eq : Fgap_grow = gap_grow := …  -- left out, as it's much like another proof
noncomputable def Numerics.«gap_pure» («i» : ℕ) («x» : ℕ) («y» : ℕ) («q» : ℕ) («d» : ℕ) («m» : ℕ) («a» : ℕ) («b» : ℕ) : ℕ := ((if ((«q» < (3 : ℕ)) ∧ (((Numerics.«gap_below» «i» «x» (Numerics.«gap_T» «x») «d» «m» «a» «b») = (1 : ℕ)) ∧ (((Numerics.«boot_bad» (Numerics.«boot_unit» «d» («q» * ((4 : ℕ) ^ ((2 : ℕ) - «d»)))) (if («q» = (2 : ℕ)) then (Numerics.«boot_unit» «d» (0 : ℕ)) else (Numerics.«boot_T» (4 : ℕ))) (Numerics.«gap_T» «x») (Numerics.«boot_T» (4 : ℕ))) = (0 : ℕ)) ∧ ((«q» ≠ (1 : ℕ)) ∨ (((Numerics.«gap_has» «i» «y» (Numerics.«gap_wall» «d») «d» ((2 : ℕ) * «m») «a» «b») = (1 : ℕ)) ∧ ((((Numerics.«gap_r» «x» «a» «b») ^ «m») ≤ ((2 : ℝ) * (Numerics.«gap_low»))) ∧ ((((Numerics.«gap_low») ^ (2 : ℕ)) + ((((Numerics.«gap_r» «x» «a» «b») ^ «m») - (Numerics.«gap_low»)) ^ (2 : ℕ))) < ((1 : ℝ) - ((2 : ℝ) * ((Numerics.«gap_r» «y» «a» «b») ^ ((2 : ℕ) * «m»))))))))))) then (1 : ℕ) else (0 : ℕ)))
theorem Fgap_pure_eq : Fgap_pure = gap_pure := by delta Fgap_pure gap_pure; simp only [Fboot_bad_eq, Fgap_below_eq, Fgap_has_eq, ↓reduceIte, Nat.reduceLT, Frag.r0, Frag.r1, Frag.r2, Frag.r3]
noncomputable def Numerics.«gap_near» («i» : ℕ) («s» : ℕ) («t» : ℕ) («q» : ℕ) («d» : ℕ) («n» : ℕ) («a» : ℕ) («b» : ℕ) : ℕ := (let «D» : ℕ := (Numerics.«gap_dual» «i» «n» «s» «t» (0 : ℕ)); let «M» : ℕ := (Numerics.«gap_dual» «i» «n» «s» «t» (1 : ℕ)); let «A» : ℕ := (Numerics.«gap_dual» «i» «n» «s» … (the rest restates the numerics in Lean)
theorem Fgap_near_eq : Fgap_near = gap_near := …  -- left out, as it's much like another proof
noncomputable def Numerics.«gap_class» («i» : ℕ) («q» : ℕ) («d» : ℕ) («m» : ℕ) («a» : ℕ) («b» : ℕ) : ℕ := ((if (((Numerics.«gap_pure» «i» (Numerics.«gap_arg» «i» (0 : ℕ)) (Numerics.«gap_arg» «i» (5 : ℕ)) «q» «d» «m» «a» «b») = (1 : ℕ)) ∧ (((«q» = (2 : ℕ)) ∨ ((Numerics.«gap_Phi» «i» «q» ((2 : ℕ) * «m») (0 : ℕ) (0 : ℕ)) < (Numerics.«gap_th» «q»))) ∧ ((((∑ «s» ∈ Finset.range (4 : ℕ), (∑ «t» ∈ Finset.range (4 : ℕ), (Numerics.«gap_Phi» «i» «q» ((2 : ℕ) * «m») «s» «t»))) / (16 : ℝ)) ≤ ((Numerics.«gap_val» «i» (1 : ℕ)) ^ «m»)) ∧ (((∑ «s» ∈ Finset.range (4 : ℕ), (∑ «t» ∈ Finset.range (4 : ℕ), ((Numerics.«gap_Phi» «i» «q» ((2 : ℕ) * «m») «s» «t») ^ (2 : ℕ)))) / (16 : ℝ)) ≤ (Numerics.«gap_val» «i» (0 : ℕ)))))) then (1 : ℕ) else (0 : ℕ)))
theorem Fgap_class_eq : Fgap_class = gap_class := by delta Fgap_class gap_class; simp only [Fgap_pure_eq, frag422_gap_class, frag422_sum, frag423_gap_class, frag423_sum, frag424_gap_class, frag425_gap_class, ↓reduceIte, Nat.reduceLT, Frag.r0, Frag.r1, Frag.r2, Frag.r3]
noncomputable def Numerics.«gap_signs» («i» : ℕ) («x» : ℕ) («y» : ℕ) («A» : ℕ) («B» : ℕ) («c» : ℝ) («m» : ℕ) («a» : ℕ) («b» : ℕ) : ℕ := (let «R» : ℝ := ((Real.sqrt (Numerics.«gap_r» «x» «A» «B»)) * ((Numerics.«gap_r» «x» «A» «B») ^ «m»)); let «E» («s» : ℕ) («t» : ℕ) : ℝ := ((if ((((«s» * … (the rest restates the numerics in Lean)
theorem Fgap_signs_eq : Fgap_signs = gap_signs := by delta Fgap_signs gap_signs; simp only [Fgap_cap_eq, Fgap_has_eq, Fgap_near_eq, frag385_all, frag392_all, frag422_sum, frag423_sum, frag426_gap_signs, frag427_gap_signs, frag428_gap_signs, frag429_gap_signs, frag430_gap_signs, frag431_gap_signs, frag432_gap_signs, ↓reduceIte, Nat.reduceLT, Frag.r0, Frag.r1, Frag.r2, Frag.r3]
noncomputable def Numerics.«gap_rule» («i» : ℕ) («k» : ℕ) («q» : ℕ) («d» : ℕ) («m» : ℕ) («a» : ℕ) («b» : ℕ) : ℕ := ((if (((«d» < (3 : ℕ)) ∧ (((2 : ℕ) ≤ «a») ∧ ((2 : ℕ) ≤ «b»))) ∧ (((2 : ℕ) ≤ «m») ∧ (((«k» < (5 : ℕ)) ∧ ((((«k» + (Numerics.«gap_par» «i» (1 : ℕ))) = (0 : ℕ)) ∧ (((Numerics.«boot_has» … (the rest restates the numerics in Lean)
theorem Fgap_rule_eq : Fgap_rule = gap_rule := by delta Fgap_rule gap_rule; simp only [Fgap_class_eq, Fgap_grow_eq, Fgap_has_eq, Fgap_mean_eq, Fgap_near_eq, Fgap_signs_eq, frag381_all, frag385_all, frag392_all, frag433_gap_rule, frag434_gap_rule, frag435_gap_rule, frag436_gap_rule, ↓reduceIte, Nat.reduceLT, Frag.r0, Frag.r1, Frag.r2, Frag.r3]

-- Left out here: 14 repetitive declarations (gap_scale, Fgap_scale_eq, top_saved, …, Fmain_spare_eq).
end
section
namespace Neel.Main
noncomputable instance (priority := high) torsionFree {M : Type*} [AddCommMonoid M] [Module ℝ M] : Module.IsTorsionFree ℝ M :=
  ⟨fun _ h => MulAction.injective₀ h.ne_zero⟩
noncomputable instance (priority := high) free {M : Type*} [AddCommGroup M] [Module ℝ M] : Module.Free ℝ M := .of_divisionRing ..
end Neel.Main
end
section -- Ring.Prune
open Lean Elab.Command Mathlib.Tactic.GCongr in
def Neel.prune : CommandElabM Unit := do
  elabCommand (← `(attribute [-simp] Finset.univ_eq_empty Fintype.card_eq_zero Matrix.trace_eq_zero_of_isEmpty
    IsEmpty.forall_iff IsEmpty.exists_iff le_of_subsingleton))
  let heads := [``HMul.hMul, ``HSub.hSub, ``HDiv.hDiv, ``HPow.hPow, ``HSMul.hSMul, ``DFunLike.coe]
  let keep := [``mul_le_mul_of_nonneg_right, ``mul_le_mul_of_nonneg_left, ``mul_le_mul, ``sub_le_sub,
    ``Nat.sub_le_sub_right, ``Nat.sub_le_sub_left, ``div_le_div_of_nonneg_right, ``div_le_div₀, ``Nat.div_le_div,
    ``pow_le_pow_left₀, ``pow_le_pow_right₀, ``zpow_le_zpow_right₀, ``Real.rpow_le_rpow,
    ``Real.rpow_le_rpow_of_exponent_le, ``smul_le_smul_of_nonneg_right, ``smul_le_smul_of_nonneg_left,
    ``nsmul_le_nsmul_right]
  modifyEnv (gcongrExt.modifyState · (·.map fun k => List.filter fun l =>
    k.relName != ``LE.le || k.head ∉ heads || l.declName ∈ keep || l.declName.getRoot == `Neel))
end
elab "run_prune" : command => Neel.prune
section -- Ring.Alg
namespace Neel.Ring
run_prune
open Matrix
variable {R R' S K C A : Type*}
@[ext] structure Jet (R : Type*) where
  (c0 c1 c2 : R)
namespace Jet
@[simps] noncomputable def map (f : R → S) (x : Jet R) : Jet S := ⟨f x.c0, f x.c1, f x.c2⟩
@[simps] noncomputable def pair [Add S] (f : R → R' → S) (x : Jet R) (y : Jet R') : Jet S :=
  ⟨f x.c0 y.c0, f x.c0 y.c1 + f x.c1 y.c0, f x.c0 y.c2 + f x.c1 y.c1 + f x.c2 y.c0⟩
@[simps] noncomputable def tail [Zero R] (x : Jet R) : Jet R := ⟨0, x.c1, x.c2⟩
@[simps] noncomputable instance [Zero R] : Zero (Jet R) := ⟨⟨0, 0, 0⟩⟩
@[simps] noncomputable instance [Zero R] [One R] : One (Jet R) := ⟨⟨1, 0, 0⟩⟩
@[simps] noncomputable instance [Add R] : Add (Jet R) := ⟨fun x y => ⟨x.c0 + y.c0, x.c1 + y.c1, x.c2 + y.c2⟩⟩
@[simps] noncomputable instance [Sub R] : Sub (Jet R) := ⟨fun x y => ⟨x.c0 - y.c0, x.c1 - y.c1, x.c2 - y.c2⟩⟩
@[simps!] noncomputable instance [Neg R] : Neg (Jet R) := ⟨map (-·)⟩
@[simps!] noncomputable instance [SMul K R] : SMul K (Jet R) := ⟨fun c => map (c • ·)⟩
@[simps!] noncomputable instance [Add R] [Mul R] : Mul (Jet R) := ⟨pair (· * ·)⟩
section
variable [AddCommGroup R] (s : Finset C) (f : C → Jet R)
end
end Jet
end Neel.Ring
end -- Ring.Alg
section -- Base.Defs
namespace Neel
noncomputable section
open Matrix Kronecker
section Tensor
variable {𝕜 ι S S' B C : Type*} [CommRing 𝕜] [Fintype ι] [DecidableEq ι] [Fintype S] [DecidableEq S]
  [Fintype C]
noncomputable def tens (M : ι → Matrix S S' 𝕜) : Matrix (ι → S) (ι → S') 𝕜 :=
  of fun σ τ => ∏ i, M i (σ i) (τ i)
noncomputable def site (i : ι) (M : Matrix S S 𝕜) : Matrix (ι → S) (ι → S) 𝕜 :=
  tens fun j => if j = i then M else 1
noncomputable def ringH (k : ℕ) (h : Matrix S S 𝕜) (R L : C → Matrix S S 𝕜) (s : C → 𝕜) :
    Matrix (Fin k → S) (Fin k → S) 𝕜 :=
  ∑ i, site i h -
    ∑ i : Fin k, ∑ c, (if i.val + 1 = k then s c else 1) • (site i (R c) * site (finRotate k i) (L c))
noncomputable def mpo {n : ℕ} (G : Matrix S S 𝕜) (W : Fin n → B → B → Matrix S S 𝕜) :
    Matrix (Fin n → B) (Fin n → B) 𝕜 :=
  of fun l r => trace (G * (List.ofFn fun t => W t (l t) (r t)).prod)
end Tensor
@[ext] structure Sys (S A : Type) where
  h : Matrix S S ℝ
  O : A → Matrix S S ℝ
@[ext] structure Cell (S A C : Type) extends Sys S A where
  R : C → Matrix S S ℝ
  L : C → Matrix S S ℝ
noncomputable abbrev Hist (A : Type) (n : ℕ) := Fin n → Option A
variable {S S' A C C' : Type} [Fintype S] [DecidableEq S] [Fintype S'] [DecidableEq S'] [Fintype A]
  [DecidableEq A] [Fintype C]
noncomputable def gibbs (β : ℝ) (H : Matrix S S ℝ) : Matrix S S ℝ := NormedSpace.exp ((-β) • H)
noncomputable def Sys.ring (X : Sys S A) (k : ℕ) (s : A → ℝ) : Matrix (Fin k → S) (Fin k → S) ℝ :=
  ringH k X.h X.O X.O s
noncomputable def Sys.attach (X : Sys S A) (B : Sys S' A) : Sys (S × S') A where
  h := X.h ⊗ₖ 1 + 1 ⊗ₖ B.h - ∑ a, X.O a ⊗ₖ B.O a
  O a := X.O a ⊗ₖ 1
noncomputable def Sys.field (X : Sys S A) (c : A → ℝ) : Sys S A where
  h := X.h - ∑ a, c a • X.O a
  O := X.O
noncomputable def Cell.attach (X : Cell S A C) (B : Cell S' A C') : Cell (S × S') A (C ⊕ C') where
  toSys := X.toSys.attach B.toSys
  R := Sum.elim (fun c => X.R c ⊗ₖ 1) (fun c => 1 ⊗ₖ B.R c)
  L := Sum.elim (fun c => X.L c ⊗ₖ 1) (fun c => 1 ⊗ₖ B.L c)
noncomputable def Cell.field (X : Cell S A C) (c : A → ℝ) : Cell S A C := ⟨X.toSys.field c, X.R, X.L⟩
noncomputable def Cell.row (X : Cell S A C) (L : ℕ) (s : C → ℝ) : Sys (Fin L → S) (Fin L × A) where
  h := ringH L X.h X.R X.L s
  O p := site p.1 (X.O p.2)
noncomputable def Sys.w (X : Sys S A) (ε : ℝ) : Option A → Option A → Matrix S S ℝ
  | none, none => 1 - ε • X.h
  | some a, none => √ε • X.O a
  | none, some a => √ε • X.O a
  | some _, some _ => 0
noncomputable def only (G : Matrix S S ℝ) : Option A → Option A → Matrix S S ℝ
  | none, none => G
  | _, _ => 0
noncomputable def Sys.TG (X : Sys S A) (β : ℝ) (n : ℕ) (G : Matrix S S ℝ) : Matrix (Hist A n) (Hist A n) ℝ :=
  mpo G fun _ => X.w (β / n)
noncomputable def Sys.T (X : Sys S A) (β : ℝ) (n : ℕ) : Matrix (Hist A n) (Hist A n) ℝ := X.TG β n 1
noncomputable def Sys.Tins (X : Sys S A) (β : ℝ) (n t : ℕ) (G : Matrix S S ℝ) : Matrix (Hist A n) (Hist A n) ℝ :=
  mpo 1 fun u => if u.val = t then only G else X.w (β / n)
noncomputable def Sys.b (X : Sys S A) (β : ℝ) (n : ℕ) : Hist A n → ℝ := fun l => X.T β n l fun _ => none
noncomputable def histSign (s : A → ℝ) (n : ℕ) : Matrix (Hist A n) (Hist A n) ℝ :=
  diagonal fun l => ∏ t, (l t).elim 1 s
noncomputable def lower1 (c : A → ℝ) (ε : ℝ) : Matrix (Option A) (Option A) ℝ :=
  of fun l r => l.elim (√ε * r.elim 0 c) fun _ => 0
noncomputable def lower (c : A → ℝ) (β : ℝ) (n : ℕ) : Matrix (Hist A n) (Hist A n) ℝ :=
  ∑ t, site t (lower1 c (β / n))
noncomputable def expLower (c : A → ℝ) (β : ℝ) (n : ℕ) : Matrix (Hist A n) (Hist A n) ℝ :=
  tens fun _ => 1 + lower1 c (β / n)
noncomputable def shift {L n : ℕ} (t : Fin n) (y : Fin L) : Equiv.Perm (Hist (Fin L × A) n) :=
  (finCycle t).symm.arrowCongr ((finCycle y).symm.prodCongr (Equiv.refl A)).optionCongr
noncomputable def IsPowerSum (f : ℕ → ℝ) : Prop :=
  ∃ (I : Type) (t : I → ℝ), ∀ k, 3 ≤ k → HasSum (fun i => t i ^ k) (f k)
noncomputable def Sz : Matrix (Fin 2) (Fin 2) ℝ := !![1 / 2, 0; 0, -1 / 2]
noncomputable def pauliX : Matrix (Fin 2) (Fin 2) ℝ := !![0, 1; 1, 0]
noncomputable def pauliJ : Matrix (Fin 2) (Fin 2) ℝ := !![0, 1; -1, 0]
noncomputable def pauliZ : Matrix (Fin 2) (Fin 2) ℝ := !![1, 0; 0, -1]
noncomputable def port : Fin 3 → Matrix (Fin 2) (Fin 2) ℝ := ![Sz, √(13 / 80) • pauliX, √(13 / 80) • pauliJ]
noncomputable def spin : Cell (Fin 2) (Fin 3) (Fin 3) := ⟨⟨0, port⟩, port, port⟩
noncomputable abbrev Twist := Fin 2 × Fin 2
noncomputable def chi (q g : Twist) : ℝ := (-1) ^ (q.1.val * g.1.val + q.2.val * g.2.val)
noncomputable def twistOp (g : Twist) : Matrix (Fin 2) (Fin 2) ℝ := pauliX ^ g.1.val * pauliZ ^ g.2.val
noncomputable def portCharge : Fin 3 → Twist := ![(1, 0), (0, 1), (1, 1)]
noncomputable def portSign (g : Twist) (a : Fin 3) : ℝ := chi (portCharge a) g
noncomputable def torusH (gx gy : Twist) (Lx Ly : ℕ) :
    Matrix (Fin Lx → Fin Ly → Fin 2) (Fin Lx → Fin Ly → Fin 2) ℝ :=
  (spin.row Ly (portSign gy)).ring Lx fun p => portSign gx p.2
noncomputable def torusOp (g : Twist) (Lx Ly : ℕ) :
    Matrix (Fin Lx → Fin Ly → Fin 2) (Fin Lx → Fin Ly → Fin 2) ℝ :=
  tens fun _ => tens fun _ => twistOp g
noncomputable def Z (gx gy gt : Twist) (Lx Ly : ℕ) (β : ℝ) : ℝ :=
  trace (torusOp gt Lx Ly * gibbs β (torusH gx gy Lx Ly))
noncomputable abbrev RowHist (L n : ℕ) := Hist (Fin L × Fin 3) n
noncomputable def rowT (L : ℕ) (β : ℝ) (n : ℕ) : Matrix (RowHist L n) (RowHist L n) ℝ := (spin.row L 1).T β n
noncomputable def rowZ (L : ℕ) (β : ℝ) (n t : ℕ) (y : Fin L) : Matrix (RowHist L n) (RowHist L n) ℝ :=
  (spin.row L 1).Tins β n t (site y Sz)
noncomputable def rowD (g : Twist) (L n : ℕ) : Matrix (RowHist L n) (RowHist L n) ℝ :=
  histSign (fun p => portSign g p.2) n
noncomputable def szField (a : Fin 3) : ℝ := if a = 0 then 1 else 0
noncomputable def rowA (L : ℕ) (β : ℝ) (n : ℕ) : Matrix (RowHist L n) (RowHist L n) ℝ :=
  lower (fun p => szField p.2) β n
end
end Neel
end
section -- Pert.Defs
namespace Neel.Pert
open Matrix
variable {ι : Type} [Fintype ι] [DecidableEq ι]
structure Bounds where
  (R0 R1 R2 O0 O1 O2 N1 N2 P1 P2 m p : ℝ)
noncomputable def Short (ψ x : ι → ℝ) (R : ℝ) : Prop := 0 ≤ R ∧ x ⬝ᵥ x ≤ R ^ 2 * (ψ ⬝ᵥ ψ)
structure Trial (K W U P : Matrix ι ι ℝ) (B : Bounds) (ψ0 ψ1 ψ2 : ι → ℝ) : Prop where
  pos : 0 < ψ0 ⬝ᵥ ψ0
  even0 : P *ᵥ ψ0 = ψ0
  even1 : P *ᵥ ψ1 = ψ1
  r0 : Short ψ0 (K *ᵥ ψ0) B.R0
  r1 : Short ψ0 (K *ᵥ ψ1 + W *ᵥ ψ0 + B.m • K *ᵥ ψ0) B.R1
  r2 : Short ψ0 (K *ᵥ ψ2 + W *ᵥ ψ1 + U *ᵥ ψ0 + B.m • (K *ᵥ ψ1 + W *ᵥ ψ0) + B.p • K *ᵥ ψ0) B.R2
  o0 : |ψ0 ⬝ᵥ K *ᵥ ψ0| ≤ B.O0 * (ψ0 ⬝ᵥ ψ0)
  o1 : |ψ0 ⬝ᵥ (K *ᵥ ψ1 + W *ᵥ ψ0) + ψ1 ⬝ᵥ K *ᵥ ψ0| ≤ B.O1 * (ψ0 ⬝ᵥ ψ0)
  o2 : |ψ0 ⬝ᵥ (K *ᵥ ψ2 + W *ᵥ ψ1 + U *ᵥ ψ0) + ψ1 ⬝ᵥ (K *ᵥ ψ1 + W *ᵥ ψ0) + ψ2 ⬝ᵥ K *ᵥ ψ0| ≤
    B.O2 * (ψ0 ⬝ᵥ ψ0)
  n1 : |2 * (ψ0 ⬝ᵥ ψ1)| ≤ B.N1 * (ψ0 ⬝ᵥ ψ0)
  n2 : |2 * (ψ0 ⬝ᵥ ψ2) + ψ1 ⬝ᵥ ψ1| ≤ B.N2 * (ψ0 ⬝ᵥ ψ0)
  p1 : Short ψ0 ψ1 B.P1
  p2 : Short ψ0 ψ2 B.P2
structure Symm (K W U P : Matrix ι ι ℝ) : Prop where
  symK : K.IsSymm
  symW : W.IsSymm
  symU : U.IsSymm
  symP : P.IsSymm
  PK : P * K = K * P
  PW : P * W = W * P
structure Apriori where
  (γ β1 γ1 k c c2 : ℝ)
structure Coercive (K W U P : Matrix ι ι ℝ) (A : Apriori) : Prop where
  even : ∃ w, ∀ x, P *ᵥ x = x → w ⬝ᵥ x = 0 → A.γ * (x ⬝ᵥ x) ≤ x ⬝ᵥ K *ᵥ x
  tail (e : ℝ) : (∀ x, e * (x ⬝ᵥ x) ≤ x ⬝ᵥ K *ᵥ x) →
    trace (gibbs A.β1 K) ≤ Real.exp (-A.β1 * e) + Real.exp (-A.β1 * A.γ1)
  relW (x : ι → ℝ) : |x ⬝ᵥ W *ᵥ x| ≤ A.k * (x ⬝ᵥ K *ᵥ x) + A.c * (x ⬝ᵥ x)
  relU (x : ι → ℝ) : |x ⬝ᵥ U *ᵥ x| ≤ A.c2 * (x ⬝ᵥ x)
noncomputable abbrev Err := ℝ → ℝ → ℝ → ℝ
noncomputable def polar (R γ O S d : ℝ) : ℝ := 1.0001 * (O + (if d * R ≤ S then R * (2 * S - d * R) else S ^ 2 / d) / γ)
noncomputable def joint (R0 R1 R2 O0 O1 O2 m p γ κ c2 u v w : ℝ) : ℝ :=
  let n := max (-w) 0
  let y := v + (n - w) * m
  polar R0 γ (|u| * O0 + |v| * O1 + |w| * O2 + n * R1 ^ 2 / γ) (|w| * R2 + (|y| + n * κ) * R1)
    (u + n * m ^ 2 - 2 * (w * p + y * m) - (0.0001 * |u| + |v + 2 * n * m| * κ + n * κ ^ 2 + |w| * c2 / γ))
noncomputable def Arith (B : Bounds) (A : Apriori) (β : ℝ) (D : Err) : Prop :=
  let γ := A.γ - B.O0
  let γ1 := A.γ1 - B.O0
  let η := 1.0001 * (B.O0 + B.R0 ^ 2 / γ)
  let R0 := B.R0 + η
  let R1 := B.R1 + η * (B.P1 + |B.m|)
  let R2 := B.R2 + η * (B.P2 + |B.m| * B.P1 + |B.p|)
  let c := A.c + A.k * η
  let κ := A.k + c / γ
  let O1 := B.O1 + η * B.N1
  let l := polar R0 γ O1 R1 (-(2 * |B.m| + κ))
  let O2 := B.O2 + η * B.N2 + l * (B.N1 + 2 * (R0 * B.P1 / γ))
  let τ := Real.exp (-β * γ1)
  let g := A.k * γ1 + c
  let s := β * (l + g * τ) ^ 2 / 2
  (0 < γ ∧ 0 < γ1 ∧ 0 < A.β1 ∧ 0 ≤ A.k ∧ 0 < A.c ∧ 0 ≤ A.c2) ∧
  (A.β1 ≤ β ∧ 10 ≤ β * γ1 ∧ 2 * A.k ≤ (β - A.β1) * (A.k * γ1 + A.c)) ∧ R0 / γ ≤ 0.009 ∧
  ∀ u v w, joint R0 R1 R2 B.O0 O1 O2 B.m B.p γ κ A.c2 u v w + (|u| * (η * τ + τ / β) + |v| * (g * τ) + |w| * s +
    (|w| * A.c2 + (max w 0 * (c / γ1) + max (-w) 0 * (0.6 * β * g)) * g) * τ) ≤ D u v w
noncomputable def HasJet (f : ℝ → ℝ) (β F0 F1 F2 : ℝ) : Prop :=
  f 0 = Real.exp (-β * F0) ∧ deriv f 0 = -β * F1 * f 0 ∧
    iteratedDeriv 2 f 0 = ((β * F1) ^ 2 - 2 * β * F2) * f 0
noncomputable def JetNear (f : ℝ → ℝ) (β E0 E1 E2 : ℝ) (D : Err) : Prop :=
  ∃ d0 d1 d2, HasJet f β (E0 + d0) (E1 + d1) (E2 + d2) ∧ ∀ u v w, u * d0 + v * d1 + w * d2 ≤ D u v w
end Neel.Pert
end
section -- Top.Fam
noncomputable def Neel.Facts_Top_Fam : Prop :=
  True
end
section -- Strip.Data
noncomputable def Neel.Facts_Strip_Data : Prop :=
  (∀ «x» : ℕ, «x» < (2 : ℕ) → (((Numerics.«row_adj» «x» (0 : ℕ)) = (0 : ℕ)) ∧ ((∀ «s» : ℕ, «s» < (Numerics.«row_d» «x») → (((Numerics.«row_par» «x» «s») ^ (2 : ℕ)) = (1 : ℝ))) ∧ ((∀ «c» : ℕ, «c» < ((Numerics.«row_w» «x») + (1 : ℕ)) → … (the rest restates the numerics in Lean)
end
section -- Strip.Defs
namespace Neel.Strip
open Matrix Numerics Neel.Ring Jet
noncomputable section
variable (k j : ℕ) {L : ℕ}
variable (L)
end
end Neel.Strip
end
section -- Base.Tensor
namespace Neel
open Matrix Kronecker
variable {𝕜 ι S S' S'' B C : Type*} [CommRing 𝕜] [Fintype ι]
variable [DecidableEq ι]
variable [DecidableEq S]
variable [Fintype S]
end Neel
end
section -- Base.Limit
namespace Neel
open Matrix Filter Topology NormedSpace
variable {S S' : Type} [Fintype S] [DecidableEq S] [Fintype S'] [DecidableEq S']
end Neel
end
section -- Base.Ring
namespace Neel
open Matrix Filter Topology
namespace Base
variable {S A : Type} {k : ℕ} [NeZero k]
noncomputable def ringW [Fintype A] (s : A → ℝ) (W : Fin k → Option A → Option A → Matrix S S ℝ) :
    Matrix (Fin k → S) (Fin k → S) ℝ :=
  ∑ m : Fin k → Option A, (m 0).elim 1 s • tens fun i => W i (m i) (m (i + 1))
variable [DecidableEq S]
noncomputable def bare (X : Sys S A) (ε : ℝ) : Option A → Option A → Matrix S S ℝ
  | none, none => 1 + ε • -X.h
  | some a, none => X.O a
  | none, some a => X.O a
  | some _, some _ => 0
variable [Fintype S] [Fintype A] [DecidableEq A]
end Base
open Base
variable {S A : Type} [Fintype S] [DecidableEq S] {β : ℝ} {k : ℕ} [DecidableEq A] [Fintype A]
end Neel
end
section -- Base.Sym
namespace Neel
open Matrix
section
variable {S A C : Type} {β : ℝ}
variable [DecidableEq S]
variable [Fintype S]
variable [DecidableEq A] [Fintype A]
end
namespace Base
variable {ι S A : Type} [Fintype ι] [DecidableEq ι] [Fintype S] [DecidableEq S]
variable [Fintype A]
end Base
open Base
variable {A : Type} {β : ℝ} [DecidableEq A] [Fintype A]
end Neel
end
section -- Base.PowerSum
namespace Neel
open Matrix Filter Topology
variable {S S' : Type} [Fintype S] [DecidableEq S] [Fintype S'] [DecidableEq S']
end Neel
end
section -- Base.Spin
namespace Neel
open Matrix Filter Topology
variable {β : ℝ} {k L Lx Ly n : ℕ}
noncomputable def Base.twistInt (g : Twist) : Matrix (Fin 2) (Fin 2) ℤ := !![0, 1; 1, 0] ^ g.1.val * !![1, 0; 0, -1] ^ g.2.val
noncomputable def swapXY (Lx Ly : ℕ) : Matrix (Fin Lx → Fin Ly → Fin 2) (Fin Lx → Fin Ly → Fin 2) ℝ →ₐ[ℝ]
    Matrix (Fin Ly → Fin Lx → Fin 2) (Fin Ly → Fin Lx → Fin 2) ℝ :=
  (reindexAlgEquiv ℝ ℝ (Equiv.piComm fun _ _ => Fin 2)).toAlgHom
end Neel
end
section -- Base.Poly
namespace Neel
open Matrix Kronecker Filter Topology
inductive IsPoly : (ℝ → ℝ → ℝ) → Prop
  | const (c) : IsPoly fun _ _ => c
  | fst : IsPoly fun ε _ => ε
  | snd : IsPoly fun _ z => z
  | add {f g} : IsPoly f → IsPoly g → IsPoly fun ε z => f ε z + g ε z
  | mul {f g} : IsPoly f → IsPoly g → IsPoly fun ε z => f ε z * g ε z
namespace IsPoly
variable {ι : Type} {f g : ℝ → ℝ → ℝ} {F : ι → ℝ → ℝ → ℝ} {s : Finset ι}
end IsPoly
variable {ι S S' A C : Type}
noncomputable def PolyMat (M : ℝ → ℝ → Matrix S S ℝ) : Prop := ∀ i j, IsPoly fun ε z => M ε z i j
namespace PolyMat
variable {M N : ℝ → ℝ → Matrix S S ℝ} {F G : ι → ℝ → ℝ → Matrix S S ℝ}
end PolyMat
structure Sys.Poly (X : ℝ → ℝ → Sys S A) : Prop where
  h : PolyMat fun ε z => (X ε z).h
  O (a) : PolyMat fun ε z => (X ε z).O a
structure Cell.Poly (X : ℝ → Cell S A C) : Prop where
  h : PolyMat fun _ z => (X z).h
  O (a) : PolyMat fun _ z => (X z).O a
  R (c) : PolyMat fun _ z => (X z).R c
  L (c) : PolyMat fun _ z => (X z).L c
noncomputable def Cell.line (X X' : Cell S A C) (z : ℝ) : Cell S A C :=
  ⟨⟨X.h + z • X'.h, fun a => X.O a + z • X'.O a⟩, fun c => X.R c + z • X'.R c, fun c => X.L c + z • X'.L c⟩
namespace Cell.Poly
variable {X : ℝ → Cell S A C}
end Cell.Poly
end Neel
end
section -- Base.Strip
namespace Neel
open Matrix Kronecker Filter Topology
variable {S S' U S₁ S₂ A C C' C₁ C₂ : Type} {L : ℕ} {β : ℝ}
noncomputable def kr (e : U ≃ S × S') (M : Matrix S S ℝ) (N : Matrix S' S' ℝ) : Matrix U U ℝ := (M ⊗ₖ N).submatrix e e
noncomputable def unzip : (Fin L → S × S') ≃ (Fin L → S) × (Fin L → S') := Equiv.arrowProdEquivProdArrow ..
variable [DecidableEq S] [DecidableEq S']
noncomputable def glue [Fintype A] (e : U ≃ S × S') (ε : ℝ) (X : Sys S A) (B : Sys S' A) : Sys U A where
  h := kr e X.h (1 - ε • B.h) + kr e 1 B.h - ∑ a, kr e (X.O a) (B.O a)
  O a := kr e (X.O a) (1 - ε • B.h)
variable [Fintype S] [Fintype S'] [Fintype U] [DecidableEq U]
noncomputable def IsEnd (β : ℝ) (B : ℝ → Sys S A) (v : ∀ n, ℝ → Hist A n → ℝ) : Prop :=
  ∃ X, Sys.Poly X ∧ X 0 = B ∧ ∀ (n : ℕ) z, v n z = (X (β / n) z).b β n
section IsEnd
variable {B : ℝ → Sys S A} {B' : ℝ → Sys S' A} {v v' : ∀ n, ℝ → Hist A n → ℝ}
variable [Fintype A]
end IsEnd
variable [Fintype A] [Fintype S₁] [DecidableEq S₁] [Fintype S₂] [DecidableEq S₂] [Fintype C] [Fintype C'] [Fintype C₁]
  [Fintype C₂]
end Neel
end
section -- Base.Api
end
section -- Obs.Pos
namespace Neel.Obs
open Matrix
section Dom
variable {ι α : Type*} {A B A' B' : Matrix ι ι ℝ} {c : ℝ}
noncomputable def Dom (A B : Matrix ι ι ℝ) : Prop := ∀ i j, |B i j| ≤ A i j
variable [DecidableEq ι]
noncomputable def DomS (A B : Matrix ι ι ℝ) : Prop := ∃ c : ℝ, Dom (A + c • 1) (B + c • 1)
open scoped Matrix.Norms.L2Operator
end Dom
variable {Lx Ly : ℕ} {β : ℝ}
noncomputable abbrev Conf (Lx Ly : ℕ) := Fin Lx → Fin Ly → Fin 2
noncomputable abbrev Op (Lx Ly : ℕ) := Matrix (Conf Lx Ly) (Conf Lx Ly) ℝ
end Neel.Obs
end
section -- Boot.Num
noncomputable def Neel.Facts_Boot_Num : Prop :=
  (∀ «T» : ℕ, «T» < ((Numerics.«boot_nT») + (1 : ℕ)) → (∀ «d» : ℕ, «d» < (4 : ℕ) → (∀ «a» : ℕ, «a» < (4 : ℕ) → (∀ «b» : ℕ, «b» < (4 : ℕ) → (∀ «c» : ℕ, «c» < (4 : ℕ) → ((Numerics.«boot_V» (0 : ℕ) (Numerics.«boot_swap» «T») «b» «a» «c») = … (the rest restates the numerics in Lean)
end
section -- Boot.Pack
namespace Neel.Boot
open Finset Numerics Real
variable {r x y x' y' Λ Λ' u z : ℝ} {n : ℕ}
noncomputable def Cap (r Λ x y : ℝ) : Prop :=
  ∃ (I : Type) (t : I → ℝ), (∀ i, 0 ≤ t i ∧ t i ≤ Λ) ∧ HasSum t x ∧ HasSum (t · ^ r) y
end Neel.Boot
end
section -- Boot.Model
namespace Neel.Boot
open Finset Numerics Matrix Obs Function
noncomputable section
noncomputable abbrev Box := Fin 3 → ℝ
noncomputable def Adm (s : Box) : Prop := ∀ d, 2 ≤ s d ∧ (d ≠ 2 → ∃ n : ℕ, s d = n)
noncomputable def vol (s : Box) : ℝ := 4 * ∏ d, s d
noncomputable def tw (n : ℕ) : Twist := (Fin.ofNat 2 n, Fin.ofNat 2 (n / 2))
noncomputable def Zb (s : Box) (a b c : Twist) : ℝ := Z a b c (2 * ⌊s 0⌋₊) (2 * ⌊s 1⌋₊) (s 2)
noncomputable def sec (q : Twist) (f : Twist → ℝ) : ℝ := (∑ g, chi q g * f g) / 4
noncomputable def act (d i : ℕ) (q : Twist) (f : Twist → ℝ) : ℝ :=
  if d = 3 then ∑ t : Fin 2, (-1) ^ (q.2.val * t.val) * f (q.1, t) else if d = i then sec q f else f q
variable {e : ℝ} {s s' s'' : Box}
noncomputable def Line (s : Box) (d : Fin 3) (s' : Box) : Prop := Adm s' ∧ ∀ c ≠ d, s' c = s c
end
end Neel.Boot
end
section -- Boot.Cert
namespace Neel.Boot
open Finset Numerics Real
noncomputable section
noncomputable def tr (j L : ℕ) (β : ℝ) : ℝ := sec (tw j) (Z (tw (j / 16)) (tw (j / 4)) · L L β)
noncomputable def box (i : ℕ) : Box := fun d => boot_size i d
variable {e r Λ w : ℝ} {s s' s'' : Box} {d k i j x y T U V W : ℕ}
variable (F : Facts_Boot_Num)
include F
end
end Neel.Boot
end -- Boot.Cert
section -- Obs.Defs
namespace Neel.Obs
open Matrix
noncomputable def Zn (e : ℝ) (gx gt : Twist) (Lx Ly : ℕ) (b : ℝ) : ℝ :=
  Real.exp (e * (Lx * Ly * b)) * Z gx 0 gt Lx Ly b
noncomputable def Pure (e : ℝ) (l : ℕ) (β φ : ℝ) : Prop :=
  ∀ (Lx Ly : ℕ) (b : ℝ), Even Lx → Even Ly → l ≤ Lx → l ≤ Ly → β ≤ b → φ * (Lx * Ly * b) ≤ 1 / 50 →
    ∀ c : ℝ, c * c = 1 →
      |(Zn e 0 0 Lx Ly b + c * Zn e (1, 0) 0 Lx Ly b) / 2 - 1| < φ * (Lx * Ly * b) ∧
      |(Zn e 0 0 Lx Ly b + c * Zn e 0 (1, 0) Lx Ly b) / 2 - 1| < φ * (Lx * Ly * b)
structure Spectrum (L : ℕ) (β : ℝ) (n : ℕ) (ρ η t ε : ℝ) (u v : RowHist L n → ℝ) (su sv : ℝ) : Prop where
  uu : u ⬝ᵥ u = 1
  vv : v ⬝ᵥ v = 1
  uv : u ⬝ᵥ v = 0
  Ru : rowD (1, 0) L n *ᵥ u = u
  Rv : rowD (1, 0) L n *ᵥ v = -v
  Pu : rowD (0, 1) L n *ᵥ u = u
  Pv : rowD (0, 1) L n *ᵥ v = v
  Tu : rowT L β n *ᵥ u = (ρ * su) • u
  Tv : rowT L β n *ᵥ v = (ρ * sv) • v
  su_near : |su - 1| ≤ η
  sv_near : |sv - 1| ≤ η
  gap (x : RowHist L n → ℝ) : rowD (0, 1) L n *ᵥ x = x → u ⬝ᵥ x = 0 → v ⬝ᵥ x = 0 →
    rowT L β n *ᵥ x ⬝ᵥ rowT L β n *ᵥ x ≤ (ρ * t) ^ 2 * (x ⬝ᵥ x)
  obs : |(u ⬝ᵥ (rowA L β n * rowT L β n) *ᵥ v / (ρ * (L * β))) ^ 2 - value| ≤ ε
end Neel.Obs
end
section -- Boot.Main
namespace Neel.Boot
open Finset Numerics Real
noncomputable section
noncomputable def Plain (d : Fin 3) (T : ℕ) : Prop := ∀ j < 64, boot_C d T j = 0 ∨ boot_C d T j = 1
variable {e w G Δ : ℝ} {s s' s'' : Box} {d : Fin 3} {T : ℕ}
noncomputable def mix (k : ℕ) (s s' : Box) : Box := fun c => if c < k then s c else s' c
variable (F : Facts_Boot_Num)
include F
end
end Neel.Boot
end
section -- Four.Num
noncomputable def Neel.Facts_Four_Num : Prop :=
  (∀ «s» : ℕ, «s» < (65536 : ℕ) → (((∑ «x» ∈ Finset.range (4 : ℕ), (∑ «y» ∈ Finset.range (4 : ℕ), (((2 : ℕ) ^ (((4 : ℕ) * «x») + «y»)) * ((Numerics.«four_bit» «s» «x» «y») % (2 : ℕ))))) = «s») ∧ ((∀ «b» : ℕ, «b» < (32 : ℕ) → ((Numerics.«four_to» «s» … (the rest restates the numerics in Lean)
end
section -- Four.Model
namespace Neel.Four
open Matrix Finset Numerics Polynomial
open Boot (tw sec)
noncomputable section
noncomputable abbrev Conf := Fin 4 → Fin 4 → Fin 2
noncomputable def delta (x y : Fin 4) : Conf := fun a b => if a = x ∧ b = y then 1 else 0
noncomputable def H (c : ℕ) := torusH (tw (four_tw c / 4)) (tw (four_tw c)) 4 4
noncomputable def dec (s : ℕ) : Conf := fun x y => .ofNat 2 (four_bit s x y)
noncomputable def op (c : ℕ) (v : ℕ → ℝ) (s : ℕ) : ℝ :=
  (∑ b ∈ range 32, four_act c s b * (20 * v s + 13 * ((-1) ^ (four_g c b / 2) * v (four_to s b))) - 320 * v s) / 736
noncomputable def G (c : ℕ) := (-18.4 : ℝ)⁻¹ • H c
noncomputable def col (c : ℕ) (f : ℝ[X]) (r s : ℕ) : ℝ := aeval (G c) f (dec s) (dec r)
noncomputable def part (c p e : ℕ) (f : ℝ[X]) (r : ℕ) : ℝ := if four_par r = p then (col c f r r + (-1) ^ e * col c f (65535 - r) r) / 2 else 0
variable (F : Facts_Four_Num) {c g r s : ℕ}
include F
end
end Neel.Four
end
section -- Four.Main
namespace Neel.Four
open Finset Numerics Polynomial
noncomputable section
local notation "M" => (four_M : ℝ)
noncomputable def horner (c p : ℕ) : ℕ → ℝ[X]
  | 0 => C (four_real c p 0)
  | k + 1 => X * horner c p k + C (four_real c p (k + 1))
noncomputable def unrolled (f : ℕ → ℕ) (h : ℕ) : ℕ → ℕ → ℕ
  | 0, _ => 0
  | n + 1, m => if h ≤ m then 0 else f m + unrolled f h n (m + 1)
noncomputable def old (c r z p N k i j : ℕ) : ℕ := if N * (k - 1) + j < N * k + i then four_run.w c r z p N (N * (k - 1) + j) else N * k + i
noncomputable def vec (c p r k s : ℕ) : ℕ := if four_cls c s = four_cls c r then
  four_run.w c r (four_cls c r) p (four_size c (four_cls c r)) (four_size c (four_cls c r) * k + four_pos c s) else four_M
variable (F : Facts_Four_Num) {c p r k s e : ℕ} {B : ℝ}
include F
variable (hc : c < 4)
include hc
variable (hr : r < 65536)
include hr
end
end Neel.Four
end
section -- Therm.Box
namespace Neel.Therm
open Finset
noncomputable section
noncomputable abbrev Conf := ℕ →₀ ℕ
noncomputable abbrev Ker := Conf → Conf → ℝ
noncomputable def box (d : ℕ → ℕ) (A : Finset ℕ) : Finset Conf := A.finsupp fun w => range (d w)
noncomputable def dot (d : ℕ → ℕ) (S : Finset ℕ) (φ ψ : Conf → ℝ) : ℝ := ∑ σ ∈ box d S, φ σ * ψ σ
noncomputable def act (d : ℕ → ℕ) (S : Finset ℕ) (k : Ker) (ψ : Conf → ℝ) (σ : Conf) : ℝ := dot d S (k σ) ψ
noncomputable def form (d : ℕ → ℕ) (S : Finset ℕ) (k : Ker) (ψ : Conf → ℝ) : ℝ := dot d S ψ (act d S k ψ)
noncomputable def scalar (c : ℝ) : Ker := fun σ τ => if σ = τ then c else 0
structure Local (A : Finset ℕ) (k : Ker) : Prop where
  zero (σ τ : Conf) : ∀ w ∉ A, σ w ≠ τ w → k σ τ = 0
  shift (σ τ ρ : Conf) : (∀ w ∈ A, ρ w = 0) → k (σ + ρ) (τ + ρ) = k σ τ
variable {d : ℕ → ℕ} {A B R S S' X X' : Finset ℕ} {σ τ ρ : Conf} {k k' : Ker} {φ ψ : Conf → ℝ}
noncomputable def Below (d : ℕ → ℕ) (S S' : Finset ℕ) (n : ℕ) (W K : ℕ → Ker) (k : Ker) : Prop :=
  ∀ ψ, ∑ j ∈ range n, form d S' (K j) (act d S (W j) ψ) ≤ form d S k ψ
variable {n : ℕ} {W K : ℕ → Ker}
structure Iso (d : ℕ → ℕ) (X X' R : Finset ℕ) (n : ℕ) (W : ℕ → Ker) : Prop where
  loc (j : ℕ) : Local (X ∪ X') (W j)
  disj : Disjoint X R
  disj' : Disjoint X' R
  inner (φ ψ : Conf → ℝ) : ∑ j ∈ range n, dot d X' (act d X (W j) φ) (act d X (W j) ψ) = dot d X φ ψ
noncomputable def parity (par : ℕ → ℕ → ℕ) (S : Finset ℕ) (σ : Conf) : ℕ := ∑ w ∈ S, par w (σ w)
end
end Neel.Therm
end
section -- Therm.Gate
namespace Neel.Therm
open Finset
noncomputable section
structure Frame where
  n : ℕ
  dim : ℕ → ℕ
namespace Frame
variable (F : Frame)
noncomputable def stride (k : ℕ) : ℕ := ∏ r ∈ range k, F.dim r
noncomputable def size : ℕ := F.stride F.n
noncomputable def digit (x k : ℕ) : ℕ := x / F.stride k % F.dim k
noncomputable def code (σ : ℕ → ℕ) : ℕ := ∑ k ∈ range F.n, σ k * F.stride k
noncomputable def loc (wt : ℕ → ℕ) (x : ℕ) : ℕ := ∑ k ∈ range F.n, F.digit x k * wt k
noncomputable def rest (wt : ℕ → ℕ) (x : ℕ) : ℕ := F.code fun k => if wt k = 0 then F.digit x k else 0
noncomputable def conf (f : ℕ → ℕ) (x : ℕ) : Conf := ∑ k ∈ range F.n, .single (f k) (F.digit x k)
structure At (d f : ℕ → ℕ) (A : Finset ℕ) : Prop where
  inj : ∀ k < F.n, ∀ r < F.n, f k = f r → k = r
  mem (w : ℕ) : w ∈ A ↔ ∃ k < F.n, f k = w
  dim : ∀ k < F.n, d (f k) = F.dim k
variable {F} {x y k w : ℕ} {d f wt : ℕ → ℕ} {A : Finset ℕ}
end Frame
open Classical in
noncomputable def term (ω : ℕ → ℕ) (M : ℕ → ℕ → ℝ) : Ker := fun σ τ =>
  if ∀ w, ω w = 0 → σ w = τ w then M (σ.weight ω) (τ.weight ω) else 0
variable {d f f' fz ω wx wz : ℕ → ℕ} {A X X' R : Finset ℕ} {F Z : Frame} {x y z t : ℕ}
noncomputable def block (F Z : Frame) (wx wz : ℕ → ℕ) (M : ℕ → ℕ → ℝ) (z t x y : ℕ) : ℝ :=
  if F.rest wx x = F.rest wx y then M (F.loc wx x + Z.loc wz z) (F.loc wx y + Z.loc wz t) else 0
structure Fits (F Z : Frame) (f fz ω wx wz : ℕ → ℕ) : Prop where
  x : ∀ k < F.n, ω (f k) = wx k
  z : ∀ k < Z.n, ω (fz k) = wz k
  supp (w : ℕ) : ω w ≠ 0 → (∃ k < F.n, f k = w) ∨ ∃ k < Z.n, fz k = w
noncomputable def bil (n : ℕ) (K : ℕ → ℕ → ℝ) (φ ψ : ℕ → ℝ) : ℝ := ∑ a ∈ range n, φ a * ∑ b ∈ range n, ψ b * K a b
structure Gate where
  F : ℕ → Frame
  nj : ℕ
  (cls cnt : ℕ → ℕ)
  (junk dest : ℕ → ℕ → ℕ)
  val : ℕ → ℕ → ℝ
  par (e k i : ℕ) : ℕ
namespace Gate
variable (G : Gate)
noncomputable def conj (K : ℕ → ℕ → ℕ → ℝ) (x y : ℕ) : ℝ := ∑ r ∈ range (G.cnt x), G.val x r * ∑ s ∈ range (G.cnt y),
  if G.junk x r = G.junk y s then G.val y s * K (G.junk x r) (G.dest x r) (G.dest y s) else 0
noncomputable def odd (e x : ℕ) : ℕ := ∑ k ∈ range (G.F e).n, G.par e k ((G.F e).digit x k)
structure Valid : Prop where
  lt : ∀ x < (G.F 0).size, ∀ r < G.cnt x, G.junk x r < G.nj ∧ G.dest x r < (G.F 1).size ∧
    G.odd 0 x % 2 = (G.cls (G.junk x r) + G.odd 1 (G.dest x r)) % 2
  iso : ∀ x < (G.F 0).size, ∀ y < (G.F 0).size,
    G.conj (fun _ a b => if a = b then 1 else 0) x y = if x = y then 1 else 0
noncomputable def mat (j a x : ℕ) : ℝ := ∑ r ∈ range (G.cnt x), if G.junk x r = j ∧ G.dest x r = a then G.val x r else 0
noncomputable def app (j : ℕ) (φ : ℕ → ℝ) (a : ℕ) : ℝ := ∑ x ∈ range (G.F 0).size, G.mat j a x * φ x
open Classical in
noncomputable def ker (A : Finset ℕ) (f f' : ℕ → ℕ) (j : ℕ) : Ker := fun σ τ =>
  if ∀ w ∉ A, σ w = τ w then G.mat j ((G.F 1).code fun k => σ (f' k)) ((G.F 0).code fun k => τ (f k)) else 0
variable {G}
noncomputable def entry (G : Gate) (Z : Frame) (n n' : ℕ) (wx wz : ℕ → ℕ → ℕ → ℕ) (M : ℕ → ℕ → ℕ → ℝ) (N : ℕ → ℕ → ℕ → ℕ → ℝ)
    (z t x y : ℕ) : ℝ :=
  (∑ i ∈ range n, if Z.rest (wz 0 i) z = Z.rest (wz 0 i) t then block (G.F 0) Z (wx 0 i) (wz 0 i) (M i) z t x y else 0) -
  ∑ i ∈ range n', if Z.rest (wz 1 i) z = Z.rest (wz 1 i) t then
    G.conj (fun j => block (G.F 1) Z (wx 1 i) (wz 1 i) (N i j) z t) x y else 0
end Gate
end
end Neel.Therm
end
section -- Therm.Levels
namespace Neel.Therm
open Finset Matrix
variable {T T' : Type} {B : Finset T} {B' : Finset T'} {Q : (T → ℝ) → ℝ} {par : T → ℕ} {pen : ℕ → ℝ} {g : ℝ → ℝ}
noncomputable def Levels (B : Finset T) (Q : (T → ℝ) → ℝ) (par : T → ℕ) (pen : ℕ → ℝ) (g : ℝ → ℝ) : Prop :=
  ∃ (I : Type) (_ : Fintype I) (c : I → ℕ) (v : I → T → ℝ), (∀ x, ∑ i, x ^ c i = g x) ∧
    (∀ i, ∀ σ ∈ B, v i σ ≠ 0 → par σ % 2 = c i % 2) ∧
    (∀ ψ : T → ℝ, ∑ i, (∑ σ ∈ B, v i σ * ψ σ) ^ 2 = ∑ σ ∈ B, ψ σ * ψ σ) ∧
    ∀ ψ, ∑ i, pen (c i) * (∑ σ ∈ B, v i σ * ψ σ) ^ 2 ≤ Q ψ
variable [Fintype T] {K : Matrix T T ℝ}
noncomputable abbrev HasLevels (K : Matrix T T ℝ) := Levels univ fun x => x ⬝ᵥ K *ᵥ x
end Neel.Therm
end
section -- Therm.Prog
namespace Neel.Therm
open Finset
noncomputable section
structure Life where
  N : ℕ
  time (e w : ℕ) : ℕ
namespace Life
variable (L : Life)
noncomputable def live (n : ℕ) : Finset ℕ := {w ∈ range L.N | L.time 1 w ≤ n ∧ n ≤ L.time 0 w}
noncomputable def mid (n : ℕ) : Finset ℕ := {w ∈ range L.N | L.time 1 w ≤ n ∧ n < L.time 0 w}
noncomputable def ends (n e : ℕ) : Finset ℕ := {w ∈ range L.N | L.time e w = n + e}
noncomputable def Valid (ns : ℕ) : Prop := ∀ w < L.N, L.time 1 w ≤ L.time 0 w ∧ L.time 0 w < ns
variable {L} {ns : ℕ}
end Life
end
end Neel.Therm
end -- Therm.Prog
section -- Therm.Mat
noncomputable def Neel.Facts_Therm_Mat : Prop :=
  (∀ «x» : ℕ, «x» < (2 : ℕ) → (((Numerics.«therm_cq» «x» (0 : ℕ)) = (0 : ℕ)) ∧ (∀ «c» : ℕ, «c» < ((Numerics.«row_w» «x») + (1 : ℕ)) → (∀ «e» : ℕ, «e» < ((Numerics.«row_w» «x») + (1 : ℕ)) → (∀ «s» : ℕ, «s» < (Numerics.«row_d» «x») → (∀ «t» : ℕ, «t» < (Numerics.«row_d» «x») → (((Numerics.«therm_nonzero» «x» «c» «e» «s» «t») = (0 : ℕ)) ∨ (((((Numerics.«therm_lq» «x» «s») + (Numerics.«therm_cq» «x» «c»)) + (Numerics.«therm_cq» «x» «e»)) % (32 : ℕ)) = ((Numerics.«therm_lq» «x» «t») % (32 : ℕ)))))))))) ∧
  True
end
section -- Therm.Vm
noncomputable def Neel.Facts_Therm_Vm : Prop :=
  (∀ «g» : ℕ, «g» < (Numerics.«therm_n» (6 : ℕ)) → (∀ «x» : ℕ, «x» < (Numerics.«therm_size» (Numerics.«therm_gf» «g» (0 : ℕ))) → (((Numerics.«therm_cpos» ((Numerics.«therm_off» «g») + «x»)) < (Numerics.«therm_cnt» (Numerics.«therm_gsec» «g» «x»))) ∧ … (the rest restates the numerics in Lean)
end
section -- Therm.Fix
namespace Neel.Therm
open Finset Numerics
variable {a b c d n N w : ℕ} {x y v e : ℝ}
noncomputable def Fix (n : ℕ) (x e : ℝ) := n ≤ 4294967296 ∧ |(x + 8) * 268435456 - n| ≤ e
noncomputable def Near (N : ℕ) (x : ℝ) := ∃ c n : ℕ, N = 17590038560768 * c + n ∧ n ≤ 4294967296 * c ∧ |(x + 8 * c) * 268435456 - n| ≤ 5 * c
noncomputable def Packed (n : ℕ) (a : ℕ → ℕ) := ∀ j < n, a j / 4294967296 ≤ 268435456 ∧
  a j % 4294967296 = (if j = 0 then 576460752303423488 else a (j - 1)) / 4294967296 % 4294967296
end Neel.Therm
end
section -- Therm.Check
namespace Neel.Therm
open Finset Numerics
noncomputable section
noncomputable def frame (f : ℕ) : Frame := ⟨therm_len f, therm_dim f⟩
noncomputable def gate (g : ℕ) : Gate where
  F e := frame (therm_gf g e)
  nj := therm_nj g
  cls := therm_cls g
  cnt x := therm_cnt (therm_gsec g x)
  junk x := therm_junk (therm_gsec g x)
  dest x := therm_dest (therm_gsec g x)
  val x := therm_house (therm_off g + x) (therm_cnt (therm_gsec g x))
  par e := therm_par (therm_gf g e)
noncomputable def port (m l a b x y : ℕ) : ℝ := if therm_rest l x = therm_rest l y then therm_M m (therm_loc l x + a) (therm_loc l y + b) else 0
noncomputable def portAt (s e i m z t : ℕ) := port m (therm_px s e i) (therm_loc (therm_pz s e i) z) (therm_loc (therm_pz s e i) t)
noncomputable def realEntry (s c z t x y : ℕ) : ℝ :=
  (∑ i ∈ range (therm_np s 0), if therm_rest (therm_pz s 0 i) z = therm_rest (therm_pz s 0 i) t then portAt s 0 i (therm_cin c i) z t x y else 0) -
  ∑ i ∈ range (therm_np s 1 + 1), if therm_rest (therm_pz s 1 i) z = therm_rest (therm_pz s 1 i) t then
    (gate (therm_sg s)).conj (fun j => portAt s 1 i (therm_cout c i j) z t) x y else 0
end
end Neel.Therm
end
section -- Strip.Loop
namespace Neel.Strip
open Matrix Neel.Ring
end Neel.Strip
end -- Strip.Loop
section -- Strip.Str
namespace Neel.Strip
open Numerics Neel.Ring Finset
noncomputable section
section
end
end
end Neel.Strip
end -- Strip.Str
section -- Therm.Str
namespace Neel.Therm
run_prune
open Finset Numerics Neel.Ring Neel.Strip
variable {x c e r a b m : ℕ}
end Neel.Therm
end
section -- Therm.Link
noncomputable def Neel.Facts_Therm_Link : Prop :=
  (∀ «k» : ℕ, «k» < (3 : ℕ) → (∀ «j» : ℕ, «j» < (4 : ℕ) → (∀ «v» : ℕ, «v» < (5 : ℕ) → (∀ «p» : ℕ, «p» < ((Numerics.«therm_prog» «k» («j» + (1 : ℕ)) «v») + (1 : ℕ)) → ((«p» ≠ (Numerics.«therm_prog» «k» («j» + (1 : ℕ)) «v»)) ∨ ((«p» < … (the rest restates the numerics in Lean)
end
section -- Strip.Symm
namespace Neel.Strip
open Matrix Numerics Neel.Ring Jet
noncomputable section
end
end Neel.Strip
end -- Strip.Symm
section -- Therm.Main
namespace Neel.Therm
run_prune
open Finset Matrix Numerics Neel.Ring Neel.Strip
noncomputable section
variable {n L k j v p t d : ℕ}
variable (F : Facts_Strip_Data) (G : Facts_Therm_Mat) (V : Facts_Therm_Vm) (K : Facts_Therm_Link) (hk : k < 3) (hj : j < 4)
include F G K hk hj
include V
end
end Neel.Therm
end
section -- Ring.Len
namespace Neel.Ring
run_prune
open Matrix
namespace Jet
section
variable {R ι : Type} {x y : Jet R} {n : ℕ}
variable [Ring R]
end
end Jet
end Neel.Ring
end -- Ring.Len
section -- Ring.Op
namespace Neel.Ring
run_prune
open Matrix Kronecker Finset
variable {R A B X Y X' Y' : Type}
noncomputable def vstack (x : A → Matrix X Y R) : Matrix (A × X) Y R := of fun i j => x i.1 i.2 j
noncomputable def flat (T : Matrix X Y R) : Matrix (X × Y) Unit R := of fun i _ => T i.1 i.2
variable [Fintype A] [Fintype B] [Fintype X] [Fintype Y] [Fintype X'] [Fintype Y']
noncomputable def sz (v : X → ℝ) : ℝ := ∑ i, v i ^ 2
noncomputable def fr (T : Matrix X Y ℝ) : ℝ := ∑ i, sz (T i)
structure Op (T : Matrix X Y ℝ) (c : ℝ) : Prop where
  nonneg : 0 ≤ c
  le v : sz (T *ᵥ v) ≤ c ^ 2 * sz v
variable {v w : X → ℝ} {a b : ℝ} {T U : Matrix X Y ℝ}
namespace Op
end Op
end Neel.Ring
end
section -- Ring.Norm
namespace Neel.Ring
run_prune
open Matrix Kronecker Finset Jet
variable {𝕜 𝕜' 𝕜'' ι A B X Y X' Y' : Type} [CommRing 𝕜] [CommRing 𝕜'] [CommRing 𝕜''] [Fintype A] [Fintype B]
variable [Fintype X] [Fintype Y] [Fintype X'] [Fintype Y']
variable [PartialOrder 𝕜] [PartialOrder 𝕜'] [PartialOrder 𝕜''] [Algebra ℝ 𝕜] [Algebra ℝ 𝕜'] [Algebra ℝ 𝕜'']
end Neel.Ring
end -- Ring.Norm
section -- Ring.Coef
namespace Neel.Ring
run_prune
open Matrix Finset Jet
end Neel.Ring
end -- Ring.Coef
section -- Eng.Data
noncomputable def Neel.Facts_Eng_Data : Prop :=
  True
end
section -- Vm.Data
noncomputable def Neel.Facts_Vm_Data : Prop :=
  True
end
section -- Loop.Data
noncomputable def Neel.Facts_Loop_Data : Prop :=
  True
end
section -- Loop.Sys
noncomputable def Neel.Facts_Loop_Sys : Prop :=
  (∀ «q» : ℕ, «q» < (3 : ℕ) → (∀ «j» : ℕ, «j» < (4 : ℕ) → (∀ «n» : ℕ, «n» < (3 : ℕ) → (∀ «u» : ℕ, «u» < (6 : ℕ) → (∀ «t» : ℕ, «t» < ((Numerics.«ring_range» «q») * (Numerics.«strip_m» «q»)) → (∀ «h» : ℕ, «h» < (Numerics.«ring_halves» «q» «t») → … (the rest restates the numerics in Lean)
end
section -- Loop.Check
noncomputable def Neel.Facts_Loop_Check : Prop :=
  (∀ «q» : ℕ, «q» < (3 : ℕ) → (((0 : ℕ) < (Numerics.«strip_m» «q»)) ∧ (((0 : ℕ) < (Numerics.«ring_block» «q»)) ∧ (((0 : ℕ) < (Numerics.«ring_range» «q»)) ∧ (((0 : ℕ) < (Numerics.«ring_a» «q»)) ∧ (((1 : ℝ) ≤ (Numerics.«ring_x» «q» (1 : ℕ) (0 : ℕ) (0 … (the rest restates the numerics in Lean)
end
section -- Loop.Num
noncomputable def Neel.Facts_Loop_Num : Prop :=
  (∀ «luck» : ℕ, «luck» < (64 : ℕ) → (∀ «q» : ℕ, «q» < (3 : ℕ) → (∀ «j» : ℕ, «j» < (4 : ℕ) → (((Numerics.«sys_Slack» «luck» «q» («j» + (1 : ℕ))) < (1 : ℝ)) ∧ ((∀ «n» : ℕ, «n» < (3 : ℕ) → (((Numerics.«sys_Norm» «luck» «q» (Numerics.«ring_of» («j» + (1 : ℕ)) «n») «n») < (1 : ℝ)) ∧ ((Numerics.«sys_Test» «luck» «q» (Numerics.«ring_of» («j» + (1 : ℕ)) «n») «n») < (1 : ℝ)))) ∧ (((Numerics.«ring_N» «luck» «q» «j» (3 : ℕ) (0 : ℕ)) ≤ (0.0009 : ℝ)) ∧ (∀ «u» : ℕ, «u» < (6 : ℕ) → (((0 : ℝ) < (Numerics.«ring_sing0» «luck» «q» «j» «u»)) ∧ (((0 : ℝ) < (Numerics.«ring_sing1» «luck» «q» «j» «u»)) ∧ (((0 : ℝ) < (Numerics.«ring_edge» «luck» «q» «j» «u» (0 : ℕ))) ∧ ((Numerics.«ring_slip» «luck» «q» «j» «u» (0 : ℕ)) < (1 : ℝ)))))))))))) ∧
  True
end
section -- Eng.Mat
namespace Neel.Eng
open Matrix Numerics
noncomputable abbrev Ix (q : ℕ) := Σ I : Fin eng_G, Fin (eng_dim q I)
noncomputable abbrev Mat (q : ℕ) (R : Type := ℝ) := Matrix (Ix q) (Ix q) R
noncomputable def two (e : ℕ) : ℝ := 2 ^ ((e : ℤ) - 512)
noncomputable def num (z e : ℕ) : ℝ := if e = 0 then 0 else (z - 2 ^ 54) * two e
noncomputable def leaf (q) (z : ℕ → ℕ → ℕ → ℕ → ℕ) (e : ℕ → ℕ → ℕ) : Mat q :=
  of fun x y => num (z x.1 x.2 y.1 y.2) (e x.1 y.1)
noncomputable def dleaf (q) (z : ℕ → ℕ → ℕ → ℕ → ℕ) (e : ℕ → ℕ → ℕ) : Mat q :=
  diagonal fun x => num (z x.1 x.2 x.1 x.2) (e x.1 x.1)
noncomputable def stored (q m : ℕ) : Mat q :=
  leaf q (fun I i J j => eng_z (eng_mb m + eng_pos (eng_ms m) I J) i j)
    fun I J => if eng_pos (eng_ms m) I J = 0 then 0 else eng_e (eng_mb m + eng_pos (eng_ms m) I J)
noncomputable def view {q R} (val : ℕ → Mat q R) (h : ℕ) : Mat q R := if h % 2 = 0 then val (h / 2) else (val (h / 2))ᵀ
end Neel.Eng
end
section -- Vm.Thin
namespace Neel.Vm
open Matrix Numerics Eng
noncomputable section
noncomputable def kept (q m : ℕ) : Mat q :=
  leaf q (fun I i J j => vm_z (eng_mb m + eng_pos (eng_ms m) I J) i j)
    fun I J => if eng_pos (eng_ms m) I J = 0 then 0 else vm_e (eng_mb m + eng_pos (eng_ms m) I J)
@[irreducible] noncomputable def input (q key : ℕ) : Mat q := view (kept q) (eng_in q key)
noncomputable def turn {q} (v : ℕ) (A : Mat q) : Mat q := if v % 2 = 0 then A else Aᵀ
noncomputable abbrev Thin (q : ℕ) := List ℕ →₀ Mat q
noncomputable def source (q y : ℕ) (p : ℕ → Prop) [DecidablePred p] : Thin q := .single [y] (diagonal fun x => if p x.1 then 1 else 0)
variable {q : ℕ} (s t : ℕ) (w : List ℕ) (u : Thin q)
noncomputable def mix : Thin q := u.embDomain ⟨(s :: ·), List.cons_injective⟩
noncomputable def mass : ℝ := u.sum fun _ X => ∑ i, ∑ j, X i j ^ 2
end
end Neel.Vm
end
section -- Vm.Api
namespace Neel.Vm.Api
open Matrix Numerics Finset Eng
noncomputable section
structure Val (q : ℕ) where
  mat : Mat q
  thin : Thin q
  real : ℝ
@[irreducible] noncomputable def keyed {q} (pick : ℕ → ℕ → Val q) (x : ℕ) := pick (x % 256) (x / 256)
variable {q : ℕ} {V : Type} [AddCommGroup V] [Module ℝ V] (val : ℕ → Val q) (P : ℕ → ℕ → V → Prop)
noncomputable def factor (k x : ℕ) : Mat q := if k < 6 then input q x else (val x).mat
noncomputable def apply (k x : ℕ) (u : Thin q) : Thin q :=
  if k = 1 then u else if k = 2 then mix x u else turn k (factor val k x) • u
noncomputable def Is (a b : ℕ) (u : Thin q) : Prop := a ≠ 0 → b ≠ 0 → u = apply val (a % 8) (a / 8) (val b).thin
noncomputable def Weighs (_ b : ℕ) (x : ℝ) : Prop := b ≠ 0 → x = mass (val b).thin
noncomputable def Terms (n : ℕ) (c : ℕ → ℝ) (a b : ℕ → ℕ) (X : V) : Prop :=
  ∃ A : ℕ → V, X = ∑ t ∈ range n, c t • A t ∧ ∀ t, P (a t) (b t) (A t)
noncomputable def Sound (luck : ℕ) : Prop := ∀ key, vm_has q key = 1 → (val key).real ≤ vm_bound luck (vm_claim q key)
class Lax : Prop where
  out : ∀ a X, P a 0 X
noncomputable instance : Lax (Is val) := ⟨fun _ _ _ h => (h rfl).elim⟩
noncomputable instance : Lax (Weighs val) := ⟨fun _ _ h => (h rfl).elim⟩
variable {val P} {key ty ty' n n' h k : ℕ} {c c' : ℕ → ℝ} {a b a' b' : ℕ → ℕ} {X Y : V} {A : Mat q} {u : Thin q} {r : ℝ}
  {z z' : ℕ → ℕ → ℕ → ℕ → ℕ} {e e' : ℕ → ℕ → ℕ} {p : Prop} [Decidable p]
namespace Terms
section
variable (x : k ≠ 0 → val k = ⟨0, u, 0⟩)
include x
end
end Terms
end
end Neel.Vm.Api
end -- Vm.Api
section -- Loop.SysSol
namespace Neel.Eqs
open Matrix Numerics Eng Vm Api
noncomputable section
noncomputable def M (q : ℕ) ( «k» «s» «f» «n» : ℕ) : Mat q := input q (sys_M_k q «k» «s» «f» «n»)
noncomputable def E (q : ℕ) ( «k» «c» «f» «n» : ℕ) : Mat q := input q (sys_E_k q «k» «c» «f» «n»)
noncomputable def F (q : ℕ) ( «k» «c» «f» «n» : ℕ) : Mat q := input q (sys_F_k q «k» «c» «f» «n»)
noncomputable def K (q : ℕ) ( «k» «f» «n» : ℕ) : Mat q := input q (sys_K_k q «k» «f» «n»)
noncomputable def e (q : ℕ) ( «k» «f» «n» : ℕ) : Mat q := input q (sys_e_k q «k» «f» «n»)
noncomputable def g (q : ℕ) ( «v» «k» «f» «n» : ℕ) : Mat q := input q (sys_g_k q «v» «k» «f» «n»)
noncomputable def w (q : ℕ) ( «v» «k» «r» : ℕ) : Mat q := input q (sys_w_k q «v» «k» «r»)
noncomputable def Q (q : ℕ) ( «v» «u» «t» «f» «n» : ℕ) : Mat q := input q (sys_Q_k q «v» «u» «t» «f» «n»)
noncomputable def A (q : ℕ)  : Mat q := input q (sys_A_k q)
@[irreducible] noncomputable def Dg (q : ℕ) ( «x» «k» : ℕ) : Mat q := dleaf q (sys_Dg_z q «x» «k») (sys_Dg_e q «x» «k»)
@[irreducible] noncomputable def Top (q : ℕ) ( «u» : ℕ) : Mat q := dleaf q (sys_Top_z q «u») (sys_Top_e q «u»)

-- Left out here: 51 repetitive declarations (Z, R0, R, …, Q3).
@[irreducible] noncomputable def P0 (q : ℕ) ( «u» : ℕ) : Thin q := (if («u» = (0 : ℕ)) then ((Top q (0 : ℕ)) • (Z q (1 : ℕ) (3 : ℕ) (0 : ℕ) (0 : ℕ) (0 : ℕ))) else (((Z q (1 : ℕ) (3 : ℕ) (0 : ℕ) (0 : ℕ) (0 : ℕ))) - ((Top q (0 : ℕ)) • (Z q (1 : ℕ) (3 : ℕ) (0 : ℕ) (0 : ℕ) (0 : ℕ)))))

-- Left out here: 7 repetitive declarations (P1, P2, P3, …, Claims).
variable (q : ℕ)
noncomputable def pick (k r : ℕ) : Val q :=
  if k = 2 then (Val.mk (M q (r % 8192) (r / 8192 % 8192) (r / 8192 / 8192 % 8192) (r / 8192 / 8192 / 8192 % 8192)) 0 0 : Val q) else
  if k = 4 then (Val.mk (E q (r % 8192) (r / 8192 % 8192) (r / 8192 / 8192 % 8192) (r / 8192 / 8192 / 8192 % 8192)) 0 0 : Val q) else
  if k = 6 then (Val.mk (F q (r % 8192) (r / 8192 % 8192) (r / 8192 / 8192 % 8192) (r / 8192 / 8192 / 8192 % 8192)) 0 0 : Val q) else
  if k = 8 then (Val.mk (K q (r % 131072) (r / 131072 … (the rest is mostly numbers)
end
end Neel.Eqs
end
section -- Loop.Eval
namespace Neel.Ring
run_prune
open Matrix Jet Numerics
open Finset hiding sum_cons
open Eng (Ix Mat)
open Vm (Thin mass turn)
noncomputable section
end
end Neel.Ring
end -- Loop.Eval
section -- Loop.Sizes
namespace Neel.Ring
open Jet
noncomputable section
end
end Neel.Ring
end -- Loop.Sizes
section -- Loop.Wedge
namespace Neel.Ring
run_prune
open Matrix Kronecker Finset Jet
variable {𝕜 ι B X : Type} [CommRing 𝕜] [Algebra ℝ 𝕜]
variable [Fintype ι] [Fintype B] [Fintype X] [DecidableEq B] {a b c θ : ℝ}
section
end
end Neel.Ring
end -- Loop.Wedge
section -- Loop.Store
namespace Neel.Ring
run_prune
open Matrix Jet Finset
variable {ι G A C D P Q X Y : Type} [Fintype ι] [Fintype G] [Fintype A] [Fintype C] [Fintype D] [Fintype P] [Fintype Q] [Fintype X] [Fintype Y]
end Neel.Ring
end -- Loop.Store
section -- Loop.Test
namespace Neel.Ring
run_prune
open Matrix Jet Finset
noncomputable section
variable {ι A D X Y : Type} [Fintype ι] [Fintype A] [Fintype D] [DecidableEq D]
end
end Neel.Ring
end -- Loop.Test
section -- Loop.Block
namespace Neel.Ring
run_prune
open Matrix Finset Jet
variable {ι κ D P X : Type} [Fintype ι] [Fintype κ] [Fintype D] [Fintype P] [Fintype X] [DecidableEq D]
end Neel.Ring
end -- Loop.Block
section -- Ring.Word
namespace Neel.Ring
run_prune
open Matrix
variable {R S G C A : Type*}
end Neel.Ring
end -- Ring.Word
section -- Ring.Arc
namespace Neel.Ring
run_prune
open Matrix Jet
end Neel.Ring
end -- Ring.Arc
section -- Loop.Open
namespace Neel.Ring
run_prune
open Matrix Jet
end Neel.Ring
end -- Loop.Open
section -- Loop.Close
namespace Neel.Ring
run_prune
open Matrix Jet
end Neel.Ring
end -- Loop.Close
section -- Loop.Trial
namespace Neel.Ring
run_prune
open Matrix Kronecker Finset Jet
end Neel.Ring
end -- Loop.Trial
section -- Loop.Arith
namespace Neel.Ring
open Jet Numerics
variable (luck q j u : ℕ)
end Neel.Ring
end
section -- Loop.Inputs
namespace Neel.Ring
run_prune
open Matrix Jet Numerics
end Neel.Ring
end -- Loop.Inputs
section -- Loop.Sketch
namespace Neel.Ring
run_prune
open Matrix Jet Numerics
end Neel.Ring
end -- Loop.Sketch
section -- Loop.Weights
namespace Neel.Ring
run_prune
open Matrix Jet Numerics
end Neel.Ring
end -- Loop.Weights
section -- Loop.Flow
namespace Neel.Ring
run_prune
open Matrix Jet
end Neel.Ring
end -- Loop.Flow
section -- Loop.Sector
namespace Neel.Ring
run_prune
open Matrix Kronecker Finset
variable {ι κ D : Type} [DecidableEq D] [DecidableEq κ]
variable [Fintype κ]
end Neel.Ring
end -- Loop.Sector
section -- Loop.Mixing
namespace Neel.Ring
run_prune
open Matrix Jet Numerics
end Neel.Ring
end -- Loop.Mixing
section -- Vm.Pack
noncomputable def Neel.Facts_Vm_Pack : Prop :=
  True
end
section -- Luck.Num
noncomputable def Neel.Facts_Luck_Num : Prop :=
  (((Numerics.«luck_cdf» (0 : ℕ)) = (0 : ℕ)) ∧ (∀ «b» : ℕ, «b» < (16384 : ℕ) → (((Numerics.«luck_guess» «b») ≤ (4096 : ℕ)) ∧ (((«b» + (1 : ℕ)) * (562949953421312 : ℕ)) ≤ (Numerics.«luck_cdf» ((Numerics.«luck_guess» «b») + (1 : ℕ))))))) ∧
  (∀ «c» : ℕ, … (the rest restates the numerics in Lean)
end
section -- Vm.Check
noncomputable def Neel.Facts_Vm_Check : Prop :=
  (∀ «c» : ℕ, «c» < (Numerics.«vm_ncoef») → (∀ «r» : ℕ, «r» < ((Numerics.«vm_m0» («c» + (1 : ℕ))) - (Numerics.«vm_m0» «c»)) → ((«r» ≤ (Numerics.«vm_ce» «c»)) ∧ ((|(((Numerics.«vm_coef» «c») * (Numerics.«vm_two» ((Numerics.«vm_ce» «c») - «r»))) - … (the rest restates the numerics in Lean)
end
section -- Loop.SysVm
noncomputable def Neel.Facts_Loop_SysVm : Prop :=
  (∀ «m» : ℕ, «m» < (Numerics.«vm_nm») → ((«m» < (Numerics.«vm_nin»)) ∨ (∀ «I» : ℕ, «I» < (Numerics.«eng_G») → (∀ «J» : ℕ, «J» < (Numerics.«eng_G») → ((Numerics.«sys_0leaf» (Numerics.«vm_mq» «m») ((Numerics.«vm_mk» «m») % (256 : ℕ)) ((Numerics.«vm_mk» «m») / (256 : ℕ)) «I» «J» ((Numerics.«vm_ob» ((4 : ℕ) * «m») «I» «J») / (2 : ℕ))) = (1 : ℕ)))))) ∧
  (∀ «v» : ℕ, «v» < ((Numerics.«vm_nv») + (Numerics.«vm_nc»)) → ((Numerics.«sys_0value» (Numerics.«vm_q» «v») ((Numerics.«vm_key» «v») % (256 : ℕ)) ((Numerics.«vm_key» «v») / (256 : ℕ)) «v») = (1 : ℕ))) ∧
  True
end
section -- Vm.Run
noncomputable def Neel.Facts_Vm_Run : Prop :=
  ((1 : ℝ) / 10 ^ 9 < Chance.law.real {«draw» | ((Numerics.«vm_run» «draw») = (1 : ℕ)) ∧ True}) ∧
  True
end
section -- Vm.Model
namespace Neel.Vm
open Finset Numerics Chance
noncomputable section
noncomputable def tree (f : ℕ → ℕ) : ℕ → ℕ → ℕ
  | 0, o => f o
  | d + 1, o => tree f d (o + 2 ^ d) + tree f d o
noncomputable def chunks (f : ℕ → ℕ) (n : ℕ) : ℕ → ℕ
  | 0 => f 7
  | k + 1 => (if n = 7 - k then (k + 1) * 2 ^ 59 else chunks f n k) + f (6 - k)
noncomputable def tally (f : ℕ → ℕ) (n : ℕ) := if n ≤ 60 then ∑ s ∈ range n, f (s % 2 ^ 32)
  else (∑ u ∈ range (n / 64 + 1), (∑ s ∈ range (min (n - 64 * u) 64), f (64 * u + s)) % 2 ^ 58) % 2 ^ 58
variable (r : ℕ → ℕ) (d : Draw)
noncomputable def chunk (a b x c : ℕ) :=
  (tree (fun k => vm_wino (vm_A (a - (16 * c + k)) + r (x - (544 * c + k + 1)))) 4 0 + (vm_B (b - c) + r (x - 544 * c))) % 2 ^ 61
noncomputable def eight (x g h : ℕ) :=
  let s (op : ℕ → ℕ → ℕ) := tree (fun k => op (vm_half (r (max x 119 - 17 * k)) h) (vm_half (r (max g 3 - k / 2)) (k + 1))) 3 0
  if max x 119 < r (2 ^ 64 - 1) ∧ max g 3 < r (2 ^ 64 - 1) then s (· * ·) + (2 ^ 61 + 2 ^ 43) - 2 ^ 29 * s (· + ·) else 0
noncomputable def mixed (w c i u : ℕ) :=
  let e := eight r (w / 2 ^ 32 + i / 2 % 16 + 119 + u / 4 % 4 * (544 * (w / 4096 % 1048576)) + 136 * (u % 4))
    (544 * (w % 4096) + c % 2 ^ 40 + 3 + u / 4 % 4 * 544 + 4 * (u % 4))
  if i % 2 = 0 then e 0 else e 1
noncomputable def raw (w n c i : ℕ) :=
  let b := max (w % 2 ^ 32 + i * n) 7
  let x := max (w / 2 ^ 32 + c) 3824
  if n ≠ 0 ∧ n ≤ 8 then if x < r (2 ^ 64 - 1) then chunks (chunk r (max (16 * b + 15) 128) b x) n 7 else 0
  else if n = 0 then vm_half (r (x + i / 2)) i * 2 ^ 30 + 7 * 2 ^ 59 else (∑ u ∈ range (n - 8), mixed r w c i u) * 4096 + (128 - (n - 8)) * 2 ^ 55
noncomputable def seg (s c i : ℕ) := vm_times (raw r (vm_D s) (vm_D (s - 1) / 576460752303423488) c i) (vm_D (s - 2)) (vm_D (s - 1))
noncomputable def sample (x y : ℕ) := if luck_cdf (luck_guess (x / 562949953421312)) ≤ x then luck_guess (x / 562949953421312) else luck_gauss (x + y)
noncomputable def shot (i x y : ℕ) := if i % 2 = 0 then sample (x / 4294967296 * 4294967296) (y % 4294967296) else sample (x % 4294967296 * 2147483648) (y / 4294967296)
noncomputable def entry (p t c i : ℕ) :=
  let x := if 2 * (p % 17) < vm_T (t - 3) ∧ vm_T (t - 1) ≠ 0 then randint d (2 * p) 9223372036854775808 else 2 ^ 62 + 2 ^ 31
  if i < vm_T (t - 3) then
    (tally (fun s => seg r (max (3 * (vm_T (t - 5) % 4294967296) + 2 + 3 * s) 2) (c % 2 ^ 32) (i % 32)) (vm_T (t - 4)) + vm_T (t - 2)
      + vm_T (t - 1) * shot i x (randint d (2 * p + 1) 9223372036854775808)
      + if vm_T t = 0 then 0 else (262144 - vm_half (r (p - 544 * vm_T t)) i % 262144) * 2 ^ 40) % 2 ^ 58 / 4096
  else 2 ^ 29
noncomputable def word (p g : ℕ) :=
  let e := entry r d p (max (g / 256 % 2 ^ 32) 5) (544 * (g / 2 ^ 40) + p % 544 / 17 * 17)
  if g % 256 ≤ p % 544 / 17 then 2 ^ 29 + 2 ^ 62
  else if p % 17 = 16 then 2 ^ 61 - tree (fun k => vm_wino (r (max (p - 1) 15 - k) + (2 ^ 25 + 2 ^ 58))) 4 0 % 2 ^ 61
  else if e (2 * (p % 17)) < 2 ^ 30 then e (2 * (p % 17)) + 2 ^ 33 * e (2 * (p % 17) + 1) else 2 ^ 63
noncomputable def rd (p x : ℕ) := if x < p then r x else p
noncomputable def mem (j : ℕ) := vm_job.mem d (vm_base j)
noncomputable def duo (a b : ℕ) := a % 2 ^ 32 * (b % 2 ^ 32) + a / 2 ^ 33 * (b / 2 ^ 33) + 2 ^ 60 - 2 ^ 29 * (a % 2 ^ 32 + b % 2 ^ 32 + a / 2 ^ 33 + b / 2 ^ 33)
noncomputable def dot (x y : ℕ) := tree (fun k => duo (r (max (x + 15) 15 - k)) (r (max (y + 15) 15 - k))) 4 0
noncomputable def gram (b i j : ℕ) : ℝ := ∑ l ∈ range (vm_nl b), ∑ h ∈ range (vm_nl b),
  (∑ t ∈ range (vm_tiles b), (dot r (vm_addr (vm_ph b) (vm_at b l + t) i) (vm_addr (vm_ph b) (vm_at b h + t) j) : ℝ) - vm_tiles b * 9223372036854775808)
    * vm_two (vm_ex b + 28 * l + 12) * vm_two (vm_ex b + 28 * h + 12)
noncomputable def PartOk (x v f : ℕ) (t : ℝ) :=
  let u n := vm_tb (vm_t0 v + n)
  let G i j := if i < j then 0 else ∑ n ∈ range (vm_nt v), ∑ I ∈ range eng_G, if vm_ph (vm_blk (u n) I) = f then gram r (vm_blk (u n) I) i j else 0
  ∑ j ∈ range (vm_k f), G j j ≤ t ∧ ∀ j < vm_k f, 0 < vm_job.L x G j j
section
open Lean Elab
def liftLets (P : Expr) : Expr → Expr × ℕ
  | .letE n t v b _ => let (r, k) := liftLets P b; (.letE n t v r false, k + 1)
  | .mdata _ e => liftLets P e
  | e => (.app P e, 0)
end
noncomputable def Done (j y : ℕ) := y ≠ 0 → mem d j (544 * vm_top (16 * j + 12) - 1) < 2 ^ 63 ∧
    ∀ x < vm_r0 vm_nc, vm_rf x / 16 ≠ j ∨ PartOk (mem d j) x (vm_nv + vm_rc x) (vm_rf x) (vm_tr x y)
end
end Neel.Vm
end
section -- Vm.Kernel
namespace Neel.Vm
run_prune
open Finset Numerics
noncomputable section
variable {M f : ℕ → ℕ} {p a b c m n r v x y z u i : ℕ}
section
variable {R : Type} [AddCommMonoid R] {F F' : ℕ → R}
end
noncomputable def sd (M : ℕ → ℕ) (a i : ℕ) : ℤ := vm_half (M (a + i / 2)) i - 2 ^ 29
noncomputable def Col (M : ℕ → ℕ) (a : ℕ) := ∀ w < 16, M (a + w) % 2 ^ 33 < 2 ^ 30 ∧ M (a + w) < 2 ^ 63
noncomputable def Corr (M : ℕ → ℕ) (a : ℕ) := (M (a + 16) + ∑ w ∈ range 16, vm_wino (M (a + w) + (2 ^ 25 + 2 ^ 58))) % 2 ^ 61 = 0
noncomputable def ad (y i : ℕ) : ℤ := vm_get (vm_chunk y) (32 * (vm_chunk y / 2 % 8) + i) - 2 ^ 25
noncomputable def mult (m z : ℕ) : ℝ := z - 288230376151711744 + m / 18446744073709551616
noncomputable def Near (a : ℤ) (n r : ℕ) (x : ℝ) := ∃ J : ℤ, 288230376151711744 ∣ a - J ∧ |J - x| ≤ 4 * n ∧ (r < 2 ^ 58 → |x| ≤ r + 4 * n)
variable {S : ℤ} {κ : ℝ} (hS : |S| ≤ n * 2 ^ 59) (hn : 0 < n ∧ n ≤ 8) (hκ : |κ - mult m y| ≤ 1 / 2 ^ 62)
include hS hn hκ
end
end Neel.Vm
end
section -- Luck.Gauss
namespace Neel.Luck
run_prune
open Numerics Finset Real Matrix
variable {I : Type} [Fintype I] [DecidableEq I] {V : Matrix I I ℝ} {M : ℕ}
noncomputable def odds (h μ x : ℝ) := (log h + x ^ 2 - h * (x - μ) ^ 2) / 2
variable (F : Facts_Luck_Num) (hM : M = 9223372036854775808)
include F hM
end Neel.Luck
end
section -- Luck.Dice
namespace Neel.Luck
@[irreducible] noncomputable def shuffle (f : ℕ → ℕ) (a : ℕ) :=
  if a % 2 = 0 then f (2 * (a / 2)) / 2 ^ 32 * 2 ^ 32 + f (2 * (a / 2) + 1) % 2 ^ 32 else f (2 * (a / 2)) % 2 ^ 32 * 2 ^ 31 + f (2 * (a / 2) + 1) / 2 ^ 32
noncomputable def dice (d : Chance.Draw) (a : ℕ) := shuffle (Chance.randint d · 9223372036854775808) a % 9223372036854775808
end Neel.Luck
end
section -- Vm.Mem
namespace Neel.Vm
run_prune
open Finset Numerics Chance
noncomputable section
variable {d d' : Draw} {f j n p y i w : ℕ}
noncomputable def gauss (d : Draw) (a : ℕ) : ℤ := luck_gauss (Luck.dice d a) - 2048
noncomputable def X (d : Draw) (f j y i : ℕ) := sd (mem d (f / 16)) (vm_addr f (y + i / 32) j) (i % 32)
noncomputable def slot (f j y i : ℕ) := 2 * vm_addr f (y + i / 32) j + i % 32
class Prog where
  luck : Facts_Luck_Num
  check : Facts_Vm_Check
  coef : ℕ → ℕ → ℝ
  close : ∀ v < vm_nv, ∀ n < vm_nt v, |coef v n - vm_coef (vm_tc (vm_t0 v + n))| * vm_two (vm_ce (vm_tc (vm_t0 v + n))) ≤ 1 / 9223372036854775808
noncomputable abbrev Phase (f : ℕ) := f < 16 * vm_nj ∧ f % 16 < 12
structure Ran (d : Draw) (f : ℕ) : Prop where
  ph : Phase f
  ok : vm_job d (f / 16) ≠ 0
noncomputable def delta (r : ℕ → ℕ) (s c i : ℕ) : ℤ := vm_times (raw r (vm_D (3 * s + 2)) (vm_D (3 * s + 1) / 576460752303423488) c i) (vm_D (3 * s)) (vm_D (3 * s + 1))
  - vm_times 4611686018427387904 (vm_D (3 * s)) (vm_D (3 * s + 1))
noncomputable def deltas (d : Draw) (f j y i : ℕ) := ∑ s ∈ range (vm_count (vm_p0 f + y)),
  delta (rd (mem d (f / 16)) (vm_addr f y j + i / 2)) (vm_first (vm_p0 f + y) + s) (vm_addr f 0 j) i
variable [F : Prog]
namespace Ran
variable (R : Ran d f)
include R
end Ran
end
end Neel.Vm
end
section -- Vm.Strip
namespace Neel.Vm
run_prune
open Finset Numerics Chance
noncomputable section
variable {d : Draw} {f g j y Y i w o h r c s : ℕ}
noncomputable def mask (o t u : ℕ) := if o % 2 = 0 then vm_mask (o / 2) t u else vm_mask (o / 2) u t
noncomputable def Gives (d : Draw) (f j i w Y : ℕ) (S : ℤ) (P : ℕ → ℕ → Prop) := w % 16 ≤ 8 ∧ |S| ≤ (w % 16 : ℕ) * 2 ^ 59 ∧
  ∀ z r p, w % 16 ≠ 0 → vm_addr f Y j ≤ p ∧ p < 2 ^ 32 → P z r →
    (if z ≠ 0 ∧ z ≤ 8 then z else 1) = w % 16 ∧ raw (rd (mem d (f / 16)) p) r z (vm_addr f 0 j) (i % 32) = 2 ^ 62 + S
variable [Prog] (R : Ran d f) (hj : j < vm_k f)
include R hj
end
end Neel.Vm
end
section -- Vm.Graph
namespace Neel.Vm
run_prune
open Finset Numerics
noncomputable section
end
end Neel.Vm
end -- Vm.Graph
section -- Vm.Page
namespace Neel.Vm
run_prune
open Finset Numerics Chance
noncomputable section
variable (d : Draw)
noncomputable def val (b j i : ℕ) : ℝ := ∑ l ∈ range (vm_nl b), X d (vm_ph b) j (vm_at b l) i * vm_two (vm_ex b + 28 * l + 12)
end
end Neel.Vm
end -- Vm.Page
section -- Vm.Net
namespace Neel.Vm
run_prune
open Finset Numerics Eng Matrix
noncomputable section
noncomputable abbrev Node (q : ℕ) := Fin vm_nv × Ix q
variable {q f D j : ℕ} {p y : Node q}
variable [F : Prog]
end
end Neel.Vm
end -- Vm.Net
section -- Luck.Defs
namespace Neel.Luck
open Chance Numerics Finset
noncomputable section
noncomputable def noise (d : Draw) (a : ℕ) : ℝ := luck_gauss (dice d a) - 2048
structure Claim (ι S : Type) where
  (shape n : ℕ)
  (ε op tr : ℝ)
  g : ℕ → ℝ
  A : Matrix ι ι ℝ
  C : S → Matrix ι ι ℝ
  out : Finset ι
structure Job (ι S : Type) where
  seed : ℕ
  top : ℕ → ℕ
  addr : ℕ → ι ⊕ S × ℕ → ℕ → ℕ
  (ν η : ℕ → ι → ℝ)
  x : Draw → ℕ → ι → ℕ → ℝ
variable {ι S : Type} [Fintype ι] [Fintype S] (c : Claim ι S) (r : Job ι S)
noncomputable def Claim.k := luck_k c.shape
noncomputable def Job.live (t : ℕ) : ι ⊕ S × ℕ → Prop := Sum.elim (r.ν t · ≠ 0) fun s => t ≠ 0 ∧ s.2 < c.k (t - 1)
structure Job.Static (t : ℕ) : Prop where
  top : r.top t ≤ r.top (t + 1) ∧ r.top (t + 1) ≤ 2 ^ 32
  mem u j : r.live c t u → j < c.k t → r.top t ≤ r.addr t u j ∧ r.addr t u j < r.top (t + 1)
  inj u j u' j' : r.live c t u → j < c.k t → r.live c t u' → j' < c.k t → r.addr t u j = r.addr t u' j' → u = u' ∧ j = j'
  small : ∑ p, r.η t p ^ 2 ≤ (256 * c.ε) ^ 2
  causal d d' : (∀ a < r.top (t + 1), dice d a = dice d' a) →
    ∀ p, ∀ j < c.k t, r.x d t p j = r.x d' t p j
noncomputable def Job.mix (d : Draw) (t : ℕ) (p : ι) (j : ℕ) : ℝ :=
  if t = 0 then 0 else c.g t * ∑ s, ∑ i ∈ range (c.k (t - 1)), (∑ q, c.C s p q * r.x d (t - 1) q i) * noise d (r.addr t (.inr (s, i)) j)
noncomputable def Job.gram (d : Draw) (i j : ℕ) : ℝ := ∑ p ∈ c.out, r.x d c.n p i * r.x d c.n p j
structure Job.Good (d : Draw) : Prop where
  static : ∀ t ≤ c.n, r.Static c t
  step : ∀ t ≤ c.n, ∀ p, ∀ j < c.k t,
    |r.x d t p j - (∑ q, c.A p q * r.x d t q j + r.mix c d t p j + r.ν t p * noise d (r.addr t (.inl p) j))| ≤ r.η t p * r.ν t p
  op : psd (c.k c.n) fun i j => (if i = j then c.op else 0) - r.gram c d i j
noncomputable def Job.tr (d : Draw) := ∑ j ∈ range (c.k c.n), r.gram c d j j
end
end Neel.Luck
end
section -- Luck.Ball
namespace Neel.Luck
run_prune
open Numerics Finset Real MeasureTheory
variable {E Ω Λ : Type} [NormedAddCommGroup E] [Fintype Ω] [Fintype Λ] {m : ℕ} {P a b pre B : ℝ}
noncomputable def Dom (m : ℕ) (ξ : Ω → Λ → E) (B : ℝ) : Prop := ∀ (h : Λ → ℝ) (μ : Λ → E), (∀ i, 0 < h i ∧ h i ≤ 30001) →
  ∑ z, exp (∑ i, (m * log (h i) + (‖ξ z i‖ ^ 2 - h i * ‖ξ z i - μ i‖ ^ 2) / 2)) ≤ B
variable [InnerProductSpace ℝ E] [FiniteDimensional ℝ E] [MeasurableSpace E] [BorelSpace E] (hE : Module.finrank ℝ E = 2 * m)
include hE
variable (m0 : 0 < m)
include m0
noncomputable def rate (k a : ℕ) (y η w : ℝ) := log (1 + η * y) - η * w + if luck_y k a < y then luck_pre k a - luck_slack k a * (1 - w) else 0
end Neel.Luck
end
section -- Luck.Step
namespace Neel.Luck
run_prune
open Numerics Finset Real Matrix
variable (F : Facts_Luck_Num) {k a : ℕ} (hk : k < 30) (ha : a < 200)
section
variable {I J : Type} [Fintype I] [Fintype J]
variable [DecidableEq I]
end
noncomputable def Rows (n : ℕ) (ε c τ p : ℝ) (G : Prop → ℝ → ℝ → Prop) : Prop :=
  ∃ (Ω Λ : Type) (_ : Fintype Ω) (_ : Fintype Λ) (l : Λ → ℝ) (ξ : Ω → Λ → EuclideanSpace ℝ (Fin n)), 0 < Fintype.card Ω ∧ (∀ i, 0 ≤ l i) ∧ τ ≤ ∑ i, l i ∧
    (∀ m, n = 2 * m → Dom m ξ (Fintype.card Ω * exp 0.005)) ∧ ∀ f : Ω → ℝ, (∀ z, 0 ≤ f z) → (∀ z (v : Λ → ℝ) q, (∀ i, 0 ≤ v i) →
      (∀ {e}, 0 < e → 0 < 1 - e → ∀ i, ‖ξ z i‖ ^ 2 ≤ v i / (1 - e) + n * (ε ^ 2 / e)) → G (∀ i, l i * v i ≤ c) (∑ i, l i * v i) q → q ≤ f z) → p ≤ (∑ z, f z) / Fintype.card Ω
variable {n M : ℕ} {c T ε τ p : ℝ} {G : Prop → ℝ → ℝ → Prop}
end Neel.Luck
end
section -- Luck.Chain
namespace Neel.Luck
run_prune
open Numerics Finset Chance MeasureTheory
noncomputable section
section
open luck_chain Real
variable {u : ℕ → ℕ → ℕ → ℕ} {v : ℕ → ℕ → ℝ} {j : ℕ}
end
noncomputable def roll (M : ℕ) (d : Draw) (a : List ℕ × ℕ) : ℕ := shuffle (fun i => ⌊(M : ℝ) * d (a.1, i)⌋₊ % M) a.2 % M
variable {M : ℕ} {P : Draw → Prop} {A B : Finset (List ℕ × ℕ)} {ω : List ℕ × ℕ → ℕ} {p : ℝ}
variable (M P A ω) in
noncomputable def given : ℝ := M ^ #A * law.real {d | P d ∧ ∀ a ∈ A, roll M d a = ω a}
variable (M0 : 0 < M)
include M0
end
end Neel.Luck
end
section -- Luck.Stage
namespace Neel.Luck
run_prune
open Chance Numerics Finset Matrix
noncomputable section
variable {ι S J K : Type} [Fintype ι]
variable [Fintype S] [Fintype K] (c : Claim ι S) (r : Job ι S) (d : Draw) (t : ℕ)
noncomputable def Job.slots : Finset (ι ⊕ S × ℕ) := disjSum {p | r.ν t p ≠ 0} (univ ×ˢ range (if t = 0 then 0 else c.k (t - 1)))
variable [DecidableEq ι]
noncomputable def Claim.G := (1 - c.A)⁻¹
noncomputable def Claim.form : ℕ → Matrix ι ι ℝ
  | 0 => diagonal fun p => if p ∈ c.out then 1 else 0
  | j + 1 => ∑ s, ((256 * c.g (c.n - j)) • c.C s)ᵀ * (c.Gᵀ * form j * c.G) * (256 * c.g (c.n - j)) • c.C s
noncomputable def Job.val : Matrix ι (Fin (c.k t)) ℝ := (of fun j p => r.x d t p j.1)ᵀ
noncomputable def Job.inp : Matrix ι (r.slots c t) ℝ :=
  (of fun u => u.1.elim (fun p => Pi.single p (256 * r.ν t p)) fun s => ((256 * c.g t) • c.C s.1) *ᵥ (r.x d (t - 1) · s.2))ᵀ
noncomputable def Job.Q := (r.inp c d t)ᵀ * (c.Gᵀ * c.form (c.n - t) * c.G) * r.inp c d t
noncomputable def Job.W := (r.val c d t)ᵀ * c.form (c.n - t) * r.val c d t
variable {c r d t}
variable (hG : c.G * (1 - c.A) = 1)
include hG
end
end Neel.Luck
end
section -- Luck.Main
namespace Neel.Luck
run_prune
open Chance Numerics Finset Matrix
variable {ι S K Y : Type} [Fintype ι] [DecidableEq ι] [Fintype S] [Fintype K] [Fintype Y]
end Neel.Luck
end
section -- Vm.Sides
namespace Neel.Vm
open Numerics Chance MeasureTheory
noncomputable def hull (E : Set Draw) (i : ℕ) : Set Draw := {e | ∃ d ∈ E, ∀ j, vm_side j % 4 = i → part e j = part d j}
noncomputable def Lucky (s : ℕ) : Prop := s < 64 ∧ ∀ i < 4, vm_nats i (vm_pick s i) < 200 ∧ luck_risk (vm_nats i (vm_pick s i)) < law.real (hull {d | vm_run d = 1 ∧ True} i)
end Neel.Vm
end
section -- Vm.Good
namespace Neel.Vm
run_prune
open Finset Numerics Eng Chance
noncomputable section
end
end Neel.Vm
end -- Vm.Good
section -- Vm.Main
namespace Neel.Vm
run_prune
open Finset Numerics Eng Api
noncomputable section
variable (q v ty N : ℕ) (c : ℕ → ℝ) (a b : ℕ → ℕ) (z : ℕ → ℕ → ℕ → ℕ → ℕ) (e : ℕ → ℕ → ℕ) {V : Type} [AddCommGroup V] [Module ℝ V]
variable {q v ty N c a b z e} {val : ℕ → Val q} {X : Val q} {m n t : ℕ}
end
end Neel.Vm
end -- Vm.Main
section -- Loop.SysMain
end
section -- Loop.Main
namespace Neel.Ring
run_prune
open Matrix Jet Numerics
end Neel.Ring
end -- Loop.Main
section -- Six.Sym
noncomputable def Neel.Facts_Six_Sym : Prop :=
  (∀ «g» : ℕ, «g» < (576 : ℕ) → (∀ «m» : ℕ, «m» < (4 : ℕ) → ((Numerics.«sym_ok» «m» «g» (Numerics.«sym_L» «m»)) = (1 : ℕ)))) ∧
  True
end
section -- Six.Graph
namespace Neel.Six
open Finset Numerics Matrix Obs
noncomputable section
noncomputable def Shuffle (n : ℕ) (p : ℕ → ℕ) : Prop := ∀ i < n, p i < n ∧ ∀ j < i, p i ≠ p j
variable {L : ℕ} [NeZero L] {i j e : ℕ}
noncomputable def bit (σ : Conf L L) (i : ℕ) : ℕ := σ (Fin.ofNat L (i / L)) (Fin.ofNat L i)
noncomputable def conf (L : ℕ) (f : ℕ → ℕ) : Conf L L := fun x y => Fin.ofNat 2 (f (L * x + y))
noncomputable def flp (σ : Conf L L) (i : ℕ) : Conf L L := conf L fun j => bit σ j + if j = i then 1 else 0
noncomputable def tog (σ : Conf L L) (e : ℕ) : Conf L L := flp (flp σ (e / 2)) (sym_v L e)
noncomputable def br (r : ℕ) (σ : Conf L L) (e : ℕ) : ℕ := (bit σ (e / 2) + bit σ (sym_v L e) + r * sym_seam L 0 e) % 2
noncomputable def ham (L r a b : ℕ) : Op L L := torusH (Fin.ofNat 2 r, Fin.ofNat 2 a) (0, Fin.ofNat 2 b) L L
noncomputable def dec (L s : ℕ) : Conf L L := conf L (s / 2 ^ ·)
noncomputable def enc (σ : Conf L L) : ℕ := ∑ i ∈ range (L * L), bit σ i * 2 ^ i
noncomputable def img (m g : ℕ) (σ : Conf L L) : Conf L L := conf L fun i => bit σ (sym_pi m g i) + sym_phi m g i
noncomputable def gam (m g d : ℕ) (σ : Conf L L) : ℕ := ∑ i ∈ range (L * L), sym_gam m g d i * bit σ i
noncomputable def pull (m g a b : ℕ) (f : Conf L L → ℝ) (σ : Conf L L) : ℝ := (-1) ^ (a * gam m g 0 σ + b * gam m g 1 σ) * f (img m g σ)

-- Left out here: 42 repetitive declarations (Facts_Six_Num, six_diag, six_pu, …, Checked).
end
noncomputable section
noncomputable abbrev Cf := Conf 6 6
noncomputable def kk (r : ℕ) (σ : Cf) : ℕ := ∑ e ∈ range 72, br r σ e
noncomputable def nb (r a b : ℕ) (f : Cf → ℝ) (σ : Cf) : ℝ :=
  ∑ e ∈ range 72, if br r σ e = 0 then (-1) ^ (a * sym_seam 6 0 e + b * sym_seam 6 1 e) * f (tog σ e) else 0
noncomputable def Vac (σ : Cf) : Prop := ∃ n, σ = conf 6 fun _ => n
noncomputable def Same (r : ℕ) (σ τ : Cf) : Prop := ∃ g < 576, img r g σ = τ
noncomputable def Mem (m j : ℕ) : Prop := j < six_n ∧ six_inst j = m
noncomputable abbrev rep (j : ℕ) : Cf := dec 6 (six_rep j)
variable {r m g i j s e : ℕ} {σ τ : Cf}
end
end Neel.Six
end -- Six.Code
section -- Six.Gap
namespace Neel.Six
open Finset Numerics Matrix Obs
noncomputable section
variable {r i j e : ℕ} {σ τ : Cf}
noncomputable def deg (r : ℕ) (σ : Cf) (i : ℕ) : ℕ := ∑ e ∈ range 72, six_inc i e * br r σ e
end
end Neel.Six
end -- Six.Gap
section -- Six.Energy
namespace Neel.Six
open Finset Numerics Matrix Obs
noncomputable section
section
end
end
end Neel.Six
end -- Six.Energy
section -- Six.Glue
noncomputable def Neel.Facts_Six_Glue : Prop :=
  (((Numerics.«boot_E1») ≤ (Numerics.«six_E» (9 : ℕ))) ∧ (∀ «j» : ℕ, «j» < (64 : ℕ) → (((Numerics.«boot_E0» «j») ≤ (Numerics.«boot_E1»)) ∧ ((((((«j» / (16 : ℕ)) % (2 : ℕ)) + ((«j» / (4 : ℕ)) % (2 : ℕ))) + ((«j» / (2 : ℕ)) % (2 : ℕ))) ≠ (0 : ℕ)) ∨ ((Numerics.«boot_E0» «j») ≤ (Numerics.«six_E» ((((4 : ℕ) * (((«j» / (16 : ℕ)) / (2 : ℕ)) % (2 : ℕ))) + ((2 : ℕ) * (((«j» / (4 : ℕ)) / (2 : ℕ)) % (2 : ℕ)))) + («j» % (2 : ℕ))))))))) ∧
  True
end
section -- Six.Main
namespace Neel.Six
open Finset Numerics Matrix Obs Boot Real
noncomputable section
section
variable {ι : Type} [Fintype ι] [DecidableEq ι] {H P : Matrix ι ι ℝ} {E E' : ℝ}
end
end
end Neel.Six
end -- Six.Main
section -- Main.Inputs
namespace Neel.Main
open Numerics Neel.Strip
end Neel.Main
end
section -- Gap.Num
noncomputable def Neel.Facts_Gap_Num : Prop :=
  (((0 : ℝ) < (Numerics.«gap_low»)) ∧ (∀ «d» : ℕ, «d» < (3 : ℕ) → (((Numerics.«boot_bad» (Numerics.«boot_T» «d») (Numerics.«boot_T» (4 : ℕ)) (Numerics.«boot_unit» «d» (0 : ℕ)) (Numerics.«boot_unit» «d» (0 : ℕ))) = (0 : ℕ)) ∧ (∀ «j» : ℕ, «j» < (64 : ℕ) … (the rest restates the numerics in Lean)
end
section -- Top.Num
noncomputable def Neel.Facts_Top_Num : Prop :=
  (((0 : ℕ) < (Numerics.«top_L»)) ∧ (((0 : ℝ) < (Numerics.«top_beta»)) ∧ (((0 : ℝ) ≤ (Numerics.«top_t»)) ∧ (((Numerics.«top_t») < (1 : ℝ)) ∧ (((0 : ℝ) ≤ (Numerics.«top_eta»)) ∧ (((Numerics.«top_eta») ≤ (0.001 : ℝ)) ∧ (((0 : ℝ) < (Numerics.«top_mu»)) ∧ … (the rest restates the numerics in Lean)
end
section -- Main.Num
noncomputable def Neel.Facts_Main_Num : Prop :=
  (((Numerics.«ring_L») = (Numerics.«top_L»)) ∧ (((Numerics.«therm_L») = (Numerics.«top_L»)) ∧ ((Numerics.«gap_L» = (Numerics.«top_L»)) ∧ (((Nat.cast (Numerics.«gap_beta») : ℝ) = (Numerics.«top_beta»)) ∧ (((Numerics.«gap_t») = (Numerics.«top_t»)) ∧ … (the rest restates the numerics in Lean)
end
section -- Strip.Sites
namespace Neel.Strip
open Matrix Numerics Neel.Ring Jet
noncomputable section
variable {k j L g a b s t : ℕ}
variable {f f' : Fin (L * strip_m k) → Fin strip_D} {σ τ : Fin (k + 2) → Fin L → ℕ} (F : Facts_Strip_Data) (hk : k < 3)
include F hk
end
end Neel.Strip
end -- Strip.Sites
section -- Top.Defs
namespace Neel.Top
open Matrix
noncomputable section
variable {S : Type} {L : ℕ}
variable [Fintype S] [DecidableEq S] (B : ℝ → Sys S (Fin L × Fin 3)) (r σ z : ℝ)
noncomputable def HasParity (X : Sys S (Fin L × Fin 3)) : Prop :=
  ∃ U, IsUnit U ∧ U * X.h = X.h * U ∧ ∀ p, U * X.O p = portSign (0, 1) p.2 • (X.O p * U)
end
end Neel.Top
end
section -- Strip.Rows
namespace Neel.Strip
open Matrix Numerics Neel.Ring Jet Neel.Top
noncomputable section
variable {k j i L d d' : ℕ}
section Link
variable {S S' S'' A : Type} [Fintype A] [DecidableEq S] [DecidableEq S']
end Link
end
end Neel.Strip
end
section -- Pert.Core
namespace Neel.Pert
open scoped RealInnerProductSpace
variable {E : Type*} [NormedAddCommGroup E] [InnerProductSpace ℝ E]
structure Above (K : E →ₗ[ℝ] E) (γ : ℝ) (x : E) (a : ℝ) : Prop where
  nonneg : 0 ≤ a
  energy : ⟪x, K x⟫ = a ^ 2 / γ
  norm : ‖x‖ ≤ a / γ
namespace Above
variable {K W : E →ₗ[ℝ] E} {γ a b R k c : ℝ} {x y : E}
end Above
end Neel.Pert
end
section -- Pert.Tail
namespace Neel.Pert
open Real Finset
noncomputable def duh (β a b : ℝ) : ℝ := ∫ s in (0 : ℝ)..1, exp (s * (-β * a) + (1 - s) * (-β * b))
variable {β β1 γ1 a b k c c2 : ℝ}
variable {ι : Type*} {s : Finset ι} {ε u : ι → ℝ} {w : ι → ι → ℝ}
structure Tail (s : Finset ι) (ε : ι → ℝ) (β β1 γ1 k c : ℝ) : Prop where
  hβ1 : 0 < β1
  hγ1 : 0 < γ1
  hk : 0 ≤ k
  hc : 0 < c
  big : β1 ≤ β ∧ 10 ≤ β * γ1 ∧ 2 * k ≤ (β - β1) * (k * γ1 + c)
  sum : ∑ i ∈ s, exp (-β1 * ε i) ≤ exp (-β1 * γ1)
namespace Tail
variable (T : Tail s ε β β1 γ1 k c)
include T
end Tail
end Neel.Pert
end
section -- Pert.Spec
namespace Neel.Pert
open scoped RealInnerProductSpace
open Finset Real
variable {E ι : Type} [NormedAddCommGroup E] [InnerProductSpace ℝ E] [Fintype ι]
  {K W U P : E →ₗ[ℝ] E} {b : OrthonormalBasis ι ℝ E} {e : ι → ℝ} {v ψ0 ψ1 ψ2 : E} {B : Bounds}
  {e0 γ k c η : ℝ}
structure UnitTrial (K W U P : E →ₗ[ℝ] E) (B : Bounds) (ψ0 ψ1 ψ2 : E) : Prop where
  unit : ‖ψ0‖ = 1
  even0 : P ψ0 = ψ0
  even1 : P ψ1 = ψ1
  r0 : ‖K ψ0‖ ≤ B.R0
  r1 : ‖K ψ1 + W ψ0 + B.m • K ψ0‖ ≤ B.R1
  r2 : ‖K ψ2 + W ψ1 + U ψ0 + B.m • (K ψ1 + W ψ0) + B.p • K ψ0‖ ≤ B.R2
  o0 : |⟪ψ0, K ψ0⟫| ≤ B.O0
  o1 : |⟪ψ0, K ψ1 + W ψ0⟫ + ⟪ψ1, K ψ0⟫| ≤ B.O1
  o2 : |⟪ψ0, K ψ2 + W ψ1 + U ψ0⟫ + ⟪ψ1, K ψ1 + W ψ0⟫ + ⟪ψ2, K ψ0⟫| ≤ B.O2
  n1 : |2 * ⟪ψ0, ψ1⟫| ≤ B.N1
  n2 : |2 * ⟪ψ0, ψ2⟫ + ⟪ψ1, ψ1⟫| ≤ B.N2
  p1 : ‖ψ1‖ ≤ B.P1
  p2 : ‖ψ2‖ ≤ B.P2
end Neel.Pert
end
section -- Pert.Duhamel
namespace Neel.Pert
open NormedSpace
section Algebra
variable {𝔸 : Type*} [NormedRing 𝔸] [NormedAlgebra ℝ 𝔸] [CompleteSpace 𝔸]
end Algebra
end Neel.Pert
end
section -- Obs.Spec
namespace Neel.Obs
open Matrix
open scoped Matrix.Norms.L2Operator
variable {ι : Type*} [Fintype ι] {S D X Y X' Y' : Matrix ι ι ℝ} {v : ι → ℝ} {s t κ d d' : ℝ} {j l m : ℕ}
variable [DecidableEq ι]
noncomputable def Near (X Y : Matrix ι ι ℝ) (d : ℝ) : Prop :=
  0 ≤ d ∧ ∀ B : Matrix ι ι ℝ, |trace (B * X) - trace (B * Y)| ≤ d * ‖B‖
structure IsTop (S : Matrix ι ι ℝ) (l : ℕ) (κ : ℝ) (v : ι → ℝ) (s : ℝ) : Prop where
  unit : v ⬝ᵥ v = 1
  eig : S *ᵥ v = s • v
  pos : 0 < s
  ge : 1 - 6 / 5 * κ ≤ s
  le : s ≤ 1 + κ
  norm : ‖S‖ ≤ s
  uniq {w : ι → ℝ} {s' : ℝ} : S *ᵥ w = s' • w → s ≤ s' → w = (v ⬝ᵥ w) • v
  near {j : ℕ} : l ≤ j → j * κ ≤ 1 / 50 → Near (S ^ j) (vecMulVec v v) (33 / 10 * (j * κ))
noncomputable def Deep (l j : ℕ) (κ : ℝ) : Prop := ∃ t, 0 ≤ t ∧ t ≤ 1 ∧ 5 * (l * κ) ≤ t ^ l ∧ 10 * t ^ j ≤ j * κ
end Neel.Obs
end
section -- Obs.Doublet
namespace Neel.Obs
open Matrix
open scoped Matrix.Norms.L2Operator
variable {ι : Type*} [Fintype ι] [DecidableEq ι] {S T R P B B' H : Matrix ι ι ℝ} {u v w x : ι → ℝ}
  {c s su sv t κ : ℝ} {i j l m : ℕ}
noncomputable def sector (R : Matrix ι ι ℝ) (c : ℝ) : Matrix ι ι ℝ := (2⁻¹ : ℝ) • (1 + c • R)
structure Flip (T R : Matrix ι ι ℝ) : Prop where
  symT : T.IsSymm
  symR : R.IsSymm
  sq : R * R = 1
  comm : Commute R T
namespace Flip
variable (h : Flip T R)
include h
end Flip
noncomputable def Dominant (f : ℕ → ℝ) (t : ℝ) : Prop := ∃ m, Even m ∧ 2 ≤ m ∧ f m ^ 2 - f (m + m) < t ^ m * max (f m) (t ^ m)
namespace IsTop
variable (h : IsTop S l κ v s)
include h
end IsTop
structure Doublet (T R : Matrix ι ι ℝ) (l : ℕ) (κ : ℝ) (u v : ι → ℝ) (su sv : ℝ) : Prop extends Flip T R where
  one_le : 1 ≤ l
  even : IsTop (sector R 1 * T) l κ u su
  odd : IsTop (sector R (-1) * T) l κ v sv
noncomputable def IsGround (H : Matrix ι ι ℝ) (x : ι → ℝ) : Prop :=
  x ⬝ᵥ x = 1 ∧ ∀ y, y ⬝ᵥ y = 1 → x ⬝ᵥ H *ᵥ x ≤ y ⬝ᵥ H *ᵥ y
namespace Doublet
variable (h : Doublet T R l κ u v su sv)
include h
end Doublet
end Neel.Obs
end
section -- Pert.Main
namespace Neel.Pert
open Matrix
open scoped RealInnerProductSpace
variable {ι : Type} [Fintype ι] [DecidableEq ι] {K W U P : Matrix ι ι ℝ}
section Basis
variable {b : OrthonormalBasis ι ℝ (EuclideanSpace ℝ ι)} {e : ι → ℝ}
  (hb : ∀ i, K *ᵥ (b i).ofLp = e i • (b i).ofLp)
include hb
end Basis
end Neel.Pert
end
section -- Strip.Main
namespace Neel.Strip
open Matrix Numerics Neel.Ring Jet Neel.Top Pert
variable {k j L : ℕ} {β : ℝ}
end Neel.Strip
end
section -- Top.Core
namespace Neel.Top
open scoped RealInnerProductSpace
variable {E : Type*} [NormedAddCommGroup E] [InnerProductSpace ℝ E]
noncomputable def Perp (u v x : E) : Prop := ⟪u, x⟫ = 0 ∧ ⟪v, x⟫ = 0
structure Setup (T a a' : E →ₗ[ℝ] E) (N : Submodule ℝ E) (u v : E) (su sv m η t w : ℝ) : Prop where
  symm : T.IsSymmetric
  adj (x y) : ⟪a' x, y⟫ = ⟪x, a y⟫
  aT (x) : T (a' x) = a (T x)
  comm (x) : ‖a' x‖ ^ 2 ≤ ‖a x‖ ^ 2 + w * ‖x‖ ^ 2
  norm (x) : ‖a (T x)‖ ≤ 0.54 * ‖x‖
  uu : ⟪u, u⟫ = 1
  vv : ⟪v, v⟫ = 1
  uv : ⟪u, v⟫ = 0
  Tu : T u = su • u
  Tv : T v = sv • v
  su_near : |su - 1| ≤ η
  sv_near : |sv - 1| ≤ η
  uau : ⟪u, a (T u)⟫ = 0
  vav : ⟪v, a (T v)⟫ = 0
  uav : ⟪u, a (T v)⟫ = m
  orth : ⟪a (T u), a (T v)⟫ = 0
  uN : u ∈ N
  vN : v ∈ N
  aN : ∀ x ∈ N, a' x ∈ N
  gap : ∀ x ∈ N, Perp u v x → ‖T x‖ ≤ t * ‖x‖
structure Gram (t w A η : ℝ) (r p x0 x1 v0 v1 w0 w1 : E) : Prop where
  gap (c d : ℝ) : ‖c • x1 + d • v1‖ ^ 2 ≤ t ^ 2 * ‖c • x0 + d • w0‖ ^ 2 + d ^ 2 * A * ‖x0‖ ^ 2
  comm (c d : ℝ) : ‖c • w0 + d • w1‖ ^ 2 ≤ ‖c • v0 + d • v1‖ ^ 2 + w * ‖c • x0 + d • x1‖ ^ 2
  adj : ⟪w0, x0⟫ = ⟪x0, v0⟫ ∧ ⟪w0, x1⟫ = ⟪x0, v1⟫ ∧ ⟪w1, x0⟫ = ⟪x1, v0⟫ ∧ ⟪w1, x1⟫ = ⟪x1, v1⟫
  r : ‖r - (x1 - x0)‖ ≤ η
  p : ‖p - (v1 - v0)‖ ≤ 2 * η
structure Leak (η t w μ K S P cm X A : ℝ) : Prop where
  t0 : 0 ≤ t
  t1 : t < 1
  η1 : η ≤ 0.001
  w0 : 0 ≤ w
  μ0 : 0 < μ
  μ1 : μ ≤ 0.5
  cm0 : 0 < cm
  hcm : S + 0.54 * K ≤ μ * (1 - K ^ 2 - η - 2 * cm)
  X0 : 0 ≤ X
  hX : t ^ 2 * ((P + 2 * η) ^ 2 / (1 - t) + w * K ^ 2) + 2 * (S ^ 2 + X ^ 2) / cm * K ^ 2 < (1 - t) * X ^ 2
  hA : (S + X) ^ 2 / cm ≤ A
variable {T a a' : E →ₗ[ℝ] E} {N : Submodule ℝ E} {u v b x y χ : E} {su sv m η t w μ K S P cm X A c d : ℝ}
namespace Setup
variable (h : Setup T a a' N u v su sv m η t w)
include h
end Setup
end Neel.Top
end
section -- Obs.Link
namespace Neel.Obs
open Matrix
open scoped symmDiff
variable {L : ℕ}
noncomputable def sz : Fin 2 → ℝ := ![1 / 2, -1 / 2]
noncomputable def mag (σ : Conf L L) : ℝ := (∑ x, ∑ y, sz (σ x y)) / L ^ 2
noncomputable def OnA (p : Problem.Site L) : Prop := Even (p.1.val + p.2.val)
noncomputable instance (p : Problem.Site L) : Decidable (OnA p) := inferInstanceAs (Decidable (Even _))
noncomputable def stateAt (p : Problem.Site L) (S : Finset (Problem.Site L)) : Fin 2 := if p ∈ S ↔ OnA p then 0 else 1
noncomputable def toConf (z : Fin L ≃ ZMod L) (S : Finset (Problem.Site L)) : Conf L L := fun x y => stateAt (z x, z y) S
variable [NeZero L]
noncomputable def marshall (S : Finset (Problem.Site L)) : ℝ := ∏ p, if p ∈ S then (if OnA p then -1 else 1) else 1
noncomputable def toState (z : Fin L ≃ ZMod L) (φ : Conf L L → ℝ) : Problem.State L := fun S => marshall S * φ (toConf z S)
end Neel.Obs
end
section -- Obs.Row
namespace Neel.Obs
open Matrix Filter Topology
open scoped Matrix.Norms.L2Operator
variable {e β φ b c r : ℝ} {j k l m L Lx Lx' Ly : ℕ}
structure Scale (e : ℝ) (l : ℕ) (β φ : ℝ) : Prop where
  even : Even l
  big : 16 ≤ l
  β_pos : 0 < β
  φ_pos : 0 < φ
  pure : Pure e l β φ
structure Box (e : ℝ) (l : ℕ) (β φ : ℝ) (Lx Ly : ℕ) (b : ℝ) : Prop extends Scale e l β φ where
  ex : Even Lx
  ey : Even Ly
  lx : l < Lx
  ly : l < Ly
  lb : β ≤ b
  small : φ * (Lx * Ly * b) ≤ 1 / 100
noncomputable def Far (l : ℕ) (x x' : Fin Lx) : Prop := x.val + l < x'.val ∧ x'.val + l < x.val + Lx
namespace Box
variable (h : Box e l β φ Lx L b)
include h
end Box
end Neel.Obs
end
section -- Obs.Main
namespace Neel.Obs
open Matrix Filter Topology
variable {e β φ t : ℝ} {l m L : ℕ}
noncomputable def Ze (e c : ℝ) (L : ℕ) (β : ℝ) (m : ℕ) : ℝ :=
  ((Zn e (0, 0) 0 m L β + c * Zn e (1, 0) 0 m L β) / 2 + (Zn e (0, 1) 0 m L β + c * Zn e (1, 1) 0 m L β) / 2) / 2
end Neel.Obs
end
section -- Top.Row
namespace Neel.Top
open Matrix Filter Pert
open scoped RealInnerProductSpace Norms.L2Operator
noncomputable section
noncomputable abbrev Space (L n : ℕ) := EuclideanSpace ℝ (RowHist L n)
noncomputable def opT (L : ℕ) (β ρ : ℝ) (n : ℕ) : Space L n →ₗ[ℝ] Space L n := ρ⁻¹ • toEuclideanLin (rowT L β n)
noncomputable def opA (L : ℕ) (β : ℝ) (n : ℕ) : Space L n →ₗ[ℝ] Space L n := (L * β)⁻¹ • toEuclideanLin (rowA L β n)
noncomputable def evens (L n : ℕ) : Submodule ℝ (Space L n) := LinearMap.eqLocus (toEuclideanLin (rowD (0, 1) L n)) LinearMap.id
variable {L l m n : ℕ} {β e φ ρ η t ε su sv : ℝ} {u v : RowHist L n → ℝ}
end
end Neel.Top
end
section -- Top.Gram
namespace Neel.Top
open Matrix Filter Topology Pert
open scoped RealInnerProductSpace
noncomputable section
noncomputable def jet {ι : Type} (j : ℕ) (x : ℝ → ι → ℝ) (l : ι) : ℝ := iteratedDeriv j (x · l) 0
variable {S : Type} [Fintype S] [DecidableEq S] {L : ℕ} (B : ℝ → Sys S (Fin L × Fin 3)) (β ρ : ℝ)
noncomputable def size (n : ℕ) : ℝ := (B 0).b β n ⬝ᵥ (B 0).b β n
variable {B β ρ} {k : ℕ}
variable (hB : Sys.Poly fun _ => B)
include hB
end
end Neel.Top
end -- Top.Gram
section -- Top.Main
namespace Neel.Top
open Matrix Filter Topology Pert Numerics
open scoped RealInnerProductSpace
noncomputable section
class Case where
  luck : ℕ
  lt : luck < 64
variable [Case] {S : Type} [Fintype S] [DecidableEq S] (B : ℝ → Sys S (Fin top_L × Fin 3)) (ρ : ℝ)
variable {B ρ} {k j : ℕ}
end
end Neel.Top
end -- Top.Main
section -- Gap.Plane
namespace Neel.Gap
open Matrix Kronecker
noncomputable section
variable {A K : Type} [Fintype A] [DecidableEq A] [Fintype K] [DecidableEq K] {n m c q u v : ℕ}
  {W : Matrix (A × K) (A × K) ℝ} {ρ : Matrix A A ℝ} {G G' : Matrix K K ℝ}
noncomputable def sh (u : ℕ) (t : Fin n) : Fin n := ⟨(t + u % n) % n, Nat.mod_lt _ t.pos⟩
noncomputable def sft (n u : ℕ) (ρ : Matrix A A ℝ) : Matrix (Fin n → A) (Fin n → A) ℝ := of fun σ τ => ∏ t, ρ (σ t) (τ (sh u t))
noncomputable def blk (W : Matrix (A × K) (A × K) ℝ) (a a' : A) : Matrix K K ℝ := of fun k k' => W (a, k) (a', k')
noncomputable def turn (W : Matrix (A × K) (A × K) ℝ) := W.submatrix Prod.swap Prod.swap
noncomputable def word (W : Matrix (A × K) (A × K) ℝ) (σ τ : Fin n → A) := (List.ofFn fun t => blk W (σ t) (τ t)).prod
noncomputable def line (n) (W : Matrix (A × K) (A × K) ℝ) := of fun p q : (Fin n → A) × K => word W p.1 q.1 p.2 q.2
noncomputable def ring (n) (W : Matrix (A × K) (A × K) ℝ) := of fun σ τ : Fin n → A => trace (word W σ τ)
noncomputable def rect (m c) (W : Matrix (A × K) (A × K) ℝ) := line c (turn (line m (turn W)))
end
end Neel.Gap
end
section -- Gap.Classes
namespace Neel.Gap
open Matrix Filter Topology
noncomputable section
noncomputable abbrev Mom := ZMod 4 × ZMod 4
noncomputable def wave (k s : Mom) : ℂ := .I ^ (k.1 * s.1 + k.2 * s.2).val
noncomputable def Classes (F : Mom → ℕ → ℝ) : Prop :=
  ∃ w : Mom → ℕ → ℝ, (∀ k, IsPowerSum (w k)) ∧ ∀ s m, 3 ≤ m → F s m = ∑ k, wave k s * w k m
end
end Neel.Gap
end
section -- Gap.Cube
namespace Neel.Gap
open Matrix Kronecker
noncomputable section
structure Leg where
  K : Type
  [fin : Fintype K]
  [dec : DecidableEq K]
  n : ℕ
  ρ : Twist → Matrix K K ℝ
  zero : ρ 0 = 1
  mul (g h) : ρ g * ρ h = ρ (g + h) ∨ ρ g * ρ h = -ρ (g + h)
  symm (g) : (ρ g)ᵀ = ρ g ∨ (ρ g)ᵀ = -ρ g
variable {m a b c q u v v' : ℕ} {A K : Type} [Fintype A] [Fintype K]
end
end Neel.Gap
end -- Gap.Cube
section -- Gap.Trotter
namespace Neel.Gap
open Matrix Kronecker Filter Topology
noncomputable section
variable {a b m : ℕ}
variable [NeZero a] [NeZero b]
end
end Neel.Gap
end
section -- Gap.Sums
namespace Neel.Gap
open Filter Topology Finset
noncomputable section
variable {I : Type} {t : I → ℝ} {f : ℕ → ℝ} {F w : Mom → ℕ → ℝ} {b c v θ Λ : ℝ} {k m n : ℕ} {Φ E y : Mom → ℝ}
noncomputable def Rep (t : I → ℝ) (f : ℕ → ℝ) : Prop := (∀ i, 0 ≤ t i) ∧ ∀ ⦃n⦄, 2 ≤ n → HasSum (t · ^ n) (f n)
noncomputable def Pows (f : ℕ → ℝ) : Prop := ∃ (I : Type) (t : I → ℝ), Rep t f
noncomputable def rate (f : ℕ → ℝ) : ℝ := sSup {c | ∀ n, 2 ≤ n → c ^ n ≤ f n}
namespace Pows
end Pows
namespace Classes
variable (h : Classes F) (hf : ∀ n, 2 ≤ n → f n = F 0 (2 * n))
include h hf
end Classes
end
end Neel.Gap
end
section -- Gap.Line
namespace Neel.Gap
open Filter Topology Real Boot
noncomputable section
variable {e : ℝ} {d a b m n q u v k D M A B h : ℕ}
end
end Neel.Gap
end -- Gap.Line
section -- Gap.Odd
namespace Neel.Gap
open Matrix Finset Real Obs Boot
variable {ι α : Type} [Fintype ι] [DecidableEq ι] [Fintype α] [DecidableEq α] {A B A' B' : Matrix ι ι ℝ} {f : ι → ℂ} {c c' : ℂ}
  {e r ω : ℝ} {a b a' b' m n : ℕ}
end Neel.Gap
end
section -- Gap.Rules
namespace Neel.Gap
open Finset Real Numerics Boot
noncomputable section
end
end Neel.Gap
end -- Gap.Rules
section -- Gap.Cert
namespace Neel.Gap
open Finset Real Numerics Boot
end Neel.Gap
end -- Gap.Cert
section -- Gap.Main
namespace Neel.Gap
open Finset Real Numerics Boot Filter
variable {e t φ : ℝ} {s : Boot.Box} {a b m q : ℕ}
end Neel.Gap
end
section -- Main.Join
namespace Neel.Main
open Numerics Neel.Strip Neel.Top
end Neel.Main
end
section -- Main.Main
section
open Neel Neel.Main
end
end
section -- Ring.Alg
namespace Neel.Ring
run_prune
open Matrix
variable {R R' S K C A : Type*}
namespace Jet
noncomputable instance [AddCommGroup R] : AddCommGroup (Jet R) := fast_instance%
  Function.Injective.addCommGroup (fun x : Jet R => (x.c0, x.c1, x.c2)) (fun x y h => by simpa [Jet.ext_iff] using h)
    rfl (fun _ _ => rfl) (fun _ => rfl) (fun _ _ => rfl) (fun _ _ => rfl) fun _ _ => rfl
noncomputable instance [Ring R] : Ring (Jet R) where
  left_distrib _ _ _ := by ext <;> simp [mul_add] <;> abel
  right_distrib _ _ _ := by ext <;> simp [add_mul] <;> abel
  zero_mul _ := by ext <;> simp
  mul_zero _ := by ext <;> simp
  one_mul _ := by ext <;> simp
  mul_one _ := by ext <;> simp
  mul_assoc _ _ _ := by ext <;> simp [add_mul, mul_add, mul_assoc] <;> abel
noncomputable instance [CommRing R] : CommRing (Jet R) where
  mul_comm _ _ := by ext <;> simp <;> ring
noncomputable instance [Semiring K] [AddCommGroup R] [Module K R] : Module K (Jet R) where
  one_smul _ := by ext <;> simp
  mul_smul _ _ _ := by ext <;> simp [mul_smul]
  smul_zero _ := by ext <;> simp
  zero_smul _ := by ext <;> simp
  smul_add _ _ _ := by ext <;> simp
  add_smul _ _ _ := by ext <;> simp [add_smul]
noncomputable instance [CommSemiring K] [Ring R] [Algebra K R] : Algebra K (Jet R) :=
  .ofModule (fun _ _ _ => by ext <;> simp) fun _ _ _ => by ext <;> simp
section
variable [AddCommGroup R] (s : Finset C) (f : C → Jet R)
@[simp] theorem sum_c0 : (∑ c ∈ s, f c).c0 = ∑ c ∈ s, (f c).c0 := map_sum (AddMonoidHom.mk' c0 fun _ _ => rfl) f s
@[simp] theorem sum_c1 : (∑ c ∈ s, f c).c1 = ∑ c ∈ s, (f c).c1 := map_sum (AddMonoidHom.mk' c1 fun _ _ => rfl) f s
@[simp] theorem sum_c2 : (∑ c ∈ s, f c).c2 = ∑ c ∈ s, (f c).c2 := map_sum (AddMonoidHom.mk' c2 fun _ _ => rfl) f s
end
@[simps] noncomputable def const [Ring R] : R →+* Jet R where
  toFun x := ⟨x, 0, 0⟩
  map_one' := rfl
  map_zero' := rfl
  map_add' _ _ := by ext <;> simp
  map_mul' _ _ := by ext <;> simp
@[simps!] noncomputable def hom [Ring R] [Ring S] (f : R →+* S) : Jet R →+* Jet S where
  toFun := map f
  map_one' := by ext <;> simp
  map_zero' := by ext <;> simp
  map_add' _ _ := by ext <;> simp
  map_mul' _ _ := by ext <;> simp
end Jet
end Neel.Ring
end -- Ring.Alg
section -- Pert.Defs
namespace Neel.Pert
open Matrix
variable {ι : Type} [Fintype ι] [DecidableEq ι]
theorem weigh_le {x r : ℝ} (w : ℝ) (h : |x| ≤ r) : w * x ≤ |w| * r := by grw [← h, ← abs_mul, ← le_abs_self]
theorem JetNear.min {f β E0 E1 E2 D D'} (h : JetNear f β E0 E1 E2 D) (k : JetNear f β E0 E1 E2 D') (hβ : β ≠ 0) :
    JetNear f β E0 E1 E2 fun u v w => min (D u v w) (D' u v w) := by
  obtain ⟨a, b, c, h, H⟩ := h
  --> a b c : ℝ;  h : HasJet f β (E0 + a) (E1 + b) (E2 + c)
  --> H : ∀ (u v w : ℝ), u * a + v * b + w * c ≤ D u v w
  obtain ⟨x, y, z, k, K⟩ := k
  --> x y z : ℝ;  k : HasJet f β (E0 + x) (E1 + y) (E2 + z)
  --> K : ∀ (u v w : ℝ), u * x + v * y + w * z ≤ D' u v w
  obtain rfl : a = x := by simpa [h.1, hβ] using k.1
  obtain rfl : b = y := by simpa [h.1, h.2, hβ] using k.2.1
  obtain rfl : c = z := by simpa [h.1, h.2, hβ] using k.2.2
  exact ⟨a, b, c, h, fun _ _ _ => le_min (H ..) (K ..)⟩
end Neel.Pert
end
section -- Base.Tensor
namespace Neel
open Matrix Kronecker
variable {𝕜 ι S S' S'' B C : Type*} [CommRing 𝕜] [Fintype ι]
theorem tens_apply (M : ι → Matrix S S' 𝕜) (σ τ) : tens M σ τ = ∏ i, M i (σ i) (τ i) := rfl
theorem tens_transpose (M : ι → Matrix S S' 𝕜) : (tens M)ᵀ = tens fun i => (M i)ᵀ := rfl
theorem tens_smul (c : ι → 𝕜) (M : ι → Matrix S S' 𝕜) :
    tens (fun i => c i • M i) = (∏ i, c i) • tens M := by
  ext; /-> i✝ : ι → S;  j✝ : ι → S'  ⊢ tens (fun i => c i • M i) i✝ j✝ = ((∏ i, c i) • tens M) i✝ j✝ -/ simp [tens_apply, Finset.prod_mul_distrib]
theorem tens_diagonal [DecidableEq S] (d : ι → S → 𝕜) :
    tens (fun i => diagonal (d i)) = diagonal fun σ => ∏ i, d i (σ i) := by
  ext; /-> i✝ j✝ : ι → S  ⊢ tens (fun i => diagonal (d i)) i✝ j✝ = diagonal (fun σ => ∏ i, d i (σ i)) i✝ j✝ -/ simp [tens_apply, diagonal_apply, Finset.prod_ite_zero, funext_iff]
theorem tens_one [DecidableEq S] : tens (fun _ : ι => (1 : Matrix S S 𝕜)) = 1 := by
  simpa using tens_diagonal fun (_ : ι) (_ : S) => (1 : 𝕜)
variable [DecidableEq ι]
theorem tens_mul_tens [Fintype S'] (M : ι → Matrix S S' 𝕜) (N : ι → Matrix S' S'' 𝕜) :
    tens M * tens N = tens fun i => M i * N i := by
  ext; /-> i✝ : ι → S;  j✝ : ι → S''  ⊢ (tens M * tens N) i✝ j✝ = tens (fun i => M i * N i) i✝ j✝ -/ simp [tens_apply, mul_apply, Fintype.prod_sum, Finset.prod_mul_distrib]
theorem trace_tens [Fintype S] (M : ι → Matrix S S 𝕜) : trace (tens M) = ∏ i, trace (M i) := by
  simp [trace, tens_apply, Fintype.prod_sum]
theorem tens_sum [Fintype B] (M : ι → B → Matrix S S' 𝕜) :
    tens (fun i => ∑ b, M i b) = ∑ m : ι → B, tens fun i => M i (m i) := by
  ext; /-> i✝ : ι → S;  j✝ : ι → S'  ⊢ tens (fun i => ∑ b, M i b) i✝ j✝ = (∑ m, tens fun i => M i (m i)) i✝ j✝ -/ simp [tens_apply, Matrix.sum_apply, Fintype.prod_sum]
theorem trace_submatrix_equiv [Fintype S] [Fintype S'] (M : Matrix S S 𝕜) (e : S' ≃ S) :
    trace (M.submatrix e e) = trace M :=
  e.sum_comp fun i => M i i
theorem submatrix_finset_sum (s : Finset C) (M : C → Matrix S S 𝕜) (e f : S' → S) :
    (∑ c ∈ s, M c).submatrix e f = ∑ c ∈ s, (M c).submatrix e f := by
  ext; /-> i✝ j✝ : S'  ⊢ (∑ c ∈ s, M c).submatrix e f i✝ j✝ = (∑ c ∈ s, (M c).submatrix e f) i✝ j✝ -/ simp [Matrix.sum_apply]
variable [DecidableEq S]
theorem site_apply_mul (i : ι) (M : Matrix S S 𝕜) (σ τ) :
    site i M σ τ = M (σ i) (τ i) * ∏ j ∈ Finset.univ.erase i, (1 : Matrix S S 𝕜) (σ j) (τ j) := by
  rw [site, tens_apply, ← Finset.mul_prod_erase _ _ (Finset.mem_univ i), if_pos rfl]
  --> ⊢ M (σ i) (τ i) * ∏ x ∈ Finset.univ.erase i, (if x = i then M else 1) (σ x) (τ x) = …
  exact congrArg _ (Finset.prod_congr rfl fun j hj => by rw [if_neg (Finset.ne_of_mem_erase hj)])
theorem site_apply (i : ι) (M : Matrix S S 𝕜) (σ τ) :
    site i M σ τ = if ∀ j, j ≠ i → σ j = τ j then M (σ i) (τ i) else 0 := by
  simp [site_apply_mul, one_apply, Finset.prod_ite_zero]
theorem site_one (i : ι) : site i (1 : Matrix S S 𝕜) = 1 := by simp [site, tens_one]
theorem site_zero (i : ι) : site i (0 : Matrix S S 𝕜) = 0 := by ext; /-> i✝ j✝ : ι → S  ⊢ site i 0 i✝ j✝ = 0 i✝ j✝ -/ simp [site_apply_mul]
theorem site_add (i : ι) (M N : Matrix S S 𝕜) : site i (M + N) = site i M + site i N := by
  ext; /-> i✝ j✝ : ι → S  ⊢ site i (M + N) i✝ j✝ = (site i M + site i N) i✝ j✝ -/ simp [site_apply_mul, add_mul]
theorem site_neg (i : ι) (M : Matrix S S 𝕜) : site i (-M) = -site i M := by
  ext; /-> i✝ j✝ : ι → S  ⊢ site i (-M) i✝ j✝ = (-site i M) i✝ j✝ -/ simp [site_apply_mul]
theorem site_sub (i : ι) (M N : Matrix S S 𝕜) : site i (M - N) = site i M - site i N := by
  ext; /-> i✝ j✝ : ι → S  ⊢ site i (M - N) i✝ j✝ = (site i M - site i N) i✝ j✝ -/ simp [site_apply_mul, sub_mul]
theorem site_smul (i : ι) (c : 𝕜) (M : Matrix S S 𝕜) : site i (c • M) = c • site i M := by
  ext; /-> i✝ j✝ : ι → S  ⊢ site i (c • M) i✝ j✝ = (c • site i M) i✝ j✝ -/ simp [site_apply_mul, mul_assoc]
theorem site_sum (i : ι) (s : Finset C) (M : C → Matrix S S 𝕜) :
    site i (∑ c ∈ s, M c) = ∑ c ∈ s, site i (M c) := by
  ext; /-> i✝ j✝ : ι → S  ⊢ site i (∑ c ∈ s, M c) i✝ j✝ = (∑ c ∈ s, site i (M c)) i✝ j✝ -/ simp [site_apply_mul, Matrix.sum_apply, Finset.sum_mul]
theorem site_transpose (i : ι) (M : Matrix S S 𝕜) : (site i M)ᵀ = site i Mᵀ := by
  simp [site, tens_transpose, apply_ite transpose]
theorem site_diagonal (i : ι) (d : S → 𝕜) : site i (diagonal d) = diagonal fun σ => d (σ i) := by
  convert tens_diagonal fun j s => if j = i then d s else 1
  --> ⊢ site i (diagonal d) = tens fun i_1 => diagonal fun s => if i_1 = i then d s else 1
  · unfold site; congr with j : 1; /-> j : ι  ⊢ (if j = i then diagonal d else 1) = diagonal fun s => if j = i then d s else 1 -/ split_ifs <;> simp
  --> x✝ : ι → S  ⊢ d (x✝ i) = ∏ i_1, if i_1 = i then d (x✝ i_1) else 1
  · simp
theorem site_submatrix_comp (e : ι ≃ ι) (i : ι) (M : Matrix S S 𝕜) :
    (site i M).submatrix (· ∘ e) (· ∘ e) = site (e i) M := by
  ext σ τ
  --> σ τ : ι → S  ⊢ (site i M).submatrix (fun x => x ∘ ⇑e) (fun x => x ∘ ⇑e) σ τ = site (e i) M σ τ
  simp only [submatrix_apply, site, tens_apply]
  --> ⊢ ∏ i_1, (if i_1 = i then M else 1) ((σ ∘ ⇑e) i_1) ((τ ∘ ⇑e) i_1) = ∏ i_1, (if i_1 = e i then M else 1) (σ i_1) (τ i_1)
  exact Fintype.prod_equiv e _ _ (by simp)
variable [Fintype S]
theorem site_mul (i : ι) (M N : Matrix S S 𝕜) : site i (M * N) = site i M * site i N := by
  simp only [site, tens_mul_tens]; congr with j : 1; /-> j : ι  ⊢ (if j = i then M * N else 1) = (if j = i then M else 1) * if j = i then N else 1 -/ split_ifs <;> simp
theorem site_commute {i j : ι} (h : i ≠ j) (M N : Matrix S S 𝕜) : Commute (site i M) (site j N) := by
  simp only [commute_iff_eq, site, tens_mul_tens]; congr with l : 1; /-> l : ι  ⊢ ((if l = i then M else 1) * if l = j then N else 1) = (if l = j then N else 1) * if l = i then M else 1 -/ split_ifs <;> simp_all
theorem site_mulVec (i : ι) (M : Matrix S S 𝕜) (v : (ι → S) → 𝕜) (σ) :
    (site i M *ᵥ v) σ = ∑ s, M (σ i) s * v (Function.update σ i s) := by
  refine (Fintype.sum_of_injective _ (Function.update_injective σ i) _ _ (fun τ hτ => ?_) fun s => ?_).symm
  --> τ : ι → S;  hτ : τ ∉ Set.range (Function.update σ i)  ⊢ (fun j => site i M σ j) τ * v τ = 0
  · simp only [site_apply]
    --> ⊢ (if ∀ (j : ι), j ≠ i → σ j = τ j then M (σ i) (τ i) else 0) * v τ = 0
    rw [if_neg fun h => hτ ⟨τ i, Function.update_eq_iff.2 ⟨rfl, h⟩⟩, zero_mul]
  --> s : S  ⊢ … = (fun j => site i M σ j) (Function.update σ i s) * v (Function.update σ i s)
  · simp +contextual [site_apply]
theorem tens_mul_site {U : ι → Matrix S S 𝕜} {i : ι} {M N : Matrix S S 𝕜} (h : U i * M = N * U i) :
    tens U * site i M = site i N * tens U := by
  simp only [site, tens_mul_tens]; congr with l : 1; /-> l : ι  ⊢ (U l * if l = i then M else 1) = (if l = i then N else 1) * U l -/ split_ifs <;> simp_all
theorem tens_mul_site_smul {U M : Matrix S S 𝕜} {c : 𝕜} (h : U * M = c • (M * U)) (i : ι) :
    tens (fun _ => U) * site i M = c • (site i M * tens fun _ => U) := by
  rw [tens_mul_site (N := c • M) (by simpa using h), site_smul, smul_mul_assoc]
theorem site_mul_site_apply {i j : ι} (h : i ≠ j) (M N : Matrix S S 𝕜) (σ τ) :
    (site i M * site j N) σ τ =
      if ∀ l, l ≠ j → l ≠ i → σ l = τ l then M (σ i) (τ i) * N (σ j) (τ j) else 0 := by
  rw [site, site, tens_mul_tens, tens_apply, ← Finset.mul_prod_erase _ _ (Finset.mem_univ i),
    ← Finset.mul_prod_erase _ _ (Finset.mem_erase.2 ⟨h.symm, Finset.mem_univ j⟩),
    Finset.prod_congr rfl (g := fun l => if σ l = τ l then 1 else 0) (by simp +contextual [one_apply])]
  --> ⊢ ((if i = i then M else 1) * if i = j then N else 1) (σ i) (τ i) * (((if j = i then M else 1) * if j = j then N else 1) (σ j) (τ j) * ∏ l ∈ (Finset.univ.erase i).erase j, if σ l = τ l then 1 else 0) = …
  simp [h, h.symm, Finset.prod_ite_zero]
@[simps] noncomputable def siteHom (i : ι) : Matrix S S 𝕜 →ₐ[𝕜] Matrix (ι → S) (ι → S) 𝕜 where
  toFun := site i
  map_one' := site_one i
  map_mul' := site_mul i
  map_zero' := site_zero i
  map_add' := site_add i
  commutes' c := by simp only [Algebra.algebraMap_eq_smul_one, site_smul, site_one]
theorem isUnit_tens {U : Matrix S S 𝕜} (h : IsUnit U) : IsUnit (tens fun _ : ι => U) := by
  obtain ⟨u, rfl⟩ := h
  --> u : (Matrix S S 𝕜)ˣ  ⊢ IsUnit (tens fun x => ↑u)
  exact ⟨⟨tens fun _ => u.val, tens fun _ => u.inv, by simp only [tens_mul_tens, u.val_inv, tens_one],
    by simp only [tens_mul_tens, u.inv_val, tens_one]⟩, rfl⟩
theorem finRotate_ne {k : ℕ} (hk : 2 ≤ k) (i : Fin k) : i ≠ finRotate k i :=
  (Equiv.Perm.mem_support.1 (support_finRotate_of_le hk ▸ Finset.mem_univ i)).symm
theorem ringH_one [Fintype C] (k : ℕ) (h : Matrix S S 𝕜) (R L : C → Matrix S S 𝕜) :
    ringH k h R L 1 = ∑ i, site i h - ∑ i, ∑ c, site i (R c) * site (finRotate k i) (L c) := by
  simp only [ringH, Pi.one_apply, ite_self, one_smul]
theorem ringH_isSymm [Fintype C] {k : ℕ} (hk : 2 ≤ k) {h : Matrix S S 𝕜} {R L : C → Matrix S S 𝕜}
    (hh : h.IsSymm) (hb : (∑ c, R c ⊗ₖ L c).IsSymm) : (ringH k h R L 1).IsSymm := by
  rw [IsSymm, ringH_one, transpose_sub, transpose_sum, transpose_sum]
  --> ⊢ ∑ i, (site i h)ᵀ - ∑ i, (∑ c, site i (R c) * site ((finRotate k) i) (L c))ᵀ = ∑ i, site i h - ∑ i, ∑ c, site i (R c) * site ((finRotate k) i) (L c)
  congr 2 with i σ τ
  --> i : Fin k;  σ τ : Fin k → S  ⊢ (site i h)ᵀ σ τ = site i h σ τ
  · rw [site_transpose, hh]
  --> i : Fin k;  σ τ : Fin k → S  ⊢ … σ τ = (∑ c, …) σ τ
  · have := hb.apply (σ i, σ (finRotate k i)) (τ i, τ (finRotate k i))
    --> this : (∑ c, kroneckerMap (fun x1 x2 => x1 * x2) (R c) (L c)) (τ i, τ ((finRotate k) i)) (σ i, σ ((finRotate k) i)) = (∑ c, kroneckerMap (fun x1 x2 => x1 * x2) (R c) (L c)) (σ i, σ ((finRotate k) i)) (τ i, τ ((finRotate k) i))
    simp only [Matrix.sum_apply, kronecker_apply] at this
    --> this : ∑ c, R c (τ i) (σ i) * L c (τ ((finRotate k) i)) (σ ((finRotate k) i)) = ∑ c, R c (σ i) (τ i) * L c (σ ((finRotate k) i)) (τ ((finRotate k) i))
    simp only [transpose_apply, Matrix.sum_apply, site_mul_site_apply (finRotate_ne hk i),
      Finset.sum_ite_irrel, this, eq_comm (a := τ _)]
    --> ⊢ (if ∀ (l : Fin k), l ≠ (finRotate k) i → l ≠ i → σ l = τ l then ∑ c, R c (σ i) (τ i) * L c (σ ((finRotate k) i)) (τ ((finRotate k) i)) else ∑ x, 0) = if ∀ (l : Fin k), l ≠ (finRotate k) i → l ≠ i → σ l = τ l then ∑ x, R x (σ i) (τ i) * L x (σ ((finRotate k) i)) (τ ((finRotate k) i)) else ∑ x, 0
    congr
theorem ringH_isSymm_of_sign [Fintype C] (k : ℕ) {h : Matrix S S 𝕜} {O : C → Matrix S S 𝕜}
    (hh : h.IsSymm) (hO : ∀ c, (O c)ᵀ = O c ∨ (O c)ᵀ = -O c) (s : C → 𝕜) : (ringH k h O O s).IsSymm := by
  simp only [IsSymm, ringH, transpose_sub, transpose_sum, transpose_smul, transpose_mul, site_transpose,
    hh.eq]
  --> ⊢ ∑ i, site i h - ∑ x, ∑ i, (if ↑x + 1 = k then s i else 1) • (site ((finRotate k) x) (O i)ᵀ * site x (O i)ᵀ) = ∑ i, site i h - ∑ i, ∑ c, (if ↑i + 1 = k then s c else 1) • (site i (O c) * site ((finRotate k) i) (O c))
  congr! 4 with i _ c
  --> i : Fin k;  a✝¹ : i ∈ Finset.univ;  c : C;  a✝ : c ∈ Finset.univ
  --> ⊢ site ((finRotate k) i) (O c)ᵀ * site i (O c)ᵀ = site i (O c) * site ((finRotate k) i) (O c)
  generalize finRotate k i = j
  --> j : Fin k  ⊢ site j (O c)ᵀ * site i (O c)ᵀ = site i (O c) * site j (O c)
  have : site j (O c) * site i (O c) = site i (O c) * site j (O c) := by
    obtain rfl | h := eq_or_ne j i
    --> a✝ : j ∈ Finset.univ  ⊢ site j (O c) * site j (O c) = site j (O c) * site j (O c)
    exacts [rfl, site_commute h _ _]
  obtain e | e := hO c <;> simp [e, site_neg, this]
theorem tens_commute_ringH [Fintype C] (k : ℕ) {U h : Matrix S S 𝕜} {R L : C → Matrix S S 𝕜}
    {r l : C → 𝕜} (hs : ∀ c, r c * l c = 1) (hh : U * h = h * U) (hR : ∀ c, U * R c = r c • (R c * U))
    (hL : ∀ c, U * L c = l c • (L c * U)) (s : C → 𝕜) : Commute (tens fun _ => U) (ringH k h R L s) := by
  refine .sub_right (.sum_right _ _ _ fun i _ => tens_mul_site hh)
    (.sum_right _ _ _ fun i _ => .sum_right _ _ _ fun c _ => .smul_right ?_ _)
  --> i : Fin k;  x✝¹ : i ∈ Finset.univ;  c : C;  x✝ : c ∈ Finset.univ
  --> ⊢ Commute (tens fun x => U) (site i (R c) * site ((finRotate k) i) (L c))
  rw [commute_iff_eq, ← mul_assoc, tens_mul_site_smul (hR c), smul_mul_assoc, mul_assoc,
    tens_mul_site_smul (hL c), mul_smul_comm, smul_smul, hs, one_smul, mul_assoc]
theorem prod_ofFn_sum {R : Type*} [Semiring R] [Fintype B] {n : ℕ} (f : Fin n → B → R) :
    (List.ofFn fun t => ∑ b, f t b).prod = ∑ x : Fin n → B, (List.ofFn fun t => f t (x t)).prod := by
  induction n with
  --> f : Fin 0 → B → R
  | zero => simp
  | succ n ih =>
    --> ih : ∀ (f : Fin n → B → R), (List.ofFn fun t => ∑ b, f t b).prod = ∑ x, (List.ofFn fun t => f t (x t)).prod
    --> f : Fin (n + 1) → B → R
    rw [← (Fin.consEquiv fun _ => B).sum_comp]
    --> ⊢ (List.ofFn fun t => ∑ b, f t b).prod = ∑ i, (List.ofFn fun t => f t ((Fin.consEquiv fun x => B) i t)).prod
    simp [List.ofFn_succ, ih, Fintype.sum_prod_type, Finset.sum_mul_sum]
theorem prod_ofFn_smul {n : ℕ} (c : Fin n → 𝕜) (M : Fin n → Matrix S S 𝕜) :
    (List.ofFn fun t => c t • M t).prod = (∏ t, c t) • (List.ofFn M).prod := by
  induction n with
  --> c : Fin 0 → 𝕜;  M : Fin 0 → Matrix S S 𝕜
  | zero => simp
  --> ih : ∀ (c : Fin n → 𝕜) (M : Fin n → Matrix S S 𝕜), (List.ofFn fun t => c t • M t).prod = (∏ t, c t) • (List.ofFn M).prod
  --> c : Fin (n + 1) → 𝕜;  M : Fin (n + 1) → Matrix S S 𝕜
  | succ n ih => simp only [List.ofFn_succ, List.prod_cons, ih, Fin.prod_univ_succ, smul_mul_smul_comm]
theorem prod_ofFn_tens {n : ℕ} (M : Fin n → ι → Matrix S S 𝕜) :
    (List.ofFn fun t => tens (M t)).prod = tens fun i => (List.ofFn fun t => M t i).prod := by
  induction n with
  --> M : Fin 0 → ι → Matrix S S 𝕜
  | zero => simp [tens_one]
  --> ih : ∀ (M : Fin n → ι → Matrix S S 𝕜), (List.ofFn fun t => tens (M t)).prod = tens fun i => (List.ofFn fun t => M t i).prod
  --> M : Fin (n + 1) → ι → Matrix S S 𝕜
  | succ n ih => simp only [List.ofFn_succ, List.prod_cons, ih, tens_mul_tens]
theorem prod_ofFn_kronecker [Fintype S'] [DecidableEq S'] {n : ℕ} (M : Fin n → Matrix S S 𝕜)
    (N : Fin n → Matrix S' S' 𝕜) :
    (List.ofFn fun t => M t ⊗ₖ N t).prod = (List.ofFn M).prod ⊗ₖ (List.ofFn N).prod := by
  induction n with
  --> M : Fin 0 → Matrix S S 𝕜;  N : Fin 0 → Matrix S' S' 𝕜
  | zero => simp
  --> ih : ∀ (M : Fin n → Matrix S S 𝕜) (N : Fin n → Matrix S' S' 𝕜), (List.ofFn fun t => kroneckerMap (fun x1 x2 => x1 * x2) (M t) (N t)).prod = kroneckerMap (fun x1 x2 => x1 * x2) (List.ofFn M).prod (List.ofFn N).prod
  --> M : Fin (n + 1) → Matrix S S 𝕜;  N : Fin (n + 1) → Matrix S' S' 𝕜
  | succ n ih => simp only [List.ofFn_succ, List.prod_cons, ih, mul_kronecker_mul]
theorem mul_prod_ofFn {R : Type*} [Monoid R] {n : ℕ} {U : R} {M N : Fin n → R}
    (h : ∀ t, U * M t = N t * U) : U * (List.ofFn M).prod = (List.ofFn N).prod * U := by
  induction n with
  --> M N : Fin 0 → R;  h : ∀ (t : Fin 0), U * M t = N t * U
  | zero => simp
  | succ n ih =>
    --> ih : ∀ {M N : Fin n → R}, (∀ (t : Fin n), U * M t = N t * U) → U * (List.ofFn M).prod = (List.ofFn N).prod * U
    --> M N : Fin (n + 1) → R;  h : ∀ (t : Fin (n + 1)), U * M t = N t * U
    simp only [List.ofFn_succ, List.prod_cons]
    --> ⊢ U * (M 0 * (List.ofFn fun i => M i.succ).prod) = N 0 * (List.ofFn fun i => N i.succ).prod * U
    exact SemiconjBy.mul_right (h 0) (ih fun t => h _)
theorem trace_prod_congr {n : ℕ} {M N : Fin n → Matrix S S 𝕜} (h : ∀ t, M t = N t) :
    trace (List.ofFn M).prod = trace (List.ofFn N).prod := by rw [funext h]
theorem prod_ofFn_apply {n : ℕ} (M : Fin (n + 1) → Matrix S S 𝕜) (a b : S) :
    (List.ofFn M).prod a b = ∑ x : Fin n → S,
      ∏ i, M i (Fin.cons (α := fun _ => S) a x i) (Fin.snoc (α := fun _ => S) x b i) := by
  induction n generalizing a with
  --> M : Fin (0 + 1) → Matrix S S 𝕜
  | zero => simp [Fin.snoc]
  | succ n ih =>
    --> ih : ∀ (M : Fin (n + 1) → Matrix S S 𝕜) (a : S), (List.ofFn M).prod a b = ∑ x, ∏ i, M i (Fin.cons a x i) (Fin.snoc x b i)
    --> M : Fin (n + 1 + 1) → Matrix S S 𝕜
    rw [← (Fin.consEquiv fun _ => S).sum_comp, List.ofFn_succ, List.prod_cons, mul_apply,
      Fintype.sum_prod_type]
    --> ⊢ ∑ j, M 0 a j * (List.ofFn fun i => M i.succ).prod j b = ∑ x, ∑ y, ∏ i, M i (Fin.cons a ((Fin.consEquiv fun x => S) (x, y)) i) (Fin.snoc ((Fin.consEquiv fun x => S) (x, y)) b i)
    simp only [ih, Finset.mul_sum]
    --> ⊢ ∑ x, ∑ i, M 0 a x * ∏ i_1, M i_1.succ (Fin.cons x i i_1) (Fin.snoc i b i_1) = …
    congr! 2 with c _ x
    --> c : S;  a✝¹ : c ∈ Finset.univ;  x : Fin n → S;  a✝ : x ∈ Finset.univ
    --> ⊢ M 0 a c * ∏ i, M i.succ (Fin.cons c x i) (Fin.snoc x b i) = ∏ i, M i (Fin.cons a ((Fin.consEquiv fun x => S) (c, x)) i) (Fin.snoc ((Fin.consEquiv fun x => S) (c, x)) b i)
    rw [Fin.prod_univ_succ (n := n + 1)]
    --> ⊢ … = M 0 (Fin.cons a ((Fin.consEquiv fun x => S) (c, x)) 0) (Fin.snoc ((Fin.consEquiv fun x => S) (c, x)) b 0) * ∏ i, M i.succ (Fin.cons a ((Fin.consEquiv fun x => S) (c, x)) i.succ) (Fin.snoc ((Fin.consEquiv fun x => S) (c, x)) b i.succ)
    simp [Fin.consEquiv, ← Fin.cons_snoc_eq_snoc_cons]
theorem trace_prod_ofFn_mul_diagonal {n : ℕ} [NeZero n] (M : Fin n → Matrix S S 𝕜) (d : S → 𝕜) :
    trace ((List.ofFn M).prod * diagonal d) = ∑ x : Fin n → S, d (x 0) * ∏ i, M i (x i) (x (i + 1)) := by
  obtain ⟨n, rfl⟩ := Nat.exists_eq_add_one_of_ne_zero (NeZero.ne n)
  --> M : Fin (n + 1) → Matrix S S 𝕜
  rw [← (Fin.consEquiv fun _ => S).sum_comp, Fintype.sum_prod_type]
  --> ⊢ … = ∑ x, ∑ y, d ((Fin.consEquiv fun x => S) (x, y) 0) * ∏ i, M i ((Fin.consEquiv fun x => S) (x, y) i) ((Fin.consEquiv fun x => S) (x, y) (i + 1))
  simp only [trace, diag, mul_diagonal, prod_ofFn_apply, Finset.sum_mul, Fin.snoc_eq_cons_rotate]
  --> ⊢ ∑ i, ∑ i_1, (∏ x, M x (Fin.cons i i_1 x) (Fin.cons i i_1 ((finRotate (n + 1)) x))) * d i = …
  simp [mul_comm]
theorem trace_prod_ofFn {n : ℕ} [NeZero n] (M : Fin n → Matrix S S 𝕜) :
    trace (List.ofFn M).prod = ∑ x : Fin n → S, ∏ i, M i (x i) (x (i + 1)) := by
  simpa using trace_prod_ofFn_mul_diagonal M fun _ => 1
theorem trace_prod_ofFn_add {n : ℕ} (M : Fin n → Matrix S S 𝕜) (t : Fin n) :
    trace (List.ofFn fun u => M (u + t)).prod = trace (List.ofFn M).prod := by
  have := t.neZero
  --> this : NeZero n
  rw [trace_prod_ofFn, trace_prod_ofFn]
  --> ⊢ ∑ x, ∏ i, M (i + t) (x i) (x (i + 1)) = ∑ x, ∏ i, M i (x i) (x (i + 1))
  refine Fintype.sum_equiv ((Equiv.addRight t).arrowCongr (.refl S)) _ _ fun x =>
    Fintype.prod_equiv (Equiv.addRight t) _ _ fun u => ?_
  --> x : Fin n → S;  u : Fin n
  --> ⊢ M (u + t) (x u) (x (u + 1)) = M ((Equiv.addRight t) u) ((Equiv.arrowCongr (Equiv.addRight t) (Equiv.refl S)) x ((Equiv.addRight t) u)) ((Equiv.arrowCongr (Equiv.addRight t) (Equiv.refl S)) x ((Equiv.addRight t) u + 1))
  simp [add_right_comm u t 1]
theorem mpo_apply {n : ℕ} (G : Matrix S S 𝕜) (W : Fin n → B → B → Matrix S S 𝕜) (l r) :
    mpo G W l r = trace (G * (List.ofFn fun t => W t (l t) (r t)).prod) := rfl
theorem mpo_isSymm {n : ℕ} (G : Matrix S S 𝕜) {W : Fin n → B → B → Matrix S S 𝕜}
    (h : ∀ t l r, W t l r = W t r l) : (mpo G W).IsSymm :=
  .ext fun l r => by simp only [mpo_apply, h _ (l _)]
theorem mpo_submatrix [Fintype S'] [DecidableEq S'] {n : ℕ} (e : S' ≃ S) (G : Matrix S S 𝕜)
    (W : Fin n → B → B → Matrix S S 𝕜) :
    mpo (G.submatrix e e) (fun t l r => (W t l r).submatrix e e) = mpo G W := by
  ext l r
  --> l r : Fin n → B  ⊢ mpo (G.submatrix ⇑e ⇑e) (fun t l r => (W t l r).submatrix ⇑e ⇑e) l r = mpo G W l r
  have := map_list_prod (reindexAlgEquiv 𝕜 𝕜 e.symm) (List.ofFn fun t => W t (l t) (r t))
  --> this : (reindexAlgEquiv 𝕜 𝕜 e.symm) (List.ofFn fun t => W t (l t) (r t)).prod = (List.map (⇑(reindexAlgEquiv 𝕜 𝕜 e.symm)) (List.ofFn fun t => W t (l t) (r t))).prod
  rw [List.map_ofFn] at this
  --> this : … = (List.ofFn (⇑(reindexAlgEquiv 𝕜 𝕜 e.symm) ∘ fun t => W t (l t) (r t))).prod
  rw [mpo_apply, mpo_apply, ← trace_submatrix_equiv _ e, ← submatrix_mul_equiv _ _ _ e]
  --> ⊢ (G.submatrix ⇑e ⇑e * (List.ofFn fun t => (W t (l t) (r t)).submatrix ⇑e ⇑e).prod).trace = (G.submatrix ⇑e ⇑e * (List.ofFn fun t => W t (l t) (r t)).prod.submatrix ⇑e ⇑e).trace
  congr 2
  --> ⊢ (List.ofFn fun t => (W t (l t) (r t)).submatrix ⇑e ⇑e).prod = (List.ofFn fun t => W t (l t) (r t)).prod.submatrix ⇑e ⇑e
  exact this.symm
theorem trace_prod_mpo [Fintype B] [DecidableEq B] {k n : ℕ} [NeZero k] (G : Fin k → Matrix S S 𝕜)
    (W : Fin k → Fin n → B → B → Matrix S S 𝕜) (d : B → 𝕜) :
    trace ((List.ofFn fun i => mpo (G i) (W i)).prod * diagonal fun l => ∏ t, d (l t)) =
      trace (tens G * (List.ofFn fun t =>
        ∑ m : Fin k → B, d (m 0) • tens fun i => W i t (m i) (m (i + 1))).prod) := by
  rw [trace_prod_ofFn_mul_diagonal, prod_ofFn_sum, Finset.mul_sum, trace_sum]
  --> ⊢ ∑ x, (∏ t, d (x 0 t)) * ∏ i, mpo (G i) (W i) (x i) (x (i + 1)) = ∑ i, (tens G * (List.ofFn fun t => d (i t 0) • tens fun i_1 => W i_1 t (i t i_1) (i t (i_1 + 1))).prod).trace
  refine Fintype.sum_equiv (Equiv.piComm _) _ _ fun x => ?_
  --> x : Fin k → Fin n → B
  --> ⊢ … = (tens G * (List.ofFn fun t => d ((Equiv.piComm fun a b => B) x t 0) • tens fun i => W i t ((Equiv.piComm fun a b => B) x t i) ((Equiv.piComm fun a b => B) x t (i + 1))).prod).trace
  rw [prod_ofFn_smul, prod_ofFn_tens, mul_smul_comm, trace_smul, tens_mul_tens, trace_tens]
  --> ⊢ … = (∏ t, …) • ∏ i, (G i * (List.ofFn fun t => …).prod).trace
  rfl
theorem tens_mul_mpo [Fintype B] {n : ℕ} (m : Fin n → Matrix B B 𝕜) (G : Matrix S S 𝕜)
    (W : Fin n → B → B → Matrix S S 𝕜) :
    tens m * mpo G W = mpo G fun t l r => ∑ b, m t l b • W t b r := by
  ext l r
  --> l r : Fin n → B  ⊢ (tens m * mpo G W) l r = mpo G (fun t l r => ∑ b, m t l b • W t b r) l r
  simp only [mul_apply, mpo_apply, tens_apply, prod_ofFn_sum, prod_ofFn_smul, Finset.mul_sum, trace_sum,
    mul_smul_comm, trace_smul, smul_eq_mul]
theorem mpo_mul_mpo [Fintype B] [Fintype S'] [DecidableEq S'] {n : ℕ} (G : Matrix S S 𝕜)
    (G' : Matrix S' S' 𝕜) (W : Fin n → B → B → Matrix S S 𝕜) (W' : Fin n → B → B → Matrix S' S' 𝕜) :
    mpo G W * mpo G' W' = mpo (G ⊗ₖ G') fun t l r => ∑ b, W t l b ⊗ₖ W' t b r := by
  ext l r
  --> l r : Fin n → B  ⊢ (mpo G W * mpo G' W') l r = mpo … (fun t l r => …) l r
  simp only [mul_apply, mpo_apply, prod_ofFn_sum, prod_ofFn_kronecker, Finset.mul_sum, trace_sum,
    ← mul_kronecker_mul, trace_kronecker]
theorem diagonal_mul_mpo [Fintype B] [DecidableEq B] {n : ℕ} {U G : Matrix S S 𝕜} {d : B → 𝕜} {c : 𝕜}
    {e : Fin n → 𝕜} {W : Fin n → B → B → Matrix S S 𝕜} (hU : IsUnit U) (hG : U * G = c • (G * U))
    (hW : ∀ t l r, U * d l • W t l r = (e t * d r) • W t l r * U) :
    diagonal (fun l => ∏ t, d (l t)) * mpo G W =
      (c * ∏ t, e t) • (mpo G W * diagonal fun l => ∏ t, d (l t)) := by
  ext l r
  --> l r : Fin n → B  ⊢ ((diagonal fun l => ∏ t, d (l t)) * mpo G W) l r = ((c * ∏ t, e t) • …) l r
  obtain ⟨U, rfl⟩ := hU
  --> U : (Matrix S S 𝕜)ˣ;  hG : ↑U * G = c • (G * ↑U)
  --> hW : ∀ (t : Fin n) (l r : B), ↑U * d l • W t l r = (e t * d r) • W t l r * ↑U
  have h := SemiconjBy.mul_right (hG.trans (smul_mul_assoc _ _ _).symm)
    (mul_prod_ofFn fun t => hW t (l t) (r t))
  --> h : SemiconjBy (↑U) (G * (List.ofFn fun t => d (l t) • W t (l t) (r t)).prod) (c • G * (List.ofFn fun t => (e t * d (r t)) • W t (l t) (r t)).prod)
  replace h := congrArg (fun M => trace (M * (U⁻¹).val)) h
  --> h : (↑U * … * ↑U⁻¹).trace = (c • G * … * ↑U * ↑U⁻¹).trace
  simp only [trace_units_conj, Units.mul_inv_cancel_right] at h
  --> h : ….trace = (c • G * …).trace
  simp only [prod_ofFn_smul, mul_smul_comm, smul_mul_assoc, trace_smul, smul_eq_mul,
    Finset.prod_mul_distrib] at h
  --> h : (∏ t, d (l t)) * (G * (List.ofFn fun t => W t (l t) (r t)).prod).trace = ((∏ x, e x) * ∏ x, d (r x)) * (c * (G * (List.ofFn fun t => W t (l t) (r t)).prod).trace)
  simp only [diagonal_mul, Matrix.smul_apply, mul_diagonal, mpo_apply, smul_eq_mul, h]
  --> ⊢ ((∏ x, e x) * ∏ x, d (r x)) * (c * (G * (List.ofFn fun t => W t (l t) (r t)).prod).trace) = (c * ∏ x, e x) * ((G * (List.ofFn fun t => W t (l t) (r t)).prod).trace * ∏ x, d (r x))
  ring
end Neel
end
section -- Base.Limit
namespace Neel
open Matrix Filter Topology NormedSpace
theorem tendsto_choose_div_pow (j : ℕ) :
    Tendsto (fun n : ℕ => (n.choose j : ℝ) / n ^ j) atTop (𝓝 (j.factorial : ℝ)⁻¹) := by
  refine ((isEquivalent_choose j).div (.refl (u := fun n : ℕ => (n : ℝ) ^ j))).symm.tendsto_nhds
    (tendsto_const_nhds.congr' ?_)
  --> ⊢ (fun x => (↑j.factorial)⁻¹) =ᶠ[atTop] (fun n => ↑n ^ j / ↑j.factorial) / fun n => ↑n ^ j
  filter_upwards [eventually_gt_atTop 0] with n hn
  --> n : ℕ;  hn : 0 < n  ⊢ (↑j.factorial)⁻¹ = ((fun n => ↑n ^ j / ↑j.factorial) / fun n => ↑n ^ j) n
  simp only [Pi.div_apply]
  --> ⊢ (↑j.factorial)⁻¹ = ↑n ^ j / ↑j.factorial / ↑n ^ j
  field_simp
theorem tendsto_one_add_pow {α 𝔸 : Type*} [NormedRing 𝔸] [NormedAlgebra ℝ 𝔸] [CompleteSpace 𝔸]
    {l : Filter α} {n : α → ℕ} {y : α → 𝔸} {x : 𝔸} (hn : Tendsto n l atTop)
    (h : Tendsto (fun i => (n i : ℝ) • y i) l (𝓝 x)) :
    Tendsto (fun i => (1 + y i) ^ n i) l (𝓝 (exp x)) := by
  have pow (z : 𝔸) (j : ℕ) : ‖z ^ j‖ ≤ ‖(1 : 𝔸)‖ * ‖z‖ ^ j := by
    induction j with
    --> ⊢ ‖z ^ 0‖ ≤ ‖1‖ * ‖z‖ ^ 0
    | zero => simp
    --> ih : ‖z ^ j‖ ≤ ‖1‖ * ‖z‖ ^ j  ⊢ ‖z ^ (j + 1)‖ ≤ ‖1‖ * ‖z‖ ^ (j + 1)
    | succ j ih => rw [pow_succ, pow_succ, ← mul_assoc]; /-> ⊢ ‖z ^ j * z‖ ≤ ‖1‖ * ‖z‖ ^ j * ‖z‖ -/ exact norm_mul_le_of_le ih le_rfl
  rw [exp_eq_tsum ℝ]
  --> ⊢ Tendsto (fun i => (1 + y i) ^ n i) l (𝓝 ((fun x => ∑' (n : ℕ), (↑n.factorial)⁻¹ • x ^ n) x))
  refine (tendsto_tsum_of_dominated_convergence
    ((Real.summable_pow_div_factorial (‖x‖ + 1)).mul_left ‖(1 : 𝔸)‖)
    (fun j => ((tendsto_choose_div_pow j).comp hn).smul (h.pow j)) ?_).congr' ?_
  --> ⊢ ∀ᶠ (n_1 : α) in l, ∀ (k : ℕ), ‖((fun n => ↑(n.choose k) / ↑n ^ k) ∘ n) n_1 • (↑(n n_1) • y n_1) ^ k‖ ≤ ‖1‖ * ((‖x‖ + 1) ^ k / ↑k.factorial)
  · filter_upwards [hn.eventually_gt_atTop 0, h.norm.eventually_le_const (lt_add_one _)] with i hi hx j
    --> i : α;  hi : 0 < n i;  hx : ‖↑(n i) • y i‖ ≤ ‖x‖ + 1;  j : ℕ
    --> ⊢ ‖((fun n => ↑(n.choose j) / ↑n ^ j) ∘ n) i • (↑(n i) • y i) ^ j‖ ≤ ‖1‖ * ((‖x‖ + 1) ^ j / ↑j.factorial)
    rw [norm_smul, Function.comp, Real.norm_of_nonneg (by positivity)]
    --> ⊢ ↑((n i).choose j) / ↑(n i) ^ j * ‖(↑(n i) • y i) ^ j‖ ≤ ‖1‖ * ((‖x‖ + 1) ^ j / ↑j.factorial)
    grw [pow, hx, Nat.choose_le_pow_div (α := ℝ)]
    --> ⊢ ↑(n i) ^ j / ↑j.factorial / ↑(n i) ^ j * (‖1‖ * (‖x‖ + 1) ^ j) ≤ ‖1‖ * ((‖x‖ + 1) ^ j / ↑j.factorial)
    exact le_of_eq (by field_simp)
  --> ⊢ (fun x => ∑' (k : ℕ), ((fun n => ↑(n.choose k) / ↑n ^ k) ∘ n) x • (↑(n x) • y x) ^ k) =ᶠ[l] fun i => (1 + y i) ^ n i
  · filter_upwards [hn.eventually_gt_atTop 0] with i hi
    --> i : α;  hi : 0 < n i
    --> ⊢ ∑' (k : ℕ), ((fun n => ↑(n.choose k) / ↑n ^ k) ∘ n) i • (↑(n i) • y i) ^ k = (1 + y i) ^ n i
    rw [add_comm, (Commute.one_right _).add_pow, tsum_eq_sum (s := Finset.range (n i + 1)) fun j hj => by
      --> j : ℕ;  hj : j ∉ Finset.range (n i + 1)
      --> ⊢ ((fun n => ↑(n.choose j) / ↑n ^ j) ∘ n) i • (↑(n i) • y i) ^ j = 0
      simp [Nat.choose_eq_zero_of_lt (by simpa using hj : n i < j)]]
    --> ⊢ ∑ b ∈ Finset.range (n i + 1), ((fun n => ↑(n.choose b) / ↑n ^ b) ∘ n) i • (↑(n i) • y i) ^ b = ∑ m ∈ Finset.range (n i + 1), y i ^ m * 1 ^ (n i - m) * ↑((n i).choose m)
    refine Finset.sum_congr rfl fun j _ => ?_
    --> j : ℕ;  x✝ : j ∈ Finset.range (n i + 1)
    --> ⊢ ((fun n => ↑(n.choose j) / ↑n ^ j) ∘ n) i • (↑(n i) • y i) ^ j = y i ^ j * 1 ^ (n i - j) * ↑((n i).choose j)
    rw [Function.comp, smul_pow, smul_smul, div_mul_cancel₀ _ (by positivity), one_pow, mul_one,
      Nat.cast_smul_eq_nsmul, nsmul_eq_mul']
theorem tendsto_matrix_one_add_pow {α S 𝕜 : Type*} [RCLike 𝕜] [Fintype S] [DecidableEq S] {l : Filter α}
    {n : α → ℕ} {y : α → Matrix S S 𝕜} {x : Matrix S S 𝕜} (hn : Tendsto n l atTop)
    (h : Tendsto (fun i => (n i : ℝ) • y i) l (𝓝 x)) :
    Tendsto (fun i => (1 + y i) ^ n i) l (𝓝 (exp x)) :=
  have := Module.Free.of_divisionRing ℝ 𝕜 
  open scoped Norms.Operator in tendsto_one_add_pow hn h
variable {S S' : Type} [Fintype S] [DecidableEq S] [Fintype S'] [DecidableEq S']
theorem tendsto_gibbs_of_tendsto (β : ℝ) {H : ℕ → Matrix S S ℝ} {H0 : Matrix S S ℝ}
    (h : Tendsto H atTop (𝓝 H0)) :
    Tendsto (fun n : ℕ => (1 - (β / n) • H n) ^ n) atTop (𝓝 (gibbs β H0)) := by
  simp only [sub_eq_add_neg]
  --> ⊢ Tendsto (fun n => (1 + -((β / ↑n) • H n)) ^ n) atTop (𝓝 (gibbs β H0))
  refine tendsto_matrix_one_add_pow tendsto_id ((h.const_smul (-β)).congr' ?_)
  --> ⊢ (fun x => -β • H x) =ᶠ[atTop] fun i => ↑i • -((β / ↑i) • H i)
  filter_upwards [eventually_gt_atTop 0] with n hn
  --> n : ℕ;  hn : 0 < n  ⊢ -β • H n = ↑n • -((β / ↑n) • H n)
  rw [smul_neg, smul_smul, mul_div_cancel₀ _ (by positivity), neg_smul]
theorem tendsto_gibbs (β : ℝ) (H : Matrix S S ℝ) :
    Tendsto (fun n : ℕ => (1 - (β / n) • H) ^ n) atTop (𝓝 (gibbs β H)) :=
  tendsto_gibbs_of_tendsto β tendsto_const_nhds
theorem map_gibbs (f : Matrix S S ℝ →ₐ[ℝ] Matrix S' S' ℝ) (β H) : f (gibbs β H) = gibbs β (f H) :=
  tendsto_nhds_unique ((f.toLinearMap.continuous_of_finiteDimensional.tendsto _).comp (tendsto_gibbs β H))
    (by simpa [Function.comp_def] using tendsto_gibbs β (f H))
theorem gibbs_submatrix (β) (H : Matrix S S ℝ) (e : S' ≃ S) :
    gibbs β (H.submatrix e e) = (gibbs β H).submatrix e e :=
  (map_gibbs (reindexAlgEquiv ℝ ℝ e.symm).toAlgHom β H).symm
end Neel
end
section -- Base.Ring
namespace Neel
open Matrix Filter Topology
theorem hasDerivAt_tens {ι S : Type*} [Fintype ι] [DecidableEq ι] [DecidableEq S] (N : Matrix S S ℝ)
    (σ τ : ι → S) : HasDerivAt (fun z : ℝ => tens (fun _ => 1 + z • N) σ τ) ((∑ i, site i N) σ τ) 0 := by
  refine (HasDerivAt.fun_finsetProd (u := .univ) fun i _ => ((hasDerivAt_id' (0 : ℝ)).mul_const
    (N (σ i) (τ i))).const_add ((1 : Matrix S S ℝ) (σ i) (τ i))).congr_deriv ?_
  --> ⊢ ∑ i, (∏ j ∈ Finset.univ.erase i, (1 (σ j) (τ j) + 0 * N (σ j) (τ j))) • (1 * N (σ i) (τ i)) = (∑ i, site i N) σ τ
  simp [Matrix.sum_apply, site_apply_mul, mul_comm]
namespace Base
variable {S A : Type} {k : ℕ} [NeZero k]
theorem continuous_ringW [Fintype A] (s : A → ℝ) : Continuous (ringW (S := S) (k := k) s) := by
  refine continuous_matrix fun σ τ => ?_
  --> σ τ : Fin k → S  ⊢ Continuous fun a => ringW s a σ τ
  simp only [ringW, Matrix.sum_apply, Matrix.smul_apply, tens_apply]
  --> ⊢ Continuous fun a => ∑ c, (c 0).elim 1 s • ∏ i, a i (c i) (c (i + 1)) (σ i) (τ i)
  fun_prop
theorem ringW_only [Fintype A] (s : A → ℝ) (G : Fin k → Matrix S S ℝ) :
    ringW s (fun i => only (G i)) = tens G := by
  rw [ringW, Fintype.sum_eq_single fun _ => none]
  --> ⊢ (((fun x => none) 0).elim 1 s • tens fun i => only (G i) ((fun x => none) i) ((fun x => none) (i + 1))) = tens G
  · simp [only]
  --> ⊢ ∀ (x : Fin k → Option A), (x ≠ fun x => none) → ((x 0).elim 1 s • tens fun i => only (G i) (x i) (x (i + 1))) = 0
  · intro m hm
    --> m : Fin k → Option A;  hm : m ≠ fun x => none
    --> ⊢ ((m 0).elim 1 s • tens fun i => only (G i) (m i) (m (i + 1))) = 0
    obtain ⟨i, hi⟩ := Function.ne_iff.1 hm
    --> i : Fin k;  hi : m i ≠ none
    obtain ⟨a, ha⟩ := Option.ne_none_iff_exists'.1 hi
    --> a : A;  ha : m i = some a
    ext σ τ
    --> σ τ : Fin k → S  ⊢ ((m 0).elim 1 s • tens fun i => only (G i) (m i) (m (i + 1))) σ τ = 0 σ τ
    rw [Matrix.smul_apply, tens_apply, Finset.prod_eq_zero (Finset.mem_univ i) (by simp [ha, only])]
    --> ⊢ (m 0).elim 1 s • 0 = 0 σ τ
    simp
theorem add_one_eq_zero_iff (i : Fin k) : i + 1 = 0 ↔ i.val + 1 = k := by
  obtain ⟨k, rfl⟩ := Nat.exists_eq_add_one_of_ne_zero (NeZero.ne k)
  --> i : Fin (k + 1)  ⊢ i + 1 = 0 ↔ ↑i + 1 = k + 1
  rw [Fin.ext_iff, Fin.val_add_one]
  --> ⊢ (if i = Fin.last k then 0 else ↑i + 1) = ↑0 ↔ ↑i + 1 = k + 1
  simp [Fin.ext_iff (b := Fin.last k)]
variable [DecidableEq S]
theorem w_zero (X : Sys S A) : X.w 0 = only 1 := by
  ext (_ | a) (_ | b) : 2 <;> simp [Sys.w, only]
theorem continuous_w (X : Sys S A) : Continuous X.w := by
  refine continuous_pi fun l => continuous_pi fun r => ?_
  --> l r : Option A  ⊢ Continuous fun a => X.w a l r
  cases l <;> cases r <;> simp only [Sys.w] <;> fun_prop
theorem differentiable_bare (X : Sys S A) (l r σ τ) : Differentiable ℝ fun ε => bare X ε l r σ τ := by
  cases l <;> cases r <;> simp only [bare, Matrix.add_apply, Matrix.smul_apply] <;> fun_prop
variable [Fintype S] [Fintype A] [DecidableEq A]
theorem hasDerivWithinAt_ringW (X : Sys S A) (hk : 2 ≤ k) (s : A → ℝ) (σ τ : Fin k → S) :
    HasDerivWithinAt (fun ε => ringW s (fun _ => X.w ε) σ τ) (-X.ring k s σ τ) (Set.Ici 0) 0 := by
  let N : Matrix (Option A) (Option A) ℝ := of fun _ r => r.elim 0 fun _ => 1
  let F (ε : ℝ) (m : Fin k → Option A) : ℝ :=
    (m 0).elim 1 s * tens (fun i => bare X ε (m i) (m (i + 1))) σ τ
  have dF (m) : Differentiable ℝ (F · m) := by
    simp only [F, tens_apply]
    --> ⊢ Differentiable ℝ fun x => (m 0).elim 1 s * ∏ i, bare X x (m i) (m (i + 1)) (σ i) (τ i)
    exact (Differentiable.fun_finsetProd fun i _ => differentiable_bare X _ _ _ _).const_mul _
  have d0 : deriv (F · fun _ => none) 0 = (∑ i, site i (-X.h)) σ τ := by
    simpa only [F, Option.elim, one_mul, bare] using (hasDerivAt_tens (-X.h) σ τ).deriv
  --> d0 : deriv (fun x => F x fun x => none) 0 = (∑ i, site i (-X.h)) σ τ
  have F1 (i a) : F 0 (Function.update (fun _ => none) (i + 1) (some a)) =
      (if i.val + 1 = k then s a else 1) * (site i (X.O a) * site (i + 1) (X.O a)) σ τ := by
    have ne := finRotate_ne hk i
    --> ne : i ≠ (finRotate k) i
    rw [finRotate_apply] at ne
    --> ne : i ≠ i + 1
    simp only [F, site, tens_mul_tens, Function.update_apply, eq_comm (a := (0 : Fin k)),
      add_one_eq_zero_iff, add_left_inj]
    --> ⊢ (if ↑i + 1 = k then some a else none).elim 1 s * tens (fun i_1 => bare X 0 (if i_1 = i + 1 then some a else none) (if i_1 = i then some a else none)) σ τ = (if ↑i + 1 = k then s a else 1) * tens (fun i_1 => (if i_1 = i then X.O a else 1) * if i_1 = i + 1 then X.O a else 1) σ τ
    congr 1
    --> ⊢ (if ↑i + 1 = k then some a else none).elim 1 s = if ↑i + 1 = k then s a else 1
    · split_ifs <;> rfl
    --> ⊢ tens (fun i_1 => bare X 0 (if i_1 = i + 1 then some a else none) (if i_1 = i then some a else none)) σ τ = tens (fun i_1 => (if i_1 = i then X.O a else 1) * if i_1 = i + 1 then X.O a else 1) σ τ
    · congr with j : 1
      --> j : Fin k
      --> ⊢ bare X 0 (if j = i + 1 then some a else none) (if j = i then some a else none) = (if j = i then X.O a else 1) * if j = i + 1 then X.O a else 1
      generalize i + 1 = i' at ne
      --> i' : Fin k;  ne : i ≠ i'
      --> ⊢ bare X 0 (if j = i' then some a else none) (if j = i then some a else none) = (if j = i then X.O a else 1) * if j = i' then X.O a else 1
      split_ifs with h1 h2
      --> h1 : j = i';  h2 : j = i  ⊢ bare X 0 (some a) (some a) = X.O a * X.O a
      · exact (ne (h2.symm.trans h1)).elim
      --> h1 : j = i';  h2 : ¬j = i  ⊢ bare X 0 (some a) none = 1 * X.O a
      all_goals simp [bare]
  --> F1 : ∀ (i : Fin k) (a : A), F 0 (Function.update (fun x => none) (i + 1) (some a)) = (if ↑i + 1 = k then s a else 1) * (site i (X.O a) * site (i + 1) (X.O a)) σ τ
  refine ((HasDerivAt.fun_sum (u := .univ) fun m _ => (hasDerivAt_tens N (fun _ => none) m).fun_mul
    (dF m 0).hasDerivAt).hasDerivWithinAt.congr_of_mem (fun ε hε => ?_) Set.self_mem_Ici).congr_deriv ?_
  --> ε : ℝ;  hε : ε ∈ Set.Ici 0
  --> ⊢ ringW s (fun x => X.w ε) σ τ = ∑ i, tens (fun x => 1 + ε • N) (fun x => none) i * F ε i
  · have w (l r) : X.w ε l r = ((l.elim 1 fun _ => √ε) * r.elim 1 fun _ => √ε) • bare X ε l r := by
      cases l <;> cases r <;> simp [Sys.w, bare, sub_eq_add_neg]
    --> w : ∀ (l r : Option A), X.w ε l r = ((l.elim 1 fun x => √ε) * r.elim 1 fun x => √ε) • bare X ε l r
    simp only [ringW, Matrix.sum_apply, w, tens_smul, Matrix.smul_apply, smul_eq_mul, F]
    --> ⊢ ∑ x, (x 0).elim 1 s * ((∏ i, ((x i).elim 1 fun x => √ε) * (x (i + 1)).elim 1 fun x => √ε) * tens (fun i => bare X ε (x i) (x (i + 1))) σ τ) = ∑ x, tens (fun x => 1 + ε • N) (fun x => none) x * ((x 0).elim 1 s * tens (fun i => bare X ε (x i) (x (i + 1))) σ τ)
    refine Finset.sum_congr rfl fun m _ => ?_
    --> m : Fin k → Option A;  x✝ : m ∈ Finset.univ
    --> ⊢ (m 0).elim 1 s * ((∏ i, ((m i).elim 1 fun x => √ε) * (m (i + 1)).elim 1 fun x => √ε) * tens (fun i => bare X ε (m i) (m (i + 1))) σ τ) = tens (fun x => 1 + ε • N) (fun x => none) m * ((m 0).elim 1 s * tens (fun i => bare X ε (m i) (m (i + 1))) σ τ)
    rw [mul_left_comm, Finset.prod_mul_distrib, ← Equiv.prod_comp (.addRight (1 : Fin k)),
      ← Finset.prod_mul_distrib]
    --> ⊢ (∏ x, ((m ((Equiv.addRight 1) x)).elim 1 fun x => √ε) * (m (x + 1)).elim 1 fun x => √ε) * … = tens (fun x => 1 + ε • N) (fun x => none) m * ((m 0).elim 1 s * tens (fun i => bare X ε (m i) (m (i + 1))) σ τ)
    congr 1
    --> ⊢ (∏ x, ((m ((Equiv.addRight 1) x)).elim 1 fun x => √ε) * (m (x + 1)).elim 1 fun x => √ε) = tens (fun x => 1 + ε • N) (fun x => none) m
    refine Finset.prod_congr (by rfl) (fun i _ => ?_) |>.trans (Equiv.prod_comp (.addRight (1 : Fin k)) _)
    --> i : Fin k;  x✝ : i ∈ Finset.univ
    --> ⊢ (((m ((Equiv.addRight 1) i)).elim 1 fun x => √ε) * (m (i + 1)).elim 1 fun x => √ε) = (fun x => 1 + ε • N) ((Equiv.addRight 1) i) ((fun x => none) ((Equiv.addRight 1) i)) (m ((Equiv.addRight 1) i))
    simp only [Equiv.coe_addRight]
    --> ⊢ (((m (i + 1)).elim 1 fun x => √ε) * (m (i + 1)).elim 1 fun x => √ε) = (1 + ε • N) none (m (i + 1))
    cases m (i + 1) <;> simp [N, Real.mul_self_sqrt hε]
  --> ⊢ ∑ i, ((∑ i, site i N) (fun x => none) i * F 0 i + tens (fun x => 1 + 0 • N) (fun x => none) i * deriv (fun x => F x i) 0) = -X.ring k s σ τ
  · rw [Finset.sum_add_distrib]
    --> ⊢ ∑ x, (∑ i, site i N) (fun x => none) x * F 0 x + ∑ x, tens (fun x => 1 + 0 • N) (fun x => none) x * deriv (fun x_1 => F x_1 x) 0 = -X.ring k s σ τ
    change ((∑ i, site i N) *ᵥ F 0) _ + (tens _ *ᵥ fun m => deriv (F · m) 0) _ = _
    --> ⊢ ((((∑ i, site i N) *ᵥ F 0) fun x => none) + ((tens fun x => 1 + 0 • N) *ᵥ fun m => deriv (fun x => F x m) 0) fun x => none) = -X.ring k s σ τ
    simp only [zero_smul, add_zero, tens_one, one_mulVec, d0, sum_mulVec, Finset.sum_apply, site_mulVec]
    --> ⊢ ∑ x, ∑ s, N none s * F 0 (Function.update (fun x => none) x s) + (∑ i, site i (-X.h)) σ τ = -X.ring k s σ τ
    rw [← Equiv.sum_comp (.addRight (1 : Fin k))]
    --> ⊢ ∑ i, ∑ s, N none s * F 0 (Function.update (fun x => none) ((Equiv.addRight 1) i) s) + (∑ i, site i (-X.h)) σ τ = -X.ring k s σ τ
    simp only [Equiv.coe_addRight, Fintype.sum_option, F1, N, of_apply, Option.elim, zero_mul, zero_add,
      one_mul, Sys.ring, ringH, Matrix.sub_apply, Matrix.sum_apply, Matrix.smul_apply, smul_eq_mul,
      finRotate_apply, site_neg, Matrix.neg_apply, Finset.sum_neg_distrib]
    --> ⊢ ∑ i, ∑ x, (if ↑i + 1 = k then s x else 1) * (site i (X.O x) * site (i + 1) (X.O x)) σ τ + -∑ x, site x X.h σ τ = -(∑ x, site x X.h σ τ - ∑ x, ∑ x_1, (if ↑x + 1 = k then s x_1 else 1) * (site x (X.O x_1) * site (x + 1) (X.O x_1)) σ τ)
    ring
theorem tendsto_slot (β : ℝ) : Tendsto (fun n : ℕ => β / (n + 1 : ℕ)) atTop (𝓝 0) :=
  (tendsto_const_div_atTop_nhds_zero_nat β).comp (tendsto_add_atTop_nat 1)
theorem tendsto_ringW_pow (X : Sys S A) {β : ℝ} (hβ : 0 ≤ β) (hk : 2 ≤ k) (s : A → ℝ) :
    Tendsto (fun n : ℕ => ringW s (fun _ : Fin k => X.w (β / (n + 1 : ℕ))) ^ n) atTop
      (𝓝 (gibbs β (X.ring k s))) := by
  refine (tendsto_matrix_one_add_pow (y := fun n => ringW s (fun _ => X.w (β / (n + 1 : ℕ))) - 1)
    tendsto_id (tendsto_pi_nhds.2 fun σ => tendsto_pi_nhds.2 fun τ => ?_)).congr (by simp)
  --> σ τ : Fin k → S
  --> ⊢ Tendsto (fun i => (↑(id i) • ((ringW s fun x => X.w (β / ↑(i + 1))) - 1)) σ τ) atTop (𝓝 ((-β • X.ring k s) σ τ))
  have := (hasDerivWithinAt_ringW X hk s σ τ).hasFDerivWithinAt.lim (c := fun n : ℕ => (n : ℝ))
    (tendsto_slot β) (.of_forall fun n => Set.mem_Ici.2 (by positivity))
    (((tendsto_natCast_div_add_atTop (1 : ℝ)).const_mul β).congr fun n => by
      --> n : ℕ  ⊢ β * (↑n / (↑n + 1)) = ↑n • (β / ↑(n + 1))
      push_cast [smul_eq_mul]; /-> ⊢ β * (↑n / (↑n + 1)) = ↑n * (β / (↑n + 1)) -/ ring)
  --> this : Tendsto (fun n => ↑n • (ringW s (fun x => X.w (0 + β / ↑(n + 1))) σ τ - ringW s (fun x => X.w 0) σ τ)) atTop (𝓝 ((ContinuousLinearMap.toSpanSingleton ℝ (-X.ring k s σ τ)) (β * 1)))
  simpa [w_zero, ringW_only, tens_one] using this
theorem prod_ofFn_nat {M : Type*} [Monoid M] (f : ℕ → M) (k : ℕ) :
    (List.ofFn fun i : Fin k => f i).prod = ((List.range k).map f).prod := by
  congr 1; /-> ⊢ (List.ofFn fun i => f ↑i) = List.map f (List.range k) -/ apply List.ext_getElem <;> simp
theorem prod_range_add_const {M : Type*} [Monoid M] {f : ℕ → M} (T : M) {a m : ℕ}
    (h : ∀ i < m, f (a + i) = T) :
    ((List.range (a + m)).map f).prod = ((List.range a).map f).prod * T ^ m := by
  induction m with
  --> h : ∀ i < 0, f (a + i) = T
  --> ⊢ (List.map f (List.range (a + 0))).prod = (List.map f (List.range a)).prod * T ^ 0
  | zero => simp
  | succ m ih =>
    --> ih : (∀ i < m, f (a + i) = T) → (List.map f (List.range (a + m))).prod = (List.map f (List.range a)).prod * T ^ m
    --> h : ∀ i < m + 1, f (a + i) = T
    --> ⊢ (List.map f (List.range (a + (m + 1)))).prod = (List.map f (List.range a)).prod * T ^ (m + 1)
    rw [← add_assoc, List.prod_range_succ, ih fun i hi => h i (by omega), h m (by omega), pow_succ, mul_assoc]
end Base
open Base
variable {S A : Type} [Fintype S] [DecidableEq S] {β : ℝ} {k : ℕ} [DecidableEq A] [Fintype A]
theorem Sys.tendsto_ring (X : Sys S A) (hβ : 0 ≤ β) (hk : 2 ≤ k) (s : A → ℝ)
    (G : Fin k → Matrix S S ℝ) (obs : Fin k → Prop) [DecidablePred obs] :
    Tendsto (fun n => trace ((List.ofFn fun i =>
        if obs i then X.Tins β n 0 (G i) else X.TG β n (G i)).prod * histSign s n)) atTop
      (𝓝 (trace (tens G * gibbs β (X.ring k s)))) := by
  have : NeZero k := ⟨by omega⟩
  have e (n i) : (if obs i then X.Tins β n 0 (G i) else X.TG β n (G i)) =
      mpo (if obs i then 1 else G i) fun t => if t.val = 0 ∧ obs i then only (G i) else X.w (β / n) := by
    by_cases h : obs i <;> simp [h, Sys.Tins, Sys.TG]
  have c : Continuous fun ε => ringW s fun i => if obs i then only (G i) else X.w ε :=
    (continuous_ringW s).comp (continuous_pi fun i => .if_const _ continuous_const (continuous_w X))
  have h := (((c.tendsto 0).comp (tendsto_slot β)).mul (tendsto_ringW_pow X hβ hk s)).const_mul
    (tens fun i => if obs i then 1 else G i)
  --> h : Tendsto (fun x => (tens fun i => if obs i then 1 else G i) * (((fun ε => ringW s fun i => if obs i then only (G i) else X.w ε) ∘ fun n => β / ↑(n + 1)) x * (ringW s fun x_1 => X.w (β / ↑(x + 1))) ^ x)) atTop (𝓝 ((tens fun i => if obs i then 1 else G i) * ((ringW s fun i => if obs i then only (G i) else X.w 0) * gibbs β (X.ring k s))))
  rw [← tendsto_add_atTop_iff_nat 1]
  --> ⊢ Tendsto (fun n => ((List.ofFn fun i => if obs i then X.Tins β (n + 1) 0 (G i) else X.TG β (n + 1) (G i)).prod * histSign s (n + 1)).trace) atTop …
  convert (continuous_id.matrix_trace.tendsto _).comp h using 2 with n
  --> n : ℕ
  --> ⊢ … = ((fun x => (id x).trace) ∘ fun x => (tens fun i => if obs i then 1 else G i) * (((fun ε => ringW s fun i => if obs i then only (G i) else X.w ε) ∘ fun n => β / ↑(n + 1)) x * (ringW s fun x_1 => X.w (β / ↑(x + 1))) ^ x)) n
  · simp only [e, histSign]
    --> ⊢ ((List.ofFn fun i => mpo (if obs i then 1 else G i) fun t => if ↑t = 0 ∧ obs i then only (G i) else X.w (β / ↑(n + 1))).prod * diagonal fun l => ∏ t, (l t).elim 1 s).trace = …
    rw [trace_prod_mpo _ _ fun o : Option A => o.elim 1 s, List.ofFn_succ]
    --> ⊢ (… * ((∑ m, (m 0).elim 1 s • tens fun i => (if ↑0 = 0 ∧ obs i then only (G i) else X.w (β / ↑(n + 1))) (m i) (m (i + 1))) :: List.ofFn fun i => ∑ m, (m 0).elim 1 s • tens fun i_1 => (if ↑i.succ = 0 ∧ obs i_1 then only (G i_1) else X.w (β / ↑(n + 1))) (m i_1) (m (i_1 + 1))).prod).trace = ((fun x => (id x).trace) ∘ fun x => (tens fun i => if obs i then 1 else G i) * …) n
    simp only [Fin.val_zero, true_and, Fin.val_succ, Nat.add_one_ne_zero, false_and, if_false,
      List.ofFn_const, List.prod_cons, List.prod_replicate]
    --> ⊢ (… * ((∑ x, (x 0).elim 1 s • tens fun i => (if obs i then only (G i) else X.w (β / ↑(n + 1))) (x i) (x (i + 1))) * (∑ x, (x 0).elim 1 s • tens fun i => X.w (β / ↑(n + 1)) (x i) (x (i + 1))) ^ n)).trace = …
    rfl
  --> ⊢ … = (id ((tens fun i => if obs i then 1 else G i) * ((ringW s fun i => if obs i then only (G i) else X.w 0) * gibbs β (X.ring k s)))).trace
  · simp only [w_zero, ← apply_ite only, ringW_only, ← mul_assoc, tens_mul_tens, id]
    --> ⊢ … = ((tens fun i => (if obs i then 1 else G i) * if obs i then G i else 1) * gibbs β (X.ring k s)).trace
    congr with i : 1
    --> i : Fin k  ⊢ G i = (if obs i then 1 else G i) * if obs i then G i else 1
    split_ifs <;> simp
theorem Sys.tendsto_TG_pow (X : Sys S A) (hβ : 0 ≤ β) (hk : 2 ≤ k) (s : A → ℝ) (G) :
    Tendsto (fun n => trace (X.TG β n G ^ k * histSign s n)) atTop
      (𝓝 (trace (tens (fun _ => G) * gibbs β (X.ring k s)))) := by
  simpa using X.tendsto_ring hβ hk s (fun _ => G) fun _ => False
omit [Fintype A] in
theorem histSign_one (n : ℕ) : histSign (1 : A → ℝ) n = 1 := by
  have (o : Option A) : o.elim 1 1 = (1 : ℝ) := by cases o <;> rfl
  simp [histSign, this]
theorem Sys.tendsto_Tins_pow (X : Sys S A) (hβ : 0 ≤ β) (hk : 2 ≤ k) (G) :
    Tendsto (fun n => trace (X.Tins β n 0 G ^ k)) atTop
      (𝓝 (trace (tens (fun _ => G) * gibbs β (X.ring k 1)))) := by
  simpa [histSign_one] using X.tendsto_ring hβ hk 1 (fun _ => G) fun _ => True
theorem Sys.tendsto_Tins (X : Sys S A) (G) (hβ : 0 ≤ β) (hk : 1 ≤ k) (x : Fin (k + 1)) :
    Tendsto (fun n => trace (X.Tins β n 0 G * X.T β n ^ k)) atTop
      (𝓝 (trace (site x G * gibbs β (X.ring (k + 1) 1)))) := by
  refine (X.tendsto_ring hβ (by omega) 1 _ (· = x)).congr fun n => ?_
  --> n : ℕ
  --> ⊢ ((List.ofFn fun i => if i = x then X.Tins β n 0 (if i = x then G else 1) else X.TG β n (if i = x then G else 1)).prod * histSign 1 n).trace = …
  obtain ⟨x, hx⟩ := x
  --> x : ℕ;  hx : x < k + 1
  --> ⊢ ((List.ofFn fun i => if i = ⟨x, hx⟩ then X.Tins β n 0 (if i = ⟨x, hx⟩ then G else 1) else X.TG β n (if i = ⟨x, hx⟩ then G else 1)).prod * histSign 1 n).trace = …
  obtain ⟨r, rfl⟩ := Nat.exists_eq_add_of_le (Nat.le_of_lt_succ hx)
  --> r : ℕ;  hk : 1 ≤ x + r;  hx : x < x + r + 1  ⊢ … = (X.Tins β n 0 G * X.T β n ^ (x + r)).trace
  let f (i : ℕ) := if i = x then X.Tins β n 0 G else X.T β n
  trans trace (List.ofFn fun i : Fin (x + r + 1) => f i).prod
  --> ⊢ … = (List.ofFn fun i => f ↑i).prod.trace
  · rw [histSign_one, mul_one]
    --> ⊢ ….trace = …
    refine trace_prod_congr fun i => ?_
    --> i : Fin (x + r + 1)  ⊢ (if i = ⟨x, hx⟩ then … else …) = f ↑i
    simp +contextual only [f, Fin.ext_iff, if_true, if_false, Sys.T]
  --> ⊢ (List.ofFn fun i => f ↑i).prod.trace = (X.Tins β n 0 G * X.T β n ^ (x + r)).trace
  rw [prod_ofFn_nat, show x + r + 1 = 0 + x + 1 + r by omega,
    prod_range_add_const (X.T β n) fun i _ => if_neg (by omega), List.prod_range_succ,
    prod_range_add_const (X.T β n) fun i _ => if_neg (by omega), add_comm x, pow_add, ← mul_assoc,
    trace_mul_comm _ (_ ^ x)]
  --> ⊢ ((List.map f (List.range 0)).prod * X.T β n ^ x * f (0 + x) * X.T β n ^ r).trace = (X.T β n ^ x * (X.Tins β n 0 G * X.T β n ^ r)).trace
  simp [f, mul_assoc]
theorem Sys.tendsto_Tins_two (X : Sys S A) (hβ : 0 ≤ β) {p q : ℕ} {x x' : Fin k}
    (hp : x.val + p + 1 = x'.val) (hq : p + q + 2 = k) (G G') :
    Tendsto (fun n => trace (X.Tins β n 0 G * X.T β n ^ p * X.Tins β n 0 G' * X.T β n ^ q)) atTop
      (𝓝 (trace (site x G * site x' G' * gibbs β (X.ring k 1)))) := by
  rw [site, site, tens_mul_tens]
  --> ⊢ Tendsto … atTop (𝓝 ((tens fun i => (if i = x then G else 1) * if i = x' then G' else 1) * gibbs β (X.ring k 1)).trace)
  refine (X.tendsto_ring hβ (by omega) 1 _ fun i => i = x ∨ i = x').congr fun n => ?_
  --> n : ℕ
  --> ⊢ ((List.ofFn fun i => if i = x ∨ i = x' then X.Tins β n 0 ((if i = x then G else 1) * if i = x' then G' else 1) else X.TG β n ((if i = x then G else 1) * if i = x' then G' else 1)).prod * histSign 1 n).trace = …
  obtain ⟨r, rfl⟩ : ∃ r, q = r + x := ⟨q - x, by omega⟩
  --> ⊢ … = (… * X.T β n ^ (r + ↑x)).trace
  let f (i : ℕ) := if i = x then X.Tins β n 0 G else if i = x' then X.Tins β n 0 G' else X.T β n
  have hf {i : ℕ} (h : i ≠ x ∧ i ≠ x') : f i = X.T β n := (if_neg h.1).trans (if_neg h.2)
  have ne : x'.val ≠ x := by omega
  trans trace (List.ofFn fun i : Fin k => f i).prod
  --> ⊢ … = (List.ofFn fun i => f ↑i).prod.trace
  · rw [histSign_one, mul_one]
    --> ⊢ ….trace = …
    refine trace_prod_congr fun i => ?_
    --> i : Fin k  ⊢ (if i = x ∨ i = x' then … else …) = f ↑i
    simp only [f, Fin.ext_iff]
    --> ⊢ (if ↑i = ↑x ∨ ↑i = ↑x' then X.Tins β n 0 ((if ↑i = ↑x then G else 1) * if ↑i = ↑x' then G' else 1) else X.TG β n ((if ↑i = ↑x then G else 1) * if ↑i = ↑x' then G' else 1)) = if ↑i = ↑x then X.Tins β n 0 G else if ↑i = ↑x' then X.Tins β n 0 G' else X.T β n
    by_cases h1 : i.val = x
    --> h1 : ↑i = ↑x
    · simp [h1, ne.symm]
    --> h1 : ¬↑i = ↑x
    · by_cases h2 : i.val = x' <;> simp [h1, h2, ne, Sys.T]
  --> ⊢ (List.ofFn fun i => f ↑i).prod.trace = …
  rw [prod_ofFn_nat, show List.range k = List.range (0 + x + 1 + p + 1 + r) by congr 1; /-> ⊢ k = 0 + ↑x + 1 + p + 1 + r -/ omega,
    prod_range_add_const _ fun i _ => hf (by omega), List.prod_range_succ,
    prod_range_add_const _ fun i _ => hf (by omega), List.prod_range_succ,
    prod_range_add_const _ fun i _ => hf (by omega), pow_add, ← mul_assoc, trace_mul_comm _ (_ ^ x.val),
    show 0 + x + 1 + p = x' by omega]
  --> ⊢ ((List.map f (List.range 0)).prod * X.T β n ^ ↑x * f (0 + ↑x) * X.T β n ^ p * f ↑x' * X.T β n ^ r).trace = (X.T β n ^ ↑x * (… * X.T β n ^ r)).trace
  simp [f, mul_assoc, ne]
end Neel
end
section -- Base.Sym
namespace Neel
open Matrix
theorem exists_prod_ofFn_ite {R : Type*} [Monoid R] {n : ℕ} (M : Fin n → R) (t : Fin n) :
    ∃ a b, ∀ x, (List.ofFn fun u => if u.val = t then x else M u).prod = a * x * b := by
  refine ⟨((List.ofFn M).take t).prod, ((List.ofFn M).drop (t + 1)).prod, fun x => ?_⟩
  --> x : R  ⊢ … = (List.take (↑t) (List.ofFn M)).prod * x * (List.drop (↑t + 1) (List.ofFn M)).prod
  have := List.prod_set (List.ofFn M) t x
  --> this : ((List.ofFn M).set (↑t) x).prod = ((List.take (↑t) (List.ofFn M)).prod * if ↑t < (List.ofFn M).length then x else 1) * (List.drop (↑t + 1) (List.ofFn M)).prod
  rw [if_pos (by simp)] at this
  --> this : ((List.ofFn M).set (↑t) x).prod = (List.take (↑t) (List.ofFn M)).prod * x * …
  exact .trans (congrArg _ (List.ext_getElem (by simp) (by simp [List.getElem_set, eq_comm (a := t.val)]))) this
section
variable {S A C : Type} {β : ℝ}
theorem only_symm (G : Matrix S S ℝ) (l r : Option A) : only G l r = only G r l := by
  cases l <;> cases r <;> rfl
theorem histSign_isSymm [DecidableEq A] (s : A → ℝ) (n) : (histSign s n).IsSymm := isSymm_diagonal _
theorem histSign_mul [DecidableEq A] [Fintype A] (s s' : A → ℝ) (n) :
    histSign s n * histSign s' n = histSign (s * s') n := by
  simp only [histSign, diagonal_mul_diagonal, ← Finset.prod_mul_distrib]
  --> ⊢ (diagonal fun i => ∏ x, (i x).elim 1 s * (i x).elim 1 s') = diagonal fun l => ∏ t, (l t).elim 1 (s * s')
  congr! 3 with l t
  --> l : Hist A n;  t : Fin n;  a✝ : t ∈ Finset.univ
  --> ⊢ (l t).elim 1 s * (l t).elim 1 s' = (l t).elim 1 (s * s')
  cases l t <;> simp
theorem shift_apply {L n : ℕ} (t : Fin n) (y : Fin L) (l : Hist (Fin L × A) n) (u) :
    shift t y l u = (l (u + t)).map fun p => (p.1 - y, p.2) := rfl
variable [DecidableEq S]
theorem Sys.w_symm (X : Sys S A) (ε l r) : X.w ε l r = X.w ε r l := by cases l <;> cases r <;> rfl
variable [Fintype S]
theorem Sys.TG_isSymm (X : Sys S A) (β n G) : (X.TG β n G).IsSymm := mpo_isSymm _ fun _ => X.w_symm _
theorem Sys.T_isSymm (X : Sys S A) (β n) : (X.T β n).IsSymm := X.TG_isSymm ..
theorem Sys.Tins_isSymm (X : Sys S A) (β n t G) : (X.Tins β n t G).IsSymm :=
  mpo_isSymm _ fun _ => by split_ifs; /-> h✝ : ↑x✝ = t  ⊢ ∀ (l r : Option A), only G l r = only G r l -/ exacts [only_symm G, X.w_symm _]
theorem Sys.Tins_self (X : Sys S A) (β n G) : X.Tins β n n G = X.T β n := by
  simp only [Sys.Tins, Sys.T, Sys.TG, (Fin.is_lt _).ne, if_false]
theorem Sys.Tins_sum (X : Sys S A) (β n) (t : Fin n) (s : Finset C) (c : C → ℝ) (G : C → Matrix S S ℝ) :
    X.Tins β n t (∑ i ∈ s, c i • G i) = ∑ i ∈ s, c i • X.Tins β n t (G i) := by
  ext l r
  --> l r : Hist A n
  --> ⊢ X.Tins β n (↑t) (∑ i ∈ s, c i • G i) l r = (∑ i ∈ s, c i • X.Tins β n (↑t) (G i)) l r
  obtain ⟨P, Q, h⟩ := exists_prod_ofFn_ite (fun u => X.w (β / n) (l u) (r u)) t
  --> P Q : Matrix S S ℝ
  --> h : ∀ (x : Matrix S S ℝ), (List.ofFn fun u => if ↑u = ↑t then x else X.w (β / ↑n) (l u) (r u)).prod = P * x * Q
  have e (G) : X.Tins β n t G l r = trace (P * only G (l t) (r t) * Q) := by
    rw [Sys.Tins, mpo_apply, one_mul, ← h]
    --> ⊢ (List.ofFn fun t_1 => (if ↑t_1 = ↑t then only G else X.w (β / ↑n)) (l t_1) (r t_1)).prod.trace = (List.ofFn fun u => if ↑u = ↑t then only G (l t) (r t) else X.w (β / ↑n) (l u) (r u)).prod.trace
    refine trace_prod_congr fun u => ?_
    --> u : Fin n  ⊢ (if ↑u = ↑t then only G else X.w (β / ↑n)) (l u) (r u) = …
    split_ifs with h
    --> h : ↑u = ↑t  ⊢ only G (l u) (r u) = only G (l t) (r t)
    exacts [by rw [Fin.ext h], rfl]
  have o (a b : Option A) : only (∑ i ∈ s, c i • G i) a b = ∑ i ∈ s, c i • only (G i) a b := by
    cases a <;> cases b <;> simp [only]
  simp only [Matrix.sum_apply, Matrix.smul_apply, e, o, Finset.mul_sum, Finset.sum_mul, mul_smul_comm,
    smul_mul_assoc, trace_sum, trace_smul]
theorem Cell.field_row [Fintype A] [Fintype C] (X : Cell S A C) (c : A → ℝ) (L s) :
    (X.field c).row L s = (X.row L s).field fun p => c p.2 := by
  simp only [Cell.field, Cell.row, Sys.field, ringH, site_sub, site_sum, site_smul, Fintype.sum_prod_type,
    Finset.sum_sub_distrib]
  --> ⊢ { h := ∑ x, site x X.h - ∑ x, ∑ x_1, c x_1 • site x (X.O x_1) - ∑ i, ∑ c, (if ↑i + 1 = L then s c else 1) • (site i (X.R c) * site ((finRotate L) i) (X.L c)), O := fun p => site p.1 (X.O p.2) } = { h := ∑ x, site x X.h - ∑ i, ∑ c, (if ↑i + 1 = L then s c else 1) • (site i (X.R c) * site ((finRotate L) i) (X.L c)) - ∑ x, ∑ x_1, c x_1 • site x (X.O x_1), O := fun p => site p.1 (X.O p.2) }
  rw [sub_right_comm]
theorem Cell.Tins_shift [Fintype C] (X : Cell S A C) {L n : ℕ} (β) (t : Fin n) (x y : Fin L) (G) {u u' : ℕ}
    (hu : ∀ v : Fin n, (v + t).val = u' ↔ v.val = u) :
    ((X.row L 1).Tins β n u (site x G)).submatrix (shift t y) (shift t y) =
      (X.row L 1).Tins β n u' (site (x + y) G) := by
  have := y.neZero
  --> this : NeZero L
  let e : (Fin L → S) ≃ (Fin L → S) := (finCycle y).symm.arrowCongr (.refl S)
  obtain ⟨φ, hφ⟩ : ∃ φ : Matrix (Fin L → S) (Fin L → S) ℝ ≃ₐ[ℝ] Matrix (Fin L → S) (Fin L → S) ℝ,
      ∀ M, submatrix M e e = φ M := ⟨reindexAlgEquiv ℝ ℝ e.symm, fun _ => rfl⟩
  have hs (i M) : φ (site i M) = site (i + y) M := (hφ _).symm.trans (site_submatrix_comp (finCycle y) i M)
  have hh : φ (ringH L X.h X.R X.L 1) = ringH L X.h X.R X.L 1 := by
    simp only [ringH_one, map_sub, map_sum, map_mul, hs, finRotate_apply, add_right_comm _ 1 y]
    --> ⊢ ∑ x, site (x + y) X.h - ∑ x, ∑ x_1, site (x + y) (X.R x_1) * site (x + y + 1) (X.L x_1) = ∑ i, site i X.h - ∑ x, ∑ x_1, site x (X.R x_1) * site (x + 1) (X.L x_1)
    refine congrArg₂ _ ?_ ?_ <;> exact Fintype.sum_equiv (finCycle y) _ _ fun _ => rfl
  rw [Sys.Tins, ← mpo_submatrix e]
  --> ⊢ (mpo (submatrix 1 ⇑e ⇑e) fun t l r => ((if ↑t = u then only (site x G) else (X.row L 1).w (β / ↑n)) l r).submatrix ⇑e ⇑e).submatrix ⇑(shift t y) ⇑(shift t y) = …
  ext l r
  --> l r : Hist (Fin L × A) n
  --> ⊢ … (⇑(shift t y)) (⇑(shift t y)) l r = (X.row L 1).Tins β n u' (site (x + y) G) l r
  simp only [hφ, map_one, Sys.Tins, submatrix_apply, mpo_apply, one_mul]
  --> ⊢ (List.ofFn fun t_1 => φ ((if ↑t_1 = u then only (site x G) else (X.row L 1).w (β / ↑n)) ((shift t y) l t_1) ((shift t y) r t_1))).prod.trace = (List.ofFn fun t => (if ↑t = u' then only (site (x + y) G) else (X.row L 1).w (β / ↑n)) (l t) (r t)).prod.trace
  refine .trans ?_ (trace_prod_ofFn_add _ t)
  --> ⊢ … = (List.ofFn fun u => (if ↑(u + t) = u' then only (site (x + y) G) else (X.row L 1).w (β / ↑n)) (l (u + t)) (r (u + t))).prod.trace
  refine trace_prod_congr fun v => ?_
  --> v : Fin n
  --> ⊢ φ ((if ↑v = u then only (site x G) else (X.row L 1).w (β / ↑n)) ((shift t y) l v) ((shift t y) r v)) = (if ↑(v + t) = u' then only (site (x + y) G) else (X.row L 1).w (β / ↑n)) (l (v + t)) (r (v + t))
  simp only [hu, shift_apply]
  --> ⊢ φ (… (Option.map (fun p => (p.1 - y, p.2)) (l (v + t))) (Option.map (fun p => (p.1 - y, p.2)) (r (v + t)))) = (if ↑v = u then only (site (x + y) G) else (X.row L 1).w (β / ↑n)) (l (v + t)) (r (v + t))
  split_ifs <;> cases l (v + t) <;> cases r (v + t) <;> simp [only, Sys.w, Cell.row, hs, hh]
variable [DecidableEq A] [Fintype A]
omit [DecidableEq A] [Fintype A] in
theorem Sys.mul_w (X : Sys S A) {U : Matrix S S ℝ} {s : A → ℝ} (hs : ∀ a, s a * s a = 1)
    (hh : U * X.h = X.h * U) (hO : ∀ a, U * X.O a = s a • (X.O a * U)) (ε) (l r : Option A) :
    U * l.elim 1 s • X.w ε l r = (1 * r.elim 1 s) • X.w ε l r * U := by
  cases l <;> cases r <;> simp [Sys.w, mul_sub, sub_mul, hh, hO, smul_comm √ε (s _), smul_smul (s _) (s _), hs]
theorem Sys.histSign_mul_TG (X : Sys S A) {U G : Matrix S S ℝ} {s : A → ℝ} {c : ℝ} (hU : IsUnit U)
    (hs : ∀ a, s a * s a = 1) (hh : U * X.h = X.h * U) (hO : ∀ a, U * X.O a = s a • (X.O a * U))
    (hG : U * G = c • (G * U)) (β n) :
    histSign s n * X.TG β n G = c • (X.TG β n G * histSign s n) :=
  (diagonal_mul_mpo hU hG fun _ => X.mul_w hs hh hO _).trans (by rw [Finset.prod_const_one, mul_one]; /-> ⊢ c • ((mpo G fun x => X.w (β / ↑n)) * diagonal fun l => ∏ t, (l t).elim 1 s) = c • (X.TG β n G * histSign s n) -/ rfl)
theorem Sys.histSign_mul_Tins (X : Sys S A) {U G : Matrix S S ℝ} {s : A → ℝ} {c : ℝ} (hU : IsUnit U)
    (hs : ∀ a, s a * s a = 1) (hh : U * X.h = X.h * U) (hO : ∀ a, U * X.O a = s a • (X.O a * U))
    (hG : U * G = c • (G * U)) (β n) (t : Fin n) :
    histSign s n * X.Tins β n t G = c • (X.Tins β n t G * histSign s n) := by
  refine (diagonal_mul_mpo (c := 1) (d := fun o : Option A => o.elim 1 s)
    (e := fun u => if u = t then c else 1) hU (by simp) fun u l r => ?_).trans (by congr 1; /-> ⊢ (1 * ∏ t_1, if t_1 = t then c else 1) = c -/ simp)
  --> u : Fin n;  l r : Option A
  --> ⊢ U * l.elim 1 s • (if ↑u = ↑t then only G else X.w (β / ↑n)) l r = ((if u = t then c else 1) * r.elim 1 s) • (if ↑u = ↑t then only G else X.w (β / ↑n)) l r * U
  simp only [Fin.val_inj]
  --> ⊢ U * l.elim 1 s • (if u = t then only G else X.w (β / ↑n)) l r = … • (if u = t then only G else X.w (β / ↑n)) l r * U
  split_ifs
  --> h✝ : u = t  ⊢ U * l.elim 1 s • only G l r = (c * r.elim 1 s) • only G l r * U
  · cases l <;> cases r <;> simp [only, hG]
  --> h✝ : ¬u = t  ⊢ U * l.elim 1 s • X.w (β / ↑n) l r = (1 * r.elim 1 s) • X.w (β / ↑n) l r * U
  · exact X.mul_w hs hh hO ..
theorem Sys.histSign_mulVec_b (X : Sys S A) {U : Matrix S S ℝ} {s : A → ℝ} (hU : IsUnit U)
    (hs : ∀ a, s a * s a = 1) (hh : U * X.h = X.h * U) (hO : ∀ a, U * X.O a = s a • (X.O a * U)) (β n) :
    histSign s n *ᵥ X.b β n = X.b β n := by
  ext l
  --> l : Hist A n  ⊢ (histSign s n *ᵥ X.b β n) l = X.b β n l
  simpa [histSign, mulVec_diagonal, Sys.b, Sys.T] using
    congr($(X.histSign_mul_TG (G := 1) (c := 1) hU hs hh hO (by simp) β n) l fun _ => none)
theorem histSign_mul_lower {s c : A → ℝ} {σ : ℝ} (h : ∀ a, σ * (c a * s a) = c a) (β n) :
    histSign s n * lower c β n = σ • (lower c β n * histSign s n) := by
  rw [histSign, ← tens_diagonal fun _ (o : Option A) => o.elim 1 s, lower, Finset.mul_sum, Finset.sum_mul,
    Finset.smul_sum]
  --> ⊢ ∑ i, (tens fun i => diagonal fun o => o.elim 1 s) * site i (lower1 c (β / ↑n)) = ∑ x, σ • (site x (lower1 c (β / ↑n)) * tens fun i => diagonal fun o => o.elim 1 s)
  refine Finset.sum_congr rfl fun t _ => tens_mul_site_smul ?_ t
  --> t : Fin n;  x✝ : t ∈ Finset.univ
  --> ⊢ (diagonal fun o => o.elim 1 s) * lower1 c (β / ↑n) = σ • (lower1 c (β / ↑n) * diagonal fun o => o.elim 1 s)
  generalize β / n = ε
  --> ε : ℝ
  --> ⊢ (diagonal fun o => o.elim 1 s) * lower1 c ε = σ • (lower1 c ε * diagonal fun o => o.elim 1 s)
  ext (_ | a) (_ | b) <;> simp [lower1, mul_assoc, mul_left_comm σ √ε, h]
omit [Fintype S] [DecidableEq A] in
theorem Sys.lower1_w (X : Sys S A) (c : A → ℝ) (ε l r) :
    ∑ b, lower1 c ε l b • X.w ε b r = (√ε * √ε) • only (∑ a, c a • X.O a) l r := by
  cases l <;> cases r <;> simp [lower1, Sys.w, only, Finset.smul_sum, smul_smul, mul_right_comm]
theorem Sys.lower_mul_T_eq (X : Sys S A) (c : A → ℝ) (β) (n : ℕ) :
    lower c β n * X.T β n = (√(β / n) * √(β / n)) • ∑ t : Fin n, X.Tins β n t (∑ a, c a • X.O a) := by
  rw [lower, Finset.sum_mul, Finset.smul_sum]
  --> ⊢ ∑ i, site i (lower1 c (β / ↑n)) * X.T β n = ∑ x, (√(β / ↑n) * √(β / ↑n)) • X.Tins β n (↑x) (∑ a, c a • X.O a)
  refine Finset.sum_congr rfl fun t _ => ?_
  --> t : Fin n;  x✝ : t ∈ Finset.univ
  --> ⊢ site t (lower1 c (β / ↑n)) * X.T β n = (√(β / ↑n) * √(β / ↑n)) • X.Tins β n (↑t) (∑ a, c a • X.O a)
  rw [site, Sys.T, Sys.TG, tens_mul_mpo, ← Fintype.prod_ite_eq' t fun _ => √(β / n) * √(β / n)]
  --> ⊢ (mpo 1 fun t_1 l r => ∑ b, (if t_1 = t then lower1 c (β / ↑n) else 1) l b • X.w (β / ↑n) b r) = (∏ j, if j = t then √(β / ↑n) * √(β / ↑n) else 1) • X.Tins β n (↑t) (∑ a, c a • X.O a)
  ext l r
  --> l r : Fin n → Option A  ⊢ mpo 1 (fun t_1 l r => …) l r = (… • X.Tins β n (↑t) (∑ a, c a • X.O a)) l r
  simp only [Sys.Tins, Matrix.smul_apply, mpo_apply, one_mul, ← trace_smul, ← prod_ofFn_smul, Fin.val_inj]
  --> ⊢ (List.ofFn fun t_1 => ∑ b, … (l t_1) b • X.w (β / ↑n) b (r t_1)).prod.trace = (List.ofFn fun t_1 => (if t_1 = t then √(β / ↑n) * √(β / ↑n) else 1) • (if t_1 = t then only (∑ a, c a • X.O a) else X.w (β / ↑n)) (l t_1) (r t_1)).prod.trace
  refine trace_prod_congr fun u => ?_
  --> u : Fin n
  --> ⊢ ∑ b, (if u = t then lower1 c (β / ↑n) else 1) (l u) b • X.w (β / ↑n) b (r u) = (if u = t then √(β / ↑n) * √(β / ↑n) else 1) • (if u = t then only (∑ a, c a • X.O a) else X.w (β / ↑n)) (l u) (r u)
  split_ifs
  --> h✝ : u = t
  --> ⊢ ∑ x, lower1 c (β / ↑n) (l u) x • X.w (β / ↑n) x (r u) = (√(β / ↑n) * √(β / ↑n)) • only (∑ a, c a • X.O a) (l u) (r u)
  · exact X.lower1_w ..
  --> h✝ : ¬u = t  ⊢ ∑ x, 1 (l u) x • X.w (β / ↑n) x (r u) = 1 • X.w (β / ↑n) (l u) (r u)
  · simp only [one_apply, ite_smul, one_smul, zero_smul, Fintype.sum_ite_eq]
theorem Sys.lower_mul_T (X : Sys S A) (c : A → ℝ) (β n) :
    lower c β n * X.T β n = X.T β n * (lower c β n)ᵀ := by
  conv_rhs => rw [← X.T_isSymm, ← transpose_mul]
  --> ⊢ lower c β n * X.T β n = (lower c β n * X.T β n)ᵀ
  simp only [X.lower_mul_T_eq, transpose_smul, transpose_sum, (X.Tins_isSymm _ _ _ _).eq]
theorem Sys.field_T (X : Sys S A) (c : A → ℝ) (hβ : 0 ≤ β) (n) :
    (X.field c).T β n = expLower c β n * X.T β n := by
  simp only [expLower, Sys.T, Sys.TG, tens_mul_mpo, Matrix.add_apply, add_smul, Finset.sum_add_distrib,
    X.lower1_w, one_apply, ite_smul, one_smul, zero_smul, Fintype.sum_ite_eq]
  --> ⊢ (mpo 1 fun x => (X.field c).w (β / ↑n)) = mpo 1 fun t l r => X.w (β / ↑n) l r + (√(β / ↑n) * √(β / ↑n)) • only (∑ a, c a • X.O a) l r
  rw [Real.mul_self_sqrt (by positivity)]
  --> ⊢ … = mpo 1 fun t l r => X.w (β / ↑n) l r + (β / ↑n) • only (∑ a, c a • X.O a) l r
  congr with _ (_ | a) (_ | b) : 3 <;> simp [Sys.w, only, Sys.field, smul_sub, sub_add]
theorem Sys.field_b (X : Sys S A) (c : A → ℝ) (hβ : 0 ≤ β) (n) :
    (X.field c).b β n = expLower c β n *ᵥ X.b β n :=
  funext fun l => congr($(X.field_T c hβ n) l fun _ => none)
end
namespace Base
variable {ι S A : Type} [Fintype ι] [DecidableEq ι] [Fintype S] [DecidableEq S]
theorem posSemidef_tens {M : ι → Matrix S S ℝ} (h : ∀ i, (M i).PosSemidef) : (tens M).PosSemidef := by
  have e i : ∃ (U : Matrix S S ℝ) (d : S → ℝ), 0 ≤ d ∧ M i = U * diagonal d * Uᵀ :=
    ⟨(h i).1.eigenvectorUnitary, _, (h i).eigenvalues_nonneg, (h i).1.spectral_theorem⟩
  choose U d hd e using e
  --> U : ι → Matrix S S ℝ;  d : ι → S → ℝ;  hd : ∀ (i : ι), 0 ≤ d i
  --> e : ∀ (i : ι), M i = U i * diagonal (d i) * (U i)ᵀ
  rw [funext e, ← tens_mul_tens, ← tens_mul_tens, tens_diagonal]
  --> ⊢ ((tens U * diagonal fun σ => ∏ i, d i (σ i)) * tens fun x => (U x)ᵀ).PosSemidef
  exact .mul_mul_conjTranspose_same (posSemidef_diagonal_iff.2 fun σ => Finset.prod_nonneg fun i _ => hd i (σ i)) (tens U)
theorem posSemidef_site (i : ι) {M : Matrix S S ℝ} (h : M.PosSemidef) : (site i M).PosSemidef :=
  posSemidef_tens fun _ => by split_ifs; /-> h✝ : x✝ = i  ⊢ M.PosSemidef -/ exacts [h, .one]
theorem posSemidef_tens_sub {M N : ι → Matrix S S ℝ} (hM : ∀ i, (M i).PosSemidef)
    (h : ∀ i, (N i - M i).PosSemidef) : (tens N - tens M).PosSemidef := by
  have := tens_sum fun i (b : Bool) => cond b (M i) (N i - M i)
  --> this : (tens fun i => ∑ b, bif b then M i else N i - M i) = ∑ m, tens fun i => bif m i then M i else N i - M i
  simp only [Fintype.sum_bool, cond_true, cond_false, add_sub_cancel] at this
  --> this : (tens fun i => N i) = ∑ m, tens fun i => bif m i then M i else N i - M i
  rw [this, Fintype.sum_eq_add_sum_compl fun _ => true]
  --> ⊢ (((tens fun i => bif (fun x => true) i then M i else N i - M i) + ∑ i ∈ {fun x => true}ᶜ, tens fun i_1 => bif i i_1 then M i_1 else N i_1 - M i_1) - tens M).PosSemidef
  simp only [cond_true, add_sub_cancel_left]
  --> ⊢ (∑ i ∈ {fun x => true}ᶜ, tens fun i_1 => bif i i_1 then M i_1 else N i_1 - M i_1).PosSemidef
  exact posSemidef_sum _ fun m _ => posSemidef_tens fun i => by cases m i; /-> m : ι → Bool;  x✝ : m ∈ {fun x => true}ᶜ;  i : ι  ⊢ (bif false then M i else N i - M i).PosSemidef -/ exacts [h i, hM i]
omit [DecidableEq S] in
theorem form_transpose_mul (M : Matrix S S ℝ) (x : S → ℝ) : x ⬝ᵥ (Mᵀ * M) *ᵥ x = M *ᵥ x ⬝ᵥ M *ᵥ x := by
  rw [← mulVec_mulVec, dotProduct_mulVec, vecMul_transpose]
theorem posSemidef_iff_form (M : Matrix S S ℝ) (a b : ℝ) :
    (a • (Mᵀ * M) + b • 1 - M * Mᵀ).PosSemidef ↔
      ∀ x, Mᵀ *ᵥ x ⬝ᵥ Mᵀ *ᵥ x ≤ a * (M *ᵥ x ⬝ᵥ M *ᵥ x) + b * (x ⬝ᵥ x) := by
  have := form_transpose_mul Mᵀ
  --> this : ∀ (x : S → ℝ), x ⬝ᵥ (Mᵀᵀ * Mᵀ) *ᵥ x = Mᵀ *ᵥ x ⬝ᵥ Mᵀ *ᵥ x
  rw [transpose_transpose] at this
  --> this : ∀ (x : S → ℝ), x ⬝ᵥ (M * Mᵀ) *ᵥ x = Mᵀ *ᵥ x ⬝ᵥ Mᵀ *ᵥ x
  simp [posSemidef_iff_dotProduct_mulVec, IsSymm, sub_mulVec, add_mulVec, smul_mulVec, form_transpose_mul, this]
variable [Fintype A]
theorem lower1_forms (c : A → ℝ) {ε : ℝ} (hε : 0 ≤ ε) (x : Option A → ℝ) : ∃ p q r : ℝ,
    q ^ 2 ≤ ε * (c ⬝ᵥ c) * r ∧ 0 ≤ r ∧ x ⬝ᵥ x = p ^ 2 + r ∧ lower1 c ε *ᵥ x ⬝ᵥ lower1 c ε *ᵥ x = q ^ 2 ∧
    (lower1 c ε)ᵀ *ᵥ x ⬝ᵥ (lower1 c ε)ᵀ *ᵥ x = ε * (c ⬝ᵥ c) * p ^ 2 ∧ x ⬝ᵥ lower1 c ε *ᵥ x = p * q := by
  have e : ε * (c ⬝ᵥ c) = ∑ a, (√ε * c a) ^ 2 := by
    simp only [dotProduct, Finset.mul_sum, mul_pow, Real.sq_sqrt hε, ← sq]
  rw [e]
  --> ⊢ ∃ p q r, q ^ 2 ≤ (∑ a, (√ε * c a) ^ 2) * r ∧ 0 ≤ r ∧ x ⬝ᵥ x = p ^ 2 + r ∧ … ∧ … = (∑ a, (√ε * c a) ^ 2) * p ^ 2 ∧ x ⬝ᵥ lower1 c ε *ᵥ x = p * q
  refine ⟨x none, _, _, Finset.sum_mul_sq_le_sq_mul_sq _ _ fun a => x (some a), by positivity, ?_⟩
  --> ⊢ x ⬝ᵥ x = x none ^ 2 + ∑ i, x (some i) ^ 2 ∧ lower1 c ε *ᵥ x ⬝ᵥ lower1 c ε *ᵥ x = (∑ i, √ε * c i * x (some i)) ^ 2 ∧ … = (∑ a, (√ε * c a) ^ 2) * x none ^ 2 ∧ x ⬝ᵥ lower1 c ε *ᵥ x = x none * ∑ i, √ε * c i * x (some i)
  simp [dotProduct, mulVec, lower1, ← sq, Finset.sum_mul, mul_pow]
theorem dot_self_nonneg (c : A → ℝ) : 0 ≤ c ⬝ᵥ c := Finset.sum_nonneg fun _ _ => mul_self_nonneg _
theorem slot_exp_le {u p q r : ℝ} (hu : 0 ≤ u) (hr : 0 ≤ r) (h : q ^ 2 ≤ u * r) :
    p ^ 2 + r + 2 * (p * q) + u * p ^ 2 ≤ Real.exp u * ((p + q) ^ 2 + r) := by
  obtain rfl | hu := hu.eq_or_lt
  --> hu : 0 ≤ 0;  h : q ^ 2 ≤ 0 * r
  --> ⊢ p ^ 2 + r + 2 * (p * q) + 0 * p ^ 2 ≤ Real.exp 0 * ((p + q) ^ 2 + r)
  · rw [Real.exp_zero]; /-> ⊢ p ^ 2 + r + 2 * (p * q) + 0 * p ^ 2 ≤ 1 * ((p + q) ^ 2 + r) -/ linarith [sq_nonneg q]
  --> hu : 0 < u
  obtain ⟨c, hc⟩ : ∃ c, c = 1 + u + u ^ 2 / 2 + u ^ 3 / 6 := ⟨_, rfl⟩
  have h3 := Real.sum_le_exp_of_nonneg hu.le 4
  --> h3 : ∑ i ∈ Finset.range 4, u ^ i / ↑i.factorial ≤ Real.exp u
  norm_num [Finset.sum_range_succ, Nat.factorial, ← hc] at h3
  --> h3 : c ≤ Real.exp u
  grw [← h3]
  --> ⊢ p ^ 2 + r + 2 * (p * q) + u * p ^ 2 ≤ c * ((p + q) ^ 2 + r)
  refine le_of_mul_le_mul_left ?_ (by positivity : 0 < 1 / 2 + u / 6)
  --> ⊢ (1 / 2 + u / 6) * (p ^ 2 + r + 2 * (p * q) + u * p ^ 2) ≤ (1 / 2 + u / 6) * (c * ((p + q) ^ 2 + r))
  have h1 := mul_le_mul_of_nonneg_left h (by positivity : 0 ≤ (1 / 2 + u / 6) * (1 + u / 2 + u ^ 2 / 6))
  --> h1 : (1 / 2 + u / 6) * (1 + u / 2 + u ^ 2 / 6) * q ^ 2 ≤ (1 / 2 + u / 6) * (1 + u / 2 + u ^ 2 / 6) * (u * r)
  have h2 : 0 ≤ (u * (1 / 2 + u / 6) * p + (1 + u / 2 + u ^ 2 / 6) * q) ^ 2 +
    (u / 12 + u ^ 3 / 36) * q ^ 2 := by positivity
  subst hc
  --> h3 : 1 + u + u ^ 2 / 2 + u ^ 3 / 6 ≤ Real.exp u
  --> ⊢ … ≤ (1 / 2 + u / 6) * ((1 + u + u ^ 2 / 2 + u ^ 3 / 6) * ((p + q) ^ 2 + r))
  linarith
end Base
open Base
variable {A : Type} {β : ℝ} [DecidableEq A] [Fintype A]
theorem lower_transpose_le (c : A → ℝ) (hβ : 0 ≤ β) (n) (x : Hist A n → ℝ) :
    (lower c β n)ᵀ *ᵥ x ⬝ᵥ (lower c β n)ᵀ *ᵥ x ≤
      lower c β n *ᵥ x ⬝ᵥ lower c β n *ᵥ x + β * (c ⬝ᵥ c) * (x ⬝ᵥ x) := by
  have hε : 0 ≤ β / n := by positivity
  have hc := dot_self_nonneg c
  --> hc : 0 ≤ c ⬝ᵥ c
  have hx := dot_self_nonneg x
  --> hx : 0 ≤ x ⬝ᵥ x
  have h1 := (posSemidef_iff_form (lower1 c (β / n)) 1 (β / n * (c ⬝ᵥ c))).2 fun x => by
    --> hx : 0 ≤ x✝ ⬝ᵥ x✝;  x : Option A → ℝ
    --> ⊢ (lower1 c (β / ↑n))ᵀ *ᵥ x ⬝ᵥ (lower1 c (β / ↑n))ᵀ *ᵥ x ≤ 1 * lower1 c (β / ↑n) *ᵥ x ⬝ᵥ lower1 c (β / ↑n) *ᵥ x + β / ↑n * c ⬝ᵥ c * x ⬝ᵥ x
    obtain ⟨p, q, r, h, -, e1, e2, e3, -⟩ := lower1_forms c hε x
    --> p q r : ℝ;  h : q ^ 2 ≤ β / ↑n * c ⬝ᵥ c * r;  e1 : x ⬝ᵥ x = p ^ 2 + r
    --> e2 : lower1 c (β / ↑n) *ᵥ x ⬝ᵥ lower1 c (β / ↑n) *ᵥ x = q ^ 2
    --> e3 : (lower1 c (β / ↑n))ᵀ *ᵥ x ⬝ᵥ (lower1 c (β / ↑n))ᵀ *ᵥ x = β / ↑n * c ⬝ᵥ c * p ^ 2
    rw [e1, e2, e3]; /-> ⊢ β / ↑n * c ⬝ᵥ c * p ^ 2 ≤ 1 * q ^ 2 + β / ↑n * c ⬝ᵥ c * (p ^ 2 + r) -/ linarith [sq_nonneg q]
  --> h1 : (1 • ((lower1 c (β / ↑n))ᵀ * lower1 c (β / ↑n)) + (β / ↑n * c ⬝ᵥ c) • 1 - lower1 c (β / ↑n) * (lower1 c (β / ↑n))ᵀ).PosSemidef
  refine ((posSemidef_iff_form _ 1 (n * (β / n * (c ⬝ᵥ c)))).1 ?_ x).trans ?_
  --> ⊢ (1 • ((lower c β n)ᵀ * lower c β n) + (↑n * (β / ↑n * c ⬝ᵥ c)) • 1 - lower c β n * (lower c β n)ᵀ).PosSemidef
  · convert posSemidef_sum .univ fun (t : Fin n) _ => posSemidef_site t h1
    --> ⊢ … - lower c β n * (lower c β n)ᵀ = ∑ i, site i (1 • ((lower1 c (β / ↑n))ᵀ * lower1 c (β / ↑n)) + (β / ↑n * c ⬝ᵥ c) • 1 - lower1 c (β / ↑n) * (lower1 c (β / ↑n))ᵀ)
    simp only [one_smul, add_sub_right_comm, site_add, site_smul, site_one, Finset.sum_add_distrib]
    --> ⊢ (lower c β n)ᵀ * lower c β n - lower c β n * (lower c β n)ᵀ + (↑n * (β / ↑n * c ⬝ᵥ c)) • 1 = ∑ x, site x ((lower1 c (β / ↑n))ᵀ * lower1 c (β / ↑n) - …) + ∑ x, (β / ↑n * c ⬝ᵥ c) • 1
    congr 1
    --> ⊢ (lower c β n)ᵀ * lower c β n - lower c β n * (lower c β n)ᵀ = ∑ x, site x ((lower1 c (β / ↑n))ᵀ * lower1 c (β / ↑n) - lower1 c (β / ↑n) * (lower1 c (β / ↑n))ᵀ)
    · simp only [lower, transpose_sum, site_transpose]
      --> ⊢ (∑ x, site x (lower1 c (β / ↑n))ᵀ) * ∑ t, site t (lower1 c (β / ↑n)) - (∑ t, site t (lower1 c (β / ↑n))) * ∑ x, site x (lower1 c (β / ↑n))ᵀ = …
      rw [Finset.sum_mul, Finset.mul_sum, ← Finset.sum_sub_distrib]
      --> ⊢ ∑ x, (site x (lower1 c (β / ↑n))ᵀ * ∑ t, site t (lower1 c (β / ↑n)) - (∑ t, site t (lower1 c (β / ↑n))) * site x (lower1 c (β / ↑n))ᵀ) = …
      congr with t : 1
      --> t : Fin n
      --> ⊢ site t (lower1 c (β / ↑n))ᵀ * ∑ t, site t (lower1 c (β / ↑n)) - (∑ t, site t (lower1 c (β / ↑n))) * site t (lower1 c (β / ↑n))ᵀ = site t …
      rw [Finset.sum_mul, Finset.mul_sum, ← Finset.sum_sub_distrib, site_sub, site_mul, site_mul]
      --> ⊢ ∑ x, (site t (lower1 c (β / ↑n))ᵀ * site x (lower1 c (β / ↑n)) - site x (lower1 c (β / ↑n)) * site t (lower1 c (β / ↑n))ᵀ) = site t (lower1 c (β / ↑n))ᵀ * site t (lower1 c (β / ↑n)) - site t (lower1 c (β / ↑n)) * site t (lower1 c (β / ↑n))ᵀ
      exact Fintype.sum_eq_single t fun u hu => sub_eq_zero.2 (site_commute hu.symm _ _)
    --> ⊢ (↑n * (β / ↑n * c ⬝ᵥ c)) • 1 = ∑ x, (β / ↑n * c ⬝ᵥ c) • 1
    · simp only [Fin.sum_const, mul_smul, Nat.cast_smul_eq_nsmul]
  --> ⊢ 1 * … + ↑n * (β / ↑n * c ⬝ᵥ c) * x ⬝ᵥ x ≤ lower c β n *ᵥ x ⬝ᵥ lower c β n *ᵥ x + β * c ⬝ᵥ c * x ⬝ᵥ x
  · rw [one_mul, ← mul_assoc]
    --> ⊢ … + ↑n * (β / ↑n) * c ⬝ᵥ c * x ⬝ᵥ x ≤ …
    gcongr
    --> ⊢ ↑n * (β / ↑n) ≤ β
    exact mul_comm (β / n) n ▸ mul_le_of_le_div₀ hβ n.cast_nonneg le_rfl
theorem expLower_transpose_le (c : A → ℝ) (hβ : 0 ≤ β) (n) (x : Hist A n → ℝ) :
    (expLower c β n)ᵀ *ᵥ x ⬝ᵥ (expLower c β n)ᵀ *ᵥ x ≤
      Real.exp (β * (c ⬝ᵥ c)) * (expLower c β n *ᵥ x ⬝ᵥ expLower c β n *ᵥ x) := by
  have hε : 0 ≤ β / n := by positivity
  have hc := dot_self_nonneg c
  --> hc : 0 ≤ c ⬝ᵥ c
  have hx := dot_self_nonneg (expLower c β n *ᵥ x)
  --> hx : 0 ≤ expLower c β n *ᵥ x ⬝ᵥ expLower c β n *ᵥ x
  have h1 := (posSemidef_iff_form (1 + lower1 c (β / n)) (Real.exp (β / n * (c ⬝ᵥ c))) 0).2 fun x => by
    --> hx : 0 ≤ expLower c β n *ᵥ x✝ ⬝ᵥ expLower c β n *ᵥ x✝;  x : Option A → ℝ
    --> ⊢ (1 + lower1 c (β / ↑n))ᵀ *ᵥ x ⬝ᵥ (1 + lower1 c (β / ↑n))ᵀ *ᵥ x ≤ Real.exp (β / ↑n * c ⬝ᵥ c) * (1 + lower1 c (β / ↑n)) *ᵥ x ⬝ᵥ (1 + lower1 c (β / ↑n)) *ᵥ x + 0 * x ⬝ᵥ x
    obtain ⟨p, q, r, h, hr, e1, e2, e3, e4⟩ := lower1_forms c hε x
    --> p q r : ℝ;  h : q ^ 2 ≤ β / ↑n * c ⬝ᵥ c * r;  hr : 0 ≤ r;  e1 : x ⬝ᵥ x = p ^ 2 + r
    --> e2 : lower1 c (β / ↑n) *ᵥ x ⬝ᵥ lower1 c (β / ↑n) *ᵥ x = q ^ 2
    --> e3 : (lower1 c (β / ↑n))ᵀ *ᵥ x ⬝ᵥ (lower1 c (β / ↑n))ᵀ *ᵥ x = β / ↑n * c ⬝ᵥ c * p ^ 2
    --> e4 : x ⬝ᵥ lower1 c (β / ↑n) *ᵥ x = p * q
    have e5 : x ⬝ᵥ (lower1 c (β / n))ᵀ *ᵥ x = p * q := by
      rwa [dotProduct_mulVec, vecMul_transpose, dotProduct_comm]
    simp only [transpose_add, transpose_one, add_mulVec, one_mulVec, add_dotProduct, dotProduct_add,
      dotProduct_comm (_ *ᵥ x) x, e1, e2, e3, e4, e5]
    --> ⊢ p ^ 2 + r + p * q + (p * q + β / ↑n * c ⬝ᵥ c * p ^ 2) ≤ Real.exp (β / ↑n * c ⬝ᵥ c) * (p ^ 2 + r + p * q + (p * q + q ^ 2)) + 0 * (p ^ 2 + r)
    linarith [slot_exp_le (p := p) (by positivity) hr h]
  --> h1 : (Real.exp (β / ↑n * c ⬝ᵥ c) • ((1 + lower1 c (β / ↑n))ᵀ * (1 + lower1 c (β / ↑n))) + 0 • 1 - (1 + lower1 c (β / ↑n)) * (1 + lower1 c (β / ↑n))ᵀ).PosSemidef
  refine ((posSemidef_iff_form _ (Real.exp (β / n * (c ⬝ᵥ c)) ^ n) 0).1 ?_ x).trans ?_
  --> ⊢ (Real.exp (β / ↑n * c ⬝ᵥ c) ^ n • ((expLower c β n)ᵀ * expLower c β n) + 0 • 1 - expLower c β n * (expLower c β n)ᵀ).PosSemidef
  · rw [zero_smul, add_zero] at h1 ⊢
    --> h1 : (… - …).PosSemidef  ⊢ (… - expLower c β n * (expLower c β n)ᵀ).PosSemidef
    rw [expLower, tens_transpose, tens_mul_tens, tens_mul_tens, ← Fin.prod_const, ← tens_smul]
    --> ⊢ ((tens fun i => Real.exp (β / ↑n * c ⬝ᵥ c) • ((1 + lower1 c (β / ↑n))ᵀ * (1 + lower1 c (β / ↑n)))) - tens fun i => (1 + lower1 c (β / ↑n)) * (1 + lower1 c (β / ↑n))ᵀ).PosSemidef
    exact posSemidef_tens_sub (fun _ => posSemidef_self_mul_conjTranspose _) fun _ => h1
  --> ⊢ Real.exp (β / ↑n * c ⬝ᵥ c) ^ n * … + 0 * x ⬝ᵥ x ≤ Real.exp (β * c ⬝ᵥ c) * expLower c β n *ᵥ x ⬝ᵥ expLower c β n *ᵥ x
  · rw [zero_mul, add_zero, ← Real.exp_nat_mul, ← mul_assoc]
    --> ⊢ Real.exp (↑n * (β / ↑n) * c ⬝ᵥ c) * … ≤ …
    gcongr
    --> ⊢ ↑n * (β / ↑n) ≤ β
    exact mul_comm (β / n) n ▸ mul_le_of_le_div₀ hβ n.cast_nonneg le_rfl
end Neel
end
section -- Base.PowerSum
namespace Neel
open Matrix Filter Topology
theorem IsPowerSum.add {f g : ℕ → ℝ} (hf : IsPowerSum f) (hg : IsPowerSum g) :
    IsPowerSum fun k => f k + g k := by
  obtain ⟨I, s, hs⟩ := hf
  --> I : Type;  s : I → ℝ;  hs : ∀ (k : ℕ), 3 ≤ k → HasSum (fun i => s i ^ k) (f k)
  obtain ⟨J, t, ht⟩ := hg
  --> J : Type;  t : J → ℝ;  ht : ∀ (k : ℕ), 3 ≤ k → HasSum (fun i => t i ^ k) (g k)
  exact ⟨I ⊕ J, Sum.elim s t, fun k hk => HasSum.sum (hs k hk) (ht k hk)⟩
theorem Base.exists_sorted {I : Type} [Fintype I] (t : I → ℝ) : ∃ u : ℕ → ℝ,
    (∀ k ≠ 0, ∑' j, u j ^ k = ∑ i, t i ^ k) ∧ ∀ j : ℕ, u j ^ 2 * (j + 1) ≤ ∑ i, t i ^ 2 := by
  obtain ⟨N, e, he⟩ : ∃ (N : ℕ) (e : Fin N ≃ I), Monotone fun j => -t (e j) ^ 2 :=
    ⟨_, (Tuple.sort _).trans (Fintype.equivFin I).symm,
      Tuple.monotone_sort fun j => -t ((Fintype.equivFin I).symm j) ^ 2⟩
  simp only [← e.sum_comp]
  --> ⊢ ∃ u, (∀ (k : ℕ), k ≠ 0 → ∑' (j : ℕ), u j ^ k = ∑ i, t (e i) ^ k) ∧ ∀ (j : ℕ), u j ^ 2 * (↑j + 1) ≤ ∑ i, t (e i) ^ 2
  refine ⟨fun j => if h : j < N then t (e ⟨j, h⟩) else 0, fun k hk => ?_, fun j => ?_⟩
  --> k : ℕ;  hk : k ≠ 0
  --> ⊢ ∑' (j : ℕ), (fun j => if h : j < N then t (e ⟨j, h⟩) else 0) j ^ k = ∑ i, t (e i) ^ k
  · rw [tsum_eq_sum (s := .range N) fun j hj => by simp [Finset.mem_range.not.1 hj, hk], Finset.sum_range]
    --> ⊢ ∑ i, (fun j => if h : j < N then t (e ⟨j, h⟩) else 0) ↑i ^ k = ∑ i, t (e i) ^ k
    simp
  --> j : ℕ  ⊢ (fun j => if h : j < N then t (e ⟨j, h⟩) else 0) j ^ 2 * (↑j + 1) ≤ ∑ i, t (e i) ^ 2
  · dsimp only
    --> ⊢ (if h : j < N then t (e ⟨j, h⟩) else 0) ^ 2 * (↑j + 1) ≤ ∑ i, t (e i) ^ 2
    split_ifs with h
    --> h : j < N  ⊢ t (e ⟨j, h⟩) ^ 2 * (↑j + 1) ≤ ∑ i, t (e i) ^ 2
    · have := (Finset.card_nsmul_le_sum (.Iic ⟨j, h⟩) (fun j => t (e j) ^ 2) _ fun i hi =>
        neg_le_neg_iff.1 (he (Finset.mem_Iic.1 hi))).trans
        (Finset.sum_le_univ_sum_of_nonneg fun _ => sq_nonneg _)
      --> this : (Finset.Iic ⟨j, h⟩).card • t (e ⟨j, h⟩) ^ 2 ≤ ∑ x, t (e x) ^ 2
      simpa [mul_comm] using this
    --> h : ¬j < N  ⊢ 0 ^ 2 * (↑j + 1) ≤ ∑ i, t (e i) ^ 2
    · rw [sq, mul_zero, zero_mul]; /-> ⊢ 0 ≤ ∑ i, t (e i) ^ 2 -/ positivity
theorem IsPowerSum.of_tendsto {I : ℕ → Type} [∀ n, Fintype (I n)] {t : ∀ n, I n → ℝ} {f : ℕ → ℝ}
    (h : ∀ k, 2 ≤ k → Tendsto (fun n => ∑ i, t n i ^ k) atTop (𝓝 (f k))) : IsPowerSum f := by
  choose u hu hb using fun n => Base.exists_sorted (t n)
  --> u : ℕ → ℕ → ℝ;  hu : ∀ (n k : ℕ), k ≠ 0 → ∑' (j : ℕ), u n j ^ k = ∑ i, t n i ^ k
  --> hb : ∀ (n j : ℕ), u n j ^ 2 * (↑j + 1) ≤ ∑ i, t n i ^ 2
  obtain ⟨C, hC⟩ := (h 2 le_rfl).bddAbove_range
  --> C : ℝ;  hC : C ∈ upperBounds (Set.range fun n => ∑ i, t n i ^ 2)
  let b (j : ℕ) := √(C / (j + 1))
  have ub (n j) : ‖u n j‖ ≤ b j :=
    Real.abs_le_sqrt ((le_div_iff₀ (by positivity)).2 ((hb n j).trans (hC ⟨n, rfl⟩)))
  obtain ⟨v, hv, φ, hφ, lim⟩ := (isCompact_pi_infinite fun j => isCompact_closedBall (0 : ℝ) (b j)).tendsto_subseq
    (x := u) fun n j => mem_closedBall_zero_iff.2 (ub n j)
  --> v : ℕ → ℝ;  hv : v ∈ {x | ∀ (i : ℕ), x i ∈ Metric.closedBall 0 (b i)};  φ : ℕ → ℕ;  hφ : StrictMono φ
  --> lim : Tendsto (u ∘ φ) atTop (𝓝 v)
  refine ⟨ℕ, v, fun k hk => ?_⟩
  --> k : ℕ;  hk : 3 ≤ k  ⊢ HasSum (fun i => v i ^ k) (f k)
  have sb : Summable fun j => b j ^ k := by
    have hk' : (3 : ℝ) ≤ k := by exact_mod_cast hk
    refine (((summable_nat_add_iff 1).2 (Real.summable_nat_rpow_inv.2
      (by linarith : (1 : ℝ) < 1 / 2 * k))).mul_left (√C ^ k)).congr fun j => ?_
    --> j : ℕ  ⊢ √C ^ k * (↑(j + 1) ^ (1 / 2 * ↑k))⁻¹ = b j ^ k
    rw [Real.rpow_mul_natCast (by positivity), ← Real.sqrt_eq_rpow, ← div_eq_mul_inv, ← div_pow,
      ← Real.sqrt_div' _ (by positivity), Nat.cast_succ]
  have pw {x : ℝ} {j} (h : ‖x‖ ≤ b j) : ‖x ^ k‖ ≤ b j ^ k := by rw [norm_pow]; /-> ⊢ ‖x‖ ^ k ≤ b j ^ k -/ gcongr
  refine (sb.of_norm_bounded fun j => pw (mem_closedBall_zero_iff.1 (hv j))).hasSum_iff.2 ?_
  --> ⊢ ∑' (b : ℕ), v b ^ k = f k
  exact tendsto_nhds_unique (tendsto_tsum_of_dominated_convergence sb
    (fun j => (tendsto_pi_nhds.1 lim j).pow k) (.of_forall fun n j => pw (ub _ j)))
    (((h k (by omega)).comp hφ.tendsto_atTop).congr fun n => (hu _ k (by omega)).symm)
variable {S S' : Type} [Fintype S] [DecidableEq S] [Fintype S'] [DecidableEq S']
theorem pow_mul_of_mul {H : Matrix S S ℝ} {K : Matrix S' S' ℝ} {V : Matrix S S' ℝ} (h : H * V = V * K)
    (n : ℕ) : H ^ n * V = V * K ^ n := by
  induction n with
  --> ⊢ H ^ 0 * V = V * K ^ 0
  | zero => simp
  --> ih : H ^ n * V = V * K ^ n  ⊢ H ^ (n + 1) * V = V * K ^ (n + 1)
  | succ n ih => rw [pow_succ, Matrix.mul_assoc, h, ← Matrix.mul_assoc, ih, Matrix.mul_assoc, pow_succ]
theorem gibbs_mul_of_mul {H : Matrix S S ℝ} {K : Matrix S' S' ℝ} {V : Matrix S S' ℝ} (h : H * V = V * K)
    (β : ℝ) : gibbs β H * V = V * gibbs β K :=
  tendsto_nhds_unique (((continuous_id.matrix_mul continuous_const).tendsto _).comp (tendsto_gibbs β H))
    ((((continuous_const.matrix_mul continuous_id).tendsto _).comp (tendsto_gibbs β K)).congr fun n =>
      (pow_mul_of_mul (by simp [Matrix.mul_sub, Matrix.sub_mul, h]) n).symm)
theorem gibbs_diagonal (β : ℝ) (d : S → ℝ) : gibbs β (diagonal d) = diagonal fun i => Real.exp (-β * d i) := by
  rw [gibbs, ← diagonal_smul, exp_diagonal, Pi.exp_def, Real.exp_eq_exp_ℝ]; /-> ⊢ (diagonal fun i => NormedSpace.exp ((-β • d) i)) = diagonal fun i => NormedSpace.exp (-β * d i) -/ rfl
theorem exists_diagonalize {H : Matrix S S ℝ} (h : H.IsSymm) :
    ∃ (U : Matrix S S ℝ) (d : S → ℝ), Uᵀ * U = 1 ∧ U * Uᵀ = 1 ∧ H * U = U * diagonal d := by
  have h : H.IsHermitian := h
  refine ⟨h.eigenvectorUnitary, h.eigenvalues, h.eigenvectorUnitary.2.1, h.eigenvectorUnitary.2.2, ?_⟩
  --> ⊢ H * ↑h.eigenvectorUnitary = ↑h.eigenvectorUnitary * diagonal h.eigenvalues
  ext i j
  --> i j : S  ⊢ (H * ↑h.eigenvectorUnitary) i j = (↑h.eigenvectorUnitary * diagonal h.eigenvalues) i j
  rw [mul_diagonal, mul_comm _ (h.eigenvalues j)]
  --> ⊢ (H * ↑h.eigenvectorUnitary) i j = h.eigenvalues j * ↑h.eigenvectorUnitary i j
  exact congrFun (h.mulVec_eigenvectorBasis j) i
theorem exists_spectrum {H : Matrix S S ℝ} (h : H.IsSymm) : ∃ d : S → ℝ,
    (∀ k : ℕ, trace (H ^ k) = ∑ i, d i ^ k) ∧ ∀ β, trace (gibbs β H) = ∑ i, Real.exp (-β * d i) := by
  obtain ⟨U, d, h1, h2, e⟩ := exists_diagonalize h
  --> U : Matrix S S ℝ;  d : S → ℝ;  h1 : Uᵀ * U = 1;  h2 : U * Uᵀ = 1;  e : H * U = U * diagonal d
  have tr {M N} (h : M * U = U * N) : trace M = trace N := by
    rw [← mul_one M, ← h2, ← mul_assoc, h, trace_mul_cycle, h1, one_mul]
  refine ⟨d, fun k => ?_, fun β => ?_⟩
  --> k : ℕ  ⊢ (H ^ k).trace = ∑ i, d i ^ k
  · simp [tr (pow_mul_of_mul e k), diagonal_pow]
  --> β : ℝ
  · rw [tr (gibbs_mul_of_mul e β), gibbs_diagonal, trace_diagonal]
theorem exists_spectrum_on {H P : Matrix S S ℝ} (h : H.IsSymm) (hP : P.IsSymm) (hPP : P * P = P)
    (hc : P * H = H * P) : ∃ (N : ℕ) (E : Fin N → ℝ), (∀ k : ℕ, trace (H ^ k * P) = ∑ i, E i ^ k) ∧
      ∀ β, trace (gibbs β H * P) = ∑ i, Real.exp (-β * E i) := by
  obtain ⟨N, V, h1, rfl⟩ : ∃ (N : ℕ) (V : Matrix S (Fin N) ℝ), Vᵀ * V = 1 ∧ V * Vᵀ = P := by
    obtain ⟨U, d, h1, h2, e⟩ := exists_diagonalize hP
    --> U : Matrix S S ℝ;  d : S → ℝ;  h1 : Uᵀ * U = 1;  h2 : U * Uᵀ = 1;  e : P * U = U * diagonal d
    have hd (i) : d i = d i ^ 2 := by
      have := pow_mul_of_mul e 2
      --> this : P ^ 2 * U = U * diagonal d ^ 2
      rw [sq, hPP, e] at this
      --> this : U * diagonal d = U * diagonal d ^ 2
      simpa [← mul_assoc, h1, diagonal_pow] using congr((Uᵀ * $this) i i)
    let f := (Fintype.equivFin {i // d i = 1}).symm
    refine ⟨_, U.submatrix id fun j => f j, ?_, ?_⟩
    --> ⊢ ((U.submatrix id fun j => ↑(f j))ᵀ * U.submatrix id fun j => ↑(f j)) = 1
    · rw [← submatrix_one _ (Subtype.val_injective.comp f.injective), ← h1]; /-> ⊢ … = (Uᵀ * U).submatrix (Subtype.val ∘ ⇑f) (Subtype.val ∘ ⇑f) -/ rfl
    --> ⊢ (U.submatrix id fun j => ↑(f j)) * (U.submatrix id fun j => ↑(f j))ᵀ = P
    · rw [← mul_one P, ← h2, ← mul_assoc, e]
      --> ⊢ (U.submatrix id fun j => ↑(f j)) * (U.submatrix id fun j => ↑(f j))ᵀ = U * diagonal d * Uᵀ
      ext a b
      --> a b : S
      --> ⊢ ((U.submatrix id fun j => ↑(f j)) * (U.submatrix id fun j => ↑(f j))ᵀ) a b = (U * diagonal d * Uᵀ) a b
      rw [mul_apply, mul_apply]
      --> ⊢ ∑ j, U.submatrix id (fun j => ↑(f j)) a j * (U.submatrix id fun j => ↑(f j))ᵀ j b = ∑ j, (U * diagonal d) a j * Uᵀ j b
      refine Fintype.sum_of_injective _ (Subtype.val_injective.comp f.injective) _ _ (fun i hi => ?_)
        fun j => by simp [(f j).2]
      --> i : S;  hi : i ∉ Set.range (Subtype.val ∘ ⇑f)  ⊢ (U * diagonal d) a i * Uᵀ i b = 0
      simp [(eq_zero_or_one_of_sq_eq_self (hd i).symm).resolve_right fun h => hi ⟨f.symm ⟨i, h⟩, by simp⟩]
  --> ⊢ ∃ N_1 E, (∀ (k : ℕ), (H ^ k * (V * Vᵀ)).trace = ∑ i, E i ^ k) ∧ ∀ (β : ℝ), (gibbs β H * (V * Vᵀ)).trace = ∑ i, Real.exp (-β * E i)
  have e : H * V = V * (Vᵀ * H * V) := by
    rw [← Matrix.mul_assoc, ← Matrix.mul_assoc, hc, Matrix.mul_assoc, Matrix.mul_assoc, h1, Matrix.mul_one]
  have tr {M : Matrix S S ℝ} {K} (h : M * V = V * K) : trace (M * (V * Vᵀ)) = trace (n := Fin N) K := by
    rw [← Matrix.mul_assoc, h, trace_mul_cycle, h1, one_mul]
  obtain ⟨E, e1, e2⟩ := exists_spectrum (H := Vᵀ * H * V) (by simp [IsSymm, h.eq, Matrix.mul_assoc])
  --> E : Fin N → ℝ;  e1 : ∀ (k : ℕ), ((Vᵀ * H * V) ^ k).trace = ∑ i, E i ^ k
  --> e2 : ∀ (β : ℝ), (gibbs β (Vᵀ * H * V)).trace = ∑ i, Real.exp (-β * E i)
  exact ⟨N, E, fun k => (tr (pow_mul_of_mul e k)).trans (e1 k), fun β => (tr (gibbs_mul_of_mul e β)).trans (e2 β)⟩
theorem chi_add (q g g' : Twist) : chi q (g + g') = chi q g * chi q g' := by
  rw [chi, chi, chi, ← pow_add]
  --> ⊢ (-1) ^ (↑q.1 * ↑(g + g').1 + ↑q.2 * ↑(g + g').2) = (-1) ^ (↑q.1 * ↑g.1 + ↑q.2 * ↑g.2 + (↑q.1 * ↑g'.1 + ↑q.2 * ↑g'.2))
  refine neg_one_pow_congr ?_
  --> ⊢ Even … ↔ Even …
  revert q g g'
  --> ⊢ ∀ (q g g' : Twist), …
  decide +kernel
theorem exists_spectrum_sector {H : Matrix S S ℝ} {D : Twist → Matrix S S ℝ} (h : H.IsSymm)
    (hD : ∀ g, (D g).IsSymm) (hDD : ∀ g g', D g * D g' = D (g + g')) (hc : ∀ g, D g * H = H * D g)
    (q : Twist) : ∃ (N : ℕ) (E : Fin N → ℝ),
      (∀ k : ℕ, (∑ g, chi q g * trace (H ^ k * D g)) / 4 = ∑ i, E i ^ k) ∧
      ∀ β, (∑ g, chi q g * trace (D g * gibbs β H)) / 4 = ∑ i, Real.exp (-β * E i) := by
  have e (g) : chi q g • D g * ∑ g, chi q g • D g = ∑ g, chi q g • D g := by
    rw [Finset.mul_sum]
    --> ⊢ ∑ i, chi q g • D g * chi q i • D i = ∑ g, chi q g • D g
    exact Fintype.sum_equiv (.addLeft g) _ _ fun g' => by rw [smul_mul_smul_comm, hDD, ← chi_add]; /-> g' : Twist  ⊢ chi q (g + g') • D (g + g') = chi q ((Equiv.addLeft g) g') • D ((Equiv.addLeft g) g') -/ rfl
  have := exists_spectrum_on (P := (4⁻¹ : ℝ) • ∑ g, chi q g • D g) h
    (by simp only [IsSymm, transpose_smul, transpose_sum, (hD _).eq])
    (by rw [smul_mul_smul_comm, Finset.sum_mul, Finset.sum_congr rfl fun g _ => e g, Finset.sum_const,
      ← Nat.cast_smul_eq_nsmul ℝ, smul_smul]; /-> ⊢ (4⁻¹ * 4⁻¹ * ↑Finset.univ.card) • ∑ g, chi q g • D g = 4⁻¹ • ∑ g, chi q g • D g -/ norm_num)
    (Commute.smul_left (.sum_left _ _ _ fun g _ => .smul_left (hc g) _) _)
  --> this : ∃ N E, (∀ (k : ℕ), (H ^ k * 4⁻¹ • ∑ g, chi q g • D g).trace = ∑ i, E i ^ k) ∧ ∀ (β : ℝ), (gibbs β H * 4⁻¹ • ∑ g, chi q g • D g).trace = ∑ i, Real.exp (-β * E i)
  simpa only [mul_smul_comm, Finset.mul_sum _ _ (H ^ _), Finset.mul_sum _ _ (gibbs _ H), trace_smul, trace_sum,
    smul_eq_mul, inv_mul_eq_div, trace_mul_comm (D _)] using this
theorem IsPowerSum.of_sector {I : ℕ → Type} [∀ n, Fintype (I n)] [∀ n, DecidableEq (I n)]
    {T : ∀ n, Matrix (I n) (I n) ℝ} {D : ∀ n, Twist → Matrix (I n) (I n) ℝ} {f : Twist → ℕ → ℝ}
    (h : ∀ g k, 2 ≤ k → Tendsto (fun n => trace (T n ^ k * D n g)) atTop (𝓝 (f g k)))
    (hT : ∀ n, (T n).IsSymm) (hD : ∀ n g, (D n g).IsSymm) (hDD : ∀ n g g', D n g * D n g' = D n (g + g'))
    (hc : ∀ n g, D n g * T n = T n * D n g) (q : Twist) : IsPowerSum fun k => (∑ g, chi q g * f g k) / 4 := by
  choose N E hE _ using fun n => exists_spectrum_sector (hT n) (hD n) (hDD n) (hc n) q
  --> N : ℕ → ℕ;  E : (n : ℕ) → Fin (N n) → ℝ
  --> hE : ∀ (n k : ℕ), (∑ g, chi q g * (T n ^ k * D n g).trace) / 4 = ∑ i, E n i ^ k
  --> a✝ : ∀ (n : ℕ) (β : ℝ), (∑ g, chi q g * (D n g * gibbs β (T n)).trace) / 4 = ∑ i, Real.exp (-β * E n i)
  exact .of_tendsto fun k hk =>
    ((tendsto_finsetSum _ fun g _ => (h g k hk).const_mul _).div_const _).congr fun n => hE n k
end Neel
end
section -- Base.Spin
namespace Neel
open Matrix Filter Topology
theorem Sys.isPowerSum_sign {S A : Type} [Fintype S] [DecidableEq S] {β : ℝ} [DecidableEq A] [Fintype A]
    (X : Sys S A) {U G : Matrix S S ℝ} {s : A → ℝ} {σ : ℝ} (hU : IsUnit U)
    (hs : ∀ a, s a * s a = 1) (hh : U * X.h = X.h * U) (hO : ∀ a, U * X.O a = s a • (X.O a * U))
    (hG : U * G = G * U) (hσ : σ * σ = 1) (hβ : 0 ≤ β) :
    IsPowerSum fun k => (trace (tens (fun _ => G) * gibbs β (X.ring k 1)) +
      σ * trace (tens (fun _ => G) * gibbs β (X.ring k s))) / 2 := by
  have e (n) : σ • histSign s n * σ • histSign s n = 1 := by
    rw [smul_mul_smul_comm, hσ, histSign_mul, show s * s = 1 from funext hs, histSign_one, one_smul]
  choose N E hE _ using fun n => exists_spectrum_on (P := (2⁻¹ : ℝ) • (1 + σ • histSign s n))
    (X.TG_isSymm β n G) ((isSymm_one.add ((histSign_isSymm s n).smul _)).smul _)
    (by rw [smul_mul_smul_comm, one_add_mul, mul_one_add, e]; /-> n : ℕ  ⊢ (2⁻¹ * 2⁻¹) • (1 + σ • histSign s n + (σ • histSign s n + 1)) = 2⁻¹ • (1 + σ • histSign s n) -/ module)
    (Commute.smul_left (.add_left (.one_left _) (.smul_left
      ((X.histSign_mul_TG (c := 1) hU hs hh hO (by rwa [one_smul]) β n).trans (one_smul _ _)) _)) _)
  --> N : ℕ → ℕ;  E : (n : ℕ) → Fin (N n) → ℝ
  --> hE : ∀ (n k : ℕ), (X.TG β n G ^ k * 2⁻¹ • (1 + σ • histSign s n)).trace = ∑ i, E n i ^ k
  --> a✝ : ∀ (n : ℕ) (β_1 : ℝ), (gibbs β_1 (X.TG β n G) * 2⁻¹ • (1 + σ • histSign s n)).trace = ∑ i, Real.exp (-β_1 * E n i)
  refine .of_tendsto (t := E) fun k hk => (((X.tendsto_TG_pow hβ hk 1 G).add
    ((X.tendsto_TG_pow hβ hk s G).const_mul _)).div_const _).congr fun n => ?_
  --> k : ℕ;  hk : 2 ≤ k;  n : ℕ
  --> ⊢ ((X.TG β n G ^ k * histSign 1 n).trace + σ * (X.TG β n G ^ k * histSign s n).trace) / 2 = ∑ i, E n i ^ k
  rw [← hE, mul_smul_comm, mul_add, mul_smul_comm, trace_smul, trace_add, trace_smul, histSign_one]
  --> ⊢ ((X.TG β n G ^ k * 1).trace + …) / 2 = 2⁻¹ • ((X.TG β n G ^ k * 1).trace + σ • (X.TG β n G ^ k * histSign s n).trace)
  exact div_eq_inv_mul _ _
variable {β : ℝ} {k L Lx Ly n : ℕ}
theorem chi_mul_self (q g) : chi q g * chi q g = 1 := by rw [chi, ← mul_pow]; /-> ⊢ (-1 * -1) ^ (↑q.1 * ↑g.1 + ↑q.2 * ↑g.2) = 1 -/ simp
theorem portSign_mul_self (g a) : portSign g a * portSign g a = 1 := chi_mul_self ..
theorem portSign_zero : portSign 0 = 1 := by ext; /-> x✝ : Fin 3  ⊢ portSign 0 x✝ = 1 x✝ -/ simp [portSign, chi]
theorem twistOp_eq : twistOp (0, 0) = !![1, 0; 0, 1] ∧ twistOp (0, 1) = !![1, 0; 0, -1] ∧
    twistOp (1, 0) = !![0, 1; 1, 0] ∧ twistOp (1, 1) = !![0, -1; 1, 0] := by
  simp [twistOp, pauliX, pauliZ, ← one_fin_two]
theorem Base.twistOp_cast (g) : twistOp g = (Int.castRingHom ℝ).mapMatrix (twistInt g) := by
  rw [twistInt, map_mul, map_pow, map_pow, twistOp]
  --> ⊢ pauliX ^ ↑g.1 * pauliZ ^ ↑g.2 = (Int.castRingHom ℝ).mapMatrix !![0, 1; 1, 0] ^ ↑g.1 * (Int.castRingHom ℝ).mapMatrix !![1, 0; 0, -1] ^ ↑g.2
  congr 2 <;> simp [← Matrix.ext_iff, pauliX, pauliZ]
open Base in
theorem twistOp_mul (g g') : twistOp g * twistOp g' = (-1 : ℝ) ^ (g.2.val * g'.1.val) • twistOp (g + g') := by
  have : twistInt g * twistInt g' = (-1 : ℤ) ^ (g.2.val * g'.1.val) • twistInt (g + g') := by
    revert g g'; /-> ⊢ ∀ (g g' : Twist), twistInt g * twistInt g' = (-1) ^ (↑g.2 * ↑g'.1) • twistInt (g + g') -/ decide +kernel
  simp only [twistOp_cast, ← map_mul, this, map_zsmul, ← Int.cast_smul_eq_zsmul ℝ]
  --> ⊢ ↑((-1) ^ (↑g.2 * ↑g'.1)) • (Int.castRingHom ℝ).mapMatrix (twistInt (g + g')) = (-1) ^ (↑g.2 * ↑g'.1) • (Int.castRingHom ℝ).mapMatrix (twistInt (g + g'))
  push_cast; /-> ⊢ … = (-1) ^ (↑g.2 * ↑g'.1) • (Int.castRingHom ℝ).mapMatrix (twistInt (g + g')) -/ rfl
theorem twistOp_transpose (g) : (twistOp g)ᵀ = (-1 : ℝ) ^ (g.1.val * g.2.val) • twistOp g := by
  revert g; /-> ⊢ ∀ (g : Twist), (twistOp g)ᵀ = (-1) ^ (↑g.1 * ↑g.2) • twistOp g -/ simp [twistOp_eq, ← Matrix.ext_iff]
theorem twistOp_zero : twistOp 0 = 1 := by simp [twistOp]
theorem isUnit_twistOp (g) : IsUnit (twistOp g) := by
  revert g; /-> ⊢ ∀ (g : Twist), IsUnit (twistOp g) -/ simp [twistOp_eq, isUnit_iff_isUnit_det]
theorem twistOp_mul_port (g a) : twistOp g * port a = portSign g a • (port a * twistOp g) := by
  obtain ⟨c, e⟩ : ∃ c : ℝ, port a = c • twistOp (portCharge a).swap :=
    ⟨![1 / 2, √(13 / 80), -√(13 / 80)] a, by
      --> ⊢ port a = ![1 / 2, √(13 / 80), -√(13 / 80)] a • twistOp (Prod.swap (portCharge a))
      fin_cases a <;> simp [port, portCharge, twistOp_eq, Sz, pauliX, pauliJ, neg_div]⟩
  rw [e, mul_smul_comm, smul_mul_assoc, smul_comm, twistOp_mul, twistOp_mul, add_comm g, smul_smul (portSign g a),
    portSign, chi, ← pow_add]
  --> ⊢ c • (-1) ^ (↑g.2 * ↑(Prod.swap (portCharge a)).1) • twistOp (Prod.swap (portCharge a) + g) = c • (-1) ^ (↑(portCharge a).1 * ↑g.1 + ↑(portCharge a).2 * ↑g.2 + ↑(Prod.swap (portCharge a)).2 * ↑g.1) • twistOp (Prod.swap (portCharge a) + g)
  congr 2
  --> ⊢ (-1) ^ (↑g.2 * ↑(Prod.swap (portCharge a)).1) = (-1) ^ (↑(portCharge a).1 * ↑g.1 + ↑(portCharge a).2 * ↑g.2 + ↑(Prod.swap (portCharge a)).2 * ↑g.1)
  refine neg_one_pow_congr ?_
  --> ⊢ Even … ↔ Even …
  clear e; revert g a
  --> ⊢ ∀ (g : Twist) (a : Fin 3), …
  decide +kernel
theorem port_transpose (a) : (port a)ᵀ = port a ∨ (port a)ᵀ = -port a := by
  fin_cases a <;> simp [port, Sz, pauliX, pauliJ, ← Matrix.ext_iff]
theorem tens_twistOp_mul (h : Even L) (g g') :
    (tens fun _ : Fin L => twistOp g) * (tens fun _ => twistOp g') = tens fun _ => twistOp (g + g') := by
  simp only [tens_mul_tens, twistOp_mul, tens_smul, Fin.prod_const, ← pow_mul, (h.mul_left _).neg_one_pow, one_smul]
theorem twist_mul_row_h (g L s) :
    (tens fun _ => twistOp g) * (spin.row L s).h = (spin.row L s).h * tens fun _ => twistOp g :=
  tens_commute_ringH L (portSign_mul_self g) (by simp [spin]) (twistOp_mul_port g) (twistOp_mul_port g) s
theorem twist_mul_row_O (g L s p) : (tens fun _ => twistOp g) * (spin.row L s).O p =
    portSign g p.2 • ((spin.row L s).O p * tens fun _ => twistOp g) :=
  tens_mul_site_smul (twistOp_mul_port g p.2) p.1
theorem torusOp_zero (Lx Ly) : torusOp 0 Lx Ly = 1 := by simp only [torusOp, twistOp_zero, tens_one]
theorem torusOp_mul (h : Even Ly) (g g') :
    torusOp g Lx Ly * torusOp g' Lx Ly = torusOp (g + g') Lx Ly := by
  rw [torusOp, torusOp, tens_mul_tens, tens_twistOp_mul h, torusOp]
theorem torusOp_isSymm (h : Even Ly) (g) : (torusOp g Lx Ly).IsSymm := by
  simp only [IsSymm, torusOp, tens_transpose, twistOp_transpose, tens_smul, Fin.prod_const, ← pow_mul,
    (h.mul_left _).neg_one_pow, one_smul]
theorem torusOp_commute (g gx gy Lx Ly) : Commute (torusOp g Lx Ly) (torusH gx gy Lx Ly) :=
  tens_commute_ringH Lx (fun _ => portSign_mul_self ..) (twist_mul_row_h ..) (twist_mul_row_O g _ _)
    (twist_mul_row_O g _ _) _
theorem spin_row_isSymm (L s) : (spin.row L s).h.IsSymm := ringH_isSymm_of_sign _ isSymm_zero port_transpose _
theorem torusH_isSymm (gx gy Lx Ly) : (torusH gx gy Lx Ly).IsSymm :=
  ringH_isSymm_of_sign _ (spin_row_isSymm ..) (fun p => by
    --> ⊢ ((spin.row Ly (portSign gy)).O p)ᵀ = (spin.row Ly (portSign gy)).O p ∨ ((spin.row Ly (portSign gy)).O p)ᵀ = -(spin.row Ly (portSign gy)).O p
    obtain h | h := port_transpose p.2 <;> simp [Cell.row, spin, site_transpose, h, site_neg]) _
theorem torusH_eq (gx gy Lx Ly) : torusH gx gy Lx Ly = -∑ x : Fin Lx, ∑ y : Fin Ly, ∑ a,
    ((if x.val + 1 = Lx then portSign gx a else 1) •
        (site x (site y (port a)) * site (finRotate Lx x) (site y (port a))) +
      (if y.val + 1 = Ly then portSign gy a else 1) •
        (site x (site y (port a)) * site x (site (finRotate Ly y) (port a)))) := by
  simp only [torusH, Sys.ring, Cell.row, ringH, spin, site_zero, Finset.sum_const_zero, zero_sub, site_neg,
    site_sum, site_smul, site_mul, Fintype.sum_prod_type, Finset.sum_add_distrib, Finset.sum_neg_distrib]
  rw [neg_add_rev, sub_eq_add_neg]
theorem trace_swapXY (M) : trace (swapXY Lx Ly M) = trace M := trace_submatrix_equiv M _
theorem swapXY_tens (G : Fin Lx → Fin Ly → Matrix (Fin 2) (Fin 2) ℝ) :
    swapXY Lx Ly (tens fun x => tens fun y => G x y) = tens fun y => tens fun x => G x y := by
  ext σ τ; /-> σ τ : Fin Ly → Fin Lx → Fin 2  ⊢ (swapXY Lx Ly) (tens fun x => tens fun y => G x y) σ τ = tens (fun y => tens fun x => G x y) σ τ -/ exact Finset.prod_comm (s := .univ) (t := .univ) (f := fun x y => G x y (σ y x) (τ y x))
theorem swapXY_site (x y G) : swapXY Lx Ly (site x (site y G)) = site y (site x G) := by
  have e {a b} (x : Fin a) (y : Fin b) : site x (site y G) =
      tens fun x' => tens fun y' => if x' = x ∧ y' = y then G else 1 :=
    congrArg tens (funext fun x' => by split_ifs <;> simp [site, tens_one, *])
  simp only [e, swapXY_tens, and_comm]
theorem swapXY_torusH (gx gy) : swapXY Lx Ly (torusH gx gy Lx Ly) = torusH gy gx Ly Lx := by
  simp only [torusH_eq, map_neg, map_sum, map_add, map_smul, map_mul, swapXY_site]
  rw [Finset.sum_comm, neg_inj]
  exact Fintype.sum_congr _ _ fun _ => Fintype.sum_congr _ _ fun _ => Fintype.sum_congr _ _ fun _ => add_comm ..
theorem torusH_swap (gx gy Lx Ly) :
    (torusH gx gy Lx Ly).submatrix Function.swap Function.swap = torusH gy gx Ly Lx :=
  swapXY_torusH gx gy
theorem Z_swap (gx gy gt Lx Ly β) : Z gx gy gt Lx Ly β = Z gy gx gt Ly Lx β := by
  rw [Z, ← trace_swapXY, map_mul, map_gibbs, swapXY_torusH, torusOp, swapXY_tens]; /-> ⊢ ((tens fun y => tens fun x => twistOp gt) * gibbs β (torusH gy gx Ly Lx)).trace = Z gy gx gt Ly Lx β -/ rfl
theorem corr_swap (gx gy β) (x x' : Fin Lx) (y y' : Fin Ly) (G G' : Matrix (Fin 2) (Fin 2) ℝ) :
    trace (site x (site y G) * site x' (site y' G') * gibbs β (torusH gx gy Lx Ly)) =
      trace (site y (site x G) * site y' (site x' G') * gibbs β (torusH gy gx Ly Lx)) := by
  rw [← trace_swapXY, map_mul, map_mul, map_gibbs, swapXY_torusH, swapXY_site, swapXY_site]
theorem isPowerSum_Z (q gy gt : Twist) (hL : Even Ly) (hβ : 0 ≤ β) :
    IsPowerSum fun Lx => (∑ g, chi q g * Z g gy gt Lx Ly β) / 4 := by
  refine .of_sector (fun g k hk => Sys.tendsto_TG_pow _ hβ hk _ _) (fun _ => Sys.TG_isSymm ..)
    (fun _ _ => histSign_isSymm ..) (fun n g g' => ?_) (fun n g => ?_) q
  --> n : ℕ;  g g' : Twist
  --> ⊢ histSign (fun p => portSign g p.2) n * histSign (fun p => portSign g' p.2) n = histSign (fun p => portSign (g + g') p.2) n
  · simp only [histSign_mul, portSign, chi_add]; /-> ⊢ histSign ((fun p => chi (portCharge p.2) g) * fun p => chi (portCharge p.2) g') n = histSign (fun p => chi (portCharge p.2) g * chi (portCharge p.2) g') n -/ rfl
  --> n : ℕ;  g : Twist
  --> ⊢ histSign (fun p => portSign g p.2) n * (spin.row Ly (portSign gy)).TG β n (tens fun x => twistOp gt) = (spin.row Ly (portSign gy)).TG β n (tens fun x => twistOp gt) * histSign (fun p => portSign g p.2) n
  · refine (Sys.histSign_mul_TG _ (c := 1) (isUnit_tens (isUnit_twistOp g)) (fun _ => portSign_mul_self ..)
      (twist_mul_row_h ..) (twist_mul_row_O g _ _) ?_ β n).trans (one_smul _ _)
    --> ⊢ ((tens fun x => twistOp g) * tens fun x => twistOp gt) = 1 • ((tens fun x => twistOp gt) * tens fun x => twistOp g)
    rw [one_smul, tens_twistOp_mul hL, tens_twistOp_mul hL, add_comm]
theorem exists_levels_Z (q gx gy : Twist) (Lx : ℕ) (hL : Even Ly) :
    ∃ (N : ℕ) (E : Fin N → ℝ), ∀ β,
      (∑ g, chi q g * Z gx gy g Lx Ly β) / 4 = ∑ i, Real.exp (-β * E i) := by
  obtain ⟨N, E, -, h⟩ := exists_spectrum_sector (torusH_isSymm gx gy Lx Ly) (torusOp_isSymm hL)
    (torusOp_mul hL) (fun _ => torusOp_commute ..) q
  --> N : ℕ;  E : Fin N → ℝ
  --> h : ∀ (β : ℝ), (∑ g, chi q g * (torusOp g Lx Ly * gibbs β (torusH gx gy Lx Ly)).trace) / 4 = ∑ i, Real.exp (-β * E i)
  exact ⟨N, E, h⟩
theorem rowT_isSymm (L β n) : (rowT L β n).IsSymm := Sys.T_isSymm ..
theorem rowZ_isSymm (L β n t y) : (rowZ L β n t y).IsSymm := Sys.Tins_isSymm ..
theorem rowD_isSymm (g L n) : (rowD g L n).IsSymm := histSign_isSymm ..
theorem rowD_zero (L n) : rowD 0 L n = 1 := by rw [rowD, portSign_zero]; /-> ⊢ histSign (fun p => 1 p.2) n = 1 -/ exact histSign_one n
theorem rowD_mul (g g' L n) : rowD g L n * rowD g' L n = rowD (g + g') L n := by
  simp only [rowD, histSign_mul, portSign, chi_add]; rfl
theorem rowD_mul_rowT (g L β n) : rowD g L n * rowT L β n = rowT L β n * rowD g L n :=
  (Sys.histSign_mul_TG _ (c := 1) (isUnit_tens (isUnit_twistOp g)) (fun _ => portSign_mul_self ..)
    (twist_mul_row_h ..) (twist_mul_row_O g _ _) (by simp) β n).trans (one_smul _ _)
theorem rowD_mul_rowZ (g L β n t y) (ht : t < n) :
    rowD g L n * rowZ L β n t y = chi (1, 0) g • (rowZ L β n t y * rowD g L n) :=
  Sys.histSign_mul_Tins _ (isUnit_tens (isUnit_twistOp g)) (fun _ => portSign_mul_self ..)
    (twist_mul_row_h ..) (twist_mul_row_O g _ _) (twist_mul_row_O g L 1 (y, 0)) β n ⟨t, ht⟩
theorem rowD_mul_rowA (g L β n) :
    rowD g L n * rowA L β n = chi (1, 0) g • (rowA L β n * rowD g L n) :=
  histSign_mul_lower (fun p => by
    --> ⊢ chi (1, 0) g * (szField p.2 * portSign g p.2) = szField p.2
    unfold szField; split_ifs with h <;> simp [h, portSign, portCharge, chi_mul_self]) β n
theorem shift_zero {A} [NeZero n] [NeZero L] : shift (A := A) (0 : Fin n) (0 : Fin L) = 1 := by
  ext l u : 2; /-> l : Hist (Fin L × A) n;  u : Fin n  ⊢ (shift 0 0) l u = 1 l u -/ simp [shift_apply]
theorem shift_mul {A} (t t' : Fin n) (y y' : Fin L) :
    shift (A := A) t y * shift t' y' = shift (t + t') (y + y') := by
  have := y.neZero
  --> this : NeZero L
  ext l u : 2; /-> l : Hist (Fin L × A) n;  u : Fin n  ⊢ (shift t y * shift t' y') l u = (shift (t + t') (y + y')) l u -/ simp [shift_apply, add_assoc, Function.comp_def, sub_add_eq_sub_sub_swap]
theorem rowT_shift (β) (t : Fin n) (y : Fin L) :
    (rowT L β n).submatrix (shift t y) (shift t y) = rowT L β n := by
  simpa only [Sys.Tins_self, rowT] using spin.Tins_shift β t y y 1 (u := n) (u' := n) fun v =>
    iff_of_false (Fin.is_lt _).ne v.2.ne
theorem rowD_shift (g) (t : Fin n) (y : Fin L) :
    (rowD g L n).submatrix (shift t y) (shift t y) = rowD g L n := by
  rw [rowD, histSign, submatrix_diagonal_equiv]
  --> ⊢ diagonal ((fun l => ∏ t, (l t).elim 1 fun p => portSign g p.2) ∘ ⇑(shift t y)) = diagonal fun l => ∏ t, (l t).elim 1 fun p => portSign g p.2
  refine congrArg diagonal (funext fun l => Fintype.prod_equiv (finCycle t) _ _ fun u => ?_)
  --> l : Hist (Fin L × Fin 3) n;  u : Fin n
  --> ⊢ (((shift t y) l u).elim 1 fun p => portSign g p.2) = (l ((finCycle t) u)).elim 1 fun p => portSign g p.2
  rw [shift_apply, finCycle_apply]
  --> ⊢ ((Option.map (fun p => (p.1 - y, p.2)) (l (u + t))).elim 1 fun p => portSign g p.2) = (l (u + t)).elim 1 fun p => portSign g p.2
  cases l (u + t) <;> rfl
theorem rowZ_shift (β) (u t : Fin n) (x y : Fin L) :
    (rowZ L β n u x).submatrix (shift t y) (shift t y) = rowZ L β n (u + t : Fin n) (x + y) :=
  spin.Tins_shift β t x y Sz fun v => by simp [Fin.val_inj]
theorem rowA_mul_rowT (L β n) : rowA L β n * rowT L β n = rowT L β n * (rowA L β n)ᵀ := Sys.lower_mul_T ..
theorem rowA_mul_rowT_eq (L) (hβ : 0 ≤ β) (n) :
    rowA L β n * rowT L β n = (β / n) • ∑ t : Fin n, ∑ y, rowZ L β n t y := by
  rw [rowA, rowT, Sys.lower_mul_T_eq, Real.mul_self_sqrt (by positivity)]
  --> ⊢ (β / ↑n) • ∑ t, (spin.row L 1).Tins β n (↑t) (∑ a, szField a.2 • (spin.row L 1).O a) = …
  simp only [Sys.Tins_sum]
  --> ⊢ (β / ↑n) • ∑ x, ∑ i, szField i.2 • (spin.row L 1).Tins β n (↑x) ((spin.row L 1).O i) = …
  simp only [Fintype.sum_prod_type, szField, ite_smul, one_smul, zero_smul, Fintype.sum_ite_eq']
  --> ⊢ (β / ↑n) • ∑ x, ∑ x_1, (spin.row L 1).Tins β n (↑x) ((spin.row L 1).O (x_1, 0)) = …
  rfl
theorem szField_dot (L : ℕ) : (fun p : Fin L × Fin 3 => szField p.2) ⬝ᵥ (fun p => szField p.2) = L := by
  rw [dotProduct, Fintype.sum_prod_type]; /-> ⊢ ∑ x, ∑ y, szField (x, y).2 * szField (x, y).2 = ↑L -/ simp [szField]
theorem rowA_transpose_le (hβ : 0 ≤ β) (x : RowHist L n → ℝ) :
    (rowA L β n)ᵀ *ᵥ x ⬝ᵥ (rowA L β n)ᵀ *ᵥ x ≤
      rowA L β n *ᵥ x ⬝ᵥ rowA L β n *ᵥ x + L * β * (x ⬝ᵥ x) := by
  rw [mul_comm _ β, ← szField_dot]; /-> ⊢ … ≤ rowA L β n *ᵥ x ⬝ᵥ rowA L β n *ᵥ x + (β * (fun p => szField p.2) ⬝ᵥ fun p => szField p.2) * x ⬝ᵥ x -/ exact lower_transpose_le _ hβ n x
theorem torusH_zero (g Lx Ly) : torusH g 0 Lx Ly = (spin.row Ly 1).ring Lx fun p => portSign g p.2 := by
  rw [torusH, portSign_zero]
theorem torusH_zero_zero (Lx Ly) : torusH 0 0 Lx Ly = (spin.row Ly 1).ring Lx 1 := by
  rw [torusH, portSign_zero]; /-> ⊢ ((spin.row Ly 1).ring Lx fun p => 1 p.2) = (spin.row Ly 1).ring Lx 1 -/ rfl
theorem tendsto_rowT_pow (g L) (hβ : 0 ≤ β) (hk : 2 ≤ k) :
    Tendsto (fun n => trace (rowT L β n ^ k * rowD g L n)) atTop (𝓝 (Z g 0 0 k L β)) := by
  rw [Z, torusH_zero, torusOp_zero, ← tens_one]; /-> ⊢ Tendsto … atTop (𝓝 ((tens fun x => 1) * gibbs β ((spin.row L 1).ring k fun p => portSign g p.2)).trace) -/ exact Sys.tendsto_TG_pow _ hβ hk _ _
theorem tendsto_rowZ_pow (y : Fin L) (hβ : 0 ≤ β) (hk : 2 ≤ k) :
    Tendsto (fun n => trace (rowZ L β n 0 y ^ k)) atTop
      (𝓝 (trace (tens (fun _ => site y Sz) * gibbs β (torusH 0 0 k L)))) := by
  rw [torusH_zero_zero]; /-> ⊢ Tendsto … atTop (𝓝 ((tens fun x => site y Sz) * gibbs β ((spin.row L 1).ring k 1)).trace) -/ exact Sys.tendsto_Tins_pow _ hβ hk _
theorem tendsto_rowTins (G) (hβ : 0 ≤ β) (hk : 1 ≤ k) (x : Fin (k + 1)) :
    Tendsto (fun n => trace ((spin.row L 1).Tins β n 0 G * rowT L β n ^ k)) atTop
      (𝓝 (trace (site x G * gibbs β (torusH 0 0 (k + 1) L)))) := by
  rw [torusH_zero_zero]; /-> ⊢ Tendsto … atTop (𝓝 (site x G * gibbs β ((spin.row L 1).ring (k + 1) 1)).trace) -/ exact Sys.tendsto_Tins _ G hβ hk x
theorem tendsto_rowTins_two (hβ : 0 ≤ β) {p q : ℕ} {x x' : Fin k} (hp : x.val + p + 1 = x'.val)
    (hq : p + q + 2 = k) (G G') :
    Tendsto (fun n => trace ((spin.row L 1).Tins β n 0 G * rowT L β n ^ p *
        (spin.row L 1).Tins β n 0 G' * rowT L β n ^ q)) atTop
      (𝓝 (trace (site x G * site x' G' * gibbs β (torusH 0 0 k L)))) := by
  rw [torusH_zero_zero]; /-> ⊢ Tendsto … atTop (𝓝 (site x G * site x' G' * gibbs β ((spin.row L 1).ring k 1)).trace) -/ exact Sys.tendsto_Tins_two _ hβ hp hq G G'
theorem tendsto_corr (hβ : 0 ≤ β) {p q : ℕ} {x x' : Fin k} (hp : x.val + p + 1 = x'.val)
    (hq : p + q + 2 = k) (y y' : Fin L) :
    Tendsto (fun n => trace (rowZ L β n 0 y * rowT L β n ^ p * rowZ L β n 0 y' * rowT L β n ^ q)) atTop
      (𝓝 (trace (site x (site y Sz) * site x' (site y' Sz) * gibbs β (torusH 0 0 k L)))) :=
  tendsto_rowTins_two hβ hp hq _ _
end Neel
end
section -- Base.Poly
namespace Neel
open Matrix Kronecker Filter Topology
namespace IsPoly
variable {ι : Type} {f g : ℝ → ℝ → ℝ} {F : ι → ℝ → ℝ → ℝ} {s : Finset ι}
theorem sub (hf : IsPoly f) (hg : IsPoly g) : IsPoly fun ε z => f ε z - g ε z := by
  simpa [sub_eq_add_neg] using hf.add ((const (-1)).mul hg)
theorem sum (h : ∀ i, IsPoly (F i)) : IsPoly fun ε z => ∑ i ∈ s, F i ε z := by
  simpa only [← Finset.sum_apply] using s.sum_induction F IsPoly (fun _ _ => add) (const 0) fun i _ => h i
theorem prod (h : ∀ i, IsPoly (F i)) : IsPoly fun ε z => ∏ i ∈ s, F i ε z := by
  simpa only [← Finset.prod_apply] using s.prod_induction F IsPoly (fun _ _ => mul) (const 1) fun i _ => h i
theorem comp (hf : IsPoly f) (hg : IsPoly g) : IsPoly fun ε z => f ε (g ε z) := by
  induction hf with
  --> c : ℝ  ⊢ IsPoly fun ε z => (fun x x_1 => c) ε (g ε z)
  | const c => exact const c
  --> ⊢ IsPoly fun ε z => (fun ε x => ε) ε (g ε z)
  | fst => exact fst
  --> ⊢ IsPoly fun ε z => (fun x z => z) ε (g ε z)
  | snd => exact hg
  --> a✝¹ : IsPoly f✝;  a✝ : IsPoly g✝;  a : IsPoly fun ε z => f✝ ε (g ε z)
  --> b : IsPoly fun ε z => g✝ ε (g ε z)  ⊢ IsPoly fun ε z => (fun ε z => f✝ ε z + g✝ ε z) ε (g ε z)
  | add _ _ a b => exact a.add b
  --> a✝¹ : IsPoly f✝;  a✝ : IsPoly g✝;  a : IsPoly fun ε z => f✝ ε (g ε z)
  --> b : IsPoly fun ε z => g✝ ε (g ε z)  ⊢ IsPoly fun ε z => (fun ε z => f✝ ε z * g✝ ε z) ε (g ε z)
  | mul _ _ a b => exact a.mul b
theorem contDiff (hf : IsPoly f) (ε) {k} : ContDiff ℝ k (f ε) := by
  induction hf <;> fun_prop
theorem exists_complex (hf : IsPoly f) :
    ∃ F : ℂ × ℂ → ℂ, Differentiable ℂ F ∧ ∀ ε z : ℝ, F (ε, z) = f ε z := by
  induction hf with
  --> c : ℝ  ⊢ ∃ F, Differentiable ℂ F ∧ ∀ (ε z : ℝ), F (↑ε, ↑z) = ↑((fun x x_1 => c) ε z)
  | const c => exact ⟨fun _ => c, differentiable_const _, fun _ _ => rfl⟩
  --> ⊢ ∃ F, Differentiable ℂ F ∧ ∀ (ε z : ℝ), F (↑ε, ↑z) = ↑((fun ε x => ε) ε z)
  | fst => exact ⟨_, differentiable_fst, fun _ _ => rfl⟩
  --> ⊢ ∃ F, Differentiable ℂ F ∧ ∀ (ε z : ℝ), F (↑ε, ↑z) = ↑((fun x z => z) ε z)
  | snd => exact ⟨_, differentiable_snd, fun _ _ => rfl⟩
  --> a✝¹ : IsPoly f✝;  a✝ : IsPoly g✝;  a : ∃ F, Differentiable ℂ F ∧ ∀ (ε z : ℝ), F (↑ε, ↑z) = ↑(f✝ ε z)
  --> b : ∃ F, Differentiable ℂ F ∧ ∀ (ε z : ℝ), F (↑ε, ↑z) = ↑(g✝ ε z)
  --> ⊢ ∃ F, Differentiable ℂ F ∧ ∀ (ε z : ℝ), F (↑ε, ↑z) = ↑((fun ε z => f✝ ε z + g✝ ε z) ε z)
  | add _ _ a b => obtain ⟨⟨F, hF, eF⟩, G, hG, eG⟩ := And.intro a b; /-> F : ℂ × ℂ → ℂ;  hF : Differentiable ℂ F;  eF : ∀ (ε z : ℝ), F (↑ε, ↑z) = ↑(f✝ ε z);  G : ℂ × ℂ → ℂ;  hG : Differentiable ℂ G;  eG : ∀ (ε z : ℝ), G (↑ε, ↑z) = ↑(g✝ ε z) -/ exact ⟨_, hF.add hG, by simp [eF, eG]⟩
  --> a✝¹ : IsPoly f✝;  a✝ : IsPoly g✝;  a : ∃ F, Differentiable ℂ F ∧ ∀ (ε z : ℝ), F (↑ε, ↑z) = ↑(f✝ ε z)
  --> b : ∃ F, Differentiable ℂ F ∧ ∀ (ε z : ℝ), F (↑ε, ↑z) = ↑(g✝ ε z)
  --> ⊢ ∃ F, Differentiable ℂ F ∧ ∀ (ε z : ℝ), F (↑ε, ↑z) = ↑((fun ε z => f✝ ε z * g✝ ε z) ε z)
  | mul _ _ a b => obtain ⟨⟨F, hF, eF⟩, G, hG, eG⟩ := And.intro a b; exact ⟨_, hF.mul hG, by simp [eF, eG]⟩
end IsPoly
variable {ι S S' A C : Type}
namespace PolyMat
variable {M N : ℝ → ℝ → Matrix S S ℝ} {F G : ι → ℝ → ℝ → Matrix S S ℝ}
theorem const (M : Matrix S S ℝ) : PolyMat fun _ _ => M := fun _ _ => .const _
theorem add (hM : PolyMat M) (hN : PolyMat N) : PolyMat fun ε z => M ε z + N ε z :=
  fun i j => (hM i j).add (hN i j)
theorem sub (hM : PolyMat M) (hN : PolyMat N) : PolyMat fun ε z => M ε z - N ε z :=
  fun i j => (hM i j).sub (hN i j)
theorem smul {f} (hf : IsPoly f) (hM : PolyMat M) : PolyMat fun ε z => f ε z • M ε z :=
  fun i j => hf.mul (hM i j)
theorem comp {f} (hM : PolyMat M) (hf : IsPoly f) : PolyMat fun ε z => M ε (f ε z) :=
  fun i j => (hM i j).comp hf
theorem sum {s : Finset ι} (h : ∀ i, PolyMat (F i)) : PolyMat fun ε z => ∑ i ∈ s, F i ε z :=
  fun a b => by simpa only [Matrix.sum_apply] using IsPoly.sum fun i => h i a b
theorem mul [Fintype S] (hM : PolyMat M) (hN : PolyMat N) : PolyMat fun ε z => M ε z * N ε z :=
  fun i j => IsPoly.sum fun k => (hM i k).mul (hN k j)
theorem prod [Fintype S] [DecidableEq S] {n} {F : Fin n → ℝ → ℝ → Matrix S S ℝ} (h : ∀ i, PolyMat (F i)) :
    PolyMat fun ε z => (List.ofFn fun i => F i ε z).prod := by
  induction n with
  --> F : Fin 0 → ℝ → ℝ → Matrix S S ℝ;  h : ∀ (i : Fin 0), PolyMat (F i)
  | zero => simpa using const 1
  --> ih : ∀ {F : Fin n → ℝ → ℝ → Matrix S S ℝ}, (∀ (i : Fin n), PolyMat (F i)) → PolyMat fun ε z => (List.ofFn fun i => F i ε z).prod
  --> F : Fin (n + 1) → ℝ → ℝ → Matrix S S ℝ;  h : ∀ (i : Fin (n + 1)), PolyMat (F i)
  | succ n ih => simpa only [List.ofFn_succ, List.prod_cons] using (h 0).mul (ih fun i => h i.succ)
protected theorem site [Fintype ι] [DecidableEq ι] [DecidableEq S] (hM : PolyMat M) (i : ι) :
    PolyMat fun ε z => site i (M ε z) := fun σ τ => by
  --> ⊢ IsPoly fun ε z => (fun ε z => site i (M ε z)) ε z σ τ
  simpa only [site_apply_mul] using (hM _ _).mul (.const _)
protected theorem ringH [Fintype S] [DecidableEq S] [Fintype ι] (hM : PolyMat M) (hF : ∀ i, PolyMat (F i))
    (hG : ∀ i, PolyMat (G i)) (k s) : PolyMat fun ε z => ringH k (M ε z) (F · ε z) (G · ε z) s :=
  (sum hM.site).sub (sum fun i => sum fun c => smul (.const _) (((hF c).site i).mul ((hG c).site _)))
end PolyMat
theorem Base.tendsto_iteratedDeriv_re {G : ℕ → ℂ → ℂ} {g : ℂ → ℂ} (hG : ∀ n, Differentiable ℂ (G n))
    (h : TendstoLocallyUniformlyOn G g atTop .univ) (j : ℕ) (x : ℝ) :
    Tendsto (fun n => iteratedDeriv j (fun z : ℝ => (G n z).re) x) atTop
      (𝓝 (iteratedDeriv j (fun z : ℝ => (g z).re) x)) := by
  induction j generalizing G g with
  --> ⊢ Tendsto (fun n => iteratedDeriv 0 (fun z => (G n ↑z).re) x) atTop (𝓝 (iteratedDeriv 0 (fun z => (g ↑z).re) x))
  | zero => exact (Complex.continuous_re.tendsto _).comp (h.tendsto_at trivial)
  | succ j ih =>
    --> ih : ∀ {G : ℕ → ℂ → ℂ} {g : ℂ → ℂ}, (∀ (n : ℕ), Differentiable ℂ (G n)) → TendstoLocallyUniformlyOn G g atTop Set.univ → Tendsto (fun n => iteratedDeriv j (fun z => (G n ↑z).re) x) atTop (𝓝 (iteratedDeriv j (fun z => (g ↑z).re) x))
    --> ⊢ Tendsto (fun n => iteratedDeriv (j + 1) (fun z => (G n ↑z).re) x) atTop (𝓝 (iteratedDeriv (j + 1) (fun z => (g ↑z).re) x))
    have e {g : ℂ → ℂ} (hg : Differentiable ℂ g) : deriv (fun z : ℝ => (g z).re) = fun z : ℝ => (deriv g z).re :=
      funext fun z => (hg z).hasDerivAt.real_of_complex.deriv
    have d : ∀ᶠ n in atTop, DifferentiableOn ℂ (G n) .univ := .of_forall fun n => (hG n).differentiableOn
    simp only [iteratedDeriv_succ', e (hG _), e (differentiableOn_univ.1 (h.differentiableOn d isOpen_univ))]
    --> ⊢ Tendsto (fun n => iteratedDeriv j (fun z => (deriv (G n) ↑z).re) x) atTop (𝓝 (iteratedDeriv j (fun z => (deriv g ↑z).re) x))
    exact ih (fun n => (hG n).deriv) (h.deriv d isOpen_univ)
theorem PolyMat.exists_complex [Fintype S] [DecidableEq S] {H : ℝ → ℝ → Matrix S S ℝ} (hH : PolyMat H) (β : ℝ) :
    ∃ (G : ℕ → ℂ → ℂ) (g : ℂ → ℂ), (∀ n, Differentiable ℂ (G n)) ∧ TendstoLocallyUniformlyOn G g atTop .univ ∧
      (∀ n (z : ℝ), (G n z).re = trace ((1 - (β / n) • H (β / n) z) ^ n)) ∧
      ∀ z : ℝ, (g z).re = trace (gibbs β (H 0 z)) := by
  choose F dF eF using fun i j => (hH i j).exists_complex
  --> F : S → S → ℂ × ℂ → ℂ;  dF : ∀ (i j : S), Differentiable ℂ (F i j)
  --> eF : ∀ (i j : S) (ε z : ℝ), F i j (↑ε, ↑z) = ↑(H ε z i j)
  let K (p : ℂ × ℂ) : Matrix S S ℂ := of fun i j => F i j p
  have cK : Continuous K := continuous_matrix fun i j => (dF i j).continuous
  let G (n : ℕ) (z : ℂ) := trace ((1 + (-(β / n)) • K ((β / n : ℝ), z)) ^ n)
  let g (z : ℂ) := trace (NormedSpace.exp ((-β) • K ((0 : ℝ), z)))
  have lim (z) : Tendsto (fun p : ℕ × ℂ => G p.1 p.2) (atTop ×ˢ 𝓝 z) (𝓝 (g z)) := by
    refine (continuous_id.matrix_trace.tendsto _).comp (tendsto_matrix_one_add_pow tendsto_fst ?_)
    --> ⊢ Tendsto (fun i => ↑i.1 • -(β / ↑i.1) • K (↑(β / ↑i.1), i.2)) (atTop ×ˢ 𝓝 z) (𝓝 (-β • K (↑0, z)))
    refine (((cK.tendsto _).comp (((tendsto_const_div_atTop_nhds_zero_nat β).ofReal.comp tendsto_fst).prodMk_nhds
      tendsto_snd)).const_smul (-β)).congr' ?_
    --> ⊢ (fun x => -β • (K ∘ fun c => (((fun x => ↑(β / ↑x)) ∘ Prod.fst) c, c.2)) x) =ᶠ[atTop ×ˢ 𝓝 z] fun i => …
    filter_upwards [tendsto_fst.eventually_gt_atTop 0] with p hp
    --> p : ℕ × ℂ;  hp : 0 < p.1
    --> ⊢ -β • (K ∘ fun c => (((fun x => ↑(β / ↑x)) ∘ Prod.fst) c, c.2)) p = ↑p.1 • -(β / ↑p.1) • K (↑(β / ↑p.1), p.2)
    rw [smul_smul, mul_neg, mul_div_cancel₀ _ (by positivity)]; /-> ⊢ -β • (K ∘ fun c => (((fun x => ↑(β / ↑x)) ∘ Prod.fst) c, c.2)) p = -β • K (↑(β / ↑p.1), p.2) -/ rfl
  have cexp : Continuous (NormedSpace.exp : Matrix S S ℂ → _) :=
    have := Module.Free.of_divisionRing ℝ ℂ
    open scoped Norms.Operator in NormedSpace.exp_continuous
  --> cexp : Continuous NormedSpace.exp
  have cg : Continuous g := (cexp.comp (by fun_prop)).matrix_trace
  have u : TendstoLocallyUniformlyOn G g atTop .univ :=
    (tendstoLocallyUniformly_iff_forall_tendsto.2 fun z =>
      (((cg.tendsto z).comp tendsto_snd).prodMk_nhds (lim z)).mono_right (nhds_le_uniformity _)).tendstoLocallyUniformlyOn
  have eG (n : ℕ) (z : ℝ) : (G n z).re = trace ((1 - (β / n) • H (β / n) z) ^ n) := by
    have (ε : ℝ) : 1 + (-ε) • K (ε, z) = Complex.ofRealAm.mapMatrix (1 - ε • H ε z) := by
      rw [map_sub, map_one, map_smul, neg_smul, sub_eq_add_neg]
      --> ⊢ 1 + -(ε • K (↑ε, ↑z)) = 1 + -(ε • Complex.ofRealAm.mapMatrix (H ε z))
      simp only [K, eF]; /-> ⊢ 1 + -(ε • of fun i j => ↑(H ε z i j)) = 1 + -(ε • Complex.ofRealAm.mapMatrix (H ε z)) -/ rfl
    simp only [G, this, ← map_pow, trace, Complex.re_sum]; /-> ⊢ ∑ i, ((Complex.ofRealAm.mapMatrix ((1 - (β / ↑n) • H (β / ↑n) z) ^ n)).diag i).re = ∑ i, ((1 - (β / ↑n) • H (β / ↑n) z) ^ n).diag i -/ rfl
  refine ⟨G, g, fun n => ?_, u, eG, fun z => tendsto_nhds_unique
    (((Complex.continuous_re.tendsto _).comp (u.tendsto_at trivial)).congr (eG · z))
    ((continuous_id.matrix_trace.tendsto _).comp (tendsto_gibbs_of_tendsto β ?_))⟩
  --> n : ℕ  ⊢ Differentiable ℂ (G n)
  · have (ε : ℝ) (m : ℕ) (i j) : Differentiable ℂ fun z => ((1 + (-ε) • K (ε, z)) ^ m) i j := by
      induction m generalizing j with
      --> ⊢ Differentiable ℂ fun z => ((1 + -ε • K (↑ε, z)) ^ 0) i j
      | zero => simp
      --> ih : ∀ (j : S), Differentiable ℂ fun z => ((1 + -ε • K (↑ε, z)) ^ m) i j
      --> ⊢ Differentiable ℂ fun z => ((1 + -ε • K (↑ε, z)) ^ (m + 1)) i j
      | succ m ih => simp only [pow_succ, mul_apply]; /-> ⊢ Differentiable ℂ fun z => ∑ j_1, ((1 + -ε • K (↑ε, z)) ^ m) i j_1 * (1 + -ε • K (↑ε, z)) j_1 j -/ exact .fun_sum fun k _ => (ih k).mul (by simp [K]; /-> k : S;  x✝ : k ∈ Finset.univ  ⊢ Differentiable ℂ fun y => ↑ε * F k j (↑ε, y) -/ fun_prop)
    exact .fun_sum fun i _ => this _ n i i
  --> z : ℝ  ⊢ Tendsto (fun x => H (β / ↑x) z) atTop (𝓝 (H 0 z))
  · have : Continuous (H · z) := continuous_matrix fun i j => by
      --> i j : S  ⊢ Continuous fun a => H a z i j
      have := (dF i j).continuous
      --> this : Continuous (F i j)
      exact (by fun_prop : Continuous fun ε : ℝ => (F i j (ε, z)).re).congr fun ε => by rw [eF]; /-> ε : ℝ  ⊢ (↑(H ε z i j)).re = H ε z i j -/ rfl
    exact (this.tendsto 0).comp (tendsto_const_div_atTop_nhds_zero_nat β)
theorem PolyMat.tendsto [Fintype S] [DecidableEq S] {H : ℝ → ℝ → Matrix S S ℝ} (hH : PolyMat H) (β : ℝ) (j x) :
    Tendsto (fun n : ℕ => iteratedDeriv j (fun z => trace ((1 - (β / n) • H (β / n) z) ^ n)) x) atTop
      (𝓝 (iteratedDeriv j (fun z => trace (gibbs β (H 0 z))) x)) := by
  obtain ⟨G, g, d, u, e1, e2⟩ := hH.exists_complex β
  --> G : ℕ → ℂ → ℂ;  g : ℂ → ℂ;  d : ∀ (n : ℕ), Differentiable ℂ (G n)
  --> u : TendstoLocallyUniformlyOn G g atTop Set.univ
  --> e1 : ∀ (n : ℕ) (z : ℝ), (G n ↑z).re = ((1 - (β / ↑n) • H (β / ↑n) z) ^ n).trace
  --> e2 : ∀ (z : ℝ), (g ↑z).re = (gibbs β (H 0 z)).trace
  simpa only [e1, e2] using Base.tendsto_iteratedDeriv_re d u j x
theorem PolyMat.contDiff_gibbs [Fintype S] [DecidableEq S] {H : ℝ → ℝ → Matrix S S ℝ} (hH : PolyMat H) (β) {k} :
    ContDiff ℝ k fun z => trace (gibbs β (H 0 z)) := by
  obtain ⟨G, g, d, u, -, e⟩ := hH.exists_complex β
  --> G : ℕ → ℂ → ℂ;  g : ℂ → ℂ;  d : ∀ (n : ℕ), Differentiable ℂ (G n)
  --> u : TendstoLocallyUniformlyOn G g atTop Set.univ;  e : ∀ (z : ℝ), (g ↑z).re = (gibbs β (H 0 z)).trace
  simpa only [e] using (differentiableOn_univ.1 (u.differentiableOn (.of_forall fun n => (d n).differentiableOn)
    isOpen_univ)).contDiff.real_of_complex
theorem Cell.line_zero (X X' : Cell S A C) : X.line X' 0 = X := by simp [line]
namespace Cell.Poly
variable {X : ℝ → Cell S A C}
theorem const (X : Cell S A C) : Poly fun _ => X :=
  ⟨.const _, fun _ => .const _, fun _ => .const _, fun _ => .const _⟩
theorem line (X X' : Cell S A C) : Poly (X.line X') :=
  have (M N : Matrix S S ℝ) := (PolyMat.const M).add (.smul .snd (.const N))
  ⟨this _ _, fun _ => this _ _, fun _ => this _ _, fun _ => this _ _⟩
theorem field [Fintype A] (hX : Poly X) (c : A → ℝ) : Poly fun z => (X z).field (z • c) :=
  ⟨hX.h.sub (.sum fun a => .smul (.mul .snd (.const _)) (hX.O a)), hX.O, hX.R, hX.L⟩
theorem row [Fintype S] [DecidableEq S] [Fintype C] (hX : Poly X) (L s) : Sys.Poly fun _ z => (X z).row L s :=
  ⟨hX.h.ringH hX.R hX.L L s, fun p => (hX.O p.2).site p.1⟩
end Cell.Poly
end Neel
end
section -- Base.Strip
namespace Neel
open Matrix Kronecker Filter Topology
variable {S S' U S₁ S₂ A C C' C₁ C₂ : Type} {L : ℕ} {β : ℝ}
theorem kr_tens (M : Fin L → Matrix S S ℝ) (N : Fin L → Matrix S' S' ℝ) :
    kr unzip (tens M) (tens N) = tens fun i => M i ⊗ₖ N i := by
  ext; /-> i✝ j✝ : Fin L → S × S'  ⊢ kr unzip (tens M) (tens N) i✝ j✝ = tens (fun i => kroneckerMap (fun x1 x2 => x1 * x2) (M i) (N i)) i✝ j✝ -/ simp [kr, unzip, tens_apply, Finset.prod_mul_distrib]
theorem poly_kr (e : U ≃ S × S') {M N} (hM : PolyMat M) (hN : PolyMat N) : PolyMat fun ε z => kr e (M ε z) (N ε z) :=
  fun _ _ => (hM _ _).mul (hN _ _)
theorem Sys.Poly.const (X : Sys S A) : Poly fun _ _ => X := ⟨.const _, fun _ => .const _⟩
theorem Sys.Poly.scale {X : ℝ → ℝ → Sys S A} (h : Poly X) (σ : ℝ) : Poly fun ε z => X ε (σ * z) :=
  have := (IsPoly.const σ).mul .snd
  ⟨h.h.comp this, fun a => (h.O a).comp this⟩
variable [DecidableEq S] [DecidableEq S']
theorem kr_site (i : Fin L) (M : Matrix S S ℝ) (N : Matrix S' S' ℝ) :
    kr unzip (site i M) (site i N) = site i (M ⊗ₖ N) :=
  (kr_tens _ _).trans (congrArg tens (funext fun j => by split_ifs <;> simp))
theorem glue_refl [Fintype A] (X : Sys S A) (B : Sys S' A) : glue (.refl _) 0 X B = X.attach B := by
  simp only [glue, zero_smul, sub_zero]; /-> ⊢ { h := kr (Equiv.refl (S × S')) X.h 1 + kr (Equiv.refl (S × S')) 1 B.h - ∑ a, kr (Equiv.refl (S × S')) (X.O a) (B.O a), O := fun a => kr (Equiv.refl (S × S')) (X.O a) 1 } = X.attach B -/ rfl
theorem poly_glue [Fintype A] (e : U ≃ S × S') {X : ℝ → ℝ → Sys S A} {B} (hX : Sys.Poly X) (hB : Sys.Poly B) :
    Sys.Poly fun ε z => glue e ε (X ε z) (B ε z) :=
  have := (PolyMat.const 1).sub (.smul .fst hB.h)
  ⟨((poly_kr e hX.h this).add (poly_kr e (.const 1) hB.h)).sub (.sum fun a => poly_kr e (hX.O a) (hB.O a)),
    fun a => poly_kr e (hX.O a) this⟩
variable [Fintype S] [Fintype S'] [Fintype U] [DecidableEq U]
section IsEnd
variable {B : ℝ → Sys S A} {B' : ℝ → Sys S' A} {v v' : ∀ n, ℝ → Hist A n → ℝ}
theorem Sys.Poly.isEnd (h : Sys.Poly fun _ => B) (β) : IsEnd β B fun n z => (B z).b β n := ⟨_, h, rfl, fun _ _ => rfl⟩
theorem IsEnd.scale (h : IsEnd β B v) (σ : ℝ) : IsEnd β (fun z => B (σ * z)) fun n z => v n (σ * z) := by
  obtain ⟨X, p, rfl, hv⟩ := h
  --> X : ℝ → ℝ → Sys S A;  p : Sys.Poly X;  hv : ∀ (n : ℕ) (z : ℝ), v n z = (X (β / ↑n) z).b β n
  --> ⊢ IsEnd β (fun z => X 0 (σ * z)) fun n z => v n (σ * z)
  exact ⟨_, p.scale σ, rfl, fun n _ => hv n _⟩
theorem IsEnd.contDiff (h : IsEnd β B v) (n l) {k} : ContDiff ℝ k fun z => v n z l := by
  obtain ⟨X, p, -, hv⟩ := h
  --> X : ℝ → ℝ → Sys S A;  p : Sys.Poly X;  hv : ∀ (n : ℕ) (z : ℝ), v n z = (X (β / ↑n) z).b β n
  have (o : Option A) : PolyMat fun ε z => (X ε z).w (β / n) o none := by
    cases o
    --> ⊢ PolyMat fun ε z => (X ε z).w (β / ↑n) none none
    exacts [(PolyMat.const 1).sub (.smul (.const _) p.h), .smul (.const _) (p.O _)]
  simp only [hv, Sys.b, Sys.T, Sys.TG, mpo_apply, one_mul]
  --> ⊢ ContDiff ℝ k fun z => (List.ofFn fun t => (X (β / ↑n) z).w (β / ↑n) (l t) none).prod.trace
  exact (IsPoly.sum (s := .univ) fun i => PolyMat.prod (fun t => this (l t)) i i).contDiff (β / n)
variable [Fintype A]
theorem glue_b (e : U ≃ S × S') (X : Sys S A) (B : Sys S' A) (hβ : 0 ≤ β) (n : ℕ) :
    X.T β n *ᵥ B.b β n = (glue e (β / n) X B).b β n := by
  ext l
  --> l : Hist A n  ⊢ (X.T β n *ᵥ B.b β n) l = (glue e (β / ↑n) X B).b β n l
  change (X.T β n * B.T β n) l _ = _
  --> ⊢ ((X.T β n * B.T β n) l fun x => none) = (glue e (β / ↑n) X B).b β n l
  simp only [Sys.b, Sys.T, Sys.TG]
  --> ⊢ (((mpo 1 fun x => X.w (β / ↑n)) * mpo 1 fun x => B.w (β / ↑n)) l fun x => none) = mpo 1 (fun x => (glue e (β / ↑n) X B).w (β / ↑n)) l fun x => none
  rw [mpo_mul_mpo, ← mpo_submatrix e]
  --> ⊢ (mpo ((kroneckerMap (fun x1 x2 => x1 * x2) 1 1).submatrix ⇑e ⇑e) (fun t l r => (∑ b, kroneckerMap (fun x1 x2 => x1 * x2) (X.w (β / ↑n) l b) (B.w (β / ↑n) b r)).submatrix ⇑e ⇑e) l fun x => none) = …
  simp only [one_kronecker_one, submatrix_one_equiv, mpo_apply, one_mul]
  --> ⊢ (List.ofFn fun t => (∑ b, kroneckerMap (fun x1 x2 => x1 * x2) (X.w (β / ↑n) (l t) b) (B.w (β / ↑n) b none)).submatrix ⇑e ⇑e).prod.trace = (List.ofFn fun t => (glue e (β / ↑n) X B).w (β / ↑n) (l t) none).prod.trace
  refine trace_prod_congr fun t => ?_
  --> t : Fin n
  --> ⊢ (∑ b, kroneckerMap (fun x1 x2 => x1 * x2) (X.w (β / ↑n) (l t) b) (B.w (β / ↑n) b none)).submatrix ⇑e ⇑e = (glue e (β / ↑n) X B).w (β / ↑n) (l t) none
  have hε := Real.mul_self_sqrt (by positivity : 0 ≤ β / n)
  --> hε : √(β / ↑n) * √(β / ↑n) = β / ↑n
  generalize β / n = ε at hε
  --> ε : ℝ;  hε : √ε * √ε = ε
  --> ⊢ (∑ b, kroneckerMap (fun x1 x2 => x1 * x2) (X.w ε (l t) b) (B.w ε b none)).submatrix ⇑e ⇑e = (glue e ε X B).w ε (l t) none
  ext σ τ
  --> σ τ : U  ⊢ … (⇑e) (⇑e) σ τ = (glue e ε X B).w ε (l t) none σ τ
  cases l t <;> simp only [Fintype.sum_option, Sys.w, glue, kr, submatrix_apply, kroneckerMap_apply,
    Matrix.add_apply, Matrix.sub_apply, Matrix.smul_apply, Matrix.sum_apply, smul_eq_mul]
  --> ⊢ (1 (e σ).1 (e τ).1 - ε * X.h (e σ).1 (e τ).1) * (1 (e σ).2 (e τ).2 - ε * B.h (e σ).2 (e τ).2) + ∑ c, √ε * X.O c (e σ).1 (e τ).1 * (√ε * B.O c (e σ).2 (e τ).2) = 1 σ τ - ε * (X.h (e σ).1 (e τ).1 * (1 (e σ).2 (e τ).2 - ε * B.h (e σ).2 (e τ).2) + 1 (e σ).1 (e τ).1 * B.h (e σ).2 (e τ).2 - ∑ c, X.O c (e σ).1 (e τ).1 * B.O c (e σ).2 (e τ).2)
  · rw [← submatrix_one_equiv e, ← one_kronecker_one]
    --> ⊢ … = (kroneckerMap (fun x1 x2 => x1 * x2) 1 1).submatrix (⇑e) (⇑e) σ τ - …
    simp only [mul_mul_mul_comm √ε _ √ε, hε, ← Finset.mul_sum, submatrix_apply, kroneckerMap_apply]
    --> ⊢ … + ε * ∑ i, X.O i (e σ).1 (e τ).1 * B.O i (e σ).2 (e τ).2 = 1 (e σ).1 (e τ).1 * 1 (e σ).2 (e τ).2 - …
    ring
  --> val✝ : A
  --> ⊢ √ε * X.O val✝ (e σ).1 (e τ).1 * (1 (e σ).2 (e τ).2 - ε * B.h (e σ).2 (e τ).2) + ∑ c, 0 (e σ).1 (e τ).1 * (√ε * B.O c (e σ).2 (e τ).2) = √ε * (X.O val✝ (e σ).1 (e τ).1 * (1 (e σ).2 (e τ).2 - ε * B.h (e σ).2 (e τ).2))
  · simp [mul_assoc]
theorem b_dot_b (e : U ≃ S × S') (X : Sys S A) (B : Sys S' A) (hβ : 0 ≤ β) (n : ℕ) :
    X.b β n ⬝ᵥ B.b β n = trace ((1 - (β / n) • (glue e (β / n) X B).h) ^ n) := by
  refine .trans ?_ ((congrFun (glue_b e X B hβ n) fun _ => none).trans ?_)
  --> ⊢ X.b β n ⬝ᵥ B.b β n = (X.T β n *ᵥ B.b β n) fun x => none
  · exact congrArg (· ⬝ᵥ _) (funext fun l => (X.T_isSymm β n).apply ..)
  --> ⊢ ((glue e (β / ↑n) X B).b β n fun x => none) = ((1 - (β / ↑n) • (glue e (β / ↑n) X B).h) ^ n).trace
  · simp only [Sys.b, Sys.T, Sys.TG, mpo_apply, one_mul, Sys.w, List.ofFn_const, List.prod_replicate]
theorem IsEnd.step (h : IsEnd β B v) (e : U ≃ S' × S) (hB : Sys.Poly fun _ => B') (hβ : 0 ≤ β) :
    IsEnd β (fun z => glue e 0 (B' z) (B z)) fun n z => (B' z).T β n *ᵥ v n z := by
  obtain ⟨X, p, rfl, hv⟩ := h
  --> X : ℝ → ℝ → Sys S A;  p : Sys.Poly X;  hv : ∀ (n : ℕ) (z : ℝ), v n z = (X (β / ↑n) z).b β n
  --> ⊢ IsEnd β (fun z => glue e 0 (B' z) (X 0 z)) fun n z => (B' z).T β n *ᵥ v n z
  exact ⟨_, poly_glue e hB p, rfl, fun n z => by simp only [hv, glue_b e _ _ hβ]⟩
theorem IsEnd.tendsto (h : IsEnd β B v) (h' : IsEnd β B' v') (e : U ≃ S × S') (hβ : 0 ≤ β) (j x) :
    Tendsto (fun n => iteratedDeriv j (fun z => v n z ⬝ᵥ v' n z) x) atTop
      (𝓝 (iteratedDeriv j (fun z => trace (gibbs β (glue e 0 (B z) (B' z)).h)) x)) := by
  obtain ⟨X, p, rfl, hv⟩ := h
  --> X : ℝ → ℝ → Sys S A;  p : Sys.Poly X;  hv : ∀ (n : ℕ) (z : ℝ), v n z = (X (β / ↑n) z).b β n
  --> ⊢ Tendsto … atTop (𝓝 (iteratedDeriv j (fun z => (gibbs β (glue e 0 (X 0 z) (B' z)).h).trace) x))
  obtain ⟨X', p', rfl, hv'⟩ := h'
  --> X' : ℝ → ℝ → Sys S' A;  p' : Sys.Poly X';  hv' : ∀ (n : ℕ) (z : ℝ), v' n z = (X' (β / ↑n) z).b β n
  --> ⊢ Tendsto … atTop (𝓝 (iteratedDeriv j (fun z => (gibbs β (glue e 0 (X 0 z) (X' 0 z)).h).trace) x))
  simpa only [hv, hv', b_dot_b e _ _ hβ] using (poly_glue e p p').h.tendsto β j x
end IsEnd
theorem Sys.isEnd (B : Sys S A) (β) : IsEnd β (fun _ => B) fun n _ => B.b β n := (Poly.const B).isEnd β
variable [Fintype A] [Fintype S₁] [DecidableEq S₁] [Fintype S₂] [DecidableEq S₂] [Fintype C] [Fintype C'] [Fintype C₁]
  [Fintype C₂]
theorem tendsto_chain0 (B : Sys S A) (B' : Sys S' A) (hβ : 0 ≤ β) :
    Tendsto (fun n => B.b β n ⬝ᵥ B'.b β n) atTop (𝓝 (trace (gibbs β (B.attach B').h))) := by
  simpa only [iteratedDeriv_zero, glue_refl] using (B.isEnd β).tendsto (B'.isEnd β) (.refl _) hβ 0 0
theorem tendsto_chain1 (X : Sys S₁ A) (B : Sys S A) (B' : Sys S' A) (hβ : 0 ≤ β) :
    Tendsto (fun n => X.T β n *ᵥ B.b β n ⬝ᵥ B'.b β n) atTop (𝓝 (trace (gibbs β ((X.attach B).attach B').h))) := by
  simpa only [iteratedDeriv_zero, glue_refl] using
    ((B.isEnd β).step (.refl _) (.const X) hβ).tendsto (B'.isEnd β) (.refl _) hβ 0 0
theorem tendsto_chain2 (X : Sys S₁ A) (B : Sys S A) (X' : Sys S₂ A) (B' : Sys S' A) (hβ : 0 ≤ β) :
    Tendsto (fun n => X.T β n *ᵥ B.b β n ⬝ᵥ X'.T β n *ᵥ B'.b β n) atTop
      (𝓝 (trace (gibbs β ((X.attach B).attach (X'.attach B')).h))) := by
  simpa only [iteratedDeriv_zero, glue_refl] using
    ((B.isEnd β).step (.refl _) (.const X) hβ).tendsto ((B'.isEnd β).step (.refl _) (.const X') hβ) (.refl _) hβ 0 0
theorem glue_row (X : Cell S A C) (B : Cell S' A C') :
    glue unzip 0 (X.row L 1) (B.row L 1) = (X.attach B).row L 1 := by
  let Φ := ((kroneckerAlgEquiv (Fin L → S) (Fin L → S') ℝ).trans (reindexAlgEquiv ℝ ℝ unzip.symm)).toAlgHom
  have hΦ (M N) : kr unzip M N = Φ (M ⊗ₜ N) := by simp [Φ, kr]
  obtain ⟨f, hf⟩ : ∃ f : Matrix (Fin L → S) (Fin L → S) ℝ →ₐ[ℝ] Matrix (Fin L → S × S') (Fin L → S × S') ℝ,
      ∀ M, kr unzip M 1 = f M := ⟨Φ.comp Algebra.TensorProduct.includeLeft, (hΦ · 1)⟩
  obtain ⟨g, hg⟩ : ∃ g : Matrix (Fin L → S') (Fin L → S') ℝ →ₐ[ℝ] Matrix (Fin L → S × S') (Fin L → S × S') ℝ,
      ∀ M, kr unzip 1 M = g M := ⟨Φ.comp Algebra.TensorProduct.includeRight, hΦ 1⟩
  have sf (i M) : f (site i M) = site i (M ⊗ₖ 1) := by rw [← hf, ← kr_site, site_one]
  have sg (i M) : g (site i M) = site i (1 ⊗ₖ M) := by rw [← hg, ← kr_site, site_one]
  simp only [glue, Cell.row, Cell.attach, Sys.attach, ringH_one, zero_smul, sub_zero, hf, hg, map_sub, map_sum,
    map_mul, sf, sg, kr_site, Fintype.sum_sum_type, Fintype.sum_prod_type, Sum.elim_inl, Sum.elim_inr, site_sub,
    site_add, site_sum, Finset.sum_add_distrib, Finset.sum_sub_distrib, Sys.mk.injEq, and_true]
  rw [sub_add_sub_comm, sub_right_comm]
noncomputable def Cell.pf (X : Cell S A C) (L : ℕ) (β : ℝ) : ℝ := trace (gibbs β (X.row L 1).h)
theorem tendsto_strip0 (B : Cell S A C) (B' : Cell S' A C') (L : ℕ) (hβ : 0 ≤ β) :
    Tendsto (fun n => (B.row L 1).b β n ⬝ᵥ (B'.row L 1).b β n) atTop
      (𝓝 (trace (gibbs β ((B.attach B').row L 1).h))) := by
  simpa only [iteratedDeriv_zero, glue_row] using ((B.row L 1).isEnd β).tendsto ((B'.row L 1).isEnd β) unzip hβ 0 0
theorem tendsto_strip1 (X : Cell S₁ A C₁) (B : Cell S A C) (B' : Cell S' A C') (L : ℕ) (hβ : 0 ≤ β) :
    Tendsto (fun n => (X.row L 1).T β n *ᵥ (B.row L 1).b β n ⬝ᵥ (B'.row L 1).b β n) atTop
      (𝓝 (trace (gibbs β (((X.attach B).attach B').row L 1).h))) := by
  simpa only [iteratedDeriv_zero, glue_row] using
    (((B.row L 1).isEnd β).step unzip (.const (X.row L 1)) hβ).tendsto ((B'.row L 1).isEnd β) unzip hβ 0 0
theorem tendsto_strip2 (X : Cell S₁ A C₁) (B : Cell S A C) (X' : Cell S₂ A C₂) (B' : Cell S' A C')
    (L : ℕ) (hβ : 0 ≤ β) :
    Tendsto (fun n => (X.row L 1).T β n *ᵥ (B.row L 1).b β n ⬝ᵥ
        (X'.row L 1).T β n *ᵥ (B'.row L 1).b β n) atTop
      (𝓝 (trace (gibbs β (((X.attach B).attach (X'.attach B')).row L 1).h))) := by
  simpa only [iteratedDeriv_zero, glue_row] using (((B.row L 1).isEnd β).step unzip (.const (X.row L 1)) hβ).tendsto
    (((B'.row L 1).isEnd β).step unzip (.const (X'.row L 1)) hβ) unzip hβ 0 0
end Neel
end
section -- Obs.Pos
namespace Neel.Obs
open Matrix
section Dom
variable {ι α : Type*} {A B A' B' : Matrix ι ι ℝ} {c : ℝ}
theorem Dom.add (h : Dom A B) (h' : Dom A' B') : Dom (A + A') (B + B') :=
  fun i j => (abs_add_le _ _).trans (add_le_add (h i j) (h' i j))
theorem abs_mul_le_mul {a b a' b' : ℝ} (h : |b| ≤ a) (h' : |b'| ≤ a') : |b * b'| ≤ a * a' :=
  norm_mul_le_of_le (a₁ := b) h h'
theorem Dom.smul (h : Dom A B) (hc : 0 ≤ c) : Dom (c • A) (c • B) :=
  fun i j => abs_mul_le_mul (abs_of_nonneg hc).le (h i j)
theorem Dom.mul [Fintype ι] (h : Dom A B) (h' : Dom A' B') : Dom (A * A') (B * B') :=
  fun i j => (Finset.abs_sum_le_sum_abs _ _).trans (Finset.sum_le_sum fun k _ => abs_mul_le_mul (h i k) (h' k j))
theorem Dom.trace [Fintype ι] (h : Dom A B) : |trace B| ≤ trace A :=
  (Finset.abs_sum_le_sum_abs _ _).trans (Finset.sum_le_sum fun k _ => h k k)
variable [DecidableEq ι]
theorem dom_diagonal {f : ι → ℝ} (h : ∀ i, |f i| ≤ c) : Dom (c • 1) (diagonal f) := by
  intro i j
  --> i j : ι  ⊢ |diagonal f i j| ≤ (c • 1) i j
  by_cases e : i = j <;> simp [e, h]
theorem dom_one : Dom (1 : Matrix ι ι ℝ) 1 := by
  simpa using dom_diagonal (ι := ι) (f := 1) (c := 1) (by simp)
omit [DecidableEq ι] in
theorem Dom.tens [Fintype α] {A B : α → Matrix ι ι ℝ} (h : ∀ x, Dom (A x) (B x)) : Dom (tens A) (tens B) :=
  fun _ _ => (Finset.abs_prod _ _).trans_le (Finset.prod_le_prod (fun _ _ => abs_nonneg _) fun x _ => h x _ _)
theorem Dom.site [Fintype α] [DecidableEq α] (h : Dom A B) (x : α) : Dom (site x A) (site x B) :=
  Dom.tens fun y => by split_ifs; /-> h✝ : y = x  ⊢ Dom A B -/ exacts [h, dom_one]
theorem DomS.add (h : DomS A B) (h' : DomS A' B') : DomS (A + A') (B + B') := by
  obtain ⟨c, h⟩ := h
  --> c : ℝ;  h : Dom (A + c • 1) (B + c • 1)
  obtain ⟨c', h'⟩ := h'
  --> c' : ℝ;  h' : Dom (A' + c' • 1) (B' + c' • 1)
  exact ⟨c + c', by rw [add_smul, add_add_add_comm A, add_add_add_comm B]; /-> ⊢ Dom (A + c • 1 + (A' + c' • 1)) (B + c • 1 + (B' + c' • 1)) -/ exact h.add h'⟩
theorem DomS.sum {A B : α → Matrix ι ι ℝ} (s : Finset α) (h : ∀ x, DomS (A x) (B x)) :
    DomS (∑ x ∈ s, A x) (∑ x ∈ s, B x) :=
  Finset.sum_hom_rel ⟨0, by simp [Dom]⟩ fun x _ _ => (h x).add
open scoped Matrix.Norms.L2Operator
theorem Dom.exp [Fintype ι] (h : Dom A B) : Dom (NormedSpace.exp A) (NormedSpace.exp B) := by
  have p (k : ℕ) : Dom (A ^ k) (B ^ k) := by
    induction k with
    --> ⊢ Dom (A ^ 0) (B ^ 0)
    | zero => exact dom_one
    --> ih : Dom (A ^ k) (B ^ k)  ⊢ Dom (A ^ (k + 1)) (B ^ (k + 1))
    | succ k ih => rw [pow_succ, pow_succ]; /-> ⊢ Dom (A ^ k * A) (B ^ k * B) -/ exact ih.mul h
  intro i j
  --> i j : ι  ⊢ |NormedSpace.exp B i j| ≤ NormedSpace.exp A i j
  have s (M : Matrix ι ι ℝ) := Pi.hasSum.1 (Pi.hasSum.1 (NormedSpace.exp_series_hasSum_exp' (𝕂 := ℝ) M) i) j
  --> s : ∀ (M : Matrix ι ι ℝ), HasSum (fun i_1 => ((↑i_1.factorial)⁻¹ • M ^ i_1) i j) (NormedSpace.exp M i j)
  exact (s B).norm_le_of_bounded (s A) fun k => (p k).smul (by positivity) i j
theorem DomS.gibbs {ι : Type} [Fintype ι] [DecidableEq ι] {A B : Matrix ι ι ℝ} {β : ℝ} (h : DomS (-A) (-B))
    (hβ : 0 ≤ β) : Dom (gibbs β A) (gibbs β B) := by
  obtain ⟨c, h⟩ := h
  --> c : ℝ;  h : Dom (-A + c • 1) (-B + c • 1)
  have e (M : Matrix ι ι ℝ) : Neel.gibbs β M = Real.exp (-β * c) • NormedSpace.exp (β • (-M + c • 1)) := by
    rw [Algebra.smul_def, Real.exp_eq_exp_ℝ, NormedSpace.algebraMap_exp_comm,
      ← Matrix.exp_add_of_commute _ _ (Algebra.commute_algebraMap_left _ _), Algebra.algebraMap_eq_smul_one]
    --> ⊢ Neel.gibbs β M = NormedSpace.exp ((-β * c) • 1 + β • (-M + c • 1))
    exact congrArg NormedSpace.exp (by module)
  rw [e, e]
  --> ⊢ Dom (Real.exp (-β * c) • NormedSpace.exp (β • (-A + c • 1))) (Real.exp (-β * c) • NormedSpace.exp (β • (-B + c • 1)))
  exact (h.smul hβ).exp.smul (Real.exp_nonneg _)
end Dom
variable {Lx Ly : ℕ} {β : ℝ}
noncomputable def pair (M : Matrix (Fin 2) (Fin 2) ℝ) (x x' : Fin Lx) (y y' : Fin Ly) : Op Lx Ly :=
  site x (site y M) * site x' (site y' M)
theorem Dom.pair {A B} (h : Dom A B) (x x' : Fin Lx) (y y' : Fin Ly) : Dom (pair A x x' y y') (pair B x x' y y') :=
  ((h.site y).site x).mul ((h.site y').site x')
noncomputable def xyz (a b c : ℝ) (x x' : Fin Lx) (y y' : Fin Ly) : Op Lx Ly :=
  a • pair pauliX x x' y y' + b • pair pauliJ x x' y y' + c • pair pauliZ x x' y y'
noncomputable def bond (g : Twist) (x x' : Fin Lx) (y y' : Fin Ly) : Op Lx Ly :=
  xyz (13 / 80 * portSign g 1) (13 / 80 * portSign g 2) (portSign g 0 / 4) x x' y y'
theorem pair_smul (c : ℝ) (M) (x x' : Fin Lx) (y y' : Fin Ly) :
    pair (c • M) x x' y y' = (c * c) • pair M x x' y y' := by
  simp only [pair, site_smul, smul_mul_smul_comm]
theorem Sz_eq : Sz = (1 / 2 : ℝ) • pauliZ := by norm_num [Sz, pauliZ]
theorem neg_torusH (g : Twist) (Lx Ly : ℕ) : -torusH g 0 Lx Ly = ∑ x : Fin Lx, ∑ y : Fin Ly,
    (bond (if x.val + 1 = Lx then g else 0) x (finRotate Lx x) y y + bond 0 x x y (finRotate Ly y)) := by
  have e (g) (x x' : Fin Lx) (y y' : Fin Ly) : bond g x x' y y' = ∑ a, portSign g a • pair (port a) x x' y y' := by
    simp only [Fin.sum_univ_three, port, cons_val, Sz_eq, pair_smul, bond, xyz]
    --> ⊢ (13 / 80 * portSign g 1) • pair pauliX x x' y y' + (13 / 80 * portSign g 2) • pair pauliJ x x' y y' + (portSign g 0 / 4) • pair pauliZ x x' y y' = portSign g 0 • (1 / 2 * (1 / 2)) • pair pauliZ x x' y y' + portSign g 1 • (√(13 / 80) * √(13 / 80)) • pair pauliX x x' y y' + portSign g 2 • (√(13 / 80) * √(13 / 80)) • pair pauliJ x x' y y'
    rw [Real.mul_self_sqrt (by norm_num)]
    --> ⊢ … = … + portSign g 1 • (13 / 80) • pair pauliX x x' y y' + portSign g 2 • (13 / 80) • pair pauliJ x x' y y'
    module
  simp only [torusH_eq, neg_neg, e, ← Finset.sum_add_distrib, apply_ite portSign, ite_apply, portSign_zero,
    Pi.one_apply, ite_self, pair]
theorem dom_XJ : Dom pauliX pauliJ := by simp [Dom, pauliX, pauliJ, Fin.forall_fin_two]
theorem Dom.self {ι : Type*} {A B : Matrix ι ι ℝ} (h : Dom A B) : Dom A A :=
  fun i j => (abs_of_nonneg ((abs_nonneg _).trans (h i j))).le
theorem domS_xyz {a b a' b' : ℝ} (h : |b| ≤ a) (h' : a' = a ∧ b' = b ∨ a' = -a ∧ b' = -b) (c : ℝ) (x x' : Fin Lx)
    (y y' : Fin Ly) : DomS (xyz a b c x x' y y') (xyz a' b' c x x' y y') := by
  refine ⟨|c|, fun i j => ?_⟩
  --> i j : Conf Lx Ly  ⊢ |(xyz a' b' c x x' y y' + |c| • 1) i j| ≤ (xyz a b c x x' y y' + |c| • 1) i j
  have z : Dom 1 pauliZ := by simp [Dom, pauliZ, Fin.forall_fin_two]
  have h1 := (abs_le.1 (abs_mul_le_mul h (dom_XJ.pair x x' y y' i j))).1
  --> h1 : -(a * pair pauliX x x' y y' i j) ≤ b * pair pauliJ x x' y y' i j
  have h2 := (abs_le.1 (abs_mul_le_mul (le_refl |c|) (z.pair x x' y y' i j))).1
  --> h2 : -(|c| * pair 1 x x' y y' i j) ≤ c * pair pauliZ x x' y y' i j
  rw [show pair 1 x x' y y' = 1 by simp only [pair, site_one, mul_one]] at h2
  --> h2 : -(|c| * 1 i j) ≤ c * pair pauliZ x x' y y' i j
  simp only [xyz, Matrix.add_apply, Matrix.smul_apply, smul_eq_mul, abs_le]
  rcases h' with ⟨rfl, rfl⟩ | ⟨rfl, rfl⟩ <;> constructor <;> linarith
theorem dom_gibbs (hβ : 0 ≤ β) : Dom (gibbs β (torusH 0 0 Lx Ly)) (gibbs β (torusH 0 0 Lx Ly)) := by
  have b (x x' : Fin Lx) (y y' : Fin Ly) : DomS (bond 0 x x' y y') (bond 0 x x' y y') :=
    domS_xyz (by norm_num [portSign_zero]) (.inl ⟨rfl, rfl⟩) ..
  refine DomS.gibbs ?_ hβ
  --> ⊢ DomS (-torusH 0 0 Lx Ly) (-torusH 0 0 Lx Ly)
  simp only [neg_torusH, ite_self]
  --> ⊢ DomS (∑ x, ∑ x_1, (bond 0 x ((finRotate Lx) x) x_1 x_1 + bond 0 x x x_1 ((finRotate Ly) x_1))) (∑ x, ∑ x_1, (bond 0 x ((finRotate Lx) x) x_1 x_1 + bond 0 x x x_1 ((finRotate Ly) x_1)))
  exact .sum _ fun x => .sum _ fun y => (b ..).add (b ..)
theorem abs_trace_diagonal_le (hβ : 0 ≤ β) {f : Conf Lx Ly → ℝ} {c : ℝ} (h : ∀ σ, |f σ| ≤ c) :
    |trace (diagonal f * gibbs β (torusH 0 0 Lx Ly))| ≤ c * Z 0 0 0 Lx Ly β := by
  simpa [Z, torusOp_zero] using ((dom_diagonal h).mul (dom_gibbs hβ)).trace
theorem abs_trace_flip_le (hβ : 0 ≤ β) {f : Conf Lx Ly → ℝ} {c : ℝ} (h : ∀ σ, |f σ| ≤ c) :
    |trace (torusOp (1, 0) Lx Ly * (diagonal f * gibbs β (torusH 0 0 Lx Ly)))| ≤ c * Z 0 0 (1, 0) Lx Ly β := by
  have r : Dom (torusOp (1, 0) Lx Ly) (torusOp (1, 0) Lx Ly) :=
    .tens fun _ => .tens fun _ => by simpa [twistOp] using dom_XJ.self
  simpa [Z] using (r.mul ((dom_diagonal h).mul (dom_gibbs hβ))).trace
theorem exists_hadamard (Lx Ly : ℕ) : ∃ F : Op Lx Ly →ₐ[ℝ] Op Lx Ly, (∀ A, trace (F A) = trace A) ∧
    (∀ β A, F (gibbs β A) = gibbs β (F A)) ∧ ∀ a b c x x' y y', F (xyz a b c x x' y y') = xyz c b a x x' y y' := by
  let f : Matrix (Fin 2) (Fin 2) ℝ →* Op Lx Ly :=
    ⟨⟨fun M => tens fun _ => tens fun _ => M, by simp only [tens_one]⟩, by simp [tens_mul_tens]⟩
  obtain ⟨U, hU⟩ : IsUnit (f !![1, 1; 1, -1]) := .map f (by norm_num [isUnit_iff_isUnit_det])
  let F := MulSemiringAction.toAlgHom ℝ (Op Lx Ly) (ConjAct.toConjAct U)
  have hF (A) : F A = U.val * A * U⁻¹.val := rfl
  have s {M N} (h : !![1, 1; 1, -1] * M = N * !![1, 1; 1, -1]) (x x' y y') : F (pair M x x' y y') = pair N x x' y y' := by
    have t (x y) : F (site x (site y M)) = site x (site y N) := by
      rw [hF, Units.mul_inv_eq_iff_eq_mul, hU]
      --> ⊢ f !![1, 1; 1, -1] * site x (site y M) = site x (site y N) * f !![1, 1; 1, -1]
      exact tens_mul_site (tens_mul_site h)
    simp only [pair, map_mul, t]
  refine ⟨F, trace_units_conj U, fun β A => ?_, fun a b c x x' y y' => ?_⟩
  --> β : ℝ;  A : Matrix (Conf Lx Ly) (Conf Lx Ly) ℝ  ⊢ F (gibbs β A) = gibbs β (F A)
  · rw [gibbs, gibbs, ← map_smul, hF, hF, exp_units_conj]
  --> a b c : ℝ;  x x' : Fin Lx;  y y' : Fin Ly
  · simp only [xyz, map_add, map_smul]
    --> ⊢ a • F (pair pauliX x x' y y') + b • F (pair pauliJ x x' y y') + c • F (pair pauliZ x x' y y') = c • pair pauliX x x' y y' + b • pair pauliJ x x' y y' + a • pair pauliZ x x' y y'
    rw [s (M := pauliX) (N := pauliZ) (by simp [pauliX, pauliZ]), s (M := pauliZ) (N := pauliX) (by simp [pauliX, pauliZ]),
      s (N := (-1 : ℝ) • pauliJ) (by simp [pauliJ]), pair_smul]
    --> ⊢ a • pair pauliZ x x' y y' + b • (-1 * -1) • pair pauliJ x x' y y' + c • pair pauliX x x' y y' = …
    module
theorem griffiths (hβ : 0 ≤ β) (θ : Fin 2) (Lx Ly : ℕ) : |Z (1, θ) 0 0 Lx Ly β| ≤ Z (0, θ) 0 0 Lx Ly β ∧
    ∀ x x' y y', 0 ≤ trace (pair Sz x x' y y' * gibbs β (torusH (0, θ) 0 Lx Ly)) := by
  obtain ⟨F, tr, ex, hF⟩ := exists_hadamard Lx Ly
  --> F : Op Lx Ly →ₐ[ℝ] Op Lx Ly;  tr : ∀ (A : Op Lx Ly), trace (F A) = trace A
  --> ex : ∀ (β : ℝ) (A : Matrix (Conf Lx Ly) (Conf Lx Ly) ℝ), F (gibbs β A) = gibbs β (F A)
  --> hF : ∀ (a b c : ℝ) (x x' : Fin Lx) (y y' : Fin Ly), F (xyz a b c x x' y y') = xyz c b a x x' y y'
  have b (r θ : Fin 2) (x x' y y') : DomS (F (bond (0, θ) x x' y y')) (F (bond (r, θ) x x' y y')) := by
    rw [bond, bond, hF, hF, show portSign (r, θ) 1 = portSign (0, θ) 1 by simp [portSign, chi, portCharge]]
    --> ⊢ DomS (xyz (portSign (0, θ) 0 / 4) (13 / 80 * portSign (0, θ) 2) (13 / 80 * portSign (0, θ) 1) x x' y y') (xyz (portSign (r, θ) 0 / 4) (13 / 80 * portSign (r, θ) 2) (13 / 80 * portSign (0, θ) 1) x x' y y')
    refine domS_xyz ?_ ?_ ..
    --> ⊢ |13 / 80 * portSign (0, θ) 2| ≤ portSign (0, θ) 0 / 4
    · norm_num [portSign, chi, portCharge]
    --> ⊢ portSign (r, θ) 0 / 4 = portSign (0, θ) 0 / 4 ∧ 13 / 80 * portSign (r, θ) 2 = 13 / 80 * portSign (0, θ) 2 ∨ portSign (r, θ) 0 / 4 = -(portSign (0, θ) 0 / 4) ∧ 13 / 80 * portSign (r, θ) 2 = -(13 / 80 * portSign (0, θ) 2)
    · revert r
      --> ⊢ ∀ (r : Fin 2), …
      simp [portSign, chi, portCharge, Fin.forall_fin_two, pow_add, neg_div]
  have d : Dom (F (gibbs β (torusH (0, θ) 0 Lx Ly))) (F (gibbs β (torusH (1, θ) 0 Lx Ly))) := by
    rw [ex, ex]
    --> ⊢ Dom (gibbs β (F (torusH (0, θ) 0 Lx Ly))) (gibbs β (F (torusH (1, θ) 0 Lx Ly)))
    refine DomS.gibbs ?_ hβ
    --> ⊢ DomS (-F (torusH (0, θ) 0 Lx Ly)) (-F (torusH (1, θ) 0 Lx Ly))
    simp only [← map_neg, neg_torusH, map_sum, map_add]
    --> ⊢ DomS (∑ x, ∑ x_1, (F (bond (if ↑x + 1 = Lx then (0, θ) else 0) x ((finRotate Lx) x) x_1 x_1) + F (bond 0 x x x_1 ((finRotate Ly) x_1)))) (∑ x, ∑ x_1, (F (bond (if ↑x + 1 = Lx then (1, θ) else 0) x ((finRotate Lx) x) x_1 x_1) + F (bond 0 x x x_1 ((finRotate Ly) x_1))))
    refine .sum _ fun x => .sum _ fun y => .add ?_ (b 0 0 ..)
    --> x : Fin Lx;  y : Fin Ly
    --> ⊢ DomS (F (bond (if ↑x + 1 = Lx then (0, θ) else 0) x ((finRotate Lx) x) y y)) (F (bond (if ↑x + 1 = Lx then (1, θ) else 0) x ((finRotate Lx) x) y y))
    split_ifs
    --> h✝ : ↑x + 1 = Lx
    --> ⊢ DomS (F (bond (0, θ) x ((finRotate Lx) x) y y)) (F (bond (1, θ) x ((finRotate Lx) x) y y))
    exacts [b .., b 0 0 ..]
  refine ⟨by simpa only [Z, torusOp_zero, one_mul, tr] using d.trace, fun x x' y y' => ?_⟩
  --> x x' : Fin Lx;  y y' : Fin Ly
  have e : F (pair pauliZ x x' y y') = pair pauliX x x' y y' := by simpa [xyz] using hF 0 0 1 x x' y y'
  rw [← tr, map_mul, Sz_eq, pair_smul, map_smul, e]
  --> ⊢ 0 ≤ trace ((1 / 2 * (1 / 2)) • pair pauliX x x' y y' * F (gibbs β (torusH (0, θ) 0 Lx Ly)))
  exact (abs_nonneg _).trans (((dom_XJ.pair x x' y y').smul (by norm_num)).mul d).trace
end Neel.Obs
end
section -- Boot.Pack
namespace Neel.Boot
open Finset Numerics Real
variable {r x y x' y' Λ Λ' u z : ℝ} {n : ℕ}
theorem cap_zero : Cap r Λ 0 0 := ⟨Empty, 0, nofun, hasSum_empty, hasSum_empty⟩
theorem Cap.add : Cap r Λ x y → Cap r Λ x' y' → Cap r Λ (x + x') (y + y')
  | ⟨I, s, a, b, c⟩, ⟨J, t, a', b', c'⟩ => ⟨I ⊕ J, Sum.elim s t, Sum.rec a a', HasSum.sum b b', HasSum.sum c c'⟩
theorem rpow_pred (hr : 1 ≤ r) (h : 0 ≤ x) : x ^ r = x ^ (r - 1) * x := by
  rw [← rpow_add_one' h (by linarith), sub_add_cancel]
theorem rpow_le_mul (hr : 1 ≤ r) (h : 0 ≤ x ∧ x ≤ Λ) : x ^ r ≤ Λ ^ (r - 1) * x := by
  obtain ⟨a, b⟩ := h
  --> a : 0 ≤ x;  b : x ≤ Λ
  rw [rpow_pred hr a]; /-> ⊢ x ^ (r - 1) * x ≤ Λ ^ (r - 1) * x -/ gcongr
theorem Cap.one (hr : 1 ≤ r) : Cap r Λ x y → y ≤ Λ ^ (r - 1) * x
  | ⟨_, _, a, b, c⟩ => hasSum_le (fun i => rpow_le_mul hr (a i)) c (b.mul_left _)
theorem rpow_sub_le_max (hr : 1 ≤ r) (a : ℝ) (h0 : 0 ≤ x) (h : u ∈ Set.Icc x y) :
    u ^ r - a * u ≤ max (x ^ r - a * x) (y ^ r - a * y) :=
  ((convexOn_rpow hr).sub ((LinearMap.mulLeft ℝ a).concaveOn (convex_Ici 0))).le_max_of_mem_Icc h0
    (h0.trans (h.1.trans h.2)) h
theorem Cap.two (hr : 1 ≤ r) (h : Cap r Λ x y) (u0 : 0 ≤ u) (u1 : u ≤ Λ) (hx : x ≤ Λ + u) : y ≤ Λ ^ r + u ^ r := by
  classical
  obtain ⟨I, t, a, b, c⟩ := h
  --> I : Type;  t : I → ℝ;  a : ∀ (i : I), 0 ≤ t i ∧ t i ≤ Λ;  b : HasSum t x
  --> c : HasSum (fun x => t x ^ r) y
  by_cases! hi : ∀ i, t i ≤ u
  --> hi : ∀ (i : I), t i ≤ u
  · have := Cap.one hr ⟨I, t, fun i => ⟨(a i).1, hi i⟩, b, c⟩
    --> this : y ≤ u ^ (r - 1) * x
    have Λ0 := u0.trans u1
    --> Λ0 : 0 ≤ Λ
    grw [this, hx, mul_add, rpow_pred hr u0, rpow_pred hr Λ0]
    --> ⊢ u ^ (r - 1) * Λ + u ^ (r - 1) * u ≤ Λ ^ (r - 1) * Λ + u ^ (r - 1) * u
    gcongr
  --> hi : ∃ i, u < t i
  obtain ⟨i, hi⟩ := hi
  --> i : I;  hi : u < t i
  have b' := hasSum_ite_sub_hasSum b i
  --> b' : HasSum (fun n => if n = i then 0 else t n) (x - t i)
  have p (j) : 0 ≤ if j = i then 0 else t j := by have := (a j).1; /-> this : 0 ≤ t j -/ positivity
  have x0 := b'.nonneg p
  --> x0 : 0 ≤ x - t i
  have h1 := Cap.one hr ⟨I, _, fun j => ⟨p j, le_hasSum b' j fun k _ => p k⟩, b',
    (hasSum_ite_sub_hasSum c i).congr_fun fun j => by simp [apply_ite (· ^ r), zero_rpow (by linarith : r ≠ 0)]⟩
  --> h1 : y - t i ^ r ≤ (x - t i) ^ (r - 1) * (x - t i)
  grw [← rpow_pred hr x0, hx] at h1
  --> h1 : y - t i ^ r ≤ (Λ + u - t i) ^ r
  obtain ⟨p, q, p0, q0, e, e'⟩ := (Convex.mem_Icc u1).1 ⟨hi.le, (a i).2⟩
  --> p q : ℝ;  p0 : 0 ≤ p;  q0 : 0 ≤ q;  e : p + q = 1;  e' : p * u + q * Λ = t i
  have h2 := (convexOn_rpow hr).2 u0 (u0.trans u1) p0 q0 e
  --> h2 : (fun x => x ^ r) (p • u + q • Λ) ≤ p • (fun x => x ^ r) u + q • (fun x => x ^ r) Λ
  have h3 := (convexOn_rpow hr).2 (u0.trans u1) u0 p0 q0 e
  --> h3 : (fun x => x ^ r) (p • Λ + q • u) ≤ p • (fun x => x ^ r) Λ + q • (fun x => x ^ r) u
  simp only [smul_eq_mul, e', show p * Λ + q * u = Λ + u - t i by linear_combination (Λ + u) * e - e'] at h2 h3
  --> h2 : t i ^ r ≤ p * u ^ r + q * Λ ^ r;  h3 : (Λ + u - t i) ^ r ≤ p * Λ ^ r + q * u ^ r
  linear_combination h1 + h2 + h3 + (Λ ^ r + u ^ r) * e
theorem pw_eq (h : 0 < x) (s : ℝ) : boot_pw x s = x ^ s := (rpow_def_of_pos h s).symm
theorem pack {Λ x y : ℕ → ℝ} {Q : ℕ} {a b c W : ℝ}
    (h : 1 ≤ r ∧ 0 < W ∧ W < c ∧ 0 ≤ b ∧ boot_pw W (r - 1) ≤ a ∧ boot_pw c r ≤ a * c + b * (c - W))
    (hs : ∑ i ∈ range n, (x i - Λ i) ≤ Q * c + W)
    (H : ∀ i < n, Cap r (Λ i) (x i) (y i) ∧ x i ≤ Λ i + c ∧ c ≤ Λ i ∧ a + b ≤ Λ i ^ (r - 1)) :
    ∑ i ∈ range n, (y i - Λ i ^ r) ≤ a * (Q * c + W) + b * Q * (c - W) := by
  obtain ⟨hr, W0, Wc, b0, ha, hb⟩ := h
  --> hr : 1 ≤ r;  W0 : 0 < W;  Wc : W < c;  b0 : 0 ≤ b;  ha : boot_pw W (r - 1) ≤ a
  --> hb : boot_pw c r ≤ a * c + b * (c - W)
  rw [pw_eq (by linarith)] at ha hb
  --> ha : W ^ (r - 1) ≤ a;  hb : c ^ r ≤ a * c + b * (c - W)
  have a0 : 0 ≤ a := le_trans (by positivity) ha
  have lin {u} (h : 0 ≤ u) (h' : u ≤ W) : u ^ r ≤ a * u := by grw [rpow_le_mul hr ⟨h, h'⟩, ha]
  have (i) (hi : i ∈ range n) : ∃ k : ℕ, y i - Λ i ^ r ≤ a * (x i - Λ i) + b * (c - W) * k ∧
      y i - Λ i ^ r ≤ (a + b) * (x i - Λ i) + -(b * W) * k := by
    obtain ⟨h, h1, h2, h3⟩ := H i (mem_range.1 hi)
    --> h : Cap r (Λ i) (x i) (y i);  h1 : x i ≤ Λ i + c;  h2 : c ≤ Λ i;  h3 : a + b ≤ Λ i ^ (r - 1)
    obtain u0 | u0 := le_total (x i - Λ i) 0
    --> u0 : x i - Λ i ≤ 0
    · have h4 := mul_le_mul_of_nonpos_right h3 u0
      --> h4 : Λ i ^ (r - 1) * (x i - Λ i) ≤ (a + b) * (x i - Λ i)
      have h5 := rpow_pred hr (x := Λ i) (by linarith)
      --> h5 : Λ i ^ r = Λ i ^ (r - 1) * Λ i
      refine ⟨0, ?_, ?_⟩ <;> push_cast <;> linarith [h.one hr, mul_nonpos_of_nonneg_of_nonpos b0 u0]
    --> u0 : 0 ≤ x i - Λ i
    have h4 := h.two hr u0 (by linarith) (by linarith)
    --> h4 : y i ≤ Λ i ^ r + (x i - Λ i) ^ r
    obtain u1 | u1 := le_total (x i - Λ i) W
    --> u1 : x i - Λ i ≤ W
    · refine ⟨0, ?_, ?_⟩ <;> push_cast <;> linarith [lin u0 u1, mul_nonneg b0 u0]
    --> u1 : W ≤ x i - Λ i
    have := (rpow_sub_le_max hr (a + b) W0.le (y := c) ⟨u1, by linarith⟩).trans
      (max_le (c := -b * W) (by linarith [lin W0.le le_rfl]) (by linarith))
    --> this : (x i - Λ i) ^ r - (a + b) * (x i - Λ i) ≤ -b * W
    refine ⟨1, ?_, ?_⟩ <;> push_cast <;> linarith [mul_le_mul_of_nonneg_left h1 b0]
  choose! k h1 h2 using this
  --> k : ℕ → ℕ;  h1 : ∀ i ∈ range n, y i - Λ i ^ r ≤ a * (x i - Λ i) + b * (c - W) * ↑(k i)
  --> h2 : ∀ i ∈ range n, y i - Λ i ^ r ≤ (a + b) * (x i - Λ i) + -(b * W) * ↑(k i)
  replace h1 := sum_le_sum h1
  --> h1 : ∑ i ∈ range n, (y i - Λ i ^ r) ≤ ∑ i ∈ range n, (a * (x i - Λ i) + b * (c - W) * ↑(k i))
  replace h2 := sum_le_sum h2
  --> h2 : ∑ i ∈ range n, (y i - Λ i ^ r) ≤ ∑ i ∈ range n, ((a + b) * (x i - Λ i) + -(b * W) * ↑(k i))
  grw [sum_add_distrib, ← mul_sum, ← mul_sum, hs, ← Nat.cast_sum] at h1 h2
  --> h1 : ∑ i ∈ range n, (y i - Λ i ^ r) ≤ a * (↑Q * c + W) + b * (c - W) * ↑(∑ x ∈ range n, k x)
  --> h2 : ∑ i ∈ range n, (y i - Λ i ^ r) ≤ (a + b) * (↑Q * c + W) + -(b * W) * ↑(∑ x ∈ range n, k x)
  have := sub_pos.2 Wc
  --> this : 0 < c - W
  obtain h | h := le_or_gt (∑ i ∈ range n, k i) Q
  --> h : ∑ i ∈ range n, k i ≤ Q
  · grw [h] at h1; /-> h1 : ∑ i ∈ range n, (y i - Λ i ^ r) ≤ a * (↑Q * c + W) + b * (c - W) * ↑Q -/ linarith
  --> h : Q < ∑ i ∈ range n, k i
  · grw [neg_mul, ← Nat.succ_le_of_lt h] at h2; push_cast at h2; /-> h2 : ∑ i ∈ range n, (y i - Λ i ^ r) ≤ (a + b) * (↑Q * c + W) + -(b * W * (↑Q + 1)) -/ linarith
theorem D_mem (hr : 0 ≤ r) (x0 : 0 < x) (h : u ∈ Set.Icc x y) :
    min 0 (min (boot_D x r) (boot_D y r)) ≤ boot_D u r ∧ boot_D u r ≤ max 0 (max (boot_D x r) (boot_D y r)) := by
  have u0 := x0.trans_le h.1
  --> u0 : 0 < u
  have y0 := u0.trans_le h.2
  --> y0 : 0 < y
  have u1 : -1 ≤ u - 1 := by linarith
  simp only [boot_D, pw_eq, x0, u0, y0]
  --> ⊢ min 0 (min (x ^ r - (1 + r * (x - 1))) (y ^ r - (1 + r * (y - 1)))) ≤ u ^ r - (1 + r * (u - 1)) ∧ u ^ r - (1 + r * (u - 1)) ≤ max 0 (max (x ^ r - (1 + r * (x - 1))) (y ^ r - (1 + r * (y - 1))))
  obtain r1 | r1 := le_total 1 r
  --> r1 : 1 ≤ r
  · have h1 := one_add_mul_self_le_rpow_one_add u1 r1
    --> h1 : 1 + r * (u - 1) ≤ (1 + (u - 1)) ^ r
    have h2 := rpow_sub_le_max r1 r x0.le h
    --> h2 : u ^ r - r * u ≤ max (x ^ r - r * x) (y ^ r - r * y)
    rw [add_sub_cancel] at h1
    --> h1 : 1 + r * (u - 1) ≤ u ^ r
    exact ⟨min_le_of_left_le (by linarith), le_max_of_le_right
      (le_max_iff.2 ((le_max_iff.1 h2).imp (fun _ => by linarith) fun _ => by linarith))⟩
  --> r1 : r ≤ 1
  · have h1 := rpow_one_add_le_one_add_mul_self u1 hr r1
    --> h1 : (1 + (u - 1)) ^ r ≤ 1 + r * (u - 1)
    have h2 : min (x ^ r - r * x) (y ^ r - r * y) ≤ u ^ r - r * u :=
      ((concaveOn_rpow hr r1).sub ((LinearMap.mulLeft ℝ r).convexOn (convex_Ici 0))).min_le_of_mem_Icc x0.le y0.le h
    rw [add_sub_cancel] at h1
    --> h1 : u ^ r ≤ 1 + r * (u - 1)
    exact ⟨min_le_of_right_le (min_le_iff.2 ((min_le_iff.1 h2).imp (fun _ => by linarith) fun _ => by linarith)),
      le_max_of_le_left (by linarith)⟩
theorem complete {f hi lo : ℕ → ℝ} (z0 : 0 < z) (hf : ∀ i < n, f i ≤ hi i ∧ 0 < lo i)
    (h1 : ∑ i ∈ range n, f i ≤ n * z) (h2 : n * z ≤ ∑ i ∈ range n, hi i)
    (hl : ∀ i, lo i = hi i - (∑ i ∈ range n, hi i - n * z)) :
    ∃ w : ℕ → ℝ, (∀ i < n, f i ≤ w i ∧ lo i ≤ w i) ∧ ∀ r : ℝ, 0 ≤ r →
      boot_pw z r * (n + ∑ i ∈ range n, min 0 (min (boot_D (lo i / z) r) (boot_D (hi i / z) r))) ≤ ∑ i ∈ range n, w i ^ r ∧
      ∑ i ∈ range n, w i ^ r ≤ boot_pw z r * (n + ∑ i ∈ range n, max 0 (max (boot_D (lo i / z) r) (boot_D (hi i / z) r))) := by
  simp only [← mem_range (n := n)] at hf ⊢
  --> hf : ∀ i ∈ range n, f i ≤ hi i ∧ 0 < lo i  ⊢ ∃ w, (∀ i ∈ range n, f i ≤ w i ∧ lo i ≤ w i) ∧ …
  obtain ⟨w, hw, e⟩ : ∃ w : ℕ → ℝ, (∀ i ∈ range n, w i ∈ Set.Icc (f i) (hi i)) ∧ ∑ i ∈ range n, w i = n * z := by
    obtain ⟨p, q, p0, q0, e, e'⟩ := (Convex.mem_Icc (h1.trans h2)).1 ⟨h1, h2⟩
    --> p q : ℝ;  p0 : 0 ≤ p;  q0 : 0 ≤ q;  e : p + q = 1
    --> e' : p * ∑ i ∈ range n, f i + q * ∑ i ∈ range n, hi i = ↑n * z
    exact ⟨_, fun i h => (Convex.mem_Icc (hf i h).1).2 ⟨p, q, p0, q0, e, rfl⟩, by simpa only [sum_add_distrib, ← mul_sum]⟩
  have l (i) (h : i ∈ range n) : lo i ≤ w i := by
    have := single_le_sum (fun i h => sub_nonneg.2 (hw i h).2) h
    --> this : hi i - w i ≤ ∑ x ∈ range n, (hi x - w x)
    rw [sum_sub_distrib] at this; /-> this : hi i - w i ≤ ∑ x ∈ range n, hi x - ∑ x ∈ range n, w x -/ linarith [hl i]
  refine ⟨w, fun i h => ⟨(hw i h).1, l i h⟩, fun r hr => ?_⟩
  --> r : ℝ;  hr : 0 ≤ r
  have D (i h) := D_mem hr (div_pos (hf i h).2 z0) ⟨div_le_div_of_nonneg_right (l i h) z0.le,
    div_le_div_of_nonneg_right (hw i h).2 z0.le⟩
  --> D : ∀ i ∈ range n, min 0 (min (boot_D (lo i / z) r) (boot_D (hi i / z) r)) ≤ boot_D (w i / z) r ∧ boot_D (w i / z) r ≤ max 0 (max (boot_D (lo i / z) r) (boot_D (hi i / z) r))
  have E (i) (h : i ∈ range n) : boot_D (w i / z) r = w i ^ r / z ^ r - (1 + r * (w i / z - 1)) := by
    have w0 := (hf i h).2.trans_le (l i h)
    --> w0 : 0 < w i
    rw [boot_D, pw_eq (by positivity), div_rpow w0.le z0.le]
  have : ∑ i ∈ range n, w i ^ r = z ^ r * (n + ∑ i ∈ range n, boot_D (w i / z) r) := by
    simp [sum_congr rfl E, sum_add_distrib, ← mul_sum, ← sum_div, e, z0.ne', field]
  rw [this, pw_eq z0]
  --> ⊢ z ^ r * … ≤ z ^ r * (↑n + ∑ i ∈ range n, boot_D (w i / z) r) ∧ z ^ r * (↑n + ∑ i ∈ range n, boot_D (w i / z) r) ≤ z ^ r * …
  constructor <;> gcongr _ * (_ + ∑ i ∈ _, ?_) with i h
  --> i : ℕ;  h : i ∈ range n
  --> ⊢ min 0 (min (boot_D (lo i / z) r) (boot_D (hi i / z) r)) ≤ boot_D (w i / z) r
  exacts [(D i h).1, (D i h).2]
end Neel.Boot
end
section -- Boot.Model
namespace Neel.Boot
open Finset Numerics Matrix Obs Function
noncomputable section
noncomputable def cone : Subsemiring (Twist → ℝ) where
  carrier := {f | ∀ q, 0 ≤ ∑ θ, chi q θ * f θ}
  zero_mem' := by simp
  one_mem' := by simp [Fintype.sum_prod_type, chi]
  add_mem' a b q := by simpa [mul_add, sum_add_distrib] using add_nonneg (a q) (b q)
  mul_mem' {f g} a b q := by
    --> ⊢ 0 ≤ ∑ θ, chi q θ * (f * g) θ
    have := sum_nonneg (s := univ) fun p _ => mul_nonneg (a p) (b (q + p))
    --> this : 0 ≤ ∑ i, (∑ θ, chi i θ * f θ) * ∑ θ, chi (q + i) θ * g θ
    fin_cases q <;> simp [Fintype.sum_prod_type, chi] at this ⊢ <;> linarith
theorem const_mem {c : ℝ} (h : 0 ≤ c) : (fun _ => c) ∈ cone := fun q => by
  --> ⊢ 0 ≤ ∑ θ, chi q θ * (fun x => c) θ
  simpa [sum_mul] using mul_nonneg (cone.one_mem q) h
theorem sum_mem_cone {ι : Type} [Fintype ι] {f : ι → Twist → ℝ} (h : ∀ i, f i ∈ cone) : (fun θ => ∑ i, f i θ) ∈ cone :=
  sum_fn univ f ▸ cone.sum_mem fun i _ => h i
theorem gibbs_mem {ι : Type} [Fintype ι] [DecidableEq ι] {A : Twist → Matrix ι ι ℝ} {β : ℝ} (c : ℝ) (hβ : 0 ≤ β)
    (h : ∀ i j, (fun θ => (-A θ + c • 1 : Matrix ι ι ℝ) i j) ∈ cone) (i j) : (fun θ => gibbs β (A θ) i j) ∈ cone := by
  have e (M : Matrix ι ι ℝ) : gibbs β M = Real.exp (-β * c) • gibbs (-β) (-M + c • 1) := by
    open scoped Matrix.Norms.L2Operator in
    rw [gibbs, gibbs, Algebra.smul_def (Real.exp _), Real.exp_eq_exp_ℝ, NormedSpace.algebraMap_exp_comm,
      ← Matrix.exp_add_of_commute _ _ (Algebra.commute_algebraMap_left _ _), Algebra.algebraMap_eq_smul_one]
    --> ⊢ NormedSpace.exp (-β • M) = NormedSpace.exp ((-β * c) • 1 + - -β • (-M + c • 1))
    exact congrArg NormedSpace.exp (by module)
  have p (k : ℕ) (i j) : (fun θ => ((β • (-A θ + c • 1)) ^ k : Matrix ι ι ℝ) i j) ∈ cone := by
    induction k generalizing j with
    --> ⊢ (fun θ => ((β • (-A θ + c • 1)) ^ 0) i j) ∈ cone
    | zero => exact const_mem (zero_le_one_elem i j)
    --> ih : ∀ (j : ι), (fun θ => ((β • (-A θ + c • 1)) ^ k) i j) ∈ cone
    --> ⊢ (fun θ => ((β • (-A θ + c • 1)) ^ (k + 1)) i j) ∈ cone
    | succ k ih => exact sum_mem_cone fun l => cone.mul_mem (ih l) (cone.mul_mem (const_mem hβ) (h l j))
  simp only [e (A _)]
  --> ⊢ (fun θ => (Real.exp (-β * c) • gibbs (-β) (-A θ + c • 1)) i j) ∈ cone
  refine cone.mul_mem (const_mem (Real.exp_nonneg _)) fun q => ?_
  --> q : Twist  ⊢ 0 ≤ ∑ θ, chi q θ * gibbs (-β) (-A θ + c • 1) i j
  have s (M : Matrix ι ι ℝ) := open scoped Matrix.Norms.L2Operator in
    Pi.hasSum.1 (Pi.hasSum.1 (NormedSpace.exp_series_hasSum_exp' (𝕂 := ℝ) M) i) j
  --> s : ∀ (M : Matrix ι ι ℝ), HasSum (fun i_1 => ((↑i_1.factorial)⁻¹ • M ^ i_1) i j) (NormedSpace.exp M i j)
  simp only [gibbs, neg_neg]
  --> ⊢ 0 ≤ ∑ x, chi q x * NormedSpace.exp (β • (-A x + c • 1)) i j
  exact (hasSum_sum fun θ _ => (s _).mul_left _).nonneg fun k => cone.mul_mem (const_mem (by positivity)) (p k i j) q
theorem neg_torusH (g g' : Twist) (Lx Ly : ℕ) : -torusH g g' Lx Ly = ∑ x : Fin Lx, ∑ y : Fin Ly,
    (bond (if x.val + 1 = Lx then g else 0) x (finRotate Lx x) y y +
      bond (if y.val + 1 = Ly then g' else 0) x x y (finRotate Ly y)) := by
  have e (g) (x x' : Fin Lx) (y y' : Fin Ly) : bond g x x' y y' = ∑ a, portSign g a • pair (port a) x x' y y' := by
    simp only [Fin.sum_univ_three, port, Matrix.cons_val, Sz_eq, pair_smul, bond, xyz]
    --> ⊢ (13 / 80 * portSign g 1) • pair pauliX x x' y y' + (13 / 80 * portSign g 2) • pair pauliJ x x' y y' + (portSign g 0 / 4) • pair pauliZ x x' y y' = portSign g 0 • (1 / 2 * (1 / 2)) • pair pauliZ x x' y y' + portSign g 1 • (√(13 / 80) * √(13 / 80)) • pair pauliX x x' y y' + portSign g 2 • (√(13 / 80) * √(13 / 80)) • pair pauliJ x x' y y'
    rw [Real.mul_self_sqrt (by norm_num)]
    --> ⊢ … = … + portSign g 1 • (13 / 80) • pair pauliX x x' y y' + portSign g 2 • (13 / 80) • pair pauliJ x x' y y'
    module
  simp only [torusH_eq, neg_neg, e, ← sum_add_distrib, apply_ite portSign, _root_.ite_apply, portSign_zero, Pi.one_apply, pair]
theorem winding_nonneg {β : ℝ} (hβ : 0 ≤ β) (Lx Ly : ℕ) (a b c p : Fin 2) (q : Twist) :
    0 ≤ ∑ θ, chi q θ * ∑ t : Fin 2, (-1) ^ (p.val * t.val) * Z (a, θ.1) (b, θ.2) (c, t) Lx Ly β := by
  have z : Dom 1 pauliZ := by simp [Dom, pauliZ, Fin.forall_fin_two]
  have B (P) [Decidable P] (r) (f : Twist → Fin 2) (hf : (fun θ => (-1) ^ (f θ).val) ∈ cone) (x x' y y' i j) :
      (fun θ => (bond (if P then (r, f θ) else 0) x x' y y' + (4⁻¹ : ℝ) • 1 : Op Lx Ly) i j) ∈ cone := by
    have h1 := abs_le.1 (dom_XJ.pair x x' y y' i j)
    --> h1 : -pair pauliX x x' y y' i j ≤ pair pauliJ x x' y y' i j ∧ pair pauliJ x x' y y' i j ≤ pair pauliX x x' y y' i j
    have h2 := abs_le.1 (z.pair x x' y y' i j)
    --> h2 : -pair 1 x x' y y' i j ≤ pair pauliZ x x' y y' i j ∧ pair pauliZ x x' y y' i j ≤ pair 1 x x' y y' i j
    rw [show pair 1 x x' y y' = 1 by simp only [pair, site_one, mul_one]] at h2
    --> h2 : -1 i j ≤ pair pauliZ x x' y y' i j ∧ pair pauliZ x x' y y' i j ≤ 1 i j
    have (r) (f : Twist → Fin 2) (hf : (fun θ => (-1) ^ (f θ).val) ∈ cone) :
        (fun θ => (bond (r, f θ) x x' y y' + (4⁻¹ : ℝ) • 1 : Op Lx Ly) i j) ∈ cone := by
      convert cone.add_mem (cone.mul_mem hf (const_mem (c := xyz (13 / 80) (13 / 80 * (-1) ^ r.val) 0 x x' y y' i j) ?_))
        (const_mem (c := ((-1) ^ r.val * pair pauliZ x x' y y' i j + (1 : Op Lx Ly) i j) / 4) ?_) using 2
      --> ⊢ (bond (r, f x✝) x x' y y' + 4⁻¹ • 1) i j = (((fun θ => (-1) ^ ↑(f θ)) * fun x_1 => xyz (13 / 80) (13 / 80 * (-1) ^ ↑r) 0 x x' y y' i j) + fun x_1 => ((-1) ^ ↑r * pair pauliZ x x' y y' i j + 1 i j) / 4) x✝
      all_goals fin_cases r <;> simp [bond, xyz, portSign, chi, portCharge, pow_add] <;> linarith
    split_ifs
    --> h✝ : P  ⊢ (fun θ => (bond (r, f θ) x x' y y' + 4⁻¹ • 1) i j) ∈ cone
    exacts [this r f hf, this 0 0 cone.one_mem]
  have G := gibbs_mem (A := fun θ => torusH (a, θ.1) (b, θ.2) Lx Ly) (∑ _ : Fin Lx, ∑ _ : Fin Ly, (4⁻¹ + 4⁻¹)) hβ fun i j => by
    --> i j : Fin Lx → Fin Ly → Fin 2
    --> ⊢ (fun θ => (-torusH (a, θ.1) (b, θ.2) Lx Ly + (∑ x, ∑ x, (4⁻¹ + 4⁻¹)) • 1) i j) ∈ cone
    simp only [neg_torusH, sum_smul, ← sum_add_distrib, add_smul, Matrix.sum_apply]
    --> ⊢ (fun θ => ∑ x, ∑ c, (bond (if ↑x + 1 = Lx then (a, θ.1) else 0) x ((finRotate Lx) x) c c + bond (if ↑c + 1 = Ly then (b, θ.2) else 0) x x c ((finRotate Ly) c) + (4⁻¹ • 1 + 4⁻¹ • 1)) i j) ∈ cone
    refine sum_mem_cone fun x => sum_mem_cone fun y => ?_
    --> x : Fin Lx;  y : Fin Ly
    --> ⊢ (fun θ => (bond … x ((finRotate Lx) x) y y + bond (if ↑y + 1 = Ly then (b, θ.2) else 0) x x y ((finRotate Ly) y) + (4⁻¹ • 1 + 4⁻¹ • 1)) i j) ∈ cone
    conv => enter [2, θ]; rw [add_add_add_comm]
    --> ⊢ (fun θ => (… + 4⁻¹ • 1 + (… + 4⁻¹ • 1)) i j) ∈ cone
    refine cone.add_mem (B _ a (·.1) ?_ _ _ _ _ i j) (B _ b (·.2) ?_ _ _ _ _ i j) <;>
      simp [cone, Fintype.sum_prod_type, chi]
  --> G : ∀ (i j : Fin Lx → Fin Ly → Fin 2), (fun θ => gibbs β (torusH (a, θ.1) (b, θ.2) Lx Ly) i j) ∈ cone
  have D : Dom (torusOp (c, 0) Lx Ly) (torusOp (c, 1) Lx Ly) :=
    .tens fun _ => .tens fun _ => by fin_cases c <;> simp [twistOp_eq, Dom, Fin.forall_fin_two]
  refine (sum_mem_cone (fun i => sum_mem_cone fun j => cone.mul_mem (const_mem
    (c := torusOp (c, 0) Lx Ly i j + (-1) ^ p.val * torusOp (c, 1) Lx Ly i j) ?_) (G j i)) q).trans_eq
    (sum_congr rfl fun θ _ => congrArg _ ?_)
  --> i j : Fin Lx → Fin Ly → Fin 2  ⊢ 0 ≤ torusOp (c, 0) Lx Ly i j + (-1) ^ ↑p * torusOp (c, 1) Lx Ly i j
  · have := abs_le.1 (D i j)
    --> this : -torusOp (c, 0) Lx Ly i j ≤ torusOp (c, 1) Lx Ly i j ∧ torusOp (c, 1) Lx Ly i j ≤ torusOp (c, 0) Lx Ly i j
    fin_cases p <;> simp <;> linarith
  --> θ : Twist;  x✝ : θ ∈ univ
  --> ⊢ (fun θ => ∑ i, ∑ i_1, ((fun x => torusOp (c, 0) Lx Ly i i_1 + (-1) ^ ↑p * torusOp (c, 1) Lx Ly i i_1) * fun θ => gibbs β (torusH (a, θ.1) (b, θ.2) Lx Ly) i_1 i) θ) θ = …
  · simp [Z, trace, mul_apply, add_mul, sum_add_distrib, mul_sum, mul_assoc]
noncomputable def ev (e : ℝ) (s : Box) (V : ℕ → ℕ → ℕ → ℝ) : ℝ :=
  Real.exp (e * vol s) * ∑ a ∈ range 4, ∑ b ∈ range 4, ∑ c ∈ range 4, V a b c * Zb s (tw a) (tw b) (tw c)
noncomputable def S (e : ℝ) (s : Box) (d j : ℕ) : ℝ := ev e s (boot_B d j)
variable {e : ℝ} {s s' s'' : Box}
theorem S_eq (d j : ℕ) : S e s d j = Real.exp (e * vol s) *
    act d 0 (tw (j / 16)) fun a => act d 1 (tw (j / 4)) fun b => act d 2 (tw j) (Zb s a b) := by
  have (i x : ℕ) (f) : act d i (tw x) f = ∑ a ∈ range 4, boot_M d i x a * f (tw a) := by
    have h : x % 4 = x % 2 + 2 * (x / 2 % 2) := by omega
    simp only [act, boot_M, tw, Fin.ofNat, h]
    --> ⊢ (if d = 3 then ∑ t, (-1) ^ (x / 2 % 2 * ↑t) * f (⟨x % 2, ⋯⟩, t) else if d = i then sec (⟨x % 2, ⋯⟩, ⟨x / 2 % 2, ⋯⟩) f else f (⟨x % 2, ⋯⟩, ⟨x / 2 % 2, ⋯⟩)) = ∑ a ∈ range 4, (if d = 3 then if x % 2 = a % 2 then (-1) ^ (x / 2 % 2 * (a / 2)) else 0 else if d = i then (-1) ^ (x % 2 * (a % 2) + x / 2 % 2 * (a / 2)) / 4 else if x % 2 + 2 * (x / 2 % 2) = a then 1 else 0) * f (⟨a % 2, ⋯⟩, ⟨a / 2 % 2, ⋯⟩)
    obtain a | a := x.mod_two_eq_zero_or_one <;> obtain b | b := (x / 2).mod_two_eq_zero_or_one <;> split_ifs <;>
      simp [a, b, sum_range_succ, sec, chi, Fintype.sum_prod_type] <;> ring
  simp only [this, S, ev, boot_B, mul_sum, mul_assoc]
theorem Adm.pos (h : Adm s) (d) : 0 < s d := by linarith [(h d).1]
theorem Adm.vol (h : Adm s) : 0 < vol s := mul_pos four_pos (prod_pos fun d _ => h.pos d)
theorem Adm.line (h : Adm s) (d) : Line s d s := ⟨h, fun _ _ => rfl⟩
theorem exists_terms (h : Adm s) (d : Fin 3) (j : ℕ) :
    ∃ (I : Type) (t : I → ℝ), (∀ i, 0 ≤ t i) ∧ ∀ s', Line s d s' → HasSum (t · ^ s' d) (S e s' d j) := by
  suffices ∃ (I : Type) (t : I → ℝ), (∀ i, 0 ≤ t i) ∧ ∀ s', Line s d s' → HasSum (t · ^ s' d) (S 0 s' d j) by
    --> this : ∃ I t, (∀ (i : I), 0 ≤ t i) ∧ ∀ (s' : Box), Line s d s' → HasSum (fun x => t x ^ s' d) (S 0 s' (↑d) j)
    obtain ⟨I, t, t0, H⟩ := this
    --> I : Type;  t : I → ℝ;  t0 : ∀ (i : I), 0 ≤ t i
    --> H : ∀ (s' : Box), Line s d s' → HasSum (fun x => t x ^ s' d) (S 0 s' (↑d) j)
    refine ⟨I, fun i => Real.exp (e * (4 * ∏ c ∈ univ.erase d, s c)) * t i, fun i => by have := t0 i; positivity, fun s' l => ?_⟩
    --> s' : Box;  l : Line s d s'
    --> ⊢ HasSum (fun x => (fun i => Real.exp (e * (4 * ∏ c ∈ univ.erase d, s c)) * t i) x ^ s' d) (S e s' (↑d) j)
    simpa [Real.mul_rpow (Real.exp_nonneg _) (t0 _), ← Real.exp_mul, S, ev, vol, mul_assoc, prod_erase_mul,
      ← prod_congr rfl fun c (h : c ∈ univ.erase d) => l.2 c (ne_of_mem_erase h)] using (H s' l).mul_left (Real.exp (e * vol s'))
  have space (q g g' n) (hd : d ≠ 2) (E : ∀ s', Line s d s' → S 0 s' d j = sec q (Z · g g' (2 * ⌊s' d⌋₊) (2 * n) (s 2))) :
      ∃ (I : Type) (t : I → ℝ), (∀ i, 0 ≤ t i) ∧ ∀ s', Line s d s' → HasSum (t · ^ s' d) (S 0 s' d j) := by
    obtain ⟨I, t, H⟩ := isPowerSum_Z q g g' (even_two_mul n) (h.pos 2).le
    --> I : Type;  t : I → ℝ
    --> H : ∀ (k : ℕ), 3 ≤ k → HasSum (fun i => t i ^ k) ((fun Lx => (∑ g_1, chi q g_1 * Z g_1 g g' Lx (2 * n) (s 2)) / 4) k)
    refine ⟨I, (t · ^ 2), fun _ => sq_nonneg _, fun s' l => ?_⟩
    --> s' : Box;  l : Line s d s'  ⊢ HasSum (fun x => (fun x => t x ^ 2) x ^ s' d) (S 0 s' (↑d) j)
    obtain ⟨m, hm⟩ := (l.1 d).2 hd
    --> m : ℕ;  hm : s' d = ↑m
    have : 2 ≤ m := by simpa [hm] using (l.1 d).1
    simpa [E s' l, hm, pow_mul, sec] using H (2 * m) (by omega)
  fin_cases d
  --> space : ∀ (q g g' : Twist) (n : ℕ), (fun i => i) ⟨0, ⋯⟩ ≠ 2 → (∀ (s' : Box), Line s ((fun i => i) ⟨0, ⋯⟩) s' → S 0 s' (↑((fun i => i) ⟨0, ⋯⟩)) j = sec q fun x => Z x g g' (2 * ⌊s' ((fun i => i) ⟨0, ⋯⟩)⌋₊) (2 * n) (s 2)) → ∃ I t, (∀ (i : I), 0 ≤ t i) ∧ ∀ (s' : Box), Line s ((fun i => i) ⟨0, ⋯⟩) s' → HasSum (fun x => t x ^ s' ((fun i => i) ⟨0, ⋯⟩)) (S 0 s' (↑((fun i => i) ⟨0, ⋯⟩)) j)
  --> ⊢ ∃ I t, (∀ (i : I), 0 ≤ t i) ∧ ∀ (s' : Box), Line s ((fun i => i) ⟨0, ⋯⟩) s' → HasSum (fun x => t x ^ s' ((fun i => i) ⟨0, ⋯⟩)) (S 0 s' (↑((fun i => i) ⟨0, ⋯⟩)) j)
  · exact space (tw (j / 16)) (tw (j / 4)) (tw j) ⌊s 1⌋₊ (by decide) fun s' l => by simp [S_eq, act, Zb, l.2]
  --> space : ∀ (q g g' : Twist) (n : ℕ), (fun i => i) ⟨1, ⋯⟩ ≠ 2 → (∀ (s' : Box), Line s ((fun i => i) ⟨1, ⋯⟩) s' → S 0 s' (↑((fun i => i) ⟨1, ⋯⟩)) j = sec q fun x => Z x g g' (2 * ⌊s' ((fun i => i) ⟨1, ⋯⟩)⌋₊) (2 * n) (s 2)) → ∃ I t, (∀ (i : I), 0 ≤ t i) ∧ ∀ (s' : Box), Line s ((fun i => i) ⟨1, ⋯⟩) s' → HasSum (fun x => t x ^ s' ((fun i => i) ⟨1, ⋯⟩)) (S 0 s' (↑((fun i => i) ⟨1, ⋯⟩)) j)
  --> ⊢ ∃ I t, (∀ (i : I), 0 ≤ t i) ∧ ∀ (s' : Box), Line s ((fun i => i) ⟨1, ⋯⟩) s' → HasSum (fun x => t x ^ s' ((fun i => i) ⟨1, ⋯⟩)) (S 0 s' (↑((fun i => i) ⟨1, ⋯⟩)) j)
  · exact space (tw (j / 4)) (tw (j / 16)) (tw j) ⌊s 0⌋₊ (by decide) fun s' l => by simp [S_eq, act, Zb, l.2, Z_swap (tw _)]
  --> space : ∀ (q g g' : Twist) (n : ℕ), (fun i => i) ⟨2, ⋯⟩ ≠ 2 → (∀ (s' : Box), Line s ((fun i => i) ⟨2, ⋯⟩) s' → S 0 s' (↑((fun i => i) ⟨2, ⋯⟩)) j = sec q fun x => Z x g g' (2 * ⌊s' ((fun i => i) ⟨2, ⋯⟩)⌋₊) (2 * n) (s 2)) → ∃ I t, (∀ (i : I), 0 ≤ t i) ∧ ∀ (s' : Box), Line s ((fun i => i) ⟨2, ⋯⟩) s' → HasSum (fun x => t x ^ s' ((fun i => i) ⟨2, ⋯⟩)) (S 0 s' (↑((fun i => i) ⟨2, ⋯⟩)) j)
  --> ⊢ ∃ I t, (∀ (i : I), 0 ≤ t i) ∧ ∀ (s' : Box), Line s ((fun i => i) ⟨2, ⋯⟩) s' → HasSum (fun x => t x ^ s' ((fun i => i) ⟨2, ⋯⟩)) (S 0 s' (↑((fun i => i) ⟨2, ⋯⟩)) j)
  obtain ⟨N, E, H⟩ := exists_levels_Z (tw j) (tw (j / 16)) (tw (j / 4)) (2 * ⌊s 0⌋₊) (even_two_mul ⌊s 1⌋₊)
  --> N : ℕ;  E : Fin N → ℝ
  --> H : ∀ (β : ℝ), (∑ g, chi (tw j) g * Z (tw (j / 16)) (tw (j / 4)) g (2 * ⌊s 0⌋₊) (2 * ⌊s 1⌋₊) β) / 4 = ∑ i, Real.exp (-β * E i)
  refine ⟨_, fun i => Real.exp (-E i), fun _ => by positivity, fun s' l => ?_⟩
  --> s' : Box;  l : Line s ((fun i => i) ⟨2, ⋯⟩) s'
  --> ⊢ HasSum (fun x => (fun i => Real.exp (-E i)) x ^ s' ((fun i => i) ⟨2, ⋯⟩)) (S 0 s' (↑((fun i => i) ⟨2, ⋯⟩)) j)
  convert hasSum_fintype (β := Fin N) (α := ℝ) _
  --> ⊢ S 0 s' (↑((fun i => i) ⟨2, ⋯⟩)) j = ∑ b, (fun i => Real.exp (-E i)) b ^ s' ((fun i => i) ⟨2, ⋯⟩)
  simp [S_eq, act, Zb, l.2, sec, H, ← Real.exp_mul, mul_comm (E _)]
theorem S_nonneg (h : Adm s) {d : ℕ} (hd : d < 4) (j : ℕ) : 0 ≤ S e s d j := by
  obtain hd | rfl := Nat.lt_succ_iff_lt_or_eq.1 hd
  --> hd : d < 3
  · obtain ⟨I, t, t0, H⟩ := exists_terms (e := e) h ⟨d, hd⟩ j
    --> I : Type;  t : I → ℝ;  t0 : ∀ (i : I), 0 ≤ t i
    --> H : ∀ (s' : Box), Line s ⟨d, hd⟩ s' → HasSum (fun x => t x ^ s' ⟨d, hd⟩) (S e s' (↑⟨d, hd⟩) j)
    exact (H s (h.line _)).nonneg fun i => Real.rpow_nonneg (t0 i) _
  --> hd : 3 < 4  ⊢ 0 ≤ S e s 3 j
  rw [S_eq]
  --> ⊢ 0 ≤ Real.exp (e * vol s) * act 3 0 (tw (j / 16)) fun a => act 3 1 (tw (j / 4)) fun b => act 3 2 (tw j) (Zb s a b)
  refine mul_nonneg (by positivity) ((winding_nonneg (h.pos 2).le (2 * ⌊s 0⌋₊) (2 * ⌊s 1⌋₊) (tw (j / 16)).1 (tw (j / 4)).1
    (tw j).1 (tw j).2 ((tw (j / 16)).2, (tw (j / 4)).2)).trans_eq ?_)
  --> ⊢ ∑ θ, chi ((tw (j / 16)).2, (tw (j / 4)).2) θ * ∑ t, (-1) ^ (↑(tw j).2 * ↑t) * Z ((tw (j / 16)).1, θ.1) ((tw (j / 4)).1, θ.2) ((tw j).1, t) (2 * ⌊s 0⌋₊) (2 * ⌊s 1⌋₊) (s 2) = …
  simp only [act, if_true, Fintype.sum_prod_type, chi, pow_add, mul_sum, mul_assoc, Zb]
theorem S_cap (h : Adm s) {d : Fin 3} (l : Line s d s') (l' : Line s d s'') {j : ℕ} {w : ℝ} (hw : S e s'' d j ≤ w) :
    Cap (s d / s' d) (w ^ (s' d / s'' d)) (S e s' d j) (S e s d j) := by
  obtain ⟨I, t, t0, H⟩ := exists_terms (e := e) h d j
  --> I : Type;  t : I → ℝ;  t0 : ∀ (i : I), 0 ≤ t i
  --> H : ∀ (s' : Box), Line s d s' → HasSum (fun x => t x ^ s' d) (S e s' (↑d) j)
  have a := l.1.pos d
  --> a : 0 < s' d
  have b := l'.1.pos d
  --> b : 0 < s'' d
  have p (i) := Real.rpow_nonneg (t0 i)
  --> p : ∀ (i : I) (y : ℝ), 0 ≤ t i ^ y
  have E (i) {a} (b : ℝ) (h : 0 < a) : (t i ^ a) ^ (b / a) = t i ^ b := by rw [← Real.rpow_mul (t0 i), mul_div_cancel₀ _ h.ne']
  refine ⟨I, _, fun i => ⟨p i _, ?_⟩, H _ l, by simpa only [E _ _ a] using H s (h.line d)⟩
  --> i : I  ⊢ t i ^ s' d ≤ w ^ (s' d / s'' d)
  rw [← E i _ b]
  --> ⊢ (t i ^ s'' d) ^ (s' d / s'' d) ≤ w ^ (s' d / s'' d)
  exact Real.rpow_le_rpow (p i _) ((le_hasSum (H _ l') i fun i _ => p i _).trans hw) (by positivity)
end
end Neel.Boot
end
section -- Boot.Cert
namespace Neel.Boot
open Finset Numerics Real
noncomputable section
noncomputable def Y (e : ℝ) (s : Box) (T : ℕ) : ℝ := ev e s (boot_V 0 T)
noncomputable def Holds (k : ℕ) (e : ℝ) : Prop := ∀ ⦃i T⦄, boot_has k i T = 1 → Y e (box i) T ≤ boot_val k i T
variable {e r Λ w : ℝ} {s s' s'' : Box} {d k i j x y T U V W : ℕ}
variable (F : Facts_Boot_Num)
include F
end
end Neel.Boot
end -- Boot.Cert
section -- Boot.Main
namespace Neel.Boot
open Finset Numerics Real
noncomputable section
noncomputable def press (s : Box) : ℝ := log (Y 0 s (boot_T 5)) / vol s
variable {e w G Δ : ℝ} {s s' s'' : Box} {d : Fin 3} {T : ℕ}
variable (F : Facts_Boot_Num)
include F
end
end Neel.Boot
end
section -- Four.Model
namespace Neel.Four
open Matrix Finset Numerics Polynomial
open Boot (tw sec)
noncomputable section
theorem one_site (x y M) (v : Conf → ℝ) (σ) :
    (site x (site y M) *ᵥ v) σ = M (σ x y) (σ x y) * v σ + M (σ x y) (σ x y + 1) * v (σ + delta x y) := by
  refine (site_mulVec ..).trans ((site_mulVec y M (v <| Function.update σ x ·) (σ x)).trans ?_)
  --> ⊢ ∑ s, M (σ x y) s * v (Function.update σ x (Function.update (σ x) y s)) = …
  have : Function.update σ x (Function.update (σ x) y (σ x y + 1)) = σ + delta x y := by
    ext a b : 2
    --> a b : Fin 4  ⊢ Function.update σ x (Function.update (σ x) y (σ x y + 1)) a b = (σ + delta x y) a b
    by_cases a = x <;> by_cases b = y <;> simp [delta, *]
  rw [← Equiv.sum_comp (.addLeft (σ x y))]
  --> ⊢ ∑ i, M (σ x y) ((Equiv.addLeft (σ x y)) i) * v (Function.update σ x (Function.update (σ x) y ((Equiv.addLeft (σ x y)) i))) = …
  simp [this]
noncomputable def bond (g : Twist) (x y x' y' : Fin 4) := ∑ a, portSign g a • (site x (site y (port a)) * site x' (site y' (port a)))
theorem bond_mulVec {x y x' y'} (h : delta x y x' y' = 0) (g v σ) : 40 * (bond g x y x' y' *ᵥ v) σ =
    (σ x y + σ x' y' + g.1 + 1).val * (20 * v σ + 13 * ((-1) ^ g.2.val * v (σ + delta x y + delta x' y'))) - 10 * v σ := by
  simp only [bond, Fin.sum_univ_three, port, Matrix.cons_val, site_smul, smul_mul_smul_comm, Real.mul_self_sqrt (by positivity : (0 : ℝ) ≤ 13 / 80),
    add_mulVec, smul_mulVec, ← mulVec_mulVec, Pi.add_apply, Pi.smul_apply, one_site, h, add_zero, portSign, portCharge, chi, pow_add]
  have z (a : Fin 2) : Sz a a = 1 / 2 - a.val ∧ Sz a (a + 1) = 0 ∧ pauliX a a = 0 ∧ pauliX a (a + 1) = 1 ∧ pauliJ a a = 0 ∧
    pauliJ a (a + 1) = (-1) ^ a.val := by revert a; simp [Sz, pauliX, pauliJ]; /-> ⊢ -1 / 2 = 2⁻¹ - 1 -/ norm_num
  simp only [z, Fin.val_add, Fin.val_zero, Fin.val_one, zero_mul, zero_add, add_zero]
  --> ⊢ 40 * (((-1) ^ (1 * ↑g.1) * (-1) ^ 0) • ((1 / 2 - ↑↑(σ x y)) * ((1 / 2 - ↑↑(σ x' y')) * v σ)) + ((-1) ^ 0 * (-1) ^ (1 * ↑g.2)) • (13 / 80) • (1 * (1 * v (σ + delta x y + delta x' y'))) + ((-1) ^ (1 * ↑g.1) * (-1) ^ (1 * ↑g.2)) • (13 / 80) • ((-1) ^ ↑(σ x y) * ((-1) ^ ↑(σ x' y') * v (σ + delta x y + delta x' y')))) = ↑((((↑(σ x y) + ↑(σ x' y')) % 2 + ↑g.1) % 2 + 1) % 2) * … - 10 * v σ
  generalize σ x y = a, σ x' y' = b, g.1 = c
  --> a b c : Fin 2
  --> ⊢ 40 * (((-1) ^ (1 * ↑c) * (-1) ^ 0) • ((1 / 2 - ↑↑a) * ((1 / 2 - ↑↑b) * v σ)) + … + ((-1) ^ (1 * ↑c) * (-1) ^ (1 * ↑g.2)) • (13 / 80) • ((-1) ^ ↑a * ((-1) ^ ↑b * v (σ + delta x y + delta x' y')))) = ↑((((↑a + ↑b) % 2 + ↑c) % 2 + 1) % 2) * … - 10 * v σ
  fin_cases a <;> fin_cases b <;> fin_cases c <;> simp only [Nat.reduceAdd, Nat.reduceMod] <;> ring
theorem H_eq (c) : H c = -∑ b ∈ range 32,
    bond (tw (four_g c b)) (.ofNat 4 (four_x b 0)) (.ofNat 4 (four_y b 0)) (.ofNat 4 (four_x b 1)) (.ofNat 4 (four_y b 1)) := by
  have e (p) [Decidable p] (g a) : (if p then portSign (tw g) a else 1) = portSign (tw (if p then g else 0)) a := by
    split_ifs; /-> h✝ : p  ⊢ portSign (tw g) a = portSign (tw g) a -/ exacts [rfl, congrFun portSign_zero.symm a]
  simp only [H, torusH_eq, e, sum_add_distrib (s := (univ : Finset (Fin 3))), ← bond.eq_1, neg_inj]
  --> ⊢ ∑ x, ∑ x_1, (bond (tw (if ↑x + 1 = 4 then four_tw c / 4 else 0)) x x_1 ((finRotate 4) x) x_1 + bond (tw (if ↑x_1 + 1 = 4 then four_tw c else 0)) x x_1 x ((finRotate 4) x_1)) = …
  generalize bond = f
  --> f : Twist → Fin 4 → Fin 4 → Fin 4 → Fin 4 → Matrix (Fin 4 → Fin 4 → Fin 2) (Fin 4 → Fin 4 → Fin 2) ℝ
  --> ⊢ ∑ x, ∑ x_1, (f … x x_1 ((finRotate 4) x) x_1 + f … x x_1 x ((finRotate 4) x_1)) = ∑ b ∈ range 32, f (tw (four_g c b)) (Fin.ofNat 4 (four_x b 0)) (Fin.ofNat 4 (four_y b 0)) (Fin.ofNat 4 (four_x b 1)) (Fin.ofNat 4 (four_y b 1))
  simp only [Fin.sum_univ_four, sum_range_succ, sum_range_zero, zero_add, add_assoc]
  rfl
theorem trace_op (M : Matrix Conf Conf ℝ) (g) : trace (M * torusOp g 4 4) =
    ∑ σ, M σ (fun x y => σ x y + g.1) * ((-1) ^ g.2.val) ^ ∑ x, ∑ y, (σ x y).val := by
  have : ∀ g a b, twistOp g a b = if a = b + g.1 then ((-1) ^ g.2.val) ^ b.val else 0 := by simp [twistOp_eq]
  simp only [trace, diag_apply, mul_apply, torusOp, tens, of_apply, this, Fintype.prod_ite_zero, ← funext_iff, prod_pow_eq_pow_sum,
    mul_ite, mul_zero, Fintype.sum_ite_eq']
theorem col_add (c f g r s) : col c (f + g) r s = col c f r s + col c g r s := by rw [col, map_add]; /-> ⊢ ((aeval (G c)) f + (aeval (G c)) g) (dec s) (dec r) = col c f r s + col c g r s -/ rfl
theorem col_symm (c f r s) : col c f r s = col c f s r := by
  induction f using Polynomial.induction_on' with
  --> h : col c p✝ r s = col c p✝ s r;  k : col c q✝ r s = col c q✝ s r
  --> ⊢ col c (p✝ + q✝) r s = col c (p✝ + q✝) s r
  | add _ _ h k => rw [col_add, h, k, col_add]
  | monomial n a =>
    --> n : ℕ;  a : ℝ  ⊢ col c ((monomial n) a) r s = col c ((monomial n) a) s r
    simp only [col, aeval_monomial, ← Algebra.smul_def]
    --> ⊢ (a • G c ^ n) (dec s) (dec r) = (a • G c ^ n) (dec r) (dec s)
    exact ((((torusH_isSymm ..).smul _).pow n).smul a).apply ..
variable (F : Facts_Four_Num) {c g r s : ℕ}
include F
theorem to_lt (hs : s < 65536) {b} (hb : b ∈ range 32) : four_to s b < 65536 := (F.1 s hs).2.1 b (mem_range.1 hb)
theorem dec_inj (hs : s < 65536) (hr : r < 65536) : dec s = dec r ↔ s = r := by
  refine ⟨fun h => ?_, congrArg _⟩
  --> h : dec s = dec r  ⊢ s = r
  rw [← (F.1 s hs).1, ← (F.1 r hr).1]
  --> ⊢ ∑ x ∈ range 4, ∑ y ∈ range 4, 2 ^ (4 * x + y) * (four_bit s x y % 2) = ∑ x ∈ range 4, ∑ y ∈ range 4, 2 ^ (4 * x + y) * (four_bit r x y % 2)
  exact sum_congr rfl fun x hx => sum_congr rfl fun y hy => congr(_ * ($h ⟨x, mem_range.1 hx⟩ ⟨y, mem_range.1 hy⟩).val)
theorem sum_dec (f : Conf → ℝ) : ∑ σ, f σ = ∑ s ∈ range 65536, f (dec s) := by
  rw [sum_range]
  --> ⊢ ∑ σ, f σ = ∑ i, f (dec ↑i)
  exact (((Fintype.bijective_iff_injective_and_card fun s : Fin 65536 => dec s).2
    ⟨fun s r h => Fin.ext ((dec_inj F s.2 r.2).1 h), by simp⟩).sum_comp f).symm
theorem G_mulVec (v) (hs : s < 65536) : (G c *ᵥ v) (dec s) = op c (v <| dec ·) s := by
  have := sum_congr rfl fun b (hb : b ∈ range 32) => bond_mulVec (x := .ofNat 4 (four_x b 0)) (y := .ofNat 4 (four_y b 0))
    (x' := .ofNat 4 (four_x b 1)) (y' := .ofNat 4 (four_y b 1)) (by revert b; decide +kernel) (tw (four_g c b)) v (dec s)
  rw [← mul_sum, sum_sub_distrib, sum_const, card_range, eq_sub_iff_add_eq] at this
  rw [op, ← this.trans (sum_congr rfl fun b hb => ?_)]
  --> ⊢ (G c *ᵥ v) (dec s) = (40 * ∑ i ∈ range 32, (bond (tw (four_g c i)) (Fin.ofNat 4 (four_x i 0)) (Fin.ofNat 4 (four_y i 0)) (Fin.ofNat 4 (four_x i 1)) (Fin.ofNat 4 (four_y i 1)) *ᵥ v) (dec s) + 32 • (10 * v (dec s)) - 320 * v (dec s)) / 736
  · simp only [G, H_eq, smul_mulVec, neg_mulVec, sum_mulVec, Pi.smul_apply, Pi.neg_apply, Finset.sum_apply, smul_eq_mul]
    --> ⊢ (-18.4)⁻¹ * -∑ c_1 ∈ range 32, (bond (tw (four_g c c_1)) (Fin.ofNat 4 (four_x c_1 0)) (Fin.ofNat 4 (four_y c_1 0)) (Fin.ofNat 4 (four_x c_1 1)) (Fin.ofNat 4 (four_y c_1 1)) *ᵥ v) (dec s) = (40 * ∑ c_1 ∈ range 32, (bond (tw (four_g c c_1)) (Fin.ofNat 4 (four_x c_1 0)) (Fin.ofNat 4 (four_y c_1 0)) (Fin.ofNat 4 (four_x c_1 1)) (Fin.ofNat 4 (four_y c_1 1)) *ᵥ v) (dec s) + 32 • (10 * v (dec s)) - 320 * v (dec s)) / 736
    ring
  --> b : ℕ;  hb : b ∈ range 32  ⊢ (long)
  have m (e) : four_x b e % 4 = four_x b e ∧ four_y b e % 4 = four_y b e := ⟨Nat.mod_mod .., Nat.mod_mod ..⟩
  refine congr((Nat.cast $(?_)) * (_ + _ * (($((neg_one_pow_eq_pow_mod_two (four_g c b / 2)).symm)) * v $(?_))))
  --> ⊢ ↑(dec s (Fin.ofNat 4 (four_x b 0)) (Fin.ofNat 4 (four_y b 0)) + dec s (Fin.ofNat 4 (four_x b 1)) (Fin.ofNat 4 (four_y b 1)) + (tw (four_g c b)).1 + 1) = four_act c s b
  · simp only [Fin.val_add, dec, tw, Fin.val_ofNat, m, four_act]; /-> ⊢ (((four_bit s (four_x b 0) (four_y b 0) % 2 + four_bit s (four_x b 1) (four_y b 1) % 2) % 2 + four_g c b % 2) % 2 + ↑1) % 2 = (four_bit s (four_x b 0) (four_y b 0) % 2 + four_bit s (four_x b 1) (four_y b 1) % 2 + four_g c b % 2 + 1) % 2 -/ omega
  --> ⊢ dec s + delta (Fin.ofNat 4 (four_x b 0)) (Fin.ofNat 4 (four_y b 0)) + delta (Fin.ofNat 4 (four_x b 1)) (Fin.ofNat 4 (four_y b 1)) = dec (four_to s b)
  · ext x y
    --> x y : Fin 4  ⊢ ↑((… + …) x y) = ↑(dec (four_to s b) x y)
    refine .trans ?_ (((F.1 s hs).2.2 x x.2 y y.2).2 b (mem_range.1 hb)).symm
    --> ⊢ … = (four_bit s ↑x ↑y + four_at b 0 ↑x ↑y + four_at b 1 ↑x ↑y) % 2
    simp only [Pi.add_apply, Fin.val_add, dec, delta, Fin.ext_iff, m, apply_ite Fin.val, Fin.val_ofNat, Nat.mod_add_mod]; /-> ⊢ ((four_bit s ↑x ↑y + if ↑x = four_x b 0 ∧ ↑y = four_y b 0 then ↑1 else ↑0) + if ↑x = four_x b 1 ∧ ↑y = four_y b 1 then ↑1 else ↑0) % 2 = … -/ rfl
theorem col_C (a) (hr : r < 65536) (hs : s < 65536) : col c (C a) r s = if s = r then a else 0 := by
  simp only [col, aeval_C, algebraMap_matrix_apply, dec_inj F hs hr]; /-> ⊢ (if s = r then (algebraMap ℝ ℝ) a else 0) = if s = r then a else 0 -/ rfl
theorem col_X (f r) (hs : s < 65536) : col c (X * f) r s = op c (col c f r) s := by
  rw [col, map_mul, aeval_X]
  --> ⊢ (G c * (aeval (G c)) f) (dec s) (dec r) = op c (col c f r) s
  exact G_mulVec F (aeval (G c) f · (dec r)) hs
theorem exists_levels (c q) : ∃ (N : ℕ) (y : Fin N → ℝ), (∀ f, ∑ i, eval (y i) f = ∑ r ∈ range 65536, part c (q / 2 % 2) (q % 2) f r) ∧
    ∀ β, sec (tw q) (Z (tw (four_tw c / 4)) (tw (four_tw c)) · 4 4 β) = ∑ i, Real.exp (β * (18.4 * y i)) := by
  have e : Even 4 := by decide
  obtain ⟨N, E, h, k⟩ := exists_spectrum_sector (H := H c) (torusH_isSymm ..) (torusOp_isSymm e) (torusOp_mul e)
    (fun _ => torusOp_commute ..) (tw q)
  --> N : ℕ;  E : Fin N → ℝ
  --> h : ∀ (k : ℕ), (∑ g, chi (tw q) g * (H c ^ k * torusOp g 4 4).trace) / 4 = ∑ i, E i ^ k
  --> k : ∀ (β : ℝ), (∑ g, chi (tw q) g * (torusOp g 4 4 * gibbs β (H c)).trace) / 4 = ∑ i, Real.exp (-β * E i)
  refine ⟨N, ((-18.4)⁻¹ * E ·), fun f => .trans (b := sec (tw q) fun g => trace (aeval (G c) f * torusOp g 4 4)) ?_ ?_,
    fun β => (k β).trans (sum_congr rfl fun _ _ => congrArg _ (by ring))⟩
  --> f : ℝ[X]
  --> ⊢ ∑ i, eval ((fun x => (-18.4)⁻¹ * E x) i) f = sec (tw q) fun g => ((aeval (G c)) f * torusOp g 4 4).trace
  · induction f using Polynomial.induction_on' with
    --> h : ∑ i, eval ((fun x => (-18.4)⁻¹ * E x) i) p✝ = sec (tw q) fun g => ((aeval (G c)) p✝ * torusOp g 4 4).trace
    --> k : ∑ i, eval ((fun x => (-18.4)⁻¹ * E x) i) q✝ = sec (tw q) fun g => ((aeval (G c)) q✝ * torusOp g 4 4).trace
    --> ⊢ ∑ i, eval ((fun x => (-18.4)⁻¹ * E x) i) (p✝ + q✝) = sec (tw q) fun g => ((aeval (G c)) (p✝ + q✝) * torusOp g 4 4).trace
    | add _ _ h k => simp only [eval_add, sum_add_distrib, h, k, sec, map_add, add_mul, trace_add, mul_add, add_div]
    --> n : ℕ;  a : ℝ
    --> ⊢ ∑ i, eval ((fun x => (-18.4)⁻¹ * E x) i) ((monomial n) a) = sec (tw q) fun g => ((aeval (G c)) ((monomial n) a) * torusOp g 4 4).trace
    | monomial n a => simp only [eval_monomial, mul_pow, ← mul_sum, ← h, sec, aeval_monomial, ← Algebra.smul_def, G, _root_.smul_pow,
      smul_mul_assoc, trace_smul, smul_eq_mul, mul_left_comm (chi _ _), mul_div_assoc]
  --> f : ℝ[X]  ⊢ (sec (tw q) fun g => ((aeval (G c)) f * torusOp g 4 4).trace) = …
  · simp only [sec, trace_op, sum_dec F, mul_sum]
    --> ⊢ (∑ x, ∑ i ∈ range 65536, chi (tw q) x * (((aeval (G c)) f (dec i) fun x_1 y => dec i x_1 y + x.1) * ((-1) ^ ↑x.2) ^ ∑ x, ∑ y, ↑(dec i x y))) / 4 = …
    rw [sum_comm, sum_div]
    --> ⊢ ∑ i ∈ range 65536, (∑ x, …) / 4 = …
    refine sum_congr rfl fun r hr => ?_
    --> r : ℕ;  hr : r ∈ range 65536
    --> ⊢ (∑ x, chi (tw q) x * (((aeval (G c)) f (dec r) fun x_1 y => dec r x_1 y + x.1) * ((-1) ^ ↑x.2) ^ ∑ x, ∑ y, ↑(dec r x y))) / 4 = part c (q / 2 % 2) (q % 2) f r
    have R : (fun x y => dec r x y + 1) = dec (65535 - r) := by
      ext x y; /-> x y : Fin 4  ⊢ ↑(dec r x y + 1) = ↑(dec (65535 - r) x y) -/ exact (Nat.mod_add_mod ..).trans ((F.1 r (mem_range.1 hr)).2.2 x x.2 y y.2).1.symm
    have p : (-1 : ℝ) ^ ∑ x, ∑ y, (dec r x y).val = (-1) ^ four_par r := neg_one_pow_eq_pow_mod_two _
    simp only [Fintype.sum_prod_type, Fin.sum_univ_two, R, p, chi, tw, part, col, Fin.val_zero, Fin.val_one, Fin.val_ofNat, pow_one, add_zero]
    obtain a | a : four_par r = 0 ∨ four_par r = 1 := Nat.mod_two_eq_zero_or_one _ <;> obtain b | b := (q / 2).mod_two_eq_zero_or_one <;>
      simp only [a, b, if_true, if_false, Nat.reduceEqDiff] <;> ring
theorem col_gen (hc : c < 4) (hg : g < 5) (f) (hr : r < 65536) (hs : s < 65536) :
    col c f (four_gen c g r) (four_gen c g s) = (-1) ^ four_sg c g s * ((-1) ^ four_sg c g r * col c f r s) := by
  have h {s} (hs) := (F.2.2.1 c hc s hs).2 g hg
  --> h : ∀ {s : ℕ}, s < 65536 → four_gen c g s < 65536 ∧ four_gen c g (four_gen c g s) = s ∧ (65535 - four_gen c g s = four_gen c g (65535 - s) ∧ four_sg c g (65535 - s) = four_sg c g s ∧ four_par (four_gen c g s) = four_par s) ∧ ∀ b < 32, four_maps c g s b (four_gen c g s) (four_bond c g b) = 1
  induction f using Polynomial.induction_on generalizing s with
  | C a =>
    --> a : ℝ
    --> ⊢ col c (C a) (four_gen c g r) (four_gen c g s) = (-1) ^ four_sg c g s * ((-1) ^ four_sg c g r * col c (C a) r s)
    rw [col_C F a hr hs, col_C F a (h hr).1 (h hs).1]
    --> ⊢ (if four_gen c g s = four_gen c g r then a else 0) = (-1) ^ four_sg c g s * ((-1) ^ four_sg c g r * if s = r then a else 0)
    by_cases e : s = r
    --> e : s = r
    · simp [e, ← mul_assoc, ← mul_pow]
    --> e : ¬s = r
    · rw [if_neg e, if_neg fun k => e (by rw [← (h hs).2.1, k, (h hr).2.1]), mul_zero, mul_zero]
  --> a : ∀ {s : ℕ}, s < 65536 → col c p✝ (four_gen c g r) (four_gen c g s) = (-1) ^ four_sg c g s * ((-1) ^ four_sg c g r * col c p✝ r s)
  --> b : ∀ {s : ℕ}, s < 65536 → col c q✝ (four_gen c g r) (four_gen c g s) = (-1) ^ four_sg c g s * ((-1) ^ four_sg c g r * col c q✝ r s)
  --> ⊢ col c (p✝ + q✝) (four_gen c g r) (four_gen c g s) = (-1) ^ four_sg c g s * ((-1) ^ four_sg c g r * col c (p✝ + q✝) r s)
  | add _ _ a b => simp only [col_add, a hs, b hs, mul_add]
  | monomial n a ih =>
    --> n : ℕ;  a : ℝ
    --> ih : ∀ {s : ℕ}, s < 65536 → col c (C a * X ^ n) (four_gen c g r) (four_gen c g s) = (-1) ^ four_sg c g s * ((-1) ^ four_sg c g r * col c (C a * X ^ n) r s)
    --> ⊢ col c (C a * X ^ (n + 1)) (four_gen c g r) (four_gen c g s) = (-1) ^ four_sg c g s * ((-1) ^ four_sg c g r * col c (C a * X ^ (n + 1)) r s)
    rw [pow_succ', mul_left_comm, col_X F _ _ hs, col_X F _ _ (h hs).1]
    --> ⊢ op c (col c (C a * X ^ n) (four_gen c g r)) (four_gen c g s) = (-1) ^ four_sg c g s * ((-1) ^ four_sg c g r * op c (col c (C a * X ^ n) r) s)
    have p (b) (hb : b ∈ range 32) := (F.2.1 c hc g hg b (mem_range.1 hb)).imp_left mem_range.2
    --> p : ∀ b ∈ range 32, four_bond c g b ∈ range 32 ∧ four_bond c g (four_bond c g b) = b
    simp only [op, ← mul_div_assoc, mul_sub, mul_sum, ih hs, mul_left_comm (320 : ℝ)]
    refine congr(($(sum_nbij' _ _ (p · · |>.1) (p · · |>.1) (p · · |>.2) (p · · |>.2) fun b hb => ?_) - _) / _).symm
    --> b : ℕ;  hb : b ∈ range 32  ⊢ (long)
    obtain ⟨a, e | ⟨t, e⟩⟩ := (ite_ne_right_iff.1 (((h hs).2.2.2 b (mem_range.1 hb)).trans_ne one_ne_zero)).1
    --> ih : ∀ {s : ℕ}, s < 65536 → col c (C a✝ * X ^ n) (four_gen c g r) (four_gen c g s) = (-1) ^ four_sg c g s * ((-1) ^ four_sg c g r * col c (C a✝ * X ^ n) r s)
    --> a : four_act c (four_gen c g s) (four_bond c g b) = four_act c s b;  e : four_act c s b = 0  ⊢ (long)
    · simp [a, e]
    --> ih : ∀ {s : ℕ}, s < 65536 → col c (C a✝ * X ^ n) (four_gen c g r) (four_gen c g s) = (-1) ^ four_sg c g s * ((-1) ^ four_sg c g r * col c (C a✝ * X ^ n) r s)
    --> a : four_act c (four_gen c g s) (four_bond c g b) = four_act c s b
    --> t : four_to (four_gen c g s) (four_bond c g b) = four_gen c g (four_to s b)
    --> e : (four_g c (four_bond c g b) / 2 + four_sg c g (four_to s b)) % 2 = (four_g c b / 2 + four_sg c g s) % 2
    --> ⊢ (long)
    rw [a, t, ih (to_lt F hs hb), ← mul_assoc (_ ^ (four_g c (four_bond ..) / 2)), ← pow_add, neg_one_pow_eq_pow_mod_two (_ + _), e,
      ← neg_one_pow_eq_pow_mod_two]
    --> ⊢ (-1) ^ four_sg c g s * ((-1) ^ four_sg c g r * (↑(four_act c s b) * (20 * col c (C a✝ * X ^ n) r s + 13 * ((-1) ^ (four_g c b / 2) * col c (C a✝ * X ^ n) r (four_to s b))))) = ↑(four_act c s b) * (20 * ((-1) ^ four_sg c g s * ((-1) ^ four_sg c g r * col c (C a✝ * X ^ n) r s)) + 13 * ((-1) ^ (four_g c b / 2 + four_sg c g s) * ((-1) ^ four_sg c g r * col c (C a✝ * X ^ n) r (four_to s b))))
    ring
theorem part_rep (hc : c < 4) (p e f k) (hr : r < 65536) : four_rep c k r < 65536 ∧ part c p e f (four_rep c k r) = part c p e f r := by
  induction k generalizing r with
  --> ⊢ four_rep c 0 r < 65536 ∧ part c p e f (four_rep c 0 r) = part c p e f r
  | zero => simp [four_rep, hr]
  | succ k ih =>
    --> ih : ∀ {r : ℕ}, r < 65536 → four_rep c k r < 65536 ∧ part c p e f (four_rep c k r) = part c p e f r
    --> ⊢ four_rep c (k + 1) r < 65536 ∧ part c p e f (four_rep c (k + 1) r) = part c p e f r
    have hg : (k + 1) % 5 < 5 := by omega
    obtain ⟨l, -, h, -⟩ := (F.2.2.1 c hc r hr).2 _ hg
    --> l : four_gen c ((k + 1) % 5) r < 65536
    --> h : 65535 - four_gen c ((k + 1) % 5) r = four_gen c ((k + 1) % 5) (65535 - r) ∧ four_sg c ((k + 1) % 5) (65535 - r) = four_sg c ((k + 1) % 5) r ∧ four_par (four_gen c ((k + 1) % 5) r) = four_par r
    rw [four_rep, if_neg k.succ_ne_zero, min_def]
    --> ⊢ (if four_rep c (k + 1 - 1) r ≤ four_rep c (k + 1 - 1) (four_gen c ((k + 1) % 5) r) then four_rep c (k + 1 - 1) r else four_rep c (k + 1 - 1) (four_gen c ((k + 1) % 5) r)) < 65536 ∧ part c p e f (if four_rep c (k + 1 - 1) r ≤ four_rep c (k + 1 - 1) (four_gen c ((k + 1) % 5) r) then four_rep c (k + 1 - 1) r else four_rep c (k + 1 - 1) (four_gen c ((k + 1) % 5) r)) = part c p e f r
    split_ifs
    --> h✝ : four_rep c (k + 1 - 1) r ≤ four_rep c (k + 1 - 1) (four_gen c ((k + 1) % 5) r)
    --> ⊢ four_rep c (k + 1 - 1) r < 65536 ∧ part c p e f (four_rep c (k + 1 - 1) r) = part c p e f r
    · exact ih hr
    --> h✝ : ¬four_rep c (k + 1 - 1) r ≤ four_rep c (k + 1 - 1) (four_gen c ((k + 1) % 5) r)
    --> ⊢ … < 65536 ∧ part c p e f (four_rep c (k + 1 - 1) (four_gen c ((k + 1) % 5) r)) = part c p e f r
    refine (ih l).imp_right (·.trans ?_)
    --> x✝ : part c p e f (four_rep c k (four_gen c ((k + 1) % 5) r)) = part c p e f (four_gen c ((k + 1) % 5) r)
    --> ⊢ part c p e f (four_gen c ((k + 1) % 5) r) = part c p e f r
    simp [part, h, col_gen F hc hg f, hr, show 65535 - r < 65536 by omega, ← mul_assoc (_ ^ four_sg ..), ← mul_pow]
theorem part_sq (hc : c < 4) (p e f) (hr : r < 65536) : part c p e (f * f) r =
    if four_par r = p then (∑ s ∈ range 65536, (col c f r s + (-1) ^ e * col c f r (65535 - s)) ^ 2) / 4 else 0 := by
  have m (t) : col c (f * f) t r = ∑ s ∈ range 65536, col c f s r * col c f t s := by rw [col, map_mul, mul_apply, sum_dec F]; /-> ⊢ ∑ s ∈ range 65536, (aeval (G c)) f (dec r) (dec s) * (aeval (G c)) f (dec s) (dec t) = … -/ rfl
  have R (s) (hs : s ∈ range 65536) : col c f (65535 - r) s = col c f r (65535 - s) := by
    have l : 65535 - s < 65536 := by omega
    simpa [(F.2.2.1 c hc r hr).1, (F.2.2.1 c hc _ l).1, Nat.sub_sub_self (mem_range_succ_iff.1 hs)] using col_gen F (g := 0) hc (by omega) f hr l
  have x : ((-1 : ℝ) ^ e) ^ 2 = 1 := by rw [pow_right_comm]; /-> ⊢ ((-1) ^ 2) ^ e = 1 -/ simp
  refine if_congr .rfl ?_ rfl
  --> ⊢ (col c (f * f) r r + (-1) ^ e * col c (f * f) (65535 - r) r) / 2 = …
  rw [m, m]
  --> ⊢ (∑ s ∈ range 65536, col c f s r * col c f r s + (-1) ^ e * ∑ s ∈ range 65536, col c f s r * col c f (65535 - r) s) / 2 = …
  simp +contextual only [R, col_symm c f _ r, add_sq, mul_pow, x, one_mul, sum_add_distrib, mul_assoc, mul_left_comm (col ..), ← mul_sum, ← sq]
  --> ⊢ (∑ x ∈ range 65536, col c f r x ^ 2 + (-1) ^ e * ∑ x ∈ range 65536, col c f r x * col c f r (65535 - x)) / 2 = (∑ x ∈ range 65536, col c f r x ^ 2 + 2 * ((-1) ^ e * ∑ i ∈ range 65536, col c f r i * col c f r (65535 - i)) + ∑ x ∈ range 65536, col c f r (65535 - x) ^ 2) / 4
  linear_combination -sum_range_reflect (col c f r · ^ 2) 65536 / 4
end
end Neel.Four
end
section -- Therm.Box
namespace Neel.Therm
open Finset
noncomputable section
variable {d : ℕ → ℕ} {A B R S S' X X' : Finset ℕ} {σ τ ρ : Conf} {k k' : Ker} {φ ψ : Conf → ℝ}
theorem mem_box : σ ∈ box d A ↔ ∀ w, σ w < if w ∈ A then d w else 1 := by
  simp only [box, mem_finsupp_iff, subset_iff, Finsupp.mem_support_iff, mem_range, ← forall_and]
  --> ⊢ (∀ (x : ℕ), (σ x ≠ 0 → x ∈ A) ∧ (x ∈ A → σ x < d x)) ↔ ∀ (w : ℕ), σ w < if w ∈ A then d w else 1
  exact forall_congr' fun w => by by_cases h : w ∈ A <;> simp [h]
theorem box_zero (h : σ ∈ box d A) {w} (hw : w ∉ A) : σ w = 0 := by simpa [hw] using mem_box.1 h w
theorem box_empty : box d ∅ = {0} := by ext; /-> a✝ : Conf  ⊢ a✝ ∈ box d ∅ ↔ a✝ ∈ {0} -/ simp [mem_box, Finsupp.ext_iff]
theorem filter_mem_box (h : σ ∈ box d S) (hA : A ⊆ S) : σ.filter (· ∈ A) ∈ box d A :=
  mem_box.2 fun w => by have := mem_box.1 h w; have := @hA w; rw [Finsupp.filter_apply]; /-> this✝ : σ w < if w ∈ S then d w else 1;  this : w ∈ A → w ∈ S  ⊢ (if w ∈ A then σ w else 0) < if w ∈ A then d w else 1 -/ grind
theorem box_split (hd : Disjoint A B) (h : σ ∈ box d (A ∪ B)) : σ.filter (· ∈ A) + σ.filter (· ∈ B) = σ := by
  ext w
  --> w : ℕ  ⊢ (Finsupp.filter (fun x => x ∈ A) σ + Finsupp.filter (fun x => x ∈ B) σ) w = σ w
  have := mem_box.1 h w
  --> this : σ w < if w ∈ A ∪ B then d w else 1
  have : w ∈ A → w ∉ B := (disjoint_left.1 hd ·)
  simp only [Finsupp.add_apply, Finsupp.filter_apply]; /-> ⊢ ((if w ∈ A then σ w else 0) + if w ∈ B then σ w else 0) = σ w -/ grind
theorem sum_box_union (hd : Disjoint A B) (f : Conf → ℝ) :
    ∑ σ ∈ box d (A ∪ B), f σ = ∑ ρ ∈ box d B, ∑ σ ∈ box d A, f (σ + ρ) := by
  rw [← sum_product']
  --> ⊢ ∑ σ ∈ box d (A ∪ B), f σ = ∑ x ∈ box d B ×ˢ box d A, f (x.2 + x.1)
  have hd' := disjoint_left.1 hd
  --> hd' : ∀ ⦃a : ℕ⦄, a ∈ A → a ∉ B
  refine sum_nbij' (fun σ => (σ.filter (· ∈ B), σ.filter (· ∈ A))) (fun p => p.2 + p.1)
    (fun σ h => mem_product.2 ⟨filter_mem_box h subset_union_right, filter_mem_box h subset_union_left⟩)
    (fun p h => ?_) (fun σ h => box_split hd h) (fun p h => ?_) fun σ h => by rw [box_split hd h]
  --> p : Conf × Conf;  h : p ∈ box d B ×ˢ box d A  ⊢ p.2 + p.1 ∈ box d (A ∪ B)
  all_goals simp only [mem_product, mem_box, Prod.ext_iff, Finsupp.ext_iff, ← forall_and] at h ⊢
  --> h : ∀ (x : ℕ), (p.1 x < if x ∈ B then d x else 1) ∧ p.2 x < if x ∈ A then d x else 1
  --> ⊢ ∀ (w : ℕ), (p.2 + p.1) w < if w ∈ A ∪ B then d w else 1
  all_goals intro w; have := h w; have := @hd' w; clear h hd'; simp only [Finsupp.add_apply, Finsupp.filter_apply]; grind
theorem Local.mono (h : Local A k) (hB : A ⊆ B) : Local B k :=
  ⟨fun σ τ w hw => h.zero σ τ w fun e => hw (hB e), fun σ τ ρ e => h.shift σ τ ρ fun w hw => e w (hB hw)⟩
theorem Local.add (h : Local A k) (h' : Local A k') : Local A (k + k') :=
  ⟨fun σ τ w a b => by simp [h.zero σ τ w a b, h'.zero σ τ w a b],
    fun σ τ ρ e => by simp [h.shift σ τ ρ e, h'.shift σ τ ρ e]⟩
theorem Local.sum {s : Finset ℕ} {k : ℕ → Ker} (h : ∀ i ∈ s, Local A (k i)) : Local A (∑ i ∈ s, k i) :=
  sum_induction k (Local A) (fun _ _ => .add) ⟨by simp, by simp⟩ h
theorem local_scalar (c) : Local A (scalar c) :=
  ⟨fun σ τ w _ h => if_neg fun e => h (by rw [e]), fun σ τ ρ _ => by simp [scalar]⟩
theorem Local.apply_add (h : Local A k) (hA : Disjoint A R) (hS : Disjoint S R) (hS' : Disjoint S' R)
    (hσ : σ ∈ box d S') (hτ : τ ∈ box d S) {ρ'} (hρ : ρ ∈ box d R) (hρ' : ρ' ∈ box d R) :
    k (σ + ρ) (τ + ρ') = if ρ = ρ' then k σ τ else 0 := by
  split_ifs with e
  --> e : ρ = ρ'  ⊢ k (σ + ρ) (τ + ρ') = k σ τ
  · exact e ▸ h.shift _ _ _ fun w hw => box_zero hρ (disjoint_left.1 hA hw)
  --> e : ¬ρ = ρ'  ⊢ k (σ + ρ) (τ + ρ') = 0
  · obtain ⟨w, hw⟩ := Finsupp.ne_iff.1 e
    --> w : ℕ;  hw : ρ w ≠ ρ' w
    have hR : w ∈ R := by_contra fun c => hw (by rw [box_zero hρ c, box_zero hρ' c])
    refine h.zero _ _ w (disjoint_right.1 hA hR) ?_
    --> ⊢ (σ + ρ) w ≠ (τ + ρ') w
    simpa [box_zero hσ (disjoint_right.1 hS' hR), box_zero hτ (disjoint_right.1 hS hR)] using hw
theorem act_union (h : Local A k) (hA : Disjoint A R) (hS : Disjoint S R) (hS' : Disjoint S' R)
    (hσ : σ ∈ box d S') (hρ : ρ ∈ box d R) :
    act d (S ∪ R) k ψ (σ + ρ) = act d S k (fun τ => ψ (τ + ρ)) σ := by
  rw [act, dot, sum_box_union hS, sum_comm]
  --> ⊢ ∑ y ∈ box d S, ∑ x ∈ box d R, k (σ + ρ) (y + x) * ψ (y + x) = act d S k (fun τ => ψ (τ + ρ)) σ
  refine sum_congr rfl fun τ hτ => ?_
  --> τ : Conf;  hτ : τ ∈ box d S
  --> ⊢ ∑ x ∈ box d R, k (σ + ρ) (τ + x) * ψ (τ + x) = k σ τ * (fun τ => ψ (τ + ρ)) τ
  rw [sum_congr rfl fun ρ' hρ' => by rw [h.apply_add hA hS hS' hσ hτ hρ hρ']]
  --> ⊢ ∑ ρ' ∈ box d R, (if ρ = ρ' then k σ τ else 0) * ψ (τ + ρ') = k σ τ * (fun τ => ψ (τ + ρ)) τ
  simp [hρ]
theorem form_eq : form d S k ψ = ∑ σ ∈ box d S, ∑ τ ∈ box d S, ψ σ * k σ τ * ψ τ := by
  simp only [form, act, dot, mul_sum, mul_assoc]
theorem form_congr (h : ∀ σ ∈ box d S, φ σ = ψ σ) : form d S k φ = form d S k ψ := by
  simp only [form_eq]
  --> ⊢ ∑ σ ∈ box d S, ∑ τ ∈ box d S, φ σ * k σ τ * φ τ = ∑ σ ∈ box d S, ∑ τ ∈ box d S, ψ σ * k σ τ * ψ τ
  exact sum_congr rfl fun σ a => sum_congr rfl fun τ b => by rw [h σ a, h τ b]
theorem form_add : form d S (k + k') ψ = form d S k ψ + form d S k' ψ := by
  simp only [form_eq, Pi.add_apply, mul_add, add_mul, sum_add_distrib]
theorem form_sum (s : Finset ℕ) (k : ℕ → Ker) : form d S (∑ i ∈ s, k i) ψ = ∑ i ∈ s, form d S (k i) ψ :=
  map_sum (AddMonoidHom.mk' (form d S · ψ) fun _ _ => form_add) k s
theorem form_scalar (c) : form d S (scalar c) ψ = c * dot d S ψ ψ := by
  rw [form_eq, dot, mul_sum]
  --> ⊢ ∑ σ ∈ box d S, ∑ τ ∈ box d S, ψ σ * scalar c σ τ * ψ τ = ∑ i ∈ box d S, c * (ψ i * ψ i)
  exact sum_congr rfl fun σ h => by simp [scalar, h]; /-> σ : Conf;  h : σ ∈ box d S  ⊢ ψ σ * c * ψ σ = c * (ψ σ * ψ σ) -/ ring
theorem form_union (h : Local S k) (hS : Disjoint S R) :
    form d (S ∪ R) k ψ = ∑ ρ ∈ box d R, form d S k fun τ => ψ (τ + ρ) := by
  rw [form, dot, sum_box_union hS]
  --> ⊢ ∑ ρ ∈ box d R, ∑ σ ∈ box d S, ψ (σ + ρ) * act d (S ∪ R) k ψ (σ + ρ) = …
  exact sum_congr rfl fun ρ hρ => sum_congr rfl fun σ hσ => by rw [act_union h hS hS hS hσ hρ]
theorem form_union' (h : Local R k) (hS : Disjoint S R) : form d (S ∪ R) k ψ =
    ∑ ρ ∈ box d R, ∑ ρ' ∈ box d R, k ρ ρ' * dot d S (fun τ => ψ (τ + ρ)) fun τ => ψ (τ + ρ') := by
  rw [union_comm, form_union h hS.symm]
  --> ⊢ (∑ ρ ∈ box d S, form d R k fun τ => ψ (τ + ρ)) = …
  simp only [form_eq, dot, mul_sum]
  --> ⊢ ∑ x ∈ box d S, ∑ σ ∈ box d R, ∑ τ ∈ box d R, ψ (σ + x) * k σ τ * ψ (τ + x) = ∑ x ∈ box d R, ∑ x_1 ∈ box d R, ∑ i ∈ box d S, k x x_1 * (ψ (i + x) * ψ (i + x_1))
  refine sum_comm.trans (sum_congr rfl fun ρ _ => sum_comm.trans (sum_congr rfl fun ρ' _ => ?_))
  --> ρ : Conf;  x✝¹ : ρ ∈ box d R;  ρ' : Conf;  x✝ : ρ' ∈ box d R
  --> ⊢ ∑ x ∈ box d S, ψ (ρ + x) * k ρ ρ' * ψ (ρ' + x) = ∑ i ∈ box d S, k ρ ρ' * (ψ (i + ρ) * ψ (i + ρ'))
  exact sum_congr rfl fun σ _ => by rw [add_comm σ, add_comm σ]; /-> σ : Conf;  x✝ : σ ∈ box d S  ⊢ ψ (ρ + σ) * k ρ ρ' * ψ (ρ' + σ) = k ρ ρ' * (ψ (ρ + σ) * ψ (ρ' + σ)) -/ ring
variable {n : ℕ} {W K : ℕ → Ker}
theorem Below.union (h : Below d S S' n W K k) (hW : ∀ j, Local (S ∪ S') (W j)) (hK : ∀ j, Local S' (K j))
    (hk : Local S k) (hS : Disjoint S R) (hS' : Disjoint S' R) : Below d (S ∪ R) (S' ∪ R) n W K k := by
  intro ψ
  --> ψ : Conf → ℝ  ⊢ ∑ j ∈ range n, form d (S' ∪ R) (K j) (act d (S ∪ R) (W j) ψ) ≤ form d (S ∪ R) k ψ
  simp only [form_union (hK _) hS', form_union hk hS]
  --> ⊢ (∑ x ∈ range n, ∑ ρ ∈ box d R, form d S' (K x) fun τ => act d (S ∪ R) (W x) ψ (τ + ρ)) ≤ ∑ ρ ∈ box d R, form d S k fun τ => ψ (τ + ρ)
  refine sum_comm.trans_le (sum_le_sum fun ρ hρ => le_of_eq_of_le (sum_congr rfl fun j _ => ?_) (h _))
  --> ρ : Conf;  hρ : ρ ∈ box d R;  j : ℕ;  x✝ : j ∈ range n
  --> ⊢ (form d S' (K j) fun τ => act d (S ∪ R) (W j) ψ (τ + ρ)) = form d S' (K j) (act d S (W j) fun τ => ψ (τ + ρ))
  exact form_congr fun σ hσ => act_union (hW j) (disjoint_union_left.2 ⟨hS, hS'⟩) hS hS' hσ hρ
theorem Iso.lift (I : Iso d X X' R n W) (h : Below d (X ∪ A) (X' ∪ A) n W K k) (hA : A ⊆ R)
    (hK : ∀ j, Local (X' ∪ A) (K j)) (hk : Local (X ∪ A) k) : Below d (X ∪ R) (X' ∪ R) n W K k := by
  have hd {Y} (h : Disjoint Y R) : Disjoint (Y ∪ A) (R \ A) :=
    disjoint_union_left.2 ⟨h.mono_right sdiff_subset, disjoint_sdiff⟩
  have := h.union (fun j => (I.loc j).mono (union_subset_union subset_union_left subset_union_left))
    hK hk (hd I.disj) (hd I.disj')
  --> this : Below d (X ∪ A ∪ R \ A) (X' ∪ A ∪ R \ A) n W K k
  rwa [union_assoc, union_assoc, union_sdiff_of_subset hA] at this
theorem Iso.pass (I : Iso d X X' R n W) (hk : Local R k) (ψ) :
    ∑ j ∈ range n, form d (X' ∪ R) k (act d (X ∪ R) (W j) ψ) = form d (X ∪ R) k ψ := by
  simp only [form_union' hk I.disj, form_union' hk I.disj']
  --> ⊢ (∑ x ∈ range n, ∑ ρ ∈ box d R, ∑ ρ' ∈ box d R, k ρ ρ' * dot d X' (fun τ => act d (X ∪ R) (W x) ψ (τ + ρ)) fun τ => act d (X ∪ R) (W x) ψ (τ + ρ')) = ∑ ρ ∈ box d R, ∑ ρ' ∈ box d R, k ρ ρ' * dot d X (fun τ => ψ (τ + ρ)) fun τ => ψ (τ + ρ')
  refine sum_comm.trans (sum_congr rfl fun ρ a => sum_comm.trans (sum_congr rfl fun ρ' b => ?_))
  --> ρ : Conf;  a : ρ ∈ box d R;  ρ' : Conf;  b : ρ' ∈ box d R  ⊢ (∑ x ∈ range n, …) = …
  rw [← I.inner, mul_sum]
  --> ⊢ … = ∑ i ∈ range n, k ρ ρ' * dot d X' (act d X (W i) fun τ => ψ (τ + ρ)) (act d X (W i) fun τ => ψ (τ + ρ'))
  refine sum_congr rfl fun j _ => congrArg _ (sum_congr rfl fun σ h => ?_)
  --> j : ℕ;  x✝ : j ∈ range n;  σ : Conf;  h : σ ∈ box d X'
  --> ⊢ (fun τ => act d (X ∪ R) (W j) ψ (τ + ρ)) σ * (fun τ => act d (X ∪ R) (W j) ψ (τ + ρ')) σ = act d X (W j) (fun τ => ψ (τ + ρ)) σ * act d X (W j) (fun τ => ψ (τ + ρ')) σ
  have := disjoint_union_left.2 ⟨I.disj, I.disj'⟩
  --> this : Disjoint (X ∪ X') R
  simp only [act_union (I.loc j) this I.disj I.disj' h a, act_union (I.loc j) this I.disj I.disj' h b]
theorem parity_union (par) (h : Disjoint S R) (hσ : σ ∈ box d S) (hρ : ρ ∈ box d R) :
    parity par (S ∪ R) (σ + ρ) = parity par S σ + parity par R ρ := by
  refine (sum_union h).trans (congrArg₂ _ (sum_congr rfl fun w hw => ?_) (sum_congr rfl fun w hw => ?_))
  --> w : ℕ;  hw : w ∈ S  ⊢ par w ((σ + ρ) w) = par w (σ w)
  · simp [box_zero hρ (disjoint_left.1 h hw)]
  --> w : ℕ;  hw : w ∈ R  ⊢ par w ((σ + ρ) w) = par w (ρ w)
  · simp [box_zero hσ (disjoint_right.1 h hw)]
theorem Iso.parity (I : Iso d X X' R n W) {par j c}
    (h : ∀ σ ∈ box d X', ∀ τ ∈ box d X, W j σ τ ≠ 0 → parity par X τ % 2 = (c + parity par X' σ) % 2) :
    ∀ σ ∈ box d (X' ∪ R), ∀ τ ∈ box d (X ∪ R), W j σ τ ≠ 0 →
      parity par (X ∪ R) τ % 2 = (c + parity par (X' ∪ R) σ) % 2 := by
  intro σ hσ τ hτ
  --> σ : Conf;  hσ : σ ∈ box d (X' ∪ R);  τ : Conf;  hτ : τ ∈ box d (X ∪ R)
  have a := filter_mem_box hσ subset_union_left
  --> a : Finsupp.filter (fun x => x ∈ X') σ ∈ box d X'
  have b := filter_mem_box hτ subset_union_left
  --> b : Finsupp.filter (fun x => x ∈ X) τ ∈ box d X
  have a' := filter_mem_box hσ subset_union_right
  --> a' : Finsupp.filter (fun x => x ∈ R) σ ∈ box d R
  have b' := filter_mem_box hτ subset_union_right
  --> b' : Finsupp.filter (fun x => x ∈ R) τ ∈ box d R
  rw [← box_split I.disj' hσ, ← box_split I.disj hτ, parity_union _ I.disj b b', parity_union _ I.disj' a a',
    (I.loc j).apply_add (disjoint_union_left.2 ⟨I.disj, I.disj'⟩) I.disj I.disj' a b a' b', ite_ne_right_iff]
  --> ⊢ Finsupp.filter (fun x => x ∈ R) σ = Finsupp.filter (fun x => x ∈ R) τ ∧ W j (Finsupp.filter (fun x => x ∈ X') σ) (Finsupp.filter (fun x => x ∈ X) τ) ≠ 0 → (Therm.parity par X (Finsupp.filter (fun x => x ∈ X) τ) + Therm.parity par R (Finsupp.filter (fun x => x ∈ R) τ)) % 2 = (c + (Therm.parity par X' (Finsupp.filter (fun x => x ∈ X') σ) + Therm.parity par R (Finsupp.filter (fun x => x ∈ R) σ))) % 2
  rintro ⟨e, f⟩
  --> e : Finsupp.filter (fun x => x ∈ R) σ = Finsupp.filter (fun x => x ∈ R) τ
  --> f : W j (Finsupp.filter (fun x => x ∈ X') σ) (Finsupp.filter (fun x => x ∈ X) τ) ≠ 0
  have := h _ a _ b f
  --> this : Therm.parity par X (Finsupp.filter (fun x => x ∈ X) τ) % 2 = (c + Therm.parity par X' (Finsupp.filter (fun x => x ∈ X') σ)) % 2
  rw [e]; /-> ⊢ … = (c + (… + Therm.parity par R (Finsupp.filter (fun x => x ∈ R) τ))) % 2 -/ omega
end
end Neel.Therm
end
section -- Therm.Gate
namespace Neel.Therm
open Finset
noncomputable section
namespace Frame
variable (F : Frame)
variable {F} {x y k w : ℕ} {d f wt : ℕ → ℕ} {A : Finset ℕ}
theorem digit_lt (hx : x < F.size) (hk : k < F.n) : F.digit x k < F.dim k :=
  Nat.mod_lt _ (CanonicallyOrderedAdd.prod_pos.1 (Nat.zero_lt_of_lt hx) k (mem_range.2 hk))
theorem code_eq (hx : x < F.size) {σ : ℕ → ℕ} (h : ∀ k < F.n, σ k = F.digit x k) : F.code σ = x := by
  have this (m) : ∑ k ∈ range m, F.digit x k * F.stride k = x % F.stride m := by
    induction m with
    --> ⊢ ∑ k ∈ range 0, F.digit x k * F.stride k = x % F.stride 0
    | zero => simp [stride, Nat.mod_one]
    --> ih : ∑ k ∈ range m, F.digit x k * F.stride k = x % F.stride m
    --> ⊢ ∑ k ∈ range (m + 1), F.digit x k * F.stride k = x % F.stride (m + 1)
    | succ m ih => rw [sum_range_succ, ih, mul_comm]; /-> ⊢ x % F.stride m + F.stride m * F.digit x m = x % F.stride (m + 1) -/ simp only [stride, digit, prod_range_succ, Nat.mod_mul]
  exact (sum_congr rfl fun k hk => by rw [h k (mem_range.1 hk)]).trans ((this _).trans (Nat.mod_eq_of_lt hx))
theorem code_spec {σ : ℕ → ℕ} (h : ∀ k < F.n, σ k < F.dim k) :
    F.code σ < F.size ∧ ∀ k < F.n, σ k = F.digit (F.code σ) k := by
  obtain ⟨x, e⟩ := (finPiFinEquiv (n := fun k : Fin F.n => F.dim k)).symm.surjective fun k => ⟨σ k, h k k.2⟩
  --> x : Fin (∏ i, F.dim ↑i);  e : finPiFinEquiv.symm x = fun k => ⟨σ ↑k, ⋯⟩
  have hx : x < F.size := x.2.trans_eq (prod_range _).symm
  have (k) (hk : k < F.n) : σ k = F.digit x k := by
    rw [digit, stride, prod_range]; /-> ⊢ σ k = (↑x / ∏ i, F.dim ↑i) % F.dim k -/ exact (congrArg Fin.val (congrFun e ⟨k, hk⟩)).symm
  rw [code_eq hx this]; /-> ⊢ ↑x < F.size ∧ ∀ k < F.n, σ k = F.digit (↑x) k -/ exact ⟨hx, this⟩
theorem rest_eq (hx : x < F.size) (hy : y < F.size) :
    F.rest wt x = F.rest wt y ↔ ∀ k < F.n, wt k = 0 → F.digit x k = F.digit y k := by
  have {x} (hx : x < F.size) := (code_spec (F := F) (σ := fun k => if wt k = 0 then F.digit x k else 0)
    fun k hk => by have := digit_lt hx hk; grind).2
  --> this : ∀ {x : ℕ}, x < F.size → ∀ k < F.n, (if wt k = 0 then F.digit x k else 0) = F.digit (F.code fun k => if wt k = 0 then F.digit x k else 0) k
  refine ⟨fun e k hk h => ?_, fun h => ?_⟩
  --> e : F.rest wt x = F.rest wt y;  k : ℕ;  hk : k < F.n;  h : wt k = 0
  · simpa [h] using ((this hx k hk).trans (congrArg (F.digit · k) e)).trans (this hy k hk).symm
  --> h : ∀ k < F.n, wt k = 0 → F.digit x k = F.digit y k  ⊢ F.rest wt x = F.rest wt y
  · unfold rest code
    --> ⊢ ∑ k ∈ range F.n, (fun k => if wt k = 0 then F.digit x k else 0) k * F.stride k = ∑ k ∈ range F.n, (fun k => if wt k = 0 then F.digit y k else 0) k * F.stride k
    exact sum_congr rfl fun k hk => by simp +contextual only [h k (mem_range.1 hk)]
theorem At.conf_apply (h : F.At d f A) (x k) (hk : k < F.n) : F.conf f x (f k) = F.digit x k := by
  rw [conf, Finsupp.finsetSum_apply, sum_eq_single_of_mem k (mem_range.2 hk), Finsupp.single_eq_same]
  --> ⊢ ∀ b ∈ range F.n, b ≠ k → (fun₀ | f b => F.digit x b) (f k) = 0
  exact fun r hr e => Finsupp.single_eq_of_ne' (mt (h.inj r (mem_range.1 hr) k hk) e)
theorem At.conf_zero (h : F.At d f A) (hw : w ∉ A) (x) : F.conf f x w = 0 := by
  rw [conf, Finsupp.finsetSum_apply]
  --> ⊢ ∑ i ∈ range F.n, (fun₀ | f i => F.digit x i) w = 0
  exact sum_eq_zero fun k hk => Finsupp.single_eq_of_ne' fun e => hw ((h.mem w).2 ⟨k, mem_range.1 hk, e⟩)
theorem At.code_conf (h : F.At d f A) (hx : x < F.size) : F.code (fun k => F.conf f x (f k)) = x :=
  code_eq hx (h.conf_apply x)
theorem At.apply_mem (h : F.At d f A) (hk : k < F.n) : f k ∈ A := (h.mem _).2 ⟨k, hk, rfl⟩
theorem At.cases (h : F.At d f A) {p : ℕ → Prop} (a : ∀ k < F.n, p (f k)) (b : ∀ w ∉ A, p w) (w) : p w := by
  by_cases e : w ∈ A
  --> e : w ∈ A
  · obtain ⟨k, hk, rfl⟩ := (h.mem w).1 e; /-> k : ℕ;  hk : k < F.n;  e : f k ∈ A  ⊢ p (f k) -/ exact a k hk
  --> e : w ∉ A
  · exact b w e
theorem At.conf_mem (h : F.At d f A) (hx : x < F.size) : F.conf f x ∈ box d A :=
  mem_box.2 <| h.cases (fun k hk => by simp [h.apply_mem hk, h.conf_apply x k hk, h.dim k hk, digit_lt hx hk])
    fun w hw => by simp [hw, h.conf_zero hw]
theorem At.box_eq (h : F.At d f A) : box d A = (range F.size).image (F.conf f) := by
  refine subset_antisymm (fun σ hσ => ?_) (image_subset_iff.2 fun x hx => h.conf_mem (mem_range.1 hx))
  --> σ : Conf;  hσ : σ ∈ box d A  ⊢ σ ∈ image (F.conf f) (range F.size)
  obtain ⟨a, b⟩ := code_spec (F := F) (σ := fun k => σ (f k)) fun k hk => by
    --> k : ℕ;  hk : k < F.n  ⊢ σ (f k) < F.dim k
    simpa [h.apply_mem hk, h.dim k hk] using mem_box.1 hσ (f k)
  --> a : (F.code fun k => σ (f k)) < F.size;  b : ∀ k < F.n, σ (f k) = F.digit (F.code fun k => σ (f k)) k
  exact mem_image.2 ⟨_, mem_range.2 a, Finsupp.ext <| h.cases (fun k hk => (h.conf_apply _ k hk).trans (b k hk).symm)
    fun w hw => (h.conf_zero hw _).trans (box_zero hσ hw).symm⟩
theorem At.sum_box (h : F.At d f A) (g : Conf → ℝ) : ∑ σ ∈ box d A, g σ = ∑ x ∈ range F.size, g (F.conf f x) := by
  rw [h.box_eq, sum_image fun x a y b e => by rw [← h.code_conf (mem_range.1 a), e, h.code_conf (mem_range.1 b)]]
theorem At.parity (h : F.At d f A) (par x) :
    parity par A (F.conf f x) = ∑ k ∈ range F.n, par (f k) (F.digit x k) :=
  (sum_nbij f (fun k hk => h.apply_mem (mem_range.1 hk)) (fun k a r b => h.inj k (mem_range.1 a) r (mem_range.1 b))
    (fun w hw => by simpa using (h.mem w).1 hw) fun k hk => by rw [h.conf_apply x k (mem_range.1 hk)]).symm
theorem At.rest_eq (h : F.At d f A) {ω : ℕ → ℕ} (hω : ∀ k < F.n, ω (f k) = wt k) (hx : x < F.size)
    (hy : y < F.size) : F.rest wt x = F.rest wt y ↔ ∀ w, ω w = 0 → F.conf f x w = F.conf f y w := by
  rw [Frame.rest_eq hx hy]
  --> ⊢ (∀ k < F.n, wt k = 0 → F.digit x k = F.digit y k) ↔ ∀ (w : ℕ), ω w = 0 → (F.conf f x) w = (F.conf f y) w
  exact ⟨fun e => h.cases (fun k hk => by simpa only [h.conf_apply _ k hk, hω k hk] using e k hk)
    fun w hw => by simp [h.conf_zero hw], fun e k hk => by simpa only [h.conf_apply _ k hk, hω k hk] using e (f k)⟩
theorem weight_conf {ω : ℕ → ℕ} (hω : ∀ k < F.n, ω (f k) = wt k) (x) : (F.conf f x).weight ω = F.loc wt x :=
  (map_sum ..).trans (sum_congr rfl fun k hk => by simp [Finsupp.weight_single, hω k (mem_range.1 hk)])
end Frame
variable {d f f' fz ω wx wz : ℕ → ℕ} {A X X' R : Finset ℕ} {F Z : Frame} {x y z t : ℕ}
theorem local_term (h : ∀ w, ω w ≠ 0 → w ∈ A) (M) : Local A (term ω M) := by
  refine ⟨fun σ τ w a b => if_neg fun e => b (e w (not_not.1 (mt (h w) a))), fun σ τ ρ e => ?_⟩
  --> σ τ ρ : Conf;  e : ∀ w ∈ A, ρ w = 0  ⊢ term ω M (σ + ρ) (τ + ρ) = term ω M σ τ
  have : ρ.weight ω = 0 := sum_eq_zero fun w hw => by have := h w; have := e w; simp; /-> w : ℕ;  hw : w ∈ ρ.support;  this✝ : ω w ≠ 0 → w ∈ A;  this : w ∈ A → ρ w = 0  ⊢ ρ w = 0 ∨ ω w = 0 -/ tauto
  simp only [term, map_add, this]; congr 1; /-> ⊢ (∀ (w : ℕ), ω w = 0 → (σ + ρ) w = (τ + ρ) w) = ∀ (w : ℕ), ω w = 0 → σ w = τ w -/ simp
theorem term_zero (M) : term 0 M = scalar (M 0 0) := by
  ext σ τ; /-> σ τ : Conf  ⊢ term 0 M σ τ = scalar (M 0 0) σ τ -/ simp [term, scalar, ← Finsupp.ext_iff, Finsupp.weight_apply]
theorem Fits.loc (h : Fits F Z f fz ω wx wz) (hF : F.At d f X) (hZ : Z.At d fz A) (M) :
    Local (X ∪ A) (term ω M) := local_term (fun w e => by rw [mem_union, hF.mem, hZ.mem]; exact h.supp w e) M
theorem Fits.term (h : Fits F Z f fz ω wx wz) (hF : F.At d f X) (hZ : Z.At d fz A) (hd : Disjoint X A) (M)
    (hx : x < F.size) (hy : y < F.size) (hz : z < Z.size) (ht : t < Z.size) :
    term ω M (F.conf f x + Z.conf fz z) (F.conf f y + Z.conf fz t) =
      if Z.rest wz z = Z.rest wz t then block F Z wx wz M z t x y else 0 := by
  simp only [Therm.term, block, ← ite_and, map_add, Frame.weight_conf h.x, Frame.weight_conf h.z]
  --> ⊢ (if ∀ (w : ℕ), ω w = 0 → (F.conf f x + Z.conf fz z) w = (F.conf f y + Z.conf fz t) w then M (F.loc wx x + Z.loc wz z) (F.loc wx y + Z.loc wz t) else 0) = if Z.rest wz z = Z.rest wz t ∧ F.rest wx x = F.rest wx y then M (F.loc wx x + Z.loc wz z) (F.loc wx y + Z.loc wz t) else 0
  congr 1
  --> ⊢ (∀ (w : ℕ), …) = (Z.rest wz z = Z.rest wz t ∧ F.rest wx x = F.rest wx y)
  rw [hF.rest_eq h.x hx hy, hZ.rest_eq h.z hz ht, ← forall_and]
  --> ⊢ … = ∀ (x_1 : ℕ), (ω x_1 = 0 → (Z.conf fz z) x_1 = (Z.conf fz t) x_1) ∧ (ω x_1 = 0 → (F.conf f x) x_1 = (F.conf f y) x_1)
  refine forall_congr fun w => ?_
  --> w : ℕ
  --> ⊢ (ω w = 0 → …) = ((ω w = 0 → (Z.conf fz z) w = (Z.conf fz t) w) ∧ (ω w = 0 → (F.conf f x) w = (F.conf f y) w))
  by_cases e : w ∈ X
  --> e : w ∈ X
  · simp [hZ.conf_zero (disjoint_left.1 hd e)]
  --> e : w ∉ X
  · simp [hF.conf_zero e]
theorem Fits.form (h : Fits F Z f fz ω wx wz) (hF : F.At d f X) (hZ : Z.At d fz A) (hd : Disjoint X A) (M)
    {ψ : Conf → ℝ} {φ : ℕ → ℕ → ℝ} (e : ∀ z < Z.size, ∀ x < F.size, ψ (F.conf f x + Z.conf fz z) = φ z x) :
    form d (X ∪ A) (Therm.term ω M) ψ = ∑ z ∈ range Z.size, ∑ t ∈ range Z.size,
      if Z.rest wz z = Z.rest wz t then bil F.size (block F Z wx wz M z t) (φ z) (φ t) else 0 := by
  simp only [form_eq, sum_box_union hd, hF.sum_box, hZ.sum_box, bil, mul_sum, ite_sum_zero]
  --> ⊢ ∑ x ∈ range Z.size, ∑ x_1 ∈ range F.size, ∑ x_2 ∈ range Z.size, ∑ x_3 ∈ range F.size, ψ (F.conf f x_1 + Z.conf fz x) * Therm.term ω M (F.conf f x_1 + Z.conf fz x) (F.conf f x_3 + Z.conf fz x_2) * ψ (F.conf f x_3 + Z.conf fz x_2) = ∑ x ∈ range Z.size, ∑ x_1 ∈ range Z.size, ∑ x_2 ∈ range F.size, ∑ x_3 ∈ range F.size, if Z.rest wz x = Z.rest wz x_1 then φ x x_2 * (φ x_1 x_3 * block F Z wx wz M x x_1 x_2 x_3) else 0
  refine sum_congr rfl fun z hz => sum_comm.trans (sum_congr rfl fun t ht => sum_congr rfl fun x hx =>
    sum_congr rfl fun y hy => ?_)
  --> z : ℕ;  hz : z ∈ range Z.size;  t : ℕ;  ht : t ∈ range Z.size;  x : ℕ;  hx : x ∈ range F.size;  y : ℕ
  --> hy : y ∈ range F.size
  --> ⊢ ψ (F.conf f x + Z.conf fz z) * Therm.term ω M (F.conf f x + Z.conf fz z) (F.conf f y + Z.conf fz t) * ψ (F.conf f y + Z.conf fz t) = if Z.rest wz z = Z.rest wz t then φ z x * (φ t y * block F Z wx wz M z t x y) else 0
  rw [mem_range] at hx hy hz ht
  --> hz : z < Z.size;  ht : t < Z.size;  hx : x < F.size;  hy : y < F.size
  rw [h.term hF hZ hd M hx hy hz ht, e z hz x hx, e t ht y hy]
  --> ⊢ (φ z x * if Z.rest wz z = Z.rest wz t then block F Z wx wz M z t x y else 0) * φ t y = …
  split <;> ring
namespace Gate
variable (G : Gate)
variable {G}
theorem Valid.sum_app (V : G.Valid) (φ) (g : ℕ → ℕ → ℝ) :
    ∑ j ∈ range G.nj, ∑ a ∈ range (G.F 1).size, G.app j φ a * g j a =
      ∑ x ∈ range (G.F 0).size, φ x * ∑ r ∈ range (G.cnt x), G.val x r * g (G.junk x r) (G.dest x r) := by
  simp only [app, mat, sum_mul, mul_sum]
  --> ⊢ ∑ x ∈ range G.nj, ∑ x_1 ∈ range (G.F 1).size, ∑ x_2 ∈ range (G.F 0).size, ∑ i ∈ range (G.cnt x_2), (if G.junk x_2 i = x ∧ G.dest x_2 i = x_1 then G.val x_2 i else 0) * φ x_2 * g x x_1 = ∑ x ∈ range (G.F 0).size, ∑ i ∈ range (G.cnt x), φ x * (G.val x i * g (G.junk x i) (G.dest x i))
  refine sum_comm_cycle.trans (sum_congr rfl fun x hx => sum_comm_cycle.trans (sum_congr rfl fun r hr => ?_))
  --> x : ℕ;  hx : x ∈ range (G.F 0).size;  r : ℕ;  hr : r ∈ range (G.cnt x)
  --> ⊢ ∑ x_1 ∈ range G.nj, ∑ y ∈ range (G.F 1).size, (if G.junk x r = x_1 ∧ G.dest x r = y then G.val x r else 0) * φ x * g x_1 y = φ x * (G.val x r * g (G.junk x r) (G.dest x r))
  obtain ⟨a, b, -⟩ := V.lt x (mem_range.1 hx) r (mem_range.1 hr)
  --> a : G.junk x r < G.nj;  b : G.dest x r < (G.F 1).size
  simp [ite_and, a, b]; /-> ⊢ G.val x r * φ x * g (G.junk x r) (G.dest x r) = φ x * (G.val x r * g (G.junk x r) (G.dest x r)) -/ ring
theorem Valid.bil (V : G.Valid) (K : ℕ → ℕ → ℕ → ℝ) (φ ψ) :
    ∑ j ∈ range G.nj, bil (G.F 1).size (K j) (G.app j φ) (G.app j ψ) = bil (G.F 0).size (G.conj K) φ ψ := by
  refine (V.sum_app ..).trans (sum_congr rfl fun x hx => congrArg _ ?_)
  --> x : ℕ;  hx : x ∈ range (G.F 0).size
  --> ⊢ ∑ r ∈ range (G.cnt x), G.val x r * ∑ b ∈ range (G.F 1).size, G.app (G.junk x r) ψ b * K (G.junk x r) (G.dest x r) b = ∑ b ∈ range (G.F 0).size, ψ b * G.conj K x b
  simp only [conj, mul_sum (range (G.cnt x)), mul_left_comm (ψ _)]
  --> ⊢ … = ∑ b ∈ range (G.F 0).size, ∑ x_1 ∈ range (G.cnt x), G.val x x_1 * (ψ b * ∑ s ∈ range (G.cnt b), if G.junk x x_1 = G.junk b s then G.val b s * K (G.junk x x_1) (G.dest x x_1) (G.dest b s) else 0)
  rw [sum_comm]
  --> ⊢ … = ∑ y ∈ range (G.cnt x), ∑ x_1 ∈ range (G.F 0).size, G.val x y * (ψ x_1 * ∑ s ∈ range (G.cnt x_1), if G.junk x y = G.junk x_1 s then G.val x_1 s * K (G.junk x y) (G.dest x y) (G.dest x_1 s) else 0)
  refine sum_congr rfl fun r hr => ?_
  --> r : ℕ;  hr : r ∈ range (G.cnt x)
  --> ⊢ … = ∑ x_1 ∈ range (G.F 0).size, G.val x r * (ψ x_1 * ∑ s ∈ range (G.cnt x_1), if G.junk x r = G.junk x_1 s then G.val x_1 s * K (G.junk x r) (G.dest x r) (G.dest x_1 s) else 0)
  rw [← mul_sum]
  --> ⊢ … = G.val x r * ∑ i ∈ range (G.F 0).size, ψ i * ∑ s ∈ range (G.cnt i), if G.junk x r = G.junk i s then G.val i s * K (G.junk x r) (G.dest x r) (G.dest i s) else 0
  congr 1
  --> ⊢ ∑ b ∈ range (G.F 1).size, G.app (G.junk x r) ψ b * K (G.junk x r) (G.dest x r) b = ∑ i ∈ range (G.F 0).size, ψ i * ∑ s ∈ range (G.cnt i), if G.junk x r = G.junk i s then G.val i s * K (G.junk x r) (G.dest x r) (G.dest i s) else 0
  simpa [(V.lt x (mem_range.1 hx) r (mem_range.1 hr)).1] using
    V.sum_app ψ fun j b => if G.junk x r = j then K (G.junk x r) (G.dest x r) b else 0
theorem act_ker (h : (G.F 0).At d f X) (h' : (G.F 1).At d f' X') (j ψ) (hy : y < (G.F 1).size) :
    act d X (G.ker (X ∪ X') f f' j) ψ ((G.F 1).conf f' y) = G.app j (fun x => ψ ((G.F 0).conf f x)) y := by
  refine (h.sum_box _).trans (sum_congr rfl fun x hx => ?_)
  --> x : ℕ;  hx : x ∈ range (G.F 0).size
  --> ⊢ G.ker (X ∪ X') f f' j ((G.F 1).conf f' y) ((G.F 0).conf f x) * ψ ((G.F 0).conf f x) = G.mat j y x * (fun x => ψ ((G.F 0).conf f x)) x
  rw [ker, if_pos, h.code_conf (mem_range.1 hx), h'.code_conf hy]
  --> ⊢ ∀ w ∉ X ∪ X', ((G.F 1).conf f' y) w = ((G.F 0).conf f x) w
  intro w hw
  --> w : ℕ;  hw : w ∉ X ∪ X'
  rw [notMem_union] at hw
  --> hw : w ∉ X ∧ w ∉ X'
  rw [h.conf_zero hw.1, h'.conf_zero hw.2]
theorem Valid.isIso (V : G.Valid) (h : (G.F 0).At d f X) (h' : (G.F 1).At d f' X') (hd : Disjoint X R)
    (hd' : Disjoint X' R) : Iso d X X' R G.nj (G.ker (X ∪ X') f f') := by
  refine ⟨fun j => ⟨fun σ τ w a b => if_neg fun e => b (e w a), fun σ τ ρ e => ?_⟩, hd, hd', fun φ ψ => ?_⟩
  --> j : ℕ;  σ τ ρ : Conf;  e : ∀ w ∈ X ∪ X', ρ w = 0
  --> ⊢ G.ker (X ∪ X') f f' j (σ + ρ) (τ + ρ) = G.ker (X ∪ X') f f' j σ τ
  · have {F : Frame} {f Y} (h : F.At d f Y) (hY : Y ⊆ X ∪ X') (σ : Conf) :
        F.code (fun k => σ (f k) + ρ (f k)) = F.code fun k => σ (f k) :=
      sum_congr rfl fun k hk => by simp only [e _ (hY (h.apply_mem (mem_range.1 hk))), add_zero]
    simp only [ker, Finsupp.add_apply, this h subset_union_left, this h' subset_union_right]
    --> ⊢ (if ∀ w ∉ X ∪ X', σ w + ρ w = τ w + ρ w then G.mat j ((G.F 1).code fun k => σ (f' k)) ((G.F 0).code fun k => τ (f k)) else 0) = if ∀ w ∉ X ∪ X', σ w = τ w then G.mat j ((G.F 1).code fun k => σ (f' k)) ((G.F 0).code fun k => τ (f k)) else 0
    congr 1; /-> ⊢ (∀ w ∉ X ∪ X', σ w + ρ w = τ w + ρ w) = ∀ w ∉ X ∪ X', σ w = τ w -/ simp
  --> φ ψ : Conf → ℝ
  --> ⊢ ∑ j ∈ range G.nj, dot d X' (act d X (G.ker (X ∪ X') f f' j) φ) (act d X (G.ker (X ∪ X') f f' j) ψ) = dot d X φ ψ
  · have := V.bil (fun _ a b => if a = b then 1 else 0) (fun x => φ ((G.F 0).conf f x)) fun x => ψ ((G.F 0).conf f x)
    --> this : ∑ j ∈ range G.nj, Therm.bil (G.F 1).size (fun a b => if a = b then 1 else 0) (G.app j fun x => φ ((G.F 0).conf f x)) (G.app j fun x => ψ ((G.F 0).conf f x)) = Therm.bil (G.F 0).size (G.conj fun x a b => if a = b then 1 else 0) (fun x => φ ((G.F 0).conf f x)) fun x => ψ ((G.F 0).conf f x)
    simp only [dot, h.sum_box, h'.sum_box]
    --> ⊢ ∑ j ∈ range G.nj, ∑ x ∈ range (G.F 1).size, act d X (G.ker (X ∪ X') f f' j) φ ((G.F 1).conf f' x) * act d X (G.ker (X ∪ X') f f' j) ψ ((G.F 1).conf f' x) = ∑ x ∈ range (G.F 0).size, φ ((G.F 0).conf f x) * ψ ((G.F 0).conf f x)
    refine Eq.trans (sum_congr rfl fun j _ => sum_congr rfl fun a ha => ?_) (this.trans (sum_congr rfl fun x hx => ?_))
    --> j : ℕ;  x✝ : j ∈ range G.nj;  a : ℕ;  ha : a ∈ range (G.F 1).size
    --> ⊢ act d X (G.ker (X ∪ X') f f' j) φ ((G.F 1).conf f' a) * act d X (G.ker (X ∪ X') f f' j) ψ ((G.F 1).conf f' a) = G.app j (fun x => φ ((G.F 0).conf f x)) a * ∑ b ∈ range (G.F 1).size, G.app j (fun x => ψ ((G.F 0).conf f x)) b * (fun a b => if a = b then 1 else 0) a b
    · simp [act_ker h h', mem_range.1 ha]
    --> x : ℕ;  hx : x ∈ range (G.F 0).size
    --> ⊢ (fun x => φ ((G.F 0).conf f x)) x * ∑ b ∈ range (G.F 0).size, (fun x => ψ ((G.F 0).conf f x)) b * G.conj (fun x a b => if a = b then 1 else 0) x b = …
    · rw [sum_congr rfl fun y hy => by rw [V.iso x (mem_range.1 hx) y (mem_range.1 hy)]]
      --> ⊢ ((fun x => φ ((G.F 0).conf f x)) x * ∑ y ∈ range (G.F 0).size, (fun x => ψ ((G.F 0).conf f x)) y * if x = y then 1 else 0) = …
      simp [mem_range.1 hx]
theorem Valid.parity (V : G.Valid) {par f : ℕ → ℕ → ℕ} {X : ℕ → Finset ℕ} (h : ∀ e < 2, (G.F e).At d (f e) (X e))
    (hp : ∀ e < 2, ∀ k < (G.F e).n, ∀ i < (G.F e).dim k, par (f e k) i = G.par e k i) (j) :
    ∀ σ ∈ box d (X 1), ∀ τ ∈ box d (X 0), G.ker A (f 0) (f 1) j σ τ ≠ 0 →
      parity par (X 0) τ % 2 = (G.cls j + parity par (X 1) σ) % 2 := by
  have (e) (he : e < 2) {x} (hx : x < (G.F e).size) : Therm.parity par (X e) ((G.F e).conf (f e) x) = G.odd e x :=
    ((h e he).parity ..).trans (sum_congr rfl fun k hk => hp e he k (mem_range.1 hk) _ (Frame.digit_lt hx (mem_range.1 hk)))
  classical
  have h0 := h 0 two_pos
  --> h0 : (G.F 0).At d (f 0) (X 0)
  have h1 := h 1 one_lt_two
  --> h1 : (G.F 1).At d (f 1) (X 1)
  simp only [h0.box_eq, h1.box_eq, forall_mem_image, mem_range]
  --> ⊢ ∀ ⦃x : ℕ⦄, x < (G.F 1).size → ∀ ⦃x_1 : ℕ⦄, x_1 < (G.F 0).size → G.ker A (f 0) (f 1) j ((G.F 1).conf (f 1) x) ((G.F 0).conf (f 0) x_1) ≠ 0 → Therm.parity par (X 0) ((G.F 0).conf (f 0) x_1) % 2 = (G.cls j + Therm.parity par (X 1) ((G.F 1).conf (f 1) x)) % 2
  intro y hy x hx e
  --> y : ℕ;  hy : y < (G.F 1).size;  x : ℕ;  hx : x < (G.F 0).size
  --> e : G.ker A (f 0) (f 1) j ((G.F 1).conf (f 1) y) ((G.F 0).conf (f 0) x) ≠ 0
  --> ⊢ Therm.parity par (X 0) ((G.F 0).conf (f 0) x) % 2 = (G.cls j + Therm.parity par (X 1) ((G.F 1).conf (f 1) y)) % 2
  simp only [ker, h0.code_conf hx, h1.code_conf hy, ite_ne_right_iff] at e
  --> e : (∀ w ∉ A, ((G.F 1).conf (f 1) y) w = ((G.F 0).conf (f 0) x) w) ∧ G.mat j y x ≠ 0
  obtain ⟨r, hr, e⟩ := exists_ne_zero_of_sum_ne_zero e.2
  --> r : ℕ;  hr : r ∈ range (G.cnt x);  e : (if G.junk x r = j ∧ G.dest x r = y then G.val x r else 0) ≠ 0
  obtain ⟨rfl, rfl⟩ := (ite_ne_right_iff.1 e).1
  --> hy : G.dest x r < (G.F 1).size
  --> e✝ : (∀ w ∉ A, ((G.F 1).conf (f 1) (G.dest x r)) w = ((G.F 0).conf (f 0) x) w) ∧ G.mat (G.junk x r) (G.dest x r) x ≠ 0
  --> e : (if G.junk x r = G.junk x r ∧ G.dest x r = G.dest x r then G.val x r else 0) ≠ 0
  --> ⊢ … = (G.cls (G.junk x r) + Therm.parity par (X 1) ((G.F 1).conf (f 1) (G.dest x r))) % 2
  rw [this 0 two_pos hx, this 1 one_lt_two hy, (V.lt x hx r (mem_range.1 hr)).2.2]
end Gate
noncomputable def Psd2 (m n : ℕ) (E : ℕ → ℕ → ℕ → ℕ → ℝ) : Prop :=
  ∀ φ : ℕ → ℕ → ℝ, 0 ≤ ∑ z ∈ range m, ∑ t ∈ range m, bil n (E z t) (φ z) (φ t)
theorem bil_sub (n) (K K' : ℕ → ℕ → ℝ) (φ ψ) : bil n (fun a b => K a b - K' a b) φ ψ = bil n K φ ψ - bil n K' φ ψ := by
  simp only [bil, mul_sub, sum_sub_distrib]
theorem bil_sum (n m) (p : ℕ → Prop) [DecidablePred p] (K : ℕ → ℕ → ℕ → ℝ) (φ ψ) :
    bil n (fun a b => ∑ i ∈ range m, if p i then K i a b else 0) φ ψ =
      ∑ i ∈ range m, if p i then bil n (K i) φ ψ else 0 := by
  simp only [bil, mul_sum]
  --> ⊢ ∑ x ∈ range n, ∑ x_1 ∈ range n, ∑ i ∈ range m, φ x * (ψ x_1 * if p i then K i x x_1 else 0) = ∑ x ∈ range m, if p x then ∑ x_1 ∈ range n, ∑ i ∈ range n, φ x_1 * (ψ i * K x x_1 i) else 0
  exact sum_comm_cycle.trans (by simp)
theorem Gate.Valid.below {G : Gate} (V : G.Valid) (h : (G.F 0).At d f X) (h' : (G.F 1).At d f' X')
    (hZ : Z.At d fz A) (hA : A ⊆ R) (hd : Disjoint X R) (hd' : Disjoint X' R) {n n' wx wz M N} {ω ω' : ℕ → ℕ → ℕ}
    (hi : ∀ i ∈ range n, Fits (G.F 0) Z f fz (ω i) (wx 0 i) (wz 0 i))
    (ho : ∀ i ∈ range n', Fits (G.F 1) Z f' fz (ω' i) (wx 1 i) (wz 1 i))
    (hp : Psd2 Z.size (G.F 0).size (G.entry Z n n' wx wz M N)) :
    Below d (X ∪ R) (X' ∪ R) G.nj (G.ker (X ∪ X') f f') (fun j => ∑ i ∈ range n', term (ω' i) (N i j))
      (∑ i ∈ range n, term (ω i) (M i)) := by
  refine (V.isIso h h' hd hd').lift (fun ψ => ?_) hA (fun j => .sum fun i e => (ho i e).loc h' hZ _)
    (.sum fun i e => (hi i e).loc h hZ _)
  --> ψ : Conf → ℝ
  --> ⊢ ∑ j ∈ range G.nj, form d (X' ∪ A) (∑ i ∈ range n', term (ω' i) (N i j)) (act d (X ∪ A) (G.ker (X ∪ X') f f' j) ψ) ≤ form d (X ∪ A) (∑ i ∈ range n, term (ω i) (M i)) ψ
  have I := V.isIso h h' (hd.mono_right hA) (hd'.mono_right hA)
  --> I : Iso d X X' A G.nj (G.ker (X ∪ X') f f')
  let φ (z x) := ψ ((G.F 0).conf f x + Z.conf fz z)
  have e (j z) (hz : z < Z.size) (y) (hy : y < (G.F 1).size) :=
    (act_union (ψ := ψ) (I.loc j) (disjoint_union_left.2 ⟨I.disj, I.disj'⟩) I.disj I.disj' (h'.conf_mem hy)
      (hZ.conf_mem hz)).trans (Gate.act_ker h h' j _ hy)
  --> e : ∀ (j z : ℕ), z < Z.size → ∀ y < (G.F 1).size, act d (X ∪ A) (G.ker (X ∪ X') f f' j) ψ ((G.F 1).conf f' y + Z.conf fz z) = G.app j (fun x => ψ ((G.F 0).conf f x + Z.conf fz z)) y
  have := hp φ
  --> this : 0 ≤ ∑ z ∈ range Z.size, ∑ t ∈ range Z.size, Therm.bil (G.F 0).size (G.entry Z n n' wx wz M N z t) (φ z) (φ t)
  unfold Gate.entry at this
  --> this : 0 ≤ ∑ z ∈ range Z.size, ∑ t ∈ range Z.size, Therm.bil (G.F 0).size (fun x y => (∑ i ∈ range n, if Z.rest (wz 0 i) z = Z.rest (wz 0 i) t then block (G.F 0) Z (wx 0 i) (wz 0 i) (M i) z t x y else 0) - ∑ i ∈ range n', if Z.rest (wz 1 i) z = Z.rest (wz 1 i) t then G.conj (fun j => block (G.F 1) Z (wx 1 i) (wz 1 i) (N i j) z t) x y else 0) (φ z) (φ t)
  simp only [bil_sub, bil_sum, sum_sub_distrib, sub_nonneg] at this
  --> this : (∑ x ∈ range Z.size, ∑ x_1 ∈ range Z.size, ∑ i ∈ range n', if Z.rest (wz 1 i) x = Z.rest (wz 1 i) x_1 then Therm.bil (G.F 0).size (G.conj fun j => block (G.F 1) Z (wx 1 i) (wz 1 i) (N i j) x x_1) (φ x) (φ x_1) else 0) ≤ ∑ x ∈ range Z.size, ∑ x_1 ∈ range Z.size, ∑ i ∈ range n, if Z.rest (wz 0 i) x = Z.rest (wz 0 i) x_1 then Therm.bil (G.F 0).size (block (G.F 0) Z (wx 0 i) (wz 0 i) (M i) x x_1) (φ x) (φ x_1) else 0
  simp only [form_sum]
  --> ⊢ ∑ x ∈ range G.nj, ∑ i ∈ range n', form d (X' ∪ A) (term (ω' i) (N i x)) (act d (X ∪ A) (G.ker (X ∪ X') f f' x) ψ) ≤ ∑ i ∈ range n, form d (X ∪ A) (term (ω i) (M i)) ψ
  refine (Eq.trans_le ?_ (sum_comm_cycle.symm.trans_le this)).trans_eq (sum_comm_cycle.trans (sum_congr rfl
    fun i e => ((hi i e).form h hZ I.disj _ fun _ _ _ _ => rfl).symm))
  --> ⊢ … = ∑ z ∈ range n', ∑ x ∈ range Z.size, ∑ y ∈ range Z.size, if Z.rest (wz 1 z) x = Z.rest (wz 1 z) y then Therm.bil (G.F 0).size (G.conj fun j => block (G.F 1) Z (wx 1 z) (wz 1 z) (N z j) x y) (φ x) (φ y) else 0
  refine sum_comm.trans (sum_congr rfl fun i hi => ?_)
  --> i : ℕ;  hi : i ∈ range n'
  --> ⊢ ∑ x ∈ range G.nj, … = ∑ x ∈ range Z.size, ∑ y ∈ range Z.size, if Z.rest (wz 1 i) x = Z.rest (wz 1 i) y then Therm.bil (G.F 0).size (G.conj fun j => block (G.F 1) Z (wx 1 i) (wz 1 i) (N i j) x y) (φ x) (φ y) else 0
  simp only [(ho i hi).form h' hZ I.disj' _ (e _), ← V.bil, ite_sum_zero]
  exact sum_comm_cycle.symm
end
end Neel.Therm
end
section -- Therm.Levels
namespace Neel.Therm
open Finset Matrix
variable {T T' : Type} {B : Finset T} {B' : Finset T'} {Q : (T → ℝ) → ℝ} {par : T → ℕ} {pen : ℕ → ℝ} {g : ℝ → ℝ}
theorem Levels.point {σ : T} (hp : par σ = 0) (h : ∀ ψ, pen 0 * ψ σ ^ 2 ≤ Q ψ) :
    Levels {σ} Q par pen fun _ => 1 :=
  ⟨Unit, inferInstance, 0, 1, by simp, by simp [hp], by simp [sq], by simpa using h⟩
theorem Levels.step {n : ℕ} {W : ℕ → T' → T → ℝ} {cls : ℕ → ℕ} {Q' : ℕ → (T' → ℝ) → ℝ} {par' : T' → ℕ}
    (h : ∀ j < n, Levels B' (Q' j) par' (fun c => pen (cls j + c)) g)
    (hp : ∀ j, ∀ σ ∈ B', ∀ τ ∈ B, W j σ τ ≠ 0 → par τ % 2 = (cls j + par' σ) % 2)
    (hn : ∀ ψ : T → ℝ, ∑ j ∈ range n, ∑ σ ∈ B', (∑ τ ∈ B, W j σ τ * ψ τ) * ∑ τ ∈ B, W j σ τ * ψ τ =
      ∑ σ ∈ B, ψ σ * ψ σ)
    (hQ : ∀ ψ, ∑ j ∈ range n, Q' j (fun σ => ∑ τ ∈ B, W j σ τ * ψ τ) ≤ Q ψ) :
    Levels B Q par pen fun x => (∑ j ∈ range n, x ^ cls j) * g x := by
  choose I fin c v h1 h2 h3 h4 using fun j : Fin n => h j j.2
  --> I : Fin n → Type;  fin : (j : Fin n) → Fintype (I j);  c : (j : Fin n) → I j → ℕ
  --> v : (j : Fin n) → I j → T' → ℝ;  h1 : ∀ (j : Fin n) (x : ℝ), ∑ i, x ^ c j i = g x
  --> h2 : ∀ (j : Fin n) (i : I j), ∀ σ ∈ B', v j i σ ≠ 0 → par' σ % 2 = c j i % 2
  --> h3 : ∀ (j : Fin n) (ψ : T' → ℝ), ∑ i, (∑ σ ∈ B', v j i σ * ψ σ) ^ 2 = ∑ σ ∈ B', ψ σ * ψ σ
  --> h4 : ∀ (j : Fin n) (ψ : T' → ℝ), ∑ i, (fun c => pen (cls ↑j + c)) (c j i) * (∑ σ ∈ B', v j i σ * ψ σ) ^ 2 ≤ Q' (↑j) ψ
  have e (j i) (ψ : T → ℝ) : ∑ τ ∈ B, (∑ σ ∈ B', v j i σ * W j σ τ) * ψ τ =
      ∑ σ ∈ B', v j i σ * ∑ τ ∈ B, W j σ τ * ψ τ := by
    simp only [sum_mul, mul_sum, mul_assoc]; /-> ⊢ ∑ x ∈ B, ∑ x_1 ∈ B', v j i x_1 * (W (↑j) x_1 x * ψ x) = ∑ x ∈ B', ∑ i_1 ∈ B, v j i x * (W (↑j) x i_1 * ψ i_1) -/ exact sum_comm
  refine ⟨Σ j, I j, inferInstance, fun i => cls i.1 + c i.1 i.2, fun i τ => ∑ σ ∈ B', v i.1 i.2 σ * W i.1 σ τ,
    fun x => ?_, fun i τ hτ hv => ?_, fun ψ => ?_, fun ψ => le_trans ?_ (hQ ψ)⟩
  --> x : ℝ
  --> ⊢ ∑ i, x ^ (fun i => cls ↑i.fst + c i.fst i.snd) i = (fun x => (∑ j ∈ range n, x ^ cls j) * g x) x
  · simp only [Fintype.sum_sigma, pow_add, ← mul_sum, h1, sum_mul, sum_range]
  --> i : (j : Fin n) × I j;  τ : T;  hτ : τ ∈ B
  --> hv : (fun i τ => ∑ σ ∈ B', v i.fst i.snd σ * W (↑i.fst) σ τ) i τ ≠ 0
  --> ⊢ par τ % 2 = (fun i => cls ↑i.fst + c i.fst i.snd) i % 2
  · obtain ⟨σ, hσ, hv⟩ := exists_ne_zero_of_sum_ne_zero hv
    --> σ : T';  hσ : σ ∈ B';  hv : v i.fst i.snd σ * W (↑i.fst) σ τ ≠ 0
    have := h2 _ _ σ hσ (left_ne_zero_of_mul hv)
    --> this : par' σ % 2 = c i.fst i.snd % 2
    have := hp _ σ hσ τ hτ (right_ne_zero_of_mul hv)
    --> this : par τ % 2 = (cls ↑i.fst + par' σ) % 2
    dsimp only; /-> ⊢ par τ % 2 = (cls ↑i.fst + c i.fst i.snd) % 2 -/ omega
  --> ψ : T → ℝ
  --> ⊢ ∑ i, (∑ σ ∈ B, (fun i τ => ∑ σ ∈ B', v i.fst i.snd σ * W (↑i.fst) σ τ) i σ * ψ σ) ^ 2 = ∑ σ ∈ B, ψ σ * ψ σ
  · rw [← hn]; /-> ⊢ … = ∑ j ∈ range n, ∑ σ ∈ B', (∑ τ ∈ B, W j σ τ * ψ τ) * ∑ τ ∈ B, W j σ τ * ψ τ -/ simp only [Fintype.sum_sigma, e, h3, sum_range]
  --> ψ : T → ℝ
  --> ⊢ ∑ i, pen ((fun i => cls ↑i.fst + c i.fst i.snd) i) * (∑ σ ∈ B, (fun i τ => ∑ σ ∈ B', v i.fst i.snd σ * W (↑i.fst) σ τ) i σ * ψ σ) ^ 2 ≤ ∑ j ∈ range n, Q' j fun σ => ∑ τ ∈ B, W j σ τ * ψ τ
  · simp only [Fintype.sum_sigma, e, sum_range]
    --> ⊢ ∑ x, ∑ x_1, pen (cls ↑x + c x x_1) * (∑ x_2 ∈ B', v x x_1 x_2 * ∑ x_3 ∈ B, W (↑x) x_2 x_3 * ψ x_3) ^ 2 ≤ ∑ i, Q' ↑i fun σ => ∑ τ ∈ B, W (↑i) σ τ * ψ τ
    exact sum_le_sum fun j _ => h4 j _
theorem Levels.mono {Q' : (T → ℝ) → ℝ} {pen' : ℕ → ℝ} (h : Levels B Q par pen g) (c : ℝ)
    (hQ : ∀ ψ, Q ψ ≤ Q' ψ + c * ∑ σ ∈ B, ψ σ * ψ σ) (hp : ∀ n, pen' n + c ≤ pen n) :
    Levels B Q' par pen' g := by
  obtain ⟨I, _, cl, v, h1, h2, h3, h4⟩ := h
  --> I : Type;  w✝ : Fintype I;  cl : I → ℕ;  v : I → T → ℝ;  h1 : ∀ (x : ℝ), ∑ i, x ^ cl i = g x
  --> h2 : ∀ (i : I), ∀ σ ∈ B, v i σ ≠ 0 → par σ % 2 = cl i % 2
  --> h3 : ∀ (ψ : T → ℝ), ∑ i, (∑ σ ∈ B, v i σ * ψ σ) ^ 2 = ∑ σ ∈ B, ψ σ * ψ σ
  --> h4 : ∀ (ψ : T → ℝ), ∑ i, pen (cl i) * (∑ σ ∈ B, v i σ * ψ σ) ^ 2 ≤ Q ψ
  refine ⟨I, _, cl, v, h1, h2, h3, fun ψ => le_of_add_le_add_right (le_trans ?_ ((h4 ψ).trans (hQ ψ)))⟩
  --> ψ : T → ℝ
  --> ⊢ ∑ i, pen' (cl i) * (∑ σ ∈ B, v i σ * ψ σ) ^ 2 + c * ∑ σ ∈ B, ψ σ * ψ σ ≤ ∑ i, pen (cl i) * (∑ σ ∈ B, v i σ * ψ σ) ^ 2
  rw [← h3, mul_sum, ← sum_add_distrib]
  --> ⊢ ∑ x, (pen' (cl x) * (∑ σ ∈ B, v x σ * ψ σ) ^ 2 + c * (∑ σ ∈ B, v x σ * ψ σ) ^ 2) ≤ …
  exact sum_le_sum fun i _ => by rw [← add_mul]; gcongr; /-> i : I;  x✝ : i ∈ univ  ⊢ pen' (cl i) + c ≤ pen (cl i) -/ exact hp _
theorem Levels.comap [Fintype T'] (h : Levels B Q par pen g) {e : T' → T} (he : e.Injective)
    (hB : ∀ σ, σ ∈ B ↔ ∃ s, e s = σ) {Q' : (T' → ℝ) → ℝ} {par' : T' → ℕ} (hQ : ∀ ψ, Q ψ ≤ Q' (ψ ∘ e))
    (hp : ∀ s, par' s % 2 = par (e s) % 2) : Levels univ Q' par' pen g := by
  obtain rfl : B = univ.map ⟨e, he⟩ := by ext; /-> a✝ : T  ⊢ a✝ ∈ B ↔ a✝ ∈ Finset.map { toFun := e, inj' := he } univ -/ simp [hB]
  obtain ⟨I, _, cl, v, h1, h2, h3, h4⟩ := h
  --> I : Type;  w✝ : Fintype I;  cl : I → ℕ;  v : I → T → ℝ;  h1 : ∀ (x : ℝ), ∑ i, x ^ cl i = g x
  --> h2 : ∀ (i : I), ∀ σ ∈ Finset.map { toFun := e, inj' := he } univ, v i σ ≠ 0 → par σ % 2 = cl i % 2
  --> h3 : ∀ (ψ : T → ℝ), ∑ i, (∑ σ ∈ Finset.map { toFun := e, inj' := he } univ, v i σ * ψ σ) ^ 2 = ∑ σ ∈ Finset.map { toFun := e, inj' := he } univ, ψ σ * ψ σ
  --> h4 : ∀ (ψ : T → ℝ), ∑ i, pen (cl i) * (∑ σ ∈ Finset.map { toFun := e, inj' := he } univ, v i σ * ψ σ) ^ 2 ≤ Q ψ
  have hs := he.surjective_comp_right (γ := ℝ)
  --> hs : Function.Surjective fun g => g ∘ e
  refine ⟨I, _, cl, fun i s => v i (e s), h1, fun i s _ hv => (hp s).trans (h2 i _ (by simp) hv),
    hs.forall.2 fun ψ => by simpa using h3 ψ, hs.forall.2 fun ψ => by simpa using (h4 ψ).trans (hQ ψ)⟩
variable [Fintype T] {K : Matrix T T ℝ}
theorem Levels.lower (h : HasLevels K par pen g) {e : ℝ} (he : ∀ n, e ≤ pen n) (x : T → ℝ) :
    e * (x ⬝ᵥ x) ≤ x ⬝ᵥ K *ᵥ x := by
  obtain ⟨I, _, c, v, -, -, h3, h4⟩ := h
  --> I : Type;  w✝ : Fintype I;  c : I → ℕ;  v : I → T → ℝ
  --> h3 : ∀ (ψ : T → ℝ), ∑ i, (∑ σ, v i σ * ψ σ) ^ 2 = ∑ σ, ψ σ * ψ σ
  --> h4 : ∀ (ψ : T → ℝ), ∑ i, pen (c i) * (∑ σ, v i σ * ψ σ) ^ 2 ≤ (fun x => x ⬝ᵥ K *ᵥ x) ψ
  refine le_trans ?_ (h4 x)
  --> ⊢ e * x ⬝ᵥ x ≤ ∑ i, pen (c i) * (∑ σ, v i σ * x σ) ^ 2
  rw [dotProduct, ← h3, mul_sum]
  --> ⊢ ∑ i, e * (∑ σ, v i σ * x σ) ^ 2 ≤ ∑ i, pen (c i) * (∑ σ, v i σ * x σ) ^ 2
  gcongr; /-> i : I;  a✝ : i ∈ univ  ⊢ e ≤ pen (c i) -/ exact he _
theorem exists_class_zero {I : Type} [Fintype I] {c : I → ℕ} (h : ∑ i, (0 : ℝ) ^ c i = 1) :
    ∃ i, ∀ j, c j = 0 ↔ j = i := by
  simpa [zero_pow_eq, card_eq_one, Finset.ext_iff] using h
theorem Levels.even (h : HasLevels K par pen g) (hg : g 0 = 1) {γ : ℝ} (he : ∀ n, 2 ≤ n → γ ≤ pen n) :
    ∃ w, ∀ x : T → ℝ, (∀ σ, x σ ≠ 0 → par σ % 2 = 0) → w ⬝ᵥ x = 0 → γ * (x ⬝ᵥ x) ≤ x ⬝ᵥ K *ᵥ x := by
  obtain ⟨I, _, c, v, h1, h2, h3, h4⟩ := h
  --> I : Type;  w✝ : Fintype I;  c : I → ℕ;  v : I → T → ℝ;  h1 : ∀ (x : ℝ), ∑ i, x ^ c i = g x
  --> h2 : ∀ (i : I), ∀ σ ∈ univ, v i σ ≠ 0 → par σ % 2 = c i % 2
  --> h3 : ∀ (ψ : T → ℝ), ∑ i, (∑ σ, v i σ * ψ σ) ^ 2 = ∑ σ, ψ σ * ψ σ
  --> h4 : ∀ (ψ : T → ℝ), ∑ i, pen (c i) * (∑ σ, v i σ * ψ σ) ^ 2 ≤ (fun x => x ⬝ᵥ K *ᵥ x) ψ
  obtain ⟨i, hi⟩ := exists_class_zero ((h1 0).trans hg)
  --> i : I;  hi : ∀ (j : I), c j = 0 ↔ j = i
  refine ⟨v i, fun x hx hw => le_trans ?_ (h4 x)⟩
  --> x : T → ℝ;  hx : ∀ (σ : T), x σ ≠ 0 → par σ % 2 = 0;  hw : v i ⬝ᵥ x = 0
  --> ⊢ γ * x ⬝ᵥ x ≤ ∑ i, pen (c i) * (∑ σ, v i σ * x σ) ^ 2
  rw [dotProduct, ← h3, mul_sum]
  --> ⊢ ∑ i, γ * (∑ σ, v i σ * x σ) ^ 2 ≤ ∑ i, pen (c i) * (∑ σ, v i σ * x σ) ^ 2
  refine sum_le_sum fun j _ => ?_
  --> j : I;  x✝ : j ∈ univ  ⊢ γ * (∑ σ, v j σ * x σ) ^ 2 ≤ pen (c j) * (∑ σ, v j σ * x σ) ^ 2
  by_cases e : ∑ σ, v j σ * x σ = 0
  --> e : ∑ σ, v j σ * x σ = 0
  · simp [e]
  --> e : ¬∑ σ, v j σ * x σ = 0
  obtain ⟨σ, hσ, hv⟩ := exists_ne_zero_of_sum_ne_zero e
  --> σ : T;  hσ : σ ∈ univ;  hv : v j σ * x σ ≠ 0
  have := h2 j σ hσ (left_ne_zero_of_mul hv)
  --> this : par σ % 2 = c j % 2
  have := hx σ (right_ne_zero_of_mul hv)
  --> this : par σ % 2 = 0
  have : c j ≠ 0 := fun f => e ((hi j).1 f ▸ hw)
  gcongr; /-> ⊢ γ ≤ pen (c j) -/ exact he _ (by omega)
theorem exists_matching {I J : Type} [Fintype I] [Fintype J] (V : I → J → ℝ) (p : I → ℝ) (E : J → ℝ)
    (hn : ∀ x : J → ℝ, ∑ i, (∑ k, V i k * x k) ^ 2 = ∑ k, x k ^ 2)
    (hQ : ∀ x : J → ℝ, ∑ i, p i * (∑ k, V i k * x k) ^ 2 ≤ ∑ k, E k * x k ^ 2) :
    ∃ π : J → I, π.Injective ∧ ∀ k, p (π k) ≤ E k ∧ V (π k) ≠ 0 := by
  classical
  refine (Fintype.all_card_le_filter_rel_iff_exists_injective fun k i => p i ≤ E k ∧ V i ≠ 0).1 fun A => ?_
  --> A : Finset J  ⊢ #A ≤ #{b | ∃ a ∈ A, p b ≤ E a ∧ V b ≠ 0}
  rcases A.eq_empty_or_nonempty with rfl | hA
  --> ⊢ #∅ ≤ #{b | ∃ a ∈ ∅, p b ≤ E a ∧ V b ≠ 0}
  · simp
  --> hA : A.Nonempty
  obtain ⟨m, hm, hE⟩ := A.exists_max_image E hA
  --> m : J;  hm : m ∈ A;  hE : ∀ x' ∈ A, E x' ≤ E m
  set N : Finset I := {i | ∃ k ∈ A, p i ≤ E k ∧ V i ≠ 0}
  --> ⊢ #A ≤ #N
  suffices LinearIndepOn ℝ (fun k (i : N) => V i k) A by simpa using this.fintype_card_le_finrank
  refine linearIndepOn_iff''.2 fun s x hs hx h0 k _ => ?_
  --> s : Finset J;  x : J → ℝ;  hs : ↑s ≤ ↑A;  hx : ∀ i ∉ s, x i = 0
  --> h0 : (∑ i ∈ s, x i • fun i_1 => V (↑i_1) i) = 0;  k : J;  x✝ : k ∈ s  ⊢ x k = 0
  have h0 (i) (hi : p i ≤ E m) : ∑ k, V i k * x k = 0 := by
    by_cases e : V i = 0
    --> e : V i = 0
    · simp [e]
    --> e : ¬V i = 0
    rw [← sum_subset s.subset_univ fun k _ hk => by simp [hx k hk]]
    --> ⊢ ∑ x_1 ∈ s, V i x_1 * x x_1 = 0
    simpa [mul_comm] using congrFun h0 ⟨i, mem_filter.2 ⟨mem_univ _, m, hm, hi, e⟩⟩
  have h1 : ∑ k, E k * x k ^ 2 ≤ ∑ i, E m * (∑ k, V i k * x k) ^ 2 := by
    rw [← mul_sum, hn, mul_sum]
    --> ⊢ ∑ k, E k * x k ^ 2 ≤ ∑ i, E m * x i ^ 2
    refine sum_le_sum fun k _ => ?_
    --> x✝¹ : k✝ ∈ s;  x✝ : k ∈ univ  ⊢ E k * x k ^ 2 ≤ E m * x k ^ 2
    by_cases hk : k ∈ s
    --> hk : k ∈ s
    · gcongr; /-> ⊢ E k ≤ E m -/ exact hE k (hs hk)
    --> hk : k ∉ s
    · simp [hx k hk]
  have h2 (i) : ∑ k, V i k * x k = 0 := by_contra fun e => ((hQ x).trans h1).not_gt <| by
    --> i : I;  e : ¬∑ k, V i k * x k = 0
    --> ⊢ ∑ i, E m * (∑ k, V i k * x k) ^ 2 < ∑ i, p i * (∑ k, V i k * x k) ^ 2
    refine sum_lt_sum (fun j _ => ?_) ⟨i, mem_univ _, by gcongr; /-> ⊢ E m < p i -/ exact not_le.1 fun f => e (h0 i f)⟩
    --> j : I;  x✝ : j ∈ univ  ⊢ E m * (∑ k, V j k * x k) ^ 2 ≤ p j * (∑ k, V j k * x k) ^ 2
    rcases le_total (p j) (E m) with f | f
    --> f : p j ≤ E m
    · simp [h0 j f]
    --> f : E m ≤ p j
    · gcongr
  have := (hn x).symm
  --> this : ∑ k, x k ^ 2 = ∑ i, (∑ k, V i k * x k) ^ 2
  simp only [h2, zero_pow two_ne_zero, sum_const_zero] at this
  --> this : ∑ k, x k ^ 2 = 0
  simp only [sq, sum_mul_self_eq_zero_iff] at this
  --> this : ∀ i ∈ univ, x i = 0
  exact this k (mem_univ _)
theorem match_eigen {I J : Type} [Fintype I] [Fintype J] [DecidableEq J] (v : Matrix I T ℝ) (p : I → ℝ)
    (h3 : ∀ ψ : T → ℝ, ∑ i, (v *ᵥ ψ) i ^ 2 = ψ ⬝ᵥ ψ) (h4 : ∀ ψ, ∑ i, p i * (v *ᵥ ψ) i ^ 2 ≤ ψ ⬝ᵥ K *ᵥ ψ)
    {U : Matrix T J ℝ} {E : J → ℝ} (hU : Uᵀ * U = 1) (hK : K * U = U * diagonal E) :
    ∃ π : J → I, π.Injective ∧ ∀ k, p (π k) ≤ E k ∧ (v * U) (π k) ≠ 0 := by
  have e (x y) : U *ᵥ x ⬝ᵥ U *ᵥ y = x ⬝ᵥ y := by
    rw [dotProduct_mulVec, vecMul_mulVec, hU, vecMul_one]
  refine exists_matching _ p E (fun x => ?_) fun x => ?_
  --> x : J → ℝ  ⊢ ∑ i, (∑ k, (v * U) i k * x k) ^ 2 = ∑ k, x k ^ 2
  · have := h3 (U *ᵥ x)
    --> this : ∑ i, (v *ᵥ U *ᵥ x) i ^ 2 = U *ᵥ x ⬝ᵥ U *ᵥ x
    rw [e, mulVec_mulVec] at this
    --> this : ∑ i, ((v * U) *ᵥ x) i ^ 2 = x ⬝ᵥ x
    exact this.trans (by simp [dotProduct, sq])
  --> x : J → ℝ  ⊢ ∑ i, p i * (∑ k, (v * U) i k * x k) ^ 2 ≤ ∑ k, E k * x k ^ 2
  · have := h4 (U *ᵥ x)
    --> this : ∑ i, p i * (v *ᵥ U *ᵥ x) i ^ 2 ≤ U *ᵥ x ⬝ᵥ K *ᵥ U *ᵥ x
    rw [mulVec_mulVec, mulVec_mulVec, hK, ← mulVec_mulVec _ U, e] at this
    --> this : ∑ i, p i * ((v * U) *ᵥ x) i ^ 2 ≤ x ⬝ᵥ diagonal E *ᵥ x
    exact this.trans_eq (sum_congr rfl fun k _ => by rw [mulVec_diagonal]; /-> k : J;  x✝ : k ∈ univ  ⊢ x k * (E k * x k) = E k * x k ^ 2 -/ ring)
theorem Levels.tail [DecidableEq T] (h : HasLevels K par pen g) (hK : K.IsSymm) (hg : g 0 = 1) {β a b x y e : ℝ}
    (hβ : 0 ≤ β) (hp : ∀ n, n ≠ 0 → Real.exp (-β * pen n) ≤ a * x ^ n + b * y ^ n)
    (he : ∀ x, e * (x ⬝ᵥ x) ≤ x ⬝ᵥ K *ᵥ x) :
    trace (gibbs β K) ≤ Real.exp (-β * e) + (a * (g x - 1) + b * (g y - 1)) := by
  classical
  obtain ⟨I, _, c, v, h1, -, h3, h4⟩ := h
  --> I : Type;  w✝ : Fintype I;  c : I → ℕ;  v : I → T → ℝ;  h1 : ∀ (x : ℝ), ∑ i, x ^ c i = g x
  --> h3 : ∀ (ψ : T → ℝ), ∑ i, (∑ σ, v i σ * ψ σ) ^ 2 = ∑ σ, ψ σ * ψ σ
  --> h4 : ∀ (ψ : T → ℝ), ∑ i, pen (c i) * (∑ σ, v i σ * ψ σ) ^ 2 ≤ (fun x => x ⬝ᵥ K *ᵥ x) ψ
  obtain ⟨U, E, hU, hU', hE⟩ := exists_diagonalize hK
  --> U : Matrix T T ℝ;  E : T → ℝ;  hU : Uᵀ * U = 1;  hU' : U * Uᵀ = 1;  hE : K * U = U * diagonal E
  obtain ⟨π, hπ, hle⟩ := match_eigen v (fun i => pen (c i)) h3 h4 hU hE
  --> π : T → I;  hπ : Function.Injective π;  hle : ∀ (k : T), pen (c (π k)) ≤ E k ∧ (v * U) (π k) ≠ 0
  have hE' (k) : e ≤ E k := by
    have : e * (Uᵀ * U) k k ≤ (Uᵀ * (K * U)) k k := he (Uᵀ k)
    simpa [hE, ← mul_assoc, hU] using this
  let f (n : ℕ) := a * x ^ n + b * y ^ n + (Real.exp (-β * e) - a - b) * 0 ^ n
  have hf (n) (t : ℝ) (h : pen n ≤ t) (h' : e ≤ t) : Real.exp (-β * t) ≤ f n := by
    have m {s} (h : s ≤ t) : Real.exp (-β * t) ≤ Real.exp (-β * s) := by simp only [neg_mul]; /-> ⊢ Real.exp (-(β * t)) ≤ Real.exp (-(β * s)) -/ gcongr
    rcases eq_or_ne n 0 with rfl | hn
    --> h : pen 0 ≤ t  ⊢ Real.exp (-β * t) ≤ f 0
    · exact (m h').trans_eq (by simp only [f]; /-> ⊢ Real.exp (-β * e) = a * x ^ 0 + b * y ^ 0 + (Real.exp (-β * e) - a - b) * 0 ^ 0 -/ ring)
    --> hn : n ≠ 0
    · exact (m h).trans ((hp n hn).trans_eq (by simp [f, hn]))
  calc trace (gibbs β K) = ∑ k, Real.exp (-β * E k) := by
        rw [← mul_one (gibbs β K), ← hU', ← mul_assoc, gibbs_mul_of_mul hE, trace_mul_cycle, hU, one_mul,
          gibbs_diagonal, trace_diagonal]
    _ ≤ ∑ i ∈ univ.image π, f (c i) := by
        rw [sum_image hπ.injOn]; /-> ⊢ ∑ k, Real.exp (-β * E k) ≤ ∑ x, f (c (π x)) -/ exact sum_le_sum fun k _ => hf _ _ (hle k).1 (hE' k)
    _ ≤ ∑ i, f (c i) := sum_le_univ_sum_of_nonneg fun i =>
        (Real.exp_nonneg _).trans (hf _ _ (le_max_left _ e) (le_max_right _ _))
    _ = _ := by simp only [f, sum_add_distrib, ← mul_sum, h1, hg]; /-> ⊢ a * g x + b * g y + (Real.exp (-β * e) - a - b) * 1 = Real.exp (-β * e) + (a * (g x - 1) + b * (g y - 1)) -/ ring
end Neel.Therm
end
section -- Therm.Prog
namespace Neel.Therm
open Finset
noncomputable section
namespace Life
variable (L : Life)
theorem disj (n e) (he : e < 2) : Disjoint (L.ends n e) (L.mid n) := by
  refine disjoint_filter.2 fun w _ => ?_
  --> w : ℕ;  x✝ : w ∈ range L.N  ⊢ L.time e w = n + e → ¬(L.time 1 w ≤ n ∧ n < L.time 0 w)
  interval_cases e <;> omega
variable {L} {ns : ℕ}
theorem Valid.split (h : L.Valid ns) (n e) (he : e < 2) : L.ends n e ∪ L.mid n = L.live (n + e) := by
  refine (filter_or ..).symm.trans (filter_congr fun w hw => ?_)
  --> w : ℕ;  hw : w ∈ range L.N
  --> ⊢ L.time e w = n + e ∨ L.time 1 w ≤ n ∧ n < L.time 0 w ↔ L.time 1 w ≤ n + e ∧ n + e ≤ L.time 0 w
  have := h w (mem_range.1 hw)
  --> this : L.time 1 w ≤ L.time 0 w ∧ L.time 0 w < ns
  interval_cases e <;> omega
theorem Valid.last (h : L.Valid ns) : L.live ns = ∅ :=
  filter_false_of_mem fun w hw => by have := h w (mem_range.1 hw); /-> this : L.time 1 w ≤ L.time 0 w ∧ L.time 0 w < ns  ⊢ ¬(L.time 1 w ≤ ns ∧ ns ≤ L.time 0 w) -/ omega
end Life
end
end Neel.Therm
end -- Therm.Prog
section -- Therm.Fix
namespace Neel.Therm
open Finset Numerics
variable {a b c d n N w : ℕ} {x y v e : ℝ}
theorem prod_cast (ha : a ≤ 2 * c) (hb : b ≤ 2 * d) :
    (therm_prod a b c d : ℝ) = (a - c) * (b - d) + c * d ∧ ∀ {x e : ℝ}, |x| ≤ e → -(c * e) ≤ (a - c) * x ∧ (a - c) * x ≤ c * e := by
  have A {a c : ℕ} (h : a ≤ 2 * c) : |(a : ℝ) - c| ≤ c := by rify at h; rw [abs_le]; /-> h : ↑a ≤ 2 * ↑c  ⊢ -↑c ≤ ↑a - ↑c ∧ ↑a - ↑c ≤ ↑c -/ constructor <;> linarith [a.cast_nonneg (α := ℝ)]
  have B {x e : ℝ} (h : |x| ≤ e) := abs_le.1 ((abs_mul (a - c : ℝ) x).trans_le (mul_le_mul (A ha) h (abs_nonneg _) c.cast_nonneg))
  --> B : ∀ {x e : ℝ}, |x| ≤ e → -(↑c * e) ≤ (↑a - ↑c) * x ∧ (↑a - ↑c) * x ≤ ↑c * e
  refine ⟨?_, B⟩
  --> ⊢ ↑(therm_prod a b c d) = (↑a - ↑c) * (↑b - ↑d) + ↑c * ↑d
  rw [therm_prod, Nat.cast_sub (by rify; /-> ⊢ ↑a * ↑d + ↑c * ↑b ≤ ↑a * ↑b + 2 * ↑c * ↑d -/ linarith [B (A hb)])]
  --> ⊢ ↑(a * b + 2 * c * d) - ↑(a * d + c * b) = (↑a - ↑c) * (↑b - ↑d) + ↑c * ↑d
  push_cast; /-> ⊢ ↑a * ↑b + 2 * ↑c * ↑d - (↑a * ↑d + ↑c * ↑b) = (↑a - ↑c) * (↑b - ↑d) + ↑c * ↑d -/ ring
theorem Fix.mul (h : Fix n x e) (hw : w ≤ 2147483648 ∧ |(v + 1) * 1073741824 - w| ≤ 1 / 2) (he : e ≤ 3) :
    Fix (therm_mul w n) (v * x) (e + 2.1) := by
  obtain ⟨a, b⟩ := prod_cast (c := 1073741824) (d := 2147483648) hw.1 h.1
  --> a : ↑(therm_prod w n 1073741824 2147483648) = (↑w - ↑1073741824) * (↑n - ↑2147483648) + ↑1073741824 * ↑2147483648
  --> b : ∀ {x e : ℝ}, |x| ≤ e → -(↑1073741824 * e) ≤ (↑w - ↑1073741824) * x ∧ (↑w - ↑1073741824) * x ≤ ↑1073741824 * e
  rw [therm_mul]
  --> ⊢ Fix (therm_prod w n 1073741824 2147483648 / 1073741824) (v * x) (e + 2.1)
  generalize therm_prod w n _ _ = p at a
  --> p : ℕ;  a : ↑p = (↑w - ↑1073741824) * (↑n - ↑2147483648) + ↑1073741824 * ↑2147483648
  --> ⊢ Fix (p / 1073741824) (v * x) (e + 2.1)
  have n0 := n.cast_nonneg (α := ℝ)
  --> n0 : 0 ≤ ↑n
  have n1 : (n : ℝ) ≤ 4294967296 := mod_cast h.1
  have c := @b (n - 2147483648) 2147483648 (abs_le.2 ⟨by linarith, by linarith⟩)
  --> c : -(↑1073741824 * 2147483648) ≤ (↑w - ↑1073741824) * (↑n - 2147483648) ∧ (↑w - ↑1073741824) * (↑n - 2147483648) ≤ ↑1073741824 * 2147483648
  have d := abs_le.1 h.2
  --> d : -e ≤ (x + 8) * 268435456 - ↑n ∧ (x + 8) * 268435456 - ↑n ≤ e
  replace d : |x| ≤ 8.1 := abs_le.2 ⟨by linarith, by linarith⟩
  replace d := abs_le.1 ((abs_mul _ x).trans_le (mul_le_mul hw.2 d (abs_nonneg _) one_half_pos.le))
  --> d : -(1 / 2 * 8.1) ≤ ((v + 1) * 1073741824 - ↑w) * x ∧ ((v + 1) * 1073741824 - ↑w) * x ≤ 1 / 2 * 8.1
  have f : 1073741824 * (p / 1073741824) ≤ p ∧ p ≤ 1073741824 * (1 + p / 1073741824) := by omega
  generalize p / 1073741824 = q at f
  --> q : ℕ;  f : 1073741824 * q ≤ p ∧ p ≤ 1073741824 * (1 + q)  ⊢ Fix q (v * x) (e + 2.1)
  replace b := b h.2
  --> b : -(↑1073741824 * e) ≤ (↑w - ↑1073741824) * ((x + 8) * 268435456 - ↑n) ∧ (↑w - ↑1073741824) * ((x + 8) * 268435456 - ↑n) ≤ ↑1073741824 * e
  rw [Fix, abs_le]
  --> ⊢ q ≤ 4294967296 ∧ -(e + 2.1) ≤ (v * x + 8) * 268435456 - ↑q ∧ (v * x + 8) * 268435456 - ↑q ≤ e + 2.1
  rify at f ⊢; push_cast at a b c
  --> a : ↑p = (↑w - 1073741824) * (↑n - 2147483648) + 1073741824 * 2147483648
  --> c : -(1073741824 * 2147483648) ≤ (↑w - 1073741824) * (↑n - 2147483648) ∧ (↑w - 1073741824) * (↑n - 2147483648) ≤ 1073741824 * 2147483648
  --> b : -(1073741824 * e) ≤ (↑w - 1073741824) * ((x + 8) * 268435456 - ↑n) ∧ (↑w - 1073741824) * ((x + 8) * 268435456 - ↑n) ≤ 1073741824 * e
  --> f : 1073741824 * ↑q ≤ ↑p ∧ ↑p ≤ 1073741824 * (1 + ↑q)
  --> ⊢ ↑q ≤ 4294967296 ∧ -(e + 2.1) ≤ (v * x + 8) * 268435456 - ↑q ∧ (v * x + 8) * 268435456 - ↑q ≤ e + 2.1
  refine ⟨?_, ?_, ?_⟩ <;> linarith
theorem Fix.near (h : Fix n x e) (he : e ≤ 5) : Near (17590038560768 + n) x :=
  ⟨1, n, by omega, h.1, by simpa using h.2.trans he⟩
theorem Fix.neg (h : Fix n x e) : Fix (4294967296 - n) (-x) e :=
  ⟨Nat.sub_le .., le_of_eq_of_le (by rw [Nat.cast_sub h.1, abs_sub_comm]; push_cast; ring_nf) h.2⟩
theorem Near.zero : Near 0 0 := ⟨0, 0, by simp⟩
theorem Near.add : Near n x → Near N y → Near (n + N) (x + y) := fun ⟨a, b, _, _, h⟩ ⟨c, d, _, _, k⟩ =>
  ⟨a + c, b + d, by omega, by omega, by rw [abs_le] at *; push_cast; /-> h : -(5 * ↑a) ≤ (x + 8 * ↑a) * 268435456 - ↑b ∧ (x + 8 * ↑a) * 268435456 - ↑b ≤ 5 * ↑a;  k : -(5 * ↑c) ≤ (y + 8 * ↑c) * 268435456 - ↑d ∧ (y + 8 * ↑c) * 268435456 - ↑d ≤ 5 * ↑c  ⊢ -(5 * (↑a + ↑c)) ≤ (x + y + 8 * (↑a + ↑c)) * 268435456 - (↑b + ↑d) ∧ (x + y + 8 * (↑a + ↑c)) * 268435456 - (↑b + ↑d) ≤ 5 * (↑a + ↑c) -/ constructor <;> linarith only [h, k]⟩
theorem Near.sum {f : ℕ → ℕ} {g : ℕ → ℝ} (h : ∀ i < n, Near (f i) (g i)) : Near (∑ i ∈ range n, f i) (∑ i ∈ range n, g i) := by
  induction n with
  --> h : ∀ i < 0, Near (f i) (g i)  ⊢ Near (∑ i ∈ range 0, f i) (∑ i ∈ range 0, g i)
  | zero => exact .zero
  --> ih : (∀ i < n, Near (f i) (g i)) → Near (∑ i ∈ range n, f i) (∑ i ∈ range n, g i)
  --> h : ∀ i < n + 1, Near (f i) (g i)  ⊢ Near (∑ i ∈ range (n + 1), f i) (∑ i ∈ range (n + 1), g i)
  | succ n ih => rw [sum_range_succ, sum_range_succ]; /-> ⊢ Near (∑ x ∈ range n, f x + f n) (∑ x ∈ range n, g x + g n) -/ exact (ih fun i l => h i (by omega)).add (h n n.lt_succ_self)
theorem Near.ite {p : Prop} {a b : Decidable p} (h : p → Near n x) : Near (@ite _ p a n 0) (@ite _ p b x 0) := by
  by_cases e : p
  --> e : p
  · rw [if_pos e, if_pos e]; /-> ⊢ Near n x -/ exact h e
  --> e : ¬p
  · rw [if_neg e, if_neg e]; /-> ⊢ Near 0 0 -/ exact .zero
theorem Near.decode (h : Near N x) (a : N < 18014398509481984) (b : therm_mid N < 144115188075855872) (p : ℕ) :
    |(x + 64) * 2 ^ 50 - therm_mid N| ≤ (therm_err N p : ℝ) - (p / 2 : ℕ) := by
  obtain ⟨c, n, h1, h2, h⟩ := h
  --> c n : ℕ;  h1 : N = 17590038560768 * c + n;  h2 : n ≤ 4294967296 * c
  --> h : |(x + 8 * ↑c) * 268435456 - ↑n| ≤ 5 * ↑c
  have : therm_mid N + 2 ^ 53 * c = 2 ^ 56 + 2 ^ 22 * n ∧ therm_err N p = 20971520 * c + p / 2 := by
    have : (17179869184 + N) / 17592186044416 = c := by rw [therm_mid] at b; /-> b : (17179869184 + N) % 17592186044416 * 4194304 < 144115188075855872 -/ omega
    rw [therm_mid, therm_err]; /-> ⊢ (17179869184 + N) % 17592186044416 * 4194304 + 2 ^ 53 * c = 2 ^ 56 + 2 ^ 22 * n ∧ (17179869184 + N) / 17592186044416 * 20971520 + p / 2 = 20971520 * c + p / 2 -/ omega
  generalize p / 2 = q at *
  --> q : ℕ;  this : therm_mid N + 2 ^ 53 * c = 2 ^ 56 + 2 ^ 22 * n ∧ therm_err N p = 20971520 * c + q
  --> ⊢ |(x + 64) * 2 ^ 50 - ↑(therm_mid N)| ≤ ↑(therm_err N p) - ↑q
  rify at this
  --> this : ↑(therm_mid N) + 2 ^ 53 * ↑c = 2 ^ 56 + 2 ^ 22 * ↑n ∧ ↑(therm_err N p) = 20971520 * ↑c + ↑q
  rw [abs_le] at *; /-> h : -(5 * ↑c) ≤ (x + 8 * ↑c) * 268435456 - ↑n ∧ (x + 8 * ↑c) * 268435456 - ↑n ≤ 5 * ↑c  ⊢ -(↑(therm_err N p) - ↑q) ≤ (x + 64) * 2 ^ 50 - ↑(therm_mid N) ∧ (x + 64) * 2 ^ 50 - ↑(therm_mid N) ≤ ↑(therm_err N p) - ↑q -/ constructor <;> linarith only [h, this]
theorem dominant {E l e : ℕ → ℕ → ℝ} {d : ℕ → ℝ} (hs : ∀ i j, E i j = E j i) (hd : ∀ i < n, ∑ j ∈ range n, e (max i j) (min i j) ≤ d i)
    (h : ∀ i < n, ∀ j ≤ i, |E i j * 2 ^ 50 - ∑ k ∈ range n, l i k * l j k - if i = j then d i else 0| ≤ e i j) (φ) : 0 ≤ bil n E φ φ := by
  let f (i j) := ((if i = j then d i else 0) - e (max i j) (min i j)) * (φ i ^ 2 / 2)
  have a (i) (hi : i ∈ range n) (j) (hj : j ∈ range n) : ∑ k ∈ range n, φ i * l i k * (φ j * l j k) + (f i j + f j i) ≤ φ i * (φ j * E i j) * 2 ^ 50 := by
    wlog c : j ≤ i generalizing i j
    --> this : ∀ i ∈ range n, ∀ j ∈ range n, j ≤ i → ∑ k ∈ range n, φ i * l i k * (φ j * l j k) + (f i j + f j i) ≤ φ i * (φ j * E i j) * 2 ^ 50
    --> c : ¬j ≤ i
    · have := this j hj i hi (by omega)
      --> this : ∑ k ∈ range n, φ j * l j k * (φ i * l i k) + (f j i + f i j) ≤ φ j * (φ i * E j i) * 2 ^ 50
      simp only [mul_comm (φ j * _), hs j] at this; /-> this : ∑ x ∈ range n, φ i * l i x * (φ j * l j x) + (f j i + f i j) ≤ 2 ^ 50 * (φ j * (φ i * E i j)) -/ linarith
    --> c : j ≤ i
    have := abs_le.1 (h i (mem_range.1 hi) j c)
    --> this : (-e i j ≤ E i j * 2 ^ 50 - ∑ k ∈ range n, l i k * l j k - if i = j then d i else 0) ∧ (E i j * 2 ^ 50 - ∑ k ∈ range n, l i k * l j k - if i = j then d i else 0) ≤ e i j
    have a := mul_le_mul_of_nonneg_left this.1 (sq_nonneg (φ i + φ j))
    --> a : (φ i + φ j) ^ 2 * -e i j ≤ (φ i + φ j) ^ 2 * (E i j * 2 ^ 50 - ∑ k ∈ range n, l i k * l j k - if i = j then d i else 0)
    have b := mul_le_mul_of_nonneg_left this.2 (sq_nonneg (φ i - φ j))
    --> b : (φ i - φ j) ^ 2 * (E i j * 2 ^ 50 - ∑ k ∈ range n, l i k * l j k - if i = j then d i else 0) ≤ (φ i - φ j) ^ 2 * e i j
    simp only [f, mul_mul_mul_comm (φ i) (l i _), ← mul_sum, max_eq_left c, max_eq_right c, min_eq_left c, min_eq_right c, @eq_comm _ j]
    --> ⊢ φ i * φ j * ∑ i_1 ∈ range n, l i i_1 * l j i_1 + (((if i = j then d i else 0) - e i j) * (φ i ^ 2 / 2) + ((if i = j then d j else 0) - e i j) * (φ j ^ 2 / 2)) ≤ φ i * (φ j * E i j) * 2 ^ 50
    split_ifs at a b ⊢ <;> subst_vars <;> linarith
  have b : 0 ≤ ∑ i ∈ range n, ∑ j ∈ range n, f i j := sum_nonneg fun i hi => by
    --> i : ℕ;  hi : i ∈ range n  ⊢ 0 ≤ ∑ j ∈ range n, f i j
    simp only [f, ← sum_mul, sum_sub_distrib, sum_ite_eq, if_pos hi]
    --> ⊢ 0 ≤ (d i - ∑ x ∈ range n, e (max i x) (min i x)) * (φ i ^ 2 / 2)
    exact mul_nonneg (sub_nonneg.2 (hd i (mem_range.1 hi))) (by positivity)
  replace a := sum_le_sum fun i hi => sum_le_sum (a i hi)
  --> a : ∑ i ∈ range n, ∑ i_1 ∈ range n, (∑ k ∈ range n, φ i * l i k * (φ i_1 * l i_1 k) + (f i i_1 + f i_1 i)) ≤ ∑ i ∈ range n, ∑ i_1 ∈ range n, φ i * (φ i_1 * E i i_1) * 2 ^ 50
  simp only [sum_add_distrib, ← sum_mul, ← mul_sum _ _ (φ _)] at a
  --> a : ∑ x ∈ range n, ∑ x_1 ∈ range n, ∑ k ∈ range n, φ x * l x k * (φ x_1 * l x_1 k) + (∑ x ∈ range n, ∑ x_1 ∈ range n, f x x_1 + ∑ x ∈ range n, ∑ x_1 ∈ range n, f x_1 x) ≤ (∑ i ∈ range n, φ i * ∑ i_1 ∈ range n, φ i_1 * E i i_1) * 2 ^ 50
  refine nonneg_of_mul_nonneg_left (b := 2 ^ 50) ((add_nonneg ?_ (add_nonneg b (b.trans_eq sum_comm))).trans a) (by positivity)
  --> ⊢ 0 ≤ ∑ x ∈ range n, ∑ x_1 ∈ range n, ∑ k ∈ range n, φ x * l x k * (φ x_1 * l x_1 k)
  rw [sum_comm_cycle]
  --> ⊢ 0 ≤ ∑ z ∈ range n, ∑ x ∈ range n, ∑ y ∈ range n, φ x * l x z * (φ y * l y z)
  exact sum_nonneg fun k _ => (mul_self_nonneg _).trans_eq (sum_mul_sum ..)
theorem cholesky {E : ℕ → ℕ → ℝ} {A L : ℕ → ℕ → ℕ} (hs : ∀ i j, E i j = E j i) (hE : ∀ i < n, ∀ j ≤ i, Near (A i j) (E i j))
    (hL : ∀ i, ∀ j < i, i < n → L i j = (therm_mid (A i j) + 18014398509481984 * j + 134217728 * L j j + L j j / 2 -
      (72057594037927936 + ∑ k ∈ range j, therm_prod (L i k) (L j k) 134217728 134217728)) / L j j)
    (h : ∀ i < n, (∀ j < i + 1, A i j < 18014398509481984 ∧ therm_mid (A i j) < 144115188075855872 ∧ 0 < L i j ∧ L i j ≤ 268435456) ∧
      72057594037927936 + ∑ k ∈ range i, therm_prod (L i k) (L i k) 134217728 134217728 + L i i * L i i +
        ∑ j ∈ range n, therm_err (A (max i j) (min i j)) (L (min i j) (min i j)) ≤ therm_mid (A i i) + 18014398509481984 * i) (φ) : 0 ≤ bil n E φ φ := by
  let l (i k) : ℝ := if k < i then L i k - 134217728 else if k = i then L i i else 0
  have S (i) (hi : i < n) (j) (hj : j ≤ i) : ∑ k ∈ range n, l i k * l j k =
      (∑ k ∈ range j, therm_prod (L i k) (L j k) 134217728 134217728 : ℝ) - 2 ^ 54 * j + l i j * L j j := by
    rw [eventually_constant_sum (N := j + 1) (fun k hk => by simp [l, show ¬k < j by omega, show k ≠ j by omega]) (by omega), sum_range_succ,
      sum_congr rfl fun k hk => (prod_cast (c := 134217728) (d := 134217728) ((h i hi).1 k (by grind)).2.2.2 ((h j (by omega)).1 k (by grind)).2.2.2).1,
      sum_add_distrib, sum_congr rfl fun k hk => show l i k * l j k = _ from congrArg₂ _ (if_pos (by grind)) (if_pos (mem_range.1 hk))]
    --> ⊢ ∑ k ∈ range j, (↑(L i k) - 134217728) * (↑(L j k) - 134217728) + l i j * l j j = ∑ x ∈ range j, (↑(L i x) - ↑134217728) * (↑(L j x) - ↑134217728) + ∑ x ∈ range j, ↑134217728 * ↑134217728 - 2 ^ 54 * ↑j + l i j * ↑(L j j)
    simp [show l j j = L j j by simp [l]]; /-> ⊢ … = ∑ x ∈ range j, (↑(L i x) - 134217728) * (↑(L j x) - 134217728) + ↑j * (134217728 * 134217728) - 2 ^ 54 * ↑j -/ ring
  refine dominant (l := l) (e := fun i j => therm_err (A i j) (L j j)) (d := fun i => therm_mid (A i i) - 2 ^ 56 - ∑ k ∈ range n, l i k * l i k)
    hs (fun i hi => ?_) (fun i hi j hj => ?_) φ
  --> i : ℕ;  hi : i < n
  --> ⊢ ∑ j ∈ range n, ↑(therm_err (A (max i j) (min i j)) (L (min i j) (min i j))) ≤ ↑(therm_mid (A i i)) - 2 ^ 56 - ∑ k ∈ range n, l i k * l i k
  · have := (Nat.cast_le (α := ℝ)).2 (h i hi).2
    --> this : ↑(72057594037927936 + ∑ k ∈ range i, therm_prod (L i k) (L i k) 134217728 134217728 + L i i * L i i + ∑ j ∈ range n, therm_err (A (max i j) (min i j)) (L (min i j) (min i j))) ≤ ↑(therm_mid (A i i) + 18014398509481984 * i)
    push_cast at this
    --> this : 72057594037927936 + ∑ x ∈ range i, ↑(therm_prod (L i x) (L i x) 134217728 134217728) + ↑(L i i) * ↑(L i i) + ∑ x ∈ range n, ↑(therm_err (A (max i x) (min i x)) (L (min i x) (min i x))) ≤ ↑(therm_mid (A i i)) + 18014398509481984 * ↑i
    rw [S i hi i le_rfl, show l i i = L i i by simp [l]]; /-> ⊢ … ≤ ↑(therm_mid (A i i)) - 2 ^ 56 - (∑ k ∈ range i, ↑(therm_prod (L i k) (L i k) 134217728 134217728) - 2 ^ 54 * ↑i + ↑(L i i) * ↑(L i i)) -/ linarith only [this]
  --> i : ℕ;  hi : i < n;  j : ℕ;  hj : j ≤ i
  --> ⊢ |E i j * 2 ^ 50 - ∑ k ∈ range n, l i k * l j k - if i = j then ↑(therm_mid (A i i)) - 2 ^ 56 - ∑ k ∈ range n, l i k * l i k else 0| ≤ ↑(therm_err (A i j) (L j j))
  obtain ⟨a, b, c, -⟩ := (h i hi).1 j (by omega)
  --> a : A i j < 18014398509481984;  b : therm_mid (A i j) < 144115188075855872;  c : 0 < L i j
  replace a := abs_le.1 ((hE i hi j hj).decode a b (L j j))
  --> a : -(↑(therm_err (A i j) (L j j)) - ↑(L j j / 2)) ≤ (E i j + 64) * 2 ^ 50 - ↑(therm_mid (A i j)) ∧ (E i j + 64) * 2 ^ 50 - ↑(therm_mid (A i j)) ≤ ↑(therm_err (A i j) (L j j)) - ↑(L j j / 2)
  rw [abs_le]
  --> ⊢ (-↑(therm_err (A i j) (L j j)) ≤ …) ∧ (E i j * 2 ^ 50 - ∑ k ∈ range n, l i k * l j k - if i = j then ↑(therm_mid (A i i)) - 2 ^ 56 - ∑ k ∈ range n, l i k * l i k else 0) ≤ ↑(therm_err (A i j) (L j j))
  obtain rfl | e := hj.eq_or_lt
  --> hi : j < n;  hj : j ≤ j;  b : therm_mid (A j j) < 144115188075855872;  c : 0 < L j j
  --> a : -(↑(therm_err (A j j) (L j j)) - ↑(L j j / 2)) ≤ (E j j + 64) * 2 ^ 50 - ↑(therm_mid (A j j)) ∧ (E j j + 64) * 2 ^ 50 - ↑(therm_mid (A j j)) ≤ ↑(therm_err (A j j) (L j j)) - ↑(L j j / 2)
  --> ⊢ (-↑(therm_err (A j j) (L j j)) ≤ E j j * 2 ^ 50 - ∑ k ∈ range n, l j k * l j k - if j = j then ↑(therm_mid (A j j)) - 2 ^ 56 - ∑ k ∈ range n, l j k * l j k else 0) ∧ (E j j * 2 ^ 50 - ∑ k ∈ range n, l j k * l j k - if j = j then ↑(therm_mid (A j j)) - 2 ^ 56 - ∑ k ∈ range n, l j k * l j k else 0) ≤ ↑(therm_err (A j j) (L j j))
  · rw [if_pos rfl]; /-> ⊢ -↑(therm_err (A j j) (L j j)) ≤ … - (↑(therm_mid (A j j)) - 2 ^ 56 - ∑ k ∈ range n, l j k * l j k) ∧ … - (↑(therm_mid (A j j)) - 2 ^ 56 - ∑ k ∈ range n, l j k * l j k) ≤ ↑(therm_err (A j j) (L j j)) -/ constructor <;> linarith only [a, (L j j / 2).cast_nonneg (α := ℝ)]
  --> e : j < i
  have D {q x y p : ℕ} (h : q = (x - y) / p) (c : 0 < q) : p * q + y ≤ x ∧ x ≤ p * q + y + 2 * (p / 2) := by
    subst h
    --> h : ∀ i < n, (∀ j < i + 1, A i j < 18014398509481984 ∧ therm_mid (A i j) < 144115188075855872 ∧ 0 < L i j ∧ L i j ≤ 268435456) ∧ 72057594037927936 + ∑ k ∈ range i, therm_prod (L i k) (L i k) 134217728 134217728 + L i i * L i i + ∑ j ∈ range n, therm_err (A (max i j) (min i j)) (L (min i j) (min i j)) ≤ therm_mid (A i i) + 18014398509481984 * i
    --> c : 0 < (x - y) / p  ⊢ p * ((x - y) / p) + y ≤ x ∧ x ≤ p * ((x - y) / p) + y + 2 * (p / 2)
    have := Nat.div_pos_iff.1 c
    --> this : 0 < p ∧ p ≤ x - y
    have := Nat.mod_lt (x - y) this.1
    --> this : (x - y) % p < p
    have := Nat.div_add_mod (x - y) p
    --> this : p * ((x - y) / p) + (x - y) % p = x - y
    omega
  replace D := D (hL i j e hi) c
  --> D : L j j * L i j + (72057594037927936 + ∑ k ∈ range j, therm_prod (L i k) (L j k) 134217728 134217728) ≤ therm_mid (A i j) + 18014398509481984 * j + 134217728 * L j j + L j j / 2 ∧ therm_mid (A i j) + 18014398509481984 * j + 134217728 * L j j + L j j / 2 ≤ L j j * L i j + (72057594037927936 + ∑ k ∈ range j, therm_prod (L i k) (L j k) 134217728 134217728) + 2 * (L j j / 2)
  generalize L j j / 2 = q at a D
  --> q : ℕ;  a : -(↑(therm_err (A i j) (L j j)) - ↑q) ≤ … ∧ … ≤ ↑(therm_err (A i j) (L j j)) - ↑q
  --> D : … ≤ … + q ∧ … + q ≤ … + 2 * q
  rify at D
  --> D : ↑(L j j) * ↑(L i j) + (72057594037927936 + ∑ x ∈ range j, ↑(therm_prod (L i x) (L j x) 134217728 134217728)) ≤ ↑(therm_mid (A i j)) + 18014398509481984 * ↑j + 134217728 * ↑(L j j) + ↑q ∧ ↑(therm_mid (A i j)) + 18014398509481984 * ↑j + 134217728 * ↑(L j j) + ↑q ≤ ↑(L j j) * ↑(L i j) + (72057594037927936 + ∑ x ∈ range j, ↑(therm_prod (L i x) (L j x) 134217728 134217728)) + 2 * ↑q
  rw [if_neg e.ne', S i hi j hj, show l i j = _ from if_pos e]
  --> ⊢ -↑(therm_err (A i j) (L j j)) ≤ E i j * 2 ^ 50 - (∑ k ∈ range j, ↑(therm_prod (L i k) (L j k) 134217728 134217728) - 2 ^ 54 * ↑j + (↑(L i j) - 134217728) * ↑(L j j)) - 0 ∧ E i j * 2 ^ 50 - (∑ k ∈ range j, ↑(therm_prod (L i k) (L j k) 134217728 134217728) - 2 ^ 54 * ↑j + (↑(L i j) - 134217728) * ↑(L j j)) - 0 ≤ ↑(therm_err (A i j) (L j j))
  constructor <;> linarith only [a, D]
theorem sum_two (f : ℕ → ℕ) : ∀ j, ∑ k ∈ range ((j + 1) / 2), (f (j - 1 - 2 * k + 1) + f (j - 1 - 2 * k)) = ∑ k ∈ range j, f (k + 1) + f 0 * (j % 2)
  | 0 | 1 => by simp
  | j + 2 => by
    --> ⊢ ∑ k ∈ range ((j + 2 + 1) / 2), (f (j + 2 - 1 - 2 * k + 1) + f (j + 2 - 1 - 2 * k)) = ∑ k ∈ range (j + 2), f (k + 1) + f 0 * ((j + 2) % 2)
    rw [show (j + 2 + 1) / 2 = (j + 1) / 2 + 1 by omega, sum_range_succ']
    --> ⊢ ∑ k ∈ range ((j + 1) / 2), (f (j + 2 - 1 - 2 * (k + 1) + 1) + f (j + 2 - 1 - 2 * (k + 1))) + (f (j + 2 - 1 - 2 * 0 + 1) + f (j + 2 - 1 - 2 * 0)) = …
    simp only [show ∀ k, j + 2 - 1 - 2 * (k + 1) = j - 1 - 2 * k by omega, sum_two f j]
    --> ⊢ ∑ k ∈ range j, f (k + 1) + f 0 * (j % 2) + … = …
    simp [sum_range_succ]; /-> ⊢ … + (f (j + 1 + 1) + f (j + 1)) = ∑ k ∈ range j, f (k + 1) + f (j + 1) + f (j + 1 + 1) + f 0 * (j % 2) -/ omega
theorem Packed.digits {a} (h : Packed n a) : ∃ f : ℕ → ℕ, f 0 = 134217728 ∧ (∀ k, a k / 4294967296 = f (k + 1)) ∧
    ∀ k < n, a k % 4294967296 = f k ∧ f k ≤ 2 * 134217728 ∧ f (k + 1) ≤ 2 * 134217728 := by
  refine ⟨fun k => if k = 0 then 134217728 else a (k - 1) / 4294967296, rfl, by simp, fun k hk => ?_⟩
  --> k : ℕ;  hk : k < n
  --> ⊢ a k % 4294967296 = (fun k => if k = 0 then 134217728 else a (k - 1) / 4294967296) k ∧ (fun k => if k = 0 then 134217728 else a (k - 1) / 4294967296) k ≤ 2 * 134217728 ∧ (fun k => if k = 0 then 134217728 else a (k - 1) / 4294967296) (k + 1) ≤ 2 * 134217728
  have := (h (k - 1) (by omega)).1
  --> this : a (k - 1) / 4294967296 ≤ 268435456
  have := (h k hk)
  --> this : a k / 4294967296 ≤ 268435456 ∧ a k % 4294967296 = (if k = 0 then 576460752303423488 else a (k - 1)) / 4294967296 % 4294967296
  simp only [if_neg k.add_one_ne_zero, Nat.add_sub_cancel]
  --> ⊢ (a k % 4294967296 = …) ∧ (if k = 0 then 134217728 else a (k - 1) / 4294967296) ≤ 2 * 134217728 ∧ a k / 4294967296 ≤ 2 * 134217728
  split_ifs at this ⊢ <;> omega
theorem Packed.dot {a b} (ha : Packed n a) (hb : Packed n b) {f : ℕ → ℕ → ℕ} (h : ∀ a b, f a b = a / 4294967296 * (b / 4294967296) + a % 4294967296 * (b % 4294967296) +
      72057594037927936 - 134217728 * (a / 4294967296 + b / 4294967296 + (a % 4294967296 + b % 4294967296))) :
    ∑ k ∈ range ((n + 1) / 2), f (a (n - 1 - 2 * k)) (b (n - 1 - 2 * k)) - 18014398509481984 * (n % 2) =
      ∑ k ∈ range n, therm_prod (a k / 4294967296) (b k / 4294967296) 134217728 134217728 := by
  obtain ⟨u, u0, u1, hu⟩ := ha.digits
  --> u : ℕ → ℕ;  u0 : u 0 = 134217728;  u1 : ∀ (k : ℕ), a k / 4294967296 = u (k + 1)
  --> hu : ∀ k < n, a k % 4294967296 = u k ∧ u k ≤ 2 * 134217728 ∧ u (k + 1) ≤ 2 * 134217728
  obtain ⟨v, v0, v1, hv⟩ := hb.digits
  --> v : ℕ → ℕ;  v0 : v 0 = 134217728;  v1 : ∀ (k : ℕ), b k / 4294967296 = v (k + 1)
  --> hv : ∀ k < n, b k % 4294967296 = v k ∧ v k ≤ 2 * 134217728 ∧ v (k + 1) ≤ 2 * 134217728
  refine Nat.sub_eq_of_eq_add (.trans (sum_congr rfl fun k hk => ?_) ((sum_two (fun k => therm_prod (u k) (v k) 134217728 134217728) n).trans ?_))
  --> k : ℕ;  hk : k ∈ range ((n + 1) / 2)
  --> ⊢ … = therm_prod (u (n - 1 - 2 * k + 1)) (v (n - 1 - 2 * k + 1)) 134217728 134217728 + therm_prod (u (n - 1 - 2 * k)) (v (n - 1 - 2 * k)) 134217728 134217728
  · replace hk : n - 1 - 2 * k < n := by rw [mem_range] at hk; /-> hk : k < (n + 1) / 2 -/ omega
    generalize n - 1 - 2 * k = m at hk
    --> m : ℕ;  hk : m < n
    --> ⊢ f (a m) (b m) = therm_prod (u (m + 1)) (v (m + 1)) 134217728 134217728 + therm_prod (u m) (v m) 134217728 134217728
    have A {a b c : ℕ} (ha : a ≤ 2 * c) (hb : b ≤ 2 * c) : therm_prod a b c c + c * (a + b) = a * b + 2 * c * c := by
      rify; rw [(prod_cast ha hb).1]; /-> ⊢ (↑a - ↑c) * (↑b - ↑c) + ↑c * ↑c + ↑c * (↑a + ↑b) = ↑a * ↑b + 2 * ↑c * ↑c -/ ring
    have := A (hu m hk).2.1 (hv m hk).2.1
    --> this : therm_prod (u m) (v m) 134217728 134217728 + 134217728 * (u m + v m) = u m * v m + 2 * 134217728 * 134217728
    have := A (hu m hk).2.2 (hv m hk).2.2
    --> this : therm_prod (u (m + 1)) (v (m + 1)) 134217728 134217728 + 134217728 * (u (m + 1) + v (m + 1)) = u (m + 1) * v (m + 1) + 2 * 134217728 * 134217728
    rw [h, u1, v1, (hu m hk).1, (hv m hk).1]
    --> ⊢ u (m + 1) * v (m + 1) + u m * v m + 72057594037927936 - 134217728 * (u (m + 1) + v (m + 1) + (u m + v m)) = …
    exact Nat.sub_eq_of_eq_add (by linarith)
  --> ⊢ ∑ k ∈ range n, therm_prod (u (k + 1)) (v (k + 1)) 134217728 134217728 + therm_prod (u 0) (v 0) 134217728 134217728 * (n % 2) = … + 18014398509481984 * (n % 2)
  · simp only [u0, v0, u1, v1, show therm_prod 134217728 134217728 134217728 134217728 = 18014398509481984 by rw [therm_prod]]
theorem ok_psd {E : ℕ → ℕ → ℝ} {s q} (h : therm_ok s c q n = 1) (hs : ∀ i j, E i j = E j i) (hE : ∀ i < n, ∀ j ≤ i,
    Near (therm_entry s c (therm_stz s q i) (therm_stz s q j) (therm_stx s q i) (therm_stx s q j)) (E i j)) (φ) : 0 ≤ bil n E φ φ := by
  rw [therm_ok] at h
  replace h := (Ne.ite_eq_left_iff one_ne_zero).1 h
  dsimp only at h
  generalize hP : therm_ok.P _ _ _ _ _ = P at h
  --> P : ℕ → ℕ → ℕ
  have e (i j) := (congrFun₂ hP i j).symm.trans (therm_ok.P.eq_def ..)
  rw [hP] at e
  refine cholesky hs ?_ ?_ h φ
  --> ⊢ ∀ i < n, ∀ j ≤ i, Near (if i < j then 0 else therm_entry s c (therm_stz s q i) (therm_stz s q j) (therm_stx s q i) (therm_stx s q j)) (E i j)
  · intro i hi j hj; beta_reduce; rw [if_neg hj.not_gt]; /-> i : ℕ;  hi : i < n;  j : ℕ;  hj : j ≤ i  ⊢ Near (therm_entry s c (therm_stz s q i) (therm_stz s q j) (therm_stx s q i) (therm_stx s q j)) (E i j) -/ exact hE i hi j hj
  --> ⊢ ∀ (i j : ℕ), j < i → i < n → P i j / 4294967296 = (therm_mid (if i < j then 0 else therm_entry s c (therm_stz s q i) (therm_stz s q j) (therm_stx s q i) (therm_stx s q j)) + 18014398509481984 * j + 134217728 * (P j j / 4294967296) + P j j / 4294967296 / 2 - (72057594037927936 + ∑ k ∈ range j, therm_prod (P i k / 4294967296) (P j k / 4294967296) 134217728 134217728)) / (P j j / 4294967296)
  · intro i j l hi
    --> i j : ℕ;  l : j < i;  hi : i < n
    have K {i} (hi : i < n) (l : j ≤ i) : Packed j (P i) := fun k hk => ⟨((h i hi).1 k (by omega)).2.2.2, by
      --> l✝ : j < i✝;  hi✝ : i✝ < n;  l : j ≤ i;  k : ℕ;  hk : k < j
      --> ⊢ P i k % 4294967296 = (if k = 0 then 576460752303423488 else P i (k - 1)) / 4294967296 % 4294967296
      rw [e i k]; beta_reduce; rw [if_neg (by omega), Nat.mul_add_mod, Nat.mod_mod]⟩
    beta_reduce
    rw [← (K hi l.le).dot (K (l.trans hi) le_rfl) fun _ _ => rfl, e i j]
    beta_reduce; rw [if_neg l.not_gt, if_neg l.not_gt, if_pos l, Nat.mul_add_div (by norm_num), Nat.mod_div_self, add_zero]
end Neel.Therm
end
section -- Ring.Op
namespace Neel.Ring
run_prune
open Matrix Kronecker Finset
variable {R A B X Y X' Y' : Type}
variable [Fintype A] [Fintype B] [Fintype X] [Fintype Y] [Fintype X'] [Fintype Y']
variable {v w : X → ℝ} {a b : ℝ} {T U : Matrix X Y ℝ}
theorem sz_nonneg : 0 ≤ sz v := sum_nonneg fun _ _ => sq_nonneg _
theorem fr_nonneg : 0 ≤ fr T := sum_nonneg fun _ _ => sz_nonneg
@[simp] theorem sz_zero : sz (0 : X → ℝ) = 0 := by simp [sz]
@[simp] theorem sz_neg : sz (-v) = sz v := by simp [sz]
theorem sz_smul : sz (a • v) = a ^ 2 * sz v := by simp [sz, mul_pow, mul_sum]
theorem sz_prod (v : X × Y → ℝ) : sz v = ∑ i, sz fun j => v (i, j) := Fintype.sum_prod_type _
theorem sz_vstack (x : A → Matrix X Y ℝ) (v) : sz (vstack x *ᵥ v) = ∑ s, sz (x s *ᵥ v) := sz_prod _
theorem sz_comp {f : Y → X} (h : f.Injective) : sz (v ∘ f) ≤ sz v :=
  (sum_map univ ⟨f, h⟩ fun i => v i ^ 2).ge.trans (sum_le_univ_sum_of_nonneg fun _ => sq_nonneg _)
theorem sz_eq_dot (v : X → ℝ) : sz v = v ⬝ᵥ v := by simp only [sz, sq, dotProduct]
theorem mulVec_dot (T : Matrix X Y ℝ) (u v) : T *ᵥ u ⬝ᵥ v = u ⬝ᵥ Tᵀ *ᵥ v := by rw [dotProduct_mulVec, vecMul_transpose]
theorem sz_mulVec (T : Matrix X Y ℝ) (v) : sz (T *ᵥ v) = v ⬝ᵥ (Tᵀ * T) *ᵥ v := by rw [sz_eq_dot, mulVec_dot, mulVec_mulVec]
theorem fr_transpose : fr Tᵀ = fr T := sum_comm
theorem fr_eq_trace : fr T = trace (T * Tᵀ) := sum_congr rfl fun _ _ => sz_eq_dot _
theorem dot_sq_le (v w : X → ℝ) : (v ⬝ᵥ w) ^ 2 ≤ sz v * sz w := sum_mul_sq_le_sq_mul_sq ..
theorem le_of_sq_le_mul (b0 : 0 ≤ b) (h : a ^ 2 ≤ b * a) : a ≤ b := by nlinarith
namespace Op
theorem form (h : Op T a) (u v) : 2 * u ⬝ᵥ T *ᵥ v ≤ a * (sz u + sz v) := by
  refine le_of_pow_le_pow_left₀ two_ne_zero (mul_nonneg h.1 (add_nonneg sz_nonneg sz_nonneg)) ?_
  --> ⊢ (2 * u ⬝ᵥ T *ᵥ v) ^ 2 ≤ (a * (sz u + sz v)) ^ 2
  linarith [(dot_sq_le u _).trans (mul_le_mul_of_nonneg_left (h.2 v) sz_nonneg), sq_nonneg (a * (sz u - sz v))]
theorem quad {T : Matrix X X ℝ} (h : Op T a) (v) : v ⬝ᵥ T *ᵥ v ≤ a * sz v := by linarith [h.form v v]
theorem of_form (a0 : 0 ≤ a) (h : ∀ u v, 2 * u ⬝ᵥ T *ᵥ v ≤ a * (sz u + sz v)) : Op T a := by
  refine ⟨a0, fun v => le_of_sq_le_mul (mul_nonneg (sq_nonneg _) sz_nonneg) ?_⟩
  --> v : Y → ℝ  ⊢ sz (T *ᵥ v) ^ 2 ≤ a ^ 2 * sz v * sz (T *ᵥ v)
  have := discrim_le_zero (a := a * sz (T *ᵥ v)) (b := -2 * sz (T *ᵥ v)) (c := a * sz v) fun t => by
    --> t : ℝ  ⊢ 0 ≤ a * sz (T *ᵥ v) * (t * t) + -2 * sz (T *ᵥ v) * t + a * sz v
    have := h (t • T *ᵥ v) v
    --> this : 2 * t • T *ᵥ v ⬝ᵥ T *ᵥ v ≤ a * (sz (t • T *ᵥ v) + sz v)
    rw [smul_dotProduct, sz_smul, ← sz_eq_dot, smul_eq_mul] at this
    --> this : 2 * (t * sz (T *ᵥ v)) ≤ a * (t ^ 2 * sz (T *ᵥ v) + sz v)
    linarith
  --> this : discrim (a * sz (T *ᵥ v)) (-2 * sz (T *ᵥ v)) (a * sz v) ≤ 0
  rw [discrim] at this
  --> this : (-2 * sz (T *ᵥ v)) ^ 2 - 4 * (a * sz (T *ᵥ v)) * (a * sz v) ≤ 0
  linarith
theorem mono (h : Op T a) (k : a ≤ b) : Op T b :=
  ⟨h.1.trans k, fun v => (h.2 v).trans (mul_le_mul_of_nonneg_right (pow_le_pow_left₀ h.1 k 2) sz_nonneg)⟩
theorem congr (h : Op T a) (e : U = T) (k : a = b) : Op U b := e ▸ k ▸ h
theorem zero : Op (0 : Matrix X Y ℝ) 0 := ⟨le_rfl, by simp⟩
theorem one [DecidableEq X] : Op (1 : Matrix X X ℝ) 1 := ⟨zero_le_one, by simp⟩
theorem smul (h : Op T a) (b : ℝ) : Op (b • T) (|b| * a) :=
  ⟨mul_nonneg (abs_nonneg _) h.1, fun v => by grw [smul_mulVec, sz_smul, h.2, mul_pow, sq_abs, mul_assoc]⟩
theorem add (h : Op T a) (k : Op U b) : Op (T + U) (a + b) :=
  of_form (add_nonneg h.1 k.1) fun u v => by rw [add_mulVec, dotProduct_add]; /-> ⊢ 2 * (u ⬝ᵥ T *ᵥ v + u ⬝ᵥ U *ᵥ v) ≤ (a + b) * (sz u + sz v) -/ linarith [h.form u v, k.form u v]
theorem sum {ι : Type} {s : Finset ι} {T : ι → Matrix X Y ℝ} {a : ι → ℝ} (h : ∀ i, Op (T i) (a i)) :
    Op (∑ i ∈ s, T i) (∑ i ∈ s, a i) := sum_hom_rel zero fun i _ _ => (h i).add
theorem mul {U : Matrix Y Y' ℝ} (h : Op T a) (k : Op U b) : Op (T * U) (a * b) :=
  ⟨mul_nonneg h.1 k.1, fun v => by grw [← mulVec_mulVec, h.2, k.2, mul_pow, mul_assoc]⟩
theorem transpose (h : Op T a) : Op Tᵀ a := of_form h.1 fun u v => by grw [← mulVec_dot, dotProduct_comm, h.form, add_comm]
theorem submatrix (h : Op T a) {f : X' → X} {g : Y' → Y} (hf : f.Injective) (hg : g.Injective) : Op (T.submatrix f g) a :=
  have : Op (T.submatrix f id) a := ⟨h.1, fun v => (sz_comp hf).trans (h.2 v)⟩
  transpose (T := Tᵀ.submatrix g f) ⟨h.1, fun v => (sz_comp hg).trans (this.transpose.2 v)⟩
theorem frobenius (h : fr T ≤ a) : Op T √a := by
  refine ⟨Real.sqrt_nonneg _, fun v => ?_⟩
  --> v : Y → ℝ  ⊢ sz (T *ᵥ v) ≤ √a ^ 2 * sz v
  grw [Real.sq_sqrt (fr_nonneg.trans h), ← mul_le_mul_of_nonneg_right h sz_nonneg, fr, sum_mul]
  --> ⊢ sz (T *ᵥ v) ≤ ∑ i, sz (T i) * sz v
  exact sum_le_sum fun _ _ => dot_sq_le ..
theorem of_sq (h : Op (Tᵀ * T) a) : Op T √a := ⟨Real.sqrt_nonneg _, fun v => by grw [sz_mulVec, h.quad, Real.sq_sqrt h.1]⟩
theorem schur {T : Matrix A B (Matrix X Y ℝ)} {k : A → B → ℝ} {p : A → ℝ} {q : B → ℝ} (a0 : 0 ≤ a) (h : ∀ i j, Op (T i j) (k i j * a))
    (hp : ∀ i, 0 < p i ∧ ∑ j, k i j * q j ≤ p i) (hq : ∀ j, 0 < q j ∧ ∑ i, p i * k i j ≤ q j) : Op (comp _ _ _ _ _ T) a := by
  refine of_form a0 fun u v => ?_
  --> u : A × X → ℝ;  v : B × Y → ℝ  ⊢ 2 * u ⬝ᵥ (comp A B X Y ℝ) T *ᵥ v ≤ a * (sz u + sz v)
  have e i j : 2 * u.curry i ⬝ᵥ T i j *ᵥ v.curry j ≤ a * (k i j * q j / p i * sz (u.curry i) + p i * k i j / q j * sz (v.curry j)) := by
    have := (hp i).1
    --> this : 0 < p i
    have := (hq j).1
    --> this : 0 < q j
    have := (h i j).form (q j • u.curry i) (p i • v.curry j)
    --> this : 2 * q j • Function.curry u i ⬝ᵥ T i j *ᵥ p i • Function.curry v j ≤ k i j * a * (sz (q j • Function.curry u i) + sz (p i • Function.curry v j))
    simp only [sz_smul, mulVec_smul, dotProduct_smul, smul_dotProduct, smul_eq_mul] at this
    --> this : 2 * (p i * (q j * Function.curry u i ⬝ᵥ T i j *ᵥ Function.curry v j)) ≤ k i j * a * (q j ^ 2 * sz (Function.curry u i) + p i ^ 2 * sz (Function.curry v j))
    field_simp
    --> ⊢ … * q j * p i ≤ a * k i j * (q j ^ 2 * sz (Function.curry u i) + p i ^ 2 * sz (Function.curry v j))
    linarith
  have : 2 * u ⬝ᵥ comp _ _ _ _ _ T *ᵥ v = ∑ i, ∑ j, 2 * u.curry i ⬝ᵥ T i j *ᵥ v.curry j := by
    simp only [dotProduct, mulVec, Fintype.sum_prod_type, mul_sum]
    --> ⊢ ∑ x, ∑ x_1, ∑ x_2, ∑ i, 2 * (u (x, x_1) * ((comp A B X Y ℝ) T (x, x_1) (x_2, i) * v (x_2, i))) = ∑ x, ∑ x_1, ∑ x_2, ∑ i, 2 * (Function.curry u x x_2 * (T x x_1 x_2 i * Function.curry v x_1 i))
    exact sum_congr rfl fun _ _ => sum_comm
  --> this : 2 * u ⬝ᵥ (comp A B X Y ℝ) T *ᵥ v = ∑ i, ∑ j, 2 * Function.curry u i ⬝ᵥ T i j *ᵥ Function.curry v j
  grw [this, e, sz_prod, sz_prod]
  --> ⊢ ∑ i, ∑ j, a * (k i j * q j / p i * sz (Function.curry u i) + p i * k i j / q j * sz (Function.curry v j)) ≤ a * ((∑ i, sz fun j => u (i, j)) + ∑ i, sz fun j => v (i, j))
  simp only [← mul_sum, sum_add_distrib]
  --> ⊢ a * (∑ x, ∑ x_1, k x x_1 * q x_1 / p x * sz (Function.curry u x) + ∑ x, ∑ x_1, p x * k x x_1 / q x_1 * sz (Function.curry v x_1)) ≤ …
  nth_rw 2 [sum_comm]
  --> ⊢ a * (… + ∑ y, ∑ x, p x * k x y / q y * sz (Function.curry v y)) ≤ …
  simp only [← sum_mul, ← sum_div]
  --> ⊢ a * (∑ x, (∑ i, k x i * q i) / p x * sz (Function.curry u x) + ∑ x, (∑ i, p i * k i x) / q x * sz (Function.curry v x)) ≤ …
  gcongr with i _ j <;> refine mul_le_of_le_one_left sz_nonneg ((div_le_one ?_).2 ?_) <;> simp only [hp, hq]
end Op
theorem op_flat : Op (flat T) a ↔ √(fr T) ≤ a := by
  refine ⟨fun h => Real.sqrt_le_iff.2 ⟨h.1, ?_⟩, (Op.frobenius ?_).mono⟩
  --> h : Op (flat T) a  ⊢ fr T ≤ a ^ 2
  · simpa [fr, sz, flat, mulVec, Fintype.sum_prod_type] using h.2 1
  --> ⊢ fr (flat T) ≤ fr T
  · simp [fr, sz, flat, Fintype.sum_prod_type]
end Neel.Ring
end
section -- Eng.Mat
namespace Neel.Eng
open Matrix Numerics
theorem two_pos (e) : 0 < two e := zpow_pos (by norm_num) _
end Neel.Eng
end
section -- Vm.Thin
namespace Neel.Vm
open Matrix Numerics Eng
noncomputable section
theorem input_zero {q key} {x y : Ix q} (h : vm_pos (eng_in q key) x.1 y.1 = 0) : input q key x y = 0 := by
  unfold input view vm_pos at *
  --> h : (if eng_in q key % 2 = 0 then eng_pos (eng_ms (eng_in q key / 2)) ↑x.fst ↑y.fst else eng_pos (eng_ms (eng_in q key / 2)) ↑y.fst ↑x.fst) = 0
  --> ⊢ (if eng_in q key % 2 = 0 then kept q (eng_in q key / 2) else (kept q (eng_in q key / 2))ᵀ) x y = 0
  split_ifs at h ⊢ <;> simp [kept, leaf, num, h]
variable {q : ℕ} (s t : ℕ) (w : List ℕ) (u : Thin q)
@[simp] theorem mix_nil : mix s u [] = 0 := Finsupp.embDomain_of_notMem_range _ _ _ fun ⟨_, h⟩ => nomatch h
@[simp] theorem mix_cons : mix s u (t :: w) = if t = s then u w else 0 := by
  split_ifs with h
  --> h : t = s  ⊢ (mix s u) (t :: w) = u w
  · exact h ▸ Finsupp.embDomain_apply_self _ u w
  --> h : ¬t = s  ⊢ (mix s u) (t :: w) = 0
  · exact Finsupp.embDomain_of_notMem_range _ _ _ fun ⟨_, k⟩ => h (List.cons.inj k).1.symm
theorem sum_le_mass (F : Finset (List ℕ)) : ∑ w ∈ F, ∑ i, ∑ j, u w i j ^ 2 ≤ mass u := by
  rw [mass, Finsupp.sum_of_support_subset u (Finset.subset_union_right (s₁ := F)) _ (by simp)]
  --> ⊢ ∑ w ∈ F, ∑ i, ∑ j, u w i j ^ 2 ≤ ∑ x ∈ F ∪ u.support, ∑ i, ∑ j, u x i j ^ 2
  exact Finset.sum_le_sum_of_subset_of_nonneg Finset.subset_union_left fun _ _ _ => by positivity
end
end Neel.Vm
end
section -- Vm.Model
namespace Neel.Vm
open Finset Numerics Chance
noncomputable section
variable (r : ℕ → ℕ) (d : Draw)
theorem test {P : Prop} {_ : Decidable P} : (if P then 1 else 0) = 1 ↔ P := by simp
theorem dead {a b : ℕ} {i} : @ite _ (0 / 8589934592 * (0 % 4294967296) = 1) i a b = b := if_neg (by simp)
theorem never {P} {a b : ℕ} {_ : Decidable (0 = 1 ∧ P)} : (if 0 = 1 ∧ P then a else b) = b := if_neg (by simp)
scoped macro "norm_only " "[" l:Lean.Parser.Tactic.simpLemma,* "]" : tactic =>
  `(tactic| simp -implicitDefEqProofs -dsimp only [Nat.reducePow, Nat.reduceAdd, Nat.reduceSub, Nat.reduceMul, Nat.reduceDiv, Nat.reduceMod,
    Nat.one_ne_zero, test, ↓reduceIte, ↓dead, ↓never, $l,*])
section
open Lean Elab
scoped elab "open_lets" : tactic => Tactic.liftMetaTactic1 fun g => do
  let .app P e := (← instantiateMVars (← g.getType)).consumeMData | failure
  let (t, k) := liftLets P e
  return (← (← g.replaceTargetDefEq t).introNP k).2
scoped elab "arith " "[" l:term,* "]" : tactic => Tactic.withMainContext do
  let hs ← l.getElems.mapM fun t : Term => Tactic.elabTerm t none
  let old ← getLCtx
  Tactic.liftMetaFinishingTactic fun g => do
    let some g ← g.falseOrByContra false | return
    g.withContext do Tactic.Omega.omega (hs ++ (← getLocalHyps).filter (!old.containsFVar ·)).toList g
end
theorem fast (a v u z : ℕ) : letI x := v * (z % 4294967296) % 288230376151711744
    letI y := (u * (z % 4294967296) + v * (z / 4294967296)) % 67108864 * 4294967296
    (a + if z % 288230376151711744 = 0 then 0 else x + y) % 288230376151711744 = (a + x + y) % 288230376151711744 := by
  refine congrArg (· % _) (.trans (congrArg _ (ite_eq_right_iff.2 fun h => ?_)) (add_assoc ..).symm)
  --> h : z % 288230376151711744 = 0
  --> ⊢ 0 = v * (z % 4294967296) % 288230376151711744 + (u * (z % 4294967296) + v * (z / 4294967296)) % 67108864 * 4294967296
  rw [show z % 4294967296 = 0 by omega, mul_zero, mul_zero, zero_add, Nat.mul_mod, show z / 4294967296 % 67108864 = 0 by omega, mul_zero]
  --> ⊢ 0 = 0 % 288230376151711744 + 0 % 67108864 * 4294967296
  rfl
theorem mem_eq (j p) : mem d j p =
    if 2 ^ 63 ≤ rd (mem d j) p (p - 1) then 2 ^ 63 else word (rd (mem d j) p) d p (vm_pg (vm_base j + p / 544)) := by
  symm
  --> ⊢ (if 2 ^ 63 ≤ rd (mem d j) p (p - 1) then 2 ^ 63 else …) = mem d j p
  rewrite [mem, vm_job.mem.eq_def]
  open_lets
  --> rdW : ℕ → ℕ → ℕ → ℕ → ℕ → ℕ → ℕ → ℕ → ℕ → ℕ → ℕ → ℕ → ℕ → ℕ → ℕ → ℕ → ℕ → ℕ → ℕ → ℕ → ℕ → ℕ → ℕ → ℕ → ℕ → ℕ → ℕ → ℕ → ℕ → ℕ → ℕ → ℕ → ℕ → ℕ → ℕ → ℕ → ℕ → ℕ
  --> rd : ℕ → ℕ;  even odd : ℕ → ℕ → ℕ;  eight : ℕ → ℕ → ℕ → ℕ;  mixed : ℕ → ℕ → ℕ → ℕ → ℕ
  --> seg entry : ℕ → ℕ → ℕ → ℕ;  word : ℕ → ℕ
  --> ⊢ (if 2 ^ 63 ≤ Vm.rd (vm_job.mem d (vm_base j)) p (p - 1) then 2 ^ 63 else Vm.word (Vm.rd (vm_job.mem d (vm_base j)) p) d p (vm_pg (vm_base j + p / 544))) = word (p % 17)
  let r := Vm.rd (vm_job.mem d (vm_base j)) p
  have a x : rd x = r x := by norm_only [rd, rdW, r, Vm.rd.eq_1]
  have b x g : even x g = Vm.eight r x g 0 ∧ odd x g = Vm.eight r x g 1 := by
    norm_only [even, odd, a, Vm.eight.eq_1, tree.eq_1, tree.eq_2, vm_half.eq_1, and_self]
  have c s c i : seg s c i = Vm.seg r (max s 2) (c % 4294967296) (i % 32) := by
    norm_only [seg, mixed, eight, r, Vm.rd.eq_1, fast, b, Vm.seg.eq_1, raw.eq_1, Vm.mixed.eq_1, chunk.eq_1, chunks.eq_1, chunks.eq_2, tree.eq_1, tree.eq_2,
      vm_times.eq_1, vm_wino.eq_1]
  norm_only [word, entry, a, c, r, Vm.word.eq_1, Vm.entry.eq_1, shot.eq_1, sample.eq_1, Nat.mul_mod_right, Nat.mul_add_mod, tally.eq_1, tree.eq_1, tree.eq_2, vm_wino.eq_1]
theorem sum_place {P : ℕ → Prop} [DecidablePred P] {l : ℕ → ℕ} (hl : ∀ z, l z = if z = 0 then 0 else if P (z - 1) then z else l (z - 1)) (N) {p : ℕ → ℕ}
    (hp : ∀ m, p m = if m = 0 then l N - 1 else l (p (m - 1)) - 1) (F : ℕ → ℝ) :
    ∑ z ∈ range N, (if P z then F z else 0) = ∑ m ∈ range (∑ z ∈ range N, if P z then 1 else 0), F (p m) := by
  induction N generalizing p with
  --> hp : ∀ (m : ℕ), p m = if m = 0 then l 0 - 1 else l (p (m - 1)) - 1
  --> ⊢ (∑ z ∈ range 0, if P z then F z else 0) = ∑ m ∈ range (∑ z ∈ range 0, if P z then 1 else 0), F (p m)
  | zero => rfl
  | succ N ih =>
  --> ih : ∀ {p : ℕ → ℕ}, (∀ (m : ℕ), p m = if m = 0 then l N - 1 else l (p (m - 1)) - 1) → (∑ z ∈ range N, if P z then F z else 0) = ∑ m ∈ range (∑ z ∈ range N, if P z then 1 else 0), F (p m)
  --> hp : ∀ (m : ℕ), p m = if m = 0 then l (N + 1) - 1 else l (p (m - 1)) - 1
  --> ⊢ (∑ z ∈ range (N + 1), if P z then F z else 0) = ∑ m ∈ range (∑ z ∈ range (N + 1), if P z then 1 else 0), F (p m)
  rw [hl, if_neg N.succ_ne_zero, Nat.add_sub_cancel] at hp
  --> hp : ∀ (m : ℕ), p m = if m = 0 then (if P N then N + 1 else l N) - 1 else l (p (m - 1)) - 1
  rw [sum_range_succ, sum_range_succ _ N]
  --> ⊢ ((∑ x ∈ range N, if P x then F x else 0) + if P N then F N else 0) = ∑ m ∈ range ((∑ x ∈ range N, if P x then 1 else 0) + if P N then 1 else 0), F (p m)
  split_ifs at hp ⊢
  --> h✝ : P N;  hp : ∀ (m : ℕ), p m = if m = 0 then N + 1 - 1 else l (p (m - 1)) - 1
  --> ⊢ … + F N = ∑ x ∈ range (… + 1), F (p x)
  · rw [sum_range_succ', ih (p := (p <| · + 1)) fun m => by rw [hp]; cases m <;> simp [hp 0], hp 0]
    --> ⊢ ∑ m ∈ range (∑ z ∈ range N, if P z then 1 else 0), F (p (m + 1)) + F N = ∑ k ∈ range …, F (p (k + 1)) + F (if 0 = 0 then N + 1 - 1 else l (p (0 - 1)) - 1)
    rfl
  --> h✝ : ¬P N;  hp : ∀ (m : ℕ), p m = if m = 0 then l N - 1 else l (p (m - 1)) - 1
  --> ⊢ (∑ x ∈ range N, if P x then F x else 0) + 0 = ∑ x ∈ range ((∑ x ∈ range N, if P x then 1 else 0) + 0), F (p x)
  · rw [add_zero, add_zero, ih hp]
theorem sum_flat (F : ℕ → ℕ → ℝ) (a b) : ∑ n ∈ range a, ∑ I ∈ range b, F n I = ∑ z ∈ range (a * b), F (z / b) (z % b) := by
  simp only [sum_range, ← Fintype.sum_prod_type']
  --> ⊢ ∑ x, F ↑x.1 ↑x.2 = ∑ i, F (↑i / b) (↑i % b)
  exact (finProdFinEquiv.symm.sum_comp _).symm
theorem job_spec (j) : Done d j (vm_job d j) := by
  rewrite [vm_job.eq_def]
  open_lets
  --> base : ℕ;  dot : ℕ → ℕ → ℕ;  pages gram partOk : ℕ → ℕ → ℕ → ℝ;  trace : ℕ → ℝ;  code : ℕ
  --> ⊢ Done d j (if vm_job.mem d base (544 * vm_top (16 * j + 12) - 1) < 9223372036854775808 ∧ ∀ r < vm_r0 vm_nc, vm_rf r / 16 ≠ j ∨ -1 < trace r ∧ trace r ≤ vm_tr r code then code else 0)
  have e x y : dot (x + 15) (y + 15) = Vm.dot (vm_job.mem d (vm_base j)) x y := by norm_only [dot, base, Vm.dot.eq_1, duo.eq_1, tree.eq_1, tree.eq_2]
  have p x y n : pages x y n = ∑ t ∈ range n, (Vm.dot (mem d j) (x + 544 * t) (y + 544 * t) : ℝ) := by
    simp -implicitDefEqProofs -dsimp only [pages, e, mem]
    --> ⊢ (if n = 1 then ↑(Vm.dot (vm_job.mem d (vm_base j)) x y) else if n = 2 then ↑(Vm.dot (vm_job.mem d (vm_base j)) x y) + ↑(Vm.dot (vm_job.mem d (vm_base j)) (x + 544) (y + 544)) else ∑ x_1 ∈ range n, ↑(Vm.dot (vm_job.mem d (vm_base j)) (x + 544 * x_1) (y + 544 * x_1))) = ∑ x_1 ∈ range n, ↑(Vm.dot (vm_job.mem d (vm_base j)) (x + 544 * x_1) (y + 544 * x_1))
    split_ifs with h h <;> simp only [h, sum_range_succ, sum_range_zero, zero_add, mul_zero, add_zero]
  have a f y t i : vm_addr f 0 i + 544 * y + 544 * t = vm_addr f (y + t) i := by unfold vm_addr; /-> ⊢ 544 * (vm_top f + i / 32 * vm_size f + 0) + 17 * (i % 32) + 544 * y + 544 * t = 544 * (vm_top f + i / 32 * vm_size f + (y + t)) + 17 * (i % 32) -/ arith []
  have g b i k : Vm.gram (mem d j) b i k = gram b (vm_addr (vm_ph b) 0 i) (vm_addr (vm_ph b) 0 k) - vm_bias b := by
    norm_only [gram, p, a, Vm.gram.eq_1, vm_bias.eq_1, sub_mul, sum_sub_distrib, sub_left_inj]
    refine (ite_eq_right_iff.2 fun h => ?_).symm
    --> h : vm_nl b = 1
    --> ⊢ (∑ x ∈ range (vm_tiles b), ↑(Vm.dot (mem d j) (vm_addr (vm_ph b) (vm_loc b + x) i) (vm_addr (vm_ph b) (vm_loc b + x) k))) * vm_four (vm_ex b) = ∑ x ∈ range (vm_nl b), ∑ x_1 ∈ range (vm_nl b), (∑ t ∈ range (vm_tiles b), ↑(Vm.dot (mem d j) (vm_addr (vm_ph b) (vm_at b x + t) i) (vm_addr (vm_ph b) (vm_at b x_1 + t) k))) * vm_two (vm_ex b + 28 * x + 12) * vm_two (vm_ex b + 28 * x_1 + 12)
    norm_only [h, sum_range_one, vm_at.eq_1, vm_four.eq_1, zero_mul, add_zero, mul_assoc]
  have h b f i k : (if vm_ph b = f then Vm.gram (mem d j) b i k else 0) = if vm_ph b = f then gram b (vm_addr f 0 i) (vm_addr f 0 k) - vm_bias b else 0 :=
    ite_congr rfl (fun h => by rw [g, h]) fun _ => rfl
  have s v f N := sum_place (P := fun z => vm_ph (vm_out v z) = f) (vm_job.last.eq_1 v f) N (vm_job.place.eq_1 v f N)
  --> s : ∀ (v f N : ℕ) (F : ℕ → ℝ), (∑ z ∈ range N, if vm_ph (vm_out v z) = f then F z else 0) = ∑ m ∈ range (∑ z ∈ range N, if vm_ph (vm_out v z) = f then 1 else 0), F (vm_job.place v f N m)
  have t x v f t (h1 : -1 < partOk x v f) (h2 : partOk x v f ≤ t) : PartOk (mem d j) x v f t := by
    revert h1 h2
    --> ⊢ -1 < partOk x v f → partOk x v f ≤ t → PartOk (mem d j) x v f t
    norm_only [base, partOk, PartOk, h, sum_flat _ _ eng_G, ← vm_out.eq_1, s, sum_sub_distrib]
    exact fun a b => have c := (ite_ne_right_iff.1 a.ne').1; ⟨(if_pos c).ge.trans b, c⟩
  intro n
  --> n : (if vm_job.mem d base (544 * vm_top (16 * j + 12) - 1) < 9223372036854775808 ∧ ∀ r < vm_r0 vm_nc, vm_rf r / 16 ≠ j ∨ -1 < trace r ∧ trace r ≤ vm_tr r code then code else 0) ≠ 0
  --> ⊢ mem d j (544 * vm_top (16 * j + 12) - 1) < 2 ^ 63 ∧ ∀ x < vm_r0 vm_nc, vm_rf x / 16 ≠ j ∨ PartOk (mem d j) x (vm_nv + vm_rc x) (vm_rf x) (vm_tr x …)
  replace n := (ite_ne_right_iff.1 n).1
  --> n : vm_job.mem d base (544 * vm_top (16 * j + 12) - 1) < 9223372036854775808 ∧ ∀ r < vm_r0 vm_nc, vm_rf r / 16 ≠ j ∨ -1 < trace r ∧ trace r ≤ vm_tr r code
  rewrite [if_pos n, mem]
  --> ⊢ vm_job.mem d (vm_base j) (544 * vm_top (16 * j + 12) - 1) < 2 ^ 63 ∧ ∀ x < vm_r0 vm_nc, vm_rf x / 16 ≠ j ∨ PartOk (vm_job.mem d (vm_base j)) x (vm_nv + vm_rc x) (vm_rf x) (vm_tr x code)
  refine ⟨n.1, fun x l => not_or_of_imp fun k => ?_⟩
  --> x : ℕ;  l : x < vm_r0 vm_nc;  k : vm_rf x / 16 = j
  --> ⊢ PartOk (vm_job.mem d (vm_base j)) x (vm_nv + vm_rc x) (vm_rf x) (vm_tr x code)
  have := (n.2 x l).neg_resolve_left k
  --> this : -1 < trace x ∧ trace x ≤ vm_tr x code
  rewrite [show trace x = _ from if_pos k] at this
  --> this : -1 < partOk x (vm_nv + vm_rc x) (vm_rf x) ∧ partOk x (vm_nv + vm_rc x) (vm_rf x) ≤ vm_tr x code
  exact t _ _ _ _ this.1 this.2
attribute [irreducible] tree chunks chunk eight mixed raw seg sample shot entry word rd mem duo dot gram
end
end Neel.Vm
end
section -- Vm.Kernel
namespace Neel.Vm
run_prune
open Finset Numerics
noncomputable section
variable {M f : ℕ → ℕ} {p a b c m n r v x y z u i : ℕ}
section
variable {R : Type} [AddCommMonoid R] {F F' : ℕ → R}
theorem sum_eq (h : ∀ k < n, F k = F' k) : ∑ k ∈ range n, F k = ∑ k ∈ range n, F' k := sum_congr rfl fun k l => h k (mem_range.1 l)
theorem sum_nil (h : ∀ k < n, F k = 0) : ∑ k ∈ range n, F k = 0 := sum_eq_zero fun k l => h k (mem_range.1 l)
theorem sum_grid (F : ℕ → R) (m n) : ∑ k ∈ range (m * n), F k = ∑ t ∈ range n, ∑ k ∈ range m, F (m * t + k) := by
  induction n <;> simp [Nat.mul_succ, sum_range_add, *]
theorem sum_pairs (F : ℕ → R) : ∑ k ∈ range 32, F k = ∑ t ∈ range 16, (F (2 * t) + F (2 * t + 1)) :=
  (sum_grid F 2 16).trans (sum_eq fun _ _ => by simp [sum_range_succ])
theorem sum_tiles (m n) (G : ℕ → ℕ → R) (h : c ≤ m * n) (e : ∀ t < n, ∀ k < m, G t k = if m * t + k < c then F (m * t + k) else 0) :
    ∑ k ∈ range c, F k = ∑ t ∈ range n, ∑ k ∈ range m, G t k := by
  rw [sum_eq fun t l => sum_eq (e t l), ← sum_grid fun k => if k < c then F k else 0, ← sum_filter]
  --> ⊢ ∑ k ∈ range c, F k = ∑ a ∈ range (m * n) with a < c, F a
  congr; ext; simp; /-> ⊢ a✝ < c → a✝ < m * n -/ omega
theorem sum_window (a n) (l : n ≤ c - a) (h : ∀ t < c, ¬(a ≤ t ∧ t < a + n) → F t = 0) : ∑ t ∈ range c, F t = ∑ t ∈ range n, F (a + t) := by
  rw [← sum_subset (s₁ := Ico a (a + n)) (fun t => by simp; omega) (by simpa using h), sum_Ico_eq_sum_range, Nat.add_sub_cancel_left]
end
theorem abs_sum_le {F : ℕ → ℤ} {A} (h : ∀ k < n, |F k| ≤ A) : |∑ k ∈ range n, F k| ≤ n * A :=
  (abs_sum_le_sum_abs _ _).trans ((sum_le_sum fun k l => h k (mem_range.1 l)).trans (by simp))
theorem abs_mul_le {x y A B : ℤ} (h : |x| ≤ A) (k : |y| ≤ B) : |x * y| ≤ A * B :=
  (abs_mul _ _).trans_le (mul_le_mul h k (abs_nonneg _) ((abs_nonneg _).trans h))
theorem tree_eq (f d o) : tree f d o = ∑ k ∈ range (2 ^ d), f (o + k) := by
  induction d generalizing o with
  --> ⊢ tree f 0 o = ∑ k ∈ range (2 ^ 0), f (o + k)
  | zero => simp [tree]
  --> ih : ∀ (o : ℕ), tree f d o = ∑ k ∈ range (2 ^ d), f (o + k)
  --> ⊢ tree f (d + 1) o = ∑ k ∈ range (2 ^ (d + 1)), f (o + k)
  | succ d ih => simp only [tree, ih, Nat.two_pow_succ d, sum_range_add, add_assoc]; /-> ⊢ ∑ x ∈ range (2 ^ d), f (o + (2 ^ d + x)) + ∑ k ∈ range (2 ^ d), f (o + k) = ∑ k ∈ range (2 ^ d), f (o + k) + ∑ x ∈ range (2 ^ d), f (o + (2 ^ d + x)) -/ exact add_comm ..
theorem tree_rev (d n) (g : ℕ → ℕ) (e : 2 ^ d = n) (h : ∀ k < n, f (n - 1 - k) = g k) : tree f d 0 = ∑ k ∈ range n, g k := by
  simp only [tree_eq, e, zero_add, ← sum_eq h, sum_range_reflect]
theorem chunks_eq (h : 0 < n) (l : n ≤ 8) : chunks f n 7 = 2 ^ 62 + ∑ c ∈ range n, (f c - 2 ^ 59 : ℤ) := by
  suffices ∀ k c, k + c = 7 → c < n → chunks f n k + ∑ c ∈ range c, (f c - 2 ^ 59 : ℤ) = (k + 1) * 2 ^ 59 + ∑ c ∈ range n, (f c - 2 ^ 59 : ℤ) by
    --> this : ∀ (k c : ℕ), k + c = 7 → c < n → ↑(chunks f n k) + ∑ c ∈ range c, (↑(f c) - 2 ^ 59) = (↑k + 1) * 2 ^ 59 + ∑ c ∈ range n, (↑(f c) - 2 ^ 59)
    arith [this 7 0 rfl h, sum_range_zero fun c => (f c - 2 ^ 59 : ℤ)]
  intro k
  --> k : ℕ
  --> ⊢ ∀ (c : ℕ), k + c = 7 → c < n → ↑(chunks f n k) + ∑ c ∈ range c, (↑(f c) - 2 ^ 59) = (↑k + 1) * 2 ^ 59 + ∑ c ∈ range n, (↑(f c) - 2 ^ 59)
  induction k <;> intro c e k <;> have := sum_range_succ (fun c => (f c - 2 ^ 59 : ℤ)) c <;> rw [chunks]
  --> c : ℕ;  e : 0 + c = 7;  k : c < n
  --> this : ∑ x ∈ range (c + 1), (↑(f x) - 2 ^ 59) = ∑ x ∈ range c, (↑(f x) - 2 ^ 59) + (↑(f c) - 2 ^ 59)
  --> ⊢ ↑(f 7) + ∑ c ∈ range c, (↑(f c) - 2 ^ 59) = (↑0 + 1) * 2 ^ 59 + ∑ c ∈ range n, (↑(f c) - 2 ^ 59)
  case zero => rw [show n = c + 1 by omega, show 7 = c by omega]; /-> ⊢ ↑(f c) + ∑ c ∈ range c, (↑(f c) - 2 ^ 59) = (↑0 + 1) * 2 ^ 59 + ∑ c ∈ range (c + 1), (↑(f c) - 2 ^ 59) -/ omega
  --> a✝ : ∀ (c : ℕ), n✝ + c = 7 → c < n → ↑(chunks f n n✝) + ∑ c ∈ range c, (↑(f c) - 2 ^ 59) = (↑n✝ + 1) * 2 ^ 59 + ∑ c ∈ range n, (↑(f c) - 2 ^ 59)
  --> c : ℕ;  e : n✝ + 1 + c = 7;  k : c < n
  --> this : ∑ x ∈ range (c + 1), (↑(f x) - 2 ^ 59) = ∑ x ∈ range c, (↑(f x) - 2 ^ 59) + (↑(f c) - 2 ^ 59)
  --> ⊢ ↑((if n = 7 - n✝ then (n✝ + 1) * 2 ^ 59 else chunks f n n✝) + f (6 - n✝)) + ∑ c ∈ range c, (↑(f c) - 2 ^ 59) = (↑(n✝ + 1) + 1) * 2 ^ 59 + ∑ c ∈ range n, (↑(f c) - 2 ^ 59)
  case succ ih =>
    --> ih : ∀ (c : ℕ), n✝ + c = 7 → c < n → ↑(chunks f n n✝) + ∑ c ∈ range c, (↑(f c) - 2 ^ 59) = (↑n✝ + 1) * 2 ^ 59 + ∑ c ∈ range n, (↑(f c) - 2 ^ 59)
    rw [show 6 - _ = c by omega]
    --> ⊢ ↑(… + f c) + ∑ c ∈ range c, (↑(f c) - 2 ^ 59) = …
    split
    --> h✝ : n = 7 - n✝  ⊢ ↑((n✝ + 1) * 2 ^ 59 + f c) + ∑ c ∈ range c, (↑(f c) - 2 ^ 59) = …
    exacts [by rw [show n = c + 1 by omega]; omega, by arith [this, ih (c + 1) (by omega) (by omega)]]
theorem tally_eq (f) (h : n ≤ 65536) : tally f n % 2 ^ 58 = (∑ s ∈ range n, f s) % 2 ^ 58 := by
  rewrite [tally]
  --> ⊢ (if n ≤ 60 then ∑ s ∈ range n, f (s % 2 ^ 32) else (∑ u ∈ range (n / 64 + 1), (∑ s ∈ range (min (n - 64 * u) 64), f (64 * u + s)) % 2 ^ 58) % 2 ^ 58) % 2 ^ 58 = (∑ s ∈ range n, f s) % 2 ^ 58
  split
  --> h✝ : n ≤ 60  ⊢ (∑ s ∈ range n, f (s % 2 ^ 32)) % 2 ^ 58 = (∑ s ∈ range n, f s) % 2 ^ 58
  · exact congrArg (· % _) (sum_eq fun s l => congrArg f (by omega))
  --> h✝ : ¬n ≤ 60  ⊢ … % 2 ^ 58 = (∑ s ∈ range n, f s) % 2 ^ 58
  rewrite [Nat.mod_mod, ← sum_nat_mod, sum_tiles (c := n) 64 (n / 64 + 1) _ (by omega) fun _ _ _ _ => rfl]
  --> ⊢ (∑ i ∈ range (n / 64 + 1), ∑ s ∈ range (min (n - 64 * i) 64), f (64 * i + s)) % 2 ^ 58 = (∑ t ∈ range (n / 64 + 1), ∑ k ∈ range 64, if 64 * t + k < n then f (64 * t + k) else 0) % 2 ^ 58
  exact congrArg (· % _) (sum_eq fun u _ => .trans (congrArg (Finset.sum · _) (by ext; simp; omega)) (sum_filter ..))
theorem rd_lt (h : x < p) : rd M p x = M x := by rw [rd, if_pos h]
theorem rd_of (y) (h : x = y ∧ y < p) : rd M p x = M y := by rw [h.1, rd_lt h.2]
theorem rd_top (h : p < 2 ^ 32) : rd M p (2 ^ 64 - 1) = p := by rw [rd, if_neg (by omega)]
theorem half_congr (h : a % 2 = b % 2) : vm_half x a = vm_half x b := by rw [vm_half, vm_half, h]
theorem sd_even : sd M a (2 * i) = (M (a + i) % 2 ^ 32 : ℕ) - 2 ^ 29 := by simp [sd, vm_half]
theorem sd_odd : sd M a (2 * i + 1) = (M (a + i) / 2 ^ 33 : ℕ) - 2 ^ 29 := by simp [sd, vm_half, Nat.mul_add_div]
theorem Col.le (h : Col M a) (l : i < 32) : |sd M a i| ≤ 2 ^ 29 := by
  have := h (i / 2) (by omega)
  --> this : M (a + i / 2) % 2 ^ 33 < 2 ^ 30 ∧ M (a + i / 2) < 2 ^ 63
  rw [sd, vm_half, abs_le]; /-> ⊢ -2 ^ 29 ≤ ↑(if i % 2 = 0 then M (a + i / 2) % 4294967296 else M (a + i / 2) / 8589934592) - 2 ^ 29 ∧ ↑(if i % 2 = 0 then M (a + i / 2) % 4294967296 else M (a + i / 2) / 8589934592) - 2 ^ 29 ≤ 2 ^ 29 -/ split <;> omega
theorem high_le (e : vm_round z = y) : vm_high y ≤ 2 ^ 26 ∧ 2 ^ 26 * vm_high y ≤ y + 2 ^ 25 ∧ y ≤ 2 ^ 26 * vm_high y + 2 ^ 25 := by
  have : y < 2 ^ 52 := by arith [e, vm_round.eq_1 z]
  arith [this, vm_high.eq_def y]
theorem get_le (w j) : vm_get w j ≤ 2 ^ 26 := by
  rw [vm_get, vm_digit]
  --> ⊢ (if j < w / 4096 % 512 then if w % 2 = 0 then vm_high (vm_round (vm_num (w / 2097152) (w / 16 % 256) j)) else vm_round (vm_num (w / 2097152) (w / 16 % 256) j) + 33554432 - 67108864 * vm_high (vm_round (vm_num (w / 2097152) (w / 16 % 256) j)) else 33554432) ≤ 2 ^ 26
  generalize e : vm_round _ = y
  --> y : ℕ;  e : vm_round (vm_num (w / 2097152) (w / 16 % 256) j) = y
  --> ⊢ (if j < w / 4096 % 512 then if w % 2 = 0 then vm_high y else y + 33554432 - 67108864 * vm_high y else 33554432) ≤ 2 ^ 26
  split_ifs <;> arith [high_le e]
theorem ad_le (y i) : |ad y i| ≤ 2 ^ 25 := by
  rw [ad, abs_le]; /-> ⊢ -2 ^ 25 ≤ ↑(vm_get (vm_chunk y) (32 * (vm_chunk y / 2 % 8) + i)) - 2 ^ 25 ∧ ↑(vm_get (vm_chunk y) (32 * (vm_chunk y / 2 % 8) + i)) - 2 ^ 25 ≤ 2 ^ 25 -/ arith [get_le (vm_chunk y) (32 * (vm_chunk y / 2 % 8) + i)]
theorem wino_eq (a b) (h : a < 2 ^ 32 ∧ x = a + 2 ^ 33 * b) : vm_wino x = b * a :=
  (vm_wino.eq_1 x).trans (congrArg₂ _ (by omega) (by omega))
theorem wino_word (h : Col M z) (y) (l : i < 16) : vm_wino (vm_A (16 * y + i) + 4611686018964258816) ≤ 2 ^ 59 ∧
    ad y (2 * i) * sd M z (2 * i) + ad y (2 * i + 1) * sd M z (2 * i + 1) = vm_wino (vm_A (16 * y + i) + M (z + i)) + 289 * 2 ^ 50
      - vm_wino (vm_A (16 * y + i) + 4611686018964258816) - vm_wino (M (z + i) + (2 ^ 25 + 2 ^ 58)) := by
  obtain ⟨a, b, ha, hb, ea, eb, e⟩ : ∃ a b : ℕ, a ≤ 2 ^ 26 ∧ b ≤ 2 ^ 26 ∧ ad y (2 * i) = a - 2 ^ 25 ∧ ad y (2 * i + 1) = b - 2 ^ 25 ∧
      vm_A (16 * y + i) = b + 8589934592 * a := ⟨_, _, get_le _ _, get_le _ _, rfl, rfl, by
    --> ⊢ vm_A (16 * y + i) = vm_get (vm_chunk y) (32 * (vm_chunk y / 2 % 8) + (2 * i + 1)) + 8589934592 * vm_get (vm_chunk y) (32 * (vm_chunk y / 2 % 8) + 2 * i)
    simp only [vm_A, show (16 * y + i) / 16 = y by omega, show (16 * y + i) % 16 = i by omega, add_assoc]⟩
  rw [ea, eb, sd_even, sd_odd]
  --> ⊢ … ∧ (↑a - 2 ^ 25) * (↑(M (z + i) % 2 ^ 32) - 2 ^ 29) + (↑b - 2 ^ 25) * (↑(M (z + i) / 2 ^ 33) - 2 ^ 29) = …
  generalize hu : _ % 2 ^ 32 = u, hv : _ / 2 ^ 33 = v
  --> u v : ℕ;  hu : M (z + i) % 2 ^ 32 = u;  hv : M (z + i) / 2 ^ 33 = v
  --> ⊢ … ∧ (↑a - 2 ^ 25) * (↑u - 2 ^ 29) + (↑b - 2 ^ 25) * (↑v - 2 ^ 29) = …
  replace h : u < 2 ^ 30 ∧ M (z + i) = u + 2 ^ 33 * v := by arith [h i l, hu, hv]
  clear ea eb hu hv
  rw [wino_eq (b + 2 ^ 29) (a + 2 ^ 29) (by omega), wino_eq (b + u) (a + v) (by omega), wino_eq (u + 2 ^ 25) (v + 2 ^ 25) (by omega)]
  --> ⊢ (a + 2 ^ 29) * (b + 2 ^ 29) ≤ 2 ^ 59 ∧ … = ↑((a + v) * (b + u)) + 289 * 2 ^ 50 - ↑((a + 2 ^ 29) * (b + 2 ^ 29)) - ↑((v + 2 ^ 25) * (u + 2 ^ 25))
  exact ⟨by grw [ha, hb]; norm_num, by push_cast; /-> ⊢ (↑a - 33554432) * (↑u - 536870912) + (↑b - 33554432) * (↑v - 536870912) = (↑a + ↑v) * (↑b + ↑u) + 325385073077518336 - (↑a + 536870912) * (↑b + 536870912) - (↑v + 33554432) * (↑u + 33554432) -/ ring⟩
theorem chunk_spec (y) (h : Col M z) (k : Corr M z) (e : a = 16 * b + 15 ∧ b = y + c ∧ x = z + 16 + 544 * c ∧ x < p) :
    chunk (rd M p) a b x c - 2 ^ 59 = ∑ i ∈ range 32, ad y i * sd M z i := by
  have le := abs_le.1 (abs_sum_le fun i l => abs_mul_le (ad_le y i) (h.le l))
  --> le : -(↑32 * (2 ^ 25 * 2 ^ 29)) ≤ ∑ k ∈ range 32, ad y k * sd M z k ∧ ∑ k ∈ range 32, ad y k * sd M z k ≤ ↑32 * (2 ^ 25 * 2 ^ 29)
  have l := sum_le_sum fun i l => (wino_word h y (mem_range.1 l)).1
  --> l : ∑ i ∈ range 16, vm_wino (vm_A (16 * y + i) + 4611686018964258816) ≤ ∑ i ∈ range 16, 2 ^ 59
  have s := (sum_pairs fun i => ad y i * sd M z i).trans (sum_eq fun i l => (wino_word h y l).2)
  --> s : ∑ k ∈ range 32, ad y k * sd M z k = ∑ k ∈ range 16, (↑(vm_wino (vm_A (16 * y + k) + M (z + k))) + 289 * 2 ^ 50 - ↑(vm_wino (vm_A (16 * y + k) + 4611686018964258816)) - ↑(vm_wino (M (z + k) + (2 ^ 25 + 2 ^ 58))))
  simp only [sum_sub_distrib, sum_add_distrib, sum_const, card_range, nsmul_eq_mul, ← Nat.cast_sum, Nat.cast_ofNat] at l s
  --> l : ∑ i ∈ range 16, vm_wino (vm_A (16 * y + i) + 4611686018964258816) ≤ 16 * 2 ^ 59
  --> s : ∑ k ∈ range 32, ad y k * sd M z k = ↑(∑ x ∈ range 16, vm_wino (vm_A (16 * y + x) + M (z + x))) + 16 * (289 * 2 ^ 50) - ↑(∑ x ∈ range 16, vm_wino (vm_A (16 * y + x) + 4611686018964258816)) - ↑(∑ x ∈ range 16, vm_wino (M (z + x) + (2 ^ 25 + 2 ^ 58)))
  rewrite [chunk, rd_of (z + 16) (by arith [e]), show b - c = y by arith [e], tree_rev 4 16 (fun i => vm_wino (vm_A (16 * y + i) + M (z + i))) rfl]
  --> ⊢ ↑((∑ k ∈ range 16, vm_wino (vm_A (16 * y + k) + M (z + k)) + (vm_B y + M (z + 16))) % 2 ^ 61) - 2 ^ 59 = ∑ i ∈ range 32, ad y i * sd M z i
  · unfold Corr at k
    --> k : (M (z + 16) + ∑ w ∈ range 16, vm_wino (M (z + w) + (2 ^ 25 + 2 ^ 58))) % 2 ^ 61 = 0
    arith [le, l, s, k, vm_B.eq_def y]
  --> ⊢ ∀ k < 16, vm_wino (vm_A (a - (16 * c + (16 - 1 - k))) + rd M p (x - (544 * c + (16 - 1 - k) + 1))) = vm_wino (vm_A (16 * y + k) + M (z + k))
  · intro i l
    --> i : ℕ;  l : i < 16
    --> ⊢ vm_wino (vm_A (a - (16 * c + (16 - 1 - i))) + rd M p (x - (544 * c + (16 - 1 - i) + 1))) = vm_wino (vm_A (16 * y + i) + M (z + i))
    rw [rd_of (z + i) (by arith [e, l]), show a - _ = 16 * y + i by arith [e, l]]
theorem eight_spec (h : ∀ k < 8, |sd M (z + 17 * k) i * sd M y (8 * u + k)| ≤ 2 ^ 29 * 2048)
    (e : x = z + i / 2 + 119 ∧ a = y + 4 * u + 3 ∧ x < p ∧ a < p ∧ p < 2 ^ 32) :
    eight (rd M p) x a (i % 2) = 2 ^ 43 + ∑ k ∈ range 8, sd M (z + 17 * k) i * sd M y (8 * u + k) := by
  let A k := vm_half (M (z + 17 * k + i / 2)) i
  let B k := vm_half (M (y + (8 * u + k) / 2)) (8 * u + k)
  have t (op : ℕ → ℕ → ℕ) : tree (fun k => op (vm_half (rd M p (max x 119 - 17 * k)) (i % 2)) (vm_half (rd M p (max a 3 - k / 2)) (k + 1))) 3 0 = _ :=
    tree_rev 3 8 (fun k => op (A k) (B k)) rfl fun k l => by
      --> op : ℕ → ℕ → ℕ;  k : ℕ;  l : k < 8
      --> ⊢ op (vm_half (rd M p (max x 119 - 17 * (8 - 1 - k))) (i % 2)) (vm_half (rd M p (max a 3 - (8 - 1 - k) / 2)) (8 - 1 - k + 1)) = op (A k) (B k)
      apply congrArg₂ <;> exact (congrArg (vm_half · _) (rd_of _ (by omega))).trans (half_congr (by omega))
  --> t : ∀ (op : ℕ → ℕ → ℕ), tree (fun k => op (vm_half (rd M p (max x 119 - 17 * k)) (i % 2)) (vm_half (rd M p (max a 3 - k / 2)) (k + 1))) 3 0 = ∑ k ∈ range 8, op (A k) (B k)
  have s k (_ : k < 8) : sd M (z + 17 * k) i * sd M y (8 * u + k) = (A k * B k : ℕ) + 2 ^ 58 - 2 ^ 29 * (A k + B k : ℕ) := by
    push_cast [sd, A, B]; /-> ⊢ (↑(vm_half (M (z + 17 * k + i / 2)) i) - 536870912) * (↑(vm_half (M (y + (8 * u + k) / 2)) (8 * u + k)) - 536870912) = ↑(vm_half (M (z + 17 * k + i / 2)) i) * ↑(vm_half (M (y + (8 * u + k) / 2)) (8 * u + k)) + 288230376151711744 - 536870912 * (↑(vm_half (M (z + 17 * k + i / 2)) i) + ↑(vm_half (M (y + (8 * u + k) / 2)) (8 * u + k))) -/ ring
  replace s := sum_eq s
  --> s : ∑ k ∈ range 8, … = ∑ k ∈ range 8, (↑(A k * B k) + 2 ^ 58 - 2 ^ 29 * ↑(A k + B k))
  rw [sum_sub_distrib, sum_add_distrib, ← mul_sum, ← Nat.cast_sum, ← Nat.cast_sum, sum_const, card_range, nsmul_eq_mul] at s
  --> s : … = ↑(∑ x ∈ range 8, A x * B x) + ↑8 * 2 ^ 58 - 2 ^ 29 * ↑(∑ x ∈ range 8, (A x + B x))
  simp -implicitDefEqProofs -dsimp only [eight.eq_1, t (· * ·), t (· + ·), rd_top e.2.2.2.2]
  --> ⊢ ↑(if max x 119 < p ∧ max a 3 < p then ∑ k ∈ range 8, A k * B k + (2 ^ 61 + 2 ^ 43) - 2 ^ 29 * ∑ k ∈ range 8, (A k + B k) else 0) = …
  rewrite [if_pos (by omega)]
  --> ⊢ ↑(… - 2 ^ 29 * ∑ k ∈ range 8, (A k + B k)) = …
  arith [s, abs_le.1 (abs_sum_le h)]
theorem dot_spec (h : Col M x) (k : Col M y) : dot M x y = 2 ^ 63 + ∑ i ∈ range 32, sd M x i * sd M y i := by
  rw [dot, tree_rev 4 16 (fun i => duo (M (x + i)) (M (y + i))) rfl fun i l => by congr 2 <;> omega, sum_pairs, Nat.cast_sum,
    show (2 ^ 63 : ℤ) = ∑ _ ∈ range 16, 2 ^ 59 by simp, ← sum_add_distrib]
  --> ⊢ ∑ x_1 ∈ range 16, ↑(duo (M (x + x_1)) (M (y + x_1))) = ∑ x_1 ∈ range 16, (2 ^ 59 + (sd M x (2 * x_1) * sd M y (2 * x_1) + sd M x (2 * x_1 + 1) * sd M y (2 * x_1 + 1)))
  refine sum_eq fun i l => ?_
  --> i : ℕ;  l : i < 16
  --> ⊢ ↑(duo (M (x + i)) (M (y + i))) = 2 ^ 59 + (sd M x (2 * i) * sd M y (2 * i) + sd M x (2 * i + 1) * sd M y (2 * i + 1))
  have le i (l : i < 32) := (abs_le.1 (abs_mul_le (h.le l) (k.le l))).1
  --> le : ∀ i < 32, -(2 ^ 29 * 2 ^ 29) ≤ sd M x i * sd M y i
  have := add_le_add (le (2 * i) (by omega)) (le (2 * i + 1) (by omega))
  --> this : -(2 ^ 29 * 2 ^ 29) + -(2 ^ 29 * 2 ^ 29) ≤ sd M x (2 * i) * sd M y (2 * i) + sd M x (2 * i + 1) * sd M y (2 * i + 1)
  revert this
  --> ⊢ -(2 ^ 29 * 2 ^ 29) + -(2 ^ 29 * 2 ^ 29) ≤ sd M x (2 * i) * sd M y (2 * i) + … → ↑(duo (M (x + i)) (M (y + i))) = 2 ^ 59 + (sd M x (2 * i) * sd M y (2 * i) + sd M x (2 * i + 1) * sd M y (2 * i + 1))
  rewrite [duo, sd_even, sd_even, sd_odd, sd_odd]
  generalize M _ % _ = a, M (y + i) % _ = b, M _ / _ = c, M (y + i) / _ = e
  --> a b c e : ℕ
  --> ⊢ … ≤ (↑a - 2 ^ 29) * (↑b - 2 ^ 29) + (↑c - 2 ^ 29) * (↑e - 2 ^ 29) → ↑(a * b + c * e + 2 ^ 60 - 2 ^ 29 * (a + b + c + e)) = 2 ^ 59 + ((↑a - 2 ^ 29) * (↑b - 2 ^ 29) + (↑c - 2 ^ 29) * (↑e - 2 ^ 29))
  intro h
  --> h : -(2 ^ 29 * 2 ^ 29) + -(2 ^ 29 * 2 ^ 29) ≤ (↑a - 2 ^ 29) * (↑b - 2 ^ 29) + (↑c - 2 ^ 29) * (↑e - 2 ^ 29)
  rw [Nat.cast_sub (by zify; /-> ⊢ 2 ^ 29 * (↑a + ↑b + ↑c + ↑e) ≤ ↑a * ↑b + ↑c * ↑e + 2 ^ 60 -/ linarith only [h])]
  --> ⊢ ↑(a * b + c * e + 2 ^ 60) - ↑(2 ^ 29 * (a + b + c + e)) = …
  push_cast; /-> ⊢ ↑a * ↑b + ↑c * ↑e + 1152921504606846976 - 536870912 * (↑a + ↑b + ↑c + ↑e) = 576460752303423488 + ((↑a - 536870912) * (↑b - 536870912) + (↑c - 536870912) * (↑e - 536870912)) -/ ring
theorem times_spec (v m z) : ∃ h k, h * 2 ^ 64 ≤ v * m ∧ v * m ≤ (h + 3) * 2 ^ 64 ∧ vm_times v m z + 2 ^ 58 * k = h + v * z := by
  have e m k : v * m = v / k * (m / k) * k * k + (v / k * (m % k) + v % k * (m / k)) * k + v % k * (m % k) := by
    conv_lhs => rw [← v.div_add_mod k, ← m.div_add_mod k]
    --> ⊢ (k * (v / k) + v % k) * (k * (m / k) + m % k) = …
    ring
  have l := Nat.mul_le_mul (v.mod_lt (y := 4294967296) (by omega)).le (m.mod_lt (y := 4294967296) (by omega)).le
  --> l : v % 4294967296 * (m % 4294967296) ≤ 4294967296 * 4294967296
  rewrite [vm_times]
  --> ⊢ ∃ h k, h * 2 ^ 64 ≤ v * m ∧ v * m ≤ (h + 3) * 2 ^ 64 ∧ (v / 4294967296 * (m % 4294967296) / 4294967296 + v % 4294967296 * (m / 4294967296) / 4294967296 + v / 4294967296 * (m / 4294967296) + v % 4294967296 * (z % 4294967296) % 288230376151711744 + (v / 4294967296 * (z % 4294967296) + v % 4294967296 * (z / 4294967296)) % 67108864 * 4294967296) % 288230376151711744 + 2 ^ 58 * k = h + v * z
  generalize k : _ / _ + _ / _ + _ * (_ : ℕ) = h
  --> h : ℕ
  --> k : v / 4294967296 * (m % 4294967296) / 4294967296 + v % 4294967296 * (m / 4294967296) / 4294967296 + v / 4294967296 * (m / 4294967296) = h
  --> ⊢ ∃ h_1 k, h_1 * 2 ^ 64 ≤ v * m ∧ v * m ≤ (h_1 + 3) * 2 ^ 64 ∧ (h + … + …) % 288230376151711744 + 2 ^ 58 * k = h_1 + v * z
  exact ⟨h, (h + v * z) / 2 ^ 58, by arith [e m 4294967296, k], by arith [e m 4294967296, k, l], by arith [e z 4294967296]⟩
theorem mid_eq (s n) : vm_mid s n % 2 ^ 58 = (∑ k ∈ range n, vm_times 4611686018427387904 (vm_D (3 * (s + k))) (vm_D (3 * (s + k) + 1))) % 2 ^ 58 := by
  have e m z : vm_times 4611686018427387904 m z = (m / 4 % 4294967296 + 4294967296 * (m / 4 / 4294967296)) % 2 ^ 58 := by
    norm_only [vm_times.eq_def, zero_mul]; /-> ⊢ (1073741824 * (m % 4294967296) / 4294967296 + 0 + 1073741824 * (m / 4294967296) + 0 + (1073741824 * (z % 4294967296) + 0) % 67108864 * 4294967296) % 288230376151711744 = … % 288230376151711744 -/ omega
  rewrite [sum_eq fun _ _ => e _ _, ← sum_nat_mod, sum_add_distrib, ← mul_sum, vm_mid]
  --> ⊢ (∑ k ∈ range n, vm_D (3 * (s + k)) / 4 % 4294967296 + (∑ k ∈ range n, vm_D (3 * (s + k)) / 4 / 4294967296) % 67108864 * 4294967296) % 2 ^ 58 = (∑ x ∈ range n, vm_D (3 * (s + x)) / 4 % 4294967296 + 4294967296 * ∑ i ∈ range n, vm_D (3 * (s + i)) / 4 / 4294967296) % 2 ^ 58
  arith []
theorem Near.sum {a : ℕ → ℤ} {r : ℕ → ℕ} {x : ℕ → ℝ} (h : ∀ s < n, Near (a s) 1 (r s) (x s)) :
    Near (∑ s ∈ range n, a s) n (∑ s ∈ range n, r s) (∑ s ∈ range n, x s) := by
  induction n with
  --> h : ∀ s < 0, Near (a s) 1 (r s) (x s)
  --> ⊢ Near (∑ s ∈ range 0, a s) 0 (∑ s ∈ range 0, r s) (∑ s ∈ range 0, x s)
  | zero => exact ⟨0, by simp⟩
  | succ n ih =>
    --> ih : (∀ s < n, Near (a s) 1 (r s) (x s)) → Near (∑ s ∈ range n, a s) n (∑ s ∈ range n, r s) (∑ s ∈ range n, x s)
    --> h : ∀ s < n + 1, Near (a s) 1 (r s) (x s)
    --> ⊢ Near (∑ s ∈ range (n + 1), a s) (n + 1) (∑ s ∈ range (n + 1), r s) (∑ s ∈ range (n + 1), x s)
    obtain ⟨⟨J, a, b, c⟩, J', a', b', c'⟩ := (Nat.forall_lt_succ_right.1 h).imp_left ih
    --> ih : (∀ s < n, Near (a✝ s) 1 (r s) (x s)) → Near (∑ s ∈ range n, a✝ s) n (∑ s ∈ range n, r s) (∑ s ∈ range n, x s)
    --> h : ∀ s < n + 1, Near (a✝ s) 1 (r s) (x s);  J : ℤ;  a : 288230376151711744 ∣ ∑ s ∈ range n, a✝ s - J
    --> b : |↑J - ∑ s ∈ range n, x s| ≤ 4 * ↑n
    --> c : ∑ s ∈ range n, r s < 2 ^ 58 → |∑ s ∈ range n, x s| ≤ ↑(∑ s ∈ range n, r s) + 4 * ↑n;  J' : ℤ
    --> a' : 288230376151711744 ∣ a✝ n - J';  b' : |↑J' - x n| ≤ 4 * ↑1
    --> c' : r n < 2 ^ 58 → |x n| ≤ ↑(r n) + 4 * ↑1
    --> ⊢ Near (∑ s ∈ range (n + 1), a✝ s) (n + 1) (∑ s ∈ range (n + 1), r s) (∑ s ∈ range (n + 1), x s)
    simp only [sum_range_succ]
    --> ⊢ Near (∑ s ∈ range n, a✝ s + a✝ n) (n + 1) (∑ s ∈ range n, r s + r n) (∑ s ∈ range n, x s + x n)
    refine ⟨J + J', by rw [add_sub_add_comm]; exact a.add a', ?_, fun l => ?_⟩
    --> ⊢ |↑(J + J') - (∑ s ∈ range n, x s + x n)| ≤ 4 * ↑(n + 1)
    · grw [Int.cast_add, add_sub_add_comm, abs_add_le, b, b', Nat.cast_add, mul_add]
    --> l : ∑ s ∈ range n, r s + r n < 2 ^ 58
    --> ⊢ |∑ s ∈ range n, x s + x n| ≤ ↑(∑ s ∈ range n, r s + r n) + 4 * ↑(n + 1)
    · grw [abs_add_le, c (by arith [l]), c' (by arith [l]), add_add_add_comm, Nat.cast_add, Nat.cast_add, mul_add]
variable {S : ℤ} {κ : ℝ} (hS : |S| ≤ n * 2 ^ 59) (hn : 0 < n ∧ n ≤ 8) (hκ : |κ - mult m y| ≤ 1 / 2 ^ 62)
include hS hn hκ
theorem mult_le : |(κ - mult m y) * S| ≤ 1 ∧ (n * vm_abs m y < 2 ^ 58 → |κ * S| ≤ (n * vm_abs m y : ℕ) + 1) := by
  replace hS : |(S : ℝ)| ≤ n * 2 ^ 59 := mod_cast hS
  have h : |(κ - mult m y) * S| ≤ 1 := by grw [abs_mul, hκ, hS, hn.2]; /-> ⊢ 1 / 2 ^ 62 * (↑8 * 2 ^ 59) ≤ 1 -/ norm_num
  refine ⟨h, fun l => ?_⟩
  --> l : n * vm_abs m y < 2 ^ 58  ⊢ |κ * ↑S| ≤ ↑(n * vm_abs m y) + 1
  replace l := (Nat.le_mul_of_pos_left _ hn.1).trans_lt l
  --> l : vm_abs m y < 2 ^ 58
  have : |((y - 2 ^ 58) * 2 ^ 64 + m : ℤ)| ≤ 32 * vm_abs m y := by rw [abs_le]; unfold vm_abs at *; split_ifs at * <;> omega
  have : |mult m y| ≤ vm_abs m y / 2 ^ 59 := by rify at this; rw [abs_le] at this ⊢; unfold mult; /-> this : -(32 * ↑(vm_abs m y)) ≤ (↑y - 2 ^ 58) * 2 ^ 64 + ↑m ∧ (↑y - 2 ^ 58) * 2 ^ 64 + ↑m ≤ 32 * ↑(vm_abs m y)  ⊢ -(↑(vm_abs m y) / 2 ^ 59) ≤ ↑y - 288230376151711744 + ↑m / 18446744073709551616 ∧ ↑y - 288230376151711744 + ↑m / 18446744073709551616 ≤ ↑(vm_abs m y) / 2 ^ 59 -/ constructor <;> linarith only [this]
  grw [show κ * S = mult m y * S + (κ - mult m y) * S by ring, abs_add_le, h, abs_mul, this, hS]
  --> ⊢ ↑(vm_abs m y) / 2 ^ 59 * (↑n * 2 ^ 59) + 1 ≤ ↑(n * vm_abs m y) + 1
  push_cast; /-> ⊢ ↑(vm_abs m y) / 2 ^ 59 * (↑n * 2 ^ 59) + 1 ≤ ↑n * ↑(vm_abs m y) + 1 -/ linarith only
theorem near_times (hv : v = 2 ^ 62 + S) (hz : z % 576460752303423488 = y) :
    Near (vm_times v m z - vm_times 4611686018427387904 m z) 1 (n * vm_abs m y) (κ * S) := by
  obtain ⟨⟨h, c, a, b, e⟩, h', c', a', b', e'⟩ := And.intro (times_spec v m z) (times_spec 4611686018427387904 m z)
  --> h c : ℕ;  a : h * 2 ^ 64 ≤ v * m;  b : v * m ≤ (h + 3) * 2 ^ 64
  --> e : vm_times v m z + 2 ^ 58 * c = h + v * z;  h' c' : ℕ;  a' : h' * 2 ^ 64 ≤ 4611686018427387904 * m
  --> b' : 4611686018427387904 * m ≤ (h' + 3) * 2 ^ 64
  --> e' : vm_times 4611686018427387904 m z + 2 ^ 58 * c' = h' + 4611686018427387904 * z
  obtain ⟨k, l⟩ := mult_le hS hn hκ
  --> k : |(κ - mult m y) * ↑S| ≤ 1;  l : n * vm_abs m y < 2 ^ 58 → |κ * ↑S| ≤ ↑(n * vm_abs m y) + 1
  refine ⟨h - h' + S * y - 2 ^ 58 * S, ?_, ?_, fun h => by grw [l h]; /-> a : h✝ * 2 ^ 64 ≤ v * m;  b : v * m ≤ (h✝ + 3) * 2 ^ 64;  e : vm_times v m z + 2 ^ 58 * c = h✝ + v * z;  h : n * vm_abs m y < 2 ^ 58  ⊢ ↑(n * vm_abs m y) + 1 ≤ ↑(n * vm_abs m y) + 4 * ↑1 -/ simp⟩
  --> ⊢ 288230376151711744 ∣ ↑(vm_times v m z) - ↑(vm_times 4611686018427387904 m z) - (↑h - ↑h' + S * ↑y - 2 ^ 58 * S)
  · obtain ⟨t, ht⟩ : ∃ t : ℤ, (z : ℤ) = y + 2 ^ 59 * t := ⟨z / 2 ^ 59, by arith [hz]⟩
    zify at e e'
    --> e : ↑(vm_times v m z) + 2 ^ 58 * ↑c = ↑h + ↑v * ↑z
    --> e' : ↑(vm_times 4611686018427387904 m z) + 2 ^ 58 * ↑c' = ↑h' + 4611686018427387904 * ↑z
    exact ⟨c' - c + S + 2 * S * t, by linear_combination e - e' + z * hv + S * ht⟩
  --> ⊢ |↑(↑h - ↑h' + S * ↑y - 2 ^ 58 * S) - κ * ↑S| ≤ 4 * ↑1
  · rify at a b a' b' hv
    --> a : ↑h * 2 ^ 64 ≤ ↑v * ↑m;  b : ↑v * ↑m ≤ (↑h + 3) * 2 ^ 64
    --> a' : ↑h' * 2 ^ 64 ≤ 4611686018427387904 * ↑m;  b' : 4611686018427387904 * ↑m ≤ (↑h' + 3) * 2 ^ 64
    --> hv : ↑v = 2 ^ 62 + ↑S
    rw [hv] at a b
    --> a : ↑h * 2 ^ 64 ≤ (2 ^ 62 + ↑S) * ↑m;  b : (2 ^ 62 + ↑S) * ↑m ≤ (↑h + 3) * 2 ^ 64
    rw [abs_le] at k ⊢
    --> k : -1 ≤ (κ - mult m y) * ↑S ∧ (κ - mult m y) * ↑S ≤ 1
    --> ⊢ -(4 * ↑1) ≤ ↑(↑h - ↑h' + S * ↑y - 2 ^ 58 * S) - κ * ↑S ∧ ↑(↑h - ↑h' + S * ↑y - 2 ^ 58 * S) - κ * ↑S ≤ 4 * ↑1
    unfold mult at k
    --> k : -1 ≤ (κ - (↑y - 288230376151711744 + ↑m / 18446744073709551616)) * ↑S ∧ (κ - (↑y - 288230376151711744 + ↑m / 18446744073709551616)) * ↑S ≤ 1
    push_cast
    --> ⊢ -(4 * 1) ≤ ↑h - ↑h' + ↑S * ↑y - 288230376151711744 * ↑S - κ * ↑S ∧ ↑h - ↑h' + ↑S * ↑y - 288230376151711744 * ↑S - κ * ↑S ≤ 4 * 1
    constructor <;> linarith only [a, b, a', b', k]
theorem near_skip (h : n * vm_abs m y ≤ 3) :
    Near (vm_times v 0 288230376151711744 - vm_times u 0 288230376151711744) 1 r (κ * S) := by
  have e v : vm_times v 0 288230376151711744 = 0 := by norm_only [vm_times.eq_def]; /-> ⊢ (v / 4294967296 * 0 / 4294967296 + v % 4294967296 * 0 / 4294967296 + v / 4294967296 * 0 + v % 4294967296 * 0 % 288230376151711744 + (v / 4294967296 * 0 + v % 4294967296 * 67108864) % 67108864 * 4294967296) % 288230376151711744 = 0 -/ arith []
  have := (mult_le hS hn hκ).2 (by omega)
  --> this : |κ * ↑S| ≤ ↑(n * vm_abs m y) + 1
  grw [h] at this
  --> this : |κ * ↑S| ≤ ↑3 + 1
  norm_num only at this
  --> this : |κ * ↑S| ≤ 4
  exact ⟨0, by simp [e], by simpa using this, fun _ => by grw [this]; /-> x✝ : r < 2 ^ 58  ⊢ 4 ≤ ↑r + 4 * ↑1 -/ simp⟩
end
end Neel.Vm
end
section -- Luck.Gauss
namespace Neel.Luck
run_prune
open Numerics Finset Real Matrix
theorem theta (m : ℝ) (N : ℕ) : ∑ c : Fin N, exp (-((c : ℕ) - m) ^ 2 / 4) ≤ (1 + 1e-15) * √(4 * π) := by
  have p := pi_gt_three
  --> p : 3 < π
  have geo := hasSum_geometric_of_lt_one (r := 4e-16) (by norm_num) (by norm_num)
  --> geo : HasSum (fun n => 4e-16 ^ n) (1 - 4e-16)⁻¹
  have both := HasSum.of_nat_of_neg_add_one (f := fun n : ℤ => (4e-16 : ℝ) ^ n.natAbs) geo (geo.mul_right 4e-16)
  --> both : HasSum (fun n => 4e-16 ^ n.natAbs) ((1 - 4e-16)⁻¹ + (1 - 4e-16)⁻¹ * 4e-16)
  have sm : Summable fun n : ℤ => exp (-n ^ 2 / 4 + m * n / 2) := by
    refine ((summable_jacobiTheta₂_term_iff ⟨0, -m / (4 * π)⟩ ⟨0, 1 / (4 * π)⟩).2 (by dsimp; positivity)).norm.congr fun n => ?_
    --> n : ℤ
    --> ⊢ ‖jacobiTheta₂_term n { re := 0, im := -m / (4 * π) } { re := 0, im := 1 / (4 * π) }‖ = rexp (-↑n ^ 2 / 4 + m * ↑n / 2)
    rw [norm_jacobiTheta₂_term]
    --> ⊢ rexp (-π * ↑n ^ 2 * { re := 0, im := 1 / (4 * π) }.im - 2 * π * ↑n * { re := 0, im := -m / (4 * π) }.im) = rexp (-↑n ^ 2 / 4 + m * ↑n / 2)
    exact congrArg _ (by field_simp; /-> ⊢ ↑n * 2 * (-↑n - -(2 * m)) = ↑n * (-(↑n * 2) + 4 * m) -/ ring)
  have a0 : 0 < (4 * π)⁻¹ := by positivity
  have key := congrArg norm (Complex.tsum_exp_neg_quadratic (a := ((4 * π)⁻¹ : ℝ)) a0 (m / (4 * π) : ℝ))
  --> key : ‖∑' (n : ℤ), Complex.exp (-↑π * ↑(4 * π)⁻¹ * ↑n ^ 2 + 2 * ↑π * ↑(m / (4 * π)) * ↑n)‖ = ‖1 / ↑(4 * π)⁻¹ ^ (1 / 2) * ∑' (n : ℤ), Complex.exp (-↑π / ↑(4 * π)⁻¹ * (↑n + Complex.I * ↑(m / (4 * π))) ^ 2)‖
  rw [tsum_congr (g := fun n : ℤ => (exp (-n ^ 2 / 4 + m * n / 2) : ℂ)) fun n => by push_cast; /-> n : ℤ  ⊢ Complex.exp (-↑π * (4 * ↑π)⁻¹ * ↑n ^ 2 + 2 * ↑π * (↑m / (4 * ↑π)) * ↑n) = Complex.exp (-↑n ^ 2 / 4 + ↑m * ↑n / 2) -/ exact congrArg _ (by field_simp; /-> ⊢ ↑n * 2 * (-↑n + 2 * ↑m) = ↑n * (-(↑n * 2) + 4 * ↑m) -/ ring),
    ← Complex.ofReal_tsum, Complex.norm_real, norm_mul, norm_div, Complex.norm_cpow_eq_rpow_re_of_pos a0,
    show (1 / 2 : ℂ).re = 1 / 2 by simp, ← sqrt_eq_rpow, sqrt_inv, norm_one, one_div, inv_inv] at key
  --> key : ‖∑' (a : ℤ), rexp (-↑a ^ 2 / 4 + m * ↑a / 2)‖ = √(4 * π) * ‖…‖
  have := ((sm.sum_le_tsum ((range N).map Nat.castEmbedding) fun _ _ => exp_nonneg _).trans (le_abs_self _)).trans
    (key.trans_le (mul_le_mul_of_nonneg_left (tsum_of_norm_bounded (both.mul_left (exp (m ^ 2 / 4))) fun n => ?_) (sqrt_nonneg _)))
  --> this : ∑ i ∈ Finset.map Nat.castEmbedding (range N), rexp (-↑i ^ 2 / 4 + m * ↑i / 2) ≤ √(4 * π) * (rexp (m ^ 2 / 4) * ((1 - 4e-16)⁻¹ + (1 - 4e-16)⁻¹ * 4e-16))
  · refine le_of_mul_le_mul_left (le_trans (le_of_eq ?_) (this.trans ?_)) (exp_pos (m ^ 2 / 4))
    --> ⊢ rexp (m ^ 2 / 4) * ∑ c, rexp (-(↑↑c - m) ^ 2 / 4) = ∑ i ∈ Finset.map Nat.castEmbedding (range N), rexp (-↑i ^ 2 / 4 + m * ↑i / 2)
    · simp only [sum_map, sum_range, mul_sum, ← exp_add]
      --> ⊢ ∑ x, rexp (m ^ 2 / 4 + -(↑↑x - m) ^ 2 / 4) = ∑ i, rexp (-↑(Nat.castEmbedding ↑i) ^ 2 / 4 + m * ↑(Nat.castEmbedding ↑i) / 2)
      exact sum_congr rfl fun c _ => congrArg _ (by simp; /-> c : Fin N;  x✝ : c ∈ univ  ⊢ m ^ 2 / 4 + -(↑↑c - m) ^ 2 / 4 = -↑↑c ^ 2 / 4 + m * ↑↑c / 2 -/ ring)
    --> ⊢ √(4 * π) * (rexp (m ^ 2 / 4) * ((1 - 4e-16)⁻¹ + (1 - 4e-16)⁻¹ * 4e-16)) ≤ rexp (m ^ 2 / 4) * ((1 + 1e-15) * √(4 * π))
    · rw [mul_comm, mul_assoc]
      --> ⊢ rexp (m ^ 2 / 4) * (… * √(4 * π)) ≤ …
      gcongr _ * (?_ * _)
      --> ⊢ (1 - 4e-16)⁻¹ + (1 - 4e-16)⁻¹ * 4e-16 ≤ 1 + 1e-15
      norm_num
  --> n : ℤ
  --> ⊢ ‖Complex.exp (-↑π / ↑(4 * π)⁻¹ * (↑n + Complex.I * ↑(m / (4 * π))) ^ 2)‖ ≤ rexp (m ^ 2 / 4) * 4e-16 ^ n.natAbs
  · have q : exp (-36) ≤ 4e-16 := by
      grw [show (-36 : ℝ) = (36 : ℕ) * -1 by norm_num, exp_nat_mul, exp_neg_one_lt_d9]
      --> ⊢ 0.3678794412 ^ 36 ≤ 4e-16
      norm_num
    have k : (n.natAbs : ℝ) ≤ n ^ 2 := by simpa using (Int.cast_le (R := ℝ)).2 (Int.natAbs_le_self_sq n)
    grw [← q, ← exp_nat_mul, ← exp_add, Complex.norm_exp, exp_le_exp, ← Complex.ofReal_neg, ← Complex.ofReal_div, Complex.re_ofReal_mul]
    --> ⊢ -π / (4 * π)⁻¹ * ((↑n + Complex.I * ↑(m / (4 * π))) ^ 2).re ≤ m ^ 2 / 4 + ↑n.natAbs * -36
    calc _ = m ^ 2 / 4 - 4 * π ^ 2 * n ^ 2 := by simp [sq, -Complex.ofReal_div]; field_simp; /-> ⊢ -(π ^ 2 * 4 ^ 2 * ↑n ^ 2 - m ^ 2) = m ^ 2 - π ^ 2 * 4 ^ 2 * ↑n ^ 2 -/ ring
      _ ≤ _ := by grw [← p, ← k]; /-> ⊢ m ^ 2 / 4 - 4 * 3 ^ 2 * ↑n.natAbs ≤ m ^ 2 / 4 + ↑n.natAbs * -36 -/ linarith
theorem blur {D : ℝ} (h : 0 < D) (k : D < 1 / 4) :
    ∃ ρ : ℝ → ℝ, (∀ u, 0 ≤ ρ u) ∧ (∀ w, ∫ u, ρ u * exp (-(w - u) ^ 2 / 4) = exp (-D * w ^ 2)) ∧ (∫ u, ρ u) * √(4 * π) = √(π / D) := by
  obtain ⟨s, s0, e⟩ : ∃ s, 0 < s ∧ D = (1 - s) / 4 := ⟨1 - 4 * D, by linarith, by ring⟩
  refine ⟨fun u => exp (-(D / s) * u ^ 2) / √(π / (4 * s)⁻¹), fun _ => by positivity, fun w => ?_, ?_⟩
  --> w : ℝ
  --> ⊢ ∫ (u : ℝ), (fun u => rexp (-(D / s) * u ^ 2) / √(π / (4 * s)⁻¹)) u * rexp (-(w - u) ^ 2 / 4) = rexp (-D * w ^ 2)
  · have (u : ℝ) : -(D / s) * u ^ 2 + -(w - u) ^ 2 / 4 = -D * w ^ 2 + -(4 * s)⁻¹ * (u - s * w) ^ 2 := by rw [e]; field_simp; /-> ⊢ -((1 - s) * u ^ 2) + -(s * (w - u) ^ 2) = -(s * (1 - s) * w ^ 2) + -(u - s * w) ^ 2 -/ ring
    simp only [div_mul_eq_mul_div, ← exp_add, this]
    --> ⊢ ∫ (u : ℝ), rexp (-D * w ^ 2 + -(4 * s)⁻¹ * (u - s * w) ^ 2) / √(π / (4 * s)⁻¹) = rexp (-D * w ^ 2)
    simp only [exp_add, MeasureTheory.integral_div, MeasureTheory.integral_const_mul]
    --> ⊢ (rexp (-D * w ^ 2) * ∫ (a : ℝ), rexp (-(4 * s)⁻¹ * (a - s * w) ^ 2)) / √(π / (4 * s)⁻¹) = rexp (-D * w ^ 2)
    rw [MeasureTheory.integral_sub_right_eq_self fun u => exp (-(4 * s)⁻¹ * u ^ 2), integral_gaussian, mul_div_cancel_right₀ _ (by positivity)]
  --> ⊢ (∫ (u : ℝ), (fun u => rexp (-(D / s) * u ^ 2) / √(π / (4 * s)⁻¹)) u) * √(4 * π) = √(π / D)
  · rw [MeasureTheory.integral_div, integral_gaussian, ← sqrt_div (by positivity), ← sqrt_mul (by positivity)]
    --> ⊢ √(π / (D / s) / (π / (4 * s)⁻¹) * (4 * π)) = √(π / D)
    exact congrArg _ (by field_simp)
variable {I : Type} [Fintype I] [DecidableEq I] {V : Matrix I I ℝ} {M : ℕ}
theorem isometric {J : Type} [Fintype J] {V : Matrix J I ℝ} (hV : Vᵀ * V = 1) (y) : V *ᵥ y ⬝ᵥ V *ᵥ y = y ⬝ᵥ y := by
  rw [dotProduct_mulVec, ← mulVec_transpose, mulVec_mulVec, hV, one_mulVec]
open MeasureTheory in
theorem lattice (hV : Vᵀ * V = 1) {D : I → ℝ} (h : ∀ i, 0 < D i) (k : ∀ i, D i < 1 / 4) (m : I → ℝ) (N) :
    ∑ z : I → Fin N, ∏ i, exp (-D i * (V *ᵥ fun j => (z j : ℕ) - m j) i ^ 2) ≤ ∏ i, (1 + 1e-15) * √(π / D i) := by
  choose ρ ρ0 a b using fun i => blur (h i) (k i)
  --> ρ : I → ℝ → ℝ;  ρ0 : ∀ (i : I) (u : ℝ), 0 ≤ ρ i u
  --> a : ∀ (i : I) (w : ℝ), ∫ (u : ℝ), ρ i u * rexp (-(w - u) ^ 2 / 4) = rexp (-D i * w ^ 2)
  --> b : ∀ (i : I), (∫ (u : ℝ), ρ i u) * √(4 * π) = √(π / D i)
  have e (w : I → ℝ) := integral_fintype_prod_volume_eq_prod fun i u => ρ i u * exp (-(w i - u) ^ 2 / 4)
  --> e : ∀ (w : I → ℝ), ∫ (x : I → ℝ), ∏ i, ρ i (x i) * rexp (-(w i - x i) ^ 2 / 4) = ∏ i, ∫ (x : ℝ), ρ i x * rexp (-(w i - x) ^ 2 / 4)
  have f := integral_fintype_prod_volume_eq_prod fun i u => ρ i u * ((1 + 1e-15) * √(4 * π))
  --> f : ∫ (x : I → ℝ), ∏ i, ρ i (x i) * ((1 + 1e-15) * √(4 * π)) = ∏ i, ∫ (x : ℝ), ρ i x * ((1 + 1e-15) * √(4 * π))
  simp only [integral_mul_const] at f
  --> f : ∫ (x : I → ℝ), ∏ i, ρ i (x i) * ((1 + 1e-15) * √(4 * π)) = ∏ x, (∫ (a : ℝ), ρ x a) * ((1 + 1e-15) * √(4 * π))
  simp only [a, mul_left_comm _ (1 + _ : ℝ), b] at e f
  --> e : ∀ (w : I → ℝ), ∫ (x : I → ℝ), ∏ i, ρ i (x i) * rexp (-(w i - x i) ^ 2 / 4) = ∏ x, rexp (-D x * w x ^ 2)
  --> f : ∫ (x : I → ℝ), ∏ x_1, (1 + 1e-15) * (ρ x_1 (x x_1) * √(4 * π)) = ∏ x, (1 + 1e-15) * √(π / D x)
  simp only [← e, ← f]
  --> ⊢ ∑ x, ∫ (x_1 : I → ℝ), ∏ i, ρ i (x_1 i) * rexp (-((V *ᵥ fun j => ↑↑(x j) - m j) i - x_1 i) ^ 2 / 4) ≤ ∫ (x : I → ℝ), ∏ x_1, (1 + 1e-15) * (ρ x_1 (x x_1) * √(4 * π))
  rw [← integral_finsetSum _ fun z _ => .of_integral_ne_zero (by rw [e]; /-> z : I → Fin N;  x✝ : z ∈ univ  ⊢ ∏ x, rexp (-D x * (V *ᵥ fun j => ↑↑(z j) - m j) x ^ 2) ≠ 0 -/ positivity)]
  --> ⊢ ∫ (a : I → ℝ), ∑ i, ∏ i_1, ρ i_1 (a i_1) * rexp (-((V *ᵥ fun j => ↑↑(i j) - m j) i_1 - a i_1) ^ 2 / 4) ≤ …
  refine integral_mono_of_nonneg (.of_forall fun u => sum_nonneg fun _ _ => prod_nonneg fun _ _ => mul_nonneg (ρ0 ..) (exp_nonneg _))
    (.of_integral_ne_zero (f ▸ prod_ne_zero_iff.2 fun i _ => by have := h i; positivity)) (.of_forall fun u => ?_)
  --> u : I → ℝ  ⊢ (fun a => …) u ≤ (fun x => …) u
  have rot (x : I → ℝ) : ∏ i, exp (-((V *ᵥ x) i - u i) ^ 2 / 4) = ∏ i, exp (-(x i - (Vᵀ *ᵥ u) i) ^ 2 / 4) := by
    have := isometric hV
    --> this : ∀ (y : I → ℝ), V *ᵥ y ⬝ᵥ V *ᵥ y = y ⬝ᵥ y
    have := this (x - Vᵀ *ᵥ u)
    --> this : V *ᵥ (x - Vᵀ *ᵥ u) ⬝ᵥ V *ᵥ (x - Vᵀ *ᵥ u) = (x - Vᵀ *ᵥ u) ⬝ᵥ (x - Vᵀ *ᵥ u)
    rw [mulVec_sub, mulVec_mulVec, mul_eq_one_comm.1 hV, one_mulVec] at this
    --> this : (V *ᵥ x - u) ⬝ᵥ (V *ᵥ x - u) = (x - Vᵀ *ᵥ u) ⬝ᵥ (x - Vᵀ *ᵥ u)
    simp only [← exp_sum, ← sum_div, sum_neg_distrib, sq]
    --> ⊢ rexp ((-∑ x_1, ((V *ᵥ x) x_1 - u x_1) * ((V *ᵥ x) x_1 - u x_1)) / 4) = rexp ((-∑ x_1, (x x_1 - (Vᵀ *ᵥ u) x_1) * (x x_1 - (Vᵀ *ᵥ u) x_1)) / 4)
    exact congrArg (fun x => exp (-x / 4)) this
  dsimp only
  --> ⊢ ∑ i, ∏ i_1, ρ i_1 (u i_1) * rexp (-((V *ᵥ fun j => ↑↑(i j) - m j) i_1 - u i_1) ^ 2 / 4) ≤ ∏ x, (1 + 1e-15) * (ρ x (u x) * √(4 * π))
  simp only [mul_left_comm (1 + _ : ℝ)]
  --> ⊢ … ≤ ∏ x, ρ x (u x) * ((1 + 1e-15) * √(4 * π))
  simp only [prod_mul_distrib (f := fun i => ρ i (u i)), ← mul_sum, rot, sub_sub]
  --> ⊢ (∏ x, ρ x (u x)) * ∑ i, ∏ x, rexp (-(↑↑(i x) - (m x + (Vᵀ *ᵥ u) x)) ^ 2 / 4) ≤ (∏ x, ρ x (u x)) * ∏ x, (1 + 1e-15) * √(4 * π)
  refine mul_le_mul_of_nonneg_left ((prod_le_prod (fun _ _ => by positivity) fun i _ => theta (m i + (Vᵀ *ᵥ u) i) N).trans_eq'
    (Fintype.prod_sum _)) (prod_nonneg fun _ _ => ρ0 ..)
variable (F : Facts_Luck_Num) (hM : M = 9223372036854775808)
include F hM
theorem gauss_spec (r : Fin M) : luck_gauss r < 4097 ∧ r.1 ∈ Ico (luck_cdf (luck_gauss r)) (luck_cdf (luck_gauss r + 1)) := by
  obtain ⟨a, b⟩ := F.1.2 (r / 562949953421312) (by omega)
  --> a : luck_guess (↑r / 562949953421312) ≤ 4096
  --> b : (↑r / 562949953421312 + 1) * 562949953421312 ≤ luck_cdf (luck_guess (↑r / 562949953421312) + 1)
  rw [luck_gauss, mem_Ico]
  --> ⊢ luck_seek (↑r) (luck_guess (↑r / 562949953421312)) < 4097 ∧ luck_cdf (luck_seek (↑r) (luck_guess (↑r / 562949953421312))) ≤ ↑r ∧ ↑r < luck_cdf (luck_seek (↑r) (luck_guess (↑r / 562949953421312)) + 1)
  generalize luck_guess _ = c at a b
  --> c : ℕ;  a : c ≤ 4096;  b : (↑r / 562949953421312 + 1) * 562949953421312 ≤ luck_cdf (c + 1)
  --> ⊢ luck_seek (↑r) c < 4097 ∧ luck_cdf (luck_seek (↑r) c) ≤ ↑r ∧ ↑r < luck_cdf (luck_seek (↑r) c + 1)
  replace b : r < luck_cdf (c + 1) := by omega
  have := F.1.1
  --> this : luck_cdf 0 = 0
  fun_induction luck_seek <;> grind
theorem laplace (hV : Vᵀ * V = 1) {h : I → ℝ} (h0 : ∀ i, 0 < h i) (h1 : ∀ i, h i ≤ 30001) (μ : I → ℝ) :
    ∑ y : I → Fin M, ∏ i, exp (odds (h i) (μ i) ((V *ᵥ fun j => luck_gauss (y j) - 2048) i / 256) - 4e-15) ≤ ∏ _ : I, (M : ℝ) := by
  obtain ⟨N, hN⟩ : ∃ N, N = 4097 := ⟨_, rfl⟩
  let g (r : Fin M) : Fin N := ⟨_, hN ▸ (gauss_spec F hM r).1⟩
  let C : ℝ := 1.000000000000002 * 2 ^ 63 / √(131072 * π)
  have cnt (c : Fin N) : (#{r | g r = c} : ℝ) ≤ C * exp (-((c : ℕ) - 2048) ^ 2 / 131072) := by
    rw [div_mul_eq_mul_div, le_div_iff₀ (by positivity)]
    --> ⊢ ↑(#{r | g r = c}) * √(131072 * π) ≤ 1.000000000000002 * 2 ^ 63 * rexp (-(↑↑c - 2048) ^ 2 / 131072)
    refine le_trans ?_ ((F.2.1 c (hN ▸ c.2)).trans_eq (by norm_num))
    --> ⊢ ↑(#{r | g r = c}) * √(131072 * π) ≤ ↑(luck_cdf (↑c + 1) - luck_cdf ↑c) * √(131072 * π)
    gcongr
    --> ⊢ #{r | g r = c} ≤ luck_cdf (↑c + 1) - luck_cdf ↑c
    rw [← Nat.card_Ico]
    --> ⊢ #{r | g r = c} ≤ #(Ico (luck_cdf ↑c) (luck_cdf (↑c + 1)))
    exact card_le_card_of_injOn Fin.val (fun r k => (mem_filter.1 k).2 ▸ (gauss_spec F hM r).2) Fin.val_injective.injOn
  have fib (z : I → Fin N) : ({y | g ∘ y = z} : Finset _) = Fintype.piFinset fun i => {r | g r = z i} := by ext; /-> a✝ : I → Fin M  ⊢ a✝ ∈ {y | g ∘ y = z} ↔ a✝ ∈ Fintype.piFinset fun i => {r | g r = z i} -/ simp [funext_iff]
  --> fib : ∀ (z : I → Fin N), {y | g ∘ y = z} = Fintype.piFinset fun i => {r | g r = z i}
  let f (z : I → Fin N) := ∏ i, exp (odds (h i) (μ i) ((V *ᵥ fun j => (z j : ℕ) - 2048) i / 256) - 4e-15)
  refine (sum_fiberwise' univ (g ∘ ·) f).ge.trans ?_
  --> ⊢ ∑ j, ∑ i with g ∘ i = j, f j ≤ ∏ x, ↑M
  simp only [sum_const, fib, Fintype.card_piFinset, nsmul_eq_mul, Nat.cast_prod]
  --> ⊢ ∑ x, (∏ i, ↑(#{r | g r = x i})) * f x ≤ ∏ x, ↑M
  grw [cnt]
  --> ⊢ ∑ x, (∏ i, C * rexp (-(↑↑(x i) - 2048) ^ 2 / 131072)) * f x ≤ ∏ x, ↑M
  have := lattice hV (D := fun i => h i / 131072) (fun i => by linarith [h0 i]) (fun i => by linarith [h1 i]) (2048 + (256 : ℝ) • Vᵀ *ᵥ μ) N
  --> this : ∑ z, ∏ i, rexp (-(h i / 131072) * (V *ᵥ fun j => ↑↑(z j) - (2048 + 256 • Vᵀ *ᵥ μ) j) i ^ 2) ≤ ∏ i, (1 + 1e-15) * √(π / (h i / 131072))
  have e (z : I → ℝ) : V *ᵥ (fun j => z j - (2048 + (256 : ℝ) • Vᵀ *ᵥ μ) j) = V *ᵥ (z · - 2048) - (256 : ℝ) • μ := by
    change V *ᵥ (z - _) = _
    --> ⊢ V *ᵥ (z - (2048 + 256 • Vᵀ *ᵥ μ)) = (V *ᵥ fun x => z x - 2048) - 256 • μ
    rw [← sub_sub, mulVec_sub, mulVec_smul, mulVec_mulVec, mul_eq_one_comm.1 hV, one_mulVec]
    --> ⊢ V *ᵥ (z - 2048) - 256 • μ = (V *ᵥ fun x => z x - 2048) - 256 • μ
    rfl
  refine le_trans (le_of_eq ?_) ((mul_le_mul_of_nonneg_left this (a := ∏ i, C * exp (log (h i) / 2 - 4e-15)) (by positivity)).trans ?_)
  --> ⊢ … = (∏ i, C * rexp (log (h i) / 2 - 4e-15)) * ∑ z, ∏ i, rexp (-(h i / 131072) * (V *ᵥ fun j => ↑↑(z j) - (2048 + 256 • Vᵀ *ᵥ μ) j) i ^ 2)
  · rw [mul_sum]
    --> ⊢ … = ∑ i, … * ∏ i_1, rexp (-(h i_1 / 131072) * (V *ᵥ fun j => ↑↑(i j) - (2048 + 256 • Vᵀ *ᵥ μ) j) i_1 ^ 2)
    refine sum_congr rfl fun z _ => ?_
    --> z : I → Fin N;  x✝ : z ∈ univ
    --> ⊢ (∏ i, C * rexp (-(↑↑(z i) - 2048) ^ 2 / 131072)) * f z = … * ∏ i, rexp (-(h i / 131072) * (V *ᵥ fun j => ↑↑(z j) - (2048 + 256 • Vᵀ *ᵥ μ) j) i ^ 2)
    have := isometric hV
    --> this : ∀ (y : I → ℝ), V *ᵥ y ⬝ᵥ V *ᵥ y = y ⬝ᵥ y
    simp only [dotProduct, ← sq] at this
    --> this : ∀ (y : I → ℝ), ∑ x, (V *ᵥ y) x ^ 2 = ∑ x, y x ^ 2
    simp only [f, e, odds, Pi.sub_apply, Pi.smul_apply, smul_eq_mul, prod_mul_distrib, mul_assoc, ← exp_sum, ← exp_add]
    --> ⊢ (∏ x, C) * rexp (∑ x, -(↑↑(z x) - 2048) ^ 2 / 131072 + ∑ x, ((log (h x) + ((V *ᵥ fun j => ↑↑(z j) - 2048) x / 256) ^ 2 - h x * ((V *ᵥ fun j => ↑↑(z j) - 2048) x / 256 - μ x) ^ 2) / 2 - 4e-15)) = (∏ x, C) * rexp (∑ x, (log (h x) / 2 - 4e-15) + ∑ x, -(h x / 131072) * ((V *ᵥ fun j => ↑↑(z j) - 2048) x - 256 * μ x) ^ 2)
    rw [← sum_div, sum_neg_distrib, ← this, ← sum_neg_distrib, sum_div, ← sum_add_distrib, ← sum_add_distrib]
    --> ⊢ (∏ x, C) * rexp (∑ x, (-(V *ᵥ fun x => ↑↑(z x) - 2048) x ^ 2 / 131072 + …)) = (∏ x, C) * rexp (∑ x, (log (h x) / 2 - 4e-15 + …))
    congr! 3
    --> x✝ : I;  a✝ : x✝ ∈ univ
    --> ⊢ -(V *ᵥ fun x => ↑↑(z x) - 2048) x✝ ^ 2 / 131072 + ((log (h x✝) + ((V *ᵥ fun j => ↑↑(z j) - 2048) x✝ / 256) ^ 2 - h x✝ * ((V *ᵥ fun j => ↑↑(z j) - 2048) x✝ / 256 - μ x✝) ^ 2) / 2 - 4e-15) = log (h x✝) / 2 - 4e-15 + -(h x✝ / 131072) * ((V *ᵥ fun j => ↑↑(z j) - 2048) x✝ - 256 * μ x✝) ^ 2
    ring
  --> ⊢ (∏ i, C * rexp (log (h i) / 2 - 4e-15)) * ∏ i, (1 + 1e-15) * √(π / (h i / 131072)) ≤ ∏ x, ↑M
  · rw [← prod_mul_distrib]
    --> ⊢ ∏ x, C * rexp (log (h x) / 2 - 4e-15) * ((1 + 1e-15) * √(π / (h x / 131072))) ≤ ∏ x, ↑M
    gcongr with i
    --> i : I;  a✝ : i ∈ univ
    --> ⊢ C * rexp (log (h i) / 2 - 4e-15) * ((1 + 1e-15) * √(π / (h i / 131072))) ≤ ↑M
    have := h0 i
    --> this : 0 < h i
    grw [exp_sub, exp_half, exp_log (by linarith), div_div_eq_mul_div, sqrt_div (by positivity), mul_comm π, ← add_one_le_exp, hM]
    --> ⊢ C * (√(h i) / (4e-15 + 1)) * ((1 + 1e-15) * (√(131072 * π) / √(h i))) ≤ ↑9223372036854775808
    unfold C
    --> ⊢ 1.000000000000002 * 2 ^ 63 / √(131072 * π) * (√(h i) / (4e-15 + 1)) * … ≤ ↑9223372036854775808
    field_simp
    --> ⊢ 1.000000000000002 * 2 ^ 63 * (1 + 1e-15) ≤ (4e-15 + 1) * ↑9223372036854775808
    norm_num
end Neel.Luck
end
section -- Luck.Dice
namespace Neel.Luck
theorem dice_eq (d p) : letI x := Chance.randint d (2 * p) 9223372036854775808; letI y := Chance.randint d (2 * p + 1) 9223372036854775808
    y < 2 ^ 63 ∧ dice d (2 * p) = x / 4294967296 * 4294967296 + y % 4294967296 ∧ dice d (2 * p + 1) = x % 4294967296 * 2147483648 + y / 4294967296 := by
  have h a := Chance.randint_lt d a (n := 9223372036854775808) (by omega)
  --> h : ∀ (a : ℕ), Chance.randint d a 9223372036854775808 < 9223372036854775808
  have := And.intro (h (2 * p)) (h (2 * p + 1))
  --> this : Chance.randint d (2 * p) 9223372036854775808 < 9223372036854775808 ∧ Chance.randint d (2 * p + 1) 9223372036854775808 < 9223372036854775808
  rewrite [dice, dice, shuffle, shuffle, if_pos (by omega), if_neg (by omega), show 2 * p / 2 = p by omega, show (2 * p + 1) / 2 = p by omega]
  --> ⊢ … ∧ (… / 2 ^ 32 * 2 ^ 32 + … % 2 ^ 32) % 9223372036854775808 = … / 4294967296 * 4294967296 + … % 4294967296 ∧ (Chance.randint d (2 * p) 9223372036854775808 % 2 ^ 32 * 2 ^ 31 + Chance.randint d (2 * p + 1) 9223372036854775808 / 2 ^ 32) % 9223372036854775808 = Chance.randint d (2 * p) 9223372036854775808 % 4294967296 * 2147483648 + Chance.randint d (2 * p + 1) 9223372036854775808 / 4294967296
  exact ⟨this.2, Nat.mod_eq_of_lt (by omega), Nat.mod_eq_of_lt (by omega)⟩
theorem dice_inj {d d' a} (h : ∀ i < 2, dice d (2 * (a / 2) + i) = dice d' (2 * (a / 2) + i)) :
    Chance.randint d a 9223372036854775808 = Chance.randint d' a 9223372036854775808 := by
  have := And.intro (And.intro (h 0 two_pos) (h 1 one_lt_two)) (And.intro (dice_eq d (a / 2)) (dice_eq d' (a / 2)))
  rewrite [add_zero] at this
  obtain e | e : a = 2 * (a / 2) ∨ a = 2 * (a / 2) + 1 := by omega
  all_goals rewrite [e]; omega
end Neel.Luck
end
section -- Vm.Mem
namespace Neel.Vm
run_prune
open Finset Numerics Chance
noncomputable section
variable {d d' : Draw} {f j n p y i w : ℕ}
theorem mem_lt (h : mem d j n < 2 ^ 63) (l : p ≤ n) : mem d j p < 2 ^ 63 := by
  induction l with
  --> h : mem d j p < 2 ^ 63
  | refl => exact h
  --> a✝ : p.le m✝;  ih : mem d j m✝ < 2 ^ 63 → mem d j p < 2 ^ 63;  h : mem d j m✝.succ < 2 ^ 63
  | step _ ih => exact ih (not_le.1 fun k => by rw [mem_eq, Nat.succ_sub_one, rd_lt (by omega), if_pos k] at h; /-> h : 2 ^ 63 < 2 ^ 63;  k : 2 ^ 63 ≤ mem d j m✝  ⊢ False -/ omega)
theorem mem_causal (h : ∀ a < 2 * p + 2, Luck.dice d a = Luck.dice d' a) : mem d j p = mem d' j p := by
  induction p using Nat.strong_induction_on with | _ p ih =>
  --> ih : ∀ m < p, (∀ a < 2 * m + 2, Luck.dice d a = Luck.dice d' a) → mem d j m = mem d' j m
  have a : rd (mem d j) p = rd (mem d' j) p := funext fun x => by
    --> x : ℕ  ⊢ rd (mem d j) p x = rd (mem d' j) p x
    rw [rd, rd]; /-> ⊢ (if x < p then mem d j x else p) = if x < p then mem d' j x else p -/ exact ite_congr rfl (fun l => ih x l fun a _ => h a (by omega)) fun _ => rfl
  have b r : entry r d p = entry r d' p := by ext t c i; /-> t c i : ℕ  ⊢ entry r d p t c i = entry r d' p t c i -/ rw [entry, entry, Luck.dice_inj fun _ _ => h _ (by omega), Luck.dice_inj (a := _ + 1) fun _ _ => h _ (by omega)]
  rw [mem_eq, mem_eq, a, word, word, b]
theorem X_tile (t) (h : i < 32) : X d f j y (32 * t + i) = sd (mem d (f / 16)) (vm_addr f (y + t) j) i := by
  rw [X, show (32 * t + i) / 32 = t by omega, show (32 * t + i) % 32 = i by omega]
theorem pass {P : Prop} {_ : Decidable P} (h : n = 1) (e : n = if P then 1 else 0) : P := test.1 (e ▸ h)
variable [F : Prog]
omit F in
theorem shot_eq (d p i) :
    shot i (randint d (2 * p) 9223372036854775808) (randint d (2 * p + 1) 9223372036854775808) = luck_gauss (Luck.dice d (2 * p + i % 2)) := by
  have g x y (e : (x + y) / 562949953421312 = x / 562949953421312) : sample x y = luck_gauss (x + y) := by
    rw [sample]
    --> ⊢ (if luck_cdf (luck_guess (x / 562949953421312)) ≤ x then luck_guess (x / 562949953421312) else luck_gauss (x + y)) = luck_gauss (x + y)
    exact ite_eq_right_iff.2 fun h => by rw [luck_gauss, e, luck_seek, if_pos (.inr (le_add_right h))]
  obtain ⟨l, a, b⟩ := Luck.dice_eq d p
  --> l : randint d (2 * p + 1) 9223372036854775808 < 2 ^ 63
  --> a : Luck.dice d (2 * p) = randint d (2 * p) 9223372036854775808 / 4294967296 * 4294967296 + randint d (2 * p + 1) 9223372036854775808 % 4294967296
  --> b : Luck.dice d (2 * p + 1) = randint d (2 * p) 9223372036854775808 % 4294967296 * 2147483648 + randint d (2 * p + 1) 9223372036854775808 / 4294967296
  rewrite [shot]
  --> ⊢ (if i % 2 = 0 then sample (randint d (2 * p) 9223372036854775808 / 4294967296 * 4294967296) (randint d (2 * p + 1) 9223372036854775808 % 4294967296) else sample (randint d (2 * p) 9223372036854775808 % 4294967296 * 2147483648) (randint d (2 * p + 1) 9223372036854775808 / 4294967296)) = …
  split_ifs with h
  --> h : i % 2 = 0
  --> ⊢ sample (randint d (2 * p) 9223372036854775808 / 4294967296 * 4294967296) (randint d (2 * p + 1) 9223372036854775808 % 4294967296) = luck_gauss (Luck.dice d (2 * p + i % 2))
  exacts [by rw [h, add_zero, a, g _ _ (by arith [])], by rw [show i % 2 = 1 by omega, b, g _ _ (by arith [l])]]
theorem gauss_le (d a) : |gauss d a| ≤ 2048 := by
  have := (Luck.gauss_spec F.luck rfl ⟨Luck.dice d a, by unfold Luck.dice; omega⟩).1
  --> this : luck_gauss ↑⟨Luck.dice d a, ⋯⟩ < 4097
  rw [Fin.val_mk] at this
  --> this : luck_gauss (Luck.dice d a) < 4097
  rw [gauss, abs_le]; /-> ⊢ -2048 ≤ ↑(luck_gauss (Luck.dice d a)) - 2048 ∧ ↑(luck_gauss (Luck.dice d a)) - 2048 ≤ 2048 -/ omega
noncomputable def Phase.ok (h : Phase f) := pass ((F.check.2.2.1 f h.1).resolve_left h.2.not_ge) (vm_phaseOk.eq_def f)
noncomputable def Phase.page (h : Phase f) (l : y < vm_size f) := pass (h.ok.2.2.2.2.2.2.2.1 y l).1 (vm_pageOk.eq_def _)
noncomputable def Phase.gam (h : Phase f) (l : y < vm_gam f) := h.ok.2.2.2.2.2.2.2.2 y l
theorem Phase.k (h : Phase f) : vm_k f < 128 ∧ vm_panels f = (vm_k f + 31) / 32 := ⟨by rw [h.ok.1, luck_k]; omega, vm_panels.eq_def f⟩
theorem Phase.addr (h : Phase f) (y) (l : j / 32 < vm_panels f) : vm_addr f y j = 544 * (vm_top f + j / 32 * vm_size f + y) + 17 * (j % 32) ∧
    8 ≤ vm_top f ∧ vm_top f + j / 32 * vm_size f + vm_size f ≤ vm_top (f + 1) ∧ vm_top (f + 1) ≤ 2097152 :=
  ⟨vm_addr.eq_def .., by arith [h.ok, (add_one_mul _ _).ge.trans (Nat.mul_le_mul_right (vm_size f) l)]⟩
theorem Phase.col (h : Phase f) (l : j < vm_k f) : j / 32 < vm_panels f := by arith [l, h.k]
namespace Ran
variable (R : Ran d f)
include R
theorem word (hy : y < vm_size f) (hj : j / 32 < vm_panels f) (hw : w < 17) (hp : vm_addr f y j + w = p) :
    letI r := rd (mem d (f / 16)) p
    letI e := entry r d p (8 * (vm_p0 f + y) + 5) (vm_addr f 0 j)
    mem d (f / 16) p < 2 ^ 63 ∧ mem d (f / 16) p = if vm_k f ≤ j then 2 ^ 29 + 2 ^ 62
      else if w = 16 then 2 ^ 61 - tree (fun k => vm_wino (r (max (p - 1) 15 - k) + (2 ^ 25 + 2 ^ 58))) 4 0 % 2 ^ 61
      else if e (2 * w) < 2 ^ 30 then e (2 * w) + 2 ^ 33 * e (2 * w + 1) else 2 ^ 63 := by
  obtain ⟨a, -, b, g, -⟩ := R.ph.ok.2.2.2.2
  --> a : vm_top (f + 1) ≤ vm_top (f / 16 * 16 + 12);  b : vm_p0 f + vm_size f ≤ 536870912
  --> g : ∀ y < vm_size f, vm_pageOk (vm_p0 f + y) = 1 ∧ ∀ u < vm_panels f, vm_pg (vm_base (f / 16) + (vm_top f + u * vm_size f + y)) = vm_k f - 32 * u + 2048 * (vm_p0 f + y) + 1280 + 1099511627776 * (vm_top f + u * vm_size f)
  have A := R.ph.addr y hj
  --> A : vm_addr f y j = 544 * (vm_top f + j / 32 * vm_size f + y) + 17 * (j % 32) ∧ 8 ≤ vm_top f ∧ vm_top f + j / 32 * vm_size f + vm_size f ≤ vm_top (f + 1) ∧ vm_top (f + 1) ≤ 2097152
  have l := mem_lt (p := p) (job_spec _ _ R.ok).1 (by rw [mul_comm 16]; /-> ⊢ p ≤ 544 * vm_top (f / 16 * 16 + 12) - 1 -/ arith [a, A, hp, hy, hw])
  --> l : mem d (f / 16) p < 2 ^ 63
  have e := mem_eq d (f / 16) p
  --> e : mem d (f / 16) p = if 2 ^ 63 ≤ rd (mem d (f / 16)) p (p - 1) then 2 ^ 63 else Vm.word (rd (mem d (f / 16)) p) d p (vm_pg (vm_base (f / 16) + p / 544))
  replace g := (g y hy).2 _ hj
  --> g : vm_pg (vm_base (f / 16) + (vm_top f + j / 32 * vm_size f + y)) = vm_k f - 32 * (j / 32) + 2048 * (vm_p0 f + y) + 1280 + 1099511627776 * (vm_top f + j / 32 * vm_size f)
  rw [show _ + y = p / 544 by arith [A.1, hp, hw]] at g
  --> g : vm_pg (vm_base (f / 16) + p / 544) = …
  rewrite [if_neg fun k => l.ne (e.trans (if_pos k))] at e
  --> e : mem d (f / 16) p = Vm.word (rd (mem d (f / 16)) p) d p (vm_pg (vm_base (f / 16) + p / 544))
  generalize vm_pg _ = x at e g
  --> x : ℕ;  e : mem d (f / 16) p = Vm.word (rd (mem d (f / 16)) p) d p x
  --> g : x = vm_k f - 32 * (j / 32) + 2048 * (vm_p0 f + y) + 1280 + 1099511627776 * (vm_top f + j / 32 * vm_size f)
  obtain ⟨x1, x2, x3⟩ : max (x / 256 % 2 ^ 32) 5 = 8 * (vm_p0 f + y) + 5 ∧ 544 * (x / 2 ^ 40) + j % 32 * 17 = vm_addr f 0 j ∧
    (x % 256 ≤ j % 32 ↔ vm_k f ≤ j) := by
    have k := R.ph.k
    --> k : vm_k f < 128 ∧ vm_panels f = (vm_k f + 31) / 32
    have e : x % 256 = vm_k f - 32 * (j / 32) ∧ x / 256 = 8 * (vm_p0 f + y) + 5 + 2 ^ 32 * (vm_top f + j / 32 * vm_size f) := by arith [g, k.1]
    exact ⟨by arith [e.2, b, hy], by arith [e.2, b, hy, vm_addr.eq_def f 0 j], by arith [e.1]⟩
  rewrite [Vm.word, show p % 544 / 17 = j % 32 by arith [A.1, hp, hw], show p % 17 = w by arith [A.1, hp, hw], x1, x2] at e
  exact ⟨l, e.trans (if_congr x3 rfl rfl)⟩
theorem pair (hy : y < vm_size f) (hj : j / 32 < vm_panels f) (hw : w < 16) (hp : vm_addr f y j + w = p) :
    letI e i := if vm_k f ≤ j then 2 ^ 29 else entry (rd (mem d (f / 16)) p) d p (8 * (vm_p0 f + y) + 5) (vm_addr f 0 j) i
    e (2 * w) < 2 ^ 30 ∧ e (2 * w + 1) < 2 ^ 30 ∧ mem d (f / 16) p = e (2 * w) + 2 ^ 33 * e (2 * w + 1) := by
  have h := R.word hy hj (by omega) hp
  rewrite [if_neg hw.ne] at h
  --> h : mem d (f / 16) p < 2 ^ 63 ∧ mem d (f / 16) p = if vm_k f ≤ j then 2 ^ 29 + 2 ^ 62 else if entry (rd (mem d (f / 16)) p) d p (8 * (vm_p0 f + y) + 5) (vm_addr f 0 j) (2 * w) < 2 ^ 30 then entry (rd (mem d (f / 16)) p) d p (8 * (vm_p0 f + y) + 5) (vm_addr f 0 j) (2 * w) + 2 ^ 33 * entry (rd (mem d (f / 16)) p) d p (8 * (vm_p0 f + y) + 5) (vm_addr f 0 j) (2 * w + 1) else 2 ^ 63
  beta_reduce
  split_ifs at h ⊢ <;> omega
theorem col (hy : y < vm_size f) (hj : j / 32 < vm_panels f) : Col (mem d (f / 16)) (vm_addr f y j) := fun _ l => by
  --> ⊢ mem d (f / 16) (vm_addr f y j + x✝) % 2 ^ 33 < 2 ^ 30 ∧ mem d (f / 16) (vm_addr f y j + x✝) < 2 ^ 63
  arith [R.pair hy hj l rfl]
theorem corr (hy : y < vm_size f) (hj : j < vm_k f) : Corr (mem d (f / 16)) (vm_addr f y j) := by
  rewrite [Corr, (R.word hy (R.ph.col hj) (by omega) rfl).2, if_neg hj.not_ge, if_pos rfl,
    tree_rev 4 16 (fun w => vm_wino (mem d (f / 16) (vm_addr f y j + w) + (2 ^ 25 + 2 ^ 58))) rfl fun k l => by rw [rd_of (vm_addr f y j + k) (by omega)]]
  --> ⊢ (2 ^ 61 - (∑ k ∈ range 16, vm_wino (mem d (f / 16) (vm_addr f y j + k) + (2 ^ 25 + 2 ^ 58))) % 2 ^ 61 + ∑ w ∈ range 16, vm_wino (mem d (f / 16) (vm_addr f y j + w) + (2 ^ 25 + 2 ^ 58))) % 2 ^ 61 = 0
  omega
theorem le (hy : y + i / 32 < vm_size f) (hj : j / 32 < vm_panels f) : |X d f j y i| ≤ 2 ^ 29 := (R.col hy hj).le (by omega)
theorem digit (hy : y < vm_size f) (hj : j / 32 < vm_panels f) (hi : i < 32) (hp : vm_addr f y j + i / 2 = p) :
    sd (mem d (f / 16)) (vm_addr f y j) i + 2 ^ 29 =
      (if vm_k f ≤ j then 2 ^ 29 else entry (rd (mem d (f / 16)) p) d p (8 * (vm_p0 f + y) + 5) (vm_addr f 0 j) i : ℕ) := by
  have h := R.pair hy hj (by omega) hp
  beta_reduce at h
  rw [sd, hp, vm_half]
  --> ⊢ ↑(if i % 2 = 0 then mem d (f / 16) p % 4294967296 else mem d (f / 16) p / 8589934592) - 2 ^ 29 + 2 ^ 29 = …
  split
  --> h✝ : i % 2 = 0  ⊢ ↑(mem d (f / 16) p % 4294967296) - 2 ^ 29 + 2 ^ 29 = …
  · rw [show 2 * (i / 2) = i by omega] at h; arith [h]
  --> h✝ : ¬i % 2 = 0  ⊢ ↑(mem d (f / 16) p / 8589934592) - 2 ^ 29 + 2 ^ 29 = …
  · rw [show 2 * (i / 2) + 1 = i by omega] at h; arith [h]
theorem zero (hy : y + i / 32 < vm_size f) (hj : j / 32 < vm_panels f) (h : vm_k f ≤ j ∨ vm_rows (vm_p0 f + (y + i / 32)) ≤ i % 32) : X d f j y i = 0 := by
  have e := R.digit (i := i % 32) hy hj (by omega) rfl
  --> e : sd (mem d (f / 16)) (vm_addr f (y + i / 32) j) (i % 32) + 2 ^ 29 = ↑(if vm_k f ≤ j then 2 ^ 29 else entry (rd (mem d (f / 16)) (vm_addr f (y + i / 32) j + i % 32 / 2)) d (vm_addr f (y + i / 32) j + i % 32 / 2) (8 * (vm_p0 f + (y + i / 32)) + 5) (vm_addr f 0 j) (i % 32))
  rw [ite_eq_left_iff.2 fun k => by rw [entry]; exact if_neg (h.resolve_left k).not_gt] at e
  --> e : sd (mem d (f / 16)) (vm_addr f (y + i / 32) j) (i % 32) + 2 ^ 29 = ↑(2 ^ 29)
  rw [X]; /-> ⊢ sd (mem d (f / 16)) (vm_addr f (y + i / 32) j) (i % 32) = 0 -/ arith [e]
theorem round {P} {J : ℤ} (hy : y + i / 32 < vm_size f) (hj : j < vm_k f) (hP : vm_p0 f + (y + i / 32) = P) (hi : i % 32 < vm_rows P) (hu : vm_up P ≤ y)
    (h : 288230376151711744 ∣ deltas d f j (y + i / 32) (i % 32) - (J + if vm_up P = 0 then 0 else 1099511627776 * X d f j (y - vm_up P) i))
    (l : |J| ≤ 2 ^ 58 - 2 ^ 43 + 2 ^ 20) : |4096 * X d f j y i - J - vm_amp P * gauss d (slot f j y i)| ≤ 2048 := by
  obtain ⟨p, hp⟩ : ∃ p, vm_addr f (y + i / 32) j + i % 32 / 2 = p := ⟨_, rfl⟩
  have e := R.digit hy (R.ph.col hj) (by arith []) hp
  --> e : sd (mem d (f / 16)) (vm_addr f (y + i / 32) j) (i % 32) + 2 ^ 29 = ↑(if vm_k f ≤ j then 2 ^ 29 else entry (rd (mem d (f / 16)) p) d p (8 * (vm_p0 f + (y + i / 32)) + 5) (vm_addr f 0 j) (i % 32))
  obtain ⟨a, b, c⟩ := hP ▸ R.ph.page hy
  --> a : vm_count P ≤ 65536;  b : vm_amp P ≤ 1073741824
  --> c : (vm_T (8 * P + 3) + 2048 * vm_amp P + vm_mid (vm_first P) (vm_count P)) % 288230376151711744 = 2199023257600
  have g : 2 * (p % 17) < vm_rows P := by unfold vm_addr at hp; /-> hp : 544 * (vm_top f + j / 32 * vm_size f + (y + i / 32)) + 17 * (j % 32) + i % 32 / 2 = p -/ arith [hp, hi]
  have n i x y z : vm_amp P * shot i (if vm_amp P ≠ 0 then x else y) z = vm_amp P * shot i x z := by
    by_cases h : vm_amp P = 0 <;> simp [h]
  have s := tally_eq (fun s => seg (rd (mem d (f / 16)) p) (3 * (vm_first P + s) + 2) (vm_addr f 0 j) (i % 32)) a
  --> s : tally (fun s => seg (rd (mem d (f / 16)) p) (3 * (vm_first P + s) + 2) (vm_addr f 0 j) (i % 32)) (vm_count P) % 2 ^ 58 = (∑ s ∈ range (vm_count P), seg (rd (mem d (f / 16)) p) (3 * (vm_first P + s) + 2) (vm_addr f 0 j) (i % 32)) % 2 ^ 58
  have t s : max (3 * vm_first P + 2 + 3 * s) 2 = 3 * (vm_first P + s) + 2 := by arith []
  have u : vm_addr f 0 j % 2 ^ 32 = vm_addr f 0 j := by arith [R.ph.addr 0 (R.ph.col hj)]
  rewrite [if_neg hj.not_ge, hP, entry] at e
  simp -implicitDefEqProofs -dsimp only [Nat.reduceSubDiff, ← vm_rows.eq_1, ← vm_amp.eq_1, ← vm_count.eq_1, ← vm_first.eq_1, ← vm_up.eq_1,
    hi, true_and, if_true, g, n, t, u, shot_eq, Nat.mod_mod] at e
  --> e : … = ↑((tally (fun s => seg (rd (mem d (f / 16)) p) (3 * (vm_first P + s) + 2) (vm_addr f 0 j) (i % 32)) (vm_count P) + vm_T (8 * P + 3) + vm_amp P * luck_gauss (Luck.dice d (2 * p + i % 32 % 2)) + if vm_up P = 0 then 0 else (262144 - vm_half (rd (mem d (f / 16)) p (p - 544 * vm_up P)) (i % 32) % 262144) * 2 ^ 40) % 2 ^ 58 / 4096)
  rewrite [show 2 * p + _ = slot f j y i by rw [slot]; arith [hp]] at e
  --> e : … = ↑((… + vm_amp P * luck_gauss (Luck.dice d (slot f j y i)) + …) % 2 ^ 58 / 4096)
  generalize tally _ _ = T at e s
  --> T : ℕ;  e : … = ↑((T + vm_T (8 * P + 3) + … + …) % 2 ^ 58 / 4096);  s : T % 2 ^ 58 = …
  simp -implicitDefEqProofs -dsimp only [deltas.eq_1, delta.eq_1, seg.eq_1, Nat.reduceSubDiff, hp, hP, sum_sub_distrib, ← Nat.cast_sum] at s h
  --> s : T % 2 ^ 58 = (∑ x ∈ range (vm_count P), vm_times (raw (rd (mem d (f / 16)) p) (vm_D (3 * (vm_first P + x) + 2)) (vm_D (3 * (vm_first P + x) + 1) / 576460752303423488) (vm_addr f 0 j) (i % 32)) (vm_D (3 * (vm_first P + x))) (vm_D (3 * (vm_first P + x) + 1))) % 2 ^ 58
  --> h : 288230376151711744 ∣ ↑(∑ x ∈ range (vm_count P), vm_times (raw (rd (mem d (f / 16)) p) (vm_D (3 * (vm_first P + x) + 2)) (vm_D (3 * (vm_first P + x) + 1) / 576460752303423488) (vm_addr f 0 j) (i % 32)) (vm_D (3 * (vm_first P + x))) (vm_D (3 * (vm_first P + x) + 1))) - ↑(∑ x ∈ range (vm_count P), vm_times 4611686018427387904 (vm_D (3 * (vm_first P + x))) (vm_D (3 * (vm_first P + x) + 1))) - …
  replace c := And.intro (And.intro c s) (mid_eq (vm_first P) (vm_count P))
  have m := abs_le.1 (abs_mul_le (x := vm_amp P) (A := 1073741824) (by simpa) (gauss_le d (slot f j y i)))
  --> m : -(1073741824 * 2048) ≤ ↑(vm_amp P) * gauss d (slot f j y i) ∧ ↑(vm_amp P) * gauss d (slot f j y i) ≤ 1073741824 * 2048
  rw [gauss, mul_sub] at m ⊢
  --> m : -(1073741824 * 2048) ≤ ↑(vm_amp P) * ↑(luck_gauss (Luck.dice d (slot f j y i))) - ↑(vm_amp P) * 2048 ∧ ↑(vm_amp P) * ↑(luck_gauss (Luck.dice d (slot f j y i))) - ↑(vm_amp P) * 2048 ≤ 1073741824 * 2048
  --> ⊢ |4096 * X d f j y i - J - (↑(vm_amp P) * ↑(luck_gauss (Luck.dice d (slot f j y i))) - ↑(vm_amp P) * 2048)| ≤ 2048
  rw [abs_le] at l ⊢
  --> l : -(2 ^ 58 - 2 ^ 43 + 2 ^ 20) ≤ J ∧ J ≤ 2 ^ 58 - 2 ^ 43 + 2 ^ 20
  --> ⊢ -2048 ≤ … ∧ 4096 * X d f j y i - J - (↑(vm_amp P) * ↑(luck_gauss (Luck.dice d (slot f j y i))) - ↑(vm_amp P) * 2048) ≤ 2048
  rw [← X] at e
  --> e : X d f j y i + 2 ^ 29 = …
  split_ifs at e h with k
  --> k : vm_up P = 0;  e : X d f j y i + 2 ^ 29 = ↑((… + 0) % 2 ^ 58 / 4096)
  --> h : 288230376151711744 ∣ … - (J + 0)
  · arith [e, h, m, l, c, abs_le.1 (R.le hy (R.ph.col hj))]
  --> k : ¬vm_up P = 0;  e : X d f j y i + 2 ^ 29 = ↑((… + …) % 2 ^ 58 / 4096)
  --> h : 288230376151711744 ∣ … - (J + …)
  · rewrite [rd_of (vm_addr f (y - vm_up P + i / 32) j + i % 32 / 2) (by unfold vm_addr at hp ⊢; arith [hp, hu, k])] at e
    --> e : X d f j y i + 2 ^ 29 = ↑((… + (262144 - vm_half (mem d (f / 16) (vm_addr f (y - vm_up P + i / 32) j + i % 32 / 2)) (i % 32) % 262144) * 2 ^ 40) % 2 ^ 58 / 4096)
    rewrite [X, sd] at h
    --> h : 288230376151711744 ∣ … - (J + 1099511627776 * (↑(vm_half (mem d (f / 16) (vm_addr f (y - vm_up P + i / 32) j + i % 32 / 2)) (i % 32)) - 2 ^ 29))
    arith [e, h, m, l, c, abs_le.1 (R.le hy (R.ph.col hj))]
theorem gam (hy : y + i / 32 < vm_gam f) (hj : j < vm_k f) : X d f j y i = gauss d (slot f j y i) := by
  obtain ⟨a, b, c, e, r⟩ := R.ph.gam hy
  --> a : y + i / 32 < vm_size f;  b : vm_count (vm_p0 f + (y + i / 32)) = 0
  --> c : vm_up (vm_p0 f + (y + i / 32)) = 0;  e : vm_amp (vm_p0 f + (y + i / 32)) = 4096
  --> r : vm_rows (vm_p0 f + (y + i / 32)) = 32
  have := R.round (J := 0) a hj rfl (by omega) (by omega) (by simp [deltas, b, c]) (by simp)
  --> this : |4096 * X d f j y i - 0 - ↑(vm_amp (vm_p0 f + (y + i / 32))) * gauss d (slot f j y i)| ≤ 2048
  rw [e, abs_le] at this
  --> this : -2048 ≤ 4096 * X d f j y i - 0 - ↑4096 * gauss d (slot f j y i) ∧ 4096 * X d f j y i - 0 - ↑4096 * gauss d (slot f j y i) ≤ 2048
  arith [this]
end Ran
end
end Neel.Vm
end
section -- Vm.Strip
namespace Neel.Vm
run_prune
open Finset Numerics Chance
noncomputable section
variable {d : Draw} {f g j y Y i w o h r c s : ℕ}
noncomputable def md (o h i k : ℕ) : ℤ := if h < mask o (i / 32) (k / 32) then vm_digit (vm_round (vm_num o i k)) h - 2 ^ 25 else 0
theorem cut_eq (o i k) : vm_cut (vm_num o i k) (mask o (i / 32) (k / 32)) - 2 ^ 54 = 536870912 * md o 0 i k + 8 * md o 1 i k := by
  rewrite [vm_cut, md, md, vm_digit, vm_digit, if_pos rfl, if_neg one_ne_zero]
  generalize e : vm_round _ = y
  --> y : ℕ;  e : vm_round (vm_num o i k) = y
  --> ⊢ ↑(if mask o (i / 32) (k / 32) = 0 then 18014398509481984 else if mask o (i / 32) (k / 32) = 1 then 536870912 * vm_high y else 8 * y) - 2 ^ 54 = (536870912 * if 0 < mask o (i / 32) (k / 32) then ↑(vm_high y) - 2 ^ 25 else 0) + 8 * if 1 < mask o (i / 32) (k / 32) then ↑(y + 33554432 - 67108864 * vm_high y) - 2 ^ 25 else 0
  replace e := high_le e
  --> e : vm_high y ≤ 2 ^ 26 ∧ 2 ^ 26 * vm_high y ≤ y + 2 ^ 25 ∧ y ≤ 2 ^ 26 * vm_high y + 2 ^ 25
  split_ifs <;> omega
theorem strip_sum (ok : vm_stripOk o (i / 32) h w r c = 1) (l : i < r ∧ r ≤ 256 ∧ c ≤ 256 ∧ h < 2) (u : ℕ → ℤ) :
    ∑ k ∈ range c, md o h i k * u k = ∑ t ∈ range (w % 16), ∑ k ∈ range 32, ad (w / 256 + i % 32 * (w % 16) + t) k * u (32 * (w / 16 % 16 + t) + k) := by
  obtain ⟨le, -, m, e⟩ := pass ok (vm_stripOk.eq_def ..)
  --> le : w / 16 % 16 + w % 16 ≤ (c + 31) / 32
  --> m : ∀ u < (c + 31) / 32, min ((if o % 2 = 0 then vm_mask (o / 2) (i / 32) u else vm_mask (o / 2) u (i / 32)) - h) 1 = if w / 16 % 16 ≤ u ∧ u < w / 16 % 16 + w % 16 then 1 else 0
  --> e : ∀ u < w % 16, ∀ i_1 < min 32 (r - 32 * (i / 32)), vm_chunk (w / 256 + i_1 * (w % 16) + u) = h + 2 * (w / 16 % 16 + u) + 16 * (32 * (i / 32) + i_1) + 4096 * c + 2097152 * o
  simp only [← mask.eq_1] at m
  --> m : ∀ u < (c + 31) / 32, min (mask o (i / 32) u - h) 1 = …
  generalize w % 16 = n, w / 16 % 16 = a at *
  --> n a : ℕ;  le : a + n ≤ (c + 31) / 32
  --> e : ∀ u < n, ∀ i_1 < min 32 (r - 32 * (i / 32)), vm_chunk (w / 256 + i_1 * n + u) = h + 2 * (a + u) + 16 * (32 * (i / 32) + i_1) + 4096 * c + 2097152 * o
  --> m : ∀ u < (c + 31) / 32, min (mask o (i / 32) u - h) 1 = if a ≤ u ∧ u < a + n then 1 else 0
  --> ⊢ ∑ k ∈ range c, md o h i k * u k = ∑ t ∈ range n, ∑ k ∈ range 32, ad (w / 256 + i % 32 * n + t) k * u (32 * (a + t) + k)
  rw [sum_tiles 32 ((c + 31) / 32) _ (by omega) fun _ _ _ _ => rfl, sum_window a n (by omega)]
  --> ⊢ (∑ t ∈ range n, ∑ k ∈ range 32, if 32 * (a + t) + k < c then md o h i (32 * (a + t) + k) * u (32 * (a + t) + k) else 0) = …
  · refine sum_eq fun t ht => sum_eq fun k hk => ?_
    --> t : ℕ;  ht : t < n;  k : ℕ;  hk : k < 32  ⊢ (if 32 * (a + t) + k < c then … else 0) = …
    specialize e t ht (i % 32) (by omega)
    --> e : vm_chunk (w / 256 + i % 32 * n + t) = h + 2 * (a + t) + 16 * (32 * (i / 32) + i % 32) + 4096 * c + 2097152 * o
    rw [ad, vm_get, md]
    generalize vm_chunk _ = x at e
    --> x : ℕ;  e : x = h + 2 * (a + t) + 16 * (32 * (i / 32) + i % 32) + 4096 * c + 2097152 * o
    --> ⊢ (if 32 * (a + t) + k < c then (if h < mask o (i / 32) ((32 * (a + t) + k) / 32) then ↑(vm_digit (vm_round (vm_num o i (32 * (a + t) + k))) h) - 2 ^ 25 else 0) * u (32 * (a + t) + k) else 0) = (↑(if 32 * (x / 2 % 8) + k < x / 4096 % 512 then vm_digit (vm_round (vm_num (x / 2097152) (x / 16 % 256) (32 * (x / 2 % 8) + k))) (x % 2) else 33554432) - 2 ^ 25) * u (32 * (a + t) + k)
    have x1 : x / 16 = i + 256 * (c + 512 * o) := by arith [e, l, le, ht]
    have x2 : x / 4096 = c + 512 * o := by arith [x1, l]
    rw [show x / 2 % 8 = a + t by arith [e, x1, l], show x / 4096 % 512 = c by arith [x2, l], show x / 2097152 = o by arith [x2, l],
      show x / 16 % 256 = i by arith [x1, l], show x % 2 = h by arith [e, l], show (32 * (a + t) + k) / 32 = a + t by arith [hk],
      if_pos (c := h < _) (by arith [(m (a + t) (by arith [le, ht])).trans (if_pos (by arith [ht]))])]
    --> ⊢ (if 32 * (a + t) + k < c then (… - 2 ^ 25) * u (32 * (a + t) + k) else 0) = (↑(if 32 * (a + t) + k < c then vm_digit (vm_round (vm_num o i (32 * (a + t) + k))) h else 33554432) - 2 ^ 25) * u (32 * (a + t) + k)
    split <;> simp
  --> ⊢ ∀ t < (c + 31) / 32, ¬(a ≤ t ∧ t < a + n) → (∑ k ∈ range 32, if 32 * t + k < c then md o h i (32 * t + k) * u (32 * t + k) else 0) = 0
  · refine fun t ht n => sum_nil fun k hk => ?_
    --> le : a + n✝ ≤ (c + 31) / 32
    --> e : ∀ u < n✝, ∀ i_1 < min 32 (r - 32 * (i / 32)), vm_chunk (w / 256 + i_1 * n✝ + u) = …
    --> m : ∀ u < (c + 31) / 32, min (mask o (i / 32) u - h) 1 = if a ≤ u ∧ u < a + n✝ then 1 else 0;  t : ℕ
    --> ht : t < (c + 31) / 32;  n : ¬(a ≤ t ∧ t < a + n✝);  k : ℕ;  hk : k < 32
    --> ⊢ (if 32 * t + k < c then md o h i (32 * t + k) * u (32 * t + k) else 0) = 0
    rw [md, show (32 * t + k) / 32 = t by arith [hk], if_neg (c := h < _) (by arith [(m t ht).trans (if_neg n)]), zero_mul, ite_self]
theorem Gives.ite {S T P Q} (c) [Decidable c] (h : c → Gives d f j i w Y S P) (k : ¬c → Gives d f j i w Y T Q) :
    Gives d f j i w Y (if c then S else T) fun z r => if c then P z r else Q z r := by
  by_cases c <;> simp [*]
theorem Gives.one {S P t} (e : o = 1) (k : Gives d f j i 1 Y S P) : Gives d f j i (vm_span o t h) Y (if h = 0 then S else 0) P := by
  rw [Gives, vm_span, e, if_pos one_lt_two, Nat.add_mul_mod_self_left]
  --> ⊢ (1 - h) % 16 ≤ 8 ∧ |if h = 0 then S else 0| ≤ ↑((1 - h) % 16) * 2 ^ 59 ∧ ∀ (z r p : ℕ), (1 - h) % 16 ≠ 0 → vm_addr f Y j ≤ p ∧ p < 2 ^ 32 → P z r → (if z ≠ 0 ∧ z ≤ 8 then z else 1) = (1 - h) % 16 ∧ ↑(raw (rd (mem d (f / 16)) p) r z (vm_addr f 0 j) (i % 32)) = 2 ^ 62 + if h = 0 then S else 0
  cases h
  --> ⊢ (1 - 0) % 16 ≤ 8 ∧ |if 0 = 0 then S else 0| ≤ ↑((1 - 0) % 16) * 2 ^ 59 ∧ ∀ (z r p : ℕ), (1 - 0) % 16 ≠ 0 → vm_addr f Y j ≤ p ∧ p < 2 ^ 32 → P z r → (if z ≠ 0 ∧ z ≤ 8 then z else 1) = (1 - 0) % 16 ∧ … = 2 ^ 62 + if 0 = 0 then S else 0
  exacts [by rwa [if_pos rfl], by simp]
variable [Prog] (R : Ran d f) (hj : j < vm_k f)
include R hj
theorem Ran.strip (ok : vm_stripOk o (i / 32) h w r c = 1) (l : i < r ∧ r ≤ 256 ∧ c ≤ 256 ∧ h < 2) (hy : y + (c + 31) / 32 ≤ Y ∧ Y ≤ vm_size f) :
    Gives d f j i w Y (∑ k ∈ range c, md o h i k * X d f j y k)
      fun z r => z = w % 16 ∧ r % 4294967296 + 1 = w / 256 + w % 16 ∧ r / 4294967296 + 528 = 544 * (y + w / 16 % 16 + w % 16) := by
  obtain ⟨le, h8, -⟩ := pass ok (vm_stripOk.eq_def ..)
  --> le : w / 16 % 16 + w % 16 ≤ (c + 31) / 32;  h8 : 8 ≤ w / 256
  rewrite [strip_sum ok l, Gives]
  generalize w % 16 = n, w / 16 % 16 = a, w / 256 = b at *
  --> n a b : ℕ;  le : a + n ≤ (c + 31) / 32;  h8 : 8 ≤ b  ⊢ (long)
  have col t (ht : t < n) := R.col (y := y + (a + t)) (by omega) (R.ph.col hj)
  --> col : ∀ t < n, Col (mem d (f / 16)) (vm_addr f (y + (a + t)) j)  ⊢ (long)
  refine ⟨by omega, abs_sum_le fun t ht => ?_, ?_⟩
  --> t : ℕ;  ht : t < n
  --> ⊢ |∑ k ∈ range 32, ad (b + i % 32 * n + t) k * X d f j y (32 * (a + t) + k)| ≤ 2 ^ 59
  · exact (abs_sum_le fun k hk => abs_mul_le (ad_le ..) (X_tile _ hk ▸ (col t ht).le hk)).trans (by norm_num)
  --> ⊢ ∀ (z r p : ℕ), n ≠ 0 → vm_addr f Y j ≤ p ∧ p < 2 ^ 32 → z = n ∧ r % 4294967296 + 1 = b + n ∧ r / 4294967296 + 528 = 544 * (y + a + n) → (if z ≠ 0 ∧ z ≤ 8 then z else 1) = n ∧ ↑(raw (rd (mem d (f / 16)) p) r z (vm_addr f 0 j) (i % 32)) = 2 ^ 62 + ∑ t ∈ range n, ∑ k ∈ range 32, ad (b + i % 32 * n + t) k * X d f j y (32 * (a + t) + k)
  rintro n r p n0 hp ⟨rfl, e1, e2⟩
  --> ok : vm_stripOk o (i / 32) h w r✝ c = 1;  l : i < r✝ ∧ r✝ ≤ 256 ∧ c ≤ 256 ∧ h < 2;  p : ℕ
  --> hp : vm_addr f Y j ≤ p ∧ p < 2 ^ 32;  n0 : n ≠ 0;  e1 : r % 4294967296 + 1 = b + n
  --> e2 : r / 4294967296 + 528 = 544 * (y + a + n)
  --> ⊢ (if n ≠ 0 ∧ n ≤ 8 then n else 1) = n ∧ ↑(raw (rd (mem d (f / 16)) p) r n (vm_addr f 0 j) (i % 32)) = …
  refine ⟨if_pos (by arith [n0, le, l]), ?_⟩
  --> ⊢ ↑(raw (rd (mem d (f / 16)) p) r n (vm_addr f 0 j) (i % 32)) = 2 ^ 62 + ∑ t ∈ range n, ∑ k ∈ range 32, ad (b + i % 32 * n + t) k * X d f j y (32 * (a + t) + k)
  have A y := vm_addr.eq_def f y j
  --> A : ∀ (y : ℕ), vm_addr f y j = 544 * (vm_top f + j / 32 * vm_size f + y) + 17 * (j % 32)
  rewrite [raw, if_pos (by arith [n0, le, l]), max_eq_left (b := 3824) (by arith [A 0, R.ph.ok.2.2.1]), max_eq_left (b := 7) (by arith [e1, h8, n0]),
    max_eq_left (by arith [e1, h8, n0]), if_pos (by arith [e2, A 0, A Y, hp, hy, le, @rd_top (mem d (f / 16)) p hp.2]),
    chunks_eq (by arith [n0]) (by arith [le, l]), ← sum_range_reflect, add_right_inj]
  --> ⊢ ∑ j_1 ∈ range n, (↑(chunk (rd (mem d (f / 16)) p) (16 * (r % 2 ^ 32 + i % 32 * n) + 15) (r % 2 ^ 32 + i % 32 * n) (r / 2 ^ 32 + vm_addr f 0 j) (n - 1 - j_1)) - 2 ^ 59) = …
  refine sum_eq fun t ht => (chunk_spec (b + i % 32 * n + t) (col t ht) (R.corr (by arith [hy, le, ht]) hj) ⟨rfl, by arith [e1, ht], ?_⟩).trans ?_
  --> t : ℕ;  ht : t < n
  --> ⊢ r / 2 ^ 32 + vm_addr f 0 j = vm_addr f (y + (a + t)) j + 16 + 544 * (n - 1 - t) ∧ r / 2 ^ 32 + vm_addr f 0 j < p
  · arith [e2, A 0, A Y, A (y + (a + t)), hp, hy, le, ht]
  --> t : ℕ;  ht : t < n
  --> ⊢ ∑ i_1 ∈ range 32, ad (b + i % 32 * n + t) i_1 * sd (mem d (f / 16)) (vm_addr f (y + (a + t)) j) i_1 = …
  · exact sum_eq fun k hk => by rw [X_tile _ hk]
theorem Ran.scalar (hy : y + i / 32 < Y ∧ Y ≤ vm_size f) (e : s = i / 32) :
    Gives d f j i 1 Y (1073741824 * X d f j y i) fun z r => z = 0 ∧ r / 4294967296 = 544 * (y + s) := by
  refine ⟨by omega, abs_le.2 (by arith [abs_le.1 (R.le (hy.1.trans_le hy.2) (R.ph.col hj))]), ?_⟩
  --> ⊢ ∀ (z r p : ℕ), 1 % 16 ≠ 0 → vm_addr f Y j ≤ p ∧ p < 2 ^ 32 → (fun z r => …) z r → (if z ≠ 0 ∧ z ≤ 8 then z else 1) = 1 % 16 ∧ ↑(raw (rd (mem d (f / 16)) p) r z (vm_addr f 0 j) (i % 32)) = 2 ^ 62 + 1073741824 * X d f j y i
  rintro _ r p - hp ⟨rfl, k⟩
  --> r p : ℕ;  hp : vm_addr f Y j ≤ p ∧ p < 2 ^ 32;  k : r / 4294967296 = 544 * (y + s)
  --> ⊢ (if 0 ≠ 0 ∧ 0 ≤ 8 then 0 else 1) = 1 % 16 ∧ ↑(raw (rd (mem d (f / 16)) p) r 0 (vm_addr f 0 j) (i % 32)) = 2 ^ 62 + 1073741824 * X d f j y i
  refine ⟨rfl, ?_⟩
  --> ⊢ ↑(raw (rd (mem d (f / 16)) p) r 0 (vm_addr f 0 j) (i % 32)) = 2 ^ 62 + 1073741824 * X d f j y i
  have A y := vm_addr.eq_def f y j
  --> A : ∀ (y : ℕ), vm_addr f y j = 544 * (vm_top f + j / 32 * vm_size f + y) + 17 * (j % 32)
  rewrite [raw, if_neg (by simp), if_pos rfl, X, sd, rd_of (vm_addr f (y + i / 32) j + i % 32 / 2)]
  --> ⊢ ↑(vm_half (mem d (f / 16) (vm_addr f (y + i / 32) j + i % 32 / 2)) (i % 32) * 2 ^ 30 + 7 * 2 ^ 59) = 2 ^ 62 + 1073741824 * (↑(vm_half (mem d (f / 16) (vm_addr f (y + i / 32) j + i % 32 / 2)) (i % 32)) - 2 ^ 29)
  exacts [by arith [], by arith [A 0, A Y, A (y + i / 32), R.ph.ok.2.2.1, e, k, hp, hy]]
theorem Ran.mix {t} (G : Phase g) (e : g + 1 = f) (k0 : vm_k g ≠ 0) (hy : y + i / 32 < vm_size g ∧ vm_gam f ≤ Y ∧ t = i / 32) (hs : s < vm_d (f / 16)) :
    Gives d f j i 1 Y (4096 * ∑ k ∈ range (vm_k g), X d g k y i * gauss d (slot (g + 1) j (s * vm_panels g) k))
      fun z r => z = (vm_k g + 7) / 8 + 8 ∧ r % 4096 = s * vm_panels g ∧ r / 4096 % 1048576 = vm_size g ∧ r / 4294967296 = 544 * (vm_top g + (y + t)) := by
  have job : g / 16 = f / 16 := by arith [e, G.2]
  have Q : Ran d g := ⟨G, job ▸ R.ok⟩
  replace hs : s * vm_panels g + vm_panels g ≤ vm_gam f := by
    rw [vm_gam, if_neg (by arith [e, G.2, hj]), show f - 1 = g by arith [e], ← add_one_mul]
    --> ⊢ (s + 1) * vm_panels g ≤ vm_d (f / 16) * vm_panels g
    exact Nat.mul_le_mul_right _ hs
  generalize s * _ = s, hn : (vm_k g + 7) / 8 = n at *
  --> n : ℕ;  hn : (vm_k g + 7) / 8 = n;  hs : s + vm_panels g ≤ vm_gam f
  --> ⊢ Gives d f j i 1 Y (4096 * ∑ k ∈ range (vm_k g), X d g k y i * gauss d (slot (g + 1) j s k)) fun z r => z = n + 8 ∧ r % 4096 = s ∧ …
  have col u (hu : u < n) k (hk : k < 8) : (8 * u + k) / 32 < vm_panels g := by arith [G.k, hn, hu, hk]
  have gam u hu k hk := R.gam ((Nat.add_lt_add_left (col u hu k hk) s).trans_le hs) hj
  --> gam : ∀ u < n, ∀ k < 8, X d f j s (8 * u + k) = gauss d (slot f j s (8 * u + k))
  have le u hu k hk := abs_mul_le (Q.le hy.1 (col u hu k hk)) (gauss_le d (slot f j s (8 * u + k)))
  --> le : ∀ u < n, ∀ k < 8, |X d g (8 * u + k) y i * gauss d (slot f j s (8 * u + k))| ≤ 2 ^ 29 * 2048
  rewrite [e, sum_tiles 8 n _ (by arith [hn]) fun u hu k hk => (ite_eq_left_iff.2 fun h => by rw [Q.zero hy.1 (col u hu k hk) (.inl (not_lt.1 h)), zero_mul]).symm]
  --> ⊢ Gives d f j i 1 Y (4096 * ∑ t ∈ range n, ∑ k ∈ range 8, X d g (8 * t + k) y i * gauss d (slot f j s (8 * t + k))) …
  refine ⟨by arith [], abs_le.2 (by arith [abs_le.1 (abs_sum_le fun u hu => abs_sum_le (le u hu)), hn, G.k]), ?_⟩
  --> ⊢ ∀ (z r p : ℕ), 1 % 16 ≠ 0 → vm_addr f Y j ≤ p ∧ p < 2 ^ 32 → (fun z r => …) z r → (if z ≠ 0 ∧ z ≤ 8 then z else 1) = 1 % 16 ∧ ↑(raw (rd (mem d (f / 16)) p) r z (vm_addr f 0 j) (i % 32)) = 2 ^ 62 + 4096 * ∑ t ∈ range n, ∑ k ∈ range 8, X d g (8 * t + k) y i * gauss d (slot f j s (8 * t + k))
  rintro _ r p - hp ⟨rfl, e1, e2, e3⟩
  --> r p : ℕ;  hp : vm_addr f Y j ≤ p ∧ p < 2 ^ 32;  e1 : r % 4096 = s
  --> e2 : r / 4096 % 1048576 = vm_size g;  e3 : r / 4294967296 = 544 * (vm_top g + (y + t))
  --> ⊢ (if n + 8 ≠ 0 ∧ n + 8 ≤ 8 then n + 8 else 1) = 1 % 16 ∧ ↑(raw (rd (mem d (f / 16)) p) r (n + 8) (vm_addr f 0 j) (i % 32)) = …
  refine ⟨if_neg (by arith [hn, k0]), ?_⟩
  --> ⊢ ↑(raw (rd (mem d (f / 16)) p) r (n + 8) (vm_addr f 0 j) (i % 32)) = 2 ^ 62 + 4096 * ∑ t ∈ range n, ∑ k ∈ range 8, X d g (8 * t + k) y i * gauss d (slot f j s (8 * t + k))
  suffices ∀ u < n, (mixed (rd (mem d (f / 16)) p) r (vm_addr f 0 j) (i % 32) u : ℤ) =
      2 ^ 43 + ∑ k ∈ range 8, X d g (8 * u + k) y i * gauss d (slot f j s (8 * u + k)) by
    --> this : ∀ u < n, ↑(mixed (rd (mem d (f / 16)) p) r (vm_addr f 0 j) (i % 32) u) = 2 ^ 43 + ∑ k ∈ range 8, X d g (8 * u + k) y i * gauss d (slot f j s (8 * u + k))
    replace this := sum_eq this
    --> this : ∑ k ∈ range n, ↑(mixed (rd (mem d (f / 16)) p) r (vm_addr f 0 j) (i % 32) k) = ∑ k ∈ range n, (2 ^ 43 + ∑ k_1 ∈ range 8, X d g (8 * k + k_1) y i * gauss d (slot f j s (8 * k + k_1)))
    rw [sum_add_distrib, sum_const, card_range, nsmul_eq_mul, ← Nat.cast_sum] at this
    --> this : ↑(∑ x ∈ range n, mixed (rd (mem d (f / 16)) p) r (vm_addr f 0 j) (i % 32) x) = ↑n * 2 ^ 43 + ∑ x ∈ range n, ∑ k ∈ range 8, X d g (8 * x + k) y i * gauss d (slot f j s (8 * x + k))
    rewrite [raw, if_neg (by arith [hn, k0]), if_neg (by arith []), Nat.add_sub_cancel]
    --> ⊢ ↑((∑ u ∈ range n, mixed (rd (mem d (f / 16)) p) r (vm_addr f 0 j) (i % 32) u) * 4096 + (128 - n) * 2 ^ 55) = …
    arith [this, hn, G.k]
  intro u hu
  --> u : ℕ;  hu : u < n
  have u4 k (hk : k < 8) : (8 * u + k) / 32 = u / 4 := by arith [hk]
  have A k hk := u4 k hk ▸ G.addr (y + i / 32) (col u hu k hk)
  --> A : ∀ k < 8, vm_addr g (y + i / 32) (8 * u + k) = 544 * (vm_top g + u / 4 * vm_size g + (y + i / 32)) + 17 * ((8 * u + k) % 32) ∧ 8 ≤ vm_top g ∧ vm_top g + u / 4 * vm_size g + vm_size g ≤ vm_top (g + 1) ∧ vm_top (g + 1) ≤ 2097152
  have B y := R.ph.addr y (R.ph.col hj)
  --> B : ∀ (y : ℕ), vm_addr f y j = 544 * (vm_top f + j / 32 * vm_size f + y) + 17 * (j % 32) ∧ 8 ≤ vm_top f ∧ vm_top f + j / 32 * vm_size f + vm_size f ≤ vm_top (f + 1) ∧ vm_top (f + 1) ≤ 2097152
  have x k (hk : k < 8) : X d g (8 * u + k) y i * gauss d (slot f j s (8 * u + k)) =
      sd (mem d (f / 16)) (vm_addr g (y + i / 32) (8 * u + 0) + 17 * k) (i % 32) * sd (mem d (f / 16)) (vm_addr f (s + u / 4) j) (8 * (u % 4) + k) := by
    rw [← gam u hu k hk, X, X, job, u4 k hk, show (8 * u + k) % 32 = 8 * (u % 4) + k by arith [hk]]
    --> ⊢ sd (mem d (f / 16)) (vm_addr g (y + i / 32) (8 * u + k)) (i % 32) * … = sd (mem d (f / 16)) (vm_addr g (y + i / 32) (8 * u + 0) + 17 * k) (i % 32) * sd (mem d (f / 16)) (vm_addr f (s + u / 4) j) (8 * (u % 4) + k)
    exact congrArg (sd _ · _ * _) (by arith [(A k hk).1, (A 0 (by decide)).1, hk])
  rewrite [mixed, sum_eq x, ← apply_ite, show (if i % 32 % 2 = 0 then 0 else 1) = i % 32 % 2 by split_ifs with h <;> arith [h], e1, e2,
    show u / 4 % 4 = u / 4 by arith [hu, hn, G.k], mul_left_comm, Nat.mod_eq_of_lt (a := vm_addr ..) (by arith [B 0])]
  --> ⊢ ↑(eight (rd (mem d (f / 16)) p) (r / 2 ^ 32 + i % 32 / 2 % 16 + 119 + 544 * (u / 4 * vm_size g) + 136 * (u % 4)) (544 * s + vm_addr f 0 j + 3 + u / 4 * 544 + 4 * (u % 4)) (i % 32 % 2)) = 2 ^ 43 + ∑ k ∈ range 8, sd (mem d (f / 16)) (vm_addr g (y + i / 32) (8 * u + 0) + 17 * k) (i % 32) * sd (mem d (f / 16)) (vm_addr f (s + u / 4) j) (8 * (u % 4) + k)
  exact eight_spec (fun k hk => x k hk ▸ le u hu k hk) ⟨by arith [(A 0 (by decide)).1, e3, hy], by arith [(B 0).1, (B (s + u / 4)).1],
    by arith [e ▸ (A 0 (by decide)).2, e3, hy, hp, (B Y).1], by arith [col u hu 0 (by decide), hs, hy, hp, (B Y).1, (B 0).1], hp.2⟩
end
end Neel.Vm
end
section -- Vm.Graph
namespace Neel.Vm
run_prune
open Finset Numerics
noncomputable section
variable {v n I K a b c e k l i : ℕ}
theorem two_add (e k) : vm_two (e + k) = vm_two e * 2 ^ k := by rw [vm_two, vm_two, pow_add, mul_div_right_comm]
theorem two_gt (e) : 0 < vm_two e := div_pos (pow_pos two_pos _) (pow_pos two_pos _)
theorem two_inv (e k) (h : e + k = 512) : vm_two e = (2 ^ k)⁻¹ :=
  eq_inv_of_mul_eq_one_left (by rw [← two_add, h]; /-> ⊢ vm_two 512 = 1 -/ exact div_self (pow_ne_zero _ two_ne_zero))
theorem two_div (h : a + b + k = c + e) : vm_two c * vm_two e / 2 ^ k / vm_two b = vm_two a := by
  rw [div_div, div_eq_iff (mul_pos (by positivity) (two_gt b)).ne', mul_comm (_ ^ k), ← two_add]
  --> ⊢ vm_two c * vm_two e = vm_two a * vm_two (b + k)
  simp only [vm_two, div_mul_div_comm, ← pow_add _ c, ← pow_add _ a, ← h, add_assoc]
noncomputable def letter (a : ℕ) := if a % 2 = 0 then 0 else a / 2
variable [F : Prog]
noncomputable def term_ok (hv : v < vm_nv) (hn : n < vm_nt v) := pass ((F.check.2.2.2.1.2 v hv).1 n hn) (vm_termOk.eq_def ..)
end
end Neel.Vm
end
section -- Vm.Page
namespace Neel.Vm
run_prune
open Finset Numerics Chance
noncomputable section
variable (d : Draw)
noncomputable def shifted (j σ b i : ℕ) : ℝ := if σ = 0 then val d b j i else
  256⁻¹ * ∑ k ∈ range (vm_k (vm_ph b)), val d b k i * gauss d (slot (vm_ph b + 1) j ((σ - 1) * vm_panels (vm_ph b)) k)
noncomputable def fac (a I i K k : ℕ) : ℝ :=
  letI o := vm_ob a I K
  if o = 0 then 0 else if a % 2 = 0 then (vm_cut (vm_num o i k) (mask o (i / 32) (k / 32)) - 2 ^ 54 : ℤ) * vm_two (vm_e (o / 2)) else if i = k then 1 else 0
noncomputable def product (a o c f j y i h : ℕ) : ℤ :=
  if a % 2 = 0 then ∑ k ∈ range c, md o h i k * X d f j y k else if h = 0 then if a = 1 then 1073741824 * X d f j y i
    else 4096 * ∑ k ∈ range (vm_k f), X d f k y i * gauss d (slot (f + 1) j ((a / 2 - 1) * vm_panels f) k) else 0
noncomputable def piece (a o c x j i h l : ℕ) : ℝ := product d a o c (vm_ph x) j (vm_at x l) i h *
  (vm_two (if a % 2 = 0 then vm_e (o / 2) + 41 else if a = 1 then 494 else 504) * vm_two (vm_ex x + 28 * l) / 2 ^ (26 * h))
variable {d} {v n I K a b c e k l i j x h s p t w : ℕ}
noncomputable def codes (v I t : ℕ) := (range (vm_nt v)).sigma fun n => (range eng_G).sigma fun K =>
  {h ∈ range 2 | vm_span (vm_ob (vm_ta (vm_t0 v + n)) I K) t h % 16 ≠ 0} ×ˢ range (vm_nl (vm_blk (vm_tb (vm_t0 v + n)) K))
noncomputable def decode (y : ℕ) : Σ _ _ : ℕ, ℕ × ℕ := ⟨y / 4096, y / 4 % 1024, y / 2 % 2, y % 2⟩
variable [F : Prog]
noncomputable def summand (d : Draw) (v I j i : ℕ) (y : Σ _ _ : ℕ, ℕ × ℕ) := F.coef v y.1 *
  piece d (vm_ta (vm_t0 v + y.1)) (vm_ob (vm_ta (vm_t0 v + y.1)) I y.2.1) (eng_dim (vm_q v) y.2.1) (vm_blk (vm_tb (vm_t0 v + y.1)) y.2.1) j i y.2.2.1 y.2.2.2
noncomputable def total (d : Draw) (v I j i : ℕ) := ∑ n ∈ range (vm_nt v), F.coef v n * ∑ K ∈ range eng_G, ∑ k ∈ range (eng_dim (vm_q v) K),
  fac (vm_ta (vm_t0 v + n)) I i K k * shifted d j (letter (vm_ta (vm_t0 v + n))) (vm_blk (vm_tb (vm_t0 v + n)) K) k
end
end Neel.Vm
end -- Vm.Page
section -- Luck.Ball
namespace Neel.Luck
run_prune
open Numerics Finset Real MeasureTheory
variable {E Ω Λ : Type} [NormedAddCommGroup E] [Fintype Ω] [Fintype Λ] {m : ℕ} {P a b pre B : ℝ}
theorem Dom.tilt {ξ : Ω → Λ → E} (D : Dom m ξ B) (h : Λ → ℝ) (k : ∀ i, 0 ≤ h i ∧ h i ≤ 30000) :
    ∑ z, exp (∑ i, (m * log (1 + h i) - h i * ‖ξ z i‖ ^ 2 / 2)) ≤ B := by
  convert D (1 + h ·) 0 fun i => by constructor <;> linarith [k i] using 4
  --> x✝¹ : Ω;  a✝¹ : x✝¹ ∈ univ;  x✝ : Λ;  a✝ : x✝ ∈ univ
  --> ⊢ ↑m * log (1 + h x✝) - h x✝ * ‖ξ x✝¹ x✝‖ ^ 2 / 2 = ↑m * log (1 + h x✝) + (‖ξ x✝¹ x✝‖ ^ 2 - (1 + h x✝) * ‖ξ x✝¹ x✝ - 0 x✝‖ ^ 2) / 2
  rw [Pi.zero_apply, sub_zero]
  --> ⊢ … = ↑m * log (1 + h x✝) + (‖ξ x✝¹ x✝‖ ^ 2 - (1 + h x✝) * ‖ξ x✝¹ x✝‖ ^ 2) / 2
  ring
variable [InnerProductSpace ℝ E] [FiniteDimensional ℝ E] [MeasurableSpace E] [BorelSpace E] (hE : Module.finrank ℝ E = 2 * m)
include hE
theorem smear (h : 0 < P + a) (z : E) :
    ∫ u, exp (-a * ‖u‖ ^ 2 / 2) * (P ^ m * exp (-P * ‖z - u‖ ^ 2 / 2)) = (2 * π) ^ m * (P / (P + a)) ^ m * exp (-luck_p P a * ‖z‖ ^ 2 / 2) := by
  have (u : E) : -a * ‖u‖ ^ 2 / 2 + -P * ‖z - u‖ ^ 2 / 2 = -((P + a) / 2) * ‖u - (P / (P + a)) • z‖ ^ 2 + -luck_p P a * ‖z‖ ^ 2 / 2 := by
    simp only [norm_sub_sq_real, norm_smul, mul_pow, norm_eq_abs, sq_abs, inner_smul_right, real_inner_comm z, luck_p]
    --> ⊢ -a * ‖u‖ ^ 2 / 2 + -P * (‖z‖ ^ 2 - 2 * inner ℝ z u + ‖u‖ ^ 2) / 2 = -((P + a) / 2) * (‖u‖ ^ 2 - 2 * (P / (P + a) * inner ℝ z u) + (P / (P + a)) ^ 2 * ‖z‖ ^ 2) + -(a * (P / (P + a))) * ‖z‖ ^ 2 / 2
    field
  simp only [mul_left_comm _ (P ^ m), ← exp_add, this]
  --> ⊢ ∫ (u : E), P ^ m * rexp (-((P + a) / 2) * ‖u - (P / (P + a)) • z‖ ^ 2 + -luck_p P a * ‖z‖ ^ 2 / 2) = …
  simp only [exp_add, integral_const_mul, integral_mul_const]
  --> ⊢ P ^ m * ((∫ (a_1 : E), rexp (-((P + a) / 2) * ‖a_1 - (P / (P + a)) • z‖ ^ 2)) * rexp (-luck_p P a * ‖z‖ ^ 2 / 2)) = …
  rw [integral_sub_right_eq_self fun u : E => exp (-((P + a) / 2) * ‖u‖ ^ 2), GaussianFourier.integral_rexp_neg_mul_sq_norm (half_pos h), hE,
    show (2 * m : ℕ) / 2 = (m : ℝ) by simp, rpow_natCast, ← mul_assoc, ← mul_pow, ← mul_pow]
  --> ⊢ (P * (π / ((P + a) / 2))) ^ m * rexp (-luck_p P a * ‖z‖ ^ 2 / 2) = (2 * π * (P / (P + a))) ^ m * rexp (-luck_p P a * ‖z‖ ^ 2 / 2)
  congr 2
  --> ⊢ P * (π / ((P + a) / 2)) = 2 * π * (P / (P + a))
  field
variable (m0 : 0 < m)
include m0
theorem disc (a0 : 0 ≤ a) (b0 : 0 < b) (h : 0 < 1 - a * b) :
    ∫ u in Metric.closedBall (0 : E) √(2 * m * b), exp (-a * ‖u‖ ^ 2 / 2) ≤ (2 * π) ^ m * ((m * b) ^ m * exp (-(m * a * b)) / (m.factorial * (1 - a * b))) := by
  have : Nontrivial E := Module.nontrivial_of_finrank_pos (R := ℝ) (by omega)
  have R0 : 0 < √(2 * m * b) := by positivity
  have e := sq_sqrt (sqrt_pos.1 R0).le
  --> e : √(2 * ↑m * b) ^ 2 = 2 * ↑m * b
  generalize √(2 * m * b) = R at *
  --> R : ℝ;  R0 : 0 < R;  e : R ^ 2 = 2 * ↑m * b
  --> ⊢ ∫ (u : E) in Metric.closedBall 0 R, rexp (-a * ‖u‖ ^ 2 / 2) ≤ …
  obtain ⟨n, hn⟩ : ∃ n, 2 * m = n + 1 := ⟨2 * m - 1, by omega⟩
  have k := intervalIntegral.integral_le_sub_of_hasDeriv_right_of_le R0.le (φ := fun y => (2 * m * (1 - a * b)) * (y ^ n * exp (-a * y ^ 2 / 2)))
    (g := fun y => y ^ (n + 1) * exp (-a * y ^ 2 / 2)) (by fun_prop)
    (fun y _ => ((hasDerivAt_pow _ y).mul (((hasDerivAt_pow 2 y).const_mul _).div_const 2).exp).hasDerivWithinAt) (Continuous.integrableOn_Icc (by fun_prop))
    fun y ⟨p, q⟩ => by
      --> y : ℝ;  x✝ : y ∈ Set.Ioo 0 R;  p : 0 < y;  q : y < R
      --> ⊢ 2 * ↑m * (1 - a * b) * (y ^ n * rexp (-a * y ^ 2 / 2)) ≤ ↑(n + 1) * y ^ (n + 1 - 1) * rexp (-a * y ^ 2 / 2) + y ^ (n + 1) * (rexp (-a * y ^ 2 / 2) * (-a * (↑2 * y ^ (2 - 1)) / 2))
      have := mul_le_mul_of_nonneg_left ((pow_le_pow_left₀ p.le q.le 2).trans_eq e) (a := a * y ^ n * exp (-a * y ^ 2 / 2)) (by positivity)
      --> this : a * y ^ n * rexp (-a * y ^ 2 / 2) * y ^ 2 ≤ a * y ^ n * rexp (-a * y ^ 2 / 2) * (2 * ↑m * b)
      rw [Nat.add_sub_cancel, pow_succ _ n, ← hn]
      --> ⊢ … ≤ ↑(2 * m) * y ^ n * rexp (-a * y ^ 2 / 2) + y ^ n * y * …
      push_cast
      --> ⊢ … ≤ 2 * ↑m * y ^ n * rexp (-a * y ^ 2 / 2) + y ^ n * y * (rexp (-a * y ^ 2 / 2) * (-a * (2 * y ^ 1) / 2))
      linarith only [this]
  --> k : ∫ (y : ℝ) in 0..R, 2 * ↑m * (1 - a * b) * (y ^ n * rexp (-a * y ^ 2 / 2)) ≤ R ^ (n + 1) * rexp (-a * R ^ 2 / 2) - 0 ^ (n + 1) * rexp (-a * 0 ^ 2 / 2)
  rw [zero_pow n.succ_ne_zero, zero_mul, sub_zero, ← hn, pow_mul, e, intervalIntegral.integral_of_le R0.le, integral_const_mul, ← le_div_iff₀' (by positivity)] at k
  --> k : ∫ (a_1 : ℝ) in Set.Ioc 0 R, a_1 ^ n * rexp (-a * a_1 ^ 2 / 2) ∂volume ≤ (2 * ↑m * b) ^ m * rexp (-a * (2 * ↑m * b) / 2) / (2 * ↑m * (1 - a * b))
  rw [← integral_indicator measurableSet_closedBall]
  --> ⊢ ∫ (x : E), (Metric.closedBall 0 R).indicator (fun u => rexp (-a * ‖u‖ ^ 2 / 2)) x ≤ …
  refine le_trans (le_of_eq (by simp [Set.indicator])) ((integral_fun_norm_addHaar (E := E) volume ((Set.Iic R).indicator fun y => exp (-a * y ^ 2 / 2))).trans_le ?_)
  --> ⊢ Module.finrank ℝ E • volume.real (Metric.ball 0 1) • ∫ (y : ℝ) in Set.Ioi 0, y ^ (Module.finrank ℝ E - 1) • (Set.Iic R).indicator (fun y => rexp (-a * y ^ 2 / 2)) y ≤ …
  rw [Measure.real, InnerProductSpace.volume_ball_of_dim_even hE, hE, show 2 * m - 1 = n by omega, ENNReal.ofReal_one, one_pow, one_mul, ENNReal.toReal_ofReal (by positivity)]
  --> ⊢ (2 * m) • (π ^ m / ↑m.factorial) • ∫ (y : ℝ) in Set.Ioi 0, y ^ n • … ≤ …
  simp only [smul_eq_mul, nsmul_eq_mul, ← Set.indicator_mul_right _ fun y : ℝ => y ^ n]
  --> ⊢ ↑(2 * m) * (π ^ m / ↑m.factorial * ∫ (y : ℝ) in Set.Ioi 0, (Set.Iic R).indicator (fun j => j ^ n * rexp (-a * j ^ 2 / 2)) y) ≤ …
  grw [setIntegral_indicator measurableSet_Iic, Set.Ioi_inter_Iic, k, show -a * (2 * m * b) / 2 = -(m * a * b) by ring]
  --> ⊢ ↑(2 * m) * (π ^ m / ↑m.factorial * ((2 * ↑m * b) ^ m * rexp (-(↑m * a * b)) / (2 * ↑m * (1 - a * b)))) ≤ …
  simp only [mul_pow, Nat.cast_mul]
  --> ⊢ ↑2 * ↑m * (π ^ m / ↑m.factorial * (2 ^ m * ↑m ^ m * b ^ m * rexp (-(↑m * a * b)) / (2 * ↑m * (1 - a * b)))) ≤ 2 ^ m * π ^ m * (↑m ^ m * b ^ m * rexp (-(↑m * a * b)) / (↑m.factorial * (1 - a * b)))
  exact le_of_eq (by field)
omit [Fintype Ω] in
theorem inside (h : luck_ball m P a pre ≠ 0) (P0 : 0 < P) (a0 : 0 ≤ a) (s : Finset Ω) (ν : Ω → ℝ) (ζ : Ω → E) (hζ : ∀ z ∈ s, ‖ζ z‖ ^ 2 ≤ 2 * m)
    (D : ∀ u, ∑ z ∈ s, exp (ν z) * (P ^ m * exp (-P * ‖ζ z - u‖ ^ 2 / 2)) ≤ B) :
    ∑ z ∈ s, exp (ν z) * exp (-luck_p P a * ‖ζ z‖ ^ 2 / 2) ≤ B * exp (m * (1 - luck_p P a - pre)) := by
  obtain ⟨b, c, k⟩ : ∃ b c, luck_disc m P a b c pre ≠ 0 := ⟨_, _, h⟩
  obtain ⟨c0, ca, b0, ab, k⟩ := (ite_ne_right_iff.1 k).1
  --> c0 : 0 < P + c;  ca : c ≤ a;  b0 : 0 < b;  ab : a * b < 1
  --> k : (↑m * b) ^ m * rexp (-(↑m * a * b)) / (↑m.factorial * (1 - a * b)) ≤ rexp (↑m * (1 - luck_p P a - pre)) * ((P / (P + a)) ^ m - rexp (↑m * (luck_p P a - luck_p P c - b * (a - c))) * (P / (P + c)) ^ m)
  rw [← sub_pos] at ab
  --> ab : 0 < 1 - a * b
  have B0 : 0 ≤ B := (D 0).trans' (by positivity)
  have a1 : 0 < P + a := by positivity
  have pq : luck_p P c ≤ luck_p P a := by unfold luck_p; field_simp; /-> ⊢ c * (P + a) ≤ (P + c) * a -/ linarith only [mul_le_mul_of_nonneg_left ca P0.le]
  refine le_of_mul_le_mul_left ?_ (mul_pos (pow_pos two_pi_pos m) (pos_of_mul_pos_right (k.trans_lt' (by positivity)) (exp_nonneg _)))
  --> ⊢ (2 * π) ^ m * ((P / (P + a)) ^ m - rexp (↑m * (luck_p P a - luck_p P c - b * (a - c))) * (P / (P + c)) ^ m) * … ≤ (2 * π) ^ m * ((P / (P + a)) ^ m - rexp (↑m * (luck_p P a - luck_p P c - b * (a - c))) * (P / (P + c)) ^ m) * (B * rexp (↑m * (1 - luck_p P a - pre)))
  have I := disc hE m0 a0 b0 ab
  --> I : ∫ (u : E) in Metric.closedBall 0 √(2 * ↑m * b), rexp (-a * ‖u‖ ^ 2 / 2) ≤ (2 * π) ^ m * ((↑m * b) ^ m * rexp (-(↑m * a * b)) / (↑m.factorial * (1 - a * b)))
  grw [k, ← integral_indicator measurableSet_closedBall] at I
  --> I : ∫ (x : E), (Metric.closedBall 0 √(2 * ↑m * b)).indicator (fun u => rexp (-a * ‖u‖ ^ 2 / 2)) x ≤ (2 * π) ^ m * (rexp (↑m * (1 - luck_p P a - pre)) * ((P / (P + a)) ^ m - rexp (↑m * (luck_p P a - luck_p P c - b * (a - c))) * (P / (P + c)) ^ m))
  replace I := mul_le_mul_of_nonneg_right I B0
  --> I : (∫ (x : E), …) * B ≤ … * B
  rw [← integral_mul_const] at I
  --> I : ∫ (a_1 : E), … (fun u => rexp (-a * ‖u‖ ^ 2 / 2)) a_1 * B ≤ …
  have i {a} (h : 0 < P + a) z := Integrable.of_integral_ne_zero ((smear hE h (ζ z)).trans_ne (by positivity))
  --> i : ∀ {a : ℝ}, 0 < P + a → ∀ (z : Ω), Integrable (fun a_1 => rexp (-a * ‖a_1‖ ^ 2 / 2) * (P ^ m * rexp (-P * ‖ζ z - a_1‖ ^ 2 / 2))) volume
  have j z := (i c0 z).const_mul (exp (m * b * (c - a)))
  --> j : ∀ (z : Ω), Integrable (fun x => rexp (↑m * b * (c - a)) * (rexp (-c * ‖x‖ ^ 2 / 2) * (P ^ m * rexp (-P * ‖ζ z - x‖ ^ 2 / 2)))) volume
  have l z (_ : z ∈ s) := ((i a1 z).sub' (j z)).const_mul (exp (ν z))
  --> l : ∀ z ∈ s, Integrable (fun x => rexp (ν z) * (rexp (-a * ‖x‖ ^ 2 / 2) * (P ^ m * rexp (-P * ‖ζ z - x‖ ^ 2 / 2)) - rexp (↑m * b * (c - a)) * (rexp (-c * ‖x‖ ^ 2 / 2) * (P ^ m * rexp (-P * ‖ζ z - x‖ ^ 2 / 2))))) volume
  refine le_trans ?_ ((integral_mono (integrable_finsetSum s l) (((integrable_indicator_iff measurableSet_closedBall).2
    (ContinuousOn.integrableOn_compact (isCompact_closedBall ..) ?_)).mul_const B) fun u => ?_).trans (I.trans_eq (by ring)))
  --> ⊢ … ≤ ∫ (x : E), ∑ i ∈ s, rexp (ν i) * (rexp (-a * ‖x‖ ^ 2 / 2) * (P ^ m * rexp (-P * ‖ζ i - x‖ ^ 2 / 2)) - rexp (↑m * b * (c - a)) * (rexp (-c * ‖x‖ ^ 2 / 2) * (P ^ m * rexp (-P * ‖ζ i - x‖ ^ 2 / 2))))
  · rw [integral_finsetSum s l, mul_sum]
    --> ⊢ ∑ i ∈ s, … * (rexp (ν i) * rexp (-luck_p P a * ‖ζ i‖ ^ 2 / 2)) ≤ ∑ i ∈ s, ∫ (a_1 : E), rexp (ν i) * (rexp (-a * ‖a_1‖ ^ 2 / 2) * (P ^ m * rexp (-P * ‖ζ i - a_1‖ ^ 2 / 2)) - rexp (↑m * b * (c - a)) * (rexp (-c * ‖a_1‖ ^ 2 / 2) * (P ^ m * rexp (-P * ‖ζ i - a_1‖ ^ 2 / 2))))
    refine sum_le_sum fun z hz => ?_
    --> z : Ω;  hz : z ∈ s
    --> ⊢ … * (rexp (ν z) * rexp (-luck_p P a * ‖ζ z‖ ^ 2 / 2)) ≤ ∫ (a_1 : E), rexp (ν z) * (rexp (-a * ‖a_1‖ ^ 2 / 2) * (P ^ m * rexp (-P * ‖ζ z - a_1‖ ^ 2 / 2)) - rexp (↑m * b * (c - a)) * (rexp (-c * ‖a_1‖ ^ 2 / 2) * (P ^ m * rexp (-P * ‖ζ z - a_1‖ ^ 2 / 2))))
    have : exp (m * b * (c - a)) * exp (-luck_p P c * ‖ζ z‖ ^ 2 / 2) ≤ exp (m * (luck_p P a - luck_p P c - b * (a - c))) * exp (-luck_p P a * ‖ζ z‖ ^ 2 / 2) := by
      rw [← exp_add, ← exp_add, exp_le_exp]
      --> ⊢ ↑m * b * (c - a) + -luck_p P c * ‖ζ z‖ ^ 2 / 2 ≤ ↑m * … + -luck_p P a * ‖ζ z‖ ^ 2 / 2
      linarith only [mul_le_mul_of_nonneg_left (hζ z hz) (sub_nonneg.2 pq)]
    rw [integral_const_mul, integral_sub (i a1 z) (j z), integral_const_mul, smear hE a1, smear hE c0]
    --> ⊢ … ≤ rexp (ν z) * ((2 * π) ^ m * (P / (P + a)) ^ m * rexp (-luck_p P a * ‖ζ z‖ ^ 2 / 2) - rexp (↑m * b * (c - a)) * ((2 * π) ^ m * (P / (P + c)) ^ m * rexp (-luck_p P c * ‖ζ z‖ ^ 2 / 2)))
    linear_combination (exp (ν z) * (2 * π) ^ m * (P / (P + c)) ^ m) * this
  --> ⊢ ContinuousOn (fun u => rexp (-a * ‖u‖ ^ 2 / 2)) (Metric.closedBall 0 √(2 * ↑m * b))
  · fun_prop
  --> u : E
  --> ⊢ ∑ i ∈ s, rexp (ν i) * (rexp (-a * ‖u‖ ^ 2 / 2) * (P ^ m * rexp (-P * ‖ζ i - u‖ ^ 2 / 2)) - rexp (↑m * b * (c - a)) * (rexp (-c * ‖u‖ ^ 2 / 2) * (P ^ m * rexp (-P * ‖ζ i - u‖ ^ 2 / 2)))) ≤ (Metric.closedBall 0 √(2 * ↑m * b)).indicator (fun u => rexp (-a * ‖u‖ ^ 2 / 2)) u * B
  · simp only [← mul_assoc _ (exp _), ← sub_mul]
    --> ⊢ ∑ x ∈ s, rexp (ν x) * ((rexp (-a * ‖u‖ ^ 2 / 2) - rexp (↑m * b * (c - a)) * rexp (-c * ‖u‖ ^ 2 / 2)) * (P ^ m * rexp (-P * ‖ζ x - u‖ ^ 2 / 2))) ≤ …
    simp only [mul_left_comm (exp (ν _)) (_ - _), ← mul_sum]
    --> ⊢ … * ∑ i ∈ s, rexp (ν i) * (P ^ m * rexp (-P * ‖ζ i - u‖ ^ 2 / 2)) ≤ …
    refine mul_le_mul ?_ (D u) (by positivity) (Set.indicator_nonneg (fun _ _ => exp_nonneg _) _)
    --> ⊢ rexp (-a * ‖u‖ ^ 2 / 2) - … ≤ …
    unfold Set.indicator
    --> ⊢ … ≤ if u ∈ Metric.closedBall 0 √(2 * ↑m * b) then (fun u => rexp (-a * ‖u‖ ^ 2 / 2)) u else 0
    split_ifs with h
    --> h : u ∈ Metric.closedBall 0 √(2 * ↑m * b)
    --> ⊢ rexp (-a * ‖u‖ ^ 2 / 2) - rexp (↑m * b * (c - a)) * rexp (-c * ‖u‖ ^ 2 / 2) ≤ (fun u => rexp (-a * ‖u‖ ^ 2 / 2)) u
    · exact sub_le_self _ (by positivity)
    --> h : u ∉ Metric.closedBall 0 √(2 * ↑m * b)
    --> ⊢ rexp (-a * ‖u‖ ^ 2 / 2) - rexp (↑m * b * (c - a)) * rexp (-c * ‖u‖ ^ 2 / 2) ≤ 0
    rw [mem_closedBall_zero_iff, le_sqrt (norm_nonneg _) (by positivity)] at h
    --> h : ¬‖u‖ ^ 2 ≤ 2 * ↑m * b
    rw [sub_nonpos, ← exp_add, exp_le_exp]
    --> ⊢ -a * ‖u‖ ^ 2 / 2 ≤ ↑m * b * (c - a) + -c * ‖u‖ ^ 2 / 2
    linarith only [mul_le_mul_of_nonneg_left (not_le.1 h).le (sub_nonneg.2 ca)]
theorem Dom.tail (F : Facts_Luck_Num) {k a} (hk : k < 30) (ha : a < 200) (hm : 2 * k + 4 = m) {ξ : Ω → Λ → E} (D : Dom m ξ B) {y η : Λ → ℝ}
    (p : ∀ i, 0 ≤ y i ∧ y i ≤ luck_x k a ∧ 0 ≤ η i ∧ η i ≤ 1 ∧ (luck_y k a < y i → η i = 1 - 1 / y i ∧ ∀ j, luck_y k a < y j → j = i)) (s : Finset Ω)
    (h : ∀ z ∈ s, (∀ i, y i * ‖ξ z i‖ ^ 2 / (2 * m) ≤ 1) ∧ luck_r k a ≤ ∑ i, rate k a (y i) (η i) (y i * ‖ξ z i‖ ^ 2 / (2 * m))) :
    #s * exp (m * luck_r k a) ≤ B := by
  classical
  obtain ⟨-, x1, -, γ0, pre, -⟩ := F.2.2.1 k hk a ha
  --> x1 : luck_x k a ≤ 30000;  γ0 : 0 ≤ luck_slack k a
  --> pre : luck_r k a ≤ luck_I (luck_x k a) ∨ luck_ball (2 * k + 4) (30000 / luck_x k a) (luck_hint 3 k a) (luck_pre k a) ≠ 0
  choose y0 y1 η0 η1 big using p
  --> y0 : ∀ (i : Λ), 0 ≤ y i;  y1 : ∀ (i : Λ), y i ≤ luck_x k a;  η0 : ∀ (i : Λ), 0 ≤ η i
  --> η1 : ∀ (i : Λ), η i ≤ 1
  --> big : ∀ (i : Λ), luck_y k a < y i → η i = 1 - 1 / y i ∧ ∀ (j : Λ), luck_y k a < y j → j = i
  have ok i := And.intro (mul_nonneg (η0 i) (y0 i)) ((mul_le_of_le_one_left (y0 i) (η1 i)).trans ((y1 i).trans x1))
  --> ok : ∀ (i : Λ), 0 ≤ η i * y i ∧ η i * y i ≤ 30000
  rw [← nsmul_eq_mul, ← sum_const]
  --> ⊢ ∑ _x ∈ s, rexp (↑m * luck_r k a) ≤ B
  by_cases! c : ∀ i, luck_y k a < y i → luck_r k a ≤ luck_I (luck_x k a)
  --> c : ∀ (i : Λ), luck_y k a < y i → luck_r k a ≤ luck_I (luck_x k a)
  · grw [← D.tilt _ ok, ← sum_le_univ_sum_of_nonneg (s := s) fun _ => exp_nonneg _]
    --> ⊢ ∑ _x ∈ s, rexp (↑m * luck_r k a) ≤ ∑ x ∈ s, rexp (∑ i, (↑m * log (1 + η i * y i) - η i * y i * ‖ξ x i‖ ^ 2 / 2))
    refine sum_le_sum fun z hz => exp_le_exp.2 ?_
    --> z : Ω;  hz : z ∈ s  ⊢ ↑m * luck_r k a ≤ ∑ i, (↑m * log (1 + η i * y i) - η i * y i * ‖ξ z i‖ ^ 2 / 2)
    grw [(h z hz).2, mul_sum]
    --> ⊢ ∑ i, ↑m * rate k a (y i) (η i) (y i * ‖ξ z i‖ ^ 2 / (2 * ↑m)) ≤ …
    refine sum_le_sum fun i _ => ?_
    --> i : Λ;  x✝ : i ∈ univ  ⊢ … ≤ ↑m * log (1 + η i * y i) - η i * y i * ‖ξ z i‖ ^ 2 / 2
    grw [rate, add_le_of_nonpos_right (b := ite ..)]
    --> ⊢ ↑m * (log (1 + η i * y i) - η i * (y i * ‖ξ z i‖ ^ 2 / (2 * ↑m))) ≤ …
    · exact le_of_eq (by field)
    --> ⊢ (if luck_y k a < y i then luck_pre k a - luck_slack k a * (1 - y i * ‖ξ z i‖ ^ 2 / (2 * ↑m)) else 0) ≤ 0
    split_ifs with e
    --> e : luck_y k a < y i  ⊢ luck_pre k a - luck_slack k a * (1 - y i * ‖ξ z i‖ ^ 2 / (2 * ↑m)) ≤ 0
    · grw [(h z hz).1, luck_pre, c i e]
      --> ⊢ max (luck_I (luck_x k a) - luck_I (luck_x k a)) 0 - luck_slack k a * (1 - 1) ≤ 0
      simp
    --> e : ¬luck_y k a < y i  ⊢ 0 ≤ 0
    · rfl
  --> c : ∃ i, luck_y k a < y i ∧ luck_I (luck_x k a) < luck_r k a
  obtain ⟨i, hi, c⟩ := c
  --> i : Λ;  hi : luck_y k a < y i;  c : luck_I (luck_x k a) < luck_r k a
  have Y0 : 0 < y i := hi.trans' (add_pos one_pos (exp_pos _))
  have x0 := Y0.trans_le (y1 i)
  --> x0 : 0 < luck_x k a
  have P0 : 0 < 30000 / luck_x k a := by positivity
  have n (v : E) : ‖√(y i) • v‖ ^ 2 = y i * ‖v‖ ^ 2 := by rw [norm_smul, mul_pow, norm_eq_abs, sq_abs, sq_sqrt Y0.le]
  refine le_of_mul_le_mul_right (le_trans ?_ (inside (a := luck_hint 3 k a) hE m0 (hm ▸ pre.resolve_left c.not_ge) P0 (exp_nonneg _) s
    (fun z => ∑ j ∈ {i}ᶜ, m * rate k a (y j) (η j) (y j * ‖ξ z j‖ ^ 2 / (2 * m)) + m * log (y i) + ‖ξ z i‖ ^ 2 / 2) (√(y i) • ξ · i)
    (fun z hz => (n _).trans_le ((div_le_one (by positivity)).1 ((h z hz).1 i))) fun u => ?_)) (exp_pos _)
  --> ⊢ (∑ _x ∈ s, rexp (↑m * luck_r k a)) * rexp (↑m * (1 - luck_p (30000 / luck_x k a) (luck_hint 3 k a) - luck_pre k a)) ≤ ∑ z ∈ s, rexp (∑ j ∈ {i}ᶜ, ↑m * rate k a (y j) (η j) (y j * ‖ξ z j‖ ^ 2 / (2 * ↑m)) + ↑m * log (y i) + ‖ξ z i‖ ^ 2 / 2) * rexp (-luck_p (30000 / luck_x k a) (luck_hint 3 k a) * ‖√(y i) • ξ z i‖ ^ 2 / 2)
  · rw [sum_mul]
    --> ⊢ ∑ i ∈ s, rexp (↑m * luck_r k a) * … ≤ …
    refine sum_le_sum fun z hz => ?_
    --> z : Ω;  hz : z ∈ s
    --> ⊢ rexp (↑m * luck_r k a) * rexp (↑m * (1 - luck_p (30000 / luck_x k a) (luck_hint 3 k a) - luck_pre k a)) ≤ rexp (∑ j ∈ {i}ᶜ, ↑m * rate k a (y j) (η j) (y j * ‖ξ z j‖ ^ 2 / (2 * ↑m)) + ↑m * log (y i) + ‖ξ z i‖ ^ 2 / 2) * rexp (-luck_p (30000 / luck_x k a) (luck_hint 3 k a) * ‖√(y i) • ξ z i‖ ^ 2 / 2)
    grw [← exp_add, ← exp_add, exp_le_exp, (h z hz).2, Fintype.sum_eq_add_sum_compl i, ← mul_sum, rate, if_pos hi, (big i hi).1, n, luck_slack,
      show 1 + (1 - 1 / y i) * y i = y i by field]
    --> ⊢ ↑m * (log (y i) - (1 - 1 / y i) * (y i * ‖ξ z i‖ ^ 2 / (2 * ↑m)) + (luck_pre k a - (1 - …) * (1 - y i * ‖ξ z i‖ ^ 2 / (2 * ↑m))) + ∑ i ∈ {i}ᶜ, rate k a (y i) (η i) (y i * ‖ξ z i‖ ^ 2 / (2 * ↑m))) + ↑m * (1 - … - luck_pre k a) ≤ ↑m * ∑ i ∈ {i}ᶜ, rate k a (y i) (η i) (y i * ‖ξ z i‖ ^ 2 / (2 * ↑m)) + ↑m * log (y i) + ‖ξ z i‖ ^ 2 / 2 + -luck_p (30000 / luck_x k a) (luck_hint 3 k a) * (y i * ‖ξ z i‖ ^ 2) / 2
    exact le_of_eq (by field)
  --> u : E
  --> ⊢ ∑ z ∈ s, rexp (∑ j ∈ {i}ᶜ, ↑m * rate k a (y j) (η j) (y j * ‖ξ z j‖ ^ 2 / (2 * ↑m)) + ↑m * log (y i) + ‖ξ z i‖ ^ 2 / 2) * ((30000 / luck_x k a) ^ m * rexp (-(30000 / luck_x k a) * ‖√(y i) • ξ z i - u‖ ^ 2 / 2)) ≤ B
  obtain ⟨u, rfl⟩ : ∃ v, √(y i) • v = u := ⟨_, smul_inv_smul₀ (by positivity) _⟩
  --> ⊢ ∑ z ∈ s, … * ((30000 / luck_x k a) ^ m * rexp (-(30000 / luck_x k a) * ‖√(y i) • ξ z i - √(y i) • u‖ ^ 2 / 2)) ≤ B
  grw [← D (fun j => if j = i then 30000 / luck_x k a * y i else 1 + η j * y j) (Pi.single i u) fun j => ?_, ← sum_le_univ_sum_of_nonneg (s := s) fun _ => exp_nonneg _]
  --> ⊢ … ≤ ∑ x ∈ s, rexp (∑ i_1, (↑m * log (if i_1 = i then 30000 / luck_x k a * y i else 1 + η i_1 * y i_1) + (‖ξ x i_1‖ ^ 2 - (if i_1 = i then 30000 / luck_x k a * y i else 1 + η i_1 * y i_1) * ‖ξ x i_1 - Pi.single i u i_1‖ ^ 2) / 2))
  · refine sum_le_sum fun z _ => ?_
    --> z : Ω;  x✝ : z ∈ s
    --> ⊢ … ≤ rexp (∑ i_1, (… + (‖ξ z i_1‖ ^ 2 - … * ‖ξ z i_1 - Pi.single i u i_1‖ ^ 2) / 2))
    rw [← rpow_natCast _ m, rpow_def_of_pos P0, ← exp_add, ← exp_add, exp_le_exp, Fintype.sum_eq_sum_compl_add i, add_assoc, add_assoc]
    --> ⊢ … + (↑m * log (y i) + (‖ξ z i‖ ^ 2 / 2 + (log (30000 / luck_x k a) * ↑m + … / 2))) ≤ ∑ i_1 ∈ {i}ᶜ, … + (↑m * log (if i = i then 30000 / luck_x k a * y i else 1 + η i * y i) + (‖ξ z i‖ ^ 2 - (if i = i then 30000 / luck_x k a * y i else 1 + η i * y i) * ‖ξ z i - Pi.single i u i‖ ^ 2) / 2)
    refine add_le_add (sum_le_sum fun j e => le_of_eq ?_) (le_of_eq ?_)
    --> j : Λ;  e : j ∈ {i}ᶜ
    --> ⊢ … = ↑m * log (if j = i then 30000 / luck_x k a * y i else 1 + η j * y j) + (‖ξ z j‖ ^ 2 - (if j = i then 30000 / luck_x k a * y i else 1 + η j * y j) * ‖ξ z j - Pi.single i u j‖ ^ 2) / 2
    · rw [mem_compl, mem_singleton] at e
      --> e : ¬j = i
      rw [rate, if_neg e, if_neg (mt ((big i hi).2 j) e), Pi.single_eq_of_ne e, sub_zero]
      --> ⊢ ↑m * (log (1 + η j * y j) - η j * (y j * ‖ξ z j‖ ^ 2 / (2 * ↑m)) + 0) = ↑m * log (1 + η j * y j) + (‖ξ z j‖ ^ 2 - (1 + η j * y j) * ‖ξ z j‖ ^ 2) / 2
      field
    --> ⊢ ↑m * log (y i) + … = … + …
    · rw [if_pos rfl, Pi.single_eq_same, log_mul P0.ne' Y0.ne', ← smul_sub, n]
      --> ⊢ ↑m * log (y i) + (‖ξ z i‖ ^ 2 / 2 + (log (30000 / luck_x k a) * ↑m + -(30000 / luck_x k a) * (y i * ‖ξ z i - u‖ ^ 2) / 2)) = ↑m * (log (30000 / luck_x k a) + log (y i)) + (‖ξ z i‖ ^ 2 - 30000 / luck_x k a * y i * ‖ξ z i - u‖ ^ 2) / 2
      ring
  --> j : Λ
  --> ⊢ (0 < if j = i then 30000 / luck_x k a * y i else 1 + η j * y j) ∧ (if j = i then 30000 / luck_x k a * y i else 1 + η j * y j) ≤ 30001
  split
  --> h✝ : j = i  ⊢ 0 < 30000 / luck_x k a * y i ∧ 30000 / luck_x k a * y i ≤ 30001
  · exact ⟨by positivity, by grw [y1, div_mul_cancel₀ _ x0.ne']; /-> ⊢ 30000 ≤ 30001 -/ norm_num⟩
  --> h✝ : ¬j = i  ⊢ 0 < 1 + η j * y j ∧ 1 + η j * y j ≤ 30001
  · constructor <;> linarith only [ok j]
end Neel.Luck
end
section -- Luck.Step
namespace Neel.Luck
run_prune
open Numerics Finset Real Matrix
theorem between {η a b y g s : ℝ} (η0 : 0 ≤ η) (a0 : 0 ≤ a) (ha : a ≤ y) (hb : y ≤ b) (h : g * a + s ≤ log (1 + η * a))
    (k : g * b + s ≤ log (1 + η * b)) : g * y + s ≤ log (1 + η * y) := by
  have b0 := a0.trans (ha.trans hb)
  --> b0 : 0 ≤ b
  obtain ⟨u, v, u0, v0, e, rfl⟩ := Icc_subset_segment ⟨ha, hb⟩
  --> u v : ℝ;  u0 : 0 ≤ u;  v0 : 0 ≤ v;  e : u + v = 1;  ha : a ≤ u • a + v • b;  hb : u • a + v • b ≤ b
  --> ⊢ g * (u • a + v • b) + s ≤ log (1 + η * (u • a + v • b))
  have := strictConcaveOn_log_Ioi.concaveOn.2 (show 0 < 1 + η * a by positivity) (show 0 < 1 + η * b by positivity) u0 v0 e
  --> this : u • log (1 + η * a) + v • log (1 + η * b) ≤ log (u • (1 + η * a) + v • (1 + η * b))
  simp only [smul_eq_mul] at this ⊢
  --> this : u * log (1 + η * a) + v * log (1 + η * b) ≤ log (u * (1 + η * a) + v * (1 + η * b))
  --> ⊢ g * (u * a + v * b) + s ≤ log (1 + η * (u * a + v * b))
  grw [← h, ← k] at this
  --> this : u * (g * a + s) + v * (g * b + s) ≤ log (u * (1 + η * a) + v * (1 + η * b))
  exact (this.trans_eq' (by linear_combination s * e)).trans_eq (congrArg _ (by linear_combination e))
theorem tangent {t x y β : ℝ} (t1 : 1 < t) (t2 : t ≤ 2) (ht : luck_dI t * t - luck_I t ≤ β) (hx : luck_dI t * x - luck_I x ≤ β) (y0 : 0 < y) (yx : y ≤ x) :
    luck_dI t * y - luck_I y ≤ β := by
  have t0 := one_pos.trans t1
  --> t0 : 0 < t
  have m {a b} (a0 : 0 < a) (le : a ≤ b) s (h : ∀ z, a < z → z < b → 0 ≤ s * (z - t) * ((t - 1) * z - t)) :
      0 ≤ s * (luck_dI t * b - luck_I b - (luck_dI t * a - luck_I a)) := by
    obtain rfl | lt := le.eq_or_lt
    --> le : a ≤ a;  h : ∀ (z : ℝ), a < z → z < a → 0 ≤ s * (z - t) * ((t - 1) * z - t)
    --> ⊢ 0 ≤ s * (luck_dI t * a - luck_I a - (luck_dI t * a - luck_I a))
    · simp
    --> lt : a < b
    have d z (p : a ≤ z) : HasDerivAt (fun y => luck_dI t * y - luck_I y) ((z - t) * ((t - 1) * z - t) / (t * z) ^ 2) z :=
      have z0 := (a0.trans_le p).ne'
      (((hasDerivAt_id' z).const_mul _).sub ((hasDerivAt_log z0).sub (((hasDerivAt_const z 1).div (hasDerivAt_id' z) z0).const_sub 1))).congr_deriv (by unfold luck_dI; /-> z : ℝ;  p : a ≤ z;  z0 : z ≠ 0  ⊢ (t - 1) / t ^ 2 * 1 - (z⁻¹ - -((0 * z - 1 * 1) / z ^ 2)) = (z - t) * ((t - 1) * z - t) / (t * z) ^ 2 -/ field)
    obtain ⟨z, ⟨p, q⟩, e⟩ := exists_hasDerivAt_eq_slope _ _ lt (fun z p => (d z p.1).continuousAt.continuousWithinAt) fun z p => d z p.1.le
    --> z : ℝ
    --> e : (z - t) * ((t - 1) * z - t) / (t * z) ^ 2 = (luck_dI t * b - luck_I b - (luck_dI t * a - luck_I a)) / (b - a)
    --> p : a < z;  q : z < b
    rw [← sub_pos] at lt
    --> lt : 0 < b - a
    rw [← (eq_div_iff lt.ne').1 e]
    --> ⊢ 0 ≤ s * ((z - t) * ((t - 1) * z - t) / (t * z) ^ 2 * (b - a))
    exact (mul_nonneg (div_nonneg (h z p q) (sq_nonneg (t * z))) lt.le).trans_eq (by ring)
  have s {a b} (h : a < b) := mul_lt_mul_of_pos_left h (sub_pos.2 t1)
  --> s : ∀ {a b : ℝ}, a < b → (t - 1) * a < (t - 1) * b
  obtain h | h := le_total y t
  --> h : y ≤ t
  · linarith [m y0 h 1 fun z _ q => mul_nonneg_of_nonpos_of_nonpos (by linarith) (by linarith [s q, mul_le_mul_of_nonneg_left t2 t0.le])]
  --> h : t ≤ y
  obtain k | k := le_total ((t - 1) * y) t
  --> k : (t - 1) * y ≤ t
  · linarith [m t0 h (-1) fun z _ q => mul_nonneg_of_nonpos_of_nonpos (by linarith) (by linarith [s q])]
  --> k : t ≤ (t - 1) * y
  · linarith [m y0 yx 1 fun z p _ => mul_nonneg (by linarith) (by linarith [s p])]
theorem peak {g x y : ℝ} (x1 : 1 < x) (y0 : 0 < y) (yx : y ≤ x) : g * y - luck_I y ≤ luck_peak g x := by
  unfold luck_peak
  --> ⊢ g * y - luck_I y ≤ have t := min x (min 2 (max 1.0001 (2 / (1 + √(max (1 - 4 * g) 1e-6))))); max (g - luck_dI t) 0 * x + max (luck_dI t * t - luck_I t) (luck_dI t * x - luck_I x)
  extract_lets t
  --> t : ℝ
  --> ⊢ g * y - luck_I y ≤ max (g - luck_dI t) 0 * x + max (luck_dI t * t - luck_I t) (luck_dI t * x - luck_I x)
  linarith only [tangent (t := t) (lt_min x1 (lt_min one_lt_two (lt_max_of_lt_left (by norm_num)))) (min_le_of_right_le (min_le_left ..))
    (le_max_left ..) (le_max_right ..) y0 yx, mul_le_mul (le_max_left (g - luck_dI t) 0) yx y0.le (le_max_right ..)]
variable (F : Facts_Luck_Num) {k a : ℕ} (hk : k < 30) (ha : a < 200)
theorem one_lt_y : 1 < luck_y k a := lt_add_of_pos_right _ (exp_pos _)
theorem hard {y w β : ℝ} (y0 : 0 < y) (w1 : w ≤ 1) (h : β ≤ 1 - 1 / y) (hβ : β + luck_slack k a ≤ 1 - 1 / luck_y k a) :
    luck_I y + (if luck_y k a < y then luck_pre k a else 0) + β * (1 - w) ≤ rate k a y (1 - 1 / y) w := by
  rw [rate, luck_I, show 1 + (1 - 1 / y) * y = y by field]
  --> ⊢ (log y - (1 - 1 / y) + …) + β * (1 - w) ≤ log y - (1 - 1 / y) * w + if luck_y k a < y then luck_pre k a - luck_slack k a * (1 - w) else 0
  rw [← sub_nonneg] at w1
  --> w1 : 0 ≤ 1 - w
  split_ifs with e
  --> e : luck_y k a < y
  --> ⊢ log y - (1 - 1 / y) + luck_pre k a + β * (1 - w) ≤ log y - (1 - 1 / y) * w + (luck_pre k a - luck_slack k a * (1 - w))
  · linarith only [mul_le_mul_of_nonneg_right (add_le_add hβ (one_div_le_one_div_of_le (one_pos.trans one_lt_y) e.le)) w1]
  --> e : ¬luck_y k a < y  ⊢ log y - (1 - 1 / y) + 0 + β * (1 - w) ≤ log y - (1 - 1 / y) * w + 0
  · linarith only [mul_le_mul_of_nonneg_right h w1]
include F hk ha in
theorem line (c : ℝ) (b) (hb : b < 6) : ∃ β g, 0 ≤ β ∧ 0 < g ∧ luck_best k a c b = (c + β) / g ∧
    ∀ y, 0 ≤ y → y ≤ luck_x k a → ∃ η, 0 ≤ η ∧ η ≤ 1 ∧ (luck_y k a < y → η = 1 - 1 / y) ∧ ∀ w ≤ 1, g * y - β * w ≤ rate k a y η w := by
  obtain ⟨i, hi, e⟩ : ∃ i < 6, luck_best k a c b = (c + luck_b k a i) / luck_g k a i := by
    fun_induction luck_best with
    --> hb : 0 < 6  ⊢ ∃ i < 6, f✝ = (c + luck_b k a i) / luck_g k a i
    | case1 => exact ⟨0, hb, rfl⟩
    --> f : ℝ;  h✝ : ¬b = 0
    --> ih : b - 1 < 6 → ∃ i < 6, luck_best k a c (b - 1) = (c + luck_b k a i) / luck_g k a i
    --> ⊢ ∃ i < 6, min (luck_best k a c (b - 1)) f = (c + luck_b k a i) / luck_g k a i
    | case2 b f _ ih => exact min_rec' (∃ i < 6, · = (c + luck_b k a i) / luck_g k a i) (ih (by omega)) ⟨b, hb, rfl⟩
  obtain ⟨yx, -, -, γ0, -, h⟩ := F.2.2.1 k hk a ha
  --> yx : luck_y k a < luck_x k a;  γ0 : 0 ≤ luck_slack k a
  --> h : ∀ b < 6, 0 ≤ luck_b k a b ∧ luck_b k a b + luck_slack k a ≤ 1 - 1 / luck_y k a
  obtain ⟨β0, hβ⟩ := h i hi
  --> β0 : 0 ≤ luck_b k a i;  hβ : luck_b k a i + luck_slack k a ≤ 1 - 1 / luck_y k a
  refine ⟨_, luck_g k a i, β0, mul_pos (by positivity) (exp_pos _), e, ?_⟩
  --> ⊢ ∀ (y : ℝ), 0 ≤ y → y ≤ luck_x k a → ∃ η, 0 ≤ η ∧ η ≤ 1 ∧ (luck_y k a < y → η = 1 - 1 / y) ∧ ∀ w ≤ 1, luck_g k a i * y - luck_b k a i * w ≤ rate k a y η w
  obtain ⟨b1, b2⟩ := max_le_iff.1 (luck_b.eq_1 k a i).ge
  --> b1 : luck_peak (luck_g k a i) (luck_y k a) ≤ luck_b k a i
  --> b2 : luck_peak (luck_g k a i) (luck_x k a) - luck_pre k a ≤ luck_b k a i
  clear e h
  generalize luck_b k a i = β, luck_g k a i = g at *
  --> β g : ℝ;  β0 : 0 ≤ β;  hβ : β + luck_slack k a ≤ 1 - 1 / luck_y k a
  --> b1 : luck_peak g (luck_y k a) ≤ β;  b2 : luck_peak g (luck_x k a) - luck_pre k a ≤ β
  --> ⊢ ∀ (y : ℝ), 0 ≤ y → y ≤ luck_x k a → ∃ η, 0 ≤ η ∧ η ≤ 1 ∧ (luck_y k a < y → η = 1 - 1 / y) ∧ ∀ w ≤ 1, g * y - β * w ≤ rate k a y η w
  have β1 : 1 / luck_y k a ≤ 1 - β := by linarith only [hβ, γ0]
  have y1 := @one_lt_y k a
  --> y1 : 1 < luck_y k a
  have b0 : 0 < 1 - β := β1.trans_lt' (by positivity)
  have i0 := one_div_pos.2 b0
  --> i0 : 0 < 1 / (1 - β)
  rw [one_div_le (by positivity) b0] at β1
  --> β1 : 1 / (1 - β) ≤ luck_y k a
  have H {y} (m : 1 / (1 - β) ≤ y) (q : y ≤ luck_x k a) w (w1 : w ≤ 1) : g * y - β * w ≤ rate k a y (1 - 1 / y) w := by
    have y0 := i0.trans_le m
    --> y0 : 0 < y
    refine le_trans ?_ (hard y0 w1 (le_sub_comm.1 ((one_div_le b0 y0).1 m)) hβ)
    --> ⊢ g * y - β * w ≤ (luck_I y + if luck_y k a < y then luck_pre k a else 0) + β * (1 - w)
    split_ifs with e
    --> e : luck_y k a < y  ⊢ g * y - β * w ≤ luck_I y + luck_pre k a + β * (1 - w)
    · linarith only [b2, peak (g := g) (y1.trans yx) y0 q]
    --> e : ¬luck_y k a < y  ⊢ g * y - β * w ≤ luck_I y + 0 + β * (1 - w)
    · linarith only [b1, peak (g := g) y1 y0 (not_lt.1 e)]
  intro y p q
  --> y : ℝ;  p : 0 ≤ y;  q : y ≤ luck_x k a
  obtain m | m := le_total y (1 / (1 - β))
  --> m : y ≤ 1 / (1 - β)
  · have n := (m.trans β1).not_gt
    --> n : ¬luck_y k a < y
    refine ⟨β, β0, (sub_pos.1 b0).le, (absurd · n), fun w _ => ?_⟩
    --> w : ℝ;  x✝ : w ≤ 1  ⊢ g * y - β * w ≤ rate k a y β w
    rw [rate, if_neg n]
    --> ⊢ g * y - β * w ≤ log (1 + β * y) - β * w + 0
    linarith only [between (g := g) (s := 0) β0 le_rfl p m (by simp) (by simpa [-one_div, one_div_one_div, rate, β1.not_gt] using H le_rfl (β1.trans yx.le) 0)]
  --> m : 1 / (1 - β) ≤ y
  have y0 := i0.trans_le m
  --> y0 : 0 < y
  exact ⟨_, β0.trans (le_sub_comm.1 ((one_div_le b0 y0).1 m)), sub_le_self _ (by positivity), fun _ => rfl, H m q⟩
include F hk ha in
theorem best_pos {c : ℝ} (c0 : 0 < c) : 0 < luck_best k a (luck_r k a * c) 5 := by
  obtain ⟨β, g, β0, g0, e, -⟩ := line F hk ha (luck_r k a * c) 5 (by omega)
  --> β g : ℝ;  β0 : 0 ≤ β;  g0 : 0 < g;  e : luck_best k a (luck_r k a * c) 5 = (luck_r k a * c + β) / g
  rw [e, luck_r]
  --> ⊢ 0 < ((0.12484 * ↑a + 0.12984) / ↑(2 * k + 4) * c + β) / g
  positivity
include F hk ha in
theorem weights {Λ : Type} [Fintype Λ] {c : ℝ} (c0 : 0 < c) {l : Λ → ℝ} (l0 : ∀ i, 0 ≤ l i) (h : luck_best k a (luck_r k a * c) 5 ≤ c * ∑ i, l i) :
    ∃ y η : Λ → ℝ, (∀ i, 0 ≤ y i ∧ y i ≤ luck_x k a ∧ 0 ≤ η i ∧ η i ≤ 1 ∧ (luck_y k a < y i → η i = 1 - 1 / y i ∧ ∀ j, luck_y k a < y j → j = i)) ∧ (∀ i, y i ≤ l i) ∧
      ∀ w : Λ → ℝ, (∀ i, w i ≤ 1) → (c * ∑ i, y i ≤ luck_best k a (luck_r k a * c) 5 → c * ∑ i, w i ≤ 1) → luck_r k a ≤ ∑ i, rate k a (y i) (η i) (w i) := by
  classical
  obtain ⟨yx, -, two, -, hb⟩ := F.2.2.1 k hk a ha
  --> yx : luck_y k a < luck_x k a;  two : luck_r k a ≤ 2 * luck_I (luck_y k a)
  --> hb : (luck_r k a ≤ luck_I (luck_x k a) ∨ luck_ball (2 * k + 4) (30000 / luck_x k a) (luck_hint 3 k a) (luck_pre k a) ≠ 0) ∧ ∀ b < 6, 0 ≤ luck_b k a b ∧ luck_b k a b + luck_slack k a ≤ 1 - 1 / luck_y k a
  by_cases! m : ∃ (S : Finset Λ) (v : ℝ), 1 < v ∧ v ≤ luck_x k a ∧ (∀ i ∈ S, v ≤ l i) ∧ (luck_y k a < v → ∀ i ∈ S, ∀ j ∈ S, j = i) ∧
    luck_r k a ≤ #S * (luck_I v + if luck_y k a < v then luck_pre k a else 0)
  --> m : ∃ S v, 1 < v ∧ v ≤ luck_x k a ∧ (∀ i ∈ S, v ≤ l i) ∧ (luck_y k a < v → ∀ i ∈ S, ∀ j ∈ S, j = i) ∧ luck_r k a ≤ ↑(#S) * (luck_I v + if luck_y k a < v then luck_pre k a else 0)
  · obtain ⟨S, v, v1, vx, vl, one, hr⟩ := m
    --> S : Finset Λ;  v : ℝ;  v1 : 1 < v;  vx : v ≤ luck_x k a;  vl : ∀ i ∈ S, v ≤ l i
    --> one : luck_y k a < v → ∀ i ∈ S, ∀ j ∈ S, j = i
    --> hr : luck_r k a ≤ ↑(#S) * (luck_I v + if luck_y k a < v then luck_pre k a else 0)
    have v0 := one_pos.trans v1
    --> v0 : 0 < v
    have n := (one_pos.trans (@one_lt_y k a)).not_gt
    --> n : ¬luck_y k a < 0
    replace v1 := inv_le_one_of_one_le₀ v1.le
    --> v1 : v⁻¹ ≤ 1
    refine ⟨(if · ∈ S then v else 0), (if · ∈ S then 1 - 1 / v else 0), fun i => ?_, fun i => iteInduction (motive := (· ≤ l i)) (vl i) fun _ => l0 i, fun w w1 _ => ?_⟩
    --> i : Λ
    --> ⊢ 0 ≤ (fun x => if x ∈ S then v else 0) i ∧ (fun x => if x ∈ S then v else 0) i ≤ luck_x k a ∧ 0 ≤ (fun x => if x ∈ S then 1 - 1 / v else 0) i ∧ (fun x => if x ∈ S then 1 - 1 / v else 0) i ≤ 1 ∧ (luck_y k a < (fun x => if x ∈ S then v else 0) i → (fun x => if x ∈ S then 1 - 1 / v else 0) i = 1 - 1 / (fun x => if x ∈ S then v else 0) i ∧ ∀ (j : Λ), luck_y k a < (fun x => if x ∈ S then v else 0) j → j = i)
    · by_cases e : i ∈ S <;> simp [e, v0.le, vx, v1, n, v0.le.trans vx]
      --> e : i ∈ S  ⊢ luck_y k a < v → ∀ (j : Λ), (luck_y k a < if j ∈ S then v else 0) → j = i
      exact fun p j q => one p i e j (by_contra fun e => n (by rwa [if_neg e] at q))
    --> w : Λ → ℝ;  w1 : ∀ (i : Λ), w i ≤ 1
    --> x✝ : c * ∑ i, (fun x => if x ∈ S then v else 0) i ≤ luck_best k a (luck_r k a * c) 5 → c * ∑ i, w i ≤ 1
    --> ⊢ luck_r k a ≤ ∑ i, rate k a ((fun x => if x ∈ S then v else 0) i) ((fun x => if x ∈ S then 1 - 1 / v else 0) i) (w i)
    · grw [hr, ← nsmul_eq_mul, ← sum_const, ← Fintype.sum_ite_mem]
      --> ⊢ (∑ i, if i ∈ S then luck_I v + if luck_y k a < v then luck_pre k a else 0 else 0) ≤ …
      refine sum_le_sum fun i _ => ?_
      --> i : Λ;  x✝ : i ∈ univ  ⊢ (if i ∈ S then … else 0) ≤ …
      by_cases e : i ∈ S
      --> e : i ∈ S
      · simpa [e] using hard (k := k) (a := a) (β := 0) v0 (w1 i) (by simpa) (by linarith only [hb.2 0 (by omega)])
      --> e : i ∉ S
      · simp [e, rate, n]
  --> m : ∀ (S : Finset Λ) (v : ℝ), 1 < v → v ≤ luck_x k a → (∀ i ∈ S, v ≤ l i) → (luck_y k a < v → ∀ i ∈ S, ∀ j ∈ S, j = i) → ↑(#S) * (luck_I v + if luck_y k a < v then luck_pre k a else 0) < luck_r k a
  have lx i : l i ≤ luck_x k a := le_of_not_ge fun e => (m {i} _ (one_lt_y.trans yx) le_rfl (by simpa) (by simp)).not_ge (by simp [yx, luck_pre, ← sub_le_iff_le_add'])
  have ρ0 := best_pos F hk ha c0
  --> ρ0 : 0 < luck_best k a (luck_r k a * c) 5
  obtain ⟨β, g, β0, g0, hg, H⟩ := line F hk ha (luck_r k a * c) 5 (by omega)
  --> β g : ℝ;  β0 : 0 ≤ β;  g0 : 0 < g;  hg : luck_best k a (luck_r k a * c) 5 = (luck_r k a * c + β) / g
  --> H : ∀ (y : ℝ), 0 ≤ y → y ≤ luck_x k a → ∃ η, 0 ≤ η ∧ η ≤ 1 ∧ (luck_y k a < y → η = 1 - 1 / y) ∧ ∀ w ≤ 1, g * y - β * w ≤ rate k a y η w
  have s0 := ρ0.trans_le h
  --> s0 : 0 < c * ∑ i, l i
  obtain ⟨t, t0, t1, e⟩ : ∃ t, 0 ≤ t ∧ t ≤ 1 ∧ c * ∑ i, t * l i = luck_best k a (luck_r k a * c) 5 :=
    ⟨_, (div_pos ρ0 s0).le, (div_le_one s0).2 h, by rw [← mul_sum, mul_left_comm, div_mul_cancel₀ _ s0.ne']⟩
  have y0 i := mul_nonneg t0 (l0 i)
  --> y0 : ∀ (i : Λ), 0 ≤ t * l i
  have y1 i := mul_le_of_le_one_left (l0 i) t1
  --> y1 : ∀ (i : Λ), t * l i ≤ l i
  choose η p q big s using fun i => H _ (y0 i) ((y1 i).trans (lx i))
  --> η : Λ → ℝ;  p : ∀ (i : Λ), 0 ≤ η i;  q : ∀ (i : Λ), η i ≤ 1
  --> big : ∀ (i : Λ), luck_y k a < t * l i → η i = 1 - 1 / (t * l i)
  --> s : ∀ (i : Λ), ∀ w ≤ 1, g * (t * l i) - β * w ≤ rate k a (t * l i) (η i) w
  refine ⟨_, η, fun i => ⟨y0 i, (y1 i).trans (lx i), p i, q i, fun hi => ⟨big i hi, fun j hj => by_contra fun n => ?_⟩⟩, y1, fun w w1 ws => le_of_mul_le_mul_left ?_ c0⟩
  --> i : Λ;  hi : luck_y k a < t * l i;  j : Λ;  hj : luck_y k a < t * l j;  n : ¬j = i  ⊢ False
  · exact (m {j, i} _ one_lt_y yx.le (by simp [hi.le.trans (y1 i), hj.le.trans (y1 j)]) (by simp)).not_ge (by simpa [n])
  --> w : Λ → ℝ;  w1 : ∀ (i : Λ), w i ≤ 1
  --> ws : c * ∑ i, t * l i ≤ luck_best k a (luck_r k a * c) 5 → c * ∑ i, w i ≤ 1
  --> ⊢ c * luck_r k a ≤ c * ∑ i, rate k a (t * l i) (η i) (w i)
  · grw [← sum_le_sum fun i _ => s i _ (w1 i), sum_sub_distrib, ← mul_sum _ _ g, ← mul_sum _ _ β]
    --> ⊢ c * luck_r k a ≤ c * (g * ∑ i, t * l i - β * ∑ i, w i)
    linear_combination β * ws e.le - g * e - (eq_div_iff g0.ne').1 hg
section
variable {I J : Type} [Fintype I] [Fintype J]
theorem quad_conj (Z : Matrix I J ℝ) (Q : Matrix I I ℝ) (v) : v ⬝ᵥ (Zᵀ * Q * Z) *ᵥ v = Z *ᵥ v ⬝ᵥ Q *ᵥ Z *ᵥ v := by
  rw [← mulVec_mulVec, ← mulVec_mulVec, dotProduct_mulVec, vecMul_transpose]
theorem psd_conj {Q : Matrix I I ℝ} (h : Q.PosSemidef) (Z : Matrix I J ℝ) : (Zᵀ * Q * Z).PosSemidef := h.conjTranspose_mul_mul_same Z
variable [DecidableEq I]
theorem quad_diag (Z : Matrix I J ℝ) (l v) : v ⬝ᵥ (Zᵀ * diagonal l * Z) *ᵥ v = ∑ i, (l i : ℝ) * (Z *ᵥ v) i ^ 2 := by
  rw [quad_conj]
  --> ⊢ Z *ᵥ v ⬝ᵥ diagonal l *ᵥ Z *ᵥ v = ∑ i, l i * (Z *ᵥ v) i ^ 2
  exact sum_congr rfl fun i _ => by rw [mulVec_diagonal]; /-> i : I;  x✝ : i ∈ univ  ⊢ (Z *ᵥ v) i * (l i * (Z *ᵥ v) i) = l i * (Z *ᵥ v) i ^ 2 -/ ring
theorem trace_diag (Z : Matrix I J ℝ) (l : I → ℝ) : trace (Zᵀ * diagonal l * Z) = ∑ i, l i * (Z * Zᵀ) i i := by
  rw [trace_mul_cycle, trace_mul_comm]
  --> ⊢ (diagonal l * (Z * Zᵀ)).trace = ∑ i, l i * (Z * Zᵀ) i i
  exact sum_congr rfl fun i _ => diagonal_mul ..
theorem spectral {Q : Matrix I I ℝ} (h : Q.PosSemidef) : ∃ (V : Matrix I I ℝ) (l : I → ℝ), Vᵀ * V = 1 ∧ (∀ i, 0 ≤ l i) ∧ Q = Vᵀ * diagonal l * V := by
  obtain ⟨U, l, a, b, e⟩ := exists_diagonalize (H := Q) h.1
  --> U : Matrix I I ℝ;  l : I → ℝ;  a : Uᵀ * U = 1;  b : U * Uᵀ = 1;  e : Q * U = U * diagonal l
  have := psd_conj h U
  --> this : (Uᵀ * Q * U).PosSemidef
  rw [mul_assoc, e, ← mul_assoc, a, one_mul, posSemidef_diagonal_iff] at this
  --> this : ∀ (i : I), 0 ≤ l i
  exact ⟨Uᵀ, l, b, this, by rw [transpose_transpose, ← e, mul_assoc, b, mul_one]⟩
end
variable {n M : ℕ} {c T ε τ p : ℝ} {G : Prop → ℝ → ℝ → Prop}
include F in
theorem rows {K : Type} [Fintype K] [DecidableEq K] {I : K → Type} [∀ κ, Fintype (I κ)] [∀ κ, DecidableEq (I κ)] (hM : M = 9223372036854775808)
    {Q : ∀ κ, Matrix (I κ) (I κ) ℝ} (hQ : ∀ κ, (Q κ).PosSemidef) (card : Fintype.card (Σ u : K × Fin n, I u.1) ≤ 256 * 2 ^ 32) (c0 : 0 < c) (hτ : τ ≤ ∑ κ, trace (Q κ))
    (H : ∀ f : ((Σ u : K × Fin n, I u.1) → Fin M) → ℝ, (∀ y, 0 ≤ f y) → (∀ (y : _ → Fin M) (Z : ∀ κ, Matrix (I κ) (Fin n) ℝ) q,
      (∀ O : Prop, ((∀ κ v, v ⬝ᵥ ((Z κ)ᵀ * Q κ * Z κ) *ᵥ v ≤ c * (v ⬝ᵥ v)) → O) → G O (∑ κ, trace ((Z κ)ᵀ * Q κ * Z κ)) q) →
      (∀ κ j, ∑ i, (256 * Z κ i j - (luck_gauss (y ⟨(κ, j), i⟩) - 2048)) ^ 2 ≤ (256 * ε) ^ 2) → q ≤ f y) → p ≤ (∑ y, f y) / M ^ Fintype.card (Σ u : K × Fin n, I u.1)) :
    Rows n ε c τ p G := by
  choose V l hV l0 eQ using fun κ => spectral (hQ κ)
  --> V : (κ : K) → Matrix (I κ) (I κ) ℝ;  l : (κ : K) → I κ → ℝ;  hV : ∀ (κ : K), (V κ)ᵀ * V κ = 1
  --> l0 : ∀ (κ : K) (i : I κ), 0 ≤ l κ i;  eQ : ∀ (κ : K), Q κ = (V κ)ᵀ * diagonal (l κ) * V κ
  let ξ (z : (Σ u : K × Fin n, I u.1) → Fin M) (i : Sigma I) j := (V _ *ᵥ fun m => luck_gauss (z ⟨(i.1, j), m⟩) - 2048) i.2 / 256
  have N : Fintype.card ((Σ u : K × Fin n, I u.1) → Fin M) = M ^ Fintype.card (Σ u : K × Fin n, I u.1) := by rw [Fintype.card_fun, Fintype.card_fin]
  refine ⟨_, Sigma I, inferInstance, inferInstance, fun i => l _ i.2, fun z i => .toLp 2 (ξ z i), N ▸ pow_pos (by omega) _, fun _ => l0 ..,
    hτ.trans_eq (by simp only [eQ, trace_diag, mul_eq_one_comm.1 (hV _), one_apply_eq, mul_one, Fintype.sum_sigma]), fun m hn h μ ok => ?_, fun f f0 h => ?_⟩ <;> rw [N, Nat.cast_pow]
  --> m : ℕ;  hn : n = 2 * m;  h : Sigma I → ℝ;  μ : Sigma I → EuclideanSpace ℝ (Fin n)
  --> ok : ∀ (i : Sigma I), 0 < h i ∧ h i ≤ 30001
  --> ⊢ ∑ z, rexp (∑ i, (↑m * log (h i) + (‖(fun z i => WithLp.toLp 2 (ξ z i)) z i‖ ^ 2 - h i * ‖(fun z i => WithLp.toLp 2 (ξ z i)) z i - μ i‖ ^ 2) / 2)) ≤ ↑M ^ Fintype.card ((u : K × Fin n) × I u.1) * rexp 5e-3
  · let f z (i : Sigma I) j := odds (h i) (μ i j) (ξ z i j)
    have all : ∑ z, ∏ u : Σ u : K × Fin n, I u.1, exp (f z ⟨_, u.2⟩ u.1.2 - 4e-15) ≤ ∏ _ : Σ u : K × Fin n, I u.1, (M : ℝ) := by
      simp only [Fintype.prod_sigma]
      --> ⊢ ∑ x, ∏ x_1, ∏ x_2, rexp (f x ⟨x_1.1, x_2⟩ x_1.2 - 4e-15) ≤ ∏ x, ∏ y, ↑M
      refine (prod_le_prod (fun _ _ => by positivity) fun (u : K × Fin n) _ => laplace F hM (hV u.1) (fun i => (ok ⟨_, i⟩).1) (fun i => (ok ⟨_, i⟩).2) (μ ⟨_, ·⟩ u.2)).trans_eq' ?_
      --> ⊢ ∏ i, ∑ y, ∏ i_1, rexp (odds (h ⟨i.1, i_1⟩) ((μ ⟨i.1, i_1⟩).ofLp i.2) ((V i.1 *ᵥ fun j => ↑(luck_gauss ↑(y j)) - 2048) i_1 / 256) - 4e-15) = …
      rw [Fintype.prod_sum]
      --> ⊢ ∑ x, ∏ i, ∏ i_1, rexp (odds (h ⟨i.1, i_1⟩) ((μ ⟨i.1, i_1⟩).ofLp i.2) ((V i.1 *ᵥ fun j => ↑(luck_gauss ↑(x i j)) - 2048) i_1 / 256) - 4e-15) = …
      exact (Fintype.sum_equiv (.piCurry fun _ _ => Fin M) _ _ fun _ => rfl).symm
    --> all : ∑ z, ∏ u, rexp (f z ⟨u.fst.1, u.snd⟩ u.fst.2 - 4e-15) ≤ ∏ x, ↑M
    rw [prod_const, card_univ] at all
    --> all : ∑ z, ∏ u, rexp (f z ⟨u.fst.1, u.snd⟩ u.fst.2 - 4e-15) ≤ ↑M ^ Fintype.card ((u : K × Fin n) × I u.1)
    grw [← all, sum_mul]
    --> ⊢ … ≤ ∑ i, (∏ u, rexp (f i ⟨u.fst.1, u.snd⟩ u.fst.2 - 4e-15)) * rexp 5e-3
    refine sum_le_sum fun z _ => ?_
    --> z : (u : K × Fin n) × I u.1 → Fin M;  x✝ : z ∈ univ
    --> ⊢ … ≤ (∏ u, rexp (f z ⟨u.fst.1, u.snd⟩ u.fst.2 - 4e-15)) * rexp 5e-3
    grw [← exp_sum, ← exp_add, exp_le_exp, sum_sub_distrib, sum_const, card_univ, nsmul_eq_mul, card, sub_add]
    --> ⊢ ∑ i, … ≤ ∑ x, f z ⟨x.fst.1, x.snd⟩ x.fst.2 - (↑(256 * 2 ^ 32) * 4e-15 - 5e-3)
    refine le_trans (le_of_eq ?_) ((le_sub_self_iff _).2 (by norm_num))
    --> ⊢ … = ∑ x, f z ⟨x.fst.1, x.snd⟩ x.fst.2
    rw [Fintype.sum_sigma, Fintype.sum_sigma, Fintype.sum_prod_type]
    --> ⊢ ∑ x, ∑ y, (↑m * log (h ⟨x, y⟩) + (‖(fun z i => WithLp.toLp 2 (ξ z i)) z ⟨x, y⟩‖ ^ 2 - h ⟨x, y⟩ * ‖(fun z i => WithLp.toLp 2 (ξ z i)) z ⟨x, y⟩ - μ ⟨x, y⟩‖ ^ 2) / 2) = ∑ x, ∑ y, ∑ y_1, f z ⟨⟨(x, y), y_1⟩.fst.1, ⟨(x, y), y_1⟩.snd⟩ ⟨(x, y), y_1⟩.fst.2
    refine sum_congr rfl fun κ _ => ?_
    --> κ : K;  x✝ : κ ∈ univ
    --> ⊢ ∑ y, (↑m * log (h ⟨κ, y⟩) + (‖(fun z i => WithLp.toLp 2 (ξ z i)) z ⟨κ, y⟩‖ ^ 2 - h ⟨κ, y⟩ * ‖(fun z i => WithLp.toLp 2 (ξ z i)) z ⟨κ, y⟩ - μ ⟨κ, y⟩‖ ^ 2) / 2) = ∑ y, ∑ y_1, f z ⟨⟨(κ, y), y_1⟩.fst.1, ⟨(κ, y), y_1⟩.snd⟩ ⟨(κ, y), y_1⟩.fst.2
    change _ = ∑ j, ∑ i : I κ, f z ⟨κ, i⟩ j
    --> ⊢ … = ∑ j, ∑ i, f z ⟨κ, i⟩ j
    rw [sum_comm]
    --> ⊢ … = ∑ y, ∑ x, f z ⟨κ, y⟩ x
    refine sum_congr rfl fun i _ => ?_
    --> i : I κ;  x✝ : i ∈ univ
    --> ⊢ ↑m * log (h ⟨κ, i⟩) + (‖(fun z i => WithLp.toLp 2 (ξ z i)) z ⟨κ, i⟩‖ ^ 2 - h ⟨κ, i⟩ * ‖(fun z i => WithLp.toLp 2 (ξ z i)) z ⟨κ, i⟩ - μ ⟨κ, i⟩‖ ^ 2) / 2 = ∑ x, f z ⟨κ, i⟩ x
    simp only [f, odds, EuclideanSpace.real_norm_sq_eq, PiLp.sub_apply, ← sum_div, sum_sub_distrib, sum_add_distrib, ← mul_sum, Fin.sum_const, nsmul_eq_mul, show (n : ℝ) = 2 * m from mod_cast hn]
    --> ⊢ ↑m * log (h ⟨κ, i⟩) + (∑ x, ξ z ⟨κ, i⟩ x ^ 2 - h ⟨κ, i⟩ * ∑ i_1, (ξ z ⟨κ, i⟩ i_1 - (μ ⟨κ, i⟩).ofLp i_1) ^ 2) / 2 = (2 * ↑m * log (h ⟨κ, i⟩) + ∑ x, ξ z ⟨κ, i⟩ x ^ 2 - h ⟨κ, i⟩ * ∑ i_1, (ξ z ⟨κ, i⟩ i_1 - (μ ⟨κ, i⟩).ofLp i_1) ^ 2) / 2
    ring
  --> f : ((u : K × Fin n) × I u.1 → Fin M) → ℝ;  f0 : ∀ (z : (u : K × Fin n) × I u.1 → Fin M), 0 ≤ f z
  --> h : ∀ (z : (u : K × Fin n) × I u.1 → Fin M) (v : Sigma I → ℝ) (q : ℝ), (∀ (i : Sigma I), 0 ≤ v i) → (∀ {e : ℝ}, 0 < e → 0 < 1 - e → ∀ (i : Sigma I), ‖(fun z i => WithLp.toLp 2 (ξ z i)) z i‖ ^ 2 ≤ v i / (1 - e) + ↑n * (ε ^ 2 / e)) → G (∀ (i : Sigma I), (fun i => l i.fst i.snd) i * v i ≤ c) (∑ i, (fun i => l i.fst i.snd) i * v i) q → q ≤ f z
  --> ⊢ p ≤ (∑ z, f z) / ↑M ^ Fintype.card ((u : K × Fin n) × I u.1)
  refine H f f0 fun z Z q g near => h z (fun i => ∑ j, (V i.1 * Z i.1) i.2 j ^ 2) q (fun _ => by positivity) (fun {e} e0 e1 i => ?_) ?_
  --> z : (u : K × Fin n) × I u.1 → Fin M;  Z : (κ : K) → Matrix (I κ) (Fin n) ℝ;  q : ℝ
  --> g : ∀ (O : Prop), ((∀ (κ : K) (v : Fin n → ℝ), v ⬝ᵥ ((Z κ)ᵀ * Q κ * Z κ) *ᵥ v ≤ c * v ⬝ᵥ v) → O) → G O (∑ κ, ((Z κ)ᵀ * Q κ * Z κ).trace) q
  --> near : ∀ (κ : K) (j : Fin n), ∑ i, (256 * Z κ i j - (↑(luck_gauss ↑(z ⟨(κ, j), i⟩)) - 2048)) ^ 2 ≤ (256 * ε) ^ 2
  --> e : ℝ;  e0 : 0 < e;  e1 : 0 < 1 - e;  i : Sigma I
  --> ⊢ ‖(fun z i => WithLp.toLp 2 (ξ z i)) z i‖ ^ 2 ≤ (∑ j, (V i.fst * Z i.fst) i.snd j ^ 2) / (1 - e) + ↑n * (ε ^ 2 / e)
  · rw [EuclideanSpace.real_norm_sq_eq, ← nsmul_eq_mul, ← Fin.sum_const, sum_div, ← sum_add_distrib]
    --> ⊢ ∑ i_1, ((fun z i => WithLp.toLp 2 (ξ z i)) z i).ofLp i_1 ^ 2 ≤ ∑ x, ((V i.fst * Z i.fst) i.snd x ^ 2 / (1 - e) + ε ^ 2 / e)
    refine sum_le_sum fun j _ => show ξ z i j ^ 2 ≤ _ from ?_
    --> j : Fin n;  x✝ : j ∈ univ  ⊢ ξ z i j ^ 2 ≤ (V i.fst * Z i.fst) i.snd j ^ 2 / (1 - e) + ε ^ 2 / e
    have := isometric (hV i.1) fun m => 256 * Z i.1 m j - (luck_gauss (z ⟨(i.1, j), m⟩) - 2048)
    --> this : ((V i.fst *ᵥ fun m => 256 * Z i.fst m j - (↑(luck_gauss ↑(z ⟨(i.fst, j), m⟩)) - 2048)) ⬝ᵥ V i.fst *ᵥ fun m => 256 * Z i.fst m j - (↑(luck_gauss ↑(z ⟨(i.fst, j), m⟩)) - 2048)) = (fun m => 256 * Z i.fst m j - (↑(luck_gauss ↑(z ⟨(i.fst, j), m⟩)) - 2048)) ⬝ᵥ fun m => 256 * Z i.fst m j - (↑(luck_gauss ↑(z ⟨(i.fst, j), m⟩)) - 2048)
    simp only [dotProduct, ← sq] at this
    --> this : ∑ x, … x ^ 2 = ∑ x, (256 * Z i.fst x j - (↑(luck_gauss ↑(z ⟨(i.fst, j), x⟩)) - 2048)) ^ 2
    replace : (256 * (V i.1 * Z i.1) i.2 j - 256 * ξ z i j) ^ 2 ≤ (256 * ε) ^ 2 := by
      grw [← near i.1 j, ← this, ← single_le_sum (fun _ _ => sq_nonneg _) (mem_univ i.2), mul_div_cancel₀ _ (by norm_num)]
      --> ⊢ (256 * (V i.fst * Z i.fst) i.snd j - (V (i.fst, j).1 *ᵥ fun m => ↑(luck_gauss ↑(z ⟨(i.fst, j), m⟩)) - 2048) i.snd) ^ 2 ≤ (V i.fst *ᵥ fun m => 256 * Z i.fst m j - (↑(luck_gauss ↑(z ⟨(i.fst, j), m⟩)) - 2048)) i.snd ^ 2
      simp only [mul_apply, mulVec, dotProduct, mul_sum, ← sum_sub_distrib, mul_left_comm (256 : ℝ), ← mul_sub, le_rfl]
    field_simp
    --> ⊢ ξ z i j ^ 2 * e * (1 - e) ≤ (V i.fst * Z i.fst) i.snd j ^ 2 * e + (1 - e) * ε ^ 2
    linarith only [mul_le_mul_of_nonneg_left this e1.le, sq_nonneg ((V i.1 * Z i.1) i.2 j - (1 - e) * ξ z i j)]
  --> z : (u : K × Fin n) × I u.1 → Fin M;  Z : (κ : K) → Matrix (I κ) (Fin n) ℝ;  q : ℝ
  --> g : ∀ (O : Prop), ((∀ (κ : K) (v : Fin n → ℝ), v ⬝ᵥ ((Z κ)ᵀ * Q κ * Z κ) *ᵥ v ≤ c * v ⬝ᵥ v) → O) → G O (∑ κ, ((Z κ)ᵀ * Q κ * Z κ).trace) q
  --> near : ∀ (κ : K) (j : Fin n), ∑ i, (256 * Z κ i j - (↑(luck_gauss ↑(z ⟨(κ, j), i⟩)) - 2048)) ^ 2 ≤ (256 * ε) ^ 2
  --> ⊢ G (∀ (i : Sigma I), (fun i => l i.fst i.snd) i * ∑ j, (V i.fst * Z i.fst) i.snd j ^ 2 ≤ c) (∑ i, (fun i => l i.fst i.snd) i * ∑ j, (V i.fst * Z i.fst) i.snd j ^ 2) q
  have e κ : (Z κ)ᵀ * Q κ * Z κ = (V κ * Z κ)ᵀ * diagonal (l κ) * (V κ * Z κ) := by simp only [eQ, transpose_mul, Matrix.mul_assoc]
  simp only [e, trace_diag] at g
  --> g : ∀ (O : Prop), ((∀ (κ : K) (v : Fin n → ℝ), v ⬝ᵥ ((V κ * Z κ)ᵀ * diagonal (l κ) * (V κ * Z κ)) *ᵥ v ≤ c * v ⬝ᵥ v) → O) → G O (∑ x, ∑ i, l x i * (V x * Z x * (V x * Z x)ᵀ) i i) q
  simp only [Fintype.sum_sigma, sq]
  --> ⊢ G (∀ (i : Sigma I), l i.fst i.snd * ∑ x, (V i.fst * Z i.fst) i.snd x * (V i.fst * Z i.fst) i.snd x ≤ c) (∑ x, ∑ x_1, l x x_1 * ∑ x_2, (V x * Z x) x_1 x_2 * (V x * Z x) x_1 x_2) q
  refine g _ fun h i => ?_
  --> h : ∀ (κ : K) (v : Fin n → ℝ), v ⬝ᵥ ((V κ * Z κ)ᵀ * diagonal (l κ) * (V κ * Z κ)) *ᵥ v ≤ c * v ⬝ᵥ v
  --> i : Sigma I  ⊢ l i.fst i.snd * ∑ x, (V i.fst * Z i.fst) i.snd x * (V i.fst * Z i.fst) i.snd x ≤ c
  have := (single_le_sum (fun i _ => mul_nonneg (l0 _ i) (sq_nonneg _)) (mem_univ i.2)).trans ((quad_diag ..).ge.trans (h i.1 ((V i.1 * Z i.1) i.2)))
  --> this : l i.fst i.snd * ((V i.fst * Z i.fst) *ᵥ (V i.fst * Z i.fst) i.snd) i.snd ^ 2 ≤ c * (V i.fst * Z i.fst) i.snd ⬝ᵥ (V i.fst * Z i.fst) i.snd
  simp only [mulVec, dotProduct, ← sq] at this ⊢
  --> this : l i.fst i.snd * (∑ x, (V i.fst * Z i.fst) i.snd x ^ 2) ^ 2 ≤ c * ∑ x, (V i.fst * Z i.fst) i.snd x ^ 2
  --> ⊢ l i.fst i.snd * ∑ x, (V i.fst * Z i.fst) i.snd x ^ 2 ≤ c
  obtain e | p := (sum_nonneg (s := univ) fun j _ => sq_nonneg ((V i.1 * Z i.1) i.2 j)).eq_or_lt
  --> e : 0 = ∑ i_1, (V i.fst * Z i.fst) i.snd i_1 ^ 2
  · simp [← e, c0.le]
  --> H : ∀ (f : …), … → … → p✝ ≤ …;  p : 0 < ∑ i_1, (V i.fst * Z i.fst) i.snd i_1 ^ 2
  · exact le_of_mul_le_mul_right (by linarith only [this]) p
include F hk ha in
theorem step (hn : n = 2 * (2 * k + 4)) (ε0 : 0 < ε) (c0 : 0 < c) (T0 : 0 < T) (pos : 0 < luck_step k a ε (min c T / T))
    (h : Rows n ε c (luck_step k a ε (min c T / T) * (T / n)) p fun O t q => O ∧ t ≤ T ∧ q ≤ 1) : p ≤ exp (-(0.12484 * (a + 1 : ℕ))) := by
  classical
  obtain ⟨Ω, Λ, _, _, l, ξ, N, l0, h, D, mean⟩ := h
  --> Ω Λ : Type;  w✝¹ : Fintype Ω;  w✝ : Fintype Λ;  l : Λ → ℝ;  ξ : Ω → Λ → EuclideanSpace ℝ (Fin n)
  --> N : 0 < Fintype.card Ω;  l0 : ∀ (i : Λ), 0 ≤ l i
  --> h : luck_step k a ε (min c T / T) * (T / ↑n) ≤ ∑ i, l i
  --> D : ∀ (m : ℕ), n = 2 * m → Dom m ξ (↑(Fintype.card Ω) * rexp 5e-3)
  --> mean : ∀ (f : Ω → ℝ), (∀ (z : Ω), 0 ≤ f z) → (∀ (z : Ω) (v : Λ → ℝ) (q : ℝ), (∀ (i : Λ), 0 ≤ v i) → (∀ {e : ℝ}, 0 < e → 0 < 1 - e → ∀ (i : Λ), ‖ξ z i‖ ^ 2 ≤ v i / (1 - e) + ↑n * (ε ^ 2 / e)) → (fun O t q => O ∧ t ≤ T ∧ q ≤ 1) (∀ (i : Λ), l i * v i ≤ c) (∑ i, l i * v i) q → q ≤ f z) → p ≤ (∑ z, f z) / ↑(Fintype.card Ω)
  have x0 : 0 < luck_x k a := add_pos one_pos (exp_pos _)
  have n0 : 0 < n := by omega
  simp only [luck_step] at h pos
  generalize hs : (min c T / T + _) / _ = s at h pos
  --> s : ℝ
  --> hs : (min c T / T + 1.4 * (ε * √(luck_x k a)) * (min c T / T)) / (1 + 1.4 * (ε * √(luck_x k a)) * (min c T / T)) = s
  --> h : (if ε * √(luck_x k a) < 1 ∧ ε * √(luck_best k a (luck_r k a * s) 5) < 1 then luck_best k a (luck_r k a * s) 5 / s * max (min c T / T / (1 - ε * √(luck_x k a)) ^ 2) (s / (1 - ε * √(luck_best k a (luck_r k a * s) 5)) ^ 2) else 0) * (T / ↑n) ≤ ∑ i, l i
  --> pos : 0 < if ε * √(luck_x k a) < 1 ∧ ε * √(luck_best k a (luck_r k a * s) 5) < 1 then luck_best k a (luck_r k a * s) 5 / s * max (min c T / T / (1 - ε * √(luck_x k a)) ^ 2) (s / (1 - ε * √(luck_best k a (luck_r k a * s) 5)) ^ 2) else 0
  have s0 : 0 < s := hs ▸ by positivity
  have ρ0 := best_pos F hk ha s0
  --> ρ0 : 0 < luck_best k a (luck_r k a * s) 5
  replace pos := (ite_ne_right_iff.1 pos.ne').1
  --> pos : ε * √(luck_x k a) < 1 ∧ ε * √(luck_best k a (luck_r k a * s) 5) < 1
  rw [if_pos pos] at h
  --> h : … * (T / ↑n) ≤ ∑ i, l i
  generalize hU : max (_ : ℝ) _ = U at h
  --> U : ℝ
  --> hU : max (min c T / T / (1 - ε * √(luck_x k a)) ^ 2) (s / (1 - ε * √(luck_best k a (luck_r k a * s) 5)) ^ 2) = U
  --> h : luck_best k a (luck_r k a * s) 5 / s * U * (T / ↑n) ≤ ∑ i, l i
  obtain ⟨U1, U2⟩ := max_le_iff.1 hU.le
  --> U1 : min c T / T / (1 - ε * √(luck_x k a)) ^ 2 ≤ U
  --> U2 : s / (1 - ε * √(luck_best k a (luck_r k a * s) 5)) ^ 2 ≤ U
  have U0 := (div_pos s0 (pow_pos (sub_pos.2 pos.2) 2)).trans_le U2
  --> U0 : 0 < U
  clear hs hU
  have u0 : 0 < U * (T / n) := by positivity
  obtain ⟨y, η, p, yl, H⟩ := weights F hk ha s0 (fun i => div_nonneg (l0 i) u0.le) (by rwa [← sum_div, ← div_le_iff₀' s0, le_div_iff₀ u0, ← mul_assoc])
  --> mean : ∀ (f : Ω → ℝ), (∀ (z : Ω), 0 ≤ f z) → … → p✝ ≤ (∑ z, f z) / ↑(Fintype.card Ω);  y η : Λ → ℝ
  --> p : ∀ (i : Λ), 0 ≤ y i ∧ y i ≤ luck_x k a ∧ 0 ≤ η i ∧ η i ≤ 1 ∧ (luck_y k a < y i → η i = 1 - 1 / y i ∧ ∀ (j : Λ), luck_y k a < y j → j = i)
  --> yl : ∀ (i : Λ), y i ≤ l i / (U * (T / ↑n))
  --> H : ∀ (w : Λ → ℝ), (∀ (i : Λ), w i ≤ 1) → (s * ∑ i, y i ≤ luck_best k a (luck_r k a * s) 5 → s * ∑ i, w i ≤ 1) → luck_r k a ≤ ∑ i, rate k a (y i) (η i) (w i)
  --> ⊢ p✝ ≤ rexp (-(0.12484 * ↑(a + 1)))
  let w z i := y i * ‖ξ z i‖ ^ 2 / n
  let E z := (∀ i, w z i ≤ 1) ∧ luck_r k a ≤ ∑ i, rate k a (y i) (η i) (w z i)
  refine (mean (if E · then 1 else 0) (fun _ => by positivity) fun z v q v0 near g => g.2.2.trans (if_pos ?_).ge).trans ?_
  --> z : Ω;  v : Λ → ℝ;  q : ℝ;  v0 : ∀ (i : Λ), 0 ≤ v i
  --> near : ∀ {e : ℝ}, 0 < e → 0 < 1 - e → ∀ (i : Λ), ‖ξ z i‖ ^ 2 ≤ v i / (1 - e) + ↑n * (ε ^ 2 / e)
  --> g : (fun O t q => O ∧ t ≤ T ∧ q ≤ 1) (∀ (i : Λ), l i * v i ≤ c) (∑ i, l i * v i) q  ⊢ E z
  · have w (S : Finset Λ) {s ρ m} (s0 : 0 < s) (ρ0 : 0 < ρ) (e1 : ε * √ρ < 1) (hU : s * (m / T) / (1 - ε * √ρ) ^ 2 ≤ U) (ys : s * ∑ i ∈ S, y i ≤ ρ)
        (hm : ∑ i ∈ S, l i * v i ≤ m) : s * ∑ i ∈ S, w z i ≤ 1 := by
      have e0 : 0 < ε * √ρ := by positivity
      rw [← sub_pos] at e1
      --> e1 : 0 < 1 - ε * √ρ
      have ee : ε ^ 2 = (ε * √ρ) ^ 2 / ρ := by rw [mul_pow, sq_sqrt ρ0.le, mul_div_cancel_right₀ _ ρ0.ne']
      generalize ε * √ρ = e at e0 e1 ee hU
      --> e : ℝ;  e0 : 0 < e;  e1 : 0 < 1 - e;  ee : ε ^ 2 = e ^ 2 / ρ;  hU : s * (m / T) / (1 - e) ^ 2 ≤ U
      have w i : w z i ≤ 1 / U / T / (1 - e) * (l i * v i) + e / ρ * y i := by
        have := (p i).1
        --> this : 0 ≤ y i
        have := v0 i
        --> this : 0 ≤ v i
        unfold w
        --> ⊢ y i * ‖ξ z i‖ ^ 2 / ↑n ≤ 1 / U / T / (1 - e) * (l i * v i) + e / ρ * y i
        grw [near e0 e1, ← (le_div_iff₀ u0).1 (yl i), ee]
        --> ⊢ y i * (v i / (1 - e) + ↑n * (e ^ 2 / ρ / e)) / ↑n ≤ 1 / U / T / (1 - e) * (y i * (U * (T / ↑n)) * v i) + e / ρ * y i
        exact le_of_eq (by field)
      --> ⊢ s * ∑ i ∈ S, w✝ z i ≤ 1
      grw [w, sum_add_distrib, ← mul_sum, ← mul_sum, hm, mul_add, mul_left_comm s (e / ρ), ys]
      --> ⊢ s * (1 / U / T / (1 - e) * m) + e / ρ * ρ ≤ 1
      field_simp at hU ⊢
      --> hU : s * m ≤ T * (1 - e) ^ 2 * U  ⊢ s * m + T * e * (1 - e) * U ≤ T * (1 - e) * U
      linarith only [hU]
    have one i := w {i} one_pos x0 pos.1 (by rwa [one_mul]) (by simp [(p i).2.1])
      ((sum_singleton ..).trans_le (le_min (g.1 i) ((single_le_sum (fun i _ => mul_nonneg (l0 i) (v0 i)) (mem_univ i)).trans g.2.1)))
    --> one : ∀ (i : Λ), 1 * ∑ i ∈ {i}, w✝ z i ≤ 1
    simp only [one_mul, sum_singleton] at one
    --> one : ∀ (i : Λ), w✝ z i ≤ 1
    exact ⟨one, H _ one (w _ s0 ρ0 pos.2 (by rwa [div_self T0.ne', mul_one]) · g.2.1)⟩
  --> ⊢ (∑ z, if E z then 1 else 0) / ↑(Fintype.card Ω) ≤ rexp (-(0.12484 * ↑(a + 1)))
  have := (D _ hn).tail (finrank_euclideanSpace_fin.trans hn) (by omega) F hk ha rfl p {z | E z} fun z k => by simpa [E, w, hn] using k
  --> this : ↑(#{z | E z}) * rexp (↑(2 * k + 4) * luck_r k a) ≤ ↑(Fintype.card Ω) * rexp 5e-3
  rw [← le_div_iff₀ (exp_pos _), mul_div_assoc, ← exp_sub] at this
  --> this : ↑(#{z | E z}) ≤ ↑(Fintype.card Ω) * rexp (5e-3 - ↑(2 * k + 4) * luck_r k a)
  grw [sum_boole, this, mul_div_cancel_left₀ _ (by positivity), exp_le_exp, luck_r, mul_div_cancel₀ _ (by positivity), Nat.cast_succ]
  --> ⊢ 5e-3 - (0.12484 * ↑a + 0.12984) ≤ -(0.12484 * (↑a + 1))
  linarith only
theorem early {m} (hn : n = 2 * m) (m0 : 0 < m) (ε0 : 0 < ε) (T0 : 0 < T) {x δ : ℝ} (x0 : 0 < x) {S : Finset ℕ} {w μ : ℕ → ℝ} (w0 : ∀ i, 0 ≤ w i) (μ0 : ∀ i, 0 < μ i)
    (h : Rows n ε c (x * (T / n)) p fun _ t q => 0 ≤ t → q ≤ |δ| + ∑ i ∈ S, w i * exp (-(μ i * (t / T)))) : p ≤ |δ| + ∑ i ∈ S, w i * luck_lap n ε (μ i * x) := by
  obtain ⟨Ω, Λ, _, _, l, ξ, N, l0, h, D, mean⟩ := h
  --> Ω Λ : Type;  w✝¹ : Fintype Ω;  w✝ : Fintype Λ;  l : Λ → ℝ;  ξ : Ω → Λ → EuclideanSpace ℝ (Fin n)
  --> N : 0 < Fintype.card Ω;  l0 : ∀ (i : Λ), 0 ≤ l i;  h : x * (T / ↑n) ≤ ∑ i, l i
  --> D : ∀ (m : ℕ), n = 2 * m → Dom m ξ (↑(Fintype.card Ω) * rexp 5e-3)
  --> mean : ∀ (f : Ω → ℝ), (∀ (z : Ω), 0 ≤ f z) → (∀ (z : Ω) (v : Λ → ℝ) (q : ℝ), (∀ (i : Λ), 0 ≤ v i) → (∀ {e : ℝ}, 0 < e → 0 < 1 - e → ∀ (i : Λ), ‖ξ z i‖ ^ 2 ≤ v i / (1 - e) + ↑n * (ε ^ 2 / e)) → (fun x t q => 0 ≤ t → q ≤ |δ| + ∑ i ∈ S, w i * rexp (-(μ i * (t / T)))) (∀ (i : Λ), l i * v i ≤ c) (∑ i, l i * v i) q → q ≤ f z) → p ≤ (∑ z, f z) / ↑(Fintype.card Ω)
  have n0 : 0 < n := by omega
  generalize hτ : ∑ i, l i = τ at h
  --> τ : ℝ;  hτ : ∑ i, l i = τ;  h : x * (T / ↑n) ≤ τ
  have τ0 : 0 < τ := h.trans_lt' (by positivity)
  have k {μ} (μ0 : 0 < μ) : ∃ f : Ω → ℝ, ∑ z, exp (f z) ≤ luck_lap n ε (μ * x) * Fintype.card Ω ∧ ∀ z (v : Λ → ℝ), (∀ i, 0 ≤ v i) →
      (∀ {e}, 0 < e → 0 < 1 - e → ∀ i, ‖ξ z i‖ ^ 2 ≤ v i / (1 - e) + n * (ε ^ 2 / e)) → -(μ * ((∑ i, l i * v i) / T)) ≤ f z := by
    unfold luck_lap
    --> ⊢ ∃ f, ∑ z, rexp (f z) ≤ (have e := 1 - 1 / (1 + ε * √(2 * (μ * x) / ↑n)); have h := min 30000 (2 * (μ * x) / ↑n * (1 - e)); rexp (↑n / 2 * (h * ε ^ 2 / e - log (1 + h)) + 5e-3)) * ↑(Fintype.card Ω) ∧ …
    extract_lets e η
    --> e η : ℝ
    --> ⊢ ∃ f, ∑ z, rexp (f z) ≤ rexp (↑n / 2 * (η * ε ^ 2 / e - log (1 + η)) + 5e-3) * ↑(Fintype.card Ω) ∧ …
    have e0 : 0 < e := sub_pos.2 (div_lt_self one_pos (lt_add_of_pos_right _ (by positivity)))
    have e1 : 0 < 1 - e := (sub_sub_cancel ..).ge.trans_lt' (by positivity)
    clear_value e
    have η0 : 0 < η := lt_min (by norm_num) (by positivity)
    obtain ⟨η1, η2⟩ := le_min_iff.1 (le_refl η)
    --> η1 : η ≤ 30000;  η2 : η ≤ 2 * (μ * x) / ↑n * (1 - e)
    clear_value η
    have p0 i := div_nonneg (l0 i) τ0.le
    --> p0 : ∀ (i : Λ), 0 ≤ l i / τ
    have p1 i : l i / τ ≤ 1 := (div_le_one τ0).2 (hτ ▸ single_le_sum (fun i _ => l0 i) (mem_univ i))
    refine ⟨fun z => n / 2 * (η * ε ^ 2 / e - log (1 + η)) + ∑ i, (m * log (1 + η * (l i / τ)) - η * (l i / τ) * ‖ξ z i‖ ^ 2 / 2), ?_, fun z v v0 near => ?_⟩
    --> ⊢ ∑ z, rexp ((fun z => … + ∑ i, (↑m * log (1 + η * (l i / τ)) - η * (l i / τ) * ‖ξ z i‖ ^ 2 / 2)) z) ≤ rexp (↑n / 2 * (η * ε ^ 2 / e - log (1 + η)) + 5e-3) * ↑(Fintype.card Ω)
    · simp only [exp_add, ← mul_sum]
      --> ⊢ rexp (↑n / 2 * (η * ε ^ 2 / e - log (1 + η))) * ∑ i, rexp (∑ i_1, (↑m * log (1 + η * (l i_1 / τ)) - η * (l i_1 / τ) * ‖ξ i i_1‖ ^ 2 / 2)) ≤ rexp (↑n / 2 * (η * ε ^ 2 / e - log (1 + η))) * rexp 5e-3 * ↑(Fintype.card Ω)
      grw [(D m hn).tilt _ fun i => ⟨mul_nonneg η0.le (p0 i), (mul_le_of_le_one_right η0.le (p1 i)).trans η1⟩]
      --> ⊢ … * (↑(Fintype.card Ω) * rexp 5e-3) ≤ …
      linarith only
    --> z : Ω;  v : Λ → ℝ;  v0 : ∀ (i : Λ), 0 ≤ v i
    --> near : ∀ {e : ℝ}, 0 < e → 0 < 1 - e → ∀ (i : Λ), ‖ξ z i‖ ^ 2 ≤ v i / (1 - e) + ↑n * (ε ^ 2 / e)
    --> ⊢ -(μ * ((∑ i, l i * v i) / T)) ≤ (fun z => … + ∑ i, (↑m * log (1 + η * (l i / τ)) - η * (l i / τ) * ‖ξ z i‖ ^ 2 / 2)) z
    have s (a : ℝ) : ∑ i, a * (l i / τ) = a := by rw [← mul_sum, ← sum_div, hτ, div_self τ0.ne', mul_one]
    dsimp only
    --> ⊢ -(μ * ((∑ i, l i * v i) / T)) ≤ …
    rw [← s (n / 2 * _), ← sum_add_distrib, sum_div, mul_sum, ← sum_neg_distrib]
    --> ⊢ ∑ x, -(μ * (l x * v x / T)) ≤ ∑ x, (… * (l x / τ) + (↑m * log (1 + η * (l x / τ)) - η * (l x / τ) * ‖ξ z x‖ ^ 2 / 2))
    refine sum_le_sum fun i _ => ?_
    --> i : Λ;  x✝ : i ∈ univ
    --> ⊢ -(μ * (l i * v i / T)) ≤ … * (l i / τ) + (↑m * log (1 + η * (l i / τ)) - η * (l i / τ) * ‖ξ z i‖ ^ 2 / 2)
    have := l0 i
    --> this : 0 ≤ l i
    have := v0 i
    --> this : 0 ≤ v i
    have : η * (l i / τ) * (v i / (1 - e)) / 2 ≤ μ * (l i * v i / T) := by
      grw [η2, ← h]
      --> ⊢ 2 * (μ * x) / ↑n * (1 - e) * (l i / (x * (T / ↑n))) * (v i / (1 - e)) / 2 ≤ μ * (l i * v i / T)
      exact le_of_eq (by field)
    grw [near e0 e1, ← between (g := log (1 + η)) (s := 0) η0.le le_rfl (p0 i) (p1 i) (by simp) (by simp), hn]
    --> ⊢ -(μ * (l i * v i / T)) ≤ ↑(2 * m) / 2 * (η * ε ^ 2 / e - log (1 + η)) * (l i / τ) + (↑m * (log (1 + η) * (l i / τ) + 0) - η * (l i / τ) * (v i / (1 - e) + ↑(2 * m) * (ε ^ 2 / e)) / 2)
    push_cast
    --> ⊢ -(μ * (l i * v i / T)) ≤ 2 * ↑m / 2 * (η * ε ^ 2 / e - log (1 + η)) * (l i / τ) + (↑m * (log (1 + η) * (l i / τ) + 0) - η * (l i / τ) * (v i / (1 - e) + 2 * ↑m * (ε ^ 2 / e)) / 2)
    linear_combination this
  choose f a b using fun i => k (μ0 i)
  --> f : ℕ → Ω → ℝ;  a : ∀ (i : ℕ), ∑ z, rexp (f i z) ≤ luck_lap n ε (μ i * x) * ↑(Fintype.card Ω)
  --> b : ∀ (i : ℕ) (z : Ω) (v : Λ → ℝ), (∀ (i : Λ), 0 ≤ v i) → (∀ {e : ℝ}, 0 < e → 0 < 1 - e → ∀ (i : Λ), ‖ξ z i‖ ^ 2 ≤ v i / (1 - e) + ↑n * (ε ^ 2 / e)) → -(μ i * ((∑ i, l i * v i) / T)) ≤ f i z
  refine (mean (fun z => |δ| + ∑ i ∈ S, w i * exp (f i z)) (fun z => add_nonneg (abs_nonneg _) (sum_nonneg fun i _ => mul_nonneg (w0 i) (exp_nonneg _)))
    fun z v q v0 near g => (g (sum_nonneg fun i _ => mul_nonneg (l0 i) (v0 i))).trans
      (add_le_add le_rfl (sum_le_sum fun i _ => mul_le_mul_of_nonneg_left (exp_le_exp.2 (b i z v v0 near)) (w0 i)))).trans ?_
  --> ⊢ (∑ z, (|δ| + ∑ i ∈ S, w i * rexp (f i z))) / ↑(Fintype.card Ω) ≤ |δ| + ∑ i ∈ S, w i * luck_lap n ε (μ i * x)
  rw [div_le_iff₀ (by positivity), sum_add_distrib, add_mul, sum_comm, sum_mul]
  --> ⊢ ∑ x, |δ| + ∑ y ∈ S, ∑ x, w y * rexp (f y x) ≤ |δ| * ↑(Fintype.card Ω) + ∑ i ∈ S, w i * luck_lap n ε (μ i * x) * ↑(Fintype.card Ω)
  refine add_le_add (by simp [mul_comm]) (sum_le_sum fun i _ => ?_)
  --> i : ℕ;  x✝ : i ∈ S  ⊢ ∑ x, w i * rexp (f i x) ≤ w i * luck_lap n ε (μ i * x) * ↑(Fintype.card Ω)
  rw [← mul_sum, mul_assoc]
  --> ⊢ w i * ∑ i_1, rexp (f i i_1) ≤ w i * (luck_lap n ε (μ i * x) * ↑(Fintype.card Ω))
  exact mul_le_mul_of_nonneg_left (a i) (w0 i)
end Neel.Luck
end
section -- Luck.Chain
namespace Neel.Luck
run_prune
open Numerics Finset Chance MeasureTheory
noncomputable section
section
open luck_chain Real
variable {u : ℕ → ℕ → ℕ → ℕ} {v : ℕ → ℕ → ℝ} {j : ℕ}
theorem far_le (b) {i l} (h : i ≤ l) (k : l < 16) : max (far u v j 7 (31 - b)) (far u v j 7 (31 - b) + (far u v j 0 (16 * b + i) - |far u v j 0 512| -
    ∑ a ∈ range 32, far u v j 7 a * luck_E (16 * b + i + 1 + 16 * a)) / luck_E (16 * b + i + 1 + 16 * (31 - b))) ≤ far u v j 8 (16 * b + l) := by
  induction l generalizing i with rw [far.eq_1 (p := 8), if_neg (by omega), if_pos rfl, Nat.mul_add_div (by omega), Nat.div_eq_of_lt k]
  --> h : i ≤ 0;  k : 0 < 16
  --> ⊢ … ≤ max (if (16 * b + 0) % 16 = 0 then far u v j 7 (31 - (b + 0)) else far u v j 8 (16 * b + 0 - 1)) (far u v j 7 (31 - (b + 0)) + (far u v j 0 (16 * b + 0) - |far u v j 0 512| - ∑ i ∈ range 32, far u v j 7 i * luck_E (16 * b + 0 + 1 + 16 * i)) / luck_E (16 * b + 0 + 1 + 16 * (31 - (b + 0))))
  | zero => rw [Nat.le_zero.1 h, if_pos (by omega)]; /-> ⊢ max (far u v j 7 (31 - b)) (far u v j 7 (31 - b) + (… - ∑ a ∈ range 32, far u v j 7 a * luck_E (16 * b + 0 + 1 + 16 * a)) / luck_E (16 * b + 0 + 1 + 16 * (31 - b))) ≤ max (far u v j 7 (31 - (b + 0))) (far u v j 7 (31 - (b + 0)) + (far u v j 0 (16 * b + 0) - |far u v j 0 512| - …) / …) -/ rfl
  | succ l ih =>
    --> ih : ∀ {i : ℕ}, i ≤ l → l < 16 → max (far u v j 7 (31 - b)) (far u v j 7 (31 - b) + (far u v j 0 (16 * b + i) - |far u v j 0 512| - ∑ a ∈ range 32, far u v j 7 a * luck_E (16 * b + i + 1 + 16 * a)) / luck_E (16 * b + i + 1 + 16 * (31 - b))) ≤ far u v j 8 (16 * b + l)
    --> h : i ≤ l + 1;  k : l + 1 < 16
    --> ⊢ … ≤ max (if (16 * b + (l + 1)) % 16 = 0 then far u v j 7 (31 - (b + 0)) else far u v j 8 (16 * b + (l + 1) - 1)) (far u v j 7 (31 - (b + 0)) + (far u v j 0 (16 * b + (l + 1)) - |far u v j 0 512| - ∑ i ∈ range 32, far u v j 7 i * luck_E (16 * b + (l + 1) + 1 + 16 * i)) / luck_E (16 * b + (l + 1) + 1 + 16 * (31 - (b + 0))))
    rw [if_neg (by omega)]
    --> ⊢ … ≤ max (far u v j 8 (16 * b + (l + 1) - 1)) …
    obtain _ | h := h
    --> ⊢ max (far u v j 7 (31 - b)) (far u v j 7 (31 - b) + (… - ∑ a ∈ range 32, far u v j 7 a * luck_E (16 * b + (l + 1) + 1 + 16 * a)) / luck_E (16 * b + (l + 1) + 1 + 16 * (31 - b))) ≤ max (far u v j 8 (16 * b + (l + 1) - 1)) (far u v j 7 (31 - (b + 0)) + (far u v j 0 (16 * b + (l + 1)) - |far u v j 0 512| - …) / …)
    · exact max_le_max (le_of_max_le_left (ih le_rfl (by omega))) le_rfl
    --> h : i.le l
    · exact le_max_of_le_left (ih h (by omega))
theorem far_nonneg (b) : 0 ≤ far u v j 8 (16 * b + 15) :=
  (le_of_max_le_left (far_le b le_rfl (by omega))).trans' (by rw [far, if_neg (by omega), if_neg (by omega)]; /-> ⊢ 0 ≤ if 32 ≤ 31 - b then 0 else |if 7 = 7 then 1.07 * far u v j (7 - 1) (31 - b) else if 7 = 1 then max (far u v j 0 (510 - 16 * (31 - b)) - far u v j 0 512) 1e-16 else far u v j (7 - 1) (31 - b) * far u v j 1 (31 - b) / ∑ i ∈ range 32, far u v j (7 - 1) i * luck_E (511 - 16 * (31 - b) + 16 * i)| -/ positivity)
theorem far_cover {y} : ∃ m, (m ≠ 0 → luck_grid m ≤ y) ∧
    far u v j 0 m ≤ |far u v j 0 512| + ∑ i ∈ range 32, far u v j 8 (16 * (31 - i) + 15) * exp (-(luck_mu (16 * i) * y)) := by
  obtain h | h := le_or_gt (luck_grid 512) y
  --> h : luck_grid 512 ≤ y
  · exact ⟨512, fun _ => h, le_add_of_le_of_nonneg (le_abs_self _) (sum_nonneg fun _ _ => mul_nonneg (far_nonneg _) (exp_nonneg _))⟩
  --> h : y < luck_grid 512
  obtain ⟨m, lt, e, h⟩ : ∃ m ≤ 511, (m ≠ 0 → luck_grid m ≤ y) ∧ y < luck_grid (m + 1) := by
    have k : ∃ m, y < luck_grid (m + 1) := ⟨511, h⟩
    exact ⟨_, Nat.find_min' k h, fun n => Nat.sub_one_add_one n ▸ not_lt.1 (Nat.find_min k (Nat.sub_one_lt n)), Nat.find_spec k⟩
  have E i : luck_E (m + 1 + 16 * i) ≤ exp (-(luck_mu (16 * i) * y)) := by
    unfold luck_E luck_mu luck_grid at *
    --> h✝ : y < rexp (↑512 / 50);  e : m ≠ 0 → rexp (↑m / 50) ≤ y;  h : y < rexp (↑(m + 1) / 50)
    --> ⊢ rexp (-(rexp (↑(m + 1 + 16 * i) / 50) / 3900)) ≤ rexp (-(rexp (↑(16 * i) / 50) / 3900 * y))
    grw [h, Nat.cast_add, add_div, exp_add, exp_le_exp]
    --> ⊢ -(rexp (↑(m + 1) / 50) * rexp (↑(16 * i) / 50) / 3900) ≤ -(rexp (↑(16 * i) / 50) / 3900 * rexp (↑(m + 1) / 50))
    linarith only
  refine ⟨m, e, ?_⟩
  --> ⊢ far u v j 0 m ≤ |far u v j 0 512| + ∑ i ∈ range 32, far u v j 8 (16 * (31 - i) + 15) * rexp (-(luck_mu (16 * i) * y))
  grw [← sum_le_sum fun i _ => mul_le_mul_of_nonneg_left (E i) (far_nonneg _)]
  --> ⊢ far u v j 0 m ≤ |far u v j 0 512| + ∑ i ∈ range 32, far u v j 8 (16 * (31 - i) + 15) * luck_E (m + 1 + 16 * i)
  have k := le_of_max_le_right (@far_le u v j (m / 16) (m % 16) 15 (by omega) (by omega))
  --> k : far u v j 7 (31 - m / 16) + (far u v j 0 (16 * (m / 16) + m % 16) - |far u v j 0 512| - ∑ a ∈ range 32, far u v j 7 a * luck_E (16 * (m / 16) + m % 16 + 1 + 16 * a)) / luck_E (16 * (m / 16) + m % 16 + 1 + 16 * (31 - m / 16)) ≤ far u v j 8 (16 * (m / 16) + 15)
  rw [Nat.div_add_mod, ← le_sub_iff_add_le', div_le_iff₀ (c := luck_E _) (exp_pos _)] at k
  --> k : far u v j 0 m - |far u v j 0 512| - ∑ a ∈ range 32, far u v j 7 a * luck_E (m + 1 + 16 * a) ≤ (far u v j 8 (16 * (m / 16) + 15) - far u v j 7 (31 - m / 16)) * luck_E (m + 1 + 16 * (31 - m / 16))
  have := single_le_sum (f := fun i => (far u v j 8 (16 * (31 - i) + 15) - far u v j 7 i) * luck_E (m + 1 + 16 * i)) (fun i h => mul_nonneg (sub_nonneg.2
    ((le_of_max_le_left (far_le _ le_rfl (by omega))).trans_eq' (by rw [Nat.sub_sub_self (mem_range_succ_iff.1 h)]))) (exp_nonneg _)) (mem_range_succ_iff.2 (Nat.sub_le 31 (m / 16)))
  --> this : (far u v j 8 (16 * (31 - (31 - m / 16)) + 15) - far u v j 7 (31 - m / 16)) * luck_E (m + 1 + 16 * (31 - m / 16)) ≤ ∑ x ∈ range (Nat.succ 31), (far u v j 8 (16 * (31 - x) + 15) - far u v j 7 x) * luck_E (m + 1 + 16 * x)
  simp only [Nat.sub_sub_self (show m / 16 ≤ 31 by omega), sub_mul, sum_sub_distrib] at this
  --> this : far u v j 8 (16 * (m / 16) + 15) * luck_E (m + 1 + 16 * (31 - m / 16)) - far u v j 7 (31 - m / 16) * luck_E (m + 1 + 16 * (31 - m / 16)) ≤ ∑ x ∈ range (Nat.succ 31), far u v j 8 (16 * (31 - x) + 15) * luck_E (m + 1 + 16 * x) - ∑ x ∈ range (Nat.succ 31), far u v j 7 x * luck_E (m + 1 + 16 * x)
  linarith only [this, k]
theorem chain {s n l : ℕ} {ε c : ℝ} (pos : 0 < luck_loss s n l ε c) {B : ℕ → ℝ → ℝ → Prop} (one : ∀ t x, B t x 1) (mono : ∀ {t x y p}, x ≤ y → B t x p → B t y p)
    (first : ∀ a < 200, 0 < luck_step (luck_k s n / 4 - 2) a ε c → B n (luck_step (luck_k s n / 4 - 2) a ε c) (exp (-(0.12484 * (a + 1 : ℕ)))))
    (next : ∀ t < n, ∀ {δ} {w : ℕ → ℝ}, (∀ i, 0 ≤ w i) → (∀ y, ∃ p, B (t + 1) y p ∧ p ≤ |δ| + ∑ i ∈ range 32, w i * exp (-(luck_mu (16 * i) * y))) →
      ∀ x > 0, B t x (|δ| + ∑ i ∈ range 32, w i * luck_lap (luck_k s t) ε (luck_mu (16 * i) * x))) (hl : l < 200) : ∃ p ≤ luck_risk l, B 0 (luck_loss s n l ε c) p := by
  obtain _ | n := n
  --> pos : 0 < luck_loss s 0 l ε c
  --> first : ∀ a < 200, 0 < luck_step (luck_k s 0 / 4 - 2) a ε c → B 0 (luck_step (luck_k s 0 / 4 - 2) a ε c) (rexp (-(0.12484 * ↑(a + 1))))
  --> next : ∀ t < 0, ∀ {δ : ℝ} {w : ℕ → ℝ}, (∀ (i : ℕ), 0 ≤ w i) → (∀ (y : ℝ), ∃ p, B (t + 1) y p ∧ p ≤ |δ| + ∑ i ∈ range 32, w i * rexp (-(luck_mu (16 * i) * y))) → ∀ x > 0, B t x (|δ| + ∑ i ∈ range 32, w i * luck_lap (luck_k s t) ε (luck_mu (16 * i) * x))
  --> ⊢ ∃ p ≤ luck_risk l, B 0 (luck_loss s 0 l ε c) p
  · exact ⟨_, le_rfl, first l hl pos⟩
  --> pos : 0 < luck_loss s (n + 1) l ε c
  --> first : ∀ a < 200, 0 < luck_step (luck_k s (n + 1) / 4 - 2) a ε c → B (n + 1) (luck_step (luck_k s (n + 1) / 4 - 2) a ε c) (rexp (-(0.12484 * ↑(a + 1))))
  --> next : ∀ t < n + 1, …  ⊢ ∃ p ≤ luck_risk l, B 0 (luck_loss s (n + 1) l ε c) p
  revert pos
  --> ⊢ 0 < luck_loss s (n + 1) l ε c → ∃ p ≤ luck_risk l, B 0 (luck_loss s (n + 1) l ε c) p
  rw [luck_loss, if_neg n.succ_ne_zero]
  --> ⊢ 0 < luck_chain s (n + 1) l ε c → ∃ p ≤ luck_risk l, B 0 (luck_chain s (n + 1) l ε c) p
  unfold luck_chain
  extract_lets last u v risk
  --> last : ℕ → ℝ;  u : ℕ → ℕ → ℕ → ℕ;  v : ℕ → ℕ → ℝ;  risk : ℝ → ℝ
  --> ⊢ (0 < if risk (best l risk 15) ≤ luck_risk l then best l risk 15 else 0) → ∃ p ≤ luck_risk l, B 0 (if risk (best l risk 15) ≤ luck_risk l then best l risk 15 else 0) p
  have k t j (e : t + j = n) (h : ∀ m, B (t + 1) (luck_grid m) (far u v j 0 m)) := next t (by omega) (fun i => far_nonneg (31 - i)) fun y =>
    have ⟨m, a, b⟩ := @far_cover u v j y
    ⟨_, if e : m = 0 then by rw [far, if_pos rfl, if_pos e]; apply one else mono (a e) (h m), b⟩
  --> k : ∀ (t j : ℕ), t + j = n → (∀ (m : ℕ), B (t + 1) (luck_grid m) (far u v j 0 m)) → ∀ x > 0, B t x (|far u v j 0 512| + ∑ i ∈ range 32, far u v j 8 (16 * (31 - i) + 15) * luck_lap (luck_k s t) ε (luck_mu (16 * i) * x))
  suffices ∀ j t, t + j = n → ∀ m, B (t + 1) (luck_grid m) (far u v j 0 m) by
    --> this : ∀ (j t : ℕ), t + j = n → ∀ (m : ℕ), B (t + 1) (luck_grid m) (far u v j 0 m)
    split
    --> h✝ : risk (best l risk 15) ≤ luck_risk l
    --> ⊢ 0 < best l risk 15 → ∃ p ≤ luck_risk l, B 0 (best l risk 15) p
    · exact fun pos => ⟨_, ‹_›, k 0 n (zero_add _) (this _ _ (zero_add _)) _ pos⟩
    --> h✝ : ¬risk (best l risk 15) ≤ luck_risk l  ⊢ 0 < 0 → ∃ p ≤ luck_risk l, B 0 0 p
    · simp
  intro j
  --> j : ℕ  ⊢ ∀ (t : ℕ), t + j = n → ∀ (m : ℕ), B (t + 1) (luck_grid m) (far u v j 0 m)
  induction j with (intro t e m; rw [far, if_pos rfl]; refine iteInduction (fun _ => one ..) fun _ => ?_)
  | zero =>
    --> t : ℕ;  e : t + 0 = n;  m : ℕ;  x✝ : ¬m = 0
    --> ⊢ B (t + 1) (luck_grid m) (if 0 = 0 then rexp (-(0.12484 * ↑(level u m 8))) else min 1 (|far u v (0 - 1) 0 512| + ∑ i ∈ range 32, far u v (0 - 1) 8 (16 * (31 - i) + 15) * v 0 (m + 16 * i)))
    subst e
    --> first : ∀ a < 200, 0 < luck_step (luck_k s (t + 0 + 1) / 4 - 2) a ε c → B (t + 0 + 1) (luck_step (luck_k s (t + 0 + 1) / 4 - 2) a ε c) (rexp (-(0.12484 * ↑(a + 1))))
    --> next : ∀ t_1 < t + 0 + 1, ∀ {δ : ℝ} {w : ℕ → ℝ}, (∀ (i : ℕ), 0 ≤ w i) → (∀ (y : ℝ), ∃ p, B (t_1 + 1) y p ∧ …) → ∀ x > 0, B t_1 x (|δ| + ∑ i ∈ range 32, w i * luck_lap (luck_k s t_1) ε (luck_mu (16 * i) * x))
    --> k : ∀ (t_1 j : ℕ), t_1 + j = t + 0 → (∀ (m : ℕ), B (t_1 + 1) (luck_grid m) (far u v j 0 m)) → ∀ x > 0, B t_1 x (|far u v j 0 512| + ∑ i ∈ range 32, far u v j 8 (16 * (31 - i) + 15) * luck_lap (luck_k s t_1) ε (luck_mu (16 * i) * x))
    rw [if_pos rfl]
    --> ⊢ B (t + 1) (luck_grid m) (rexp (-(0.12484 * ↑(level u m 8))))
    generalize 8 = i
    --> i : ℕ  ⊢ B (t + 1) (luck_grid m) (rexp (-(0.12484 * ↑(level u m i))))
    fun_induction level with
    --> ⊢ B (t + 1) (luck_grid m) (rexp (-(0.12484 * ↑0)))
    | case1 => simp [one]
    | case2 i _ ih =>
      --> h✝ : ¬i = 0;  ih : B (t + 1) (luck_grid m) (rexp (-(0.12484 * ↑(level u m (i - 1)))))
      --> ⊢ B (t + 1) (luck_grid m) (rexp (-(0.12484 * ↑(u m (level u m (i - 1)) (256 / 2 ^ i)))))
      refine iteInduction (motive := fun a : ℕ => B _ _ (exp (-(0.12484 * a)))) (fun h => mono h.2 ?_) fun _ => ih
      --> h : 0 < last (level u m (i - 1) + 256 / 2 ^ i) ∧ last (level u m (i - 1) + 256 / 2 ^ i) ≤ luck_grid m
      --> ⊢ B (t + 1) (last (level u m (i - 1) + 256 / 2 ^ i)) (rexp (-(0.12484 * ↑(level u m (i - 1) + 256 / 2 ^ i))))
      generalize level u m _ + _ = a at h
      --> a : ℕ;  h : 0 < last a ∧ last a ≤ luck_grid m  ⊢ B (t + 1) (last a) (rexp (-(0.12484 * ↑a)))
      have e := (ite_ne_right_iff.1 h.1.ne').1
      --> e : a ≠ 0 ∧ a ≤ 200
      rw [show last a = _ from if_pos e] at h ⊢
      --> h : 0 < luck_step (luck_k s (t + 0 + 1) / 4 - 2) (a - 1) ε c ∧ luck_step (luck_k s (t + 0 + 1) / 4 - 2) (a - 1) ε c ≤ luck_grid m
      --> ⊢ B (t + 1) (luck_step (luck_k s (t + 0 + 1) / 4 - 2) (a - 1) ε c) (rexp (-(0.12484 * ↑a)))
      simpa only [Nat.sub_one_add_one e.1] using first (a - 1) (by omega) h.1
  | succ j ih =>
    --> ih : ∀ (t : ℕ), t + j = n → ∀ (m : ℕ), B (t + 1) (luck_grid m) (far u v j 0 m);  t : ℕ
    --> e : t + (j + 1) = n;  m : ℕ;  x✝ : ¬m = 0
    --> ⊢ B (t + 1) (luck_grid m) (if j + 1 = 0 then rexp (-(0.12484 * ↑(level u m 8))) else min 1 (|far u v (j + 1 - 1) 0 512| + ∑ i ∈ range 32, far u v (j + 1 - 1) 8 (16 * (31 - i) + 15) * v (j + 1) (m + 16 * i)))
    refine min_rec' _ (one ..) ?_
    --> ⊢ B (t + 1) (luck_grid m) …
    rw [Nat.add_sub_cancel]
    --> ⊢ B (t + 1) (luck_grid m) (|far u v j 0 512| + ∑ i ∈ range 32, far u v j 8 (16 * (31 - i) + 15) * v (j + 1) (m + 16 * i))
    convert k t.succ j (by omega) (ih _ (by omega)) (luck_grid m) (exp_pos _) using 4
    --> a✝ : x✝ ∈ range 32
    --> ⊢ v (j + 1) (m + 16 * x✝) = luck_lap (luck_k s t.succ) ε (luck_mu (16 * x✝) * luck_grid m)
    refine congrArg₂ (fun t => luck_lap (luck_k s t) ε) (by omega) ?_
    --> ⊢ luck_mu (m + 16 * x✝) = luck_mu (16 * x✝) * luck_grid m
    simp only [luck_mu, luck_grid, Nat.cast_add, add_div, exp_add]
    --> ⊢ rexp (↑m / 50) * rexp (↑(16 * x✝) / 50) / 3900 = rexp (↑(16 * x✝) / 50) / 3900 * rexp (↑m / 50)
    ring
end
variable {M : ℕ} {P : Draw → Prop} {A B : Finset (List ℕ × ℕ)} {ω : List ℕ × ℕ → ℕ} {p : ℝ}
theorem given_wlog (p0 : 0 ≤ p) (h : ∀ d, P d → (∀ a ∈ A, roll M d a = ω a) → given M P A (roll M d) ≤ p) : given M P A ω ≤ p := by
  obtain e | ⟨d, a, b⟩ := {d | P d ∧ ∀ a ∈ A, roll M d a = ω a}.eq_empty_or_nonempty
  --> e : {d | P d ∧ ∀ a ∈ A, roll M d a = ω a} = ∅
  · rwa [given, e, measureReal_empty, mul_zero]
  --> d : Draw;  a : P d;  b : ∀ a ∈ A, roll M d a = ω a
  · simpa +contextual only [given, b] using h d a b
variable (M0 : 0 < M)
include M0
theorem given_step {J : Type} [Fintype J] [DecidableEq J] (e : J ↪ List ℕ × ℕ) (he : ∀ u, e u ∉ A) {f : (J → Fin M) → ℝ} (f0 : ∀ y, 0 ≤ f y)
    (h : ∀ d y, P d → (∀ a ∈ A, roll M d a = ω a) → (∀ u, roll M d (e u) = (y u).1) → given M P (A ∪ univ.map e) (roll M d) ≤ f y) :
    given M P A ω ≤ (∑ y, f y) / M ^ Fintype.card J := by
  let w (y : J → Fin M) := Function.extend e (y · |>.1) ω
  have k (d y) : (∀ a ∈ A ∪ univ.map e, roll M d a = w y a) ↔ (∀ a ∈ A, roll M d a = ω a) ∧ ∀ u, roll M d (e u) = y u :=
    forall_mem_union.trans (and_congr (forall₂_congr fun a k => by rw [show w y a = _ from Function.extend_apply' _ _ _ fun ⟨u, e⟩ => he u (e ▸ k)])
      (by simp only [forall_mem_map, w, e.injective.extend_apply, mem_univ, true_imp_iff]))
  grw [le_div_iff₀ (by positivity), ← sum_le_sum fun y _ => given_wlog (f0 y) fun d a b => ((k d y).1 b).elim (h d y a)]
  --> ⊢ given M P A ω * ↑M ^ Fintype.card J ≤ ∑ i, given M P (A ∪ map e univ) (w i)
  simp only [given, ← mul_sum, k]
  --> ⊢ ↑M ^ #A * law.real {d | P d ∧ ∀ a ∈ A, roll M d a = ω a} * ↑M ^ Fintype.card J ≤ ↑M ^ #(A ∪ map e univ) * ∑ i, law.real {d | P d ∧ (∀ a ∈ A, roll M d a = ω a) ∧ ∀ (u : J), roll M d (e u) = ↑(i u)}
  grw [card_union_of_disjoint (disjoint_right.2 (forall_mem_map.2 fun u _ => he u)), card_map, card_univ, pow_add, mul_right_comm,
    ← measureReal_iUnion_fintype_le]
  --> ⊢ ↑M ^ #A * ↑M ^ Fintype.card J * … ≤ ↑M ^ #A * ↑M ^ Fintype.card J * law.real (⋃ b, {d | P d ∧ (∀ a ∈ A, roll M d a = ω a) ∧ ∀ (u : J), roll M d (e u) = ↑(b u)})
  refine mul_le_mul_of_nonneg_left (measureReal_mono ?_) (by positivity)
  --> ⊢ {d | P d ∧ ∀ a ∈ A, roll M d a = ω a} ≤ ⋃ b, {d | P d ∧ (∀ a ∈ A, roll M d a = ω a) ∧ ∀ (u : J), roll M d (e u) = ↑(b u)}
  exact fun d k => Set.mem_iUnion.2 ⟨fun u => ⟨roll M d (e u), Nat.mod_lt _ M0⟩, k.1, k.2, fun _ => rfl⟩
theorem given_sub (s : A ⊆ B) (p0 : 0 ≤ p) (h : ∀ d, P d → (∀ a ∈ A, roll M d a = ω a) → given M P B (roll M d) ≤ p) : given M P A ω ≤ p := by
  refine (given_step M0 (.subtype (· ∈ B \ A)) (fun u => (mem_sdiff.1 u.2).2) (fun _ => p0) fun d _ a b _ => ?_).trans_eq (by simp [M0.ne'])
  --> d : Draw;  x✝¹ : ↥(B \ A) → Fin M;  a : P d;  b : ∀ a ∈ A, roll M d a = ω a
  --> x✝ : ∀ (u : ↥(B \ A)), roll M d ((Function.Embedding.subtype fun x => x ∈ B \ A) u) = ↑(x✝¹ u)
  --> ⊢ given M P (A ∪ map (Function.Embedding.subtype fun x => x ∈ B \ A) univ) (roll M d) ≤ p
  rw [univ_eq_attach, attach_map_val, union_sdiff_of_subset s]
  --> ⊢ given M P B (roll M d) ≤ p
  exact h d a b
theorem given_le_one (hM : M = 9223372036854775808) : given M P A ω ≤ 1 := by
  let f (u : unitInterval) := ⌊(M : ℝ) * u⌋₊ % M
  have e (A : Finset _) (ω : _ → ℕ) : law.real {d | ∀ a ∈ A, f (d a) = ω a} = ∏ a ∈ A, volume.real {u | f u = ω a} :=
    (congrArg ENNReal.toReal (Measure.infinitePi_pi _ fun a _ => (measurable_from_nat (f := … (left out)
  have k (u) := (law_randint 0 (Nat.mod_lt _ M0 : f u < M)).symm.trans (.trans (by simp; rfl) (e {([], 0)} fun _ => f u))
  --> k : ∀ (u : ↑unitInterval), 1 / ↑M = ∏ a ∈ {([], 0)}, volume.real {u_1 | f u_1 = f u}
  simp only [prod_singleton] at k
  --> k : ∀ (u : ↑unitInterval), 1 / ↑M = volume.real {u_1 | f u_1 = f u}
  let B := A.image (·.1) ×ˢ range (2 * A.sup (·.2) + 2)
  refine given_sub M0 (B := B) (fun a h => mem_product.2 ⟨mem_image_of_mem _ h, mem_range.2 ((le_sup (f := (·.2)) h).trans_lt (by omega))⟩) zero_le_one fun d _ _ => ?_
  --> d : Draw;  x✝¹ : P d;  x✝ : ∀ a ∈ A, roll M d a = ω a  ⊢ given M P B (roll M d) ≤ 1
  grw [given, measureReal_mono (s₂ := {x | ∀ a ∈ B, f (x a) = f (d a)}) fun x h a m => ?_, e]
  --> ⊢ ↑M ^ #B * ∏ a ∈ B, volume.real {u | f u = f (d a)} ≤ 1
  · simp [← k, M0.ne']
  --> x : Draw;  h : x ∈ {d_1 | P d_1 ∧ ∀ a ∈ B, roll M d_1 a = roll M d a};  a : List ℕ × ℕ;  m : a ∈ B
  --> ⊢ f (x a) = f (d a)
  have := @dice_inj (fun i => x (a.1, i.2)) (fun i => d (a.1, i.2)) a.2
  --> this : (∀ i < 2, dice (fun i => x (a.1, i.2)) (2 * (a.2 / 2) + i) = dice (fun i => d (a.1, i.2)) (2 * (a.2 / 2) + i)) → randint (fun i => x (a.1, i.2)) a.2 9223372036854775808 = randint (fun i => d (a.1, i.2)) a.2 9223372036854775808
  unfold dice at this
  --> this : (∀ i < 2, shuffle (fun x_1 => randint (fun i => x (a.1, i.2)) x_1 9223372036854775808) (2 * (a.2 / 2) + i) % 9223372036854775808 = shuffle (fun x => randint (fun i => d (a.1, i.2)) x 9223372036854775808) (2 * (a.2 / 2) + i) % 9223372036854775808) → …
  rw [← hM] at this
  --> this : (∀ i < 2, shuffle (fun x_1 => randint (fun i => x (a.1, i.2)) x_1 M) (2 * (a.2 / 2) + i) % M = shuffle (fun x => randint (fun i => d (a.1, i.2)) x M) (2 * (a.2 / 2) + i) % M) → randint (fun i => x (a.1, i.2)) a.2 M = randint (fun i => d (a.1, i.2)) a.2 M
  refine this fun i _ => h.2 (a.1, 2 * (a.2 / 2) + i) ?_
  --> i : ℕ;  x✝ : i < 2  ⊢ (a.1, 2 * (a.2 / 2) + i) ∈ B
  simp only [B, mem_product, mem_range] at m ⊢
  --> m : a.1 ∈ image (fun x => x.1) A ∧ a.2 < (2 * A.sup fun x => x.2) + 2
  --> ⊢ a.1 ∈ image (fun x => x.1) A ∧ 2 * (a.2 / 2) + i < (2 * A.sup fun x => x.2) + 2
  exact ⟨m.1, by omega⟩
end
end Neel.Luck
end
section -- Luck.Stage
namespace Neel.Luck
run_prune
open Chance Numerics Finset Matrix
noncomputable section
theorem le_sum_inj {I J : Type} [Fintype I] [Fintype J] {f : I → ℝ} {g : J → ℝ} (e : I → J) (inj : e.Injective) (g0 : ∀ j, 0 ≤ g j)
    (h : ∀ i, f i ≤ g (e i)) : ∑ i, f i ≤ ∑ j, g j :=
  ((sum_le_sum fun i _ => h i).trans (sum_map _ ⟨e, inj⟩ g).ge).trans (sum_le_univ_sum_of_nonneg g0)
variable {ι S J K : Type} [Fintype ι]
theorem conj_apply (Z : Matrix ι J ℝ) (Q : Matrix ι ι ℝ) (i j) : (Zᵀ * Q * Z) i j = Zᵀ i ⬝ᵥ Q *ᵥ Zᵀ j := (dotProduct_mulVec ..).symm
variable [Fintype S] [Fintype K] (c : Claim ι S) (r : Job ι S) (d : Draw) (t : ℕ)
variable {c r t} in
theorem mem_slots {u} : u ∈ r.slots c t ↔ r.live c t u := by cases u <;> cases t <;> simp [Job.slots, Job.live]
variable [DecidableEq ι]
omit [Fintype S] in
theorem Claim.inverse (rank : ι → ℕ) (hA : ∀ p q, c.A p q ≠ 0 → rank q < rank p) : c.G * (1 - c.A) = 1 := by
  refine nonsing_inv_mul _ (Ne.isUnit fun h => ?_)
  --> h : (1 - c.A).det = 0  ⊢ False
  obtain ⟨v, v0, e⟩ := exists_mulVec_eq_zero_iff.2 h
  --> v : ι → ℝ;  v0 : v ≠ 0;  e : (1 - c.A) *ᵥ v = 0
  rw [sub_mulVec, one_mulVec, sub_eq_zero] at e
  --> e : v = c.A *ᵥ v
  refine v0 (funext fun p => (measure rank).wf.induction (C := (v · = 0)) p fun p ih => (congrFun e p).trans (sum_eq_zero fun q _ => ?_))
  --> p✝ p : ι;  ih : ∀ (y : ι), WellFoundedRelation.rel y p → v y = 0;  q : ι;  x✝ : q ∈ univ
  --> ⊢ (fun j => c.A p j) q * v q = 0
  exact mul_eq_zero_of_ne_zero_imp_eq_zero fun k => ih q (hA p q k)
theorem Claim.psd_form : ∀ j, (c.form j).PosSemidef
  | 0 => .diagonal fun _ => ite_nonneg zero_le_one le_rfl
  | j + 1 => posSemidef_sum _ fun _ _ => psd_conj (psd_conj (psd_form j) _) _
variable {c r d t}
theorem psd_Q : (r.Q c d t).PosSemidef := psd_conj (psd_conj (c.psd_form _) _) _
theorem Job.Good.final (g : r.Good c d) : (∀ v, v ⬝ᵥ r.W c d c.n *ᵥ v ≤ c.op * (v ⬝ᵥ v)) ∧ trace (r.W c d c.n) ≤ r.tr c d := by
  have e i j : r.W c d c.n i j = r.gram c d i j := by
    rw [W, conj_apply]
    --> ⊢ (val c r d c.n)ᵀ i ⬝ᵥ c.form (c.n - c.n) *ᵥ (val c r d c.n)ᵀ j = gram c r d ↑i ↑j
    simp [val, Claim.form, dotProduct, mulVec_diagonal, Job.gram]
  refine ⟨fun v => ?_, by simp only [trace, Matrix.diag, e, Job.tr, sum_range, le_rfl]⟩
  --> v : Fin (c.k c.n) → ℝ  ⊢ v ⬝ᵥ W c r d c.n *ᵥ v ≤ c.op * v ⬝ᵥ v
  have := g.op (Function.extend Fin.val v 0)
  simpa [sum_range, Fin.val_injective.extend_apply, Fin.val_inj, mul_sub, sub_mul, dotProduct, mulVec, e, mul_sum, mul_assoc, mul_left_comm c.op] using this
theorem Job.Good.causal {d'} (g : r.Good c d) (ht : t ≤ c.n) (h : ∀ a < r.top t, dice d a = dice d' a) :
    r.Q c d t = r.Q c d' t := by
  suffices r.inp c d t = r.inp c d' t by rw [Q, this, Q]
  refine congrArg (of · |>.transpose) (funext ?_)
  --> ⊢ ∀ (x : ↥(slots c r t)), ((fun p => Pi.single p (256 * r.ν t p)) ⊕ᵥ fun s => ((256 * c.g t) • c.C s.1) *ᵥ fun x => r.x d (t - 1) x s.2) ↑x = ((fun p => Pi.single p (256 * r.ν t p)) ⊕ᵥ fun s => ((256 * c.g t) • c.C s.1) *ᵥ fun x => r.x d' (t - 1) x s.2) ↑x
  rintro ⟨_ | s, k⟩
  --> val✝ : ι;  k : Sum.inl val✝ ∈ slots c r t  ⊢ … ↑⟨Sum.inl val✝, k⟩ = … ↑⟨Sum.inl val✝, k⟩
  · rfl
  --> s : S × ℕ;  k : Sum.inr s ∈ slots c r t  ⊢ … ↑⟨Sum.inr s, k⟩ = … ↑⟨Sum.inr s, k⟩
  obtain ⟨t0, k⟩ := mem_slots.1 k
  --> t0 : t ≠ 0;  k : s.2 < c.k (t - 1)  ⊢ … ↑⟨Sum.inr s, k✝⟩ = … ↑⟨Sum.inr s, k✝⟩
  obtain ⟨t, rfl⟩ := Nat.exists_eq_succ_of_ne_zero t0
  --> ht : t.succ ≤ c.n;  h : ∀ a < r.top t.succ, dice d a = dice d' a;  k✝ : Sum.inr s ∈ slots c r t.succ
  --> t0 : t.succ ≠ 0;  k : s.2 < c.k (t.succ - 1)
  --> ⊢ ((fun p => Pi.single p (256 * r.ν t.succ p)) ⊕ᵥ fun s => ((256 * c.g t.succ) • c.C s.1) *ᵥ fun x => r.x d (t.succ - 1) x s.2) ↑⟨Sum.inr s, k✝⟩ = ((fun p => Pi.single p (256 * r.ν t.succ p)) ⊕ᵥ fun s => ((256 * c.g t.succ) • c.C s.1) *ᵥ fun x => r.x d' (t.succ - 1) x s.2) ↑⟨Sum.inr s, k✝⟩
  exact congrArg (_ *ᵥ ·) (funext fun p => (g.static t (by omega)).causal d d' h p _ k)
theorem trace_W (ht : t < c.n) : trace (r.W c d t) ≤ trace (r.Q c d (t + 1)) := by
  let e (u : Fin (c.k t) × S) : r.slots c (t + 1) := ⟨.inr (u.2, u.1), mem_slots.2 ⟨t.succ_ne_zero, u.1.2⟩⟩
  refine le_trans ?_ (le_sum_inj e (fun _ _ => by simp +contextual [e, Fin.val_inj, Prod.ext_iff]) (fun _ => psd_Q.diag_nonneg) fun _ => le_rfl)
  --> ⊢ (Job.W c r d t).trace ≤ ∑ i, (Job.Q c r d (t + 1)).diag (e i)
  rw [Fintype.sum_prod_type]
  --> ⊢ (Job.W c r d t).trace ≤ ∑ x, ∑ y, (Job.Q c r d (t + 1)).diag (e (x, y))
  refine (sum_congr rfl fun i _ => ?_).le
  --> i : Fin (c.k t);  x✝ : i ∈ univ
  --> ⊢ (Job.W c r d t).diag i = ∑ y, (Job.Q c r d (t + 1)).diag (e (i, y))
  rw [Job.W, show c.n - t = c.n - (t + 1) + 1 by omega, Claim.form, Nat.sub_sub_self ht, diag_apply, conj_apply, sum_mulVec, dotProduct_sum]
  --> ⊢ ∑ i_1, (Job.val c r d t)ᵀ i ⬝ᵥ (((256 * c.g t.succ) • c.C i_1)ᵀ * (c.Gᵀ * c.form (c.n - (t + 1)) * c.G) * (256 * c.g t.succ) • c.C i_1) *ᵥ (Job.val c r d t)ᵀ i = …
  refine sum_congr rfl fun s _ => .trans ?_ (conj_apply ..).symm
  --> s : S;  x✝ : s ∈ univ
  --> ⊢ (Job.val c r d t)ᵀ i ⬝ᵥ (((256 * c.g t.succ) • c.C s)ᵀ * … * (256 * c.g t.succ) • c.C s) *ᵥ (Job.val c r d t)ᵀ i = (Job.inp c r d (t + 1))ᵀ (e (i, s)) ⬝ᵥ (c.Gᵀ * c.form (c.n - (t + 1)) * c.G) *ᵥ (Job.inp c r d (t + 1))ᵀ (e (i, s))
  rw [← mulVec_mulVec, ← mulVec_mulVec, dotProduct_mulVec, vecMul_transpose]
  --> ⊢ ((256 * c.g t.succ) • c.C s) *ᵥ (Job.val c r d t)ᵀ i ⬝ᵥ … *ᵥ ((256 * c.g t.succ) • c.C s) *ᵥ (Job.val c r d t)ᵀ i = …
  rfl
variable (hG : c.G * (1 - c.A) = 1)
include hG
omit [Fintype S] in
theorem solve {x b} (h : x = c.A *ᵥ x + b) : x = c.G *ᵥ b := by
  nth_rw 1 [← one_mulVec x, ← hG, ← mulVec_mulVec, sub_mulVec, one_mulVec, sub_eq_of_eq_add' h]
theorem Claim.exact (j) (hj : j ≤ c.n) (X : List S → ι → ℝ) (h : ∀ s w, w.length < j → X (s :: w) = c.A *ᵥ X (s :: w) + c.C s *ᵥ X w) :
    (∏ t ∈ Ico (c.n - j) c.n, 256 * c.g (t + 1)) ^ 2 * ∑ w : Fin j → S, ∑ p ∈ c.out, X (List.ofFn w) p ^ 2 = X [] ⬝ᵥ c.form j *ᵥ X [] := by
  induction j generalizing X with
  --> hj : 0 ≤ c.n
  --> h : ∀ (s : S) (w : List S), w.length < 0 → X (s :: w) = c.A *ᵥ X (s :: w) + c.C s *ᵥ X w
  --> ⊢ (∏ t ∈ Ico (c.n - 0) c.n, 256 * c.g (t + 1)) ^ 2 * … = X [] ⬝ᵥ c.form 0 *ᵥ X []
  | zero => simp [form, dotProduct, mulVec_diagonal, sq]
  | succ j ih =>
    --> ih : j ≤ c.n → ∀ (X : List S → ι → ℝ), (∀ (s : S) (w : List S), w.length < j → X (s :: w) = c.A *ᵥ X (s :: w) + c.C s *ᵥ X w) → (∏ t ∈ Ico (c.n - j) c.n, 256 * c.g (t + 1)) ^ 2 * ∑ w, ∑ p ∈ c.out, X (List.ofFn w) p ^ 2 = X [] ⬝ᵥ c.form j *ᵥ X []
    --> hj : j + 1 ≤ c.n
    --> h : ∀ (s : S) (w : List S), w.length < j + 1 → X (s :: w) = c.A *ᵥ X (s :: w) + c.C s *ᵥ X w
    --> ⊢ (∏ t ∈ Ico (c.n - (j + 1)) c.n, 256 * c.g (t + 1)) ^ 2 * … = X [] ⬝ᵥ c.form (j + 1) *ᵥ X []
    rw [form, sum_mulVec, dotProduct_sum, ← (Fin.snocEquiv _).sum_comp, Fintype.sum_prod_type, mul_sum, prod_eq_prod_Ico_succ_bot (by omega),
      show c.n - (j + 1) + 1 = c.n - j by omega]
    --> ⊢ ∑ i, (256 * c.g (c.n - j) * ∏ k ∈ Ico (c.n - j) c.n, 256 * c.g (k + 1)) ^ 2 * ∑ y, ∑ p ∈ c.out, X (List.ofFn ((Fin.snocEquiv fun i => S) (i, y))) p ^ 2 = ∑ i, X [] ⬝ᵥ (((256 * c.g (c.n - j)) • c.C i)ᵀ * (c.Gᵀ * c.form j * c.G) * (256 * c.g (c.n - j)) • c.C i) *ᵥ X []
    refine sum_congr rfl fun s _ => ?_
    --> s : S;  x✝ : s ∈ univ
    --> ⊢ … * ∑ y, ∑ p ∈ c.out, X (List.ofFn ((Fin.snocEquiv fun i => S) (s, y))) p ^ 2 = X [] ⬝ᵥ (((256 * c.g (c.n - j)) • c.C s)ᵀ * (c.Gᵀ * c.form j * c.G) * (256 * c.g (c.n - j)) • c.C s) *ᵥ X []
    have := ih (by omega) (fun w => X (w ++ [s])) fun u w k => h u _ (by simpa)
    --> this : (∏ t ∈ Ico (c.n - j) c.n, 256 * c.g (t + 1)) ^ 2 * ∑ w, ∑ p ∈ c.out, X (List.ofFn w ++ [s]) p ^ 2 = X ([] ++ [s]) ⬝ᵥ c.form j *ᵥ X ([] ++ [s])
    rw [List.nil_append, solve hG (h s [] j.succ_pos), ← quad_conj] at this
    --> this : … = c.C s *ᵥ X [] ⬝ᵥ (c.Gᵀ * c.form j * c.G) *ᵥ c.C s *ᵥ X []
    rw [quad_conj, smul_mulVec, mulVec_smul, smul_dotProduct, dotProduct_smul, ← this, mul_pow, mul_assoc, sq, mul_assoc]
    --> ⊢ 256 * c.g (c.n - j) * (256 * c.g (c.n - j) * ((∏ k ∈ Ico (c.n - j) c.n, 256 * c.g (k + 1)) ^ 2 * …)) = (256 * c.g (c.n - j)) • (256 * c.g (c.n - j)) • ((∏ t ∈ Ico (c.n - j) c.n, 256 * c.g (t + 1)) ^ 2 * ∑ w, ∑ p ∈ c.out, X (List.ofFn w ++ [s]) p ^ 2)
    simp [List.ofFn_succ', -List.ofFn_succ]
theorem Job.Good.forward (g : r.Good c d) (ht : t ≤ c.n) : ∃ Z : Matrix (r.slots c t) (Fin (c.k t)) ℝ,
    (∀ j, ∑ u, (256 * Z u j - noise d (r.addr t u j)) ^ 2 ≤ (256 * c.ε) ^ 2) ∧ r.W c d t = Zᵀ * r.Q c d t * Z := by
  have k {x y η ν : ℝ} (h : |x - y| ≤ η * ν) : ∃ e, e ^ 2 ≤ η ^ 2 ∧ x = y + ν * e := by
    obtain rfl | n := eq_or_ne ν 0
    --> h : |x - y| ≤ η * 0  ⊢ ∃ e, e ^ 2 ≤ η ^ 2 ∧ x = y + 0 * e
    · exact ⟨η, le_rfl, by simpa [sub_eq_zero] using h⟩
    --> n : ν ≠ 0
    · exact ⟨(x - y) / ν, by grw [sq_le_sq, abs_div, h, le_abs_self (η * ν), ← abs_div, mul_div_cancel_right₀ _ n], by field_simp; /-> ⊢ x = y + (x - y) -/ ring⟩
  choose e small eq using fun p (j : Fin _) => k (g.step t ht p j j.2)
  --> e : ι → Fin (c.k t) → ℝ;  small : ∀ (p : ι) (j : Fin (c.k t)), e p j ^ 2 ≤ r.η t p ^ 2
  --> eq : ∀ (p : ι) (j : Fin (c.k t)), r.x d t p ↑j = ∑ q, c.A p q * r.x d t q ↑j + mix c r d t p ↑j + r.ν t p * noise d (r.addr t (Sum.inl p) ↑j) + r.ν t p * e p j
  let z (u : ι ⊕ S × ℕ) (j : Fin (c.k t)) := (noise d (r.addr t u j) + u.elim (e · j) 0) / 256
  let Z : Matrix (r.slots c t) (Fin (c.k t)) ℝ := of fun u => z u
  refine ⟨Z, fun j => ?_, ?_⟩
  --> j : Fin (c.k t)  ⊢ ∑ u, (256 * Z u j - noise d (r.addr t ↑u ↑j)) ^ 2 ≤ (256 * c.ε) ^ 2
  · refine (sum_coe_sort _ fun u => (256 * z u j - noise d (r.addr t u j)) ^ 2).trans_le ?_
    --> ⊢ ∑ i ∈ slots c r t, (256 * z i j - noise d (r.addr t i ↑j)) ^ 2 ≤ (256 * c.ε) ^ 2
    grw [← (g.static t ht).small, ← sum_le_sum fun p _ => small p j]
    --> ⊢ ∑ i ∈ slots c r t, (256 * z i j - noise d (r.addr t i ↑j)) ^ 2 ≤ ∑ i, e i j ^ 2
    simpa [slots, z, mul_div_cancel₀] using sum_le_univ_sum_of_nonneg fun _ => sq_nonneg _
  --> ⊢ W c r d t = Zᵀ * Q c r d t * Z
  suffices r.val c d t = c.G * (r.inp c d t * Z) by simp only [W, this, Q, transpose_mul, Matrix.mul_assoc]
  ext p j
  --> p : ι;  j : Fin (c.k t)  ⊢ val c r d t p j = (c.G * (inp c r d t * Z)) p j
  refine congrFun (solve hG (x := (r.x d t · j)) (b := r.inp c d t *ᵥ (z · j)) (funext fun p => ?_)) p
  --> ⊢ r.x d t p ↑j = ((c.A *ᵥ fun x => r.x d t x ↑j) + inp c r d t *ᵥ fun x => z (↑x) j) p
  rw [eq, add_assoc, add_assoc]
  --> ⊢ ∑ q, c.A p q * r.x d t q ↑j + (mix c r d t p ↑j + (r.ν t p * noise d (r.addr t (Sum.inl p) ↑j) + r.ν t p * e p j)) = …
  refine congrArg _ (.trans ?_ (sum_coe_sort _ fun u => Sum.elim (fun p => Pi.single p (256 * r.ν t p))
    (fun s => ((256 * c.g t) • c.C s.1) *ᵥ (r.x d (t - 1) · s.2)) u p * z u j).symm)
  --> ⊢ mix c r d t p ↑j + … = ∑ i ∈ slots c r t, ((fun p => Pi.single p (256 * r.ν t p)) ⊕ᵥ fun s => ((256 * c.g t) • c.C s.1) *ᵥ fun x => r.x d (t - 1) x s.2) i p * z i j
  rw [slots, sum_disjSum, add_comm, sum_product, mix]
  congr 1
  --> ⊢ … + r.ν t p * e p j = ∑ x with r.ν t x ≠ 0, … (Sum.inl x) p * z (Sum.inl x) j
  · simp [Pi.single_apply, z]
    --> ⊢ … = if r.ν t p = 0 then 0 else 256 * r.ν t p * ((noise d (r.addr t (Sum.inl p) ↑j) + e p j) / 256)
    grind only
  --> ⊢ (if t = 0 then 0 else c.g t * ∑ s, ∑ i ∈ range (c.k (t - 1)), (∑ q, c.C s p q * r.x d (t - 1) q i) * noise d (r.addr t (Sum.inr (s, i)) ↑j)) = ∑ x, ∑ y ∈ range (if t = 0 then 0 else c.k (t - 1)), … (Sum.inr (x, y)) p * z (Sum.inr (x, y)) j
  · split
    --> h✝ : t = 0  ⊢ 0 = ∑ x, ∑ x_1 ∈ range 0, … (Sum.inr (x, x_1)) p * z (Sum.inr (x, x_1)) j
    · simp
    --> h✝ : ¬t = 0  ⊢ … = ∑ x, ∑ x_1 ∈ range (c.k (t - 1)), … (Sum.inr (x, x_1)) p * z (Sum.inr (x, x_1)) j
    · simp only [mul_sum _ _ (c.g t), Sum.elim_inr, smul_mulVec, z, Pi.smul_apply, smul_eq_mul, Pi.zero_apply]
      --> ⊢ ∑ x, ∑ i ∈ range (c.k (t - 1)), c.g t * ((∑ q, c.C x p q * r.x d (t - 1) q i) * noise d (r.addr t (Sum.inr (x, i)) ↑j)) = ∑ x, ∑ x_1 ∈ range (c.k (t - 1)), 256 * c.g t * (c.C x *ᵥ fun x => r.x d (t - 1) x x_1) p * ((noise d (r.addr t (Sum.inr (x, x_1)) ↑j) + 0) / 256)
      congr! 2
      --> x✝¹ : S;  a✝¹ : x✝¹ ∈ univ;  a✝ : x✝ ∈ range (c.k (t - 1))
      --> ⊢ c.g t * ((∑ q, c.C x✝¹ p q * r.x d (t - 1) q x✝) * noise d (r.addr t (Sum.inr (x✝¹, x✝)) ↑j)) = 256 * c.g t * (c.C x✝¹ *ᵥ fun x => r.x d (t - 1) x x✝) p * ((noise d (r.addr t (Sum.inr (x✝¹, x✝)) ↑j) + 0) / 256)
      simp only [mulVec, dotProduct]
      --> ⊢ … = (256 * c.g t * ∑ x, c.C x✝¹ p x * r.x d (t - 1) x x✝) * …
      ring
end
end Neel.Luck
end
section -- Luck.Main
namespace Neel.Luck
run_prune
open Chance Numerics Finset Matrix
variable {ι S K Y : Type} [Fintype ι] [DecidableEq ι] [Fintype S] [Fintype K] [Fintype Y]
theorem main (F : Facts_Luck_Num) (c : Claim ι S) (r : K → Job ι S) (hK : Fintype.card K ≤ 256) (seed : (fun κ => (r κ).seed).Injective)
    (rank : ι → ℕ) (hA : ∀ p q, c.A p q ≠ 0 → rank q < rank p) (hε : 0 < c.ε) (hop : 0 < c.op)
    {l} (hl : l < 200) (pass : luck_risk l < law.real {d | (∀ κ, (r κ).Good c (part d (r κ).seed)) ∧ ∑ κ, (r κ).tr c (part d (r κ).seed) ≤ c.tr})
    (pos : 0 < luck_bound c.shape c.n l c.ε c.op c.tr)
    {a : ℝ} {src : Y → ι} (inj : src.Injective) (cover : ∀ y, ∃ κ, a ^ 2 ≤ (r κ).ν 0 (src y) ^ 2) (X : Y → List S → ι → ℝ)
    (nil : ∀ y, X y [] = c.A *ᵥ X y [] + Pi.single (src y) 1)
    (cons : ∀ y s w, w.length < c.n → X y (s :: w) = c.A *ᵥ X y (s :: w) + c.C s *ᵥ X y w) :
    (256 * a * ∏ t ∈ range c.n, 256 * c.g (t + 1)) ^ 2 * ∑ y, ∑ w : Fin c.n → S, ∑ p ∈ c.out, X y (List.ofFn w) p ^ 2 ≤
      luck_bound c.shape c.n l c.ε c.op c.tr := by
  classical
  obtain ⟨M, hM⟩ : ∃ M, M = 9223372036854775808 := ⟨_, rfl⟩
  have M0 : 0 < M := by omega
  have hG := c.inverse rank hA
  --> hG : c.G * (1 - c.A) = 1
  have ok := (ite_ne_right_iff.1 pos.ne').1
  --> ok : c.n < 12 ∧ 0 < c.tr ∧ ∑ t ∈ range (c.n + 1), (8 - luck_k c.shape t) = 0
  rw [luck_bound, if_pos ok] at pos ⊢
  --> pos : 0 < luck_loss c.shape c.n l c.ε (min c.op c.tr / c.tr) * (c.tr / ∏ t ∈ range (c.n + 1), ↑(luck_k c.shape t))
  --> ⊢ … ≤ luck_loss c.shape c.n l c.ε (min c.op c.tr / c.tr) * (c.tr / ∏ t ∈ range (c.n + 1), ↑(luck_k c.shape t))
  obtain ⟨-, T0, ok⟩ := ok
  --> T0 : 0 < c.tr;  ok : ∑ t ∈ range (c.n + 1), (8 - luck_k c.shape t) = 0
  have hk t (h : t ≤ c.n) : c.k t / 4 - 2 < 30 ∧ c.k t = 2 * (2 * (c.k t / 4 - 2) + 4) := by
    have := sum_eq_zero_iff.1 ok t (mem_range_succ_iff.2 h)
    --> this : 8 - luck_k c.shape t = 0
    unfold Claim.k luck_k at *
    --> pos : 0 < … * (c.tr / ∏ t ∈ range (c.n + 1), ↑(4 * (c.shape / 32 ^ t % 32)))
    --> ok : ∑ t ∈ range (c.n + 1), (8 - 4 * (c.shape / 32 ^ t % 32)) = 0
    --> this : 8 - 4 * (c.shape / 32 ^ t % 32) = 0
    --> ⊢ 4 * (c.shape / 32 ^ t % 32) / 4 - 2 < 30 ∧ 4 * (c.shape / 32 ^ t % 32) = 2 * (2 * (4 * (c.shape / 32 ^ t % 32) / 4 - 2) + 4)
    omega
  let u t := c.tr / ∏ i ∈ Ico t (c.n + 1), (c.k i : ℝ)
  have u0 t : 0 < u t := div_pos T0 (prod_pos fun i h => Nat.cast_pos.2 (by have := hk i (Nat.le_of_lt_succ (mem_Ico.1 h).2); /-> t i : ℕ;  h : i ∈ Ico t (c.n + 1);  this : c.k i / 4 - 2 < 30 ∧ c.k i = 2 * (2 * (c.k i / 4 - 2) + 4)  ⊢ 0 < c.k i -/ omega))
  rw [range_eq_Ico (c.n + 1)] at pos ⊢
  --> pos : 0 < luck_loss c.shape c.n l c.ε (min c.op c.tr / c.tr) * (c.tr / ∏ t ∈ Ico 0 (c.n + 1), ↑(luck_k c.shape t))
  --> ⊢ … ≤ … * (c.tr / ∏ t ∈ Ico 0 (c.n + 1), ↑(luck_k c.shape t))
  let P d := (∀ κ, (r κ).Good c (part d (r κ).seed)) ∧ ∑ κ, (r κ).tr c (part d (r κ).seed) ≤ c.tr
  let A t := univ.biUnion fun κ => (range ((r κ).top t)).image ([(r κ).seed], ·)
  have mem {t κ a} : ([(r κ).seed], a) ∈ A t ↔ a < (r κ).top t := by simp [A, seed.eq_iff]
  let Q d t κ := (r κ).Q c (part d (r κ).seed) t
  have one t (ht : t ≤ c.n) d (g : P d) {τ G} (hτ : τ ≤ ∑ κ, trace (Q d t κ)) (h : ∀ d, P d → ∀ O : Prop,
      ((∀ κ v, v ⬝ᵥ (r κ).W c (part d (r κ).seed) t *ᵥ v ≤ c.op * (v ⬝ᵥ v)) → O) → (G : Prop → ℝ → ℝ → Prop) O (∑ κ, trace ((r κ).W c (part d (r κ).seed) t)) (given M P (A (t + 1)) (roll M d))) :
      Rows (c.k t) c.ε c.op τ (given M P (A t) (roll M d)) G := by
    have st κ := (g.1 κ).static t ht
    --> st : ∀ (κ : K), Job.Static c (r κ) t
    let f : (Σ u : K × Fin (c.k t), (r u.1).slots c t) ↪ K × ℕ := ⟨fun u => (u.1.1, (r u.1.1).addr t u.2 u.1.2), by
      --> ⊢ Function.Injective fun u => (u.fst.1, (r u.fst.1).addr t ↑u.snd ↑u.fst.2)
      rintro ⟨⟨κ, i, hi⟩, u, hu⟩ ⟨⟨_, j, hj⟩, v, hv⟩ e
      --> u0 : ∀ (t : ℕ), 0 < u✝ t;  κ : K;  i : ℕ;  hi : i < c.k t;  u : ι ⊕ S × ℕ
      --> hu : u ∈ Job.slots c (r (κ, ⟨i, hi⟩).1) t;  fst✝ : K;  j : ℕ;  hj : j < c.k t;  v : ι ⊕ S × ℕ
      --> hv : v ∈ Job.slots c (r (fst✝, ⟨j, hj⟩).1) t
      --> e : (fun u => (u.fst.1, (r u.fst.1).addr t ↑u.snd ↑u.fst.2)) ⟨(κ, ⟨i, hi⟩), ⟨u, hu⟩⟩ = (fun u => (u.fst.1, (r u.fst.1).addr t ↑u.snd ↑u.fst.2)) ⟨(fst✝, ⟨j, hj⟩), ⟨v, hv⟩⟩
      --> ⊢ ⟨(κ, ⟨i, hi⟩), ⟨u, hu⟩⟩ = ⟨(fst✝, ⟨j, hj⟩), ⟨v, hv⟩⟩
      obtain ⟨⟨⟩, e⟩ := Prod.mk.inj e
      --> hv : v ∈ Job.slots c (r (κ, ⟨j, hj⟩).1) t
      --> e✝ : (fun u => (u.fst.1, (r u.fst.1).addr t ↑u.snd ↑u.fst.2)) ⟨(κ, ⟨i, hi⟩), ⟨u, hu⟩⟩ = (fun u => (u.fst.1, (r u.fst.1).addr t ↑u.snd ↑u.fst.2)) ⟨(κ, ⟨j, hj⟩), ⟨v, hv⟩⟩
      --> e : (r ⟨(κ, ⟨i, hi⟩), ⟨u, hu⟩⟩.fst.1).addr t ↑⟨(κ, ⟨i, hi⟩), ⟨u, hu⟩⟩.snd ↑⟨(κ, ⟨i, hi⟩), ⟨u, hu⟩⟩.fst.2 = (r ⟨(κ, ⟨j, hj⟩), ⟨v, hv⟩⟩.fst.1).addr t ↑⟨(κ, ⟨j, hj⟩), ⟨v, hv⟩⟩.snd ↑⟨(κ, ⟨j, hj⟩), ⟨v, hv⟩⟩.fst.2
      --> ⊢ ⟨(κ, ⟨i, hi⟩), ⟨u, hu⟩⟩ = ⟨(κ, ⟨j, hj⟩), ⟨v, hv⟩⟩
      obtain ⟨⟨⟩, ⟨⟩⟩ := (st κ).inj u i v j (mem_slots.1 hu) hi (mem_slots.1 hv) hj e
      --> hj : i < c.k t;  hv : u ∈ Job.slots c (r (κ, ⟨i, hj⟩).1) t;  e✝ : … = … ⟨(κ, ⟨i, hj⟩), ⟨u, hv⟩⟩
      --> e : … = (r ⟨(κ, ⟨i, hj⟩), ⟨u, hv⟩⟩.fst.1).addr t ↑⟨(κ, ⟨i, hj⟩), ⟨u, hv⟩⟩.snd ↑⟨(κ, ⟨i, hj⟩), ⟨u, hv⟩⟩.fst.2
      --> ⊢ ⟨(κ, ⟨i, hi⟩), ⟨u, hu⟩⟩ = ⟨(κ, ⟨i, hj⟩), ⟨u, hv⟩⟩
      rfl⟩
    have hf u : (r u.1.1).top t ≤ (f u).2 ∧ (f u).2 < (r u.1.1).top (t + 1) := (st _).mem _ _ (mem_slots.1 u.2.2) u.1.2.2
    let key := f.trans (.prodMap ⟨fun κ => [(r κ).seed], List.singleton_injective.comp seed⟩ (.refl _))
    refine rows F hM (fun _ => psd_Q) ?_ hop hτ fun φ φ0 H => ?_
    --> ⊢ Fintype.card ((u : K × Fin (c.k t)) × ↥(Job.slots c (r u.1) t)) ≤ 256 * 2 ^ 32
    · grw [← hK]
      --> ⊢ Fintype.card ((u : K × Fin (c.k t)) × ↥(Job.slots c (r u.1) t)) ≤ Fintype.card K * 2 ^ 32
      exact (card_le_card_of_injOn f (t := univ ×ˢ range (2 ^ 32)) (fun u _ => mem_product.2 ⟨mem_univ _, mem_range.2 ((hf u).2.trans_le (st _).top.2)⟩)
        f.injective.injOn).trans_eq (by rw [card_product, card_range, card_univ])
    --> φ : ((u : K × Fin (c.k t)) × ↥(Job.slots c (r u.1) t) → Fin M) → ℝ
    --> φ0 : ∀ (y : (u : K × Fin (c.k t)) × ↥(Job.slots c (r u.1) t) → Fin M), 0 ≤ φ y
    --> ⊢ given M P (A t) (roll M d) ≤ (∑ y, φ y) / ↑M ^ Fintype.card ((u : K × Fin (c.k t)) × ↥(Job.slots c (r u.1) t))
    have s : A t ⊆ A (t + 1) \ univ.map key := subset_sdiff.2 ⟨biUnion_mono fun κ _ => image_subset_image (range_mono (st κ).top.1),
      disjoint_right.2 (forall_mem_map.2 fun u _ => mem.not.2 (hf u).1.not_gt)⟩
    refine given_sub M0 s (div_nonneg (Fintype.sum_nonneg φ0) (by positivity)) fun d0 _ h0 => given_step M0 key (fun u k => (mem_sdiff.1 k).2 (mem_map_of_mem _ (mem_univ u))) φ0 fun d' y p q e => ?_
    --> d0 : Draw;  x✝ : P d0;  h0 : ∀ a ∈ A t, roll M d0 a = roll M d a;  d' : Draw
    --> y : (u : K × Fin (c.k t)) × ↥(Job.slots c (r u.1) t) → Fin M;  p : P d'
    --> q : ∀ a ∈ A (t + 1) \ Finset.map key univ, roll M d' a = roll M d0 a
    --> e : ∀ (u : (u : K × Fin (c.k t)) × ↥(Job.slots c (r u.1) t)), roll M d' (key u) = ↑(y u)
    --> ⊢ given M P (A (t + 1) \ Finset.map key univ ∪ Finset.map key univ) (roll M d') ≤ φ y
    rw [sdiff_union_of_subset (s₁ := univ.map key) (forall_mem_map.2 fun u _ => mem.2 (hf u).2)]
    --> ⊢ given M P (A (t + 1)) (roll M d') ≤ φ y
    choose Z near eZ using fun κ => (p.1 κ).forward hG ht
    --> Z : (κ : K) → Matrix (↥(Job.slots c (r κ) t)) (Fin (c.k t)) ℝ
    --> near : ∀ (κ : K) (j : Fin (c.k t)), ∑ u, (256 * Z κ u j - noise (part d' (r κ).seed) ((r κ).addr t ↑u ↑j)) ^ 2 ≤ (256 * c.ε) ^ 2
    --> eZ : ∀ (κ : K), Job.W c (r κ) (part d' (r κ).seed) t = (Z κ)ᵀ * Job.Q c (r κ) (part d' (r κ).seed) t * Z κ
    have k κ := (p.1 κ).causal (d' := part d (r κ).seed) ht fun a ha => by rewrite [dice, dice, ← hM]; /-> cover : ∀ (y : Y), ∃ κ, a✝ ^ 2 ≤ (r κ).ν 0 (src y) ^ 2;  κ : K;  a : ℕ;  ha : a < (r κ).top t  ⊢ shuffle (fun x => randint (part d' (r κ).seed) x M) a % M = shuffle (fun x => randint (part d (r κ).seed) x M) a % M -/ exact (q _ (s (mem.2 ha))).trans (h0 _ (mem.2 ha))
    --> k : ∀ (κ : K), Job.Q c (r κ) (part d' (r κ).seed) t = Job.Q c (r κ) (part d (r κ).seed) t
    exact H y Z _ (by simpa only [eZ, k] using h d' p) fun κ m => (near κ m).trans_eq' (sum_congr rfl fun u _ => by rw [← e, hM]; /-> u0 : ∀ (t : ℕ), 0 < u✝ t;  κ : K;  m : Fin (c.k t);  u : ↥(Job.slots c (r κ) t);  x✝ : u ∈ univ  ⊢ (256 * Z κ u m - noise (part d' (r κ).seed) ((r κ).addr t ↑u ↑m)) ^ 2 = (256 * Z κ u m - (↑(luck_gauss (roll 9223372036854775808 d' (key ⟨(κ, m), u⟩))) - 2048)) ^ 2 -/ rfl)
  obtain ⟨p, risk, all⟩ := chain (B := fun t x p => ∀ d, P d → x * u t ≤ ∑ κ, trace (Q d t κ) → given M P (A t) (roll M d) ≤ p) (pos_of_mul_pos_left pos (u0 0).le)
    (fun _ _ _ _ _ => given_le_one M0 hM) (fun e h d g k => h d g ((mul_le_mul_of_nonneg_right e (u0 _).le).trans k))
    (fun a ha pos d g h => step F (hk _ le_rfl).1 ha (hk _ le_rfl).2 hε hop T0 pos (one _ le_rfl d g (by simpa [u] using! h) fun d g O k =>
      ⟨k fun κ => (g.1 κ).final.1, (sum_le_sum fun κ _ => (g.1 κ).final.2).trans g.2, given_le_one M0 hM⟩))
    (fun t ht δ w w0 ih x x0 d g h => early (hk t ht.le).2 (by omega) hε (u0 (t + 1)) x0 w0 (fun _ => div_pos (Real.exp_pos _) (by norm_num))
      (one t ht.le d g (by rwa [div_div, mul_comm _ (c.k t : ℝ), ← prod_eq_prod_Ico_succ_bot (by omega) fun i => (c.k i : ℝ)]) fun d g _ _ _ => (ih _).elim fun p k =>
        (k.1 d g ((div_mul_cancel₀ _ (u0 _).ne').trans_le (sum_le_sum fun κ _ => trace_W ht))).trans k.2)) hl
  --> p : ℝ;  risk : p ≤ luck_risk l
  --> all : ∀ (d : Draw), P d → luck_loss c.shape c.n l c.ε (min c.op c.tr / c.tr) * u 0 ≤ ∑ κ, (Q d 0 κ).trace → given M P (A 0) (roll M d) ≤ p
  by_contra! h
  --> h : luck_loss c.shape c.n l c.ε (min c.op c.tr / c.tr) * (c.tr / ∏ t ∈ Ico 0 (c.n + 1), ↑(luck_k c.shape t)) < (256 * a * ∏ t ∈ range c.n, 256 * c.g (t + 1)) ^ 2 * ∑ y, ∑ w, ∑ p ∈ c.out, X y (List.ofFn w) p ^ 2
  --> ⊢ False
  refine (pass.trans_le (le_trans (by simp [given, P]) (given_sub (P := P) (ω := 0) M0 (empty_subset (A 0)) (Real.exp_nonneg _) fun d g _ =>
    (all d g (h.le.trans ?_)).trans risk))).false
  --> d : Draw;  g : P d;  x✝ : ∀ a ∈ ∅, roll M d a = 0 a
  --> ⊢ (256 * a * ∏ t ∈ range c.n, 256 * c.g (t + 1)) ^ 2 * ∑ y, ∑ w, ∑ p ∈ c.out, X y (List.ofFn w) p ^ 2 ≤ ∑ κ, (Q d 0 κ).trace
  obtain rfl | a0 := eq_or_ne a 0
  --> cover : ∀ (y : Y), ∃ κ, 0 ^ 2 ≤ (r κ).ν 0 (src y) ^ 2
  --> h : … < (256 * 0 * ∏ t ∈ range c.n, 256 * c.g (t + 1)) ^ 2 * …
  --> ⊢ (256 * 0 * ∏ t ∈ range c.n, 256 * c.g (t + 1)) ^ 2 * … ≤ ∑ κ, (Q d 0 κ).trace
  · simpa using sum_nonneg fun κ _ => psd_Q.trace_nonneg
  --> a0 : a ≠ 0
  choose κ cover using cover
  --> κ : Y → K;  cover : ∀ (y : Y), a ^ 2 ≤ (r (κ y)).ν 0 (src y) ^ 2
  refine le_trans ?_ (Fintype.sum_sigma' fun κ u => Q d 0 κ u u).le
  --> ⊢ … ≤ ∑ x, Q d 0 x.fst x.snd x.snd
  rw [mul_sum]
  --> ⊢ ∑ i, … * ∑ w, ∑ p ∈ c.out, X i (List.ofFn w) p ^ 2 ≤ ∑ x, Q d 0 x.fst x.snd x.snd
  refine le_sum_inj (fun y => ⟨κ y, .inl (src y), mem_slots.2 (sq_pos_iff.1 ((sq_pos_iff.2 a0).trans_le (cover y)))⟩)
    (fun _ _ e => inj (Sum.inl.inj (congrArg (·.2.1) e))) (fun _ => psd_Q.diag_nonneg) fun y => ?_
  --> y : Y
  --> ⊢ … * ∑ w, ∑ p ∈ c.out, X y (List.ofFn w) p ^ 2 ≤ Q d 0 ⟨κ y, ⟨Sum.inl (src y), ⋯⟩⟩.fst ⟨κ y, ⟨Sum.inl (src y), ⋯⟩⟩.snd ⟨κ y, ⟨Sum.inl (src y), ⋯⟩⟩.snd
  have := c.exact hG _ le_rfl _ (cons y)
  --> this : (∏ t ∈ Ico (c.n - c.n) c.n, 256 * c.g (t + 1)) ^ 2 * ∑ w, ∑ p ∈ c.out, X y (List.ofFn w) p ^ 2 = X y [] ⬝ᵥ c.form c.n *ᵥ X y []
  rw [Nat.sub_self, ← range_eq_Ico] at this
  --> this : (∏ t ∈ range c.n, 256 * c.g (t + 1)) ^ 2 * … = X y [] ⬝ᵥ c.form c.n *ᵥ X y []
  grw [mul_pow, mul_assoc, this, mul_pow, cover y, solve hG (nil y), ← quad_conj]
  --> ⊢ 256 ^ 2 * (r (κ y)).ν 0 (src y) ^ 2 * Pi.single (src y) 1 ⬝ᵥ (c.Gᵀ * c.form c.n * c.G) *ᵥ Pi.single (src y) 1 ≤ …
  · simp only [Q, Job.Q, conj_apply (Job.inp c _ _ 0)]
    --> ⊢ … ≤ (Job.inp c (r (κ y)) (part d (r (κ y)).seed) 0)ᵀ ⟨Sum.inl (src y), ⋯⟩ ⬝ᵥ (c.Gᵀ * c.form (c.n - 0) * c.G) *ᵥ (Job.inp c (r (κ y)) (part d (r (κ y)).seed) 0)ᵀ ⟨Sum.inl (src y), ⋯⟩
    change _ ≤ Pi.single (src y) _ ⬝ᵥ _ *ᵥ Pi.single (src y) _
    --> ⊢ … ≤ Pi.single (src y) (256 * (r (κ y)).ν 0 (src y)) ⬝ᵥ (c.Gᵀ * c.form (c.n - 0) * c.G) *ᵥ Pi.single (src y) (256 * (r (κ y)).ν 0 (src y))
    simp
    --> ⊢ 256 ^ 2 * (r (κ y)).ν 0 (src y) ^ 2 * (c.Gᵀ * c.form c.n * c.G) (src y) (src y) ≤ 256 * (r (κ y)).ν 0 (src y) * (c.Gᵀ * c.form c.n * c.G) (src y) (src y) * (256 * (r (κ y)).ν 0 (src y))
    linarith only
  --> ⊢ 0 ≤ X y [] ⬝ᵥ c.form c.n *ᵥ X y []
  · exact (c.psd_form _).dotProduct_mulVec_nonneg _
end Neel.Luck
end
section -- Vm.Sides
namespace Neel.Vm
open Numerics Chance MeasureTheory
theorem le_hulls (E : Set Draw) : law E ≤ ∏ i : Fin 4, law (hull E i) := by
  have k (A : Fin 4 → _) : ∏ i, law (A i) = (Measure.infinitePi fun _ => volume) (MeasurableEquiv.curry _ _ _ ⁻¹' .pi .univ A) := by
    rw [← MeasurableEquiv.map_apply, Measure.infinitePi_map_curry fun _ _ => volume, Measure.infinitePi_eq_pi, Measure.pi_pi]
    rfl
  have h := … (left out)
      --> a b : Fin 4 × List ℕ × ℕ
      --> h : (fun k => (k.1 - Fin.ofNat 4 (vm_side k.2.1.headI), k.2)) a = (fun k => (k.1 - Fin.ofNat 4 (vm_side k.2.1.headI), k.2)) b
      --> ⊢ a = b
      obtain ⟨h, e⟩ := Prod.mk.inj h
      --> h : a.1 - Fin.ofNat 4 (vm_side a.2.1.headI) = b.1 - Fin.ofNat 4 (vm_side b.2.1.headI);  e : a.2 = b.2
      exact Prod.ext (sub_left_inj.1 (e ▸ h)) e
  rw [show law E = ∏ i : Fin 4, law (if i = 0 then E else .univ) by simp [apply_ite law], k, k]
  nth_rw 2 [← h]
  --> ⊢ … ≤ (Measure.map (fun ω i => ω (i.1 - Fin.ofNat 4 (vm_side i.2.1.headI), i.2)) …) …
  refine le_trans ?_ (Measure.le_map_apply (Measurable.aemeasurable (by fun_prop)) _)
  --> ⊢ … ≤ … ((fun ω i => ω (i.1 - Fin.ofNat 4 (vm_side i.2.1.headI), i.2)) ⁻¹' … ⁻¹' Set.univ.pi fun i => hull E ↑i)
  refine measure_mono fun x h i _ => ?_
  --> h : x ∈ ⇑(MeasurableEquiv.curry (Fin 4) (List ℕ × ℕ) ↑unitInterval) ⁻¹' Set.univ.pi fun i => if i = 0 then E else Set.univ
  --> i : Fin 4;  x✝ : i ∈ Set.univ  ⊢ … (… x) i ∈ (fun i => hull E ↑i) i
  exact ⟨_, h 0 trivial, fun j e => funext fun k => congrArg x (Prod.ext (sub_eq_zero.2 (Fin.ext e.symm)) rfl)⟩
theorem lucky (l : Facts_Luck_Num) (c : Facts_Vm_Check) (r : Facts_Vm_Run) : ∃ s, Lucky s := by
  replace r := (l.2.2.2.1.trans_lt (r.1.trans_le' (by norm_num))).trans_le
    ((ENNReal.toReal_mono (ENNReal.prod_ne_top fun _ _ => measure_ne_top law _) (le_hulls _)).trans_eq (ENNReal.toReal_prod ..))
  --> r : luck_risk 165 < ∏ i, (law (hull {draw | vm_run draw = 1 ∧ True} ↑i)).toReal
  obtain ⟨top, cover⟩ := c.2.2.2.2.2.1
  --> top : ∀ g < 4, vm_nats g 11 = 165 ∧ ∀ s < 64, vm_nats g (vm_pick s g) < 200
  --> cover : ∀ a < 12, ∀ b < 12, ∀ c < 12, ∀ e < 12, 166 ≤ vm_spent 0 a + vm_spent 1 b + vm_spent 2 c + vm_spent 3 e ∨ ∑ s ∈ Finset.range 64, (1 - (vm_over s 0 a + vm_over s 1 b + vm_over s 2 c + vm_over s 3 e)) ≠ 0
  unfold Lucky
  --> ⊢ ∃ s < 64, ∀ i < 4, vm_nats i (vm_pick s i) < 200 ∧ luck_risk (vm_nats i (vm_pick s i)) < law.real (hull {d | vm_run d = 1 ∧ True} i)
  generalize hull _ = A at r ⊢
  --> A : ℕ → Set Draw;  r : luck_risk 165 < ∏ i, (law (A ↑i)).toReal
  --> ⊢ ∃ s < 64, ∀ i < 4, vm_nats i (vm_pick s i) < 200 ∧ luck_risk (vm_nats i (vm_pick s i)) < law.real (A i)
  change _ < ∏ i : Fin 4, law.real (A i) at r
  --> r : luck_risk 165 < ∏ i, law.real (A ↑i)
  have k (g : Fin 4) : ∃ i < 12, luck_risk (vm_nats g i) < law.real (A g) ∧ law.real (A g) ≤ Real.exp (-(0.12484 * vm_spent g i)) := by
    have h : luck_risk (vm_nats g 11) < law.real (A g) := (top g g.2).1 ▸ r.trans_le ((Fintype.prod_eq_mul_prod_compl g _).trans_le
      (mul_le_of_le_one_right measureReal_nonneg (Finset.prod_le_one (fun _ _ => measureReal_nonneg) fun _ _ => measureReal_le_one)))
    have k : ∃ i, luck_risk (vm_nats g i) < law.real (A g) := ⟨11, h⟩
    refine ⟨_, Nat.lt_succ_of_le (Nat.find_min' k h), Nat.find_spec k, ?_⟩
    --> ⊢ law.real (A ↑g) ≤ Real.exp (-(0.12484 * ↑(vm_spent (↑g) (Nat.find k))))
    unfold vm_spent
    --> ⊢ law.real (A ↑g) ≤ Real.exp (-(0.12484 * ↑(if Nat.find k = 0 then 0 else vm_nats (↑g) (Nat.find k - 1) + 1)))
    split_ifs with e
    --> e : Nat.find k = 0  ⊢ law.real (A ↑g) ≤ Real.exp (-(0.12484 * ↑0))
    · simp
    --> e : ¬Nat.find k = 0  ⊢ law.real (A ↑g) ≤ Real.exp (-(0.12484 * ↑(vm_nats (↑g) (Nat.find k - 1) + 1)))
    · simpa [luck_risk] using Nat.find_min k (Nat.sub_one_lt e)
  choose i lt pass le using k
  --> i : Fin 4 → ℕ;  lt : ∀ (g : Fin 4), i g < 12
  --> pass : ∀ (g : Fin 4), luck_risk (vm_nats (↑g) (i g)) < law.real (A ↑g)
  --> le : ∀ (g : Fin 4), law.real (A ↑g) ≤ Real.exp (-(0.12484 * ↑(vm_spent (↑g) (i g))))
  replace r := r.trans_le (Finset.prod_le_prod (fun _ _ => measureReal_nonneg) fun g _ => le g)
  --> r : luck_risk 165 < ∏ i_1, Real.exp (-(0.12484 * ↑(vm_spent (↑i_1) (i i_1))))
  rw [← Real.exp_sum, luck_risk, Real.exp_lt_exp, Finset.sum_neg_distrib, neg_lt_neg_iff, ← Finset.mul_sum, mul_lt_mul_iff_right₀ (by norm_num),
    ← Nat.cast_sum, Nat.cast_lt, Fin.sum_univ_four] at r
  --> r : vm_spent (↑0) (i 0) + vm_spent (↑1) (i 1) + vm_spent (↑2) (i 2) + vm_spent (↑3) (i 3) < 165 + 1
  obtain ⟨s, h, k⟩ := Finset.exists_ne_zero_of_sum_ne_zero ((cover _ (lt 0) _ (lt 1) _ (lt 2) _ (lt 3)).resolve_left r.not_ge)
  --> s : ℕ;  h : s ∈ Finset.range 64
  --> k : 1 - (vm_over s 0 (i 0) + vm_over s 1 (i 1) + vm_over s 2 (i 2) + vm_over s 3 (i 3)) ≠ 0
  rw [Finset.mem_range] at h
  --> h : s < 64
  refine ⟨s, h, fun g e => ⟨(top g e).2 s h, (pass ⟨g, e⟩).trans_le' ?_⟩⟩
  --> g : ℕ;  e : g < 4  ⊢ luck_risk (vm_nats g (vm_pick s g)) ≤ luck_risk (vm_nats (↑⟨g, e⟩) (i ⟨g, e⟩))
  unfold luck_risk
  --> ⊢ Real.exp (-(0.12484 * ↑(vm_nats g (vm_pick s g) + 1))) ≤ Real.exp (-(0.12484 * ↑(vm_nats (↑⟨g, e⟩) (i ⟨g, e⟩) + 1)))
  grw [Nat.le_of_sub_eq_zero (show vm_over s g (i ⟨g, e⟩) = 0 by interval_cases g <;> simp only [Fin.reduceFinMk] <;> omega)]
end Neel.Vm
end
section -- Vm.Good
namespace Neel.Vm
run_prune
open Finset Numerics Eng Chance
noncomputable section
variable {d : Draw} {q c x j k i v I b f t y n i' j' y' : ℕ} {p r : Node q}
variable [F : Prog]
end
end Neel.Vm
end -- Vm.Good
section -- Six.Plain
set_option linter.unusedSimpArgs false in
set_option linter.unusedTactic false in
open Numerics in
theorem Neel.Six.checked (F : Facts_Six_Num) : Checked := by
  revert F
  --> ⊢ Facts_Six_Num → Checked
  have : fsix_diag = six_diag := by delta fsix_diag six_diag; (try delta fsix_open); (try delta six_open); (try delta fsix_val); (try delta six_val); (try delta fsix_swap); (try delta six_swap); (try delta fsix_flip); (try delta six_flip); (try delta fsix_hit); (try delta six_hit); (try delta fsix_rho); (try delta six_rho); (try delta fsix_F); (try delta six_F); (try delta fsix_g); (try delta six_g); (try delta fsix_link); (try delta six_link); (try delta fsix_w); (try delta six_w); (try delta fsix_isfine); (try delta six_isfine); (try delta fsix_inst); (try delta six_inst); (try delta fsix_rep); (try delta six_rep); (try delta fsix_T); (try delta six_T); (try delta fsix_K); (try delta six_K); (try delta fsym_seam); (try delta sym_seam); /-> ⊢ (fun c k => (↑k / 2 - 18 - six_E c) * 40 / 13) = fun c k => (↑k / 2 - 18 - six_E c) * 40 / 13 -/ simp only [*, ↓reduceIte, Nat.zero_div, Nat.zero_mul, Nat.zero_ne_one, false_and]
  have : fsix_pu = six_pu := by delta fsix_pu six_pu; (try delta fsix_open); (try delta six_open); (try delta fsix_val); (try delta six_val); (try delta fsix_swap); (try delta six_swap); (try delta fsix_flip); (try delta six_flip); (try delta fsix_hit); (try delta six_hit); (try delta fsix_rho); (try delta six_rho); (try delta fsix_F); (try delta six_F); (try delta fsix_g); (try delta six_g); (try delta fsix_link); (try delta six_link); (try delta fsix_w); (try delta six_w); (try delta fsix_isfine); (try delta six_isfine); (try delta fsix_inst); (try delta six_inst); (try delta fsix_rep); (try delta six_rep); (try delta fsix_T); (try delta six_T); (try delta fsix_K); (try delta six_K); (try delta fsym_seam); (try delta sym_seam); /-> ⊢ (fun e => 2 ^ (e / 2)) = fun e => 2 ^ (e / 2) -/ simp only [*, ↓reduceIte, Nat.zero_div, Nat.zero_mul, Nat.zero_ne_one, false_and]
  have : fsix_pv = six_pv := by delta fsix_pv six_pv; (try delta fsix_open); (try delta six_open); (try delta fsix_val); (try delta six_val); (try delta fsix_swap); (try delta six_swap); (try delta fsix_flip); (try delta six_flip); (try delta fsix_hit); (try delta six_hit); (try delta fsix_rho); (try delta six_rho); (try delta fsix_F); (try delta six_F); (try delta fsix_g); (try delta six_g); (try delta fsix_link); (try delta six_link); (try delta fsix_w); (try delta six_w); (try delta fsix_isfine); (try delta six_isfine); (try delta fsix_inst); (try delta six_inst); (try delta fsix_rep); (try delta six_rep); (try delta fsix_T); (try delta six_T); (try delta fsix_K); (try delta six_K); (try delta fsym_seam); (try delta sym_seam); /-> ⊢ (fun e => 2 ^ sym_v 6 e) = fun e => 2 ^ sym_v 6 e -/ simp only [*, ↓reduceIte, Nat.zero_div, Nat.zero_mul, Nat.zero_ne_one, false_and]
  have : fsix_K0 = six_K0 := by delta fsix_K0 six_K0; (try delta fsix_open); (try delta six_open); (try delta fsix_val); (try delta six_val); (try delta fsix_swap); (try delta six_swap); (try delta fsix_flip); (try delta six_flip); (try delta fsix_hit); (try delta six_hit); (try delta fsix_rho); (try delta six_rho); (try delta fsix_F); (try delta six_F); (try delta fsix_g); (try delta six_g); (try delta fsix_link); (try delta six_link); (try delta fsix_w); (try delta six_w); (try delta fsix_isfine); (try delta six_isfine); (try delta fsix_inst); (try delta six_inst); (try delta fsix_rep); (try delta six_rep); (try delta fsix_T); (try delta six_T); (try delta fsix_K); (try delta six_K); (try delta fsym_seam); (try delta sym_seam); simp only [*, ↓reduceIte, Nat.zero_div, Nat.zero_mul, Nat.zero_ne_one, false_and]
  have : fsix_KT = six_KT := by delta fsix_KT six_KT; (try delta fsix_open); (try delta six_open); (try delta fsix_val); (try delta six_val); (try delta fsix_swap); (try delta six_swap); (try delta fsix_flip); (try delta six_flip); (try delta fsix_hit); (try delta six_hit); (try delta fsix_rho); (try delta six_rho); (try delta fsix_F); (try delta six_F); (try delta fsix_g); (try delta six_g); (try delta fsix_link); (try delta six_link); (try delta fsix_w); (try delta six_w); (try delta fsix_isfine); (try delta six_isfine); (try delta fsix_inst); (try delta six_inst); (try delta fsix_rep); (try delta six_rep); (try delta fsix_T); (try delta six_T); (try delta fsix_K); (try delta six_K); (try delta fsym_seam); (try delta sym_seam); /-> ⊢ (fun i => fsix_K0 (i / 4096 / 6) (i / 4096 % 6) (i % 64) (i / 64 % 64)) = fun i => six_K0 (i / 4096 / 6) (i / 4096 % 6) (i % 64) (i / 64 % 64) -/ simp only [*, ↓reduceIte, Nat.zero_div, Nat.zero_mul, Nat.zero_ne_one, false_and]
  have : fsix_k = six_k := by delta fsix_k six_k; (try delta fsix_open); (try delta six_open); (try delta fsix_val); (try delta six_val); (try delta fsix_swap); (try delta six_swap); (try delta fsix_flip); (try delta six_flip); (try delta fsix_hit); (try delta six_hit); (try delta fsix_rho); (try delta six_rho); (try delta fsix_F); (try delta six_F); (try delta fsix_g); (try delta six_g); (try delta fsix_link); (try delta six_link); (try delta fsix_w); (try delta six_w); (try delta fsix_isfine); (try delta six_isfine); (try delta fsix_inst); (try delta six_inst); (try delta fsix_rep); (try delta six_rep); (try delta fsix_T); (try delta six_T); (try delta fsix_K); (try delta six_K); (try delta fsym_seam); (try delta sym_seam); simp only [*, ↓reduceIte, Nat.zero_div, Nat.zero_mul, Nat.zero_ne_one, false_and]
  have : fsix_T0 = six_T0 := by delta fsix_T0 six_T0; (try delta fsix_open); (try delta six_open); (try delta fsix_val); (try delta six_val); (try delta fsix_swap); (try delta six_swap); (try delta fsix_flip); (try delta six_flip); (try delta fsix_hit); (try delta six_hit); (try delta fsix_rho); (try delta six_rho); (try delta fsix_F); (try delta six_F); (try delta fsix_g); (try delta six_g); (try delta fsix_link); (try delta six_link); (try delta fsix_w); (try delta six_w); (try delta fsix_isfine); (try delta six_isfine); (try delta fsix_inst); (try delta six_inst); (try delta fsix_rep); (try delta six_rep); (try delta fsix_T); (try delta six_T); (try delta fsix_K); (try delta six_K); (try delta fsym_seam); (try delta sym_seam); simp only [*, ↓reduceIte, Nat.zero_div, Nat.zero_mul, Nat.zero_ne_one, false_and]
  have : fsix_TT = six_TT := by delta fsix_TT six_TT; (try delta fsix_open); (try delta six_open); (try delta fsix_val); (try delta six_val); (try delta fsix_swap); (try delta six_swap); (try delta fsix_flip); (try delta six_flip); (try delta fsix_hit); (try delta six_hit); (try delta fsix_rho); (try delta six_rho); (try delta fsix_F); (try delta six_F); (try delta fsix_g); (try delta six_g); (try delta fsix_link); (try delta six_link); (try delta fsix_w); (try delta six_w); (try delta fsix_isfine); (try delta six_isfine); (try delta fsix_inst); (try delta six_inst); (try delta fsix_rep); (try delta six_rep); (try delta fsix_T); (try delta six_T); (try delta fsix_K); (try delta six_K); (try delta fsym_seam); (try delta sym_seam); /-> ⊢ (fun i => fsix_T0 (i / 384 % 4) (i / 384 / 4) (i % 384 / 64) (i % 64)) = fun i => six_T0 (i / 384 % 4) (i / 384 / 4) (i % 384 / 64) (i % 64) -/ simp only [*, ↓reduceIte, Nat.zero_div, Nat.zero_mul, Nat.zero_ne_one, false_and]
  have : fsix_act = six_act := by delta fsix_act six_act; (try delta fsix_open); (try delta six_open); (try delta fsix_val); (try delta six_val); (try delta fsix_swap); (try delta six_swap); (try delta fsix_flip); (try delta six_flip); (try delta fsix_hit); (try delta six_hit); (try delta fsix_rho); (try delta six_rho); (try delta fsix_F); (try delta six_F); (try delta fsix_g); (try delta six_g); (try delta fsix_link); (try delta six_link); (try delta fsix_w); (try delta six_w); (try delta fsix_isfine); (try delta six_isfine); (try delta fsix_inst); (try delta six_inst); (try delta fsix_rep); (try delta six_rep); (try delta fsix_T); (try delta six_T); (try delta fsix_K); (try delta six_K); (try delta fsym_seam); (try delta sym_seam); simp only [*, ↓reduceIte, Nat.zero_div, Nat.zero_mul, Nat.zero_ne_one, false_and]
  have : fsix_default = six_default := by delta fsix_default six_default; (try delta fsix_open); (try delta six_open); (try delta fsix_val); (try delta six_val); (try delta fsix_swap); (try delta six_swap); (try delta fsix_flip); (try delta six_flip); (try delta fsix_hit); (try delta six_hit); (try delta fsix_rho); (try delta six_rho); (try delta fsix_F); (try delta six_F); (try delta fsix_g); (try delta six_g); (try delta fsix_link); (try delta six_link); (try delta fsix_w); (try delta six_w); (try delta fsix_isfine); (try delta six_isfine); (try delta fsix_inst); (try delta six_inst); (try delta fsix_rep); (try delta six_rep); (try delta fsix_T); (try delta six_T); (try delta fsix_K); (try delta six_K); (try delta fsym_seam); (try delta sym_seam); /-> ⊢ (fun k => six_par 0 * six_par 1 ^ k) = fun k => six_par 0 * six_par 1 ^ k -/ simp only [*, ↓reduceIte, Nat.zero_div, Nat.zero_mul, Nat.zero_ne_one, false_and]
  have : fsix_found = six_found := by delta fsix_found six_found; (try delta fsix_open); (try delta six_open); (try delta fsix_val); (try delta six_val); (try delta fsix_swap); (try delta six_swap); (try delta fsix_flip); (try delta six_flip); (try delta fsix_hit); (try delta six_hit); (try delta fsix_rho); (try delta six_rho); (try delta fsix_F); (try delta six_F); (try delta fsix_g); (try delta six_g); (try delta fsix_link); (try delta six_link); (try delta fsix_w); (try delta six_w); (try delta fsix_isfine); (try delta six_isfine); (try delta fsix_inst); (try delta six_inst); (try delta fsix_rep); (try delta six_rep); (try delta fsix_T); (try delta six_T); (try delta fsix_K); (try delta six_K); (try delta fsym_seam); (try delta sym_seam); simp only [*, ↓reduceIte, Nat.zero_div, Nat.zero_mul, Nat.zero_ne_one, false_and]
  have : fsix_cover = six_cover := by delta fsix_cover six_cover; (try delta fsix_open); (try delta six_open); (try delta fsix_val); (try delta six_val); (try delta fsix_swap); (try delta six_swap); (try delta fsix_flip); (try delta six_flip); (try delta fsix_hit); (try delta six_hit); (try delta fsix_rho); (try delta six_rho); (try delta fsix_F); (try delta six_F); (try delta fsix_g); (try delta six_g); (try delta fsix_link); (try delta six_link); (try delta fsix_w); (try delta six_w); (try delta fsix_isfine); (try delta six_isfine); (try delta fsix_inst); (try delta six_inst); (try delta fsix_rep); (try delta six_rep); (try delta fsix_T); (try delta six_T); (try delta fsix_K); (try delta six_K); (try delta fsym_seam); (try delta sym_seam); simp only [*, ↓reduceIte, Nat.zero_div, Nat.zero_mul, Nat.zero_ne_one, false_and]
  have : fsix_near = six_near := by delta fsix_near six_near six_act; (try delta fsix_open); (try delta six_open); (try delta fsix_val); (try delta six_val); (try delta fsix_swap); (try delta six_swap); (try delta fsix_flip); (try delta six_flip); (try delta fsix_hit); (try delta six_hit); (try delta fsix_rho); (try delta six_rho); (try delta fsix_F); (try delta six_F); (try delta fsix_g); (try delta six_g); (try delta fsix_link); (try delta six_link); (try delta fsix_w); (try delta six_w); (try delta fsix_isfine); (try delta six_isfine); (try delta fsix_inst); (try delta six_inst); (try delta fsix_rep); (try delta six_rep); (try delta fsix_T); (try delta six_T); (try delta fsix_K); (try delta six_K); (try delta fsym_seam); (try delta sym_seam); simp only [*, ↓reduceIte, Nat.zero_div, Nat.zero_mul, Nat.zero_ne_one, false_and]
  have : fsix_sum = six_sum := by delta fsix_sum six_sum; (try delta fsix_open); (try delta six_open); (try delta fsix_val); (try delta six_val); (try delta fsix_swap); (try delta six_swap); (try delta fsix_flip); (try delta six_flip); (try delta fsix_hit); (try delta six_hit); (try delta fsix_rho); (try delta six_rho); (try delta fsix_F); (try delta six_F); (try delta fsix_g); (try delta six_g); (try delta fsix_link); (try delta six_link); (try delta fsix_w); (try delta six_w); (try delta fsix_isfine); (try delta six_isfine); (try delta fsix_inst); (try delta six_inst); (try delta fsix_rep); (try delta six_rep); (try delta fsix_T); (try delta six_T); (try delta fsix_K); (try delta six_K); (try delta fsym_seam); (try delta sym_seam); simp only [*, six_add, Finset.sum_range_succ, Finset.sum_range_zero, six_pu, six_pv, sym_v, Nat.reduceDiv, Nat.reduceMod, Nat.reduceAdd, Nat.reduceSub, Nat.reduceMul, Nat.reducePow, ↓reduceIte, Nat.zero_div, Nat.zero_mul, Nat.zero_ne_one, false_and]
  have : fsix_less = six_less := by delta fsix_less six_less; (try delta fsix_open); (try delta six_open); (try delta fsix_val); (try delta six_val); (try delta fsix_swap); (try delta six_swap); (try delta fsix_flip); (try delta six_flip); (try delta fsix_hit); (try delta six_hit); (try delta fsix_rho); (try delta six_rho); (try delta fsix_F); (try delta six_F); (try delta fsix_g); (try delta six_g); (try delta fsix_link); (try delta six_link); (try delta fsix_w); (try delta six_w); (try delta fsix_isfine); (try delta six_isfine); (try delta fsix_inst); (try delta six_inst); (try delta fsix_rep); (try delta six_rep); (try delta fsix_T); (try delta six_T); (try delta fsix_K); (try delta six_K); (try delta fsym_seam); (try delta sym_seam); /-> ⊢ (fun x y => if x < 36028797018963968 ∧ ↑x < y then 1 else 0) = fun x y => if x < 36028797018963968 ∧ ↑x < y then 1 else 0 -/ simp only [*, ↓reduceIte, Nat.zero_div, Nat.zero_mul, Nat.zero_ne_one, false_and]
  have : fsix_gap = six_gap := by delta fsix_gap six_gap; (try delta fsix_open); (try delta six_open); (try delta fsix_val); (try delta six_val); (try delta fsix_swap); (try delta six_swap); (try delta fsix_flip); (try delta six_flip); (try delta fsix_hit); (try delta six_hit); (try delta fsix_rho); (try delta six_rho); (try delta fsix_F); (try delta six_F); (try delta fsix_g); (try delta six_g); (try delta fsix_link); (try delta six_link); (try delta fsix_w); (try delta six_w); (try delta fsix_isfine); (try delta six_isfine); (try delta fsix_inst); (try delta six_inst); (try delta fsix_rep); (try delta six_rep); (try delta fsix_T); (try delta six_T); (try delta fsix_K); (try delta six_K); (try delta fsym_seam); (try delta sym_seam); simp only [*, ↓reduceIte, Nat.zero_div, Nat.zero_mul, Nat.zero_ne_one, false_and]
  have : fsix_code = six_code := by delta fsix_code six_code; (try delta fsix_open); (try delta six_open); (try delta fsix_val); (try delta six_val); (try delta fsix_swap); (try delta six_swap); (try delta fsix_flip); (try delta six_flip); (try delta fsix_hit); (try delta six_hit); (try delta fsix_rho); (try delta six_rho); (try delta fsix_F); (try delta six_F); (try delta fsix_g); (try delta six_g); (try delta fsix_link); (try delta six_link); (try delta fsix_w); (try delta six_w); (try delta fsix_isfine); (try delta six_isfine); (try delta fsix_inst); (try delta six_inst); (try delta fsix_rep); (try delta six_rep); (try delta fsix_T); (try delta six_T); (try delta fsix_K); (try delta six_K); (try delta fsym_seam); (try delta sym_seam); simp only [*, ↓reduceIte, Nat.zero_div, Nat.zero_mul, Nat.zero_ne_one, false_and]
  have : fsix_signed = six_signed := by delta fsix_signed six_signed; (try delta fsix_open); (try delta six_open); (try delta fsix_val); (try delta six_val); (try delta fsix_swap); (try delta six_swap); (try delta fsix_flip); (try delta six_flip); (try delta fsix_hit); (try delta six_hit); (try delta fsix_rho); (try delta six_rho); (try delta fsix_F); (try delta six_F); (try delta fsix_g); (try delta six_g); (try delta fsix_link); (try delta six_link); (try delta fsix_w); (try delta six_w); (try delta fsix_isfine); (try delta six_isfine); (try delta fsix_inst); (try delta six_inst); (try delta fsix_rep); (try delta six_rep); (try delta fsix_T); (try delta six_T); (try delta fsix_K); (try delta six_K); (try delta fsym_seam); (try delta sym_seam); simp only [*, ↓reduceIte, Nat.zero_div, Nat.zero_mul, Nat.zero_ne_one, false_and]
  have : fsix_D = six_D := by delta fsix_D six_D; (try delta fsix_open); (try delta six_open); (try delta fsix_val); (try delta six_val); (try delta fsix_swap); (try delta six_swap); (try delta fsix_flip); (try delta six_flip); (try delta fsix_hit); (try delta six_hit); (try delta fsix_rho); (try delta six_rho); (try delta fsix_F); (try delta six_F); (try delta fsix_g); (try delta six_g); (try delta fsix_link); (try delta six_link); (try delta fsix_w); (try delta six_w); (try delta fsix_isfine); (try delta six_isfine); (try delta fsix_inst); (try delta six_inst); (try delta fsix_rep); (try delta six_rep); (try delta fsix_T); (try delta six_T); (try delta fsix_K); (try delta six_K); (try delta fsym_seam); (try delta sym_seam); /-> ⊢ (fun c k => 2621440 * k + six_P c) = fun c k => 2621440 * k + six_P c -/ simp only [*, ↓reduceIte, Nat.zero_div, Nat.zero_mul, Nat.zero_ne_one, false_and]
  have : fsix_res = six_res := by delta fsix_res six_res; (try delta fsix_open); (try delta six_open); (try delta fsix_val); (try delta six_val); (try delta fsix_swap); (try delta six_swap); (try delta fsix_flip); (try delta six_flip); (try delta fsix_hit); (try delta six_hit); (try delta fsix_rho); (try delta six_rho); (try delta fsix_F); (try delta six_F); (try delta fsix_g); (try delta six_g); (try delta fsix_link); (try delta six_link); (try delta fsix_w); (try delta six_w); (try delta fsix_isfine); (try delta six_isfine); (try delta fsix_inst); (try delta six_inst); (try delta fsix_rep); (try delta six_rep); (try delta fsix_T); (try delta six_T); (try delta fsix_K); (try delta six_K); (try delta fsym_seam); (try delta sym_seam); simp only [*, ↓reduceIte, Nat.zero_div, Nat.zero_mul, Nat.zero_ne_one, false_and]
  have : fsix_edge = six_edge := by delta fsix_edge six_edge; (try delta fsix_open); (try delta six_open); (try delta fsix_val); (try delta six_val); (try delta fsix_swap); (try delta six_swap); (try delta fsix_flip); (try delta six_flip); (try delta fsix_hit); (try delta six_hit); (try delta fsix_rho); (try delta six_rho); (try delta fsix_F); (try delta six_F); (try delta fsix_g); (try delta six_g); (try delta fsix_link); (try delta six_link); (try delta fsix_w); (try delta six_w); (try delta fsix_isfine); (try delta six_isfine); (try delta fsix_inst); (try delta six_inst); (try delta fsix_rep); (try delta six_rep); (try delta fsix_T); (try delta six_T); (try delta fsix_K); (try delta six_K); (try delta fsym_seam); (try delta sym_seam); simp only [*, ↓reduceIte, Nat.zero_div, Nat.zero_mul, Nat.zero_ne_one, false_and]
  have : fsix_rad = six_rad := by delta fsix_rad six_rad; (try delta fsix_open); (try delta six_open); (try delta fsix_val); (try delta six_val); (try delta fsix_swap); (try delta six_swap); (try delta fsix_flip); (try delta six_flip); (try delta fsix_hit); (try delta six_hit); (try delta fsix_rho); (try delta six_rho); (try delta fsix_F); (try delta six_F); (try delta fsix_g); (try delta six_g); (try delta fsix_link); (try delta six_link); (try delta fsix_w); (try delta six_w); (try delta fsix_isfine); (try delta six_isfine); (try delta fsix_inst); (try delta six_inst); (try delta fsix_rep); (try delta six_rep); (try delta fsix_T); (try delta six_T); (try delta fsix_K); (try delta six_K); (try delta fsym_seam); (try delta sym_seam); simp only [*, ↓reduceIte, Nat.zero_div, Nat.zero_mul, Nat.zero_ne_one, false_and]
  have : fsix_fine = six_fine := by delta fsix_fine six_fine; (try delta fsix_open); (try delta six_open); (try delta fsix_val); (try delta six_val); (try delta fsix_swap); (try delta six_swap); (try delta fsix_flip); (try delta six_flip); (try delta fsix_hit); (try delta six_hit); (try delta fsix_rho); (try delta six_rho); (try delta fsix_F); (try delta six_F); (try delta fsix_g); (try delta six_g); (try delta fsix_link); (try delta six_link); (try delta fsix_w); (try delta six_w); (try delta fsix_isfine); (try delta six_isfine); (try delta fsix_inst); (try delta six_inst); (try delta fsix_rep); (try delta six_rep); (try delta fsix_T); (try delta six_T); (try delta fsix_K); (try delta six_K); (try delta fsym_seam); (try delta sym_seam); simp only [*, six_add, Finset.sum_range_succ, Finset.sum_range_zero, six_pu, six_pv, sym_v, Nat.reduceDiv, Nat.reduceMod, Nat.reduceAdd, Nat.reduceSub, Nat.reduceMul, Nat.reducePow, ↓reduceIte, Nat.zero_div, Nat.zero_mul, Nat.zero_ne_one, false_and]
  have : fsix_ground = six_ground := by delta fsix_ground six_ground; (try delta fsix_open); (try delta six_open); (try delta fsix_val); (try delta six_val); (try delta fsix_swap); (try delta six_swap); (try delta fsix_flip); (try delta six_flip); (try delta fsix_hit); (try delta six_hit); (try delta fsix_rho); (try delta six_rho); (try delta fsix_F); (try delta six_F); (try delta fsix_g); (try delta six_g); (try delta fsix_link); (try delta six_link); (try delta fsix_w); (try delta six_w); (try delta fsix_isfine); (try delta six_isfine); (try delta fsix_inst); (try delta six_inst); (try delta fsix_rep); (try delta six_rep); (try delta fsix_T); (try delta six_T); (try delta fsix_K); (try delta six_K); (try delta fsym_seam); (try delta sym_seam); simp only [*, ↓reduceIte, Nat.zero_div, Nat.zero_mul, Nat.zero_ne_one, false_and]
  have : fsix_inc = six_inc := by delta fsix_inc six_inc; (try delta fsix_open); (try delta six_open); (try delta fsix_val); (try delta six_val); (try delta fsix_swap); (try delta six_swap); (try delta fsix_flip); (try delta six_flip); (try delta fsix_hit); (try delta six_hit); (try delta fsix_rho); (try delta six_rho); (try delta fsix_F); (try delta six_F); (try delta fsix_g); (try delta six_g); (try delta fsix_link); (try delta six_link); (try delta fsix_w); (try delta six_w); (try delta fsix_isfine); (try delta six_isfine); (try delta fsix_inst); (try delta six_inst); (try delta fsix_rep); (try delta six_rep); (try delta fsix_T); (try delta six_T); (try delta fsix_K); (try delta six_K); (try delta fsym_seam); (try delta sym_seam); /-> ⊢ (fun i e => (if e / 2 = i then 1 else 0) + if sym_v 6 e = i then 1 else 0) = fun i e => (if e / 2 = i then 1 else 0) + if sym_v 6 e = i then 1 else 0 -/ simp only [*, ↓reduceIte, Nat.zero_div, Nat.zero_mul, Nat.zero_ne_one, false_and]
  delta Facts_Six_Num Checked; refine Eq.mp (by (try delta fsix_open); (try delta six_open); (try delta fsix_val); (try delta six_val); (try delta fsix_swap); (try delta six_swap); (try delta fsix_flip); (try delta six_flip); (try delta fsix_hit); (try delta six_hit); (try delta fsix_rho); (try delta six_rho); (try delta fsix_F); (try delta six_F); (try delta fsix_g); (try delta six_g); (try delta fsix_link); (try delta six_link); (try delta fsix_w); (try delta six_w); (try delta fsix_isfine); (try delta six_isfine); (try delta fsix_inst); (try delta six_inst); (try delta fsix_rep); (try delta six_rep); (try delta fsix_T); (try delta six_T); (try delta fsix_K); (try delta six_K); (try delta fsym_seam); (try delta sym_seam); simp only [*, ↓reduceIte, Nat.zero_div, Nat.zero_mul, Nat.zero_ne_one, false_and])
end
section -- Six.Code
namespace Neel.Six
open Finset Numerics Matrix Obs
noncomputable section
variable {r m g i j s e : ℕ} {σ τ : Cf}
variable (S : Facts_Six_Sym)
include S
end
end Neel.Six
end
section -- Six.Gap
namespace Neel.Six
open Finset Numerics Matrix Obs
noncomputable section
variable {r i j e : ℕ} {σ τ : Cf}
variable (S : Facts_Six_Sym) (F : Checked) (hr : r < 2)
include S F hr
end
end Neel.Six
end
section -- Six.Main
namespace Neel.Six
open Finset Numerics Matrix Obs Boot Real
noncomputable section
section
variable {ι : Type} [Fintype ι] [DecidableEq ι] {H P : Matrix ι ι ℝ} {E E' : ℝ}
noncomputable def Levels (f : ℝ → ℝ) (E E' : ℝ) : Prop :=
  ∃ (N : Type) (_ : Fintype N) (d : N → ℝ), (∀ β, f β = ∑ i, exp (-β * d i)) ∧ (∀ i, E ≤ d i) ∧ ∀ i j, d i < E' → d j < E' → i = j
end
variable (S : Facts_Six_Sym) (F : Checked)
include S F
end
end Neel.Six
end
section -- Top.Defs
namespace Neel.Top
open Matrix
noncomputable section
variable {S : Type} {L : ℕ}
noncomputable def inField (X : Sys S (Fin L × Fin 3)) (z : ℝ) := X.field fun p => z * szField p.2
theorem inField_zero (X : Sys S (Fin L × Fin 3)) : inField X 0 = X := by simp [inField, Sys.field]
theorem poly_inField {X : ℝ → ℝ → Sys S (Fin L × Fin 3)} {f} (h : Sys.Poly X) (hf : IsPoly f) :
    Sys.Poly fun ε z => inField (X ε z) (f ε z) :=
  ⟨h.h.sub (.sum fun a => .smul (hf.mul (.const _)) (h.O a)), h.O⟩
variable [Fintype S] [DecidableEq S] (B : ℝ → Sys S (Fin L × Fin 3)) (r σ z : ℝ)
noncomputable def half0 := inField (B (r * z)) ((1 - r) * z)
noncomputable def half1 := (inField (spin.row L 1) z).attach (B (r * z))
noncomputable def chain0 := ((half0 B r z).attach (half0 B r (σ * z))).h
noncomputable def chain1 := ((half1 B r z).attach (half0 B r (σ * z))).h
noncomputable def chain2 := ((half1 B r z).attach (half1 B r (σ * z))).h
noncomputable def chainZ (β : ℝ) : ℕ → ℝ → ℝ
  | 0, z => trace (gibbs β (chain0 B r σ z))
  | 1, z => trace (gibbs β (chain1 B r σ z))
  | _, z => trace (gibbs β (chain2 B r σ z))
theorem HasParity.even {X : Sys S (Fin L × Fin 3)} (h : HasParity X) (β n) : rowD (0, 1) L n *ᵥ X.b β n = X.b β n :=
  have ⟨_, hU, hh, hO⟩ := h
  X.histSign_mulVec_b hU (fun _ => portSign_mul_self ..) hh hO β n
end
end Neel.Top
end
section -- Pert.Core
namespace Neel.Pert
open scoped RealInnerProductSpace
variable {E : Type*} [NormedAddCommGroup E] [InnerProductSpace ℝ E]
theorem symm_comm {K : E →ₗ[ℝ] E} (hK : K.IsSymmetric) (x y : E) : ⟪x, K y⟫ = ⟪y, K x⟫ := by
  rw [← hK, real_inner_comm]
theorem form_cs {W G : E →ₗ[ℝ] E} (hW : W.IsSymmetric) (hG : G.IsSymmetric)
    (h : ∀ x, |⟪x, W x⟫| ≤ ⟪x, G x⟫) (x y : E) : ⟪x, W y⟫ ^ 2 ≤ ⟪x, G x⟫ * ⟪y, G y⟫ := by
  have key : ∀ t : ℝ, 0 ≤ ⟪x, G x⟫ * (t * t) + 2 * ⟪x, W y⟫ * t + ⟪y, G y⟫ := by
    intro t
    --> t : ℝ
    have h1 := (abs_le.1 (h (t • x + y))).1
    --> h1 : -⟪t • x + y, G (t • x + y)⟫ ≤ ⟪t • x + y, W (t • x + y)⟫
    have h2 := (abs_le.1 (h (t • x - y))).2
    --> h2 : ⟪t • x - y, W (t • x - y)⟫ ≤ ⟪t • x - y, G (t • x - y)⟫
    simp only [map_add, map_sub, map_smul, inner_add_left, inner_add_right, inner_sub_left,
      inner_sub_right, real_inner_smul_left, real_inner_smul_right, symm_comm hW y x,
      symm_comm hG y x] at h1 h2
    --> h1 : -(t * (t * ⟪x, G x⟫) + t * ⟪x, G y⟫ + (t * ⟪x, G y⟫ + ⟪y, G y⟫)) ≤ t * (t * ⟪x, W x⟫) + t * ⟪x, W y⟫ + (t * ⟪x, W y⟫ + ⟪y, W y⟫)
    --> h2 : t * (t * ⟪x, W x⟫) - t * ⟪x, W y⟫ - (t * ⟪x, W y⟫ - ⟪y, W y⟫) ≤ t * (t * ⟪x, G x⟫) - t * ⟪x, G y⟫ - (t * ⟪x, G y⟫ - ⟪y, G y⟫)
    linarith
  have := discrim_le_zero key
  --> this : discrim ⟪x, G x⟫ (2 * ⟪x, W y⟫) ⟪y, G y⟫ ≤ 0
  unfold discrim at this
  --> this : (2 * ⟪x, W y⟫) ^ 2 - 4 * ⟪x, G x⟫ * ⟪y, G y⟫ ≤ 0
  linarith
theorem rel_cs {K W : E →ₗ[ℝ] E} (hK : K.IsSymmetric) (hW : W.IsSymmetric) {k c : ℝ}
    (h : ∀ x, |⟪x, W x⟫| ≤ k * ⟪x, K x⟫ + c * ‖x‖ ^ 2) (x y : E) :
    ⟪x, W y⟫ ^ 2 ≤ (k * ⟪x, K x⟫ + c * ‖x‖ ^ 2) * (k * ⟪y, K y⟫ + c * ‖y‖ ^ 2) := by
  have e : ∀ x, ⟪x, (k • K + c • LinearMap.id : E →ₗ[ℝ] E) x⟫ = k * ⟪x, K x⟫ + c * ‖x‖ ^ 2 := by
    intro x; simp [inner_add_right, real_inner_smul_right]
  rw [← e, ← e]
  --> ⊢ ⟪x, W y⟫ ^ 2 ≤ ⟪x, (k • K + c • LinearMap.id) x⟫ * ⟪y, (k • K + c • LinearMap.id) y⟫
  exact form_cs hW ((hK.smul (by simp)).add (LinearMap.IsSymmetric.id.smul (by simp)))
    (fun x => (e x).symm ▸ h x) x y
theorem exists_above {K : E →ₗ[ℝ] E} {γ : ℝ} (hγ : 0 < γ) {x : E} (h : γ * ‖x‖ ^ 2 ≤ ⟪x, K x⟫) :
    ∃ a, Above K γ x a := by
  have h0 : 0 ≤ ⟪x, K x⟫ := le_trans (by positivity) h
  refine ⟨√(γ * ⟪x, K x⟫), Real.sqrt_nonneg _, ?_, ?_⟩
  --> ⊢ ⟪x, K x⟫ = √(γ * ⟪x, K x⟫) ^ 2 / γ
  · rw [Real.sq_sqrt (by positivity)]; /-> ⊢ ⟪x, K x⟫ = γ * ⟪x, K x⟫ / γ -/ field_simp
  --> ⊢ ‖x‖ ≤ √(γ * ⟪x, K x⟫) / γ
  · rw [le_div_iff₀ hγ]
    --> ⊢ ‖x‖ * γ ≤ √(γ * ⟪x, K x⟫)
    apply Real.le_sqrt_of_sq_le
    --> ⊢ (‖x‖ * γ) ^ 2 ≤ γ * ⟪x, K x⟫
    nlinarith
namespace Above
variable {K W : E →ₗ[ℝ] E} {γ a b R k c : ℝ} {x y : E}
theorem inner_le (h : Above K γ x a) (hy : ‖y‖ ≤ R) : |⟪x, y⟫| ≤ a * R / γ :=
  calc _ ≤ ‖x‖ * ‖y‖ := abs_real_inner_le_norm _ _
    _ ≤ a / γ * R := mul_le_mul h.norm hy (norm_nonneg _) ((norm_nonneg _).trans h.norm)
    _ = _ := by ring
theorem le (h : Above K γ x a) (hγ : 0 < γ) (hR : 0 ≤ R) (hx : ⟪x, K x⟫ ≤ a * R / γ) : a ≤ R := by
  rw [h.energy, div_le_div_iff_of_pos_right hγ] at hx
  --> hx : a ^ 2 ≤ a * R
  by_contra! hc
  --> hc : R < a  ⊢ False
  nlinarith
theorem rel (hx : Above K γ x a) (hy : Above K γ y b) (hγ : 0 < γ) (hK : K.IsSymmetric)
    (hW : W.IsSymmetric) (hk : 0 ≤ k) (hc : 0 ≤ c)
    (h : ∀ x, |⟪x, W x⟫| ≤ k * ⟪x, K x⟫ + c * ‖x‖ ^ 2) :
    |⟪x, W y⟫| ≤ a * ((k + c / γ) * b) / γ := by
  have ha := hx.nonneg
  --> ha : 0 ≤ a
  have hb := hy.nonneg
  --> hb : 0 ≤ b
  refine abs_le.2 (abs_le_of_sq_le_sq' ((rel_cs hK hW h x y).trans ?_) (by positivity))
  --> ⊢ (k * ⟪x, K x⟫ + c * ‖x‖ ^ 2) * (k * ⟪y, K y⟫ + c * ‖y‖ ^ 2) ≤ (a * ((k + c / γ) * b) / γ) ^ 2
  rw [hx.energy, hy.energy]
  --> ⊢ (k * (a ^ 2 / γ) + c * ‖x‖ ^ 2) * (k * (b ^ 2 / γ) + c * ‖y‖ ^ 2) ≤ (a * ((k + c / γ) * b) / γ) ^ 2
  calc _ ≤ (k * (a ^ 2 / γ) + c * (a / γ) ^ 2) * (k * (b ^ 2 / γ) + c * (b / γ) ^ 2) := by
        gcongr
        --> ⊢ ‖x‖ ≤ a / γ
        exacts [hx.norm, hy.norm]
    _ = _ := by field_simp
end Above
theorem le_polar {a R γ O S d : ℝ} (a0 : 0 ≤ a) (h : a ≤ R) (S0 : 0 ≤ S) (hγ : 0 < γ) :
    1.0001 * (O + a * (2 * S - d * a) / γ) ≤ polar R γ O S d := by
  unfold polar
  --> ⊢ … ≤ 1.0001 * (O + (if d * R ≤ S then R * (2 * S - d * R) else S ^ 2 / d) / γ)
  gcongr _ * (_ + ?_ / _)
  --> ⊢ a * (2 * S - d * a) ≤ if d * R ≤ S then R * (2 * S - d * R) else S ^ 2 / d
  split_ifs with k
  --> k : d * R ≤ S  ⊢ a * (2 * S - d * a) ≤ R * (2 * S - d * R)
  · have : d * a ≤ S := (le_total d 0).elim (fun p => (mul_nonpos_of_nonpos_of_nonneg p a0).trans S0) fun p => by grw [h, k]
    linarith [mul_le_mul_of_nonneg_left (add_le_add k this) (sub_nonneg.2 h)]
  --> k : ¬d * R ≤ S  ⊢ a * (2 * S - d * a) ≤ S ^ 2 / d
  · rw [le_div_iff₀ (pos_of_mul_pos_left (S0.trans_lt (not_le.1 k)) (a0.trans h))]
    --> ⊢ a * (2 * S - d * a) * d ≤ S ^ 2
    linarith [sq_nonneg (S - d * a)]
theorem core {K W U : E →ₗ[ℝ] E} (hK : K.IsSymmetric) (hW : W.IsSymmetric) (hU : U.IsSymmetric)
    {N : Submodule ℝ E} {v v1 ψ0 ψ1 ψ2 : E} {γ k c c2 E0 E1 E2 R0 R1 R2 O0 O1 O2 N1 P m p l O : ℝ}
    (hγ : 0 < γ) (hk : 0 ≤ k) (hc : 0 ≤ c) (hc2 : 0 ≤ c2)
    (hv : ‖v‖ = 1) (hKv : K v = 0) (hv1 : K v1 = E1 • v - W v) (hvv1 : ⟪v, v1⟫ = 0)
    (hE2 : E2 = ⟪v, U v⟫ + ⟪v, W v1⟫)
    (vN : v ∈ N) (v1N : v1 ∈ N) (ψ0N : ψ0 ∈ N) (ψ1N : ψ1 ∈ N)
    (gap : ∀ x ∈ N, ⟪v, x⟫ = 0 → γ * ‖x‖ ^ 2 ≤ ⟪x, K x⟫)
    (relW : ∀ x, |⟪x, W x⟫| ≤ k * ⟪x, K x⟫ + c * ‖x‖ ^ 2)
    (relU : ∀ x, |⟪x, U x⟫| ≤ c2 * ‖x‖ ^ 2)
    (hψ0 : ‖ψ0‖ = 1) (hψ1 : ‖ψ1‖ ≤ P) (hn1 : |2 * ⟪ψ0, ψ1⟫| ≤ N1)
    (r0 : ‖K ψ0‖ ≤ R0) (r1 : ‖K ψ1 + W ψ0 + m • K ψ0‖ ≤ R1) (r2 : ‖K ψ2 + W ψ1 + U ψ0 + m • (K ψ1 + W ψ0) + p • K ψ0‖ ≤ R2)
    (o0 : |⟪ψ0, K ψ0⟫ + E0| ≤ O0)
    (o1 : |⟪ψ0, K ψ1 + W ψ0⟫ + ⟪ψ1, K ψ0⟫| ≤ O1)
    (o2 : |⟪ψ0, K ψ2 + W ψ1 + U ψ0⟫ + ⟪ψ1, K ψ1 + W ψ0⟫ + ⟪ψ2, K ψ0⟫| ≤ O2)
    (small : R0 / γ ≤ 0.009)
    (hl : l = polar R0 γ O1 R1 (-(2 * |m| + (k + c / γ)))) (hO : O = O2 + l * (N1 + 2 * (R0 * P / γ))) :
    |E1| ≤ l ∧ ∀ u v w, max (u * E0 + v * E1 + w * E2) 0 ≤ joint R0 R1 R2 O0 O1 O m p γ (k + c / γ) c2 u v w := by
  have hR0 := (norm_nonneg _).trans r0
  --> hR0 : 0 ≤ R0
  have hR1 := (norm_nonneg _).trans r1
  --> hR1 : 0 ≤ R1
  have hR2 := (norm_nonneg _).trans r2
  --> hR2 : 0 ≤ R2
  have hP := (norm_nonneg _).trans hψ1
  --> hP : 0 ≤ P
  have vv : ⟪v, v⟫ = 1 := by simp [hv]
  have pp : ⟪ψ0, ψ0⟫ = 1 := by simp [hψ0]
  have vK (x : E) : ⟪v, K x⟫ = 0 := by rw [← hK, hKv, inner_zero_left]
  have Kv1 (x : E) : ⟪x, K v1⟫ = E1 * ⟪v, x⟫ - ⟪v, W x⟫ := by
    rw [hv1, inner_sub_right, real_inner_smul_right, symm_comm hW x, real_inner_comm v x]
  have v1K (x : E) : ⟪v1, K x⟫ = E1 * ⟪v, x⟫ - ⟪v, W x⟫ := by rw [symm_comm hK, Kv1]
  have hE1 : ⟪v, W v⟫ = E1 := by have := Kv1 v; rw [vK, vv] at this; /-> this : 0 = E1 * 1 - ⟪v, W v⟫ -/ linarith
  obtain ⟨c0, hc0⟩ : ∃ c0, ⟪v, ψ0⟫ = c0 := ⟨_, rfl⟩
  obtain ⟨c1, hc1⟩ : ∃ c1, ⟪v, ψ1⟫ = c1 := ⟨_, rfl⟩
  obtain ⟨χ0, hχ0⟩ : ∃ χ, χ = ψ0 - c0 • v := ⟨_, rfl⟩
  obtain ⟨χ1, hχ1⟩ : ∃ χ, χ = ψ1 - c1 • v - c0 • v1 := ⟨_, rfl⟩
  have N0 : χ0 ∈ N := hχ0 ▸ N.sub_mem ψ0N (N.smul_mem _ vN)
  have z (m : ℝ) : ⟪v, χ1 + m • χ0⟫ = 0 := by simp [hχ0, hχ1, inner_add_right, inner_sub_right, real_inner_smul_right, hc0, hc1, hv, hvv1]
  have G (m : ℝ) := gap _ (N.add_mem (hχ1 ▸ N.sub_mem (N.sub_mem ψ1N (N.smul_mem _ vN)) (N.smul_mem _ v1N) : χ1 ∈ N) (N.smul_mem m N0)) (z m)
  --> G : ∀ (m : ℝ), γ * ‖χ1 + m • χ0‖ ^ 2 ≤ ⟪χ1 + m • χ0, K (χ1 + m • χ0)⟫
  obtain ⟨a0, A0⟩ := exists_above hγ (gap χ0 N0 (by simp [hχ0, inner_sub_right, real_inner_smul_right, hc0, hv]))
  --> a0 : ℝ;  A0 : Above K γ χ0 a0
  obtain ⟨a1, A1⟩ := exists_above hγ (G m)
  --> a1 : ℝ;  A1 : Above K γ (χ1 + m • χ0) a1
  have ha0 := A0.nonneg
  --> ha0 : 0 ≤ a0
  have ha1 := A1.nonneg
  --> ha1 : 0 ≤ a1
  have a0R : a0 ≤ R0 := A0.le hγ hR0 (by
    --> ⊢ ⟪χ0, K χ0⟫ ≤ a0 * R0 / γ
    rw [show K χ0 = K ψ0 by simp [hχ0, hKv]]
    --> ⊢ ⟪χ0, K ψ0⟫ ≤ a0 * R0 / γ
    exact (le_abs_self _).trans (A0.inner_le r0))
  have χ0R : ‖χ0‖ ≤ R0 / γ := A0.norm.trans (by gcongr)
  have ⟨c0sq, c01, c02⟩ : 1 ≤ 1.0001 * c0 ^ 2 ∧ c0 ^ 2 ≤ 1 ∧ |1 - c0 ^ 2| ≤ 0.0001 := by
    have : ‖χ0‖ ^ 2 = 1 - c0 ^ 2 := by
      rw [← real_inner_self_eq_norm_sq, hχ0]
      --> ⊢ ⟪ψ0 - c0 • v, ψ0 - c0 • v⟫ = 1 - c0 ^ 2
      simp only [inner_sub_left, inner_sub_right, real_inner_smul_left, real_inner_smul_right,
        vv, pp, real_inner_comm v ψ0, hc0]
      --> ⊢ 1 - c0 * c0 - (c0 * c0 - c0 * (c0 * 1)) = 1 - c0 ^ 2
      ring
    have h2 : ‖χ0‖ ^ 2 ≤ 0.009 ^ 2 := by gcongr; /-> ⊢ ‖χ0‖ ≤ 9e-3 -/ exact χ0R.trans small
    exact ⟨by linarith only [this, h2], sub_nonneg.1 (this ▸ sq_nonneg _), by rw [← this, abs_sq]; /-> ⊢ ‖χ0‖ ^ 2 ≤ 1e-4 -/ linarith only [h2]⟩
  have fin {x O S d} (O0 : 0 ≤ O) (S0 : 0 ≤ S) (h : x * c0 ^ 2 ≤ O + a0 * (2 * S - d * a0) / γ) : max x 0 ≤ polar R0 γ O S d := by
    obtain p | p := le_total x 0
    --> r2 : ‖K ψ2 + W ψ1 + U ψ0 + m • (K ψ1 + W ψ0) + p✝ • K ψ0‖ ≤ R2;  p : x ≤ 0
    · exact (max_eq_right p).trans_le (le_trans (by simp; positivity) (le_polar le_rfl hR0 S0 hγ))
    --> r2 : ‖K ψ2 + W ψ1 + U ψ0 + m • (K ψ1 + W ψ0) + p✝ • K ψ0‖ ≤ R2;  p : 0 ≤ x
    · grw [max_eq_left p, ← le_polar ha0 a0R S0 hγ, ← h]
      --> ⊢ x ≤ 1.0001 * (x * c0 ^ 2)
      linarith only [mul_le_mul_of_nonneg_left c0sq p]
  have Kχ : ⟪χ0, K ψ0⟫ = a0 ^ 2 / γ := by simp [← A0.energy, hχ0, hKv]
  have pol {y : E} {m S : ℝ} (h : ‖y + m • K ψ0‖ ≤ S) : |⟪χ0, y⟫ + m * (a0 ^ 2 / γ)| ≤ a0 * S / γ := by
    simpa only [inner_add_right, real_inner_smul_right, Kχ] using A0.inner_le h
  have in0 {y : E} {R : ℝ} (h : ‖y‖ ≤ R) : |⟪χ0, y⟫| ≤ R0 * R / γ :=
    (A0.inner_le h).trans (by have := (norm_nonneg _).trans h; /-> y : E;  R : ℝ;  h : ‖y‖ ≤ R;  this : 0 ≤ R  ⊢ a0 * R / γ ≤ R0 * R / γ -/ gcongr)
  have id1 : E1 * c0 ^ 2 = (⟪ψ0, K ψ1 + W ψ0⟫ + ⟪ψ1, K ψ0⟫) - 2 * ⟪χ0, K ψ1 + W ψ0⟫
      + ⟪χ0, W χ0⟫ := by
    simp only [hχ0, map_sub, map_smul, inner_add_right, inner_sub_left, inner_sub_right,
      real_inner_smul_left, real_inner_smul_right, vK, hE1, symm_comm hW ψ0 v, symm_comm hK ψ1 ψ0]
    --> ⊢ E1 * c0 ^ 2 = ⟪ψ0, K ψ1⟫ + ⟪ψ0, W ψ0⟫ + ⟪ψ0, K ψ1⟫ - 2 * (⟪ψ0, K ψ1⟫ - c0 * 0 + (⟪ψ0, W ψ0⟫ - c0 * ⟪v, W ψ0⟫)) + (⟪ψ0, W ψ0⟫ - c0 * ⟪v, W ψ0⟫ - (c0 * ⟪v, W ψ0⟫ - c0 * (c0 * E1)))
    ring
  have ω := A0.rel A0 hγ hK hW hk hc relW
  --> ω : |⟪χ0, W χ0⟫| ≤ a0 * ((k + c / γ) * a0) / γ
  have O0n := (abs_nonneg _).trans o0
  --> O0n : 0 ≤ O0
  have O1n := (abs_nonneg _).trans o1
  --> O1n : 0 ≤ O1
  have an : 0 ≤ a0 ^ 2 / γ := by positivity
  have E1B (s : ℝ) (h : |s| = 1) : s * E1 ≤ l := hl ▸ le_of_max_le_left (fin O1n hR1 (by
    --> s : ℝ;  h : |s| = 1  ⊢ s * E1 * c0 ^ 2 ≤ O1 + a0 * (2 * R1 - -(2 * |m| + (k + c / γ)) * a0) / γ
    have w {x r : ℝ} (k : |x| ≤ r) : -r ≤ s * x ∧ s * x ≤ r := abs_le.1 (by rwa [abs_mul, h, one_mul])
    linear_combination (w o1).2 + (w ω).2 + 2 * (w (pol r1)).1 + s * id1 + 2 * (a0 ^ 2 / γ) * (w (x := m) le_rfl).2))
  replace E1B : |E1| ≤ l := abs_le'.2 ⟨by simpa using E1B 1, by simpa using E1B (-1)⟩
  have hB := (abs_nonneg _).trans E1B
  --> hB : 0 ≤ l
  have e (m : ℝ) : K (χ1 + m • χ0) = (K ψ1 + W ψ0 + m • K ψ0) - W χ0 - (c0 * E1) • v := by
    simp only [hχ1, hχ0, map_add, map_sub, map_smul, hKv, hv1]; /-> ⊢ K ψ1 - c1 • 0 - c0 • (E1 • v - W v) + m • (K ψ0 - c0 • 0) = K ψ1 + W ψ0 + m • K ψ0 - (W ψ0 - c0 • W v) - (c0 * E1) • v -/ module
  have a1R : a1 ≤ R1 + (k + c / γ) * a0 := A1.le hγ (by positivity) (by
    --> ⊢ ⟪χ1 + m • χ0, K (χ1 + m • χ0)⟫ ≤ a1 * (R1 + (k + c / γ) * a0) / γ
    rw [e, inner_sub_right, inner_sub_right, real_inner_smul_right, real_inner_comm v, z, mul_add, add_div]
    --> ⊢ ⟪χ1 + m • χ0, K ψ1 + W ψ0 + m • K ψ0⟫ - ⟪χ1 + m • χ0, W χ0⟫ - c0 * E1 * 0 ≤ a1 * R1 / γ + a1 * ((k + c / γ) * a0) / γ
    linarith only [le_of_abs_le (A1.inner_le r1), neg_le_of_abs_le (A1.rel A0 hγ hK hW hk hc relW)])
  have id2 : E2 * c0 ^ 2 + ⟪χ1, K χ1⟫
      = (⟪ψ0, K ψ2 + W ψ1 + U ψ0⟫ + ⟪ψ1, K ψ1 + W ψ0⟫ + ⟪ψ2, K ψ0⟫)
      - E1 * (2 * ⟪ψ0, ψ1⟫ - 2 * ⟪χ0, ψ1⟫) - 2 * ⟪χ0, K ψ2 + W ψ1 + U ψ0⟫ + ⟪χ0, U χ0⟫ := by
    simp only [hE2, hχ0, hχ1, map_sub, map_smul, inner_add_right, inner_sub_left, inner_sub_right,
      real_inner_smul_left, real_inner_smul_right, vK, hKv, Kv1, v1K, hE1, inner_zero_right, hc1,
      hvv1, vv, symm_comm hU ψ0 v, symm_comm hK ψ2 ψ0, symm_comm hW ψ1 ψ0]
    ring
  have h2 := abs_le.1 ((relU χ0).trans (by grw [A0.norm] : _ ≤ c2 * (a0 / γ) ^ 2))
  --> h2 : -(c2 * (a0 / γ) ^ 2) ≤ ⟪χ0, U χ0⟫ ∧ ⟪χ0, U χ0⟫ ≤ c2 * (a0 / γ) ^ 2
  have h3 : |E1 * (2 * ⟪ψ0, ψ1⟫ - 2 * ⟪χ0, ψ1⟫)| ≤ l * (N1 + 2 * (R0 * P / γ)) := by
    rw [abs_mul]
    --> ⊢ |E1| * |2 * ⟪ψ0, ψ1⟫ - 2 * ⟪χ0, ψ1⟫| ≤ l * (N1 + 2 * (R0 * P / γ))
    refine mul_le_mul E1B ((abs_sub _ _).trans (add_le_add hn1 ?_)) (abs_nonneg _) hB
    --> ⊢ |2 * ⟪χ0, ψ1⟫| ≤ 2 * (R0 * P / γ)
    rw [abs_mul, abs_two]; /-> ⊢ 2 * |⟪χ0, ψ1⟫| ≤ 2 * (R0 * P / γ) -/ linarith only [in0 hψ1]
  replace h3 := ((abs_sub _ _).trans (add_le_add o2 h3)).trans hO.ge
  --> h3 : |⟪ψ0, K ψ2 + W ψ1 + U ψ0⟫ + ⟪ψ1, K ψ1 + W ψ0⟫ + ⟪ψ2, K ψ0⟫ - E1 * (2 * ⟪ψ0, ψ1⟫ - 2 * ⟪χ0, ψ1⟫)| ≤ O
  have On := (abs_nonneg _).trans h3
  --> On : 0 ≤ O
  have h1 := A1.energy.le
  --> h1 : ⟪χ1 + m • χ0, K (χ1 + m • χ0)⟫ ≤ a1 ^ 2 / γ
  grw [a1R] at h1
  --> h1 : ⟪χ1 + m • χ0, K (χ1 + m • χ0)⟫ ≤ (R1 + (k + c / γ) * a0) ^ 2 / γ
  have x : ⟪χ0, K χ1⟫ = ⟪χ0, K ψ1 + W ψ0⟫ - ⟪χ0, W χ0⟫ := by
    have : ⟪χ0, v⟫ = 0 := by rw [real_inner_comm]; /-> ⊢ ⟪v, χ0⟫ = 0 -/ simp [hχ0, inner_sub_right, real_inner_smul_right, hc0, hv]
    simpa [inner_sub_right, real_inner_smul_right, this] using congrArg (⟪χ0, ·⟫) (e 0)
  simp only [map_add, map_smul, inner_add_left, inner_add_right _ (K χ1), real_inner_smul_left, real_inner_smul_right, symm_comm hK χ1 χ0, x, A0.energy] at h1
  --> h1 : ⟪χ1, K χ1⟫ + m * (⟪χ0, K ψ1 + W ψ0⟫ - ⟪χ0, W χ0⟫) + (m * (⟪χ0, K ψ1 + W ψ0⟫ - ⟪χ0, W χ0⟫) + m * (m * (a0 ^ 2 / γ))) ≤ (R1 + (k + c / γ) * a0) ^ 2 / γ
  have q : 0 ≤ ⟪χ1, K χ1⟫ := by simpa using (G 0).trans' (mul_nonneg hγ.le (sq_nonneg _))
  rw [show ⟪ψ0, K ψ0⟫ = a0 ^ 2 / γ by simp [← Kχ, hχ0, inner_sub_left, real_inner_smul_left, vK]] at o0
  --> o0 : |a0 ^ 2 / γ + E0| ≤ O0
  refine ⟨E1B, fun u v w => fin (by positivity) (by positivity) ?_⟩
  --> hv : ‖v✝‖ = 1;  hKv : K v✝ = 0;  hv1 : K v1 = E1 • v✝ - W v✝;  hvv1 : ⟪v✝, v1⟫ = 0
  --> hE2 : E2 = ⟪v✝, U v✝⟫ + ⟪v✝, W v1⟫;  vN : v✝ ∈ N;  gap : ∀ x ∈ N, ⟪v✝, x⟫ = 0 → γ * ‖x‖ ^ 2 ≤ ⟪x, K x⟫
  --> vv : ⟪v✝, v✝⟫ = 1;  vK : ∀ (x : E), ⟪v✝, K x⟫ = 0
  --> Kv1 : ∀ (x : E), ⟪x, K v1⟫ = E1 * ⟪v✝, x⟫ - ⟪v✝, W x⟫
  --> v1K : ∀ (x : E), ⟪v1, K x⟫ = E1 * ⟪v✝, x⟫ - ⟪v✝, W x⟫;  hE1 : ⟪v✝, W v✝⟫ = E1;  hc0 : ⟪v✝, ψ0⟫ = c0
  --> hc1 : ⟪v✝, ψ1⟫ = c1;  hχ0 : χ0 = ψ0 - c0 • v✝;  hχ1 : χ1 = ψ1 - c1 • v✝ - c0 • v1
  --> z : ∀ (m : ℝ), ⟪v✝, χ1 + m • χ0⟫ = 0
  --> e : ∀ (m : ℝ), K (χ1 + m • χ0) = K ψ1 + W ψ0 + m • K ψ0 - W χ0 - (c0 * E1) • v✝;  u v w : ℝ
  --> ⊢ (u * E0 + v * E1 + w * E2) * c0 ^ 2 ≤ |u| * O0 + |v| * O1 + |w| * O + max (-w) 0 * R1 ^ 2 / γ + a0 * (2 * (|w| * R2 + (|v + (max (-w) 0 - w) * m| + max (-w) 0 * (k + c / γ)) * R1) - (u + max (-w) 0 * m ^ 2 - 2 * (w * p + (v + (max (-w) 0 - w) * m) * m) - (1e-4 * |u| + |v + 2 * max (-w) 0 * m| * (k + c / γ) + max (-w) 0 * (k + c / γ) ^ 2 + |w| * c2 / γ)) * a0) / γ
  have n0 := le_max_right (-w) 0
  --> n0 : 0 ≤ max (-w) 0
  have nw := le_max_left (-w) 0
  --> nw : -w ≤ max (-w) 0
  generalize max (-w) 0 = n at n0 nw ⊢
  --> n : ℝ;  n0 : 0 ≤ n;  nw : -w ≤ n
  --> ⊢ (u * E0 + v * E1 + w * E2) * c0 ^ 2 ≤ |u| * O0 + |v| * O1 + |w| * O + n * R1 ^ 2 / γ + a0 * (2 * (|w| * R2 + (|v + (n - w) * m| + n * (k + c / γ)) * R1) - (u + n * m ^ 2 - 2 * (w * p + (v + (n - w) * m) * m) - (1e-4 * |u| + |v + 2 * n * m| * (k + c / γ) + n * (k + c / γ) ^ 2 + |w| * c2 / γ)) * a0) / γ
  linear_combination c0 ^ 2 * weigh_le u o0 + |u| * O0 * c01 + a0 ^ 2 / γ * weigh_le u c02 + v * id1 + w * id2 + weigh_le v o1 + weigh_le w h3 +
    weigh_le w (abs_le.2 h2) + n * h1 + ⟪χ1, K χ1⟫ * nw + weigh_le (v + 2 * n * m) ω +
    2 * (weigh_le w ((abs_neg _).trans_le (pol r2)) + weigh_le (v + (n - w) * m) ((abs_neg _).trans_le (pol r1))) +
    2 * w * (inner_add_right (𝕜 := ℝ) χ0 (K ψ2 + W ψ1 + U ψ0) (m • (K ψ1 + W ψ0)) + real_inner_smul_right χ0 (K ψ1 + W ψ0) m)
end Neel.Pert
end
section -- Pert.Tail
namespace Neel.Pert
open Real Finset
variable {β β1 γ1 a b k c c2 : ℝ}
theorem duh_nonneg : 0 ≤ duh β a b :=
  intervalIntegral.integral_nonneg zero_le_one fun _ _ => (exp_pos _).le
theorem duh_self : duh β a a = exp (-β * a) := by
  simp only [duh, ← add_mul, add_sub_cancel]
  --> ⊢ ∫ (s : ℝ) in 0..1, rexp (1 * (-β * a)) = rexp (-β * a)
  simp
theorem duh_mul (β a b : ℝ) : duh β a b * (β * (b - a)) = exp (-β * a) - exp (-β * b) := by
  rw [duh, ← intervalIntegral.integral_mul_const, intervalIntegral.integral_eq_sub_of_hasDerivAt
    (f := fun s => exp (s * (-β * a) + (1 - s) * (-β * b)))]
  --> ⊢ rexp (1 * (-β * a) + (1 - 1) * (-β * b)) - rexp (0 * (-β * a) + (1 - 0) * (-β * b)) = rexp (-β * a) - rexp (-β * b)
  · simp
  --> ⊢ ∀ x ∈ Set.uIcc 0 1, HasDerivAt (fun s => rexp (s * (-β * a) + (1 - s) * (-β * b))) (rexp (x * (-β * a) + (1 - x) * (-β * b)) * (β * (b - a))) x
  · intro s _
    --> s : ℝ;  a✝ : s ∈ Set.uIcc 0 1
    --> ⊢ HasDerivAt … (rexp (s * (-β * a) + (1 - s) * (-β * b)) * (β * (b - a))) s
    refine (((hasDerivAt_mul_const _).fun_add
      (((hasDerivAt_id' s).const_sub 1).mul_const _)).exp).congr_deriv ?_
    --> ⊢ … * (-β * a + -1 * (-β * b)) = … * (β * (b - a))
    ring
  --> ⊢ IntervalIntegrable (fun x => rexp (x * (-β * a) + (1 - x) * (-β * b)) * (β * (b - a))) MeasureTheory.volume 0 1
  · exact Continuous.intervalIntegrable (by fun_prop) _ _
theorem duh_comm (β a b : ℝ) : duh β a b = duh β b a := by
  have := intervalIntegral.integral_comp_sub_left (a := 0) (b := 1)
    (fun s => exp (s * (-β * b) + (1 - s) * (-β * a))) 1
  --> this : ∫ (x : ℝ) in 0..1, rexp ((1 - x) * (-β * b) + (1 - (1 - x)) * (-β * a)) = ∫ (x : ℝ) in 1 - 1..1 - 0, rexp (x * (-β * b) + (1 - x) * (-β * a))
  simp only [sub_sub_cancel, sub_self, sub_zero] at this
  --> this : ∫ (x : ℝ) in 0..1, rexp ((1 - x) * (-β * b) + x * (-β * a)) = ∫ (x : ℝ) in 0..1, …
  simp only [duh, ← this, add_comm (_ * (-β * a))]
theorem duh_le : duh β a b ≤ (exp (-β * a) + exp (-β * b)) / 2 := by
  refine (intervalIntegral.integral_mono_on (g := fun s => s * exp (-β * a) + (1 - s) * exp (-β * b)) zero_le_one ?_ ?_
    fun s hs => convexOn_exp.2 trivial trivial hs.1 (sub_nonneg.2 hs.2) (add_sub_cancel ..)).trans_eq
      ((intervalIntegral.integral_add ?_ ?_).trans (by norm_num [intervalIntegral.integral_comp_sub_left fun x => x]; /-> ⊢ 1 / 2 * rexp (-(β * a)) + 1 / 2 * rexp (-(β * b)) = (rexp (-(β * a)) + rexp (-(β * b))) / 2 -/ ring))
  --> ⊢ IntervalIntegrable (fun s => rexp (s • (-β * a) + (1 - s) • (-β * b))) MeasureTheory.volume 0 1
  all_goals exact Continuous.intervalIntegrable (by fun_prop) _ _
theorem duh_split (hβ : 0 < β) (hk : 0 ≤ k) (hc : 0 < c) (ha : 10 ≤ β * a) (hb : 10 ≤ β * b) :
    duh β a b ≤ 0.6 * (exp (-β * a) * (k * a + c)) / (k * b + c) +
      0.6 * (exp (-β * b) * (k * b + c)) / (k * a + c) := by
  wlog h : a ≤ b
  --> this : ∀ {β a b k c : ℝ}, 0 < β → 0 ≤ k → 0 < c → 10 ≤ β * a → 10 ≤ β * b → a ≤ b → duh β a b ≤ 0.6 * (rexp (-β * a) * (k * a + c)) / (k * b + c) + 0.6 * (rexp (-β * b) * (k * b + c)) / (k * a + c)
  --> h : ¬a ≤ b
  · rw [duh_comm, add_comm]
    --> ⊢ duh β b a ≤ … + 0.6 * (rexp (-β * a) * (k * a + c)) / (k * b + c)
    exact this hβ hk hc hb ha (le_of_not_ge h)
  --> h : a ≤ b
  have a0 : 0 < a := pos_of_mul_pos_right (lt_of_lt_of_le (by norm_num) ha) hβ.le
  have b0 := a0.trans_le h
  --> b0 : 0 < b
  obtain h1 | h1 := le_total (k * b + c) (1.2 * (k * a + c))
  --> h1 : k * b + c ≤ 1.2 * (k * a + c)
  · refine duh_le.trans ((add_div ..).trans_le (add_le_add ?_ ?_)) <;> rw [le_div_iff₀ (by positivity)]
    --> ⊢ rexp (-β * a) / 2 * (k * b + c) ≤ 0.6 * (rexp (-β * a) * (k * a + c))
    · grw [h1]; /-> ⊢ rexp (-β * a) / 2 * (1.2 * (k * a + c)) ≤ 0.6 * (rexp (-β * a) * (k * a + c)) -/ linarith only
    --> ⊢ rexp (-β * b) / 2 * (k * a + c) ≤ 0.6 * (rexp (-β * b) * (k * b + c))
    · linarith only [show 0 ≤ exp (-β * b) * (k * a + c) by positivity, mul_nonneg (exp_nonneg (-β * b)) (mul_nonneg hk (sub_nonneg.2 h))]
  --> h1 : 1.2 * (k * a + c) ≤ k * b + c
  refine le_add_of_le_of_nonneg ((le_div_iff₀ (by positivity)).2 ?_) (by positivity)
  --> ⊢ duh β a b * (k * b + c) ≤ 0.6 * (rexp (-β * a) * (k * a + c))
  replace h1 := mul_le_mul_of_nonneg_left h1 (@duh_nonneg β a b)
  --> h1 : duh β a b * (1.2 * (k * a + c)) ≤ duh β a b * (k * b + c)
  have h2 : duh β a b * (b - a) ≤ exp (-β * a) * a / 10 := le_of_mul_le_mul_left
    (by linarith [duh_mul β a b, exp_pos (-β * b), mul_le_mul_of_nonneg_left ha (exp_pos (-β * a)).le]) hβ
  linarith [mul_le_mul_of_nonneg_left h2 hk, mul_pos (exp_pos (-β * a)) hc]
variable {ι : Type*} {s : Finset ι} {ε u : ι → ℝ} {w : ι → ι → ℝ}
namespace Tail
variable (T : Tail s ε β β1 γ1 k c)
include T
theorem gap {i} (hi : i ∈ s) : γ1 ≤ ε i := by
  have := exp_le_exp.1 ((single_le_sum (fun i _ => (exp_pos (-β1 * ε i)).le) hi).trans T.sum)
  --> this : -β1 * ε i ≤ -β1 * γ1
  exact le_of_mul_le_mul_left (by linarith) T.hβ1
theorem two : 2 ≤ β * γ1 := by linarith only [T.big]
theorem hβ : 0 < β := pos_of_mul_pos_left (two_pos.trans_le T.two) T.hγ1.le
theorem two_le {i} (hi : i ∈ s) : 10 ≤ β * ε i :=
  T.big.2.1.trans (mul_le_mul_of_nonneg_left (T.gap hi) T.hβ.le)
theorem pos {i} (hi : i ∈ s) : 0 < k * ε i + c :=
  add_pos_of_nonneg_of_pos (mul_nonneg T.hk (T.hγ1.le.trans (T.gap hi))) T.hc
theorem moment (m : ℕ) (hm : m ≤ 2) :
    ∑ i ∈ s, exp (-β * ε i) * (k * ε i + c) ^ m ≤ (k * γ1 + c) ^ m * exp (-β * γ1) := by
  have ⟨hβ1, hγ1, hk, hc, ⟨hd, _, big⟩, hs⟩ := T
  --> hβ1 : 0 < β1;  hγ1 : 0 < γ1;  hk : 0 ≤ k;  hc : 0 < c;  hd : β1 ≤ β;  left✝ : 10 ≤ β * γ1
  --> big : 2 * k ≤ (β - β1) * (k * γ1 + c);  hs : ∑ i ∈ s, rexp (-β1 * ε i) ≤ rexp (-β1 * γ1)
  rw [← sub_nonneg] at hd
  --> hd : 0 ≤ β - β1
  calc _ ≤ ∑ i ∈ s, (k * γ1 + c) ^ m * exp (-(β - β1) * γ1) * exp (-β1 * ε i) := by
        refine sum_le_sum fun i hi => ?_
        --> i : ι;  hi : i ∈ s
        --> ⊢ rexp (-β * ε i) * (k * ε i + c) ^ m ≤ (k * γ1 + c) ^ m * rexp (-(β - β1) * γ1) * rexp (-β1 * ε i)
        have h0 := sub_nonneg.2 (T.gap hi)
        --> h0 : 0 ≤ ε i - γ1
        have h1 : k * ε i + c ≤ (k * γ1 + c) * exp ((β - β1) * (ε i - γ1) / 2) := by
          grw [← add_one_le_exp]
          --> ⊢ k * ε i + c ≤ (k * γ1 + c) * ((β - β1) * (ε i - γ1) / 2 + 1)
          linarith [mul_le_mul_of_nonneg_left big h0]
        have h2 := pow_le_pow_right₀ (one_le_exp (by positivity : 0 ≤ (β - β1) * (ε i - γ1) / 2)) hm
        --> h2 : rexp ((β - β1) * (ε i - γ1) / 2) ^ m ≤ rexp ((β - β1) * (ε i - γ1) / 2) ^ 2
        grw [pow_le_pow_left₀ (T.pos hi).le h1 m, mul_pow, h2]
        --> ⊢ rexp (-β * ε i) * ((k * γ1 + c) ^ m * rexp ((β - β1) * (ε i - γ1) / 2) ^ 2) ≤ …
        rw [mul_left_comm, mul_assoc, sq, ← exp_add, ← exp_add, ← exp_add]
        --> ⊢ (k * γ1 + c) ^ m * rexp (-β * ε i + ((β - β1) * (ε i - γ1) / 2 + (β - β1) * (ε i - γ1) / 2)) ≤ (k * γ1 + c) ^ m * rexp (-(β - β1) * γ1 + -β1 * ε i)
        exact le_of_eq (by congr 2; /-> ⊢ -β * ε i + ((β - β1) * (ε i - γ1) / 2 + (β - β1) * (ε i - γ1) / 2) = -(β - β1) * γ1 + -β1 * ε i -/ ring)
    _ ≤ _ := by
      grw [← mul_sum, hs, mul_assoc, ← exp_add]
      --> ⊢ (k * γ1 + c) ^ m * rexp (-(β - β1) * γ1 + -β1 * γ1) ≤ (k * γ1 + c) ^ m * rexp (-β * γ1)
      exact le_of_eq (by congr 2; /-> ⊢ -(β - β1) * γ1 + -β1 * γ1 = -β * γ1 -/ ring)
theorem first (hw : ∀ i, |u i| ≤ k * ε i + c) :
    |∑ i ∈ s, exp (-β * ε i) * u i| ≤ (k * γ1 + c) * exp (-β * γ1) := by
  have h := T.moment 1 one_le_two
  --> h : ∑ i ∈ s, rexp (-β * ε i) * (k * ε i + c) ^ 1 ≤ (k * γ1 + c) ^ 1 * rexp (-β * γ1)
  simp only [pow_one] at h
  --> h : ∑ x ∈ s, rexp (-β * ε x) * (k * ε x + c) ≤ (k * γ1 + c) * rexp (-β * γ1)
  refine (abs_sum_le_sum_abs _ _).trans ((sum_le_sum fun i _ => ?_).trans h)
  --> i : ι;  x✝ : i ∈ s  ⊢ |rexp (-β * ε i) * u i| ≤ rexp (-β * ε i) * (k * ε i + c)
  grw [abs_mul, abs_exp, hw]
theorem zeroth : ∑ i ∈ s, exp (-β * ε i) ≤ exp (-β * γ1) := by
  simpa only [pow_zero, mul_one, one_mul] using T.moment 0 zero_le_two
theorem double (sym : ∀ i j, w i j = w j i)
    (hw : ∀ i, ∑ j ∈ s, w i j ^ 2 / (k * ε j + c) ≤ k * ε i + c) :
    ∑ i ∈ s, ∑ j ∈ s, w i j ^ 2 * duh β (ε i) (ε j) ≤ 1.2 * ((k * γ1 + c) ^ 2 * exp (-β * γ1)) := by
  let f i j := exp (-β * ε i) * (k * ε i + c) * (w i j ^ 2 / (k * ε j + c))
  have h : ∑ i ∈ s, ∑ j ∈ s, f i j ≤ (k * γ1 + c) ^ 2 * exp (-β * γ1) := by
    refine (sum_le_sum fun i hi => ?_).trans (T.moment 2 le_rfl)
    --> i : ι;  hi : i ∈ s  ⊢ ∑ j ∈ s, f i j ≤ rexp (-β * ε i) * (k * ε i + c) ^ 2
    have := T.pos hi
    --> this : 0 < k * ε i + c
    grw [← mul_sum, hw, sq, mul_assoc]
  calc _ ≤ ∑ i ∈ s, ∑ j ∈ s, 0.6 * (f i j + f j i) := by
        refine sum_le_sum fun i hi => sum_le_sum fun j hj => ?_
        --> i : ι;  hi : i ∈ s;  j : ι;  hj : j ∈ s  ⊢ w i j ^ 2 * duh β (ε i) (ε j) ≤ 0.6 * (f i j + f j i)
        grw [duh_split T.hβ T.hk T.hc (T.two_le hi) (T.two_le hj)]
        --> ⊢ w i j ^ 2 * (0.6 * (rexp (-β * ε i) * (k * ε i + c)) / (k * ε j + c) + 0.6 * (rexp (-β * ε j) * (k * ε j + c)) / (k * ε i + c)) ≤ 0.6 * (f i j + f j i)
        simp only [f, sym j i]
        --> ⊢ … ≤ 0.6 * (rexp (-β * ε i) * (k * ε i + c) * (w i j ^ 2 / (k * ε j + c)) + rexp (-β * ε j) * (k * ε j + c) * (w i j ^ 2 / (k * ε i + c)))
        exact le_of_eq (by ring)
    _ ≤ _ := by
      simp only [← mul_sum, sum_add_distrib]
      --> ⊢ 0.6 * (∑ x ∈ s, ∑ x_1 ∈ s, f x x_1 + ∑ x ∈ s, ∑ x_1 ∈ s, f x_1 x) ≤ 1.2 * ((k * γ1 + c) ^ 2 * rexp (-β * γ1))
      rw [sum_comm (f := fun i j => f j i)]
      --> ⊢ 0.6 * (∑ x ∈ s, ∑ x_1 ∈ s, f x x_1 + ∑ y ∈ s, ∑ x ∈ s, f y x) ≤ 1.2 * ((k * γ1 + c) ^ 2 * rexp (-β * γ1))
      linarith
theorem second [DecidableEq ι] {o} (ho : o ∉ s) (εo : ε o = 0) (sym : ∀ i j, w i j = w j i)
    (hw : ∀ i, ∑ j ∈ insert o s, w i j ^ 2 / (k * ε j + c) ≤ k * ε i + c) (hu : ∀ i, |u i| ≤ c2) (z : ℝ) :
    max (z * (∑ i ∈ insert o s, exp (-β * ε i) * u i -
        β / 2 * ∑ i ∈ insert o s, ∑ j ∈ insert o s, w i j ^ 2 * duh β (ε i) (ε j) -
        (u o - ∑ j ∈ insert o s, w o j ^ 2 / ε j - β / 2 * w o o ^ 2))) 0 ≤
      (|z| * c2 + (max z 0 * (c / γ1) + max (-z) 0 * (0.6 * β * (k * γ1 + c))) * (k * γ1 + c)) * exp (-β * γ1) := by
  have hβ := T.hβ
  --> hβ : 0 < β
  have ⟨_, _, _, hc, _, _⟩ := T
  --> hβ1✝ : 0 < β1;  hγ1✝ : 0 < γ1;  hk✝ : 0 ≤ k;  hc : 0 < c
  --> big✝ : β1 ≤ β ∧ 10 ≤ β * γ1 ∧ 2 * k ≤ (β - β1) * (k * γ1 + c)
  --> sum✝ : ∑ i ∈ s, rexp (-β1 * ε i) ≤ rexp (-β1 * γ1)
  have ε0 {i} (hi : i ∈ s) := T.hγ1.trans_le (T.gap hi)
  --> ε0 : ∀ {i : ι}, i ∈ s → 0 < ε i
  simp only [sum_insert ho, εo, mul_zero, zero_add] at hw
  --> hw : ∀ (i : ι), w i o ^ 2 / c + ∑ j ∈ s, w i j ^ 2 / (k * ε j + c) ≤ k * ε i + c
  have h1 := T.double sym fun i => (le_add_of_nonneg_left (by positivity)).trans (hw i)
  --> h1 : ∑ i ∈ s, ∑ j ∈ s, w i j ^ 2 * duh β (ε i) (ε j) ≤ 1.2 * ((k * γ1 + c) ^ 2 * rexp (-β * γ1))
  have h2 : 0 ≤ ∑ i ∈ s, ∑ j ∈ s, w i j ^ 2 * duh β (ε i) (ε j) :=
    sum_nonneg fun i _ => sum_nonneg fun j _ => mul_nonneg (sq_nonneg _) duh_nonneg
  have h3 : |∑ i ∈ s, exp (-β * ε i) * u i| ≤ exp (-β * γ1) * c2 := by
    have := (abs_nonneg _).trans (hu o)
    --> this : 0 ≤ c2
    grw [← T.zeroth, sum_mul, abs_sum_le_sum_abs]
    --> ⊢ ∑ i ∈ s, |rexp (-β * ε i) * u i| ≤ ∑ i ∈ s, rexp (-β * ε i) * c2
    exact sum_le_sum fun i _ => by grw [abs_mul, abs_exp, hu]
  have h4 : β * ∑ j ∈ s, w o j ^ 2 * duh β 0 (ε j) =
      ∑ j ∈ s, w o j ^ 2 / ε j - ∑ j ∈ s, exp (-β * ε j) * (w o j ^ 2 / ε j) := by
    rw [mul_sum, ← sum_sub_distrib]
    --> ⊢ ∑ i ∈ s, β * (w o i ^ 2 * duh β 0 (ε i)) = ∑ x ∈ s, (w o x ^ 2 / ε x - rexp (-β * ε x) * (w o x ^ 2 / ε x))
    refine sum_congr rfl fun j hj => ?_
    --> j : ι;  hj : j ∈ s
    --> ⊢ β * (w o j ^ 2 * duh β 0 (ε j)) = w o j ^ 2 / ε j - rexp (-β * ε j) * (w o j ^ 2 / ε j)
    have h := duh_mul β 0 (ε j)
    --> h : duh β 0 (ε j) * (β * (ε j - 0)) = rexp (-β * 0) - rexp (-β * ε j)
    rw [mul_zero, exp_zero] at h
    --> h : duh β 0 (ε j) * (β * (ε j - 0)) = 1 - rexp (-β * ε j)
    rw [← mul_div_assoc, ← sub_div, eq_div_iff (ε0 hj).ne']
    --> ⊢ β * (w o j ^ 2 * duh β 0 (ε j)) * ε j = w o j ^ 2 - rexp (-β * ε j) * w o j ^ 2
    linear_combination w o j ^ 2 * h
  have h5 : 0 ≤ ∑ j ∈ s, exp (-β * ε j) * (w o j ^ 2 / ε j) :=
    sum_nonneg fun j hj => by have := ε0 hj; /-> j : ι;  hj : j ∈ s;  this : 0 < ε j  ⊢ 0 ≤ rexp (-β * ε j) * (w o j ^ 2 / ε j) -/ positivity
  have h6 : ∑ j ∈ s, exp (-β * ε j) * (w o j ^ 2 / ε j) ≤
      c / γ1 * ((k * γ1 + c) ^ 1 * exp (-β * γ1)) := by
    grw [← T.moment 1 one_le_two, mul_sum]
    --> ⊢ ∑ j ∈ s, rexp (-β * ε j) * (w o j ^ 2 / ε j) ≤ ∑ i ∈ s, c / γ1 * (rexp (-β * ε i) * (k * ε i + c) ^ 1)
    refine sum_le_sum fun j hj => ?_
    --> j : ι;  hj : j ∈ s
    --> ⊢ rexp (-β * ε j) * (w o j ^ 2 / ε j) ≤ c / γ1 * (rexp (-β * ε j) * (k * ε j + c) ^ 1)
    rw [mul_left_comm]
    --> ⊢ rexp (-β * ε j) * (w o j ^ 2 / ε j) ≤ rexp (-β * ε j) * (c / γ1 * (k * ε j + c) ^ 1)
    refine mul_le_mul_of_nonneg_left ?_ (exp_pos _).le
    --> ⊢ w o j ^ 2 / ε j ≤ c / γ1 * (k * ε j + c) ^ 1
    have a := (le_add_of_nonneg_right
      (sum_nonneg fun i hi => div_nonneg (sq_nonneg _) (T.pos hi).le)).trans (hw j)
    --> a : w j o ^ 2 / c ≤ k * ε j + c
    rw [div_le_iff₀ hc, sym] at a
    --> a : w o j ^ 2 ≤ (k * ε j + c) * c
    grw [div_le_div_of_nonneg_left (sq_nonneg _) T.hγ1 (T.gap hj), a]
    --> ⊢ (k * ε j + c) * c / γ1 ≤ c / γ1 * (k * ε j + c) ^ 1
    exact le_of_eq (by ring)
  simp only [sum_insert ho, εo, mul_zero, exp_zero, duh_self, sum_add_distrib, div_zero,
    ← sym o, ← duh_comm β 0]
  --> ⊢ max (z * (1 * u o + ∑ i ∈ s, rexp (-β * ε i) * u i - β / 2 * (w o o ^ 2 * 1 + ∑ x ∈ s, w o x ^ 2 * duh β 0 (ε x) + (∑ x ∈ s, w o x ^ 2 * duh β 0 (ε x) + ∑ x ∈ s, ∑ j ∈ s, w x j ^ 2 * duh β (ε x) (ε j))) - (u o - (0 + ∑ j ∈ s, w o j ^ 2 / ε j) - β / 2 * w o o ^ 2))) 0 ≤ …
  have p := le_max_right z 0
  --> p : 0 ≤ max z 0
  have n := le_max_right (-z) 0
  --> n : 0 ≤ max (-z) 0
  have := (abs_nonneg _).trans (hu o)
  --> this : 0 ≤ c2
  refine max_le ?_ (by positivity)
  --> ⊢ z * (1 * u o + ∑ i ∈ s, rexp (-β * ε i) * u i - β / 2 * (w o o ^ 2 * 1 + ∑ x ∈ s, w o x ^ 2 * duh β 0 (ε x) + (∑ x ∈ s, w o x ^ 2 * duh β 0 (ε x) + ∑ x ∈ s, ∑ j ∈ s, w x j ^ 2 * duh β (ε x) (ε j))) - (u o - (0 + ∑ j ∈ s, w o j ^ 2 / ε j) - β / 2 * w o o ^ 2)) ≤ (|z| * c2 + (max z 0 * (c / γ1) + max (-z) 0 * (0.6 * β * (k * γ1 + c))) * (k * γ1 + c)) * rexp (-β * γ1)
  replace h3 := weigh_le z h3
  --> h3 : z * ∑ i ∈ s, rexp (-β * ε i) * u i ≤ |z| * (rexp (-β * γ1) * c2)
  have e := max_zero_sub_max_neg_zero_eq_self z
  --> e : max z 0 - max (-z) 0 = z
  generalize max z 0 = x, max (-z) 0 = y at *
  --> x y : ℝ;  p : 0 ≤ x;  n : 0 ≤ y;  e : x - y = z
  --> ⊢ … ≤ (|z| * c2 + (x * (c / γ1) + y * (0.6 * β * (k * γ1 + c))) * (k * γ1 + c)) * rexp (-β * γ1)
  subst e
  --> h3 : (x - y) * ∑ i ∈ s, rexp (-β * ε i) * u i ≤ |x - y| * (rexp (-β * γ1) * c2)
  --> ⊢ (x - y) * … ≤ (|x - y| * c2 + …) * rexp (-β * γ1)
  linear_combination h3 - (x - y) * h4 + x * (h6 + β / 2 * h2) + y * (h5 + β / 2 * h1)
end Tail
theorem log_jets {t0 Z1 Z2 E0 E1 E2 τ b1 η B1 : ℝ} {b2 : ℝ → ℝ} (hβ : 0 < β) (h0 : 0 ≤ t0) (hτ : t0 ≤ τ)
    (h1 : |Z1 - E1| ≤ b1) (h2 : ∀ w, max (w * (Z2 - (E2 - β / 2 * E1 ^ 2))) 0 ≤ b2 w)
    (hE0 : |E0| ≤ η) (hE1 : |E1| ≤ B1) :
    ∃ F0 F1 F2, (1 + t0 = exp (-β * F0) ∧ Z1 = F1 * (1 + t0) ∧ Z2 = (F2 - β / 2 * F1 ^ 2) * (1 + t0)) ∧
      ∀ u v w D, max (u * E0 + v * E1 + w * E2) 0 ≤ D →
        u * (E0 + F0) + v * F1 + w * F2 ≤ D + (|u| * (η * τ + τ / β) + |v| * b1 + |w| * (β * (B1 + b1) ^ 2 / 2) + b2 w) := by
  have hZ : 0 < 1 + t0 := by positivity
  have dv {x y : ℝ} (h : x ≤ y) (hy : 0 ≤ y) : x / (1 + t0) ≤ y := by
    rw [div_le_iff₀ hZ]; /-> ⊢ x ≤ y * (1 + t0) -/ linarith [mul_nonneg hy h0]
  have b1n := (abs_nonneg _).trans h1
  --> b1n : 0 ≤ b1
  have da {x y : ℝ} (h : |x| ≤ y) : |x / (1 + t0)| ≤ y := by
    rw [abs_div, abs_of_pos hZ]
    --> ⊢ |x| / (1 + t0) ≤ y
    exact dv h ((abs_nonneg _).trans h)
  have B1n := (abs_nonneg _).trans hE1
  --> B1n : 0 ≤ B1
  have f1 : |Z1 / (1 + t0)| ≤ B1 + b1 := da (by linarith [abs_sub_abs_le_abs_sub Z1 E1])
  have sqr {x : ℝ} (h : |x| ≤ B1 + b1) : 0 ≤ β * x ^ 2 ∧ β * x ^ 2 ≤ β * (B1 + b1) ^ 2 :=
    ⟨by positivity, by grw [← sq_abs x, h]⟩
  have ⟨s1, s2⟩ := sqr f1
  --> s1 : 0 ≤ β * (Z1 / (1 + t0)) ^ 2;  s2 : β * (Z1 / (1 + t0)) ^ 2 ≤ β * (B1 + b1) ^ 2
  have ⟨s3, s4⟩ := sqr (hE1.trans (le_add_of_nonneg_right b1n))
  --> s3 : 0 ≤ β * E1 ^ 2;  s4 : β * E1 ^ 2 ≤ β * (B1 + b1) ^ 2
  refine ⟨-(log (1 + t0) / β), Z1 / (1 + t0), Z2 / (1 + t0) + β / 2 * (Z1 / (1 + t0)) ^ 2,
    ⟨?_, (div_mul_cancel₀ _ hZ.ne').symm, ?_⟩, fun u v w D h => ?_⟩
  --> ⊢ 1 + t0 = rexp (-β * -(log (1 + t0) / β))
  · rw [neg_mul_neg, mul_div_cancel₀ _ hβ.ne', exp_log hZ]
  --> ⊢ Z2 = (Z2 / (1 + t0) + β / 2 * (Z1 / (1 + t0)) ^ 2 - β / 2 * (Z1 / (1 + t0)) ^ 2) * (1 + t0)
  · rw [add_sub_cancel_right, div_mul_cancel₀ _ hZ.ne']
  --> u v w D : ℝ;  h : max (u * E0 + v * E1 + w * E2) 0 ≤ D
  --> ⊢ u * (E0 + -(log (1 + t0) / β)) + v * (Z1 / (1 + t0)) + w * (Z2 / (1 + t0) + β / 2 * (Z1 / (1 + t0)) ^ 2) ≤ …
  have e0 : |E0 * t0 / (1 + t0) - log (1 + t0) / β| ≤ η * τ + τ / β := by
    have := (abs_nonneg _).trans hE0
    --> this : 0 ≤ η
    refine (abs_sub ..).trans (add_le_add (da (by grw [abs_mul, hE0, abs_of_nonneg h0, hτ])) ?_)
    --> ⊢ |log (1 + t0) / β| ≤ τ / β
    grw [abs_of_nonneg (div_nonneg (log_nonneg (le_add_of_nonneg_right h0)) hβ.le), log_le_sub_one_of_pos hZ, add_sub_cancel_left, hτ]
  have e2 := abs_sub_le_of_nonneg_of_le s1 s2 (div_nonneg s3 hZ.le) (dv s4 (s3.trans s4))
  --> e2 : |β * (Z1 / (1 + t0)) ^ 2 - β * E1 ^ 2 / (1 + t0)| ≤ β * (B1 + b1) ^ 2
  linear_combination dv (le_of_max_le_left h) (le_of_max_le_right h) + weigh_le u e0 + weigh_le v (da h1) + dv (le_of_max_le_left (h2 w)) (le_of_max_le_right (h2 w)) + weigh_le w e2 / 2 -
    u * E0 * mul_inv_cancel₀ hZ.ne'
end Neel.Pert
end
section -- Pert.Spec
namespace Neel.Pert
open scoped RealInnerProductSpace
open Finset Real
variable {E ι : Type} [NormedAddCommGroup E] [InnerProductSpace ℝ E] [Fintype ι]
  {K W U P : E →ₗ[ℝ] E} {b : OrthonormalBasis ι ℝ E} {e : ι → ℝ} {v ψ0 ψ1 ψ2 : E} {B : Bounds}
  {e0 γ k c η : ℝ}
theorem UnitTrial.shift {K' : E →ₗ[ℝ] E} (T : UnitTrial K W U P B ψ0 ψ1 ψ2) (h : |e0| ≤ η)
    (hK : ∀ x, K' x = K x - e0 • x) : UnitTrial K' W U P
      { B with
        R0 := B.R0 + η, R1 := B.R1 + η * (B.P1 + |B.m|), R2 := B.R2 + η * (B.P2 + |B.m| * B.P1 + |B.p|),
        O0 := B.O0 + η, O1 := B.O1 + η * B.N1, O2 := B.O2 + η * B.N2 } ψ0 ψ1 ψ2 := by
  have η0 := (abs_nonneg _).trans h
  --> η0 : 0 ≤ η
  have vec {x y z : E} {R p : ℝ} (hx : ‖x‖ ≤ R) (hy : ‖y‖ ≤ p) (hz : z = x - e0 • y) :
      ‖z‖ ≤ R + η * p := by grw [hz, norm_sub_le, norm_smul, norm_eq_abs, hx, h, hy]
  have num {x y z R p : ℝ} (hx : |x| ≤ R) (hy : |y| ≤ p) (hz : z = x - e0 * y) :
      |z| ≤ R + η * p := by grw [hz, abs_sub, abs_mul, hx, h, hy]
  have pol {x y z : E} {R p m : ℝ} (hx : ‖x + m • K ψ0‖ ≤ R) (hy : ‖y‖ ≤ p) (hz : z = x - e0 • y) : ‖z + m • K' ψ0‖ ≤ R + η * (p + |m|) :=
    vec (y := y + m • ψ0) hx (norm_add_le_of_le hy (by simp [norm_smul, T.unit])) (by rw [hz, hK]; /-> x y z : E;  R p m : ℝ;  hx : ‖x + m • K ψ0‖ ≤ R;  hy : ‖y‖ ≤ p;  hz : z = x - e0 • y  ⊢ x - e0 • y + m • (K ψ0 - e0 • ψ0) = x + m • K ψ0 - e0 • (y + m • ψ0) -/ module)
  have pp : |⟪ψ0, ψ0⟫| ≤ 1 := by simp [T.unit]
  refine ⟨T.unit, T.even0, T.even1, (vec T.r0 T.unit.le (hK _)).trans_eq (by rw [mul_one]),
    pol T.r1 T.p1 (by rw [hK]; /-> ⊢ K ψ1 - e0 • ψ1 + W ψ0 = K ψ1 + W ψ0 - e0 • ψ1 -/ abel),
    pol (y := ψ2 + B.m • ψ1) T.r2 (by grw [norm_add_le, norm_smul, norm_eq_abs, T.p1, T.p2]) (by rw [hK, hK]; /-> ⊢ K ψ2 - e0 • ψ2 + W ψ1 + U ψ0 + ….m • (K ψ1 - e0 • ψ1 + W ψ0) = K ψ2 + W ψ1 + U ψ0 + B.m • (K ψ1 + W ψ0) - e0 • (ψ2 + B.m • ψ1) -/ module),
    (num T.o0 pp ?_).trans_eq (by rw [mul_one]), num T.o1 T.n1 ?_, num T.o2 T.n2 ?_, T.n1, T.n2, T.p1, T.p2⟩
  --> ⊢ ⟪ψ0, K' ψ0⟫ = ⟪ψ0, K ψ0⟫ - e0 * ⟪ψ0, ψ0⟫
  all_goals simp only [hK, inner_add_right, inner_sub_right, real_inner_smul_right, real_inner_comm ψ0]
  --> ⊢ ⟪ψ0, K ψ1⟫ - e0 * ⟪ψ0, ψ1⟫ + ⟪ψ0, W ψ0⟫ + (⟪ψ1, K ψ0⟫ - e0 * ⟪ψ0, ψ1⟫) = ⟪ψ0, K ψ1⟫ + ⟪ψ0, W ψ0⟫ + ⟪ψ1, K ψ0⟫ - e0 * (2 * ⟪ψ0, ψ1⟫)
  all_goals ring
theorem gap_of_codim (hK : K.IsSymmetric) (vv : ⟪v, v⟫ = 1) (Kv : K v = e0 • v) (Pv : P v = v)
    (he : e0 < γ) {w : E} (h : ∀ x, P x = x → ⟪w, x⟫ = 0 → γ * ‖x‖ ^ 2 ≤ ⟪x, K x⟫) (x : E)
    (Px : P x = x) (vx : ⟪v, x⟫ = 0) : γ * ‖x‖ ^ 2 ≤ ⟪x, K x⟫ := by
  simp only [← real_inner_self_eq_norm_sq] at h ⊢
  --> h : ∀ (x : E), P x = x → ⟪w, x⟫ = 0 → γ * ⟪x, x⟫ ≤ ⟪x, K x⟫  ⊢ γ * ⟪x, x⟫ ≤ ⟪x, K x⟫
  have ne : ⟪w, v⟫ ≠ 0 := fun h0 => he.not_ge (by
    --> h0 : ⟪w, v⟫ = 0  ⊢ γ ≤ e0
    simpa only [Kv, real_inner_smul_right, vv, mul_one] using h v Pv h0)
  have := h (⟪w, v⟫ • x - ⟪w, x⟫ • v) (by simp only [map_sub, map_smul, Px, Pv])
    (by simp only [inner_sub_right, real_inner_smul_right]; /-> ⊢ ⟪w, v⟫ * ⟪w, x⟫ - ⟪w, x⟫ * ⟪w, v⟫ = 0 -/ ring)
  --> this : γ * ⟪⟪w, v⟫ • x - ⟪w, x⟫ • v, ⟪w, v⟫ • x - ⟪w, x⟫ • v⟫ ≤ ⟪⟪w, v⟫ • x - ⟪w, x⟫ • v, K (⟪w, v⟫ • x - ⟪w, x⟫ • v)⟫
  simp only [map_sub, map_smul, inner_sub_left, inner_sub_right, real_inner_smul_left,
    real_inner_smul_right, ← hK v x, Kv, real_inner_comm v x, vx, vv] at this
  --> this : γ * (⟪w, v⟫ * (⟪w, v⟫ * ⟪x, x⟫) - ⟪w, v⟫ * (⟪w, x⟫ * 0) - (⟪w, x⟫ * (⟪w, v⟫ * 0) - ⟪w, x⟫ * (⟪w, x⟫ * 1))) ≤ ⟪w, v⟫ * (⟪w, v⟫ * ⟪x, K x⟫) - ⟪w, v⟫ * (⟪w, x⟫ * (e0 * 0)) - (⟪w, x⟫ * (e0 * (⟪w, v⟫ * 0)) - ⟪w, x⟫ * (e0 * (⟪w, x⟫ * 1)))
  exact le_of_mul_le_mul_left
    (by linarith [mul_le_mul_of_nonneg_left he.le (sq_nonneg ⟪w, x⟫)]) (sq_pos_of_ne_zero ne)
theorem temple {R O : ℝ} (hK : K.IsSymmetric) (vv : ⟪v, v⟫ = 1) (Kv : K v = e0 • v) (Pv : P v = v)
    (hγ : 0 < γ) (gap : ∀ x, P x = x → ⟪v, x⟫ = 0 → γ * ‖x‖ ^ 2 ≤ ⟪x, K x⟫) (pp : ⟪ψ0, ψ0⟫ = 1)
    (Pψ : P ψ0 = ψ0) (r0 : ‖K ψ0‖ ≤ R) (o0 : |⟪ψ0, K ψ0⟫| ≤ O) (small : R / γ ≤ 0.009) :
    -(1.0001 * (O + R ^ 2 / γ)) ≤ e0 := by
  have hR := (norm_nonneg _).trans r0
  --> hR : 0 ≤ R
  have hO := (abs_nonneg _).trans o0
  --> hO : 0 ≤ O
  obtain he | he := le_total 0 e0
  --> he : 0 ≤ e0
  · exact (neg_nonpos.2 (by positivity)).trans he
  --> he : e0 ≤ 0
  obtain ⟨χ, hχ⟩ : ∃ χ, χ = ψ0 - ⟪v, ψ0⟫ • v := ⟨_, rfl⟩
  obtain ⟨e1, e2, e3, e4⟩ : ⟪v, χ⟫ = 0 ∧ ⟪χ, K χ⟫ = ⟪χ, K ψ0⟫ ∧
      ⟪χ, K χ⟫ = ⟪ψ0, K ψ0⟫ - e0 * ⟪v, ψ0⟫ ^ 2 ∧ ⟪χ, χ⟫ = 1 - ⟪v, ψ0⟫ ^ 2 := by
    simp only [hχ, map_sub, map_smul, inner_sub_left, inner_sub_right, real_inner_smul_left,
      real_inner_smul_right, ← hK v ψ0, Kv, real_inner_comm v ψ0, pp, vv]
    --> ⊢ ⟪v, ψ0⟫ - ⟪v, ψ0⟫ * 1 = 0 ∧ ⟪ψ0, K ψ0⟫ - ⟪v, ψ0⟫ * (e0 * ⟪v, ψ0⟫) - (⟪v, ψ0⟫ * (e0 * ⟪v, ψ0⟫) - ⟪v, ψ0⟫ * (e0 * (⟪v, ψ0⟫ * 1))) = ⟪ψ0, K ψ0⟫ - ⟪v, ψ0⟫ * (e0 * ⟪v, ψ0⟫) ∧ ⟪ψ0, K ψ0⟫ - ⟪v, ψ0⟫ * (e0 * ⟪v, ψ0⟫) - (⟪v, ψ0⟫ * (e0 * ⟪v, ψ0⟫) - ⟪v, ψ0⟫ * (e0 * (⟪v, ψ0⟫ * 1))) = ⟪ψ0, K ψ0⟫ - e0 * ⟪v, ψ0⟫ ^ 2 ∧ 1 - ⟪v, ψ0⟫ * ⟪v, ψ0⟫ - (⟪v, ψ0⟫ * ⟪v, ψ0⟫ - ⟪v, ψ0⟫ * (⟪v, ψ0⟫ * 1)) = 1 - ⟪v, ψ0⟫ ^ 2
    refine ⟨?_, ?_, ?_, ?_⟩ <;> ring
  obtain ⟨a, A⟩ := exists_above hγ (gap χ (by simp only [hχ, map_sub, map_smul, Pψ, Pv]) e1)
  --> a : ℝ;  A : Above K γ χ a
  have a0 := A.nonneg
  --> a0 : 0 ≤ a
  have aR := A.le hγ hR (e2.trans_le ((le_abs_self _).trans (A.inner_le r0)))
  --> aR : a ≤ R
  have h1 : ⟪χ, K χ⟫ ≤ R ^ 2 / γ := by grw [A.energy, aR]
  have h2 : ⟪χ, χ⟫ ≤ 0.009 ^ 2 := by grw [real_inner_self_eq_norm_sq, A.norm, aR, small]
  linarith only [h1, e3, (abs_le.1 o0).1,
    mul_le_mul_of_nonpos_left (by linarith only [h2, e4] : 1 ≤ 1.0001 * ⟪v, ψ0⟫ ^ 2) he]
theorem form_eq (hb : ∀ i, K (b i) = e i • b i) (x : E) : ⟪x, K x⟫ = ∑ i, e i * ⟪b i, x⟫ ^ 2 := by
  nth_rw 2 [← b.sum_repr' x]
  --> ⊢ ⟪x, K (∑ i, ⟪b i, x⟫ • b i)⟫ = ∑ i, e i * ⟪b i, x⟫ ^ 2
  simp only [map_sum, map_smul, hb, inner_sum, real_inner_smul_right, real_inner_comm x]
  --> ⊢ ∑ x_1, ⟪x, b x_1⟫ * (e x_1 * ⟪x, b x_1⟫) = ∑ x_1, e x_1 * ⟪x, b x_1⟫ ^ 2
  exact sum_congr rfl fun i _ => by ring
theorem form_ge (hb : ∀ i, K (b i) = e i • b i) {x : E} (h : ∀ i, ⟪b i, x⟫ ≠ 0 → γ ≤ e i) :
    γ * ‖x‖ ^ 2 ≤ ⟪x, K x⟫ := by
  rw [form_eq hb, ← b.sum_sq_inner_right, mul_sum]
  --> ⊢ ∑ i, γ * ⟪b i, x⟫ ^ 2 ≤ ∑ i, e i * ⟪b i, x⟫ ^ 2
  refine sum_le_sum fun i _ => ?_
  --> i : ι;  x✝ : i ∈ univ  ⊢ γ * ⟪b i, x⟫ ^ 2 ≤ e i * ⟪b i, x⟫ ^ 2
  by_cases h0 : ⟪b i, x⟫ = 0
  --> h0 : ⟪b i, x⟫ = 0
  · simp [h0]
  --> h0 : ¬⟪b i, x⟫ = 0
  · exact mul_le_mul_of_nonneg_right (h i h0) (sq_nonneg _)
theorem coeff_eq (hK : K.IsSymmetric) (hb : ∀ i, K (b i) = e i • b i) (i x) :
    ⟪b i, K x⟫ = e i * ⟪b i, x⟫ := by rw [← hK, hb, real_inner_smul_left]
theorem coeff_ext {x y : E} (h : ∀ i, ⟪b i, x⟫ = ⟪b i, y⟫) : x = y := by
  rw [← b.sum_repr' x]; /-> ⊢ ∑ i, ⟪b i, x⟫ • b i = y -/ simp only [h, b.sum_repr']
theorem eq_smul_of_eig (hK : K.IsSymmetric) (hb : ∀ i, K (b i) = e i • b i) {o}
    (ne : ∀ i ≠ o, e i ≠ e o) {x : E} (h : K x = e o • x) : x = ⟪b o, x⟫ • b o := by
  refine (b.sum_repr' x).symm.trans (Fintype.sum_eq_single o fun i hi => ?_)
  --> i : ι;  hi : i ≠ o  ⊢ ⟪b i, x⟫ • b i = 0
  have := coeff_eq hK hb i x
  --> this : ⟪b i, K x⟫ = e i * ⟪b i, x⟫
  rw [h, real_inner_smul_right, mul_eq_mul_right_iff] at this
  --> this : e o = e i ∨ ⟪b i, x⟫ = 0
  rw [this.resolve_left (ne i hi).symm, zero_smul]
theorem exists_coeff (b : OrthonormalBasis ι ℝ E) (f : ι → ℝ) : ∃ x, ∀ i, ⟪b i, x⟫ = f i :=
  ⟨_, b.orthonormal.inner_right_fintype f⟩
theorem row_le (hK : K.IsSymmetric) (hW : W.IsSymmetric) (hb : ∀ i, K (b i) = e i • b i)
    (pos : ∀ i, 0 < k * e i + c) (h : ∀ x, |⟪x, W x⟫| ≤ k * ⟪x, K x⟫ + c * ‖x‖ ^ 2) (i) :
    ∑ j, ⟪b i, W (b j)⟫ ^ 2 / (k * e j + c) ≤ k * e i + c := by
  obtain ⟨y, hy⟩ := exists_coeff b fun j => ⟪b i, W (b j)⟫ / (k * e j + c)
  --> y : E;  hy : ∀ (i_1 : ι), ⟪b i_1, y⟫ = ⟪b i, W (b i_1)⟫ / (k * e i_1 + c)
  have e1 : ⟪b i, W y⟫ = ∑ j, ⟪b i, W (b j)⟫ ^ 2 / (k * e j + c) := by
    rw [← hW, ← b.sum_inner_mul_inner]
    --> ⊢ ∑ i_1, ⟪W (b i), b i_1⟫ * ⟪b i_1, y⟫ = ∑ j, ⟪b i, W (b j)⟫ ^ 2 / (k * e j + c)
    simp only [hy, hW _, sq, mul_div_assoc]
  have e2 : k * ⟪y, K y⟫ + c * ‖y‖ ^ 2 = ⟪b i, W y⟫ := by
    rw [e1, form_eq hb, ← b.sum_sq_inner_right, mul_sum, mul_sum, ← sum_add_distrib]
    --> ⊢ ∑ x, (k * (e x * ⟪b x, y⟫ ^ 2) + c * ⟪b x, y⟫ ^ 2) = ∑ j, ⟪b i, W (b j)⟫ ^ 2 / (k * e j + c)
    refine sum_congr rfl fun j _ => ?_
    --> j : ι;  x✝ : j ∈ univ
    --> ⊢ k * (e j * ⟪b j, y⟫ ^ 2) + c * ⟪b j, y⟫ ^ 2 = ⟪b i, W (b j)⟫ ^ 2 / (k * e j + c)
    have := pos j
    --> this : 0 < k * e j + c
    rw [hy]; /-> ⊢ k * (e j * (⟪b i, W (b j)⟫ / (k * e j + c)) ^ 2) + c * (⟪b i, W (b j)⟫ / (k * e j + c)) ^ 2 = ⟪b i, W (b j)⟫ ^ 2 / (k * e j + c) -/ field_simp
  have cs := rel_cs hK hW h (b i) y
  --> cs : ⟪b i, W y⟫ ^ 2 ≤ (k * ⟪b i, K (b i)⟫ + c * ‖b i‖ ^ 2) * (k * ⟪y, K y⟫ + c * ‖y‖ ^ 2)
  rw [e2, coeff_eq hK hb, b.inner_eq_one, b.norm_eq_one] at cs
  --> cs : ⟪b i, W y⟫ ^ 2 ≤ (k * (e i * 1) + c * 1 ^ 2) * ⟪b i, W y⟫
  rw [← e1]
  --> ⊢ ⟪b i, W y⟫ ≤ k * e i + c
  by_contra! hc
  --> hc : k * e i + c < ⟪b i, W y⟫  ⊢ False
  linarith only [cs, mul_lt_mul_of_pos_right hc ((pos i).trans hc)]
theorem exists_v1 (hK : K.IsSymmetric) (hW : W.IsSymmetric) (hP : P.IsSymmetric)
    (PK : ∀ x, K (P x) = P (K x)) (PW : ∀ x, W (P x) = P (W x))
    (hb : ∀ i, K (b i) = e i • b i) {o} (ne : ∀ i ≠ o, e i ≠ e o) (eo : e o = 0)
    (Pv : P (b o) = b o) : ∃ v1, K v1 = ⟪b o, W (b o)⟫ • b o - W (b o) ∧ ⟪b o, v1⟫ = 0 ∧ P v1 = v1 ∧
      ⟪b o, W v1⟫ = -∑ j, ⟪b o, W (b j)⟫ ^ 2 / e j := by
  obtain ⟨y, hy⟩ := exists_coeff b fun j => -(⟪b o, W (b j)⟫ / e j)
  --> y : E;  hy : ∀ (i : ι), ⟪b i, y⟫ = -(⟪b o, W (b i)⟫ / e i)
  have h0 : ⟪b o, y⟫ = 0 := by rw [hy, eo, div_zero, neg_zero]
  have h1 : K y = ⟪b o, W (b o)⟫ • b o - W (b o) := coeff_ext (b := b) fun i => by
    --> i : ι  ⊢ ⟪b i, K y⟫ = ⟪b i, ⟪b o, W (b o)⟫ • b o - W (b o)⟫
    rw [coeff_eq hK hb, inner_sub_right, real_inner_smul_right]
    --> ⊢ e i * ⟪b i, y⟫ = ⟪b o, W (b o)⟫ * ⟪b i, b o⟫ - ⟪b i, W (b o)⟫
    by_cases h : i = o
    --> h : i = o
    · rw [h, h0, b.inner_eq_one]; /-> ⊢ e o * 0 = ⟪b o, W (b o)⟫ * 1 - ⟪b o, W (b o)⟫ -/ ring
    --> h : ¬i = o
    · rw [hy, b.inner_eq_zero h, mul_neg, mul_div_cancel₀ _ (eo ▸ ne i h), symm_comm hW]; /-> ⊢ -⟪b i, W (b o)⟫ = ⟪b o, W (b o)⟫ * 0 - ⟪b i, W (b o)⟫ -/ ring
  refine ⟨y, h1, h0, sub_eq_zero.1 ((eq_smul_of_eig hK hb ne ?_).trans ?_), ?_⟩
  --> ⊢ K (P y - y) = e o • (P y - y)
  · rw [map_sub, PK, h1, map_sub, map_smul, ← PW, Pv, eo, zero_smul, sub_self]
  --> ⊢ ⟪b o, P y - y⟫ • b o = 0
  · rw [inner_sub_right, ← hP, Pv, sub_self, zero_smul]
  --> ⊢ ⟪b o, W y⟫ = -∑ j, ⟪b o, W (b j)⟫ ^ 2 / e j
  · rw [← hW, ← b.sum_inner_mul_inner]
    --> ⊢ ∑ i, ⟪W (b o), b i⟫ * ⟪b i, y⟫ = -∑ j, ⟪b o, W (b j)⟫ ^ 2 / e j
    simp only [hy, hW _, sq, mul_div_assoc, mul_neg, sum_neg_distrib]
theorem spectral {A : Apriori} {D : Err} {β : ℝ} {w : E} (hK : K.IsSymmetric) (hW : W.IsSymmetric)
    (hU : U.IsSymmetric) (hP : P.IsSymmetric) (PK : ∀ x, K (P x) = P (K x))
    (PW : ∀ x, W (P x) = P (W x)) (hb : ∀ i, K (b i) = e i • b i)
    (T : UnitTrial K W U P B ψ0 ψ1 ψ2)
    (even : ∀ x, P x = x → ⟪w, x⟫ = 0 → A.γ * ‖x‖ ^ 2 ≤ ⟪x, K x⟫)
    (tail : ∀ e0, (∀ x, e0 * ‖x‖ ^ 2 ≤ ⟪x, K x⟫) →
      ∑ i, exp (-A.β1 * e i) ≤ exp (-A.β1 * e0) + exp (-A.β1 * A.γ1))
    (relW : ∀ x, |⟪x, W x⟫| ≤ A.k * ⟪x, K x⟫ + A.c * ‖x‖ ^ 2)
    (relU : ∀ x, |⟪x, U x⟫| ≤ A.c2 * ‖x‖ ^ 2) (ar : Arith B A β D) :
    ∃ e0 F0 F1 F2, (∑ i, exp (-β * (e i - e0)) = exp (-β * F0) ∧
      ∑ i, exp (-β * (e i - e0)) * ⟪b i, W (b i)⟫ = F1 * exp (-β * F0) ∧
      ∑ i, exp (-β * (e i - e0)) * ⟪b i, U (b i)⟫ -
        β / 2 * ∑ i, ∑ j, ⟪b i, W (b j)⟫ ^ 2 * duh β (e i - e0) (e j - e0) =
          (F2 - β / 2 * F1 ^ 2) * exp (-β * F0)) ∧
      ∀ u v w, u * (e0 + F0) + v * F1 + w * F2 ≤ D u v w := by
  classical
  unfold Arith at ar
  extract_lets γ γ1 η R0 R1 R2 c κ O1 l O2 τ g s at ar
  --> γ γ1 η R0 R1 R2 c κ O1 l O2 τ g s : ℝ
  --> ar : (0 < γ ∧ 0 < γ1 ∧ 0 < A.β1 ∧ 0 ≤ A.k ∧ 0 < A.c ∧ 0 ≤ A.c2) ∧ (A.β1 ≤ β ∧ 10 ≤ β * γ1 ∧ 2 * A.k ≤ (β - A.β1) * (A.k * γ1 + A.c)) ∧ R0 / γ ≤ 9e-3 ∧ ∀ (u v w : ℝ), joint R0 R1 R2 B.O0 O1 O2 B.m B.p γ κ A.c2 u v w + (|u| * (η * τ + τ / β) + |v| * (g * τ) + |w| * s + (|w| * A.c2 + (max w 0 * (c / γ1) + max (-w) 0 * (0.6 * β * g)) * g) * τ) ≤ D u v w
  obtain ⟨⟨hγ, hγ1, hβ1, hk, hc, hc2⟩, big, small, sup⟩ := ar
  --> hγ : 0 < γ;  hγ1 : 0 < γ1;  hβ1 : 0 < A.β1;  hk : 0 ≤ A.k;  hc : 0 < A.c;  hc2 : 0 ≤ A.c2
  --> big : A.β1 ≤ β ∧ 10 ≤ β * γ1 ∧ 2 * A.k ≤ (β - A.β1) * (A.k * γ1 + A.c);  small : R0 / γ ≤ 9e-3
  --> sup : ∀ (u v w : ℝ), joint R0 R1 R2 B.O0 O1 O2 B.m B.p γ κ A.c2 u v w + (|u| * (η * τ + τ / β) + |v| * (g * τ) + |w| * s + (|w| * A.c2 + (max w 0 * (c / γ1) + max (-w) 0 * (0.6 * β * g)) * g) * τ) ≤ D u v w
  have hO := (abs_nonneg _).trans T.o0
  --> hO : 0 ≤ B.O0
  have Oη : B.O0 ≤ η :=
    le_trans (le_add_of_nonneg_right (by positivity)) (le_mul_of_one_le_left (by positivity) (by norm_num))
  have η0 := hO.trans Oη
  --> η0 : 0 ≤ η
  have c0 : 0 < c := add_pos_of_pos_of_nonneg hc (mul_nonneg hk η0)
  have le_O {a} (h : ∀ i, ⟪b i, ψ0⟫ ≠ 0 → a ≤ e i) : a ≤ B.O0 := by
    simpa only [T.unit, one_pow, mul_one] using (form_ge hb h).trans (le_of_abs_le T.o0)
  have : Nonempty ι := by_contra fun h => (sub_pos.1 hγ).not_ge (le_O fun i => (h ⟨i⟩).elim)
  obtain ⟨o, ho⟩ := Finite.exists_min e
  --> o : ι;  ho : ∀ (x : ι), e o ≤ e x
  have eO := le_O fun i _ => ho i
  --> eO : e o ≤ B.O0
  replace tail := tail (e o) fun x => form_ge hb fun i _ => ho i
  --> tail : ∑ i, rexp (-A.β1 * e i) ≤ rexp (-A.β1 * e o) + rexp (-A.β1 * A.γ1)
  rw [← add_sum_erase _ _ (mem_univ o), add_le_add_iff_left] at tail
  --> tail : ∑ x ∈ univ.erase o, rexp (-A.β1 * e x) ≤ rexp (-A.β1 * A.γ1)
  have gap1 (i) (hi : i ≠ o) : A.γ1 ≤ e i := (mul_le_mul_left_of_neg (neg_neg_of_pos hβ1)).1 <|
    exp_le_exp.1 ((single_le_sum (fun i _ => (exp_pos (-A.β1 * e i)).le) (by simpa)).trans tail)
  have ne (i) (hi : i ≠ o) : e i ≠ e o := (eO.trans_lt ((sub_pos.1 hγ1).trans_le (gap1 i hi))).ne'
  have Pv : P (b o) = b o := by
    have h1 := eq_smul_of_eig hK hb ne (x := P (b o)) (by rw [PK, hb, map_smul])
    --> h1 : P (b o) = ⟪b o, P (b o)⟫ • b o
    have h2 : ⟪b o, ψ0⟫ ≠ 0 := fun h =>
      (sub_pos.1 hγ1).not_ge (le_O fun i hi => gap1 i fun h' => hi (h' ▸ h))
    have h3 := hP (b o) ψ0
    --> h3 : ⟪P (b o), ψ0⟫ = ⟪b o, P ψ0⟫
    rw [h1, T.even0, real_inner_smul_left, mul_eq_right₀ h2] at h3
    --> h3 : ⟪b o, P (b o)⟫ = 1
    rw [h1, h3, one_smul]
  have gap := gap_of_codim hK (b.inner_eq_one o) (hb o) Pv (eO.trans_lt (sub_pos.1 hγ)) even
  --> gap : ∀ (x : E), P x = x → ⟪b o, x⟫ = 0 → A.γ * ‖x‖ ^ 2 ≤ ⟪x, K x⟫
  have ηe : -η ≤ e o := temple hK (b.inner_eq_one o) (hb o) Pv hγ
    (fun x h1 h2 => le_trans (mul_le_mul_of_nonneg_right (sub_le_self _ hO) (sq_nonneg _)) (gap x h1 h2))
    (by rw [real_inner_self_eq_norm_sq, T.unit, one_pow]) T.even0 T.r0 T.o0
    ((div_le_div_of_nonneg_right (le_add_of_nonneg_right η0) hγ.le).trans small)
  obtain ⟨K', hK', eK⟩ : ∃ K' : E →ₗ[ℝ] E, K'.IsSymmetric ∧ ∀ x, K' x = K x - e o • x :=
    ⟨K - e o • LinearMap.id, hK.sub (LinearMap.IsSymmetric.id.smul rfl), fun _ => rfl⟩
  have T' := T.shift (abs_le.2 ⟨ηe, eO.trans Oη⟩) eK
  --> T' : UnitTrial K' W U P { R0 := B.R0 + η, R1 := B.R1 + η * (B.P1 + |B.m|), R2 := B.R2 + η * (B.P2 + |B.m| * B.P1 + |B.p|), O0 := B.O0 + η, O1 := B.O1 + η * B.N1, O2 := B.O2 + η * B.N2, N1 := B.N1, N2 := B.N2, P1 := B.P1, P2 := B.P2, m := B.m, p := B.p } ψ0 ψ1 ψ2
  have hb' (i) : K' (b i) = (e i - e o) • b i := by rw [eK, hb, sub_smul]
  have fK (x) : ⟪x, K' x⟫ = ⟪x, K x⟫ - e o * ‖x‖ ^ 2 := by
    rw [eK, inner_sub_right, real_inner_smul_right, real_inner_self_eq_norm_sq]
  have relW' (x) : |⟪x, W x⟫| ≤ A.k * ⟪x, K' x⟫ + c * ‖x‖ ^ 2 := by
    simp only [fK, c]
    --> ⊢ |⟪x, W x⟫| ≤ A.k * (⟪x, K x⟫ - e o * ‖x‖ ^ 2) + (A.c + A.k * η) * ‖x‖ ^ 2
    linarith only [relW x, mul_le_mul_of_nonneg_left (eO.trans Oη) (mul_nonneg hk (sq_nonneg ‖x‖))]
  obtain ⟨v1, hv1, vv1, Pv1, Wv1⟩ := exists_v1 hK' hW hP
    (fun x => by rw [eK, eK, PK, map_sub, map_smul]) PW hb'
    (fun i hi h => ne i hi (sub_left_injective h)) (sub_self _) Pv
  --> v1 : E;  hv1 : K' v1 = ⟪b o, W (b o)⟫ • b o - W (b o);  vv1 : ⟪b o, v1⟫ = 0;  Pv1 : P v1 = v1
  --> Wv1 : ⟪b o, W v1⟫ = -∑ j, ⟪b o, W (b j)⟫ ^ 2 / (e j - e o)
  obtain ⟨hE1, hE2⟩ := core (N := LinearMap.eqLocus P .id) hK' hW hU hγ hk c0.le hc2
    (b.norm_eq_one o) (by rw [hb', sub_self, zero_smul]) hv1 vv1 rfl Pv Pv1 T.even0 T.even1
    (fun x h1 h2 => by
      --> x : E;  h1 : x ∈ P.eqLocus LinearMap.id;  h2 : ⟪b o, x⟫ = 0  ⊢ γ * ‖x‖ ^ 2 ≤ ⟪x, K' x⟫
      simp only [fK, γ]
      --> ⊢ (A.γ - B.O0) * ‖x‖ ^ 2 ≤ ⟪x, K x⟫ - e o * ‖x‖ ^ 2
      linarith only [gap x h1 h2, mul_le_mul_of_nonneg_right eO (sq_nonneg ‖x‖)])
    relW' relU T.unit T.p1 T.n1 T'.r0 T'.r1 T'.r2 (E0 := e o) (O0 := B.O0) (by simpa [fK, T.unit] using T.o0) T'.o1 T'.o2 small rfl rfl
  rw [Wv1, ← sub_eq_add_neg] at hE2
  have tl : Tail (univ.erase o) (fun i => e i - e o) β A.β1 γ1 A.k c := by
    refine ⟨hβ1, hγ1, hk, c0, ⟨big.1, big.2.1, big.2.2.trans (mul_le_mul_of_nonneg_left
      (add_le_add_right (le_add_of_nonneg_right (by positivity)) _) (sub_nonneg.2 big.1))⟩, ?_⟩
    --> ⊢ ∑ i ∈ univ.erase o, rexp (-A.β1 * (e i - e o)) ≤ rexp (-A.β1 * γ1)
    simp only [γ1, mul_sub, exp_sub, ← sum_div]
    --> ⊢ (∑ i ∈ univ.erase o, rexp (-A.β1 * e i)) / rexp (-A.β1 * e o) ≤ rexp (-A.β1 * A.γ1) / rexp (-A.β1 * B.O0)
    exact div_le_div₀ (exp_pos _).le tail (exp_pos _)
      (exp_le_exp.2 (mul_le_mul_of_nonpos_left eO (neg_nonpos.2 hβ1.le)))
  have Kb (i) : ⟪b i, K' (b i)⟫ = e i - e o := by rw [coeff_eq hK' hb', b.inner_eq_one, mul_one]
  have t1 := tl.first (u := fun i => ⟪b i, W (b i)⟫) fun i => by
    --> i : ι  ⊢ |⟪b i, W (b i)⟫| ≤ A.k * (e i - e o) + c
    simpa only [Kb, b.norm_eq_one, one_pow, mul_one] using relW' (b i)
  --> t1 : |∑ i ∈ univ.erase o, rexp (-β * (e i - e o)) * ⟪b i, W (b i)⟫| ≤ (A.k * γ1 + c) * rexp (-β * γ1)
  have t2 := tl.second (c2 := A.c2) (u := fun i => ⟪b i, U (b i)⟫) (notMem_erase o _) (sub_self _)
    fun i j => symm_comm hW (b i) (b j)
  rw [insert_erase (mem_univ o)] at t2
  rw [sum_erase_eq_sub (mem_univ o), sub_self, mul_zero, exp_zero, one_mul] at t1
  --> t1 : |∑ x, rexp (-β * (e x - e o)) * ⟪b x, W (b x)⟫ - ⟪b o, W (b o)⟫| ≤ (A.k * γ1 + c) * rexp (-β * γ1)
  obtain ⟨F0, F1, F2, ⟨z0, z1, z2⟩, f⟩ := log_jets tl.hβ
    (sum_nonneg fun _ _ => (exp_pos _).le) tl.zeroth t1
    (t2 (row_le hK' hW hb' (fun i => add_pos_of_nonneg_of_pos (mul_nonneg hk (sub_nonneg.2 (ho i))) c0) relW')
      fun i => by simpa only [b.norm_eq_one, one_pow, mul_one] using relU (b i)) (abs_le.2 ⟨ηe, eO.trans Oη⟩) hE1
  --> F0 F1 F2 : ℝ;  z0 : 1 + ∑ i ∈ univ.erase o, rexp (-β * (e i - e o)) = rexp (-β * F0)
  --> z1 : ∑ x, rexp (-β * (e x - e o)) * ⟪b x, W (b x)⟫ = F1 * (1 + ∑ i ∈ univ.erase o, rexp (-β * (e i - e o)))
  --> z2 : ∑ i, rexp (-β * (e i - e o)) * ⟪b i, U (b i)⟫ - β / 2 * ∑ i, ∑ j, ⟪b i, W (b j)⟫ ^ 2 * duh β (e i - e o) (e j - e o) = (F2 - β / 2 * F1 ^ 2) * (1 + ∑ i ∈ univ.erase o, rexp (-β * (e i - e o)))
  rw [z0] at z1 z2
  --> z1 : ∑ x, rexp (-β * (e x - e o)) * ⟪b x, W (b x)⟫ = F1 * rexp (-β * F0)
  --> z2 : … = (F2 - β / 2 * F1 ^ 2) * rexp (-β * F0)
  rw [sum_erase_eq_sub (mem_univ o), sub_self, mul_zero, exp_zero, add_sub_cancel] at z0
  --> z0 : ∑ x, rexp (-β * (e x - e o)) = rexp (-β * F0)
  exact ⟨e o, F0, F1, F2, ⟨z0, z1, z2⟩, fun u v w => (f u v w _ (hE2 ..)).trans (sup ..)⟩
end Neel.Pert
end
section -- Pert.Duhamel
namespace Neel.Pert
open NormedSpace
section Algebra
variable {𝔸 : Type*} [NormedRing 𝔸] [NormedAlgebra ℝ 𝔸] [CompleteSpace 𝔸]
theorem continuous_exp' : Continuous (exp : 𝔸 → 𝔸) :=
  continuous_iff_continuousAt.2 fun x => (exp_analytic (𝕂 := ℝ) x).continuousAt
theorem duhamel (A B : 𝔸) :
    ∫ s in (0 : ℝ)..1, exp ((1 - s) • B) * (A - B) * exp (s • A) = exp A - exp B := by
  have c := continuous_exp' (𝔸 := 𝔸)
  --> c : Continuous exp
  rw [intervalIntegral.integral_eq_sub_of_hasDerivAt
    (f := fun s : ℝ => exp ((1 - s) • B) * exp (s • A))]
  --> ⊢ exp ((1 - 1) • B) * exp (1 • A) - exp ((1 - 0) • B) * exp (0 • A) = exp A - exp B
  · simp
  --> ⊢ ∀ x ∈ Set.uIcc 0 1, HasDerivAt (fun s => exp ((1 - s) • B) * exp (s • A)) (exp ((1 - x) • B) * (A - B) * exp (x • A)) x
  · intro s _
    --> s : ℝ;  a✝ : s ∈ Set.uIcc 0 1
    --> ⊢ HasDerivAt (fun s => exp ((1 - s) • B) * exp (s • A)) (exp ((1 - s) • B) * (A - B) * exp (s • A)) s
    have h := (hasDerivAt_exp_smul_const B (1 - s)).scomp s ((hasDerivAt_id s).const_sub 1)
    --> h : HasDerivAt ((fun u => exp (u • B)) ∘ HSub.hSub 1) (-1 • (exp ((1 - s) • B) * B)) s
    refine (h.mul (hasDerivAt_exp_smul_const' A s)).congr_deriv ?_
    --> ⊢ -1 • (exp ((1 - s) • B) * B) * exp (s • A) + ((fun u => exp (u • B)) ∘ HSub.hSub 1) s * (A * exp (s • A)) = exp ((1 - s) • B) * (A - B) * exp (s • A)
    simp only [neg_one_smul, Function.comp]
    --> ⊢ -(exp ((1 - s) • B) * B) * exp (s • A) + exp ((1 - s) • B) * (A * exp (s • A)) = …
    noncomm_ring
  --> ⊢ IntervalIntegrable (fun s => exp ((1 - s) • B) * (A - B) * exp (s • A)) MeasureTheory.volume 0 1
  · exact Continuous.intervalIntegrable (by fun_prop) _ _
theorem hasDerivAt_exp_quad (A0 A1 A2 : 𝔸) (z : ℝ) :
    HasDerivAt (fun z : ℝ => exp (A0 + z • A1 + z ^ 2 • A2))
      (∫ s in (0 : ℝ)..1, exp ((1 - s) • (A0 + z • A1 + z ^ 2 • A2)) * (A1 + (z + z) • A2) *
        exp (s • (A0 + z • A1 + z ^ 2 • A2))) z := by
  have c := continuous_exp' (𝔸 := 𝔸)
  --> c : Continuous exp
  have h : Continuous fun w : ℝ => ∫ s in (0 : ℝ)..1, exp ((1 - s) • (A0 + z • A1 + z ^ 2 • A2)) *
      (A1 + (w + z) • A2) * exp (s • (A0 + w • A1 + w ^ 2 • A2)) :=
    intervalIntegral.continuous_parametric_intervalIntegral_of_continuous' (by fun_prop) _ _
  rw [hasDerivAt_iff_tendsto_slope]
  --> ⊢ Filter.Tendsto (slope … z) (nhdsWithin z {z}ᶜ) (nhds …)
  refine tendsto_nhdsWithin_congr (fun w hw => ?_) h.continuousWithinAt
  --> w : ℝ;  hw : w ∈ {z}ᶜ
  --> ⊢ ∫ (s : ℝ) in 0..1, … * (A1 + (w + z) • A2) * exp (s • (A0 + w • A1 + w ^ 2 • A2)) = slope (fun z => exp (A0 + z • A1 + z ^ 2 • A2)) z w
  rw [slope_def_module, ← duhamel, eq_inv_smul_iff₀ (sub_ne_zero.2 hw),
    ← intervalIntegral.integral_smul,
    show A0 + w • A1 + w ^ 2 • A2 - (A0 + z • A1 + z ^ 2 • A2) = (w - z) • (A1 + (w + z) • A2) by
      module]
  --> ⊢ ∫ (x : ℝ) in 0..1, (w - z) • (exp ((1 - x) • (A0 + z • A1 + z ^ 2 • A2)) * (A1 + (w + z) • A2) * exp (x • (A0 + w • A1 + w ^ 2 • A2))) = ∫ (s : ℝ) in 0..1, … * (w - z) • (A1 + (w + z) • A2) * …
  simp only [mul_smul_comm, smul_mul_assoc]
theorem trace_exp_jets (tr : 𝔸 →L[ℝ] ℝ) (htr : ∀ x y, tr (x * y) = tr (y * x)) (A0 A1 A2 : 𝔸) :
    deriv (fun z : ℝ => tr (exp (A0 + z • A1 + z ^ 2 • A2))) 0 = tr (A1 * exp A0) ∧
    iteratedDeriv 2 (fun z : ℝ => tr (exp (A0 + z • A1 + z ^ 2 • A2))) 0 = 2 * tr (A2 * exp A0) +
      ∫ s in (0 : ℝ)..1, tr (A1 * (exp ((1 - s) • A0) * A1 * exp (s • A0))) := by
  have c := continuous_exp' (𝔸 := 𝔸)
  --> c : Continuous exp
  let _ : NormedAlgebra ℚ 𝔸 := NormedAlgebra.restrictScalars ℚ ℝ 𝔸
  have d1 : deriv (fun z : ℝ => tr (exp (A0 + z • A1 + z ^ 2 • A2))) =
      fun z => tr ((A1 + (z + z) • A2) * exp (A0 + z • A1 + z ^ 2 • A2)) := by
    ext z
    --> z : ℝ  ⊢ deriv (fun z => tr (exp (A0 + z • A1 + z ^ 2 • A2))) z = …
    refine (tr.hasFDerivAt.comp_hasDerivAt z (hasDerivAt_exp_quad A0 A1 A2 z)).deriv.trans ?_
    --> ⊢ tr (∫ (s : ℝ) in 0..1, exp ((1 - s) • (A0 + z • A1 + z ^ 2 • A2)) * (A1 + (z + z) • A2) * exp (s • (A0 + z • A1 + z ^ 2 • A2))) = …
    generalize A0 + z • A1 + z ^ 2 • A2 = A, A1 + (z + z) • A2 = B
    --> A B : 𝔸  ⊢ tr (∫ (s : ℝ) in 0..1, exp ((1 - s) • A) * B * exp (s • A)) = tr (B * exp A)
    have e (s : ℝ) : tr (exp ((1 - s) • A) * B * exp (s • A)) = tr (B * exp A) := by
      rw [mul_assoc, htr, mul_assoc,
        ← exp_add_of_commute (((Commute.refl A).smul_left _).smul_right _), ← add_smul,
        add_sub_cancel, one_smul]
    rw [← tr.intervalIntegral_comp_comm (Continuous.intervalIntegrable (by fun_prop) _ _)]
    --> ⊢ ∫ (x : ℝ) in 0..1, tr (exp ((1 - x) • A) * B * exp (x • A)) = tr (B * exp A)
    simp [e]
  rw [iteratedDeriv_succ, iteratedDeriv_one, d1]
  --> ⊢ (fun z => tr ((A1 + (z + z) • A2) * exp (A0 + z • A1 + z ^ 2 • A2))) 0 = tr (A1 * exp A0) ∧ deriv (fun z => tr ((A1 + (z + z) • A2) * exp (A0 + z • A1 + z ^ 2 • A2))) 0 = …
  refine ⟨by simp, ?_⟩
  --> ⊢ deriv (fun z => tr ((A1 + (z + z) • A2) * exp (A0 + z • A1 + z ^ 2 • A2))) 0 = 2 * tr (A2 * exp A0) + ∫ (s : ℝ) in 0..1, tr (A1 * (exp ((1 - s) • A0) * A1 * exp (s • A0)))
  have h := ((((hasDerivAt_id (0 : ℝ)).add (hasDerivAt_id 0)).smul_const A2).const_add A1).mul
    (hasDerivAt_exp_quad A0 A1 A2 0)
  --> h : HasDerivAt ((fun x => A1 + (id + id) x • A2) * fun z => exp (A0 + z • A1 + z ^ 2 • A2)) ((1 + 1) • A2 * exp (A0 + 0 • A1 + 0 ^ 2 • A2) + (A1 + (id + id) 0 • A2) * ∫ (s : ℝ) in 0..1, exp ((1 - s) • (A0 + 0 • A1 + 0 ^ 2 • A2)) * (A1 + (0 + 0) • A2) * exp (s • (A0 + 0 • A1 + 0 ^ 2 • A2))) 0
  refine (tr.hasFDerivAt.comp_hasDerivAt 0 h).deriv.trans ?_
  --> ⊢ tr ((1 + 1) • A2 * exp (A0 + 0 • A1 + 0 ^ 2 • A2) + (A1 + (id + id) 0 • A2) * ∫ (s : ℝ) in 0..1, exp ((1 - s) • (A0 + 0 • A1 + 0 ^ 2 • A2)) * (A1 + (0 + 0) • A2) * exp (s • (A0 + 0 • A1 + 0 ^ 2 • A2))) = …
  have e := (tr.comp (ContinuousLinearMap.mul ℝ 𝔸 A1)).intervalIntegral_comp_comm
    (f := fun s : ℝ => exp ((1 - s) • A0) * A1 * exp (s • A0)) (μ := MeasureTheory.volume)
    (Continuous.intervalIntegrable (by fun_prop) 0 1)
  --> e : ∫ (x : ℝ) in 0..1, (tr ∘SL (ContinuousLinearMap.mul ℝ 𝔸) A1) (exp ((1 - x) • A0) * A1 * exp (x • A0)) = (tr ∘SL (ContinuousLinearMap.mul ℝ 𝔸) A1) (∫ (x : ℝ) in 0..1, exp ((1 - x) • A0) * A1 * exp (x • A0))
  simp only [ContinuousLinearMap.comp_apply, ContinuousLinearMap.mul_apply'] at e
  --> e : ∫ (x : ℝ) in 0..1, tr (A1 * …) = tr (A1 * ∫ (x : ℝ) in 0..1, …)
  simp [e, one_add_one_eq_two]
end Algebra
open Matrix in
open scoped Matrix.Norms.Operator in
theorem matrix_exp_jets {ι : Type*} [Fintype ι] [DecidableEq ι] (A0 A1 A2 : Matrix ι ι ℝ) :
    deriv (fun z : ℝ => trace (exp (A0 + z • A1 + z ^ 2 • A2))) 0 = trace (A1 * exp A0) ∧
    iteratedDeriv 2 (fun z : ℝ => trace (exp (A0 + z • A1 + z ^ 2 • A2))) 0 =
      2 * trace (A2 * exp A0) +
        ∫ s in (0 : ℝ)..1, trace (A1 * (exp ((1 - s) • A0) * A1 * exp (s • A0))) :=
  trace_exp_jets (traceLinearMap ι ℝ ℝ).toContinuousLinearMap trace_mul_comm A0 A1 A2
end Neel.Pert
end
section -- Obs.Spec
namespace Neel.Obs
open Matrix
open scoped Matrix.Norms.L2Operator
variable {ι : Type*} [Fintype ι] {S D X Y X' Y' : Matrix ι ι ℝ} {v : ι → ℝ} {s t κ d d' : ℝ} {j l m : ℕ}
theorem dot_self_eq (x : ι → ℝ) : x ⬝ᵥ x = ‖WithLp.toLp 2 x‖ ^ 2 := by
  rw [EuclideanSpace.norm_sq_eq]
  --> ⊢ x ⬝ᵥ x = ∑ i, ‖(WithLp.toLp 2 x).ofLp i‖ ^ 2
  simp [dotProduct, sq]
theorem dot_self_nonneg (x : ι → ℝ) : 0 ≤ x ⬝ᵥ x := dot_self_eq x ▸ sq_nonneg _
theorem form_comm (hS : S.IsSymm) (x y : ι → ℝ) : x ⬝ᵥ S *ᵥ y = y ⬝ᵥ S *ᵥ x := by
  rw [dotProduct_mulVec, ← mulVec_transpose, hS.eq, dotProduct_comm]
theorem trace_mul_outer (B : Matrix ι ι ℝ) (x y : ι → ℝ) : trace (B * vecMulVec x y) = y ⬝ᵥ B *ᵥ x := by
  rw [mul_vecMulVec, trace_vecMulVec, dotProduct_comm]
theorem trace_mul_gram (B C : Matrix ι ι ℝ) : trace (B * (Cᵀ * C)) = ∑ i, C i ⬝ᵥ B *ᵥ C i := by
  have : Cᵀ * C = ∑ i, vecMulVec (C i) (C i) := by
    ext a b
    --> a b : ι  ⊢ (Cᵀ * C) a b = (∑ i, vecMulVec (C i) (C i)) a b
    simp only [mul_apply, Matrix.sum_apply, vecMulVec_apply, transpose_apply]
  simp only [this, Finset.mul_sum, trace_sum, trace_mul_outer]
omit [Fintype ι] in
theorem isSymm_outer (v : ι → ℝ) : (vecMulVec v v).IsSymm := transpose_vecMulVec v v
variable [DecidableEq ι]
theorem mulVec_sq_le (B : Matrix ι ι ℝ) (x : ι → ℝ) : B *ᵥ x ⬝ᵥ B *ᵥ x ≤ ‖B‖ ^ 2 * (x ⬝ᵥ x) := by
  rw [dot_self_eq, dot_self_eq, ← mul_pow]
  --> ⊢ ‖WithLp.toLp 2 (B *ᵥ x)‖ ^ 2 ≤ (‖B‖ * ‖WithLp.toLp 2 x‖) ^ 2
  exact pow_le_pow_left₀ (norm_nonneg _) (l2_opNorm_mulVec B (WithLp.toLp 2 x)) 2
theorem abs_form_le (B : Matrix ι ι ℝ) (x : ι → ℝ) : |x ⬝ᵥ B *ᵥ x| ≤ ‖B‖ * (x ⬝ᵥ x) := by
  have h := abs_real_inner_le_norm (WithLp.toLp 2 x) (toEuclideanCLM (𝕜 := ℝ) B (WithLp.toLp 2 x))
  --> h : |inner ℝ (WithLp.toLp 2 x) ((toEuclideanCLM B) (WithLp.toLp 2 x))| ≤ ‖WithLp.toLp 2 x‖ * ‖(toEuclideanCLM B) (WithLp.toLp 2 x)‖
  rw [inner_toEuclideanCLM] at h
  --> h : |(WithLp.toLp 2 x).ofLp ⬝ᵥ B *ᵥ (WithLp.toLp 2 x).ofLp| ≤ …
  rw [dot_self_eq, sq, mul_left_comm]
  --> ⊢ |x ⬝ᵥ B *ᵥ x| ≤ ‖WithLp.toLp 2 x‖ * (‖B‖ * ‖WithLp.toLp 2 x‖)
  exact h.trans (mul_le_mul_of_nonneg_left (l2_opNorm_mulVec B (WithLp.toLp 2 x)) (norm_nonneg _))
theorem even_pow_eq_gram (hD : D.IsSymm) (hm : Even m) : ∃ C : Matrix ι ι ℝ, D ^ m = Cᵀ * C := by
  obtain ⟨k, rfl⟩ := hm
  --> k : ℕ  ⊢ ∃ C, D ^ (k + k) = Cᵀ * C
  exact ⟨D ^ k, by rw [(hD.pow k).eq, pow_add]⟩
theorem trace_gram (C : Matrix ι ι ℝ) : trace (Cᵀ * C) = ∑ i, C i ⬝ᵥ C i := by
  simpa only [one_mul, one_mulVec] using trace_mul_gram 1 C
theorem trace_pow_nonneg (hD : D.IsSymm) (hm : Even m) : 0 ≤ trace (D ^ m) := by
  obtain ⟨C, h⟩ := even_pow_eq_gram hD hm
  --> C : Matrix ι ι ℝ;  h : D ^ m = Cᵀ * C
  rw [h, trace_gram]
  --> ⊢ 0 ≤ ∑ i, C i ⬝ᵥ C i
  exact Finset.sum_nonneg fun i _ => dot_self_nonneg _
theorem abs_trace_mul_pow_le (hD : D.IsSymm) (hm : Even m) (B : Matrix ι ι ℝ) :
    |trace (B * D ^ m)| ≤ ‖B‖ * trace (D ^ m) := by
  obtain ⟨C, h⟩ := even_pow_eq_gram hD hm
  --> C : Matrix ι ι ℝ;  h : D ^ m = Cᵀ * C
  rw [h, trace_gram, trace_mul_gram, Finset.mul_sum]
  --> ⊢ |∑ i, C i ⬝ᵥ B *ᵥ C i| ≤ ∑ i, ‖B‖ * C i ⬝ᵥ C i
  exact (Finset.abs_sum_le_sum_abs _ _).trans (Finset.sum_le_sum fun i _ => abs_form_le _ _)
theorem exists_top [Nonempty ι] (hS : S.IsSymm) :
    ∃ (v : ι → ℝ) (s : ℝ), v ⬝ᵥ v = 1 ∧ S *ᵥ v = s • v ∧ ‖S‖ ≤ |s| := by
  have h : S.IsHermitian := isHermitian_iff_isSymm.2 hS
  obtain ⟨i, hi⟩ := Finite.exists_max fun i => |h.eigenvalues i|
  --> i : ι;  hi : ∀ (x : ι), |h.eigenvalues x| ≤ |h.eigenvalues i|
  refine ⟨_, _, ?_, h.mulVec_eigenvectorBasis i, ?_⟩
  --> ⊢ (h.eigenvectorBasis i).ofLp ⬝ᵥ (h.eigenvectorBasis i).ofLp = 1
  · rw [dot_self_eq, WithLp.toLp_ofLp, h.eigenvectorBasis.orthonormal.1, one_pow]
  --> ⊢ ‖S‖ ≤ |h.eigenvalues i|
  · conv_lhs => rw [h.spectral_theorem]
    --> ⊢ ‖((Unitary.conjStarAlgAut ℝ (Matrix ι ι ℝ)) h.eigenvectorUnitary) (diagonal (RCLike.ofReal ∘ h.eigenvalues))‖ ≤ |h.eigenvalues i|
    rw [Unitary.conjStarAlgAut_apply, ← Unitary.coe_star, CStarRing.norm_mul_coe_unitary,
      CStarRing.norm_coe_unitary_mul, l2_opNorm_diagonal]
    --> ⊢ ‖RCLike.ofReal ∘ h.eigenvalues‖ ≤ |h.eigenvalues i|
    exact (pi_norm_le_iff_of_nonneg (abs_nonneg _)).2 hi
theorem deflate (hS : S.IsSymm) (hv : v ⬝ᵥ v = 1) (he : S *ᵥ v = s • v) (hj : 1 ≤ j) :
    S ^ j = s ^ j • vecMulVec v v + (S - s • vecMulVec v v) ^ j := by
  have h1 : S * vecMulVec v v = s • vecMulVec v v := by rw [mul_vecMulVec, he, smul_vecMulVec]
  have h2 : vecMulVec v v * S = s • vecMulVec v v := by
    rw [vecMulVec_mul, ← mulVec_transpose, hS.eq, he, vecMulVec_smul]
  have h3 : vecMulVec v v * vecMulVec v v = vecMulVec v v := by rw [vecMulVec_mul_vecMulVec, hv, one_smul]
  generalize vecMulVec v v = P at *
  --> P : Matrix ι ι ℝ;  h1 : S * P = s • P;  h2 : P * S = s • P;  h3 : P * P = P
  --> ⊢ S ^ j = s ^ j • P + (S - s • P) ^ j
  have h4 (k : ℕ) : S ^ k * P = s ^ k • P := by
    induction k with
    --> ⊢ S ^ 0 * P = s ^ 0 • P
    | zero => simp
    --> ih : S ^ k * P = s ^ k • P  ⊢ S ^ (k + 1) * P = s ^ (k + 1) • P
    | succ k ih => rw [pow_succ, mul_assoc, h1, Matrix.mul_smul, ih, smul_smul, pow_succ']
  rw [← sub_eq_iff_eq_add']
  --> ⊢ S ^ j - s ^ j • P = (S - s • P) ^ j
  induction j, hj using Nat.le_induction with
  --> ⊢ S ^ 1 - s ^ 1 • P = (S - s • P) ^ 1
  | base => simp
  | succ k _ ih =>
    --> k : ℕ;  hmn✝ : 1 ≤ k;  ih : S ^ k - s ^ k • P = (S - s • P) ^ k
    --> ⊢ S ^ (k + 1) - s ^ (k + 1) • P = (S - s • P) ^ (k + 1)
    simp only [pow_succ, ← ih, sub_mul, mul_sub, Matrix.mul_smul, Matrix.smul_mul, h2, h3, h4]
    --> ⊢ S ^ k * S - (s ^ k * s) • P = S ^ k * S - s ^ k • s • P - (s • s ^ k • P - s • s ^ k • P)
    module
theorem trace_deflate (hS : S.IsSymm) (hv : v ⬝ᵥ v = 1) (he : S *ᵥ v = s • v) (hj : 1 ≤ j) :
    trace (S ^ j) = s ^ j + trace ((S - s • vecMulVec v v) ^ j) := by
  rw [deflate hS hv he hj, trace_add, trace_smul, trace_vecMulVec, hv, smul_eq_mul, mul_one]
theorem norm_pow_le_trace (hD : D.IsSymm) (hm : Even m) (h0 : 1 ≤ m) : ‖D‖ ^ m ≤ trace (D ^ m) := by
  cases isEmpty_or_nonempty ι
  --> h✝ : IsEmpty ι
  · rw [Subsingleton.elim D 0, norm_zero, zero_pow (by omega), trace_eq_zero_of_isEmpty]
  --> h✝ : Nonempty ι
  obtain ⟨v, s, hv, he, hs⟩ := exists_top hD
  --> v : ι → ℝ;  s : ℝ;  hv : v ⬝ᵥ v = 1;  he : D *ᵥ v = s • v;  hs : ‖D‖ ≤ |s|
  rw [trace_deflate hD hv he h0, ← hm.pow_abs s]
  --> ⊢ ‖D‖ ^ m ≤ |s| ^ m + ((D - s • vecMulVec v v) ^ m).trace
  exact le_add_of_le_of_nonneg (pow_le_pow_left₀ (norm_nonneg _) hs m)
    (trace_pow_nonneg (hD.sub ((isSymm_outer v).smul s)) hm)
theorem norm_le_of_trace (hD : D.IsSymm) (hm : Even m) (h0 : 1 ≤ m) (ht : 0 ≤ t)
    (h : trace (D ^ m) ≤ t ^ m) : ‖D‖ ≤ t :=
  le_of_pow_le_pow_left₀ (by omega) ht ((norm_pow_le_trace hD hm h0).trans h)
theorem gap_of_trace (hS : S.IsSymm) (hv : v ⬝ᵥ v = 1) (he : S *ᵥ v = s • v) (hm : Even m) (h0 : 1 ≤ m)
    (ht : 0 ≤ t) (h : trace (S ^ m) ≤ s ^ m + t ^ m) {x : ι → ℝ} (hx : v ⬝ᵥ x = 0) :
    S *ᵥ x ⬝ᵥ S *ᵥ x ≤ t ^ 2 * (x ⬝ᵥ x) := by
  rw [trace_deflate hS hv he h0, add_le_add_iff_left] at h
  --> h : ((S - s • vecMulVec v v) ^ m).trace ≤ t ^ m
  have h1 := norm_le_of_trace (hS.sub ((isSymm_outer v).smul s)) hm h0 ht h
  --> h1 : ‖S - s • vecMulVec v v‖ ≤ t
  have h2 : (S - s • vecMulVec v v) *ᵥ x = S *ᵥ x := by simp [sub_mulVec, smul_mulVec, vecMulVec_mulVec, hx]
  have := dot_self_nonneg x
  --> this : 0 ≤ x ⬝ᵥ x
  grw [← h2, mulVec_sq_le, h1]
theorem Near.add (h : Near X Y d) (h' : Near X' Y' d') : Near (X + X') (Y + Y') (d + d') := by
  refine ⟨add_nonneg h.1 h'.1, fun B => ?_⟩
  --> B : Matrix ι ι ℝ  ⊢ |(B * (X + X')).trace - (B * (Y + Y')).trace| ≤ (d + d') * ‖B‖
  rw [mul_add, mul_add, trace_add, trace_add, add_sub_add_comm, add_mul]
  --> ⊢ |(B * X).trace - (B * Y).trace + ((B * X').trace - (B * Y').trace)| ≤ d * ‖B‖ + d' * ‖B‖
  exact (abs_add_le _ _).trans (add_le_add (h.2 B) (h'.2 B))
theorem Near.mono (h : Near X Y d) (h' : d ≤ d') : Near X Y d' :=
  ⟨h.1.trans h', fun B => (h.2 B).trans (mul_le_mul_of_nonneg_right h' (norm_nonneg _))⟩
theorem Near.norm_le (h : Near X Y d) (hs : (X - Y).IsSymm) : ‖X - Y‖ ≤ d := by
  have h1 := (le_abs_self _).trans (h.2 (X - Y))
  --> h1 : ((X - Y) * X).trace - ((X - Y) * Y).trace ≤ d * ‖X - Y‖
  rw [← trace_sub, ← mul_sub, ← sq] at h1
  --> h1 : ((X - Y) ^ 2).trace ≤ d * ‖X - Y‖
  have h2 := (norm_pow_le_trace hs even_two one_le_two).trans h1
  --> h2 : ‖X - Y‖ ^ 2 ≤ d * ‖X - Y‖
  by_contra! h3
  --> h3 : d < ‖X - Y‖  ⊢ False
  rw [sq] at h2
  --> h2 : ‖X - Y‖ * ‖X - Y‖ ≤ d * ‖X - Y‖
  exact h2.not_gt (mul_lt_mul_of_pos_right h3 (h.1.trans_lt h3))
theorem near_geom (hD : D.IsSymm) (hl : Even l) (hn : ‖D‖ ≤ t) (hj : l ≤ j) : Near (D ^ j) 0 (trace (D ^ l) * t ^ (j - l)) := by
  have hu := trace_pow_nonneg hD hl
  --> hu : 0 ≤ (D ^ l).trace
  have t0 := (norm_nonneg _).trans hn
  --> t0 : 0 ≤ t
  refine ⟨by positivity, ?_⟩
  --> ⊢ ∀ (B : Matrix ι ι ℝ), |(B * D ^ j).trace - (B * 0).trace| ≤ (D ^ l).trace * t ^ (j - l) * ‖B‖
  simp only [mul_zero, trace_zero, sub_zero]
  --> ⊢ ∀ (B : Matrix ι ι ℝ), |(B * D ^ j).trace| ≤ (D ^ l).trace * t ^ (j - l) * ‖B‖
  induction j, hj using Nat.le_induction with
  --> ⊢ ∀ (B : Matrix ι ι ℝ), |(B * D ^ l).trace| ≤ (D ^ l).trace * t ^ (l - l) * ‖B‖
  | base => exact fun B => (abs_trace_mul_pow_le hD hl B).trans_eq (by simp [mul_comm])
  | succ k _ ih =>
    --> k : ℕ;  hmn✝ : l ≤ k
    --> ih : ∀ (B : Matrix ι ι ℝ), |(B * D ^ k).trace| ≤ (D ^ l).trace * t ^ (k - l) * ‖B‖
    --> ⊢ ∀ (B : Matrix ι ι ℝ), |(B * D ^ (k + 1)).trace| ≤ (D ^ l).trace * t ^ (k + 1 - l) * ‖B‖
    intro B
    --> B : Matrix ι ι ℝ
    grw [pow_succ', ← mul_assoc, ih, l2_opNorm_mul, hn, Nat.sub_add_comm ‹_›]
    --> ⊢ (D ^ l).trace * t ^ (k - l) * (‖B‖ * t) ≤ (D ^ l).trace * t ^ (k - l + 1) * ‖B‖
    exact le_of_eq (by ring)
theorem near_pow (hD : D.IsSymm) (hl : Even l) (h0 : 1 ≤ l) (h1 : trace (D ^ l) ≤ 1) (hj : l ≤ j) :
    Near (D ^ j) 0 (trace (D ^ l)) := by
  simpa using near_geom hD hl (norm_le_of_trace hD hl h0 zero_le_one (by rwa [one_pow])) hj
theorem near_outer (hv : v ⬝ᵥ v = 1) (c : ℝ) : Near (c • vecMulVec v v) (vecMulVec v v) |c - 1| := by
  refine ⟨abs_nonneg _, fun B => ?_⟩
  --> B : Matrix ι ι ℝ  ⊢ |(B * c • vecMulVec v v).trace - (B * vecMulVec v v).trace| ≤ |c - 1| * ‖B‖
  rw [Matrix.mul_smul, trace_smul, trace_mul_outer, smul_eq_mul, ← sub_one_mul, abs_mul]
  --> ⊢ |c - 1| * |v ⬝ᵥ B *ᵥ v| ≤ |c - 1| * ‖B‖
  grw [abs_form_le, hv, mul_one]
theorem bernoulli (hs : 0 ≤ s) (j : ℕ) : 1 + j * (s - 1) ≤ s ^ j :=
  one_add_mul_sub_le_pow (by linarith) j
theorem bernoulli' (hs : 0 ≤ s) (h2 : s ≤ 2) (j : ℕ) : s ^ j * (1 + j * (1 - s)) ≤ 1 := by
  have h := bernoulli (sub_nonneg.2 h2) j
  --> h : 1 + ↑j * (2 - s - 1) ≤ (2 - s) ^ j
  calc _ ≤ s ^ j * (2 - s) ^ j := by gcongr; /-> ⊢ 1 + ↑j * (1 - s) ≤ (2 - s) ^ j -/ linarith
    _ ≤ 1 := by
      rw [← mul_pow]
      --> ⊢ (s * (2 - s)) ^ j ≤ 1
      exact pow_le_one₀ (mul_nonneg hs (sub_nonneg.2 h2)) (by linarith [sq_nonneg (s - 1)])
theorem pow_near_one (hκ : 0 ≤ κ) (h0 : 1 ≤ j) (hj : j * κ ≤ 1 / 50) (h1 : 1 - 6 / 5 * κ ≤ s) (h2 : s ≤ 1 + κ) :
    |s ^ j - 1| ≤ 6 / 5 * (j * κ) := by
  have h3 : κ ≤ j * κ := le_mul_of_one_le_left hκ (by exact_mod_cast h0)
  have hs : 0 ≤ s := by linarith
  have a := mul_le_mul_of_nonneg_left h1 j.cast_nonneg
  --> a : ↑j * (1 - 6 / 5 * κ) ≤ ↑j * s
  have b := mul_le_mul_of_nonneg_left h2 j.cast_nonneg
  --> b : ↑j * s ≤ ↑j * (1 + κ)
  refine abs_le.2 ⟨by linarith [bernoulli hs j], ?_⟩
  --> ⊢ s ^ j - 1 ≤ 6 / 5 * (↑j * κ)
  have c : s ^ j * (1 - j * κ) ≤ 1 := le_trans (by gcongr; linarith) (bernoulli' hs (by linarith) j)
  generalize s ^ j = x, j * κ = d at *
  --> x d : ℝ;  hj : d ≤ 1 / 50;  h3 : κ ≤ d;  c : x * (1 - d) ≤ 1  ⊢ x - 1 ≤ 6 / 5 * d
  have := mul_nonneg (hκ.trans h3) (sub_nonneg.2 hj)
  --> this : 0 ≤ d * (1 / 50 - d)
  exact le_of_mul_le_mul_right (a := 1 - d) (by linarith) (by linarith)
theorem IsTop.deep (h : IsTop S l κ v s) (hS : S.IsSymm) (hl : Even l) (h0 : 1 ≤ l) (hm : l ≤ m) (mj : m ≤ j) (hd : j * κ ≤ 1 / 50)
    (H : Deep l m κ) : Near (S ^ j) (vecMulVec v v) (13 / 10 * (j * κ)) := by
  obtain ⟨t, t0, t1, a, b⟩ := H
  --> t : ℝ;  t0 : 0 ≤ t;  t1 : t ≤ 1;  a : 5 * (↑l * κ) ≤ t ^ l;  b : 10 * t ^ m ≤ ↑m * κ
  have κ0 : 0 ≤ κ := by linarith only [h.ge, h.le]
  have hj := hm.trans mj
  --> hj : l ≤ j
  grw [← pow_le_pow_of_le_one t0 t1 mj, mj] at b
  --> b : 10 * t ^ j ≤ ↑j * κ
  have hl' : l * κ ≤ 1 / 50 := by grw [hj, hd]
  have hD := hS.sub ((isSymm_outer v).smul s)
  --> hD : (S - s • vecMulVec v v).IsSymm
  have p {j} a b := pow_near_one (j := j) κ0 a b h.ge h.le
  --> p : ∀ {j : ℕ}, 1 ≤ j → ↑j * κ ≤ 1 / 50 → |s ^ j - 1| ≤ 6 / 5 * (↑j * κ)
  have x := le_of_abs_le ((h.near le_rfl hl').2 1)
  --> x : (1 * S ^ l).trace - (1 * vecMulVec v v).trace ≤ 33 / 10 * (↑l * κ) * ‖1‖
  grw [one_mul, one_mul, trace_deflate hS h.unit h.eig h0, trace_vecMulVec, h.unit, IsStarProjection.norm_le _ (.one (Matrix ι ι ℝ))] at x
  --> x : s ^ l + ((S - s • vecMulVec v v) ^ l).trace - 1 ≤ 33 / 10 * (↑l * κ) * 1
  replace x : trace ((S - s • vecMulVec v v) ^ l) ≤ t ^ l := by linarith only [x, a, abs_le.1 (p h0 hl')]
  have c := (near_outer h.unit (s ^ j)).add (near_geom hD hl (norm_le_of_trace hD hl h0 t0 x) hj)
  --> c : Near (s ^ j • vecMulVec v v + (S - s • vecMulVec v v) ^ j) (vecMulVec v v + 0) (|s ^ j - 1| + ((S - s • vecMulVec v v) ^ l).trace * t ^ (j - l))
  rw [← deflate hS h.unit h.eig (h0.trans hj), add_zero] at c
  --> c : Near (S ^ j) (vecMulVec v v) (|s ^ j - 1| + ((S - s • vecMulVec v v) ^ l).trace * t ^ (j - l))
  exact c.mono (by grw [x, pow_mul_pow_sub t hj]; /-> ⊢ |s ^ j - 1| + t ^ j ≤ 13 / 10 * (↑j * κ) -/ linarith only [b, p (h0.trans hj) hd])
theorem top_arith {x u w : ℝ} (hd : 0 ≤ d) (hd' : d ≤ 1 / 100) (hx : 0 ≤ x) (hu : 0 ≤ u) (h1 : x + u ≤ 1 + d)
    (h2 : 1 - 2 * d ≤ w) (h3 : w ≤ x * (x + u)) (h4 : w ≤ x * x + u * u) : 1 - 11 / 10 * d ≤ x := by
  have a := mul_le_mul_of_nonneg_left h1 hx
  --> a : x * (x + u) ≤ x * (1 + d)
  have b := mul_nonneg hd hd
  --> b : 0 ≤ d * d
  have c := mul_le_mul_of_nonneg_left hd' hd
  --> c : d * d ≤ d * (1 / 100)
  have e : 1 - 3 * d ≤ x := le_of_mul_le_mul_right (a := 1 + d) (by linarith) (by linarith)
  have f := mul_self_le_mul_self hu (b := 4 * d) (by linarith)
  --> f : u * u ≤ 4 * d * (4 * d)
  exact le_of_pow_le_pow_left₀ two_ne_zero hx (by linarith)
theorem exists_isTop (hS : S.IsSymm) (hl : Even l) (h0 : 1 ≤ l) (hκ : 0 ≤ κ) (hd : l * κ ≤ 1 / 100)
    (h1 : trace (S ^ l) ≤ 1 + l * κ) (h2 : 1 - 2 * (l * κ) ≤ trace (S ^ (l + l)))
    (h3 : -1 / 2 ≤ trace (S ^ (l + 1))) : ∃ v s, IsTop S l κ v s := by
  cases isEmpty_or_nonempty ι
  --> h✝ : IsEmpty ι
  · rw [trace_eq_zero_of_isEmpty] at h2
    --> h2 : 1 - 2 * (↑l * κ) ≤ 0
    linarith
  --> h✝ : Nonempty ι
  obtain ⟨v, s, hv, he, hn⟩ := exists_top hS
  --> v : ι → ℝ;  s : ℝ;  hv : v ⬝ᵥ v = 1;  he : S *ᵥ v = s • v;  hn : ‖S‖ ≤ |s|
  have hD := hS.sub ((isSymm_outer v).smul s)
  --> hD : (S - s • vecMulVec v v).IsSymm
  have tr {j} := trace_deflate (j := j) hS hv he
  --> tr : ∀ {j : ℕ}, 1 ≤ j → (S ^ j).trace = s ^ j + ((S - s • vecMulVec v v) ^ j).trace
  have pw {j} := deflate (j := j) hS hv he
  --> pw : ∀ {j : ℕ}, 1 ≤ j → S ^ j = s ^ j • vecMulVec v v + (S - s • vecMulVec v v) ^ j
  have act (w : ι → ℝ) : (S - s • vecMulVec v v) *ᵥ w = S *ᵥ w - (s * (v ⬝ᵥ w)) • v := by
    simp [sub_mulVec, smul_mulVec, vecMulVec_mulVec, smul_smul]
  generalize S - s • vecMulVec v v = D at *
  --> D : Matrix ι ι ℝ;  hD : D.IsSymm;  tr : ∀ {j : ℕ}, 1 ≤ j → (S ^ j).trace = s ^ j + (D ^ j).trace
  --> pw : ∀ {j : ℕ}, 1 ≤ j → S ^ j = s ^ j • vecMulVec v v + D ^ j
  --> act : ∀ (w : ι → ℝ), D *ᵥ w = S *ᵥ w - (s * v ⬝ᵥ w) • v
  have l1 : (1 : ℝ) ≤ l := by exact_mod_cast h0
  have κl : κ ≤ l * κ := le_mul_of_one_le_left hκ l1
  have hu := trace_pow_nonneg hD hl
  --> hu : 0 ≤ (D ^ l).trace
  have hx := hl.pow_nonneg s
  --> hx : 0 ≤ s ^ l
  rw [tr h0] at h1
  --> h1 : s ^ l + (D ^ l).trace ≤ 1 + ↑l * κ
  have hx1 : 1 - 11 / 10 * (l * κ) ≤ s ^ l := by
    refine top_arith (hκ.trans κl) hd hx hu h1 h2 ?_ ?_
    --> ⊢ (S ^ (l + l)).trace ≤ s ^ l * (s ^ l + (D ^ l).trace)
    · have := trace_pow_nonneg hS hl
      --> this : 0 ≤ (S ^ l).trace
      grw [← tr h0, le_abs_self (trace _), pow_add, abs_trace_mul_pow_le hS hl, norm_pow_le' _ h0, hn, hl.pow_abs]
    --> ⊢ (S ^ (l + l)).trace ≤ s ^ l * s ^ l + (D ^ l).trace * (D ^ l).trace
    · grw [tr (by omega), le_abs_self (trace _), pow_add, pow_add, abs_trace_mul_pow_le hD hl, norm_pow_le' _ h0,
        norm_pow_le_trace hD hl h0]
  have hle : |s| ≤ 1 + κ := by
    have := bernoulli (abs_nonneg s) l
    --> this : 1 + ↑l * (|s| - 1) ≤ |s| ^ l
    rw [hl.pow_abs] at this
    --> this : 1 + ↑l * (|s| - 1) ≤ s ^ l
    exact le_of_mul_le_mul_left (a := (l : ℝ)) (by linarith) (by linarith)
  have hge : 1 - 6 / 5 * κ ≤ |s| := by
    by_contra! h
    --> h : |s| < 1 - 6 / 5 * κ  ⊢ False
    have a := bernoulli' (abs_nonneg s) (by linarith) l
    --> a : |s| ^ l * (1 + ↑l * (1 - |s|)) ≤ 1
    rw [hl.pow_abs] at a
    --> a : s ^ l * (1 + ↑l * (1 - |s|)) ≤ 1
    have b := mul_lt_mul' hx1 (b := s ^ l) (c := 1 + l * (6 / 5 * κ)) (d := 1 + l * (1 - |s|))
      (by gcongr; linarith) (by positivity) (by linarith)
    --> b : (1 - 11 / 10 * (↑l * κ)) * (1 + ↑l * (6 / 5 * κ)) < s ^ l * (1 + ↑l * (1 - |s|))
    linarith [mul_le_mul_of_nonneg_left hd (hκ.trans κl)]
  have rest {j} := near_pow (j := j) hD hl h0 (by linarith)
  --> rest : ∀ {j : ℕ}, l ≤ j → Near (D ^ j) 0 (D ^ l).trace
  have hs : 0 < s := by
    by_contra! h
    --> h : s ≤ 0  ⊢ False
    have a := (abs_le.1 (pow_near_one hκ (j := l + 1) (by omega) (by push_cast; linarith) hge hle)).1
    --> a : -(6 / 5 * (↑(l + 1) * κ)) ≤ |s| ^ (l + 1) - 1
    have b := (le_abs_self _).trans ((rest l.le_succ).2 1)
    --> b : (1 * D ^ l.succ).trace - (1 * 0).trace ≤ (D ^ l).trace * ‖1‖
    rw [abs_of_nonpos h, hl.add_one.neg_pow] at a
    --> a : -(6 / 5 * (↑(l + 1) * κ)) ≤ -s ^ (l + 1) - 1
    rw [one_mul, mul_zero, trace_zero, norm_one] at b
    --> b : (D ^ l.succ).trace - 0 ≤ (D ^ l).trace * 1
    rw [tr (by omega)] at h3
    --> h3 : -1 / 2 ≤ s ^ (l + 1) + (D ^ (l + 1)).trace
    push_cast at a
    --> a : -(6 / 5 * ((↑l + 1) * κ)) ≤ -s ^ (l + 1) - 1
    linarith
  rw [abs_of_pos hs] at hle hge hn
  --> hn : ‖S‖ ≤ s;  hle : s ≤ 1 + κ;  hge : 1 - 6 / 5 * κ ≤ s
  refine ⟨v, s, hv, he, hs, hge, hle, hn, fun {w s'} hw hs' => ?_, fun {j} hj hjκ => ?_⟩
  --> w : ι → ℝ;  s' : ℝ;  hw : S *ᵥ w = s' • w;  hs' : s ≤ s'  ⊢ w = (v ⬝ᵥ w) • v
  · have a : ‖D‖ < s' := hs'.trans_lt' (lt_of_pow_lt_pow_left₀ l hs.le (by linarith [norm_pow_le_trace hD hl h0]))
    have b := form_comm hS v w
    --> b : v ⬝ᵥ S *ᵥ w = w ⬝ᵥ S *ᵥ v
    rw [hw, he, dotProduct_smul, dotProduct_smul, dotProduct_comm w, smul_eq_mul, smul_eq_mul] at b
    --> b : s' * v ⬝ᵥ w = s * v ⬝ᵥ w
    have c : D *ᵥ (w - (v ⬝ᵥ w) • v) = s' • (w - (v ⬝ᵥ w) • v) := by
      rw [mulVec_sub, mulVec_smul, act, act, hw, he, hv, ← b]
      --> ⊢ s' • w - (s' * v ⬝ᵥ w) • v - (v ⬝ᵥ w) • (s • v - (s * 1) • v) = s' • (w - (v ⬝ᵥ w) • v)
      module
    rw [← sub_eq_zero, ← dotProduct_self_eq_zero]
    --> ⊢ (w - (v ⬝ᵥ w) • v) ⬝ᵥ (w - (v ⬝ᵥ w) • v) = 0
    generalize w - (v ⬝ᵥ w) • v = x at c
    --> x : ι → ℝ;  c : D *ᵥ x = s' • x  ⊢ x ⬝ᵥ x = 0
    have e := mulVec_sq_le D x
    --> e : D *ᵥ x ⬝ᵥ D *ᵥ x ≤ ‖D‖ ^ 2 * x ⬝ᵥ x
    rw [c, smul_dotProduct, dotProduct_smul, smul_smul, ← sq] at e
    --> e : s' ^ 2 • (x ⬝ᵥ x) ≤ ‖D‖ ^ 2 * x ⬝ᵥ x
    refine le_antisymm (not_lt.1 fun h => e.not_gt ?_) (dot_self_nonneg x)
    --> h : 0 < x ⬝ᵥ x  ⊢ ‖D‖ ^ 2 * x ⬝ᵥ x < s' ^ 2 • (x ⬝ᵥ x)
    exact mul_lt_mul_of_pos_right (pow_lt_pow_left₀ a (norm_nonneg _) two_ne_zero) h
  --> j : ℕ;  hj : l ≤ j;  hjκ : ↑j * κ ≤ 1 / 50  ⊢ Near (S ^ j) (vecMulVec v v) (33 / 10 * (↑j * κ))
  · have a := (near_outer hv (s ^ j)).add (rest hj)
    --> a : Near (s ^ j • vecMulVec v v + D ^ j) (vecMulVec v v + 0) (|s ^ j - 1| + (D ^ l).trace)
    rw [← pw (h0.trans hj), add_zero] at a
    --> a : Near (S ^ j) (vecMulVec v v) (|s ^ j - 1| + (D ^ l).trace)
    have b : l * κ ≤ j * κ := by gcongr
    exact a.mono (by linarith [pow_near_one hκ (h0.trans hj) hjκ hge hle])
end Neel.Obs
end
section -- Obs.Doublet
namespace Neel.Obs
open Matrix
open scoped Matrix.Norms.L2Operator
variable {ι : Type*} [Fintype ι] [DecidableEq ι] {S T R P B B' H : Matrix ι ι ℝ} {u v w x : ι → ℝ}
  {c s su sv t κ : ℝ} {i j l m : ℕ}
omit [Fintype ι] in
theorem sector_add (R : Matrix ι ι ℝ) : sector R 1 + sector R (-1) = 1 := by
  unfold sector
  --> ⊢ 2⁻¹ • (1 + 1 • R) + 2⁻¹ • (1 + -1 • R) = 1
  module
theorem commute_sector (h : Commute B R) (c : ℝ) : Commute B (sector R c) :=
  ((Commute.one_right B).add_right (h.smul_right c)).smul_right _
theorem sector_mulVec (R : Matrix ι ι ℝ) (c : ℝ) (x : ι → ℝ) : sector R c *ᵥ x = (2⁻¹ : ℝ) • (x + c • R *ᵥ x) := by
  simp only [sector, smul_mulVec, add_mulVec, one_mulVec]
theorem trace_sector (R : Matrix ι ι ℝ) (c : ℝ) (B) : trace (sector R c * B) = (trace B + c * trace (R * B)) / 2 := by
  simp only [sector, Matrix.smul_mul, add_mul, one_mul, trace_smul, trace_add, smul_eq_mul, inv_mul_eq_div]
theorem sector_fix (hc : c * c = 1) (hw : R *ᵥ w = c • w) : sector R c *ᵥ w = w := by
  rw [sector_mulVec, hw, smul_smul, hc]
  --> ⊢ 2⁻¹ • (w + 1 • w) = w
  module
namespace Flip
variable (h : Flip T R)
include h
theorem sector_isSymm (c : ℝ) : (sector R c).IsSymm := (isSymm_one.add (h.symR.smul c)).smul _
theorem isSymm (c : ℝ) : (sector R c * T).IsSymm := by
  rw [IsSymm, transpose_mul, h.symT.eq, (h.sector_isSymm c).eq, commute_sector h.comm.symm c]
theorem twice (x : ι → ℝ) : R *ᵥ R *ᵥ x = x := by rw [mulVec_mulVec, h.sq, one_mulVec]
theorem sector_mem (hc : c * c = 1) (x : ι → ℝ) : R *ᵥ sector R c *ᵥ x = c • sector R c *ᵥ x := by
  simp only [sector_mulVec, mulVec_smul, mulVec_add, h.twice]
  --> ⊢ 2⁻¹ • (R *ᵥ x + c • x) = c • 2⁻¹ • (x + c • R *ᵥ x)
  rw [smul_comm c, smul_add c, smul_smul, hc, one_smul, add_comm]
theorem idem (hc : c * c = 1) : IsIdempotentElem (sector R c) :=
  ext_iff_mulVec.2 fun x => by rw [← mulVec_mulVec, sector_fix hc (h.sector_mem hc x)]
theorem pow (hc : c * c = 1) (hj : 1 ≤ j) : (sector R c * T) ^ j = sector R c * T ^ j := by
  rw [(commute_sector h.comm.symm c).symm.mul_pow, (h.idem hc).pow_eq (by omega)]
theorem mulVec (hc : c * c = 1) (hw : R *ᵥ w = c • w) : (sector R c * T) *ᵥ w = T *ᵥ w := by
  rw [← commute_sector h.comm.symm c, ← mulVec_mulVec, sector_fix hc hw]
theorem split (x y : ι → ℝ) :
    x ⬝ᵥ y = sector R 1 *ᵥ x ⬝ᵥ sector R 1 *ᵥ y + sector R (-1) *ᵥ x ⬝ᵥ sector R (-1) *ᵥ y := by
  rw [form_comm (h.sector_isSymm 1), form_comm (h.sector_isSymm (-1)), mulVec_mulVec, mulVec_mulVec,
    h.idem (by norm_num), h.idem (by norm_num), ← dotProduct_add, ← add_mulVec, sector_add, one_mulVec,
    dotProduct_comm]
theorem form_eq_zero {a b : ℝ} (hB : R * B = c • (B * R)) (hu : R *ᵥ u = a • u) (hv : R *ᵥ v = b • v)
    (hne : c * b ≠ a) : u ⬝ᵥ B *ᵥ v = 0 := by
  have e := form_comm h.symR u (B *ᵥ v)
  --> e : u ⬝ᵥ R *ᵥ B *ᵥ v = B *ᵥ v ⬝ᵥ R *ᵥ u
  rw [mulVec_mulVec, hB, hu, dotProduct_comm (B *ᵥ v)] at e
  --> e : u ⬝ᵥ (c • (B * R)) *ᵥ v = a • u ⬝ᵥ B *ᵥ v
  simp only [smul_mulVec, ← mulVec_mulVec, hv, mulVec_smul, dotProduct_smul, smul_dotProduct, smul_smul] at e
  --> e : (c * b) • (u ⬝ᵥ B *ᵥ v) = a • (u ⬝ᵥ B *ᵥ v)
  exact (mul_eq_mul_right_iff.1 e).resolve_left hne
theorem top_mem (hc : c * c = 1) (hv : IsTop (sector R c * T) l κ v s) : R *ᵥ v = c • v := by
  have e := h.sector_mem hc (T *ᵥ v)
  --> e : R *ᵥ sector R c *ᵥ T *ᵥ v = c • sector R c *ᵥ T *ᵥ v
  rw [mulVec_mulVec v, hv.eig, mulVec_smul, smul_comm] at e
  --> e : s • R *ᵥ v = s • c • v
  exact MulAction.injective₀ hv.pos.ne' e
theorem top_eig (hc : c * c = 1) (hv : IsTop (sector R c * T) l κ v s) : T *ᵥ v = s • v := by
  rw [← h.mulVec hc (h.top_mem hc hv), hv.eig]
theorem second (hP : Flip T P) (hR : Commute P R) (c : ℝ) : Flip (sector R c * T) P :=
  ⟨h.isSymm c, hP.symR, hP.sq, (commute_sector hR c).mul_right hP.comm⟩
end Flip
open Filter in
theorem Dominant.eventually {f} {F : ℕ → ℕ → ℝ} (l : ∀ m, 2 ≤ m → Tendsto (F · m) atTop (nhds (f m))) :
    Dominant f t → ∀ᶠ n in atTop, Dominant (F n) t
  | ⟨m, a, b, h⟩ => ((((l m b).pow 2).sub (l _ (by omega))).eventually_lt (((l m b).max tendsto_const_nhds).const_mul _) h).mono
    fun _ h => ⟨m, a, b, h⟩
namespace IsTop
variable (h : IsTop S l κ v s)
include h
theorem of_commute (hB : Commute B S) : B *ᵥ v = (v ⬝ᵥ B *ᵥ v) • v :=
  h.uniq (by rw [mulVec_mulVec, ← hB.eq, ← mulVec_mulVec, h.eig, mulVec_smul]) le_rfl
theorem of_perm (e : Equiv.Perm ι) (he : S.submatrix e e = S) : ∃ c : ℝ, c * c = 1 ∧ v = c • (v ∘ e) := by
  have a : v ∘ e = (v ⬝ᵥ v ∘ e) • v := by
    refine h.uniq ?_ le_rfl
    --> ⊢ S *ᵥ v ∘ ⇑e = s • v ∘ ⇑e
    rw [← he, submatrix_mulVec_equiv, Function.comp_assoc, Equiv.self_comp_symm, Function.comp_id, h.eig]
    --> ⊢ (s • v) ∘ ⇑e = s • v ∘ ⇑e
    rfl
  generalize v ⬝ᵥ v ∘ e = c at a
  --> c : ℝ;  a : v ∘ ⇑e = c • v
  have b : c * c = 1 := by simpa [a, h.unit] using comp_equiv_dotProduct_comp_equiv v v e
  exact ⟨c, b, by rw [a, smul_smul, b, one_smul]⟩
theorem parity (hP : Flip S P) (hd : l * κ ≤ 1 / 50) (h1 : -1 / 2 ≤ trace (P * S ^ l)) : P *ᵥ v = v := by
  have a := h.of_commute hP.comm
  --> a : P *ᵥ v = (v ⬝ᵥ P *ᵥ v) • v
  have b := (abs_le.1 ((h.near le_rfl hd).2 P)).2
  --> b : (P * S ^ l).trace - (P * vecMulVec v v).trace ≤ 33 / 10 * (↑l * κ) * ‖P‖
  have n : ‖P‖ ≤ 1 := by
    have e := l2_opNorm_conjTranspose_mul_self P
    --> e : ‖Pᴴ * P‖ = ‖P‖ * ‖P‖
    rw [conjTranspose_eq_transpose_of_trivial, hP.symR.eq, hP.sq] at e
    --> e : ‖1‖ = ‖P‖ * ‖P‖
    linarith [IsStarProjection.norm_le _ (.one (Matrix ι ι ℝ)), sq_nonneg (‖P‖ - 1)]
  grw [trace_mul_outer, hd, n] at b
  --> b : (P * S ^ l).trace - v ⬝ᵥ P *ᵥ v ≤ 33 / 10 * (1 / 50) * 1
  generalize v ⬝ᵥ P *ᵥ v = c at a b
  --> c : ℝ;  a : P *ᵥ v = c • v;  b : (P * S ^ l).trace - c ≤ 33 / 10 * (1 / 50) * 1
  have e : c * c = 1 := by simpa [a, mulVec_smul, h.unit] using congrArg (v ⬝ᵥ ·) (hP.twice v)
  rcases mul_self_eq_one_iff.1 e with rfl | rfl
  --> a : P *ᵥ v = 1 • v;  b : (P * S ^ l).trace - 1 ≤ 33 / 10 * (1 / 50) * 1;  e : 1 * 1 = 1
  · rw [a, one_smul]
  --> a : P *ᵥ v = -1 • v;  b : (P * S ^ l).trace - -1 ≤ 33 / 10 * (1 / 50) * 1;  e : -1 * -1 = 1
  · linarith
theorem gap (hP : Flip S P) (hv : P *ᵥ v = v) (ht : 0 ≤ t) (g : Dominant (fun m => trace (sector P 1 * S ^ m)) t) (hx : P *ᵥ x = x) (hvx : v ⬝ᵥ x = 0) :
    S *ᵥ x ⬝ᵥ S *ᵥ x ≤ t ^ 2 * (x ⬝ᵥ x) := by
  have e {w} (hw : P *ᵥ w = w) := hP.mulVec (c := 1) (w := w) (by norm_num) (by rw [hw, one_smul])
  --> e : ∀ {w : ι → ℝ}, P *ᵥ w = w → (sector P 1 * S) *ᵥ w = S *ᵥ w
  obtain ⟨m, hm, h0, g⟩ := g
  --> m : ℕ;  hm : Even m;  h0 : 2 ≤ m
  --> g : … m ^ 2 - (fun m => (sector P 1 * S ^ m).trace) (m + m) < t ^ m * max ((fun m => (sector P 1 * S ^ m).trace) m) (t ^ m)
  replace h0 := one_le_two.trans h0
  --> h0 : 1 ≤ m
  rw [← e hx]
  --> ⊢ (sector P 1 * S) *ᵥ x ⬝ᵥ (sector P 1 * S) *ᵥ x ≤ t ^ 2 * x ⬝ᵥ x
  refine gap_of_trace (hP.isSymm 1) h.unit ((e hv).trans h.eig) hm h0 ht ?_ hvx
  --> ⊢ ((sector P 1 * S) ^ m).trace ≤ s ^ m + t ^ m
  have a := le_of_abs_le (abs_trace_mul_pow_le (hP.isSymm 1) hm (S ^ m))
  --> a : (S ^ m * (sector P 1 * S) ^ m).trace ≤ ‖S ^ m‖ * ((sector P 1 * S) ^ m).trace
  have b := trace_pow_nonneg (hP.isSymm 1) hm
  --> b : 0 ≤ ((sector P 1 * S) ^ m).trace
  rw [hP.pow (by norm_num) h0] at a b ⊢
  --> a : (S ^ m * (sector P 1 * S ^ m)).trace ≤ ‖S ^ m‖ * (sector P 1 * S ^ m).trace
  --> b : 0 ≤ (sector P 1 * S ^ m).trace  ⊢ (sector P 1 * S ^ m).trace ≤ s ^ m + t ^ m
  grw [norm_pow_le' _ h0, h.norm, trace_mul_comm, mul_assoc, ← pow_add] at a
  --> a : (sector P 1 * S ^ (m + m)).trace ≤ s ^ m * (sector P 1 * S ^ m).trace
  by_contra! c
  --> c : s ^ m + t ^ m < (sector P 1 * S ^ m).trace  ⊢ False
  rw [max_eq_left (by linarith [hm.pow_nonneg s])] at g
  --> g : … < t ^ m * … m
  linarith [mul_le_mul_of_nonneg_right c.le b]
theorem abs_le : |s - 1| ≤ 2 * κ := _root_.abs_le.2 ⟨by linarith [h.ge, h.le], by linarith [h.ge, h.le]⟩
end IsTop
theorem exp_mulVec (h : H *ᵥ v = c • v) : NormedSpace.exp H *ᵥ v = Real.exp c • v := by
  have p (k : ℕ) : H ^ k *ᵥ v = c ^ k • v := by
    induction k with
    --> ⊢ H ^ 0 *ᵥ v = c ^ 0 • v
    | zero => simp
    --> ih : H ^ k *ᵥ v = c ^ k • v  ⊢ H ^ (k + 1) *ᵥ v = c ^ (k + 1) • v
    | succ k ih => rw [pow_succ, ← mulVec_mulVec, h, mulVec_smul, ih, smul_smul, pow_succ']
  have a := (NormedSpace.exp_series_hasSum_exp' (𝕂 := ℝ) H).map (mulVec.addMonoidHomLeft v)
    (continuous_id.matrix_mulVec continuous_const)
  --> a : HasSum (⇑(mulVec.addMonoidHomLeft v) ∘ fun n => (↑n.factorial)⁻¹ • H ^ n) ((mulVec.addMonoidHomLeft v) (NormedSpace.exp H))
  rw [Real.exp_eq_exp_ℝ]
  --> ⊢ NormedSpace.exp H *ᵥ v = NormedSpace.exp c • v
  refine a.unique ?_
  --> ⊢ HasSum (⇑(mulVec.addMonoidHomLeft v) ∘ fun n => (↑n.factorial)⁻¹ • H ^ n) (NormedSpace.exp c • v)
  convert (NormedSpace.exp_series_hasSum_exp' (𝕂 := ℝ) c).smul_const v with k
  --> k : ℕ
  --> ⊢ (⇑(mulVec.addMonoidHomLeft v) ∘ fun n => (↑n.factorial)⁻¹ • H ^ n) k = ((↑k.factorial)⁻¹ • c ^ k) • v
  simp [mulVec.addMonoidHomLeft, smul_mulVec, p, smul_smul]
omit [DecidableEq ι] in
theorem exists_isGround [Nonempty ι] (H : Matrix ι ι ℝ) : ∃ x, IsGround H x := by
  obtain ⟨x, hx, h⟩ := (isCompact_sphere (0 : EuclideanSpace ℝ ι) 1).exists_isMinOn
    (NormedSpace.sphere_nonempty.2 zero_le_one) (f := fun x => x.ofLp ⬝ᵥ H *ᵥ x.ofLp)
    (Continuous.continuousOn (by fun_prop))
  --> x : EuclideanSpace ℝ ι;  hx : x ∈ Metric.sphere 0 1
  --> h : IsMinOn (fun x => x.ofLp ⬝ᵥ H *ᵥ x.ofLp) (Metric.sphere 0 1) x
  have e (y : ι → ℝ) : y ⬝ᵥ y = 1 ↔ WithLp.toLp 2 y ∈ Metric.sphere 0 1 := by
    rw [dot_self_eq, mem_sphere_zero_iff_norm, pow_eq_one_iff_of_nonneg (norm_nonneg _) two_ne_zero]
  exact ⟨x.ofLp, (e _).2 hx, fun y hy => h ((e y).1 hy)⟩
theorem IsGround.eig (h : IsGround H x) (hH : H.IsSymm) : H *ᵥ x = (x ⬝ᵥ H *ᵥ x) • x := by
  have p : (H - (x ⬝ᵥ H *ᵥ x) • 1).PosSemidef := by
    refine .of_dotProduct_mulVec_nonneg (isHermitian_iff_isSymm.2 (hH.sub (isSymm_one.smul _))) fun y => ?_
    --> y : ι → ℝ  ⊢ 0 ≤ star y ⬝ᵥ (H - (x ⬝ᵥ H *ᵥ x) • 1) *ᵥ y
    rcases eq_or_ne y 0 with rfl | hy
    --> ⊢ 0 ≤ star 0 ⬝ᵥ (H - (x ⬝ᵥ H *ᵥ x) • 1) *ᵥ 0
    · simp
    --> hy : y ≠ 0
    have pos : 0 < y ⬝ᵥ y := (dot_self_nonneg y).lt_of_ne' (mt dotProduct_self_eq_zero.1 hy)
    have a := h.2 (√(y ⬝ᵥ y)⁻¹ • y)
    --> a : √(y ⬝ᵥ y)⁻¹ • y ⬝ᵥ √(y ⬝ᵥ y)⁻¹ • y = 1 → x ⬝ᵥ H *ᵥ x ≤ √(y ⬝ᵥ y)⁻¹ • y ⬝ᵥ H *ᵥ √(y ⬝ᵥ y)⁻¹ • y
    simp only [mulVec_smul, dotProduct_smul, smul_dotProduct, smul_eq_mul, ← mul_assoc,
      Real.mul_self_sqrt (inv_nonneg.2 pos.le), le_inv_mul_iff₀' pos] at a
    --> a : (y ⬝ᵥ y)⁻¹ * y ⬝ᵥ y = 1 → x ⬝ᵥ H *ᵥ x * y ⬝ᵥ y ≤ y ⬝ᵥ H *ᵥ y
    simpa [sub_mulVec, smul_mulVec] using a (inv_mul_cancel₀ pos.ne')
  suffices ∀ K : Matrix ι ι ℝ, K.PosSemidef → x ⬝ᵥ K *ᵥ x = 0 → K *ᵥ x = 0 by
    --> this : ∀ (K : Matrix ι ι ℝ), K.PosSemidef → x ⬝ᵥ K *ᵥ x = 0 → K *ᵥ x = 0
    simpa [sub_mulVec, smul_mulVec, h.1, sub_eq_zero] using this _ p
  intro K p e
  --> K : Matrix ι ι ℝ;  p : K.PosSemidef;  e : x ⬝ᵥ K *ᵥ x = 0
  have s y : x ⬝ᵥ K *ᵥ y = K *ᵥ x ⬝ᵥ y := by rw [dotProduct_mulVec, ← mulVec_transpose, isHermitian_iff_isSymm.1 p.1]
  generalize hy : K *ᵥ x = y at s e
  --> y : ι → ℝ;  hy : K *ᵥ x = y;  s : ∀ (y_1 : ι → ℝ), x ⬝ᵥ K *ᵥ y_1 = y ⬝ᵥ y_1;  e : x ⬝ᵥ y = 0  ⊢ y = 0
  have := discrim_le_zero (a := y ⬝ᵥ K *ᵥ y) (b := 2 * y ⬝ᵥ y) (c := 0) fun t =>
    (p.dotProduct_mulVec_nonneg (x + t • y)).trans_eq (by simp [mulVec_add, mulVec_smul, s, hy, e]; /-> t : ℝ  ⊢ t * y ⬝ᵥ y + t * (y ⬝ᵥ y + t * y ⬝ᵥ K *ᵥ y) = y ⬝ᵥ K *ᵥ y * (t * t) + 2 * y ⬝ᵥ y * t -/ ring)
  --> this : discrim (y ⬝ᵥ K *ᵥ y) (2 * y ⬝ᵥ y) 0 ≤ 0
  simpa [discrim] using this
theorem IsGround.sector_eq {r τ : ℝ} (hx : IsGround H x) (hH : Flip H R) (hT : Flip T R)
    (e : T = r • NormedSpace.exp ((-τ) • H)) (hr : 0 ≤ r) (hτ : 0 ≤ τ) (hc : c * c = 1)
    (hv : IsTop (sector R c * T) l κ v s) : ∃ a : ℝ, sector R c *ᵥ x = a • v := by
  have act {w : ι → ℝ} {E : ℝ} (hw : H *ᵥ w = E • w) : T *ᵥ w = (r * Real.exp (-τ * E)) • w := by
    rw [e, smul_mulVec, exp_mulVec (by rw [smul_mulVec, hw, smul_smul]), smul_smul]
  have c1 := commute_sector hH.comm.symm c
  --> c1 : Commute H (sector R c)
  have c2 : Commute H T := e ▸ ((Commute.refl H).smul_right _).exp_right.smul_right _
  have e1 := congrArg (v ⬝ᵥ ·) ((hT.top_eig hc hv).symm.trans (act (hv.of_commute (c1.mul_right c2))))
  --> e1 : v ⬝ᵥ s • v = v ⬝ᵥ (r * Real.exp (-τ * v ⬝ᵥ H *ᵥ v)) • v
  simp only [dotProduct_smul, hv.unit, smul_eq_mul, mul_one] at e1
  --> e1 : s = r * Real.exp (-τ * v ⬝ᵥ H *ᵥ v)
  refine ⟨_, hv.uniq ((hT.mulVec hc (hT.sector_mem hc x)).trans (act (E := x ⬝ᵥ H *ᵥ x) ?_)) ?_⟩
  --> ⊢ H *ᵥ sector R c *ᵥ x = (x ⬝ᵥ H *ᵥ x) • sector R c *ᵥ x
  · rw [mulVec_mulVec, c1, ← mulVec_mulVec, ← mulVec_smul, ← hx.eig hH.symT]
  --> ⊢ s ≤ r * Real.exp (-τ * x ⬝ᵥ H *ᵥ x)
  · grw [e1, neg_mul, neg_mul, hx.2 v hv.unit]
namespace Doublet
variable (h : Doublet T R l κ u v su sv)
include h
theorem Ru : R *ᵥ u = (1 : ℝ) • u := h.top_mem (by norm_num) h.even
theorem Rv : R *ᵥ v = (-1 : ℝ) • v := h.top_mem (by norm_num) h.odd
theorem orth : u ⬝ᵥ v = 0 := by
  simpa using h.form_eq_zero (B := 1) (c := 1) (by simp) h.Ru h.Rv (by norm_num)
theorem near (hj : l ≤ j) (hd : j * κ ≤ 1 / 50) :
    Near (T ^ j) (vecMulVec u u + vecMulVec v v) (33 / 5 * (j * κ)) := by
  have a := (h.even.near hj hd).add (h.odd.near hj hd)
  --> a : Near ((sector R 1 * T) ^ j + (sector R (-1) * T) ^ j) (vecMulVec u u + vecMulVec v v) (33 / 10 * (↑j * κ) + 33 / 10 * (↑j * κ))
  rw [h.pow (by norm_num) (h.one_le.trans hj), h.pow (by norm_num) (h.one_le.trans hj), ← add_mul, sector_add,
    one_mul] at a
  --> a : Near (T ^ j) (vecMulVec u u + vecMulVec v v) (33 / 10 * (↑j * κ) + 33 / 10 * (↑j * κ))
  exact a.mono (by linarith)
theorem one (hi : l ≤ i) (hj : l ≤ j) (di : i * κ ≤ 1 / 50) (dj : j * κ ≤ 1 / 50) (hB : ‖B‖ ≤ c) :
    |trace (B * T ^ i) - trace (B * T ^ j)| ≤ 33 / 5 * c * (i * κ + j * κ) := by
  obtain ⟨a, a'⟩ := h.near hi di
  --> a : 0 ≤ 33 / 5 * (↑i * κ)
  --> a' : ∀ (B : Matrix ι ι ℝ), |(B * T ^ i).trace - (B * (vecMulVec u u + vecMulVec v v)).trace| ≤ 33 / 5 * (↑i * κ) * ‖B‖
  obtain ⟨b, b'⟩ := h.near hj dj
  --> b : 0 ≤ 33 / 5 * (↑j * κ)
  --> b' : ∀ (B : Matrix ι ι ℝ), |(B * T ^ j).trace - (B * (vecMulVec u u + vecMulVec v v)).trace| ≤ 33 / 5 * (↑j * κ) * ‖B‖
  grw [abs_sub_le _ (trace (B * (vecMulVec u u + vecMulVec v v))), a', abs_sub_comm, b', hB]
  --> ⊢ 33 / 5 * (↑i * κ) * c + 33 / 5 * (↑j * κ) * c ≤ 33 / 5 * c * (↑i * κ + ↑j * κ)
  linarith
theorem deep (hl : Even l) (hm : l ≤ m) (H : Deep l m κ) (mj : m ≤ j) (hd : j * κ ≤ 1 / 50) :
    Near (T ^ j) (vecMulVec u u + vecMulVec v v) (13 / 5 * (j * κ)) := by
  have hj := hm.trans mj
  --> hj : l ≤ j
  have a := (h.even.deep (h.isSymm _) hl h.one_le hm mj hd H).add (h.odd.deep (h.isSymm _) hl h.one_le hm mj hd H)
  --> a : Near ((sector R 1 * T) ^ j + (sector R (-1) * T) ^ j) (vecMulVec u u + vecMulVec v v) (13 / 10 * (↑j * κ) + 13 / 10 * (↑j * κ))
  rw [h.pow (by norm_num) (h.one_le.trans hj), h.pow (by norm_num) (h.one_le.trans hj), ← add_mul, sector_add, one_mul] at a
  --> a : Near (T ^ j) (vecMulVec u u + vecMulVec v v) (13 / 10 * (↑j * κ) + 13 / 10 * (↑j * κ))
  exact a.mono (by linarith)
theorem first (hS : S.IsSymm) (e : S * S = T) (hB : ‖B‖ ≤ c) :
    |trace (B * T) - trace (B * (vecMulVec u u + vecMulVec v v))| ≤ c * (trace T - 2 + 5 * κ) := by
  have x := h.top_eig (by norm_num) h.even
  --> x : T *ᵥ u = su • u
  have y := h.top_eig (by norm_num) h.odd
  --> y : T *ᵥ v = sv • v
  obtain ⟨C, E⟩ : ∃ C : Matrix ι ι ℝ, Cᵀ * C = T - su • vecMulVec u u - sv • vecMulVec v v := by
    refine ⟨S * (1 - vecMulVec u u - vecMulVec v v), ?_⟩
    --> ⊢ (S * (1 - vecMulVec u u - vecMulVec v v))ᵀ * (S * (1 - vecMulVec u u - vecMulVec v v)) = …
    rw [transpose_mul, hS.eq, mul_assoc, ← mul_assoc S, e, ((isSymm_one.sub (isSymm_outer u)).sub (isSymm_outer v)).eq]
    --> ⊢ (1 - vecMulVec u u - vecMulVec v v) * (T * (1 - vecMulVec u u - vecMulVec v v)) = …
    simp [mul_sub, sub_mul, mul_vecMulVec, vecMulVec_mul, ← mulVec_transpose, h.symT.eq, x, y, vecMulVec_mulVec,
      h.even.unit, h.odd.unit, h.orth, dotProduct_comm v u]
  have a : |trace (B * (Cᵀ * C))| ≤ c * trace (Cᵀ * C) := by
    grw [trace_gram, trace_mul_gram, Finset.mul_sum, Finset.abs_sum_le_sum_abs]
    --> ⊢ ∑ i, |C i ⬝ᵥ B *ᵥ C i| ≤ ∑ i, c * C i ⬝ᵥ C i
    exact Finset.sum_le_sum fun i _ => (abs_form_le ..).trans (mul_le_mul_of_nonneg_right hB (dot_self_nonneg _))
  have b {S : Matrix ι ι ℝ} {w s} (k : IsTop S l κ w s) := abs_le.1 ((abs_mul (w ⬝ᵥ B *ᵥ w) (s - 1)).trans_le
    (mul_le_mul (d := s - 1 + 5 / 2 * κ) (by grw [abs_form_le, k.unit, mul_one, hB])
      (abs_le.2 ⟨by linarith only [k.ge, k.le], by linarith only [k.ge, k.le]⟩) (abs_nonneg _) ((norm_nonneg _).trans hB)))
  --> b : ∀ {S : Matrix ι ι ℝ} {w : ι → ℝ} {s : ℝ}, IsTop S l κ w s → -(c * (s - 1 + 5 / 2 * κ)) ≤ w ⬝ᵥ B *ᵥ w * (s - 1) ∧ w ⬝ᵥ B *ᵥ w * (s - 1) ≤ c * (s - 1 + 5 / 2 * κ)
  simp only [E, mul_sub B, mul_add B, trace_sub, trace_add, Matrix.mul_smul, trace_smul, trace_mul_outer, trace_vecMulVec,
    h.even.unit, h.odd.unit, smul_eq_mul, abs_le] at a ⊢
  --> a : -(c * (T.trace - su * 1 - sv * 1)) ≤ (B * T).trace - su * u ⬝ᵥ B *ᵥ u - sv * v ⬝ᵥ B *ᵥ v ∧ (B * T).trace - su * u ⬝ᵥ B *ᵥ u - sv * v ⬝ᵥ B *ᵥ v ≤ c * (T.trace - su * 1 - sv * 1)
  --> ⊢ -(c * (T.trace - 2 + 5 * κ)) ≤ (B * T).trace - (u ⬝ᵥ B *ᵥ u + v ⬝ᵥ B *ᵥ v) ∧ (B * T).trace - (u ⬝ᵥ B *ᵥ u + v ⬝ᵥ B *ᵥ v) ≤ c * (T.trace - 2 + 5 * κ)
  constructor <;> linarith only [a, b h.even, b h.odd]
theorem two {d d'} (a : Near (T ^ i) (vecMulVec u u + vecMulVec v v) d) (b : Near (T ^ j) (vecMulVec u u + vecMulVec v v) d')
    (di : d ≤ 33 / 250) (hB : ‖B‖ ≤ c) (hB' : ‖B'‖ ≤ c)
    (sB : B.IsSymm) (sB' : B'.IsSymm) (hR : R * B = (-1 : ℝ) • (B * R)) :
    |trace (B * T ^ i * B' * T ^ j) - 2 * ((u ⬝ᵥ B *ᵥ v) * (u ⬝ᵥ B' *ᵥ v))| ≤
      8 / 7 * c ^ 2 * (d + d') := by
  have sQ := (isSymm_outer u).add (isSymm_outer v)
  --> sQ : (vecMulVec u u + vecMulVec v v).IsSymm
  generalize hQ : vecMulVec u u + vecMulVec v v = Q at a b sQ
  --> Q : Matrix ι ι ℝ;  hQ : vecMulVec u u + vecMulVec v v = Q;  a : Near (T ^ i) Q d
  --> b : Near (T ^ j) Q d';  sQ : Q.IsSymm
  have n1 : ‖Q‖ ≤ 1 := by
    refine IsStarProjection.norm_le _ ⟨?_, isHermitian_iff_isSymm.2 sQ⟩
    --> ⊢ IsIdempotentElem Q
    simp [← hQ, IsIdempotentElem, add_mul, mul_add, vecMulVec_mul_vecMulVec, h.even.unit, h.odd.unit, h.orth,
      dotProduct_comm v u]
  have n2 : ‖T ^ i‖ ≤ 283 / 250 := by
    linarith [a.norm_le ((h.symT.pow i).sub sQ), norm_sub_norm_le (T ^ i) Q]
  have e1 : trace (B' * Q * B * Q) = 2 * ((u ⬝ᵥ B *ᵥ v) * (u ⬝ᵥ B' *ᵥ v)) := by
    simp only [← hQ, add_mul, mul_add, trace_add, trace_mul_outer, ← mulVec_mulVec, vecMulVec_mulVec,
      op_smul_eq_smul, mulVec_smul, dotProduct_smul, smul_eq_mul, form_comm sB v u, form_comm sB' v u,
      h.form_eq_zero hR h.Ru h.Ru (by norm_num), h.form_eq_zero hR h.Rv h.Rv (by norm_num)]
    --> ⊢ 0 * u ⬝ᵥ B' *ᵥ u + u ⬝ᵥ B *ᵥ v * u ⬝ᵥ B' *ᵥ v + (u ⬝ᵥ B *ᵥ v * u ⬝ᵥ B' *ᵥ v + 0 * v ⬝ᵥ B' *ᵥ v) = 2 * (u ⬝ᵥ B *ᵥ v * u ⬝ᵥ B' *ᵥ v)
    ring
  have e2 : trace (B * T ^ i * B' * Q) = trace (B' * Q * B * T ^ i) := by
    rw [mul_assoc, trace_mul_comm, ← mul_assoc]
  have hc := (norm_nonneg _).trans hB
  --> hc : 0 ≤ c
  obtain ⟨a, a'⟩ := a
  --> a : 0 ≤ d;  a' : ∀ (B : Matrix ι ι ℝ), |(B * T ^ i).trace - (B * Q).trace| ≤ d * ‖B‖
  obtain ⟨b, b'⟩ := b
  --> b : 0 ≤ d';  b' : ∀ (B : Matrix ι ι ℝ), |(B * T ^ j).trace - (B * Q).trace| ≤ d' * ‖B‖
  grw [← e1, abs_sub_le _ (trace (B * T ^ i * B' * Q)), b', e2, a', norm_mul₃_le, norm_mul₃_le, hB, hB', n1, n2]
  --> ⊢ d' * (c * (283 / 250) * c) + d * (c * 1 * c) ≤ 8 / 7 * c ^ 2 * (d + d')
  linarith [mul_nonneg a (sq_nonneg c), mul_nonneg b (sq_nonneg c)]
theorem ground {r τ : ℝ} (hx : IsGround H x) (hH : Flip H R) (e : T = r • NormedSpace.exp ((-τ) • H))
    (hr : 0 ≤ r) (hτ : 0 ≤ τ) (hd : l * κ ≤ 1 / 50) (hB : Commute B R) :
    |x ⬝ᵥ B *ᵥ x - trace (B * T ^ l) / 2| ≤ 33 / 10 * (l * κ) * ‖B‖ + |trace (R * (B * T ^ l))| / 2 := by
  have key {c w s} (hc : c * c = 1) (hw : IsTop (sector R c * T) l κ w s) :
      |sector R c *ᵥ x ⬝ᵥ sector R c *ᵥ (B *ᵥ x - (trace (B * T ^ l) / 2) • x)| ≤
        (sector R c *ᵥ x ⬝ᵥ sector R c *ᵥ x) * (33 / 10 * (l * κ) * ‖B‖ + |trace (R * (B * T ^ l))| / 2) := by
    obtain ⟨a, ha⟩ := hx.sector_eq hH h.toFlip e hr hτ hc hw
    --> a : ℝ;  ha : sector R c *ᵥ x = a • w
    have n := (hw.near le_rfl hd).2 B
    --> n : |(B * (sector R c * T) ^ l).trace - (B * vecMulVec w w).trace| ≤ 33 / 10 * (↑l * κ) * ‖B‖
    rw [h.pow hc h.one_le, ← mul_assoc, commute_sector hB c, mul_assoc, trace_sector, trace_mul_outer] at n
    --> n : |((B * T ^ l).trace + c * (R * (B * T ^ l)).trace) / 2 - w ⬝ᵥ B *ᵥ w| ≤ 33 / 10 * (↑l * κ) * ‖B‖
    rw [mulVec_sub, mulVec_mulVec, ← commute_sector hB c, ← mulVec_mulVec, mulVec_smul, ha, mulVec_smul,
      smul_comm _ a, ← smul_sub]
    --> ⊢ |a • w ⬝ᵥ a • (B *ᵥ w - ((B * T ^ l).trace / 2) • w)| ≤ a • w ⬝ᵥ a • w * …
    simp only [dotProduct_smul, smul_dotProduct, smul_eq_mul, ← mul_assoc a, hw.unit, mul_one]
    --> ⊢ |a * a * w ⬝ᵥ …| ≤ a * a * …
    rw [abs_mul, abs_mul_self, dotProduct_sub, dotProduct_smul, hw.unit, smul_eq_mul]
    --> ⊢ a * a * |w ⬝ᵥ B *ᵥ w - (B * T ^ l).trace / 2 * 1| ≤ …
    refine mul_le_mul_of_nonneg_left ?_ (mul_self_nonneg a)
    --> ⊢ |w ⬝ᵥ B *ᵥ w - (B * T ^ l).trace / 2 * 1| ≤ 33 / 10 * (↑l * κ) * ‖B‖ + |(R * (B * T ^ l)).trace| / 2
    have := abs_le.1 (le_refl |trace (R * (B * T ^ l))|)
    --> this : -|(R * (B * T ^ l)).trace| ≤ (R * (B * T ^ l)).trace ∧ (R * (B * T ^ l)).trace ≤ |(R * (B * T ^ l)).trace|
    rw [abs_le] at n ⊢
    --> n : -(33 / 10 * (↑l * κ) * ‖B‖) ≤ … ∧ ((B * T ^ l).trace + c * (R * (B * T ^ l)).trace) / 2 - w ⬝ᵥ B *ᵥ w ≤ 33 / 10 * (↑l * κ) * ‖B‖
    --> ⊢ -(33 / 10 * (↑l * κ) * ‖B‖ + |(R * (B * T ^ l)).trace| / 2) ≤ … ∧ w ⬝ᵥ B *ᵥ w - (B * T ^ l).trace / 2 * 1 ≤ …
    rcases mul_self_eq_one_iff.1 hc with rfl | rfl <;> constructor <;> linarith [n.1, n.2, this.1, this.2]
  have a := (abs_add_le _ _).trans (add_le_add (key (by norm_num) h.even) (key (by norm_num) h.odd))
  --> a : |sector R 1 *ᵥ x ⬝ᵥ sector R 1 *ᵥ (B *ᵥ x - ((B * T ^ l).trace / 2) • x) + sector R (-1) *ᵥ x ⬝ᵥ sector R (-1) *ᵥ (B *ᵥ x - ((B * T ^ l).trace / 2) • x)| ≤ sector R 1 *ᵥ x ⬝ᵥ sector R 1 *ᵥ x * (33 / 10 * (↑l * κ) * ‖B‖ + |(R * (B * T ^ l)).trace| / 2) + sector R (-1) *ᵥ x ⬝ᵥ sector R (-1) *ᵥ x * (33 / 10 * (↑l * κ) * ‖B‖ + |(R * (B * T ^ l)).trace| / 2)
  rwa [← add_mul, ← h.split, ← h.split, dotProduct_sub, dotProduct_smul, hx.1, one_mul, smul_eq_mul, mul_one] at a
theorem gap (hP : Flip T P) (hR : Commute P R) (hd : l * κ ≤ 1 / 50) (ht : 0 ≤ t)
    (tr : ∀ c ∈ ({1, -1} : Finset ℝ), -1 / 2 ≤ trace (P * (sector R c * T) ^ l) ∧
      Dominant (fun m => trace (sector P 1 * (sector R c * T) ^ m)) t) :
    P *ᵥ u = u ∧ P *ᵥ v = v ∧
      ∀ x, P *ᵥ x = x → u ⬝ᵥ x = 0 → v ⬝ᵥ x = 0 → T *ᵥ x ⬝ᵥ T *ᵥ x ≤ t ^ 2 * (x ⬝ᵥ x) := by
  have key {c w s} (hc : c * c = 1) (hw : IsTop (sector R c * T) l κ w s) : P *ᵥ w = w ∧ ∀ x, P *ᵥ x = x →
      w ⬝ᵥ x = 0 → sector R c *ᵥ T *ᵥ x ⬝ᵥ sector R c *ᵥ T *ᵥ x ≤ t ^ 2 * (sector R c *ᵥ x ⬝ᵥ sector R c *ᵥ x) := by
    obtain ⟨t1, t2⟩ := tr c (by simpa using mul_self_eq_one_iff.1 hc)
    --> t1 : -1 / 2 ≤ (P * (sector R c * T) ^ l).trace
    --> t2 : Dominant (fun m => (sector P 1 * (sector R c * T) ^ m).trace) t
    have p := hw.parity (h.second hP hR c) hd t1
    --> p : P *ᵥ w = w
    refine ⟨p, fun x hx hwx => ?_⟩
    --> x : ι → ℝ;  hx : P *ᵥ x = x;  hwx : w ⬝ᵥ x = 0
    rw [mulVec_mulVec, ← commute_sector h.comm.symm c, ← mulVec_mulVec, ← h.mulVec hc (h.sector_mem hc x)]
    --> ⊢ (sector R c * T) *ᵥ sector R c *ᵥ x ⬝ᵥ (sector R c * T) *ᵥ sector R c *ᵥ x ≤ …
    refine hw.gap (h.second hP hR c) p ht t2 ?_ ?_
    --> ⊢ P *ᵥ sector R c *ᵥ x = sector R c *ᵥ x
    · rw [mulVec_mulVec, commute_sector hR c, ← mulVec_mulVec, hx]
    --> ⊢ w ⬝ᵥ sector R c *ᵥ x = 0
    · rw [form_comm (h.sector_isSymm c), sector_fix hc (h.top_mem hc hw), dotProduct_comm, hwx]
  obtain ⟨a, a'⟩ := key (by norm_num) h.even
  --> a : P *ᵥ u = u
  --> a' : ∀ (x : ι → ℝ), P *ᵥ x = x → u ⬝ᵥ x = 0 → sector R 1 *ᵥ T *ᵥ x ⬝ᵥ sector R 1 *ᵥ T *ᵥ x ≤ t ^ 2 * sector R 1 *ᵥ x ⬝ᵥ sector R 1 *ᵥ x
  obtain ⟨b, b'⟩ := key (by norm_num) h.odd
  --> b : P *ᵥ v = v
  --> b' : ∀ (x : ι → ℝ), P *ᵥ x = x → v ⬝ᵥ x = 0 → sector R (-1) *ᵥ T *ᵥ x ⬝ᵥ sector R (-1) *ᵥ T *ᵥ x ≤ t ^ 2 * sector R (-1) *ᵥ x ⬝ᵥ sector R (-1) *ᵥ x
  refine ⟨a, b, fun x hx hu hv => ?_⟩
  --> x : ι → ℝ;  hx : P *ᵥ x = x;  hu : u ⬝ᵥ x = 0;  hv : v ⬝ᵥ x = 0
  rw [h.split (T *ᵥ x), h.split x, mul_add]
  --> ⊢ sector R 1 *ᵥ T *ᵥ x ⬝ᵥ sector R 1 *ᵥ T *ᵥ x + sector R (-1) *ᵥ T *ᵥ x ⬝ᵥ sector R (-1) *ᵥ T *ᵥ x ≤ t ^ 2 * sector R 1 *ᵥ x ⬝ᵥ sector R 1 *ᵥ x + t ^ 2 * sector R (-1) *ᵥ x ⬝ᵥ sector R (-1) *ᵥ x
  exact add_le_add (a' x hx hu) (b' x hx hv)
theorem of_perm (e : Equiv.Perm ι) (hT : T.submatrix e e = T) (hR : R.submatrix e e = R) :
    ∃ c : ℝ, c * c = 1 ∧ ∀ B : Matrix ι ι ℝ, u ⬝ᵥ B.submatrix e e *ᵥ v = c * (u ⬝ᵥ B *ᵥ v) := by
  have hS (c : ℝ) : (sector R c * T).submatrix e e = sector R c * T := by
    rw [submatrix_mul _ _ _ e _ e.bijective, hT]
    --> ⊢ (sector R c).submatrix ⇑e ⇑e * T = sector R c * T
    simp only [sector, submatrix_smul, submatrix_add, Pi.smul_apply, Pi.add_apply, hR, submatrix_one_equiv]
  obtain ⟨a, a1, ha⟩ := h.even.of_perm e (hS _)
  --> a : ℝ;  a1 : a * a = 1;  ha : u = a • u ∘ ⇑e
  obtain ⟨b, b1, hb⟩ := h.odd.of_perm e (hS _)
  --> b : ℝ;  b1 : b * b = 1;  hb : v = b • v ∘ ⇑e
  refine ⟨a * b, by rw [mul_mul_mul_comm, a1, b1, mul_one], fun B => ?_⟩
  --> B : Matrix ι ι ℝ  ⊢ u ⬝ᵥ B.submatrix ⇑e ⇑e *ᵥ v = a * b * u ⬝ᵥ B *ᵥ v
  conv_lhs => rw [ha, hb]
  --> ⊢ a • u ∘ ⇑e ⬝ᵥ B.submatrix ⇑e ⇑e *ᵥ b • v ∘ ⇑e = a * b * u ⬝ᵥ B *ᵥ v
  rw [mulVec_smul, smul_dotProduct, dotProduct_smul, submatrix_mulVec_equiv, comp_equiv_dotProduct_comp_equiv]
  --> ⊢ a • b • (u ⬝ᵥ B *ᵥ (v ∘ ⇑e) ∘ ⇑(Equiv.symm e)) = a * b * u ⬝ᵥ B *ᵥ v
  simp [Function.comp_assoc, mul_assoc]
end Doublet
end Neel.Obs
end
section -- Pert.Main
namespace Neel.Pert
open Matrix
open scoped RealInnerProductSpace
theorem HasJet.mul {f g : ℝ → ℝ} {β F0 F1 F2 G0 G1 G2 : ℝ} (hf : HasJet f β F0 F1 F2)
    (hg : HasJet g β G0 G1 G2) (df : ContDiffAt ℝ 2 f 0) (dg : ContDiffAt ℝ 2 g 0) :
    HasJet (f * g) β (F0 + G0) (F1 + G1) (F2 + G2) := by
  refine ⟨by rw [Pi.mul_apply, hf.1, hg.1, mul_add, Real.exp_add], ?_, ?_⟩
  --> ⊢ deriv (f * g) 0 = -β * (F1 + G1) * (f * g) 0
  · rw [deriv_mul (df.differentiableAt two_ne_zero) (dg.differentiableAt two_ne_zero), hf.2.1, hg.2.1,
      Pi.mul_apply]
    --> ⊢ -β * F1 * f 0 * g 0 + f 0 * (-β * G1 * g 0) = -β * (F1 + G1) * (f 0 * g 0)
    ring
  --> ⊢ iteratedDeriv 2 (f * g) 0 = ((β * (F1 + G1)) ^ 2 - 2 * β * (F2 + G2)) * (f * g) 0
  · rw [iteratedDeriv_mul df dg]
    --> ⊢ ∑ i ∈ Finset.range (2 + 1), ↑(Nat.choose 2 i) * iteratedDeriv i f 0 * iteratedDeriv (2 - i) g 0 = …
    simp [Finset.sum_range_succ, hf.2.1, hg.2.1, hf.2.2, hg.2.2]
    --> ⊢ f 0 * (((β * G1) ^ 2 - 2 * β * G2) * g 0) + 2 * (β * F1 * f 0) * (β * G1 * g 0) + ((β * F1) ^ 2 - 2 * β * F2) * f 0 * g 0 = … * (f 0 * g 0)
    ring
theorem hasJet_exp (β E0 E1 E2 : ℝ) :
    HasJet (fun z => Real.exp (-β * (E0 + z * E1 + z ^ 2 * E2))) β E0 E1 E2 := by
  have h := trace_exp_jets (.id ℝ ℝ) mul_comm (-β * E0) (-β * E1) (-β * E2)
  have e (s a b : ℝ) : Real.exp ((1 - s) * a) * b * Real.exp (s * a) = b * Real.exp a := by
    rw [mul_right_comm, ← Real.exp_add, ← add_mul, sub_add_cancel, one_mul, mul_comm]
  simp only [ContinuousLinearMap.id_apply, ← Real.exp_eq_exp_ℝ, smul_eq_mul, e] at h
  --> h : deriv (fun z => Real.exp (-β * E0 + z * (-β * E1) + z ^ 2 * (-β * E2))) 0 = -β * E1 * Real.exp (-β * E0) ∧ iteratedDeriv 2 (fun z => Real.exp (-β * E0 + z * (-β * E1) + z ^ 2 * (-β * E2))) 0 = 2 * (-β * E2 * Real.exp (-β * E0)) + ∫ (s : ℝ) in 0..1, -β * E1 * (-β * E1 * Real.exp (-β * E0))
  simp only [mul_left_comm _ (-β), ← mul_add] at h
  --> h : deriv (fun z => Real.exp (-β * (E0 + z * E1 + z ^ 2 * E2))) 0 = -β * E1 * Real.exp (-β * E0) ∧ iteratedDeriv 2 (fun z => Real.exp (-β * (E0 + z * E1 + z ^ 2 * E2))) 0 = …
  refine ⟨by simp, h.1.trans (by simp), h.2.trans ?_⟩
  --> ⊢ 2 * (-β * E2 * Real.exp (-β * E0)) + ∫ (s : ℝ) in 0..1, -β * E1 * (-β * E1 * Real.exp (-β * E0)) = ((β * E1) ^ 2 - 2 * β * E2) * … 0
  simp
  --> ⊢ -(2 * (β * E2 * Real.exp (-(β * E0)))) + β * E1 * (β * E1 * Real.exp (-(β * E0))) = ((β * E1) ^ 2 - 2 * β * E2) * Real.exp (-(β * E0))
  ring
variable {ι : Type} [Fintype ι] [DecidableEq ι] {K W U P : Matrix ι ι ℝ}
omit [DecidableEq ι] in
theorem inner_eq (x y : EuclideanSpace ℝ ι) : ⟪x, y⟫ = x.ofLp ⬝ᵥ y.ofLp := dotProduct_comm _ _
theorem lin_apply (K : Matrix ι ι ℝ) (x) : (toEuclideanLin K x).ofLp = K *ᵥ x.ofLp := rfl
theorem lin_mul (K W : Matrix ι ι ℝ) (x) :
    toEuclideanLin (K * W) x = toEuclideanLin K (toEuclideanLin W x) :=
  congrArg (WithLp.toLp 2) (mulVec_mulVec _ _ _).symm
theorem lin_symm (h : K.IsSymm) : (toEuclideanLin K).IsSymmetric :=
  isSymmetric_toEuclideanLin_iff.2 (isHermitian_iff_isSymm.2 h)
theorem Trial.unit {B ψ0 ψ1 ψ2} (T : Trial K W U P B ψ0 ψ1 ψ2) : ∃ φ0 φ1 φ2,
    UnitTrial (toEuclideanLin K) (toEuclideanLin W) (toEuclideanLin U) (toEuclideanLin P) B φ0 φ1 φ2 := by
  obtain ⟨t, ht⟩ : ∃ t : ℝ, t * t = (ψ0 ⬝ᵥ ψ0)⁻¹ := ⟨_, Real.mul_self_sqrt (inv_pos.2 T.pos).le⟩
  have num {x y O : ℝ} (h : |x| ≤ O * (ψ0 ⬝ᵥ ψ0)) (hy : y = t * t * x) : |y| ≤ O := by
    rwa [hy, abs_mul, abs_mul_self, ht, inv_mul_le_iff₀' T.pos]
  have vec {x R} {y : EuclideanSpace ℝ ι} (h : Short ψ0 x R) (hy : y.ofLp = t • x) : ‖y‖ ≤ R := by
    refine le_of_pow_le_pow_left₀ two_ne_zero h.1 ?_
    --> ⊢ ‖y‖ ^ 2 ≤ R ^ 2
    rw [← real_inner_self_eq_norm_sq, inner_eq, hy, smul_dotProduct, dotProduct_smul, smul_smul, ht]
    --> ⊢ (ψ0 ⬝ᵥ ψ0)⁻¹ • (x ⬝ᵥ x) ≤ R ^ 2
    exact (inv_mul_le_iff₀' T.pos).2 h.2
  refine ⟨.toLp 2 (t • ψ0), .toLp 2 (t • ψ1), .toLp 2 (t • ψ2), ?_,
    WithLp.ofLp_injective 2 ?_, WithLp.ofLp_injective 2 ?_, vec T.r0 ?_, vec T.r1 ?_,
    vec T.r2 ?_, num T.o0 ?_, num T.o1 ?_, num T.o2 ?_, num T.n1 ?_, num T.n2 ?_, vec T.p1 rfl,
    vec T.p2 rfl⟩
  --> ⊢ ‖WithLp.toLp 2 (t • ψ0)‖ = 1
  · rw [norm_eq_sqrt_real_inner, inner_eq, smul_dotProduct, dotProduct_smul, smul_smul, ht,
      smul_eq_mul, inv_mul_cancel₀ T.pos.ne', Real.sqrt_one]
  --> ⊢ ((toEuclideanLin P) (WithLp.toLp 2 (t • ψ0))).ofLp = (WithLp.toLp 2 (t • ψ0)).ofLp
  all_goals simp only [inner_eq, WithLp.ofLp_add, WithLp.ofLp_smul, lin_apply, mulVec_smul, smul_comm B.m t, smul_comm B.p t, ← smul_add, smul_dotProduct,
    dotProduct_smul, smul_eq_mul, T.even0, T.even1]
  --> ⊢ t * (t * ψ0 ⬝ᵥ K *ᵥ ψ0) = t * t * ψ0 ⬝ᵥ K *ᵥ ψ0
  all_goals ring
theorem gibbs_add_smul (β c : ℝ) (H : Matrix ι ι ℝ) :
    gibbs β (c • 1 + H) = Real.exp (-β * c) • gibbs β H := by
  rw [gibbs, smul_add, smul_smul, Matrix.exp_add_of_commute _ _ ((Commute.one_left _).smul_left _),
    smul_one_eq_diagonal, exp_diagonal, smul_eq_diagonal_mul (gibbs β H), Pi.exp_def,
    Real.exp_eq_exp_ℝ, gibbs]
open scoped Matrix.Norms.Operator in
theorem contDiff_gibbs (β : ℝ) (K W U : Matrix ι ι ℝ) :
    ContDiffAt ℝ 2 (fun z : ℝ => trace (gibbs β (K + z • W + z ^ 2 • U))) 0 :=
  (traceLinearMap ι ℝ ℝ).toContinuousLinearMap.contDiff.comp_contDiffAt _
    ((NormedSpace.exp_analytic (𝕂 := ℝ) _).contDiffAt.comp
      (f := fun z : ℝ => -β • (K + z • W + z ^ 2 • U)) _ (by fun_prop))
section Basis
variable {b : OrthonormalBasis ι ℝ (EuclideanSpace ℝ ι)} {e : ι → ℝ}
  (hb : ∀ i, K *ᵥ (b i).ofLp = e i • (b i).ofLp)
include hb
theorem exp_basis (s : ℝ) (i) :
    toEuclideanLin (NormedSpace.exp (s • K)) (b i) = Real.exp (s * e i) • b i :=
  congrArg (WithLp.toLp 2) (Obs.exp_mulVec (v := (b i).ofLp) (by rw [smul_mulVec, hb, smul_smul]))
theorem trace_mul_exp (M : Matrix ι ι ℝ) (s : ℝ) :
    trace (M * NormedSpace.exp (s • K)) = ∑ i, Real.exp (s * e i) * ⟪b i, toEuclideanLin M (b i)⟫ := by
  rw [← trace_toLin_eq _ (PiLp.basisFun 2 ℝ ι), ← toLpLin_eq_toLin, LinearMap.trace_eq_sum_inner _ b]
  --> ⊢ ∑ i, ⟪b i, ((toLpLin 2 2) (M * NormedSpace.exp (s • K))) (b i)⟫ = …
  simp only [lin_mul, exp_basis hb, map_smul, real_inner_smul_right]
theorem trace_gibbs_eq (β : ℝ) : trace (gibbs β K) = ∑ i, Real.exp (-β * e i) := by
  simpa [gibbs] using trace_mul_exp hb 1 (-β)
theorem hasJet_of_sums {β F0 F1 F2 : ℝ} (hW : W.IsSymm)
    (z0 : ∑ i, Real.exp (-β * e i) = Real.exp (-β * F0))
    (z1 : ∑ i, Real.exp (-β * e i) * ⟪b i, toEuclideanLin W (b i)⟫ = F1 * Real.exp (-β * F0))
    (z2 : ∑ i, Real.exp (-β * e i) * ⟪b i, toEuclideanLin U (b i)⟫ -
      β / 2 * ∑ i, ∑ j, ⟪b i, toEuclideanLin W (b j)⟫ ^ 2 * duh β (e i) (e j) =
        (F2 - β / 2 * F1 ^ 2) * Real.exp (-β * F0)) :
    HasJet (fun z => trace (gibbs β (K + z • W + z ^ 2 • U))) β F0 F1 F2 := by
  have eig := exp_basis hb
  --> eig : ∀ (s : ℝ) (i : ι), (toEuclideanLin (NormedSpace.exp (s • K))) (b i) = Real.exp (s * e i) • b i
  have tr := trace_mul_exp hb
  --> tr : ∀ (M : Matrix ι ι ℝ) (s : ℝ), (M * NormedSpace.exp (s • K)).trace = ∑ i, Real.exp (s * e i) * ⟪b i, (toEuclideanLin M) (b i)⟫
  have f0 : trace (gibbs β (K + (0 : ℝ) • W + (0 : ℝ) ^ 2 • U)) = Real.exp (-β * F0) := by
    rw [← z0, ← trace_gibbs_eq hb, zero_pow two_ne_zero, zero_smul, zero_smul, add_zero, add_zero]
  have h := matrix_exp_jets (-β • K) (-β • W) (-β • U)
  --> h : deriv (fun z => (NormedSpace.exp (-β • K + z • -β • W + z ^ 2 • -β • U)).trace) 0 = (-β • W * NormedSpace.exp (-β • K)).trace ∧ iteratedDeriv 2 (fun z => (NormedSpace.exp (-β • K + z • -β • W + z ^ 2 • -β • U)).trace) 0 = 2 * (-β • U * NormedSpace.exp (-β • K)).trace + ∫ (s : ℝ) in 0..1, (-β • W * (NormedSpace.exp ((1 - s) • -β • K) * -β • W * NormedSpace.exp (s • -β • K))).trace
  simp only [← smul_comm (-β), ← smul_add] at h
  --> h : deriv (fun z => (NormedSpace.exp (-β • (K + z • W + z ^ 2 • U))).trace) 0 = … ∧ iteratedDeriv 2 (fun z => (NormedSpace.exp (-β • (K + z • W + z ^ 2 • U))).trace) 0 = … + ∫ (s : ℝ) in 0..1, (-β • W * (NormedSpace.exp (-β • (1 - s) • K) * -β • W * NormedSpace.exp (-β • s • K))).trace
  refine ⟨f0, h.1.trans ?_, h.2.trans ?_⟩
  --> ⊢ (-β • W * NormedSpace.exp (-β • K)).trace = -β * F1 * (fun z => (gibbs β (K + z • W + z ^ 2 • U)).trace) 0
  · simp only [f0, Matrix.smul_mul, trace_smul, tr, z1, smul_eq_mul, mul_assoc]
  --> ⊢ 2 * (-β • U * NormedSpace.exp (-β • K)).trace + ∫ (s : ℝ) in 0..1, (-β • W * (NormedSpace.exp (-β • (1 - s) • K) * -β • W * NormedSpace.exp (-β • s • K))).trace = ((β * F1) ^ 2 - 2 * β * F2) * … 0
  have two (s : ℝ) : trace (-β • W * (NormedSpace.exp (-β • (1 - s) • K) * -β • W *
      NormedSpace.exp (-β • s • K))) = β * β * ∑ p : ι × ι, ⟪b p.1, toEuclideanLin W (b p.2)⟫ ^ 2 *
        Real.exp (s * (-β * e p.1) + (1 - s) * (-β * e p.2)) := by
    simp only [Matrix.smul_mul, Matrix.mul_smul, smul_smul, neg_mul_neg]
    --> ⊢ ((β * β) • (W * (NormedSpace.exp ((-β * (1 - s)) • K) * W * NormedSpace.exp ((-β * s) • K)))).trace = …
    rw [trace_smul, ← Matrix.mul_assoc, tr, Fintype.sum_prod_type]
    --> ⊢ (β * β) • ∑ i, Real.exp (-β * s * e i) * ⟪b i, (toEuclideanLin (W * (… * W))) (b i)⟫ = β * β * ∑ x, ∑ y, ⟪b (x, y).1, (toEuclideanLin W) (b (x, y).2)⟫ ^ 2 * Real.exp (s * (-β * e (x, y).1) + (1 - s) * (-β * e (x, y).2))
    refine congrArg _ (Finset.sum_congr rfl fun i _ => ?_)
    --> i : ι;  x✝ : i ∈ Finset.univ
    --> ⊢ … = ∑ y, ⟪b (i, y).1, (toEuclideanLin W) (b (i, y).2)⟫ ^ 2 * Real.exp (s * (-β * e (i, y).1) + (1 - s) * (-β * e (i, y).2))
    rw [lin_mul, lin_mul, ← lin_symm hW, form_eq (eig _), Finset.mul_sum]
    --> ⊢ ∑ i_1, Real.exp (-β * s * e i) * (Real.exp (-β * (1 - s) * e i_1) * ⟪b i_1, (toEuclideanLin W) (b i)⟫ ^ 2) = …
    refine Finset.sum_congr rfl fun j _ => ?_
    --> j : ι;  x✝ : j ∈ Finset.univ
    --> ⊢ Real.exp (-β * s * e i) * (Real.exp (-β * (1 - s) * e j) * ⟪b j, (toEuclideanLin W) (b i)⟫ ^ 2) = ⟪b (i, j).1, (toEuclideanLin W) (b (i, j).2)⟫ ^ 2 * Real.exp (s * (-β * e (i, j).1) + (1 - s) * (-β * e (i, j).2))
    rw [← mul_assoc, ← Real.exp_add, mul_comm, symm_comm (lin_symm hW)]
    --> ⊢ ⟪b i, (toEuclideanLin W) (b j)⟫ ^ 2 * Real.exp (-β * s * e i + -β * (1 - s) * e j) = …
    exact congrArg _ (congrArg _ (by ring))
  simp only [two, intervalIntegral.integral_const_mul]
  --> ⊢ … + β * β * ∫ (x : ℝ) in 0..1, ∑ p, ⟪b p.1, (toEuclideanLin W) (b p.2)⟫ ^ 2 * Real.exp (x * (-β * e p.1) + (1 - x) * (-β * e p.2)) = ((β * F1) ^ 2 - 2 * β * F2) * (gibbs β (K + 0 • W + 0 ^ 2 • U)).trace
  rw [intervalIntegral.integral_finsetSum fun _ _ => Continuous.intervalIntegrable (by fun_prop) _ _]
  --> ⊢ … + β * β * ∑ i, ∫ (x : ℝ) in 0..1, ⟪b i.1, (toEuclideanLin W) (b i.2)⟫ ^ 2 * Real.exp (x * (-β * e i.1) + (1 - x) * (-β * e i.2)) = …
  simp only [f0, Matrix.smul_mul, trace_smul, tr, smul_eq_mul, intervalIntegral.integral_const_mul,
    Fintype.sum_prod_type]
  --> ⊢ 2 * (-β * ∑ i, Real.exp (-β * e i) * ⟪b i, (toEuclideanLin U) (b i)⟫) + β * β * ∑ x, ∑ x_1, ⟪b x, (toEuclideanLin W) (b x_1)⟫ ^ 2 * ∫ (x_2 : ℝ) in 0..1, Real.exp (x_2 * (-β * e x) + (1 - x_2) * (-β * e x_1)) = ((β * F1) ^ 2 - 2 * β * F2) * Real.exp (-β * F0)
  unfold duh at z2
  --> z2 : … - β / 2 * ∑ i, ∑ j, ⟪b i, (toEuclideanLin W) (b j)⟫ ^ 2 * ∫ (s : ℝ) in 0..1, Real.exp (s * (-β * e i) + (1 - s) * (-β * e j)) = …
  linear_combination -2 * β * z2
end Basis
theorem jets {H0 H1 H2 : Matrix ι ι ℝ} {E0 E1 E2 β : ℝ} {B A D ψ0 ψ1 ψ2}
    (sym : Symm H0 H1 H2 P)
    (trial : Trial (H0 - E0 • 1) (H1 - E1 • 1) (H2 - E2 • 1) P B ψ0 ψ1 ψ2)
    (coer : Coercive (H0 - E0 • 1) (H1 - E1 • 1) (H2 - E2 • 1) P A) (arith : Arith B A β D) :
    JetNear (fun z => trace (gibbs β (H0 + z • H1 + z ^ 2 • H2))) β E0 E1 E2 D := by
  have sy {H : Matrix ι ι ℝ} (h : H.IsSymm) (c : ℝ) : (H - c • 1).IsSymm := h.sub (isSymm_one.smul c)
  have co {H : Matrix ι ι ℝ} (h : Commute P H) (c : ℝ) (x) :
      toEuclideanLin (H - c • 1) (toEuclideanLin P x) = toEuclideanLin P (toEuclideanLin (H - c • 1) x) := by
    rw [← lin_mul, ← lin_mul, h.sub_right ((Commute.one_right P).smul_right c)]
  have hK := isHermitian_iff_isSymm.2 (sy sym.symK E0)
  --> hK : (H0 - E0 • 1).IsHermitian
  obtain ⟨b, e, hb⟩ : ∃ (b : OrthonormalBasis ι ℝ (EuclideanSpace ℝ ι)) (e : ι → ℝ),
      ∀ i, (H0 - E0 • 1) *ᵥ (b i).ofLp = e i • (b i).ofLp := ⟨_, _, hK.mulVec_eigenvectorBasis⟩
  obtain ⟨φ0, φ1, φ2, T⟩ := trial.unit
  --> φ0 φ1 φ2 : EuclideanSpace ℝ ι
  --> T : UnitTrial (toEuclideanLin (H0 - E0 • 1)) (toEuclideanLin (H1 - E1 • 1)) (toEuclideanLin (H2 - E2 • 1)) (toEuclideanLin P) B φ0 φ1 φ2
  obtain ⟨w, hw⟩ := coer.even
  --> w : ι → ℝ;  hw : ∀ (x : ι → ℝ), P *ᵥ x = x → w ⬝ᵥ x = 0 → A.γ * x ⬝ᵥ x ≤ x ⬝ᵥ (H0 - E0 • 1) *ᵥ x
  have nrm (x : EuclideanSpace ℝ ι) : ‖x‖ ^ 2 = x.ofLp ⬝ᵥ x.ofLp := (Obs.dot_self_eq _).symm
  obtain ⟨e0, F0, F1, F2, ⟨z0, z1, z2⟩, h⟩ := spectral (b := b) (e := e) (w := .toLp 2 w)
    (lin_symm (sy sym.symK E0)) (lin_symm (sy sym.symW E1)) (lin_symm (sy sym.symU E2))
    (lin_symm sym.symP) (co sym.PK _) (co sym.PW _) (fun i => congrArg (WithLp.toLp 2) (hb i)) T
    (fun x hx => by simpa only [nrm, inner_eq, lin_apply] using hw x.ofLp (congrArg WithLp.ofLp hx))
    (fun a ha => (trace_gibbs_eq hb _).ge.trans (coer.tail a fun x => by
      --> a : ℝ;  ha : ∀ (x : EuclideanSpace ℝ ι), a * ‖x‖ ^ 2 ≤ ⟪x, (toEuclideanLin (H0 - E0 • 1)) x⟫
      --> x : ι → ℝ  ⊢ a * x ⬝ᵥ x ≤ x ⬝ᵥ (H0 - E0 • 1) *ᵥ x
      simpa only [nrm, inner_eq, lin_apply] using ha (.toLp 2 x)))
    (fun x => by simpa only [nrm, inner_eq, lin_apply] using coer.relW x.ofLp)
    (fun x => by simpa only [nrm, inner_eq, lin_apply] using coer.relU x.ofLp) arith
  --> e0 F0 F1 F2 : ℝ;  h : ∀ (u v w : ℝ), u * (e0 + F0) + v * F1 + w * F2 ≤ D u v w
  --> z0 : ∑ i, Real.exp (-β * (e i - e0)) = Real.exp (-β * F0)
  --> z1 : ∑ i, Real.exp (-β * (e i - e0)) * ⟪b i, (toEuclideanLin (H1 - E1 • 1)) (b i)⟫ = F1 * Real.exp (-β * F0)
  --> z2 : ∑ i, Real.exp (-β * (e i - e0)) * ⟪b i, (toEuclideanLin (H2 - E2 • 1)) (b i)⟫ - β / 2 * ∑ i, ∑ j, ⟪b i, (toEuclideanLin (H1 - E1 • 1)) (b j)⟫ ^ 2 * duh β (e i - e0) (e j - e0) = (F2 - β / 2 * F1 ^ 2) * Real.exp (-β * F0)
  refine ⟨e0 + F0, F1, F2, ?_, h⟩
  --> ⊢ HasJet (fun z => (gibbs β (H0 + z • H1 + z ^ 2 • H2)).trace) β (E0 + (e0 + F0)) (E1 + F1) (E2 + F2)
  have J := (hasJet_exp β (E0 + e0) E1 E2).mul (hasJet_of_sums (K := H0 - E0 • 1 - e0 • 1)
    (fun i => by rw [sub_mulVec, hb, smul_mulVec, one_mulVec, sub_smul]) (sy sym.symW E1) z0 z1 z2)
    (by fun_prop) (contDiff_gibbs _ _ _ _)
  --> J : HasJet ((fun z => Real.exp (-β * (E0 + e0 + z * E1 + z ^ 2 * E2))) * fun z => (gibbs β (H0 - E0 • 1 - e0 • 1 + z • (H1 - E1 • 1) + z ^ 2 • (H2 - E2 • 1))).trace) β (E0 + e0 + F0) (E1 + F1) (E2 + F2)
  rw [add_assoc E0 e0] at J
  --> J : HasJet … β (E0 + (e0 + F0)) (E1 + F1) (E2 + F2)
  refine (congrArg (HasJet · β _ _ _) (funext fun z => ?_)).mp J
  --> z : ℝ
  --> ⊢ ((fun z => Real.exp (-β * (E0 + e0 + z * E1 + z ^ 2 * E2))) * fun z => (gibbs β (H0 - E0 • 1 - e0 • 1 + z • (H1 - E1 • 1) + z ^ 2 • (H2 - E2 • 1))).trace) z = …
  rw [Pi.mul_apply, ← smul_eq_mul, ← trace_smul, ← gibbs_add_smul]
  --> ⊢ (gibbs β ((E0 + e0 + z * E1 + z ^ 2 * E2) • 1 + …)).trace = …
  exact congrArg _ (congrArg _ (by module))
end Neel.Pert
end
section -- Top.Core
namespace Neel.Top
open scoped RealInnerProductSpace
variable {E : Type*} [NormedAddCommGroup E] [InnerProductSpace ℝ E]
variable {T a a' : E →ₗ[ℝ] E} {N : Submodule ℝ E} {u v b x y χ : E} {su sv m η t w μ K S P cm X A c d : ℝ}
theorem Leak.le (l : Leak η t w μ K S P cm X A) {x B : ℝ} (x0 : 0 ≤ x) (S0 : 0 ≤ S) (h1 : B * cm ≤ (S + x) ^ 2)
    (h2 : x ^ 2 ≤ t ^ 2 * ((x + (P + 2 * η)) ^ 2 + w * K ^ 2) + B * K ^ 2) : B ≤ A := by
  obtain ⟨t0, t1, -, w0, -, -, cm0, -, X0, hX, hA⟩ := l
  --> t0 : 0 ≤ t;  t1 : t < 1;  w0 : 0 ≤ w;  cm0 : 0 < cm;  X0 : 0 ≤ X
  --> hX : t ^ 2 * ((P + 2 * η) ^ 2 / (1 - t) + w * K ^ 2) + 2 * (S ^ 2 + X ^ 2) / cm * K ^ 2 < (1 - t) * X ^ 2
  --> hA : (S + X) ^ 2 / cm ≤ A
  rw [← le_div_iff₀ cm0] at h1
  --> h1 : B ≤ (S + x) ^ 2 / cm
  suffices x ≤ X by grw [h1, this, hA]
  replace t1 := sub_pos.2 t1
  --> t1 : 0 < 1 - t
  generalize P + 2 * η = Q at h2 hX
  --> Q : ℝ;  h2 : x ^ 2 ≤ t ^ 2 * ((x + Q) ^ 2 + w * K ^ 2) + B * K ^ 2
  --> hX : t ^ 2 * (Q ^ 2 / (1 - t) + w * K ^ 2) + 2 * (S ^ 2 + X ^ 2) / cm * K ^ 2 < (1 - t) * X ^ 2
  have h3 : t ^ 2 * (x + Q) ^ 2 + t * ((1 - t) * x - t * Q) ^ 2 / (1 - t) = t * x ^ 2 + t ^ 2 * (Q ^ 2 / (1 - t)) := by
    field_simp; /-> ⊢ t * (t * (x + Q) ^ 2 * (1 - t) + (x * (1 - t) - t * Q) ^ 2) = t * (x ^ 2 * (1 - t) + t * Q ^ 2) -/ ring
  have h4 : 0 ≤ t * ((1 - t) * x - t * Q) ^ 2 / (1 - t) := by positivity
  have h5 : 0 ≤ t ^ 2 * (Q ^ 2 / (1 - t) + w * K ^ 2) + 2 * S ^ 2 / cm * K ^ 2 := by positivity
  grw [h1, add_sq_le (a := S)] at h2
  --> h2 : x ^ 2 ≤ t ^ 2 * ((x + Q) ^ 2 + w * K ^ 2) + 2 * (S ^ 2 + x ^ 2) / cm * K ^ 2
  have pos : 0 < 1 - t - 2 / cm * K ^ 2 := pos_of_mul_pos_left (by linear_combination hX + h5) (sq_nonneg X)
  exact le_of_sq_le_sq (le_of_mul_le_mul_left (by linear_combination hX.le + h2 + h3 + h4) pos) X0
theorem near_mul {s x : ℝ} (hs : |s - 1| ≤ η) (hx : |x| ≤ 1) : |(s - 1) * x| ≤ η := by
  grw [abs_mul, hx, hs, mul_one]
theorem doublet_arith {yu yv g g' J Q : ℝ} (hu : |su - 1| ≤ η) (hv : |sv - 1| ≤ η) (η1 : η ≤ 0.001) (μ0 : 0 < μ)
    (μ1 : μ ≤ 0.5) (hc : c ^ 2 + d ^ 2 ≤ 1) (hy : yu ^ 2 + yv ^ 2 ≤ 0.25 ^ 2)
    (hg : g = m * d - μ * su * c + (su - 1) * yu) (hg' : g' = m * c - μ * sv * d + (sv - 1) * yv)
    (hQ : g ^ 2 + g' ^ 2 ≤ Q) (hJ : J = c * g + d * g' + (su - 1) * c * yu + (sv - 1) * d * yv) :
    2 * μ * J - 3 * η ≤ (m ^ 2 - μ ^ 2) * (c ^ 2 + d ^ 2) ∧
      (m ^ 2 - μ ^ 2) * (c ^ 2 + d ^ 2) ≤ 2 * μ * J + 1.01 * Q + 3 * η := by
  have one {s c y : ℝ} (g : ℝ) (hs : |s - 1| ≤ η) (hc : c ^ 2 ≤ 1) (hy : y ^ 2 ≤ 0.25 ^ 2) :
      (g + (s - 1) * (μ * c - y)) ^ 2 + (s - 1) * (2 * (μ * c) * (μ * c - 2 * y)) ∈
        Set.Icc (-1.5 * η) (1.01 * g ^ 2 + 1.5 * η) := by
    replace hc : |μ * c| ≤ 0.5 := by grw [abs_mul, (sq_le_one_iff_abs_le_one c).1 hc, abs_of_pos μ0, μ1, mul_one]
    generalize μ * c = c at hc
    --> hc✝ : c✝¹ ^ 2 + d ^ 2 ≤ 1;  hg : g✝ = m * d - μ * su * c✝¹ + (su - 1) * yu
    --> hg' : g' = m * c✝¹ - μ * sv * d + (sv - 1) * yv
    --> hJ : J = c✝¹ * g✝ + d * g' + (su - 1) * c✝¹ * yu + (sv - 1) * d * yv;  hc : |c| ≤ 0.5
    --> ⊢ (g + (s - 1) * (c - y)) ^ 2 + (s - 1) * (2 * c * (c - 2 * y)) ∈ Set.Icc (-1.5 * η) (1.01 * g ^ 2 + 1.5 * η)
    replace hy := abs_le_of_sq_le_sq hy (by norm_num)
    --> hy : |y| ≤ 0.25
    have η0 := (abs_nonneg _).trans hs
    --> η0 : 0 ≤ η
    have h1 := near_mul (x := c - y) hs (by grw [abs_sub, hc, hy]; /-> ⊢ 0.5 + 0.25 ≤ 1 -/ norm_num)
    --> h1 : |(s - 1) * (c - y)| ≤ η
    have h2 := abs_le.1 (near_mul (x := 2 * c * (c - 2 * y)) hs (by
      --> ⊢ |2 * c * (c - 2 * y)| ≤ 1
      rw [abs_mul]; grw [abs_sub, abs_mul 2 c, abs_mul 2 y, hy, hc, hc]; /-> ⊢ |2| * 0.5 * (0.5 + |2| * 0.25) ≤ 1 -/ norm_num))
    --> h2 : -η ≤ (s - 1) * (2 * c * (c - 2 * y)) ∧ (s - 1) * (2 * c * (c - 2 * y)) ≤ η
    generalize (s - 1) * (c - y) = e at h1
    --> e : ℝ;  h1 : |e| ≤ η
    --> ⊢ (g + e) ^ 2 + (s - 1) * (2 * c * (c - 2 * y)) ∈ Set.Icc (-1.5 * η) (1.01 * g ^ 2 + 1.5 * η)
    generalize (s - 1) * _ = f at h2
    --> f : ℝ;  h2 : -η ≤ f ∧ f ≤ η  ⊢ (g + e) ^ 2 + f ∈ Set.Icc (-1.5 * η) (1.01 * g ^ 2 + 1.5 * η)
    have h3 : e ^ 2 ≤ 0.001 * η := by grw [← sq_abs, h1, ← η1, sq]
    exact ⟨by linarith only [h2.1, η0, sq_nonneg (g + e)], by linarith only [h2.2, η0, h3, sq_nonneg (g - 100 * e)]⟩
  obtain ⟨a1, a2⟩ := one g hu (le_of_add_le_of_nonneg_left hc (sq_nonneg _)) (le_of_add_le_of_nonneg_left hy (sq_nonneg _))
  --> a1 : -1.5 * η ≤ (g + (su - 1) * (μ * c - yu)) ^ 2 + (su - 1) * (2 * (μ * c) * (μ * c - 2 * yu))
  --> a2 : (g + (su - 1) * (μ * c - yu)) ^ 2 + (su - 1) * (2 * (μ * c) * (μ * c - 2 * yu)) ≤ 1.01 * g ^ 2 + 1.5 * η
  obtain ⟨b1, b2⟩ := one g' hv (le_of_add_le_of_nonneg_right hc (sq_nonneg _)) (le_of_add_le_of_nonneg_right hy (sq_nonneg _))
  --> b1 : -1.5 * η ≤ (g' + (sv - 1) * (μ * d - yv)) ^ 2 + (sv - 1) * (2 * (μ * d) * (μ * d - 2 * yv))
  --> b2 : (g' + (sv - 1) * (μ * d - yv)) ^ 2 + (sv - 1) * (2 * (μ * d) * (μ * d - 2 * yv)) ≤ 1.01 * g' ^ 2 + 1.5 * η
  subst hJ hg hg'
  --> a1 : -1.5 * η ≤ (m * d - μ * su * c + (su - 1) * yu + (su - 1) * (μ * c - yu)) ^ 2 + …
  --> a2 : (m * d - μ * su * c + (su - 1) * yu + (su - 1) * (μ * c - yu)) ^ 2 + … ≤ 1.01 * (m * d - μ * su * c + (su - 1) * yu) ^ 2 + 1.5 * η
  --> b1 : -1.5 * η ≤ (m * c - μ * sv * d + (sv - 1) * yv + (sv - 1) * (μ * d - yv)) ^ 2 + …
  --> b2 : (m * c - μ * sv * d + (sv - 1) * yv + (sv - 1) * (μ * d - yv)) ^ 2 + … ≤ 1.01 * (m * c - μ * sv * d + (sv - 1) * yv) ^ 2 + 1.5 * η
  --> hQ : (m * d - μ * su * c + (su - 1) * yu) ^ 2 + (m * c - μ * sv * d + (sv - 1) * yv) ^ 2 ≤ Q
  --> ⊢ 2 * μ * (c * (m * d - μ * su * c + (su - 1) * yu) + d * (m * c - μ * sv * d + (sv - 1) * yv) + (su - 1) * c * yu + (sv - 1) * d * yv) - 3 * η ≤ (m ^ 2 - μ ^ 2) * (c ^ 2 + d ^ 2) ∧ (m ^ 2 - μ ^ 2) * (c ^ 2 + d ^ 2) ≤ 2 * μ * (c * (m * d - μ * su * c + (su - 1) * yu) + d * (m * c - μ * sv * d + (sv - 1) * yv) + (su - 1) * c * yu + (sv - 1) * d * yv) + 1.01 * Q + 3 * η
  exact ⟨by linarith only [a1, b1], by linarith only [a2, b2, hQ]⟩
theorem Perp.add (hx : Perp u v x) (hy : Perp u v y) : Perp u v (x + y) := by
  simp only [Perp, inner_add_right, hx.1, hx.2, hy.1, hy.2, add_zero, and_self]
theorem Perp.smul (hx : Perp u v x) (c : ℝ) : Perp u v (c • x) := by
  simp only [Perp, inner_smul_right, hx.1, hx.2, mul_zero, and_self]
theorem Perp.sub (hx : Perp u v x) (hy : Perp u v y) : Perp u v (x - y) := by
  simpa only [neg_one_smul, sub_eq_add_neg] using hx.add (hy.smul (-1))
namespace Setup
variable (h : Setup T a a' N u v su sv m η t w)
include h
theorem vu : ⟪v, u⟫ = 0 := (real_inner_comm u v).trans h.uv
theorem symmS (x y) : ⟪a (T x), y⟫ = ⟪x, a (T y)⟫ := by rw [← h.aT x, h.symm, h.adj]
theorem vau : ⟪v, a (T u)⟫ = m := by rw [real_inner_comm, h.symmS, h.uav]
theorem inner3 (hx : Perp u v x) (hy : Perp u v y) (c d c' d' : ℝ) :
    ⟪c • u + d • v + x, c' • u + d' • v + y⟫ = c * c' + d * d' + ⟪x, y⟫ := by
  simp only [inner_add_left, inner_add_right, real_inner_smul_left, real_inner_smul_right, h.uu, h.vv, h.uv, h.vu,
    real_inner_comm u x, real_inner_comm v x, hx.1, hx.2, hy.1, hy.2]
  --> ⊢ c' * (c * 1) + c' * (d * 0) + c' * 0 + (d' * (c * 0) + d' * (d * 1) + d' * 0) + (c * 0 + d * 0 + ⟪x, y⟫) = c * c' + d * d' + ⟪x, y⟫
  ring
theorem norm3 (hx : Perp u v x) (c d : ℝ) : ‖c • u + d • v + x‖ ^ 2 = c ^ 2 + d ^ 2 + ‖x‖ ^ 2 := by
  rw [← real_inner_self_eq_norm_sq, h.inner3 hx hx, real_inner_self_eq_norm_sq, sq c, sq d]
theorem split (x : E) : ∃ (c d : ℝ) (χ : E), x = c • u + d • v + χ ∧ Perp u v χ :=
  ⟨⟪u, x⟫, ⟪v, x⟫, _, (add_sub_cancel _ _).symm, by
    --> ⊢ Perp u v (x - (⟪u, x⟫ • u + ⟪v, x⟫ • v))
    simp only [Perp, inner_sub_right, inner_add_right, real_inner_smul_right, h.uu, h.vv, h.uv, h.vu]; /-> ⊢ ⟪u, x⟫ - (⟪u, x⟫ * 1 + ⟪v, x⟫ * 0) = 0 ∧ ⟪v, x⟫ - (⟪u, x⟫ * 0 + ⟪v, x⟫ * 1) = 0 -/ simp⟩
theorem mem (hx : c • u + d • v + x ∈ N) : x ∈ N :=
  (N.add_mem_iff_right (N.add_mem (N.smul_mem c h.uN) (N.smul_mem d h.vN))).1 hx
theorem perp (hx : Perp u v x) : Perp u v (T x) := by
  simp only [Perp, ← h.symm _ x, h.Tu, h.Tv, real_inner_smul_left, hx.1, hx.2, mul_zero, and_self]
theorem apply3 (c d : ℝ) (x) : T (c • u + d • v + x) = (su * c) • u + (sv * d) • v + T x := by
  simp only [map_add, map_smul, h.Tu, h.Tv, smul_smul, mul_comm]
theorem gap' (hx : x ∈ N) : ‖T x‖ ^ 2 ≤ t ^ 2 * ‖x‖ ^ 2 + (⟪u, T x⟫ ^ 2 + ⟪v, T x⟫ ^ 2) := by
  obtain ⟨c, d, χ, rfl, p⟩ := h.split x
  --> c d : ℝ;  χ : E;  p : Perp u v χ;  hx : c • u + d • v + χ ∈ N
  --> ⊢ ‖T (c • u + d • v + χ)‖ ^ 2 ≤ t ^ 2 * ‖c • u + d • v + χ‖ ^ 2 + (⟪u, T (c • u + d • v + χ)⟫ ^ 2 + ⟪v, T (c • u + d • v + χ)⟫ ^ 2)
  have p' := h.perp p
  --> p' : Perp u v (T χ)
  simp only [h.apply3, h.norm3 p, h.norm3 p', inner_add_right, real_inner_smul_right, h.uu, h.vv, h.uv, h.vu, p'.1, p'.2]
  --> ⊢ (su * c) ^ 2 + (sv * d) ^ 2 + ‖T χ‖ ^ 2 ≤ t ^ 2 * (c ^ 2 + d ^ 2 + ‖χ‖ ^ 2) + ((su * c * 1 + sv * d * 0 + 0) ^ 2 + (su * c * 0 + sv * d * 1 + 0) ^ 2)
  grw [h.gap χ (h.mem hx) p]
  --> ⊢ (su * c) ^ 2 + (sv * d) ^ 2 + (t * ‖χ‖) ^ 2 ≤ …
  linarith only [sq_nonneg (t * c), sq_nonneg (t * d)]
theorem temple (t0 : 0 ≤ t) (t1 : t ≤ 1) (η1 : η ≤ 1) (hN : b ∈ N) (hb : ‖b‖ ^ 2 = 1) :
    ⟪T b, b⟫ ≤ 1 + η ∧ (1 + η + t) * ⟪T b, b⟫ - ⟪T b, T b⟫ ≤ (1 + η) * t + 2 * η := by
  obtain ⟨c, d, χ, rfl, p⟩ := h.split b
  --> c d : ℝ;  χ : E;  p : Perp u v χ;  hN : c • u + d • v + χ ∈ N;  hb : ‖c • u + d • v + χ‖ ^ 2 = 1
  --> ⊢ ⟪T (c • u + d • v + χ), c • u + d • v + χ⟫ ≤ 1 + η ∧ (1 + η + t) * ⟪T (c • u + d • v + χ), c • u + d • v + χ⟫ - ⟪T (c • u + d • v + χ), T (c • u + d • v + χ)⟫ ≤ (1 + η) * t + 2 * η
  have η0 := (abs_nonneg _).trans h.su_near
  --> η0 : 0 ≤ η
  have g := h.gap χ (h.mem hN) p
  --> g : ‖T χ‖ ≤ t * ‖χ‖
  have g' : ‖T χ‖ ≤ (1 + η) * ‖χ‖ := by grw [g, t1, ← η0, add_zero]
  rw [h.apply3, h.inner3 (h.perp p) p, real_inner_self_eq_norm_sq, h.norm3 (h.perp p)]
  --> ⊢ su * c * c + sv * d * d + ⟪T χ, χ⟫ ≤ 1 + η ∧ (1 + η + t) * (su * c * c + sv * d * d + ⟪T χ, χ⟫) - ((su * c) ^ 2 + (sv * d) ^ 2 + ‖T χ‖ ^ 2) ≤ (1 + η) * t + 2 * η
  rw [h.norm3 p] at hb
  --> hb : c ^ 2 + d ^ 2 + ‖χ‖ ^ 2 = 1
  grw [real_inner_le_norm (T χ) χ]
  --> ⊢ su * c * c + sv * d * d + ‖T χ‖ * ‖χ‖ ≤ 1 + η ∧ (1 + η + t) * (su * c * c + sv * d * d + ‖T χ‖ * ‖χ‖) - … ≤ (1 + η) * t + 2 * η
  have one {s : ℝ} (hs : |s - 1| ≤ η) (c : ℝ) : (s - 1) * c ^ 2 ≤ η * c ^ 2 ∧
      (1 + η - s) * (s - t) * c ^ 2 ≤ 2 * η * c ^ 2 := by
    obtain ⟨s0, s1⟩ := abs_le.1 hs
    --> s0 : -η ≤ s - 1;  s1 : s - 1 ≤ η
    refine ⟨by gcongr, mul_le_mul_of_nonneg_right ?_ (sq_nonneg _)⟩
    --> ⊢ (1 + η - s) * (s - t) ≤ 2 * η
    linarith only [mul_le_mul_of_nonneg_right s1 t0, mul_le_mul_of_nonneg_right s0 (sub_nonneg.2 η1),
      sq_nonneg η, sq_nonneg (s - 1)]
  obtain ⟨⟨a1, a2⟩, b1, b2⟩ := And.intro (one h.su_near c) (one h.sv_near d)
  --> a1 : (su - 1) * c ^ 2 ≤ η * c ^ 2;  a2 : (1 + η - su) * (su - t) * c ^ 2 ≤ 2 * η * c ^ 2
  --> b1 : (sv - 1) * d ^ 2 ≤ η * d ^ 2;  b2 : (1 + η - sv) * (sv - t) * d ^ 2 ≤ 2 * η * d ^ 2
  constructor
  --> ⊢ su * c * c + sv * d * d + ‖T χ‖ * ‖χ‖ ≤ 1 + η
  · linear_combination a1 + b1 + ‖χ‖ * g' + (1 + η) * hb
  --> ⊢ (1 + η + t) * (su * c * c + sv * d * d + ‖T χ‖ * ‖χ‖) - ((su * c) ^ 2 + (sv * d) ^ 2 + ‖T χ‖ ^ 2) ≤ (1 + η) * t + 2 * η
  · linear_combination a2 + b2 + mul_nonneg (sub_nonneg.2 g) (sub_nonneg.2 g') + ((1 + η) * t + 2 * η) * hb +
      2 * ‖χ‖ ^ 2 * η0
theorem small (hc : c ^ 2 + d ^ 2 ≤ 1) {p q κ : ℝ} (hp : |p| ≤ κ) (hq : |q| ≤ κ) :
    ‖(p * c) • u + (q * d) • v‖ ≤ κ := by
  refine le_of_sq_le_sq ?_ ((abs_nonneg _).trans hp)
  --> ⊢ ‖(p * c) • u + (q * d) • v‖ ^ 2 ≤ κ ^ 2
  grw [← add_zero (_ + _), h.norm3 (by simp [Perp]), mul_pow, mul_pow, ← sq_abs p, ← sq_abs q, hp, hq, ← mul_add, hc]
  --> ⊢ κ ^ 2 * 1 + ‖0‖ ^ 2 ≤ κ ^ 2
  simp
theorem comm' (μ : ℝ) (x) : ‖a' x - μ • x‖ ^ 2 ≤ ‖a x - μ • x‖ ^ 2 + w * ‖x‖ ^ 2 := by
  simp only [norm_sub_sq_real, map_smul, real_inner_smul_right, h.adj, real_inner_comm x (a x)]
  --> ⊢ ‖a' x‖ ^ 2 - 2 * (μ * ⟪x, a x⟫) + ‖μ • x‖ ^ 2 ≤ ‖a x‖ ^ 2 - 2 * (μ * ⟪x, a x⟫) + ‖μ • x‖ ^ 2 + w * ‖x‖ ^ 2
  linarith only [h.comm x]
theorem perpA : Perp u v (a (T u) - m • v) ∧ Perp u v (a (T v) - m • u) ∧ ⟪a (T u) - m • v, a (T v) - m • u⟫ = 0 := by
  simp only [Perp, inner_sub_left, inner_sub_right, real_inner_smul_left, real_inner_smul_right, h.uu, h.vv, h.uv, h.vu,
    h.uau, h.vav, h.uav, h.vau, h.orth, h.symmS u u]
  --> ⊢ (0 - m * 0 = 0 ∧ m - m * 1 = 0) ∧ (m - m * 1 = 0 ∧ 0 - m * 0 = 0) ∧ 0 - m * 0 - (m * 0 - m * (m * 0)) = 0
  simp
theorem gram (η1 : η ≤ 0.001) (μ0 : 0 < μ) (μ1 : μ ≤ 0.5) (hc : c ^ 2 + d ^ 2 ≤ 1) (p : Perp u v χ) (hN : χ ∈ N)
    (hr : x = ((su - 1) * c) • u + ((sv - 1) * d) • v + (T χ - χ))
    (hA : ‖a (T u) - m • v‖ ^ 2 + ‖a (T v) - m • u‖ ^ 2 ≤ A) :
    Gram t w A η x (a x - μ • x) χ (T χ) (a χ - μ • χ) (a (T χ) - μ • T χ) (a' χ - μ • χ) (a' (T χ) - μ • T χ) := by
  have he := h.small hc h.su_near h.sv_near
  --> he : ‖((su - 1) * c) • u + ((sv - 1) * d) • v‖ ≤ η
  refine ⟨fun c d => ?_, fun c d => ?_, ?_, by rwa [hr, add_sub_cancel_right], ?_⟩
  --> hc : c✝ ^ 2 + d✝ ^ 2 ≤ 1;  hr : x = ((su - 1) * c✝) • u + ((sv - 1) * d✝) • v + (T χ - χ)
  --> he : ‖((su - 1) * c✝) • u + ((sv - 1) * d✝) • v‖ ≤ η
  --> ⊢ ‖c • T χ + d • (a (T χ) - μ • T χ)‖ ^ 2 ≤ t ^ 2 * ‖c • χ + d • (a' χ - μ • χ)‖ ^ 2 + d ^ 2 * A * ‖χ‖ ^ 2
  · have cs {e f : E} (he : ⟪e, T χ⟫ = 0) (hf : ⟪f, χ⟫ = 0) :
        ⟪e, c • T χ + d • (a (T χ) - μ • T χ)⟫ ^ 2 ≤ d ^ 2 * (‖a (T e) - m • f‖ * ‖χ‖) ^ 2 := by
      grw [← abs_real_inner_le_norm]
      --> ⊢ ⟪e, c • T χ + d • (a (T χ) - μ • T χ)⟫ ^ 2 ≤ d ^ 2 * |⟪a (T e) - m • f, χ⟫| ^ 2
      simp [inner_add_right, inner_sub_right, inner_sub_left, real_inner_smul_right, real_inner_smul_left, he, hf,
        h.symmS, mul_pow]
    have := h.gap' (N.add_mem (N.smul_mem c hN) (N.smul_mem d (N.sub_mem (h.aN χ hN) (N.smul_mem μ hN))))
    --> this : ‖T (c • χ + d • (a' χ - μ • χ))‖ ^ 2 ≤ t ^ 2 * ‖c • χ + d • (a' χ - μ • χ)‖ ^ 2 + (⟪u, T (c • χ + d • (a' χ - μ • χ))⟫ ^ 2 + ⟪v, T (c • χ + d • (a' χ - μ • χ))⟫ ^ 2)
    simp only [map_add, map_smul, map_sub, h.aT] at this
    --> this : ‖c • T χ + d • (a (T χ) - μ • T χ)‖ ^ 2 ≤ … + (⟪u, c • T χ + d • (a (T χ) - μ • T χ)⟫ ^ 2 + ⟪v, c • T χ + d • (a (T χ) - μ • T χ)⟫ ^ 2)
    grw [this, cs (h.perp p).1 p.2, cs (h.perp p).2 p.1, ← hA]
    --> ⊢ … + (d ^ 2 * (‖a (T u) - m • v‖ * ‖χ‖) ^ 2 + d ^ 2 * (‖a (T v) - m • u‖ * ‖χ‖) ^ 2) ≤ t ^ 2 * ‖c • χ + d • (a' χ - μ • χ)‖ ^ 2 + d ^ 2 * (‖a (T u) - m • v‖ ^ 2 + ‖a (T v) - m • u‖ ^ 2) * ‖χ‖ ^ 2
    exact le_of_eq (by ring)
  --> hc : c✝ ^ 2 + d✝ ^ 2 ≤ 1;  hr : x = ((su - 1) * c✝) • u + ((sv - 1) * d✝) • v + (T χ - χ)
  --> he : ‖((su - 1) * c✝) • u + ((sv - 1) * d✝) • v‖ ≤ η
  --> ⊢ ‖c • (a' χ - μ • χ) + d • (a' (T χ) - μ • T χ)‖ ^ 2 ≤ ‖c • (a χ - μ • χ) + d • (a (T χ) - μ • T χ)‖ ^ 2 + w * ‖c • χ + d • T χ‖ ^ 2
  · have e (f : E →ₗ[ℝ] E) : c • (f χ - μ • χ) + d • (f (T χ) - μ • T χ) =
        f (c • χ + d • T χ) - μ • (c • χ + d • T χ) := by simp only [map_add, map_smul]; /-> ⊢ c • (f χ - μ • χ) + d • (f (T χ) - μ • T χ) = c • f χ + d • f (T χ) - μ • (c • χ + d • T χ) -/ module
    rw [e, e]; /-> ⊢ ‖a' (c • χ + d • T χ) - μ • (c • χ + d • T χ)‖ ^ 2 ≤ ‖a (c • χ + d • T χ) - μ • (c • χ + d • T χ)‖ ^ 2 + w * ‖c • χ + d • T χ‖ ^ 2 -/ exact h.comm' ..
  --> ⊢ ⟪a' χ - μ • χ, χ⟫ = ⟪χ, a χ - μ • χ⟫ ∧ ⟪a' χ - μ • χ, T χ⟫ = ⟪χ, a (T χ) - μ • T χ⟫ ∧ ⟪a' (T χ) - μ • T χ, χ⟫ = ⟪T χ, a χ - μ • χ⟫ ∧ ⟪a' (T χ) - μ • T χ, T χ⟫ = ⟪T χ, a (T χ) - μ • T χ⟫
  · simp only [inner_sub_left, inner_sub_right, real_inner_smul_left, real_inner_smul_right, h.adj, and_self]
  --> ⊢ ‖a x - μ • x - (a (T χ) - μ • T χ - (a χ - μ • χ))‖ ≤ 2 * η
  have inv {s : ℝ} (hs : |s - 1| ≤ η) : ∃ p, |p| ≤ 2 * η ∧ p * s = s - 1 := by
    have s0 : 1 / 2 ≤ s := by linarith only [neg_le_of_abs_le hs, η1]
    exact ⟨(s - 1) / s, by grw [abs_div, ← le_abs_self s, ← hs]; nth_grw 2 [← s0]; /-> ⊢ |s - 1| / (1 / 2) ≤ 2 * |s - 1| -/ linarith only,
      div_mul_cancel₀ _ (by positivity)⟩
  obtain ⟨⟨p, hp, ep⟩, q, hq, eq⟩ := And.intro (inv h.su_near) (inv h.sv_near)
  --> p : ℝ;  hp : |p| ≤ 2 * η;  ep : p * su = su - 1;  q : ℝ;  hq : |q| ≤ 2 * η;  eq : q * sv = sv - 1
  have ha := h.norm ((p * c) • u + (q * d) • v)
  --> ha : ‖a (T ((p * c) • u + (q * d) • v))‖ ≤ 0.54 * ‖(p * c) • u + (q * d) • v‖
  grw [h.small hc hp hq, map_add, map_smul, map_smul, h.Tu, h.Tv, smul_smul, smul_smul, mul_right_comm p,
    mul_right_comm q, ep, eq] at ha
  --> ha : ‖a (((su - 1) * c) • u + ((sv - 1) * d) • v)‖ ≤ 0.54 * (2 * η)
  generalize ((su - 1) * c) • u + ((sv - 1) * d) • v = e at hr he ha
  --> e : E;  hr : x = e + (T χ - χ);  he : ‖e‖ ≤ η;  ha : ‖a e‖ ≤ 0.54 * (2 * η)
  rw [show a x - μ • x - (a (T χ) - μ • T χ - (a χ - μ • χ)) = a e - μ • e by simp only [hr, map_add, map_sub]; /-> ⊢ a e + (a (T χ) - a χ) - μ • (e + (T χ - χ)) - (a (T χ) - μ • T χ - (a χ - μ • χ)) = a e - μ • e -/ module]
  --> ⊢ ‖a e - μ • e‖ ≤ 2 * η
  grw [norm_sub_le, ha, norm_smul_of_nonneg μ0.le, μ1]
  --> ⊢ 0.54 * (2 * η) + 0.5 * ‖e‖ ≤ 2 * η
  linarith only [he, norm_nonneg e]
theorem S_doublet (μ c d : ℝ) (x) : a (T (c • u + d • v + x)) - μ • T (c • u + d • v + x) - (a (T x) - μ • T x) =
    (m * d - μ * su * c) • u + (m * c - μ * sv * d) • v + (c • (a (T u) - m • v) + d • (a (T v) - m • u)) := by
  nth_rw 2 [h.apply3]
  --> ⊢ a (T (c • u + d • v + x)) - μ • ((su * c) • u + (sv * d) • v + T x) - (a (T x) - μ • T x) = …
  simp only [map_add, map_smul]
  --> ⊢ c • a (T u) + d • a (T v) + a (T x) - … - (a (T x) - μ • T x) = …
  module
theorem balance (l : Leak η t w μ K S P cm X A) (p : Perp u v χ) (hb : c ^ 2 + d ^ 2 + ‖χ‖ ^ 2 = 1) (hK : ‖χ‖ ≤ K)
    (hS : ‖a (T (c • u + d • v + χ)) - μ • T (c • u + d • v + χ)‖ ≤ S) : cm ≤ c ^ 2 ∧ cm ≤ d ^ 2 := by
  have hc := le_of_add_le_of_nonneg_left hb.le (sq_nonneg _)
  --> hc : c ^ 2 + d ^ 2 ≤ 1
  have e := h.S_doublet μ c d χ
  --> e : a (T (c • u + d • v + χ)) - μ • T (c • u + d • v + χ) - (a (T χ) - μ • T χ) = (m * d - μ * su * c) • u + (m * c - μ * sv * d) • v + (c • (a (T u) - m • v) + d • (a (T v) - m • u))
  generalize a (T (c • u + d • v + χ)) - _ = s at e hS
  --> s : E;  e : s - (a (T χ) - μ • T χ) = …;  hS : ‖s‖ ≤ S
  have q := ((h.perpA.1.smul c).add (h.perpA.2.1.smul d)).sub ((h.perp p).smul μ)
  --> q : Perp u v (c • (a (T u) - m • v) + d • (a (T v) - m • u) - μ • T χ)
  rw [← sub_add, ← eq_sub_iff_add_eq, add_sub_assoc] at e
  --> e : s - a (T χ) = … + (c • (a (T u) - m • v) + d • (a (T v) - m • u) - μ • T χ)
  have k := abs_real_inner_le_norm ((1 * c) • u + (-1 * d) • v) (s - a (T χ))
  --> k : |⟪(1 * c) • u + (-1 * d) • v, s - a (T χ)⟫| ≤ ‖(1 * c) • u + (-1 * d) • v‖ * ‖s - a (T χ)‖
  grw [h.small (κ := 1) hc (by simp) (by simp), one_mul ‖_‖, norm_sub_le, hS, h.norm, hK, l.hcm, e,
    ← add_zero ((1 * c) • u + _), h.inner3 (by simp [Perp]) q, inner_zero_left] at k
  --> k : |1 * c * (m * d - μ * su * c) + -1 * d * (m * c - μ * sv * d) + 0| ≤ μ * (1 - K ^ 2 - η - 2 * cm)
  have k' : |su * c ^ 2 - sv * d ^ 2| ≤ 1 - K ^ 2 - η - 2 * cm := by
    rw [abs_le] at k ⊢
    --> k : -(μ * (1 - K ^ 2 - η - 2 * cm)) ≤ … ∧ 1 * c * (m * d - μ * su * c) + -1 * d * (m * c - μ * sv * d) + 0 ≤ μ * (1 - K ^ 2 - η - 2 * cm)
    --> ⊢ -(1 - K ^ 2 - η - 2 * cm) ≤ su * c ^ 2 - sv * d ^ 2 ∧ su * c ^ 2 - sv * d ^ 2 ≤ 1 - K ^ 2 - η - 2 * cm
    exact ⟨le_of_mul_le_mul_left (by linarith only [k.2]) l.μ0, le_of_mul_le_mul_left (by linarith only [k.1]) l.μ0⟩
  have one {s : ℝ} (hs : |s - 1| ≤ η) (c : ℝ) : |(s - 1) * c ^ 2| ≤ η * c ^ 2 := by grw [abs_mul, hs, abs_sq]
  obtain ⟨k1, k2⟩ := abs_le.1 k'
  --> k1 : -(1 - K ^ 2 - η - 2 * cm) ≤ su * c ^ 2 - sv * d ^ 2
  --> k2 : su * c ^ 2 - sv * d ^ 2 ≤ 1 - K ^ 2 - η - 2 * cm
  obtain ⟨a1, a2⟩ := abs_le.1 (one h.su_near c)
  --> a1 : -(η * c ^ 2) ≤ (su - 1) * c ^ 2;  a2 : (su - 1) * c ^ 2 ≤ η * c ^ 2
  obtain ⟨b1, b2⟩ := abs_le.1 (one h.sv_near d)
  --> b1 : -(η * d ^ 2) ≤ (sv - 1) * d ^ 2;  b2 : (sv - 1) * d ^ 2 ≤ η * d ^ 2
  have h1 := mul_le_mul_of_nonneg_left hc ((abs_nonneg _).trans h.su_near)
  --> h1 : η * (c ^ 2 + d ^ 2) ≤ η * 1
  have h2 := pow_le_pow_left₀ (norm_nonneg _) hK 2
  --> h2 : ‖χ‖ ^ 2 ≤ K ^ 2
  exact ⟨by linarith only [k1, a2, b1, h1, h2, hb], by linarith only [k2, a1, b2, h1, h2, hb]⟩
theorem main (l : Leak η t w μ K S P cm X A) {r q : E} (hN : b ∈ N) (hb : ‖b‖ ^ 2 = 1) (hr : r = T b - b)
    (hq : q = a (T b) - μ • T b + (T y - y)) (hR : ‖r‖ ≤ (1 - t) * K) (hy : ‖y‖ ^ 2 ≤ 0.25 ^ 2)
    (hS : ‖a (T b) - μ • T b‖ ≤ S) (hP : ‖a r - μ • r‖ ≤ P) :
    ∃ x0 x1 v0 v1 w0 w1 n, Gram t w A η r (a r - μ • r) x0 x1 v0 v1 w0 w1 ∧ 1 - K ^ 2 ≤ n ∧
      let J := ⟪b, q⟫ + ⟪r, y⟫ + ⟪x0, v1⟫ - 2 * ⟪x0, q⟫
      2 * μ * J - 3 * η ≤ (m ^ 2 - μ ^ 2) * n ∧ (m ^ 2 - μ ^ 2) * n ≤ 2 * μ * J + 1.01 * ‖q - v1‖ ^ 2 + 3 * η := by
  have sub3 (c d : ℝ) (x) : T (c • u + d • v + x) - (c • u + d • v + x) =
      ((su - 1) * c) • u + ((sv - 1) * d) • v + (T x - x) := by rw [h.apply3]; /-> ⊢ (su * c) • u + (sv * d) • v + T x - (c • u + d • v + x) = ((su - 1) * c) • u + ((sv - 1) * d) • v + (T x - x) -/ module
  have sy (x y) : ⟪x, a (T y) - μ • T y⟫ = ⟪y, a (T x) - μ • T x⟫ := by
    rw [real_inner_comm]
    --> ⊢ ⟪a (T y) - μ • T y, x⟫ = ⟪y, a (T x) - μ • T x⟫
    simp only [inner_sub_left, inner_sub_right, real_inner_smul_left, real_inner_smul_right, h.symmS, h.symm y]
  obtain ⟨c, d, χ, rfl, p⟩ := h.split b
  --> c d : ℝ;  χ : E;  p : Perp u v χ;  hN : c • u + d • v + χ ∈ N;  hb : ‖c • u + d • v + χ‖ ^ 2 = 1
  --> hr : r = T (c • u + d • v + χ) - (c • u + d • v + χ)
  --> hq : q = a (T (c • u + d • v + χ)) - μ • T (c • u + d • v + χ) + (T y - y)
  --> hS : ‖a (T (c • u + d • v + χ)) - μ • T (c • u + d • v + χ)‖ ≤ S
  --> ⊢ ∃ x0 x1 v0 v1 w0 w1 n, … ∧ 1 - K ^ 2 ≤ n ∧ let J := ⟪c • u + d • v + χ, q⟫ + ⟪r, y⟫ + ⟪x0, v1⟫ - 2 * ⟪x0, q⟫; …
  obtain ⟨yu, yv, z, ey, pz⟩ := h.split y
  --> yu yv : ℝ;  z : E;  ey : y = yu • u + yv • v + z;  pz : Perp u v z
  have χN := h.mem hN
  --> χN : χ ∈ N
  have pr := (h.perp p).sub p
  --> pr : Perp u v (T χ - χ)
  have pA := (h.perpA.1.smul c).add (h.perpA.2.1.smul d)
  --> pA : Perp u v (c • (a (T u) - m • v) + d • (a (T v) - m • u))
  rw [h.norm3 p] at hb
  --> hb : c ^ 2 + d ^ 2 + ‖χ‖ ^ 2 = 1
  rw [sub3] at hr
  --> hr : r = ((su - 1) * c) • u + ((sv - 1) * d) • v + (T χ - χ)
  have hc := le_of_add_le_of_nonneg_left hb.le (sq_nonneg _)
  --> hc : c ^ 2 + d ^ 2 ≤ 1
  have hK : ‖χ‖ ≤ K := by
    have : ‖T χ - χ‖ ≤ ‖r‖ :=
      le_of_sq_le_sq (by rw [hr, h.norm3 pr]; exact le_add_of_nonneg_left (by positivity)) (norm_nonneg _)
    refine le_of_mul_le_mul_left ?_ (sub_pos.2 l.t1)
    --> ⊢ (1 - t) * ‖χ‖ ≤ (1 - t) * K
    linarith only [this, hR, h.gap χ χN p, norm_le_norm_add_norm_sub (T χ) χ]
  have G {A} := h.gram (A := A) l.η1 l.μ0 l.μ1 hc p χN hr
  --> G : ∀ {A : ℝ}, ‖a (T u) - m • v‖ ^ 2 + ‖a (T v) - m • u‖ ^ 2 ≤ A → Gram t w A η r (a r - μ • r) χ (T χ) (a χ - μ • χ) (a (T χ) - μ • T χ) (a' χ - μ • χ) (a' (T χ) - μ • T χ)
  have eS := h.S_doublet μ c d χ
  --> eS : a (T (c • u + d • v + χ)) - μ • T (c • u + d • v + χ) - (a (T χ) - μ • T χ) = (m * d - μ * su * c) • u + (m * c - μ * sv * d) • v + (c • (a (T u) - m • v) + d • (a (T v) - m • u))
  obtain ⟨c1, c2⟩ := h.balance l p hb hK hS
  --> c1 : cm ≤ c ^ 2;  c2 : cm ≤ d ^ 2
  replace sy := sy (c • u + d • v + χ) χ
  --> sy : ⟪c • u + d • v + χ, a (T χ) - μ • T χ⟫ = ⟪χ, a (T (c • u + d • v + χ)) - μ • T (c • u + d • v + χ)⟫
  generalize a (T (c • u + d • v + χ)) - _ = s at eS hS hq sy
  --> s : E;  eS : s - (a (T χ) - μ • T χ) = …;  hS : ‖s‖ ≤ S;  hq : q = s + (T y - y)
  --> sy : ⟪c • u + d • v + χ, a (T χ) - μ • T χ⟫ = ⟪χ, s⟫
  generalize a (T χ) - μ • T χ = v1 at eS G sy
  --> v1 : E
  --> eS : s - v1 = (m * d - μ * su * c) • u + (m * c - μ * sv * d) • v + (c • (a (T u) - m • v) + d • (a (T v) - m • u))
  --> G : ∀ {A : ℝ}, … → Gram t w A η r (a r - μ • r) χ (T χ) (a χ - μ • χ) v1 (a' χ - μ • χ) (a' (T χ) - μ • T χ)
  --> sy : ⟪c • u + d • v + χ, v1⟫ = ⟪χ, s⟫
  refine ⟨_, _, _, _, _, _, c ^ 2 + d ^ 2, G (l.le (norm_nonneg v1) ((norm_nonneg _).trans hS) ?_ ?_),
    by grw [← hK]; linarith only [hb], ?_⟩
  --> ⊢ (‖a (T u) - m • v‖ ^ 2 + ‖a (T v) - m • u‖ ^ 2) * cm ≤ (S + ‖v1‖) ^ 2
  · grw [← hS, ← norm_sub_le, eS, h.norm3 pA]
    --> ⊢ … ≤ (m * d - μ * su * c) ^ 2 + (m * c - μ * sv * d) ^ 2 + ‖c • (a (T u) - m • v) + d • (a (T v) - m • u)‖ ^ 2
    refine le_add_of_nonneg_of_le (by positivity) ?_
    --> ⊢ (‖a (T u) - m • v‖ ^ 2 + ‖a (T v) - m • u‖ ^ 2) * cm ≤ ‖c • (a (T u) - m • v) + d • (a (T v) - m • u)‖ ^ 2
    simp only [norm_add_sq_real, real_inner_smul_left, real_inner_smul_right, h.perpA.2.2, norm_smul, mul_pow,
      Real.norm_eq_abs, sq_abs]
    --> ⊢ … ≤ c ^ 2 * ‖a (T u) - m • v‖ ^ 2 + 2 * (d * (c * 0)) + d ^ 2 * ‖a (T v) - m • u‖ ^ 2
    grw [← c1, ← c2]
    --> ⊢ … ≤ cm * ‖a (T u) - m • v‖ ^ 2 + 2 * (d * (c * 0)) + cm * ‖a (T v) - m • u‖ ^ 2
    exact le_of_eq (by ring)
  --> ⊢ ‖v1‖ ^ 2 ≤ t ^ 2 * ((‖v1‖ + (P + 2 * η)) ^ 2 + w * K ^ 2) + (‖a (T u) - m • v‖ ^ 2 + ‖a (T v) - m • u‖ ^ 2) * K ^ 2
  · obtain ⟨g, k, -, -, e⟩ := G le_rfl
    --> g : ∀ (c d : ℝ), ‖c • T χ + d • v1‖ ^ 2 ≤ t ^ 2 * ‖c • χ + d • (a' χ - μ • χ)‖ ^ 2 + d ^ 2 * (‖a (T u) - m • v‖ ^ 2 + ‖a (T v) - m • u‖ ^ 2) * ‖χ‖ ^ 2
    --> k : ∀ (c d : ℝ), ‖c • (a' χ - μ • χ) + d • (a' (T χ) - μ • T χ)‖ ^ 2 ≤ ‖c • (a χ - μ • χ) + d • v1‖ ^ 2 + w * ‖c • χ + d • T χ‖ ^ 2
    --> e : ‖a r - μ • r - (v1 - (a χ - μ • χ))‖ ≤ 2 * η
    specialize g 0 1
    --> g : ‖0 • T χ + 1 • v1‖ ^ 2 ≤ t ^ 2 * ‖0 • χ + 1 • (a' χ - μ • χ)‖ ^ 2 + 1 ^ 2 * … * ‖χ‖ ^ 2
    specialize k 1 0
    --> k : ‖1 • (a' χ - μ • χ) + 0 • (a' (T χ) - μ • T χ)‖ ^ 2 ≤ ‖1 • (a χ - μ • χ) + 0 • v1‖ ^ 2 + w * ‖1 • χ + 0 • T χ‖ ^ 2
    simp only [zero_smul, one_smul, zero_add, add_zero, one_pow, one_mul] at g k
    --> g : ‖v1‖ ^ 2 ≤ t ^ 2 * ‖a' χ - μ • χ‖ ^ 2 + (‖a (T u) - m • v‖ ^ 2 + ‖a (T v) - m • u‖ ^ 2) * ‖χ‖ ^ 2
    --> k : ‖a' χ - μ • χ‖ ^ 2 ≤ ‖a χ - μ • χ‖ ^ 2 + w * ‖χ‖ ^ 2
    generalize a χ - μ • χ = v0 at k e
    --> v0 : E;  k : ‖a' χ - μ • χ‖ ^ 2 ≤ ‖v0‖ ^ 2 + w * ‖χ‖ ^ 2;  e : ‖a r - μ • r - (v1 - v0)‖ ≤ 2 * η
    have : ‖v0‖ ≤ ‖v1‖ + (P + 2 * η) := by
      grw [norm_le_norm_add_norm_sub v1 v0, norm_le_norm_add_norm_sub (a r - μ • r) (v1 - v0), e, hP]
    have w0 := l.w0
    --> w0 : 0 ≤ w
    exact g.trans (by grw [k, this, hK])
  --> ⊢ let J := ⟪c • u + d • v + χ, q⟫ + ⟪r, y⟫ + ⟪χ, v1⟫ - 2 * ⟪χ, q⟫; 2 * μ * J - 3 * η ≤ (m ^ 2 - μ ^ 2) * (c ^ 2 + d ^ 2) ∧ (m ^ 2 - μ ^ 2) * (c ^ 2 + d ^ 2) ≤ …
  have pq := pA.add ((h.perp pz).sub pz)
  --> pq : Perp u v (c • (a (T u) - m • v) + d • (a (T v) - m • u) + (T z - z))
  have eq : q - v1 = (m * d - μ * su * c + (su - 1) * yu) • u + (m * c - μ * sv * d + (sv - 1) * yv) • v +
      (c • (a (T u) - m • v) + d • (a (T v) - m • u) + (T z - z)) := by
    rw [hq, add_sub_right_comm, eS, ey, sub3, add_smul, add_smul]; /-> ⊢ (m * d - μ * su * c) • u + (m * c - μ * sv * d) • v + (c • (a (T u) - m • v) + d • (a (T v) - m • u)) + (((su - 1) * yu) • u + ((sv - 1) * yv) • v + (T z - z)) = (m * d - μ * su * c) • u + ((su - 1) * yu) • u + ((m * c - μ * sv * d) • v + ((sv - 1) * yv) • v) + … -/ abel
  rw [ey, h.norm3 pz] at hy
  --> hy : yu ^ 2 + yv ^ 2 + ‖z‖ ^ 2 ≤ 0.25 ^ 2
  refine doublet_arith h.su_near h.sv_near l.η1 l.μ0 l.μ1 hc (le_of_add_le_of_nonneg_left hy (sq_nonneg _)) rfl rfl
    (by rw [eq, h.norm3 pq]; exact le_add_of_nonneg_right (sq_nonneg _)) ?_
  --> ⊢ … = c * (m * d - μ * su * c + (su - 1) * yu) + d * (m * c - μ * sv * d + (sv - 1) * yv) + (su - 1) * c * yu + (sv - 1) * d * yv
  have e1 := congr(⟪c • u + d • v + 0, $eq⟫)
  --> e1 : ⟪c • u + d • v + 0, q - v1⟫ = ⟪c • u + d • v + 0, (m * d - μ * su * c + (su - 1) * yu) • u + (m * c - μ * sv * d + (sv - 1) * yv) • v + (c • (a (T u) - m • v) + d • (a (T v) - m • u) + (T z - z))⟫
  have e2 := congr(⟪$hr, $ey⟫)
  --> e2 : ⟪r, y⟫ = ⟪((su - 1) * c) • u + ((sv - 1) * d) • v + (T χ - χ), yu • u + yv • v + z⟫
  have e3 := congr(⟪(0 : ℝ) • u + (0 : ℝ) • v + χ, T $ey - $ey⟫)
  --> e3 : ⟪0 • u + 0 • v + χ, T y - y⟫ = ⟪0 • u + 0 • v + χ, T (yu • u + yv • v + z) - (yu • u + yv • v + z)⟫
  rw [h.inner3 (by simp [Perp]) pq, add_zero, inner_zero_left, inner_sub_right] at e1
  --> e1 : ⟪c • u + d • v, q⟫ - ⟪c • u + d • v, v1⟫ = c * … + d * … + 0
  rw [h.inner3 pr pz, inner_sub_left, h.symm, ← inner_sub_right] at e2
  --> e2 : ⟪r, y⟫ = (su - 1) * c * yu + (sv - 1) * d * yv + ⟪χ, T z - z⟫
  rw [sub3, h.inner3 p ((h.perp pz).sub pz), zero_smul, zero_smul, zero_add, zero_add] at e3
  --> e3 : ⟪χ, T y - y⟫ = 0 * ((su - 1) * yu) + 0 * ((sv - 1) * yv) + ⟪χ, T z - z⟫
  have e4 := congr(⟪χ, $hq⟫)
  --> e4 : ⟪χ, q⟫ = ⟪χ, s + (T y - y)⟫
  rw [inner_add_right] at e4
  --> e4 : ⟪χ, q⟫ = ⟪χ, s⟫ + ⟪χ, T y - y⟫
  rw [inner_add_left] at sy ⊢
  --> sy : ⟪c • u + d • v, v1⟫ + ⟪χ, v1⟫ = ⟪χ, s⟫
  --> ⊢ ⟪c • u + d • v, q⟫ + ⟪χ, q⟫ + ⟪r, y⟫ + ⟪χ, v1⟫ - 2 * ⟪χ, q⟫ = …
  linear_combination e1 + e2 - e3 - e4 + sy
end Setup
end Neel.Top
end
section -- Obs.Link
namespace Neel.Obs
open Matrix
open scoped symmDiff
variable {L : ℕ}
theorem stateAt_symmDiff (p q : Problem.Site L) (S) :
    stateAt q (S ∆ {p}) = if q = p then stateAt q S + 1 else stateAt q S := by
  by_cases a : q ∈ S <;> by_cases b : OnA q <;> split_ifs <;> simp_all [stateAt, Finset.mem_symmDiff]
theorem site_toConf (z : Fin L ≃ ZMod L) (x y : Fin L) (M) (φ : Conf L L → ℝ) (S) :
    (site x (site y M) *ᵥ φ) (toConf z S) = M (stateAt (z x, z y) S) (stateAt (z x, z y) S) * φ (toConf z S) +
      M (stateAt (z x, z y) S) (stateAt (z x, z y) S + 1) * φ (toConf z (S ∆ {(z x, z y)})) := by
  have e : toConf z (S ∆ {(z x, z y)}) =
      Function.update (toConf z S) x (Function.update (toConf z S x) y (toConf z S x y + 1)) := by
    funext a b
    --> a b : Fin L  ⊢ toConf z (S ∆ {(z x, z y)}) a b = Function.update (toConf z S) x … a b
    by_cases h : a = x <;> by_cases h' : b = y <;> simp [toConf, stateAt_symmDiff, h, h']
  rw [site_mulVec]
  --> ⊢ ∑ s, site y M (toConf z S x) s * φ (Function.update (toConf z S) x s) = …
  refine (site_mulVec y M (fun s => φ (Function.update (toConf z S) x s)) _).trans ?_
  --> ⊢ ∑ s, M (toConf z S x y) s * φ (Function.update (toConf z S) x (Function.update (toConf z S x) y s)) = …
  rw [← Equiv.sum_comp (.addLeft (toConf z S x y)), Fin.sum_univ_two, e]
  simp only [Equiv.coe_addLeft, add_zero, Function.update_eq_self]
  --> ⊢ M (toConf z S x y) (toConf z S x y) * φ (toConf z S) + M (toConf z S x y) (toConf z S x y + 1) * φ (Function.update (toConf z S) x (Function.update (toConf z S x) y (toConf z S x y + 1))) = … + … * φ (Function.update (toConf z S) x (Function.update (toConf z S x) y (toConf z S x y + 1)))
  rfl
variable [NeZero L]
theorem toConf_bijective (z : Fin L ≃ ZMod L) : Function.Bijective (toConf z) := by
  refine (Fintype.bijective_iff_injective_and_card _).2 ⟨fun S T h => Finset.ext fun p => ?_, by simp [pow_mul]⟩
  --> S T : Finset (Problem.Site L);  h : toConf z S = toConf z T;  p : Problem.Site L  ⊢ p ∈ S ↔ p ∈ T
  have := congrFun₂ h (z.symm p.1) (z.symm p.2)
  --> this : toConf z S (z.symm p.1) (z.symm p.2) = toConf z T (z.symm p.1) (z.symm p.2)
  simp only [toConf, Equiv.apply_symm_apply, stateAt] at this
  --> this : (if (p.1, p.2) ∈ S ↔ OnA (p.1, p.2) then 0 else 1) = if (p.1, p.2) ∈ T ↔ OnA (p.1, p.2) then 0 else 1
  grind
theorem marshall_symmDiff (S T : Finset (Problem.Site L)) : marshall (S ∆ T) = marshall S * marshall T := by
  simp only [marshall, ← Finset.prod_mul_distrib, Finset.mem_symmDiff]
  --> ⊢ (∏ x, if x ∈ S ∧ x ∉ T ∨ x ∈ T ∧ x ∉ S then if OnA x then -1 else 1 else 1) = ∏ x, (if x ∈ S then if OnA x then -1 else 1 else 1) * if x ∈ T then if OnA x then -1 else 1 else 1
  exact Finset.prod_congr rfl fun p _ => by grind
theorem marshall_sq (S : Finset (Problem.Site L)) : marshall S * marshall S = 1 := by
  rw [← marshall_symmDiff]
  --> ⊢ marshall (S ∆ S) = 1
  simp [marshall]
theorem bond_toState (z : Fin L ≃ ZMod L) (φ) {x x' y y' : Fin L} (h : OnA (z x', z y') ↔ ¬OnA (z x, z y)) :
    Problem.bond L (toState z φ) (z x, z y) (z x', z y') = -(φ ⬝ᵥ bond 0 x x' y y' *ᵥ φ) := by
  rw [Problem.bond, dotProduct, ← (toConf_bijective z).sum_comp, ← Finset.sum_neg_distrib]
  --> ⊢ (∑ S, toState z φ S * if (z x, z y) ∈ S ↔ (z x', z y') ∈ S then toState z φ S / 4 else 13 / 40 * toState z φ (S ∆ {(z x, z y), (z x', z y')}) - toState z φ S / 4) = ∑ x_1, -(φ (toConf z x_1) * (bond 0 x x' y y' *ᵥ φ) (toConf z x_1))
  refine Finset.sum_congr rfl fun S _ => ?_
  --> S : Finset (Problem.Site L);  x✝ : S ∈ Finset.univ
  --> ⊢ (toState z φ S * …) = -(φ (toConf z S) * (bond 0 x x' y y' *ᵥ φ) (toConf z S))
  simp only [bond, xyz, pair, portSign_zero, add_mulVec, smul_mulVec, ← mulVec_mulVec, Pi.add_apply, Pi.smul_apply,
    site_toConf]
  generalize (z x, z y) = p, (z x', z y') = q at *
  --> p q : ZMod L × ZMod L;  h : OnA q ↔ ¬OnA p  ⊢ (long)
  have ne : q ≠ p := by grind
  have e : S ∆ {p} ∆ {q} = S ∆ {p, q} := by ext; simp only [Finset.mem_symmDiff]; /-> a✝ : Problem.Site L  ⊢ (a✝ ∈ S ∧ a✝ ∉ {p} ∨ a✝ ∈ {p} ∧ a✝ ∉ S) ∧ a✝ ∉ {q} ∨ a✝ ∈ {q} ∧ ¬(a✝ ∈ S ∧ a✝ ∉ {p} ∨ a✝ ∈ {p} ∧ a✝ ∉ S) ↔ a✝ ∈ S ∧ a✝ ∉ {p, q} ∨ a✝ ∈ {p, q} ∧ a✝ ∉ S -/ grind
  have m : marshall {p, q} = -1 := by
    rw [marshall, Fintype.prod_ite_mem, Finset.prod_pair ne.symm]
    --> ⊢ ((if OnA p then -1 else 1) * if OnA q then -1 else 1) = -1
    grind
  simp only [toState, stateAt_symmDiff, if_neg ne, e, marshall_symmDiff, m]
  refine .trans ?_ (one_mul _)
  conv_rhs => arg 1; rw [← marshall_sq S]
  by_cases a : p ∈ S <;> by_cases b : q ∈ S <;> by_cases c : OnA p <;>
    simp [stateAt, a, b, c, h, pauliX, pauliJ, pauliZ] <;> ring
theorem exists_link (hL : Even L) : ∃ F : (Conf L L → ℝ) → Problem.State L, F.Surjective ∧ ∀ φ,
    ∑ S, F φ S ^ 2 = φ ⬝ᵥ φ ∧ Problem.energy L (F φ) = φ ⬝ᵥ torusH 0 0 L L *ᵥ φ ∧
      ∑ S, F φ S ^ 2 * Problem.staggered L S ^ 2 = φ ⬝ᵥ diagonal (fun σ => mag σ ^ 2) *ᵥ φ := by
  obtain ⟨z, hv, hz⟩ : ∃ z : Fin L ≃ ZMod L, (∀ x, (z x).val = x.val) ∧ ∀ x, z x + 1 = z (finRotate L x) := by
    obtain ⟨n, rfl⟩ := Nat.exists_eq_succ_of_ne_zero (NeZero.ne L)
    --> n : ℕ;  hL : Even n.succ
    --> ⊢ ∃ z, (∀ (x : Fin n.succ), (z x).val = ↑x) ∧ ∀ (x : Fin n.succ), z x + 1 = z ((finRotate n.succ) x)
    exact ⟨Equiv.refl _, fun _ => rfl, fun x => (finRotate_apply x).symm⟩
  have sq (φ S) : toState z φ S ^ 2 = φ (toConf z S) * φ (toConf z S) := by
    rw [toState, sq, mul_mul_mul_comm, marshall_sq, one_mul]
  have sum (f : Problem.Site L → ℝ) : ∑ p, f p = ∑ x, ∑ y, f (z x, z y) := by
    simp only [Fintype.sum_prod_type, ← z.sum_comp]
  refine ⟨toState z, fun ψ => ?_, fun φ => ⟨?_, ?_, ?_⟩⟩
  --> ψ : Problem.State L  ⊢ ∃ a, toState z a = ψ
  · obtain ⟨g, hg⟩ := (toConf_bijective z).1.hasLeftInverse
    --> g : Conf L L → Finset (Problem.Site L);  hg : Function.LeftInverse g (toConf z)
    exact ⟨fun σ => marshall (g σ) * ψ (g σ), funext fun S => by rw [toState, hg, ← mul_assoc, marshall_sq, one_mul]⟩
  --> φ : Conf L L → ℝ  ⊢ ∑ S, toState z φ S ^ 2 = φ ⬝ᵥ φ
  · simp only [sq, dotProduct, ← (toConf_bijective z).sum_comp]
  --> φ : Conf L L → ℝ  ⊢ Problem.energy L (toState z φ) = φ ⬝ᵥ torusH 0 0 L L *ᵥ φ
  · have par (x : Fin L) : (finRotate L x).val % 2 = (x.val + 1) % 2 := by
      rw [finRotate_apply, Fin.val_add, Fin.val_one', Nat.add_mod_mod, Nat.mod_mod_of_dvd _ hL.two_dvd]
    rw [← neg_neg (torusH 0 0 L L), neg_torusH, neg_mulVec, dotProduct_neg]
    --> ⊢ Problem.energy L (toState z φ) = -(φ ⬝ᵥ (∑ x, ∑ y, (bond (if ↑x + 1 = L then 0 else 0) x ((finRotate L) x) y y + bond 0 x x y ((finRotate L) y))) *ᵥ φ)
    simp only [Problem.energy, sum, Prod.mk_add_mk, add_zero, hz, sum_mulVec, dotProduct_sum, add_mulVec,
      dotProduct_add, ← Finset.sum_neg_distrib, neg_add, ite_self]
    --> ⊢ ∑ x, ∑ x_1, (Problem.bond L (toState z φ) (z x, z x_1) (z ((finRotate L) x), z x_1) + Problem.bond L (toState z φ) (z x, z x_1) (z x, z ((finRotate L) x_1))) = ∑ x, ∑ x_1, (-(φ ⬝ᵥ bond 0 x ((finRotate L) x) x_1 x_1 *ᵥ φ) + -(φ ⬝ᵥ bond 0 x x x_1 ((finRotate L) x_1) *ᵥ φ))
    refine Finset.sum_congr rfl fun x _ => Finset.sum_congr rfl fun y _ => ?_
    --> x : Fin L;  x✝¹ : x ∈ Finset.univ;  y : Fin L;  x✝ : y ∈ Finset.univ
    --> ⊢ Problem.bond L (toState z φ) (z x, z y) (z ((finRotate L) x), z y) + Problem.bond L (toState z φ) (z x, z y) (z x, z ((finRotate L) y)) = -(φ ⬝ᵥ bond 0 x ((finRotate L) x) y y *ᵥ φ) + -(φ ⬝ᵥ bond 0 x x y ((finRotate L) y) *ᵥ φ)
    have := par x
    --> this : ↑((finRotate L) x) % 2 = (↑x + 1) % 2
    have := par y
    --> this : ↑((finRotate L) y) % 2 = (↑y + 1) % 2
    rw [bond_toState, bond_toState] <;> simp only [OnA, hv, Nat.even_iff] <;> omega
  --> φ : Conf L L → ℝ
  --> ⊢ ∑ S, toState z φ S ^ 2 * Problem.staggered L S ^ 2 = φ ⬝ᵥ (diagonal fun σ => mag σ ^ 2) *ᵥ φ
  · have e (S) : Problem.staggered L S = mag (toConf z S) := by
      rw [Problem.staggered, mag]
      --> ⊢ (∑ x, (-1) ^ (x.1.val + x.2.val) * if x ∈ S then 1 / 2 else -1 / 2) / ↑L ^ 2 = (∑ x, ∑ y, sz (toConf z S x y)) / ↑L ^ 2
      refine congrArg (· / _) (.trans (Finset.sum_congr rfl fun p _ => ?_) (sum fun p => sz (stateAt p S)))
      --> p : Problem.Site L;  x✝ : p ∈ Finset.univ
      --> ⊢ ((-1) ^ (p.1.val + p.2.val) * if p ∈ S then 1 / 2 else -1 / 2) = sz (stateAt p S)
      rw [show (-1 : ℝ) ^ (p.1.val + p.2.val) = if OnA p then 1 else -1 from neg_one_pow_eq_ite]
      --> ⊢ ((if OnA p then 1 else -1) * if p ∈ S then 1 / 2 else -1 / 2) = sz (stateAt p S)
      by_cases a : p ∈ S <;> by_cases c : OnA p <;> simp [stateAt, a, c, sz, neg_div]
    simp only [sq, e, dotProduct, ← (toConf_bijective z).sum_comp, mulVec_diagonal]
    --> ⊢ ∑ x, φ (toConf z x) * φ (toConf z x) * mag (toConf z x) ^ 2 = ∑ i, φ (toConf z i) * (mag (toConf z i) ^ 2 * φ (toConf z i))
    exact Finset.sum_congr rfl fun S _ => by ring
theorem order_near (hL : Even L) {c ε : ℝ}
    (h : ∀ φ, IsGround (torusH 0 0 L L) φ → |φ ⬝ᵥ diagonal (fun σ => mag σ ^ 2) *ᵥ φ - c| ≤ ε) :
    |Problem.order L - c| ≤ ε := by
  obtain ⟨F, hs, hF⟩ := exists_link hL
  --> F : (Conf L L → ℝ) → Problem.State L;  hs : Function.Surjective F
  --> hF : ∀ (φ : Conf L L → ℝ), ∑ S, F φ S ^ 2 = φ ⬝ᵥ φ ∧ Problem.energy L (F φ) = φ ⬝ᵥ torusH 0 0 L L *ᵥ φ ∧ ∑ S, F φ S ^ 2 * Problem.staggered L S ^ 2 = φ ⬝ᵥ (diagonal fun σ => mag σ ^ 2) *ᵥ φ
  have e : F ⁻¹' Problem.groundStates L = {φ | IsGround (torusH 0 0 L L) φ} := by
    ext φ
    --> φ : Conf L L → ℝ  ⊢ φ ∈ F ⁻¹' Problem.groundStates L ↔ φ ∈ {φ | IsGround (torusH 0 0 L L) φ}
    simp [Problem.groundStates, IsGround, hs.forall, hF]
  rw [Problem.order, ← hs.image_preimage (Problem.groundStates L), e, Set.image_image]
  --> ⊢ |sSup ((fun x => ∑ S, F x S ^ 2 * Problem.staggered L S ^ 2) '' {φ | IsGround (torusH 0 0 L L) φ}) - c| ≤ ε
  simp only [hF, abs_le, sub_le_iff_le_add, le_sub_iff_add_le] at h ⊢
  --> h : ∀ (φ : (Fin L → Fin L → Fin 2) → ℝ), IsGround (torusH 0 0 L L) φ → -ε + c ≤ … ∧ φ ⬝ᵥ (diagonal fun σ => mag σ ^ 2) *ᵥ φ ≤ ε + c
  --> ⊢ -ε + c ≤ sSup ((fun a => a ⬝ᵥ (diagonal fun σ => mag σ ^ 2) *ᵥ a) '' {φ | IsGround (torusH 0 0 L L) φ}) ∧ sSup ((fun a => a ⬝ᵥ (diagonal fun σ => mag σ ^ 2) *ᵥ a) '' {φ | IsGround (torusH 0 0 L L) φ}) ≤ ε + c
  obtain ⟨φ, hφ⟩ := exists_isGround (torusH 0 0 L L)
  --> φ : (Fin L → Fin L → Fin 2) → ℝ;  hφ : IsGround (torusH 0 0 L L) φ
  exact ⟨le_csSup_of_le ⟨_, Set.forall_mem_image.2 fun φ hφ => (h φ hφ).2⟩ ⟨φ, hφ, rfl⟩ (h φ hφ).1,
    csSup_le ⟨_, φ, hφ, rfl⟩ (Set.forall_mem_image.2 fun φ hφ => (h φ hφ).2)⟩
end Neel.Obs
end
section -- Obs.Row
namespace Neel.Obs
open Matrix Filter Topology
open scoped Matrix.Norms.L2Operator
variable {e β φ b c r : ℝ} {j k l m L Lx Lx' Ly : ℕ}
noncomputable def nT (e : ℝ) (L : ℕ) (b : ℝ) (n : ℕ) := Real.exp (e * (L * b)) • rowT L b n
noncomputable def nI (e b : ℝ) (n t : ℕ) (G : Matrix (Fin L → Fin 2) (Fin L → Fin 2) ℝ) :=
  Real.exp (e * (L * b)) • (spin.row L 1).Tins b n t G
noncomputable def nG (e : ℝ) (Lx Ly : ℕ) (b : ℝ) := Real.exp (e * (Lx * Ly * b)) • gibbs b (torusH 0 0 Lx Ly)
noncomputable def corr (e b : ℝ) (x x' : Fin Lx) (y y' : Fin Ly) : ℝ := trace (pair Sz x x' y y' * nG e Lx Ly b) / 2
theorem Sz_diag : Sz = diagonal sz := by simp [Sz, sz, diagonal_fin_two]
theorem abs_sz (s : Fin 2) : |sz s| ≤ 1 / 2 := by fin_cases s <;> norm_num [sz]
theorem pair_Sz (x x' : Fin Lx) (y y' : Fin Ly) : pair Sz x x' y y' = diagonal fun σ => sz (σ x y) * sz (σ x' y') := by
  simp only [pair, Sz_diag, site_diagonal, diagonal_mul_diagonal]
theorem trace_nG (O : Op Lx Ly) :
    trace (O * nG e Lx Ly b) = Real.exp (e * (Lx * Ly * b)) * trace (O * gibbs b (torusH 0 0 Lx Ly)) := by
  rw [nG, Matrix.mul_smul, trace_smul, smul_eq_mul]
theorem abs_trace_nG (hb : 0 ≤ b) {f : Conf Lx Ly → ℝ} (h : ∀ σ, |f σ| ≤ c) :
    |trace (diagonal f * nG e Lx Ly b)| ≤ c * Zn e 0 0 Lx Ly b := by
  rw [trace_nG, Zn, mul_left_comm c]
  --> ⊢ |Real.exp (e * (↑Lx * ↑Ly * b)) * (diagonal f * gibbs b (torusH 0 0 Lx Ly)).trace| ≤ Real.exp (e * (↑Lx * ↑Ly * b)) * (c * Z 0 0 0 Lx Ly b)
  exact abs_mul_le_mul (Real.abs_exp _).le (abs_trace_diagonal_le hb h)
theorem gibbs_pow {S : Type} [Fintype S] [DecidableEq S] (b : ℝ) (H : Matrix S S ℝ) (j : ℕ) :
    gibbs b H ^ j = gibbs (j * b) H := by
  rw [gibbs, ← exp_nsmul]
  --> ⊢ NormedSpace.exp (j • -b • H) = gibbs (↑j * b) H
  exact congrArg NormedSpace.exp (by module)
theorem nG_pow (j : ℕ) : nG e Lx Ly b ^ j = nG e Lx Ly (j * b) := by
  rw [nG, nG, smul_pow, gibbs_pow, ← Real.exp_nat_mul]
  --> ⊢ Real.exp (↑j * (e * (↑Lx * ↑Ly * b))) • gibbs (↑j * b) (torusH 0 0 Lx Ly) = Real.exp (e * (↑Lx * ↑Ly * (↑j * b))) • gibbs (↑j * b) (torusH 0 0 Lx Ly)
  congr 2
  --> ⊢ ↑j * (e * (↑Lx * ↑Ly * b)) = e * (↑Lx * ↑Ly * (↑j * b))
  ring
theorem Zn_nonneg (e g Lx Ly b) : 0 ≤ Zn e g 0 Lx Ly b := by
  have h : 0 ≤ trace (gibbs (b / 2) (torusH g 0 Lx Ly) ^ 2) :=
    trace_pow_nonneg ((torusH_isSymm ..).smul _).exp even_two
  rw [gibbs_pow, Nat.cast_two, mul_div_cancel₀ _ two_ne_zero] at h
  --> h : 0 ≤ (gibbs b (torusH g 0 Lx Ly)).trace
  rw [Zn, Z, torusOp_zero, one_mul]
  --> ⊢ 0 ≤ Real.exp (e * (↑Lx * ↑Ly * b)) * (gibbs b (torusH g 0 Lx Ly)).trace
  positivity
theorem flip_row (e g L b n) : Flip (nT e L b n) (rowD g L n) :=
  ⟨(rowT_isSymm ..).smul _, rowD_isSymm .., by rw [rowD_mul, (by decide : ∀ g : Twist, g + g = 0), rowD_zero],
    Commute.smul_right (rowD_mul_rowT ..) _⟩
theorem exp_vol (e b : ℝ) (k L : ℕ) : Real.exp (e * (k * L * b)) = Real.exp (e * (L * b)) ^ k := by
  rw [← Real.exp_nat_mul]
  --> ⊢ Real.exp (e * (↑k * ↑L * b)) = Real.exp (↑k * (e * (↑L * b)))
  ring_nf
theorem tendsto_sector (e : ℝ) (L : ℕ) (θ : Fin 2) (hb : 0 ≤ b) (hc : c * c = 1) (hk : 2 ≤ k) :
    Tendsto (fun n => trace (rowD (0, θ) L n * (sector (rowD (1, 0) L n) c * nT e L b n) ^ k)) atTop
      (𝓝 ((Zn e (0, θ) 0 k L b + c * Zn e (1, θ) 0 k L b) / 2)) := by
  have t (g) : Tendsto (fun n => trace (rowD g L n * nT e L b n ^ k)) atTop (𝓝 (Zn e g 0 k L b)) :=
    ((tendsto_rowT_pow g L hb hk).const_mul _).congr fun n => by
      --> g : Twist;  n : ℕ
      --> ⊢ Real.exp (e * (↑k * ↑L * b)) * (rowT L b n ^ k * rowD g L n).trace = (rowD g L n * nT e L b n ^ k).trace
      rw [nT, smul_pow, Matrix.mul_smul, trace_smul, trace_mul_comm, exp_vol, smul_eq_mul]
  refine (((t _).add ((t _).const_mul c)).div_const 2).congr fun n => ?_
  --> n : ℕ
  --> ⊢ ((rowD (0, θ) L n * nT e L b n ^ k).trace + c * (rowD (1, θ) L n * nT e L b n ^ k).trace) / 2 = …
  rw [(flip_row ..).pow hc (by omega), ← mul_assoc, commute_sector (by simp only [commute_iff_eq, rowD_mul, add_comm]),
    mul_assoc, trace_sector, ← mul_assoc, rowD_mul, Prod.mk_add_mk, add_zero, zero_add]
theorem sector_pos (e : ℝ) (k L : ℕ) (θ : Fin 2) (hb : 0 ≤ b) (hc : c * c = 1) :
    -1 / 2 < (Zn e (0, θ) 0 k L b + c * Zn e (1, θ) 0 k L b) / 2 := by
  have h : |Zn e (1, θ) 0 k L b| ≤ Zn e (0, θ) 0 k L b := abs_mul_le_mul (Real.abs_exp _).le (griffiths hb θ k L).1
  obtain ⟨h, h'⟩ := abs_le.1 h
  --> h : -Zn e (0, θ) 0 k L b ≤ Zn e (1, θ) 0 k L b;  h' : Zn e (1, θ) 0 k L b ≤ Zn e (0, θ) 0 k L b
  rcases mul_self_eq_one_iff.1 hc with rfl | rfl <;> linarith
theorem flip_torus (h : Even Ly) : Flip (torusH 0 0 Lx Ly) (torusOp (1, 0) Lx Ly) :=
  ⟨torusH_isSymm .., torusOp_isSymm h _, (torusOp_mul h ..).trans (torusOp_zero ..), torusOp_commute ..⟩
theorem corr_nonneg (e : ℝ) (hb : 0 ≤ b) (x x' : Fin Lx) (y y' : Fin Ly) : 0 ≤ corr e b x x' y y' := by
  rw [corr, trace_nG]
  --> ⊢ 0 ≤ Real.exp (e * (↑Lx * ↑Ly * b)) * (pair Sz x x' y y' * gibbs b (torusH 0 0 Lx Ly)).trace / 2
  exact div_nonneg (mul_nonneg (Real.exp_nonneg _) ((griffiths hb 0 Lx Ly).2 ..)) zero_le_two
theorem amp_shift {n κ u v su sv} (d : Doublet (nT e L b n) (rowD (1, 0) L n) l κ u v su sv) (t : Fin n) (y : Fin L) :
    ∃ c : ℝ, c * c = 1 ∧ ∀ (s : Fin n) x, u ⬝ᵥ nI e b n (s + t : Fin n) (site (x + y) Sz) *ᵥ v =
      c * (u ⬝ᵥ nI e b n s (site x Sz) *ᵥ v) := by
  obtain ⟨c, hc, h⟩ := d.of_perm (shift t y) (congrArg (Real.exp (e * (L * b)) • ·) (rowT_shift b t y)) (rowD_shift ..)
  --> c : ℝ;  hc : c * c = 1
  --> h : ∀ (B : Matrix (RowHist L n) (RowHist L n) ℝ), u ⬝ᵥ B.submatrix ⇑(shift t y) ⇑(shift t y) *ᵥ v = c * u ⬝ᵥ B *ᵥ v
  refine ⟨c, hc, fun s x => ?_⟩
  --> s : Fin n;  x : Fin L
  rw [← h, nI, ← rowZ, ← rowZ_shift]
  --> ⊢ u ⬝ᵥ (Real.exp (e * (↑L * b)) • (rowZ L b n (↑s) x).submatrix ⇑(shift t y) ⇑(shift t y)) *ᵥ v = u ⬝ᵥ (nI e b n (↑s) (site x Sz)).submatrix ⇑(shift t y) ⇑(shift t y) *ᵥ v
  rfl
noncomputable def Fine (e : ℝ) (l : ℕ) (φ : ℝ) (L : ℕ) (b : ℝ) (m : ℕ) (r : ℝ) : Prop := 2 ≤ r ∧ r ≤ 33 / 5 ∧ ∀ {n u v su sv j},
  Doublet (nT e L b n) (rowD (1, 0) L n) l (φ * (L * b)) u v su sv → m ≤ j → j * (φ * (L * b)) ≤ 1 / 50 →
    Near (nT e L b n ^ j) (vecMulVec u u + vecMulVec v v) (r * (j * (φ * (L * b))))
theorem Deep.fine (H : Deep l m (φ * (L * b))) (hl : Even l) (hm : l ≤ m) : Fine e l φ L b m (13 / 5) :=
  ⟨by norm_num, by norm_num, (·.deep hl hm H)⟩
namespace Box
variable (h : Box e l β φ Lx L b)
include h
theorem pos : 0 < b := h.β_pos.trans_le h.lb
theorem swap : Box e l β φ L Lx b :=
  ⟨h.toScale, h.ey, h.ex, h.ly, h.lx, h.lb, by linarith [h.small]⟩
theorem mono {b' : ℝ} (ex : Even Lx') (ey : Even Ly) (hx : l < Lx' ∧ Lx' ≤ Lx) (hy : l < Ly ∧ Ly ≤ L) (lb : β ≤ b')
    (hb : b' ≤ b) : Box e l β φ Lx' Ly b' := by
  have := h.φ_pos
  --> this : 0 < φ
  have := h.β_pos.trans_le lb
  --> this : 0 < b'
  exact ⟨h.toScale, ex, ey, hx.1, hy.1, lb, by grw [hx.2, hy.2, hb, h.small]⟩
theorem κ_pos : 0 < φ * (L * b) := mul_pos h.φ_pos (mul_pos (Nat.cast_pos.2 h.ly.pos) h.pos)
theorem le (hk : k ≤ Lx) : k * (φ * (L * b)) ≤ 1 / 100 := by
  have := h.κ_pos
  --> this : 0 < φ * (↑L * b)
  grw [hk]
  --> ⊢ ↑Lx * (φ * (↑L * b)) ≤ 1 / 100
  linarith [h.small]
theorem Zn_le (ek : Even k) (lk : l ≤ k) (hk : k ≤ Lx) : Zn e 0 0 k L b ≤ 21 / 10 := by
  have s := h.le hk
  --> s : ↑k * (φ * (↑L * b)) ≤ 1 / 100
  have p (c hc) := (abs_lt.1 (h.pure k L b ek h.ey lk h.ly.le h.lb (by linarith) c hc).1).2
  --> p : ∀ (c : ℝ), c * c = 1 → (Zn e 0 0 k L b + c * Zn e (1, 0) 0 k L b) / 2 - 1 < φ * (↑k * ↑L * b)
  linarith [p 1 (by norm_num), p (-1) (by norm_num)]
theorem doublet : ∀ᶠ n in atTop, ∃ u v su sv, Doublet (nT e L b n) (rowD (1, 0) L n) l (φ * (L * b)) u v su sv := by
  have s := h.le h.lx.le
  --> s : ↑l * (φ * (↑L * b)) ≤ 1 / 100
  have := h.big
  --> this : 16 ≤ l
  have key (c : ℝ) (hc : c * c = 1) :
      ∀ᶠ n in atTop, ∃ v s, IsTop (sector (rowD (1, 0) L n) c * nT e L b n) l (φ * (L * b)) v s := by
    have t (k) := tendsto_sector (k := k) e L 0 h.pos.le hc
    --> t : ∀ (k : ℕ), 2 ≤ k → Tendsto (fun n => (rowD (0, 0) L n * (sector (rowD (1, 0) L n) c * nT e L b n) ^ k).trace) atTop (𝓝 ((Zn e (0, 0) 0 k L b + c * Zn e (1, 0) 0 k L b) / 2))
    simp only [Prod.mk_zero_zero, rowD_zero, one_mul] at t
    --> t : ∀ (k : ℕ), 2 ≤ k → Tendsto (fun n => (… ^ k).trace) atTop (𝓝 ((Zn e 0 0 k L b + c * Zn e (1, 0) 0 k L b) / 2))
    have p1 := (abs_lt.1 (h.pure l L b h.even h.ey le_rfl h.ly.le h.lb (by linarith) c hc).1).2
    --> p1 : (Zn e 0 0 l L b + c * Zn e (1, 0) 0 l L b) / 2 - 1 < φ * (↑l * ↑L * b)
    have p2 := (abs_lt.1 (h.pure (l + l) L b ⟨l, rfl⟩ h.ey (by omega) h.ly.le h.lb (by push_cast; linarith) c hc).1).1
    --> p2 : -(φ * (↑(l + l) * ↑L * b)) < (Zn e 0 0 (l + l) L b + c * Zn e (1, 0) 0 (l + l) L b) / 2 - 1
    push_cast at p2
    --> p2 : -(φ * ((↑l + ↑l) * ↑L * b)) < (Zn e 0 0 (l + l) L b + c * Zn e (1, 0) 0 (l + l) L b) / 2 - 1
    filter_upwards [(t l (by omega)).eventually_le_const (u := 1 + l * (φ * (L * b))) (by linarith),
      (t (l + l) (by omega)).eventually_const_le (u := 1 - 2 * (l * (φ * (L * b)))) (by linarith),
      (t (l + 1) (by omega)).eventually_const_le (sector_pos e _ L 0 h.pos.le hc)] with n
    --> n : ℕ
    --> ⊢ (… ^ l).trace ≤ 1 + ↑l * (φ * (↑L * b)) → 1 - 2 * (↑l * (φ * (↑L * b))) ≤ ((sector (rowD (1, 0) L n) c * nT e L b n) ^ (l + l)).trace → -1 / 2 ≤ ((sector (rowD (1, 0) L n) c * nT e L b n) ^ (l + 1)).trace → ∃ v s, IsTop (sector (rowD (1, 0) L n) c * nT e L b n) l (φ * (↑L * b)) v s
    exact exists_isTop ((flip_row ..).isSymm c) h.even (by omega) h.κ_pos.le s
  filter_upwards [key 1 (by norm_num), key (-1) (by norm_num)] with n ⟨u, su, hu⟩ ⟨v, sv, hv⟩
  --> n : ℕ;  u : RowHist L n → ℝ;  su : ℝ
  --> hu : IsTop (sector (rowD (1, 0) L n) 1 * nT e L b n) l (φ * (↑L * b)) u su;  v : RowHist L n → ℝ
  --> sv : ℝ;  hv : IsTop (sector (rowD (1, 0) L n) (-1) * nT e L b n) l (φ * (↑L * b)) v sv
  exact ⟨u, v, su, sv, flip_row .., by omega, hu, hv⟩
theorem norm_nI {f : (Fin L → Fin 2) → ℝ} (hc : 0 < c) (hf : ∀ σ, |f σ| ≤ c) :
    ∀ᶠ n in atTop, ‖nI e b n 0 (diagonal f)‖ ≤ c * (107 / 100) := by
  have := h.big
  --> this : 16 ≤ l
  have t := ((spin.row L 1).tendsto_ring h.pos.le (k := l) (by omega) 1 (fun _ => diagonal f) fun _ => True).const_mul
    (Real.exp (e * (l * L * b)))
  --> t : Tendsto (fun x => Real.exp (e * (↑l * ↑L * b)) * ((List.ofFn fun i => if True then (spin.row L 1).Tins b x 0 (diagonal f) else (spin.row L 1).TG b x (diagonal f)).prod * histSign 1 x).trace) atTop (𝓝 (Real.exp (e * (↑l * ↑L * b)) * ((tens fun x => diagonal f) * gibbs b ((spin.row L 1).ring l 1)).trace))
  rw [show (spin.row L 1).ring l 1 = torusH 0 0 l L by rw [torusH, portSign_zero]; rfl, ← trace_nG, tens_diagonal] at t
  --> t : Tendsto … atTop (𝓝 ((diagonal fun σ => ∏ i, f (σ i)) * nG e l L b).trace)
  have a := (le_abs_self _).trans (abs_trace_nG (e := e) h.pos.le (f := fun σ : Conf l L => ∏ i, f (σ i)) (c := c ^ l)
    fun σ => by grw [Finset.abs_prod, hf, Fin.prod_const])
  --> a : ((diagonal fun σ => ∏ i, f (σ i)) * nG e l L b).trace ≤ c ^ l * Zn e 0 0 l L b
  have p : (21 / 10 : ℝ) < (107 / 100) ^ l :=
    lt_of_lt_of_le (by norm_num) (pow_le_pow_right₀ (by norm_num) h.big)
  filter_upwards [t.eventually_le_const (a.trans_lt (mul_lt_mul_of_pos_left
    ((h.Zn_le h.even le_rfl h.lx.le).trans_lt p) (pow_pos hc l)))] with n hn
  --> n : ℕ
  --> hn : Real.exp (e * (↑l * ↑L * b)) * ((List.ofFn fun i => if True then (spin.row L 1).Tins b n 0 (diagonal f) else (spin.row L 1).TG b n (diagonal f)).prod * histSign 1 n).trace ≤ c ^ l * (107 / 100) ^ l
  refine norm_le_of_trace ((Sys.Tins_isSymm ..).smul _) h.even (by omega) (by positivity) ?_
  --> ⊢ (nI e b n 0 (diagonal f) ^ l).trace ≤ (c * (107 / 100)) ^ l
  simpa only [if_true, List.ofFn_const, List.prod_replicate, histSign_one, mul_one, exp_vol, nI, smul_pow,
    trace_smul, smul_eq_mul, mul_pow] using hn
theorem corr_amp (H : Fine e l φ L b m r) {x x' : Fin Lx} (hf : Far m x x') (y y' : Fin L) : ∀ᶠ n in atTop, ∀ {u v su sv},
    Doublet (nT e L b n) (rowD (1, 0) L n) l (φ * (L * b)) u v su sv →
      |corr e b x x' y y' - (u ⬝ᵥ nI e b n 0 (site y Sz) *ᵥ v) * (u ⬝ᵥ nI e b n 0 (site y' Sz) *ᵥ v)| ≤
        r / 6 * (φ * (Lx * L * b)) := by
  obtain ⟨w0, w1, H⟩ := H
  --> w0 : 2 ≤ r;  w1 : r ≤ 33 / 5
  --> H : ∀ {n : ℕ} {u v : RowHist L n → ℝ} {su sv : ℝ} {j : ℕ}, Doublet (nT e L b n) (rowD (1, 0) L n) l (φ * (↑L * b)) u v su sv → m ≤ j → ↑j * (φ * (↑L * b)) ≤ 1 / 50 → Near (nT e L b n ^ j) (vecMulVec u u + vecMulVec v v) (r * (↑j * (φ * (↑L * b))))
  obtain ⟨p, q, hp, hq, lp, lq⟩ : ∃ p q, x.val + p + 1 = x'.val ∧ p + q + 2 = Lx ∧ m ≤ p ∧ m ≤ q :=
    ⟨x'.val - x.val - 1, x.val + Lx - x'.val - 1, by unfold Far at hf; /-> hf : ↑x + m < ↑x' ∧ ↑x' + m < ↑x + Lx  ⊢ ↑x + (↑x' - ↑x - 1) + 1 = ↑x' ∧ ↑x' - ↑x - 1 + (↑x + Lx - ↑x' - 1) + 2 = Lx ∧ m ≤ ↑x' - ↑x - 1 ∧ m ≤ ↑x + Lx - ↑x' - 1 -/ omega⟩
  have nb (y : Fin L) : ∀ᶠ n in atTop, ‖nI e b n 0 (site y Sz)‖ ≤ 1 / 2 * (107 / 100) := by
    rw [Sz_diag, site_diagonal]
    --> ⊢ ∀ᶠ (n : ℕ) in atTop, ‖nI e b n 0 (diagonal fun σ => sz (σ y))‖ ≤ 1 / 2 * (107 / 100)
    exact h.norm_nI (by norm_num) fun _ => abs_sz _
  have t := (tendsto_corr h.pos.le hp hq y y').const_mul (Real.exp (e * (Lx * L * b)))
  --> t : Tendsto (fun x => Real.exp (e * (↑Lx * ↑L * b)) * (rowZ L b x 0 y * rowT L b x ^ p * rowZ L b x 0 y' * rowT L b x ^ q).trace) atTop (𝓝 (Real.exp (e * (↑Lx * ↑L * b)) * (site x (site y Sz) * site x' (site y' Sz) * gibbs b (torusH 0 0 Lx L)).trace))
  rw [← trace_nG, exp_vol] at t
  --> t : Tendsto (fun x => Real.exp (e * (↑L * b)) ^ Lx * …) atTop (𝓝 (… * nG e Lx L b).trace)
  filter_upwards [nb y, nb y', t.eventually (eventually_abs_sub_lt _ h.κ_pos), eventually_gt_atTop 0]
    with n n1 n2 hn n0 u v su sv d
  --> n : ℕ;  n1 : ‖nI e b n 0 (site y Sz)‖ ≤ 1 / 2 * (107 / 100)
  --> n2 : ‖nI e b n 0 (site y' Sz)‖ ≤ 1 / 2 * (107 / 100)
  --> hn : |Real.exp (e * (↑L * b)) ^ Lx * (rowZ L b n 0 y * rowT L b n ^ p * rowZ L b n 0 y' * rowT L b n ^ q).trace - (site x (site y Sz) * site x' (site y' Sz) * nG e Lx L b).trace| < φ * (↑L * b)
  --> n0 : 0 < n;  u v : RowHist L n → ℝ;  su sv : ℝ
  --> d : Doublet (nT e L b n) (rowD (1, 0) L n) l (φ * (↑L * b)) u v su sv
  have k := h.κ_pos
  --> k : 0 < φ * (↑L * b)
  have a := d.two (H d lp ((h.le (by omega)).trans (by norm_num))) (H d lq ((h.le (by omega)).trans (by norm_num)))
    (by grw [w1, h.le (by omega)]; norm_num) n1 n2
    ((rowZ_isSymm ..).smul _) ((rowZ_isSymm ..).smul _)
    (by rw [nI, Matrix.mul_smul, ← rowZ, rowD_mul_rowZ _ _ _ _ _ _ n0]; /-> ⊢ Real.exp (e * (↑L * b)) • chi (1, 0) (1, 0) • (rowZ L b n 0 y * rowD (1, 0) L n) = -1 • (Real.exp (e * (↑L * b)) • rowZ L b n 0 y * rowD (1, 0) L n) -/ simp [chi])
  --> a : |(nI e b n 0 (site y Sz) * nT e L b n ^ p * nI e b n 0 (site y' Sz) * nT e L b n ^ q).trace - 2 * (u ⬝ᵥ nI e b n 0 (site y Sz) *ᵥ v * u ⬝ᵥ nI e b n 0 (site y' Sz) *ᵥ v)| ≤ 8 / 7 * (1 / 2 * (107 / 100)) ^ 2 * (r * (↑p * (φ * (↑L * b))) + r * (↑q * (φ * (↑L * b))))
  rw [show trace (nI e b n 0 (site y Sz) * nT e L b n ^ p * nI e b n 0 (site y' Sz) * nT e L b n ^ q) =
      Real.exp (e * (L * b)) ^ Lx * trace (rowZ L b n 0 y * rowT L b n ^ p * rowZ L b n 0 y' * rowT L b n ^ q) by
    simp only [nI, nT, rowZ, smul_pow, smul_mul_smul_comm, trace_smul, smul_eq_mul, ← hq]
    --> ⊢ Real.exp (e * (↑L * b)) * Real.exp (e * (↑L * b)) ^ p * Real.exp (e * (↑L * b)) * Real.exp (e * (↑L * b)) ^ q * ((spin.row L 1).Tins b n 0 (site y Sz) * rowT L b n ^ p * (spin.row L 1).Tins b n 0 (site y' Sz) * rowT L b n ^ q).trace = Real.exp (e * (↑L * b)) ^ (p + q + 2) * ((spin.row L 1).Tins b n 0 (site y Sz) * rowT L b n ^ p * (spin.row L 1).Tins b n 0 (site y' Sz) * rowT L b n ^ q).trace
    ring] at a
  --> a : |Real.exp (e * (↑L * b)) ^ Lx * (rowZ L b n 0 y * rowT L b n ^ p * rowZ L b n 0 y' * rowT L b n ^ q).trace - …| ≤ …
  have hv : φ * (Lx * L * b) = (p + q + 2 : ℕ) * (φ * (L * b)) := by rw [hq]; /-> ⊢ φ * (↑Lx * ↑L * b) = ↑Lx * (φ * (↑L * b)) -/ ring
  have := mul_nonneg (zero_le_two.trans w0) (mul_nonneg (p + q).cast_nonneg k.le)
  --> this : 0 ≤ r * (↑(p + q) * (φ * (↑L * b)))
  push_cast at hv this
  --> hv : φ * (↑Lx * ↑L * b) = (↑p + ↑q + 2) * (φ * (↑L * b));  this : 0 ≤ r * ((↑p + ↑q) * (φ * (↑L * b)))
  rw [abs_lt] at hn
  --> hn : -(φ * (↑L * b)) < … ∧ Real.exp (e * (↑L * b)) ^ Lx * (rowZ L b n 0 y * rowT L b n ^ p * rowZ L b n 0 y' * rowT L b n ^ q).trace - (site x (site y Sz) * site x' (site y' Sz) * nG e Lx L b).trace < φ * (↑L * b)
  rw [corr, pair, hv]
  --> ⊢ |(site x (site y Sz) * site x' (site y' Sz) * nG e Lx L b).trace / 2 - …| ≤ r / 6 * ((↑p + ↑q + 2) * (φ * (↑L * b)))
  rw [abs_le] at a ⊢
  --> ⊢ -(r / 6 * ((↑p + ↑q + 2) * (φ * (↑L * b)))) ≤ … ∧ (site x (site y Sz) * site x' (site y' Sz) * nG e Lx L b).trace / 2 - u ⬝ᵥ nI e b n 0 (site y Sz) *ᵥ v * u ⬝ᵥ nI e b n 0 (site y' Sz) *ᵥ v ≤ …
  constructor <;> linarith only [a.1, a.2, hn.1, hn.2, k, this, mul_le_mul_of_nonneg_right w0 k.le]
theorem step_x' (H : Fine e l φ L b m r) (h' : Box e l β φ Lx' L b) {x x' : Fin Lx} {z z' : Fin Lx'} (hx : Far m x x') (hz : Far m z z')
    (y y' w w' : Fin L) :
    |corr e b x x' y y' - corr e b z z' w w'| ≤ r / 6 * (φ * (Lx * L * b)) + r / 6 * (φ * (Lx' * L * b)) := by
  obtain ⟨n, ⟨n0, u, v, su, sv, d⟩, a, a'⟩ :=
    (((eventually_ne_atTop 0).and h.doublet).and ((h.corr_amp H hx y y').and (h'.corr_amp H hz w w'))).exists
  --> n : ℕ;  n0 : n ≠ 0;  u v : RowHist L n → ℝ;  su sv : ℝ
  --> d : Doublet (nT e L b n) (rowD (1, 0) L n) l (φ * (↑L * b)) u v su sv
  --> a : ∀ {u v : RowHist L n → ℝ} {su sv : ℝ}, Doublet (nT e L b n) (rowD (1, 0) L n) l (φ * (↑L * b)) u v su sv → |corr e b x x' y y' - u ⬝ᵥ nI e b n 0 (site y Sz) *ᵥ v * u ⬝ᵥ nI e b n 0 (site y' Sz) *ᵥ v| ≤ r / 6 * (φ * (↑Lx * ↑L * b))
  --> a' : ∀ {u v : RowHist L n → ℝ} {su sv : ℝ}, Doublet (nT e L b n) (rowD (1, 0) L n) l (φ * (↑L * b)) u v su sv → |corr e b z z' w w' - u ⬝ᵥ nI e b n 0 (site w Sz) *ᵥ v * u ⬝ᵥ nI e b n 0 (site w' Sz) *ᵥ v| ≤ r / 6 * (φ * (↑Lx' * ↑L * b))
  have : NeZero n := ⟨n0⟩
  have := y.neZero
  --> this : NeZero L
  have s (y : Fin L) : |u ⬝ᵥ nI e b n 0 (site y Sz) *ᵥ v| = |u ⬝ᵥ nI e b n 0 (site 0 Sz) *ᵥ v| := by
    obtain ⟨c, hc, p⟩ := amp_shift d 0 y
    --> c : ℝ;  hc : c * c = 1
    --> p : ∀ (s : Fin n) (x : Fin L), u ⬝ᵥ nI e b n (↑(s + 0)) (site (x + y) Sz) *ᵥ v = c * u ⬝ᵥ nI e b n (↑s) (site x Sz) *ᵥ v
    rcases mul_self_eq_one_iff.1 hc with rfl | rfl <;> simpa using congrArg abs (p 0 0)
  replace a := (abs_abs_sub_abs_le _ _).trans (a d)
  --> a : ||corr e b x x' y y'| - |…|| ≤ r / 6 * (φ * (↑Lx * ↑L * b))
  replace a' := (abs_abs_sub_abs_le _ _).trans (a' d)
  --> a' : ||corr e b z z' w w'| - |…|| ≤ r / 6 * (φ * (↑Lx' * ↑L * b))
  rw [abs_of_nonneg (corr_nonneg e h.pos.le ..), abs_mul] at a a'
  --> a : |corr e b x x' y y' - |u ⬝ᵥ nI e b n 0 (site y Sz) *ᵥ v| * |u ⬝ᵥ nI e b n 0 (site y' Sz) *ᵥ v|| ≤ r / 6 * (φ * (↑Lx * ↑L * b))
  --> a' : |corr e b z z' w w' - |u ⬝ᵥ nI e b n 0 (site w Sz) *ᵥ v| * |u ⬝ᵥ nI e b n 0 (site w' Sz) *ᵥ v|| ≤ r / 6 * (φ * (↑Lx' * ↑L * b))
  rw [s y, s y'] at a
  --> a : |corr e b x x' y y' - |u ⬝ᵥ nI e b n 0 (site 0 Sz) *ᵥ v| * |u ⬝ᵥ nI e b n 0 (site 0 Sz) *ᵥ v|| ≤ r / 6 * (φ * (↑Lx * ↑L * b))
  rw [s w, s w', abs_sub_comm] at a'
  --> a' : ||u ⬝ᵥ nI e b n 0 (site 0 Sz) *ᵥ v| * |u ⬝ᵥ nI e b n 0 (site 0 Sz) *ᵥ v| - corr e b z z' w w'| ≤ r / 6 * (φ * (↑Lx' * ↑L * b))
  exact (abs_sub_le ..).trans (add_le_add a a')
theorem step_x (h' : Box e l β φ Lx' L b) {x x' : Fin Lx} {z z' : Fin Lx'} (hx : Far l x x') (hz : Far l z z') (y y' w w' : Fin L) :
    |corr e b x x' y y' - corr e b z z' w w'| ≤ 11 / 10 * (φ * (Lx * L * b)) + 11 / 10 * (φ * (Lx' * L * b)) :=
  (h.step_x' ⟨by norm_num, le_rfl, (·.near)⟩ h' hx hz ..).trans_eq (by ring)
theorem step_y (h' : Box e l β φ Lx Ly b) (x x' : Fin Lx) (y : Fin L) (y' : Fin Ly) :
    |corr e b x x' y y - corr e b x x' y' y'| ≤ 9 / 10 * (φ * (Lx * L * b)) + 9 / 10 * (φ * (Lx * Ly * b)) := by
  obtain ⟨p, rfl⟩ := Nat.exists_eq_add_one.2 y.pos
  --> p : ℕ;  h : Box e l β φ Lx (p + 1) b;  y : Fin (p + 1)
  --> ⊢ … ≤ 9 / 10 * (φ * (↑Lx * ↑(p + 1) * b)) + 9 / 10 * (φ * (↑Lx * ↑Ly * b))
  obtain ⟨q, rfl⟩ := Nat.exists_eq_add_one.2 y'.pos
  --> q : ℕ;  h' : Box e l β φ Lx (q + 1) b;  y' : Fin (q + 1)
  --> ⊢ … ≤ 9 / 10 * (φ * (↑Lx * ↑(p + 1) * b)) + 9 / 10 * (φ * (↑Lx * ↑(q + 1) * b))
  have lp := Nat.le_of_lt_succ h.ly
  --> lp : l ≤ p
  have lq := Nat.le_of_lt_succ h'.ly
  --> lq : l ≤ q
  have t {p} (lp : l ≤ p) (y : Fin (p + 1)) : Tendsto (fun n => trace (nI e b n 0 (site x Sz * site x' Sz) *
      nT e Lx b n ^ p) / 2) atTop (𝓝 (corr e b x x' y y)) := by
    rw [corr, trace_nG, pair, corr_swap, ← site_mul, mul_comm (Lx : ℝ), exp_vol]
    --> ⊢ Tendsto … atTop (𝓝 (Real.exp (e * (↑Lx * b)) ^ (p + 1) * (site y (site x Sz * site x' Sz) * gibbs b (torusH 0 0 (p + 1) Lx)).trace / 2))
    refine (((tendsto_rowTins _ h.pos.le (by linarith [h.big]) y).const_mul _).congr fun n => ?_).div_const 2
    --> n : ℕ
    --> ⊢ Real.exp (e * (↑Lx * b)) ^ (p + 1) * ((spin.row Lx 1).Tins b n 0 (site x Sz * site x' Sz) * rowT Lx b n ^ p).trace = …
    rw [nI, nT, smul_pow, smul_mul_smul_comm, trace_smul, smul_eq_mul, pow_succ']
  refine le_of_tendsto ((t lp y).sub (t lq y')).abs ?_
  --> ⊢ ∀ᶠ (c : ℕ) in atTop, |(nI e b c 0 (site x Sz * site x' Sz) * nT e Lx b c ^ p).trace / 2 - (nI e b c 0 (site x Sz * site x' Sz) * nT e Lx b c ^ q).trace / 2| ≤ …
  filter_upwards [h.swap.doublet, h.swap.norm_nI (by norm_num) fun σ => abs_mul_le_mul (abs_sz (σ x)) (abs_sz (σ x'))]
    with n ⟨u, v, su, sv, d⟩ hn
  --> n : ℕ;  u v : RowHist Lx n → ℝ;  su sv : ℝ
  --> d : Doublet (nT e Lx b n) (rowD (1, 0) Lx n) l (φ * (↑Lx * b)) u v su sv
  --> hn : ‖nI e b n 0 (diagonal fun σ => sz (σ x) * sz (σ x'))‖ ≤ 1 / 2 * (1 / 2) * (107 / 100)
  --> ⊢ |(nI e b n 0 (site x Sz * site x' Sz) * nT e Lx b n ^ p).trace / 2 - (nI e b n 0 (site x Sz * site x' Sz) * nT e Lx b n ^ q).trace / 2| ≤ …
  have a := d.one lp lq ((h.swap.le p.le_succ).trans (by norm_num)) ((h'.swap.le q.le_succ).trans (by norm_num)) hn
  --> a : |(nI e b n 0 (diagonal fun σ => sz (σ x) * sz (σ x')) * nT e Lx b n ^ p).trace - (nI e b n 0 (diagonal fun σ => sz (σ x) * sz (σ x')) * nT e Lx b n ^ q).trace| ≤ 33 / 5 * (1 / 2 * (1 / 2) * (107 / 100)) * (↑p * (φ * (↑Lx * b)) + ↑q * (φ * (↑Lx * b)))
  rw [← sub_div, abs_div, abs_two, Sz_diag, site_diagonal, site_diagonal, diagonal_mul_diagonal]
  --> ⊢ |(nI e b n 0 (diagonal fun i => sz (i x) * sz (i x')) * nT e Lx b n ^ p).trace - (nI e b n 0 (diagonal fun i => sz (i x) * sz (i x')) * nT e Lx b n ^ q).trace| / 2 ≤ …
  have k := h.swap.κ_pos
  --> k : 0 < φ * (↑Lx * b)
  have := mul_nonneg (p + q).cast_nonneg k.le
  --> this : 0 ≤ ↑(p + q) * (φ * (↑Lx * b))
  push_cast at this ⊢
  --> this : 0 ≤ (↑p + ↑q) * (φ * (↑Lx * b))
  --> ⊢ … ≤ 9 / 10 * (φ * (↑Lx * (↑p + 1) * b)) + 9 / 10 * (φ * (↑Lx * (↑q + 1) * b))
  linarith only [a, k, this]
theorem time : ∃ u v su sv, Doublet (nG e Lx L (b / 2)) (torusOp (1, 0) Lx L) 2 (φ * (Lx * L * b) / 2) u v su sv := by
  have f := flip_torus (Lx := Lx) h.ey
  --> f : Flip (torusH 0 0 Lx L) (torusOp (1, 0) Lx L)
  have g : Flip (nG e Lx L (b / 2)) (torusOp (1, 0) Lx L) :=
    ⟨(f.symT.smul _).exp.smul _, f.symR, f.sq, (f.comm.smul_right _).exp_right.smul_right _⟩
  have k := mul_nonneg Lx.cast_nonneg h.κ_pos.le
  --> k : 0 ≤ ↑Lx * (φ * (↑L * b))
  have s := h.small
  --> s : φ * (↑Lx * ↑L * b) ≤ 1 / 100
  have key (c : ℝ) (hc : c * c = 1) :
      ∃ v s, IsTop (sector (torusOp (1, 0) Lx L) c * nG e Lx L (b / 2)) 2 (φ * (Lx * L * b) / 2) v s := by
    have p (j : ℕ) (j2 : (2 : ℝ) ≤ j ∧ (j : ℝ) ≤ 4) :
        |trace ((sector (torusOp (1, 0) Lx L) c * nG e Lx L (b / 2)) ^ j) - 1| < φ * (Lx * L * (j * (b / 2))) := by
      rw [g.pow hc (Nat.one_le_cast.1 (one_le_two.trans j2.1)), trace_sector, nG_pow, trace_nG, ← one_mul (nG e Lx L _),
        trace_nG, ← torusOp_zero]
      --> ⊢ |(Real.exp (e * (↑Lx * ↑L * (↑j * (b / 2)))) * (torusOp 0 Lx L * gibbs (↑j * (b / 2)) (torusH 0 0 Lx L)).trace + c * (Real.exp (e * (↑Lx * ↑L * (↑j * (b / 2)))) * (torusOp (1, 0) Lx L * gibbs (↑j * (b / 2)) (torusH 0 0 Lx L)).trace)) / 2 - 1| < φ * (↑Lx * ↑L * (↑j * (b / 2)))
      refine (h.pure _ _ _ h.ex h.ey h.lx.le h.ly.le ?_ ?_ c hc).2
      --> ⊢ β ≤ ↑j * (b / 2)
      · linarith [h.lb, mul_le_mul_of_nonneg_left j2.1 h.pos.le]
      --> ⊢ φ * (↑Lx * ↑L * (↑j * (b / 2))) ≤ 1 / 50
      · linarith [mul_le_mul_of_nonneg_left j2.2 k]
    have p2 := (abs_lt.1 (p 2 (by norm_num))).2
    --> p2 : ((sector (torusOp (1, 0) Lx L) c * nG e Lx L (b / 2)) ^ 2).trace - 1 < φ * (↑Lx * ↑L * (↑2 * (b / 2)))
    have p3 := (abs_lt.1 (p 3 (by norm_num))).1
    --> p3 : -(φ * (↑Lx * ↑L * (↑3 * (b / 2)))) < ((sector (torusOp (1, 0) Lx L) c * nG e Lx L (b / 2)) ^ 3).trace - 1
    have p4 := (abs_lt.1 (p 4 (by norm_num))).1
    --> p4 : -(φ * (↑Lx * ↑L * (↑4 * (b / 2)))) < ((sector (torusOp (1, 0) Lx L) c * nG e Lx L (b / 2)) ^ 4).trace - 1
    push_cast at p2 p3 p4
    --> p2 : ((sector (torusOp (1, 0) Lx L) c * nG e Lx L (b / 2)) ^ 2).trace - 1 < φ * (↑Lx * ↑L * (2 * (b / 2)))
    --> p3 : -(φ * (↑Lx * ↑L * (3 * (b / 2)))) < ((sector (torusOp (1, 0) Lx L) c * nG e Lx L (b / 2)) ^ 3).trace - 1
    --> p4 : -(φ * (↑Lx * ↑L * (4 * (b / 2)))) < ((sector (torusOp (1, 0) Lx L) c * nG e Lx L (b / 2)) ^ 4).trace - 1
    apply exists_isTop (g.isSymm c) even_two one_le_two <;> push_cast <;> linarith only [k, s, p2, p3, p4]
  obtain ⟨u, su, hu⟩ := key 1 (by norm_num)
  --> u : (Fin Lx → Fin L → Fin 2) → ℝ;  su : ℝ
  --> hu : IsTop (sector (torusOp (1, 0) Lx L) 1 * nG e Lx L (b / 2)) 2 (φ * (↑Lx * ↑L * b) / 2) u su
  obtain ⟨v, sv, hv⟩ := key (-1) (by norm_num)
  --> v : (Fin Lx → Fin L → Fin 2) → ℝ;  sv : ℝ
  --> hv : IsTop (sector (torusOp (1, 0) Lx L) (-1) * nG e Lx L (b / 2)) 2 (φ * (↑Lx * ↑L * b) / 2) v sv
  exact ⟨u, v, su, sv, g, one_le_two, hu, hv⟩
theorem step_t (x x' : Fin Lx) (y y' : Fin L) :
    |corr e (2 * b) x x' y y' - corr e b x x' y y'| ≤ 5 / 2 * (φ * (Lx * L * b)) := by
  obtain ⟨u, v, su, sv, d⟩ := h.time
  --> u v : (Fin Lx → Fin L → Fin 2) → ℝ;  su sv : ℝ
  --> d : Doublet (nG e Lx L (b / 2)) (torusOp (1, 0) Lx L) 2 (φ * (↑Lx * ↑L * b) / 2) u v su sv
  have s := h.small
  --> s : φ * (↑Lx * ↑L * b) ≤ 1 / 100
  have a := d.one (i := 4) (B := pair Sz x x' y y') (c := 1 / 2 * (1 / 2)) (by norm_num) le_rfl (by push_cast; /-> ⊢ 4 * (φ * (↑Lx * ↑L * b) / 2) ≤ 1 / 50 -/ linarith)
    (by push_cast; linarith) (by
      --> ⊢ ‖pair Sz x x' y y'‖ ≤ 1 / 2 * (1 / 2)
      rw [pair_Sz, l2_opNorm_diagonal]
      --> ⊢ ‖fun σ => sz (σ x y) * sz (σ x' y')‖ ≤ 1 / 2 * (1 / 2)
      exact (pi_norm_le_iff_of_nonempty _).2 fun σ => abs_mul_le_mul (abs_sz _) (abs_sz _))
  --> a : |(pair Sz x x' y y' * nG e Lx L (b / 2) ^ 4).trace - (pair Sz x x' y y' * nG e Lx L (b / 2) ^ 2).trace| ≤ 33 / 5 * (1 / 2 * (1 / 2)) * (↑4 * (φ * (↑Lx * ↑L * b) / 2) + ↑2 * (φ * (↑Lx * ↑L * b) / 2))
  rw [nG_pow, nG_pow, show (4 : ℕ) * (b / 2) = 2 * b by ring, show (2 : ℕ) * (b / 2) = b by ring] at a
  --> a : |(pair Sz x x' y y' * nG e Lx L (2 * b)).trace - (pair Sz x x' y y' * nG e Lx L b).trace| ≤ …
  rw [corr, corr, ← sub_div, abs_div, abs_two]
  --> ⊢ |(pair Sz x x' y y' * nG e Lx L (2 * b)).trace - (pair Sz x x' y y' * nG e Lx L b).trace| / 2 ≤ 5 / 2 * (φ * (↑Lx * ↑L * b))
  push_cast at a
  --> a : … ≤ 33 / 5 * (1 / 2 * (1 / 2)) * (4 * (φ * (↑Lx * ↑L * b) / 2) + 2 * (φ * (↑Lx * ↑L * b) / 2))
  linarith [mul_nonneg Lx.cast_nonneg h.κ_pos.le]
theorem cool {φ'} (h' : Box e l (2 * β) φ' Lx L (2 * b)) (x x' : Fin Lx) (y y' : Fin L) :
    |corr e b x x' y y' - corr e (2 * b) x x' y y'| ≤ φ * (Lx * L * b) / 4 + 6 / 5 * (φ' * (Lx * L * (2 * b))) := by
  obtain ⟨u, v, su, sv, d⟩ := h'.time
  --> u v : (Fin Lx → Fin L → Fin 2) → ℝ;  su sv : ℝ
  --> d : Doublet (nG e Lx L (2 * b / 2)) (torusOp (1, 0) Lx L) 2 (φ' * (↑Lx * ↑L * (2 * b)) / 2) u v su sv
  have n : ‖pair Sz x x' y y'‖ ≤ 1 / 2 * (1 / 2) := by
    rw [pair_Sz, l2_opNorm_diagonal]
    --> ⊢ ‖fun σ => sz (σ x y) * sz (σ x' y')‖ ≤ 1 / 2 * (1 / 2)
    exact (pi_norm_le_iff_of_nonempty _).2 fun σ => abs_mul_le_mul (abs_sz _) (abs_sz _)
  have a := d.first (S := nG e Lx L (b / 2)) (((torusH_isSymm ..).smul _).exp.smul _) (by rw [← sq, nG_pow, Nat.cast_two, mul_div]) n
  --> a : |(pair Sz x x' y y' * nG e Lx L (2 * b / 2)).trace - (pair Sz x x' y y' * (vecMulVec u u + vecMulVec v v)).trace| ≤ 1 / 2 * (1 / 2) * ((nG e Lx L (2 * b / 2)).trace - 2 + 5 * (φ' * (↑Lx * ↑L * (2 * b)) / 2))
  obtain ⟨k, c⟩ := d.near le_rfl (by push_cast; /-> ⊢ 2 * (φ' * (↑Lx * ↑L * (2 * b)) / 2) ≤ 1 / 50 -/ linarith only [h'.small])
  --> k : 0 ≤ 33 / 5 * (↑2 * (φ' * (↑Lx * ↑L * (2 * b)) / 2))
  --> c : ∀ (B : Matrix (Fin Lx → Fin L → Fin 2) (Fin Lx → Fin L → Fin 2) ℝ), |(B * nG e Lx L (2 * b / 2) ^ 2).trace - (B * (vecMulVec u u + vecMulVec v v)).trace| ≤ 33 / 5 * (↑2 * (φ' * (↑Lx * ↑L * (2 * b)) / 2)) * ‖B‖
  replace c := (c _).trans (mul_le_mul_of_nonneg_left n k)
  --> c : |(pair Sz x x' y y' * nG e Lx L (2 * b / 2) ^ 2).trace - (pair Sz x x' y y' * (vecMulVec u u + vecMulVec v v)).trace| ≤ … * (1 / 2 * (1 / 2))
  have z : trace (nG e Lx L b) = Zn e 0 0 Lx L b := by rw [← one_mul (nG e Lx L b), trace_nG, ← torusOp_zero]; /-> ⊢ Real.exp (e * (↑Lx * ↑L * b)) * (torusOp 0 Lx L * gibbs b (torusH 0 0 Lx L)).trace = Zn e 0 0 Lx L b -/ rfl
  have p (c hc) := (abs_lt.1 (h.pure Lx L b h.ex h.ey h.lx.le h.ly.le h.lb (by linarith only [h.small]) c hc).2).2
  --> p : ∀ (c : ℝ), c * c = 1 → (Zn e 0 0 Lx L b + c * Zn e 0 (1, 0) Lx L b) / 2 - 1 < φ * (↑Lx * ↑L * b)
  simp only [nG_pow, mul_div_cancel_left₀ b two_ne_zero, Nat.cast_two, z, abs_le, corr] at a c k ⊢
  --> k : 0 ≤ 33 / 5 * (2 * (φ' * (↑Lx * ↑L * (2 * b)) / 2))
  --> a : -(1 / 2 * (1 / 2) * (Zn e 0 0 Lx L b - 2 + 5 * (φ' * (↑Lx * ↑L * (2 * b)) / 2))) ≤ (pair Sz x x' y y' * nG e Lx L b).trace - … ∧ (pair Sz x x' y y' * nG e Lx L b).trace - (pair Sz x x' y y' * (vecMulVec u u + vecMulVec v v)).trace ≤ 1 / 2 * (1 / 2) * (Zn e 0 0 Lx L b - 2 + 5 * (φ' * (↑Lx * ↑L * (2 * b)) / 2))
  --> c : -(33 / 5 * (2 * (φ' * (↑Lx * ↑L * (2 * b)) / 2)) * (1 / 2 * (1 / 2))) ≤ (pair Sz x x' y y' * nG e Lx L (2 * b)).trace - … ∧ (pair Sz x x' y y' * nG e Lx L (2 * b)).trace - (pair Sz x x' y y' * (vecMulVec u u + vecMulVec v v)).trace ≤ 33 / 5 * (2 * (φ' * (↑Lx * ↑L * (2 * b)) / 2)) * (1 / 2 * (1 / 2))
  --> ⊢ -(φ * (↑Lx * ↑L * b) / 4 + 6 / 5 * (φ' * (↑Lx * ↑L * (2 * b)))) ≤ (pair Sz x x' y y' * nG e Lx L b).trace / 2 - (pair Sz x x' y y' * nG e Lx L (2 * b)).trace / 2 ∧ (pair Sz x x' y y' * nG e Lx L b).trace / 2 - (pair Sz x x' y y' * nG e Lx L (2 * b)).trace / 2 ≤ …
  constructor <;> linarith only [a, c, k, p 1 (by norm_num), p (-1) (by norm_num)]
theorem ground {f : Conf Lx L → ℝ} (hf : ∀ σ, |f σ| ≤ 1) (hR : Commute (diagonal f) (torusOp (1, 0) Lx L)) {ψ}
    (hψ : IsGround (torusH 0 0 Lx L) ψ) :
    |ψ ⬝ᵥ diagonal f *ᵥ ψ - trace (diagonal f * nG e Lx L b) / 2| ≤ 5 * (φ * (Lx * L * b)) := by
  obtain ⟨u, v, su, sv, d⟩ := h.time
  --> u v : (Fin Lx → Fin L → Fin 2) → ℝ;  su sv : ℝ
  --> d : Doublet (nG e Lx L (b / 2)) (torusOp (1, 0) Lx L) 2 (φ * (↑Lx * ↑L * b) / 2) u v su sv
  have s := h.small
  --> s : φ * (↑Lx * ↑L * b) ≤ 1 / 100
  have a := d.ground hψ (flip_torus h.ey) rfl (Real.exp_nonneg _) (half_pos h.pos).le (by push_cast; linarith) hR
  --> a : |ψ ⬝ᵥ diagonal f *ᵥ ψ - (diagonal f * nG e Lx L (b / 2) ^ 2).trace / 2| ≤ 33 / 10 * (↑2 * (φ * (↑Lx * ↑L * b) / 2)) * ‖diagonal f‖ + |(torusOp (1, 0) Lx L * (diagonal f * nG e Lx L (b / 2) ^ 2)).trace| / 2
  have n : ‖diagonal f‖ ≤ 1 := by rwa [l2_opNorm_diagonal, pi_norm_le_iff_of_nonempty]
  have r : |trace (torusOp (1, 0) Lx L * (diagonal f * nG e Lx L b))| ≤ Zn e 0 (1, 0) Lx L b := by
    rw [← mul_assoc, trace_nG, mul_assoc (torusOp _ Lx L)]
    --> ⊢ |Real.exp (e * (↑Lx * ↑L * b)) * (torusOp (1, 0) Lx L * (diagonal f * gibbs b (torusH 0 0 Lx L))).trace| ≤ Zn e 0 (1, 0) Lx L b
    exact abs_mul_le_mul (Real.abs_exp _).le ((abs_trace_flip_le h.pos.le hf).trans_eq (one_mul _))
  have p (c hc) := abs_lt.1 (h.pure Lx L b h.ex h.ey h.lx.le h.ly.le h.lb (by linarith) c hc).2
  --> p : ∀ (c : ℝ), c * c = 1 → -(φ * (↑Lx * ↑L * b)) < (Zn e 0 0 Lx L b + c * Zn e 0 (1, 0) Lx L b) / 2 - 1 ∧ (Zn e 0 0 Lx L b + c * Zn e 0 (1, 0) Lx L b) / 2 - 1 < φ * (↑Lx * ↑L * b)
  rw [nG_pow, show (2 : ℕ) * (b / 2) = b by ring] at a
  --> a : |ψ ⬝ᵥ diagonal f *ᵥ ψ - (diagonal f * nG e Lx L b).trace / 2| ≤ … + |(torusOp (1, 0) Lx L * (diagonal f * nG e Lx L b)).trace| / 2
  push_cast at a
  --> a : … ≤ 33 / 10 * (2 * (φ * (↑Lx * ↑L * b) / 2)) * ‖diagonal f‖ + …
  have k := mul_nonneg Lx.cast_nonneg h.κ_pos.le
  --> k : 0 ≤ ↑Lx * (φ * (↑L * b))
  linarith [(p 1 (by norm_num)).2, (p (-1) (by norm_num)).1, mul_le_mul_of_nonneg_left n k]
end Box
end Neel.Obs
end
section -- Obs.Main
namespace Neel.Obs
open Matrix Filter Topology
variable {e β φ t : ℝ} {l m L : ℕ}
noncomputable def refCorr (e : ℝ) (l : ℕ) (β : ℝ) : ℝ :=
  corr e β (0 : Fin (2 * l + 2)) ⟨l + 1, by omega⟩ (0 : Fin (l + 2)) 0
theorem far_ref (h : l ≤ m) : Far l (0 : Fin (2 * m + 2)) ⟨m + 1, by omega⟩ := by
  simp only [Far, Fin.val_zero]
  --> ⊢ 0 + l < m + 1 ∧ m + 1 + l < 0 + (2 * m + 2)
  omega
theorem even_ref (l : ℕ) : Even (2 * l + 2) := ⟨l + 1, by omega⟩
theorem Scale.vol (h : Scale e l β φ) {Lx Ly : ℕ} (a b : ℕ) (hx : Lx ≤ a * (l + 2) ∧ Ly ≤ b * (l + 2)) :
    φ * (Lx * Ly * β) ≤ (a * b : ℕ) * (φ * ((l + 2) ^ 2 * β)) := by
  have := h.φ_pos
  --> this : 0 < φ
  have := h.β_pos
  --> this : 0 < β
  grw [hx.1, hx.2]
  --> ⊢ φ * (↑(a * (l + 2)) * ↑(b * (l + 2)) * β) ≤ ↑(a * b) * (φ * ((↑l + 2) ^ 2 * β))
  push_cast
  --> ⊢ φ * (↑a * (↑l + 2) * (↑b * (↑l + 2)) * β) ≤ ↑a * ↑b * (φ * ((↑l + 2) ^ 2 * β))
  linarith
theorem Scale.box (h : Scale e l β φ) (s : φ * ((l + 2) ^ 2 * β) ≤ 1 / 1600) :
    Box e l β φ (2 * (2 * l) + 2) (2 * l + 2) (2 * β) ∧ Box e l β φ (2 * l + 2) (2 * l + 2) (2 * β) ∧
      Box e l β φ (2 * l + 2) (2 * l + 2) β ∧ Box e l β φ (2 * l + 2) (l + 2) β := by
  have v := h.vol (Lx := 2 * (2 * l) + 2) (Ly := 2 * l + 2) 4 2 (by omega)
  --> v : φ * (↑(2 * (2 * l) + 2) * ↑(2 * l + 2) * β) ≤ ↑(4 * 2) * (φ * ((↑l + 2) ^ 2 * β))
  have b : β ≤ 2 * β := by linarith [h.β_pos]
  have B : Box e l β φ (2 * (2 * l) + 2) (2 * l + 2) (2 * β) :=
    ⟨h, even_ref _, even_ref _, by omega, by omega, b, by push_cast at v ⊢; /-> v : φ * ((2 * (2 * ↑l) + 2) * (2 * ↑l + 2) * β) ≤ 8 * (φ * ((↑l + 2) ^ 2 * β))  ⊢ φ * ((2 * (2 * ↑l) + 2) * (2 * ↑l + 2) * (2 * β)) ≤ 1 / 100 -/ linarith⟩
  exact ⟨B, B.mono (even_ref _) (even_ref _) (by omega) (by omega) b le_rfl,
    B.mono (even_ref _) (even_ref _) (by omega) (by omega) le_rfl b,
    B.mono (even_ref _) (h.even.add even_two) (by omega) (by omega) le_rfl b⟩
theorem Scale.step (h : Scale e l β φ) (s : φ * ((l + 2) ^ 2 * β) ≤ 1 / 1600) :
    dist (refCorr e l β) (refCorr e (2 * l) (2 * β)) ≤ 42 * (φ * ((l + 2) ^ 2 * β)) := by
  obtain ⟨b4, b3, b2, b1⟩ := h.box s
  --> b4 : Box e l β φ (2 * (2 * l) + 2) (2 * l + 2) (2 * β)
  --> b3 : Box e l β φ (2 * l + 2) (2 * l + 2) (2 * β);  b2 : Box e l β φ (2 * l + 2) (2 * l + 2) β
  --> b1 : Box e l β φ (2 * l + 2) (l + 2) β
  refine (dist_triangle4 _ (corr ..) (corr ..) _).trans ((add_le_add_three (b1.step_y b2 _ _ 0 0)
    ((abs_sub_comm ..).trans_le (b2.step_t ..)) (b3.step_x b4 (far_ref le_rfl) (far_ref (by omega)) 0 0 0 0)).trans ?_)
  --> ⊢ 9 / 10 * (φ * (↑(2 * l + 2) * ↑(l + 2) * β)) + 9 / 10 * (φ * (↑(2 * l + 2) * ↑(2 * l + 2) * β)) + 5 / 2 * (φ * (↑(2 * l + 2) * ↑(2 * l + 2) * β)) + (11 / 10 * (φ * (↑(2 * l + 2) * ↑(2 * l + 2) * (2 * β))) + 11 / 10 * (φ * (↑(2 * (2 * l) + 2) * ↑(2 * l + 2) * (2 * β)))) ≤ 42 * (φ * ((↑l + 2) ^ 2 * β))
  have v1 := h.vol (Lx := 2 * l + 2) (Ly := l + 2) 2 1 (by omega)
  --> v1 : φ * (↑(2 * l + 2) * ↑(l + 2) * β) ≤ ↑(2 * 1) * (φ * ((↑l + 2) ^ 2 * β))
  have v2 := h.vol (Lx := 2 * l + 2) (Ly := 2 * l + 2) 2 2 (by omega)
  --> v2 : φ * (↑(2 * l + 2) * ↑(2 * l + 2) * β) ≤ ↑(2 * 2) * (φ * ((↑l + 2) ^ 2 * β))
  have v3 := h.vol (Lx := 2 * (2 * l) + 2) (Ly := 2 * l + 2) 4 2 (by omega)
  --> v3 : φ * (↑(2 * (2 * l) + 2) * ↑(2 * l + 2) * β) ≤ ↑(4 * 2) * (φ * ((↑l + 2) ^ 2 * β))
  have v0 := h.vol (Lx := 0) (Ly := 0) 1 1 (by omega)
  --> v0 : φ * (↑0 * ↑0 * β) ≤ ↑(1 * 1) * (φ * ((↑l + 2) ^ 2 * β))
  push_cast at v0 v1 v2 v3 ⊢
  --> v0 : φ * (0 * 0 * β) ≤ 1 * (φ * ((↑l + 2) ^ 2 * β))
  --> v1 : φ * ((2 * ↑l + 2) * (↑l + 2) * β) ≤ 2 * (φ * ((↑l + 2) ^ 2 * β))
  --> v2 : φ * ((2 * ↑l + 2) * (2 * ↑l + 2) * β) ≤ 4 * (φ * ((↑l + 2) ^ 2 * β))
  --> v3 : φ * ((2 * (2 * ↑l) + 2) * (2 * ↑l + 2) * β) ≤ 8 * (φ * ((↑l + 2) ^ 2 * β))
  --> ⊢ 9 / 10 * (φ * ((2 * ↑l + 2) * (↑l + 2) * β)) + 9 / 10 * (φ * ((2 * ↑l + 2) * (2 * ↑l + 2) * β)) + 5 / 2 * (φ * ((2 * ↑l + 2) * (2 * ↑l + 2) * β)) + (11 / 10 * (φ * ((2 * ↑l + 2) * (2 * ↑l + 2) * (2 * β))) + 11 / 10 * (φ * ((2 * (2 * ↑l) + 2) * (2 * ↑l + 2) * (2 * β)))) ≤ 42 * (φ * ((↑l + 2) ^ 2 * β))
  linarith only [v0, v1, v2, v3]
theorem diagonal_mag (L : ℕ) :
    diagonal (fun σ : Conf L L => mag σ ^ 2) = ((L : ℝ) ^ 4)⁻¹ • ∑ x, ∑ x', ∑ y, ∑ y', pair Sz x x' y y' := by
  ext σ τ
  --> σ τ : Conf L L
  --> ⊢ diagonal (fun σ => mag σ ^ 2) σ τ = ((↑L ^ 4)⁻¹ • ∑ x, ∑ x', ∑ y, ∑ y', pair Sz x x' y y') σ τ
  simp only [pair_Sz, Matrix.smul_apply, Matrix.sum_apply, diagonal_apply]
  --> ⊢ (if σ = τ then mag σ ^ 2 else 0) = (↑L ^ 4)⁻¹ • ∑ x, ∑ x_1, ∑ c, ∑ c_1, if σ = τ then sz (σ x c) * sz (σ x_1 c_1) else 0
  split_ifs
  --> h✝ : σ = τ  ⊢ mag σ ^ 2 = (↑L ^ 4)⁻¹ • ∑ x, ∑ x_1, ∑ x_2, ∑ x_3, sz (σ x x_2) * sz (σ x_1 x_3)
  · simp only [← Finset.sum_mul_sum, mag, smul_eq_mul]
    --> ⊢ ((∑ x, ∑ y, sz (σ x y)) / ↑L ^ 2) ^ 2 = (↑L ^ 4)⁻¹ * ((∑ i, ∑ i_1, sz (σ i i_1)) * ∑ i, ∑ i_1, sz (σ i i_1))
    ring
  --> h✝ : ¬σ = τ  ⊢ 0 = (↑L ^ 4)⁻¹ • ∑ x, ∑ x, ∑ x, ∑ x, 0
  · simp
theorem abs_sum_le_mul {f : Fin L → ℝ} {c : ℝ} (h : ∀ x, |f x| ≤ c) : |∑ x, f x| ≤ L * c := by
  grw [Finset.abs_sum_le_sum_abs, h]
  --> ⊢ ∑ i, c ≤ ↑L * c
  simp
theorem abs_mag (σ : Conf L L) : |mag σ ^ 2| ≤ 1 := by
  rw [abs_pow, mag, abs_div, abs_sq]
  --> ⊢ (|∑ x, ∑ y, sz (σ x y)| / ↑L ^ 2) ^ 2 ≤ 1
  refine pow_le_one₀ (by positivity) (div_le_one_of_le₀ ?_ (sq_nonneg _))
  --> ⊢ |∑ x, ∑ y, sz (σ x y)| ≤ ↑L ^ 2
  linarith [abs_sum_le_mul fun x => abs_sum_le_mul fun y => abs_sz (σ x y), sq_nonneg (L : ℝ)]
theorem commute_mag (L : ℕ) : Commute (diagonal fun σ : Conf L L => mag σ ^ 2) (torusOp (1, 0) L L) := by
  ext σ τ
  --> σ τ : Conf L L
  --> ⊢ ((diagonal fun σ => mag σ ^ 2) * torusOp (1, 0) L L) σ τ = (torusOp (1, 0) L L * diagonal fun σ => mag σ ^ 2) σ τ
  rw [diagonal_mul, mul_diagonal, mul_comm, mul_eq_mul_left_iff, or_iff_not_imp_right]
  --> ⊢ ¬torusOp (1, 0) L L σ τ = 0 → mag σ ^ 2 = mag τ ^ 2
  simp only [torusOp, tens_apply, Finset.prod_eq_zero_iff, Finset.mem_univ, true_and, not_exists]
  --> ⊢ (∀ (x x_1 : Fin L), ¬twistOp (1, 0) (σ x x_1) (τ x x_1) = 0) → mag σ ^ 2 = mag τ ^ 2
  intro h
  --> h : ∀ (x x_1 : Fin L), ¬twistOp (1, 0) (σ x x_1) (τ x x_1) = 0
  have s (x y) : sz (σ x y) = -sz (τ x y) := by
    have a := h x y
    --> a : ¬twistOp (1, 0) (σ x y) (τ x y) = 0
    generalize σ x y = s, τ x y = s' at a
    --> s s' : Fin 2;  a : ¬twistOp (1, 0) s s' = 0  ⊢ sz s = -sz s'
    revert s s'
    --> ⊢ ∀ (s s' : Fin 2), ¬twistOp (1, 0) s s' = 0 → sz s = -sz s'
    simp [twistOp, pauliX, sz, neg_div, Fin.forall_fin_two]
  simp only [mag, s, Finset.sum_neg_distrib, neg_div, neg_sq]
theorem Scale.order (h : Scale e l β φ) [NeZero L] (hL : Even L) {d r : ℝ} (hd : φ * (L * L * β) ≤ d)
    (d1 : d ≤ 1 / 100) (hr : 5 * l ≤ r * L) (r1 : r ≤ 1) :
    |Problem.order L - refCorr e l β| ≤ 9 * d + r * (1 + |refCorr e l β|) := by
  have L0 : (0 : ℝ) < L := Nat.cast_pos.2 (NeZero.pos L)
  have l5 : 5 * l ≤ L := by exact_mod_cast hr.trans (mul_le_of_le_one_left L0.le r1)
  have ⟨_, big, β0, φ0, _⟩ := h
  --> even✝ : Even l;  big : 16 ≤ l;  β0 : 0 < β;  φ0 : 0 < φ;  pure✝ : Pure e l β φ
  have b3 : Box e l β φ L L β := ⟨h, hL, hL, by omega, by omega, le_rfl, hd.trans d1⟩
  have b2 := b3.mono (even_ref l) hL (by omega) (by omega) le_rfl le_rfl
  --> b2 : Box e l β φ (2 * l + 2) L β
  have b1 := b3.mono (even_ref l) (h.even.add even_two) (by omega) (by omega) le_rfl le_rfl
  --> b1 : Box e l β φ (2 * l + 2) (l + 2) β
  have d0 : 0 ≤ d := le_trans (by positivity) hd
  have far {x x' : Fin L} (f : Far l x x') (y y' : Fin L) : |corr e β x x' y y' - refCorr e l β| ≤ 4 * d := by
    grw [refCorr, abs_sub_le, b3.step_x b2 f (far_ref le_rfl) y y' 0 0, b2.step_y b1, show 2 * l + 2 ≤ L by omega,
      show l + 2 ≤ L by omega]
    --> ⊢ 11 / 10 * (φ * (↑L * ↑L * β)) + 11 / 10 * (φ * (↑L * ↑L * β)) + (9 / 10 * (φ * (↑L * ↑L * β)) + 9 / 10 * (φ * (↑L * ↑L * β))) ≤ 4 * d
    linarith
  generalize refCorr e l β = M at *
  --> M : ℝ;  far : ∀ {x x' : Fin L}, Far l x x' → ∀ (y y' : Fin L), |corr e β x x' y y' - M| ≤ 4 * d
  --> ⊢ |Problem.order L - M| ≤ 9 * d + r * (1 + |M|)
  have row (x : Fin L) : |∑ x', ∑ y : Fin L, ∑ y', (corr e β x x' y y' - M)| ≤ L ^ 3 * (4 * d + r * (1 + |M|)) := by
    classical
    let bad : Finset (Fin L) := {x' | ¬(Far l x x' ∨ Far l x' x)}
    have c : bad.card ≤ 5 * l := by
      refine (Finset.card_le_card_of_injOn (t := .Icc (x.val - l) (x.val + l) ∪ .range l ∪ .Ico (L - l) L) Fin.val
        (fun x' hx => ?_) Fin.val_injective.injOn).trans ?_
      --> x' : Fin L;  hx : x' ∈ ↑bad
      --> ⊢ ↑x' ∈ ↑(Finset.Icc (↑x - l) (↑x + l) ∪ Finset.range l ∪ Finset.Ico (L - l) L)
      · have := (Finset.mem_filter.1 hx).2
        --> this : ¬(Far l x x' ∨ Far l x' x)
        simp only [Far, Finset.mem_coe, Finset.mem_union, Finset.mem_Icc, Finset.mem_Ico, Finset.mem_range] at this ⊢
        --> this : ¬(↑x + l < ↑x' ∧ ↑x' + l < ↑x + L ∨ ↑x' + l < ↑x ∧ ↑x + l < ↑x' + L)
        --> ⊢ (↑x - l ≤ ↑x' ∧ ↑x' ≤ ↑x + l ∨ ↑x' < l) ∨ L - l ≤ ↑x' ∧ ↑x' < L
        omega
      --> ⊢ (Finset.Icc (↑x - l) (↑x + l) ∪ Finset.range l ∪ Finset.Ico (L - l) L).card ≤ 5 * l
      · grw [Finset.card_union_le, Finset.card_union_le, Nat.card_Icc, Nat.card_Ico, Finset.card_range]
        --> ⊢ ↑x + l + 1 - (↑x - l) + l + (L - (L - l)) ≤ 5 * l
        omega
    have p (x') (y y' : Fin L) : |corr e β x x' y y' - M| ≤ 4 * d + if x' ∈ bad then 1 + |M| else 0 := by
      split_ifs with hx
      --> hx : x' ∈ bad  ⊢ |corr e β x x' y y' - M| ≤ 4 * d + (1 + |M|)
      · have a := abs_trace_nG (e := e) β0.le fun σ : Conf L L => abs_mul_le_mul (abs_sz (σ x y)) (abs_sz (σ x' y'))
        --> a : |((diagonal fun σ => sz (σ x y) * sz (σ x' y')) * nG e L L β).trace| ≤ 1 / 2 * (1 / 2) * Zn e 0 0 L L β
        grw [abs_sub, corr, abs_div, abs_two, pair_Sz, a, b3.Zn_le hL b3.lx.le le_rfl]
        --> ⊢ 1 / 2 * (1 / 2) * (21 / 10) / 2 + |M| ≤ 4 * d + (1 + |M|)
        linarith
      --> hx : x' ∉ bad  ⊢ |corr e β x x' y y' - M| ≤ 4 * d + 0
      · rw [add_zero]
        --> ⊢ |corr e β x x' y y' - M| ≤ 4 * d
        rcases (by simpa only [bad, Finset.mem_filter_univ, not_not] using hx : Far l x x' ∨ Far l x' x) with f | f
        --> f : Far l x x'
        · exact far f y y'
        --> f : Far l x' x
        · simpa only [corr, pair_Sz, mul_comm] using far f y' y
    grw [Finset.abs_sum_le_sum_abs, Finset.sum_le_sum fun x' _ => abs_sum_le_mul fun y => abs_sum_le_mul (p x' y)]
    --> ⊢ ∑ i, ↑L * (↑L * (4 * d + if i ∈ bad then 1 + |M| else 0)) ≤ ↑L ^ 3 * (4 * d + r * (1 + |M|))
    simp only [← Finset.mul_sum, Finset.sum_add_distrib, Fintype.sum_ite_mem, Finset.sum_const, Finset.card_fin,
      nsmul_eq_mul]
    --> ⊢ ↑L * (↑L * (4 * (↑L * d) + (↑bad.card * 1 + ↑bad.card * |M|))) ≤ ↑L ^ 3 * (4 * d + r * (1 + |M|))
    grw [c, Nat.cast_mul, Nat.cast_ofNat, hr]
    --> ⊢ ↑L * (↑L * (4 * (↑L * d) + (r * ↑L * 1 + r * ↑L * |M|))) ≤ ↑L ^ 3 * (4 * d + r * (1 + |M|))
    linarith
  have tot := abs_mul_le_mul (abs_of_pos (by positivity : 0 < ((L : ℝ) ^ 4)⁻¹)).le (abs_sum_le_mul row)
  --> tot : |(↑L ^ 4)⁻¹ * ∑ x, ∑ x', ∑ y, ∑ y', (corr e β x x' y y' - M)| ≤ (↑L ^ 4)⁻¹ * (↑L * (↑L ^ 3 * (4 * d + r * (1 + |M|))))
  have av : |trace (diagonal (fun σ => mag σ ^ 2) * nG e L L β) / 2 - M| ≤ 4 * d + r * (1 + |M|) := by
    refine (congrArg abs ?_).trans_le (tot.trans_eq (by field_simp))
    --> ⊢ … = (↑L ^ 4)⁻¹ * ∑ x, ∑ x', ∑ y, ∑ y', (corr e β x x' y y' - M)
    simp only [diagonal_mag, Matrix.smul_mul, Finset.sum_mul, trace_smul, trace_sum, corr, Finset.sum_sub_distrib,
      ← Finset.sum_div, Finset.sum_const, Finset.card_fin, nsmul_eq_mul, smul_eq_mul]
    --> ⊢ ((↑L ^ 4)⁻¹ * ∑ x, ∑ x_1, ∑ x_2, ∑ i, (pair Sz x x_1 x_2 i * nG e L L β).trace) / 2 - M = (↑L ^ 4)⁻¹ * ((∑ i, ∑ i_1, ∑ i_2, ∑ i_3, (pair Sz i i_1 i_2 i_3 * nG e L L β).trace) / 2 - ↑L * (↑L * (↑L * (↑L * M))))
    field_simp
  refine order_near hL fun ψ hψ => ?_
  --> ψ : (Fin L → Fin L → Fin 2) → ℝ;  hψ : IsGround (torusH 0 0 L L) ψ
  --> ⊢ |ψ ⬝ᵥ (diagonal fun σ => mag σ ^ 2) *ᵥ ψ - M| ≤ 9 * d + r * (1 + |M|)
  grw [abs_sub_le, b3.ground abs_mag (commute_mag L) hψ, av]
  --> ⊢ 5 * (φ * (↑L * ↑L * β)) + (4 * d + r * (1 + |M|)) ≤ 9 * d + r * (1 + |M|)
  linarith
theorem refCorr_value (h : ∀ k : ℕ, Scale e (2 ^ k * l) (2 ^ k * β) (φ / 32 ^ k))
    (s : φ * ((l + 2) ^ 2 * β) ≤ 1 / 1600) : |refCorr e l β - value| ≤ 56 * (φ * ((l + 2) ^ 2 * β)) := by
  have β0 : 0 < β := by simpa using (h 0).β_pos
  have φ0 : 0 < φ := by simpa using (h 0).φ_pos
  let f (k : ℕ) := refCorr e (2 ^ k * l) (2 ^ k * β)
  have step (k) : dist (f k) (f (k + 1)) ≤ 42 * (φ * ((l + 2) ^ 2 * β)) * (2 * 2 * 2 / 32) ^ k := by
    have a : φ / 32 ^ k * (((2 ^ k * l : ℕ) + 2) ^ 2 * (2 ^ k * β)) ≤ φ * ((l + 2) ^ 2 * β) * (2 * 2 * 2 / 32) ^ k := by
      grw [show ((2 ^ k * l : ℕ) + 2 : ℝ) ≤ 2 ^ k * (l + 2) by
        push_cast; linarith [one_le_pow₀ (M₀ := ℝ) (n := k) one_le_two], div_pow, mul_pow, mul_pow, mul_pow]
      --> ⊢ φ / 32 ^ k * ((2 ^ k) ^ 2 * (↑l + 2) ^ 2 * (2 ^ k * β)) ≤ φ * ((↑l + 2) ^ 2 * β) * (2 ^ k * 2 ^ k * 2 ^ k / 32 ^ k)
      exact le_of_eq (by ring)
    have b := (h k).step (a.trans (.trans (mul_le_of_le_one_right (by positivity) (pow_le_one₀ (by norm_num) (by norm_num))) s))
    --> b : dist (refCorr e (2 ^ k * l) (2 ^ k * β)) (refCorr e (2 * (2 ^ k * l)) (2 * (2 ^ k * β))) ≤ 42 * (φ / 32 ^ k * ((↑(2 ^ k * l) + 2) ^ 2 * (2 ^ k * β)))
    simp only [f, pow_succ' _ k, mul_assoc 2 (2 ^ k), mul_assoc (2 : ℝ) (2 ^ k)]
    --> ⊢ dist (refCorr e (2 ^ k * l) (2 ^ k * β)) (refCorr e (2 * (2 ^ k * l)) (2 * (2 ^ k * β))) ≤ …
    linarith
  obtain ⟨M, hM⟩ := cauchySeq_tendsto_of_complete (cauchySeq_of_le_geometric _ _ (by norm_num) step)
  --> M : ℝ;  hM : Tendsto f atTop (𝓝 M)
  suffices value = M by
    --> this : value = M
    rw [this]
    --> ⊢ |refCorr e l β - M| ≤ 56 * (φ * ((↑l + 2) ^ 2 * β))
    refine le_trans (by simp [f, Real.dist_eq]) <| (dist_le_of_le_geometric_of_tendsto₀ _ _ (by norm_num) step hM).trans_eq (by ring)
  have t1 := (tendsto_pow_atTop_nhds_zero_of_lt_one (r := (3 * 3 * 2 / 32 : ℝ)) (by norm_num) (by norm_num)).const_mul
    (9 * φ * β)
  --> t1 : Tendsto (fun x => 9 * φ * β * (3 * 3 * 2 / 32) ^ x) atTop (𝓝 (9 * φ * β * 0))
  have t2 := (tendsto_pow_atTop_nhds_zero_of_lt_one (r := (2 / 3 : ℝ)) (by norm_num) (by norm_num)).const_mul (5 * l : ℝ)
  --> t2 : Tendsto (fun x => 5 * ↑l * (2 / 3) ^ x) atTop (𝓝 (5 * ↑l * 0))
  have t3 := ((t1.const_mul 9).add (t2.mul (hM.abs.const_add 1))).add (hM.sub_const M).abs
  --> t3 : Tendsto (fun x => 9 * (9 * φ * β * (3 * 3 * 2 / 32) ^ x) + 5 * ↑l * (2 / 3) ^ x * (1 + |f x|) + |f x - M|) atTop (𝓝 (9 * (9 * φ * β * 0) + 5 * ↑l * 0 * (1 + |M|) + |M - M|))
  simp only [mul_zero, zero_mul, sub_self, abs_zero, add_zero] at t1 t2 t3
  --> t1 : Tendsto (fun x => 9 * φ * β * (3 * 3 * 2 / 32) ^ x) atTop (𝓝 0)
  --> t2 : Tendsto (fun x => 5 * ↑l * (2 / 3) ^ x) atTop (𝓝 0);  t3 : Tendsto … atTop (𝓝 0)
  have tk : Tendsto (fun n => Nat.log 3 (2 * n + 2)) atTop atTop :=
    tendsto_atTop_atTop.2 fun k => ⟨3 ^ k, fun n hn => Nat.le_log_of_pow_le (by omega) (by omega)⟩
  refine (tendsto_sub_nhds_zero_iff.1 (squeeze_zero_norm' ?_ (t3.comp tk))).limsup_eq
  --> ⊢ ∀ᶠ (n : ℕ) in atTop, ‖Problem.order (2 * n + 2) - M‖ ≤ ((fun x => 9 * (9 * φ * β * (3 * 3 * 2 / 32) ^ x) + 5 * ↑l * (2 / 3) ^ x * (1 + |f x|) + |f x - M|) ∘ fun n => Nat.log 3 (2 * n + 2)) n
  filter_upwards [tk.eventually (t1.eventually_le_const (u := 1 / 100) (by norm_num)),
    tk.eventually (t2.eventually_le_const one_pos)] with n h1 h2
  --> n : ℕ;  h1 : 9 * φ * β * (3 * 3 * 2 / 32) ^ Nat.log 3 (2 * n + 2) ≤ 1 / 100
  --> h2 : 5 * ↑l * (2 / 3) ^ Nat.log 3 (2 * n + 2) ≤ 1
  have lo := Nat.pow_log_le_self 3 (x := 2 * n + 2) (by omega)
  --> lo : 3 ^ Nat.log 3 (2 * n + 2) ≤ 2 * n + 2
  have hi := (Nat.lt_pow_succ_log_self (b := 3) (by omega) (2 * n + 2)).le
  --> hi : 2 * n + 2 ≤ 3 ^ (Nat.log 3 (2 * n + 2)).succ
  refine (abs_sub_le ..).trans (add_le_add ((h (Nat.log 3 (2 * n + 2))).order (even_ref n) ?_ h1 ?_ h2) le_rfl) <;>
    beta_reduce <;> generalize Nat.log 3 (2 * n + 2) = k at lo hi ⊢
  --> k : ℕ;  lo : 3 ^ k ≤ 2 * n + 2;  hi : 2 * n + 2 ≤ 3 ^ k.succ
  --> ⊢ φ / 32 ^ k * (↑(2 * n + 2) * ↑(2 * n + 2) * (2 ^ k * β)) ≤ 9 * φ * β * (3 * 3 * 2 / 32) ^ k
  · grw [← sq, hi, Nat.pow_succ, div_pow, mul_pow, mul_pow]
    --> ⊢ φ / 32 ^ k * (↑(3 ^ k * 3) ^ 2 * (2 ^ k * β)) ≤ 9 * φ * β * (3 ^ k * 3 ^ k * 2 ^ k / 32 ^ k)
    exact le_of_eq (by push_cast; /-> ⊢ φ / 32 ^ k * ((3 ^ k * 3) ^ 2 * (2 ^ k * β)) = 9 * φ * β * (3 ^ k * 3 ^ k * 2 ^ k / 32 ^ k) -/ ring)
  --> k : ℕ;  lo : 3 ^ k ≤ 2 * n + 2;  hi : 2 * n + 2 ≤ 3 ^ k.succ
  --> ⊢ 5 * ↑(2 ^ k * l) ≤ 5 * ↑l * (2 / 3) ^ k * ↑(2 * n + 2)
  · grw [← lo, div_pow]
    --> ⊢ 5 * ↑(2 ^ k * l) ≤ 5 * ↑l * (2 ^ k / 3 ^ k) * ↑(3 ^ k)
    exact le_of_eq (by push_cast; /-> ⊢ 5 * (2 ^ k * ↑l) = 5 * ↑l * (2 ^ k / 3 ^ k) * 3 ^ k -/ field_simp)
theorem amp_average {n κ u v su sv} (d : Doublet (nT e L β n) (rowD (1, 0) L n) l κ u v su sv) (hn : Odd n) [NeZero L]
    (β0 : 0 < β) {ε : ℝ}
    (h : ∀ y y', |(u ⬝ᵥ nI e β n 0 (site y Sz) *ᵥ v) * (u ⬝ᵥ nI e β n 0 (site y' Sz) *ᵥ v) - value| ≤ ε) :
    |(u ⬝ᵥ (rowA L β n * rowT L β n) *ᵥ v / (Real.exp (-e * (L * β)) * (L * β))) ^ 2 - value| ≤ ε := by
  have n0 := hn.pos
  --> n0 : 0 < n
  have : NeZero n := ⟨n0.ne'⟩
  have L0 : (0 : ℝ) < L := Nat.cast_pos.2 (NeZero.pos L)
  have s (t : Fin n) (y) : u ⬝ᵥ rowZ L β n t y *ᵥ v = Real.exp (-e * (L * β)) * (u ⬝ᵥ nI e β n 0 (site y Sz) *ᵥ v) := by
    obtain ⟨t, rfl⟩ := (Nat.Coprime.nsmul_right_bijective (G := Fin n) (n := 2) (by simpa)).2 t
    --> ⊢ u ⬝ᵥ rowZ L β n (↑((fun x => 2 • x) t)) y *ᵥ v = Real.exp (-e * (↑L * β)) * u ⬝ᵥ nI e β n 0 (site y Sz) *ᵥ v
    obtain ⟨c, hc, p⟩ := amp_shift d t 0
    --> c : ℝ;  hc : c * c = 1
    --> p : ∀ (s : Fin n) (x : Fin L), u ⬝ᵥ nI e β n (↑(s + t)) (site (x + 0) Sz) *ᵥ v = c * u ⬝ᵥ nI e β n (↑s) (site x Sz) *ᵥ v
    have a := p (0 + t) (y + 0)
    --> a : u ⬝ᵥ nI e β n (↑(0 + t + t)) (site (y + 0 + 0) Sz) *ᵥ v = c * u ⬝ᵥ nI e β n (↑(0 + t)) (site (y + 0) Sz) *ᵥ v
    rw [p 0 y, ← mul_assoc, hc, one_mul, Fin.val_zero] at a
    --> a : u ⬝ᵥ nI e β n (↑(0 + t + t)) (site (y + 0 + 0) Sz) *ᵥ v = u ⬝ᵥ nI e β n 0 (site y Sz) *ᵥ v
    rw [← a]
    --> ⊢ … = Real.exp (-e * (↑L * β)) * u ⬝ᵥ nI e β n (↑(0 + t + t)) (site (y + 0 + 0) Sz) *ᵥ v
    simp [nI, rowZ, smul_mulVec, Real.exp_neg, two_nsmul]
  refine (congrArg abs ?_).trans_le ((abs_mul_le_mul (abs_of_pos (by positivity : 0 < ((L : ℝ) ^ 2)⁻¹)).le
    (abs_sum_le_mul fun y => abs_sum_le_mul (h y))).trans_eq (by field_simp))
  --> ⊢ … = (↑L ^ 2)⁻¹ * ∑ x, ∑ x_1, (u ⬝ᵥ nI e β n 0 (site x Sz) *ᵥ v * u ⬝ᵥ nI e β n 0 (site x_1 Sz) *ᵥ v - value)
  simp only [rowA_mul_rowT_eq L β0.le, smul_mulVec, sum_mulVec, dotProduct_smul, dotProduct_sum, s,
    Finset.sum_sub_distrib, ← Finset.mul_sum, ← Finset.sum_mul, Finset.sum_const, Finset.card_fin, nsmul_eq_mul, smul_eq_mul]
  --> ⊢ (β / ↑n * (Real.exp (-e * (↑L * β)) * (↑n * ∑ i, u ⬝ᵥ nI e β n 0 (site i Sz) *ᵥ v)) / …) ^ 2 - value = (↑L ^ 2)⁻¹ * ((∑ i, u ⬝ᵥ nI e β n 0 (site i Sz) *ᵥ v) * ∑ i, u ⬝ᵥ nI e β n 0 (site i Sz) *ᵥ v - ↑L * (↑L * value))
  field_simp
end Neel.Obs
end
section -- Top.Row
namespace Neel.Top
open Matrix Filter Pert
open scoped RealInnerProductSpace Norms.L2Operator
noncomputable section
noncomputable def Isolated (L : ℕ) (β e η t ε : ℝ) : Prop :=
  ∃ᶠ n in atTop, ∃ a' u v su sv m, |m ^ 2 - value| ≤ ε ∧
    Setup (opT L β (Real.exp (-e * (L * β))) n) (opA L β n) a' (evens L n) u v su sv m η t (1 / (L * β))
variable {L l m n : ℕ} {β e φ ρ η t ε su sv : ℝ} {u v : RowHist L n → ℝ}
end
end Neel.Top
end
section -- Top.Gram
namespace Neel.Top
open Matrix Filter Topology Pert
open scoped RealInnerProductSpace
noncomputable section
variable {S : Type} [Fintype S] [DecidableEq S] {L : ℕ} (B : ℝ → Sys S (Fin L × Fin 3)) (β ρ : ℝ)
noncomputable def vec (r : ℝ) : ℕ → ∀ n, ℝ → RowHist L n → ℝ
  | 0 => fun n z => (half0 B r z).b β n
  | _ => fun n z => (inField (spin.row L 1) z).T β n *ᵥ (B (r * z)).b β n
noncomputable def unit (n : ℕ) : Space L n := (√(size B β n))⁻¹ • .toLp 2 ((B 0).b β n)
noncomputable def nvec (r : ℝ) (i j n : ℕ) : Space L n :=
  ((√(size B β n))⁻¹ * (ρ⁻¹ ^ i * (L * β)⁻¹ ^ j)) • .toLp 2 (jet j (vec B β r i n))
noncomputable def moment (k : ℕ) : ℝ := (chainZ B 1 1 β 0 0)⁻¹ * ρ⁻¹ ^ k * chainZ B 1 1 β k 0
variable {B β ρ} {k : ℕ}
variable (hB : Sys.Poly fun _ => B)
include hB
variable (hβ : 0 < β) (Z0 : chainZ B 1 1 β 0 0 ≠ 0)
include hβ
include Z0
end
end Neel.Top
end
section -- Top.Main
namespace Neel.Top
open Matrix Filter Topology Pert Numerics
open scoped RealInnerProductSpace
noncomputable section
variable [Case] {S : Type} [Fintype S] [DecidableEq S] (B : ℝ → Sys S (Fin top_L × Fin 3)) (ρ : ℝ)
noncomputable def Jets (k j : ℕ) : Prop :=
  ∃ F0 F1 F2, HasJet (chainZ B (fam_resp j) (fam_sign j) top_beta k) top_beta F0 F1 F2 ∧
    |F0 - top_mid k j 0| ≤ top_rad k j 0 ∧ |F1 - top_mid k j 1| ≤ top_rad k j 1 ∧ |F2 - top_mid k j 2| ≤ top_rad k j 2 ∧
    ∀ s < 2, top_gain Case.luck s k j ≤ top_spare Case.luck s k j 0 F0 + top_spare Case.luck s k j 1 F1 + top_spare Case.luck s k j 2 F2
noncomputable def free (k : ℕ) := -Real.log (chainZ B 1 1 top_beta k 0) / top_beta
noncomputable def saving (s k j : ℕ) := top_gain Case.luck s k j - top_spare Case.luck s k j 0 (free B k)
noncomputable def room := (1 - 2 * top_Th) * (top_beta * (2 * top_hi 1 - top_lo 0 - top_lo 2) - top_beta * (2 * free B 1 - free B 0 - free B 2))
noncomputable def dvec (j i n : ℕ) : Space top_L n :=
  nvec B top_beta ρ (fam_resp j) i 1 n + top_shift i j • nvec B top_beta ρ (fam_resp j) i 0 n
noncomputable def term (k j : ℕ) (p q : ℝ) (n : ℕ) : ℝ :=
  let x i := nvec B top_beta ρ (fam_resp j) i 0 n
  let d i := dvec B ρ j i n
  p * (⟪d ((k + 1) / 2), x (k / 2)⟫ + ⟪x ((k + 1) / 2), d (k / 2)⟫) + q * ⟪d ((k + 1) / 2), d (k / 2)⟫
noncomputable def resid (n : ℕ) : Space top_L n := opT top_L top_beta ρ n (unit B top_beta n) - unit B top_beta n
variable {B ρ} {k j : ℕ}
end
end Neel.Top
end -- Top.Main
section -- Gap.Plane
namespace Neel.Gap
open Matrix Kronecker
noncomputable section
variable {A K : Type} [Fintype A] [DecidableEq A] [Fintype K] [DecidableEq K] {n m c q u v : ℕ}
  {W : Matrix (A × K) (A × K) ℝ} {ρ : Matrix A A ℝ} {G G' : Matrix K K ℝ}
theorem sh_sh (t : Fin n) : sh v (sh u t) = sh (u + v) t := by simp [sh, add_assoc]
theorem sh_id (h : n ∣ u) (t : Fin n) : sh u t = t := by obtain ⟨k, rfl⟩ := h; /-> k : ℕ  ⊢ sh (n * k) t = t -/ simp [sh, Nat.mod_eq_of_lt]
theorem sh_bij (n u) : (sh u : Fin n → _).Bijective := Function.Injective.bijective_of_finite fun a b h =>
  Fin.ext ((Nat.ModEq.add_right_cancel' _ (congrArg Fin.val h)).eq_of_lt_of_lt a.2 b.2)
noncomputable def roll (n u : ℕ) : Equiv.Perm (Fin n → A) := (Equiv.ofBijective _ (sh_bij n u)).symm.arrowCongr (.refl A)
theorem sft_zero (n) (ρ : Matrix A A ℝ) : sft n 0 ρ = tens fun _ => ρ := by simp [sft, sh_id, tens]
theorem sft_mod (h : u ≡ v [MOD n]) : sft (A := A) n u = sft n v := by
  unfold sft sh; /-> ⊢ (fun ρ => of fun σ τ => ∏ t, ρ (σ t) (τ ⟨(↑t + u % n) % n, ⋯⟩)) = fun ρ => of fun σ τ => ∏ t, ρ (σ t) (τ ⟨(↑t + v % n) % n, ⋯⟩) -/ simp only [show u % n = _ from h]
theorem sft_one (h : n ∣ u) : sft n u (1 : Matrix A A ℝ) = 1 := by rw [sft_mod h.modEq_zero_nat, sft_zero, tens_one]
theorem sft_mul (G G' : Matrix K K ℝ) : sft n u G * sft n v G' = sft n (u + v) (G * G') := by
  ext σ τ
  --> σ τ : Fin n → K  ⊢ (sft n u G * sft n v G') σ τ = sft n (u + v) (G * G') σ τ
  simp only [sft, of_apply, mul_apply, Fintype.prod_sum, Finset.prod_mul_distrib, ← sh_sh]
  --> ⊢ ∑ j, (∏ t, G (σ t) (j (sh u t))) * ∏ t, G' (j t) (τ (sh v t)) = ∑ x, (∏ x_1, G (σ x_1) (x x_1)) * ∏ x_1, G' (x x_1) (τ (sh v (sh u x_1)))
  exact Fintype.sum_equiv (roll n u) _ _ fun _ => congrArg _ ((sh_bij n u).prod_comp _).symm
theorem sft_pow (q) : sft n u G ^ q = sft n (q * u) (G ^ q) := by
  induction q <;> simp [sft_one, pow_succ, sft_mul, add_mul, *]
theorem sft_transpose (h : n ∣ u + v) (G : Matrix K K ℝ) : (sft n u G)ᵀ = sft n v Gᵀ :=
  Matrix.ext fun _ _ => (sh_bij n u).finsetProd _ _ _ fun _ => by rw [sh_sh, sh_id h]; /-> ⊢ G (x✝¹ x✝) (x✝² (sh u x✝)) = Gᵀ (x✝² (sh u x✝)) (x✝¹ x✝) -/ rfl
theorem sft_sign (h : Even n) (e : G = G' ∨ G = -G') : sft n u G = sft n u G' := by
  obtain rfl | rfl := e <;> simp [sft, Finset.prod_neg, h]
theorem ring_apply [NeZero n] (σ τ) : ring n W σ τ = ∑ k : Fin n → K, ∏ t, W (σ t, k t) (τ t, k (t + 1)) := trace_prod_ofFn _
theorem commute_reindex {M} (h : Commute ρ M) (e : K ≃ A) (h1 : G = ρ.submatrix e e) : Commute G (M.submatrix e e) :=
  h1 ▸ h.map (reindexAlgEquiv ℝ ℝ e.symm)
theorem turn_kron (ρ : Matrix A A ℝ) (G : Matrix K K ℝ) : G ⊗ₖ ρ = turn (ρ ⊗ₖ G) := Matrix.ext fun _ _ => mul_comm ..
theorem commute_turn (h : Commute (ρ ⊗ₖ G) W) : Commute (G ⊗ₖ ρ) (turn W) := commute_reindex h (.prodComm ..) (turn_kron ..)
theorem commute_iff : Commute (ρ ⊗ₖ G) W ↔ ∀ a a', G * ∑ b, ρ a b • blk W b a' = (∑ b, ρ b a' • blk W a b) * G := by
  simp only [commute_iff_eq, Finset.mul_sum, Finset.sum_mul, ← Matrix.ext_iff, Prod.forall]
  --> ⊢ (∀ (a : A) (b : K) (a_1 : A) (b_1 : K), (kroneckerMap (fun x1 x2 => x1 * x2) ρ G * W) (a, b) (a_1, b_1) = (W * kroneckerMap (fun x1 x2 => x1 * x2) ρ G) (a, b) (a_1, b_1)) ↔ ∀ (a a' : A) (i j : K), (∑ i, G * ρ a i • blk W i a') i j = (∑ i, ρ i a' • blk W a i * G) i j
  refine forall_congr' fun a => forall_comm.trans ?_
  --> a : A
  --> ⊢ (∀ (b : A) (a_1 b_1 : K), … (a, a_1) (b, b_1) = … (a, a_1) (b, b_1)) ↔ ∀ (a' : A) (i j : K), …
  simp only [mul_apply, Matrix.sum_apply, Fintype.sum_prod_type, blk, Matrix.smul_apply, of_apply, smul_eq_mul, kronecker_apply,
    mul_assoc, mul_left_comm _ (ρ _ _)]
theorem commute_line (n) (h : Commute (ρ ⊗ₖ G) W) : Commute (sft n 0 ρ ⊗ₖ G) (line n W) := commute_iff.2 fun σ τ => by
  --> ⊢ G * ∑ b, sft n 0 ρ σ b • blk (line n W) b τ = (∑ b, sft n 0 ρ b τ • blk (line n W) σ b) * G
  simpa only [prod_ofFn_sum, prod_ofFn_smul, sft_zero] using! mul_prod_ofFn fun t => commute_iff.1 h (σ t) (τ t)
theorem commute_ring [NeZero n] (h : Commute (ρ ⊗ₖ G) W) (hG : G * G' = 1) : Commute (sft n u ρ) (ring n W) := by
  rw [← zero_add u, ← mul_one ρ, ← sft_mul]
  --> ⊢ Commute (sft n 0 ρ * sft n u 1) (ring n W)
  refine .mul_left (Matrix.ext fun σ τ => ?_) ?_
  --> σ τ : Fin n → A  ⊢ (sft n 0 ρ * ring n W) σ τ = (ring n W * sft n 0 ρ) σ τ
  · have := congr(trace ($(commute_iff.1 (commute_line n h) σ τ) * G'))
    --> this : ((G * ∑ b, sft n 0 ρ σ b • blk (line n W) b τ) * G').trace = ((∑ b, sft n 0 ρ b τ • blk (line n W) σ b) * G * G').trace
    rw [trace_mul_cycle, mul_eq_one_comm.1 hG, mul_assoc, hG] at this
    --> this : (1 * ∑ b, sft n 0 ρ σ b • blk (line n W) b τ).trace = ((∑ b, sft n 0 ρ b τ • blk (line n W) σ b) * 1).trace
    simpa only [one_mul, mul_one, trace_sum, trace_smul, mul_apply, mul_comm (ring n W _ _)] using! this
  --> ⊢ Commute (sft n u 1) (ring n W)
  let e := roll (A := A) n u
  have a : sft n u 1 = submatrix 1 (Equiv.refl _) e := by rw [← tens_one]; /-> ⊢ sft n u 1 = (tens fun x => 1).submatrix ⇑(Equiv.refl (Fin n → A)) ⇑e -/ rfl
  --> a : sft n u 1 = submatrix 1 ⇑(Equiv.refl (Fin n → A)) ⇑e
  have b (σ τ) : ring n W (e σ) (e τ) = ring n W σ τ := trace_prod_ofFn_add (fun t => blk W (σ t) (τ t)) (.ofNat n u)
  rw [a, commute_iff_eq, one_submatrix_mul, mul_submatrix_one]
  --> ⊢ (ring n W).submatrix (⇑(Equiv.symm e) ∘ ⇑(Equiv.refl (Fin n → A))) id = (ring n W).submatrix id (⇑(Equiv.refl (Fin n → A)).symm ∘ ⇑e)
  ext σ τ
  --> σ τ : Fin n → A  ⊢ (ring n W).submatrix … id σ τ = (ring n W).submatrix id … σ τ
  simpa using (b (e.symm σ) τ).symm
theorem sum_swap (f : (Fin m → Fin n → A) → ℝ) : ∑ x, f x = ∑ x : Fin n → Fin m → A, f fun i j => x j i :=
  ((Equiv.piComm _).sum_comp f).symm
theorem turn_rect (m c) [NeZero m] [NeZero c] (W : Matrix (A × K) (A × K) ℝ) : rect c m (turn W) = turn (rect m c W) := by
  obtain ⟨m, rfl⟩ := Nat.exists_eq_add_one.2 m.pos_of_neZero
  --> ⊢ rect c (m + 1) (turn W) = turn (rect (m + 1) c W)
  obtain ⟨c, rfl⟩ := Nat.exists_eq_add_one.2 c.pos_of_neZero
  --> ⊢ rect (c + 1) (m + 1) (turn W) = turn (rect (m + 1) (c + 1) W)
  have a {I B : Type} {n} (d : I → B) (v : Fin n → I → B) (y x) : Fin.cons (α := fun _ => I → B) d v y x = Fin.cons (α := fun _ => B) (d x) (v · x) y ∧
      Fin.snoc (α := fun _ => I → B) v d y x = Fin.snoc (α := fun _ => B) (v · x) (d x) y :=
    ⟨congrFun (Fin.comp_cons (Function.eval x) d v) y, congrFun (Fin.comp_snoc (Function.eval x) v d) y⟩
  ext ⟨d, l⟩ ⟨u, r⟩
  --> d : Fin (m + 1) → K;  l : Fin (c + 1) → A;  u : Fin (m + 1) → K;  r : Fin (c + 1) → A
  --> ⊢ rect (c + 1) (m + 1) (turn W) (d, l) (u, r) = turn (rect (m + 1) (c + 1) W) (d, l) (u, r)
  simp only [rect, turn, line, word, blk, of_apply, submatrix_apply, Prod.swap, prod_ofFn_apply, Fintype.prod_sum, a]
  --> ⊢ ∑ x, ∑ x_1, ∏ x_2, ∏ x_3, W (Fin.cons (l x_3) (fun x_4 => x x_4 x_3) x_2, Fin.cons (d x_2) (x_1 x_2) x_3) (Fin.snoc (fun x_4 => x x_4 x_3) (r x_3) x_2, Fin.snoc (x_1 x_2) (u x_2) x_3) = ∑ x, ∑ x_1, ∏ x_2, ∏ x_3, W (Fin.cons (l x_2) (x_1 x_2) x_3, Fin.cons (d x_3) (fun x_4 => x x_4 x_3) x_2) (Fin.snoc (x_1 x_2) (r x_2) x_3, Fin.snoc (fun x_4 => x x_4 x_3) (u x_3) x_2)
  rw [sum_swap, Finset.sum_comm, sum_swap]
  --> ⊢ ∑ x, ∑ x_1, ∏ x_2, ∏ x_3, W (Fin.cons (l x_3) (fun x => (fun i j => x_1 j i) x x_3) x_2, Fin.cons (d x_2) ((fun i j => x j i) x_2) x_3) (Fin.snoc (fun x => (fun i j => x_1 j i) x x_3) (r x_3) x_2, Fin.snoc ((fun i j => x j i) x_2) (u x_2) x_3) = …
  exact Fintype.sum_congr _ _ fun _ => Fintype.sum_congr _ _ fun _ => Finset.prod_comm
theorem ring_pow [NeZero m] [NeZero n] : ring n W ^ m = ring n (turn (line m (turn W))) := by
  rw [show ring n W = ∑ d, blk (turn (line n W)) d d by ext; rw [Matrix.sum_apply]; rfl, ← List.prod_replicate,
    ← List.ofFn_const, prod_ofFn_sum]
  --> ⊢ ∑ x, (List.ofFn fun t => blk (turn (line n W)) (x t) (x t)).prod = ring n (turn (line m (turn W)))
  ext l r
  --> l r : Fin n → A
  --> ⊢ (∑ x, (List.ofFn fun t => blk (turn (line n W)) (x t) (x t)).prod) l r = ring n (turn (line m (turn W))) l r
  exact (Matrix.sum_apply ..).trans (Fintype.sum_congr _ _ fun d => congr($(turn_rect m n W) (d, l) (d, r)))
theorem regroup : trace (ring (q * c) W * sft _ c ρ) = trace (ring q (line c W) * sft q 1 (sft c 0 ρ)) := by
  let e : (Fin (q * c) → A) ≃ _ := (finProdFinEquiv.symm.arrowCongr (.refl A)).trans (.curry ..)
  have v (σ i j) : e σ i j = σ (finProdFinEquiv (i, j)) := rfl
  rw [← trace_submatrix_equiv _ e, ← submatrix_mul_equiv _ _ _ e]
  --> ⊢ … = ((ring q (line c W)).submatrix ⇑e ⇑e * (sft q 1 (sft c 0 ρ)).submatrix ⇑e ⇑e).trace
  refine congrArg _ (congrArg₂ _ (Matrix.ext fun σ τ => congrArg trace ?_) (Matrix.ext fun σ τ => ?_))
  --> σ τ : Fin (q * c) → A  ⊢ word W σ τ = word (line c W) (e σ) (e τ)
  · have f (y : Fin q) (g : Fin c) (p) : ⟨y * c + g, p⟩ = finProdFinEquiv (y, g) := Fin.ext (by simp; /-> y : Fin q;  g : Fin c;  p : ↑y * c + ↑g < q * c  ⊢ ↑y * c + ↑g = ↑g + c * ↑y -/ ring)
    rw [word, List.ofFn_mul, List.prod_flatten, List.map_ofFn]
    --> ⊢ (List.ofFn (List.prod ∘ fun i => List.ofFn fun j => blk W (σ ⟨↑i * c + ↑j, ⋯⟩) (τ ⟨↑i * c + ↑j, ⋯⟩))).prod = word (line c W) (e σ) (e τ)
    simp only [f]; /-> ⊢ (List.ofFn (List.prod ∘ fun i => List.ofFn fun j => blk W (σ (finProdFinEquiv (i, j))) (τ (finProdFinEquiv (i, j))))).prod = word (line c W) (e σ) (e τ) -/ rfl
  --> σ τ : Fin (q * c) → A  ⊢ sft (q * c) c ρ σ τ = (sft q 1 (sft c 0 ρ)).submatrix (⇑e) (⇑e) σ τ
  · have f (y : Fin q) (g : Fin c) : sh c (finProdFinEquiv (y, g)) = finProdFinEquiv (sh 1 y, g) := Fin.ext <| by
      --> y : Fin q;  g : Fin c  ⊢ ↑(sh c (finProdFinEquiv (y, g))) = ↑(finProdFinEquiv (sh 1 y, g))
      simp only [sh, Nat.add_mod_mod]
      --> ⊢ (↑(finProdFinEquiv (y, g)) + c) % (q * c) = ↑(finProdFinEquiv (⟨(↑y + 1) % q, ⋯⟩, g))
      simp [add_assoc, ← mul_add_one, mul_comm q, Nat.mod_mul, Nat.mod_eq_of_lt, Nat.add_mul_div_left _ _ g.pos, Nat.div_eq_of_lt]
    simp only [sft, submatrix_apply, of_apply, v, ← finProdFinEquiv.prod_comp, Fintype.prod_prod_type, f, sh_id (dvd_zero _)]
theorem helix [NeZero q] : trace (ring q W * sft q 1 ρ) = trace ((W * ρ ⊗ₖ 1) ^ q) := by
  have e (p q) : (W * ρ ⊗ₖ (1 : Matrix K K ℝ)) p q = ∑ r, W p (r, q.2) * ρ r q.1 := by simp [mul_apply, Fintype.sum_prod_type, one_apply]
  rw [← List.prod_replicate, ← List.ofFn_const, trace_prod_ofFn, ← (Equiv.arrowProdEquivProdArrow ..).symm.sum_comp, Fintype.sum_prod_type]
  --> ⊢ (ring q W * sft q 1 ρ).trace = ∑ x, ∑ y, ∏ i, … ((Equiv.arrowProdEquivProdArrow (Fin q) (fun i => A) fun i => K).symm (x, y) i) ((Equiv.arrowProdEquivProdArrow (Fin q) (fun i => A) fun i => K).symm (x, y) (i + 1))
  simp only [e]
  --> ⊢ (ring q W * sft q 1 ρ).trace = ∑ x, ∑ x_1, ∏ x_2, ∑ r, W (… (x, x_1) x_2) (r, (… (x, x_1) (x_2 + 1)).2) * ρ r ((Equiv.arrowProdEquivProdArrow (Fin q) (fun i => A) fun i => K).symm (x, x_1) (x_2 + 1)).1
  simp only [trace, diag, mul_apply, ring_apply, Fintype.prod_sum, Finset.sum_mul, Finset.prod_mul_distrib]
  --> ⊢ ∑ i, ∑ x, ∑ i_1, (∏ t, W (i t, i_1 t) (x t, i_1 (t + 1))) * sft q 1 ρ x i = ∑ x, ∑ x_1, ∑ x_2, (∏ x_3, W (… (x, x_1) x_3) (x_2 x_3, (… (x, x_1) (x_3 + 1)).2)) * ∏ x_3, ρ (x_2 x_3) (… (x, x_1) (x_3 + 1)).1
  exact Fintype.sum_congr _ _ fun _ => Finset.sum_comm
theorem trace_reindex (e : K ≃ A) (M N : Matrix A A ℝ) (m q : ℕ) :
    trace ((M.submatrix e e ^ m * N.submatrix e e) ^ q) = trace ((M ^ m * N) ^ q) := by
  have f (M : Matrix A A ℝ) : M.submatrix e e = reindexAlgEquiv ℝ ℝ e.symm M := rfl
  simp only [← trace_submatrix_equiv _ e, f, map_pow, map_mul]
theorem modular [NeZero q] [NeZero m] [NeZero c] (h : Commute (ρ ⊗ₖ G) W) (h1 : ρ ^ q = 1) (h2 : G ^ q = 1) (h3 : G' * G = 1) :
    trace (ring (q * c) W ^ m * sft _ c ρ) = trace (ring (q * m) (turn W) ^ c * sft _ m G') := by
  have k : Commute (sft c 0 ρ ⊗ₖ sft m 0 G) (rect m c W * 1 ⊗ₖ sft m 0 G') :=
    (commute_line c (commute_turn (commute_line m (commute_turn h)))).mul_right <| by
      --> ⊢ Commute (kroneckerMap (fun x1 x2 => x1 * x2) (sft c 0 ρ) (sft m 0 G)) (kroneckerMap (fun x1 x2 => x1 * x2) 1 (sft m 0 G'))
      simp only [commute_iff_eq, ← mul_kronecker_mul, sft_mul, h3, mul_eq_one_comm.1 h3, mul_one, one_mul]
  have p (q : ℕ) : (sft c 0 ρ ⊗ₖ sft m 0 G) ^ q = (sft c 0 ρ ^ q) ⊗ₖ (sft m 0 G ^ q) := by
    induction q <;> simp [pow_succ, mul_kronecker_mul, *]
  replace k := k.symm.mul_pow q
  --> k : (rect m c W * … * kroneckerMap (fun x1 x2 => x1 * x2) (sft c 0 ρ) (sft m 0 G)) ^ q = (rect m c W * kroneckerMap (fun x1 x2 => x1 * x2) 1 (sft m 0 G')) ^ q * kroneckerMap (fun x1 x2 => x1 * x2) (sft c 0 ρ) (sft m 0 G) ^ q
  simp only [p, sft_pow, h1, h2, mul_assoc, ← mul_kronecker_mul, sft_mul, h3, mul_zero, add_zero, sft_one (dvd_zero _), one_kronecker_one, one_mul, mul_one] at k
  --> k : (rect m c W * kroneckerMap (fun x1 x2 => x1 * x2) (sft c 0 ρ) 1) ^ q = …
  rw [ring_pow, ring_pow, regroup, regroup, helix, helix, ← rect, ← rect, k, turn_rect, turn_kron 1 (sft m 0 G')]
  --> ⊢ ((rect m c W * kroneckerMap (fun x1 x2 => x1 * x2) 1 (sft m 0 G')) ^ q).trace = ((turn (rect m c W) * turn (kroneckerMap (fun x1 x2 => x1 * x2) 1 (sft m 0 G'))) ^ q).trace
  simpa only [pow_one] using! (trace_reindex (.prodComm ..) (rect m c W) _ 1 q).symm
end
end Neel.Gap
end
section -- Gap.Classes
namespace Neel.Gap
open Matrix Filter Topology
noncomputable section
theorem wave_comm (k s) : wave k s = wave s k := by simp only [wave, mul_comm]
theorem wave_add (k s s') : wave k (s + s') = wave k s * wave k s' := by
  rw [wave, wave, wave, ← pow_add, Complex.I_pow_eq_pow_mod (_ + _), ← ZMod.val_add, add_add_add_comm, ← mul_add, ← mul_add]; /-> ⊢ Complex.I ^ (k.1 * (s + s').1 + k.2 * (s + s').2).val = Complex.I ^ (k.1 * (s.1 + s'.1) + k.2 * (s.2 + s'.2)).val -/ rfl
@[simp] theorem wave_zero (k) : wave k 0 = 1 := by simp [wave]
@[simp] theorem norm_wave (k s) : ‖wave k s‖ = 1 := by simp [wave]
theorem star_wave (k s) : star (wave k s) = wave k (-s) :=
  (Complex.inv_eq_conj (norm_wave k s)).symm.trans (inv_eq_of_mul_eq_one_right (by simp [← wave_add]))
theorem inversion (f : Mom → ℂ) (s) : ∑ k, wave k s * ∑ r, wave k (-r) * f r = 16 * f s := by
  have this (s) : ∑ k, wave k s = if s = 0 then 16 else 0 := by
    split_ifs with h
    --> h : s = 0  ⊢ ∑ k, wave k s = 16
    · simp [h]
    --> h : ¬s = 0  ⊢ ∑ k, wave k s = 0
    obtain ⟨k, e⟩ : ∃ k : Mom, (s.1 * k.1 + s.2 * k.2).val = 2 := by revert s; /-> ⊢ ∀ (s : Mom), ¬s = 0 → ∃ k, (s.1 * k.1 + s.2 * k.2).val = 2 -/ decide +kernel
    have := Equiv.sum_comp (.addLeft k) (wave s)
    --> this : ∑ i, wave s ((Equiv.addLeft k) i) = ∑ i, wave s i
    simpa [wave_add, wave_comm _ s, wave.eq_1 s k, e, CharZero.neg_eq_self_iff] using this
  simp_rw [Finset.mul_sum, ← mul_assoc, ← wave_add]
  --> ⊢ ∑ x, ∑ x_1, wave x (s + -x_1) * f x_1 = 16 * f s
  rw [Finset.sum_comm]
  --> ⊢ ∑ y, ∑ x, wave x (s + -y) * f y = 16 * f s
  simp [← Finset.sum_mul, this, add_neg_eq_zero]
theorem exists_class {ι Γ : Type} [Fintype ι] [DecidableEq ι] [AddCommGroup Γ] [Fintype Γ] {T : Matrix ι ι ℝ} {D : Γ → Matrix ι ι ℝ}
    (hT : T.IsSymm) (hc : ∀ g, Commute (D g) T) (hm : ∀ g h, D g * D h = D (g + h)) (hs : ∀ g, (D g)ᵀ = D (-g))
    (χ : Γ → ℂ) (χm : ∀ g h, χ g * χ h = χ (g + h)) (χs : ∀ g, star (χ g) = χ (-g)) :
    ∃ t : ι → ℝ, ∀ m ≠ 0, (∑ i, t i ^ m : ℝ) = (Fintype.card Γ : ℂ)⁻¹ * ∑ g, χ g * (trace (T ^ m * D g) : ℝ) := by
  let f := Complex.ofRealHom.mapMatrix (m := ι)
  have s (M) : (f M)ᴴ = f Mᵀ := by ext; /-> i✝ j✝ : ι  ⊢ (f M)ᴴ i✝ j✝ = f Mᵀ i✝ j✝ -/ simp [f]
  have tr (M : Matrix ι ι ℝ) : (trace M : ℝ) = trace (f M) := Complex.ofReal_sum ..
  clear_value f
  let P := (Fintype.card Γ : ℂ)⁻¹ • ∑ g, χ g • f (D g)
  have e (g) : χ g • f (D g) * P = P := by
    rw [mul_smul_comm, Finset.mul_sum]
    --> ⊢ (↑(Fintype.card Γ))⁻¹ • ∑ i, χ g • f (D g) * χ i • f (D i) = P
    exact congrArg _ (Fintype.sum_equiv (.addLeft g) _ _ fun g' => by rw [smul_mul_smul_comm, ← f.map_mul, hm, χm]; /-> g' : Γ  ⊢ χ (g + g') • f (D (g + g')) = χ ((Equiv.addLeft g) g') • f (D ((Equiv.addLeft g) g')) -/ rfl)
  have i : IsIdempotentElem P := by
    rw [IsIdempotentElem, smul_mul_assoc, Finset.sum_mul, Fintype.sum_congr _ _ e, Finset.sum_const, ← Nat.cast_smul_eq_nsmul ℂ]
    --> ⊢ (↑(Fintype.card Γ))⁻¹ • ↑Finset.univ.card • P = P
    exact inv_smul_smul₀ (by simp) _
  have c : Commute (f T) P := .smul_right (.sum_right _ _ _ fun g _ => ((hc g).map f).symm.smul_right _) _
  have h : (f T * P).IsHermitian := by
    rw [IsHermitian, conjTranspose_mul, s, hT, c, conjTranspose_smul, conjTranspose_sum, ← Equiv.sum_comp (.neg Γ)]
    --> ⊢ (star (↑(Fintype.card Γ))⁻¹ • ∑ i, (χ ((Equiv.neg Γ) i) • f (D ((Equiv.neg Γ) i)))ᴴ) * f T = P * f T
    simp [P, s, hs, χs]
  refine ⟨h.eigenvalues, fun m m0 => Eq.trans (b := trace ((f T * P) ^ m)) ?_ ?_⟩
  --> m : ℕ;  m0 : m ≠ 0  ⊢ ↑(∑ i, h.eigenvalues i ^ m) = ((f T * P) ^ m).trace
  · conv_rhs => rw [h.spectral_theorem, ← map_pow, Unitary.conjStarAlgAut_apply, trace_mul_cycle]
    --> ⊢ ↑(∑ i, h.eigenvalues i ^ m) = (star ↑h.eigenvectorUnitary * ↑h.eigenvectorUnitary * diagonal (RCLike.ofReal ∘ h.eigenvalues) ^ m).trace
    simp [diagonal_pow]
  --> m : ℕ;  m0 : m ≠ 0  ⊢ ((f T * P) ^ m).trace = (↑(Fintype.card Γ))⁻¹ * ∑ g, χ g * ↑(T ^ m * D g).trace
  · rw [c.mul_pow, i.pow_eq m0]
    --> ⊢ (f T ^ m * P).trace = (↑(Fintype.card Γ))⁻¹ * ∑ g, χ g * ↑(T ^ m * D g).trace
    simp [P, tr, Finset.mul_sum]
theorem exists_powerSum {I : ℕ → Type} [∀ n, Fintype (I n)] {t : ∀ n, I n → ℝ} {C} (h : ∀ n, ∑ i, t n i ^ 2 ≤ C) :
    ∃ f, IsPowerSum f ∧ ∀ m, 3 ≤ m → Tendsto (fun n => ∑ i, t n i ^ m) (hyperfilter ℕ) (𝓝 (f m)) := by
  have this (m) (hm : 2 ≤ m) : ∃ y, Tendsto (fun n => ∑ i, t n i ^ m) (hyperfilter ℕ) (𝓝 y) := by
    obtain ⟨m, rfl⟩ := Nat.exists_eq_add_of_le hm
    --> hm : 2 ≤ 2 + m  ⊢ ∃ y, Tendsto (fun n => ∑ i, t n i ^ (2 + m)) (↑(hyperfilter ℕ)) (𝓝 y)
    refine ((isCompact_Icc (a := -(C * √C ^ m))).ultrafilter_le_nhds' (.map _ _) (Ultrafilter.mem_map.2
      (univ_mem' fun n => abs_le.1 ?_))).imp fun _ => And.right
    --> n : ℕ  ⊢ |∑ i, t n i ^ (2 + m)| ≤ C * √C ^ m
    have this (i) : |t n i| ≤ √C := Real.abs_le_sqrt ((Finset.single_le_sum (fun _ _ => sq_nonneg _) (Finset.mem_univ i)).trans (h n))
    grw [Finset.abs_sum_le_sum_abs]
    --> ⊢ ∑ i, |t n i ^ (2 + m)| ≤ C * √C ^ m
    simp only [abs_pow, pow_add, abs_mul, sq_abs]
    --> ⊢ ∑ x, t n x ^ 2 * |t n x| ^ m ≤ C * √C ^ m
    grw [this, ← Finset.sum_mul, h]
  choose! f hf using this
  --> f : ℕ → ℝ;  hf : ∀ (m : ℕ), 2 ≤ m → Tendsto (fun n => ∑ i, t n i ^ m) (↑(hyperfilter ℕ)) (𝓝 (f m))
  have l : Tendsto (fun n (m : {m // 2 ≤ m}) => ∑ i, t n i ^ m.1) _ (𝓝 (f ·.1)) := tendsto_pi_nhds.2 fun m => hf _ m.2
  --> l : Tendsto (fun n m => ∑ i, t n i ^ ↑m) (↑(hyperfilter ℕ)) (𝓝 fun x => f ↑x)
  obtain ⟨φ, -, l⟩ := (l.mapClusterPt.mono Nat.hyperfilter_le_atTop).tendsto_subseq
  --> φ : ℕ → ℕ;  l : Tendsto ((fun n m => ∑ i, t n i ^ ↑m) ∘ φ) atTop (𝓝 fun x => f ↑x)
  exact ⟨f, .of_tendsto (t := (t <| φ ·)) fun m h => tendsto_pi_nhds.1 l ⟨m, h⟩, fun m _ => hf m (by omega)⟩
theorem Classes.of_tendsto {I : ℕ → Type} [∀ n, Fintype (I n)] {F : ℕ → Mom → ℕ → ℝ} {y} (l : Tendsto (F · 0 2) atTop (𝓝 y))
    (h : ∀ n, ∃ t : Mom → I n → ℝ, ∀ s, ∀ m ≠ 0, F n s m = ∑ k, wave k s * (∑ i, t k i ^ m : ℝ)) :
    Classes fun s m => limUnder (hyperfilter ℕ) (F · s m) := by
  choose t h using h
  --> t : (n : ℕ) → Mom → I n → ℝ
  --> h : ∀ (n : ℕ) (s : Mom) (m : ℕ), m ≠ 0 → ↑(F n s m) = ∑ k, wave k s * ↑(∑ i, t n k i ^ m)
  obtain ⟨C, hC⟩ := l.bddAbove_range
  --> C : ℝ;  hC : C ∈ upperBounds (Set.range fun x => F x 0 2)
  have this (k n) : ∑ i, t n k i ^ 2 ≤ C := by
    have := h n 0 2 two_ne_zero
    --> this : ↑(F n 0 2) = ∑ k, wave k 0 * ↑(∑ i, t n k i ^ 2)
    simp only [wave_zero, one_mul, ← Complex.ofReal_sum, Complex.ofReal_inj] at this
    --> this : F n 0 2 = ∑ i, ∑ i_1, t n i i_1 ^ 2
    exact (Finset.single_le_sum (f := fun k => ∑ i, t n k i ^ 2) (fun _ _ => by positivity) (Finset.mem_univ k)).trans (hC ⟨n, this⟩)
  choose w p l using fun k => exists_powerSum (this k)
  --> w : Mom → ℕ → ℝ;  p : ∀ (k : Mom), IsPowerSum (w k)
  --> l : ∀ (k : Mom) (m : ℕ), 3 ≤ m → Tendsto (fun n => ∑ i, t n k i ^ m) (↑(hyperfilter ℕ)) (𝓝 (w k m))
  refine ⟨w, p, fun s m hm => ?_⟩
  --> s : Mom;  m : ℕ;  hm : 3 ≤ m
  --> ⊢ ↑((fun s m => (↑(hyperfilter ℕ)).limUnder fun x => F x s m) s m) = ∑ k, wave k s * ↑(w k m)
  have := (tendsto_finsetSum .univ fun k _ => (l k m hm).ofReal.const_mul (wave k s)).congr fun n => (h n s m (by omega)).symm
  --> this : Tendsto (fun n => ↑(F n s m)) (↑(hyperfilter ℕ)) (𝓝 (∑ c, wave c s * ↑(w c m)))
  exact tendsto_nhds_unique (tendsto_nhds_limUnder ⟨_, (Complex.continuous_re.tendsto _).comp this⟩).ofReal this
end
end Neel.Gap
end
section -- Gap.Cube
namespace Neel.Gap
open Matrix Kronecker
noncomputable section
attribute [instance] Leg.fin Leg.dec
variable {m a b c q u v v' : ℕ} {A K : Type} [Fintype A] [Fintype K]
noncomputable def net [NeZero a] [NeZero b] (w : Fin a → Fin b → A → A → K → K → ℝ) :=
  ∑ y : Fin a → Fin b → A, ∑ z : Fin a → Fin b → K, ∏ i, ∏ t, w i t (y i t) (y (i + 1) t) (z i t) (z i (t + 1))
end
end Neel.Gap
end -- Gap.Cube
section -- Gap.Trotter
namespace Neel.Gap
open Matrix Kronecker Filter Topology
noncomputable section
noncomputable abbrev Event := Option (Fin 3)
noncomputable def vertex (r : ℝ) : Event → Event → Event → Event → Matrix (Fin 2) (Fin 2) ℝ
  | none, none, none, none => 1
  | some a, none, none, none | none, some a, none, none | none, none, some a, none | none, none, none, some a => r • port a
  | _, _, _, _ => 0
noncomputable def wt (s : Fin 3 → ℝ) (x : Event) := x.elim 1 s
variable {a b m : ℕ}
noncomputable def amp (ε : ℝ) (x : Fin a → Fin b → Event) := ∏ p : _ × _, wt (fun _ => ε) (x p.1 p.2)
noncomputable def one (p : Fin a × Fin b) (c : Fin 3) : Fin a → Fin b → Event := fun i t => if (i, t) = p then some c else none
variable [NeZero a] [NeZero b]
noncomputable def slot (a b : ℕ) [NeZero a] [NeZero b] (g : Twist) (r : ℝ) := of fun σ τ : Fin a → Fin b → Fin 2 =>
  net fun (i : Fin a) t x x' y y' => (if i = 0 then wt (portSign g) x else 1) * vertex r x x' y y' (σ i t) (τ i t)
end
end Neel.Gap
end
section -- Gap.Sums
namespace Neel.Gap
open Filter Topology Finset
noncomputable section
variable {I : Type} {t : I → ℝ} {f : ℕ → ℝ} {F w : Mom → ℕ → ℝ} {b c v θ Λ : ℝ} {k m n : ℕ} {Φ E y : Mom → ℝ}
theorem Pows.nonneg (hn : 2 ≤ n) : Pows f → 0 ≤ f n | ⟨_, _, h⟩ => (h.2 hn).nonneg fun i => pow_nonneg (h.1 i) _
theorem Rep.sub_zero (h : Rep t f) : Pows fun n => f n - 0 ^ n := ⟨I, t, h.1, fun n hn => by simpa [show n ≠ 0 by omega] using h.2 hn⟩
theorem Rep.decay (h : Rep t f) (l : ∀ i, t i ≤ c) (hn : 2 ≤ n) (k) : f (k + n) ≤ c ^ k * f n :=
  hasSum_le (fun i => by have := h.1 i; grw [← l i, pow_add]) (h.2 (by omega)) ((h.2 hn).mul_left _)
theorem Rep.spec (h : Rep t f) : IsLeast {c | 0 ≤ c ∧ ∀ i, t i ≤ c} (rate f) ∧ Pows fun n => f n - rate f ^ n := by
  classical
  obtain ⟨c, l, p⟩ : ∃ c, IsLeast {c | 0 ≤ c ∧ ∀ i, t i ≤ c} c ∧ Pows fun n => f n - c ^ n := by
    by_cases! z : ∀ i, t i ≤ 0
    --> z : ∀ (i : I), t i ≤ 0
    · exact ⟨0, ⟨⟨le_rfl, z⟩, fun _ => And.left⟩, h.sub_zero⟩
    --> z : ∃ i, 0 < t i
    obtain ⟨i, z⟩ := z
    --> i : I;  z : 0 < t i
    obtain ⟨j, -, m⟩ := Set.exists_max_image _ t (eventually_cofinite.1
      ((h.2 le_rfl).summable.tendsto_cofinite_zero.eventually_lt_const (pow_pos z 2))) ⟨i, lt_irrefl _⟩
    --> j : I;  m : ∀ b ∈ {x | ¬t x ^ 2 < t i ^ 2}, t b ≤ t j
    exact ⟨t j, ⟨⟨h.1 j, fun k => by_cases (fun l => (lt_of_pow_lt_pow_left₀ 2 z.le l).le.trans (m i (lt_irrefl _))) (m k)⟩,
      fun _ l => l.2 j⟩, I, fun k => if k = j then 0 else t k, fun k => ite_nonneg le_rfl (h.1 k),
      fun n hn => (hasSum_ite_sub_hasSum (h.2 hn) j).congr_fun (by simp [show n ≠ 0 by omega])⟩
  suffices rate f = c from this ▸ ⟨l, p⟩
  refine IsGreatest.csSup_eq ⟨fun n hn => sub_nonneg.1 (p.nonneg hn), fun b hb => not_lt.1 fun g => ?_⟩
  --> b : ℝ;  hb : b ∈ {c | ∀ (n : ℕ), 2 ≤ n → c ^ n ≤ f n};  g : c < b  ⊢ False
  have b0 := l.1.1.trans_lt g
  --> b0 : 0 < b
  refine (pow_pos b0 2).not_ge (zero_mul (f 2) ▸ ge_of_tendsto'
    ((tendsto_pow_atTop_nhds_zero_of_lt_one (div_nonneg l.1.1 b0.le) ((div_lt_one b0).2 g)).mul_const _) fun k => ?_)
  --> k : ℕ  ⊢ b ^ 2 ≤ (c / b) ^ k * f 2
  grw [div_pow, div_mul_eq_mul_div, ← h.decay l.1.2 le_rfl, ← hb _ (by omega), pow_add b k, mul_div_cancel_left₀ _ (by positivity)]
namespace Pows
theorem rate_nonneg : Pows f → 0 ≤ rate f | ⟨_, _, h⟩ => h.spec.1.1.1
theorem sub : Pows f → Λ = 0 ∨ Λ = rate f → Pows fun n => f n - Λ ^ n
  | ⟨_, _, h⟩, e => e.elim (· ▸ h.sub_zero) (· ▸ h.spec.2)
theorem pow_le (h : Pows f) (hn : 2 ≤ n) : rate f ^ n ≤ f n := sub_nonneg.1 ((h.sub (.inr rfl)).nonneg hn)
theorem decay (hn : 2 ≤ n) (k) : Pows f → f (k + n) ≤ rate f ^ k * f n | ⟨_, _, h⟩ => h.decay h.spec.1.1.2 hn k
theorem double (h : Pows f) (hn : 2 ≤ n) : f (2 * n) ≤ f n ^ 2 := by
  have := h.nonneg hn
  --> this : 0 ≤ f n
  grw [two_mul, h.decay hn, h.pow_le hn, sq]
theorem rate_le (h : Pows f) (hn : 2 ≤ n) (c0 : 0 ≤ c) (l : f n ≤ c ^ n) : rate f ≤ c :=
  le_of_pow_le_pow_left₀ (by omega) c0 ((h.pow_le hn).trans l)
theorem mono (h : Pows f) (hn : 2 ≤ n) (hm : n ≤ m) (r : rate f ≤ c) (l : f n ≤ v * c ^ n) : f m ≤ v * c ^ m := by
  obtain ⟨k, rfl⟩ := Nat.exists_eq_add_of_le' hm
  --> k : ℕ;  hm : n ≤ k + n  ⊢ f (k + n) ≤ v * c ^ (k + n)
  have := h.nonneg hn
  --> this : 0 ≤ f n
  have r0 := h.rate_nonneg
  --> r0 : 0 ≤ rate f
  have := r0.trans r
  --> this : 0 ≤ c
  grw [h.decay hn, r, l, pow_add, mul_left_comm]
theorem one_le (h : Pows f) (l : ∀ n, 2 ≤ n → 1 / 8 ≤ f n) : 1 ≤ rate f := not_lt.1 fun g => by
  --> ⊢ False
  linarith [ge_of_tendsto' ((tendsto_pow_atTop_nhds_zero_of_lt_one h.rate_nonneg g).mul_const _) fun k => (l _ (by omega)).trans (h.decay le_rfl k)]
theorem sum [Fintype I] [Nonempty I] {w : I → ℕ → ℝ} (h : ∀ k, Pows (w k)) (e : ∀ n, 2 ≤ n → f n = ∑ k, w k n) :
    Pows f ∧ (∀ k, rate (w k) ≤ rate f) ∧ ∃ k, rate f = rate (w k) := by
  choose J t h using h
  --> J : I → Type;  t : (k : I) → J k → ℝ;  h : ∀ (k : I), Rep (t k) (w k)
  have r : Rep (Sigma.uncurry t) f := ⟨fun _ => (h _).1 _, fun n hn => e n hn ▸ (hasSum_fintype _).sigma_of_hasSum (fun k => (h k).2 hn)
    ((summable_sigma_of_nonneg fun _ => pow_nonneg ((h _).1 _) _).2 ⟨fun k => ((h k).2 hn).summable, .of_finite⟩)⟩
  have l (k) := (h k).spec.1.2 ⟨r.spec.1.1.1, fun i => r.spec.1.1.2 ⟨k, i⟩⟩
  --> l : ∀ (k : I), rate (w k) ≤ rate f
  obtain ⟨k, m⟩ := Finite.exists_max fun k => rate (w k)
  --> k : I;  m : ∀ (x : I), rate (w x) ≤ rate (w k)
  exact ⟨⟨_, _, r⟩, l, k, (r.spec.1.2 ⟨(h k).spec.1.1.1, fun i => ((h _).spec.1.1.2 _).trans (m _)⟩).antisymm (l k)⟩
theorem convex (h : Pows f) (k2 : 2 ≤ k) (hk : k ≤ m) (hn : m < n) (c0 : 0 < c) (a : f k ≤ v * c ^ k) (b : f n ≤ v * c ^ n) :
    f m ≤ v * c ^ m := by
  obtain ⟨I, t, t0, h⟩ := h
  --> I : Type;  t : I → ℝ;  t0 : ∀ (i : I), 0 ≤ t i
  --> h : ∀ ⦃n : ℕ⦄, 2 ≤ n → HasSum (fun x => t x ^ n) (f n)
  rw [← div_le_iff₀ (by positivity)] at a b ⊢
  --> a : f k / c ^ k ≤ v;  b : f n / c ^ n ≤ v  ⊢ f m / c ^ m ≤ v
  obtain ⟨p, rfl⟩ := Nat.exists_eq_add_of_le hk
  --> p : ℕ;  hk : k ≤ k + p;  hn : k + p < n  ⊢ f (k + p) / c ^ (k + p) ≤ v
  obtain ⟨q, q0, rfl⟩ := exists_pos_add_of_lt' hn
  --> q : ℕ;  q0 : 0 < q;  b : f (k + p + q) / c ^ (k + p + q) ≤ v;  hn : k + p < k + p + q
  have s (n) (a : ℕ) (hn) := ((@h n hn).div_const (c ^ n)).mul_left (a : ℝ)
  --> s : ∀ (n a : ℕ), 2 ≤ n → HasSum (fun i => ↑a * (t i ^ n / c ^ n)) (↑a * (f n / c ^ n))
  refine le_of_mul_le_mul_left ((hasSum_le (fun i => ?_) (s _ (p + q) (by omega)) ((s k q k2).add (s (k + p + q) p (by omega)))).trans
    (by grw [a, b, Nat.cast_add, add_mul, add_comm])) (by positivity)
  --> i : I
  --> ⊢ ↑(p + q) * (t i ^ (k + p) / c ^ (k + p)) ≤ ↑q * (t i ^ k / c ^ k) + ↑p * (t i ^ (k + p + q) / c ^ (k + p + q))
  simp only [← div_pow]
  --> ⊢ ↑(p + q) * (t i / c) ^ (k + p) ≤ ↑q * (t i / c) ^ k + ↑p * (t i / c) ^ (k + p + q)
  have r0 := div_nonneg (t0 i) c0.le
  --> r0 : 0 ≤ t i / c
  generalize t i / c = r at *
  --> r : ℝ;  r0 : 0 ≤ r  ⊢ ↑(p + q) * r ^ (k + p) ≤ ↑q * r ^ k + ↑p * r ^ (k + p + q)
  have := Real.geom_mean_le_arith_mean2_weighted (w₁ := q / (p + q : ℕ)) (w₂ := p / (p + q : ℕ)) (by positivity) (by positivity)
    zero_le_one (pow_nonneg r0 (p + q)) (by push_cast; /-> ⊢ ↑q / (↑p + ↑q) + ↑p / (↑p + ↑q) = 1 -/ field)
  --> this : 1 ^ (↑q / ↑(p + q)) * (r ^ (p + q)) ^ (↑p / ↑(p + q)) ≤ ↑q / ↑(p + q) * 1 + ↑p / ↑(p + q) * r ^ (p + q)
  rw [← Real.rpow_natCast_mul r0, mul_div_cancel₀ _ (by positivity), Real.one_rpow, one_mul, Real.rpow_natCast] at this
  --> this : r ^ p ≤ ↑q / ↑(p + q) * 1 + ↑p / ↑(p + q) * r ^ (p + q)
  grw [pow_add, this]
  --> ⊢ ↑(p + q) * (r ^ k * (↑q / ↑(p + q) * 1 + ↑p / ↑(p + q) * r ^ (p + q))) ≤ ↑q * r ^ k + ↑p * r ^ (k + p + q)
  exact le_of_eq (by field)
end Pows
theorem rep_sq (h : ∀ n, 3 ≤ n → HasSum (t · ^ n) (f n)) : Rep (t · ^ 2) fun n => f (2 * n) :=
  ⟨fun _ => sq_nonneg _, fun n _ => by simpa only [pow_mul] using h (2 * n) (by omega)⟩
theorem pows_sq : IsPowerSum f → Pows fun n => f (2 * n) | ⟨_, _, h⟩ => ⟨_, _, rep_sq h⟩
theorem odd_power (h : IsPowerSum f) (hm : 2 ≤ m) (c0 : 0 ≤ c) (hc : (rate fun n => f (2 * n)) ≤ c ^ 2) :
    f (2 * m + 1) ≤ c * f (2 * m) ∧ f (2 * (2 * m + 1)) ≤ (c ^ 2 * f (2 * m) ^ 2 + f (2 * m + 1) ^ 2) / 2 ∧
      ∀ b v, 0 ≤ v → b ^ 2 ≤ v ^ (2 * m + 1) → (c * f (2 * m) + |f (2 * m + 1)|) / 2 ≤ b → (rate fun n => f (2 * n)) ≤ v := by
  obtain ⟨I, t, H⟩ := h
  --> I : Type;  t : I → ℝ;  H : ∀ (k : ℕ), 3 ≤ k → HasSum (fun i => t i ^ k) (f k)
  have S (σ : ℝ) := (((H (2 * m) (by omega)).mul_left c).add ((H (2 * m + 1) (by omega)).mul_left σ)).div_const 2
  --> S : ∀ (σ : ℝ), HasSum (fun i => (c * t i ^ (2 * m) + σ * t i ^ (2 * m + 1)) / 2) ((c * f (2 * m) + σ * f (2 * m + 1)) / 2)
  have B (i) : |t i ^ (2 * m + 1)| ≤ c * t i ^ (2 * m) := by
    have := (even_two_mul m).pow_nonneg (t i)
    --> this : 0 ≤ t i ^ (2 * m)
    grw [pow_succ', abs_mul, abs_of_nonneg this, abs_le_of_sq_le_sq (((rep_sq H).spec.1.1.2 i).trans hc) c0]
  simp only [abs_le] at B
  --> B : ∀ (i : I), -(c * t i ^ (2 * m)) ≤ t i ^ (2 * m + 1) ∧ t i ^ (2 * m + 1) ≤ c * t i ^ (2 * m)
  have p (i) := le_hasSum (S 1) i fun i _ => by linarith only [B i]
  --> p : ∀ (i : I), (c * t i ^ (2 * m) + 1 * t i ^ (2 * m + 1)) / 2 ≤ (c * f (2 * m) + 1 * f (2 * m + 1)) / 2
  have q (i) := le_hasSum (S (-1)) i fun i _ => by linarith only [B i]
  --> q : ∀ (i : I), (c * t i ^ (2 * m) + -1 * t i ^ (2 * m + 1)) / 2 ≤ (c * f (2 * m) + -1 * f (2 * m + 1)) / 2
  refine ⟨hasSum_le (fun i => (B i).2) (H _ (by omega)) ((H _ (by omega)).mul_left _), ?_,
    fun b v v0 hv hb => (rep_sq H).spec.1.2 ⟨v0, fun i => le_of_pow_le_pow_left₀ (by omega) v0 (le_trans ?_ hv)⟩⟩
  --> ⊢ f (2 * (2 * m + 1)) ≤ (c ^ 2 * f (2 * m) ^ 2 + f (2 * m + 1) ^ 2) / 2
  · refine (hasSum_le (fun i => le_trans ?_ (add_le_add (mul_le_mul_of_nonneg_left (p i) ?_) (mul_le_mul_of_nonneg_left (q i) ?_)))
      ((rep_sq H).2 (by omega)) (((S 1).mul_right _).add ((S (-1)).mul_right _))).trans_eq (by ring)
    --> i : I
    --> ⊢ (fun x => t x ^ 2) i ^ (2 * m + 1) ≤ (c * t i ^ (2 * m) + 1 * t i ^ (2 * m + 1)) / 2 * ((c * t i ^ (2 * m) + 1 * t i ^ (2 * m + 1)) / 2) + (c * t i ^ (2 * m) + -1 * t i ^ (2 * m + 1)) / 2 * ((c * t i ^ (2 * m) + -1 * t i ^ (2 * m + 1)) / 2)
    all_goals linarith only [B i, sq_le_sq' (B i).1 (B i).2, pow_right_comm (t i) 2 (2 * m + 1)]
  --> b v : ℝ;  v0 : 0 ≤ v;  hv : b ^ 2 ≤ v ^ (2 * m + 1);  hb : (c * f (2 * m) + |f (2 * m + 1)|) / 2 ≤ b
  --> i : I  ⊢ (t i ^ 2) ^ (2 * m + 1) ≤ b ^ 2
  rw [pow_right_comm]
  --> ⊢ (t i ^ (2 * m + 1)) ^ 2 ≤ b ^ 2
  apply sq_le_sq' <;> linarith only [p i, q i, B i, hb, abs_le.1 (le_refl |f (2 * m + 1)|)]
theorem parseval (h : ∀ s, ‖∑ k, wave k s * y k‖ ≤ Φ s) : (∀ k, |y k| ≤ (∑ s, Φ s) / 16) ∧ ∑ k, y k ^ 2 ≤ (∑ s, Φ s ^ 2) / 16 := by
  have e (k) : y k = (∑ s, wave k s * star (∑ r, wave r s * y r)) / 16 := by
    simp [fun s => wave_comm k s, -RCLike.star_def, fun r s => (congrArg star (wave_comm r s)).trans (star_wave ..), inversion]
  have p : (∑ k, y k ^ 2 : ℝ) = (∑ s, (∑ k, wave k s * y k) * star (∑ r, wave r s * y r)) / 16 := by
    simp only [sq, Complex.ofReal_sum, Complex.ofReal_mul, sum_mul]
    --> ⊢ ∑ x, ↑(y x) * ↑(y x) = (∑ x, ∑ i, wave i x * ↑(y i) * star (∑ k, wave k x * ↑(y k))) / 16
    rw [sum_comm, sum_div]
    --> ⊢ ∑ x, ↑(y x) * ↑(y x) = ∑ i, (∑ x, wave i x * ↑(y i) * star (∑ k, wave k x * ↑(y k))) / 16
    exact sum_congr rfl fun k _ => (congrArg _ (e k)).trans (by simp only [mul_div, mul_sum, mul_assoc, mul_left_comm])
  refine ⟨fun k => ?_, (le_abs_self _).trans ?_⟩ <;> rw [← Real.norm_eq_abs, ← Complex.norm_real] <;> [rw [e]; rw [p]] <;>
    grw [norm_div, Complex.norm_ofNat, norm_sum_le] <;> simp only [norm_mul, norm_star, norm_wave, one_mul, ← sq] <;> grw [h]
namespace Classes
theorem smul (c : ℝ) : Classes F → Classes fun s n => c ^ n * F s n
  | ⟨w, p, e⟩ => ⟨fun k n => c ^ n * w k n, fun k => (p k).imp fun _ ⟨t, h⟩ => ⟨(c * t ·), fun n hn => by
    --> ⊢ HasSum (fun i => (fun x => c * t x) i ^ n) ((fun k n => c ^ n * w k n) k n)
    simpa only [mul_pow] using (h n hn).mul_left _⟩, fun s n hn => by simp [e s n hn, mul_sum, mul_left_comm]⟩
theorem neg (hn : 3 ≤ n) (s) : Classes F → F (-s) n = F s n
  | ⟨w, _, e⟩ => Complex.ofReal_injective <| by
    --> ⊢ ↑(F (-s) n) = ↑(F s n)
    rw [← Complex.conj_ofReal (F s n), e _ _ hn, e _ _ hn]; /-> ⊢ ∑ k, wave k (-s) * ↑(w k n) = (starRingEnd ℂ) (∑ k, wave k s * ↑(w k n)) -/ simp [← star_wave]
variable (h : Classes F) (hf : ∀ n, 2 ≤ n → f n = F 0 (2 * n))
include h hf
theorem total : ∃ w : Mom → ℕ → ℝ, (∀ k, IsPowerSum (w k)) ∧ (∀ s m, 3 ≤ m → F s m = ∑ k, wave k s * w k m) ∧
    ∀ n, 2 ≤ n → f n = ∑ k, w k (2 * n) :=
  h.imp fun w ⟨p, e⟩ => ⟨p, e, fun n hn => Complex.ofReal_injective (by simp [hf n hn, e 0 (2 * n) (by omega)])⟩
theorem split (hΛ : Λ = 0 ∨ Λ = rate f) (hm : 2 ≤ m) (hθ : θ ≤ Λ ^ m) : ∃ k, (∀ s, ‖F s (2 * m) - wave k s * θ‖ ≤ f m - θ) ∧
    ∀ Φ : Mom → ℝ, (∀ s, ‖F s (2 * m) - wave k s * θ‖ ≤ Φ s) →
      (rate fun n => f n - Λ ^ n) ^ m ≤ (∑ s, Φ s) / 16 ∧ f (2 * m) - Λ ^ (2 * m) ≤ (∑ s, Φ s ^ 2) / 16 := by
  obtain ⟨w, p, e, z⟩ := h.total hf
  --> w : Mom → ℕ → ℝ;  p : ∀ (k : Mom), IsPowerSum (w k)
  --> e : ∀ (s : Mom) (m : ℕ), 3 ≤ m → ↑(F s m) = ∑ k, wave k s * ↑(w k m)
  --> z : ∀ (n : ℕ), 2 ≤ n → f n = ∑ k, w k (2 * n)
  replace p (k) := pows_sq (p k)
  --> p : ∀ (k : Mom), Pows fun n => w k (2 * n)
  obtain ⟨-, -, j, hj⟩ := Pows.sum p z
  --> j : Mom;  hj : rate f = rate fun n => w j (2 * n)
  let x (k n) := w k (2 * n) - if k = j then Λ ^ n else 0
  let y (k) := w k (2 * m) - if k = j then θ else 0
  replace p (k) : Pows (x k) := by unfold x; split_ifs with c; /-> c : k = j  ⊢ Pows fun n => w k (2 * n) - Λ ^ n -/ exacts [(p k).sub (c ▸ hj ▸ hΛ), by simpa using p k]
  have l (k) : x k m ≤ y k := sub_le_sub_left (by split_ifs <;> simp [hθ]) _
  have x0 (k) := (p k).nonneg hm
  --> x0 : ∀ (k : Mom), 0 ≤ x k m
  replace e (s) : F s (2 * m) - wave j s * θ = ∑ k, wave k s * y k := by simp [e s (2 * m) (by omega), y, mul_sub, apply_ite Complex.ofReal]
  have t (n) (hn : 2 ≤ n) : f n - Λ ^ n = ∑ k, x k n := by simp [z n hn, x]
  refine ⟨j, fun s => ?_, fun Φ b => ?_⟩
  --> s : Mom  ⊢ ‖↑(F s (2 * m)) - wave j s * ↑θ‖ ≤ f m - θ
  · grw [e, norm_sum_le]
    --> ⊢ ∑ i, ‖wave i s * ↑(y i)‖ ≤ f m - θ
    simp only [norm_mul, Complex.norm_of_nonneg ((x0 _).trans (l _))]
    --> ⊢ ∑ x, ‖wave x s‖ * y x ≤ f m - θ
    simp [z m hm, y]
  --> Φ : Mom → ℝ;  b : ∀ (s : Mom), ‖↑(F s (2 * m)) - wave j s * ↑θ‖ ≤ Φ s
  obtain ⟨a, b⟩ := parseval fun s => e s ▸ b s
  --> a : ∀ (k : Mom), |y k| ≤ (∑ s, Φ s) / 16;  b : ∑ k, y k ^ 2 ≤ (∑ s, Φ s ^ 2) / 16
  obtain ⟨-, -, k, hk⟩ := Pows.sum p t
  --> k : Mom;  hk : (rate fun n => f n - Λ ^ n) = rate (x k)
  constructor
  --> ⊢ (rate fun n => f n - Λ ^ n) ^ m ≤ (∑ s, Φ s) / 16
  · grw [hk, (p k).pow_le hm, l, ← a k, ← le_abs_self]
  --> ⊢ f (2 * m) - Λ ^ (2 * m) ≤ (∑ s, Φ s ^ 2) / 16
  · grw [t _ (by omega), (p _).double hm, l, b]; /-> hk : (rate fun n => f n - Λ ^ n) = rate (x k✝);  a✝ : k ∈ univ  ⊢ 0 ≤ x k m -/ exact x0 _
theorem near (hΛ : Λ = 0 ∨ Λ = rate f) (hm : 2 ≤ m) (θ0 : 0 ≤ θ) (hθ : θ ≤ Λ ^ m) (s) : |(|F s (2 * m)| - θ)| ≤ f m - θ := by
  obtain ⟨k, a, -⟩ := h.split hf hΛ hm hθ
  --> k : Mom;  a : ∀ (s : Mom), ‖↑(F s (2 * m)) - wave k s * ↑θ‖ ≤ f m - θ
  simpa [abs_of_nonneg θ0] using (abs_norm_sub_norm_le ..).trans (a s)
theorem cap (hΛ : Λ = 0 ∨ Λ = rate f) (hm : 2 ≤ m) (hθ : θ ≤ Λ ^ m) (b : ∀ s, |(|F s (2 * m)| - θ)| ≤ Φ s) (z : θ = 0 ∨ Φ 0 < θ) :
    (rate fun n => f n - Λ ^ n) ^ m ≤ (∑ s, Φ s) / 16 ∧ f (2 * m) - Λ ^ (2 * m) ≤ (∑ s, Φ s ^ 2) / 16 := by
  obtain ⟨k, a, c⟩ := h.split hf hΛ hm hθ
  --> k : Mom;  a : ∀ (s : Mom), ‖↑(F s (2 * m)) - wave k s * ↑θ‖ ≤ f m - θ
  --> c : ∀ (Φ : Mom → ℝ), (∀ (s : Mom), ‖↑(F s (2 * m)) - wave k s * ↑θ‖ ≤ Φ s) → (rate fun n => f n - Λ ^ n) ^ m ≤ (∑ s, Φ s) / 16 ∧ f (2 * m) - Λ ^ (2 * m) ≤ (∑ s, Φ s ^ 2) / 16
  refine c _ fun s => le_trans ?_ (b s)
  --> s : Mom  ⊢ ‖↑(F s (2 * m)) - wave k s * ↑θ‖ ≤ ||F s (2 * m)| - θ|
  obtain rfl | z := z
  --> hθ : 0 ≤ Λ ^ m;  b : ∀ (s : Mom), ||F s (2 * m)| - 0| ≤ Φ s
  --> a : ∀ (s : Mom), ‖↑(F s (2 * m)) - wave k s * ↑0‖ ≤ f m - 0
  --> c : ∀ (Φ : Mom → ℝ), (∀ (s : Mom), ‖↑(F s (2 * m)) - wave k s * ↑0‖ ≤ Φ s) → …
  --> ⊢ ‖↑(F s (2 * m)) - wave k s * ↑0‖ ≤ ||F s (2 * m)| - 0|
  · simp
  --> z : Φ 0 < θ
  replace a := (a s).trans_lt (z.trans_le' (by grw [hf m hm, ← b, ← le_abs_self, ← le_abs_self]))
  --> a : ‖↑(F s (2 * m)) - wave k s * ↑θ‖ < θ
  have θ0 := (norm_nonneg _).trans_lt a
  --> θ0 : 0 < θ
  have re := abs_lt.1 ((Complex.abs_re_le_norm _).trans_lt a)
  --> re : -θ < (↑(F s (2 * m)) - wave k s * ↑θ).re ∧ (↑(F s (2 * m)) - wave k s * ↑θ).re < θ
  have im := abs_lt.1 ((Complex.abs_im_le_norm _).trans_lt a)
  --> im : -θ < (↑(F s (2 * m)) - wave k s * ↑θ).im ∧ (↑(F s (2 * m)) - wave k s * ↑θ).im < θ
  obtain ⟨i, hi, e⟩ : ∃ i < 4, wave k s = .I ^ i := ⟨_, ZMod.val_lt _, rfl⟩
  generalize F s (2 * m) = x at *
  --> x : ℝ;  a : ‖↑x - wave k s * ↑θ‖ < θ;  re : -θ < (↑x - wave k s * ↑θ).re ∧ (↑x - wave k s * ↑θ).re < θ
  --> im : -θ < (↑x - wave k s * ↑θ).im ∧ (↑x - wave k s * ↑θ).im < θ  ⊢ ‖↑x - wave k s * ↑θ‖ ≤ ||x| - θ|
  interval_cases i <;> simp [e, ← Complex.ofReal_sub, ← Complex.ofReal_add] at re im ⊢
  --> hi : 0 < 4;  e : wave k s = Complex.I ^ 0;  re : 0 < x ∧ x - θ < θ;  im : -θ < 0 ∧ 0 < θ
  --> ⊢ |x - θ| ≤ ||x| - θ|
  · rw [abs_of_pos re.1]
  --> hi : 2 < 4;  e : wave k s = Complex.I ^ 2;  re : -θ < x + θ ∧ x < 0;  im : -θ < 0 ∧ 0 < θ
  --> ⊢ |x + θ| ≤ ||x| - θ|
  · rw [abs_of_neg re.2, ← neg_add', abs_neg]
theorem signs (hm : 2 ≤ m) (c0 : 0 ≤ c) (hc : rate f ≤ c ^ 2) (a : ∀ s, |F s (2 * m)| ≤ Φ s) (b : ∀ s, |F s (2 * m + 1)| ≤ E s) :
    (∀ v, 0 ≤ v → ((c * ((∑ s, Φ s) / 16) + (∑ s, E s) / 16) / 2) ^ 2 ≤ v ^ (2 * m + 1) → rate f ≤ v) ∧
      f (2 * m + 1) ≤ (c ^ 2 * ((∑ s, Φ s ^ 2) / 16) + (∑ s, E s ^ 2) / 16) / 2 := by
  obtain ⟨w, p, e, z⟩ := h.total hf
  --> w : Mom → ℕ → ℝ;  p : ∀ (k : Mom), IsPowerSum (w k)
  --> e : ∀ (s : Mom) (m : ℕ), 3 ≤ m → ↑(F s m) = ∑ k, wave k s * ↑(w k m)
  --> z : ∀ (n : ℕ), 2 ≤ n → f n = ∑ k, w k (2 * n)
  obtain ⟨-, l, j, hj⟩ := Pows.sum (fun k => pows_sq (p k)) z
  --> l : ∀ (k : Mom), (rate fun n => w k (2 * n)) ≤ rate f;  j : Mom
  --> hj : rate f = rate fun n => w j (2 * n)
  have P {n} {Φ : Mom → ℝ} (hn) (h : ∀ s, |F s n| ≤ Φ s) := parseval fun s => e s n hn ▸ (Complex.norm_real _).trans_le (h s)
  --> P : ∀ {n : ℕ} {Φ : Mom → ℝ}, 3 ≤ n → (∀ (s : Mom), |F s n| ≤ Φ s) → (∀ (k : Mom), |w k n| ≤ (∑ s, Φ s) / 16) ∧ ∑ k, w k n ^ 2 ≤ (∑ s, Φ s ^ 2) / 16
  replace a := P (by omega) a
  --> a : (∀ (k : Mom), |w k (2 * m)| ≤ (∑ s, Φ s) / 16) ∧ ∑ k, w k (2 * m) ^ 2 ≤ (∑ s, Φ s ^ 2) / 16
  replace b := P (by omega) b
  --> b : (∀ (k : Mom), |w k (2 * m + 1)| ≤ (∑ s, E s) / 16) ∧ ∑ k, w k (2 * m + 1) ^ 2 ≤ (∑ s, E s ^ 2) / 16
  have o (k) := (odd_power (p k) hm c0 ((l k).trans hc)).2
  --> o : ∀ (k : Mom), w k (2 * (2 * m + 1)) ≤ (c ^ 2 * w k (2 * m) ^ 2 + w k (2 * m + 1) ^ 2) / 2 ∧ ∀ (b v : ℝ), 0 ≤ v → b ^ 2 ≤ v ^ (2 * m + 1) → (c * w k (2 * m) + |w k (2 * m + 1)|) / 2 ≤ b → (rate fun n => w k (2 * n)) ≤ v
  refine ⟨fun v v0 hv => hj ▸ (o j).2 _ v v0 hv (by grw [b.1, ← a.1 j, ← le_abs_self]), ?_⟩
  --> ⊢ f (2 * m + 1) ≤ (c ^ 2 * ((∑ s, Φ s ^ 2) / 16) + (∑ s, E s ^ 2) / 16) / 2
  grw [z _ (by omega), ← a.2, ← b.2, mul_sum, ← sum_add_distrib, sum_div, (o _).1]
end Classes
end
end Neel.Gap
end
section -- Gap.Line
namespace Neel.Gap
open Filter Topology Real Boot
noncomputable section
variable {e : ℝ} {d a b m n q u v k D M A B h : ℕ}
noncomputable def pick (d m a b c : ℕ) := if c = d then m else if c = (d + 1) % 3 then a else b
noncomputable def lat (d m a b : ℕ) : Box := fun c => pick d m a b c
noncomputable def Ln (d a b : ℕ) : Prop := d < 3 ∧ 2 ≤ a ∧ 2 ≤ b
noncomputable def P (e : ℝ) (d a b j m : ℕ) := S e (lat d m a b) d j
noncomputable def Zd (d a b n : ℕ) (g : Twist) := if d = 0 then Z g 0 0 n (2 * a) b else if d = 1 then Z 0 g 0 (2 * b) n a else Z 0 0 g (2 * a) (2 * b) (n / 2)
namespace Ln
variable (l : Ln d a b)
include l
end Ln
end
end Neel.Gap
end
section -- Gap.Odd
namespace Neel.Gap
open Matrix Finset Real Obs Boot
variable {ι α : Type} [Fintype ι] [DecidableEq ι] [Fintype α] [DecidableEq α] {A B A' B' : Matrix ι ι ℝ} {f : ι → ℂ} {c c' : ℂ}
  {e r ω : ℝ} {a b a' b' m n : ℕ}
noncomputable def Sim (f : ι → ℂ) (c : ℂ) (A B : Matrix ι ι ℝ) : Prop := ∀ i j, f i * A i j = c * B i j * f j
end Neel.Gap
end
section -- Ring.Alg
namespace Neel.Ring
run_prune
open Matrix
variable {R R' S K C A : Type*}
namespace Jet
section
variable [AddCommGroup R] (s : Finset C) (f : C → Jet R)
end
end Jet
@[ext] structure Tri (C R : Type*) where
  (m h : R)
  (p q : C → R)
  (y n : Matrix C C R)
namespace Tri
@[simps] noncomputable def map (f : R → S) (U : Tri C R) : Tri C S :=
  ⟨f U.m, f U.h, fun c => f (U.p c), fun c => f (U.q c), U.y.map f, U.n.map f⟩
variable [Ring R]
noncomputable def mat (U : Tri C R) : Matrix (Option C) (Option C) (Jet R) := of fun
  | none, none => ⟨U.m, 0, U.h⟩
  | none, some c => ⟨0, U.p c, 0⟩
  | some c, none => ⟨0, U.q c, 0⟩
  | some c, some d => ⟨U.y c d, 0, U.n c d⟩
@[simps] noncomputable instance [DecidableEq C] : One (Tri C R) := ⟨⟨1, 0, 0, 0, 1, 0⟩⟩
variable [Fintype C]
@[simps] noncomputable instance : Mul (Tri C R) where
  mul U V := ⟨U.m * V.m, U.m * V.h + U.h * V.m + ∑ c, U.p c * V.q c, fun d => U.m * V.p d + ∑ c, U.p c * V.y c d,
    fun c => U.q c * V.m + ∑ d, U.y c d * V.q d, U.y * V.y, vecMulVec U.q V.p + (U.y * V.n + U.n * V.y)⟩
variable [DecidableEq C]
end Tri
end Neel.Ring
end
section -- Boot.Cert
namespace Neel.Boot
open Finset Numerics Real
noncomputable section
structure Inputs : Prop where
  four (j : ℕ) : j < 64 → tr (boot_src j) 4 boot_b4 ≤ boot_hi j
  six (j : ℕ) (a b : ℝ) : j < 64 → 0 ≤ a → a ≤ b → tr j 6 b - exp ((a - b) * boot_E1) * tr j 6 a ≤
    exp (-b * boot_E0 j) - exp ((a - b) * boot_E1) * exp (-a * boot_E0 j)
variable {e r Λ w : ℝ} {s s' s'' : Box} {d k i j x y T U V W : ℕ}
variable (F : Facts_Boot_Num)
include F
variable (I : Inputs)
include I
noncomputable def TopBox (k : ℕ) (e : ℝ) : Prop :=
  k = 0 → Y e (box (boot_box 1)) (boot_T 5) ≤ exp (boot_phi / (21 / 10) / 32 * vol (box (boot_box 1)))
end
end Neel.Boot
end
section -- Boot.Main
namespace Neel.Boot
open Finset Numerics Real
noncomputable section
variable {e w G Δ : ℝ} {s s' s'' : Box} {d : Fin 3} {T : ℕ}
variable (F : Facts_Boot_Num)
include F
structure Energy (e : ℝ) : Prop where
  lo : ∀ s, Adm s → 0 ≤ e + press s
  hi (k : ℕ) : e + press ((2 : ℝ) ^ k • box (boot_box 0)) ≤ boot_phi / (21 / 10) / 32 ^ k
  holds : Holds 0 e
end
end Neel.Boot
end
section -- Therm.Prog
namespace Neel.Therm
open Finset
noncomputable section
namespace Life
variable (L : Life)
variable {L} {ns : ℕ}
end Life
structure Lmi where
  Z : Frame
  (wire np : ℕ → ℕ)
  term (e i : ℕ) : ℕ
  (wx wz : ℕ → ℕ → ℕ → ℕ)
  pay (a j : ℕ) : ℝ
structure Prog where
  mu : ℝ
  ns : ℕ
  (wires terms : Life)
  (d ng na : ℕ → ℕ)
  (par ω : ℕ → ℕ → ℕ)
  next (n a j : ℕ) : ℕ
  M (t n a : ℕ) : ℕ → ℕ → ℝ
  gate : ℕ → Gate
  wire (n e k : ℕ) : ℕ
  lmi (n g : ℕ) : Lmi
  pen (n a c : ℕ) : ℝ
namespace Prog
variable (P : Prog)
noncomputable def pay (n a j : ℕ) : ℝ := ∑ g ∈ range (P.ng n), (P.lmi n g).pay a j
structure Holds (n : ℕ) (l : Lmi) : Prop where
  spect : ∃ A ⊆ P.wires.mid n, l.Z.At P.d l.wire A
  fits : ∀ e < 2, ∀ i < l.np e,
    Fits ((P.gate n).F e) l.Z (P.wire n e) l.wire (P.ω (l.term e i)) (l.wx e i) (l.wz e i)
  last : Fits ((P.gate n).F 1) l.Z (P.wire n 1) l.wire 0 (l.wx 1 (l.np 1)) (l.wz 1 (l.np 1))
  psd : ∀ a < P.na n, ∃ M N,
    Psd2 l.Z.size ((P.gate n).F 0).size ((P.gate n).entry l.Z (l.np 0) (l.np 1 + 1) l.wx l.wz M N) ∧
    (∀ i < l.np 0, M i = P.M (l.term 0 i) n a) ∧ ∀ j < (P.gate n).nj,
      N (l.np 1) j 0 0 = l.pay a j ∧ ∀ i < l.np 1, N i j = P.M (l.term 1 i) (n + 1) (P.next n a j)
structure Step (n : ℕ) : Prop where
  gate : (P.gate n).Valid
  wire : ∀ e < 2, ((P.gate n).F e).At P.d (P.wire n e) (P.wires.ends n e)
  par : ∀ e < 2, ∀ k < ((P.gate n).F e).n, ∀ i < ((P.gate n).F e).dim k, P.par (P.wire n e k) i = (P.gate n).par e k i
  lmi : ∀ g < P.ng n, P.Holds n (P.lmi n g)
  terms : ∀ e < 2, ∀ f : ℕ → ℝ,
    ∑ t ∈ P.terms.ends n e, f t = ∑ g ∈ range (P.ng n), ∑ i ∈ range ((P.lmi n g).np e), f ((P.lmi n g).term e i)
  pen : ∀ a < P.na n, ∀ j < (P.gate n).nj, P.next n a j < P.na (n + 1) ∧ ∀ c < 3,
    P.pen n a (min ((P.gate n).cls j + c) 2) + P.mu * (P.gate n).cls j ≤ P.pen (n + 1) (P.next n a j) c + P.pay n a j
structure Valid : Prop where
  wires : P.wires.Valid P.ns
  terms : P.terms.Valid P.ns
  supp : ∀ t < P.terms.N, ∀ w, P.ω t w ≠ 0 →
    w < P.wires.N ∧ P.wires.time 1 w ≤ P.terms.time 1 t ∧ P.terms.time 0 t ≤ P.wires.time 0 w
  step : ∀ n < P.ns, P.Step n
  fixed {n} : ∀ t ∈ P.terms.mid n, ∀ a < P.na n, ∀ j < (P.gate n).nj, P.M t (n + 1) (P.next n a j) = P.M t n a
  last : ∀ a < P.na P.ns, P.pen P.ns a 0 ≤ 0
noncomputable def ker (n a t : ℕ) : Ker := term (P.ω t) (P.M t n a)
noncomputable def ham (n a : ℕ) : Ker := ∑ t ∈ P.terms.live n, P.ker n a t
noncomputable def kraus (n : ℕ) : ℕ → Ker := (P.gate n).ker (P.wires.ends n 0 ∪ P.wires.ends n 1) (P.wire n 0) (P.wire n 1)
noncomputable def count (x : ℝ) : ℝ := ∏ n ∈ range P.ns, ∑ j ∈ range (P.gate n).nj, x ^ (P.gate n).cls j
variable {P} {n : ℕ}
end Prog
end
end Neel.Therm
end
section -- Therm.Check
namespace Neel.Therm
open Finset Numerics
noncomputable section
noncomputable def prog (p : ℕ) : Prog where
  ns := therm_ns p
  wires := ⟨therm_N p 0, therm_time p 0⟩
  terms := ⟨therm_N p 1, therm_time p 1⟩
  d := therm_d p
  ng := therm_ng p
  par := therm_wpar p
  ω := therm_weight p
  mu := therm_mu p
  na := therm_na p
  next := therm_next p
  M t n a := therm_M (therm_now p t n a)
  gate n := gate (therm_gate p n)
  wire := therm_wire p
  lmi n g := ⟨frame (therm_sz (therm_shape p n g)), therm_zw p n g, therm_np (therm_shape p n g), therm_term p n g,
    fun e i => therm_wt (therm_px (therm_shape p n g) e i), fun e i => therm_wt (therm_pz (therm_shape p n g) e i),
    therm_pay p n g⟩
  pen := therm_pen p
end
end Neel.Therm
end
section -- Strip.Loop
namespace Neel.Strip
open Matrix Neel.Ring
variable {C 𝕜 : Type} [Fintype C] [DecidableEq C] [CommRing 𝕜] {n L m : ℕ} {u : Fin n → Tri C 𝕜}
section Splits
variable {I : Type} [Fintype I] {D : I → Type} [∀ i, Fintype (D i)] [∀ i, DecidableEq (D i)] {e : ∀ i, D i → C}
end Splits
end Neel.Strip
end -- Strip.Loop
section -- Strip.Str
namespace Neel.Strip
open Numerics Neel.Ring Finset
noncomputable section
section
variable {C 𝕜 : Type} [Fintype C] [DecidableEq C] [CommRing 𝕜] (u : ℕ → Tri C 𝕜)
end
variable {x r a b L : ℕ}
end
end Neel.Strip
end
section -- Vm.Api
namespace Neel.Vm.Api
open Matrix Numerics Finset Eng
noncomputable section
variable {q : ℕ} {V : Type} [AddCommGroup V] [Module ℝ V] (val : ℕ → Val q) (P : ℕ → ℕ → V → Prop)
structure Holds (ty n : ℕ) (c : ℕ → ℝ) (a b : ℕ → ℕ) (z : ℕ → ℕ → ℕ → ℕ → ℕ) (e : ℕ → ℕ → ℕ) (X : Val q) : Prop where
  node : ty = 1 → Terms (Is val) n c a b X.thin := by omega
  claim : ty = 5 → Terms (Weighs val) n c a b X.real := by omega
  full : ty = 2 → X.mat = leaf q z e := by omega
  diag : ty = 3 → X.mat = dleaf q z e := by omega
  src : ty = 4 → X.thin = source q n fun I => e I I ≠ 0 := by omega
variable {val P} {key ty ty' n n' h k : ℕ} {c c' : ℕ → ℝ} {a b a' b' : ℕ → ℕ} {X Y : V} {A : Mat q} {u : Thin q} {r : ℝ}
  {z z' : ℕ → ℕ → ℕ → ℕ → ℕ} {e e' : ℕ → ℕ → ℕ} {p : Prop} [Decidable p]
namespace Terms
section
variable (x : k ≠ 0 → val k = ⟨0, u, 0⟩)
include x
end
end Terms
namespace Holds
end Holds
end
end Neel.Vm.Api
end
section -- Ring.Word
namespace Neel.Ring
run_prune
open Matrix
variable {R S G C A : Type*}
namespace Tri
variable [Ring R] [Fintype C] [DecidableEq C]
end Tri
section Word
variable [Monoid R] [AddCommMonoidWithOne G] (U : G → A → R) (a : G) {n k : ℕ} (w : Fin n → A)
variable [Fintype A] [AddCommMonoid S]
end Word
end Neel.Ring
end
section -- Vm.Graph
namespace Neel.Vm
run_prune
open Finset Numerics
noncomputable section
variable {v n I K a b c e k l i : ℕ}
structure Live (v I b : ℕ) : Prop where
  hv : v < vm_nv
  hI : I < eng_G
  eq : vm_blk v I = b
  ne : b ≠ 0 ∧ b ≠ 4
structure Edge (v n I K a : ℕ) : Prop where
  hv : v < vm_nv
  hn : n < vm_nt v
  hI : I < eng_G
  hK : K < eng_G
  eq : vm_ta (vm_t0 v + n) = a
  ne : vm_ob a I K ≠ 0
variable [F : Prog]
noncomputable def Live.ok (B : Live v I b) := ((pass (B.eq ▸ (F.check.2.2.2.1.2 v B.hv).2 I B.hI :) (vm_blockOk.eq_def ..)).resolve_left B.ne.1).resolve_left B.ne.2
noncomputable def Live.tile (B : Live v I b) (hl : l < vm_nl b) {t} (ht : t < vm_tiles b) := pass (B.ok.2.2 l hl t ht) (vm_tileOk.eq_def ..)
end
end Neel.Vm
end
section -- Vm.Page
namespace Neel.Vm
run_prune
open Finset Numerics Chance
noncomputable section
variable (d : Draw)
variable {d} {v n I K a b c e k l i j x h s p t w : ℕ}
variable [F : Prog]
namespace Live
variable (B : Live v I b) (R : Ran d (vm_ph b)) (hi : i < eng_dim (vm_q v) I) (hj : j < vm_k (vm_ph b))
include B R hi hj
end Live
end
end Neel.Vm
end
section -- Obs.Main
namespace Neel.Obs
open Matrix Filter Topology
variable {e β φ t : ℝ} {l m L : ℕ}
structure Known (e : ℝ) (l k m : ℕ) (β t ε φ φ' φ'' : ℝ) : Prop where
  le : l ≤ k ∧ k ≤ m ∧ Even k ∧ Deep l m (φ * ((k + 2 : ℕ) * β)) ∧ Deep l m (φ' * ((k + 2 : ℕ) * (2 * β)))
  first : Scale e l β φ
  second : Scale e l (2 * β) φ'
  rest (n : ℕ) : Scale e (2 ^ n * m) (2 ^ n * (2 * β)) (φ'' / 32 ^ n)
  error : 0.7 * (φ * ((2 * m + 2 : ℕ) * (k + 2 : ℕ) * β)) + 3 * (φ' * ((2 * m + 2 : ℕ) * (k + 2 : ℕ) * (2 * β))) +
    0.9 * (φ' * ((2 * m + 2 : ℕ) * (m + 2 : ℕ) * (2 * β))) + 56 * (φ'' * ((m + 2) ^ 2 * (2 * β))) ≤ ε ∧ ε ≤ 0.001 ∧ 0 ≤ t
  gap (c : ℝ) : c = 1 ∨ c = -1 → Dominant (Ze e c (k + 2) β) t
end Neel.Obs
end
section -- Top.Main
namespace Neel.Top
open Matrix Filter Topology Pert Numerics
open scoped RealInnerProductSpace
noncomputable section
variable [Case] {S : Type} [Fintype S] [DecidableEq S] (B : ℝ → Sys S (Fin top_L × Fin 3)) (ρ : ℝ)
structure Known : Prop where
  hB : Sys.Poly fun _ => B
  L0 : 0 < top_L
  β0 : 0 < top_beta
  Z0 : chainZ B 1 1 top_beta 0 0 ≠ 0
  jets : ∀ k < 3, ∀ j < 4, Jets B k (j + 1)
  Th : |moment B top_beta ρ 1 - 1| ≤ top_Th
  R : moment B top_beta ρ 2 - 2 * moment B top_beta ρ 1 + 1 < top_R
  sharp : moment B top_beta ρ 2 - 2 * moment B top_beta ρ 1 + 1 < top_R - room B
variable {B ρ} {k j : ℕ}
namespace Known
variable (h : Known B ρ)
include h
end Known
variable {e : ℝ} (facts : Facts_Top_Num) (iso : Isolated top_L top_beta e top_eta top_t top_eps) (he : top_elo ≤ e)
  (hB : Sys.Poly fun _ => B) (par : HasParity (B 0))
  (jets : ∀ k < 3, ∀ j < 4, Jets B k (j + 1))
include facts iso he hB par jets
end
end Neel.Top
end
section -- Gap.Cube
namespace Neel.Gap
open Matrix Kronecker
noncomputable section
structure Cube where
  (X Y Z : Leg)
  W : Matrix ((X.K × Y.K) × Z.K) ((X.K × Y.K) × Z.K) ℝ
  comm (g) : Commute (X.ρ g ⊗ₖ Y.ρ g ⊗ₖ Z.ρ g) W
variable {m a b c q u v v' : ℕ} {A K : Type} [Fintype A] [Fintype K]
namespace Cube
variable (V : Cube)
noncomputable abbrev rot : Cube := ⟨V.Y, V.Z, V.X, _, fun g => commute_reindex (V.comm g) ((Equiv.prodComm ..).trans (Equiv.prodAssoc ..).symm)
  (Matrix.ext fun _ _ => (mul_rotate ..).symm)⟩
noncomputable def plane (b) := (ring b V.W).submatrix (Equiv.arrowProdEquivProdArrow ..).symm (Equiv.arrowProdEquivProdArrow ..).symm
noncomputable def T (a b) := ring a (V.plane b)
noncomputable def Refl : Prop := ∃ (f : V.Y.K → ℝ) (g : V.Z.K → ℝ), (∀ y, f y * f y = 1) ∧ (∀ z, g z * g z = 1) ∧
  ∀ x x' y y' z z', f y * f y' * (g z * g z') * V.W ((x', y), z) ((x, y'), z') = V.W ((x, y), z) ((x', y'), z')
noncomputable def raw (g m a b u v) := trace (V.T a b ^ m * sft a u (sft b v (V.X.ρ g)))
noncomputable def F (σ : Twist) (m a b u v : ℕ) :=
  (∑ g, chi σ g * V.raw g (m * (V.X.n + 1)) (a * (V.Y.n + 1)) (b * (V.Z.n + 1)) (u * (V.Y.n + 1)) (v * (V.Z.n + 1))) / 4
end Cube
end
end Neel.Gap
end
section -- Gap.Rules
namespace Neel.Gap
open Finset Real Numerics Boot
noncomputable section
variable {e y v w θ : ℝ} {s s' : Boot.Box} {d a b j m q T : ℕ}
noncomputable def top (e : ℝ) (d a b j : ℕ) := if j = 0 ∨ j = 4 ^ (2 - d) then rate (P e d a b j) else 0
noncomputable def X (e : ℝ) (d a b T m : ℕ) := ∑ j ∈ range 64, boot_C d T j * (P e d a b j m - top e d a b j ^ m)
variable (F : Facts_Boot_Num)
include F
variable (N : Facts_Gap_Num) (lo : ∀ s, Adm s → 0 ≤ e + press s) (l : Ln d a b)
include N lo l
end
end Neel.Gap
end
section -- Gap.Cert
namespace Neel.Gap
open Finset Real Numerics Boot
variable {e c : ℝ} {d a b i m n q s t x y A B T U V : ℕ}
noncomputable def Claim (e : ℝ) (i d m a b : ℕ) : Prop := Ln d a b ∧ 2 ≤ m ∧ if gap_kind i < 5 then Y e (lat d m a b) (gap_T i) ≤ gap_r i a b ^ m
  else 0 < gap_val i 1 ∧ rate (X e d a b (gap_T i)) ≤ gap_val i 1 ∧ X e d a b (gap_T i) m ≤ gap_val i 0
structure Known (e : ℝ) (i : ℕ) : Prop where
  F : Facts_Boot_Num
  N : Facts_Gap_Num
  lo : ∀ s, Adm s → 0 ≤ e + press s
  claim : ∀ x < i, Claim e x (gap_box x 0) (gap_box x 1) (gap_box x 2) (gap_box x 3)
namespace Known
variable (K : Known e i)
include K
end Known
end Neel.Gap
end
section -- Ring.Alg
namespace Neel.Ring
run_prune
open Matrix
variable {R R' S K C A : Type*}
namespace Jet
section
variable [AddCommGroup R] (s : Finset C) (f : C → Jet R)
end
end Jet
namespace Tri
variable [Ring R]
theorem mat_injective : Function.Injective (mat : Tri C R → _) := fun U V h => by
  --> ⊢ U = V
  simp only [← Matrix.ext_iff, Option.forall, mat, of_apply, Jet.ext_iff] at h
  --> h : ((U.m = V.m ∧ True ∧ U.h = V.h) ∧ ∀ (x : C), True ∧ U.p x = V.p x ∧ True) ∧ ∀ (x : C), (True ∧ U.q x = V.q x ∧ True) ∧ ∀ (x_1 : C), U.y x x_1 = V.y x x_1 ∧ True ∧ U.n x x_1 = V.n x x_1
  exact Tri.ext h.1.1.1 h.1.1.2.2 (funext fun c => (h.1.2 c).2.1) (funext fun c => (h.2 c).1.2.1)
    (Matrix.ext fun c d => ((h.2 c).2 d).1) (Matrix.ext fun c d => ((h.2 c).2 d).2.2)
theorem mat_one [DecidableEq C] : mat (1 : Tri C R) = 1 := by
  ext (_ | c) (_ | d) <;> simp [mat, one_apply, apply_ite Jet.c0, apply_ite Jet.c1, apply_ite Jet.c2]
variable [Fintype C]
theorem mat_mul (U V : Tri C R) : (U * V).mat = U.mat * V.mat := by
  ext (_ | c) (_ | d) <;> simp [mat, mul_apply, vecMulVec_apply, Finset.sum_add_distrib]
variable [DecidableEq C]
noncomputable instance : Monoid (Tri C R) where
  one_mul _ := mat_injective (by simp only [mat_mul, mat_one, one_mul])
  mul_one _ := mat_injective (by simp only [mat_mul, mat_one, mul_one])
  mul_assoc _ _ _ := mat_injective (by simp only [mat_mul, mul_assoc])
end Tri
end Neel.Ring
end
section -- Strip.Defs
namespace Neel.Strip
open Matrix Numerics Neel.Ring Jet
noncomputable section
@[simps] noncomputable def jet (f : ℕ → ℝ) : Jet ℝ := ⟨f 0, f 1, f 2⟩
@[simps] noncomputable def scale (r : ℝ) : Jet ℝ →+* Jet ℝ where
  toFun x := ⟨x.c0, r * x.c1, r * (r * x.c2)⟩
  map_one' := by ext <;> simp
  map_zero' := by ext <;> simp
  map_add' _ _ := by ext <;> simp [mul_add]
  map_mul' _ _ := by ext <;> simp <;> ring
@[simps] noncomputable def tri {R : Type} [Zero R] (w : ℕ) (m : R) (f : ℕ → ℕ → R) : Tri (Fin w) R :=
  ⟨m, f 0 0, fun d => f 0 (d + 1), fun c => f (c + 1) 0, of fun c d => f (c + 1) (d + 1), 0⟩
noncomputable def loop {C 𝕜 : Type} [Fintype C] [DecidableEq C] [CommRing 𝕜] {n : ℕ} (u : Fin n → Tri C 𝕜) : 𝕜 :=
  (trace (List.ofFn fun i => (u i).mat).prod).c2
variable (k j : ℕ) {L : ℕ}
noncomputable def rowW (x s t : ℕ) : Tri (Fin (row_w x)) (Jet ℝ) := tri _ (if s = t then 1 else 0) fun c d => jet (row_W x c d s t)
noncomputable def rowH (x : ℕ) (σ τ : Fin L → ℕ) : Jet ℝ := loop fun y => rowW x (σ y) (τ y)
noncomputable def linkH (i : ℕ) (σ τ σ' τ' : Fin L → ℕ) : Jet ℝ :=
  ∑ y, if ∀ x ≠ y, σ x = τ x ∧ σ' x = τ' x then jet (strip_link k j i (σ y) (τ y) (σ' y) (τ' y)) else 0
noncomputable def entry (σ τ : Fin (k + 2) → Fin L → ℕ) : Jet ℝ :=
  (∑ i : Fin (k + 2), if ∀ l ≠ i, σ l = τ l then scale (strip_r k j i) (rowH (strip_kind k i) (σ i) (τ i)) else 0) +
    ∑ i : Fin (k + 1), if ∀ l ≠ i.castSucc, l ≠ i.succ → σ l = τ l then
      linkH k j i (σ i.castSucc) (τ i.castSucc) (σ i.succ) (τ i.succ) else 0
variable (L)
noncomputable def confs : Finset (Fin (k + 2) → Fin L → ℕ) :=
  Fintype.piFinset fun i => Fintype.piFinset fun _ => .range (row_d (strip_kind k i))
noncomputable def H : Matrix (confs k L) (confs k L) (Jet ℝ) := of fun σ τ => entry k j σ.1 τ.1
noncomputable def P : Matrix (confs k L) (confs k L) ℝ := diagonal fun σ => ∏ i : Fin (k + 2), ∏ y, row_par (strip_kind k i) (σ.1 i y)
noncomputable def Gapped (A : Pert.Apriori) : Prop := Pert.Coercive ((H k j L).map c0) ((H k j L).map c1) ((H k j L).map c2) (P k L) A
noncomputable def op (f : ℕ → ℕ → ℕ → ℝ) : Matrix (Fin strip_D) (Fin strip_D) (Jet ℝ) := of fun s t => jet (f s t)
@[simps] noncomputable def W (n : ℕ) : Tri (Fin (strip_C k)) (Matrix (Fin strip_D) (Fin strip_D) (Jet ℝ)) :=
  let g := n % strip_m k
  ⟨1, op (strip_h k j g), fun c => op (strip_p k j g c), fun c => op (strip_q k j g c), of fun c d => op (strip_y k j g c d), 0⟩
noncomputable def snake (n : ℕ) := (mpo 1 fun (i : Fin n) s t => ((W k j i).map (· s t)).mat).map c2
noncomputable def Solved (B : Pert.Bounds) : Prop :=
  ∃ (ψ : (Fin (L * strip_m k) → Fin strip_D) → Jet ℝ) (P : Matrix _ _ ℝ),
    Pert.Trial ((snake k j _).map c0) ((snake k j _).map c1) ((snake k j _).map c2) P B (ψ · |>.c0) (ψ · |>.c1) (ψ · |>.c2) ∧
    ∀ σ, ψ σ ≠ 0 → (∀ n, σ n < strip_d k (n % strip_m k)) ∧ ∏ n : Fin _, strip_par k (n % strip_m k) (σ n) = 1
end
end Neel.Strip
end
section -- Boot.Cert
namespace Neel.Boot
open Finset Numerics Real
noncomputable section
variable {e r Λ w : ℝ} {s s' s'' : Box} {d k i j x y T U V W : ℕ}
theorem of_ite {p : Prop} [Decidable p] (h : (if p then 1 else 0) = 1) : p := by simpa using h
theorem Y_shift (e' : ℝ) : Y e s T = exp ((e - e') * vol s) * Y e' s T := by
  simp only [Y, ev, ← mul_assoc, ← exp_add, ← add_mul, sub_add_cancel]
theorem vol_eq (s : Box) : vol s = 2 * s 0 * (2 * s 1) * s 2 := by rw [vol, Fin.prod_univ_three]; /-> ⊢ 4 * (s 0 * s 1 * s 2) = 2 * s 0 * (2 * s 1) * s 2 -/ ring
theorem vol_box (i) : boot_vol i = vol (box i) := by rw [boot_vol, prod_range]; /-> ⊢ 4 * ∏ i_1, ↑(boot_size i ↑i_1) = vol (box i) -/ rfl
variable (F : Facts_Boot_Num)
include F
theorem ev_swap (hd : d < 4) : ev e s (boot_V d T) = ev e s fun a b => boot_V 0 (boot_swap T) b a := by
  refine congrArg (_ * ·) (sum_congr rfl fun a ha => sum_congr rfl fun b hb => sum_congr rfl fun c hc => ?_)
  --> a : ℕ;  ha : a ∈ range 4;  b : ℕ;  hb : b ∈ range 4;  c : ℕ;  hc : c ∈ range 4
  --> ⊢ boot_V d T a b c * Zb s (tw a) (tw b) (tw c) = (fun a b => boot_V 0 (boot_swap T) b a) a b c * Zb s (tw a) (tw b) (tw c)
  rw [mem_range] at ha hb hc
  --> ha : a < 4;  hb : b < 4;  hc : c < 4  ⊢ (fun c => …) c = (fun c => …) c
  have := F.1 (min T boot_nT) (by omega) d hd a ha b hb c hc
  --> this : boot_V 0 (boot_swap (min T boot_nT)) b a c = boot_V d (min T boot_nT) a b c
  simp only [boot_V, boot_swap, boot_C, min_assoc, min_self] at this ⊢
  --> this : ∑ x ∈ range 64, boot_coef 0 (min (boot_swapped (min T boot_nT)) boot_nT) x * boot_B 0 x b a c = ∑ x ∈ range 64, boot_coef d (min T boot_nT) x * boot_B d x a b c
  --> ⊢ (∑ j ∈ range 64, boot_coef d (min T boot_nT) j * boot_B d j a b c) * Zb s (tw a) (tw b) (tw c) = (∑ j ∈ range 64, boot_coef 0 (min (boot_swapped (min T boot_nT)) boot_nT) j * boot_B 0 j b a c) * Zb s (tw a) (tw b) (tw c)
  rw [this]
theorem Y_eq (hd : d < 4) : Y e s T = ∑ j ∈ range 64, boot_C d T j * S e s d j := by
  rw [Y, ev_swap F four_pos, ← ev_swap F hd]
  --> ⊢ ev e s (boot_V d T) = ∑ j ∈ range 64, boot_C d T j * S e s d j
  simp only [S, ev, boot_V, mul_sum, sum_mul, sum_comm (s := range 4) (t := range 64), mul_assoc, mul_left_comm (exp _)]
theorem Y_swap (h0 : s' 0 = s 1) (h1 : s' 1 = s 0) (h2 : s' 2 = s 2) : Y e s T = Y e s' (boot_swap T) := by
  rw [Y, ev_swap F four_pos, ev, sum_comm]
  --> ⊢ rexp (e * vol s) * ∑ y ∈ range 4, ∑ x ∈ range 4, ∑ c ∈ range 4, boot_V 0 (boot_swap T) y x c * Zb s (tw x) (tw y) (tw c) = Y e s' (boot_swap T)
  simp only [Y, ev, vol_eq, Zb, h0, h1, h2, mul_comm (2 * s 0)]
  --> ⊢ rexp (e * (2 * s 1 * (2 * s 0) * s 2)) * ∑ y ∈ range 4, ∑ x ∈ range 4, ∑ c ∈ range 4, boot_V 0 (boot_swap T) y x c * Z (tw x) (tw y) (tw c) (2 * ⌊s 0⌋₊) (2 * ⌊s 1⌋₊) (s 2) = rexp (e * (2 * s 1 * (2 * s 0) * s 2)) * ∑ x ∈ range 4, ∑ x_1 ∈ range 4, ∑ x_2 ∈ range 4, boot_V 0 (boot_swap T) x x_1 x_2 * Z (tw x) (tw x_1) (tw x_2) (2 * ⌊s 1⌋₊) (2 * ⌊s 0⌋₊) (s 2)
  conv_lhs => enter [2, 2, a, 2, b, 2, c]; rw [Z_swap]
theorem Y_le (e) (h : Adm s) (b : boot_bad T U V W = 0) : Y e s T + Y e s U ≤ Y e s V + Y e s W := by
  obtain ⟨d, hd, b⟩ := prod_eq_zero_iff.1 b
  --> d : ℕ;  hd : d ∈ range 4
  --> b : (∑ j ∈ range 64, if boot_C d T j + boot_C d U j ≤ boot_C d V j + boot_C d W j then 0 else 1) = 0
  rw [mem_range] at hd
  --> hd : d < 4
  simp only [Y_eq F hd, ← sum_add_distrib, ← add_mul]
  --> ⊢ ∑ x ∈ range 64, (boot_C d T x + boot_C d U x) * S e s d x ≤ ∑ x ∈ range 64, (boot_C d V x + boot_C d W x) * S e s d x
  exact sum_le_sum fun j hj => mul_le_mul_of_nonneg_right (by simpa using sum_eq_zero_iff.1 b j hj) (S_nonneg h hd j)
theorem Y_unit (hd : d < 3) (hj : j < 64) : Y e s (boot_unit d j) = S e s d j := by
  rw [Y_eq F (Nat.lt_succ_of_lt hd), sum_congr rfl fun i hi => by rw [F.2.1 d hd j hj i (mem_range.1 hi)]]
  --> ⊢ ∑ i ∈ range 64, (if i = j then 1 else 0) * S e s d i = S e s d j
  simp [hj]
theorem Y_named (e s) : Y e s (boot_T 4) = 0 ∧ Y e s (boot_T 3) = exp (e * vol s) * Zb s 0 0 0 / 2 ∧
    Y e s (boot_T 0) = exp (e * vol s) * (Zb s 0 0 0 + Zb s (1, 0) 0 0) / 2 ∧
    Y e s (boot_T 2) = exp (e * vol s) * (Zb s 0 0 0 + Zb s 0 0 (1, 0)) / 2 := by
  simp +contextual only [Y, ev, F.2.2.1, mem_range.1, Nat.reduceLT]
  simp [sum_range_succ, show tw 0 = 0 ∧ tw 1 = (1, 0) by decide, field]
theorem Y_nonneg (h : Adm s) (hd : d < 4) (hT : ∀ j < 64, 0 ≤ boot_C d T j) :
    0 ≤ Y e s T ∧ ∀ j < 64, boot_C d T j = 1 → S e s d j ≤ Y e s T := by
  have p (j) (hj : j ∈ range 64) := mul_nonneg (hT j (mem_range.1 hj)) (S_nonneg (e := e) h hd j)
  --> p : ∀ j ∈ range 64, 0 ≤ boot_C d T j * S e s d j
  rw [Y_eq F hd]
  --> ⊢ 0 ≤ ∑ j ∈ range 64, boot_C d T j * S e s d j ∧ ∀ j < 64, boot_C d T j = 1 → S e s d j ≤ ∑ j ∈ range 64, boot_C d T j * S e s d j
  exact ⟨sum_nonneg p, fun j hj c => by simpa [c] using single_le_sum p (mem_range.2 hj)⟩
theorem Y_cap (hd : d < 4) (h : ∀ j < 64, boot_C d T j = 0 ∨ boot_C d T j = 1 ∧ Cap r Λ (S e s' d j) (S e s d j)) :
    Cap r Λ (Y e s' T) (Y e s T) := by
  rw [Y_eq F hd, Y_eq F hd, sum_range, sum_range]
  --> ⊢ Cap r Λ (∑ i, boot_C d T ↑i * S e s' d ↑i) (∑ i, boot_C d T ↑i * S e s d ↑i)
  refine sum_hom_rel cap_zero fun j _ _ => Cap.add ?_
  --> j : Fin 64  ⊢ Cap r Λ (boot_C d T ↑j * S e s' d ↑j) (boot_C d T ↑j * S e s d ↑j)
  obtain h | h := h j j.2 <;> simp [h, cap_zero]
theorem entry (hk : k < 2) (h : boot_has k i T = 1) : Adm (box i) ∧ 0 < boot_val k i T ∧ ∃ d x y, boot_rule k i T d x y = 1 := by
  obtain ⟨a, b, c⟩ := of_ite h
  --> a : i < boot_nbox;  b : T < 729;  c : boot_kind k i T ≠ 8
  obtain ⟨s, r⟩ := F.2.2.2.2.2.2.1 i a
  --> s : ∀ d < 3, 2 ≤ boot_size i d
  --> r : ∀ k < 2, ∀ T < 729, boot_kind k i T = 8 ∨ 0 < boot_val k i T ∧ boot_rule k i T (boot_kind k i T) (boot_arg 0 k i T) (boot_arg 1 k i T) = 1
  obtain ⟨p, r⟩ := (r k hk T b).resolve_left c
  --> p : 0 < boot_val k i T
  --> r : boot_rule k i T (boot_kind k i T) (boot_arg 0 k i T) (boot_arg 1 k i T) = 1
  exact ⟨fun d => ⟨Nat.ofNat_le_cast.2 (s d d.2), fun _ => ⟨_, rfl⟩⟩, p, _, _, _, r⟩
theorem grow (hk : k < 2) (H : Holds k e) (A : Adm (box i)) (d : Fin 3) (h : boot_grow k i T d x y = 1) :
    Y e (box i) T < boot_val k i T := by
  unfold boot_grow at h
  extract_lets n q r hi z lo l u U cap Q W a b at h
  --> n : ℕ;  q r : ℝ;  hi : ℕ → ℝ;  z : ℝ;  lo l u : ℕ → ℝ;  U cap : ℝ;  Q : ℕ;  W a b : ℝ
  obtain ⟨ln, x0, xf, y0, n0, z0, hp, hh, hU, fin⟩ := of_ite h
  --> ln : ∀ c < 3, c = ↑d ∨ boot_size x c = boot_size i c ∧ boot_size y c = boot_size i c
  --> x0 : boot_has k x T = 1;  xf : boot_has k x (boot_full (↑d) T) = 1
  --> y0 : boot_has k y (boot_low (↑d) T) = 1;  n0 : n ≠ 0;  z0 : 0 < z
  --> hp : 1 ≤ r ∧ 0 < W ∧ W < cap ∧ 0 ≤ b ∧ boot_pw W (r - 1) ≤ a ∧ boot_pw cap r ≤ a * cap + b * (cap - W)
  --> hh : ∀ h < n, boot_has k y (boot_low (↑d) (boot_part (↑d) T h)) = 1 ∧ 0 < lo h ∧ boot_has k x (boot_part (↑d) T h) = 1 ∧ boot_val k x (boot_part (↑d) T h) ≤ l h + cap ∧ cap ≤ l h ∧ boot_val k x (boot_full (↑d) T) ≤ 2 * l h ∧ a + b ≤ boot_pw (l h) (r - 1)
  --> hU : U ≤ ↑Q * cap + W
  --> fin : boot_pw z (q * r) * (↑n + ∑ h ∈ range n, max 0 (max (boot_D (lo h / z) (q * r)) (boot_D (hi h / z) (q * r)))) + (a * (↑Q * cap + W) + b * ↑Q * (cap - W)) < ↑n * boot_val k i T
  clear h
  clear_value b a W Q cap
  have d4 : d.val < 4 := d.castSucc.2
  have lx : Line (box i) d (box x) := ⟨(entry F hk x0).1, fun c h => congrArg Nat.cast ((ln c c.2).resolve_left (by omega)).1⟩
  have ly : Line (box i) d (box y) := ⟨(entry F hk y0).1, fun c h => congrArg Nat.cast ((ln c c.2).resolve_left (by omega)).2⟩
  have st := (F.2.2.2.2.1 T (of_ite x0).2.1 d d.2).resolve_left n0
  have mean {P : ℕ → ℕ} {T} (h : ∀ j < 64, ∑ h ∈ range n, boot_C d (P h) j = n * boot_C d T j) (s) :
      ∑ h ∈ range n, Y e s (P h) = n * Y e s T := by
    simp only [Y_eq F d4, sum_comm (s := range n), ← sum_mul, mul_sum]
    --> ⊢ ∑ x ∈ range 64, (∑ i ∈ range n, boot_C (↑d) (P i) x) * S e s (↑d) x = ∑ i ∈ range 64, ↑n * (boot_C (↑d) T i * S e s (↑d) i)
    exact sum_congr rfl fun j hj => by rw [h j (mem_range.1 hj), mul_assoc]
  have m1 := mean fun j hj => (st j hj).1
  --> m1 : ∀ (s : Box), ∑ h ∈ range n, Y e s (boot_part (↑d) T h) = ↑n * Y e s T
  have ez : n * z = min (n * boot_val k y (boot_low d T)) (∑ h ∈ range n, hi h) := by
    rw [mul_min_of_nonneg _ _ n.cast_nonneg, mul_div_cancel₀ _ (by positivity)]
  obtain ⟨w, hw, J⟩ := complete (n := n) (lo := lo) (hi := hi) z0 (fun h hn => ⟨H (hh h hn).1, (hh h hn).2.1⟩)
    (ez ▸ le_min (by grw [mean fun j hj => (st j hj).2.1, H y0]) (sum_le_sum fun h hn => H (hh h (mem_range.1 hn)).1))
    (ez ▸ min_le_right ..) fun _ => rfl
  --> w : ℕ → ℝ;  hw : ∀ i < n, Y e (box y) (boot_low (↑d) (boot_part (↑d) T i)) ≤ w i ∧ lo i ≤ w i
  --> J : ∀ (r : ℝ), 0 ≤ r → boot_pw z r * (↑n + ∑ i ∈ range n, min 0 (min (boot_D (lo i / z) r) (boot_D (hi i / z) r))) ≤ ∑ i ∈ range n, w i ^ r ∧ ∑ i ∈ range n, w i ^ r ≤ boot_pw z r * (↑n + ∑ i ∈ range n, max 0 (max (boot_D (lo i / z) r) (boot_D (hi i / z) r)))
  have w0 (h hn) : 0 ≤ w h := (hh h hn).2.1.le.trans (hw h hn).2
  have q0 : 0 ≤ q := by positivity
  have := pack (n := n) (Λ := (w · ^ q)) (x := fun h => Y e (box x) (boot_part d T h))
    (y := fun h => Y e (box i) (boot_part d T h)) hp (by grw [sum_sub_distrib, m1, H x0, ← (J q q0).1]; exact hU) fun h hn => by
    --> h : ℕ;  hn : h < n
    --> ⊢ Cap r (w h ^ q) (Y e (box x) (boot_part (↑d) T h)) (Y e (box i) (boot_part (↑d) T h)) ∧ Y e (box x) (boot_part (↑d) T h) ≤ w h ^ q + cap ∧ cap ≤ w h ^ q ∧ a + b ≤ (w h ^ q) ^ (r - 1)
    obtain ⟨-, l0, xh, h1, h2, h3, h4⟩ := hh h hn
    --> l0 : 0 < lo h;  xh : boot_has k x (boot_part (↑d) T h) = 1
    --> h1 : boot_val k x (boot_part (↑d) T h) ≤ l h + cap;  h2 : cap ≤ l h
    --> h3 : boot_val k x (boot_full (↑d) T) ≤ 2 * l h;  h4 : a + b ≤ boot_pw (l h) (r - 1)
    have l1 : 0 < l h := exp_pos _
    have l2 : l h ≤ w h ^ q := (pw_eq l0 q).trans_le (rpow_le_rpow l0.le (hw h hn).2 q0)
    refine ⟨Y_cap F d4 fun j hj => ((st j hj).2.2 h hn).2.imp_right (.imp_right ?_), by linarith only [H xh, h1, l2], h2.trans l2,
      h4.trans ((pw_eq l1 _).trans_le (rpow_le_rpow l1.le l2 (sub_nonneg.2 hp.1)))⟩
    --> j : ℕ;  hj : j < 64
    --> ⊢ boot_C (↑d) (boot_low (↑d) (boot_part (↑d) T h)) j = 1 ∨ boot_bad (boot_unit (↑d) j) 0 (boot_half (↑d) T j) 0 = 0 ∧ boot_bad (boot_half (↑d) T j) (boot_half (↑d) T j) (boot_full (↑d) T) (boot_T 4) = 0 → Cap r (w h ^ q) (S e (box x) (↑d) j) (S e (box i) (↑d) j)
    rintro (c | ⟨c, c'⟩)
    --> c : boot_C (↑d) (boot_low (↑d) (boot_part (↑d) T h)) j = 1
    · exact S_cap A lx ly (((Y_nonneg F ly.1 d4 fun j hj => ((st j hj).2.2 h hn).1).2 j hj c).trans (hw h hn).1)
    --> c : boot_bad (boot_unit (↑d) j) 0 (boot_half (↑d) T j) 0 = 0
    --> c' : boot_bad (boot_half (↑d) T j) (boot_half (↑d) T j) (boot_full (↑d) T) (boot_T 4) = 0
    have : S e (box x) d j ≤ w h ^ q := by
      rw [← Y_unit F d.2 hj]
      --> ⊢ Y e (box x) (boot_unit (↑d) j) ≤ w h ^ q
      linarith only [Y_le F e lx.1 c, Y_le F e lx.1 c', H xf, h3, l2, (Y_named F e (box x)).1]
    have := S_cap A lx lx this
    --> this : Cap (box i d / box x d) ((w h ^ q) ^ (box x d / box x d)) (S e (box x) (↑d) j) (S e (box i) (↑d) j)
    rwa [div_self (lx.1.pos d).ne', rpow_one] at this
  --> this : ∑ i_1 ∈ range n, (Y e (box i) (boot_part (↑d) T i_1) - (w i_1 ^ q) ^ r) ≤ a * (↑Q * cap + W) + b * ↑Q * (cap - W)
  rw [sum_sub_distrib, m1, ← sum_congr rfl fun h hn => rpow_mul (w0 h (mem_range.1 hn)) q r] at this
  --> this : ↑n * Y e (box i) T - ∑ h ∈ range n, w h ^ (q * r) ≤ a * (↑Q * cap + W) + b * ↑Q * (cap - W)
  exact lt_of_mul_lt_mul_left (by linarith only [this, fin, (J (q * r) (by positivity)).2]) n.cast_nonneg
variable (I : Inputs)
include I
theorem decay (H : Holds k e) (he : e ≤ boot_e1 k) (hk : k < 2) (h : boot_decay k i T x = 1) : Y e (box i) T < boot_val k i T := by
  unfold boot_decay at h
  extract_lets a b A at h
  --> a b A : ℝ
  --> h : (if (∀ c < 2, boot_size x c = 3 ∧ boot_size i c = 3) ∧ a ≤ b ∧ boot_has k x T = 1 ∧ (∀ j < 64, 0 ≤ boot_C 2 T j) ∧ 0 ≤ A ∧ rexp (boot_e1 k * (36 * b)) * A + rexp (boot_e1 k * (36 * (b - a))) * rexp ((a - b) * boot_E1) * boot_val k x T < boot_val k i T then 1 else 0) = 1
  obtain ⟨s, ab, hx, c, A0, fin⟩ := of_ite h
  --> s : ∀ c < 2, boot_size x c = 3 ∧ boot_size i c = 3;  ab : a ≤ b;  hx : boot_has k x T = 1
  --> c : ∀ j < 64, 0 ≤ boot_C 2 T j;  A0 : 0 ≤ A
  --> fin : rexp (boot_e1 k * (36 * b)) * A + rexp (boot_e1 k * (36 * (b - a))) * rexp ((a - b) * boot_E1) * boot_val k x T < boot_val k i T
  have := (entry F hk hx).2.1
  --> this : 0 < boot_val k x T
  refine lt_of_le_of_lt ?_ fin
  --> ⊢ Y e (box i) T ≤ rexp (boot_e1 k * (36 * b)) * A + rexp (boot_e1 k * (36 * (b - a))) * rexp ((a - b) * boot_E1) * boot_val k x T
  have := sub_nonneg.2 ab
  --> this : 0 ≤ b - a
  grw [← he, ← H hx]
  --> ⊢ Y e (box i) T ≤ rexp (e * (36 * b)) * A + rexp (e * (36 * (b - a))) * rexp ((a - b) * boot_E1) * Y e (box x) T
  simp only [Y_eq F (d := 2) (by decide), A, mul_sum, ← sum_add_distrib]
  --> ⊢ ∑ j ∈ range 64, boot_C 2 T j * S e (box i) 2 j ≤ ∑ x_1 ∈ range 64, (rexp (e * (36 * b)) * (boot_C 2 T x_1 * (rexp (-b * boot_E0 x_1) - rexp ((a - b) * boot_E1) * rexp (-a * boot_E0 x_1))) + … * (boot_C 2 T x_1 * S e (box x) 2 x_1))
  refine sum_le_sum fun j hj => ?_
  --> j : ℕ;  hj : j ∈ range 64
  --> ⊢ boot_C 2 T j * S e (box i) 2 j ≤ rexp (e * (36 * b)) * (boot_C 2 T j * (rexp (-b * boot_E0 j) - rexp ((a - b) * boot_E1) * rexp (-a * boot_E0 j))) + … * (boot_C 2 T j * S e (box x) 2 j)
  have E (i) (h : ∀ c < 2, boot_size i c = 3) : S e (box i) 2 j = exp (e * (36 * boot_size i 2)) * tr j 6 (boot_size i 2) := by
    simp [S_eq, act, vol_eq, box, h 0 two_pos, h 1 one_lt_two, tr, sec, Zb, show (2 * 3 * (2 * 3) : ℝ) = 36 by norm_num]
  rw [mem_range] at hj
  --> hj : j < 64
  have := c j hj
  --> this : 0 ≤ boot_C 2 T j
  grw [← I.six j a b hj (by positivity) ab, E i fun c h => (s c h).2, E x fun c h => (s c h).1]
  --> ⊢ boot_C 2 T j * (rexp (e * (36 * ↑(boot_size i 2))) * tr j 6 ↑(boot_size i 2)) ≤ rexp (e * (36 * b)) * (boot_C 2 T j * (tr j 6 b - rexp ((a - b) * boot_E1) * tr j 6 a)) + … * (boot_C 2 T j * (rexp (e * (36 * ↑(boot_size x 2))) * tr j 6 ↑(boot_size x 2)))
  simp only [mul_sub, exp_sub, a, b]
  --> ⊢ … ≤ rexp (e * (36 * ↑(boot_size i 2))) * (boot_C 2 T j * tr j 6 ↑(boot_size i 2)) - rexp (e * (36 * ↑(boot_size i 2))) * (boot_C 2 T j * (rexp ((↑(boot_size x 2) - ↑(boot_size i 2)) * boot_E1) * tr j 6 ↑(boot_size x 2))) + rexp (e * (36 * ↑(boot_size i 2))) / rexp (e * (36 * ↑(boot_size x 2))) * rexp ((↑(boot_size x 2) - ↑(boot_size i 2)) * boot_E1) * …
  exact le_of_eq (by field)
theorem four (he : e ≤ r) (A : Adm (box i)) (h0 : boot_size i 0 = 2) (h1 : boot_size i 1 = 2) (h2 : boot_size i 2 = boot_b4)
    (hj : j < 64) : S e (box i) 2 j ≤ exp (r * vol (box i)) * |boot_hi j| := by
  obtain ⟨a, c, d⟩ := F.2.2.2.2.2.1 j hj
  --> a : boot_src j < 64;  c : boot_bad (boot_mid j) 0 (boot_unit 2 (boot_src j)) 0 = 0
  --> d : boot_bad (boot_unit 2 j) 0 (boot_mid j) 0 = 0 ∨ boot_bad (boot_swap (boot_unit 2 j)) 0 (boot_mid j) 0 = 0
  have : Y e (box i) (boot_unit 2 j) ≤ Y e (box i) (boot_unit 2 (boot_src j)) := by
    have s : box i 0 = box i 1 := congrArg Nat.cast (h0.trans h1.symm)
    obtain d | d := d <;> linarith only [Y_le F e A c, Y_le F e A d, Y_swap (e := e) (T := boot_unit 2 j) F s s.symm rfl]
  rw [Y_unit F (by decide) hj, Y_unit F (by decide) a] at this
  --> this : S e (box i) 2 j ≤ S e (box i) 2 (boot_src j)
  have v := A.vol
  --> v : 0 < vol (box i)
  grw [this, ← he, ← le_abs_self, ← I.four j hj]
  --> ⊢ S e (box i) 2 (boot_src j) ≤ rexp (e * vol (box i)) * tr (boot_src j) 4 ↑boot_b4
  simp [S_eq, act, box, h0, h1, h2, tr, sec, Zb]
theorem table (hk : k < 2) (he : e ≤ boot_e1 k) (top : TopBox k e) (h : boot_has k i T = 1) :
    Y e (box i) T < boot_val k i T := by
  by_contra! bad
  --> bad : boot_val k i T ≤ Y e (box i) T  ⊢ False
  obtain ⟨⟨i, T⟩, ⟨h, bad⟩, m⟩ := Set.exists_max_image {p : ℕ × ℕ | boot_has k p.1 p.2 = 1 ∧ boot_val k p.1 p.2 ≤ Y e (box p.1) p.2}
    (fun p => log (Y e (box p.1) p.2 / boot_val k p.1 p.2) / vol (box p.1))
    ((Set.finite_Iic (boot_nbox, 729)).subset fun p h => Prod.le_def.2 ⟨(of_ite h.1).1.le, (of_ite h.1).2.1.le⟩) ⟨(i, T), h, bad⟩
  --> h✝ : boot_has k i✝ T✝ = 1;  bad✝ : boot_val k i✝ T✝ ≤ Y e (box i✝) T✝
  --> m : ∀ b ∈ {p | boot_has k p.1 p.2 = 1 ∧ boot_val k p.1 p.2 ≤ Y e (box p.1) p.2}, log (Y e (box b.1) b.2 / boot_val k b.1 b.2) / vol (box b.1) ≤ log (Y e (box (i, T).1) (i, T).2 / boot_val k (i, T).1 (i, T).2) / vol (box (i, T).1)
  --> h : boot_has k (i, T).1 (i, T).2 = 1
  --> bad : boot_val k (i, T).1 (i, T).2 ≤ Y e (box (i, T).1) (i, T).2
  dsimp only at h bad m
  --> m : ∀ b ∈ …, … ≤ log (Y e (box i) T / boot_val k i T) / vol (box i);  h : boot_has k i T = 1
  --> bad : boot_val k i T ≤ Y e (box i) T
  obtain ⟨A, v0, d, x, y, rule⟩ := entry F hk h
  --> A : Adm (box i);  v0 : 0 < boot_val k i T;  d x y : ℕ;  rule : boot_rule k i T d x y = 1
  have V := A.vol
  --> V : 0 < vol (box i)
  have y0 := v0.trans_le bad
  --> y0 : 0 < Y e (box i) T
  set δ := log (Y e (box i) T / boot_val k i T) / vol (box i)
  have δ0 : 0 ≤ δ := div_nonneg (log_nonneg ((one_le_div v0).2 bad)) V.le
  have E (s T) : Y (e - δ) s T = Y e s T / exp (δ * vol s) := by simp [Y_shift (e := e) (e - δ)]
  have le {s T v} (A : Adm s) (v0 : 0 < v) (h : Y e s T ≤ v) : Y (e - δ) s T ≤ v := by
    grw [E, h]; /-> ⊢ v / rexp (δ * vol s) ≤ v -/ exact div_le_self v0.le (one_le_exp (mul_nonneg δ0 A.vol.le))
  have H : Holds k (e - δ) := fun i T h => by
    --> h✝¹ : boot_has k i✝¹ T✝¹ = 1;  bad✝ : boot_val k i✝¹ T✝¹ ≤ Y e (box i✝¹) T✝¹
    --> bad : boot_val k i✝ T✝ ≤ Y e (box i✝) T✝;  A : Adm (box i✝);  v0 : 0 < boot_val k i✝ T✝
    --> rule : boot_rule k i✝ T✝ d x y = 1;  V : 0 < vol (box i✝);  y0 : 0 < Y e (box i✝) T✝
    --> ⊢ Y (e - δ) (box i) T ≤ boot_val k i T
    obtain ⟨A, v0, -⟩ := entry F hk h
    --> A : Adm (box i);  v0 : 0 < boot_val k i T
    refine (le_total _ _).elim (le A v0) fun b => ?_
    --> b : boot_val k i T ≤ Y e (box i) T
    rw [E, div_le_comm₀ (exp_pos _) v0]
    --> ⊢ Y e (box i) T / boot_val k i T ≤ rexp (δ * vol (box i))
    exact le_exp_of_log_le ((div_le_iff₀ A.vol).1 (m (i, T) ⟨h, b⟩))
  suffices Y (e - δ) (box i) T < boot_val k i T by
    --> this : Y (e - δ) (box i) T < boot_val k i T
    rw [E, div_mul_cancel₀ _ V.ne', exp_log (by positivity), div_div_cancel₀ y0.ne'] at this
    --> this : boot_val k i T < boot_val k i T
    exact this.false
  replace he : e - δ ≤ boot_e1 k := by linarith only [he, δ0]
  obtain ⟨hd, h⟩ | ⟨-, a, b, c, h⟩ | ⟨-, s, a, h⟩ | ⟨-, h⟩ | ⟨-, a, b, c, h⟩ | ⟨a, rfl, rfl, h⟩ := of_ite rule
  --> hd : d < 3;  h : boot_grow k i T d x y = 1
  · exact grow F hk H A ⟨d, hd⟩ h
  --> a : boot_has k i x = 1;  b : boot_has k i y = 1;  c : boot_bad T T x y = 0
  --> h : boot_val k i x + boot_val k i y < 2 * boot_val k i T
  · linarith only [H a, H b, Y_le F (e - δ) A c, h]
  --> s : ∀ c < 3, boot_size x c = boot_size i ((4 - c) % 3);  a : boot_has k x (boot_swap T) = 1
  --> h : boot_val k x (boot_swap T) < boot_val k i T
  · rw [Y_swap F (s' := box x)]
    --> ⊢ Y (e - δ) (box x) (boot_swap T) < boot_val k i T
    · exact (H a).trans_lt h
    --> ⊢ box x 0 = box i 1
    all_goals simp [box, s]
  --> h : boot_decay k i T x = 1
  · exact decay F I H he hk h
  --> a : boot_size i 0 = 2;  b : boot_size i 1 = 2;  c : boot_size i 2 = boot_b4
  --> h : ∑ j ∈ range 64, max 0 (boot_C 2 T j) * (rexp (boot_e1 k * boot_vol i) * |boot_hi j|) < boot_val k i T
  · rw [Y_eq F (d := 2) (by decide)]
    --> ⊢ ∑ j ∈ range 64, boot_C 2 T j * S (e - δ) (box i) 2 j < boot_val k i T
    refine (sum_le_sum fun j hj => mul_le_mul (le_max_right ..) ?_ (S_nonneg A (by decide) j) (le_max_left ..)).trans_lt h
    --> j : ℕ;  hj : j ∈ range 64  ⊢ S (e - δ) (box i) 2 j ≤ rexp (boot_e1 k * boot_vol i) * |boot_hi j|
    exact vol_box i ▸ four F I he A a b c (mem_range.1 hj)
  --> a : k = 0;  A : Adm (box (boot_box 1));  V : 0 < vol (box (boot_box 1))
  --> h✝ : boot_has k (boot_box 1) (boot_T 5) = 1
  --> bad : boot_val k (boot_box 1) (boot_T 5) ≤ Y e (box (boot_box 1)) (boot_T 5)
  --> v0 : 0 < boot_val k (boot_box 1) (boot_T 5);  rule : boot_rule k (boot_box 1) (boot_T 5) d x y = 1
  --> y0 : 0 < Y e (box (boot_box 1)) (boot_T 5)
  --> h : rexp (boot_phi / (21 / 10) / 32 * boot_vol (boot_box 1)) < boot_val k (boot_box 1) (boot_T 5)
  --> ⊢ Y (e - δ) (box (boot_box 1)) (boot_T 5) < boot_val k (boot_box 1) (boot_T 5)
  · exact (le A (exp_pos _) (top a)).trans_lt (vol_box _ ▸ h)
end
end Neel.Boot
end
section -- Boot.Main
namespace Neel.Boot
open Finset Numerics Real
noncomputable section
variable {e w G Δ : ℝ} {s s' s'' : Box} {d : Fin 3} {T : ℕ}
theorem mix_three : mix 3 s s' = s := funext fun c => if_pos c.2
theorem mix_succ (d c : Fin 3) (h : c ≠ d) : mix d s s' c = mix (d + 1) s s' c := if_congr (by omega) rfl rfl
theorem Adm.ite (h : Adm s) (h' : Adm s') (p : Fin 3 → Prop) [DecidablePred p] : Adm fun c => if p c then s c else s' c :=
  fun c => by dsimp only; split_ifs; /-> h✝ : p c  ⊢ 2 ≤ s c ∧ (c ≠ 2 → ∃ n, s c = ↑n) -/ exacts [h c, h' c]
theorem Adm.smul (h : Adm s) (k : ℕ) : Adm ((2 : ℝ) ^ k • s) ∧ ∀ c, s c ≤ 2 ^ k * s c := by
  have l (c) : s c ≤ 2 ^ k * s c := le_mul_of_one_le_left (h.pos c).le (one_le_pow₀ one_le_two)
  exact ⟨fun c => ⟨(h c).1.trans (l c), fun hc => ((h c).2 hc).elim fun n e => ⟨2 ^ k * n, by simp [e]⟩⟩, l⟩
theorem vol_smul (c : ℝ) : vol (c • s) = c ^ 3 * vol s := by simp [vol_eq]; /-> ⊢ 2 * (c * s 0) * (2 * (c * s 1)) * (c * s 2) = c ^ 3 * (2 * s 0 * (2 * s 1) * s 2) -/ ring
variable (F : Facts_Boot_Num)
include F
theorem plain (d : Fin 3) (i : ℕ) (h : i = d ∨ i = 5) : Plain d (boot_T i) :=
  ((F.2.2.2.1.2 d d.2).2.2.2 i (by omega)).resolve_left (by omega)
theorem Plain.cap (p : Plain d T) (h : Adm s) (l : Line s d s') (l' : Line s d s'') (hw : Y e s'' T ≤ w) :
    0 ≤ w ∧ Cap (s d / s' d) (w ^ (s' d / s'' d)) (Y e s' T) (Y e s T) :=
  have := Y_nonneg (e := e) (T := T) F l'.1 (Nat.lt_succ_of_lt d.2) fun j hj => by obtain h | h := p j hj <;> simp [h]
  ⟨this.1.trans hw, Y_cap F (Nat.lt_succ_of_lt d.2) fun j hj => (p j hj).imp_right fun c => ⟨c, S_cap h l l' ((this.2 j hj c).trans hw)⟩⟩
theorem Plain.le (p : Plain d T) (e) (h : Adm s) (l : Line s d s') (le : s' d ≤ s d) :
    0 ≤ Y e s' T ∧ Y e s T ≤ Y e s' T ^ (s d / s' d) := by
  obtain ⟨a, b⟩ := p.cap (e := e) F h l l le_rfl
  --> a : 0 ≤ Y e s' T;  b : Cap (s d / s' d) (Y e s' T ^ (s' d / s' d)) (Y e s' T) (Y e s T)
  rw [← one_le_div (l.1.pos d)] at le
  --> le : 1 ≤ s d / s' d
  exact ⟨a, by simpa [(l.1.pos d).ne', ← rpow_pred le a] using b.one le⟩
theorem Plain.one_le (p : Plain d T) (h : Adm s) (H : ∀ s', Line s d s' → 1 / 4 ≤ Y e s' T) : 1 ≤ Y e s T := by
  by_contra! c
  --> c : Y e s T < 1  ⊢ False
  obtain ⟨n, hn⟩ := exists_pow_lt_of_lt_one (by norm_num : (0 : ℝ) < 1 / 4) c
  --> n : ℕ;  hn : Y e s T ^ n < 1 / 4
  have A := (h.smul n).1.ite h (· = d)
  --> A : Adm fun c => if c = d then (2 ^ n • s) c else s c
  obtain ⟨a, b⟩ := p.le F e A ⟨h, fun _ h => (if_neg h).symm⟩ (by simpa using (h.smul n).2 d)
  --> a : 0 ≤ Y e s T
  --> b : Y e (fun c => if c = d then (2 ^ n • s) c else s c) T ≤ Y e s T ^ ((if d = d then (2 ^ n • s) d else s d) / s d)
  replace b := (H _ ⟨A, fun _ h => if_neg h⟩).trans b
  --> b : 1 / 4 ≤ Y e s T ^ ((if d = d then (2 ^ n • s) d else s d) / s d)
  have := rpow_le_rpow_of_exponent_ge' a c.le n.cast_nonneg (mod_cast n.lt_two_pow_self.le : (n : ℝ) ≤ 2 ^ n)
  --> this : Y e s T ^ ↑2 ^ n ≤ Y e s T ^ ↑n
  simp [(h.pos d).ne'] at b this
  --> b : 4⁻¹ ≤ Y e s T ^ 2 ^ n;  this : Y e s T ^ 2 ^ n ≤ Y e s T ^ n
  linarith
theorem flips (e) (h : Adm s) : Y e s (boot_T 3) ≤ Y e s (boot_T 0) ∧ Y e s (boot_T 3) ≤ Y e s (boot_T 2) ∧
    Y e s (boot_T 0) + Y e s (boot_T 2) ≤ Y e s (boot_T 3) + Y e s (boot_T 5) :=
  have l (d hd) := le_of_add_le_add_right (Y_le F e h (F.2.2.2.1.2 d hd).1)
  ⟨l 0 (by decide), l 2 (by decide), Y_le F e h F.2.2.2.1.1⟩
theorem Y_full (h : Adm s) : Y e s (boot_T 5) = exp ((e + press s) * vol s) := by
  have : 0 < Y 0 s (boot_T 3) := by
    obtain ⟨d, -, h⟩ := exists_spectrum (torusH_isSymm 0 0 (2 * ⌊s 0⌋₊) (2 * ⌊s 1⌋₊))
    --> d : (Fin (2 * ⌊s 0⌋₊) → Fin (2 * ⌊s 1⌋₊) → Fin 2) → ℝ
    --> h : ∀ (β : ℝ), (gibbs β (torusH 0 0 (2 * ⌊s 0⌋₊) (2 * ⌊s 1⌋₊))).trace = ∑ i, rexp (-β * d i)
    rw [(Y_named F 0 s).2.1, Zb, Z, torusOp_zero, one_mul, h]
    --> ⊢ 0 < (rexp (0 * vol s) * ∑ i, rexp (-s 2 * d i)) / 2
    positivity
  obtain ⟨a, b, c⟩ := flips F 0 h
  --> a : Y 0 s (boot_T 3) ≤ Y 0 s (boot_T 0);  b : Y 0 s (boot_T 3) ≤ Y 0 s (boot_T 2)
  --> c : Y 0 s (boot_T 0) + Y 0 s (boot_T 2) ≤ Y 0 s (boot_T 3) + Y 0 s (boot_T 5)
  rw [Y_shift 0, add_mul, press, div_mul_cancel₀ _ h.vol.ne', exp_add, exp_log (by linarith), sub_zero]
theorem full_le (h : Adm s) : Y e s (boot_T 5) ≤ exp (w * vol s) ↔ e + press s ≤ w := by simp [Y_full F h, h.vol]
theorem press_anti (h : Adm s) (h' : Adm s') (le : ∀ c, s' c ≤ s c) : press s ≤ press s' := by
  have (d : Fin 3) : press (mix (d + 1) s s') ≤ press (mix d s s') := by
    have A (k) : Adm (mix k s s') := h.ite h' _
    simpa [Y_full F (A _), mul_nonpos_iff_pos_imp_nonpos, (A _).vol.not_ge, (A _).vol.not_gt] using
      ((plain F d 5 (.inr rfl)).le F (-press (mix d s s')) (A (d + 1)) ⟨A d, mix_succ d⟩ (by simp [mix, le])).2
  exact mix_three (s := s) ▸ (this 2).trans ((this 1).trans (this 0))
theorem press_step (h : Adm s) (l : Line s d s') (l' : Line s d s'') (two : s d = 2 * s' d) (Δ0 : 0 ≤ Δ)
    (small : Δ * vol s' ≤ 1 / 1000) (h1 : press s' ≤ G + Δ) (h2 : press s'' ≤ G) : press s ≤ G + Δ / 500 := by
  have c := ((plain F d 5 (.inr rfl)).cap F h l l' ((full_le F (e := -G) (w := 0) l'.1).2 (by linarith))).2
  --> c : Cap (s d / s' d) (rexp (0 * vol s'') ^ (s' d / s'' d)) (Y (-G) s' (boot_T 5)) (Y (-G) s (boot_T 5))
  have u0 := mul_nonneg Δ0 l.1.vol.le
  --> u0 : 0 ≤ Δ * vol s'
  have x := (full_le F (e := -G) (w := Δ) l.1).2 (by linarith)
  --> x : Y (-G) s' (boot_T 5) ≤ rexp (Δ * vol s')
  have y := abs_exp_sub_one_le (x := Δ * vol s') (abs_le.2 ⟨by linarith, by linarith⟩)
  --> y : |rexp (Δ * vol s') - 1| ≤ 2 * |Δ * vol s'|
  rw [abs_of_nonneg u0, abs_le] at y
  --> y : -(2 * (Δ * vol s')) ≤ rexp (Δ * vol s') - 1 ∧ rexp (Δ * vol s') - 1 ≤ 2 * (Δ * vol s')
  simp [two, (l.1.pos d).ne'] at c
  --> c : Cap 2 1 (Y (-G) s' (boot_T 5)) (Y (-G) s (boot_T 5))
  have := c.two one_le_two (u := 2 * (Δ * vol s')) (by linarith) (by linarith) (by linarith)
  --> this : Y (-G) s (boot_T 5) ≤ 1 ^ 2 + (2 * (Δ * vol s')) ^ 2
  have v : vol s = 2 * vol s' := by fin_cases d <;> simp at two <;> simp [vol_eq, l.2, two] <;> ring
  grw [← neg_add_le_iff_le_add, ← full_le F h, this, ← add_one_le_exp, v, one_rpow, rpow_two]
  --> ⊢ 1 + (2 * (Δ * vol s')) ^ 2 ≤ Δ / 500 * (2 * vol s') + 1
  linarith [mul_le_mul_of_nonneg_left small u0]
theorem press_double (h : Adm s) (Δ0 : 0 ≤ Δ) (small : Δ * vol s ≤ 1 / 64000) (h1 : press s ≤ G + Δ)
    (h2 : press ((2 : ℝ) ^ 2 • s) ≤ G) : press ((2 : ℝ) ^ 1 • s) ≤ G + 3 * Δ / 500 := by
  let u (k) := mix k ((2 : ℝ) ^ 1 • s) ((2 : ℝ) ^ 2 • s)
  have A (k) : Adm (u k) := (h.smul 1).1.ite (h.smul 2).1 _
  suffices ∀ k ≤ 3, press (u k) ≤ G + k * Δ / 500 by simpa only [u, mix_three] using! this 3 le_rfl
  intro k hk
  --> k : ℕ;  hk : k ≤ 3
  induction k with
  --> hk : 0 ≤ 3  ⊢ press (u 0) ≤ G + ↑0 * Δ / 500
  | zero => simpa using! h2
  | succ k ih =>
    --> ih : k ≤ 3 → press (u k) ≤ G + ↑k * Δ / 500;  hk : k + 1 ≤ 3
    --> ⊢ press (u (k + 1)) ≤ G + ↑(k + 1) * Δ / 500
    have B := h.ite (A k) (·.val = k)
    --> B : Adm fun c => if ↑c = k then s c else u k c
    have p (c : Fin 3) : (if c = k then s c else u k c) ∈ Set.Icc (s c) (4 * s c) := by
      simp only [u, mix, Pi.smul_apply, smul_eq_mul]
      --> ⊢ (if ↑c = k then s c else if ↑c < k then 2 ^ 1 * s c else 2 ^ 2 * s c) ∈ Set.Icc (s c) (4 * s c)
      split_ifs <;> constructor <;> linarith only [h.pos c]
    have : 0 ≤ k * Δ := by positivity
    refine (press_step F (A _) (d := ⟨k, hk⟩) ⟨B, fun c h => (if_neg (Fin.val_ne_of_ne h)).trans (mix_succ _ c h)⟩
      ⟨A k, mix_succ _⟩ (by simp [u, mix]) Δ0 ?_ ((press_anti F B h fun c => (p c).1).trans (by linarith)) (ih (by omega))).trans_eq (by push_cast; /-> ⊢ G + ↑k * Δ / 500 + Δ / 500 = G + (↑k + 1) * Δ / 500 -/ ring)
    --> ⊢ (Δ * vol fun c => if ↑c = k then s c else u k c) ≤ 1 / 1000
    refine le_trans (b := Δ * vol ((4 : ℝ) • s)) ?_ (by rw [vol_smul]; /-> ⊢ Δ * (4 ^ 3 * vol s) ≤ 1 / 1000 -/ linarith)
    --> ⊢ (Δ * vol fun c => if ↑c = k then s c else u k c) ≤ Δ * vol (4 • s)
    unfold vol
    --> ⊢ Δ * (4 * ∏ d, (fun c => if ↑c = k then s c else u k c) d) ≤ Δ * (4 * ∏ d, (4 • s) d)
    gcongr with c
    --> ⊢ ∀ i ∈ univ, 0 ≤ (fun c => if ↑c = k then s c else u k c) i
    exacts [fun c _ => (B.pos c).le, (p c).2]
theorem exists_energy {φ : ℝ} (h : Adm s) (φ0 : 0 < φ) (small : φ * vol s ≤ 1 / 64000)
    (h0 : press s - φ ≤ press ((2 : ℝ) • s) - φ / 32) :
    ∃ e, (∀ s, Adm s → 0 ≤ e + press s) ∧ ∀ k : ℕ, e + press ((2 : ℝ) ^ k • s) ≤ φ / 32 ^ k := by
  let G (k : ℕ) := press ((2 : ℝ) ^ k • s) - φ / 32 ^ k
  have m : Monotone G := monotone_nat_of_le_succ fun k => by
    --> k : ℕ  ⊢ G k ≤ G (k + 1)
    induction k with
    --> ⊢ G 0 ≤ G (0 + 1)
    | zero => simpa [G] using h0
    | succ k ih =>
      --> ih : G k ≤ G (k + 1)  ⊢ G (k + 1) ≤ G (k + 1 + 1)
      have p : 0 < φ / 32 ^ k := by positivity
      have := press_double F (G := G (k + 1) + φ / 32 ^ k / 1024) (h.smul k).1 p.le (by
        --> ⊢ φ / 32 ^ k * vol (2 ^ k • s) ≤ 1 / 64000
        have := h.vol
        --> this : 0 < vol s
        grw [vol_smul, pow_right_comm, (by norm_num : (2 : ℝ) ^ 3 ≤ 32), ← small]; /-> ⊢ φ / 32 ^ k * (32 ^ k * vol s) ≤ φ * vol s -/ simp [field])
      --> this : press (2 ^ k • s) ≤ G (k + 1) + φ / 32 ^ k / 1024 + φ / 32 ^ k → press (2 ^ 2 • 2 ^ k • s) ≤ G (k + 1) + φ / 32 ^ k / 1024 → press (2 ^ 1 • 2 ^ k • s) ≤ G (k + 1) + φ / 32 ^ k / 1024 + 3 * (φ / 32 ^ k) / 500
      simp only [G, smul_smul, ← pow_add, add_comm _ k, pow_succ (32 : ℝ), ← div_div, add_assoc, Nat.reduceAdd] at this ih ⊢
      --> this : press (2 ^ k • s) ≤ press (2 ^ (k + 1) • s) - φ / 32 ^ k / 32 + (φ / 32 ^ k / 1024 + φ / 32 ^ k) → press (2 ^ (k + 2) • s) ≤ press (2 ^ (k + 1) • s) - φ / 32 ^ k / 32 + φ / 32 ^ k / 1024 → press (2 ^ (k + 1) • s) ≤ press (2 ^ (k + 1) • s) - φ / 32 ^ k / 32 + (φ / 32 ^ k / 1024 + 3 * (φ / 32 ^ k) / 500)
      --> ih : press (2 ^ k • s) - φ / 32 ^ k ≤ press (2 ^ (k + 1) • s) - φ / 32 ^ k / 32
      --> ⊢ press (2 ^ (k + 1) • s) - φ / 32 ^ k / 32 ≤ press (2 ^ (k + 2) • s) - φ / 32 ^ k / 32 / 32
      by_contra!  c
      --> c : press (2 ^ (k + 2) • s) - φ / 32 ^ k / 32 / 32 < press (2 ^ (k + 1) • s) - φ / 32 ^ k / 32
      --> ⊢ False
      linarith [this (by linarith) (by linarith)]
  have b (s') (h' : Adm s') (k) : G k ≤ press s' := by
    obtain ⟨n, hk, hn⟩ := ((Filter.eventually_ge_atTop k).and (Filter.eventually_all.2 fun c =>
      ((tendsto_pow_atTop_atTop_of_one_lt one_lt_two).atTop_mul_const (h.pos c)).eventually_ge_atTop (s' c))).exists
    --> n : ℕ;  hk : k ≤ n;  hn : ∀ (i : Fin 3), s' i ≤ 2 ^ n * s i
    exact (m hk).trans ((sub_le_self _ (by positivity)).trans (press_anti F (h.smul n).1 h' hn))
  exact ⟨-⨆ k, G k, fun s h => by linarith [ciSup_le (b s h)], fun k => by
    --> k : ℕ  ⊢ (-⨆ k, G k) + press (2 ^ k • s) ≤ φ / 32 ^ k
    linarith [show press _ - φ / 32 ^ k ≤ ⨆ k, G k from le_ciSup ⟨_, Set.forall_mem_range.2 (b s h)⟩ k]⟩
omit F in
theorem adm_mk {a b : ℕ} {β : ℝ} (ha : 2 ≤ a) (hb : 2 ≤ b) (hβ : 2 ≤ β) : Adm ![a, b, β] := by
  simp [Adm, Fin.forall_fin_succ, *]
theorem pure {n : ℕ} {β φ : ℝ} (lo : ∀ s, Adm s → 0 ≤ e + press s) (hn : 2 ≤ n) (hβ : 2 ≤ β) (φ0 : 0 < φ)
    (hi : e + press ![n, n, β] ≤ φ / (21 / 10)) : Obs.Pure e (2 * n) β φ := by
  rintro _ _ b ⟨x, rfl⟩ ⟨y, rfl⟩ hx hy hb
  --> b : ℝ;  x y : ℕ;  hx : 2 * n ≤ x + x;  hy : 2 * n ≤ y + y;  hb : β ≤ b
  --> ⊢ φ * (↑(x + x) * ↑(y + y) * b) ≤ 1 / 50 → ∀ (c : ℝ), c * c = 1 → |(Obs.Zn e 0 0 (x + x) (y + y) b + c * Obs.Zn e (1, 0) 0 (x + x) (y + y) b) / 2 - 1| < φ * (↑(x + x) * ↑(y + y) * b) ∧ |(Obs.Zn e 0 0 (x + x) (y + y) b + c * Obs.Zn e 0 (1, 0) (x + x) (y + y) b) / 2 - 1| < φ * (↑(x + x) * ↑(y + y) * b)
  have A : Adm ![x, y, b] := adm_mk (by omega) (by omega) (hβ.trans hb)
  have u := (full_le F A).2 (le_trans (add_le_add_right (press_anti F A (adm_mk hn hn hβ)
    (by simp [Fin.forall_fin_succ, hb]; omega)) e) hi)
  --> u : Y e ![↑x, ↑y, b] (boot_T 5) ≤ rexp (φ / (21 / 10) * vol ![↑x, ↑y, b])
  have l (d : ℕ) (hd : d < 3) : 1 ≤ Y e ![x, y, b] (boot_T d) := (plain F ⟨d, hd⟩ d (.inl rfl)).one_le F A fun s l => by
    --> d : ℕ;  hd : d < 3;  s : Box;  l : Line ![↑x, ↑y, b] ⟨d, hd⟩ s  ⊢ 1 / 4 ≤ Y e s (boot_T d)
    obtain ⟨-, a, b, -⟩ := F.2.2.2.1.2 d hd
    --> hb : β ≤ b✝;  A : Adm ![↑x, ↑y, b✝]
    --> u : Y e ![↑x, ↑y, b✝] (boot_T 5) ≤ rexp (φ / (21 / 10) * vol ![↑x, ↑y, b✝])
    --> l : Line ![↑x, ↑y, b✝] ⟨d, hd⟩ s
    --> a : boot_bad (boot_T 5) (boot_T 4) (boot_T (6 + d)) (boot_T (6 + d)) = 0
    --> b : boot_bad (boot_T (6 + d)) (boot_T 4) (boot_T d) (boot_T d) = 0
    linarith [Y_le F e l.1 a, Y_le F e l.1 b, (Y_named F e s).1, Y_full (e := e) F l.1, one_le_exp (mul_nonneg (lo s l.1) l.1.vol.le)]
  have v : (x + x : ℕ) * (y + y : ℕ) * b = vol ![x, y, b] := by simp [vol_eq, two_mul]
  have z (g g') : Z g 0 g' (x + x) (y + y) b = Zb ![x, y, b] g 0 g' := by simp [Zb, two_mul]
  simp only [Obs.Zn, v, z, abs_lt, mul_self_eq_one_iff]
  generalize ![(x : ℝ), y, b] = s at *
  --> s : Fin (Nat.succ 0).succ.succ → ℝ;  A : Adm s;  u : Y e s (boot_T 5) ≤ rexp (φ / (21 / 10) * vol s)
  --> l : ∀ d < 3, 1 ≤ Y e s (boot_T d);  v : ↑(x + x) * ↑(y + y) * b = vol s
  --> z : ∀ (g g' : Twist), Z g 0 g' (x + x) (y + y) b = Zb s g 0 g'  ⊢ (long)
  intro small c hc
  --> small : φ * vol s ≤ 1 / 50;  c : ℝ;  hc : c = 1 ∨ c = -1
  --> ⊢ (-(φ * vol s) < (rexp (e * vol s) * Zb s 0 0 0 + c * (rexp (e * vol s) * Zb s (1, 0) 0 0)) / 2 - 1 ∧ (rexp (e * vol s) * Zb s 0 0 0 + c * (rexp (e * vol s) * Zb s (1, 0) 0 0)) / 2 - 1 < φ * vol s) ∧ -(φ * vol s) < (rexp (e * vol s) * Zb s 0 0 0 + c * (rexp (e * vol s) * Zb s 0 0 (1, 0))) / 2 - 1 ∧ (rexp (e * vol s) * Zb s 0 0 0 + c * (rexp (e * vol s) * Zb s 0 0 (1, 0))) / 2 - 1 < φ * vol s
  have p := mul_pos φ0 A.vol
  --> p : 0 < φ * vol s
  rw [div_mul_eq_mul_div] at u
  --> u : Y e s (boot_T 5) ≤ rexp (φ * vol s / (21 / 10))
  generalize φ * vol s = w at *
  --> w : ℝ;  u : Y e s (boot_T 5) ≤ rexp (w / (21 / 10));  small : w ≤ 1 / 50;  p : 0 < w
  --> ⊢ (-w < … ∧ … < w) ∧ -w < … ∧ … < w
  have := (abs_le.1 (abs_exp_sub_one_sub_id_le (x := w / (21 / 10)) (abs_le.2 ⟨by linarith, by linarith⟩))).2
  --> this : rexp (w / (21 / 10)) - 1 - w / (21 / 10) ≤ (w / (21 / 10)) ^ 2
  have := mul_le_mul_of_nonneg_left small p.le
  --> this : w * w ≤ w * (1 / 50)
  obtain ⟨_, _, _⟩ := flips F e A
  --> left✝¹ : Y e s (boot_T 3) ≤ Y e s (boot_T 0);  left✝ : Y e s (boot_T 3) ≤ Y e s (boot_T 2)
  --> right✝ : Y e s (boot_T 0) + Y e s (boot_T 2) ≤ Y e s (boot_T 3) + Y e s (boot_T 5)
  obtain ⟨-, _, _, _⟩ := Y_named F e s
  --> left✝¹ : Y e s (boot_T 3) = rexp (e * vol s) * Zb s 0 0 0 / 2
  --> left✝ : Y e s (boot_T 0) = rexp (e * vol s) * (Zb s 0 0 0 + Zb s (1, 0) 0 0) / 2
  --> right✝ : Y e s (boot_T 2) = rexp (e * vol s) * (Zb s 0 0 0 + Zb s 0 0 (1, 0)) / 2
  have := l 0 (by decide)
  --> this : 1 ≤ Y e s (boot_T 0)
  have := l 2 (by decide)
  --> this : 1 ≤ Y e s (boot_T 2)
  clear hx hy hn
  obtain rfl | rfl := hc <;> and_intros <;> linarith
theorem main (I : Inputs) {L : ℕ} {β : ℝ} (hL : boot_h ≤ L) (hβ : boot_beta ≤ β)
    (var : ∀ m : ℕ, Even m → 4 ≤ m → exp (-boot_ev * (m * (2 * L : ℕ) * β)) ≤ Z 0 0 0 m (2 * L) β) : ∃ e, boot_elo ≤ e ∧ Energy e := by
  obtain ⟨⟨s1, s0, φ0, small, hv⟩, ⟨h0, v0⟩, ⟨h3, v3⟩, -⟩ := F.2.2.2.2.2.2.2
  --> s1 : ∀ d < 3, boot_size (boot_box 1) d = 2 * boot_size (boot_box 0) d
  --> s0 : boot_size (boot_box 0) 1 = boot_h;  φ0 : 0 < boot_phi
  --> small : boot_phi * boot_vol (boot_box 0) < 3e-5;  hv : boot_ev + boot_phi < boot_e1 0
  --> h0 : boot_has 0 (boot_box 0) (boot_T 5) = 1
  --> v0 : boot_val 0 (boot_box 0) (boot_T 5) ≤ rexp (boot_phi / (21 / 10) * boot_vol (boot_box 0))
  --> h3 : boot_has 1 (boot_box 2) (boot_T 5) = 1;  v3 : boot_val 1 (boot_box 2) (boot_T 5) ≤ 1
  rw [vol_box] at small v0
  --> small : boot_phi * vol (box (boot_box 0)) < 3e-5
  --> v0 : boot_val 0 (boot_box 0) (boot_T 5) ≤ rexp (boot_phi / (21 / 10) * vol (box (boot_box 0)))
  have A := (entry F two_pos h0).1
  --> A : Adm (box (boot_box 0))
  have A2 := (A.smul 1).1
  --> A2 : Adm (2 ^ 1 • box (boot_box 0))
  rw [pow_one] at A2
  --> A2 : Adm (2 • box (boot_box 0))
  have n2 : 2 ≤ boot_h := Nat.ofNat_le_cast.1 (A 0).1
  have β2 : 2 ≤ boot_beta := (A 2).1
  have e0 : box (boot_box 0) = ![(boot_h : ℝ), boot_h, boot_beta] := by
    ext c; fin_cases c; /-> ⊢ box (boot_box 0) ((fun i => i) ⟨0, ⋯⟩) = ![↑boot_h, ↑boot_h, boot_beta] ((fun i => i) ⟨0, ⋯⟩) -/ exacts [rfl, congrArg Nat.cast s0, rfl]
  have e1 : box (boot_box 1) = (2 : ℝ) • box (boot_box 0) := by ext c; /-> c : Fin 3  ⊢ box (boot_box 1) c = (2 • box (boot_box 0)) c -/ simp [box, s1]
  have top {e} (h : e + press ((2 : ℝ) • box (boot_box 0)) ≤ boot_phi / (21 / 10) / 32) : TopBox 0 e :=
    fun _ => e1 ▸ (full_le F A2).2 h
  have out {e} (he h) := (full_le F (e := e) A).1 ((table F I two_pos he (top h) h0).le.trans v0)
  --> out : ∀ {e : ℝ}, e ≤ boot_e1 0 → e + press (2 • box (boot_box 0)) ≤ boot_phi / (21 / 10) / 32 → e + press (box (boot_box 0)) ≤ boot_phi / (21 / 10)
  have lo : 0 ≤ boot_ev + press (box (boot_box 0)) := by
    have B := adm_mk n2 (n2.trans hL) (β2.trans hβ)
    --> B : Adm ![↑boot_h, ↑L, β]
    grw [← press_anti F B A (by simp [e0, hL, hβ, Fin.forall_fin_succ]), ← mul_nonneg_iff_of_pos_right B.vol, ← one_le_exp_iff, ← Y_full F B]
    --> ⊢ 1 ≤ Y boot_ev ![↑boot_h, ↑L, β] (boot_T 5)
    refine (plain F 0 5 (.inr rfl)).one_le F B fun s l => ?_
    --> s : Box;  l : Line ![↑boot_h, ↑L, β] 0 s  ⊢ 1 / 4 ≤ Y boot_ev s (boot_T 5)
    obtain ⟨n, hn⟩ := (l.1 0).2 (by decide)
    --> n : ℕ;  hn : s 0 = ↑n
    have : 2 ≤ n := by simpa [hn] using (l.1 0).1
    have : exp (-(boot_ev * vol s)) ≤ Zb s 0 0 0 := by
      simpa [Zb, vol_eq, hn, l.2] using var (2 * n) (by simp) (by omega)
    rw [exp_neg, inv_le_iff_one_le_mul₀' (exp_pos _)] at this
    --> this : 1 ≤ rexp (boot_ev * vol s) * Zb s 0 0 0
    obtain ⟨a, b, c⟩ := flips F boot_ev l.1
    --> a : Y boot_ev s (boot_T 3) ≤ Y boot_ev s (boot_T 0)
    --> b : Y boot_ev s (boot_T 3) ≤ Y boot_ev s (boot_T 2)
    --> c : Y boot_ev s (boot_T 0) + Y boot_ev s (boot_T 2) ≤ Y boot_ev s (boot_T 3) + Y boot_ev s (boot_T 5)
    linarith only [this, a, b, c, (Y_named F boot_ev s).2.1]
  obtain ⟨e, l, u⟩ := exists_energy F (φ := boot_phi / (21 / 10)) A (by positivity) (by linarith only [small]) (by
    --> ⊢ press (box (boot_box 0)) - boot_phi / (21 / 10) ≤ press (2 • box (boot_box 0)) - boot_phi / (21 / 10) / 32
    have := out (min_le_left _ _) (le_sub_iff_add_le.1 (min_le_right ..))
    --> this : min (boot_e1 0) (boot_phi / (21 / 10) / 32 - press (2 • box (boot_box 0))) + press (box (boot_box 0)) ≤ boot_phi / (21 / 10)
    rw [← le_sub_iff_add_le, min_le_iff] at this
    --> this : boot_e1 0 ≤ boot_phi / (21 / 10) - press (box (boot_box 0)) ∨ boot_phi / (21 / 10) / 32 - press (2 • box (boot_box 0)) ≤ boot_phi / (21 / 10) - press (box (boot_box 0))
    obtain h | h := this <;> linarith only [h, lo, hv, φ0])
  --> e : ℝ;  l : ∀ (s : Box), Adm s → 0 ≤ e + press s
  --> u : ∀ (k : ℕ), e + press (2 ^ k • box (boot_box 0)) ≤ boot_phi / (21 / 10) / 32 ^ k
  refine ⟨e, ?_, l, u, fun i T h => ?_⟩
  --> ⊢ boot_elo ≤ e
  · by_contra! c
    --> c : e < boot_elo  ⊢ False
    have B := (entry F one_lt_two h3).1
    --> B : Adm (box (boot_box 2))
    have := table F I one_lt_two c.le nofun h3
    --> this : Y e (box (boot_box 2)) (boot_T 5) < boot_val 1 (boot_box 2) (boot_T 5)
    linarith only [this, v3, Y_full (e := e) F B, one_le_exp (mul_nonneg (l _ B) B.vol.le)]
  --> i T : ℕ;  h : boot_has 0 i T = 1  ⊢ Y e (box i) T ≤ boot_val 0 i T
  · have u0 := u 0
    --> u0 : e + press (2 ^ 0 • box (boot_box 0)) ≤ boot_phi / (21 / 10) / 32 ^ 0
    simp only [pow_zero, one_smul] at u0
    --> u0 : e + press (box (boot_box 0)) ≤ boot_phi / (21 / 10) / 1
    exact (table F I two_pos (by linarith only [u0, lo, hv, φ0]) (top (by simpa using u 1)) h).le
end
end Neel.Boot
end
section -- Four.Main
namespace Neel.Four
open Finset Numerics Polynomial
noncomputable section
local notation "M" => (four_M : ℝ)
theorem taylor_eq (c p a k m) : four_taylor c p a k m = (taylor a (horner c p k)).coeff m := by
  induction k generalizing m <;> rw [four_taylor] <;> cases m <;> simp [horner, add_mul, -taylor_coeff_zero, *] <;> ring
theorem taylor_zero (c p a k) : ∀ m > k, four_taylor c p a k m = 0 := by
  induction k <;> intro m h <;> rw [four_taylor] <;> simp (disch := omega) [h.ne_zero, *]
theorem horner_mono {c p n : ℕ} {a x y : ℝ} (h : ∀ m < n + 1, 0 ≤ four_taylor c p a n m) (hx : a ≤ x) (hy : x ≤ y) :
    four_taylor c p x n 0 ^ 2 ≤ eval y (horner c p n * horner c p n) := by
  have h (m) := taylor_eq .. ▸ (lt_or_ge m (n + 1)).elim (h m) fun l => (taylor_zero c p a n m l).ge
  --> h : ∀ (m : ℕ), 0 ≤ ((taylor a) (horner c p n)).coeff m
  rw [← sub_nonneg] at hx
  --> hx : 0 ≤ x - a
  rw [eval_mul, ← sq, taylor_eq, taylor_coeff_zero, ← taylor_eval_sub a _ x, ← taylor_eval_sub a _ y, eval_eq_sum_range, eval_eq_sum_range]
  --> ⊢ (∑ i ∈ range (((taylor a) (horner c p n)).natDegree + 1), ((taylor a) (horner c p n)).coeff i * (x - a) ^ i) ^ 2 ≤ (∑ i ∈ range (((taylor a) (horner c p n)).natDegree + 1), ((taylor a) (horner c p n)).coeff i * (y - a) ^ i) ^ 2
  gcongr
  --> ⊢ 0 ≤ ∑ i ∈ range (((taylor a) (horner c p n)).natDegree + 1), ((taylor a) (horner c p n)).coeff i * (x - a) ^ i
  exacts [sum_nonneg fun m _ => mul_nonneg (h m) (by positivity), h _]
theorem unrolled_eq (f) {h} (n m) (l : h ≤ m + n) : ∑ i ∈ Ico m h, f i = unrolled f h n m := by
  induction n generalizing m with
  --> l : h ≤ m + 0  ⊢ ∑ i ∈ Ico m h, f i = unrolled f h 0 m
  | zero => rw [Ico_eq_empty_of_le (by omega)]; /-> ⊢ ∑ i ∈ ∅, f i = unrolled f h 0 m -/ rfl
  --> ih : ∀ (m : ℕ), h ≤ m + n → ∑ i ∈ Ico m h, f i = unrolled f h n m;  l : h ≤ m + (n + 1)
  --> ⊢ ∑ i ∈ Ico m h, f i = unrolled f h (n + 1) m
  | succ n ih => rw [unrolled, ← ih _ (by omega)]; split_ifs with k; /-> k : h ≤ m  ⊢ ∑ i ∈ Ico m h, f i = 0 -/ exacts [by simp [k], sum_eq_sum_Ico_succ_bot (by omega) f]
theorem w_eq {c r z p N k i s : ℕ} (hi : i < N) (hs : four_conf c z i = s) (hh : four_half c s ≤ 16) :
    four_run.w c r z p N (N * k + i) = (if s = r then four_coef c p k else four_M) + (if k = 0 then 2 * four_M else
      let f (x) := four_signed x (old c r z p N k i (x / 2))
      (four_diag (four_half c s) (old c r z p N k i i) + 13 * ∑ m ∈ range (four_half c s), (f (four_code c s m 0) + f (four_code c s m 1))) / 736) - 2 * four_M := by
  obtain ⟨a, b⟩ := (Nat.div_mod_unique hi.pos).2 ⟨add_comm i (N * k), hi⟩
  --> a : (N * k + i) / N = k;  b : (N * k + i) % N = i
  simp only [range_eq_Ico, unrolled_eq _ 16 0 hh]
  --> ⊢ four_run.w c r z p N (N * k + i) = (… + if k = 0 then 2 * four_M else (… + 13 * unrolled (fun i_1 => four_signed (four_code c s i_1 0) (old c r z p N k i (four_code c s i_1 0 / 2)) + four_signed (four_code c s i_1 1) (old c r z p N k i (four_code c s i_1 1 / 2))) (four_half c s) 16 0) / 736) - 2 * four_M
  rw [four_run.w]
  simp only [unrolled, four_code, ← old.eq_def, a, b, hs, Nat.reduceAdd, Nat.reduceDiv, Nat.reduceMod, Nat.reduceMul, Nat.reducePow, Nat.zero_ne_one, false_and, ↓reduceIte]
theorem signed_eq (x) {w : ℕ} (h : |(w : ℝ) - M| ≤ M) : (four_signed x w : ℝ) = M + (-1) ^ (x % 2) * (w - M) := by
  have : w ≤ 2 * four_M := by rify; /-> ⊢ ↑w ≤ 2 * ↑four_M -/ linarith [le_of_abs_le h]
  obtain e | e := x.mod_two_eq_zero_or_one <;> simp [four_signed, e, this]; /-> e : x % 2 = 1  ⊢ 2 * ↑four_M - ↑w = ↑four_M + (↑four_M - ↑w) -/ ring
theorem round_le {x a : ℕ} {o c : ℝ} (hx : x = 736 * (2 * M + o)) (ha : a - M = c) (h : |o| + (|c| + 1) ≤ M) :
    |(a + x / 736 - 2 * four_M : ℕ) - M - (o + c)| ≤ 1 := by
  have : 736 * (x / 736) ≤ x ∧ x ≤ 736 * (x / 736) + 736 := by omega
  generalize x / 736 = y at *
  --> y : ℕ;  this : 736 * y ≤ x ∧ x ≤ 736 * y + 736  ⊢ |↑(a + y - 2 * four_M) - ↑four_M - (o + c)| ≤ 1
  rify at this
  --> this : 736 * ↑y ≤ ↑x ∧ ↑x ≤ 736 * ↑y + 736
  rw [Nat.cast_sub (by rify; linarith [neg_abs_le o, neg_abs_le c]), abs_le]
  --> ⊢ -1 ≤ ↑(a + y) - ↑(2 * four_M) - ↑four_M - (o + c) ∧ ↑(a + y) - ↑(2 * four_M) - ↑four_M - (o + c) ≤ 1
  constructor <;> push_cast <;> linarith
theorem op_sub (c v w s) : op c v s - op c w s = op c (fun t => v t - w t) s := by
  simp only [op, mul_sub, mul_add, sum_sub_distrib, sum_add_distrib]; ring
variable (F : Facts_Four_Num) {c p r k s e : ℕ} {B : ℝ}
include F
theorem op_le {v} (h : ∀ t < 65536, |v t| ≤ B) (hs : s < 65536) : |op c v s| ≤ B := by
  have := abs_le.1 (h s hs)
  --> this : -B ≤ v s ∧ v s ≤ B
  have := (abs_sum_le_sum_abs (fun b => four_act c s b * (20 * v s + 13 * ((-1) ^ (four_g c b / 2) * v (four_to s b))) - 10 * v s) _).trans <|
    sum_le_card_nsmul (range 32) _ (23 * B) fun b hb => by
      --> b : ℕ;  hb : b ∈ range 32
      --> ⊢ |↑(four_act c s b) * (20 * v s + 13 * ((-1) ^ (four_g c b / 2) * v (four_to s b))) - 10 * v s| ≤ 23 * B
      have k : |(-1) ^ (four_g c b / 2) * v (four_to s b)| ≤ B := by simpa using h _ (to_lt F hs hb)
      rw [abs_le] at k ⊢
      --> k : -B ≤ (-1) ^ (four_g c b / 2) * v (four_to s b) ∧ (-1) ^ (four_g c b / 2) * v (four_to s b) ≤ B
      --> ⊢ -(23 * B) ≤ … ∧ ↑(four_act c s b) * (20 * v s + 13 * ((-1) ^ (four_g c b / 2) * v (four_to s b))) - 10 * v s ≤ 23 * B
      obtain a | a : four_act c s b = 0 ∨ four_act c s b = 1 := Nat.mod_two_eq_zero_or_one _ <;> push_cast [a] <;> constructor <;> linarith
  --> this : |∑ i ∈ range 32, (↑(four_act c s i) * (20 * v s + 13 * ((-1) ^ (four_g c i / 2) * v (four_to s i))) - 10 * v s)| ≤ #(range 32) • (23 * B)
  simp only [op, abs_le, sum_sub_distrib, sum_const, card_range] at this ⊢
  --> this : -(32 • (23 * B)) ≤ ∑ x ∈ range 32, ↑(four_act c s x) * (20 * v s + 13 * ((-1) ^ (four_g c x / 2) * v (four_to s x))) - 32 • (10 * v s) ∧ ∑ x ∈ range 32, ↑(four_act c s x) * (20 * v s + 13 * ((-1) ^ (four_g c x / 2) * v (four_to s x))) - 32 • (10 * v s) ≤ 32 • (23 * B)
  --> ⊢ -B ≤ (∑ b ∈ range 32, ↑(four_act c s b) * (20 * v s + 13 * ((-1) ^ (four_g c b / 2) * v (four_to s b))) - 320 * v s) / 736 ∧ (∑ b ∈ range 32, ↑(four_act c s b) * (20 * v s + 13 * ((-1) ^ (four_g c b / 2) * v (four_to s b))) - 320 * v s) / 736 ≤ B
  exact ⟨by linear_combination this.1 / 736, by linear_combination this.2 / 736⟩
variable (hc : c < 4)
include hc
theorem step (h : ∀ t < 65536, |(vec c p r k t : ℝ) - M| ≤ B) (hB : B + (|four_real c p (k + 1)| + 1) ≤ M) (hs : s < 65536) :
    |vec c p r (k + 1) s - M - (op c (vec c p r k · - M) s + if s = r then four_real c p (k + 1) else 0)| ≤ 1 := by
  obtain ⟨conf, pos, half, act, list⟩ := F.2.2.2.1 c hc s hs
  --> conf : four_conf c (four_cls c s) (Numerics.four_pos c s) = s
  --> pos : Numerics.four_pos c s < four_size c (four_cls c s);  half : four_half c s ≤ 16
  --> act : ∀ b < 32, four_act c s b = ∑ m ∈ range (four_half c s), ∑ e ∈ range 2, if four_list c s m e = b then 1 else 0
  --> list : ∀ m < four_half c s, ∀ e < 2, four_list c s m e < 32 ∧ four_cls c (four_to s (four_list c s m e)) = four_cls c s ∧ Numerics.four_pos c (four_to s (four_list c s m e)) = four_code c s m e / 2 ∧ four_g c (four_list c s m e) / 2 % 2 = four_code c s m e % 2
  simp only [← mem_range] at act list
  --> act : ∀ b ∈ range 32, …
  --> list : ∀ m ∈ range (four_half c s), ∀ e ∈ range 2, four_list c s m e ∈ range 32 ∧ …
  have sum (f : ℕ → ℝ) : ∑ b ∈ range 32, four_act c s b * f b = ∑ m ∈ range (four_half c s), ∑ e ∈ range 2, f (four_list c s m e) := by
    simp +contextual only [act, Nat.cast_sum, sum_mul, sum_comm (s := range 32), Nat.cast_ite, Nat.cast_one, Nat.cast_zero, boole_mul,
      sum_ite_eq, list, if_true]
  by_cases z : four_cls c s = four_cls c r
  swap
  --> z : ¬four_cls c s = four_cls c r
  · simp +contextual only [op, sum, vec, list, z, if_false, mt (congrArg _) z]
    --> ⊢ |↑four_M - ↑four_M - ((∑ x ∈ range (four_half c s), ∑ x_1 ∈ range 2, (20 * (↑four_M - ↑four_M) + 13 * ((-1) ^ (four_g c (four_list c s x x_1) / 2) * (↑four_M - ↑four_M))) - 320 * (↑four_M - ↑four_M)) / 736 + 0)| ≤ 1
    simp
  --> z : four_cls c s = four_cls c r
  have sg (x) {t} (ht) := signed_eq x ((h t ht).trans (by linarith only [hB, abs_nonneg (four_real c p (k + 1))]))
  --> sg : ∀ (x : ℕ) {t : ℕ}, t < 65536 → ↑(four_signed x (vec c p r k t)) = ↑four_M + (-1) ^ (x % 2) * (↑(vec c p r k t) - ↑four_M)
  have w {t} (ht : t < 65536) (h : four_cls c t = four_cls c s) (i) :
      old c r (four_cls c r) p (four_size c (four_cls c r)) (k + 1) i (four_pos c t) = vec c p r k t := by
    have := h.trans z ▸ (F.2.2.2.1 c hc t ht).2.1
    --> this : Numerics.four_pos c t < four_size c (four_cls c r)
    rw [vec, if_pos (h.trans z), old, Nat.add_sub_cancel, if_pos (by rw [Nat.mul_succ]; /-> ⊢ four_size c (four_cls c r) * k + Numerics.four_pos c t < four_size c (four_cls c r) * k + four_size c (four_cls c r) + i -/ omega)]
  rw [vec, if_pos z, w_eq (z ▸ pos) (z ▸ conf) half]
  simp only [Nat.add_one_ne_zero, if_false]
  refine round_le ?_ (by split_ifs <;> simp [four_real]) (by grw [op_le F h hs, ← hB]; /-> ⊢ B + (|if s = r then four_real c p (k + 1) else 0| + 1) ≤ B + (|four_real c p (k + 1)| + 1) -/ split_ifs <;> simp)
  push_cast
  rw [sum_congr rfl (g := fun m => 2 * M + ∑ e ∈ range 2, (-1 : ℝ) ^ (four_g c (four_list c s m e) / 2) * (vec c p r k (four_to s (four_list c s m e)) - M))]
  --> ⊢ ↑(four_diag (four_half c s) (old c r (four_cls c r) p (four_size c (four_cls c r)) (k + 1) (Numerics.four_pos c s) (Numerics.four_pos c s))) + 13 * ∑ m ∈ range (four_half c s), (2 * ↑four_M + ∑ e ∈ range 2, (-1) ^ (four_g c (four_list c s m e) / 2) * (↑(vec c p r k (four_to s (four_list c s m e))) - ↑four_M)) = 736 * (2 * ↑four_M + …)
  · simp only [op, sum, sum_add_distrib, sum_const, card_range, ← mul_sum, four_diag, w hs rfl]
    push_cast [half, sg _ hs]
    ring
  intro m hm
  --> m : ℕ;  hm : m ∈ range (four_half c s)  ⊢ (long)
  obtain ⟨a0, a1, a2, a3⟩ := list m hm 0 (by decide)
  --> a0 : four_list c s m 0 ∈ range 32;  a1 : four_cls c (four_to s (four_list c s m 0)) = four_cls c s
  --> a2 : Numerics.four_pos c (four_to s (four_list c s m 0)) = four_code c s m 0 / 2
  --> a3 : four_g c (four_list c s m 0) / 2 % 2 = four_code c s m 0 % 2  ⊢ (long)
  obtain ⟨b0, b1, b2, b3⟩ := list m hm 1 (by decide)
  --> b0 : four_list c s m 1 ∈ range 32;  b1 : four_cls c (four_to s (four_list c s m 1)) = four_cls c s
  --> b2 : Numerics.four_pos c (four_to s (four_list c s m 1)) = four_code c s m 1 / 2
  --> b3 : four_g c (four_list c s m 1) / 2 % 2 = four_code c s m 1 % 2  ⊢ (long)
  simp only [← a2, ← b2, w (to_lt F hs a0) a1, w (to_lt F hs b0) b1, sg _ (to_lt F hs a0), sg _ (to_lt F hs b0), ← a3, ← b3, ← neg_one_pow_eq_pow_mod_two, sum_range_succ, sum_range_zero]
  ring
variable (hr : r < 65536)
include hr
theorem vec_near (h : ∑ i ∈ range (k + 1), (|four_real c p i| + 1) ≤ M) (s) (hs : s < 65536) :
    |(vec c p r k s : ℝ) - M| ≤ ∑ i ∈ range (k + 1), (|four_real c p i| + 1) ∧ |vec c p r k s - M - col c (horner c p k) r s| ≤ k := by
  induction k using Nat.strong_induction_on generalizing s with | _ k ih
  --> ih : ∀ m < k, ∑ i ∈ range (m + 1), (|four_real c p i| + 1) ≤ ↑four_M → ∀ s < 65536, |↑(vec c p r m s) - ↑four_M| ≤ ∑ i ∈ range (m + 1), (|four_real c p i| + 1) ∧ |↑(vec c p r m s) - ↑four_M - col c (horner c p m) r s| ≤ ↑m
  rw [sum_range_succ] at h ⊢
  --> h : ∑ x ∈ range k, (|four_real c p x| + 1) + (|four_real c p k| + 1) ≤ ↑four_M
  --> ⊢ |↑(vec c p r k s) - ↑four_M| ≤ ∑ x ∈ range k, (|four_real c p x| + 1) + (|four_real c p k| + 1) ∧ …
  have b : |if s = r then four_real c p k else 0| ≤ |four_real c p k| := by split_ifs <;> simp
  obtain _ | k := k
  --> ih : ∀ m < 0, ∑ i ∈ range (m + 1), (|four_real c p i| + 1) ≤ ↑four_M → ∀ s < 65536, |↑(vec c p r m s) - ↑four_M| ≤ ∑ i ∈ range (m + 1), (|four_real c p i| + 1) ∧ |↑(vec c p r m s) - ↑four_M - col c (horner c p m) r s| ≤ ↑m
  --> h : ∑ x ∈ range 0, (|four_real c p x| + 1) + (|four_real c p 0| + 1) ≤ ↑four_M
  --> b : |if s = r then four_real c p 0 else 0| ≤ |four_real c p 0|
  --> ⊢ |↑(vec c p r 0 s) - ↑four_M| ≤ ∑ x ∈ range 0, (|four_real c p x| + 1) + (|four_real c p 0| + 1) ∧ |↑(vec c p r 0 s) - ↑four_M - col c (horner c p 0) r s| ≤ ↑0
  · have : vec c p r 0 s - M = if s = r then four_real c p 0 else 0 := by
      obtain ⟨conf, pos, half, -⟩ := F.2.2.2.1 c hc s hs
      --> conf : four_conf c (four_cls c s) (Numerics.four_pos c s) = s
      --> pos : Numerics.four_pos c s < four_size c (four_cls c s);  half : four_half c s ≤ 16
      rw [vec]
      --> ⊢ ↑(if four_cls c s = four_cls c r then four_run.w c r (four_cls c r) p (four_size c (four_cls c r)) (four_size c (four_cls c r) * 0 + Numerics.four_pos c s) else four_M) - ↑four_M = …
      by_cases z : four_cls c s = four_cls c r
      --> z : four_cls c s = four_cls c r
      · rw [← z, w_eq pos conf half]; by_cases e : s = r <;> simp [e, four_real]
      --> z : ¬four_cls c s = four_cls c r
      · simp [z, mt (congrArg _) z]
    simpa [this, horner, col_C F _ hr hs] using b.trans (le_add_of_nonneg_right zero_le_one)
  --> ih : ∀ m < k + 1, …
  --> h : ∑ x ∈ range (k + 1), (|four_real c p x| + 1) + (|four_real c p (k + 1)| + 1) ≤ ↑four_M
  --> b : |if s = r then four_real c p (k + 1) else 0| ≤ |four_real c p (k + 1)|
  --> ⊢ |↑(vec c p r (k + 1) s) - ↑four_M| ≤ ∑ x ∈ range (k + 1), (|four_real c p x| + 1) + (|four_real c p (k + 1)| + 1) ∧ |↑(vec c p r (k + 1) s) - ↑four_M - col c (horner c p (k + 1)) r s| ≤ ↑(k + 1)
  replace ih := ih k k.lt_succ_self ((le_add_of_nonneg_right (by positivity)).trans h)
  --> ih : ∀ s < 65536, |↑(vec c p r k s) - ↑four_M| ≤ ∑ i ∈ range (k + 1), (|four_real c p i| + 1) ∧ |↑(vec c p r k s) - ↑four_M - col c (horner c p k) r s| ≤ ↑k
  have x := step F hc (ih · · |>.1) h hs
  --> x : |↑(vec c p r (k + 1) s) - ↑four_M - (op c (fun x => ↑(vec c p r k x) - ↑four_M) s + if s = r then four_real c p (k + 1) else 0)| ≤ 1
  have y := op_le (c := c) F (ih · · |>.1) hs
  --> y : |op c (fun x1 => ↑(vec c p r k x1) - ↑four_M) s| ≤ ∑ i ∈ range (k + 1), (|four_real c p i| + 1)
  have z := op_le (c := c) F (ih · · |>.2) hs
  --> z : |op c (fun x1 => ↑(vec c p r k x1) - ↑four_M - col c (horner c p k) r x1) s| ≤ ↑k
  rw [← op_sub] at z
  --> z : |op c (fun x1 => ↑(vec c p r k x1) - ↑four_M) s - op c (col c (horner c p k) r) s| ≤ ↑k
  simp only [horner, col_add, col_X F _ _ hs, col_C F _ hr hs, abs_le, Nat.cast_succ] at x y z b ⊢
  --> x : -1 ≤ … ∧ ↑(vec c p r (k + 1) s) - ↑four_M - (op c (fun x => ↑(vec c p r k x) - ↑four_M) s + if s = r then four_real c p (k + 1) else 0) ≤ 1
  --> y : -… ≤ op c (fun x1 => ↑(vec c p r k x1) - ↑four_M) s ∧ op c (fun x1 => ↑(vec c p r k x1) - ↑four_M) s ≤ ∑ i ∈ range (k + 1), (|four_real c p i| + 1)
  --> z : -↑k ≤ … ∧ op c (fun x1 => ↑(vec c p r k x1) - ↑four_M) s - op c (col c (horner c p k) r) s ≤ ↑k
  --> b : (-|four_real c p (k + 1)| ≤ …) ∧ (if s = r then four_real c p (k + 1) else 0) ≤ |four_real c p (k + 1)|
  --> ⊢ (long)
  clear ih h
  and_intros <;> linarith
theorem part_le (h : ∑ i ∈ range (four_deg c p + 1), (|four_real c p i| + 1) ≤ M) (he : e < 2) (hp : four_par r = p) {x : ℕ}
    (hx : four_part (four_out (four_shuffle r) c) e + 1 = x) (l : x < 4294967296) :
    part c p e (horner c p (four_deg c p) * horner c p (four_deg c p)) r ≤ (four_unit c p + 1 : ℕ) / 4 * x := by
  let v := vec c p r (four_deg c p)
  let N (e) := ∑ s ∈ range 65536, (four_dist (v s + four_signed e (v (65535 - s))) + 2 * four_deg c p) ^ 2
  have : N e / (four_unit c p + 1) < x := by
    have a : four_shuffle (four_shuffle r) = r := by unfold four_shuffle; /-> ⊢ (r % 256 * 256 + r / 256) % 256 * 256 + (r % 256 * 256 + r / 256) / 256 = r -/ omega
    have b : four_run c r (four_cls c r) p = min (N 0 / (four_unit c p + 1)) 4294967295 + 4294967296 * min (N 1 / (four_unit c p + 1)) 4294967295 := rfl
    simp only [four_out, a, hp, b, four_part] at hx
    --> hx : (if e = 0 then (if four_rep c 20 r = r ∧ four_used c p ≠ 0 then min (N 0 / (four_unit c p + 1)) 4294967295 + 4294967296 * min (N 1 / (four_unit c p + 1)) 4294967295 else 18446744073709551615) % 4294967296 else (if four_rep c 20 r = r ∧ four_used c p ≠ 0 then min (N 0 / (four_unit c p + 1)) 4294967295 + 4294967296 * min (N 1 / (four_unit c p + 1)) 4294967295 else 18446744073709551615) / 4294967296) + 1 = x
    clear b h a
    interval_cases e <;> generalize N 0 / _ = y, N 1 / _ = z at * <;> split_ifs at hx <;> first | omega | contradiction
  grw [part_sq F hc _ _ _ hr, if_pos hp, div_mul_eq_mul_div, mul_comm _ (x : ℝ), ← Nat.cast_mul, ← Nat.lt_mul_of_div_lt this (by omega), Nat.cast_sum]
  --> ⊢ (∑ s ∈ range 65536, (col c (horner c p (four_deg c p)) r s + (-1) ^ e * col c (horner c p (four_deg c p)) r (65535 - s)) ^ 2) / 4 ≤ (∑ x ∈ range 65536, ↑((four_dist (v x + four_signed e (v (65535 - x))) + 2 * four_deg c p) ^ 2)) / 4
  gcongr (∑ s ∈ _, ?_) / _ with s hs
  --> s : ℕ;  hs : s ∈ range 65536
  --> ⊢ … ≤ ↑((four_dist (v s + four_signed e (v (65535 - s))) + 2 * four_deg c p) ^ 2)
  obtain ⟨-, a⟩ := vec_near F hc hr h s (mem_range.1 hs)
  --> a : |↑(vec c p r (four_deg c p) s) - ↑four_M - col c (horner c p (four_deg c p)) r s| ≤ ↑(four_deg c p)
  obtain ⟨m, b⟩ := vec_near F hc hr h (65535 - s) (by omega)
  --> m : |↑(vec c p r (four_deg c p) (65535 - s)) - ↑four_M| ≤ ∑ i ∈ range (four_deg c p + 1), (|four_real c p i| + 1)
  --> b : |↑(vec c p r (four_deg c p) (65535 - s)) - ↑four_M - col c (horner c p (four_deg c p)) r (65535 - s)| ≤ ↑(four_deg c p)
  push_cast [four_dist, min_le_max, max_sub_min_eq_abs', v, signed_eq e (m.trans h), Nat.mod_eq_of_lt he]
  --> ⊢ … ≤ (|↑(vec c p r (four_deg c p) s) + (↑four_M + (-1) ^ e * (↑(vec c p r (four_deg c p) (65535 - s)) - ↑four_M)) - 2 * ↑four_M| + 2 * ↑(four_deg c p)) ^ 2
  generalize hd : (_ : ℝ) - 2 * four_M = d
  --> d : ℝ
  --> hd : ↑(vec c p r (four_deg c p) s) + (↑four_M + (-1) ^ e * (↑(vec c p r (four_deg c p) (65535 - s)) - ↑four_M)) - 2 * ↑four_M = d
  --> ⊢ … ≤ (|d| + 2 * ↑(four_deg c p)) ^ 2
  rw [abs_le] at a b
  --> a : -↑(four_deg c p) ≤ … ∧ ↑(vec c p r (four_deg c p) s) - ↑four_M - col c (horner c p (four_deg c p)) r s ≤ ↑(four_deg c p)
  --> b : -↑(four_deg c p) ≤ … ∧ ↑(vec c p r (four_deg c p) (65535 - s)) - ↑four_M - col c (horner c p (four_deg c p)) r (65535 - s) ≤ ↑(four_deg c p)
  apply sq_le_sq' <;> interval_cases e <;> linarith only [a, b, hd, le_abs_self d, neg_abs_le d]
omit hc hr in
theorem bound (j) (hj : j < 64) : Boot.tr (boot_src j) 4 boot_b4 ≤ boot_hi j := by
  obtain ⟨hc, t, u, h⟩ := F.2.2.2.2.2.1 j hj
  --> hc : four_case j < 4;  t : four_tw (four_case j) = boot_src j / 4
  --> u : four_used (four_case j) (boot_src j / 2 % 2) ≠ 0
  --> h : four_hi (four_case j) (boot_src j / 2 % 2) (boot_src j % 2) ≤ boot_hi j
  refine le_trans ?_ h
  --> ⊢ Boot.tr (boot_src j) 4 ↑boot_b4 ≤ four_hi (four_case j) (boot_src j / 2 % 2) (boot_src j % 2)
  generalize four_case j = c, boot_src j = q at *
  --> c q : ℕ;  hc : c < 4;  t : four_tw c = q / 4;  u : four_used c (q / 2 % 2) ≠ 0
  --> h : four_hi c (q / 2 % 2) (q % 2) ≤ boot_hi j  ⊢ Boot.tr q 4 ↑boot_b4 ≤ four_hi c (q / 2 % 2) (q % 2)
  obtain ⟨N, y, sum, tr⟩ := exists_levels F c q
  --> N : ℕ;  y : Fin N → ℝ
  --> sum : ∀ (f : ℝ[X]), ∑ i, eval (y i) f = ∑ r ∈ range 65536, part c (q / 2 % 2) (q % 2) f r
  --> tr : ∀ (β : ℝ), (Boot.sec (Boot.tw q) fun x => Z (Boot.tw (four_tw c / 4)) (Boot.tw (four_tw c)) x 4 4 β) = ∑ i, Real.exp (β * (18.4 * y i))
  rw [t, Nat.div_div_eq_div_mul] at tr
  --> tr : ∀ (β : ℝ), (Boot.sec (Boot.tw q) fun x => Z (Boot.tw (q / (4 * 4))) (Boot.tw (q / 4)) x 4 4 β) = ∑ i, Real.exp (β * (18.4 * y i))
  obtain ⟨small, sc, pos, grid, tot⟩ := (F.2.2.2.2.1 c hc _ (by omega)).resolve_left u
  --> small : ∑ k ∈ range (four_deg c (q / 2 % 2) + 1), (|four_real c (q / 2 % 2) k| + 1) ≤ ↑four_M
  --> sc : 0 ≤ four_scale c (q / 2 % 2)
  --> pos : ∀ m < four_deg c (q / 2 % 2) + 1, 0 ≤ four_poly c (q / 2 % 2) 0 m
  --> grid : ∀ i < four_last c (q / 2 % 2) + 1, four_grid 0 ≤ four_grid i ∧ four_exp (four_grid (i + 1)) ≤ four_scale c (q / 2 % 2) * four_poly c (q / 2 % 2) i 0 ^ 2 + four_exp (four_grid 0)
  --> tot : ∀ e < 2, four_total c (q / 2 % 2) e < 4294967296 ∧ four_trace c (q / 2 % 2) e < four_poly c (q / 2 % 2) (four_last c (q / 2 % 2)) 0 ^ 2
  have he : q % 2 < 2 := by omega
  generalize q / 2 % 2 = p, q % 2 = e at *
  --> p e : ℕ;  u : four_used c p ≠ 0;  h : four_hi c p e ≤ boot_hi j
  --> sum : ∀ (f : ℝ[X]), ∑ i, eval (y i) f = ∑ r ∈ range 65536, part c p e f r
  --> small : ∑ k ∈ range (four_deg c p + 1), (|four_real c p k| + 1) ≤ ↑four_M;  sc : 0 ≤ four_scale c p
  --> pos : ∀ m < four_deg c p + 1, 0 ≤ four_poly c p 0 m
  --> grid : ∀ i < four_last c p + 1, four_grid 0 ≤ four_grid i ∧ four_exp (four_grid (i + 1)) ≤ four_scale c p * four_poly c p i 0 ^ 2 + four_exp (four_grid 0)
  --> tot : ∀ e < 2, four_total c p e < 4294967296 ∧ four_trace c p e < four_poly c p (four_last c p) 0 ^ 2
  --> he : e < 2  ⊢ Boot.tr q 4 ↑boot_b4 ≤ four_hi c p e
  obtain ⟨tot, cap⟩ := tot e he
  --> tot : four_total c p e < 4294967296;  cap : four_trace c p e < four_poly c p (four_last c p) 0 ^ 2
  let f := horner c p (four_deg c p)
  have hN : (N : ℝ) ≤ 65536 := by
    simpa using (sum (C 1)).trans_le <| sum_le_card_nsmul _ _ 1 fun r hr => by
      --> r : ℕ;  hr : r ∈ range 65536  ⊢ part c p e (C 1) r ≤ 1
      rw [mem_range] at hr
      --> hr : r < 65536
      rw [part, col_C F _ hr hr, col_C F _ (by omega) hr, if_neg (by omega : r ≠ 65535 - r)]
      --> ⊢ (if four_par r = p then ((if r = r then 1 else 0) + (-1) ^ e * 0) / 2 else 0) ≤ 1
      split_ifs <;> norm_num
  have T : ∑ i, eval (y i) (f * f) ≤ four_trace c p e := by
    rw [sum, four_trace, four_total, Nat.cast_sum, mul_sum]
    --> ⊢ ∑ r ∈ range 65536, part c p e (f * f) r ≤ ∑ i ∈ range 65536, ↑(four_unit c p + 1) / 4 * ↑(if four_par i = p then four_part (four_out (four_shuffle (four_rep c 20 i)) c) e + 1 else 0)
    refine sum_le_sum fun r hr => ?_
    --> r : ℕ;  hr : r ∈ range 65536
    --> ⊢ part c p e (f * f) r ≤ ↑(four_unit c p + 1) / 4 * ↑(if four_par r = p then four_part (four_out (four_shuffle (four_rep c 20 r)) c) e + 1 else 0)
    obtain ⟨a, b⟩ := part_rep F hc p e (f * f) 20 (mem_range.1 hr)
    --> a : four_rep c 20 r < 65536;  b : part c p e (f * f) (four_rep c 20 r) = part c p e (f * f) r
    have := (single_le_sum_of_canonicallyOrdered hr).trans_lt tot
    --> this : (if four_par r = p then four_part (four_out (four_shuffle (four_rep c 20 r)) c) e + 1 else 0) < 4294967296
    split_ifs at this ⊢ with hp
    --> hp : four_par r = p
    --> this : four_part (four_out (four_shuffle (four_rep c 20 r)) c) e + 1 < 4294967296
    --> ⊢ part c p e (f * f) r ≤ ↑(four_unit c p + 1) / 4 * ↑(… + 1)
    · by_cases k : four_par (four_rep c 20 r) = p
      --> k : four_par (four_rep c 20 r) = p
      · exact b ▸ part_le F hc a small he k rfl this
      --> k : ¬four_par (four_rep c 20 r) = p
      · rw [← b, part, if_neg k]; /-> ⊢ 0 ≤ ↑(four_unit c p + 1) / 4 * ↑(four_part (four_out (four_shuffle (four_rep c 20 r)) c) e + 1) -/ positivity
    --> hp : ¬four_par r = p;  this : 0 < 4294967296  ⊢ part c p e (f * f) r ≤ ↑(four_unit c p + 1) / 4 * ↑0
    · simp [part, hp]
  have this (i) : four_exp (y i) ≤ four_scale c p * eval (y i) (f * f) + four_exp (four_grid 0) := by
    have p0 (i) : 0 ≤ eval (y i) (f * f) := by simp [mul_self_nonneg]
    have m {x} (h : y i < x) : four_exp (y i) ≤ four_exp x := by unfold four_exp; /-> ⊢ Real.exp (↑boot_b4 * (18.4 * y i)) ≤ Real.exp (↑boot_b4 * (18.4 * x)) -/ gcongr
    have l : y i < four_grid (four_last c p) := lt_of_not_ge fun h => cap.not_ge <|
      (horner_mono pos (grid _ (by omega)).1 h).trans ((single_le_sum (fun i _ => p0 i) (mem_univ i)).trans T)
    generalize four_last c p = n at l grid
    --> n : ℕ;  l : y i < four_grid n;  grid : ∀ i < n + 1, …
    induction n with
    --> l : y i < four_grid 0;  grid : ∀ i < 0 + 1, …
    | zero => exact le_add_of_nonneg_of_le (mul_nonneg sc (p0 i)) (m l)
    | succ n ih =>
      --> ih : y i < four_grid n → (∀ i < n + 1, four_grid 0 ≤ four_grid i ∧ four_exp (four_grid (i + 1)) ≤ four_scale c p * four_poly c p i 0 ^ 2 + four_exp (four_grid 0)) → four_exp (y i) ≤ four_scale c p * eval (y i) (f * f) + four_exp (four_grid 0)
      --> l : y i < four_grid (n + 1);  grid : ∀ i < n + 1 + 1, …
      refine (lt_or_ge ..).elim (ih · fun i _ => grid i (by omega)) fun h => ?_
      --> h : four_grid n ≤ y i
      obtain ⟨a, b⟩ := grid n (by omega)
      --> a : four_grid 0 ≤ four_grid n
      --> b : four_exp (four_grid (n + 1)) ≤ four_scale c p * four_poly c p n 0 ^ 2 + four_exp (four_grid 0)
      grw [m l, b, four_poly, horner_mono pos a h]
  refine (tr _).trans_le ((sum_le_sum fun i _ => this i).trans ?_)
  --> ⊢ ∑ i, (four_scale c p * eval (y i) (f * f) + four_exp (four_grid 0)) ≤ four_hi c p e
  grw [sum_add_distrib, ← mul_sum, T, Fin.sum_const, nsmul_eq_mul, hN, four_hi]
  --> ⊢ 0 ≤ four_exp (four_grid 0)
  exact Real.exp_nonneg _
end
end Neel.Four
end
section -- Therm.Prog
namespace Neel.Therm
open Finset
noncomputable section
namespace Life
variable (L : Life)
variable {L} {ns : ℕ}
end Life
namespace Prog
variable (P : Prog)
variable {P} {n : ℕ}
theorem Step.iso (S : P.Step n) :
    Iso P.d (P.wires.ends n 0) (P.wires.ends n 1) (P.wires.mid n) (P.gate n).nj (P.kraus n) :=
  S.gate.isIso (S.wire 0 two_pos) (S.wire 1 one_lt_two) (Life.disj _ _ _ two_pos) (Life.disj _ _ _ one_lt_two)
theorem Valid.pass (V : P.Valid) (S : P.Step n) {k} (hk : Local (P.wires.mid n) k) (ψ) :
    ∑ j ∈ range (P.gate n).nj, form P.d (P.wires.live (n + 1)) k (act P.d (P.wires.live n) (P.kraus n j) ψ) =
      form P.d (P.wires.live n) k ψ := by
  have := S.iso.pass hk ψ
  --> this : ∑ j ∈ range (P.gate n).nj, form P.d (P.wires.ends n 1 ∪ P.wires.mid n) k (act P.d (P.wires.ends n 0 ∪ P.wires.mid n) (P.kraus n j) ψ) = form P.d (P.wires.ends n 0 ∪ P.wires.mid n) k ψ
  rwa [V.wires.split n 0 two_pos, V.wires.split n 1 one_lt_two] at this
theorem Valid.below (V : P.Valid) (S : P.Step n) {a} (ha : a < P.na n) :
    Below P.d (P.wires.live n) (P.wires.live (n + 1)) (P.gate n).nj (P.kraus n)
      (fun j => P.ham (n + 1) (P.next n a j) + scalar (P.pay n a j)) (P.ham n a) := by
  intro ψ
  --> ψ : Conf → ℝ
  --> ⊢ ∑ j ∈ range (P.gate n).nj, form P.d (P.wires.live (n + 1)) (… j) (act P.d (P.wires.live n) (P.kraus n j) ψ) ≤ form P.d (P.wires.live n) (P.ham n a) ψ
  let q (k) := form P.d (P.wires.live n) k ψ
  let φ (j) := act P.d (P.wires.live n) (P.kraus n j) ψ
  let q' (j k) := form P.d (P.wires.live (n + 1)) k (φ j)
  let out (j t) := q' j (P.ker (n + 1) (P.next n a j) t)
  have h1 (g) (hg : g ∈ range (P.ng n)) : ∑ j ∈ range (P.gate n).nj,
      (∑ i ∈ range ((P.lmi n g).np 1), out j ((P.lmi n g).term 1 i) + q' j (scalar ((P.lmi n g).pay a j))) ≤
      ∑ i ∈ range ((P.lmi n g).np 0), q (P.ker n a ((P.lmi n g).term 0 i)) := by
    have H := S.lmi g (mem_range.1 hg)
    --> H : P.Holds n (P.lmi n g)
    generalize P.lmi n g = l at H
    --> l : Lmi;  H : P.Holds n l
    --> ⊢ ∑ j ∈ range (P.gate n).nj, (∑ i ∈ range (l.np 1), out j (l.term 1 i) + q' j (scalar (l.pay a j))) ≤ ∑ i ∈ range (l.np 0), q (P.ker n a (l.term 0 i))
    obtain ⟨A, hA, hZ⟩ := H.spect
    --> A : Finset ℕ;  hA : A ⊆ P.wires.mid n;  hZ : l.Z.At P.d l.wire A
    obtain ⟨M, N, hp, hM, hN⟩ := H.psd a ha
    --> M : ℕ → ℕ → ℕ → ℝ;  N : ℕ → ℕ → ℕ → ℕ → ℝ
    --> hp : Psd2 l.Z.size ((P.gate n).F 0).size ((P.gate n).entry l.Z (l.np 0) (l.np 1 + 1) l.wx l.wz M N)
    --> hM : ∀ i < l.np 0, M i = P.M (l.term 0 i) n a
    --> hN : ∀ j < (P.gate n).nj, N (l.np 1) j 0 0 = l.pay a j ∧ ∀ i < l.np 1, N i j = P.M (l.term 1 i) (n + 1) (P.next n a j)
    have := S.gate.below (S.wire 0 two_pos) (S.wire 1 one_lt_two) hZ hA S.iso.disj S.iso.disj'
      (ω' := fun i => if i = l.np 1 then 0 else P.ω (l.term 1 i)) (fun i e => H.fits 0 two_pos i (mem_range.1 e))
      (fun i e => by
        --> i : ℕ;  e : i ∈ range (l.np 1 + 1)
        --> ⊢ Fits ((P.gate n).F 1) l.Z (P.wire n 1) l.wire (if i = l.np 1 then 0 else P.ω (l.term 1 i)) (l.wx 1 i) (l.wz 1 i)
        split_ifs with h
        --> h : i = l.np 1  ⊢ Fits ((P.gate n).F 1) l.Z (P.wire n 1) l.wire 0 (l.wx 1 i) (l.wz 1 i)
        exacts [h ▸ H.last, H.fits 1 one_lt_two i (by rw [mem_range] at e; omega)]) hp ψ
    --> this : ∑ j ∈ range (P.gate n).nj, form P.d (P.wires.ends n 1 ∪ P.wires.mid n) ((fun j => ∑ i ∈ range (l.np 1 + 1), term (if i = l.np 1 then 0 else P.ω (l.term 1 i)) (N i j)) j) (act P.d (P.wires.ends n 0 ∪ P.wires.mid n) ((P.gate n).ker (P.wires.ends n 0 ∪ P.wires.ends n 1) (P.wire n 0) (P.wire n 1) j) ψ) ≤ form P.d (P.wires.ends n 0 ∪ P.wires.mid n) (∑ i ∈ range (l.np 0), term (P.ω (l.term 0 i)) (M i)) ψ
    rw [V.wires.split n 0 two_pos, V.wires.split n 1 one_lt_two] at this
    --> this : ∑ j ∈ range (P.gate n).nj, form P.d (P.wires.live (n + 1)) … (act P.d (P.wires.live (n + 0)) … ψ) ≤ form P.d (P.wires.live (n + 0)) … ψ
    simp only [form_sum] at this
    --> this : ∑ x ∈ range (P.gate n).nj, ∑ i ∈ range (l.np 1 + 1), form P.d (P.wires.live (n + 1)) (term … (N i x)) (act P.d (P.wires.live (n + 0)) ((P.gate n).ker … (P.wire n 0) (P.wire n 1) x) ψ) ≤ ∑ i ∈ range (l.np 0), form P.d (P.wires.live (n + 0)) (term (P.ω (l.term 0 i)) (M i)) ψ
    refine ((sum_congr rfl fun j hj => ?_).trans_le this).trans_eq
      (sum_congr rfl fun i e => by rw [hM i (mem_range.1 e)]; /-> i : ℕ;  e : i ∈ range (l.np 0)  ⊢ form P.d (P.wires.live (n + 0)) (term (P.ω (l.term 0 i)) (P.M (l.term 0 i) n a)) ψ = q (P.ker n a (l.term 0 i)) -/ rfl)
    --> j : ℕ;  hj : j ∈ range (P.gate n).nj
    --> ⊢ … + q' j (scalar (l.pay a j)) = ∑ i ∈ range (l.np 1 + 1), form P.d (P.wires.live (n + 1)) (term (if i = l.np 1 then 0 else P.ω (l.term 1 i)) (N i j)) (act P.d (P.wires.live (n + 0)) ((P.gate n).ker (P.wires.ends n 0 ∪ P.wires.ends n 1) (P.wire n 0) (P.wire n 1) j) ψ)
    obtain ⟨e1, e2⟩ := hN j (mem_range.1 hj)
    --> e1 : N (l.np 1) j 0 0 = l.pay a j;  e2 : ∀ i < l.np 1, N i j = P.M (l.term 1 i) (n + 1) (P.next n a j)
    simp only [sum_range_succ, if_true, term_zero, e1]
    --> ⊢ … = ∑ i ∈ range (l.np 1), … + form P.d (P.wires.live (n + 1)) (scalar (l.pay a j)) (act P.d (P.wires.live (n + 0)) ((P.gate n).ker (P.wires.ends n 0 ∪ P.wires.ends n 1) (P.wire n 0) (P.wire n 1) j) ψ)
    exact congrArg₂ _ (sum_congr rfl fun i e => by rw [if_neg (mem_range.1 e).ne, e2 i (mem_range.1 e)]; rfl) rfl
  have h2 := V.pass S (k := ∑ t ∈ P.terms.mid n, P.ker n a t)
    (.sum fun t ht => local_term (fun w e => by
      --> t : ℕ;  ht : t ∈ P.terms.mid n;  w : ℕ;  e : P.ω t w ≠ 0  ⊢ w ∈ P.wires.mid n
      simp only [Life.mid, mem_filter, mem_range] at ht ⊢
      --> ht : t < P.terms.N ∧ P.terms.time 1 t ≤ n ∧ n < P.terms.time 0 t
      --> ⊢ w < P.wires.N ∧ P.wires.time 1 w ≤ n ∧ n < P.wires.time 0 w
      have := V.supp t ht.1 w e
      --> this : w < P.wires.N ∧ P.wires.time 1 w ≤ P.terms.time 1 t ∧ P.terms.time 0 t ≤ P.wires.time 0 w
      omega) _) ψ
  --> h2 : ∑ j ∈ range (P.gate n).nj, form P.d (P.wires.live (n + 1)) (∑ t ∈ P.terms.mid n, P.ker n a t) (act P.d (P.wires.live n) (P.kraus n j) ψ) = form P.d (P.wires.live n) (∑ t ∈ P.terms.mid n, P.ker n a t) ψ
  refine le_trans ?_ ((add_le_add (sum_le_sum h1) h2.le).trans_eq ?_)
  --> ⊢ … ≤ ∑ i ∈ range (P.ng n), ∑ j ∈ range (P.gate n).nj, (∑ i_1 ∈ range ((P.lmi n i).np 1), out j ((P.lmi n i).term 1 i_1) + q' j (scalar ((P.lmi n i).pay a j))) + ∑ j ∈ range (P.gate n).nj, form P.d (P.wires.live (n + 1)) (∑ t ∈ P.terms.mid n, P.ker n a t) (act P.d (P.wires.live n) (P.kraus n j) ψ)
  · rw [sum_comm, ← sum_add_distrib]
    --> ⊢ … ≤ ∑ x ∈ range (P.gate n).nj, (∑ x_1 ∈ range (P.ng n), (∑ i ∈ range ((P.lmi n x_1).np 1), out x ((P.lmi n x_1).term 1 i) + q' x (scalar ((P.lmi n x_1).pay a x))) + form P.d (P.wires.live (n + 1)) (∑ t ∈ P.terms.mid n, P.ker n a t) (act P.d (P.wires.live n) (P.kraus n x) ψ))
    refine sum_le_sum fun j _ => ?_
    --> j : ℕ;  x✝ : j ∈ range (P.gate n).nj
    --> ⊢ … ≤ ∑ x ∈ range (P.ng n), (∑ i ∈ range ((P.lmi n x).np 1), out j ((P.lmi n x).term 1 i) + q' j (scalar ((P.lmi n x).pay a j))) + form P.d (P.wires.live (n + 1)) (∑ t ∈ P.terms.mid n, P.ker n a t) (act P.d (P.wires.live n) (P.kraus n j) ψ)
    dsimp only [ham]
    --> ⊢ form P.d (P.wires.live (n + 1)) (∑ t ∈ P.terms.live (n + 1), P.ker (n + 1) (P.next n a j) t + scalar (P.pay n a j)) … ≤ …
    rw [sum_add_distrib, ← S.terms 1 one_lt_two, form_add, add_right_comm,
      ← V.terms.split n 1 one_lt_two, form_sum, form_sum, sum_union (Life.disj _ _ _ one_lt_two)]
    refine add_le_add (congrArg _ (sum_congr rfl fun t ht => ?_)).le ?_
    --> t : ℕ;  ht : t ∈ P.terms.mid n
    --> ⊢ form P.d (P.wires.live (n + 1)) (P.ker (n + 1) (P.next n a j) t) … = form P.d (P.wires.live (n + 1)) (P.ker n a t) …
    · rw [ker, V.fixed t ht a ha j (mem_range.1 ‹_›), ker]
    --> ⊢ form P.d (P.wires.live (n + 1)) (scalar (P.pay n a j)) … ≤ ∑ x ∈ range (P.ng n), q' j (scalar ((P.lmi n x).pay a j))
    · simp only [q', φ, form_scalar, ← sum_mul, pay, le_rfl]
  --> ⊢ ∑ i ∈ range (P.ng n), ∑ i_1 ∈ range ((P.lmi n i).np 0), q (P.ker n a ((P.lmi n i).term 0 i_1)) + form P.d (P.wires.live n) (∑ t ∈ P.terms.mid n, P.ker n a t) ψ = …
  · rw [← S.terms 0 two_pos fun t => q (P.ker n a t), ← form_sum, ← form_add,
      ← sum_union (Life.disj _ _ _ two_pos), V.terms.split n 0 two_pos]
    --> ⊢ form P.d (P.wires.live n) (∑ x ∈ P.terms.live (n + 0), P.ker n a x) ψ = …
    rfl
theorem Valid.levels_from (V : P.Valid) (hn : n ≤ P.ns) : ∀ a < P.na n,
    Levels (box P.d (P.wires.live n)) (form P.d (P.wires.live n) (P.ham n a)) (parity P.par (P.wires.live n))
      (fun c => P.pen n a (min c 2) + P.mu * c)
      fun x => ∏ k ∈ Ico n P.ns, ∑ j ∈ range (P.gate k).nj, x ^ (P.gate k).cls j := by
  induction hn using Nat.decreasingInduction with
  | self =>
    --> ⊢ ∀ a < P.na P.ns, Levels (box P.d (P.wires.live P.ns)) (form P.d (P.wires.live P.ns) (P.ham P.ns a)) (parity P.par (P.wires.live P.ns)) (fun c => P.pen P.ns a (min c 2) + P.mu * ↑c) fun x => ∏ k ∈ Ico P.ns P.ns, …
    intro a ha
    --> a : ℕ;  ha : a < P.na P.ns
    simp only [V.wires.last, box_empty, Ico_self, prod_empty, ham, V.terms.last]
    --> ⊢ Levels {0} (form P.d ∅ (∑ x ∈ ∅, P.ker P.ns a x)) (parity P.par ∅) … fun x => 1
    exact .point rfl fun ψ => by
      --> ψ : Conf → ℝ
      --> ⊢ (P.pen P.ns a (min 0 2) + P.mu * ↑0) * ψ 0 ^ 2 ≤ form P.d ∅ (∑ x ∈ ∅, P.ker P.ns a x) ψ
      simpa [form, act, dot] using mul_le_mul_of_nonneg_right (V.last a ha) (sq_nonneg (ψ 0))
  | of_succ n hn ih =>
    --> hn : n < P.ns
    --> ih : ∀ a < P.na (n + 1), Levels (box P.d (P.wires.live (n + 1))) (form P.d (P.wires.live (n + 1)) (P.ham (n + 1) a)) (parity P.par (P.wires.live (n + 1))) (fun c => P.pen (n + 1) a (min c 2) + P.mu * ↑c) fun x => ∏ k ∈ Ico (n + 1) P.ns, ∑ j ∈ range (P.gate k).nj, x ^ (P.gate k).cls j
    intro a ha
    --> a : ℕ;  ha : a < P.na n
    have S := V.step n hn
    --> S : P.Step n
    simp only [prod_eq_prod_Ico_succ_bot hn]
    --> ⊢ Levels (box P.d (P.wires.live n)) … (parity P.par (P.wires.live n)) … fun x => (∑ j ∈ range (P.gate n).nj, x ^ (P.gate n).cls j) * ∏ k ∈ Ico (n + 1) P.ns, …
    refine .step (W := P.kraus n) (B' := box P.d (P.wires.live (n + 1))) (par' := parity P.par (P.wires.live (n + 1)))
      (fun j hj => ?_) (fun j => ?_) (fun ψ => ?_) (V.below S ha)
    --> j : ℕ;  hj : j < (P.gate n).nj
    --> ⊢ Levels (box P.d (P.wires.live (n + 1))) (form P.d (P.wires.live (n + 1)) ((fun j => P.ham (n + 1) (P.next n a j) + scalar (P.pay n a j)) j)) (parity P.par (P.wires.live (n + 1))) (fun c => P.pen n a (min ((P.gate n).cls j + c) 2) + P.mu * ↑((P.gate n).cls j + c)) fun x => …
    · refine (ih _ (S.pen a ha j hj).1).mono (-P.pay n a j) (fun ψ => ?_) fun c => ?_
      --> ψ : Conf → ℝ
      --> ⊢ form P.d (P.wires.live (n + 1)) (P.ham (n + 1) (P.next n a j)) ψ ≤ form P.d (P.wires.live (n + 1)) … ψ + -P.pay n a j * ∑ σ ∈ box P.d (P.wires.live (n + 1)), ψ σ * ψ σ
      · simp [form_add, form_scalar, dot]
      --> c : ℕ  ⊢ … + -P.pay n a j ≤ P.pen (n + 1) (P.next n a j) (min c 2) + P.mu * ↑c
      · have := (S.pen a ha j hj).2 (min c 2) (by omega)
        --> this : P.pen n a (min ((P.gate n).cls j + min c 2) 2) + P.mu * ↑((P.gate n).cls j) ≤ P.pen (n + 1) (P.next n a j) (min c 2) + P.pay n a j
        rw [show min ((P.gate n).cls j + c) 2 = min ((P.gate n).cls j + min c 2) 2 by omega, Nat.cast_add]
        --> ⊢ P.pen n a (min ((P.gate n).cls j + min c 2) 2) + P.mu * (↑((P.gate n).cls j) + ↑c) + -P.pay n a j ≤ …
        linarith
    --> j : ℕ
    --> ⊢ ∀ σ ∈ box P.d (P.wires.live (n + 1)), ∀ τ ∈ box P.d (P.wires.live n), P.kraus n j σ τ ≠ 0 → parity P.par (P.wires.live n) τ % 2 = ((P.gate n).cls j + parity P.par (P.wires.live (n + 1)) σ) % 2
    · have := S.iso.parity (S.gate.parity S.wire S.par j)
      --> this : ∀ σ ∈ box P.d (P.wires.ends n 1 ∪ P.wires.mid n), ∀ τ ∈ box P.d (P.wires.ends n 0 ∪ P.wires.mid n), P.kraus n j σ τ ≠ 0 → parity P.par (P.wires.ends n 0 ∪ P.wires.mid n) τ % 2 = ((P.gate n).cls j + parity P.par (P.wires.ends n 1 ∪ P.wires.mid n) σ) % 2
      rwa [V.wires.split n 0 two_pos, V.wires.split n 1 one_lt_two] at this
    --> ψ : Conf → ℝ
    --> ⊢ ∑ j ∈ range (P.gate n).nj, ∑ σ ∈ box P.d (P.wires.live (n + 1)), (∑ τ ∈ box P.d (P.wires.live n), P.kraus n j σ τ * ψ τ) * ∑ τ ∈ box P.d (P.wires.live n), P.kraus n j σ τ * ψ τ = ∑ σ ∈ box P.d (P.wires.live n), ψ σ * ψ σ
    · have := V.pass S (local_scalar 1) ψ
      --> this : ∑ j ∈ range (P.gate n).nj, form P.d (P.wires.live (n + 1)) (scalar 1) (act P.d (P.wires.live n) (P.kraus n j) ψ) = form P.d (P.wires.live n) (scalar 1) ψ
      simp only [form_scalar, one_mul] at this
      --> this : ∑ x ∈ range (P.gate n).nj, dot P.d (P.wires.live (n + 1)) (act P.d (P.wires.live n) (P.kraus n x) ψ) (act P.d (P.wires.live n) (P.kraus n x) ψ) = dot P.d (P.wires.live n) ψ ψ
      exact this
theorem Valid.levels (V : P.Valid) (h : 0 < P.na 0) :
    Levels (box P.d (P.wires.live 0)) (form P.d (P.wires.live 0) (∑ t ∈ P.terms.live 0, P.ker 0 0 t))
      (parity P.par (P.wires.live 0)) (fun c => P.pen 0 0 (min c 2) + P.mu * c) P.count := by
  have := V.levels_from (Nat.zero_le _) 0 h
  --> this : Levels (box P.d (P.wires.live 0)) (form P.d (P.wires.live 0) (P.ham 0 0)) (parity P.par (P.wires.live 0)) (fun c => P.pen 0 0 (min c 2) + P.mu * ↑c) fun x => ∏ k ∈ Ico 0 P.ns, ∑ j ∈ range (P.gate k).nj, x ^ (P.gate k).cls j
  rwa [← range_eq_Ico] at this
end Prog
end
end Neel.Therm
end
section -- Therm.Check
namespace Neel.Therm
open Finset Numerics
noncomputable section
theorem sum_pairs {m n k : ℕ} {cnt : ℕ → ℕ} {sec pos sz sx : ℕ → ℕ → ℕ}
    (h : ∀ z < m, ∀ x < n, (sec z x < k ∧ pos z x < cnt (sec z x)) ∧ sz (sec z x) (pos z x) = z ∧ sx (sec z x) (pos z x) = x)
    (h' : ∀ q < k, ∀ i < cnt q, (sz q i < m ∧ sx q i < n) ∧ sec (sz q i) (sx q i) = q ∧ pos (sz q i) (sx q i) = i)
    (f : ℕ → ℕ → ℝ) : ∑ z ∈ range m, ∑ x ∈ range n, f z x = ∑ q ∈ range k, ∑ i ∈ range (cnt q), f (sz q i) (sx q i) := by
  rw [sum_sigma', sum_sigma']
  --> ⊢ ∑ x ∈ (range m).sigma fun z => range n, f x.fst x.snd = ∑ x ∈ (range k).sigma fun q => range (cnt q), f (sz x.fst x.snd) (sx x.fst x.snd)
  apply sum_nbij' (fun a => ⟨sec a.1 a.2, pos a.1 a.2⟩) (fun a => ⟨sz a.1 a.2, sx a.1 a.2⟩) <;>
    simp +contextual [h, h']
theorem Gate.entry_symm (G : Gate) (Z n n' wx wz) {M : ℕ → ℕ → ℕ → ℝ} {N : ℕ → ℕ → ℕ → ℕ → ℝ}
    (hM : ∀ i a b, M i a b = M i b a) (hN : ∀ i j a b, N i j a b = N i j b a) (z t x y) :
    G.entry Z n n' wx wz M N z t x y = G.entry Z n n' wx wz M N t z y x := by
  have h {M : ℕ → ℕ → ℝ} (h : ∀ a b, M a b = M b a) {F wx wz x y} :
      block F Z wx wz M z t x y = block F Z wx wz M t z y x := if_congr eq_comm (h ..) rfl
  unfold Gate.entry
  refine congrArg₂ HSub.hSub (sum_congr rfl fun i _ => if_congr eq_comm (h (hM i)) rfl)
    (sum_congr rfl fun i _ => if_congr eq_comm ?_ rfl)
  --> i : ℕ;  x✝ : i ∈ range n'
  --> ⊢ G.conj (fun j => block (G.F 1) Z (wx 1 i) (wz 1 i) (N i j) z t) x y = G.conj (fun j => block (G.F 1) Z (wx 1 i) (wz 1 i) (N i j) t z) y x
  simp only [Gate.conj, mul_sum]
  refine sum_comm.trans (sum_congr rfl fun r _ => sum_congr rfl fun s _ => ?_)
  --> r : ℕ;  x✝¹ : r ∈ range (G.cnt y);  s : ℕ;  x✝ : s ∈ range (G.cnt x)
  --> ⊢ (G.val x s * if G.junk x s = G.junk y r then G.val y r * block (G.F 1) Z (wx 1 i) (wz 1 i) (N i (G.junk x s)) z t (G.dest x s) (G.dest y r) else 0) = G.val y r * if G.junk y r = G.junk x s then G.val x s * block (G.F 1) Z (wx 1 i) (wz 1 i) (N i (G.junk y r)) t z (G.dest y r) (G.dest x s) else 0
  rcases eq_or_ne (G.junk x s) (G.junk y r) with e | e
  --> e : G.junk x s = G.junk y r
  · rw [if_pos e, if_pos e.symm, e, h (hN _ _), mul_left_comm]
  --> e : G.junk x s ≠ G.junk y r
  · simp [e, e.symm]
theorem house_dot {u v q : ℕ} (hu : therm_csec u = q) (hv : therm_csec v = q) (hp : therm_cpos v < therm_cnt q) (k)
    (hk : k ≤ therm_cnt q) : ∑ r ∈ range (therm_cnt q), therm_house u k r * therm_house v k r =
      if therm_cpos v = therm_cpos u then 1 else 0 := by
  induction k with
  --> hk : 0 ≤ therm_cnt q  ⊢ ∑ r ∈ range (therm_cnt q), therm_house u 0 r * therm_house v 0 r = …
  | zero => unfold therm_house; simp [hp]
  | succ k ih =>
    --> ih : k ≤ therm_cnt q → ∑ r ∈ range (therm_cnt q), therm_house u k r * therm_house v k r = if therm_cpos v = therm_cpos u then 1 else 0
    --> hk : k + 1 ≤ therm_cnt q
    --> ⊢ ∑ r ∈ range (therm_cnt q), therm_house u (k + 1) r * therm_house v (k + 1) r = …
    let a (u) := ∑ s ∈ range (therm_cnt q), therm_refl q k s * therm_house u k s
    let b := ∑ s ∈ range (therm_cnt q), therm_refl q k s * therm_refl q k s
    have e {u r} (hu : therm_csec u = q) (hr : r ∈ range (therm_cnt q)) :
        therm_house u (k + 1) r = therm_house u k r - therm_refl q k r * (2 * a u / b) := by
      rw [therm_house, therm_div, ite_eq_right_iff.2 fun h : (_ : ℝ) = 0 => by rw [h, div_zero]]; subst hu
      --> hu : therm_csec u✝ = therm_csec u;  hv : therm_csec v = therm_csec u
      --> hp : therm_cpos v < therm_cnt (therm_csec u)
      --> ih : k ≤ therm_cnt (therm_csec u) → ∑ r ∈ range (therm_cnt (therm_csec u)), … = …
      --> hk : k + 1 ≤ therm_cnt (therm_csec u);  hr : r ∈ range (therm_cnt (therm_csec u))  ⊢ (long)
      exact (if_neg k.succ_ne_zero).trans (if_neg (by rw [mem_range] at hr; /-> hr : r < therm_cnt (therm_csec u)  ⊢ ¬(therm_cnt (therm_csec u) < k + 1 ∨ therm_cnt (therm_csec u) ≤ r) -/ omega))
    calc _ = ∑ r ∈ range (therm_cnt q), therm_house u k r * therm_house v k r +
          (b * (2 * a u / b * (2 * a v / b)) - a u * (2 * a v / b) - a v * (2 * a u / b)) := by
          rw [sum_mul, sum_mul, sum_mul, ← sum_sub_distrib, ← sum_sub_distrib, ← sum_add_distrib]
          --> ⊢ … = ∑ x ∈ range (therm_cnt q), (therm_house u k x * therm_house v k x + (therm_refl q k x * therm_refl q k x * (2 * a u / b * (2 * a v / b)) - therm_refl q k x * therm_house u k x * (2 * a v / b) - therm_refl q k x * therm_house v k x * (2 * a u / b)))
          exact sum_congr rfl fun r hr => by rw [e hu hr, e hv hr]; /-> r : ℕ;  hr : r ∈ range (therm_cnt q)  ⊢ (therm_house u k r - therm_refl q k r * (2 * a u / b)) * (therm_house v k r - therm_refl q k r * (2 * a v / b)) = therm_house u k r * therm_house v k r + (therm_refl q k r * therm_refl q k r * (2 * a u / b * (2 * a v / b)) - therm_refl q k r * therm_house u k r * (2 * a v / b) - therm_refl q k r * therm_house v k r * (2 * a u / b)) -/ ring
      _ = _ := by
          rw [ih (by omega), add_eq_left]
          --> ⊢ b * (2 * a u / b * (2 * a v / b)) - a u * (2 * a v / b) - a v * (2 * a u / b) = 0
          by_cases h : b = 0
          --> h : b = 0
          · simp [h]
          --> h : ¬b = 0
          · field_simp; /-> ⊢ 2 * a u * a v * (2 - 1 - 1) = b * 0 -/ ring
theorem gate_valid (F : Facts_Therm_Vm) {g} (hg : g < therm_n 6) : (gate g).Valid := by
  refine ⟨fun x hx => (F.1 g hg x hx).2.1, fun x hx y hy => ?_⟩
  --> x : ℕ;  hx : x < ((gate g).F 0).size;  y : ℕ;  hy : y < ((gate g).F 0).size
  --> ⊢ (gate g).conj (fun x a b => if a = b then 1 else 0) x y = if x = y then 1 else 0
  obtain ⟨-, -, h1, h2⟩ := F.1 g hg x hx
  --> h1 : ∀ y < therm_size (therm_gf g 0), if therm_gsec g x = therm_gsec g y then x = y ∨ therm_cpos (therm_off g + x) ≠ therm_cpos (therm_off g + y) else x ≠ y
  --> h2 : ∀ y < therm_size (therm_gf g 0), ∀ r < therm_cnt (therm_gsec g x), ∀ s < therm_cnt (therm_gsec g y), therm_gsec g x = therm_gsec g y ∧ r = s ∨ therm_dest (therm_gsec g x) r ≠ therm_dest (therm_gsec g y) s ∨ therm_junk (therm_gsec g x) r ≠ therm_junk (therm_gsec g y) s
  specialize h1 y hy
  --> h1 : if therm_gsec g x = therm_gsec g y then x = y ∨ therm_cpos (therm_off g + x) ≠ therm_cpos (therm_off g + y) else x ≠ y
  trans ∑ r ∈ range ((gate g).cnt x), (gate g).val x r * ∑ s ∈ range (therm_cnt (therm_gsec g y)),
    if therm_gsec g x = therm_gsec g y ∧ r = s then (gate g).val y s else 0
  --> ⊢ … = ∑ r ∈ range ((gate g).cnt x), (gate g).val x r * ∑ s ∈ range (therm_cnt (therm_gsec g y)), if therm_gsec g x = therm_gsec g y ∧ r = s then (gate g).val y s else 0
  · refine sum_congr rfl fun r hr => congrArg _ (sum_congr rfl fun s hs => ?_)
    --> r : ℕ;  hr : r ∈ range ((gate g).cnt x);  s : ℕ;  hs : s ∈ range (therm_cnt (therm_gsec g y))
    --> ⊢ (if (gate g).junk x r = (gate g).junk y s then (gate g).val y s * … ((gate g).junk x r) ((gate g).dest x r) ((gate g).dest y s) else 0) = …
    have := h2 y hy r (mem_range.1 hr) s (mem_range.1 hs)
    --> this : therm_gsec g x = therm_gsec g y ∧ r = s ∨ therm_dest (therm_gsec g x) r ≠ therm_dest (therm_gsec g y) s ∨ therm_junk (therm_gsec g x) r ≠ therm_junk (therm_gsec g y) s
    rw [mul_boole, ← ite_and]
    --> ⊢ (if … ∧ (gate g).dest x r = (gate g).dest y s then (gate g).val y s else 0) = …
    exact if_congr ⟨fun e => this.resolve_right fun h => h.elim (· e.2) (· e.1), fun e => by simp [gate, e]⟩ rfl rfl
  --> ⊢ (∑ r ∈ range ((gate g).cnt x), (gate g).val x r * ∑ s ∈ range (therm_cnt (therm_gsec g y)), if therm_gsec g x = therm_gsec g y ∧ r = s then (gate g).val y s else 0) = if x = y then 1 else 0
  split_ifs at h1 with e
  --> e : therm_gsec g x = therm_gsec g y
  --> h1 : x = y ∨ therm_cpos (therm_off g + x) ≠ therm_cpos (therm_off g + y)
  · refine Eq.trans (sum_congr (congrArg (range ∘ therm_cnt) e) fun r hr => ?_)
      ((house_dot e rfl (F.1 g hg y hy).1 _ le_rfl).trans (if_congr ⟨fun e => h1.resolve_right (· e.symm), by grind⟩ rfl rfl))
    --> r : ℕ;  hr : r ∈ (range ∘ therm_cnt) (therm_gsec g y)
    --> ⊢ ((gate g).val x r * …) = therm_house (therm_off g + x) (therm_cnt (therm_gsec g y)) r * therm_house (therm_off g + y) (therm_cnt (therm_gsec g y)) r
    simp [gate, e, mem_range.1 hr]
  --> e : ¬therm_gsec g x = therm_gsec g y;  h1 : x ≠ y
  · simp [e, h1]
theorem M_symm (m a b) : therm_M m a b = therm_M m b a := if_congr eq_comm (by rw [max_comm, min_comm]) rfl
theorem fix_M (F : Facts_Therm_Vm) {m a b} (ha : a < therm_msize m ∧ m < therm_n 18) (hb : b < therm_msize m) :
    Fix (therm_fix (therm_line m a + b)) (therm_M m a b) 0.75 := by
  have := F.2.2.2.2.2.1 m ha.2 a ha.1 b hb
  --> this : if therm_q m a = therm_q m b then therm_fix (therm_line m a + b) ≤ 4294967296 ∧ |(therm_M m a b + 8) * 268435456 - ↑(therm_fix (therm_line m a + b))| ≤ 0.75 else therm_fix (therm_line m a + b) = 2147483648
  generalize therm_fix _ = n at *
  --> n : ℕ
  --> this : if therm_q m a = therm_q m b then n ≤ 4294967296 ∧ |(therm_M m a b + 8) * 268435456 - ↑n| ≤ 0.75 else n = 2147483648
  --> ⊢ Fix n (therm_M m a b) 0.75
  split_ifs at this with e
  --> e : therm_q m a = therm_q m b;  this : n ≤ 4294967296 ∧ |(therm_M m a b + 8) * 268435456 - ↑n| ≤ 0.75
  · exact ⟨this.1, by simpa using this.2⟩
  --> e : ¬therm_q m a = therm_q m b;  this : n = 2147483648
  · rw [this, therm_M, if_neg e, Fix]; /-> ⊢ 2147483648 ≤ 4294967296 ∧ |(0 + 8) * 268435456 - ↑2147483648| ≤ 0.75 -/ norm_num
theorem near_entry (F : Facts_Therm_Vm) {c s z t x y} (hc : c < therm_n 7) (hs : therm_cs c = s) (hz : z < therm_nz s ∧ x < therm_nx s)
    (ht : t < therm_nz s ∧ y < therm_nx s) (hg : therm_sg s < therm_n 6) : Near (therm_entry s c z t x y) (realEntry s c z t x y) := by
  obtain ⟨-, -, -, -, -, h, -⟩ := (F.2.1 c hc s (by omega)).resolve_left (· hs.symm)
  --> h : ∀ z < therm_nz s, ∀ x < therm_nx s, (∀ i < therm_np s 0, therm_at s 0 i z x < therm_msize (therm_cin c i) ∧ therm_cin c i < therm_n 18) ∧ ∀ i < therm_np s 1 + 1, ∀ r < therm_cnt (therm_gsec (therm_sg s) x), therm_at s 1 i z (therm_dest (therm_gsec (therm_sg s) x) r) < therm_msize (therm_cout c i (therm_junk (therm_gsec (therm_sg s) x) r)) ∧ therm_cout c i (therm_junk (therm_gsec (therm_sg s) x) r) < therm_n 18
  have V := F.2.2.2.2.2.2.1 _ hg
  --> V : ∀ x < therm_size (therm_gf (therm_sg s) 0), ∀ r < therm_cnt (therm_gsec (therm_sg s) x), therm_val (therm_off (therm_sg s) + x) r ≤ 2147483648 ∧ |(therm_house (therm_off (therm_sg s) + x) (therm_cnt (therm_gsec (therm_sg s) x)) r + 1) * 1073741824 - ↑(therm_val (therm_off (therm_sg s) + x) r)| ≤ 0.5
  simp only [Nat.cast_ofNat, show (0.5 : ℝ) = 1 / 2 by norm_num] at V
  --> V : ∀ x < …, ∀ r < …, … ∧ … ≤ 1 / 2
  have a := h z hz.1 x hz.2
  --> a : (∀ i < therm_np s 0, therm_at s 0 i z x < therm_msize (therm_cin c i) ∧ therm_cin c i < therm_n 18) ∧ ∀ i < therm_np s 1 + 1, ∀ r < therm_cnt (therm_gsec (therm_sg s) x), therm_at s 1 i z (therm_dest (therm_gsec (therm_sg s) x) r) < therm_msize (therm_cout c i (therm_junk (therm_gsec (therm_sg s) x) r)) ∧ therm_cout c i (therm_junk (therm_gsec (therm_sg s) x) r) < therm_n 18
  have b := h t ht.1 y ht.2
  --> b : (∀ i < therm_np s 0, therm_at s 0 i t y < therm_msize (therm_cin c i) ∧ therm_cin c i < therm_n 18) ∧ ∀ i < therm_np s 1 + 1, ∀ r < therm_cnt (therm_gsec (therm_sg s) y), therm_at s 1 i t (therm_dest (therm_gsec (therm_sg s) y) r) < therm_msize (therm_cout c i (therm_junk (therm_gsec (therm_sg s) y) r)) ∧ therm_cout c i (therm_junk (therm_gsec (therm_sg s) y) r) < therm_n 18
  rw [therm_entry, realEntry, sub_eq_add_neg]
  simp only [Gate.conj, portAt, port, mul_sum, mul_ite, mul_zero, ← sum_neg_distrib, neg_ite, neg_zero]
  refine .add (.sum fun i hi => .ite fun _ => .ite fun _ => (fix_M F (a.1 i hi) (b.1 i hi).1).near (by norm_num))
    (.sum fun i hi => .ite fun _ => .sum fun r hr => .sum fun r' hr' => .ite fun e => .ite fun _ => ?_)
  --> i : ℕ;  hi : i < therm_np s 1 + 1
  --> x✝¹ : therm_rest (therm_pz s 1 i) z = therm_rest (therm_pz s 1 i) t;  r : ℕ
  --> hr : r < therm_cnt (therm_csec (therm_off (therm_sg s) + x));  r' : ℕ
  --> hr' : r' < therm_cnt (therm_csec (therm_off (therm_sg s) + y))
  --> e : therm_junk (therm_csec (therm_off (therm_sg s) + x)) r = therm_junk (therm_csec (therm_off (therm_sg s) + y)) r'
  --> x✝ : therm_rest (therm_px s 1 i) (therm_dest (therm_csec (therm_off (therm_sg s) + x)) r) = therm_rest (therm_px s 1 i) (therm_dest (therm_csec (therm_off (therm_sg s) + y)) r')
  --> ⊢ (long)
  have := fix_M F (a.2 i hi r hr) ((b.2 i hi r' hr').1.trans_eq (congrArg (fun j => therm_msize (therm_cout c i j)) e.symm))
  --> this : Fix (therm_fix (therm_line (therm_cout c i (therm_junk (therm_gsec (therm_sg s) x) r)) (therm_at s 1 i z (therm_dest (therm_gsec (therm_sg s) x) r)) + therm_at s 1 i t (therm_dest (therm_gsec (therm_sg s) y) r'))) (therm_M (therm_cout c i (therm_junk (therm_gsec (therm_sg s) x) r)) (therm_at s 1 i z (therm_dest (therm_gsec (therm_sg s) x) r)) (therm_at s 1 i t (therm_dest (therm_gsec (therm_sg s) y) r'))) 0.75
  --> ⊢ (long)
  have := ((this.mul (V y ht.2 r' hr') (by norm_num)).mul (V x hz.2 r hr) (by norm_num)).neg.near (by norm_num)
  --> this : Near (17590038560768 + (4294967296 - therm_mul (therm_val (therm_off (therm_sg s) + x) r) (therm_mul (therm_val (therm_off (therm_sg s) + y) r') …))) (-(therm_house (therm_off (therm_sg s) + x) (therm_cnt (therm_gsec (therm_sg s) x)) r * (therm_house (therm_off (therm_sg s) + y) (therm_cnt (therm_gsec (therm_sg s) y)) r' * therm_M … … …)))
  --> ⊢ (long)
  exact this
theorem kept_eq {s e i m z t x y} (hz : therm_rest (therm_pz s e i) z = therm_rest (therm_pz s e i) t)
    (h : portAt s e i m z t x y ≠ 0) (j) : therm_kept s e i j m z x = therm_kept s e i j m t y := by
  simp only [portAt, port, therm_M, ite_ne_right_iff] at h
  simp only [therm_kept, therm_at, hz, h.1, h.2.1]
theorem check_psd (F : Facts_Therm_Vm) {c s} (hc : c < therm_n 7) (hs : therm_cs c = s) (hg : therm_sg s < therm_n 6) :
    Psd2 (therm_nz s) (therm_nx s) ((gate (therm_sg s)).entry (frame (therm_sz s)) (therm_np s 0) (therm_np s 1 + 1)
      (fun e i => therm_wt (therm_px s e i)) (fun e i => therm_wt (therm_pz s e i))
      (fun i => therm_M (therm_cin c i)) fun i j => therm_M (therm_cout c i j)) := by
  obtain ⟨h0, h1, h2, h3, h4, -, h5⟩ := (F.2.1 c hc s (by omega)).resolve_left (· hs.symm)
  --> h0 : ∀ e < 2, ∀ i < therm_np s e + e, therm_frame (therm_px s e i) = therm_gf (therm_sg s) e ∧ therm_frame (therm_pz s e i) = therm_sz s
  --> h1 : ∀ z < therm_nz s, ∀ x < therm_nx s, (therm_sec s z x < therm_nsec s ∧ therm_pos s z x < therm_scnt s (therm_sec s z x)) ∧ therm_stz s (therm_sec s z x) (therm_pos s z x) = z ∧ therm_stx s (therm_sec s z x) (therm_pos s z x) = x
  --> h2 : ∀ q < therm_nsec s, ∀ i < therm_scnt s q, (therm_stz s q i < therm_nz s ∧ therm_stx s q i < therm_nx s) ∧ therm_sec s (therm_stz s q i) (therm_stx s q i) = q ∧ therm_pos s (therm_stz s q i) (therm_stx s q i) = i
  --> h3 : ∀ i < therm_np s 0, ∀ z < therm_nz s, ∀ x < therm_nx s, therm_sec s z x = therm_kept s 0 i 0 (therm_cin c i) z x
  --> h4 : ∀ i < therm_np s 1 + 1, ∀ z < therm_nz s, ∀ x < therm_nx s, ∀ r < therm_cnt (therm_gsec (therm_sg s) x), therm_sec s z x = therm_kept s 1 i (therm_junk (therm_gsec (therm_sg s) x) r) (therm_cout c i (therm_junk (therm_gsec (therm_sg s) x) r)) z (therm_dest (therm_gsec (therm_sg s) x) r)
  --> h5 : ∀ q < therm_nsec s, therm_ok s c q (therm_scnt s q) = 1
  generalize hE : Gate.entry _ _ _ _ _ _ _ _ = E
  --> E : ℕ → ℕ → ℕ → ℕ → ℝ
  --> hE : ((gate (therm_sg s)).entry (frame (therm_sz s)) (therm_np s 0) (therm_np s 1 + 1) (fun e i => therm_wt (therm_px s e i)) (fun e i => therm_wt (therm_pz s e i)) (fun i => therm_M (therm_cin c i)) fun i j => therm_M (therm_cout c i j)) = E
  --> ⊢ Psd2 (therm_nz s) (therm_nx s) E
  have hS (z t x y) : E z t x y = E t z y x :=
    hE ▸ Gate.entry_symm _ _ _ _ _ _ (fun _ => M_symm _) (fun _ _ => M_symm _) ..
  replace hE : realEntry s c = E := by
    have a (l) : therm_rest l = (frame (therm_frame l)).rest (therm_wt l) := rfl
    have b (l) : therm_loc l = (frame (therm_frame l)).loc (therm_wt l) := rfl
    ext z t x y
    --> z t x y : ℕ  ⊢ realEntry s c z t x y = E z t x y
    rw [← hE, realEntry, Gate.entry]
    refine congrArg₂ (· - ·) (sum_congr rfl fun i hi => ?_) (sum_congr rfl fun i hi => ?_)
    --> i : ℕ;  hi : i ∈ range (therm_np s 0)
    --> ⊢ (if therm_rest (therm_pz s 0 i) z = therm_rest (therm_pz s 0 i) t then portAt s 0 i (therm_cin c i) z t x y else 0) = if (frame (therm_sz s)).rest (therm_wt (therm_pz s 0 i)) z = (frame (therm_sz s)).rest (therm_wt (therm_pz s 0 i)) t then block ((gate (therm_sg s)).F 0) (frame (therm_sz s)) (therm_wt (therm_px s 0 i)) (therm_wt (therm_pz s 0 i)) (therm_M (therm_cin c i)) z t x y else 0
    · simp only [portAt, port, a, b, h0 0 two_pos i (mem_range.1 hi), block, gate]
      congr!
    --> i : ℕ;  hi : i ∈ range (therm_np s 1 + 1)  ⊢ (long)
    · simp only [portAt, port, a, b, h0 1 one_lt_two i (mem_range.1 hi), Gate.conj, block, gate,
        therm_gsec]
      congr!
  have hsec {z t x y} (hz : z < therm_nz s ∧ x < therm_nx s) (ht : t < therm_nz s ∧ y < therm_nx s)
      (h : therm_sec s z x ≠ therm_sec s t y) : E z t x y = 0 := by
    rw [← hE, ← sub_zero 0, realEntry]
    --> ⊢ ((∑ i ∈ range (therm_np s 0), if therm_rest (therm_pz s 0 i) z = therm_rest (therm_pz s 0 i) t then portAt s 0 i (therm_cin c i) z t x y else 0) - ∑ i ∈ range (therm_np s 1 + 1), if therm_rest (therm_pz s 1 i) z = therm_rest (therm_pz s 1 i) t then (gate (therm_sg s)).conj (fun j => portAt s 1 i (therm_cout c i j) z t) x y else 0) = 0 - 0
    refine congrArg₂ (· - ·) ?_ ?_ <;> refine sum_eq_zero fun i hi => ite_eq_right_iff.2 fun e => ?_
    --> i : ℕ;  hi : i ∈ range (therm_np s 0)
    --> e : therm_rest (therm_pz s 0 i) z = therm_rest (therm_pz s 0 i) t
    --> ⊢ portAt s 0 i (therm_cin c i) z t x y = 0
    · refine by_contra fun f => h ?_
      --> f : ¬portAt s 0 i (therm_cin c i) z t x y = 0  ⊢ therm_sec s z x = therm_sec s t y
      rw [h3 i (mem_range.1 hi) z hz.1 x hz.2, h3 i (mem_range.1 hi) t ht.1 y ht.2, kept_eq e f]
    --> i : ℕ;  hi : i ∈ range (therm_np s 1 + 1)
    --> e : therm_rest (therm_pz s 1 i) z = therm_rest (therm_pz s 1 i) t
    --> ⊢ (gate (therm_sg s)).conj (fun j => portAt s 1 i (therm_cout c i j) z t) x y = 0
    · refine sum_eq_zero fun r hr => mul_eq_zero_of_right _ <| sum_eq_zero fun r' hr' =>
        ite_eq_right_iff.2 fun e' => mul_eq_zero_of_right _ <| by_contra fun f => h ?_
      --> r : ℕ;  hr : r ∈ range ((gate (therm_sg s)).cnt x);  r' : ℕ
      --> hr' : r' ∈ range ((gate (therm_sg s)).cnt y)
      --> e' : (gate (therm_sg s)).junk x r = (gate (therm_sg s)).junk y r'
      --> f : ¬(fun j => portAt s 1 i (therm_cout c i j) z t) ((gate (therm_sg s)).junk x r) ((gate (therm_sg s)).dest x r) ((gate (therm_sg s)).dest y r') = 0
      --> ⊢ therm_sec s z x = therm_sec s t y
      rw [h4 i (mem_range.1 hi) z hz.1 x hz.2 r (mem_range.1 hr), h4 i (mem_range.1 hi) t ht.1 y ht.2 r' (mem_range.1 hr')]
      --> ⊢ therm_kept s 1 i (therm_junk (therm_gsec (therm_sg s) x) r) (therm_cout c i (therm_junk (therm_gsec (therm_sg s) x) r)) z (therm_dest (therm_gsec (therm_sg s) x) r) = therm_kept s 1 i (therm_junk (therm_gsec (therm_sg s) y) r') (therm_cout c i (therm_junk (therm_gsec (therm_sg s) y) r')) t (therm_dest (therm_gsec (therm_sg s) y) r')
      exact (kept_eq e f _).trans (congrArg (fun j => therm_kept s 1 i j (therm_cout c i j) t _) e')
  intro φ
  --> φ : ℕ → ℕ → ℝ
  --> ⊢ 0 ≤ ∑ z ∈ range (therm_nz s), ∑ t ∈ range (therm_nz s), bil (therm_nx s) (E z t) (φ z) (φ t)
  trans ∑ z ∈ range (therm_nz s), ∑ x ∈ range (therm_nx s),
    φ z x * ∑ t ∈ range (therm_nz s), ∑ y ∈ range (therm_nx s), φ t y * E z t x y
  swap
  --> ⊢ ∑ z ∈ range (therm_nz s), ∑ x ∈ range (therm_nx s), φ z x * ∑ t ∈ range (therm_nz s), ∑ y ∈ range (therm_nx s), φ t y * E z t x y ≤ …
  · exact (sum_congr rfl fun z _ => (sum_congr rfl fun x _ => mul_sum ..).trans sum_comm).le
  --> ⊢ 0 ≤ ∑ z ∈ range (therm_nz s), ∑ x ∈ range (therm_nx s), φ z x * ∑ t ∈ range (therm_nz s), ∑ y ∈ range (therm_nx s), φ t y * E z t x y
  simp only [sum_pairs h1 h2]
  --> ⊢ 0 ≤ ∑ q ∈ range (therm_nsec s), ∑ i ∈ range (therm_scnt s q), φ (therm_stz s q i) (therm_stx s q i) * ∑ q_1 ∈ range (therm_nsec s), ∑ i_1 ∈ range (therm_scnt s q_1), φ (therm_stz s q_1 i_1) (therm_stx s q_1 i_1) * E (therm_stz s q i) (therm_stz s q_1 i_1) (therm_stx s q i) (therm_stx s q_1 i_1)
  refine sum_nonneg fun q hq => ?_
  --> q : ℕ;  hq : q ∈ range (therm_nsec s)
  --> ⊢ 0 ≤ ∑ i ∈ range (therm_scnt s q), φ (therm_stz s q i) (therm_stx s q i) * ∑ q_1 ∈ range (therm_nsec s), ∑ i_1 ∈ range (therm_scnt s q_1), φ (therm_stz s q_1 i_1) (therm_stx s q_1 i_1) * E (therm_stz s q i) (therm_stz s q_1 i_1) (therm_stx s q i) (therm_stx s q_1 i_1)
  have h := h2 q (mem_range.1 hq)
  --> h : ∀ i < therm_scnt s q, (therm_stz s q i < therm_nz s ∧ therm_stx s q i < therm_nx s) ∧ therm_sec s (therm_stz s q i) (therm_stx s q i) = q ∧ therm_pos s (therm_stz s q i) (therm_stx s q i) = i
  refine (ok_psd (h5 q (mem_range.1 hq)) (E := fun i j => E (therm_stz s q i) (therm_stz s q j) (therm_stx s q i) (therm_stx s q j))
    (fun i j => hS ..) (fun i hi j hj => hE ▸ near_entry F hc hs (h i hi).1 (h j (by omega)).1 hg)
    fun i => φ (therm_stz s q i) (therm_stx s q i)).trans_eq (sum_congr rfl fun i hi => congrArg _ ?_)
  --> i : ℕ;  hi : i ∈ range (therm_scnt s q)
  --> ⊢ ∑ b ∈ range (therm_scnt s q), (fun i => …) b * (fun i j => E (therm_stz s q i) (therm_stz s q j) (therm_stx s q i) (therm_stx s q j)) i b = …
  rw [sum_eq_single_of_mem q hq]
  --> ⊢ ∀ b ∈ range (therm_nsec s), b ≠ q → ∑ i_1 ∈ range (therm_scnt s b), φ (therm_stz s b i_1) (therm_stx s b i_1) * E (therm_stz s q i) (therm_stz s b i_1) (therm_stx s q i) (therm_stx s b i_1) = 0
  refine fun q' hq' e => sum_eq_zero fun j hj => mul_eq_zero_of_right _ ?_
  --> q' : ℕ;  hq' : q' ∈ range (therm_nsec s);  e : q' ≠ q;  j : ℕ;  hj : j ∈ range (therm_scnt s q')
  --> ⊢ E (therm_stz s q i) (therm_stz s q' j) (therm_stx s q i) (therm_stx s q' j) = 0
  have a := h2 q (mem_range.1 hq) i (mem_range.1 hi)
  --> a : (therm_stz s q i < therm_nz s ∧ therm_stx s q i < therm_nx s) ∧ therm_sec s (therm_stz s q i) (therm_stx s q i) = q ∧ therm_pos s (therm_stz s q i) (therm_stx s q i) = i
  have b := h2 q' (mem_range.1 hq') j (mem_range.1 hj)
  --> b : (therm_stz s q' j < therm_nz s ∧ therm_stx s q' j < therm_nx s) ∧ therm_sec s (therm_stz s q' j) (therm_stx s q' j) = q' ∧ therm_pos s (therm_stz s q' j) (therm_stx s q' j) = j
  exact hsec a.1 b.1 (by omega)
theorem exists_of_sum_ite {n w : ℕ} {f g : ℕ → ℕ} (h : (∑ k ∈ range n, if f k = w then g k else 0) ≠ 0) :
    ∃ k < n, f k = w :=
  let ⟨k, hk, e⟩ := exists_ne_zero_of_sum_ne_zero h; ⟨k, mem_range.1 hk, (ite_ne_right_iff.1 e).1⟩
theorem lmi_holds (F : Facts_Therm_Vm) {p n g} (hp : p < therm_n 8) (hn : n < therm_ns p) (hg : g < therm_ng p n) :
    (prog p).Holds n ((prog p).lmi n g) := by
  obtain ⟨h0, h1, h2, h3, h4⟩ := (F.2.2.2.2.1 p hp n hn g hg _ (Nat.lt_succ_self _)).resolve_left (· rfl)
  --> h0 : therm_sg (therm_shape p n g) = therm_gate p n
  --> h1 : ∀ k < therm_len (therm_sz (therm_shape p n g)), (therm_zw p n g k < therm_N p 0 ∧ therm_time p 0 1 (therm_zw p n g k) ≤ n ∧ n < therm_time p 0 0 (therm_zw p n g k)) ∧ therm_d p (therm_zw p n g k) = therm_dim (therm_sz (therm_shape p n g)) k ∧ ∀ r < therm_len (therm_sz (therm_shape p n g)), k = r ∨ therm_zw p n g k ≠ therm_zw p n g r
  --> h3 : ∀ e < 2, ∀ i < therm_np (therm_shape p n g) e, ∀ r < therm_tlen p (therm_term p n g e i), (∑ k ∈ range (therm_len (therm_F p n e)), if therm_wire p n e k = therm_tw p (therm_term p n g e i) r then 1 else 0) ≠ 0 ∨ (∑ k ∈ range (therm_len (therm_sz (therm_shape p n g))), if therm_zw p n g k = therm_tw p (therm_term p n g e i) r then 1 else 0) ≠ 0
  --> h4 : ∀ a < therm_na p n, therm_pick p n g a < therm_n 7 ∧ therm_cs (therm_pick p n g a) = therm_shape p n g ∧ (∀ i < therm_np (therm_shape p n g) 0, therm_cin (therm_pick p n g a) i = therm_now p (therm_term p n g 0 i) n a) ∧ ∀ j < therm_nj (therm_gate p n), ∀ i < therm_np (therm_shape p n g) 1, therm_cout (therm_pick p n g a) i j = therm_now p (therm_term p n g 1 i) (n + 1) (therm_next p n a j)
  refine ⟨⟨(range (therm_len (therm_sz (therm_shape p n g)))).image (therm_zw p n g), image_subset_iff.2 fun k hk => ?_,
    fun k hk r hr e => ((h1 k hk).2.2 r hr).resolve_right (· e), fun w => by simp only [mem_image, mem_range]; /-> w : ℕ  ⊢ (∃ a < therm_len (therm_sz (therm_shape p n g)), therm_zw p n g a = w) ↔ ∃ k < ((prog p).lmi n g).Z.n, ((prog p).lmi n g).wire k = w -/ rfl,
    fun k hk => (h1 k hk).2.1⟩, fun e he i hi => ?_, ?_, fun a ha => ?_⟩
  --> k : ℕ;  hk : k ∈ range (therm_len (therm_sz (therm_shape p n g)))
  --> ⊢ therm_zw p n g k ∈ (prog p).wires.mid n
  · exact mem_filter.2 ((h1 k (mem_range.1 hk)).1.imp_left mem_range.2)
  --> e : ℕ;  he : e < 2;  i : ℕ;  hi : i < ((prog p).lmi n g).np e
  --> ⊢ Fits (((prog p).gate n).F e) ((prog p).lmi n g).Z ((prog p).wire n e) ((prog p).lmi n g).wire ((prog p).ω (((prog p).lmi n g).term e i)) (((prog p).lmi n g).wx e i) (((prog p).lmi n g).wz e i)
  · have := h2 e he i (Nat.lt_add_right _ hi)
    --> this : (∀ k < therm_len (therm_F p n e), (if i = therm_np (therm_shape p n g) e then 0 else therm_weight p (therm_term p n g e i) (therm_wire p n e k)) = therm_wt (therm_px (therm_shape p n g) e i) k) ∧ ∀ k < therm_len (therm_sz (therm_shape p n g)), (if i = therm_np (therm_shape p n g) e then 0 else therm_weight p (therm_term p n g e i) (therm_zw p n g k)) = therm_wt (therm_pz (therm_shape p n g) e i) k
    refine ⟨fun k hk => (if_neg hi.ne).symm.trans (this.1 k hk), fun k hk => (if_neg hi.ne).symm.trans (this.2 k hk),
      fun w hw => ?_⟩
    --> w : ℕ;  hw : (prog p).ω (((prog p).lmi n g).term e i) w ≠ 0
    --> ⊢ (∃ k < (((prog p).gate n).F e).n, (prog p).wire n e k = w) ∨ ∃ k < ((prog p).lmi n g).Z.n, ((prog p).lmi n g).wire k = w
    obtain ⟨r, hr, rfl⟩ := exists_of_sum_ite hw
    --> r : ℕ;  hr : r < therm_tlen p (((prog p).lmi n g).term e i)
    --> hw : (prog p).ω (((prog p).lmi n g).term e i) (therm_tw p (((prog p).lmi n g).term e i) r) ≠ 0
    --> ⊢ (∃ k < (((prog p).gate n).F e).n, (prog p).wire n e k = therm_tw p (((prog p).lmi n g).term e i) r) ∨ ∃ k < ((prog p).lmi n g).Z.n, ((prog p).lmi n g).wire k = therm_tw p (((prog p).lmi n g).term e i) r
    exact (h3 e he i hi r hr).imp exists_of_sum_ite exists_of_sum_ite
  --> ⊢ Fits (((prog p).gate n).F 1) ((prog p).lmi n g).Z ((prog p).wire n 1) ((prog p).lmi n g).wire 0 (((prog p).lmi n g).wx 1 (((prog p).lmi n g).np 1)) (((prog p).lmi n g).wz 1 (((prog p).lmi n g).np 1))
  · have := h2 1 one_lt_two _ (Nat.lt_succ_self _)
    simp only [if_true] at this
    --> this : (∀ k < therm_len (therm_F p n 1), 0 = therm_wt (therm_px (therm_shape p n g) 1 (therm_np (therm_shape p n g) 1)) k) ∧ ∀ k < therm_len (therm_sz (therm_shape p n g)), 0 = therm_wt (therm_pz (therm_shape p n g) 1 (therm_np (therm_shape p n g) 1)) k
    exact ⟨this.1, this.2, fun w hw => (hw rfl).elim⟩
  --> a : ℕ;  ha : a < (prog p).na n  ⊢ (long)
  · obtain ⟨c1, c2, c3, c4⟩ := h4 a ha
    --> c1 : therm_pick p n g a < therm_n 7;  c2 : therm_cs (therm_pick p n g a) = therm_shape p n g
    --> c3 : ∀ i < therm_np (therm_shape p n g) 0, therm_cin (therm_pick p n g a) i = therm_now p (therm_term p n g 0 i) n a
    --> c4 : ∀ j < therm_nj (therm_gate p n), ∀ i < therm_np (therm_shape p n g) 1, therm_cout (therm_pick p n g a) i j = therm_now p (therm_term p n g 1 i) (n + 1) (therm_next p n a j)
    --> ⊢ (long)
    have := check_psd F c1 c2 (h0.trans_lt (F.2.2.2.1 p hp n hn).1)
    rw [therm_nx, h0] at this
    exact ⟨_, _, this, fun i hi => congrArg therm_M (c3 i hi), fun j hj => ⟨rfl, fun i hi => congrArg therm_M (c4 j hj i hi)⟩⟩
theorem prog_valid (F : Facts_Therm_Vm) {p} (hp : p < therm_n 8) : (prog p).Valid := by
  obtain ⟨h1, h2, h3, h4, h5, h6⟩ := F.2.2.1 p hp
  --> h1 : ∀ o < 2, ∀ w < therm_N p o, therm_time p o 1 w ≤ therm_time p o 0 w ∧ therm_time p o 0 w < therm_ns p
  --> h2 : ∀ t < therm_N p 1, ∀ r < therm_tlen p t, therm_tw p t r < therm_N p 0 ∧ therm_time p 0 1 (therm_tw p t r) ≤ therm_time p 1 1 t ∧ therm_time p 1 0 t ≤ therm_time p 0 0 (therm_tw p t r)
  --> h3 : ∀ e < 2, ∀ w < therm_N p 0, therm_time p 0 e w < e ∨ (∑ k ∈ range (therm_len (therm_F p (therm_time p 0 e w - e) e)), if therm_wire p (therm_time p 0 e w - e) e k = w then 1 else 0) ≠ 0
  --> h4 : ∀ e < 2, ∀ t < therm_N p 1, therm_time p 1 e t < e ∨ (therm_tg p t e < therm_ng p (therm_time p 1 e t - e) ∧ therm_ti p t e < therm_np (therm_shape p (therm_time p 1 e t - e) (therm_tg p t e)) e) ∧ therm_term p (therm_time p 1 e t - e) (therm_tg p t e) e (therm_ti p t e) = t
  --> h5 : ∀ t < therm_N p 1, therm_tvar p t = 0 ∨ ∀ n < therm_time p 1 0 t, n < therm_time p 1 1 t ∨ ∀ a < therm_na p n, ∀ j < therm_nj (therm_gate p n), therm_now p t (n + 1) (therm_next p n a j) = therm_now p t n a
  --> h6 : ∀ a < therm_na p (therm_ns p), therm_pen p (therm_ns p) a 0 ≤ 0
  refine ⟨h1 0 two_pos, h1 1 one_lt_two, fun t ht w hw => ?_, fun n hn => ?_,
    fun t ht a ha j hj => congrArg therm_M ?_, h6⟩
  rotate_right
  --> t : ℕ;  ht : t ∈ (prog p).terms.mid n✝;  a : ℕ;  ha : a < (prog p).na n✝;  j : ℕ
  --> hj : j < ((prog p).gate n✝).nj  ⊢ therm_now p t (n✝ + 1) ((prog p).next n✝ a j) = therm_now p t n✝ a
  · obtain ⟨b, c, d⟩ := mem_filter.1 ht
    --> b : t ∈ range (prog p).terms.N;  c : (prog p).terms.time 1 t ≤ n✝;  d : n✝ < (prog p).terms.time 0 t
    obtain h | h := h5 t (mem_range.1 b)
    --> h : therm_tvar p t = 0
    · simp only [therm_now, h, if_true, ite_self]
    --> h : ∀ n < therm_time p 1 0 t, n < therm_time p 1 1 t ∨ ∀ a < therm_na p n, ∀ j < therm_nj (therm_gate p n), therm_now p t (n + 1) (therm_next p n a j) = therm_now p t n a
    · exact (h _ d).resolve_left c.not_gt a ha j hj
  --> t : ℕ;  ht : t < (prog p).terms.N;  w : ℕ;  hw : (prog p).ω t w ≠ 0
  --> ⊢ w < (prog p).wires.N ∧ (prog p).wires.time 1 w ≤ (prog p).terms.time 1 t ∧ (prog p).terms.time 0 t ≤ (prog p).wires.time 0 w
  · obtain ⟨r, hr, rfl⟩ := exists_of_sum_ite hw
    --> r : ℕ;  hr : r < therm_tlen p t;  hw : (prog p).ω t (therm_tw p t r) ≠ 0
    --> ⊢ therm_tw p t r < (prog p).wires.N ∧ (prog p).wires.time 1 (therm_tw p t r) ≤ (prog p).terms.time 1 t ∧ (prog p).terms.time 0 t ≤ (prog p).wires.time 0 (therm_tw p t r)
    exact h2 t ht r hr
  --> n : ℕ;  hn : n < (prog p).ns  ⊢ (prog p).Step n
  obtain ⟨g1, g2, g3, g4⟩ := F.2.2.2.1 p hp n hn
  --> g1 : therm_gate p n < therm_n 6
  --> g2 : ∀ e < 2, ∀ k < therm_len (therm_F p n e), (therm_wire p n e k < therm_N p 0 ∧ therm_time p 0 e (therm_wire p n e k) = n + e) ∧ therm_d p (therm_wire p n e k) = therm_dim (therm_F p n e) k ∧ (∀ i < therm_dim (therm_F p n e) k, therm_wpar p (therm_wire p n e k) i = therm_par (therm_F p n e) k i) ∧ ∀ r < therm_len (therm_F p n e), k = r ∨ therm_wire p n e k ≠ therm_wire p n e r
  --> g3 : ∀ e < 2, ∀ g < therm_ng p n, ∀ i < therm_np (therm_shape p n g) e, (therm_term p n g e i < therm_N p 1 ∧ therm_time p 1 e (therm_term p n g e i) = n + e) ∧ therm_tg p (therm_term p n g e i) e = g ∧ therm_ti p (therm_term p n g e i) e = i
  --> g4 : ∀ a < therm_na p n, ∀ j < therm_nj (therm_gate p n), therm_next p n a j < therm_na p (n + 1) ∧ ∀ c < 3, therm_pen p n a (min (therm_cls (therm_gate p n) j + c) 2) + therm_mu p * ↑(therm_cls (therm_gate p n) j) ≤ therm_pen p (n + 1) (therm_next p n a j) c + ∑ g ∈ range (therm_ng p n), therm_pay p n g a j
  have m {L : Life} {e w} : w ∈ L.ends n e ↔ w < L.N ∧ L.time e w = n + e := by simp [Life.ends]
  refine ⟨gate_valid F g1, fun e he => ⟨fun k hk r hr h => ((g2 e he k hk).2.2.2 r hr).resolve_right (· h),
    fun w => m.trans ⟨fun ⟨a, (b : therm_time p 0 e w = _)⟩ => ?_, fun ⟨k, hk, h⟩ => h ▸ (g2 e he k hk).1⟩,
    fun k hk => (g2 e he k hk).2.1⟩, fun e he k hk => (g2 e he k hk).2.2.1, fun g => lmi_holds F hp hn,
    fun e he f => ?_, g4⟩
  --> e : ℕ;  he : e < 2;  w : ℕ;  x✝ : w < (prog p).wires.N ∧ (prog p).wires.time e w = n + e
  --> a : w < (prog p).wires.N;  b : therm_time p 0 e w = n + e
  --> ⊢ ∃ k < (((prog p).gate n).F e).n, (prog p).wire n e k = w
  · have := (h3 e he w a).resolve_left (by omega)
    --> this : (∑ k ∈ range (therm_len (therm_F p (therm_time p 0 e w - e) e)), if therm_wire p (therm_time p 0 e w - e) e k = w then 1 else 0) ≠ 0
    rw [b, Nat.add_sub_cancel] at this
    --> this : (∑ k ∈ range (therm_len (therm_F p n e)), if therm_wire p n e k = w then 1 else 0) ≠ 0
    exact exists_of_sum_ite this
  --> e : ℕ;  he : e < 2;  f : ℕ → ℝ
  --> ⊢ ∑ t ∈ (prog p).terms.ends n e, f t = ∑ g ∈ range ((prog p).ng n), ∑ i ∈ range (((prog p).lmi n g).np e), f (((prog p).lmi n g).term e i)
  · have A (t) (ht : t ∈ (prog p).terms.ends n e) := show _ ∧ therm_term p n _ e _ = t by
      obtain ⟨a, (b : therm_time p 1 e t = _)⟩ := m.1 ht
      --> a : t < (prog p).terms.N;  b : therm_time p 1 e t = n + e
      have := (h4 e he t a).resolve_left (by omega)
      --> this : (therm_tg p t e < therm_ng p (therm_time p 1 e t - e) ∧ therm_ti p t e < therm_np (therm_shape p (therm_time p 1 e t - e) (therm_tg p t e)) e) ∧ therm_term p (therm_time p 1 e t - e) (therm_tg p t e) e (therm_ti p t e) = t
      rw [b, Nat.add_sub_cancel] at this
      --> this : (therm_tg p t e < therm_ng p n ∧ therm_ti p t e < therm_np (therm_shape p n (therm_tg p t e)) e) ∧ therm_term p n (therm_tg p t e) e (therm_ti p t e) = t
      exact this
    --> A : ∀ t ∈ (prog p).terms.ends n e, (therm_tg p t e < therm_ng p n ∧ therm_ti p t e < therm_np (therm_shape p n (therm_tg p t e)) e) ∧ therm_term p n (therm_tg p t e) e (therm_ti p t e) = t
    have B (x) (hx : x ∈ (range (therm_ng p n)).sigma fun g => range (therm_np (therm_shape p n g) e)) :=
      g3 e he _ (mem_range.1 (mem_sigma.1 hx).1) _ (mem_range.1 (mem_sigma.1 hx).2)
    --> B : ∀ x ∈ (range (therm_ng p n)).sigma fun g => range (therm_np (therm_shape p n g) e), (therm_term p n x.fst e x.snd < therm_N p 1 ∧ therm_time p 1 e (therm_term p n x.fst e x.snd) = n + e) ∧ therm_tg p (therm_term p n x.fst e x.snd) e = x.fst ∧ therm_ti p (therm_term p n x.fst e x.snd) e = x.snd
    rw [sum_sigma']
    --> ⊢ ∑ t ∈ (prog p).terms.ends n e, f t = ∑ x ∈ (range ((prog p).ng n)).sigma fun g => range (((prog p).lmi n g).np e), f (((prog p).lmi n x.fst).term e x.snd)
    exact sum_nbij' (fun t => ⟨therm_tg p t e, therm_ti p t e⟩) (fun x => therm_term p n x.1 e x.2)
      (fun t ht => mem_sigma.2 ((A t ht).1.imp mem_range.2 mem_range.2)) (fun x hx => m.2 (B x hx).1)
      (fun t ht => (A t ht).2) (fun x hx => by simp only [(B x hx).2]) fun t ht => congrArg f (A t ht).2.symm
end
end Neel.Therm
end
section -- Strip.Loop
namespace Neel.Strip
open Matrix Neel.Ring
variable {C 𝕜 : Type} [Fintype C] [DecidableEq C] [CommRing 𝕜] {n L m : ℕ} {u : Fin n → Tri C 𝕜}
theorem loop_eq (u : Fin n → Tri C 𝕜) : loop u = (List.ofFn u).prod.h + ∑ c, (List.ofFn u).prod.n c c := by
  have := List.prod_hom (.ofFn u) (⟨⟨Tri.mat, Tri.mat_one⟩, Tri.mat_mul⟩ : Tri C 𝕜 →* _)
  --> this : (List.map (⇑{ toFun := Tri.mat, map_one' := ⋯, map_mul' := ⋯ }) (List.ofFn u)).prod = { toFun := Tri.mat, map_one' := ⋯, map_mul' := ⋯ } (List.ofFn u).prod
  simp only [List.map_ofFn, Function.comp_def, MonoidHom.coe_mk, OneHom.coe_mk] at this
  --> this : (List.ofFn fun x => (u x).mat).prod = (List.ofFn u).prod.mat
  rw [loop, this]
  --> ⊢ (List.ofFn u).prod.mat.trace.c2 = (List.ofFn u).prod.h + ∑ c, (List.ofFn u).prod.n c c
  simp [trace, Tri.mat]
theorem loop_map {𝕜' : Type} [CommRing 𝕜'] (f : 𝕜 →+* 𝕜') (u : Fin n → Tri C 𝕜) :
    loop (fun i => (u i).map f) = f (loop u) := by
  have e (x : Tri C 𝕜) : (x.map f).mat = (Jet.hom f).mapMatrix x.mat := by ext (_ | c) (_ | d) <;> simp [Tri.mat]
  have := List.prod_hom (.ofFn fun i => (u i).mat) (Jet.hom f).mapMatrix
  --> this : (List.map (⇑(Jet.hom f).mapMatrix) (List.ofFn fun i => (u i).mat)).prod = (Jet.hom f).mapMatrix (List.ofFn fun i => (u i).mat).prod
  rw [List.map_ofFn, Function.comp_def] at this
  --> this : (List.ofFn fun x => (Jet.hom f).mapMatrix (u x).mat).prod = …
  simp only [loop, e, this]
  --> ⊢ ((Jet.hom f).mapMatrix (List.ofFn fun i => (u i).mat).prod).trace.c2 = f (List.ofFn fun i => (u i).mat).prod.trace.c2
  simp [trace]
theorem loop_zero (i) (h : (u i).mat = 0) : loop u = 0 := by
  rw [loop, List.prod_eq_zero (List.mem_ofFn.2 ⟨i, h⟩), trace_zero, Jet.zero_c2]
theorem loop_columns {u : Fin (L * m) → Tri C 𝕜} {A B : Fin L → Tri C 𝕜} {a b : ℕ} (ha : a ≤ b) (hb : b < m)
    (h : ∀ y g, u (finProdFinEquiv (y, g)) = (if a = g then A y else 1) * if b = g then B y else 1) :
    loop u = loop fun y => A y * B y := by
  have one (A B : Tri C 𝕜) (m) : (List.ofFn fun g : Fin m => (if a = g then A else 1) * if b = g then B else 1).prod =
      (if a < m then A else 1) * if b < m then B else 1 := by
    induction m with
    --> u : Fin (L * m) → Tri C 𝕜;  hb : b < m;  h : ∀ (y : Fin L) (g : Fin m), …
    --> ⊢ … = (if a < 0 then A else 1) * if b < 0 then B else 1
    | zero => simp
    | succ m ih =>
      --> ih : (List.ofFn fun g => (if a = ↑g then A else 1) * if b = ↑g then B else 1).prod = (if a < m then A else 1) * if b < m then B else 1
      --> ⊢ … = (if a < m + 1 then A else 1) * if b < m + 1 then B else 1
      simp only [List.ofFn_succ', List.prod_concat, Fin.val_castSucc, Fin.val_last, ih]
      --> ⊢ ((if a < m then A else 1) * if b < m then B else 1) * ((if a = m then A else 1) * if b = m then B else 1) = …
      grind [mul_one, one_mul]
  have e (y : Fin L) (g : Fin m) (p) : ⟨y * m + g, p⟩ = finProdFinEquiv (y, g) := Fin.ext (by simp; /-> y : Fin L;  g : Fin m;  p : ↑y * m + ↑g < L * m  ⊢ ↑y * m + ↑g = ↑g + m * ↑y -/ ring)
  simp only [loop_eq, List.ofFn_mul, List.prod_flatten, List.map_ofFn, Function.comp_def, e, h, one, hb, ha.trans_lt hb, if_true]
section Splits
variable {I : Type} [Fintype I] {D : I → Type} [∀ i, Fintype (D i)] [∀ i, DecidableEq (D i)] {e : ∀ i, D i → C}
end Splits
end Neel.Strip
end -- Strip.Loop
section -- Strip.Str
namespace Neel.Strip
open Numerics Neel.Ring Finset
noncomputable section
section
variable {C 𝕜 : Type} [Fintype C] [DecidableEq C] [CommRing 𝕜] (u : ℕ → Tri C 𝕜)
noncomputable def seg (a n : ℕ) := ((List.range' a n).map u).prod
noncomputable def starts (X Y : Tri C 𝕜) := X.h * Y.m + ∑ c, X.p c * Y.q c + (X.n * Y.y).trace
end
noncomputable def str (x : ℕ) : (r c a b : ℕ) → Jet ℝ
  | 0, c, a, b => jet (row_W x c 0 a b)
  | r + 1, c, a, b => ∑ e ∈ range (row_w x),
    jet (row_W x c (e + 1) (a % row_d x) (b % row_d x)) * str x r (e + 1) (a / row_d x) (b / row_d x)
variable {x r a b L : ℕ}
end
end Neel.Strip
end
section -- Strip.Symm
namespace Neel.Strip
open Matrix Numerics Neel.Ring Jet
noncomputable section
noncomputable def Good (r : ℝ) (a b : Jet ℝ) : Prop := b = a ∧ r • a = a
namespace Good
variable {r : ℝ} {a b c d : Jet ℝ}
end Good
noncomputable def rel (x s t : ℕ) : ℝ := row_par x s * row_par x t
variable {k j i x L s t u v : ℕ}
variable (F : Facts_Strip_Data)
include F
end
end Neel.Strip
end
section -- Ring.Len
namespace Neel.Ring
run_prune
open Matrix
noncomputable abbrev J := Jet ℝ
noncomputable abbrev JJ := Jet J
namespace Jet
section
variable {R ι : Type} {x y : Jet R} {n : ℕ}
@[simps] noncomputable def seq (f : ℕ → R) : Jet R := ⟨f 0, f 1, f 2⟩
noncomputable def co : ℕ → Jet R → R
  | 0 => c0
  | 1 => c1
  | _ => c2
@[simp] theorem co0 : co 0 x = x.c0 := rfl
@[simp] theorem co1 : co 1 x = x.c1 := rfl
@[simp] theorem co2 : co 2 x = x.c2 := rfl
theorem all3 {p : ℕ → Prop} : (∀ n < 3, p n) ↔ p 0 ∧ p 1 ∧ p 2 :=
  ⟨fun h => ⟨h 0 (by omega), h 1 (by omega), h 2 (by omega)⟩, fun | h, 0, _ => h.1 | h, 1, _ => h.2.1 | h, 2, _ => h.2.2⟩
theorem co_seq {f : ℕ → R} : ∀ {n}, n < 3 → co n (seq f) = f n := @(all3.2 ⟨rfl, rfl, rfl⟩)
noncomputable instance [PartialOrder R] : PartialOrder (Jet R) := .lift (fun x => (x.c0, x.c1, x.c2)) fun x y h => by simpa [Jet.ext_iff] using h
theorem le_def [PartialOrder R] : x ≤ y ↔ x.c0 ≤ y.c0 ∧ x.c1 ≤ y.c1 ∧ x.c2 ≤ y.c2 := .rfl
theorem le_co [PartialOrder R] : x ≤ y ↔ ∀ n < 3, co n x ≤ co n y := by rw [all3]; /-> ⊢ x ≤ y ↔ co 0 x ≤ co 0 y ∧ co 1 x ≤ co 1 y ∧ co 2 x ≤ co 2 y -/ rfl
variable [Ring R]
@[simp] theorem co_add : co n (x + y) = co n x + co n y := by rcases n with _ | _ | _ <;> rfl
@[simp] theorem co_sub : co n (x - y) = co n x - co n y := by rcases n with _ | _ | _ <;> rfl
@[simp] theorem co_smul [SMul ι R] (c : ι) : co n (c • x) = c • co n x := by rcases n with _ | _ | _ <;> rfl
@[simp] theorem co_sum (s : Finset ι) (f : ι → Jet R) : co n (∑ i ∈ s, f i) = ∑ i ∈ s, co n (f i) :=
  map_sum (AddMonoidHom.mk' (co n) fun _ _ => co_add) f s
noncomputable instance [PartialOrder R] [IsOrderedRing R] : IsOrderedRing (Jet R) :=
  have : IsOrderedAddMonoid (Jet R) := { add_le_add_left _ _ h _ := by simpa [le_def] using h }
  have : ZeroLEOneClass (Jet R) := ⟨by simp [le_def]⟩
  .of_mul_nonneg fun _ _ ⟨a, b, c⟩ ⟨d, e, f⟩ => ⟨mul_nonneg a d, add_nonneg (mul_nonneg a e) (mul_nonneg b d),
    add_nonneg (add_nonneg (mul_nonneg a f) (mul_nonneg b e)) (mul_nonneg c d)⟩
end
variable {x y s : J}
noncomputable instance : IsOrderedModule ℝ J := .of_smul_nonneg fun _ h _ k => ⟨mul_nonneg h k.1, mul_nonneg h k.2.1, mul_nonneg h k.2.2⟩
noncomputable instance : IsOrderedModule ℝ JJ := .of_smul_nonneg fun _ h _ k => ⟨smul_nonneg h k.1, smul_nonneg h k.2.1, smul_nonneg h k.2.2⟩
noncomputable instance : ZeroLEOneClass J := inferInstance
noncomputable instance : AddLeftMono J := inferInstance
noncomputable instance : AddRightMono J := inferInstance
noncomputable instance : PosMulMono J := inferInstance
noncomputable instance : MulPosMono J := inferInstance
noncomputable instance : CharZero J := RingHom.charZero (⟨⟨⟨c0, rfl⟩, fun _ _ => rfl⟩, rfl, fun _ _ => rfl⟩ : J →+* ℝ)
noncomputable instance : Lattice J where
  sup x y := ⟨x.c0 ⊔ y.c0, x.c1 ⊔ y.c1, x.c2 ⊔ y.c2⟩
  inf x y := ⟨x.c0 ⊓ y.c0, x.c1 ⊓ y.c1, x.c2 ⊓ y.c2⟩
  le_sup_left := by simp [le_def]
  le_sup_right := by simp [le_def]
  inf_le_left := by simp [le_def]
  inf_le_right := by simp [le_def]
  sup_le := by simp +contextual [le_def]
  le_inf := by simp +contextual [le_def]
@[simp] theorem abs_c0 : |x|.c0 = |x.c0| := rfl
@[simp] theorem abs_c1 : |x|.c1 = |x.c1| := rfl
@[simp] theorem abs_c2 : |x|.c2 = |x.c2| := rfl
theorem abs_mul_le : |x * y| ≤ |x| * |y| := by
  simp only [le_def, abs_c0, abs_c1, abs_c2, mul_c0, mul_c1, mul_c2, ← abs_mul, le_rfl, abs_add_le, abs_add_three, and_self]
theorem abs_sub_le : |x - y| ≤ |x| + |y| := by grw [sub_eq_add_neg, abs_add_le, abs_neg]
theorem abs_sum_le {ι : Type} (s : Finset ι) (f : ι → J) : |∑ i ∈ s, f i| ≤ ∑ i ∈ s, |f i| :=
  s.le_sum_of_subadditive _ abs_zero.le abs_add_le f
theorem abs_smul_le {c : ℝ} (h : 0 ≤ c) (k : |x| ≤ y) : |c • x| ≤ c • y :=
  (smul_le_smul_of_nonneg_left k h).trans_eq' (by ext <;> simp [abs_of_nonneg h])
@[simps!] noncomputable def sqrt (x : J) : J := x.map (√·)
@[simp] theorem sqrt_one : sqrt 1 = 1 := by ext <;> simp
theorem sqrt_nonneg : 0 ≤ x.sqrt := by simp [le_def]
theorem sqrt_smul {c : ℝ} (h : 0 ≤ c) : (c • x).sqrt = √c • x.sqrt := by ext <;> simp [h]
@[gcongr] theorem sqrt_mono (h : x ≤ y) : x.sqrt ≤ y.sqrt :=
  ⟨Real.sqrt_le_sqrt h.1, Real.sqrt_le_sqrt h.2.1, Real.sqrt_le_sqrt h.2.2⟩
@[gcongr] theorem tail_mono (h : x ≤ y) : x.tail ≤ y.tail := ⟨le_rfl, h.2⟩
theorem tail_nonneg (h : 0 ≤ x) : 0 ≤ x.tail := tail_mono h
theorem smul_eq (c : ℝ) : c • x = const c * x := by ext <;> simp
@[gcongr] theorem const_mono {a b : ℝ} (h : a ≤ b) : const a ≤ const b := ⟨h, le_rfl⟩
theorem const_nonneg {a : ℝ} (h : 0 ≤ a) : 0 ≤ const a := const_mono h
@[simps] noncomputable def had (x y : J) : J := ⟨x.c0 * y.c0, x.c1 * y.c1, x.c2 * y.c2⟩
@[gcongr] theorem had_mono {a b : J} (h : x ≤ a) (k : y ≤ b) (y0 : 0 ≤ y) (a0 : 0 ≤ a) : x.had y ≤ a.had b :=
  ⟨mul_le_mul h.1 k.1 y0.1 a0.1, mul_le_mul h.2.1 k.2.1 y0.2.1 a0.2.1, mul_le_mul h.2.2 k.2.2 y0.2.2 a0.2.2⟩
theorem had_self_nonneg : 0 ≤ x.had x := by simp [le_def, mul_self_nonneg]
noncomputable abbrev sqr (x : J) : J := x.had x
theorem sqrt_le : x.sqrt ≤ y ↔ 0 ≤ y ∧ x ≤ y.sqr := by
  simp only [le_def, sqrt_c0, sqrt_c1, sqrt_c2, Real.sqrt_le_iff, sq]
  --> ⊢ (0 ≤ y.c0 ∧ x.c0 ≤ y.c0 * y.c0) ∧ (0 ≤ y.c1 ∧ x.c1 ≤ y.c1 * y.c1) ∧ 0 ≤ y.c2 ∧ x.c2 ≤ y.c2 * y.c2 ↔ (c0 0 ≤ y.c0 ∧ c1 0 ≤ y.c1 ∧ c2 0 ≤ y.c2) ∧ x.c0 ≤ (sqr y).c0 ∧ x.c1 ≤ (sqr y).c1 ∧ x.c2 ≤ (sqr y).c2
  tauto
noncomputable def geom (x : J) : J := ⟨1 / (1 - x.c0), x.c1 / (1 - x.c0) ^ 2, (x.c1 ^ 2 / (1 - x.c0) + x.c2) / (1 - x.c0) ^ 2⟩
theorem geom_eq (h : s.c0 < 1) : s.geom - s * s.geom = 1 := by
  have := sub_pos.2 h
  --> this : 0 < 1 - s.c0
  ext <;> simp [geom] <;> field
theorem le_of_le_mul (s0 : 0 ≤ s) (s1 : s.c0 < 1) (h : x - s * x ≤ y - s * y) : x ≤ y := by
  obtain ⟨-, a, b⟩ := le_def.1 s0
  --> a : c1 0 ≤ s.c1;  b : c2 0 ≤ s.c2
  obtain ⟨h0, h1, h2⟩ := le_def.1 h
  --> h0 : (x - s * x).c0 ≤ (y - s * y).c0;  h1 : (x - s * x).c1 ≤ (y - s * y).c1
  --> h2 : (x - s * x).c2 ≤ (y - s * y).c2
  simp only [sub_c0, sub_c1, sub_c2, mul_c0, mul_c1, mul_c2, zero_c1, zero_c2] at *
  --> a : 0 ≤ s.c1;  b : 0 ≤ s.c2;  h0 : x.c0 - s.c0 * x.c0 ≤ y.c0 - s.c0 * y.c0
  --> h1 : x.c1 - (s.c0 * x.c1 + s.c1 * x.c0) ≤ y.c1 - (s.c0 * y.c1 + s.c1 * y.c0)
  --> h2 : x.c2 - (s.c0 * x.c2 + s.c1 * x.c1 + s.c2 * x.c0) ≤ y.c2 - (s.c0 * y.c2 + s.c1 * y.c1 + s.c2 * y.c0)
  have e0 : x.c0 ≤ y.c0 := by nlinarith only [h0, s1]
  have e1 : x.c1 ≤ y.c1 := by nlinarith only [h1, s1, a, e0]
  exact le_def.2 ⟨e0, e1, by nlinarith only [h2, s1, a, b, e0, e1]⟩
theorem geom_nonneg (s0 : 0 ≤ s) (s1 : s.c0 < 1) : 0 ≤ s.geom := le_of_le_mul s0 s1 (by simp [geom_eq s1])
theorem exists_inv (h : |x - 1| ≤ s) (s1 : s.c0 < 1) : ∃ v, v * x = 1 ∧ |v| ≤ s.geom := by
  have : x.c0 ≠ 0 := fun e => by simpa [e] using h.1.trans_lt s1
  have hv : (1 - x).geom * x = 1 := by ext <;> simp [geom] <;> field
  refine ⟨_, hv, le_of_le_mul ((abs_nonneg _).trans h) s1 ?_⟩
  --> ⊢ |geom (1 - x)| - s * |geom (1 - x)| ≤ geom s - s * geom s
  grw [geom_eq s1, sub_le_iff_le_add, ← h, ← abs_mul_le, sub_mul, mul_comm x, hv]
  --> ⊢ |geom (1 - x)| ≤ 1 + |1 - 1 * geom (1 - x)|
  simpa [abs_of_nonneg] using abs_sub_le (x := 1) (y := 1 - (1 - x).geom)
end Jet
open Jet
variable {ι κ : Type} {b c p q : J}
variable [Fintype ι] [Fintype κ] (x y : ι → J) (X Y : Matrix ι κ J)
noncomputable def ssq : J := ∑ i, (x i).had (x i)
noncomputable def len : J := (ssq x).sqrt
noncomputable def hdot : J := ∑ i, (x i).had (y i)
noncomputable def frob : J := ∑ i, ssq (X i)
variable {x y X}
noncomputable def proj (x y : ι → J) : J := ∑ i, (x i).c0 • y i
noncomputable def Jet.recip (t : J) : J := (1 + t.c0) • t.geom
variable {t : J}
end Neel.Ring
end
section -- Ring.Norm
namespace Neel.Ring
run_prune
open Matrix Kronecker Finset Jet
variable {𝕜 𝕜' 𝕜'' ι A B X Y X' Y' : Type} [CommRing 𝕜] [CommRing 𝕜'] [CommRing 𝕜''] [Fintype A] [Fintype B]
noncomputable def transfer (x : A → Matrix X Y 𝕜) (y : A → Matrix X' Y' 𝕜) : Matrix (X × X') (Y × Y') 𝕜 := ∑ s, x s ⊗ₖ y s
variable [Fintype X] [Fintype Y] [Fintype X'] [Fintype Y']
noncomputable def ip (x y : Matrix X Y 𝕜) : 𝕜 := trace (xᵀ * y)
variable [PartialOrder 𝕜] [PartialOrder 𝕜'] [PartialOrder 𝕜''] [Algebra ℝ 𝕜] [Algebra ℝ 𝕜'] [Algebra ℝ 𝕜'']
end Neel.Ring
end -- Ring.Norm
section -- Ring.Coef
namespace Neel.Ring
run_prune
open Matrix Finset Jet
variable {ι C D X Y Z : Type} {n : ℕ} {x y : J} {S T : Matrix X Y J}
variable [Fintype ι] [Fintype C] [Fintype D] [Fintype Y]
variable [Fintype X] [Fintype Z]
end Neel.Ring
end
section -- Vm.Api
namespace Neel.Vm.Api
open Matrix Numerics Finset Eng
noncomputable section
variable {q : ℕ} {V : Type} [AddCommGroup V] [Module ℝ V] (val : ℕ → Val q) (P : ℕ → ℕ → V → Prop)
variable {val P} {key ty ty' n n' h k : ℕ} {c c' : ℕ → ℝ} {a b a' b' : ℕ → ℕ} {X Y : V} {A : Mat q} {u : Thin q} {r : ℝ}
  {z z' : ℕ → ℕ → ℕ → ℕ → ℕ} {e e' : ℕ → ℕ → ℕ} {p : Prop} [Decidable p]
theorem cons_spec {w x r} (h : eng_cons w x r ≠ 0) : r ≠ 0 ∧ eng_cons w x r % w = x ∧ eng_cons w x r / w = r := by
  unfold eng_cons at *
  --> h : (if r ≠ 0 ∧ x < w then x + w * r else 0) ≠ 0
  --> ⊢ r ≠ 0 ∧ (if r ≠ 0 ∧ x < w then x + w * r else 0) % w = x ∧ (if r ≠ 0 ∧ x < w then x + w * r else 0) / w = r
  split_ifs at h ⊢ with k
  --> k : r ≠ 0 ∧ x < w;  h : x + w * r ≠ 0  ⊢ r ≠ 0 ∧ (x + w * r) % w = x ∧ (x + w * r) / w = r
  · simp [k, Nat.mod_eq_of_lt, Nat.add_mul_div_left _ _ (Nat.zero_lt_of_lt k.2)]
  --> k : ¬(r ≠ 0 ∧ x < w);  h : 0 ≠ 0  ⊢ r ≠ 0 ∧ 0 % w = x ∧ 0 / w = r
  · omega
theorem skip_ite {X Y Z : Val q} (ne : Nat.beq h k = false) (e : Y = Z) : (if h = k then X else Y) = Z :=
  (if_neg (Nat.ne_of_beq_eq_false ne)).trans e
theorem Sound.le {luck} (s : Sound val luck) (e : key ≠ 0 → val key = ⟨0, 0, r⟩) (h : vm_has q key = 1) : r ≤ vm_bound luck (vm_claim q key) :=
  (congrArg Val.real (e fun k => by simp [vm_has, k] at h)).ge.trans (s _ h)
namespace Terms
theorem zero [h : Lax P] : Terms P 0 (fun _ => 0) (fun _ => 0) (fun _ => 0) 0 := ⟨0, rfl, fun _ => h.out ..⟩
theorem one (x : P h k X) : Terms P 1 (fun _ => 1) (fun _ => h) (fun _ => k) X :=
  ⟨fun _ => X, by rw [sum_range_one, one_smul], fun _ => x⟩
section
variable (x : k ≠ 0 → val k = ⟨0, u, 0⟩)
include x
theorem weighs : Weighs val 1 k (mass u) := fun h => by rw [x h]
theorem lin : Is val 1 k u := fun _ h => by rw [x h]; /-> ⊢ u = apply val (1 % 8) (1 / 8) { mat := 0, thin := u, real := 0 }.thin -/ rfl
theorem mixed (s) : Is val (8 * s + 2) k (mix s u) := fun _ h => by simp [x h, apply, Nat.mul_add_div]
theorem mul (n) {v} (e : key ≠ 0 → v = apply val n key u) : Is val (eng_cons 8 n key) k v := fun a h => by
  --> ⊢ v = apply val (eng_cons 8 n key % 8) (eng_cons 8 n key / 8) (val k).thin
  obtain ⟨a, b, c⟩ := cons_spec a
  --> a : key ≠ 0;  b : eng_cons 8 n key % 8 = n;  c : eng_cons 8 n key / 8 = key
  rw [x h, b, c, e a]
theorem mul4 (key) : Is val (eng_cons 8 4 key) k (input q key • u) := mul x 4 fun _ => rfl
theorem mul5 (key) : Is val (eng_cons 8 5 key) k ((input q key)ᵀ • u) := mul x 5 fun _ => rfl
theorem mul6 (y : key ≠ 0 → val key = ⟨A, 0, 0⟩) : Is val (eng_cons 8 6 key) k (A • u) := mul x 6 fun h => by simp [apply, factor, turn, y h]
theorem mul7 (y : key ≠ 0 → val key = ⟨A, 0, 0⟩) : Is val (eng_cons 8 7 key) k (Aᵀ • u) := mul x 7 fun h => by simp [apply, factor, turn, y h]
theorem mul8 (v key) : Is val (eng_cons 8 (4 + v % 2) key) k (turn v (input q key) • u) := by
  rcases v.mod_two_eq_zero_or_one with h | h <;> rw [turn, h]
  --> h : v % 2 = 0
  --> ⊢ Is val (eng_cons 8 (4 + 0) key) k ((if 0 = 0 then input q key else (input q key)ᵀ) • u)
  exacts [mul4 x _, mul5 x _]
theorem mul10 (v) (y : key ≠ 0 → val key = ⟨A, 0, 0⟩) : Is val (eng_cons 8 (6 + v % 2) key) k (turn v A • u) := by
  rcases v.mod_two_eq_zero_or_one with h | h <;> rw [turn, h]
  --> h : v % 2 = 0  ⊢ Is val (eng_cons 8 (6 + 0) key) k ((if 0 = 0 then A else Aᵀ) • u)
  exacts [mul6 x y, mul7 x y]
end
theorem smul (r : ℝ) (x : Terms P n c a b X) : Terms P n (fun t => r * c t) a b (r • X) := by
  obtain ⟨A, rfl, h⟩ := x
  --> A : ℕ → V;  h : ∀ (t : ℕ), P (a t) (b t) (A t)
  --> ⊢ Terms P n (fun t => r * c t) a b (r • ∑ t ∈ range n, c t • A t)
  exact ⟨A, smul_sum.trans (sum_congr rfl fun t _ => smul_smul _ _ _), h⟩
theorem neg (x : Terms P n c a b X) : Terms P n (fun t => -c t) a b (-X) := by
  simpa only [neg_one_mul, neg_one_smul] using x.smul (-1)
theorem add (x : Terms P n c a b X) (y : Terms P n' c' a' b' Y) :
    Terms P (n + n') (fun t => if t < n then c t else c' (t - n)) (fun t => if t < n then a t else a' (t - n))
      (fun t => if t < n then b t else b' (t - n)) (X + Y) := by
  obtain ⟨A, rfl, h⟩ := x
  --> A : ℕ → V;  h : ∀ (t : ℕ), P (a t) (b t) (A t)
  --> ⊢ Terms P (n + n') … … … (∑ t ∈ range n, c t • A t + Y)
  obtain ⟨A', rfl, h'⟩ := y
  --> A' : ℕ → V;  h' : ∀ (t : ℕ), P (a' t) (b' t) (A' t)
  --> ⊢ Terms P (n + n') … … … (∑ t ∈ range n, c t • A t + ∑ t ∈ range n', c' t • A' t)
  refine ⟨fun t => if t < n then A t else A' (t - n), ?_, fun t => ?_⟩
  --> ⊢ ∑ t ∈ range n, c t • A t + ∑ t ∈ range n', c' t • A' t = ∑ t ∈ range (n + n'), … t • (fun t => if t < n then A t else A' (t - n)) t
  · rw [sum_range_add]
    --> ⊢ … = ∑ x ∈ range n, … x • … x + ∑ x ∈ range n', (fun t => if t < n then c t else c' (t - n)) (n + x) • (fun t => if t < n then A t else A' (t - n)) (n + x)
    exact congrArg₂ _ (sum_congr rfl fun t k => by simp only [if_pos (mem_range.1 k)])
      (by simp only [if_neg (Nat.not_lt.2 (Nat.le_add_right _ _)), Nat.add_sub_cancel_left])
  --> t : ℕ  ⊢ P (… t) (… t) ((fun t => if t < n then A t else A' (t - n)) t)
  · dsimp only; split_ifs; /-> h✝ : t < n  ⊢ P (a t) (b t) (A t) -/ exacts [h _, h' _]
theorem sub (x : Terms P n c a b X) (y : Terms P n' c' a' b' Y) :
    Terms P (n + n') (fun t => if t < n then c t else -c' (t - n)) (fun t => if t < n then a t else a' (t - n))
      (fun t => if t < n then b t else b' (t - n)) (X - Y) := sub_eq_add_neg X Y ▸ x.add y.neg
theorem pad (x : Terms P n c a b X) (le : n ≤ k) : Terms P k (fun t => if t < n then c t else 0) a b X := by
  obtain ⟨A, rfl, h⟩ := x
  --> A : ℕ → V;  h : ∀ (t : ℕ), P (a t) (b t) (A t)
  --> ⊢ Terms P k (fun t => if t < n then c t else 0) a b (∑ t ∈ range n, c t • A t)
  refine ⟨A, sum_subset_zero_on_sdiff (range_mono le) (fun t k => ?_) fun t k => by simp only [if_pos (mem_range.1 k)], h⟩
  --> le : n ≤ k✝;  t : ℕ;  k : t ∈ range k✝ \ range n  ⊢ (fun t => if t < n then c t else 0) t • A t = 0
  simp only [if_neg (mem_range.not.1 (mem_sdiff.1 k).2)]
  --> ⊢ 0 • A t = 0
  exact zero_smul ℝ _
theorem ite (p : Prop) [Decidable p] (x : Terms P n c a b X) (y : Terms P n' c' a' b' Y) :
    Terms P (max n n') (fun t => if p then if t < n then c t else 0 else if t < n' then c' t else 0)
      (fun t => if p then a t else a' t) (fun t => if p then b t else b' t) (if p then X else Y) := by
  by_cases h : p
  --> h : p
  · simpa only [if_pos h] using x.pad (le_max_left n n')
  --> h : ¬p
  · simpa only [if_neg h] using y.pad (le_max_right n n')
theorem sum (N : ℕ) {c : ℕ → ℕ → ℝ} {a b : ℕ → ℕ → ℕ} {X : ℕ → V} (x : ∀ i, Terms P n (c i) (a i) (b i) (X i)) :
    Terms P (N * n) (fun t => c (t / n) (t % n)) (fun t => a (t / n) (t % n)) (fun t => b (t / n) (t % n)) (∑ i ∈ range N, X i) := by
  choose A e h using x
  --> A : ℕ → ℕ → V;  e : ∀ (i : ℕ), X i = ∑ t ∈ range n, c i t • A i t
  --> h : ∀ (i t : ℕ), P (a i t) (b i t) (A i t)
  refine ⟨fun t => A (t / n) (t % n), ?_, fun t => h _ _⟩
  --> ⊢ ∑ i ∈ range N, X i = ∑ t ∈ range (N * n), (fun t => c (t / n) (t % n)) t • (fun t => A (t / n) (t % n)) t
  simp only [e, Finset.sum_range]
  --> ⊢ ∑ i, ∑ i_1, c ↑i ↑i_1 • A ↑i ↑i_1 = ∑ i, c (↑i / n) (↑i % n) • A (↑i / n) (↑i % n)
  rw [← Fintype.sum_prod_type', ← finProdFinEquiv.symm.sum_comp]
  --> ⊢ ∑ i, c ↑(finProdFinEquiv.symm i).1 ↑(finProdFinEquiv.symm i).2 • A ↑(finProdFinEquiv.symm i).1 ↑(finProdFinEquiv.symm i).2 = …
  rfl
end Terms
namespace Holds
theorem of0 {X} : Holds val 0 n c a b z e X := {}
theorem none : Holds val 0 0 (fun _ => 0) (fun _ => 0) (fun _ => 0) (fun _ _ _ _ => 0) (fun _ _ => 0) ⟨0, 0, 0⟩ := {}
theorem of1 (h : p → Terms (Is val) n c a b u) : Holds val (if p then 1 else 0) n c a b z e ⟨0, u, 0⟩ := by
  split_ifs with k
  --> k : p  ⊢ Holds val 1 n c a b z e { mat := 0, thin := u, real := 0 }
  exacts [{ node _ := h k }, {}]
theorem of5 (h : p → Terms (Weighs val) n c a b r) : Holds val (if p then 5 else 0) n c a b z e ⟨0, 0, r⟩ := by
  split_ifs with k
  --> k : p  ⊢ Holds val 5 n c a b z e { mat := 0, thin := 0, real := r }
  exacts [{ claim _ := h k }, {}]
theorem of2 (h : A = leaf q z e) : Holds val 2 n c a b z e ⟨A, 0, 0⟩ := { full _ := h }
theorem of3 (h : A = dleaf q z e) : Holds val 3 n c a b z e ⟨A, 0, 0⟩ := { diag _ := h }
theorem of4 {p} {_ : DecidablePred p} (h : u = source q n p) : Holds val 4 n c a b z (fun I _ => if p I then 1 else 0) ⟨0, u, 0⟩ :=
  { src _ := by simp [h] }
theorem ite {X Y} (x : Holds val ty n c a b z e X) (y : Holds val ty' n' c' a' b' z' e' Y) :
    Holds val (if k = h then ty else ty') (if k = h then n else n') (fun t => if k = h then c t else c' t)
      (fun t => if k = h then a t else a' t) (fun t => if k = h then b t else b' t) (fun I i K j => if k = h then z I i K j else z' I i K j)
      (fun I K => if k = h then e I K else e' I K) (if k = h then X else Y) := by
  by_cases h : k = h
  --> h : k = h✝
  --> ⊢ Holds val (if k = h✝ then ty else ty') (if k = h✝ then n else n') (fun t => if k = h✝ then c t else c' t) (fun t => if k = h✝ then a t else a' t) (fun t => if k = h✝ then b t else b' t) (fun I i K j => if k = h✝ then z I i K j else z' I i K j) (fun I K => if k = h✝ then e I K else e' I K) (if k = h✝ then X else Y)
  · simpa only [if_pos h] using x
  --> h : ¬k = h✝
  --> ⊢ Holds val (if k = h✝ then ty else ty') (if k = h✝ then n else n') (fun t => if k = h✝ then c t else c' t) (fun t => if k = h✝ then a t else a' t) (fun t => if k = h✝ then b t else b' t) (fun I i K j => if k = h✝ then z I i K j else z' I i K j) (fun I K => if k = h✝ then e I K else e' I K) (if k = h✝ then X else Y)
  · simpa only [if_neg h] using y
end Holds
end
end Neel.Vm.Api
end
section -- Loop.SysSol
namespace Neel.Eqs
open Matrix Numerics Eng Vm Api
noncomputable section
alias M_eq := M.eq_def
alias E_eq := E.eq_def
alias F_eq := F.eq_def
alias K_eq := K.eq_def
alias e_eq := e.eq_def
alias g_eq := g.eq_def
alias w_eq := w.eq_def
alias Q_eq := Q.eq_def

-- Left out here: 87 repetitive declarations (A_eq, Dg_eq, Top_eq, …, Dg_val).
variable (q : ℕ)
theorem Top_val ( «u» : ℕ) (h_ : sys_Top_k q «u» ≠ 0) : keyed (pick q) (sys_Top_k q «u») = (Val.mk (Top q  «u») 0 0 : Val q) := by
  unfold sys_Top_k sys_0k1 at h_ ⊢
  --> h_ : eng_cons 256 22 (eng_cons 16777216 u 1) ≠ 0
  --> ⊢ keyed (pick q) (eng_cons 256 22 (eng_cons 16777216 u 1)) = { mat := Top q u, thin := 0, real := 0 }
  obtain ⟨h_, a_0, b_0⟩ := cons_spec h_; obtain ⟨h_, a_1, b_1⟩ := cons_spec h_
  --> h_✝ : eng_cons 16777216 u 1 ≠ 0;  a_0 : eng_cons 256 22 (eng_cons 16777216 u 1) % 256 = 22
  --> b_0 : eng_cons 256 22 (eng_cons 16777216 u 1) / 256 = eng_cons 16777216 u 1;  h_ : 1 ≠ 0
  --> a_1 : eng_cons 16777216 u 1 % 16777216 = u;  b_1 : eng_cons 16777216 u 1 / 16777216 = 1
  have e_ (r : ℕ) : pick q 22 r = (Val.mk (Top q (r % 16777216)) 0 0 : Val q) := skip_ite rfl <| skip_ite rfl <| skip_ite rfl <| skip_ite rfl <| skip_ite rfl <| skip_ite rfl <| skip_ite rfl <| skip_ite rfl <| skip_ite rfl <| skip_ite rfl <| if_pos rfl
  rw [keyed, a_0, e_, b_0, a_1]

-- Left out here: 35 repetitive declarations (Z_val, R0_val, R_val, …, Lap_val).
theorem Y_val ( «f» «n» «u» : ℕ) (h_ : sys_Y_k q «f» «n» «u» ≠ 0) : keyed (pick q) (sys_Y_k q «f» «n» «u») = (Val.mk 0 (Y q  «f» «n» «u») 0 : Val q) := by
  unfold sys_Y_k sys_0k3 at h_ ⊢
  --> h_ : eng_cons 256 94 (eng_cons 131072 f (eng_cons 131072 n (eng_cons 131072 u 1))) ≠ 0
  --> ⊢ keyed (pick q) (eng_cons 256 94 (eng_cons 131072 f (eng_cons 131072 n (eng_cons 131072 u 1)))) = …
  obtain ⟨h_, a_0, b_0⟩ := cons_spec h_; obtain ⟨h_, a_1, b_1⟩ := cons_spec h_; obtain ⟨h_, a_2, b_2⟩ := cons_spec h_; obtain ⟨h_, a_3, b_3⟩ := cons_spec h_
  --> h_✝² : eng_cons 131072 f (eng_cons 131072 n (eng_cons 131072 u 1)) ≠ 0
  --> a_0 : eng_cons 256 94 (eng_cons 131072 f (eng_cons 131072 n (eng_cons 131072 u 1))) % 256 = 94
  --> b_0 : eng_cons 256 94 (eng_cons 131072 f (eng_cons 131072 n (eng_cons 131072 u 1))) / 256 = eng_cons 131072 f (eng_cons 131072 n (eng_cons 131072 u 1))
  --> h_✝¹ : eng_cons 131072 n (eng_cons 131072 u 1) ≠ 0
  --> a_1 : eng_cons 131072 f (eng_cons 131072 n (eng_cons 131072 u 1)) % 131072 = f
  --> b_1 : eng_cons 131072 f (eng_cons 131072 n (eng_cons 131072 u 1)) / 131072 = eng_cons 131072 n (eng_cons 131072 u 1)
  --> h_✝ : eng_cons 131072 u 1 ≠ 0;  a_2 : eng_cons 131072 n (eng_cons 131072 u 1) % 131072 = n
  --> b_2 : eng_cons 131072 n (eng_cons 131072 u 1) / 131072 = eng_cons 131072 u 1;  h_ : 1 ≠ 0
  --> a_3 : eng_cons 131072 u 1 % 131072 = u;  b_3 : eng_cons 131072 u 1 / 131072 = 1
  have e_ (r : ℕ) : pick q 94 r = (Val.mk 0 (Y q (r % 131072) (r / 131072 % 131072) (r / 131072 / 131072 % 131072)) 0 : Val q) := skip_ite rfl <| skip_ite rfl <| skip_ite rfl <| skip_ite rfl <| skip_ite rfl <| skip_ite rfl <| skip_ite rfl <| skip_ite rfl <| skip_ite rfl <| skip_ite rfl <| skip_ite rfl <| skip_ite rfl <| skip_ite rfl <| skip_ite rfl <| skip_ite rfl <| skip_ite rfl <| skip_ite rfl <| skip_ite rfl <| skip_ite rfl <| skip_ite rfl <| skip_ite rfl <| skip_ite rfl <| skip_ite rfl <| skip_ite rfl <| skip_ite rfl <| skip_ite rfl <| skip_ite rfl <| skip_ite rfl <| skip_ite rfl <| skip_ite rfl <| skip_ite rfl <| skip_ite rfl <| skip_ite rfl <| skip_ite rfl <| skip_ite rfl <| skip_ite rfl <| skip_ite rfl <| skip_ite rfl <| skip_ite rfl <| skip_ite rfl <| skip_ite rfl <| skip_ite rfl <| skip_ite rfl <| skip_ite rfl <| skip_ite rfl <| skip_ite rfl <| if_pos rfl
  rw [keyed, a_0, e_, b_0, a_1, b_1, a_2, b_2, a_3]
theorem Y0_val ( «v» «f» «n» «u» : ℕ) (h_ : sys_Y0_k q «v» «f» «n» «u» ≠ 0) : keyed (pick q) (sys_Y0_k q «v» «f» «n» «u») = (Val.mk 0 (Y0 q  «v» «f» «n» «u») 0 : Val q) := …  -- left out, as it's much like another proof
theorem Y1_val ( «v» «r» «f» «n» «u» : ℕ) (h_ : sys_Y1_k q «v» «r» «f» «n» «u» ≠ 0) : keyed (pick q) (sys_Y1_k q «v» «r» «f» «n» «u») = (Val.mk 0 (Y1 q  «v» «r» «f» «n» «u») 0 : Val q) := …  -- left out, as it's much like another proof
theorem Y2_val ( «v» «f» «n» «u» : ℕ) (h_ : sys_Y2_k q «v» «f» «n» «u» ≠ 0) : keyed (pick q) (sys_Y2_k q «v» «f» «n» «u») = (Val.mk 0 (Y2 q  «v» «f» «n» «u») 0 : Val q) := …  -- left out, as it's much like another proof
theorem Y3_val ( «v» «f» «n» «u» : ℕ) (h_ : sys_Y3_k q «v» «f» «n» «u» ≠ 0) : keyed (pick q) (sys_Y3_k q «v» «f» «n» «u») = (Val.mk 0 (Y3 q  «v» «f» «n» «u») 0 : Val q) := …  -- left out, as it's much like another proof
theorem D0_val ( «s» «f» «n» «k» : ℕ) (h_ : sys_D0_k q «s» «f» «n» «k» ≠ 0) : keyed (pick q) (sys_D0_k q «s» «f» «n» «k») = (Val.mk 0 (D0 q  «s» «f» «n» «k») 0 : Val q) := …  -- left out, as it's much like another proof
theorem D1_val ( «f» «n» «k» : ℕ) (h_ : sys_D1_k q «f» «n» «k» ≠ 0) : keyed (pick q) (sys_D1_k q «f» «n» «k») = (Val.mk 0 (D1 q  «f» «n» «k») 0 : Val q) := by
  unfold sys_D1_k sys_0k3 at h_ ⊢
  --> h_ : eng_cons 256 106 (eng_cons 131072 f (eng_cons 131072 n (eng_cons 131072 k 1))) ≠ 0
  --> ⊢ keyed (pick q) (eng_cons 256 106 (eng_cons 131072 f (eng_cons 131072 n (eng_cons 131072 k 1)))) = …
  obtain ⟨h_, a_0, b_0⟩ := cons_spec h_; obtain ⟨h_, a_1, b_1⟩ := cons_spec h_; obtain ⟨h_, a_2, b_2⟩ := cons_spec h_; obtain ⟨h_, a_3, b_3⟩ := cons_spec h_
  --> h_✝² : eng_cons 131072 f (eng_cons 131072 n (eng_cons 131072 k 1)) ≠ 0
  --> a_0 : eng_cons 256 106 (eng_cons 131072 f (eng_cons 131072 n (eng_cons 131072 k 1))) % 256 = 106
  --> b_0 : eng_cons 256 106 (eng_cons 131072 f (eng_cons 131072 n (eng_cons 131072 k 1))) / 256 = eng_cons 131072 f (eng_cons 131072 n (eng_cons 131072 k 1))
  --> h_✝¹ : eng_cons 131072 n (eng_cons 131072 k 1) ≠ 0
  --> a_1 : eng_cons 131072 f (eng_cons 131072 n (eng_cons 131072 k 1)) % 131072 = f
  --> b_1 : eng_cons 131072 f (eng_cons 131072 n (eng_cons 131072 k 1)) / 131072 = eng_cons 131072 n (eng_cons 131072 k 1)
  --> h_✝ : eng_cons 131072 k 1 ≠ 0;  a_2 : eng_cons 131072 n (eng_cons 131072 k 1) % 131072 = n
  --> b_2 : eng_cons 131072 n (eng_cons 131072 k 1) / 131072 = eng_cons 131072 k 1;  h_ : 1 ≠ 0
  --> a_3 : eng_cons 131072 k 1 % 131072 = k;  b_3 : eng_cons 131072 k 1 / 131072 = 1
  have e_ (r : ℕ) : pick q 106 r = (Val.mk 0 (D1 q (r % 131072) (r / 131072 % 131072) (r / 131072 / 131072 % 131072)) 0 : Val q) := skip_ite rfl <| skip_ite rfl <| skip_ite rfl <| skip_ite rfl <| skip_ite rfl <| skip_ite rfl <| skip_ite rfl <| skip_ite rfl <| skip_ite rfl <| skip_ite rfl <| skip_ite rfl <| skip_ite rfl <| skip_ite rfl <| skip_ite rfl <| skip_ite rfl <| skip_ite rfl <| skip_ite rfl <| skip_ite rfl <| skip_ite rfl <| skip_ite rfl <| skip_ite rfl <| skip_ite rfl <| skip_ite rfl <| skip_ite rfl <| skip_ite rfl <| skip_ite rfl <| skip_ite rfl <| skip_ite rfl <| skip_ite rfl <| skip_ite rfl <| skip_ite rfl <| skip_ite rfl <| skip_ite rfl <| skip_ite rfl <| skip_ite rfl <| skip_ite rfl <| skip_ite rfl <| skip_ite rfl <| skip_ite rfl <| skip_ite rfl <| skip_ite rfl <| skip_ite rfl <| skip_ite rfl <| skip_ite rfl <| skip_ite rfl <| skip_ite rfl <| skip_ite rfl <| skip_ite rfl <| skip_ite rfl <| skip_ite rfl <| skip_ite rfl <| skip_ite rfl <| if_pos rfl
  rw [keyed, a_0, e_, b_0, a_1, b_1, a_2, b_2, a_3]
theorem D2_val ( «f» «n» «k» : ℕ) (h_ : sys_D2_k q «f» «n» «k» ≠ 0) : keyed (pick q) (sys_D2_k q «f» «n» «k») = (Val.mk 0 (D2 q  «f» «n» «k») 0 : Val q) := …  -- left out, as it's much like another proof
theorem D3_val ( «f» «n» «k» : ℕ) (h_ : sys_D3_k q «f» «n» «k» ≠ 0) : keyed (pick q) (sys_D3_k q «f» «n» «k») = (Val.mk 0 (D3 q  «f» «n» «k») 0 : Val q) := …  -- left out, as it's much like another proof
theorem Out_val ( «k» «f» «n» «u» : ℕ) (h_ : sys_Out_k q «k» «f» «n» «u» ≠ 0) : keyed (pick q) (sys_Out_k q «k» «f» «n» «u») = (Val.mk 0 (Out q  «k» «f» «n» «u») 0 : Val q) := …  -- left out, as it's much like another proof
theorem Size_val ( «f» «n» «u» : ℕ) (h_ : sys_Size_k q «f» «n» «u» ≠ 0) : keyed (pick q) (sys_Size_k q «f» «n» «u») = (Val.mk 0 0 (Size q  «f» «n» «u») : Val q) := by
  unfold sys_Size_k sys_0k3 at h_ ⊢
  --> h_ : eng_cons 256 114 (eng_cons 131072 f (eng_cons 131072 n (eng_cons 131072 u 1))) ≠ 0
  --> ⊢ keyed (pick q) (eng_cons 256 114 (eng_cons 131072 f (eng_cons 131072 n (eng_cons 131072 u 1)))) = …
  obtain ⟨h_, a_0, b_0⟩ := cons_spec h_; obtain ⟨h_, a_1, b_1⟩ := cons_spec h_; obtain ⟨h_, a_2, b_2⟩ := cons_spec h_; obtain ⟨h_, a_3, b_3⟩ := cons_spec h_
  --> h_✝² : eng_cons 131072 f (eng_cons 131072 n (eng_cons 131072 u 1)) ≠ 0
  --> a_0 : eng_cons 256 114 (eng_cons 131072 f (eng_cons 131072 n (eng_cons 131072 u 1))) % 256 = 114
  --> b_0 : eng_cons 256 114 (eng_cons 131072 f (eng_cons 131072 n (eng_cons 131072 u 1))) / 256 = eng_cons 131072 f (eng_cons 131072 n (eng_cons 131072 u 1))
  --> h_✝¹ : eng_cons 131072 n (eng_cons 131072 u 1) ≠ 0
  --> a_1 : eng_cons 131072 f (eng_cons 131072 n (eng_cons 131072 u 1)) % 131072 = f
  --> b_1 : eng_cons 131072 f (eng_cons 131072 n (eng_cons 131072 u 1)) / 131072 = eng_cons 131072 n (eng_cons 131072 u 1)
  --> h_✝ : eng_cons 131072 u 1 ≠ 0;  a_2 : eng_cons 131072 n (eng_cons 131072 u 1) % 131072 = n
  --> b_2 : eng_cons 131072 n (eng_cons 131072 u 1) / 131072 = eng_cons 131072 u 1;  h_ : 1 ≠ 0
  --> a_3 : eng_cons 131072 u 1 % 131072 = u;  b_3 : eng_cons 131072 u 1 / 131072 = 1
  have e_ (r : ℕ) : pick q 114 r = (Val.mk 0 0 (Size q (r % 131072) (r / 131072 % 131072) (r / 131072 / 131072 % 131072)) : Val q) := skip_ite rfl <| skip_ite rfl <| skip_ite rfl <| skip_ite rfl <| skip_ite rfl <| skip_ite rfl <| skip_ite rfl <| skip_ite rfl <| skip_ite rfl <| skip_ite rfl <| skip_ite rfl <| skip_ite rfl <| skip_ite rfl <| skip_ite rfl <| skip_ite rfl <| skip_ite rfl <| skip_ite rfl <| skip_ite rfl <| skip_ite rfl <| skip_ite rfl <| skip_ite rfl <| skip_ite rfl <| skip_ite rfl <| skip_ite rfl <| skip_ite rfl <| skip_ite rfl <| skip_ite rfl <| skip_ite rfl <| skip_ite rfl <| skip_ite rfl <| skip_ite rfl <| skip_ite rfl <| skip_ite rfl <| skip_ite rfl <| skip_ite rfl <| skip_ite rfl <| skip_ite rfl <| skip_ite rfl <| skip_ite rfl <| skip_ite rfl <| skip_ite rfl <| skip_ite rfl <| skip_ite rfl <| skip_ite rfl <| skip_ite rfl <| skip_ite rfl <| skip_ite rfl <| skip_ite rfl <| skip_ite rfl <| skip_ite rfl <| skip_ite rfl <| skip_ite rfl <| skip_ite rfl <| skip_ite rfl <| skip_ite rfl <| skip_ite rfl <| if_pos rfl
  rw [keyed, a_0, e_, b_0, a_1, b_1, a_2, b_2, a_3]

-- Left out here: 16 repetitive declarations (It_val, Ic_val, A0_val, …, B5_val).
theorem Slack_val ( «j» : ℕ) (h_ : sys_Slack_k q «j» ≠ 0) : keyed (pick q) (sys_Slack_k q «j») = (Val.mk 0 0 (Slack q  «j») : Val q) := by
  unfold sys_Slack_k sys_0k1 at h_ ⊢
  --> h_ : eng_cons 256 148 (eng_cons 16777216 j 1) ≠ 0
  --> ⊢ keyed (pick q) (eng_cons 256 148 (eng_cons 16777216 j 1)) = { mat := 0, thin := 0, real := Slack q j }
  obtain ⟨h_, a_0, b_0⟩ := cons_spec h_; obtain ⟨h_, a_1, b_1⟩ := cons_spec h_
  --> h_✝ : eng_cons 16777216 j 1 ≠ 0;  a_0 : eng_cons 256 148 (eng_cons 16777216 j 1) % 256 = 148
  --> b_0 : eng_cons 256 148 (eng_cons 16777216 j 1) / 256 = eng_cons 16777216 j 1;  h_ : 1 ≠ 0
  --> a_1 : eng_cons 16777216 j 1 % 16777216 = j;  b_1 : eng_cons 16777216 j 1 / 16777216 = 1
  have e_ (r : ℕ) : pick q 148 r = (Val.mk 0 0 (Slack q (r % 16777216)) : Val q) := skip_ite rfl <| skip_ite rfl <| skip_ite rfl <| skip_ite rfl <| skip_ite rfl <| skip_ite rfl <| skip_ite rfl <| skip_ite rfl <| skip_ite rfl <| skip_ite rfl <| skip_ite rfl <| skip_ite rfl <| skip_ite rfl <| skip_ite rfl <| skip_ite rfl <| skip_ite rfl <| skip_ite rfl <| skip_ite rfl <| skip_ite rfl <| skip_ite rfl <| skip_ite rfl <| skip_ite rfl <| skip_ite rfl <| skip_ite rfl <| skip_ite rfl <| skip_ite rfl <| skip_ite rfl <| skip_ite rfl <| skip_ite rfl <| skip_ite rfl <| skip_ite rfl <| skip_ite rfl <| skip_ite rfl <| skip_ite rfl <| skip_ite rfl <| skip_ite rfl <| skip_ite rfl <| skip_ite rfl <| skip_ite rfl <| skip_ite rfl <| skip_ite rfl <| skip_ite rfl <| skip_ite rfl <| skip_ite rfl <| skip_ite rfl <| skip_ite rfl <| skip_ite rfl <| skip_ite rfl <| skip_ite rfl <| skip_ite rfl <| skip_ite rfl <| skip_ite rfl <| skip_ite rfl <| skip_ite rfl <| skip_ite rfl <| skip_ite rfl <| skip_ite rfl <| skip_ite rfl <| skip_ite rfl <| skip_ite rfl <| skip_ite rfl <| skip_ite rfl <| skip_ite rfl <| skip_ite rfl <| skip_ite rfl <| skip_ite rfl <| skip_ite rfl <| skip_ite rfl <| skip_ite rfl <| skip_ite rfl <| skip_ite rfl <| skip_ite rfl <| skip_ite rfl <| if_pos rfl
  rw [keyed, a_0, e_, b_0, a_1]

-- Left out here: 6 repetitive declarations (Jt_val, Jc_val, J0_val, …, J3_val).
theorem Norm_val ( «f» «n» : ℕ) (h_ : sys_Norm_k q «f» «n» ≠ 0) : keyed (pick q) (sys_Norm_k q «f» «n») = (Val.mk 0 0 (Norm q  «f» «n») : Val q) := by
  unfold sys_Norm_k sys_0k2 at h_ ⊢
  --> h_ : eng_cons 256 162 (eng_cons 16777216 f (eng_cons 16777216 n 1)) ≠ 0
  --> ⊢ keyed (pick q) (eng_cons 256 162 (eng_cons 16777216 f (eng_cons 16777216 n 1))) = …
  obtain ⟨h_, a_0, b_0⟩ := cons_spec h_; obtain ⟨h_, a_1, b_1⟩ := cons_spec h_; obtain ⟨h_, a_2, b_2⟩ := cons_spec h_
  --> h_✝¹ : eng_cons 16777216 f (eng_cons 16777216 n 1) ≠ 0
  --> a_0 : eng_cons 256 162 (eng_cons 16777216 f (eng_cons 16777216 n 1)) % 256 = 162
  --> b_0 : eng_cons 256 162 (eng_cons 16777216 f (eng_cons 16777216 n 1)) / 256 = eng_cons 16777216 f (eng_cons 16777216 n 1)
  --> h_✝ : eng_cons 16777216 n 1 ≠ 0;  a_1 : eng_cons 16777216 f (eng_cons 16777216 n 1) % 16777216 = f
  --> b_1 : eng_cons 16777216 f (eng_cons 16777216 n 1) / 16777216 = eng_cons 16777216 n 1;  h_ : 1 ≠ 0
  --> a_2 : eng_cons 16777216 n 1 % 16777216 = n;  b_2 : eng_cons 16777216 n 1 / 16777216 = 1
  have e_ (r : ℕ) : pick q 162 r = (Val.mk 0 0 (Norm q (r % 16777216) (r / 16777216 % 16777216)) : Val q) := skip_ite rfl <| skip_ite rfl <| skip_ite rfl <| skip_ite rfl <| skip_ite rfl <| skip_ite rfl <| skip_ite rfl <| skip_ite rfl <| skip_ite rfl <| skip_ite rfl <| skip_ite rfl <| skip_ite rfl <| skip_ite rfl <| skip_ite rfl <| skip_ite rfl <| skip_ite rfl <| skip_ite rfl <| skip_ite rfl <| skip_ite rfl <| skip_ite rfl <| skip_ite rfl <| skip_ite rfl <| skip_ite rfl <| skip_ite rfl <| skip_ite rfl <| skip_ite rfl <| skip_ite rfl <| skip_ite rfl <| skip_ite rfl <| skip_ite rfl <| skip_ite rfl <| skip_ite rfl <| skip_ite rfl <| skip_ite rfl <| skip_ite rfl <| skip_ite rfl <| skip_ite rfl <| skip_ite rfl <| skip_ite rfl <| skip_ite rfl <| skip_ite rfl <| skip_ite rfl <| skip_ite rfl <| skip_ite rfl <| skip_ite rfl <| skip_ite rfl <| skip_ite rfl <| skip_ite rfl <| skip_ite rfl <| skip_ite rfl <| skip_ite rfl <| skip_ite rfl <| skip_ite rfl <| skip_ite rfl <| skip_ite rfl <| skip_ite rfl <| skip_ite rfl <| skip_ite rfl <| skip_ite rfl <| skip_ite rfl <| skip_ite rfl <| skip_ite rfl <| skip_ite rfl <| skip_ite rfl <| skip_ite rfl <| skip_ite rfl <| skip_ite rfl <| skip_ite rfl <| skip_ite rfl <| skip_ite rfl <| skip_ite rfl <| skip_ite rfl <| skip_ite rfl <| skip_ite rfl <| skip_ite rfl <| skip_ite rfl <| skip_ite rfl <| skip_ite rfl <| skip_ite rfl <| skip_ite rfl <| if_pos rfl
  rw [keyed, a_0, e_, b_0, a_1, b_1, a_2]
theorem Test_val ( «f» «n» : ℕ) (h_ : sys_Test_k q «f» «n» ≠ 0) : keyed (pick q) (sys_Test_k q «f» «n») = (Val.mk 0 0 (Test q  «f» «n») : Val q) := by
  unfold sys_Test_k sys_0k2 at h_ ⊢
  --> h_ : eng_cons 256 164 (eng_cons 16777216 f (eng_cons 16777216 n 1)) ≠ 0
  --> ⊢ keyed (pick q) (eng_cons 256 164 (eng_cons 16777216 f (eng_cons 16777216 n 1))) = …
  obtain ⟨h_, a_0, b_0⟩ := cons_spec h_; obtain ⟨h_, a_1, b_1⟩ := cons_spec h_; obtain ⟨h_, a_2, b_2⟩ := cons_spec h_
  --> h_✝¹ : eng_cons 16777216 f (eng_cons 16777216 n 1) ≠ 0
  --> a_0 : eng_cons 256 164 (eng_cons 16777216 f (eng_cons 16777216 n 1)) % 256 = 164
  --> b_0 : eng_cons 256 164 (eng_cons 16777216 f (eng_cons 16777216 n 1)) / 256 = eng_cons 16777216 f (eng_cons 16777216 n 1)
  --> h_✝ : eng_cons 16777216 n 1 ≠ 0;  a_1 : eng_cons 16777216 f (eng_cons 16777216 n 1) % 16777216 = f
  --> b_1 : eng_cons 16777216 f (eng_cons 16777216 n 1) / 16777216 = eng_cons 16777216 n 1;  h_ : 1 ≠ 0
  --> a_2 : eng_cons 16777216 n 1 % 16777216 = n;  b_2 : eng_cons 16777216 n 1 / 16777216 = 1
  have e_ (r : ℕ) : pick q 164 r = (Val.mk 0 0 (Test q (r % 16777216) (r / 16777216 % 16777216)) : Val q) := skip_ite rfl <| skip_ite rfl <| skip_ite rfl <| skip_ite rfl <| skip_ite rfl <| skip_ite rfl <| skip_ite rfl <| skip_ite rfl <| skip_ite rfl <| skip_ite rfl <| skip_ite rfl <| skip_ite rfl <| skip_ite rfl <| skip_ite rfl <| skip_ite rfl <| skip_ite rfl <| skip_ite rfl <| skip_ite rfl <| skip_ite rfl <| skip_ite rfl <| skip_ite rfl <| skip_ite rfl <| skip_ite rfl <| skip_ite rfl <| skip_ite rfl <| skip_ite rfl <| skip_ite rfl <| skip_ite rfl <| skip_ite rfl <| skip_ite rfl <| skip_ite rfl <| skip_ite rfl <| skip_ite rfl <| skip_ite rfl <| skip_ite rfl <| skip_ite rfl <| skip_ite rfl <| skip_ite rfl <| skip_ite rfl <| skip_ite rfl <| skip_ite rfl <| skip_ite rfl <| skip_ite rfl <| skip_ite rfl <| skip_ite rfl <| skip_ite rfl <| skip_ite rfl <| skip_ite rfl <| skip_ite rfl <| skip_ite rfl <| skip_ite rfl <| skip_ite rfl <| skip_ite rfl <| skip_ite rfl <| skip_ite rfl <| skip_ite rfl <| skip_ite rfl <| skip_ite rfl <| skip_ite rfl <| skip_ite rfl <| skip_ite rfl <| skip_ite rfl <| skip_ite rfl <| skip_ite rfl <| skip_ite rfl <| skip_ite rfl <| skip_ite rfl <| skip_ite rfl <| skip_ite rfl <| skip_ite rfl <| skip_ite rfl <| skip_ite rfl <| skip_ite rfl <| skip_ite rfl <| skip_ite rfl <| skip_ite rfl <| skip_ite rfl <| skip_ite rfl <| skip_ite rfl <| skip_ite rfl <| skip_ite rfl <| if_pos rfl
  rw [keyed, a_0, e_, b_0, a_1, b_1, a_2]
theorem Q0_val ( «v» «s» «f» «n» «t» : ℕ) (h_ : sys_Q0_k q «v» «s» «f» «n» «t» ≠ 0) : keyed (pick q) (sys_Q0_k q «v» «s» «f» «n» «t») = (Val.mk 0 (Q0 q  «v» «s» «f» «n» «t») 0 : Val q) := by
  unfold sys_Q0_k sys_0k5 at h_ ⊢
  --> h_ : eng_cons 256 166 (eng_cons 1024 v (eng_cons 1024 s (eng_cons 1024 f (eng_cons 1024 n (eng_cons 1024 t 1))))) ≠ 0
  --> ⊢ keyed (pick q) (eng_cons 256 166 (eng_cons 1024 v (eng_cons 1024 s (eng_cons 1024 f (eng_cons 1024 n (eng_cons 1024 t 1)))))) = …
  obtain ⟨h_, a_0, b_0⟩ := cons_spec h_; obtain ⟨h_, a_1, b_1⟩ := cons_spec h_; obtain ⟨h_, a_2, b_2⟩ := cons_spec h_; obtain ⟨h_, a_3, b_3⟩ := cons_spec h_; obtain ⟨h_, a_4, b_4⟩ := cons_spec h_; obtain ⟨h_, a_5, b_5⟩ := cons_spec h_
  --> h_✝⁴ : eng_cons 1024 v (eng_cons 1024 s (eng_cons 1024 f (eng_cons 1024 n (eng_cons 1024 t 1)))) ≠ 0
  --> a_0 : eng_cons 256 166 (eng_cons 1024 v (eng_cons 1024 s (eng_cons 1024 f (eng_cons 1024 n (eng_cons 1024 t 1))))) % 256 = 166
  --> b_0 : eng_cons 256 166 (eng_cons 1024 v (eng_cons 1024 s (eng_cons 1024 f (eng_cons 1024 n (eng_cons 1024 t 1))))) / 256 = eng_cons 1024 v (eng_cons 1024 s (eng_cons 1024 f (eng_cons 1024 n (eng_cons 1024 t 1))))
  --> h_✝³ : eng_cons 1024 s (eng_cons 1024 f (eng_cons 1024 n (eng_cons 1024 t 1))) ≠ 0
  --> a_1 : eng_cons 1024 v (eng_cons 1024 s (eng_cons 1024 f (eng_cons 1024 n (eng_cons 1024 t 1)))) % 1024 = v
  --> b_1 : eng_cons 1024 v (eng_cons 1024 s (eng_cons 1024 f (eng_cons 1024 n (eng_cons 1024 t 1)))) / 1024 = eng_cons 1024 s (eng_cons 1024 f (eng_cons 1024 n (eng_cons 1024 t 1)))
  --> h_✝² : eng_cons 1024 f (eng_cons 1024 n (eng_cons 1024 t 1)) ≠ 0
  --> a_2 : eng_cons 1024 s (eng_cons 1024 f (eng_cons 1024 n (eng_cons 1024 t 1))) % 1024 = s
  --> b_2 : eng_cons 1024 s (eng_cons 1024 f (eng_cons 1024 n (eng_cons 1024 t 1))) / 1024 = eng_cons 1024 f (eng_cons 1024 n (eng_cons 1024 t 1))
  --> h_✝¹ : eng_cons 1024 n (eng_cons 1024 t 1) ≠ 0
  --> a_3 : eng_cons 1024 f (eng_cons 1024 n (eng_cons 1024 t 1)) % 1024 = f
  --> b_3 : eng_cons 1024 f (eng_cons 1024 n (eng_cons 1024 t 1)) / 1024 = eng_cons 1024 n (eng_cons 1024 t 1)
  --> h_✝ : eng_cons 1024 t 1 ≠ 0;  a_4 : eng_cons 1024 n (eng_cons 1024 t 1) % 1024 = n
  --> b_4 : eng_cons 1024 n (eng_cons 1024 t 1) / 1024 = eng_cons 1024 t 1;  h_ : 1 ≠ 0
  --> a_5 : eng_cons 1024 t 1 % 1024 = t;  b_5 : eng_cons 1024 t 1 / 1024 = 1
  have e_ (r : ℕ) : pick q 166 r = (Val.mk 0 (Q0 q (r % 1024) (r / 1024 % 1024) (r / 1024 / 1024 % 1024) (r / 1024 / 1024 / 1024 % 1024) (r / 1024 / 1024 / 1024 / 1024 % 1024)) 0 : Val q) := skip_ite rfl <| skip_ite rfl <| skip_ite rfl <| skip_ite rfl <| skip_ite rfl <| skip_ite rfl <| skip_ite rfl <| skip_ite rfl <| skip_ite rfl <| skip_ite rfl <| skip_ite rfl <| skip_ite rfl <| skip_ite rfl <| skip_ite rfl <| skip_ite rfl <| skip_ite rfl <| skip_ite rfl <| skip_ite rfl <| skip_ite rfl <| skip_ite rfl <| skip_ite rfl <| skip_ite rfl <| skip_ite rfl <| skip_ite rfl <| skip_ite rfl <| skip_ite rfl <| skip_ite rfl <| skip_ite rfl <| skip_ite rfl <| skip_ite rfl <| skip_ite rfl <| skip_ite rfl <| skip_ite rfl <| skip_ite rfl <| skip_ite rfl <| skip_ite rfl <| skip_ite rfl <| skip_ite rfl <| skip_ite rfl <| skip_ite rfl <| skip_ite rfl <| skip_ite rfl <| skip_ite rfl <| skip_ite rfl <| skip_ite rfl <| skip_ite rfl <| skip_ite rfl <| skip_ite rfl <| skip_ite rfl <| skip_ite rfl <| skip_ite rfl <| skip_ite rfl <| skip_ite rfl <| skip_ite rfl <| skip_ite rfl <| skip_ite rfl <| skip_ite rfl <| skip_ite rfl <| skip_ite rfl <| skip_ite rfl <| skip_ite rfl <| skip_ite rfl <| skip_ite rfl <| skip_ite rfl <| skip_ite rfl <| skip_ite rfl <| skip_ite rfl <| skip_ite rfl <| skip_ite rfl <| skip_ite rfl <| skip_ite rfl <| skip_ite rfl <| skip_ite rfl <| skip_ite rfl <| skip_ite rfl <| skip_ite rfl <| skip_ite rfl <| skip_ite rfl <| skip_ite rfl <| skip_ite rfl <| skip_ite rfl <| skip_ite rfl <| if_pos rfl
  rw [keyed, a_0, e_, b_0, a_1, b_1, a_2, b_2, a_3, b_3, a_4, b_4, a_5]
theorem Q1_val ( «v» «u» «s» «f» «i» «j» «n» «t» : ℕ) (h_ : sys_Q1_k q «v» «u» «s» «f» «i» «j» «n» «t» ≠ 0) : keyed (pick q) (sys_Q1_k q «v» «u» «s» «f» «i» «j» «n» «t») = (Val.mk 0 (Q1 q  «v» «u» «s» «f» «i» «j» «n» «t») 0 : Val q) := …  -- left out, as it's much like another proof
theorem Q2_val ( «v» «u» «f» «n» «t» : ℕ) (h_ : sys_Q2_k q «v» «u» «f» «n» «t» ≠ 0) : keyed (pick q) (sys_Q2_k q «v» «u» «f» «n» «t») = (Val.mk 0 (Q2 q  «v» «u» «f» «n» «t») 0 : Val q) := …  -- left out, as it's much like another proof
theorem Res_val ( «f» «n» : ℕ) (h_ : sys_Res_k q «f» «n» ≠ 0) : keyed (pick q) (sys_Res_k q «f» «n») = (Val.mk 0 0 (Res q  «f» «n») : Val q) := by
  unfold sys_Res_k sys_0k2 at h_ ⊢
  --> h_ : eng_cons 256 172 (eng_cons 16777216 f (eng_cons 16777216 n 1)) ≠ 0
  --> ⊢ keyed (pick q) (eng_cons 256 172 (eng_cons 16777216 f (eng_cons 16777216 n 1))) = …
  obtain ⟨h_, a_0, b_0⟩ := cons_spec h_; obtain ⟨h_, a_1, b_1⟩ := cons_spec h_; obtain ⟨h_, a_2, b_2⟩ := cons_spec h_
  --> h_✝¹ : eng_cons 16777216 f (eng_cons 16777216 n 1) ≠ 0
  --> a_0 : eng_cons 256 172 (eng_cons 16777216 f (eng_cons 16777216 n 1)) % 256 = 172
  --> b_0 : eng_cons 256 172 (eng_cons 16777216 f (eng_cons 16777216 n 1)) / 256 = eng_cons 16777216 f (eng_cons 16777216 n 1)
  --> h_✝ : eng_cons 16777216 n 1 ≠ 0;  a_1 : eng_cons 16777216 f (eng_cons 16777216 n 1) % 16777216 = f
  --> b_1 : eng_cons 16777216 f (eng_cons 16777216 n 1) / 16777216 = eng_cons 16777216 n 1;  h_ : 1 ≠ 0
  --> a_2 : eng_cons 16777216 n 1 % 16777216 = n;  b_2 : eng_cons 16777216 n 1 / 16777216 = 1
  have e_ (r : ℕ) : pick q 172 r = (Val.mk 0 0 (Res q (r % 16777216) (r / 16777216 % 16777216)) : Val q) := skip_ite rfl <| skip_ite rfl <| skip_ite rfl <| skip_ite rfl <| skip_ite rfl <| skip_ite rfl <| skip_ite rfl <| skip_ite rfl <| skip_ite rfl <| skip_ite rfl <| skip_ite rfl <| skip_ite rfl <| skip_ite rfl <| skip_ite rfl <| skip_ite rfl <| skip_ite rfl <| skip_ite rfl <| skip_ite rfl <| skip_ite rfl <| skip_ite rfl <| skip_ite rfl <| skip_ite rfl <| skip_ite rfl <| skip_ite rfl <| skip_ite rfl <| skip_ite rfl <| skip_ite rfl <| skip_ite rfl <| skip_ite rfl <| skip_ite rfl <| skip_ite rfl <| skip_ite rfl <| skip_ite rfl <| skip_ite rfl <| skip_ite rfl <| skip_ite rfl <| skip_ite rfl <| skip_ite rfl <| skip_ite rfl <| skip_ite rfl <| skip_ite rfl <| skip_ite rfl <| skip_ite rfl <| skip_ite rfl <| skip_ite rfl <| skip_ite rfl <| skip_ite rfl <| skip_ite rfl <| skip_ite rfl <| skip_ite rfl <| skip_ite rfl <| skip_ite rfl <| skip_ite rfl <| skip_ite rfl <| skip_ite rfl <| skip_ite rfl <| skip_ite rfl <| skip_ite rfl <| skip_ite rfl <| skip_ite rfl <| skip_ite rfl <| skip_ite rfl <| skip_ite rfl <| skip_ite rfl <| skip_ite rfl <| skip_ite rfl <| skip_ite rfl <| skip_ite rfl <| skip_ite rfl <| skip_ite rfl <| skip_ite rfl <| skip_ite rfl <| skip_ite rfl <| skip_ite rfl <| skip_ite rfl <| skip_ite rfl <| skip_ite rfl <| skip_ite rfl <| skip_ite rfl <| skip_ite rfl <| skip_ite rfl <| skip_ite rfl <| skip_ite rfl <| skip_ite rfl <| skip_ite rfl <| if_pos rfl
  rw [keyed, a_0, e_, b_0, a_1, b_1, a_2]
theorem Q3_val ( «v» : ℕ) (h_ : sys_Q3_k q «v» ≠ 0) : keyed (pick q) (sys_Q3_k q «v») = (Val.mk 0 (Q3 q  «v») 0 : Val q) := by
  unfold sys_Q3_k sys_0k1 at h_ ⊢
  --> h_ : eng_cons 256 174 (eng_cons 16777216 v 1) ≠ 0
  --> ⊢ keyed (pick q) (eng_cons 256 174 (eng_cons 16777216 v 1)) = { mat := 0, thin := Q3 q v, real := 0 }
  obtain ⟨h_, a_0, b_0⟩ := cons_spec h_; obtain ⟨h_, a_1, b_1⟩ := cons_spec h_
  --> h_✝ : eng_cons 16777216 v 1 ≠ 0;  a_0 : eng_cons 256 174 (eng_cons 16777216 v 1) % 256 = 174
  --> b_0 : eng_cons 256 174 (eng_cons 16777216 v 1) / 256 = eng_cons 16777216 v 1;  h_ : 1 ≠ 0
  --> a_1 : eng_cons 16777216 v 1 % 16777216 = v;  b_1 : eng_cons 16777216 v 1 / 16777216 = 1
  have e_ (r : ℕ) : pick q 174 r = (Val.mk 0 (Q3 q (r % 16777216)) 0 : Val q) := skip_ite rfl <| skip_ite rfl <| skip_ite rfl <| skip_ite rfl <| skip_ite rfl <| skip_ite rfl <| skip_ite rfl <| skip_ite rfl <| skip_ite rfl <| skip_ite rfl <| skip_ite rfl <| skip_ite rfl <| skip_ite rfl <| skip_ite rfl <| skip_ite rfl <| skip_ite rfl <| skip_ite rfl <| skip_ite rfl <| skip_ite rfl <| skip_ite rfl <| skip_ite rfl <| skip_ite rfl <| skip_ite rfl <| skip_ite rfl <| skip_ite rfl <| skip_ite rfl <| skip_ite rfl <| skip_ite rfl <| skip_ite rfl <| skip_ite rfl <| skip_ite rfl <| skip_ite rfl <| skip_ite rfl <| skip_ite rfl <| skip_ite rfl <| skip_ite rfl <| skip_ite rfl <| skip_ite rfl <| skip_ite rfl <| skip_ite rfl <| skip_ite rfl <| skip_ite rfl <| skip_ite rfl <| skip_ite rfl <| skip_ite rfl <| skip_ite rfl <| skip_ite rfl <| skip_ite rfl <| skip_ite rfl <| skip_ite rfl <| skip_ite rfl <| skip_ite rfl <| skip_ite rfl <| skip_ite rfl <| skip_ite rfl <| skip_ite rfl <| skip_ite rfl <| skip_ite rfl <| skip_ite rfl <| skip_ite rfl <| skip_ite rfl <| skip_ite rfl <| skip_ite rfl <| skip_ite rfl <| skip_ite rfl <| skip_ite rfl <| skip_ite rfl <| skip_ite rfl <| skip_ite rfl <| skip_ite rfl <| skip_ite rfl <| skip_ite rfl <| skip_ite rfl <| skip_ite rfl <| skip_ite rfl <| skip_ite rfl <| skip_ite rfl <| skip_ite rfl <| skip_ite rfl <| skip_ite rfl <| skip_ite rfl <| skip_ite rfl <| skip_ite rfl <| skip_ite rfl <| skip_ite rfl <| skip_ite rfl <| if_pos rfl
  rw [keyed, a_0, e_, b_0, a_1]
theorem P0_val ( «u» : ℕ) (h_ : sys_P0_k q «u» ≠ 0) : keyed (pick q) (sys_P0_k q «u») = (Val.mk 0 (P0 q  «u») 0 : Val q) := by
  unfold sys_P0_k sys_0k1 at h_ ⊢
  --> h_ : eng_cons 256 176 (eng_cons 16777216 u 1) ≠ 0
  --> ⊢ keyed (pick q) (eng_cons 256 176 (eng_cons 16777216 u 1)) = { mat := 0, thin := P0 q u, real := 0 }
  obtain ⟨h_, a_0, b_0⟩ := cons_spec h_; obtain ⟨h_, a_1, b_1⟩ := cons_spec h_
  --> h_✝ : eng_cons 16777216 u 1 ≠ 0;  a_0 : eng_cons 256 176 (eng_cons 16777216 u 1) % 256 = 176
  --> b_0 : eng_cons 256 176 (eng_cons 16777216 u 1) / 256 = eng_cons 16777216 u 1;  h_ : 1 ≠ 0
  --> a_1 : eng_cons 16777216 u 1 % 16777216 = u;  b_1 : eng_cons 16777216 u 1 / 16777216 = 1
  have e_ (r : ℕ) : pick q 176 r = (Val.mk 0 (P0 q (r % 16777216)) 0 : Val q) := skip_ite rfl <| skip_ite rfl <| skip_ite rfl <| skip_ite rfl <| skip_ite rfl <| skip_ite rfl <| skip_ite rfl <| skip_ite rfl <| skip_ite rfl <| skip_ite rfl <| skip_ite rfl <| skip_ite rfl <| skip_ite rfl <| skip_ite rfl <| skip_ite rfl <| skip_ite rfl <| skip_ite rfl <| skip_ite rfl <| skip_ite rfl <| skip_ite rfl <| skip_ite rfl <| skip_ite rfl <| skip_ite rfl <| skip_ite rfl <| skip_ite rfl <| skip_ite rfl <| skip_ite rfl <| skip_ite rfl <| skip_ite rfl <| skip_ite rfl <| skip_ite rfl <| skip_ite rfl <| skip_ite rfl <| skip_ite rfl <| skip_ite rfl <| skip_ite rfl <| skip_ite rfl <| skip_ite rfl <| skip_ite rfl <| skip_ite rfl <| skip_ite rfl <| skip_ite rfl <| skip_ite rfl <| skip_ite rfl <| skip_ite rfl <| skip_ite rfl <| skip_ite rfl <| skip_ite rfl <| skip_ite rfl <| skip_ite rfl <| skip_ite rfl <| skip_ite rfl <| skip_ite rfl <| skip_ite rfl <| skip_ite rfl <| skip_ite rfl <| skip_ite rfl <| skip_ite rfl <| skip_ite rfl <| skip_ite rfl <| skip_ite rfl <| skip_ite rfl <| skip_ite rfl <| skip_ite rfl <| skip_ite rfl <| skip_ite rfl <| skip_ite rfl <| skip_ite rfl <| skip_ite rfl <| skip_ite rfl <| skip_ite rfl <| skip_ite rfl <| skip_ite rfl <| skip_ite rfl <| skip_ite rfl <| skip_ite rfl <| skip_ite rfl <| skip_ite rfl <| skip_ite rfl <| skip_ite rfl <| skip_ite rfl <| skip_ite rfl <| skip_ite rfl <| skip_ite rfl <| skip_ite rfl <| skip_ite rfl <| skip_ite rfl <| if_pos rfl
  rw [keyed, a_0, e_, b_0, a_1]
theorem P1_val ( «u» «b» «t» : ℕ) (h_ : sys_P1_k q «u» «b» «t» ≠ 0) : keyed (pick q) (sys_P1_k q «u» «b» «t») = (Val.mk 0 (P1 q  «u» «b» «t») 0 : Val q) := by
  unfold sys_P1_k sys_0k3 at h_ ⊢
  --> h_ : eng_cons 256 178 (eng_cons 131072 u (eng_cons 131072 b (eng_cons 131072 t 1))) ≠ 0
  --> ⊢ keyed (pick q) (eng_cons 256 178 (eng_cons 131072 u (eng_cons 131072 b (eng_cons 131072 t 1)))) = …
  obtain ⟨h_, a_0, b_0⟩ := cons_spec h_; obtain ⟨h_, a_1, b_1⟩ := cons_spec h_; obtain ⟨h_, a_2, b_2⟩ := cons_spec h_; obtain ⟨h_, a_3, b_3⟩ := cons_spec h_
  --> h_✝² : eng_cons 131072 u (eng_cons 131072 b (eng_cons 131072 t 1)) ≠ 0
  --> a_0 : eng_cons 256 178 (eng_cons 131072 u (eng_cons 131072 b (eng_cons 131072 t 1))) % 256 = 178
  --> b_0 : eng_cons 256 178 (eng_cons 131072 u (eng_cons 131072 b (eng_cons 131072 t 1))) / 256 = eng_cons 131072 u (eng_cons 131072 b (eng_cons 131072 t 1))
  --> h_✝¹ : eng_cons 131072 b (eng_cons 131072 t 1) ≠ 0
  --> a_1 : eng_cons 131072 u (eng_cons 131072 b (eng_cons 131072 t 1)) % 131072 = u
  --> b_1 : eng_cons 131072 u (eng_cons 131072 b (eng_cons 131072 t 1)) / 131072 = eng_cons 131072 b (eng_cons 131072 t 1)
  --> h_✝ : eng_cons 131072 t 1 ≠ 0;  a_2 : eng_cons 131072 b (eng_cons 131072 t 1) % 131072 = b
  --> b_2 : eng_cons 131072 b (eng_cons 131072 t 1) / 131072 = eng_cons 131072 t 1;  h_ : 1 ≠ 0
  --> a_3 : eng_cons 131072 t 1 % 131072 = t;  b_3 : eng_cons 131072 t 1 / 131072 = 1
  have e_ (r : ℕ) : pick q 178 r = (Val.mk 0 (P1 q (r % 131072) (r / 131072 % 131072) (r / 131072 / 131072 % 131072)) 0 : Val q) := skip_ite rfl <| skip_ite rfl <| skip_ite rfl <| skip_ite rfl <| skip_ite rfl <| skip_ite rfl <| skip_ite rfl <| skip_ite rfl <| skip_ite rfl <| skip_ite rfl <| skip_ite rfl <| skip_ite rfl <| skip_ite rfl <| skip_ite rfl <| skip_ite rfl <| skip_ite rfl <| skip_ite rfl <| skip_ite rfl <| skip_ite rfl <| skip_ite rfl <| skip_ite rfl <| skip_ite rfl <| skip_ite rfl <| skip_ite rfl <| skip_ite rfl <| skip_ite rfl <| skip_ite rfl <| skip_ite rfl <| skip_ite rfl <| skip_ite rfl <| skip_ite rfl <| skip_ite rfl <| skip_ite rfl <| skip_ite rfl <| skip_ite rfl <| skip_ite rfl <| skip_ite rfl <| skip_ite rfl <| skip_ite rfl <| skip_ite rfl <| skip_ite rfl <| skip_ite rfl <| skip_ite rfl <| skip_ite rfl <| skip_ite rfl <| skip_ite rfl <| skip_ite rfl <| skip_ite rfl <| skip_ite rfl <| skip_ite rfl <| skip_ite rfl <| skip_ite rfl <| skip_ite rfl <| skip_ite rfl <| skip_ite rfl <| skip_ite rfl <| skip_ite rfl <| skip_ite rfl <| skip_ite rfl <| skip_ite rfl <| skip_ite rfl <| skip_ite rfl <| skip_ite rfl <| skip_ite rfl <| skip_ite rfl <| skip_ite rfl <| skip_ite rfl <| skip_ite rfl <| skip_ite rfl <| skip_ite rfl <| skip_ite rfl <| skip_ite rfl <| skip_ite rfl <| skip_ite rfl <| skip_ite rfl <| skip_ite rfl <| skip_ite rfl <| skip_ite rfl <| skip_ite rfl <| skip_ite rfl <| skip_ite rfl <| skip_ite rfl <| skip_ite rfl <| skip_ite rfl <| skip_ite rfl <| skip_ite rfl <| skip_ite rfl <| skip_ite rfl <| if_pos rfl
  rw [keyed, a_0, e_, b_0, a_1, b_1, a_2, b_2, a_3]
theorem P2_val  (h_ : sys_P2_k q ≠ 0) : keyed (pick q) (sys_P2_k q) = (Val.mk 0 (P2 q ) 0 : Val q) := by
  unfold sys_P2_k sys_0k0 at h_ ⊢
  --> h_ : eng_cons 256 180 1 ≠ 0
  --> ⊢ keyed (pick q) (eng_cons 256 180 1) = { mat := 0, thin := P2 q, real := 0 }
  obtain ⟨h_, a_0, b_0⟩ := cons_spec h_
  --> h_ : 1 ≠ 0;  a_0 : eng_cons 256 180 1 % 256 = 180;  b_0 : eng_cons 256 180 1 / 256 = 1
  have e_ (r : ℕ) : pick q 180 r = (Val.mk 0 (P2 q ) 0 : Val q) := skip_ite rfl <| skip_ite rfl <| skip_ite rfl <| skip_ite rfl <| skip_ite rfl <| skip_ite rfl <| skip_ite rfl <| skip_ite rfl <| skip_ite rfl <| skip_ite rfl <| skip_ite rfl <| skip_ite rfl <| skip_ite rfl <| skip_ite rfl <| skip_ite rfl <| skip_ite rfl <| skip_ite rfl <| skip_ite rfl <| skip_ite rfl <| skip_ite rfl <| skip_ite rfl <| skip_ite rfl <| skip_ite rfl <| skip_ite rfl <| skip_ite rfl <| skip_ite rfl <| skip_ite rfl <| skip_ite rfl <| skip_ite rfl <| skip_ite rfl <| skip_ite rfl <| skip_ite rfl <| skip_ite rfl <| skip_ite rfl <| skip_ite rfl <| skip_ite rfl <| skip_ite rfl <| skip_ite rfl <| skip_ite rfl <| skip_ite rfl <| skip_ite rfl <| skip_ite rfl <| skip_ite rfl <| skip_ite rfl <| skip_ite rfl <| skip_ite rfl <| skip_ite rfl <| skip_ite rfl <| skip_ite rfl <| skip_ite rfl <| skip_ite rfl <| skip_ite rfl <| skip_ite rfl <| skip_ite rfl <| skip_ite rfl <| skip_ite rfl <| skip_ite rfl <| skip_ite rfl <| skip_ite rfl <| skip_ite rfl <| skip_ite rfl <| skip_ite rfl <| skip_ite rfl <| skip_ite rfl <| skip_ite rfl <| skip_ite rfl <| skip_ite rfl <| skip_ite rfl <| skip_ite rfl <| skip_ite rfl <| skip_ite rfl <| skip_ite rfl <| skip_ite rfl <| skip_ite rfl <| skip_ite rfl <| skip_ite rfl <| skip_ite rfl <| skip_ite rfl <| skip_ite rfl <| skip_ite rfl <| skip_ite rfl <| skip_ite rfl <| skip_ite rfl <| skip_ite rfl <| skip_ite rfl <| skip_ite rfl <| skip_ite rfl <| skip_ite rfl <| skip_ite rfl <| if_pos rfl
  rw [keyed, a_0, e_]
theorem P3_val ( «u» : ℕ) (h_ : sys_P3_k q «u» ≠ 0) : keyed (pick q) (sys_P3_k q «u») = (Val.mk 0 (P3 q  «u») 0 : Val q) := …  -- left out, as it's much like another proof
theorem P4_val ( «k» «r» : ℕ) (h_ : sys_P4_k q «k» «r» ≠ 0) : keyed (pick q) (sys_P4_k q «k» «r») = (Val.mk 0 (P4 q  «k» «r») 0 : Val q) := by
  unfold sys_P4_k sys_0k2 at h_ ⊢
  --> h_ : eng_cons 256 184 (eng_cons 16777216 k (eng_cons 16777216 r 1)) ≠ 0
  --> ⊢ keyed (pick q) (eng_cons 256 184 (eng_cons 16777216 k (eng_cons 16777216 r 1))) = …
  obtain ⟨h_, a_0, b_0⟩ := cons_spec h_; obtain ⟨h_, a_1, b_1⟩ := cons_spec h_; obtain ⟨h_, a_2, b_2⟩ := cons_spec h_
  --> h_✝¹ : eng_cons 16777216 k (eng_cons 16777216 r 1) ≠ 0
  --> a_0 : eng_cons 256 184 (eng_cons 16777216 k (eng_cons 16777216 r 1)) % 256 = 184
  --> b_0 : eng_cons 256 184 (eng_cons 16777216 k (eng_cons 16777216 r 1)) / 256 = eng_cons 16777216 k (eng_cons 16777216 r 1)
  --> h_✝ : eng_cons 16777216 r 1 ≠ 0;  a_1 : eng_cons 16777216 k (eng_cons 16777216 r 1) % 16777216 = k
  --> b_1 : eng_cons 16777216 k (eng_cons 16777216 r 1) / 16777216 = eng_cons 16777216 r 1;  h_ : 1 ≠ 0
  --> a_2 : eng_cons 16777216 r 1 % 16777216 = r;  b_2 : eng_cons 16777216 r 1 / 16777216 = 1
  have e_ (r : ℕ) : pick q 184 r = (Val.mk 0 (P4 q (r % 16777216) (r / 16777216 % 16777216)) 0 : Val q) := skip_ite rfl <| skip_ite rfl <| skip_ite rfl <| skip_ite rfl <| skip_ite rfl <| skip_ite rfl <| skip_ite rfl <| skip_ite rfl <| skip_ite rfl <| skip_ite rfl <| skip_ite rfl <| skip_ite rfl <| skip_ite rfl <| skip_ite rfl <| skip_ite rfl <| skip_ite rfl <| skip_ite rfl <| skip_ite rfl <| skip_ite rfl <| skip_ite rfl <| skip_ite rfl <| skip_ite rfl <| skip_ite rfl <| skip_ite rfl <| skip_ite rfl <| skip_ite rfl <| skip_ite rfl <| skip_ite rfl <| skip_ite rfl <| skip_ite rfl <| skip_ite rfl <| skip_ite rfl <| skip_ite rfl <| skip_ite rfl <| skip_ite rfl <| skip_ite rfl <| skip_ite rfl <| skip_ite rfl <| skip_ite rfl <| skip_ite rfl <| skip_ite rfl <| skip_ite rfl <| skip_ite rfl <| skip_ite rfl <| skip_ite rfl <| skip_ite rfl <| skip_ite rfl <| skip_ite rfl <| skip_ite rfl <| skip_ite rfl <| skip_ite rfl <| skip_ite rfl <| skip_ite rfl <| skip_ite rfl <| skip_ite rfl <| skip_ite rfl <| skip_ite rfl <| skip_ite rfl <| skip_ite rfl <| skip_ite rfl <| skip_ite rfl <| skip_ite rfl <| skip_ite rfl <| skip_ite rfl <| skip_ite rfl <| skip_ite rfl <| skip_ite rfl <| skip_ite rfl <| skip_ite rfl <| skip_ite rfl <| skip_ite rfl <| skip_ite rfl <| skip_ite rfl <| skip_ite rfl <| skip_ite rfl <| skip_ite rfl <| skip_ite rfl <| skip_ite rfl <| skip_ite rfl <| skip_ite rfl <| skip_ite rfl <| skip_ite rfl <| skip_ite rfl <| skip_ite rfl <| skip_ite rfl <| skip_ite rfl <| skip_ite rfl <| skip_ite rfl <| skip_ite rfl <| skip_ite rfl <| skip_ite rfl <| if_pos rfl
  rw [keyed, a_0, e_, b_0, a_1, b_1, a_2]
theorem P5_val ( «k» «r» : ℕ) (h_ : sys_P5_k q «k» «r» ≠ 0) : keyed (pick q) (sys_P5_k q «k» «r») = (Val.mk 0 (P5 q  «k» «r») 0 : Val q) := …  -- left out, as it's much like another proof
theorem Fix_val ( «u» : ℕ) (h_ : sys_Fix_k q «u» ≠ 0) : keyed (pick q) (sys_Fix_k q «u») = (Val.mk 0 0 (Fix q  «u») : Val q) := by
  unfold sys_Fix_k sys_0k1 at h_ ⊢
  --> h_ : eng_cons 256 188 (eng_cons 16777216 u 1) ≠ 0
  --> ⊢ keyed (pick q) (eng_cons 256 188 (eng_cons 16777216 u 1)) = { mat := 0, thin := 0, real := Fix q u }
  obtain ⟨h_, a_0, b_0⟩ := cons_spec h_; obtain ⟨h_, a_1, b_1⟩ := cons_spec h_
  --> h_✝ : eng_cons 16777216 u 1 ≠ 0;  a_0 : eng_cons 256 188 (eng_cons 16777216 u 1) % 256 = 188
  --> b_0 : eng_cons 256 188 (eng_cons 16777216 u 1) / 256 = eng_cons 16777216 u 1;  h_ : 1 ≠ 0
  --> a_1 : eng_cons 16777216 u 1 % 16777216 = u;  b_1 : eng_cons 16777216 u 1 / 16777216 = 1
  have e_ (r : ℕ) : pick q 188 r = (Val.mk 0 0 (Fix q (r % 16777216)) : Val q) := skip_ite rfl <| skip_ite rfl <| skip_ite rfl <| skip_ite rfl <| skip_ite rfl <| skip_ite rfl <| skip_ite rfl <| skip_ite rfl <| skip_ite rfl <| skip_ite rfl <| skip_ite rfl <| skip_ite rfl <| skip_ite rfl <| skip_ite rfl <| skip_ite rfl <| skip_ite rfl <| skip_ite rfl <| skip_ite rfl <| skip_ite rfl <| skip_ite rfl <| skip_ite rfl <| skip_ite rfl <| skip_ite rfl <| skip_ite rfl <| skip_ite rfl <| skip_ite rfl <| skip_ite rfl <| skip_ite rfl <| skip_ite rfl <| skip_ite rfl <| skip_ite rfl <| skip_ite rfl <| skip_ite rfl <| skip_ite rfl <| skip_ite rfl <| skip_ite rfl <| skip_ite rfl <| skip_ite rfl <| skip_ite rfl <| skip_ite rfl <| skip_ite rfl <| skip_ite rfl <| skip_ite rfl <| skip_ite rfl <| skip_ite rfl <| skip_ite rfl <| skip_ite rfl <| skip_ite rfl <| skip_ite rfl <| skip_ite rfl <| skip_ite rfl <| skip_ite rfl <| skip_ite rfl <| skip_ite rfl <| skip_ite rfl <| skip_ite rfl <| skip_ite rfl <| skip_ite rfl <| skip_ite rfl <| skip_ite rfl <| skip_ite rfl <| skip_ite rfl <| skip_ite rfl <| skip_ite rfl <| skip_ite rfl <| skip_ite rfl <| skip_ite rfl <| skip_ite rfl <| skip_ite rfl <| skip_ite rfl <| skip_ite rfl <| skip_ite rfl <| skip_ite rfl <| skip_ite rfl <| skip_ite rfl <| skip_ite rfl <| skip_ite rfl <| skip_ite rfl <| skip_ite rfl <| skip_ite rfl <| skip_ite rfl <| skip_ite rfl <| skip_ite rfl <| skip_ite rfl <| skip_ite rfl <| skip_ite rfl <| skip_ite rfl <| skip_ite rfl <| skip_ite rfl <| skip_ite rfl <| skip_ite rfl <| skip_ite rfl <| skip_ite rfl <| if_pos rfl
  rw [keyed, a_0, e_, b_0, a_1]

-- Left out here: 82 repetitive declarations (R0_holds, R_holds, X0_holds, …, Fix_holds).
theorem holds (k r : ℕ) : Holds (keyed (pick q)) (sys_0ty q k r) (sys_0n q k r) (sys_0c q k r) (sys_0a q k r) (sys_0b q k r) (sys_0z q k r) (sys_0e q k r) (pick q k r) := by
  rewrite [sys_0ty.eq_unfold, sys_0n.eq_unfold, sys_0c.eq_unfold, sys_0a.eq_unfold, sys_0b.eq_unfold, sys_0z.eq_unfold, sys_0e.eq_unfold, pick]
  dsimp only
  refine .ite .of0 ?_
  refine .ite .of0 ?_
  refine .ite .of0 ?_
  refine .ite .of0 ?_
  refine .ite .of0 ?_
  refine .ite .of0 ?_
  refine .ite .of0 ?_
  refine .ite .of0 ?_
  refine .ite .of0 ?_
  refine .ite (.of3 (Dg_eq ..)) ?_
  refine .ite (.of3 (Top_eq ..)) ?_
  refine .ite (.of4 (Z_eq ..)) ?_
  refine .ite (R0_holds ..) ?_
  refine .ite (R_holds ..) ?_
  refine .ite (X0_holds ..) ?_
  refine .ite (X1_holds ..) ?_
  refine .ite (X2_holds ..) ?_
  refine .ite (X3_holds ..) ?_
  refine .ite (X_holds ..) ?_
  refine .ite (FX_holds ..) ?_
  refine .ite (YX_holds ..) ?_
  refine .ite (QX_holds ..) ?_
  refine .ite (MX_holds ..) ?_
  refine .ite (U_holds ..) ?_
  refine .ite (G_holds ..) ?_
  refine .ite (WV_holds ..) ?_
  refine .ite (XV_holds ..) ?_
  refine .ite (V_holds ..) ?_
  refine .ite (MG_holds ..) ?_
  refine .ite (MV_holds ..) ?_
  refine .ite (YV_holds ..) ?_
  refine .ite (EV_holds ..) ?_
  refine .ite (PV_holds ..) ?_
  refine .ite (Xi_holds ..) ?_
  refine .ite (T0_holds ..) ?_
  refine .ite (T1_holds ..) ?_
  refine .ite (T2_holds ..) ?_
  refine .ite (T3_holds ..) ?_
  refine .ite (T4_holds ..) ?_
  refine .ite (T5_holds ..) ?_
  refine .ite (T6_holds ..) ?_
  refine .ite (Cost_holds ..) ?_
  refine .ite (L0_holds ..) ?_
  refine .ite (L1_holds ..) ?_
  refine .ite (L2_holds ..) ?_
  refine .ite (Lap_holds ..) ?_
  refine .ite (Y_holds ..) ?_
  refine .ite (Y0_holds ..) ?_
  refine .ite (Y1_holds ..) ?_
  refine .ite (Y2_holds ..) ?_
  refine .ite (Y3_holds ..) ?_
  refine .ite (D0_holds ..) ?_
  refine .ite (D1_holds ..) ?_
  refine .ite (D2_holds ..) ?_
  refine .ite (D3_holds ..) ?_
  refine .ite (Out_holds ..) ?_
  refine .ite (Size_holds ..) ?_
  refine .ite (It_holds ..) ?_
  refine .ite (Ic_holds ..) ?_
  refine .ite (A0_holds ..) ?_
  refine .ite (A1_holds ..) ?_
  refine .ite (A2_holds ..) ?_
  refine .ite (A3_holds ..) ?_
  refine .ite (A4_holds ..) ?_
  refine .ite (A5_holds ..) ?_
  refine .ite (A6_holds ..) ?_
  refine .ite (A7_holds ..) ?_
  refine .ite (B0_holds ..) ?_
  refine .ite (B1_holds ..) ?_
  refine .ite (B2_holds ..) ?_
  refine .ite (B3_holds ..) ?_
  refine .ite (B4_holds ..) ?_
  refine .ite (B5_holds ..) ?_
  refine .ite (Slack_holds ..) ?_
  refine .ite (Jt_holds ..) ?_
  refine .ite (Jc_holds ..) ?_
  refine .ite (J0_holds ..) ?_
  refine .ite (J1_holds ..) ?_
  refine .ite (J2_holds ..) ?_
  refine .ite (J3_holds ..) ?_
  refine .ite (Norm_holds ..) ?_
  refine .ite (Test_holds ..) ?_
  refine .ite (Q0_holds ..) ?_
  refine .ite (Q1_holds ..) ?_
  refine .ite (Q2_holds ..) ?_
  refine .ite (Res_holds ..) ?_
  refine .ite (Q3_holds ..) ?_
  refine .ite (P0_holds ..) ?_
  refine .ite (P1_holds ..) ?_
  refine .ite (P2_holds ..) ?_
  refine .ite (P3_holds ..) ?_
  refine .ite (P4_holds ..) ?_
  refine .ite (P5_holds ..) ?_
  refine .ite (Fix_holds ..) ?_
  --> ⊢ Holds (keyed (pick q)) 0 0 (fun tt => 0) (fun tt => 0) (fun tt => 0) (fun I i J j => 0) (fun I J => 0) { mat := 0, thin := 0, real := 0 }
  exact .none
theorem claims (h_f : Facts_Loop_Sys) {luck} (h_s : Sound (keyed (pick q)) luck) : Claims q luck := …  -- left out, as it's much like another proof
end
end Neel.Eqs
end
section -- Loop.Sizes
namespace Neel.Ring
open Jet
noncomputable section
@[simps] noncomputable def Jet.head (x : J) (v : ℝ) : J := ⟨v, x.c1, x.c2⟩
@[simps!] noncomputable def Jet.sharp (x : J) (v : ℝ) : J := (max 1 (x.c0 / v) • x).head v
@[simps!] noncomputable def Jet.puff (x : J) (ε : ℝ) : J := x + ε • x.tail
@[simps] noncomputable def Jet.ones : J := ⟨1, 1, 1⟩
noncomputable def Jet.geo (x : J) : J := 1 + x + x * x
end
end Neel.Ring
end -- Loop.Sizes
section -- Ring.Word
namespace Neel.Ring
run_prune
open Matrix
variable {R S G C A : Type*}
namespace Tri
variable [Ring R] [Fintype C] [DecidableEq C]
@[simps] noncomputable def gauge (E F : C → R) (K : R) : Tri C R := ⟨1, K, E, -F, 1, 0⟩
@[simps] noncomputable def ungauge (E F : C → R) (K : R) : Tri C R := ⟨1, -K - ∑ c, E c * F c, -E, F, 1, -vecMulVec F E⟩
theorem ungauge_mul (E F : C → R) (K : R) : ungauge E F K * gauge E F K = 1 := by
  ext <;> simp [one_apply, vecMulVec_apply]
  --> ⊢ K + (-K - ∑ c, E c * F c) + ∑ x, E x * F x = 0
  abel
theorem gauge_mul (E F : C → R) (K : R) : gauge E F K * ungauge E F K = 1 := by
  ext <;> simp [one_apply, vecMulVec_apply]
  --> ⊢ -K - ∑ c, E c * F c + K + ∑ c, E c * F c = 0
  abel
end Tri
section Word
variable [Monoid R] [AddCommMonoidWithOne G] (U : G → A → R) (a : G) {n k : ℕ} (w : Fin n → A)
noncomputable def word : R := (List.ofFn fun i : Fin n => U (a + i.val) (w i)).prod
@[simp] theorem word_nil (w : Fin 0 → A) : word U a w = 1 := rfl
@[simp] theorem word_cons (s : A) : word U a (Fin.cons s w) = U a s * word U (a + 1) w := by
  simp [word, add_assoc, add_comm (1 : G)]
@[simp] theorem word_snoc (s : A) : word U a (Fin.snoc w s) = word U a w * U (a + n) s := by
  rw [word, List.ofFn_succ']
  --> ⊢ ((List.ofFn fun i => U (a + ↑↑i.castSucc) (Fin.snoc w s i.castSucc)).concat (U (a + ↑↑(Fin.last n)) (Fin.snoc w s (Fin.last n)))).prod = word U a w * U (a + ↑n) s
  simp [word]
@[simp] theorem word_append (v : Fin k → A) : word U a (Fin.append w v) = word U a w * word U (a + n) v := by
  simp [word, List.ofFn_add, add_assoc]
theorem map_word [Monoid S] (f : R →* S) : f (word U a w) = word (fun k s => f (U k s)) a w := by
  rw [word, map_list_prod, List.map_ofFn]
  --> ⊢ (List.ofFn (⇑f ∘ fun i => U (a + ↑↑i) (w i))).prod = word (fun k s => f (U k s)) a w
  rfl
theorem word_cast (a : ℕ) : word (fun k : ℕ => U k) a w = word U a w := by simp [word]
theorem word_conj {g g' : G → R} (h : ∀ k, g k * g' k = 1) (h' : ∀ k, g' k * g k = 1) :
    word (fun k s => g k * U k s * g' (k + 1)) a w = g a * word U a w * g' (a + n) := by
  induction w using Fin.snocInduction with
  --> ⊢ word (fun k s => g k * U k s * g' (k + 1)) a Fin.elim0 = g a * word U a Fin.elim0 * g' (a + ↑0)
  | elim0 => simp [h]
  | snoc w s ih =>
    --> w : Fin n✝ → A;  s : A
    --> ih : word (fun k s => g k * U k s * g' (k + 1)) a w = g a * word U a w * g' (a + ↑n✝)
    --> ⊢ word … a (Fin.snoc w s) = g a * word U a (Fin.snoc w s) * g' (a + ↑(n✝ + 1))
    rw [word_snoc, ih]
    --> ⊢ g a * word U a w * g' (a + ↑n✝) * (g (a + ↑n✝) * U (a + ↑n✝) s * g' (a + ↑n✝ + 1)) = …
    simp [mul_assoc, ← mul_assoc (g' _), h', add_assoc]
variable [Fintype A] [AddCommMonoid S]
theorem sum_cons (f : (Fin (n + 1) → A) → S) : ∑ w, f w = ∑ w, ∑ s, f (Fin.cons s w) :=
  ((Fin.consEquiv fun _ => A).sum_comp f).symm.trans (Fintype.sum_prod_type_right _)
theorem sum_snoc (f : (Fin (n + 1) → A) → S) : ∑ w, f w = ∑ w, ∑ s, f (Fin.snoc w s) :=
  ((Fin.snocEquiv fun _ => A).sum_comp f).symm.trans (Fintype.sum_prod_type_right _)
theorem sum_append (f : (Fin (n + k) → A) → S) : ∑ w, f w = ∑ w, ∑ v, f (Fin.append w v) :=
  ((Fin.appendEquiv n k).sum_comp f).symm.trans (Fintype.sum_prod_type _)
theorem sum_word_rotate {f : R → S} (h : ∀ x y, f (x * y) = f (y * x)) (per : U.Periodic n) (k : ℕ) :
    ∑ w : Fin n → A, f (word U k w) = ∑ w : Fin n → A, f (word U 0 w) := by
  obtain _ | n := n
  --> per : Function.Periodic U ↑0
  · rfl
  --> per : Function.Periodic U ↑(n + 1)
  induction k with
  --> ⊢ ∑ w, f (word U (↑0) w) = ∑ w, f (word U 0 w)
  | zero => rw [Nat.cast_zero]
  | succ k ih =>
    --> ih : ∑ w, f (word U (↑k) w) = ∑ w, f (word U 0 w)
    --> ⊢ ∑ w, f (word U (↑(k + 1)) w) = ∑ w, f (word U 0 w)
    rw [← ih, sum_snoc, sum_cons]
    --> ⊢ ∑ w, ∑ s, f (word U (↑(k + 1)) (Fin.snoc w s)) = ∑ w, ∑ s, f (word U (↑k) (Fin.cons s w))
    simp only [word_snoc, word_cons, h (U _ _), ← per k, Nat.cast_succ, add_assoc, add_comm (1 : G)]
theorem sum_period {m : ℕ} [NeZero m] (f : ZMod m → S) (a : ZMod m) (n : ℕ) : ∑ i ∈ .range (n * m), f (a + i) = n • ∑ k, f k := by
  induction n with
  --> ⊢ ∑ i ∈ Finset.range (0 * m), f (a + ↑i) = 0 • ∑ k, f k
  | zero => simp
  | succ n ih =>
    --> ih : ∑ i ∈ Finset.range (n * m), f (a + ↑i) = n • ∑ k, f k
    --> ⊢ ∑ i ∈ Finset.range ((n + 1) * m), f (a + ↑i) = (n + 1) • ∑ k, f k
    rw [add_mul, one_mul, Finset.sum_range_add, ih, succ_nsmul]
    --> ⊢ n • ∑ k, f k + ∑ x ∈ Finset.range m, f (a + ↑(n * m + x)) = n • ∑ k, f k + ∑ k, f k
    refine congrArg _ (Finset.sum_nbij' (fun i => a + i) (fun k => (k - a).val) ?_ ?_ ?_ ?_ ?_) <;>
      simp +contextual [ZMod.val_lt, Nat.mod_eq_of_lt]
end Word
end Neel.Ring
end
section -- Ring.Arc
namespace Neel.Ring
run_prune
open Matrix Jet
open Finset hiding sum_cons
variable {G A C D : Type} [CommRing G]
@[simps -fullyApplied] noncomputable def Tri.mark (c : ℝ) (x : Tri C (Matrix D D J)) : Tri C (Matrix D D J) := ⟨x.m, c • x.h, c • x.p, x.q, x.y, c • x.n⟩
noncomputable def arc (p n k : ℕ) : ℝ := if k ∈ Ico p (p + n) then 1 else 0
variable (U : G → A → Tri C (Matrix D D J)) (χ : ℕ → ℝ)
noncomputable abbrev plain (k s) := (U k s).m
noncomputable def marked (k : ℕ) (s) := (U k s).mark (χ k)
variable [Fintype C] [Fintype D]
noncomputable def Tri.resid (x : Tri C (Matrix D D J)) : J := trace x.h + ∑ c, trace (x.n c c)
variable [DecidableEq C] [DecidableEq D]
variable (a : ℕ) {n k p ρ : ℕ} (w : Fin n → A)
noncomputable def terms : Matrix D D J := (word (marked U χ) a w).h
noncomputable def first (a : G) (w : Fin n → A) (s : A) : Matrix D D J :=
  (U a s).h * word (plain U) (a + 1) w + ∑ c, (U a s).p c * (word U (a + 1) w).q c
variable {U χ a w}
end Neel.Ring
end
section -- Loop.Open
namespace Neel.Ring
run_prune
open Matrix Jet
open Finset hiding sum_cons
variable {A C D X : Type} [Fintype A] [Fintype C] [Fintype D] [Fintype X] [DecidableEq C] [DecidableEq D]
section
end
end Neel.Ring
end -- Loop.Open
section -- Loop.Close
namespace Neel.Ring
run_prune
open Matrix Jet
open Finset hiding sum_cons
end Neel.Ring
end -- Loop.Close
section -- Loop.Inputs
namespace Neel.Ring
run_prune
open Matrix Jet Numerics
open Finset hiding sum_cons
open Eng (Ix Mat)
open Vm (Thin mass turn)
noncomputable section
end
end Neel.Ring
end -- Loop.Inputs
section -- Loop.Sketch
namespace Neel.Ring
run_prune
open Matrix Jet Numerics
open Finset hiding sum_cons
open Eng (Ix Mat)
open Vm (Thin mass turn)
noncomputable section
end
end Neel.Ring
end -- Loop.Sketch
section -- Loop.Weights
namespace Neel.Ring
run_prune
open Matrix Jet Numerics
open Finset hiding sum_cons
open Eng (Ix Mat)
open Vm (Thin mass turn)
noncomputable section
end
end Neel.Ring
end -- Loop.Weights
section -- Loop.Flow
namespace Neel.Ring
run_prune
open Matrix Jet
open Finset hiding sum_cons
end Neel.Ring
end -- Loop.Flow
section -- Loop.Mixing
namespace Neel.Ring
run_prune
open Matrix Jet Numerics
open Finset hiding sum_cons
open Eng (Ix Mat)
open Vm (Thin mass turn)
noncomputable section
end
end Neel.Ring
end -- Loop.Mixing
section -- Vm.Graph
namespace Neel.Vm
run_prune
open Finset Numerics
noncomputable section
variable {v n I K a b c e k l i : ℕ}
theorem ob_odd (h : ¬a % 2 = 0) : vm_ob a I K = if I = K then 1 else 0 := by simp [vm_ob, Nat.mod_two_ne_zero.1 h]
theorem Edge.odd (E : Edge v n I K a) (h : ¬a % 2 = 0) : I = K ∧ vm_ob a I K = 1 := by simpa [ob_odd h] using E.ne
theorem at_le (h : l < vm_nl b) : vm_loc b ≤ vm_at b l ∧ vm_at b l + vm_tiles b ≤ vm_loc b + vm_nl b * vm_tiles b := by
  rw [vm_at, add_assoc, ← add_one_mul]
  --> ⊢ vm_loc b ≤ vm_loc b + (vm_nl b - 1 - l) * vm_tiles b ∧ vm_loc b + (vm_nl b - 1 - l + 1) * vm_tiles b ≤ vm_loc b + vm_nl b * vm_tiles b
  exact ⟨by omega, by gcongr; /-> ⊢ vm_nl b - 1 - l + 1 ≤ vm_nl b -/ omega⟩
variable [F : Prog]
theorem Live.ph (B : Live v I b) : Phase (vm_ph b) := ⟨B.ok.1.2.1, B.ok.1.2.2.1⟩
theorem Live.row (B : Live v I b) (hl : l < vm_nl b) (hi : i < eng_dim (vm_q v) I) :
    i / 32 < vm_tiles b ∧ vm_gam (vm_ph b) ≤ vm_at b l ∧ vm_at b l + i / 32 < vm_size (vm_ph b) := by arith [B.ok.1, at_le hl, hi]
theorem Live.nl (B : Live v I b) : 0 < vm_nl b := by arith [B.ok.1]
theorem Edge.obOk (E : Edge v n I K a) (h : a % 2 = 0) : vm_obOk a (vm_q v) I K = 1 := by
  obtain ⟨l, e⟩ := (E.eq ▸ (term_ok E.hv E.hn).2.2.2.1).resolve_left (by omega)
  --> l : a < 4 * vm_nm;  e : vm_used a = vm_q v + 1
  have := F.check.2.1 (a / 2) (by omega)
  --> this : vm_used (2 * (a / 2)) = 0 ∨ ∀ I < eng_G, ∀ K < eng_G, vm_obOk (2 * (a / 2)) (vm_used (2 * (a / 2)) - 1) I K = 1
  rw [show 2 * (a / 2) = a by omega, e] at this
  --> this : vm_q v + 1 = 0 ∨ ∀ I < eng_G, ∀ K < eng_G, vm_obOk a (vm_q v + 1 - 1) I K = 1
  exact this.resolve_left (by omega) I E.hI K E.hK
noncomputable def Edge.even (E : Edge v n I K a) (h : a % 2 = 0) := (pass (E.obOk h) (vm_obOk.eq_def ..)).resolve_left E.ne
theorem Edge.window (E : Edge v n I K a) : vm_k0 a I ≤ K ∧ K < min (vm_k1 a I) eng_G := by
  rw [vm_k0, vm_k1]
  --> ⊢ (if a % 2 = 1 then I else vm_klo a I) ≤ K ∧ K < min (if a % 2 = 1 then I + 1 else vm_khi a I) eng_G
  by_cases h : a % 2 = 0
  --> h : a % 2 = 0
  · have := E.even h
    --> this : vm_klo a I ≤ K ∧ K < vm_khi a I ∧ vm_e (vm_ob a I K / 2) ≠ 0 ∧ (vm_nin ≤ a / 4 ∨ vm_ob a I K / 2 < vm_ng) ∧ ∀ t < (eng_dim (vm_q v) I + 31) / 32, ∀ l < 2, vm_stripOk (vm_ob a I K) t l (vm_span (vm_ob a I K) t l) (eng_dim (vm_q v) I) (eng_dim (vm_q v) K) = 1
    simp [h, E.hK, this.1, this.2.1]
  --> h : ¬a % 2 = 0
  · simp [Nat.mod_two_ne_zero.1 h, E.hK, (E.odd h).1]
theorem Edge.ok {x} (E : Edge v n I K a) (hb : vm_blk v I = b) (hx : vm_blk (vm_tb (vm_t0 v + n)) K = x) (b4 : b ≠ 4) (x0 : x ≠ 0) :
    Live v I b ∧ Live (vm_tb (vm_t0 v + n)) K x ∧ vm_ph x + min (letter a) 1 = vm_ph b ∧ letter a ≤ vm_letters (vm_ph b) ∧
      (letter a = 0 → vm_loc x + vm_nl x * vm_tiles x ≤ vm_loc b) := by
  obtain ⟨l, -, -, -, h⟩ := term_ok E.hv E.hn
  --> l : vm_tb (vm_t0 v + n) < v;  h : vm_edgesOk v (vm_ta (vm_t0 v + n)) (vm_tb (vm_t0 v + n)) = 1
  replace h := pass h (vm_edgesOk.eq_def ..) I E.hI (K - vm_k0 a I)
  --> h : K - vm_k0 a I < min (vm_k1 (vm_ta (vm_t0 v + n)) I) eng_G - vm_k0 (vm_ta (vm_t0 v + n)) I → vm_edgeOk (vm_blk v I) (vm_ta (vm_t0 v + n)) I (vm_k0 (vm_ta (vm_t0 v + n)) I + (K - vm_k0 a I)) (vm_blk (vm_tb (vm_t0 v + n)) (vm_k0 (vm_ta (vm_t0 v + n)) I + (K - vm_k0 a I))) = 1
  rw [E.eq, Nat.add_sub_of_le E.window.1, hb, hx] at h
  --> h : K - vm_k0 a I < min (vm_k1 a I) eng_G - vm_k0 a I → vm_edgeOk b a I K x = 1
  obtain ⟨x4, k⟩ := (((pass (h (by arith [E.window])) (vm_edgeOk.eq_def ..)).resolve_left x0).resolve_left b4).resolve_left E.ne
  --> x4 : x ≠ 4
  --> k : if a % 2 = 1 ∧ a ≠ 1 then vm_ph x + 1 = vm_ph b ∧ a / 2 ≤ vm_letters (vm_ph b) else vm_ph x = vm_ph b ∧ vm_loc x + vm_nl x * vm_tiles x ≤ vm_loc b
  have C : Live _ K x := ⟨l.trans E.hv, E.hK, hx, x0, x4⟩
  --> C : Live (vm_tb (vm_t0 v + n)) K x
  refine ⟨⟨E.hv, E.hI, hb, ?_⟩, C, ?_⟩
  --> ⊢ b ≠ 0 ∧ b ≠ 4
  · split at k <;> arith [k.1, C.ok.1.1, vm_ph.eq_def b]
  --> ⊢ vm_ph x + min (letter a) 1 = vm_ph b ∧ letter a ≤ vm_letters (vm_ph b) ∧ (letter a = 0 → vm_loc x + vm_nl x * vm_tiles x ≤ vm_loc b)
  · rw [letter]; clear * - k; /-> ⊢ vm_ph x + min (if a % 2 = 0 then 0 else a / 2) 1 = vm_ph b ∧ (if a % 2 = 0 then 0 else a / 2) ≤ vm_letters (vm_ph b) ∧ ((if a % 2 = 0 then 0 else a / 2) = 0 → …) -/ split_ifs at * <;> omega
end
end Neel.Vm
end
section -- Vm.Page
namespace Neel.Vm
run_prune
open Finset Numerics Chance
noncomputable section
variable (d : Draw)
variable {d} {v n I K a b c e k l i j x h s p t w : ℕ}
theorem sum_piece (o : vm_ob a I K ≠ 0) (hi : ¬a % 2 = 0 → i < c) :
    ∑ h ∈ range 2, ∑ l ∈ range (vm_nl x), piece d a (vm_ob a I K) c x j i h l = ∑ k ∈ range c, fac a I i K k * shifted d j (letter a) x k := by
  rw [sum_range_succ, sum_range_one, ← sum_add_distrib]
  --> ⊢ ∑ x_1 ∈ range (vm_nl x), (piece d a (vm_ob a I K) c x j i 0 x_1 + piece d a (vm_ob a I K) c x j i 1 x_1) = …
  unfold piece product fac shifted letter val
  by_cases h : a % 2 = 0 <;> simp only [h, o, ↓reduceIte, cut_eq, one_ne_zero]
  --> h : a % 2 = 0  ⊢ (long)
  · push_cast [mul_sum, sum_mul, ← sum_add_distrib, two_add]
    exact sum_comm.trans (sum_eq fun _ _ => sum_eq fun _ _ => by ring)
  --> h : ¬a % 2 = 0  ⊢ (long)
  simp only [boole_mul, sum_ite_eq, mem_range, hi h, if_true, show a / 2 = 0 ↔ a = 1 by omega, Int.cast_zero, zero_mul, add_zero]
  split <;> push_cast [mul_sum, sum_mul, two_add (_ + 28 * _), two_inv 494 18 rfl, two_inv 504 8 rfl]
  --> h✝ : a = 1
  --> ⊢ ∑ x_1 ∈ range (vm_nl x), 1073741824 * ↑(X d (vm_ph x) j (vm_at x x_1) i) * ((2 ^ 18)⁻¹ * vm_two (vm_ex x + 28 * x_1) / 2 ^ 0) = ∑ x_1 ∈ range (vm_nl x), ↑(X d (vm_ph x) j (vm_at x x_1) i) * (vm_two (vm_ex x + 28 * x_1) * 2 ^ 12)
  exacts [sum_eq fun _ _ => by ring, sum_comm.trans (sum_eq fun _ _ => sum_eq fun _ _ => by ring)]
theorem span_zero : vm_span 0 t h % 16 = 0 := by simp [vm_span]
variable [F : Prog]
theorem card_codes (hv : v < vm_nv) (hI : I < eng_G) :
    #(codes v I t) = ∑ n ∈ range (vm_nt v), vm_want (vm_ta (vm_t0 v + n)) (vm_tb (vm_t0 v + n)) I t := by
  simp only [codes, card_sigma, card_product, card_range, vm_want]
  refine sum_eq fun n hn => (sum_window (vm_k0 (vm_ta (vm_t0 v + n)) I) _ ?_ fun K hK h => ?_).trans (sum_eq fun k _ => ?_)
  --> n : ℕ;  hn : n < vm_nt v
  --> ⊢ min (vm_k1 (vm_ta (vm_t0 v + n)) I) eng_G - vm_k0 (vm_ta (vm_t0 v + n)) I ≤ eng_G - vm_k0 (vm_ta (vm_t0 v + n)) I
  · omega
  --> n : ℕ;  hn : n < vm_nt v;  K : ℕ;  hK : K < eng_G
  --> h : ¬(vm_k0 (vm_ta (vm_t0 v + n)) I ≤ K ∧ K < vm_k0 (vm_ta (vm_t0 v + n)) I + (min (vm_k1 (vm_ta (vm_t0 v + n)) I) eng_G - vm_k0 (vm_ta (vm_t0 v + n)) I))
  --> ⊢ #({h ∈ range 2 | vm_span (vm_ob (vm_ta (vm_t0 v + n)) I K) t h % 16 ≠ 0}) * vm_nl (vm_blk (vm_tb (vm_t0 v + n)) K) = 0
  · simp [span_zero, show vm_ob (vm_ta (vm_t0 v + n)) I K = 0 from not_not.1 fun o => by arith [h, Edge.window ⟨hv, hn, hI, hK, rfl, o⟩]]
  --> n : ℕ;  hn : n < vm_nt v;  k : ℕ
  --> x✝ : k < min (vm_k1 (vm_ta (vm_t0 v + n)) I) eng_G - vm_k0 (vm_ta (vm_t0 v + n)) I
  --> ⊢ #({h ∈ range 2 | vm_span (vm_ob (vm_ta (vm_t0 v + n)) I (vm_k0 (vm_ta (vm_t0 v + n)) I + k)) t h % 16 ≠ 0}) * vm_nl (vm_blk (vm_tb (vm_t0 v + n)) (vm_k0 (vm_ta (vm_t0 v + n)) I + k)) = vm_pairs (vm_ta (vm_t0 v + n)) I (vm_k0 (vm_ta (vm_t0 v + n)) I + k) t (vm_nl (vm_blk (vm_tb (vm_t0 v + n)) (vm_k0 (vm_ta (vm_t0 v + n)) I + k)))
  · rw [vm_pairs, card_filter, sum_range_succ, sum_range_one, mul_comm, mul_eq_mul_left_iff, or_iff_not_imp_right]
    intro h
    --> h : ¬vm_nl (vm_blk (vm_tb (vm_t0 v + n)) (vm_k0 (vm_ta (vm_t0 v + n)) I + k)) = 0
    --> ⊢ ((if vm_span … t 0 % 16 ≠ 0 then 1 else 0) + if vm_span (vm_ob (vm_ta (vm_t0 v + n)) I (vm_k0 (vm_ta (vm_t0 v + n)) I + k)) t 1 % 16 ≠ 0 then 1 else 0) = min (vm_span (if … = 0 then 0 else vm_ob (vm_ta (vm_t0 v + n)) I (vm_k0 (vm_ta (vm_t0 v + n)) I + k)) t 0 % 16) 1 + min (vm_span (if vm_nl … = 0 then 0 else vm_ob (vm_ta (vm_t0 v + n)) I (vm_k0 (vm_ta (vm_t0 v + n)) I + k)) t 1 % 16) 1
    rw [if_neg h]
    --> ⊢ … = min (vm_span (vm_ob (vm_ta (vm_t0 v + n)) I (vm_k0 (vm_ta (vm_t0 v + n)) I + k)) t 0 % 16) 1 + min (vm_span (vm_ob (vm_ta (vm_t0 v + n)) I (vm_k0 (vm_ta (vm_t0 v + n)) I + k)) t 1 % 16) 1
    split_ifs <;> omega
theorem Edge.gives (E : Edge v n I K a) (B : Live v I b) (R : Ran d (vm_ph b)) (hi : i < eng_dim (vm_q v) I) (hj : j < vm_k (vm_ph b))
    (hx : vm_blk (vm_tb (vm_t0 v + n)) K = x) (hh : h < 2) (hl : l < vm_nl x) (hw : vm_span (vm_ob a I K) (i / 32) h = w) :
    letI p := vm_at x l + w / 16 % 16
    letI f := vm_ph x
    Gives d (vm_ph b) j i w (vm_loc b) (product d a (vm_ob a I K) (eng_dim (vm_q v) K) f j (vm_at x l) i h) fun z r =>
      if a % 2 = 0 then z = w % 16 ∧ r % 4294967296 + 1 = w / 256 + w % 16 ∧ r / 4294967296 + 528 = 544 * (p + w % 16)
      else if a = 1 then z = 0 ∧ r / 4294967296 = 544 * p else
      z = (vm_k f + 7) / 8 + 8 ∧ r % 4096 = (a / 2 - 1) * vm_panels f ∧ r / 4096 % 1048576 = vm_size f ∧ r / 4294967296 = 544 * (vm_top f + p) := by
  obtain ⟨-, C, k⟩ := E.ok B.eq hx B.ne.2 (by arith [hl, vm_nl.eq_def x])
  --> C : Live (vm_tb (vm_t0 v + n)) K x
  --> k : vm_ph x + min (letter a) 1 = vm_ph b ∧ letter a ≤ vm_letters (vm_ph b) ∧ (letter a = 0 → vm_loc x + vm_nl x * vm_tiles x ≤ vm_loc b)
  have c := (term_ok E.hv E.hn).2.1 ▸ C.ok.1.2.2.2
  --> c : vm_k (vm_ph x) ≠ 0 ∧ vm_nl x ≠ 0 ∧ vm_nl x ≤ 2 ∧ vm_tiles x = (eng_dim (vm_q v) K + 31) / 32 ∧ vm_tiles x ≤ 8 ∧ vm_gam (vm_ph x) ≤ vm_loc x ∧ vm_loc x + vm_nl x * vm_tiles x ≤ vm_size (vm_ph x)
  have m := B.ok.1.2.2.2
  --> m : vm_k (vm_ph b) ≠ 0 ∧ vm_nl b ≠ 0 ∧ vm_nl b ≤ 2 ∧ vm_tiles b = (eng_dim (vm_q v) I + 31) / 32 ∧ vm_tiles b ≤ 8 ∧ vm_gam (vm_ph b) ≤ vm_loc b ∧ vm_loc b + vm_nl b * vm_tiles b ≤ vm_size (vm_ph b)
  subst hw
  refine .ite _ (fun e => ?_) fun e => ?_
  --> e : a % 2 = 0  ⊢ (long)
  · rw [letter, if_pos e] at k
    --> k : vm_ph x + min 0 1 = vm_ph b ∧ 0 ≤ vm_letters (vm_ph b) ∧ (0 = 0 → vm_loc x + vm_nl x * vm_tiles x ≤ vm_loc b)
    --> ⊢ (long)
    rw [show vm_ph x = vm_ph b from k.1]
    exact R.strip hj ((E.even e).2.2.2.2 _ (by arith [hi]) h hh) (by arith [hi, hh, c, m]) (by arith [k.2.2 rfl, at_le hl, c, m])
  --> e : ¬a % 2 = 0  ⊢ (long)
  rw [letter, if_neg e] at k
  --> k : vm_ph x + min (a / 2) 1 = vm_ph b ∧ a / 2 ≤ vm_letters (vm_ph b) ∧ (a / 2 = 0 → …)  ⊢ (long)
  have o := (E.odd e).2
  --> o : vm_ob a I K = 1  ⊢ (long)
  have hK := (E.odd e).1 ▸ hi
  --> hK : i < eng_dim (vm_q v) K  ⊢ (long)
  have t : vm_span (vm_ob a I K) (i / 32) h / 16 % 16 = i / 32 := by rw [o, vm_span, if_pos one_lt_two]; /-> ⊢ (1 - h + 16 * (i / 32)) / 16 % 16 = i / 32 -/ arith [hi, m]
  exact .one o (.ite _ (fun e => (by arith [k.1, e] : vm_ph b = vm_ph x) ▸ R.scalar hj (by arith [k.2.2 (by omega), at_le hl, c, m, hK]) t)
    fun h => R.mix hj C.ph (by arith [k.1, e, h]) c.1 ⟨by arith [at_le hl, c, hK], by arith [m], t⟩ (by arith [k.2.1, e, h, B.ph.ok.2.1]))
theorem coef_le (hv : v < vm_nv) (hn : n < vm_nt v) (hc : vm_tc (vm_t0 v + n) = c) (h : vm_m0 c ≤ k) (l : k < vm_m0 (c + 1)) :
    ∃ e, e + k = vm_ce c + vm_m0 c ∧ |F.coef v n * vm_two e - mult (vm_mlo k) (vm_mhi k)| ≤ 1 / 2 ^ 62 := by
  obtain ⟨r, rfl⟩ := Nat.exists_eq_add_of_le h
  --> r : ℕ;  h : vm_m0 c ≤ vm_m0 c + r;  l : vm_m0 c + r < vm_m0 (c + 1)
  --> ⊢ ∃ e, e + (vm_m0 c + r) = vm_ce c + vm_m0 c ∧ |Prog.coef v n * vm_two e - mult (vm_mlo (vm_m0 c + r)) (vm_mhi (vm_m0 c + r))| ≤ 1 / 2 ^ 62
  obtain ⟨a, b⟩ := F.check.1 c (hc ▸ (term_ok hv hn).2.2.1) r (by omega)
  --> a : r ≤ vm_ce c
  --> b : |vm_coef c * vm_two (vm_ce c - r) - (↑(vm_mhi (vm_m0 c + r)) - 288230376151711744 + ↑(vm_mlo (vm_m0 c + r)) / 18446744073709551616)| ≤ 1 / 9223372036854775808
  have le : vm_two (vm_ce c - r) ≤ vm_two (vm_ce c) := div_le_div_of_nonneg_right (pow_le_pow_right₀ one_le_two (by omega)) (pow_nonneg zero_le_two _)
  refine ⟨vm_ce c - r, by omega, (abs_sub_le _ _ _).trans ((add_le_add le_rfl b).trans ?_)⟩
  --> ⊢ |Prog.coef v n * vm_two (vm_ce c - r) - vm_coef c * vm_two (vm_ce c - r)| + 1 / 9223372036854775808 ≤ 1 / 2 ^ 62
  grw [← sub_mul, abs_mul, abs_of_pos (two_gt _), le, ← hc, F.close v hv n hn]
  --> ⊢ 1 / 9223372036854775808 + 1 / 9223372036854775808 ≤ 1 / 2 ^ 62
  norm_num
namespace Live
variable (B : Live v I b) (R : Ran d (vm_ph b)) (hi : i < eng_dim (vm_q v) I) (hj : j < vm_k (vm_ph b))
include B R hi hj
theorem sum_codes : ∑ y ∈ codes v I (i / 32), summand d v I j i y = total d v I j i := by
  simp only [codes, sum_sigma, sum_product, summand, ← mul_sum]
  --> ⊢ ∑ x ∈ range (vm_nt v), Prog.coef v x * ∑ x_1 ∈ range eng_G, ∑ x_2 ∈ range 2 with vm_span (vm_ob (vm_ta (vm_t0 v + x)) I x_1) (i / 32) x_2 % 16 ≠ 0, ∑ x_3 ∈ range (vm_nl (vm_blk (vm_tb (vm_t0 v + x)) x_1)), piece d (vm_ta (vm_t0 v + x)) (vm_ob (vm_ta (vm_t0 v + x)) I x_1) (eng_dim (vm_q v) x_1) (vm_blk (vm_tb (vm_t0 v + x)) x_1) j i x_2 x_3 = total d v I j i
  refine sum_eq fun n hn => congrArg _ (sum_eq fun K hK => ?_)
  --> n : ℕ;  hn : n < vm_nt v;  K : ℕ;  hK : K < eng_G
  --> ⊢ ∑ x ∈ range 2 with vm_span (vm_ob (vm_ta (vm_t0 v + n)) I K) (i / 32) x % 16 ≠ 0, ∑ x_1 ∈ range (vm_nl (vm_blk (vm_tb (vm_t0 v + n)) K)), piece d (vm_ta (vm_t0 v + n)) (vm_ob (vm_ta (vm_t0 v + n)) I K) (eng_dim (vm_q v) K) (vm_blk (vm_tb (vm_t0 v + n)) K) j i x x_1 = ∑ k ∈ range (eng_dim (vm_q v) K), fac (vm_ta (vm_t0 v + n)) I i K k * shifted d j (letter (vm_ta (vm_t0 v + n))) (vm_blk (vm_tb (vm_t0 v + n)) K) k
  by_cases o : vm_ob (vm_ta (vm_t0 v + n)) I K = 0
  --> o : vm_ob (vm_ta (vm_t0 v + n)) I K = 0
  · simp [fac, o, span_zero]
  --> o : ¬vm_ob (vm_ta (vm_t0 v + n)) I K = 0
  have E := Edge.mk B.hv hn B.hI hK rfl o
  --> E : Edge v n I K (vm_ta (vm_t0 v + n))
  refine .trans (sum_filter_of_ne fun h hh k w => k (sum_nil fun l hl => ?_)) (sum_piece o fun e => (E.odd e).1 ▸ hi)
  --> h : ℕ;  hh : h ∈ range 2
  --> k : ∑ x ∈ range (vm_nl (vm_blk (vm_tb (vm_t0 v + n)) K)), piece d (vm_ta (vm_t0 v + n)) (vm_ob (vm_ta (vm_t0 v + n)) I K) (eng_dim (vm_q v) K) (vm_blk (vm_tb (vm_t0 v + n)) K) j i h x ≠ 0
  --> w : vm_span (vm_ob (vm_ta (vm_t0 v + n)) I K) (i / 32) h % 16 = 0;  l : ℕ
  --> hl : l < vm_nl (vm_blk (vm_tb (vm_t0 v + n)) K)
  --> ⊢ piece d (vm_ta (vm_t0 v + n)) (vm_ob (vm_ta (vm_t0 v + n)) I K) (eng_dim (vm_q v) K) (vm_blk (vm_tb (vm_t0 v + n)) K) j i h l = 0
  have := (E.gives B R hi hj rfl (mem_range.1 hh) hl rfl).2.1
  --> this : |product d (vm_ta (vm_t0 v + n)) (vm_ob (vm_ta (vm_t0 v + n)) I K) (eng_dim (vm_q v) K) (vm_ph (vm_blk (vm_tb (vm_t0 v + n)) K)) j (vm_at (vm_blk (vm_tb (vm_t0 v + n)) K) l) i h| ≤ ↑(vm_span (vm_ob (vm_ta (vm_t0 v + n)) I K) (i / 32) h % 16) * 2 ^ 59
  rw [w, Nat.cast_zero, zero_mul, abs_nonpos_iff] at this
  --> this : product d (vm_ta (vm_t0 v + n)) (vm_ob (vm_ta (vm_t0 v + n)) I K) (eng_dim (vm_q v) K) (vm_ph (vm_blk (vm_tb (vm_t0 v + n)) K)) j (vm_at (vm_blk (vm_tb (vm_t0 v + n)) K) l) i h = 0
  rw [piece, this, Int.cast_zero, zero_mul]
theorem seg (ok : vm_segOk v I (i / 32) e s = 1) (hp : vm_addr (vm_ph b) (vm_loc b) j ≤ p ∧ p < 2 ^ 32) : decode (vm_code s) ∈ codes v I (i / 32) ∧
    Near (delta (rd (mem d (vm_ph b / 16)) p) s (vm_addr (vm_ph b) 0 j) (i % 32)) 1 (vm_range (vm_D (3 * s)) (vm_D (3 * s + 1)))
      (summand d v I j i (decode (vm_code s)) / vm_two e) := by
  obtain ⟨⟨hn, hK, hl, w0⟩, ⟨m0, m1, ex⟩, k⟩ := pass ok (vm_segOk.eq_def ..)
  --> hn : vm_code s / 4096 < vm_nt v;  hK : vm_code s / 4 % 1024 < eng_G
  --> hl : vm_code s % 2 < vm_nl (vm_blk (vm_tb (vm_t0 v + vm_code s / 4096)) (vm_code s / 4 % 1024))
  --> w0 : vm_span (vm_ob (vm_ta (vm_t0 v + vm_code s / 4096)) I (vm_code s / 4 % 1024)) (i / 32) (vm_code s / 2 % 2) % 16 ≠ 0
  --> m0 : vm_m0 (vm_tc (vm_t0 v + vm_code s / 4096)) ≤ vm_mi s
  --> m1 : vm_mi s < vm_m0 (vm_tc (vm_t0 v + vm_code s / 4096) + 1)
  have hh := (vm_code s / 2).mod_lt two_pos
  --> hh : vm_code s / 2 % 2 < 2
  refine ⟨by simpa only [codes, decode, mem_sigma, mem_product, mem_filter, mem_range] using ⟨hn, hK, ⟨hh, w0⟩, hl⟩, ?_⟩
  --> ⊢ Near (delta (rd (mem d (vm_ph b / 16)) p) s (vm_addr (vm_ph b) 0 j) (i % 32)) 1 (vm_range (vm_D (3 * s)) (vm_D (3 * s + 1))) (summand d v I j i (decode (vm_code s)) / vm_two e)
  obtain ⟨w8, le, g⟩ := (Edge.mk B.hv hn B.hI hK rfl fun o => w0 (o ▸ span_zero)).gives B R hi hj rfl hh hl rfl
  --> w8 : vm_span (vm_ob (vm_ta (vm_t0 v + vm_code s / 4096)) I (vm_code s / 4 % 1024)) (i / 32) (vm_code s / 2 % 2) % 16 ≤ 8
  obtain ⟨r, hr, κ⟩ := coef_le B.hv hn rfl m0 m1
  --> r : ℕ
  --> hr : r + vm_mi s = vm_ce (vm_tc (vm_t0 v + vm_code s / 4096)) + vm_m0 (vm_tc (vm_t0 v + vm_code s / 4096))
  --> κ : |Prog.coef v (vm_code s / 4096) * vm_two r - mult (vm_mlo (vm_mi s)) (vm_mhi (vm_mi s))| ≤ 1 / 2 ^ 62
  have w := And.intro (Nat.pos_of_ne_zero w0) w8
  --> w : 0 < vm_span (vm_ob (vm_ta (vm_t0 v + vm_code s / 4096)) I (vm_code s / 4 % 1024)) (i / 32) (vm_code s / 2 % 2) % 16 ∧ vm_span (vm_ob (vm_ta (vm_t0 v + vm_code s / 4096)) I (vm_code s / 4 % 1024)) (i / 32) (vm_code s / 2 % 2) % 16 ≤ 8
  dsimp only [summand, decode]
  --> ⊢ Near … 1 … (Prog.coef v (vm_code s / 4096) * piece d (vm_ta (vm_t0 v + vm_code s / 4096)) (vm_ob (vm_ta (vm_t0 v + vm_code s / 4096)) I (vm_code s / 4 % 1024)) (eng_dim (vm_q v) (vm_code s / 4 % 1024)) (vm_blk (vm_tb (vm_t0 v + vm_code s / 4096)) (vm_code s / 4 % 1024)) j i (vm_code s / 2 % 2) (vm_code s % 2) / vm_two e)
  rewrite [piece, mul_div_assoc, mul_div_assoc, two_div (a := r), mul_comm _ (vm_two r), ← mul_assoc, delta]
  swap
  --> ⊢ r + e + 26 * (vm_code s / 2 % 2) = (if vm_ta (vm_t0 v + vm_code s / 4096) % 2 = 0 then vm_e (vm_ob … I (vm_code s / 4 % 1024) / 2) + 41 else if vm_ta (vm_t0 v + vm_code s / 4096) = 1 then 494 else 504) + (vm_ex … + 28 * (vm_code s % 2))
  · arith [ex, hr]
  obtain ⟨e, k⟩ | ⟨-, e, z, k⟩ := ite_prop_iff_or.1 k
  --> ok : vm_segOk v I (i / 32) e✝ s = 1;  e : vm_D (3 * s + 1) = 288230376151711744 ∧ vm_D (3 * s) = 0
  --> k : vm_span (vm_ob (vm_ta (vm_t0 v + vm_code s / 4096)) I (vm_code s / 4 % 1024)) (i / 32) (vm_code s / 2 % 2) % 16 * vm_abs (vm_mlo (vm_mi s)) (vm_mhi (vm_mi s)) ≤ 3 ∧ vm_D (3 * s + 2) / 4294967296 = 544 * (vm_at (vm_blk (vm_tb (vm_t0 v + vm_code s / 4096)) (vm_code s / 4 % 1024)) (vm_code s % 2) + vm_span (vm_ob (vm_ta (vm_t0 v + vm_code s / 4096)) I (vm_code s / 4 % 1024)) (i / 32) (vm_code s / 2 % 2) / 16 % 16)
  --> ⊢ (long)
  · rewrite [e.1, e.2]; exact near_skip le w κ k.1
  --> ok : vm_segOk v I (i / 32) e✝ s = 1;  e : vm_D (3 * s) = vm_mlo (vm_mi s)
  --> z : vm_D (3 * s + 1) % 576460752303423488 = vm_mhi (vm_mi s)  ⊢ (long)
  replace g := g _ _ p w0 hp k
  rewrite [vm_range, e, z, g.1]
  exact near_times le w κ g.2 z
theorem near {P} (hl : l < vm_nl b) (hP : vm_p0 (vm_ph b) + (vm_at b l + i / 32) = P) : ∃ r, (l + 1 ≠ vm_nl b ∨ r ≤ 288221580058689536) ∧
    Near (deltas d (vm_ph b) j (vm_at b l + i / 32) (i % 32)) (vm_count P) r (total d v I j i / vm_two (vm_ex b + 28 * l)) := by
  obtain ⟨-, -, r, c, h⟩ := hP ▸ B.tile hl (B.row hl hi).1
  --> r : l + 1 ≠ vm_nl b ∨ ∑ s ∈ range (vm_count P), vm_range (vm_D (3 * (vm_first P + s))) (vm_D (3 * (vm_first P + s) + 1)) ≤ 288221580058689536
  --> c : ∑ n ∈ range (vm_nt v), vm_want (vm_ta (vm_t0 v + n)) (vm_tb (vm_t0 v + n)) I (i / 32) = vm_count P
  --> h : ∀ s < vm_count P, vm_segOk v I (i / 32) (vm_ex b + 28 * l) (vm_first P + s) = 1 ∧ (s = 0 ∨ vm_code (vm_first P + s - 1) < vm_code (vm_first P + s))
  have A y := B.ph.addr y (B.ph.col hj)
  --> A : ∀ (y : ℕ), vm_addr (vm_ph b) y j = 544 * (vm_top (vm_ph b) + j / 32 * vm_size (vm_ph b) + y) + 17 * (j % 32) ∧ 8 ≤ vm_top (vm_ph b) ∧ vm_top (vm_ph b) + j / 32 * vm_size (vm_ph b) + vm_size (vm_ph b) ≤ vm_top (vm_ph b + 1) ∧ vm_top (vm_ph b + 1) ≤ 2097152
  have k s hs := B.seg (p := vm_addr (vm_ph b) (vm_at b l + i / 32) j + i % 32 / 2) R hi hj (h s hs).1
    (by arith [A (vm_loc b), A (vm_at b l + i / 32), (B.row hl hi).2.2, (at_le hl).1])
  --> k : ∀ s < vm_count P, decode (vm_code (vm_first P + s)) ∈ codes v I (i / 32) ∧ Near (delta (rd (mem d (vm_ph b / 16)) (vm_addr (vm_ph b) (vm_at b l + i / 32) j + i % 32 / 2)) (vm_first P + s) (vm_addr (vm_ph b) 0 j) (i % 32)) 1 (vm_range (vm_D (3 * (vm_first P + s))) (vm_D (3 * (vm_first P + s) + 1))) (summand d v I j i (decode (vm_code (vm_first P + s))) / vm_two (vm_ex b + 28 * l))
  have m : Set.MapsTo (fun s => decode (vm_code (vm_first P + s))) (range (vm_count P)) (codes v I (i / 32)) := fun s hs => (k s (mem_range.1 hs)).1
  have mono : StrictMonoOn (fun s => vm_code (vm_first P + s)) (range (vm_count P)) :=
    strictMonoOn_of_lt_succ (coe_range _ ▸ Set.ordConnected_Iio) fun s _ _ l => (h _ (mem_range.1 l)).2.resolve_left s.succ_ne_zero
  have inj := Function.Injective.comp_injOn (g := decode) (fun x y e => by simp [decode] at e; arith [e]) mono.injOn
  --> inj : Set.InjOn (decode ∘ fun s => vm_code (vm_first P + s)) ↑(range (vm_count P))
  rw [← B.sum_codes R hi hj, ← sum_nbij _ m inj (surjOn_of_injOn_of_card_le _ m inj (by rw [card_codes B.hv B.hI, c, card_range])) fun _ _ => rfl,
    sum_div, deltas, hP]
  --> ⊢ ∃ r, … ∧ Near (∑ s ∈ range (vm_count P), delta (rd (mem d (vm_ph b / 16)) (vm_addr (vm_ph b) (vm_at b l + i / 32) j + i % 32 / 2)) (vm_first P + s) (vm_addr (vm_ph b) 0 j) (i % 32)) (vm_count P) r (∑ i_1 ∈ range (vm_count P), summand d v I j i (decode (vm_code (vm_first P + i_1))) / vm_two (vm_ex b + 28 * l))
  exact ⟨_, r, .sum fun s hs => (k s hs).2⟩
theorem digit {P} (hl : l < vm_nl b) (hP : vm_p0 (vm_ph b) + (vm_at b l + i / 32) = P) (C : ℤ)
    (h : l + 1 = vm_nl b ∧ C = 0 ∨ l + 2 = vm_nl b ∧ C = 1099511627776 * X d (vm_ph b) j (vm_at b (l + 1)) i ∧
      |C - total d v I j i / vm_two (vm_ex b + 28 * l)| ≤ 2 ^ 50) :
    |4096 * X d (vm_ph b) j (vm_at b l) i + C - total d v I j i / vm_two (vm_ex b + 28 * l) - vm_amp P * gauss d (slot (vm_ph b) j (vm_at b l) i)| ≤
      2048 + 4 * vm_count P := by
  obtain ⟨r, r1, J, e, le, r2⟩ := B.near R hi hj hl hP
  --> r : ℕ;  r1 : l + 1 ≠ vm_nl b ∨ r ≤ 288221580058689536;  J : ℤ
  --> e : 288230376151711744 ∣ deltas d (vm_ph b) j (vm_at b l + i / 32) (i % 32) - J
  --> le : |↑J - total d v I j i / vm_two (vm_ex b + 28 * l)| ≤ 4 * ↑(vm_count P)
  --> r2 : r < 2 ^ 58 → |total d v I j i / vm_two (vm_ex b + 28 * l)| ≤ ↑r + 4 * ↑(vm_count P)
  obtain ⟨t, -, hy⟩ := B.row hl hi
  --> t : i / 32 < vm_tiles b;  hy : vm_at b l + i / 32 < vm_size (vm_ph b)
  obtain ⟨rows, up, -⟩ := hP ▸ (B.tile hl t).1
  --> rows : vm_rows P = eng_dim (vm_q v) I - 32 * (i / 32);  up : vm_up P = (vm_nl b - 1 - l) * vm_tiles b
  have n : (vm_count P : ℝ) ≤ 65536 := mod_cast hP ▸ (B.ph.page hy).1
  generalize _ / vm_two _ = x at *
  --> x : ℝ;  h : l + 1 = vm_nl b ∧ C = 0 ∨ l + 2 = vm_nl b ∧ … ∧ |↑C - x| ≤ 2 ^ 50
  --> le : |↑J - x| ≤ 4 * ↑(vm_count P);  r2 : r < 2 ^ 58 → |x| ≤ ↑r + 4 * ↑(vm_count P)
  --> ⊢ |… - x - …| ≤ 2048 + 4 * ↑(vm_count P)
  have := R.round (J := J - C) hy hj hP (by arith [rows, hi]) (by arith [up, vm_at.eq_def b l]) (e.trans (dvd_of_eq (congrArg _ ?_))) ?_
  --> this : |4096 * X d (vm_ph b) j (vm_at b l) i - (J - C) - ↑(vm_amp P) * gauss d (slot (vm_ph b) j (vm_at b l) i)| ≤ 2048
  · rify at this
    --> this : |4096 * ↑(X d (vm_ph b) j (vm_at b l) i) - (↑J - ↑C) - ↑(vm_amp P) * ↑(gauss d (slot (vm_ph b) j (vm_at b l) i))| ≤ 2048
    rw [abs_le] at this le ⊢
    --> le : -(4 * ↑(vm_count P)) ≤ ↑J - x ∧ ↑J - x ≤ 4 * ↑(vm_count P)
    --> this : -2048 ≤ … ∧ 4096 * ↑(X d (vm_ph b) j (vm_at b l) i) - (↑J - ↑C) - ↑(vm_amp P) * ↑(gauss d (slot (vm_ph b) j (vm_at b l) i)) ≤ 2048
    --> ⊢ -(2048 + 4 * ↑(vm_count P)) ≤ … ∧ 4096 * ↑(X d (vm_ph b) j (vm_at b l) i) + ↑C - x - ↑(vm_amp P) * ↑(gauss d (slot (vm_ph b) j (vm_at b l) i)) ≤ 2048 + 4 * ↑(vm_count P)
    constructor <;> linarith only [this, le]
  --> ⊢ J = J - C + if vm_up P = 0 then 0 else 1099511627776 * X d (vm_ph b) j (vm_at b l - vm_up P) i
  · obtain ⟨h, rfl⟩ | ⟨h, rfl, -⟩ := h <;> simp [up, ← h, vm_at, t.ne_zero]
  --> ⊢ |J - C| ≤ 2 ^ 58 - 2 ^ 43 + 2 ^ 20
  have : |C - x| ≤ 288221580058689536 + 4 * 65536 := by
    obtain ⟨h, rfl⟩ | ⟨-, -, h⟩ := h
    --> h : l + 1 = vm_nl b  ⊢ |↑0 - x| ≤ 288221580058689536 + 4 * 65536
    · replace r1 := r1.neg_resolve_left h
      --> r1 : r ≤ 288221580058689536
      grw [Int.cast_zero, zero_sub, abs_neg, r2 (by arith [r1]), r1, n, Nat.cast_ofNat]
    --> h : |↑C - x| ≤ 2 ^ 50
    · linarith only [h]
  rify
  --> ⊢ |↑J - ↑C| ≤ 2 ^ 58 - 2 ^ 43 + 2 ^ 20
  rw [abs_le] at this le ⊢
  --> le : -(4 * ↑(vm_count P)) ≤ ↑J - x ∧ ↑J - x ≤ 4 * ↑(vm_count P)
  --> this : -(288221580058689536 + 4 * 65536) ≤ ↑C - x ∧ ↑C - x ≤ 288221580058689536 + 4 * 65536
  --> ⊢ -(2 ^ 58 - 2 ^ 43 + 2 ^ 20) ≤ ↑J - ↑C ∧ ↑J - ↑C ≤ 2 ^ 58 - 2 ^ 43 + 2 ^ 20
  constructor <;> linarith only [this, le, n]
theorem step {P} (hP : vm_p0 (vm_ph b) + (vm_at b 0 + i / 32) = P) :
    |val d b j i - (total d v I j i + vm_amp P * vm_two (vm_ex b) * gauss d (slot (vm_ph b) j (vm_at b 0) i))| ≤ vm_eta P * (vm_amp P * vm_two (vm_ex b)) := by
  have amp {l} (hl : l < vm_nl b) := (B.tile hl (B.row hl hi).1).1.2.2.1
  --> amp : ∀ {l : ℕ}, l < vm_nl b → min (vm_amp (vm_p0 (vm_ph b) + (vm_at b l + i / 32))) 1 = 1 - l
  have a : vm_amp P ≠ 0 := by arith [hP ▸ amp B.nl]
  have u := two_gt (vm_ex b)
  --> u : 0 < vm_two (vm_ex b)
  rw [vm_eta, if_neg a, ← mul_assoc, div_mul_cancel₀ _ (Nat.cast_ne_zero.2 a), val]
  --> ⊢ |∑ l ∈ range (vm_nl b), ↑(X d (vm_ph b) j (vm_at b l) i) * vm_two (vm_ex b + 28 * l + 12) - …| ≤ ↑(2048 + 4 * vm_count P) * vm_two (vm_ex b)
  have k C h := (abs_mul _ _).trans_le (mul_le_mul (B.digit R hi hj B.nl hP C h) (abs_of_pos u).le (abs_nonneg _) (by positivity))
  --> k : ∀ (C : ℤ), 0 + 1 = vm_nl b ∧ C = 0 ∨ 0 + 2 = vm_nl b ∧ C = 1099511627776 * X d (vm_ph b) j (vm_at b (0 + 1)) i ∧ |↑C - total d v I j i / vm_two (vm_ex b + 28 * 0)| ≤ 2 ^ 50 → |(4096 * ↑(X d (vm_ph b) j (vm_at b 0) i) + ↑C - total d v I j i / vm_two (vm_ex b + 28 * 0) - ↑(vm_amp P) * ↑(gauss d (slot (vm_ph b) j (vm_at b 0) i))) * vm_two (vm_ex b)| ≤ (2048 + 4 * ↑(vm_count P)) * vm_two (vm_ex b)
  push_cast
  --> ⊢ … ≤ (2048 + 4 * ↑(vm_count P)) * vm_two (vm_ex b)
  obtain e | e : 1 = vm_nl b ∨ 2 = vm_nl b := by arith [B.ok.1]
  on_goal 1 => refine (k _ (.inl ⟨e, rfl⟩)).trans_eq' (congrArg _ ?_)
  on_goal 2 =>
    refine (k _ (.inr ⟨e, rfl, ?_⟩)).trans_eq' (congrArg _ ?_)
    --> ⊢ |↑(1099511627776 * X d (vm_ph b) j (vm_at b (0 + 1)) i) - total d v I j i / vm_two (vm_ex b + 28 * 0)| ≤ 2 ^ 50
    have h := B.digit R hi hj e.le rfl 0 (.inl ⟨e, rfl⟩)
    --> h : |4096 * ↑(X d (vm_ph b) j (vm_at b 1) i) + ↑0 - total d v I j i / vm_two (vm_ex b + 28 * 1) - ↑(vm_amp (vm_p0 (vm_ph b) + (vm_at b 1 + i / 32))) * ↑(gauss d (slot (vm_ph b) j (vm_at b 1) i))| ≤ 2048 + 4 * ↑(vm_count (vm_p0 (vm_ph b) + (vm_at b 1 + i / 32)))
    grw [(B.ph.page (B.row e.le hi).2.2).1, Nat.min_eq_zero_iff.1 (amp e.le) |>.resolve_right one_ne_zero, two_add, ← div_div, abs_le] at h
    --> h : -(2048 + 4 * ↑65536) ≤ … - total d v I j i / vm_two (vm_ex b) / 2 ^ (28 * 1) - ↑0 * … ∧ 4096 * ↑(X d (vm_ph b) j (vm_at b 1) i) + ↑0 - total d v I j i / vm_two (vm_ex b) / 2 ^ (28 * 1) - ↑0 * ↑(gauss d (slot (vm_ph b) j (vm_at b 1) i)) ≤ 2048 + 4 * ↑65536
    rw [mul_zero, add_zero, abs_le]
    --> ⊢ -2 ^ 50 ≤ … - total d v I j i / vm_two (vm_ex b) ∧ ↑(1099511627776 * X d (vm_ph b) j (vm_at b (0 + 1)) i) - total d v I j i / vm_two (vm_ex b) ≤ 2 ^ 50
    push_cast at h ⊢
    --> h : -(2048 + 4 * 65536) ≤ … + 0 - total d v I j i / vm_two (vm_ex b) / 2 ^ 28 - 0 * … ∧ … + 0 - total d v I j i / vm_two (vm_ex b) / 2 ^ 28 - 0 * … ≤ 2048 + 4 * 65536
    --> ⊢ -2 ^ 50 ≤ 1099511627776 * ↑(X d (vm_ph b) j (vm_at b 1) i) - total d v I j i / vm_two (vm_ex b) ∧ 1099511627776 * ↑(X d (vm_ph b) j (vm_at b 1) i) - total d v I j i / vm_two (vm_ex b) ≤ 2 ^ 50
    constructor <;> linarith only [h]
  --> ⊢ (4096 * ↑(X d (vm_ph b) j (vm_at b 0) i) + ↑0 - total d v I j i / vm_two (vm_ex b + 28 * 0) - ↑(vm_amp P) * …) * vm_two (vm_ex b) = ∑ l ∈ range (vm_nl b), ↑(X d (vm_ph b) j (vm_at b l) i) * vm_two (vm_ex b + 28 * l + 12) - (total d v I j i + ↑(vm_amp P) * vm_two (vm_ex b) * ↑(gauss d (slot (vm_ph b) j (vm_at b 0) i)))
  all_goals push_cast [← e, sum_range_succ, sum_range_zero, two_add]; field_simp; ring
end Live
end
end Neel.Vm
end
section -- Vm.Net
namespace Neel.Vm
run_prune
open Finset Numerics Eng Matrix
noncomputable section
variable {q f D j : ℕ} {p y : Node q}
theorem sum_ix (F : ℕ → ℕ → ℝ) : ∑ y : Ix q, F y.1 y.2 = ∑ K ∈ range eng_G, ∑ k ∈ range (eng_dim q K), F K k := by
  simp only [Fintype.sum_sigma, sum_range]
theorem sum_le_cover {α β} {s : Finset α} {t : Finset β} {f : α → ℝ} {g : β → ℝ} (R : α → β → Prop) (g0 : ∀ b, 0 ≤ g b)
    (inj : ∀ a a' b, R a b → R a' b → a = a') (h : ∀ a, f a ≠ 0 → ∃ b ∈ t, R a b ∧ f a = g b) : ∑ a ∈ s, f a ≤ ∑ b ∈ t, g b := by
  classical
  choose e m r h using h
  --> e : (a : α) → f a ≠ 0 → β;  m : ∀ (a : α) (a_1 : f a ≠ 0), e a a_1 ∈ t
  --> r : ∀ (a : α) (a_1 : f a ≠ 0), R a (e a a_1);  h : ∀ (a : α) (a_1 : f a ≠ 0), f a = g (e a a_1)
  rw [← sum_filter_ne_zero, ← sum_subtype_eq_sum_filter]
  --> ⊢ ∑ x ∈ Finset.subtype (fun x => f x ≠ 0) s, f ↑x ≤ ∑ b ∈ t, g b
  rw [sum_congr rfl fun a _ => h _ (Subtype.prop a), ← sum_image (f := g) fun a _ b _ k => Subtype.ext (inj _ _ _ (r _ a.2) ((congrArg _ k).mpr (r _ b.2)))]
  --> ⊢ ∑ x ∈ image (fun a => e ↑a ⋯) (Finset.subtype (fun x => f x ≠ 0) s), g x ≤ ∑ b ∈ t, g b
  exact sum_le_sum_of_subset_of_nonneg (image_subset_iff.2 fun _ _ => m ..) fun _ _ _ => g0 _
theorem live_of {b t} (h : vm_ph b = 16 * j + t) (l : 0 < j) : b ≠ 0 ∧ b ≠ 4 := by arith [h, l, vm_ph.eq_def b]
theorem ite_entry {c} [Decidable c] (A : Mat q) (x y) : (if c then A else 0) x y = if c then A x y else 0 := by split <;> rfl
variable [F : Prog]
end
end Neel.Vm
end -- Vm.Net
section -- Loop.Main
namespace Neel.Ring
run_prune
open Matrix Jet Numerics
open Finset hiding sum_cons
open Eng (Ix Mat)
open Vm (Thin mass turn)
noncomputable section
end
end Neel.Ring
end -- Loop.Main
section -- Six.Graph
namespace Neel.Six
open Finset Numerics Matrix Obs
noncomputable section
theorem sum_blocks {M : Type} [AddCommMonoid M] (a b : ℕ) (f : ℕ → M) :
    ∑ i ∈ range (a * b), f i = ∑ x ∈ range b, ∑ y ∈ range a, f (a * x + y) := by
  induction b <;> simp [mul_add, sum_range_add, *]
theorem Shuffle.inj {n p} (h : Shuffle n p) {i j} (hi : i < n) (hj : j < n) : p i = p j ↔ i = j :=
  ⟨fun e => by have := (h i hi).2 j; have := (h j hj).2 i; omega, congrArg p⟩
theorem Shuffle.sum {M : Type} [AddCommMonoid M] {n p} (h : Shuffle n p) (f : ℕ → M) :
    ∑ i ∈ range n, f (p i) = ∑ i ∈ range n, f i := by
  rw [sum_range, sum_range]
  --> ⊢ ∑ i, f (p ↑i) = ∑ i, f ↑i
  exact (Function.Injective.bijective_of_finite (f := fun i : Fin n => ⟨p i, (h i i.2).1⟩)
    fun i j e => Fin.ext ((h.inj i.2 j.2).1 congr($e.1))).sum_comp (f ·.1)
theorem sign_congr {a b : ℕ} (h : a % 2 = b % 2) : (-1 : ℝ) ^ a = (-1) ^ b := by
  rw [neg_one_pow_eq_pow_mod_two, h, ← neg_one_pow_eq_pow_mod_two]
variable {L : ℕ} [NeZero L] {i j e : ℕ}
theorem bit_lt (σ : Conf L L) (i) : bit σ i < 2 := Fin.isLt _
omit [NeZero L] in
theorem site_lt (hi : i < L) (hj : j < L) : L * i + j < L * L := (Nat.add_lt_add_left hj _).trans_le (Nat.mul_le_mul_left L hi)
theorem v_lt (e) : sym_v L e < L * L := site_lt (Nat.mod_lt _ (NeZero.pos L)) (Nat.mod_lt _ (NeZero.pos L))
omit [NeZero L] in
theorem site_div (x : ℕ) (y : Fin L) : (L * x + y) / L = x := by rw [Nat.mul_add_div y.pos, Nat.div_eq_of_lt y.2]; /-> ⊢ x + 0 = x -/ rfl
theorem bit_site (σ : Conf L L) (x y : Fin L) : bit σ (L * x + y) = σ x y := by
  simp only [bit, site_div, Fin.ofNat, Nat.mul_add_mod, Nat.mod_eq_of_lt x.2, Nat.mod_eq_of_lt y.2]
theorem bit_conf (f) (h : i < L * L) : bit (conf L f) i = f i % 2 := by
  simp only [bit, conf, Fin.ofNat, Nat.mod_eq_of_lt (Nat.div_lt_of_lt_mul h), Nat.div_add_mod]
theorem conf_ext {σ τ : Conf L L} (h : ∀ i < L * L, bit σ i % 2 = bit τ i % 2) : σ = τ := by
  ext x y
  --> x y : Fin L  ⊢ ↑(σ x y) = ↑(τ x y)
  have := h _ (site_lt x.2 y.2)
  --> this : bit σ (L * ↑x + ↑y) % 2 = bit τ (L * ↑x + ↑y) % 2
  rw [bit_site, bit_site] at this; /-> this : ↑(σ x y) % 2 = ↑(τ x y) % 2 -/ omega
theorem bit_flp (σ : Conf L L) (h : j < L * L) : bit (flp σ i) j = (bit σ j + if j = i then 1 else 0) % 2 := bit_conf _ h
theorem flp_comm (σ : Conf L L) : flp (flp σ i) j = flp (flp σ j) i := conf_ext fun k h => by simp only [bit_flp _ h]; /-> ⊢ ((bit σ k + if k = i then 1 else 0) % 2 + if k = j then 1 else 0) % 2 % 2 = ((bit σ k + if k = j then 1 else 0) % 2 + if k = i then 1 else 0) % 2 % 2 -/ omega
theorem tog_tog (e) (σ : Conf L L) : tog (tog σ e) e = σ := conf_ext fun k h => by simp only [tog, bit_flp _ h]; /-> ⊢ ((((bit σ k + if k = e / 2 then 1 else 0) % 2 + if k = sym_v L e then 1 else 0) % 2 + if k = e / 2 then 1 else 0) % 2 + if k = sym_v L e then 1 else 0) % 2 % 2 = bit σ k % 2 -/ omega
theorem enc_lt (σ : Conf L L) : enc σ < 2 ^ (L * L) := by
  rw [enc, sum_range]; /-> ⊢ ∑ i, bit σ ↑i * 2 ^ ↑i < 2 ^ (L * L) -/ exact (finFunctionFinEquiv fun i : Fin (L * L) => ⟨_, bit_lt σ i⟩).2
theorem dec_enc (σ : Conf L L) : dec L (enc σ) = σ := conf_ext fun i h => by
  --> ⊢ bit (dec L (enc σ)) i % 2 = bit σ i % 2
  rw [dec, bit_conf _ h, enc, sum_range]
  --> ⊢ (∑ i, bit σ ↑i * 2 ^ ↑i) / 2 ^ i % 2 % 2 = bit σ i % 2
  exact congr(($(finFunctionFinEquiv.left_inv fun i : Fin (L * L) => ⟨_, bit_lt σ i⟩) ⟨i, h⟩).1 % 2)
theorem site_act (x y : Fin L) (M : Matrix (Fin 2) (Fin 2) ℝ) (f : Conf L L → ℝ) (σ) :
    (site x (site y M) *ᵥ f) σ = M (σ x y) (σ x y) * f σ + M (σ x y) (σ x y + 1) * f (flp σ (L * x + y)) := by
  rw [site_mulVec]
  --> ⊢ ∑ s, site y M (σ x) s * f (Function.update σ x s) = …
  refine (site_mulVec y M _ _).trans ?_
  --> ⊢ ∑ s, M (σ x y) s * f (Function.update σ x (Function.update (σ x) y s)) = …
  rw [← Equiv.sum_comp (.addLeft (σ x y))]
  --> ⊢ ∑ i, M (σ x y) ((Equiv.addLeft (σ x y)) i) * f (Function.update σ x (Function.update (σ x) y ((Equiv.addLeft (σ x y)) i))) = …
  suffices flp σ (L * x + y) = Function.update σ x (Function.update (σ x) y (σ x y + 1)) by simp [this]
  ext a b
  --> a b : Fin L
  --> ⊢ ↑(flp σ (L * ↑x + ↑y) a b) = ↑(Function.update σ x (Function.update (σ x) y (σ x y + 1)) a b)
  have : L * a + b = L * x + y ↔ a = x ∧ b = y := by
    rw [← Prod.mk_inj, ← finProdFinEquiv.injective.eq_iff, Fin.ext_iff, add_comm, add_comm _ y.val]; /-> ⊢ ↑b + L * ↑a = ↑y + L * ↑x ↔ ↑(finProdFinEquiv (a, b)) = ↑(finProdFinEquiv (x, y)) -/ rfl
  simp only [flp, conf, bit_site, this, Function.update_apply, _root_.ite_apply, ite_and, Fin.val_ofNat]
  --> ⊢ (↑(σ a b) + if a = x then if b = y then 1 else 0 else 0) % 2 = ↑(if a = x then if b = y then σ x y + 1 else σ x b else σ a b)
  split_ifs <;> subst_vars <;> omega
theorem bond_act (r a : ℕ) (x x' y y' : Fin L) (f : Conf L L → ℝ) (σ) (h : L * x' + y' ≠ L * x + y) :
    -(bond (Fin.ofNat 2 r, Fin.ofNat 2 a) x x' y y' *ᵥ f) σ = if (bit σ (L * x + y) + bit σ (L * x' + y') + r) % 2 = 0
      then -f σ / 4 - 13 / 40 * ((-1) ^ a * f (flp (flp σ (L * x + y)) (L * x' + y'))) else f σ / 4 := by
  have : flp σ (L * x + y) x' y' = σ x' y' := by simp [flp, conf, bit_site, h]
  rw [← Nat.add_mod_mod, neg_one_pow_eq_pow_mod_two, ← Fin.val_ofNat 2 r, ← Fin.val_ofNat 2 a]
  --> ⊢ … = if (… + ↑(Fin.ofNat 2 r)) % 2 = 0 then -f σ / 4 - 13 / 40 * ((-1) ^ ↑(Fin.ofNat 2 a) * …) else f σ / 4
  simp only [bond, xyz, pair, add_mulVec, smul_mulVec, ← mulVec_mulVec, Pi.add_apply, Pi.smul_apply, site_act, this, bit_site]
  generalize σ x y = p, σ x' y' = q, Fin.ofNat 2 r = r, Fin.ofNat 2 a = a
  --> p q r a : Fin 2  ⊢ (long)
  simp only [portSign, chi, portCharge, pow_add, Matrix.cons_val]
  fin_cases p <;> fin_cases q <;> simp [pauliX, pauliJ, pauliZ] <;> fin_cases r <;> simp <;> ring
theorem ham_apply (hL : 2 ≤ L) (r a b : ℕ) (f : Conf L L → ℝ) (σ) : (ham L r a b *ᵥ f) σ = ∑ e ∈ range (2 * (L * L)),
    if br r σ e = 0 then -f σ / 4 - 13 / 40 * ((-1) ^ (a * sym_seam L 0 e + b * sym_seam L 1 e) * f (tog σ e)) else f σ / 4 := by
  rw [ham, ← neg_neg (torusH _ _ L L), Boot.neg_torusH, sum_blocks, sum_blocks]
  simp only [sum_range, neg_mulVec, sum_mulVec, Pi.neg_apply, Finset.sum_apply, ← sum_neg_distrib, add_mulVec, Pi.add_apply, neg_add]
  refine sum_congr rfl fun x _ => sum_congr rfl fun y _ => ?_
  --> x : Fin L;  x✝¹ : x ∈ univ;  y : Fin L;  x✝ : y ∈ univ
  --> ⊢ -(bond (if ↑x + 1 = L then (Fin.ofNat 2 r, Fin.ofNat 2 a) else 0) x ((finRotate L) x) y y *ᵥ f) σ + -(bond (if ↑y + 1 = L then (0, Fin.ofNat 2 b) else 0) x x y ((finRotate L) y) *ᵥ f) σ = ∑ i, if br r σ (2 * (L * ↑x + ↑y) + ↑i) = 0 then -f σ / 4 - 13 / 40 * ((-1) ^ (a * sym_seam L 0 (2 * (L * ↑x + ↑y) + ↑i) + b * sym_seam L 1 (2 * (L * ↑x + ↑y) + ↑i)) * f (tog σ (2 * (L * ↑x + ↑y) + ↑i))) else f σ / 4
  have t (p : Prop) [Decidable p] (r a) : (if p then (Fin.ofNat 2 r, Fin.ofNat 2 a) else 0) =
      (Fin.ofNat 2 (if p then r else 0), Fin.ofNat 2 (if p then a else 0)) := by split_ifs <;> rfl
  have n (x) := Fin.val_ne_of_ne (finRotate_ne hL x).symm
  --> n : ∀ (x : Fin L), ↑((finRotate L) x) ≠ ↑x
  have o (x) : (finRotate L x).val = (x + 1) % L := by simp [Fin.val_add]
  rw [t, show (0 : Fin 2) = Fin.ofNat 2 0 from rfl, t, bond_act, bond_act, Fin.sum_univ_two, o, o]
  · simp [br, tog, sym_v, sym_seam, Nat.mul_add_div two_pos, site_div, Nat.mod_eq_of_lt]
  --> ⊢ L * ↑x + ↑((finRotate L) y) ≠ L * ↑x + ↑y
  · have := n y; /-> this : ↑((finRotate L) y) ≠ ↑y -/ omega
  --> ⊢ L * ↑((finRotate L) x) + ↑y ≠ L * ↑x + ↑y
  · simpa [NeZero.ne L] using n x
variable {m g : ℕ}
theorem gam_flp (m g d) (σ : Conf L L) (h : i < L * L) : gam m g d (flp σ i) % 2 = (gam m g d σ + sym_gam m g d i) % 2 := by
  rw [gam, gam, ← sum_ite_eq_of_mem' _ i (sym_gam m g d) (mem_range.2 h), ← sum_add_distrib]
  --> ⊢ (∑ i_1 ∈ range (L * L), sym_gam m g d i_1 * bit (flp σ i) i_1) % 2 = (∑ x ∈ range (L * L), (sym_gam m g d x * bit σ x + if x = i then sym_gam m g d x else 0)) % 2
  exact Nat.ModEq.sum fun j hj => by simp [Nat.ModEq, bit_flp _ (mem_range.1 hj), mul_add]
variable (ok : sym_ok m g L = 1)
include ok
theorem flp_img (σ : Conf L L) (h : i < L * L) : flp (img m g σ) i = img m g (flp σ (sym_pi m g i)) := conf_ext fun j hj => by
  --> ⊢ bit (flp (img m g σ) i) j % 2 = bit (img m g (flp σ (sym_pi m g i))) j % 2
  have p : Shuffle _ (sym_pi m g) := (Boot.of_ite ok).1
  --> p : Shuffle (L * L) (sym_pi m g)
  simp only [img, bit_flp, bit_conf, hj, (p j hj).1, p.inj hj h]; /-> ⊢ ((bit σ (sym_pi m g j) + sym_phi m g j) % 2 + if j = i then 1 else 0) % 2 % 2 = ((bit σ (sym_pi m g j) + if j = i then 1 else 0) % 2 + sym_phi m g j) % 2 % 2 -/ omega
theorem edge_img (σ : Conf L L) (he : e < 2 * (L * L)) :
    br m (img m g σ) e = br m σ (sym_eps m g e) ∧ tog (img m g σ) e = img m g (tog σ (sym_eps m g e)) := by
  obtain ⟨a, b, -⟩ := (Boot.of_ite ok).2.2.1 e he
  --> a : (fun i => sym_pi m g i) (e / 2) = (fun e => sym_eps m g e) e / 2 ∧ (fun i => sym_pi m g i) (sym_v L e) = sym_v L ((fun e => sym_eps m g e) e) ∨ (fun i => sym_pi m g i) (e / 2) = sym_v L ((fun e => sym_eps m g e) e) ∧ (fun i => sym_pi m g i) (sym_v L e) = (fun e => sym_eps m g e) e / 2
  --> b : (sym_phi m g (e / 2) + sym_phi m g (sym_v L e) + m * sym_seam L 0 e) % 2 = m * sym_seam L 0 ((fun e => sym_eps m g e) e) % 2
  dsimp only at a b
  --> a : sym_pi m g (e / 2) = sym_eps m g e / 2 ∧ sym_pi m g (sym_v L e) = sym_v L (sym_eps m g e) ∨ sym_pi m g (e / 2) = sym_v L (sym_eps m g e) ∧ sym_pi m g (sym_v L e) = sym_eps m g e / 2
  --> b : … = m * sym_seam L 0 (sym_eps m g e) % 2
  have u := Nat.div_lt_of_lt_mul he
  --> u : e / 2 < L * L
  rw [tog, flp_img ok _ u, flp_img ok _ (v_lt e), br, br, img, bit_conf _ u, bit_conf _ (v_lt e)]
  --> ⊢ ((bit σ (sym_pi m g (e / 2)) + sym_phi m g (e / 2)) % 2 + (bit σ (sym_pi m g (sym_v L e)) + sym_phi m g (sym_v L e)) % 2 + m * sym_seam L 0 e) % 2 = (bit σ (sym_eps m g e / 2) + bit σ (sym_v L (sym_eps m g e)) + m * sym_seam L 0 (sym_eps m g e)) % 2 ∧ img m g (flp (flp σ (sym_pi m g (e / 2))) (sym_pi m g (sym_v L e))) = img m g (tog σ (sym_eps m g e))
  obtain ⟨a, c⟩ | ⟨a, c⟩ := a <;> rw [a, c]
  --> a : sym_pi m g (e / 2) = sym_eps m g e / 2;  c : sym_pi m g (sym_v L e) = sym_v L (sym_eps m g e)
  --> ⊢ ((bit σ (sym_eps m g e / 2) + sym_phi m g (e / 2)) % 2 + (bit σ (sym_v L (sym_eps m g e)) + sym_phi m g (sym_v L e)) % 2 + m * sym_seam L 0 e) % 2 = … ∧ img m g (flp (flp σ (sym_eps m g e / 2)) (sym_v L (sym_eps m g e))) = img m g (tog σ (sym_eps m g e))
  exacts [⟨by omega, rfl⟩, ⟨by omega, congrArg _ (flp_comm σ)⟩]
theorem ham_pull (hL : 2 ≤ L) (a b : ℕ) (f : Conf L L → ℝ) : ham L m a b *ᵥ pull m g a b f =
    pull m g a b (ham L m (if sym_sw m g = 0 then a else b) (if sym_sw m g = 0 then b else a) *ᵥ f) := by
  obtain ⟨-, p : Shuffle _ (sym_eps m g), H, sw, -⟩ := Boot.of_ite ok
  --> p : Shuffle (2 * (L * L)) (sym_eps m g);  sw : sym_sw m g < 2
  ext σ
  --> σ : Conf L L  ⊢ (ham L m a b *ᵥ pull m g a b f) σ = pull m g a b … σ
  rw [pull, ham_apply hL, ham_apply hL, mul_sum, ← p.sum]
  refine sum_congr rfl fun e he => ?_
  --> e : ℕ;  he : e ∈ range (2 * (L * L))  ⊢ (long)
  rw [mem_range] at he
  --> he : e < 2 * (L * L)  ⊢ (long)
  have s (d) (hd : d < 2) : (-1 : ℝ) ^ sym_seam L d (sym_eps m g e) * (-1) ^ gam m g d (tog σ (sym_eps m g e)) =
      (-1) ^ gam m g d σ * (-1) ^ sym_seam L ((d + sym_sw m g) % 2) e := by
    rw [← pow_add, ← pow_add, tog, ← (H e he).2.2 d hd]
    --> ⊢ (-1) ^ (sym_seam L d (sym_eps m g e) + gam m g d (flp (flp σ (sym_eps m g e / 2)) (sym_v L (sym_eps m g e)))) = (-1) ^ (gam m g d σ + (sym_seam L d ((fun e => sym_eps m g e) e) + sym_gam m g d ((fun e => sym_eps m g e) e / 2) + sym_gam m g d (sym_v L ((fun e => sym_eps m g e) e))) % 2)
    have := gam_flp m g d σ (Nat.div_lt_of_lt_mul (p e he).1)
    --> this : gam m g d (flp σ (sym_eps m g e / 2)) % 2 = (gam m g d σ + sym_gam m g d (sym_eps m g e / 2)) % 2
    have := gam_flp m g d (flp σ (sym_eps m g e / 2)) (v_lt (sym_eps m g e))
    --> this : gam m g d (flp (flp σ (sym_eps m g e / 2)) (sym_v L (sym_eps m g e))) % 2 = (… + sym_gam m g d (sym_v L (sym_eps m g e))) % 2
    exact sign_congr (by dsimp only; /-> ⊢ … % 2 = (gam m g d σ + (sym_seam L d (sym_eps m g e) + sym_gam m g d (sym_eps m g e / 2) + sym_gam m g d (sym_v L (sym_eps m g e))) % 2) % 2 -/ omega)
  have := congr($(s 0 two_pos) ^ a * $(s 1 one_lt_two) ^ b * f (img m g (tog σ (sym_eps m g e))))
  --> this : ((-1) ^ sym_seam L 0 (sym_eps m g e) * (-1) ^ gam m g 0 (tog σ (sym_eps m g e))) ^ a * ((-1) ^ sym_seam L 1 (sym_eps m g e) * (-1) ^ gam m g 1 (tog σ (sym_eps m g e))) ^ b * f (img m g (tog σ (sym_eps m g e))) = ((-1) ^ gam m g 0 σ * (-1) ^ sym_seam L ((0 + sym_sw m g) % 2) e) ^ a * ((-1) ^ gam m g 1 σ * (-1) ^ sym_seam L ((1 + sym_sw m g) % 2) e) ^ b * f (img m g (tog σ (sym_eps m g e)))
  --> ⊢ (long)
  simp only [edge_img ok σ he, pull]
  by_cases h : br m σ (sym_eps m g e) = 0
  --> h : br m σ (sym_eps m g e) = 0  ⊢ (long)
  · interval_cases sym_sw m g <;> simp only [h, if_true, if_false, one_ne_zero, Nat.reduceAdd, Nat.reduceMod] at this ⊢ <;>
      linear_combination -13 / 40 * this
  --> h : ¬br m σ (sym_eps m g e) = 0  ⊢ (long)
  · simp only [h, if_false, mul_div_assoc]
end
end Neel.Six
end
section -- Six.Code
namespace Neel.Six
open Finset Numerics Matrix Obs
noncomputable section
variable {r m g i j s e : ℕ} {σ τ : Cf}
theorem ham_eq (c r a b f σ) :
    (ham 6 r a b *ᵥ f) σ = six_E c * f σ + 13 / 40 * (six_diag c (kk r σ) * f σ - nb r a b f σ) := by
  have (e) (x : ℝ) : (if br r σ e = 0 then -f σ / 4 - 13 / 40 * x else f σ / 4) =
      f σ / 2 * br r σ e - f σ / 4 - 13 / 40 * if br r σ e = 0 then x else 0 := by
    obtain h | h : br r σ e = 0 ∨ br r σ e = 1 := Nat.mod_two_eq_zero_or_one _
    all_goals simp [h]; ring
  simp only [ham_apply (L := 6) (by decide), this, sum_sub_distrib, ← mul_sum, six_diag, kk, nb, Nat.cast_sum, sum_const,
    card_range, Nat.reduceMul, nsmul_eq_mul]
  --> ⊢ (f σ / 2 * ∑ i ∈ range 72, ↑(br r σ i) - ↑72 * (f σ / 4) - 13 / 40 * ∑ i ∈ range 72, if br r σ i = 0 then (-1) ^ (a * sym_seam 6 0 i + b * sym_seam 6 1 i) * f (tog σ i) else 0) = six_E c * f σ + 13 / 40 * (((∑ x ∈ range 72, ↑(br r σ x)) / 2 - 18 - six_E c) * 40 / 13 * f σ - ∑ e ∈ range 72, if br r σ e = 0 then (-1) ^ (a * sym_seam 6 0 e + b * sym_seam 6 1 e) * f (tog σ e) else 0)
  ring
theorem kk_lt (r σ) : kk r σ < 73 := by
  grw [kk, sum_le_card_nsmul (range 72) (br r σ) 1 fun _ _ => Nat.le_of_lt_succ (Nat.mod_lt _ two_pos)]; /-> ⊢ #(range 72) • 1 < 73 -/ simp
theorem dec_zero : dec 6 0 = conf 6 fun _ => 0 := by simp [dec]
theorem Vac.kk (h : Vac σ) : kk 0 σ = 0 := sum_eq_zero fun e he => by
  --> ⊢ br 0 σ e = 0
  obtain ⟨n, rfl⟩ := h
  --> n : ℕ  ⊢ br 0 (conf 6 fun x => n) e = 0
  simp only [br, bit_conf _ (v_lt e), bit_conf (L := 6) _ (Nat.div_lt_of_lt_mul (n := 2) (k := 36) (mem_range.1 he))]; /-> ⊢ (n % 2 + n % 2 + 0 * sym_seam 6 0 e) % 2 = 0 -/ omega
theorem dec_flip (s i) : dec 6 (six_flip s (2 ^ i)) = flp (dec 6 s) i := conf_ext fun j h => by
  --> ⊢ bit (dec 6 (six_flip s (2 ^ i))) j % 2 = bit (flp (dec 6 s) i) j % 2
  have t (a) := Nat.testBit_two_pow_mul_add a (s.mod_lt i.two_pow_pos) j
  --> t : ∀ (a : ℕ), (2 ^ i * a + s % 2 ^ i).testBit j = if j < i then (s % 2 ^ i).testBit j else a.testBit (j - i)
  have a := t (s / 2 ^ i)
  --> a : (2 ^ i * (s / 2 ^ i) + s % 2 ^ i).testBit j = if j < i then (s % 2 ^ i).testBit j else (s / 2 ^ i).testBit (j - i)
  rw [Nat.div_add_mod] at a
  --> a : s.testBit j = if j < i then (s % 2 ^ i).testBit j else (s / 2 ^ i).testBit (j - i)
  have : (six_flip s (2 ^ i)).testBit j = s.testBit j ↔ j ≠ i := by
    rw [six_flip, t, a]
    --> ⊢ ((if j < i then (s % 2 ^ i).testBit j else (s / 2 ^ i / 2 * 2 + (1 - s / 2 ^ i % 2)).testBit (j - i)) = if j < i then (s % 2 ^ i).testBit j else (s / 2 ^ i).testBit (j - i)) ↔ j ≠ i
    generalize s / 2 ^ i = q
    --> q : ℕ
    --> ⊢ ((if j < i then (s % 2 ^ i).testBit j else (q / 2 * 2 + (1 - q % 2)).testBit (j - i)) = if j < i then (s % 2 ^ i).testBit j else q.testBit (j - i)) ↔ j ≠ i
    split_ifs
    --> h✝ : j < i  ⊢ (s % 2 ^ i).testBit j = (s % 2 ^ i).testBit j ↔ j ≠ i
    · simp; /-> ⊢ ¬j = i -/ omega
    --> h✝ : ¬j < i  ⊢ (q / 2 * 2 + (1 - q % 2)).testBit (j - i) = q.testBit (j - i) ↔ j ≠ i
    rcases hj : j - i with _ | k
    --> hj : j - i = 0  ⊢ (q / 2 * 2 + (1 - q % 2)).testBit 0 = q.testBit 0 ↔ j ≠ i
    · simp; /-> ⊢ ((1 - q % 2) % 2 = 1 ↔ q % 2 = 1) ↔ ¬j = i -/ omega
    --> k : ℕ;  hj : j - i = k + 1  ⊢ (q / 2 * 2 + (1 - q % 2)).testBit (k + 1) = q.testBit (k + 1) ↔ j ≠ i
    · simp [Nat.testBit_succ, show (q / 2 * 2 + (1 - q % 2)) / 2 = q / 2 by omega]; omega
  simp only [Nat.testBit_eq_decide_div_mod_eq, decide_eq_decide] at this
  --> this : (six_flip s (2 ^ i) / 2 ^ j % 2 = 1 ↔ s / 2 ^ j % 2 = 1) ↔ j ≠ i
  simp only [dec, bit_flp _ h, bit_conf _ h]
  --> ⊢ six_flip s (2 ^ i) / 2 ^ j % 2 % 2 = (s / 2 ^ j % 2 + if j = i then 1 else 0) % 2 % 2
  split_ifs <;> omega
theorem dec_tog (s e) : dec 6 (six_flip (six_flip s (six_pu e)) (six_pv e)) = tog (dec 6 s) e := by
  rw [six_pu, six_pv, dec_flip, dec_flip, tog]
theorem br_dec (r s) (he : e < 72) : br r (dec 6 s) e = (s / six_pu e + s / six_pv e + r * sym_seam 6 0 e) % 2 := by
  rw [br, dec, bit_conf _ (v_lt e), bit_conf _ (Nat.div_lt_of_lt_mul he), six_pu, six_pv]; /-> ⊢ (s / 2 ^ (e / 2) % 2 + s / 2 ^ sym_v 6 e % 2 + r * sym_seam 6 0 e) % 2 = (s / 2 ^ (e / 2) + s / 2 ^ sym_v 6 e + r * sym_seam 6 0 e) % 2 -/ omega
theorem bit_row (s) (h : i < 36) : bit (dec 6 s) i = s / 64 ^ (i / 6) % 64 / 2 ^ (i % 6) % 2 := by
  conv_lhs => rw [dec, bit_conf (L := 6) _ h, ← i.div_add_mod 6, pow_add, pow_mul, ← Nat.div_div_eq_div_mul]
  --> ⊢ s / (2 ^ 6) ^ (i / 6) / 2 ^ (i % 6) % 2 = s / 64 ^ (i / 6) % 64 / 2 ^ (i % 6) % 2
  have : i % 6 < 6 := by omega
  simp only [Nat.reducePow]
  --> ⊢ s / 64 ^ (i / 6) / 2 ^ (i % 6) % 2 = s / 64 ^ (i / 6) % 64 / 2 ^ (i % 6) % 2
  interval_cases i % 6 <;> omega
theorem K_eq {x a b} (_ : x < 6) (_ : a < 64) (_ : b < 64) : six_K r x a b = six_K0 r x a b :=
  congr(six_K0 $(by omega) $(by omega) $(by omega) $(by omega))
theorem T_eq {x a} (_ : r < 4) (_ : x < 6) (_ : a < 64) : six_T r g x a = six_T0 r g x a :=
  congr(six_T0 $(by omega) $(by omega) $(by omega) $(by omega))
theorem k_eq (r s) : six_k r s = kk r (dec 6 s) := by
  trans ∑ x ∈ range 6, six_K r x (s / 64 ^ x % 64) (s / 64 ^ ((x + 1) % 6) % 64)
  --> ⊢ six_k r s = ∑ x ∈ range 6, six_K r x (s / 64 ^ x % 64) (s / 64 ^ ((x + 1) % 6) % 64)
  · simp [six_k, sum_range_succ]
  --> ⊢ ∑ x ∈ range 6, six_K r x (s / 64 ^ x % 64) (s / 64 ^ ((x + 1) % 6) % 64) = kk r (dec 6 s)
  refine (sum_congr rfl fun x hx => (K_eq (mem_range.1 hx) (by omega) (by omega)).trans (sum_congr rfl fun e he => ?_)).trans
    (sum_blocks 12 6 _).symm
  --> x : ℕ;  hx : x ∈ range 6;  e : ℕ;  he : e ∈ range 12
  --> ⊢ ((fun i => (if i / 6 = x then s / 64 ^ x % 64 else s / 64 ^ ((x + 1) % 6) % 64) / 2 ^ (i % 6) % 2) ((12 * x + e) / 2) + (fun i => (if i / 6 = x then s / 64 ^ x % 64 else s / 64 ^ ((x + 1) % 6) % 64) / 2 ^ (i % 6) % 2) (sym_v 6 (12 * x + e)) + r * sym_seam 6 0 (12 * x + e)) % 2 = br r (dec 6 s) (12 * x + e)
  rw [mem_range] at hx he
  --> hx : x < 6;  he : e < 12  ⊢ … = (fun y => br r (dec 6 s) (12 * x + y)) e
  have (y) (h : y = x ∨ y = (x + 1) % 6) : (if y = x then s / 64 ^ x % 64 else s / 64 ^ ((x + 1) % 6) % 64) = s / 64 ^ y % 64 := by
    split_ifs with e; /-> he : e✝ < 12;  e : y = x  ⊢ s / 64 ^ x % 64 = s / 64 ^ y % 64 -/ exacts [e ▸ rfl, h.resolve_left e ▸ rfl]
  dsimp only
  --> ⊢ ((if (12 * x + e) / 2 / 6 = x then s / 64 ^ x % 64 else s / 64 ^ ((x + 1) % 6) % 64) / 2 ^ ((12 * x + e) / 2 % 6) % 2 + (if sym_v 6 (12 * x + e) / 6 = x then s / 64 ^ x % 64 else s / 64 ^ ((x + 1) % 6) % 64) / 2 ^ (sym_v 6 (12 * x + e) % 6) % 2 + r * sym_seam 6 0 (12 * x + e)) % 2 = br r (dec 6 s) (12 * x + e)
  rw [br, bit_row s (v_lt (L := 6) _), bit_row s (by omega), this _ (by omega), this _ (by clear this; revert e; revert x; /-> ⊢ ∀ x < 6, ∀ e < 12, sym_v 6 (12 * x + e) / 6 = x ∨ sym_v 6 (12 * x + e) / 6 = (x + 1) % 6 -/ decide +kernel)]
theorem act_rows (r g s) : six_act r g s = ∑ x ∈ range 6, six_T r g x (s / 64 ^ x % 64) := by simp [six_act, sum_range_succ]
theorem act_rows0 (hr : r < 4) (g s) : six_act r g s = ∑ x ∈ range 6, six_T0 r g x (s / 64 ^ x % 64) :=
  (act_rows r g s).trans (sum_congr rfl fun _ h => T_eq hr (mem_range.1 h) (by omega))
theorem gam_eq (d) (hd : d < 2) (g s) : six_act (d + 2) g s = gam 0 g d (dec 6 s) := by
  simp only [act_rows0 (by omega : d + 2 < 4), six_T0, sum_comm (s := range 6), if_neg (by omega : ¬d + 2 < 2)]
  --> ⊢ (∑ y ∈ range 36, ∑ x ∈ range 6, if y / 6 = x then sym_gam 0 g (d + 2 - 2) y * (s / 64 ^ x % 64 / 2 ^ (y % 6) % 2) else 0) = gam 0 g d (dec 6 s)
  refine sum_congr rfl fun i hi => ?_
  --> i : ℕ;  hi : i ∈ range (6 * 6)
  --> ⊢ (∑ x ∈ range 6, if i / 6 = x then sym_gam 0 g (d + 2 - 2) i * (s / 64 ^ x % 64 / 2 ^ (i % 6) % 2) else 0) = sym_gam 0 g d i * bit (dec 6 s) i
  rw [mem_range] at hi
  --> hi : i < 6 * 6
  rw [sum_ite_eq_of_mem _ _ _ (mem_range.2 (by omega)), bit_row s hi]; /-> ⊢ sym_gam 0 g (d + 2 - 2) i * (s / 64 ^ (i / 6) % 64 / 2 ^ (i % 6) % 2) = sym_gam 0 g d i * (s / 64 ^ (i / 6) % 64 / 2 ^ (i % 6) % 2) -/ rfl
theorem hit_mem (h : six_hit m j s = 1) : Mem m j ∧ six_rep j = s := and_assoc.2 (Boot.of_ite h)
variable (S : Facts_Six_Sym)
include S
theorem sym (hr : r < 2) (hg : g < 576) : sym_ok r g 6 = 1 := by simpa only [sym_L, if_pos hr] using S.1 g hg r (by omega)
theorem act_eq (hr : r < 2) (hg : g < 576) (s) : six_act r g s = enc (img r g (dec 6 s)) := by
  simp only [act_rows0 (by omega : r < 4), six_T0, sum_comm (s := range 6), if_pos hr]
  --> ⊢ (∑ y ∈ range 36, ∑ x ∈ range 6, if sym_pi r g y / 6 = x then (s / 64 ^ x % 64 / 2 ^ (sym_pi r g y % 6) % 2 + sym_phi r g y) % 2 * 2 ^ y else 0) = enc (img r g (dec 6 s))
  refine sum_congr rfl fun i hi => ?_
  --> i : ℕ;  hi : i ∈ range (6 * 6)
  --> ⊢ (∑ x ∈ range 6, if sym_pi r g i / 6 = x then (s / 64 ^ x % 64 / 2 ^ (sym_pi r g i % 6) % 2 + sym_phi r g i) % 2 * 2 ^ i else 0) = bit (img r g (dec 6 s)) i * 2 ^ i
  rw [mem_range] at hi
  --> hi : i < 6 * 6
  have p : sym_pi r g i < 36 := ((Boot.of_ite (sym S hr hg)).1 i hi).1
  rw [sum_ite_eq_of_mem _ _ _ (mem_range.2 (by omega)), img, bit_conf _ hi, bit_row s p]
theorem hit_img (hr : r < 2) (h : six_hit m j (six_act r (g % 576) s) = 1) : img r (g % 576) (dec 6 s) = rep j := by
  rw [rep, (hit_mem h).2, act_eq S hr (by omega), dec_enc]
theorem Same.kk (hr : r < 2) : Same r σ τ → kk r τ = kk r σ := by
  rintro ⟨g, hg, rfl⟩
  --> g : ℕ;  hg : g < 576  ⊢ Six.kk r (img r g σ) = Six.kk r σ
  have ok := sym S hr hg
  --> ok : sym_ok r g 6 = 1
  exact (sum_congr rfl fun e he => (edge_img ok σ (mem_range.1 he)).1).trans (Shuffle.sum (Boot.of_ite ok).2.1 _)
theorem img_const (hg : g < 576) (n) : img 0 g (conf 6 fun _ => n) = conf 6 fun _ => n + sym_phi 0 g 0 := conf_ext fun i h => by
  --> ⊢ bit (img 0 g (conf 6 fun x => n)) i % 2 = bit (conf 6 fun x => n + sym_phi 0 g 0) i % 2
  obtain ⟨p, -, -, -, -, -, c⟩ := Boot.of_ite (sym S two_pos hg)
  --> p : ∀ i < 6 * 6, (fun i => sym_pi 0 g i) i < 6 * 6 ∧ ∀ j < i, (fun i => sym_pi 0 g i) i ≠ (fun i => sym_pi 0 g i) j
  --> c : ∀ i < 6 * 6, 0 % 2 = 1 ∨ sym_phi 0 g i = sym_phi 0 g 0
  have := c i h
  --> this : 0 % 2 = 1 ∨ sym_phi 0 g i = sym_phi 0 g 0
  rw [img, bit_conf _ h, bit_conf _ h, bit_conf _ (p i h).1]; /-> ⊢ (n % 2 + sym_phi 0 g i) % 2 % 2 = (n + sym_phi 0 g 0) % 2 % 2 -/ omega
theorem sum_le {small : ℕ} {f : Cf → ℝ} {t y : ℝ} (hm : m / 2 < 2) (t0 : 0 < t) (h : six_less (six_sum m j s small) y = 1)
    (H : ∀ σ i, Mem m i → Same (m / 2) σ (rep i) → |f σ| ≤ t * six_w i)
    (H' : ∀ σ τ, small = 1 → six_out m (enc τ) = 1 → Same (m / 2) σ τ → |f σ| ≤ t * six_ceil (kk (m / 2) σ)) (a b) :
    |nb (m / 2) a b f (dec 6 s)| < t * y := by
  obtain ⟨bad, lt⟩ := Boot.of_ite h
  --> bad : six_sum m j s small < 36028797018963968;  lt : ↑(six_sum m j s small) < y
  refine lt_of_le_of_lt ?_ (mul_lt_mul_of_pos_left lt t0)
  --> ⊢ |nb (m / 2) a b f (dec 6 s)| ≤ t * ↑(six_sum m j s small)
  simp only [six_sum, Nat.cast_sum, mul_sum] at bad ⊢
  --> bad : (∑ e ∈ range 72, if six_open (m / 2) s e = 0 then six_near m j (six_next j) s e small else 0) < 36028797018963968
  --> ⊢ |nb (m / 2) a b f (dec 6 s)| ≤ ∑ i ∈ range 72, t * ↑(if six_open (m / 2) s i = 0 then six_near m j (six_next j) s i small else 0)
  refine norm_sum_le_of_le (E := ℝ) _ fun e he => ?_
  --> e : ℕ;  he : e ∈ range 72
  --> ⊢ ‖if br (m / 2) (dec 6 s) e = 0 then (-1) ^ (a * sym_seam 6 0 e + b * sym_seam 6 1 e) * f (tog (dec 6 s) e) else 0‖ ≤ t * ↑(if six_open (m / 2) s e = 0 then six_near m j (six_next j) s e small else 0)
  have := (single_le_sum_of_canonicallyOrdered he).trans_lt bad
  --> this : (if six_open (m / 2) s e = 0 then six_near m j (six_next j) s e small else 0) < 36028797018963968
  rw [six_open, ← br_dec _ _ (mem_range.1 he)] at this ⊢
  --> this : (if br (m / 2) (dec 6 s) e = 0 then six_near m j (six_next j) s e small else 0) < 36028797018963968
  --> ⊢ … ≤ t * ↑(if br (m / 2) (dec 6 s) e = 0 then six_near m j (six_next j) s e small else 0)
  simp only [six_near, ← dec_tog] at this ⊢
  split_ifs at this ⊢ with _ h h <;> try simp only [norm_mul, norm_pow, norm_neg, norm_one, one_pow, one_mul]
  --> _ : br (m / 2) (dec 6 s) e = 0
  --> h : six_hit m ((six_next j + six_link j e) / 512) (six_act (m / 2) (six_g (m / 2) (six_next j + six_link j e) (six_flip (six_flip s (six_pu e)) (six_pv e)) % 576) (six_flip (six_flip s (six_pu e)) (six_pv e))) = 1
  --> this : six_w ((six_next j + six_link j e) / 512) < 36028797018963968
  --> ⊢ ‖f (dec 6 (six_flip (six_flip s (six_pu e)) (six_pv e)))‖ ≤ t * ↑(six_w ((six_next j + six_link j e) / 512))
  · exact H _ _ (hit_mem h).1 ⟨_, Nat.mod_lt _ (by decide), hit_img S hm h⟩
  --> _ : br (m / 2) (dec 6 s) e = 0
  --> h✝ : ¬six_hit m ((six_next j + six_link j e) / 512) (six_act (m / 2) (six_g (m / 2) (six_next j + six_link j e) (six_flip (six_flip s (six_pu e)) (six_pv e)) % 576) (six_flip (six_flip s (six_pu e)) (six_pv e))) = 1
  --> h : small = 1 ∧ six_out m (six_act (m / 2) (six_g (m / 2) (six_next j + six_link j e) (six_flip (six_flip s (six_pu e)) (six_pv e)) % 576) (six_flip (six_flip s (six_pu e)) (six_pv e))) = 1
  --> this : six_ceil (six_k (m / 2) (six_flip (six_flip s (six_pu e)) (six_pv e))) < 36028797018963968
  --> ⊢ ‖f (dec 6 (six_flip (six_flip s (six_pu e)) (six_pv e)))‖ ≤ t * ↑(six_ceil (six_k (m / 2) (six_flip (six_flip s (six_pu e)) (six_pv e))))
  · rw [act_eq S hm (Nat.mod_lt _ (by decide))] at h
    --> h : small = 1 ∧ six_out m (enc (img (m / 2) … (dec 6 …))) = 1
    exact k_eq .. ▸ H' _ _ h.1 h.2 ⟨_, Nat.mod_lt _ (by decide), rfl⟩
  --> _ : br (m / 2) (dec 6 s) e = 0
  --> h✝ : ¬six_hit m ((six_next j + six_link j e) / 512) (six_act (m / 2) (six_g (m / 2) (six_next j + six_link j e) (six_flip (six_flip s (six_pu e)) (six_pv e)) % 576) (six_flip (six_flip s (six_pu e)) (six_pv e))) = 1
  --> h : ¬(small = 1 ∧ six_out m (six_act (m / 2) (six_g (m / 2) (six_next j + six_link j e) (six_flip (six_flip s (six_pu e)) (six_pv e)) % 576) (six_flip (six_flip s (six_pu e)) (six_pv e))) = 1)
  --> this : 36028797018963968 < 36028797018963968
  --> ⊢ ‖f (dec 6 (six_flip (six_flip s (six_pu e)) (six_pv e)))‖ ≤ t * ↑36028797018963968
  · exact this.false.elim
  --> _ : ¬br (m / 2) (dec 6 s) e = 0;  this : 0 < 36028797018963968  ⊢ ‖0‖ ≤ t * ↑0
  · simp
theorem same_equiv (F : Checked) (hr : r < 2) : Equivalence (Same r) := by
  have a (σ) : Same r σ σ := ⟨0, by decide, conf_ext fun i h => by simp [img, bit_conf _ h, F.2.1 r hr i h]⟩
  have b {σ τ ρ} : Same r σ τ → Same r σ ρ → Same r τ ρ := by
    rintro ⟨g, hg, rfl⟩ ⟨h, hh, rfl⟩
    --> g : ℕ;  hg : g < 576;  h : ℕ;  hh : h < 576  ⊢ Same r (img r g σ) (img r h σ)
    obtain ⟨hk, H⟩ := F.2.2.1 g hg h hh r hr
    --> hk : six_div r g h < 576
    --> H : ∀ i < 36, sym_pi r g (sym_pi r (six_div r g h) i) = sym_pi r h i ∧ (sym_phi r g (sym_pi r (six_div r g h) i) + sym_phi r (six_div r g h) i) % 2 = sym_phi r h i
    refine ⟨_, hk, conf_ext fun i h => ?_⟩
    --> hh : h✝ < 576;  hk : six_div r g h✝ < 576
    --> H : ∀ i < 36, sym_pi r g (sym_pi r (six_div r g h✝) i) = sym_pi r h✝ i ∧ (sym_phi r g (sym_pi r (six_div r g h✝) i) + sym_phi r (six_div r g h✝) i) % 2 = sym_phi r h✝ i
    --> i : ℕ;  h : i < 6 * 6  ⊢ bit (img r (six_div r g h✝) (img r g σ)) i % 2 = bit (img r h✝ σ) i % 2
    simp only [img, bit_conf _ h, bit_conf _ ((Boot.of_ite (sym S hr hk)).1 i h).1, (H i h).1, ← (H i h).2]
    --> ⊢ ((bit σ (sym_pi r h✝ i) + sym_phi r g (sym_pi r (six_div r g h✝) i)) % 2 + sym_phi r (six_div r g h✝) i) % 2 % 2 = (bit σ (sym_pi r h✝ i) + (sym_phi r g (sym_pi r (six_div r g h✝) i) + sym_phi r (six_div r g h✝) i) % 2) % 2 % 2
    omega
  exact ⟨a, fun h => b h (a _), fun h => b (b h (a _))⟩
end
end Neel.Six
end
section -- Six.Gap
namespace Neel.Six
open Finset Numerics Matrix Obs
noncomputable section
variable {r i j e : ℕ} {σ τ : Cf}
theorem br_tog (he : e < 72) : br r (tog σ e) e = br r σ e := by
  simp only [br, tog, bit_flp _ (v_lt e), bit_flp (L := 6) _ (Nat.div_lt_of_lt_mul (n := 2) he)]
  --> ⊢ (((bit σ (e / 2) + if True then 1 else 0) % 2 + if e / 2 = sym_v 6 e then 1 else 0) % 2 + ((bit σ (sym_v 6 e) + if sym_v 6 e = e / 2 then 1 else 0) % 2 + if True then 1 else 0) % 2 + r * sym_seam 6 0 e) % 2 = (bit σ (e / 2) + bit σ (sym_v 6 e) + r * sym_seam 6 0 e) % 2
  split_ifs <;> omega
theorem barta {W f : Cf → ℝ} (W0 : ∀ σ, 0 < W σ) (h : ∀ σ, f σ ≠ 0 → nb r 0 0 W σ ≤ six_diag 9 (kk r σ) * W σ) (a b) :
    six_E 9 * (f ⬝ᵥ f) ≤ f ⬝ᵥ ham 6 r a b *ᵥ f := by
  have : 0 ≤ ∑ σ, (f σ ^ 2 / W σ * nb r 0 0 W σ - f σ * nb r a b f σ) := by
    simp only [nb, mul_sum, ← sum_sub_distrib]
    --> ⊢ 0 ≤ ∑ x, ∑ x_1 ∈ range 72, ((f x ^ 2 / W x * if br r x x_1 = 0 then (-1) ^ (0 * sym_seam 6 0 x_1 + 0 * sym_seam 6 1 x_1) * W (tog x x_1) else 0) - f x * if br r x x_1 = 0 then (-1) ^ (a * sym_seam 6 0 x_1 + b * sym_seam 6 1 x_1) * f (tog x x_1) else 0)
    rw [sum_comm]
    --> ⊢ 0 ≤ ∑ y ∈ range 72, ∑ x, ((f x ^ 2 / W x * if br r x y = 0 then (-1) ^ (0 * sym_seam 6 0 y + 0 * sym_seam 6 1 y) * W (tog x y) else 0) - f x * if br r x y = 0 then (-1) ^ (a * sym_seam 6 0 y + b * sym_seam 6 1 y) * f (tog x y) else 0)
    refine sum_nonneg fun e he => ?_
    --> e : ℕ;  he : e ∈ range 72
    --> ⊢ 0 ≤ ∑ x, ((f x ^ 2 / W x * if br r x e = 0 then (-1) ^ (0 * sym_seam 6 0 e + 0 * sym_seam 6 1 e) * W (tog x e) else 0) - f x * if br r x e = 0 then (-1) ^ (a * sym_seam 6 0 e + b * sym_seam 6 1 e) * f (tog x e) else 0)
    have half {D : Cf → ℝ} (h : ∀ σ, 0 ≤ D σ + D (tog σ e)) : 0 ≤ ∑ σ, D σ := by
      have := sum_nonneg (s := univ) fun σ _ => h σ
      --> this : 0 ≤ ∑ i, (D i + D (tog i e))
      rw [sum_add_distrib, (Function.Involutive.bijective (f := (tog · e)) (tog_tog e)).sum_comp D] at this; /-> this : 0 ≤ ∑ x, D x + ∑ i, D i -/ linarith
    refine half fun σ => ?_
    --> σ : Cf
    --> ⊢ 0 ≤ ((f σ ^ 2 / W σ * if br r σ e = 0 then … * W (tog σ e) else 0) - f σ * if br r σ e = 0 then … * f (tog σ e) else 0) + ((f (tog σ e) ^ 2 / W (tog σ e) * if br r (tog σ e) e = 0 then (-1) ^ (0 * sym_seam 6 0 e + 0 * sym_seam 6 1 e) * W (tog (tog σ e) e) else 0) - f (tog σ e) * if br r (tog σ e) e = 0 then (-1) ^ (a * sym_seam 6 0 e + b * sym_seam 6 1 e) * f (tog (tog σ e) e) else 0)
    rw [br_tog (mem_range.1 he)]
    --> ⊢ 0 ≤ … + ((f (tog σ e) ^ 2 / W (tog σ e) * if br r σ e = 0 then … else 0) - f (tog σ e) * if br r σ e = 0 then … else 0)
    split_ifs
    --> h✝ : br r σ e = 0
    --> ⊢ 0 ≤ f σ ^ 2 / W σ * (… * W (tog σ e)) - f σ * (… * f (tog σ e)) + (f (tog σ e) ^ 2 / W (tog σ e) * (… * W (tog (tog σ e) e)) - f (tog σ e) * (… * f (tog (tog σ e) e)))
    · have p := W0 σ
      --> p : 0 < W σ
      have q := W0 (tog σ e)
      --> q : 0 < W (tog σ e)
      generalize a * _ + _ = n
      --> n : ℕ
      --> ⊢ 0 ≤ … - f σ * ((-1) ^ n * f (tog σ e)) + (… - f (tog σ e) * ((-1) ^ n * f (tog (tog σ e) e)))
      refine (by positivity : 0 ≤ (f σ * W (tog σ e) - (-1) ^ n * f (tog σ e) * W σ) ^ 2 / W σ / W (tog σ e)).trans_eq ?_
      --> ⊢ (f σ * W (tog σ e) - (-1) ^ n * f (tog σ e) * W σ) ^ 2 / W σ / W (tog σ e) = …
      obtain h | h := neg_one_pow_eq_or ℝ n <;> simp only [h, zero_mul, add_zero, tog_tog] <;> field
    --> h✝ : ¬br r σ e = 0
    --> ⊢ 0 ≤ f σ ^ 2 / W σ * 0 - f σ * 0 + (f (tog σ e) ^ 2 / W (tog σ e) * 0 - f (tog σ e) * 0)
    · simp
  refine le_trans (le_add_of_nonneg_right (mul_nonneg (by norm_num : (0 : ℝ) ≤ 13 / 40) this)) ?_
  --> ⊢ six_E 9 * f ⬝ᵥ f + 13 / 40 * ∑ σ, (f σ ^ 2 / W σ * nb r 0 0 W σ - f σ * nb r a b f σ) ≤ f ⬝ᵥ ham 6 r a b *ᵥ f
  simp only [dotProduct, ham_eq 9, mul_sum, ← sum_add_distrib]
  --> ⊢ ∑ x, (six_E 9 * (f x * f x) + 13 / 40 * (f x ^ 2 / W x * nb r 0 0 W x - f x * nb r a b f x)) ≤ ∑ x, f x * (six_E 9 * f x + 13 / 40 * (six_diag 9 (kk r x) * f x - nb r a b f x))
  refine sum_le_sum fun σ _ => ?_
  --> σ : Cf;  x✝ : σ ∈ univ
  --> ⊢ six_E 9 * (f σ * f σ) + 13 / 40 * (f σ ^ 2 / W σ * nb r 0 0 W σ - f σ * nb r a b f σ) ≤ f σ * (six_E 9 * f σ + 13 / 40 * (six_diag 9 (kk r σ) * f σ - nb r a b f σ))
  by_cases z : f σ = 0
  --> z : f σ = 0
  · simp [z]
  --> z : ¬f σ = 0
  have p := W0 σ
  --> p : 0 < W σ
  grw [h σ z]
  --> ⊢ six_E 9 * (f σ * f σ) + 13 / 40 * (f σ ^ 2 / W σ * (six_diag 9 (kk r σ) * W σ) - f σ * nb r a b f σ) ≤ …
  exact le_of_eq (by field)
theorem regular (F : Checked) : (∀ i < 36, ∑ e ∈ range 72, six_inc i e = 4) ∧
    ∀ e < 72, e / 2 ≠ sym_v 6 e ∧ ∀ d < 72, d = e ∨ six_inc (e / 2) d + six_inc (sym_v 6 e) d ≤ 1 := F.2.2.2.2.2.2.2.2.2.1
theorem kk_tog (F : Checked) (he : e < 72) (h : br r σ e = 0) :
    kk r (tog σ e) + 2 * deg r σ (e / 2) + 2 * deg r σ (sym_v 6 e) = kk r σ + 6 := by
  have := sum_congr (s₁ := range 72) (f := fun d => br r (tog σ e) d + 2 * (six_inc (e / 2) d * br r σ d) +
      2 * (six_inc (sym_v 6 e) d * br r σ d) + if d = e then 2 else 0)
      (g := fun d => br r σ d + six_inc (e / 2) d + six_inc (sym_v 6 e) d) rfl fun d hd => by
    --> d : ℕ;  hd : d ∈ range 72
    --> ⊢ (br r (tog σ e) d + 2 * (six_inc (e / 2) d * br r σ d) + 2 * (six_inc (sym_v 6 e) d * br r σ d) + if d = e then 2 else 0) = br r σ d + six_inc (e / 2) d + six_inc (sym_v 6 e) d
    rw [mem_range] at hd
    --> hd : d < 72
    rw [show br r (tog σ e) d = (br r σ d + six_inc (e / 2) d + six_inc (sym_v 6 e) d) % 2 by
      simp only [br, tog, six_inc, bit_flp _ (v_lt d), bit_flp (L := 6) _ (Nat.div_lt_of_lt_mul (n := 2) hd)]; omega]
    --> ⊢ ((br r σ d + six_inc (e / 2) d + six_inc (sym_v 6 e) d) % 2 + 2 * (six_inc (e / 2) d * br r σ d) + … + if d = e then 2 else 0) = …
    obtain ⟨a, b⟩ := (regular F).2 e he
    --> a : e / 2 ≠ sym_v 6 e;  b : ∀ d < 72, d = e ∨ six_inc (e / 2) d + six_inc (sym_v 6 e) d ≤ 1
    split_ifs with c
    --> c : d = e
    --> ⊢ (br r σ d + six_inc (e / 2) d + six_inc (sym_v 6 e) d) % 2 + 2 * (six_inc (e / 2) d * br r σ d) + 2 * (six_inc (sym_v 6 e) d * br r σ d) + 2 = br r σ d + six_inc (e / 2) d + six_inc (sym_v 6 e) d
    · simp [c, h, six_inc, a, a.symm]
    --> c : ¬d = e
    --> ⊢ (br r σ d + six_inc (e / 2) d + six_inc (sym_v 6 e) d) % 2 + 2 * (six_inc (e / 2) d * br r σ d) + 2 * (six_inc (sym_v 6 e) d * br r σ d) + 0 = br r σ d + six_inc (e / 2) d + six_inc (sym_v 6 e) d
    replace b := (b d hd).resolve_left c
    --> b : six_inc (e / 2) d + six_inc (sym_v 6 e) d ≤ 1
    obtain h | h : br r σ d = 0 ∨ br r σ d = 1 := Nat.mod_two_eq_zero_or_one _
    all_goals rw [h]; omega
  --> this : ∑ d ∈ range 72, (br r (tog σ e) d + 2 * (six_inc (e / 2) d * br r σ d) + 2 * (six_inc (sym_v 6 e) d * br r σ d) + if d = e then 2 else 0) = ∑ d ∈ range 72, (br r σ d + six_inc (e / 2) d + six_inc (sym_v 6 e) d)
  simp only [sum_add_distrib, ← mul_sum, (regular F).1 _ (v_lt (L := 6) e), (regular F).1 (e / 2) (by omega), sum_ite_eq', mem_range, he, if_true] at this
  --> this : ∑ x ∈ range 72, br r (tog σ e) x + 2 * ∑ i ∈ range 72, six_inc (e / 2) i * br r σ i + 2 * ∑ i ∈ range 72, six_inc (sym_v 6 e) i * br r σ i + 2 = ∑ x ∈ range 72, br r σ x + 4 + 4
  unfold kk deg; /-> ⊢ ∑ e_1 ∈ range 72, br r (tog σ e) e_1 + 2 * ∑ e_1 ∈ range 72, six_inc (e / 2) e_1 * br r σ e_1 + 2 * ∑ e_1 ∈ range 72, six_inc (sym_v 6 e) e_1 * br r σ e_1 = ∑ e ∈ range 72, br r σ e + 6 -/ omega
theorem handshake (f g : ℕ → ℝ) :
    ∑ e ∈ range 72, (f (e / 2) + f (sym_v 6 e)) * g e = ∑ i ∈ range 36, (∑ e ∈ range 72, six_inc i e * g e) * f i := by
  simp only [sum_mul, sum_comm (s := range 36)]
  --> ⊢ ∑ e ∈ range 72, (f (e / 2) + f (sym_v 6 e)) * g e = ∑ y ∈ range 72, ∑ x ∈ range 36, ↑(six_inc x y) * g y * f x
  refine sum_congr rfl fun e he => ?_
  --> e : ℕ;  he : e ∈ range 72
  --> ⊢ (f (e / 2) + f (sym_v 6 e)) * g e = ∑ x ∈ range 36, ↑(six_inc x e) * g e * f x
  simp [six_inc, add_mul, sum_add_distrib, v_lt (L := 6) e, Nat.div_lt_of_lt_mul (n := 2) (k := 36) (mem_range.1 he), mul_comm (g e)]
theorem default_super (F : Checked) {W : Cf → ℝ} (hk : 26 ≤ kk r σ)
    (H : ∀ e < 72, br r σ e = 0 → W (tog σ e) ≤ six_default (kk r (tog σ e))) :
    nb r 0 0 W σ ≤ six_diag 9 (kk r σ) * six_default (kk r σ) := by
  obtain ⟨C0, a0, μ0, hE, line⟩ := F.2.2.2.1
  --> C0 : 0 < six_par 0;  a0 : 0 < six_par 1;  μ0 : 0 ≤ six_par 3
  --> hE : 18 + six_E 9 ≤ 36 * six_par 2 + 52 * six_par 3
  --> line : ∀ b < 5, six_par 2 + six_par 3 * ↑b ≤ ↑b / 4 - 13 / 80 * (4 - ↑b) * (six_par 1 ^ 3 / six_par 1 ^ (2 * b)) ^ 2
  let y (i) := six_par 1 ^ 3 / six_par 1 ^ (2 * deg r σ i)
  have D0 : 0 < six_default (kk r σ) := by unfold six_default; /-> ⊢ 0 < six_par 0 * six_par 1 ^ kk r σ -/ positivity
  trans (∑ e ∈ range 72, (y (e / 2) ^ 2 + y (sym_v 6 e) ^ 2) * (1 - br r σ e)) / 2 * six_default (kk r σ)
  --> ⊢ nb r 0 0 W σ ≤ (∑ e ∈ range 72, (y (e / 2) ^ 2 + y (sym_v 6 e) ^ 2) * (1 - ↑(br r σ e))) / 2 * six_default (kk r σ)
  · rw [sum_div, sum_mul]
    --> ⊢ nb r 0 0 W σ ≤ ∑ i ∈ range 72, (y (i / 2) ^ 2 + y (sym_v 6 i) ^ 2) * (1 - ↑(br r σ i)) / 2 * six_default (kk r σ)
    refine sum_le_sum fun e he => ?_
    --> e : ℕ;  he : e ∈ range 72
    --> ⊢ (if br r σ e = 0 then (-1) ^ (0 * sym_seam 6 0 e + 0 * sym_seam 6 1 e) * W (tog σ e) else 0) ≤ (y (e / 2) ^ 2 + y (sym_v 6 e) ^ 2) * (1 - ↑(br r σ e)) / 2 * six_default (kk r σ)
    rw [mem_range] at he
    --> he : e < 72
    obtain h | h : br r σ e = 0 ∨ br r σ e = 1 := Nat.mod_two_eq_zero_or_one _
    all_goals simp [h]
    --> ⊢ W (tog σ e) ≤ (y (e / 2) ^ 2 + y (sym_v 6 e) ^ 2) / 2 * six_default (kk r σ)
    grw [← two_mul_le_add_sq, H e he h]
    --> ⊢ six_default (kk r (tog σ e)) ≤ 2 * y (e / 2) * y (sym_v 6 e) / 2 * six_default (kk r σ)
    simp only [six_default, y]
    --> ⊢ six_par 0 * six_par 1 ^ kk r (tog σ e) ≤ 2 * (six_par 1 ^ 3 / six_par 1 ^ (2 * deg r σ (e / 2))) * (six_par 1 ^ 3 / six_par 1 ^ (2 * deg r σ (sym_v 6 e))) / 2 * (six_par 0 * six_par 1 ^ kk r σ)
    field_simp
    --> ⊢ six_par 1 ^ kk r (tog σ e) * six_par 1 ^ (2 * deg r σ (e / 2)) * … ≤ six_par 1 ^ 6 * six_par 1 ^ kk r σ
    linear_combination congr(six_par 1 ^ $(kk_tog F he h))
  --> ⊢ (∑ e ∈ range 72, (y (e / 2) ^ 2 + y (sym_v 6 e) ^ 2) * (1 - ↑(br r σ e))) / 2 * six_default (kk r σ) ≤ …
  gcongr
  --> ⊢ (∑ e ∈ range 72, (y (e / 2) ^ 2 + y (sym_v 6 e) ^ 2) * (1 - ↑(br r σ e))) / 2 ≤ six_diag 9 (kk r σ)
  have d (i) : ∑ e ∈ range 72, (six_inc i e : ℝ) * br r σ e = deg r σ i := by simp only [deg, Nat.cast_sum, Nat.cast_mul]
  have h1 := handshake (fun _ => 1) (br r σ ·)
  --> h1 : ∑ e ∈ range 72, (1 + 1) * ↑(br r σ e) = ∑ i ∈ range 36, (∑ e ∈ range 72, ↑(six_inc i e) * ↑(br r σ e)) * 1
  simp only [d, mul_one, ← mul_sum] at h1
  --> h1 : (1 + 1) * ∑ i ∈ range 72, ↑(br r σ i) = ∑ x ∈ range 36, ↑(deg r σ x)
  rw [← Nat.cast_sum, ← kk] at h1
  --> h1 : (1 + 1) * ↑(kk r σ) = ∑ x ∈ range 36, ↑(deg r σ x)
  grw [handshake (y · ^ 2), sum_le_sum (g := fun i => 80 / 13 * ((1 / 4 - six_par 3) * deg r σ i - six_par 2)) fun i hi => ?_]
  --> ⊢ (∑ i ∈ range 36, 80 / 13 * ((1 / 4 - six_par 3) * ↑(deg r σ i) - six_par 2)) / 2 ≤ six_diag 9 (kk r σ)
  · simp only [← mul_sum, sum_sub_distrib, ← h1, sum_const, card_range, nsmul_eq_mul, six_diag]
    --> ⊢ 80 / 13 * ((1 / 4 - six_par 3) * ((1 + 1) * ↑(kk r σ)) - ↑36 * six_par 2) / 2 ≤ (↑(kk r σ) / 2 - 18 - six_E 9) * 40 / 13
    linear_combination 40 / 13 * (hE + 2 * six_par 3 * (mod_cast hk : (26 : ℝ) ≤ kk r σ))
  --> i : ℕ;  hi : i ∈ range 36
  --> ⊢ (∑ e ∈ range 72, ↑(six_inc i e) * (1 - ↑(br r σ e))) * y i ^ 2 ≤ 80 / 13 * ((1 / 4 - six_par 3) * ↑(deg r σ i) - six_par 2)
  have four := (regular F).1 i (mem_range.1 hi)
  --> four : ∑ e ∈ range 72, six_inc i e = 4
  have : deg r σ i ≤ 4 := four ▸ sum_le_sum fun e _ => mul_le_of_le_one_right' (Nat.le_of_lt_succ (Nat.mod_lt _ two_pos))
  simp only [mul_one_sub, sum_sub_distrib, d, ← Nat.cast_sum, four, y]
  --> ⊢ (↑4 - ↑(deg r σ i)) * (six_par 1 ^ 3 / six_par 1 ^ (2 * deg r σ i)) ^ 2 ≤ …
  linear_combination 80 / 13 * line _ (Nat.lt_succ_of_le this)
variable (S : Facts_Six_Sym) (F : Checked) (hr : r < 2)
include S F hr
theorem complete (hk : kk r σ < 26) : ∃ j, Mem (r + 1) j ∧ Same r σ (rep j) := by
  obtain ⟨least, low, up, cover⟩ := F.2.2.2.2.2.1 r hr
  --> least : ∀ a < 64, ∀ b < 64, ∀ c < 64, six_least r a b ≤ six_K r 4 a c + six_K r 5 c b
  --> low : ∀ g < 48, ∀ x < 3, ∀ a < 64, six_T r g (x + 3) a % 262144 = 0
  --> up : ∀ h < 262144, six_up h < 48 ∧ six_keep (six_act r (six_up h) h % 262144) = 1
  --> cover : ∀ h < 262144, six_keep h ≠ 1 ∨ ∀ d < 64, ∀ e < 64, six_cover r (h % 64) (h / 64 % 64) (h / 4096) d e = 1
  have rows (s : ℕ) : s % 262144 % 64 = s % 64 ∧ s % 262144 / 64 % 64 = s / 64 % 64 ∧ s % 262144 / 4096 = s / 4096 % 64 := by omega
  have lt (s : ℕ) : s % 64 < 64 := by omega
  obtain ⟨hg, keep⟩ := up (enc σ % 262144) (by omega)
  --> hg : six_up (enc σ % 262144) < 48
  --> keep : six_keep (six_act r (six_up (enc σ % 262144)) (enc σ % 262144) % 262144) = 1
  generalize six_up _ = g at hg keep
  --> g : ℕ;  hg : g < 48;  keep : six_keep (six_act r g (enc σ % 262144) % 262144) = 1
  have e := act_eq S hr (g := g) (by omega) (enc σ)
  --> e : six_act r g (enc σ) = enc (img r g (dec 6 (enc σ)))
  rw [show six_act r g (enc σ % 262144) % 262144 = six_act r g (enc σ) % 262144 by
    simp only [act_rows, sum_range_add _ 3 3, add_comm 3]
    --> ⊢ (∑ x ∈ range 3, six_T r g x (enc σ % 262144 / 64 ^ x % 64) + ∑ x ∈ range 3, six_T r g (x + 3) (enc σ % 262144 / 64 ^ (x + 3) % 64)) % 262144 = (∑ x ∈ range 3, six_T r g x (enc σ / 64 ^ x % 64) + ∑ x ∈ range 3, six_T r g (x + 3) (enc σ / 64 ^ (x + 3) % 64)) % 262144
    refine Nat.ModEq.add ?_ (.sum fun x hx => by simp only [Nat.ModEq, low g hg x (mem_range.1 hx) _ (lt _)])
    --> ⊢ … ≡ … [MOD 262144]
    simp [sum_range_succ, rows, Nat.ModEq.refl]] at keep
  --> keep : six_keep (six_act r g (enc σ) % 262144) = 1
  generalize six_act r g _ = s at e keep
  --> s : ℕ;  e : s = enc (img r g (dec 6 (enc σ)));  keep : six_keep (s % 262144) = 1
  have hs : s < 2 ^ (6 * 6) := e ▸ enc_lt _
  have same : Same r σ (dec 6 s) := ⟨g, by omega, by simp only [e, dec_enc]⟩
  rw [← same.kk S hr, ← k_eq, six_k] at hk
  --> hk : six_K r 0 (s % 64) (s / 64 % 64) + six_K r 1 (s / 64 % 64) (s / 4096 % 64) + six_K r 2 (s / 4096 % 64) (s / 262144 % 64) + six_K r 3 (s / 262144 % 64) (s / 16777216 % 64) + six_K r 4 (s / 16777216 % 64) (s / 1073741824 % 64) + six_K r 5 (s / 1073741824 % 64) (s % 64) < 26
  have := (cover _ (by omega)).neg_resolve_left keep _ (lt (s / 262144)) _ (lt (s / 16777216))
  --> this : six_cover r (s % 262144 % 64) (s % 262144 / 64 % 64) (s % 262144 / 4096) (s / 262144 % 64) (s / 16777216 % 64) = 1
  simp only [rows] at this
  --> this : six_cover r (s % 64) (s / 64 % 64) (s / 4096 % 64) (s / 262144 % 64) (s / 16777216 % 64) = 1
  have l := least _ (lt (s / 16777216)) _ (lt s) _ (lt (s / 1073741824))
  --> l : six_least r (s / 16777216 % 64) (s % 64) ≤ six_K r 4 (s / 16777216 % 64) (s / 1073741824 % 64) + six_K r 5 (s / 1073741824 % 64) (s % 64)
  have := ((Boot.of_ite this).resolve_left (by omega) _ (lt _)).resolve_left hk.not_ge
  --> this : six_found r (s % 64 + 64 * (s / 64 % 64 + 64 * (s / 4096 % 64 + 64 * (s / 262144 % 64 + 64 * (s / 16777216 % 64 + 64 * (s / 1073741824 % 64)))))) = 1
  clear hk l
  rw [show s % 64 + _ = s from ?_] at this
  --> this : six_found r s = 1
  exacts [⟨_, (hit_mem this).1, (same_equiv S F hr).trans same ⟨_, Nat.mod_lt _ (by decide), hit_img S hr this⟩⟩, by omega]
theorem exists_super : ∃ W : Cf → ℝ, ∀ σ, 0 < W σ ∧ (r = 0 ∧ Vac σ ∨ nb r 0 0 W σ ≤ six_diag 9 (kk r σ) * W σ) := by
  classical
  have E := same_equiv S F hr
  --> E : Equivalence (Same r)
  have r2 : (r + 1) / 2 = r := by omega
  have G {j} (h : Mem (r + 1) j) := Boot.of_ite (h.2 ▸ ((F.2.2.2.2.2.2.2.1 j h.1).resolve_left (by simp [h.2])).resolve_left
    (by rw [h.2]; omega) : six_gap (r + 1) j (six_rep j) = 1)
  simp only [r2, k_eq] at G
  have le {j s small f t y} := @sum_le (r + 1) j s S small f t y
  --> le : ∀ {j s small : ℕ} {f : Cf → ℝ} {t y : ℝ}, (r + 1) / 2 < 2 → 0 < t → six_less (six_sum (r + 1) j s small) y = 1 → (∀ (σ : Cf) (i : ℕ), Mem (r + 1) i → Same ((r + 1) / 2) σ (rep i) → |f σ| ≤ t * ↑(six_w i)) → (∀ (σ : Cf) (τ : Conf 6 6), small = 1 → six_out (r + 1) (enc τ) = 1 → Same ((r + 1) / 2) σ τ → |f σ| ≤ t * ↑(six_ceil (kk ((r + 1) / 2) σ))) → ∀ (a b : ℕ), |nb ((r + 1) / 2) a b f (dec 6 s)| < t * y
  simp only [r2] at le
  --> le : ∀ {j s small : ℕ} {f : Cf → ℝ} {t y : ℝ}, r < 2 → 0 < t → … → (∀ (σ : Cf) (i : ℕ), Mem (r + 1) i → Same r σ (rep i) → |f σ| ≤ t * ↑(six_w i)) → (∀ (σ : Cf) (τ : Conf 6 6), small = 1 → six_out (r + 1) (enc τ) = 1 → Same r σ τ → |f σ| ≤ t * ↑(six_ceil (kk r σ))) → ∀ (a b : ℕ), |nb r a b f (dec 6 s)| < t * y
  let A (σ) : Set ℕ := six_w '' {j | Mem (r + 1) j ∧ Same r σ (rep j)}
  have inv {σ τ} (h : Same r σ τ) : A τ = A σ := congrArg (six_w '' ·) (Set.ext fun j => and_congr_right' ⟨E.trans h, E.trans (E.symm h)⟩)
  let W (σ) : ℝ := if (A σ).Nonempty then (sInf (A σ) : ℕ) else six_default (kk r σ)
  have winv {σ τ} (h : Same r σ τ) : W τ = W σ := by simp only [W, inv h, h.kk S hr]
  have att {σ} (h : (A σ).Nonempty) : ∃ j, (Mem (r + 1) j ∧ Same r σ (rep j)) ∧ W σ = six_w j :=
    (Nat.sInf_mem h).imp fun j e => by exact ⟨e.1, (if_pos h).trans (congrArg _ e.2.symm)⟩
  have W0 (σ) : 0 < W σ := by
    by_cases h : (A σ).Nonempty
    --> h : (A σ).Nonempty
    · obtain ⟨j, h, e⟩ := att h
      --> j : ℕ;  h : Mem (r + 1) j ∧ Same r σ (rep j);  e : W σ = ↑(six_w j)
      exact e ▸ Nat.cast_pos.2 (G h.1).1
    --> h : ¬(A σ).Nonempty
    · exact (mul_pos F.2.2.2.1.1 (pow_pos F.2.2.2.1.2.1 _)).trans_eq (if_neg h).symm
  have big {σ} (H : ∀ j, Mem (r + 1) j → Same r (rep j) σ → ¬six_w j ≤ six_default (kk r (rep j)) → False) :
      W σ ≤ six_default (kk r σ) := by
    by_cases h : (A σ).Nonempty
    --> h : (A σ).Nonempty
    · obtain ⟨j, h, e⟩ := att h
      --> j : ℕ;  h : Mem (r + 1) j ∧ Same r σ (rep j);  e : W σ = ↑(six_w j)
      rw [e, ← h.2.kk S hr]
      --> ⊢ ↑(six_w j) ≤ six_default (kk r (rep j))
      exact not_not.1 (H j h.1 (E.symm h.2))
    --> h : ¬(A σ).Nonempty
    · exact (if_neg h).le
  have sym {f : Cf → ℝ} (hf : ∀ {σ τ}, Same r σ τ → f τ = f σ) {σ τ} (h : Same r σ τ) : nb r 0 0 f τ = nb r 0 0 f σ := by
    have ⟨g, hg, e⟩ := h
    --> g : ℕ;  hg : g < 576;  e : img r g σ = τ
    have := congrFun (ham_pull (sym S hr hg) (by decide) 0 0 f) σ
    --> this : (ham 6 r 0 0 *ᵥ pull r g 0 0 f) σ = pull r g 0 0 (ham 6 r (if sym_sw r g = 0 then 0 else 0) (if sym_sw r g = 0 then 0 else 0) *ᵥ f) σ
    rw [show pull r g 0 0 f = f from funext fun σ => by simpa [pull] using hf ⟨g, hg, rfl⟩] at this
    --> this : (ham 6 r 0 0 *ᵥ f) σ = …
    simpa [pull, ham_eq 9, e, hf h, h.kk S hr] using this.symm
  refine ⟨W, fun σ => ⟨W0 σ, ?_⟩⟩
  --> σ : Cf  ⊢ r = 0 ∧ Vac σ ∨ nb r 0 0 W σ ≤ six_diag 9 (kk r σ) * W σ
  by_cases h : (A σ).Nonempty
  --> h : (A σ).Nonempty
  · obtain ⟨j, ⟨hj, h⟩, e⟩ := att h
    --> j : ℕ;  e : W σ = ↑(six_w j);  hj : Mem (r + 1) j;  h : Same r σ (rep j)
    refine (G hj).2.2.imp (fun v => ?_) fun l => ?_
    --> v : r + 1 = 1 ∧ six_rep j = 0 ∧ (if ↑(six_w j) ≤ six_default (kk r (dec 6 (six_rep j))) then 1 else 0) = 1
    --> ⊢ r = 0 ∧ Vac σ
    · obtain ⟨a, b, -⟩ := v
      --> a : r + 1 = 1;  b : six_rep j = 0
      obtain rfl : r = 0 := by omega
      --> ⊢ 0 = 0 ∧ Vac σ
      obtain ⟨g, hg, rfl⟩ := E.symm h
      --> g : ℕ;  hg : g < 576;  h✝ : (A (img 0 g (rep j))).Nonempty;  e : W (img 0 g (rep j)) = ↑(six_w j)
      --> h : Same 0 (img 0 g (rep j)) (rep j)  ⊢ 0 = 0 ∧ Vac (img 0 g (rep j))
      exact ⟨rfl, _, by rw [rep, b, dec_zero, img_const S hg]⟩
    --> l : six_less (six_sum (r + 1) j (six_rep j) (if ↑(six_w j) ≤ six_default (kk r (dec 6 (six_rep j))) then 1 else 0)) (six_diag 9 (kk r (dec 6 (six_rep j))) * ↑(six_w j)) = 1
    --> ⊢ nb r 0 0 W σ ≤ six_diag 9 (kk r σ) * W σ
    rw [sym winv (E.symm h), e, ← h.kk S hr, ← one_mul (_ * _)]
    --> ⊢ nb r 0 0 W (rep j) ≤ 1 * (six_diag 9 (kk r (rep j)) * ↑(six_w j))
    refine le_of_abs_le (le hr one_pos l (fun σ i hi h => ?_) (fun σ τ _ o h => ?_) 0 0).le <;> rw [abs_of_pos (W0 σ), one_mul]
    --> h✝¹ : (A σ✝).Nonempty;  e : W σ✝ = ↑(six_w j);  h✝ : Same r σ✝ (rep j);  i : ℕ;  hi : Mem (r + 1) i
    --> h : Same r σ (rep i)  ⊢ W σ ≤ ↑(six_w i)
    · have : six_w i ∈ A σ := ⟨i, ⟨hi, h⟩, rfl⟩
      exact (if_pos ⟨_, this⟩).trans_le (Nat.cast_le.2 (Nat.sInf_le this))
    --> h✝¹ : (A σ✝).Nonempty;  e : W σ✝ = ↑(six_w j);  h✝ : Same r σ✝ (rep j);  τ : Conf 6 6
    --> x✝ : (if ↑(six_w j) ≤ six_default (kk r (dec 6 (six_rep j))) then 1 else 0) = 1
    --> o : six_out (r + 1) (enc τ) = 1;  h : Same r σ τ  ⊢ W σ ≤ ↑(six_ceil (kk r σ))
    refine (big fun i hi h' b => ?_).trans (F.2.2.2.2.1 _ (kk_lt ..))
    --> i : ℕ;  hi : Mem (r + 1) i;  h' : Same r (rep i) σ;  b : ¬↑(six_w i) ≤ six_default (kk r (rep i))
    --> ⊢ False
    obtain ⟨g, hg, rfl⟩ := E.trans h' h
    --> g : ℕ;  hg : g < 576;  o : six_out (r + 1) (enc (img r g (rep i))) = 1
    --> h : Same r σ (img r g (rep i))
    exact (G hi).2.1.resolve_left (mt Boot.of_ite b) g hg (by rwa [act_eq S hr hg])
  --> h : ¬(A σ).Nonempty
  rw [show W σ = _ from if_neg h]
  --> ⊢ r = 0 ∧ Vac σ ∨ nb r 0 0 W σ ≤ six_diag 9 (kk r σ) * six_default (kk r σ)
  refine .inr (default_super F (not_lt.1 fun k => h (Set.Nonempty.image _ (complete S F hr k))) fun e he b => big fun j hj s w => ?_)
  --> e : ℕ;  he : e < 72;  b : br r σ e = 0;  j : ℕ;  hj : Mem (r + 1) j;  s : Same r (rep j) (tog σ e)
  --> w : ¬↑(six_w j) ≤ six_default (kk r (rep j))  ⊢ False
  have l := (G hj).2.2.resolve_left fun h => w (Boot.of_ite h.2.2)
  --> l : six_less (six_sum (r + 1) j (six_rep j) (if ↑(six_w j) ≤ six_default (kk r (dec 6 (six_rep j))) then 1 else 0)) (six_diag 9 (kk r (dec 6 (six_rep j))) * ↑(six_w j)) = 1
  generalize six_diag 9 _ * _ = y at l
  --> y : ℝ;  l : six_less … y = 1
  have := le (f := fun σ => if (A σ).Nonempty then 0 else |y|) hr one_pos l
    (fun σ i hi h => by rw [if_pos ⟨_, i, ⟨hi, h⟩, rfl⟩]; simp) (fun _ _ h => (w (Boot.of_ite h)).elim) 0 0
  --> this : |nb r 0 0 (fun σ => if (A σ).Nonempty then 0 else |y|) (dec 6 (six_rep j))| < 1 * y
  rw [← sym (fun h => by rw [inv h]) s] at this
  --> this : |nb r 0 0 (fun σ => if (A σ).Nonempty then 0 else |y|) (tog σ e)| < 1 * y
  have := (single_le_sum (fun _ _ => by simp only [zero_mul, add_zero, pow_zero]; positivity) (mem_range.2 he)).trans_lt (lt_of_abs_lt this)
  --> this : (if br r (tog σ e) e = 0 then (-1) ^ (0 * sym_seam 6 0 e + 0 * sym_seam 6 1 e) * … (tog (tog σ e) e) else 0) < 1 * y
  simp [br_tog he, b, tog_tog, h, (le_abs_self y).not_gt] at this
theorem gap {f : Cf → ℝ} (h : ∀ σ, r = 0 ∧ Vac σ → f σ = 0) (a b) : six_E 9 * (f ⬝ᵥ f) ≤ f ⬝ᵥ ham 6 r a b *ᵥ f :=
  (exists_super S F hr).elim fun _ H => barta (fun σ => (H σ).1) (fun σ z => (H σ).2.resolve_left (mt (h σ) z)) a b
end
end Neel.Six
end
section -- Six.Energy
namespace Neel.Six
open Finset Numerics Matrix Obs
noncomputable section
section
variable {ι : Type} [Fintype ι] {H : Matrix ι ι ℝ} {V : ι → Prop} {E E' : ℝ} (hE : E < E')
  (gap : ∀ f : ι → ℝ, (∀ σ, V σ → f σ = 0) → E' * (f ⬝ᵥ f) ≤ f ⬝ᵥ H *ᵥ f)
include hE gap
theorem dirichlet (b : ι → ℝ) : ∃! f : ι → ℝ, (∀ σ, V σ → f σ = b σ) ∧ ∀ σ, ¬V σ → (H *ᵥ f) σ = E * f σ := by
  classical
  let M : (ι → ℝ) →ₗ[ℝ] ι → ℝ := .pi fun σ => if V σ then .proj σ else .proj σ ∘ₗ (H.mulVecLin - E • 1)
  have e (f σ) : M f σ = if V σ then f σ else (H *ᵥ f) σ - E * f σ := by
    simp only [M, LinearMap.pi_apply]; /-> ⊢ (if V σ then LinearMap.proj σ else LinearMap.proj σ ∘ₗ (H.mulVecLin - E • 1)) f = … -/ split_ifs <;> rfl
  have i : Function.Injective M := (injective_iff_map_eq_zero M).2 fun f h => by
    --> f : ι → ℝ;  h : M f = 0  ⊢ f = 0
    simp only [funext_iff, e, ite_eq_iff', Pi.zero_apply, sub_eq_zero] at h
    --> h : ∀ (x : ι), (V x → f x = 0) ∧ (¬V x → (H *ᵥ f) x = E * f x)
    have : f ⬝ᵥ H *ᵥ f = E * (f ⬝ᵥ f) := by
      simp only [dotProduct, mul_sum]
      --> ⊢ ∑ i, f i * (H *ᵥ f) i = ∑ i, E * (f i * f i)
      exact sum_congr rfl fun σ _ => by by_cases v : V σ <;> simp [h σ, v, mul_left_comm]
    exact dotProduct_self_eq_zero.1 (le_antisymm (by nlinarith only [gap f fun σ => (h σ).1, this, hE])
      (sum_nonneg fun _ _ => mul_self_nonneg _))
  refine (existsUnique_congr fun f => ?_).1
    (Function.Bijective.existsUnique ⟨i, M.surjective_of_injective i⟩ fun σ => if V σ then b σ else 0)
  --> f : ι → ℝ  ⊢ (M f = fun σ => if V σ then b σ else 0) ↔ …
  rw [funext_iff, ← forall_and]
  --> ⊢ (∀ (x : ι), M f x = if V x then b x else 0) ↔ ∀ (x : ι), (V x → f x = b x) ∧ (¬V x → (H *ᵥ f) x = E * f x)
  exact forall_congr' fun σ => by by_cases v : V σ <;> simp [e, v, sub_eq_zero]
theorem schur (s : H.IsSymm) {f x : ι → ℝ} {a : ℝ} (h : ∀ σ, ¬V σ → (H *ᵥ f) σ = E * f σ)
    (p : ∀ σ, V σ → x σ = a * f σ ∧ E * (f σ * f σ) ≤ f σ * (H *ᵥ f) σ) : E * (x ⬝ᵥ x) ≤ x ⬝ᵥ H *ᵥ x := by
  have h1 := (mul_le_mul_of_nonneg_right hE.le (sum_nonneg fun _ _ => mul_self_nonneg _)).trans
    (gap (x - a • f) fun σ v => sub_eq_zero.2 (p σ v).1)
  --> h1 : E * ∑ i, (x - a • f) i * (x - a • f) i ≤ (x - a • f) ⬝ᵥ H *ᵥ (x - a • f)
  have h2 : 0 ≤ (a • (x + x - a • f)) ⬝ᵥ (H *ᵥ f - E • f) := sum_nonneg fun σ _ => by
    --> σ : ι;  x✝ : σ ∈ univ  ⊢ 0 ≤ (a • (x + x - a • f)) σ * (H *ᵥ f - E • f) σ
    by_cases v : V σ
    --> v : V σ
    · simp only [Pi.smul_apply, Pi.sub_apply, Pi.add_apply, (p σ v).1, smul_eq_mul]
      --> ⊢ 0 ≤ a * (a * f σ + a * f σ - a * f σ) * ((H *ᵥ f) σ - E * f σ)
      linear_combination a ^ 2 * (p σ v).2
    --> v : ¬V σ
    · simp [h σ v]
  have h3 : f ⬝ᵥ H *ᵥ x = x ⬝ᵥ H *ᵥ f := by rw [dotProduct_mulVec, ← mulVec_transpose, s.eq, dotProduct_comm]
  rw [← dotProduct] at h1
  --> h1 : E * (x - a • f) ⬝ᵥ (x - a • f) ≤ (x - a • f) ⬝ᵥ H *ᵥ (x - a • f)
  simp only [mulVec_sub, mulVec_smul, dotProduct_sub, dotProduct_smul, sub_dotProduct, add_dotProduct, smul_dotProduct,
    smul_eq_mul, h3, dotProduct_comm f x] at h1 h2
  --> h1 : E * (x ⬝ᵥ x - a * x ⬝ᵥ f - a * (x ⬝ᵥ f - a * f ⬝ᵥ f)) ≤ x ⬝ᵥ H *ᵥ x - a * x ⬝ᵥ H *ᵥ f - a * (x ⬝ᵥ H *ᵥ f - a * f ⬝ᵥ H *ᵥ f)
  --> h2 : 0 ≤ a * (x ⬝ᵥ H *ᵥ f + x ⬝ᵥ H *ᵥ f - a * f ⬝ᵥ H *ᵥ f) - E * (a * (x ⬝ᵥ f + x ⬝ᵥ f - a * f ⬝ᵥ f))
  linarith
end
noncomputable abbrev hamc (c : ℕ) := ham 6 0 (c / 4) (c / 2 % 2)
noncomputable def Sol (c : ℕ) (f : Cf → ℝ) : Prop :=
  (∀ σ, Vac σ → f σ = (-1) ^ (c * bit σ 0) * 2 ^ 40) ∧ ∀ σ, ¬Vac σ → (hamc c *ᵥ f) σ = six_E c * f σ
variable {c g e x s j : ℕ} {f : ℕ → Cf → ℝ} {t : ℝ}
theorem sign_const (c n : ℕ) : (-1 : ℝ) ^ (c * bit (conf 6 fun _ => n) 0) = (-1) ^ (c * n) :=
  sign_congr (by rw [bit_conf _ (by decide), Nat.mul_mod_mod])
theorem Sol.const {f} (h : Sol c f) (n) : f (conf 6 fun _ => n) = (-1) ^ (c * n) * 2 ^ 40 := by rw [h.1 _ ⟨n, rfl⟩, sign_const]
theorem swap_eq : ∀ c < 8, ∀ x < 2, six_swap x c < 8 ∧ six_swap x c % 2 = c % 2 ∧
    six_swap x c / 4 = (if x = 0 then c / 4 else c / 2 % 2) ∧ six_swap x c / 2 % 2 = if x = 0 then c / 2 % 2 else c / 4 := by
  decide +kernel
noncomputable def Near (f : ℕ → Cf → ℝ) (t : ℝ) (j c : ℕ) : Prop := |f c (rep j) - (six_F j c - 2 ^ 45)| ≤ t * six_rho j
theorem val_eq {j s a b r : ℕ} (hs : s < 2) (h : x = 2 + min 1 (six_isfine j) + 64 * j + 32 * (s % 2) + 16 * (a % 2) + 8 * (b % 2) + 4 * (r % 2))
    (le : six_F j (six_swap s c) ≤ 2 ^ 46) (z : six_FF (six_swap s c) = 2 ^ 45) : x ≠ 0 ∧ x / 64 = j ∧
    six_val x c - 2 ^ 45 = (-1 : ℝ) ^ (c / 4 * a + c / 2 % 2 * b + c * r) * (six_F j (six_swap s c) - 2 ^ 45) := by
  have e : x ≠ 0 ∧ x / 64 = j ∧ x / 32 % 2 = s ∧ x / 16 % 2 = a % 2 ∧ x / 8 % 2 = b % 2 ∧ x / 4 % 2 = r % 2 := by
    and_intros <;> omega
  refine ⟨e.1, e.2.1, ?_⟩
  --> ⊢ ↑(six_val x c) - 2 ^ 45 = (-1) ^ (c / 4 * a + c / 2 % 2 * b + c * r) * (↑(six_F j (six_swap s c)) - 2 ^ 45)
  have m (a b : ℕ) := (Nat.mod_modEq b 2).mul_left a
  --> m : ∀ (a b : ℕ), a * (b % 2) ≡ a * b [MOD 2]
  rw [six_val]
  --> ⊢ ↑(if x % 2 = 0 then 35184372088832 else six_signed x c) - 2 ^ 45 = …
  split_ifs with o
  --> o : x % 2 = 0
  --> ⊢ ↑35184372088832 - 2 ^ 45 = (-1) ^ (c / 4 * a + c / 2 % 2 * b + c * r) * (↑(six_F j (six_swap s c)) - 2 ^ 45)
  · norm_num [six_F, show six_isfine j = 0 by clear * - h o; omega, z]
  --> o : ¬x % 2 = 0
  --> ⊢ ↑(six_signed x c) - 2 ^ 45 = (-1) ^ (c / 4 * a + c / 2 % 2 * b + c * r) * (↑(six_F j (six_swap s c)) - 2 ^ 45)
  simp only [six_signed, e]
  --> ⊢ ↑((c / 4 * (a % 2) + c / 2 % 2 * (b % 2) + c * (r % 2)) % 2 * 70368744177664 + six_F j (six_swap s c) - 2 * ((c / 4 * (a % 2) + c / 2 % 2 * (b % 2) + c * (r % 2)) % 2) * six_F j (six_swap s c)) - 2 ^ 45 = …
  rw [((m _ a).add (m _ b)).add (m c r), neg_one_pow_eq_pow_mod_two]
  --> ⊢ ↑((c / 4 * a + c / 2 % 2 * b + c * r) % 2 * 70368744177664 + six_F j (six_swap s c) - 2 * ((c / 4 * a + c / 2 % 2 * b + c * r) % 2) * six_F j (six_swap s c)) - 2 ^ 45 = (-1) ^ ((c / 4 * a + c / 2 % 2 * b + c * r) % 2) * …
  obtain h | h := (c / 4 * a + c / 2 % 2 * b + c * r).mod_two_eq_zero_or_one <;>
    rw [h, Nat.cast_sub (by clear * - le; omega)] <;> push_cast <;> ring
theorem scaled (F : Checked) : (∀ c < 9, six_P c = (-18 - six_E c) * 5242880) ∧ ∀ c < 8, six_FF c = 2 ^ 45 := F.2.2.2.2.2.2.2.2.2.2.1
theorem of_res (F : Checked) (hc : c < 8) {k f t r w} (h : six_res s k (six_D c k) f t (1703936 * r) (six_D 8 k * w) = 1) :
    ∃ x, x = six_diag c k * (f - 2 ^ 45) - (t - 72 * 2 ^ 45) ∧ (s = 0 ∧ f = 33 * 2 ^ 40 ∧ r ≤ x ∨ k ≠ 0 ∧ |x| + r < six_diag 8 k * w) := by
  have d (c) (h : c < 9) : six_diag c k = six_D c k / 1703936 := by rw [six_diag, six_D, Nat.cast_add, (scaled F).1 c h]; push_cast; /-> ⊢ (↑k / 2 - 18 - six_E c) * 40 / 13 = (2621440 * ↑k + (-18 - six_E c) * 5242880) / 1703936 -/ ring
  have e (a b : ℕ) : (a - b : ℝ) = (a - b : ℕ) - (b - a : ℕ) := by rw [sub_eq_sub_iff_add_eq_add]; norm_cast; /-> ⊢ a + (b - a) = a - b + b -/ omega
  replace e (d m y z : ℕ) : (d * (f - y) + m * (z - t) : ℕ) - (d * (y - f) + m * (t - z) : ℕ) = (d * (f - y) - m * (t - z) : ℝ) := by
    rw [e f, e t]; push_cast; /-> ⊢ ↑d * ↑(f - y) + ↑m * ↑(z - t) - (↑d * ↑(y - f) + ↑m * ↑(t - z)) = ↑d * (↑(f - y) - ↑(y - f)) - ↑m * (↑(t - z) - ↑(z - t)) -/ ring
  unfold six_res at h
  --> h : (have a := six_D c k * (f - 35184372088832) + 1703936 * (2533274790395904 - t); have b := six_D c k * (35184372088832 - f) + 1703936 * (t - 2533274790395904); if s = 0 ∧ f = 36283883716608 ∧ b + 1703936 * r ≤ a ∨ k ≠ 0 ∧ a + 1703936 * r < b + six_D 8 k * w ∧ b + 1703936 * r < a + six_D 8 k * w then 1 else 0) = 1
  extract_lets a b at h
  --> a b : ℕ;  h : (if … then 1 else 0) = 1
  refine ⟨(a - b) / 1703936, ?_, (Boot.of_ite h).imp (fun ⟨p, q, l⟩ => ⟨p, q, ?_⟩) fun ⟨p, q, l⟩ => ⟨p, ?_⟩⟩
  --> ⊢ (↑a - ↑b) / 1703936 = six_diag c k * (↑f - 2 ^ 45) - (↑t - 72 * 2 ^ 45)
  · rw [d c (hc.trans (by decide)), show (a - b : ℝ) = _ from e (six_D c k) 1703936 0x200000000000 0x9000000000000]
    --> ⊢ (↑(six_D c k) * (↑f - ↑35184372088832) - ↑1703936 * (↑t - ↑2533274790395904)) / 1703936 = ↑(six_D c k) / 1703936 * (↑f - 2 ^ 45) - (↑t - 72 * 2 ^ 45)
    simp only [Nat.cast_ofNat]; /-> ⊢ (↑(six_D c k) * (↑f - 35184372088832) - 1703936 * (↑t - 2533274790395904)) / 1703936 = … -/ ring
  --> x✝ : s = 0 ∧ f = 36283883716608 ∧ b + 1703936 * r ≤ a;  p : s = 0;  q : f = 36283883716608
  --> l : b + 1703936 * r ≤ a  ⊢ ↑r ≤ (↑a - ↑b) / 1703936
  all_goals clear_value a b; rify at l
  --> l : ↑b + 1703936 * ↑r ≤ ↑a
  · linarith only [l]
  --> x✝ : k ≠ 0 ∧ a + 1703936 * r < b + six_D 8 k * w ∧ b + 1703936 * r < a + six_D 8 k * w;  p : k ≠ 0
  --> q : a + 1703936 * r < b + six_D 8 k * w;  l : ↑b + 1703936 * ↑r < ↑a + ↑(six_D 8 k) * ↑w
  --> ⊢ |(↑a - ↑b) / 1703936| + ↑r < six_diag 8 k * ↑w
  rify at q
  --> q : ↑a + 1703936 * ↑r < ↑b + ↑(six_D 8 k) * ↑w
  rw [d 8 (by decide)]
  --> ⊢ |(↑a - ↑b) / 1703936| + ↑r < ↑(six_D 8 k) / 1703936 * ↑w
  obtain h | h := abs_choice ((a - b) / 1703936 : ℝ) <;> linarith only [h, l, q]
variable (S : Facts_Six_Sym)
include S
theorem pull_const (hg : g < 576) (a b f n) : pull 0 g a b f (conf 6 fun _ => n) = f (conf 6 fun _ => n + sym_phi 0 g 0) := by
  have (d) (hd : d < 2) : Even (gam 0 g d (conf 6 fun _ => n)) := by
    rw [gam, sum_congr rfl fun i h => by rw [bit_conf _ (mem_range.1 h)], ← sum_mul]
    --> ⊢ Even ((∑ i ∈ range (6 * 6), sym_gam 0 g d i) * (n % 2))
    exact (Nat.even_iff.2 ((Boot.of_ite (sym S two_pos hg)).2.2.2.2.1 d hd)).mul_right _
  --> this : ∀ d < 2, Even (gam 0 g d (conf 6 fun x => n))
  rw [pull, (((this 0 two_pos).mul_left a).add ((this 1 one_lt_two).mul_left b)).neg_one_pow, one_mul, img_const S hg]
variable (F : Checked)
include F
theorem exists_sol (hc : c < 8) : ∃! f, Sol c f :=
  dirichlet ((F.1.1 c hc).trans_lt F.1.2) (fun _ h => gap S F two_pos (fun σ v => h σ v.2) _ _) _
omit S in
theorem ground (h : Mem 0 j) : six_ground j (six_rep j) (six_rho j) (six_w j) = 1 :=
  (F.2.2.2.2.2.2.2.2.1 j h.1).neg_resolve_left h.2
variable (hf : ∀ c < 8, Sol c (f c))
include hf
theorem sol_img (hc : c < 8) (hg : g < 576) :
    f c = (-1 : ℝ) ^ (c * sym_phi 0 g 0) • pull 0 g (c / 4) (c / 2 % 2) (f (six_swap (sym_sw 0 g) c)) := by
  have ok := sym S two_pos hg
  --> ok : sym_ok 0 g 6 = 1
  have sw := (Boot.of_ite ok).2.2.2.1
  --> sw : sym_sw 0 g < 2
  obtain ⟨lt, r, a, b⟩ := swap_eq c hc _ sw
  --> lt : six_swap (sym_sw 0 g) c < 8;  r : six_swap (sym_sw 0 g) c % 2 = c % 2
  --> a : six_swap (sym_sw 0 g) c / 4 = if sym_sw 0 g = 0 then c / 4 else c / 2 % 2
  --> b : six_swap (sym_sw 0 g) c / 2 % 2 = if sym_sw 0 g = 0 then c / 2 % 2 else c / 4
  refine (exists_sol S F hc).unique (hf c hc) ⟨?_, fun σ v => ?_⟩
  --> ⊢ ∀ (σ : Cf), Vac σ → ((-1) ^ (c * sym_phi 0 g 0) • …) σ = (-1) ^ (c * bit σ 0) * 2 ^ 40
  · rintro _ ⟨n, rfl⟩
    --> n : ℕ  ⊢ … (conf 6 fun x => n) = (-1) ^ (c * bit (conf 6 fun x => n) 0) * 2 ^ 40
    rw [Pi.smul_apply, pull_const S hg, (hf _ lt).const, sign_const, sign_congr (Nat.ModEq.mul_right _ r), smul_eq_mul,
      ← mul_assoc, ← pow_add, mul_add, sign_congr (b := c * n) (by clear * -; /-> ⊢ (c * sym_phi 0 g 0 + (c * n + c * sym_phi 0 g 0)) % 2 = c * n % 2 -/ omega)]
  --> σ : Cf;  v : ¬Vac σ
  --> ⊢ (hamc c *ᵥ …) σ = six_E c * ((-1) ^ (c * sym_phi 0 g 0) • pull 0 g (c / 4) (c / 2 % 2) (f (six_swap (sym_sw 0 g) c))) σ
  rw [mulVec_smul, ham_pull ok (by decide), ← a, ← b]
  --> ⊢ ((-1) ^ (c * sym_phi 0 g 0) • pull 0 g (c / 4) (c / 2 % 2) (ham 6 0 (six_swap (sym_sw 0 g) c / 4) (six_swap (sym_sw 0 g) c / 2 % 2) *ᵥ f (six_swap (sym_sw 0 g) c))) σ = …
  simp only [Pi.smul_apply, pull, smul_eq_mul]
  --> ⊢ (-1) ^ (c * sym_phi 0 g 0) * ((-1) ^ (c / 4 * gam 0 g 0 σ + c / 2 % 2 * gam 0 g 1 σ) * … (img 0 g σ)) = six_E c * ((-1) ^ (c * sym_phi 0 g 0) * ((-1) ^ (c / 4 * gam 0 g 0 σ + c / 2 % 2 * gam 0 g 1 σ) * f (six_swap (sym_sw 0 g) c) (img 0 g σ)))
  suffices ¬Vac (img 0 g σ) by simp only [(hf _ lt).2 _ this, F.2.2.2.2.2.2.1.1 _ sw c hc, mul_left_comm (six_E c)]
  refine fun ⟨n, e⟩ => v ?_
  --> x✝ : Vac (img 0 g σ);  n : ℕ;  e : img 0 g σ = conf 6 fun x => n  ⊢ Vac σ
  obtain ⟨k, hk, h⟩ := (same_equiv S F two_pos).symm ⟨g, hg, e⟩
  --> k : ℕ;  hk : k < 576;  h : img 0 k (conf 6 fun x => n) = σ
  exact ⟨_, h.symm.trans (img_const S hk n)⟩
theorem code_near (hc : c < 8) (H : ∀ j c, Mem 0 j → c < 8 → Near f t j c) (h : six_code e x s ≠ 1) :
    |(-1) ^ (c / 4 * sym_seam 6 0 e + c / 2 % 2 * sym_seam 6 1 e) * f c (dec 6 s) - (six_val (six_code e x s) c - 2 ^ 45)| ≤
      t * six_rad (six_code e x s) := by
  have hit := (ite_ne_right_iff.1 h).1
  --> hit : six_hit 0 (x / 512) (six_act 0 (six_g 0 x s % 576) s) = 1
  have hg := (six_g 0 x s).mod_lt (by decide : 0 < 576)
  --> hg : six_g 0 x s % 576 < 576
  have sw := (Boot.of_ite (sym S two_pos hg)).2.2.2.1
  --> sw : sym_sw 0 (six_g 0 x s % 576) < 2
  have lt := (swap_eq c hc _ sw).1
  --> lt : six_swap (sym_sw 0 (six_g 0 x s % 576)) c < 8
  obtain ⟨-, w, l, -⟩ := Boot.of_ite (ground F (hit_mem hit).1)
  --> w : six_w (x / 512) ≤ 35184372088832
  --> l : ∀ c < 8, six_F (x / 512) c + six_rho (x / 512) ≤ 35184372088832 + six_w (x / 512) ∧ 35184372088832 + six_rho (x / 512) ≤ six_F (x / 512) c + six_w (x / 512)
  obtain ⟨a, b, v⟩ := val_eq (c := c) (x := six_code e x s) sw (if_pos hit) (by linarith only [(l _ lt).1, w, (six_rho (x / 512)).zero_le])
    ((scaled F).2 _ lt)
  --> a : six_code e x s ≠ 0;  b : six_code e x s / 64 = x / 512
  --> v : ↑(six_val (six_code e x s) c) - 2 ^ 45 = (-1) ^ (c / 4 * (sym_seam 6 0 e + six_act 2 (six_g 0 x s % 576) s) + c / 2 % 2 * (sym_seam 6 1 e + six_act 3 (six_g 0 x s % 576) s) + c * sym_phi 0 (six_g 0 x s % 576) 0) * (↑(six_F (x / 512) (six_swap (sym_sw 0 (six_g 0 x s % 576)) c)) - 2 ^ 45)
  rw [six_rad, if_neg a, if_neg h, b, v, sol_img S F hf hc hg, Pi.smul_apply, pull, hit_img S two_pos hit, smul_eq_mul]
  have {a b c d : ℕ} (x y : ℝ) (h : d = a + b + c) : |(-1) ^ a * ((-1) ^ b * ((-1) ^ c * x)) - (-1) ^ d * y| = |x - y| := by
    simp only [← mul_assoc, ← pow_add, ← add_assoc, ← h, ← mul_sub, abs_mul, abs_neg_one_pow, one_mul]
  rw [gam_eq 0 two_pos, gam_eq 1 one_lt_two, this _ _ (by ring)]
  --> ⊢ |f (six_swap (sym_sw 0 (six_g 0 x s % 576)) c) (rep (x / 512)) - (↑(six_F (x / 512) (six_swap (sym_sw 0 (six_g 0 x s % 576)) c)) - 2 ^ 45)| ≤ t * ↑(six_rho (x / 512))
  exact H _ _ (hit_mem hit).1 lt
theorem step (hc : c < 8) (t1 : 1 ≤ t) (H : ∀ j c, Mem 0 j → c < 8 → Near f t j c) (hj : Mem 0 j) :
    six_rep j = 0 ∧ six_F j c - 2 ^ 45 = (2 ^ 40 : ℝ) ∧
      (t = 1 → nb 0 (c / 4) (c / 2 % 2) (f c) (rep j) ≤ six_diag c (kk 0 (rep j)) * (six_F j c - 2 ^ 45)) ∨
    kk 0 (rep j) ≠ 0 ∧ |nb 0 (c / 4) (c / 2 % 2) (f c) (rep j) - six_diag c (kk 0 (rep j)) * (six_F j c - 2 ^ 45)| <
      t * (six_diag 8 (kk 0 (rep j)) * six_rho j) := by
  have t0 := one_pos.trans_le t1
  --> t0 : 0 < t
  rw [← k_eq]
  --> ⊢ six_rep j = 0 ∧ ↑(six_F j c) - 2 ^ 45 = 2 ^ 40 ∧ (t = 1 → … ≤ six_diag c (six_k 0 (six_rep j)) * (↑(six_F j c) - 2 ^ 45)) ∨ six_k 0 (six_rep j) ≠ 0 ∧ |… - six_diag c (six_k 0 (six_rep j)) * (↑(six_F j c) - 2 ^ 45)| < t * (six_diag 8 (six_k 0 (six_rep j)) * ↑(six_rho j))
  obtain ⟨-, h⟩ | ⟨w, k, h⟩ := (Boot.of_ite (ground F hj)).2.2.2
  --> h : six_fine j (six_rep j) (six_k 0 (six_rep j)) = 1
  · unfold six_fine at h
    --> h : (have n := six_next j; have code := fun e => if six_open 0 (six_rep j) e = 0 then six_edge j n (six_rep j) e else 0; have r := ∑ e ∈ range 72, six_rad (code e); if r < 2199023255552 ∧ ∀ c < 8, six_res (six_rep j) (six_k 0 (six_rep j)) (six_D c (six_k 0 (six_rep j))) (six_F j c) (∑ e ∈ range 72, six_val (code e) c) (1703936 * r) (six_D 8 (six_k 0 (six_rep j)) * six_rho j) = 1 then 1 else 0) = 1
    extract_lets n code r at h
    --> n : ℕ;  code : ℕ → ℕ;  r : ℕ;  h : (if … then 1 else 0) = 1
    obtain ⟨ok, H'⟩ := Boot.of_ite h
    --> ok : r < 2199023255552
    --> H' : ∀ c < 8, six_res (six_rep j) (six_k 0 (six_rep j)) (six_D c (six_k 0 (six_rep j))) (six_F j c) (∑ e ∈ range 72, six_val (code e) c) (1703936 * r) (six_D 8 (six_k 0 (six_rep j)) * six_rho j) = 1
    clear h
    have : |nb 0 (c / 4) (c / 2 % 2) (f c) (rep j) - ∑ e ∈ range 72, (six_val (code e) c - 2 ^ 45 : ℝ)| ≤ t * r := by
      rw [nb, ← sum_sub_distrib, Nat.cast_sum, mul_sum]
      --> ⊢ |∑ x ∈ range 72, ((if br 0 (rep j) x = 0 then (-1) ^ (c / 4 * sym_seam 6 0 x + c / 2 % 2 * sym_seam 6 1 x) * f c (tog (rep j) x) else 0) - (↑(six_val (code x) c) - 2 ^ 45))| ≤ ∑ i ∈ range 72, t * ↑(six_rad (code i))
      refine norm_sum_le_of_le (E := ℝ) _ fun e he => ?_
      --> e : ℕ;  he : e ∈ range 72
      --> ⊢ ‖(if br 0 (rep j) e = 0 then (-1) ^ (c / 4 * sym_seam 6 0 e + c / 2 % 2 * sym_seam 6 1 e) * f c (tog (rep j) e) else 0) - (↑(six_val (code e) c) - 2 ^ 45)‖ ≤ t * ↑(six_rad (code e))
      rw [mem_range] at he
      --> he : e < 72
      rw [br_dec _ _ he, ← dec_tog]
      --> ⊢ ‖(if (six_rep j / six_pu e + six_rep j / six_pv e + 0 * sym_seam 6 0 e) % 2 = 0 then … * f c (dec 6 (six_flip (six_flip (six_rep j) (six_pu e)) (six_pv e))) else 0) - (↑(six_val (code e) c) - 2 ^ 45)‖ ≤ t * ↑(six_rad (code e))
      split <;> rename_i b
      --> b : (six_rep j / six_pu e + six_rep j / six_pv e + 0 * sym_seam 6 0 e) % 2 = 0
      --> ⊢ ‖… - (↑(six_val (code e) c) - 2 ^ 45)‖ ≤ t * ↑(six_rad (code e))
      · have E : code e = six_code e _ _ := if_pos b
        --> E : code e = six_code e (n + six_link j e) (six_flip (six_flip (six_rep j) (six_pu e)) (six_pv e))
        exact E ▸ code_near S F hf hc H (E ▸ fun h => ok.not_ge
          (le_trans (by rw [h]; rfl) (single_le_sum_of_canonicallyOrdered (f := (six_rad <| code ·)) (mem_range.2 he))))
      --> b : ¬(six_rep j / six_pu e + six_rep j / six_pv e + 0 * sym_seam 6 0 e) % 2 = 0
      --> ⊢ ‖0 - (↑(six_val (code e) c) - 2 ^ 45)‖ ≤ t * ↑(six_rad (code e))
      · norm_num [show code e = 0 from if_neg b, six_val, six_rad]
    rw [sum_sub_distrib, ← Nat.cast_sum, sum_const, card_range, nsmul_eq_mul, Nat.cast_ofNat, abs_le] at this
    --> this : -(t * ↑r) ≤ … - (↑(∑ x ∈ range 72, six_val (code x) c) - 72 * 2 ^ 45) ∧ nb 0 (c / 4) (c / 2 % 2) (f c) (rep j) - (↑(∑ x ∈ range 72, six_val (code x) c) - 72 * 2 ^ 45) ≤ t * ↑r
    obtain ⟨x, E, ⟨z, a, b⟩ | ⟨k, h⟩⟩ := of_res F hc (H' c hc)
    --> x : ℝ
    --> E : x = six_diag c (six_k 0 (six_rep j)) * (↑(six_F j c) - 2 ^ 45) - (↑(∑ e ∈ range 72, six_val (code e) c) - 72 * 2 ^ 45)
    --> z : six_rep j = 0;  a : six_F j c = 33 * 2 ^ 40;  b : ↑r ≤ x
    · exact .inl ⟨z, by norm_num [a], by rintro rfl; /-> t1 : 1 ≤ 1;  H : ∀ (j c : ℕ), Mem 0 j → c < 8 → Near f 1 j c;  t0 : 0 < 1;  this : -(1 * ↑r) ≤ … ∧ … ≤ 1 * ↑r  ⊢ nb 0 (c / 4) (c / 2 % 2) (f c) (rep j) ≤ six_diag c (six_k 0 (six_rep j)) * (↑(six_F j c) - 2 ^ 45) -/ linarith only [this.2, b, E]⟩
    --> x : ℝ
    --> E : x = six_diag c (six_k 0 (six_rep j)) * (↑(six_F j c) - 2 ^ 45) - (↑(∑ e ∈ range 72, six_val (code e) c) - 72 * 2 ^ 45)
    --> k : six_k 0 (six_rep j) ≠ 0;  h : |x| + ↑r < six_diag 8 (six_k 0 (six_rep j)) * ↑(six_rho j)
    refine .inr ⟨k, ?_⟩
    --> ⊢ |nb 0 (c / 4) (c / 2 % 2) (f c) (rep j) - six_diag c (six_k 0 (six_rep j)) * (↑(six_F j c) - 2 ^ 45)| < t * (six_diag 8 (six_k 0 (six_rep j)) * ↑(six_rho j))
    have a := abs_le.1 (le_mul_of_one_le_left (abs_nonneg x) t1)
    --> a : -(t * |x|) ≤ x ∧ x ≤ t * |x|
    have b := mul_lt_mul_of_pos_left h t0
    --> b : t * (|x| + ↑r) < t * (six_diag 8 (six_k 0 (six_rep j)) * ↑(six_rho j))
    exact abs_lt.2 ⟨by linarith only [a.2, b, this.1, E], by linarith only [a.1, b, this.2, E]⟩
  --> w : six_rho j = six_w j;  k : six_k 0 (six_rep j) ≠ 0
  --> h : six_less (six_sum 0 j (six_rep j) 0) (six_diag 8 (six_k 0 (six_rep j)) * ↑(six_rho j)) = 1
  have z {i c} (hi : Mem 0 i) (hc : c < 8) : |(six_F i c - 2 ^ 45 : ℝ)| ≤ six_w i - six_rho i := by
    obtain ⟨a, b⟩ := (Boot.of_ite (ground F hi)).2.2.1 c hc
    --> a : six_F i c + six_rho i ≤ 35184372088832 + six_w i
    --> b : 35184372088832 + six_rho i ≤ six_F i c + six_w i
    rify at a b
    --> a : ↑(six_F i c) + ↑(six_rho i) ≤ 35184372088832 + ↑(six_w i)
    --> b : 35184372088832 + ↑(six_rho i) ≤ ↑(six_F i c) + ↑(six_w i)
    exact abs_le.2 ⟨by linarith only [b], by linarith only [a]⟩
  refine .inr ⟨k, ?_⟩
  --> ⊢ |nb 0 (c / 4) (c / 2 % 2) (f c) (rep j) - six_diag c (six_k 0 (six_rep j)) * (↑(six_F j c) - 2 ^ 45)| < t * (six_diag 8 (six_k 0 (six_rep j)) * ↑(six_rho j))
  rw [abs_nonpos_iff.1 ((z hj hc).trans (by rw [w, sub_self])), mul_zero, sub_zero]
  --> ⊢ |nb 0 (c / 4) (c / 2 % 2) (f c) (rep j)| < t * (six_diag 8 (six_k 0 (six_rep j)) * ↑(six_rho j))
  refine sum_le S (m := 0) two_pos t0 h (fun σ i hi ⟨g, hg, e⟩ => ?_) nofun _ _
  --> σ : Cf;  i : ℕ;  hi : Mem 0 i;  x✝ : Same (0 / 2) σ (rep i);  g : ℕ;  hg : g < 576
  --> e : img (0 / 2) g σ = rep i  ⊢ |f c σ| ≤ t * ↑(six_w i)
  have lt := (swap_eq c hc _ (Boot.of_ite (sym S two_pos hg)).2.2.2.1).1
  --> lt : six_swap (sym_sw 0 g) c < 8
  rw [sol_img S F hf hc hg]
  --> ⊢ |((-1) ^ (c * sym_phi 0 g 0) • pull 0 g (c / 4) (c / 2 % 2) (f (six_swap (sym_sw 0 g) c))) σ| ≤ t * ↑(six_w i)
  simp only [Pi.smul_apply, pull, e, smul_eq_mul, abs_mul, abs_neg_one_pow, one_mul]
  --> ⊢ |f (six_swap (sym_sw 0 g) c) (rep i)| ≤ t * ↑(six_w i)
  linarith only [(abs_sub_abs_le_abs_sub _ _).trans (H i _ hi lt), z hi lt, le_mul_of_one_le_left ((abs_nonneg _).trans (z hi lt)) t1]
theorem near (j c) (hj : Mem 0 j) (hc : c < 8) : Near f 1 j c := by
  let q (p : ℕ × ℕ) : ℝ := |f p.2 (rep p.1) - (six_F p.1 p.2 - 2 ^ 45)| / six_rho p.1
  have pos {j} (h : Mem 0 j) : (0 : ℝ) < six_rho j := Nat.cast_pos.2 (Boot.of_ite (ground F h)).1
  obtain ⟨⟨i, d⟩, ⟨hi, hd⟩, m⟩ := Set.exists_max_image {p : ℕ × ℕ | Mem 0 p.1 ∧ p.2 < 8} q
    ((Set.finite_Iic (six_n, 8)).subset fun p h => Prod.le_def.2 ⟨h.1.1.le, h.2.le⟩) ⟨(j, c), hj, hc⟩
  --> i d : ℕ;  m : ∀ b ∈ {p | Mem 0 p.1 ∧ p.2 < 8}, q b ≤ q (i, d);  hi : Mem 0 (i, d).1
  --> hd : (i, d).2 < 8
  dsimp only at hi hd
  --> hi : Mem 0 i;  hd : d < 8
  have H (j c) (hj : Mem 0 j) (hc : c < 8) : Near f (q (i, d)) j c := (div_le_iff₀ (pos hj)).1 (m (j, c) ⟨hj, hc⟩)
  refine (H j c hj hc).trans (mul_le_mul_of_nonneg_right (le_of_not_ge fun t1 => ?_) (pos hj).le)
  --> t1 : 1 ≤ q (i, d)  ⊢ False
  obtain ⟨a, b, -⟩ | ⟨k, h⟩ := step S F hf hd t1 H hi
  --> a : six_rep i = 0;  b : ↑(six_F i d) - 2 ^ 45 = 2 ^ 40
  · simp [q, rep, a, b, dec_zero, (hf d hd).const, one_pos.not_ge] at t1
  --> k : kk 0 (rep i) ≠ 0
  --> h : |nb 0 (d / 4) (d / 2 % 2) (f d) (rep i) - six_diag d (kk 0 (rep i)) * (↑(six_F i d) - 2 ^ 45)| < q (i, d) * (six_diag 8 (kk 0 (rep i)) * ↑(six_rho i))
  have := (hf d hd).2 _ (mt Vac.kk k)
  --> this : (hamc d *ᵥ f d) (rep i) = six_E d * f d (rep i)
  rw [ham_eq d, add_eq_left, mul_eq_zero_iff_left (by norm_num), sub_eq_zero] at this
  --> this : six_diag d (kk 0 (rep i)) * f d (rep i) = nb 0 (d / 4) (d / 2 % 2) (f d) (rep i)
  rw [← this, ← mul_sub, mul_left_comm, div_mul_cancel₀ _ (pos hi).ne', abs_mul] at h
  --> h : |six_diag d (kk 0 (rep i))| * |f d (rep i) - (↑(six_F i d) - 2 ^ 45)| < six_diag 8 (kk 0 (rep i)) * |f (i, d).2 (rep (i, d).1) - (↑(six_F (i, d).1 (i, d).2) - 2 ^ 45)|
  refine h.not_ge (mul_le_mul_of_nonneg_right (le_trans ?_ (le_abs_self _)) (abs_nonneg _))
  --> ⊢ six_diag 8 (kk 0 (rep i)) ≤ six_diag d (kk 0 (rep i))
  grw [six_diag, six_diag, F.1.1 d hd]
omit hf in
theorem energy (hc : c < 8) {x : Cf → ℝ} (h : ∀ n, x (conf 6 fun _ => n) = (-1) ^ (c * n) * x (conf 6 fun _ => 0)) :
    six_E c * (x ⬝ᵥ x) ≤ x ⬝ᵥ hamc c *ᵥ x := by
  choose! f hf _ using fun c (hc : c < 8) => exists_sol S F hc
  --> f : ℕ → Cf → ℝ;  hf : ∀ c < 8, (fun f => Sol c f) (f c)
  --> a✝ : ∀ c < 8, ∀ (y : Cf → ℝ), (fun f => Sol c f) y → y = f c
  obtain ⟨-, hit, phi, sw⟩ := F.2.2.2.2.2.2.1
  --> hit : six_hit 0 1 0 = 1;  phi : sym_phi 0 4 0 = 1;  sw : sym_sw 0 4 = 0
  have z : rep 1 = conf 6 fun _ => 0 := by rw [rep, (hit_mem hit).2, dec_zero]
  --> z : rep 1 = conf 6 fun x => 0
  obtain ⟨-, a, b⟩ := (step S F hf hc le_rfl (near S F hf) (hit_mem hit).1).resolve_right fun h => h.1 (Vac.kk ⟨0, z⟩)
  --> a : ↑(six_F 1 c) - 2 ^ 45 = 2 ^ 40
  --> b : 1 = 1 → nb 0 (c / 4) (c / 2 % 2) (f c) (rep 1) ≤ six_diag c (kk 0 (rep 1)) * (↑(six_F 1 c) - 2 ^ 45)
  have s := sol_img S F hf hc (g := 4) (by decide)
  --> s : f c = (-1) ^ (c * sym_phi 0 4 0) • pull 0 4 (c / 4) (c / 2 % 2) (f (six_swap (sym_sw 0 4) c))
  rw [phi, sw, (by decide +kernel : ∀ c < 8, six_swap 0 c = c) c hc] at s
  --> s : f c = (-1) ^ (c * 1) • pull 0 4 (c / 4) (c / 2 % 2) (f c)
  have e (n) : (-1) ^ (c * n) * (hamc c *ᵥ f c) (conf 6 fun _ => n) = (hamc c *ᵥ f c) (conf 6 fun _ => 0) := by
    induction n with
    --> ⊢ (-1) ^ (c * 0) * (hamc c *ᵥ f c) (conf 6 fun x => 0) = (hamc c *ᵥ f c) (conf 6 fun x => 0)
    | zero => simp only [mul_zero, pow_zero, one_mul]
    | succ n ih =>
      --> ih : (-1) ^ (c * n) * (hamc c *ᵥ f c) (conf 6 fun x => n) = (hamc c *ᵥ f c) (conf 6 fun x => 0)
      --> ⊢ (-1) ^ (c * (n + 1)) * (hamc c *ᵥ f c) (conf 6 fun x => n + 1) = (hamc c *ᵥ f c) (conf 6 fun x => 0)
      conv_rhs => rw [← ih, s, mulVec_smul, ham_pull (sym S two_pos (by decide)) (by decide), Pi.smul_apply,
        pull_const S (by decide), phi, if_pos sw, if_pos sw, smul_eq_mul]
      --> ⊢ … = (-1) ^ (c * n) * ((-1) ^ (c * 1) * (ham 6 0 (c / 4) (c / 2 % 2) *ᵥ f c) (conf 6 fun x => n + 1))
      rw [mul_add, pow_add, mul_assoc]
  --> e : ∀ (n : ℕ), (-1) ^ (c * n) * (hamc c *ᵥ f c) (conf 6 fun x => n) = (hamc c *ᵥ f c) (conf 6 fun x => 0)
  refine schur (a := x (conf 6 fun _ => 0) / 2 ^ 40) ((F.1.1 c hc).trans_lt F.1.2)
    (fun _ h => gap S F two_pos (fun σ v => h σ v.2) _ _) (torusH_isSymm _ _ _ _) (hf c hc).2 ?_
  --> ⊢ ∀ (σ : Cf), Vac σ → x σ = x (conf 6 fun x => 0) / 2 ^ 40 * f c σ ∧ six_E c * (f c σ * f c σ) ≤ f c σ * (ham 6 0 (c / 4) (c / 2 % 2) *ᵥ f c) σ
  rintro _ ⟨n, rfl⟩
  --> n : ℕ
  --> ⊢ x (conf 6 fun x => n) = x (conf 6 fun x => 0) / 2 ^ 40 * f c (conf 6 fun x => n) ∧ six_E c * (f c (conf 6 fun x => n) * f c (conf 6 fun x => n)) ≤ f c (conf 6 fun x => n) * … (conf 6 fun x => n)
  rw [h n, (hf c hc).const, mul_right_comm _ _ ((hamc c *ᵥ f c) _), e, ham_eq c, (hf c hc).const]
  --> ⊢ (-1) ^ (c * n) * x (conf 6 fun x => 0) = x (conf 6 fun x => 0) / 2 ^ 40 * ((-1) ^ (c * n) * 2 ^ 40) ∧ six_E c * ((-1) ^ (c * n) * 2 ^ 40 * ((-1) ^ (c * n) * 2 ^ 40)) ≤ (six_E c * ((-1) ^ (c * 0) * 2 ^ 40) + 13 / 40 * (six_diag c (kk 0 (conf 6 fun x => 0)) * ((-1) ^ (c * 0) * 2 ^ 40) - nb 0 (c / 4) (c / 2 % 2) (f c) (conf 6 fun x => 0))) * 2 ^ 40
  rw [a, z] at b
  --> b : 1 = 1 → nb 0 (c / 4) (c / 2 % 2) (f c) (conf 6 fun x => 0) ≤ six_diag c (kk 0 (conf 6 fun x => 0)) * 2 ^ 40
  obtain h | h := neg_one_pow_eq_or ℝ (c * n) <;> rw [h, mul_zero] <;> constructor <;> linarith only [b rfl]
end
end Neel.Six
end
section -- Six.Main
namespace Neel.Six
open Finset Numerics Matrix Obs Boot Real
noncomputable section
section
variable {ι : Type} [Fintype ι] [DecidableEq ι] {H P : Matrix ι ι ℝ} {E E' : ℝ}
theorem exists_basis (h : H.IsSymm) (hP : P.IsSymm) (hPP : P * P = P) (hc : P * H = H * P) :
    ∃ (N : Finset ι) (V : Matrix ι N ℝ) (d : N → ℝ), Vᵀ * V = 1 ∧ V * Vᵀ = P ∧ H * V = V * diagonal d := by
  obtain ⟨N, V, h1, rfl⟩ : ∃ (N : Finset ι) (V : Matrix ι N ℝ), Vᵀ * V = 1 ∧ V * Vᵀ = P := by
    obtain ⟨U, d, h1, h2, e⟩ := exists_diagonalize hP
    --> U : Matrix ι ι ℝ;  d : ι → ℝ;  h1 : Uᵀ * U = 1;  h2 : U * Uᵀ = 1;  e : P * U = U * diagonal d
    have hd (i) : d i = d i ^ 2 := by
      have := pow_mul_of_mul e 2
      --> this : P ^ 2 * U = U * diagonal d ^ 2
      rw [sq, hPP, e] at this
      --> this : U * diagonal d = U * diagonal d ^ 2
      simpa [← mul_assoc, h1, diagonal_pow] using congr((Uᵀ * $this) i i)
    refine ⟨univ.filter (d · = 1), U.submatrix id (·.1), ?_, ?_⟩
    --> ⊢ ((U.submatrix id fun x => ↑x)ᵀ * U.submatrix id fun x => ↑x) = 1
    · rw [← submatrix_one _ Subtype.val_injective, ← h1]; /-> ⊢ ((U.submatrix id fun x => ↑x)ᵀ * U.submatrix id fun x => ↑x) = (Uᵀ * U).submatrix Subtype.val Subtype.val -/ rfl
    --> ⊢ (U.submatrix id fun x => ↑x) * (U.submatrix id fun x => ↑x)ᵀ = P
    · rw [← mul_one P, ← h2, ← mul_assoc, e]
      --> ⊢ (U.submatrix id fun x => ↑x) * (U.submatrix id fun x => ↑x)ᵀ = U * diagonal d * Uᵀ
      ext a b
      --> a b : ι
      --> ⊢ ((U.submatrix id fun x => ↑x) * (U.submatrix id fun x => ↑x)ᵀ) a b = (U * diagonal d * Uᵀ) a b
      rw [mul_apply, mul_apply]
      --> ⊢ ∑ j, U.submatrix id (fun x => ↑x) a j * (U.submatrix id fun x => ↑x)ᵀ j b = ∑ j, (U * diagonal d) a j * Uᵀ j b
      refine Fintype.sum_of_injective _ Subtype.val_injective _ _ (fun i hi => ?_) fun j => by simp [(mem_filter.1 j.2).2]
      --> i : ι;  hi : i ∉ Set.range Subtype.val  ⊢ (U * diagonal d) a i * Uᵀ i b = 0
      simp [(eq_zero_or_one_of_sq_eq_self (hd i).symm).resolve_right (by simpa using hi)]
  --> ⊢ ∃ N_1 V_1 d, V_1ᵀ * V_1 = 1 ∧ V_1 * V_1ᵀ = V * Vᵀ ∧ H * V_1 = V_1 * diagonal d
  obtain ⟨U, d, a, b, e⟩ := exists_diagonalize (H := Vᵀ * H * V) (by simp [Matrix.IsSymm, h.eq, Matrix.mul_assoc])
  --> U : Matrix ↥N ↥N ℝ;  d : ↥N → ℝ;  a : Uᵀ * U = 1;  b : U * Uᵀ = 1
  --> e : Vᵀ * H * V * U = U * diagonal d
  refine ⟨N, V * U, d, ?_, ?_, ?_⟩
  --> ⊢ (V * U)ᵀ * (V * U) = 1
  · rw [transpose_mul, Matrix.mul_assoc, ← Matrix.mul_assoc _ V, h1, one_mul, a]
  --> ⊢ V * U * (V * U)ᵀ = V * Vᵀ
  · rw [transpose_mul, Matrix.mul_assoc, ← Matrix.mul_assoc U, b, Matrix.one_mul]
  --> ⊢ H * (V * U) = V * U * diagonal d
  · rw [Matrix.mul_assoc, ← e]
    --> ⊢ H * (V * U) = V * (Vᵀ * H * V * U)
    simp only [← Matrix.mul_assoc, hc]
    --> ⊢ H * V * U = H * V * Vᵀ * V * U
    rw [Matrix.mul_assoc _ _ V, h1, Matrix.mul_one]
theorem levels (h : H.IsSymm) (hP : P.IsSymm) (hPP : P * P = P) (hc : P * H = H * P) (o : ι)
    (lo : ∀ x, P *ᵥ x = x → E * (x ⬝ᵥ x) ≤ x ⬝ᵥ H *ᵥ x ∧ (x o = 0 → E' * (x ⬝ᵥ x) ≤ x ⬝ᵥ H *ᵥ x)) :
    Levels (fun β => trace (P * gibbs β H)) E E' := by
  obtain ⟨N, V, d, h1, rfl, e⟩ := exists_basis h hP hPP hc
  --> N : Finset ι;  V : Matrix ι ↥N ℝ;  d : ↥N → ℝ;  h1 : Vᵀ * V = 1;  e : H * V = V * diagonal d
  --> hP : (V * Vᵀ).IsSymm;  hPP : V * Vᵀ * (V * Vᵀ) = V * Vᵀ;  hc : V * Vᵀ * H = H * (V * Vᵀ)
  --> lo : ∀ (x : ι → ℝ), (V * Vᵀ) *ᵥ x = x → E * x ⬝ᵥ x ≤ x ⬝ᵥ H *ᵥ x ∧ (x o = 0 → E' * x ⬝ᵥ x ≤ x ⬝ᵥ H *ᵥ x)
  --> ⊢ Levels (fun β => (V * Vᵀ * gibbs β H).trace) E E'
  have n (x y) : V *ᵥ x ⬝ᵥ V *ᵥ y = x ⬝ᵥ y := by rw [dotProduct_mulVec, ← mulVec_transpose, mulVec_mulVec, h1, one_mulVec]
  have m (y) : H *ᵥ V *ᵥ y = V *ᵥ diagonal d *ᵥ y := by rw [mulVec_mulVec, e, mulVec_mulVec]
  have l (y) := lo (V *ᵥ y) (by rw [mulVec_mulVec, Matrix.mul_assoc, h1, Matrix.mul_one])
  --> l : ∀ (y : ↥N → ℝ), E * V *ᵥ y ⬝ᵥ V *ᵥ y ≤ V *ᵥ y ⬝ᵥ H *ᵥ V *ᵥ y ∧ ((V *ᵥ y) o = 0 → E' * V *ᵥ y ⬝ᵥ V *ᵥ y ≤ V *ᵥ y ⬝ᵥ H *ᵥ V *ᵥ y)
  simp only [m, n] at l
  --> l : ∀ (y : ↥N → ℝ), E * y ⬝ᵥ y ≤ y ⬝ᵥ diagonal d *ᵥ y ∧ ((V *ᵥ y) o = 0 → E' * y ⬝ᵥ y ≤ y ⬝ᵥ diagonal d *ᵥ y)
  refine ⟨N, inferInstance, d, fun β => ?_, fun i => by simpa using (l (Pi.single i 1)).1, fun i j hi hj => ?_⟩
  --> β : ℝ  ⊢ (fun β => (V * Vᵀ * gibbs β H).trace) β = ∑ i, rexp (-β * d i)
  · dsimp only
    --> ⊢ (V * Vᵀ * gibbs β H).trace = ∑ i, rexp (-β * d i)
    rw [trace_mul_cycle, gibbs_mul_of_mul e, trace_mul_cycle, h1, one_mul, gibbs_diagonal, trace_diagonal]
  --> i j : ↥N;  hi : d i < E';  hj : d j < E'  ⊢ i = j
  by_contra ne
  --> ne : ¬i = j  ⊢ False
  have a : V o i ≠ 0 := by simpa [hi.not_ge] using (l (Pi.single i 1)).2
  have b := (l (Pi.single i (V o j) - Pi.single j (V o i))).2 (by simp [mulVec_sub, mul_comm])
  --> b : E' * (Pi.single i (V o j) - Pi.single j (V o i)) ⬝ᵥ (Pi.single i (V o j) - Pi.single j (V o i)) ≤ (Pi.single i (V o j) - Pi.single j (V o i)) ⬝ᵥ diagonal d *ᵥ (Pi.single i (V o j) - Pi.single j (V o i))
  simp [mulVec_sub, ne, Ne.symm ne] at b
  --> b : E' * (V o j * V o j + V o i * V o i) ≤ V o j * (V o j * d i) + V o i * (V o i * d j)
  linarith only [b, mul_lt_mul_of_pos_right hj (mul_self_pos.2 a), mul_le_mul_of_nonneg_right hi.le (mul_self_nonneg (V o j))]
theorem Levels.decay {f : ℝ → ℝ} {E0 E1 a b : ℝ} (h : Levels f E E') (h0 : E0 ≤ E) (h1 : E1 ≤ E') (le : E0 ≤ E1) (a0 : 0 ≤ a)
    (ab : a ≤ b) : f b - exp ((a - b) * E1) * f a ≤ exp (-b * E0) - exp ((a - b) * E1) * exp (-a * E0) := by
  obtain ⟨N, _, d, e, l, u⟩ := h
  --> N : Type;  w✝ : Fintype N;  d : N → ℝ;  e : ∀ (β : ℝ), f β = ∑ i, rexp (-β * d i)
  --> l : ∀ (i : N), E ≤ d i;  u : ∀ (i j : N), d i < E' → d j < E' → i = j
  have k (x) : exp (-b * x) = exp ((a - b) * x) * exp (-a * x) := by rw [← exp_add]; /-> ⊢ rexp (-b * x) = rexp ((a - b) * x + -a * x) -/ ring_nf
  have m {c x y : ℝ} (hc : c ≤ 0) (h : x ≤ y) := exp_le_exp.2 (mul_le_mul_of_nonpos_left h hc)
  --> m : ∀ {c x y : ℝ}, c ≤ 0 → x ≤ y → rexp (c * y) ≤ rexp (c * x)
  rw [← sub_nonpos] at ab
  --> ab : a - b ≤ 0
  have p := sub_nonneg.2 (m ab le)
  --> p : 0 ≤ rexp ((a - b) * E0) - rexp ((a - b) * E1)
  simp only [e, mul_sum, ← sum_sub_distrib, k, ← sub_mul]
  --> ⊢ ∑ x, (rexp ((a - b) * d x) - rexp ((a - b) * E1)) * rexp (-a * d x) ≤ (rexp ((a - b) * E0) - rexp ((a - b) * E1)) * rexp (-a * E0)
  rw [← sum_filter_add_sum_filter_not _ (d · < E1)]
  --> ⊢ ∑ x with d x < E1, … + ∑ x with ¬d x < E1, (rexp ((a - b) * d x) - rexp ((a - b) * E1)) * rexp (-a * d x) ≤ …
  refine add_le_of_le_of_nonpos ((sum_le_card_nsmul _ _ _ fun i _ => mul_le_mul (sub_le_sub_right (m ab (h0.trans (l i))) _)
    (m (neg_nonpos.2 a0) (h0.trans (l i))) (exp_nonneg _) p).trans ((nsmul_le_nsmul_left (by positivity) ?_).trans_eq (one_nsmul _)))
    (sum_nonpos fun i h => mul_nonpos_of_nonpos_of_nonneg (sub_nonpos.2 (m ab (not_lt.1 (mem_filter.1 h).2))) (exp_nonneg _))
  --> ⊢ #{x | d x < E1} ≤ 1
  exact card_le_one.2 fun i hi j hj => u i j ((mem_filter.1 hi).2.trans_le h1) ((mem_filter.1 hj).2.trans_le h1)
theorem Levels.of_le {f g : ℝ → ℝ} (h : Levels f E E) (hg : ∃ (N : ℕ) (d : Fin N → ℝ), ∀ β, g β = ∑ i, exp (-β * d i))
    (le : ∀ β, 0 ≤ β → g β ≤ f β) : Levels g E E := by
  obtain ⟨M, _, c, ef, l, -⟩ := h
  --> M : Type;  w✝ : Fintype M;  c : M → ℝ;  ef : ∀ (β : ℝ), f β = ∑ i, rexp (-β * c i)
  --> l : ∀ (i : M), E ≤ c i
  obtain ⟨N, d, e⟩ := hg
  --> N : ℕ;  d : Fin N → ℝ;  e : ∀ (β : ℝ), g β = ∑ i, rexp (-β * d i)
  suffices ∀ i, E ≤ d i from ⟨_, _, d, e, this, fun i _ h => (h.not_ge (this i)).elim⟩
  --> ⊢ ∀ (i : Fin N), E ≤ d i
  refine fun i => le_of_not_gt fun h => ?_
  --> i : Fin N;  h : d i < E  ⊢ False
  rw [← sub_pos] at h
  --> h : 0 < E - d i
  obtain ⟨n, hn⟩ := exists_nat_gt (Fintype.card M / (E - d i))
  --> n : ℕ;  hn : ↑(Fintype.card M) / (E - d i) < ↑n
  have := le n n.cast_nonneg
  --> this : g ↑n ≤ f ↑n
  grw [e, ef, ← single_le_sum (fun _ _ => exp_nonneg _) (mem_univ i),
    sum_le_card_nsmul _ _ (exp (-n * E)) fun j _ => by grw [neg_mul, neg_mul, l j], nsmul_eq_mul, ← div_le_iff₀ (exp_pos _),
    ← exp_sub, ← add_one_le_exp, card_univ] at this
  --> this : -↑n * d i - -↑n * E + 1 ≤ ↑(Fintype.card M)
  linarith only [this, (div_lt_iff₀ h).1 hn]
theorem levels_sector {L : ℕ} (hL : Even L) (gx gy q : Twist) (o)
    (lo : ∀ x, (∀ g, torusOp g L L *ᵥ x = chi q g • x) → E * (x ⬝ᵥ x) ≤ x ⬝ᵥ torusH gx gy L L *ᵥ x ∧
      (x o = 0 → E' * (x ⬝ᵥ x) ≤ x ⬝ᵥ torusH gx gy L L *ᵥ x)) : Levels (fun β => sec q (Z gx gy · L L β)) E E' := by
  let P := (4⁻¹ : ℝ) • ∑ g, chi q g • torusOp g L L
  have e (g) : chi q g • torusOp g L L * P = P := by
    rw [mul_smul_comm, mul_sum]
    --> ⊢ 4⁻¹ • ∑ i, chi q g • torusOp g L L * chi q i • torusOp i L L = P
    exact congrArg (_ • ·) (Fintype.sum_equiv (.addLeft g) _ _ fun g' => by rw [smul_mul_smul_comm, torusOp_mul hL, ← chi_add]; /-> g' : Twist  ⊢ chi q (g + g') • torusOp (g + g') L L = chi q ((Equiv.addLeft g) g') • torusOp ((Equiv.addLeft g) g') L L -/ rfl)
  have := levels (P := P) (torusH_isSymm gx gy L L) (by simp only [P, Matrix.IsSymm, transpose_smul, transpose_sum, (torusOp_isSymm hL _).eq])
    (by rw [smul_mul_assoc, sum_mul, sum_congr rfl fun g _ => e g, sum_const, ← Nat.cast_smul_eq_nsmul ℝ, smul_smul]; /-> ⊢ (4⁻¹ * ↑(#univ)) • P = P -/ norm_num)
    (Commute.smul_left (.sum_left _ _ _ fun g _ => .smul_left (torusOp_commute ..) _) _) o fun x h => lo x fun g => by
    --> x : (Fin L → Fin L → Fin 2) → ℝ;  h : P *ᵥ x = x;  g : Twist  ⊢ torusOp g L L *ᵥ x = chi q g • x
    conv_rhs => rw [← h, ← e g, ← mulVec_mulVec, h, smul_mulVec, smul_smul, chi_mul_self, one_smul]
  --> this : Levels (fun β => (P * gibbs β (torusH gx gy L L)).trace) E E'
  simpa only [P, sec, Z, smul_mul_assoc, sum_mul, trace_smul, trace_sum, smul_eq_mul, inv_mul_eq_div] using this
end
theorem sec_le {f : Twist → ℝ} (h : ∀ q, 0 ≤ sec q f) (q) : f q ≤ f 0 ∧ sec q f ≤ f 0 := by
  simp [sec, Fintype.sum_prod_type, chi] at h
  --> h : (0 ≤ (f (0, 0) + f (0, 1) + (f (1, 0) + f (1, 1))) / 4 ∧ 0 ≤ (f (0, 0) + -f (0, 1) + (f (1, 0) + -f (1, 1))) / 4) ∧ 0 ≤ (f (0, 0) + f (0, 1) + (-f (1, 0) + -f (1, 1))) / 4 ∧ 0 ≤ (f (0, 0) + -f (0, 1) + (-f (1, 0) + f (1, 1))) / 4
  fin_cases q <;> simp [sec, Fintype.sum_prod_type, chi, Prod.zero_eq_mk] <;> and_intros <;> linarith
theorem sec_le_Z {β : ℝ} (hβ : 0 ≤ β) (gx gy q) : sec q (Z gx gy · 6 6 β) ≤ Z gx 0 0 6 6 β := by
  have ev : Even 6 := by decide
  refine (sec_le (fun q => ?_) q).2.trans (sec_le (f := (Z gx · 0 6 6 β)) (fun q => ?_) gy).1
  --> ⊢ 0 ≤ sec q fun x => Z gx gy x 6 6 β
  · obtain ⟨N, d, h⟩ := exists_levels_Z q gx gy 6 ev
    --> N : ℕ;  d : Fin N → ℝ;  h : ∀ (β : ℝ), (∑ g, chi q g * Z gx gy g 6 6 β) / 4 = ∑ i, rexp (-β * d i)
    rw [sec, h]; /-> ⊢ 0 ≤ ∑ i, rexp (-β * d i) -/ positivity
  --> ⊢ 0 ≤ sec q fun x => Z gx x 0 6 6 β
  · obtain ⟨I, t, h⟩ := isPowerSum_Z q gx 0 ev hβ
    --> I : Type;  t : I → ℝ
    --> h : ∀ (k : ℕ), 3 ≤ k → HasSum (fun i => t i ^ k) ((fun Lx => (∑ g, chi q g * Z g gx 0 Lx 6 β) / 4) k)
    simpa only [sec, Z_swap _ gx] using (h 6 (by decide)).nonneg fun _ => ev.pow_nonneg _
theorem twist_vac {L : ℕ} (g : Twist) (h : g ≠ (1, 1)) (x : Conf L L → ℝ) :
    (torusOp g L L *ᵥ x) (conf L fun _ => 0) = x fun _ _ => g.1 := by
  have : twistOp g 0 = twistOp (0, 0) g.1 := by fin_cases g <;> simp [twistOp_eq, funext_iff] at h ⊢
  conv_rhs => rw [← one_mulVec x, ← torusOp_zero]
  --> ⊢ (torusOp g L L *ᵥ x) (conf L fun x => 0) = (torusOp 0 L L *ᵥ x) fun x x_1 => g.1
  exact sum_congr rfl fun σ _ => congr((∏ i, ∏ j, $this (σ i j)) * x σ)
variable (S : Facts_Six_Sym) (F : Checked)
include S F
theorem wall {x : ℕ} (h : x % 2 = 1) (gy q) : Levels (fun β => sec q (Z (tw x) gy · 6 6 β)) (six_E 9) (six_E 9) := by
  have g (f) := gap S F one_lt_two (f := f) nofun (x / 2) 0
  --> g : ∀ (f : Cf → ℝ), six_E 9 * f ⬝ᵥ f ≤ f ⬝ᵥ ham 6 1 (x / 2) 0 *ᵥ f
  refine (levels (torusH_isSymm _ _ _ _) isSymm_one (one_mul 1) (Commute.one_left _) 0 fun f _ => ⟨g f, fun _ => g f⟩).of_le
    (exists_levels_Z _ _ _ _ (by decide)) fun β hβ => (sec_le_Z hβ ..).trans_eq ?_
  --> β : ℝ;  hβ : 0 ≤ β
  --> ⊢ Z (tw x) 0 0 6 6 β = (1 * gibbs β (torusH (Fin.ofNat 2 1, Fin.ofNat 2 (x / 2)) (0, Fin.ofNat 2 0) 6 6)).trace
  rewrite [Z, torusOp_zero, tw, show Fin.ofNat 2 x = Fin.ofNat 2 1 from Fin.ext h, show ((0, Fin.ofNat 2 0) : Twist) = 0 from rfl]
  --> ⊢ (1 * gibbs β (torusH … 0 6 6)).trace = (1 * gibbs β (torusH (Fin.ofNat 2 1, Fin.ofNat 2 (x / 2)) 0 6 6)).trace
  rfl
theorem unflipped {c : ℕ} (hc : c < 8) (p : Fin 2) : Levels (fun β => sec (Fin.ofNat 2 c, p)
    (Z (Fin.ofNat 2 0, Fin.ofNat 2 (c / 4)) (0, Fin.ofNat 2 (c / 2 % 2)) · 6 6 β)) (six_E (if p = 0 then c else 9)) (six_E 9) := by
  refine levels_sector (by decide) _ _ _ (conf 6 fun _ => 0) fun x h => ?_
  --> x : (Fin 6 → Fin 6 → Fin 2) → ℝ;  h : ∀ (g : Twist), torusOp g 6 6 *ᵥ x = chi (Fin.ofNat 2 c, p) g • x
  --> ⊢ six_E (if p = 0 then c else 9) * x ⬝ᵥ x ≤ x ⬝ᵥ torusH … (0, Fin.ofNat 2 (c / 2 % 2)) 6 6 *ᵥ x ∧ (x (conf 6 fun x => 0) = 0 → six_E 9 * x ⬝ᵥ x ≤ x ⬝ᵥ torusH (Fin.ofNat 2 0, Fin.ofNat 2 (c / 4)) (0, Fin.ofNat 2 (c / 2 % 2)) 6 6 *ᵥ x)
  have v (g n) := (twist_vac g n x).symm.trans (congrFun (h g) _)
  --> v : ∀ (g : Twist), g ≠ (1, 1) → (x fun x x_1 => g.1) = (chi (Fin.ofNat 2 c, p) g • x) (conf 6 fun x => 0)
  have e (n) : x (conf 6 fun _ => n) = (-1) ^ (c * n) * x (conf 6 fun _ => 0) :=
    (v (Fin.ofNat 2 n, 0) (by simp)).trans (congrArg (· * _) (sign_congr (Nat.mul_mod c n 2).symm))
  --> e : ∀ (n : ℕ), x (conf 6 fun x => n) = (-1) ^ (c * n) * x (conf 6 fun x => 0)
  have g (z : x (conf 6 fun _ => 0) = 0) := gap S F two_pos (f := x) (fun σ ⟨_, n, h⟩ => by rw [h, e, z, mul_zero]) (c / 4) (c / 2 % 2)
  --> g : x (conf 6 fun x => 0) = 0 → six_E 9 * x ⬝ᵥ x ≤ x ⬝ᵥ ham 6 0 (c / 4) (c / 2 % 2) *ᵥ x
  refine ⟨?_, g⟩
  --> ⊢ six_E (if p = 0 then c else 9) * x ⬝ᵥ x ≤ x ⬝ᵥ torusH (Fin.ofNat 2 0, Fin.ofNat 2 (c / 4)) (0, Fin.ofNat 2 (c / 2 % 2)) 6 6 *ᵥ x
  obtain rfl | rfl : p = 0 ∨ p = 1 := by omega
  --> ⊢ six_E (if 0 = 0 then c else 9) * x ⬝ᵥ x ≤ …
  · exact energy S F hc e
  --> ⊢ six_E (if 1 = 0 then c else 9) * x ⬝ᵥ x ≤ …
  have : x (conf 6 fun _ => 0) = (-1) ^ 1 * x (conf 6 fun _ => 0) := v (0, 1) (by decide)
  --> this : x (conf 6 fun x => 0) = (-1) ^ 1 * x (conf 6 fun x => 0)
  exact g (by linarith only [this])
theorem bound (G : Facts_Six_Glue) (j : ℕ) (a b : ℝ) (hj : j < 64) : 0 ≤ a → a ≤ b →
    tr j 6 b - exp ((a - b) * boot_E1) * tr j 6 a ≤ exp (-b * boot_E0 j) - exp ((a - b) * boot_E1) * exp (-a * boot_E0 j) := by
  obtain ⟨le, h⟩ := G.1.2 j hj
  --> le : boot_E0 j ≤ boot_E1
  --> h : j / 16 % 2 + j / 4 % 2 + j / 2 % 2 ≠ 0 ∨ boot_E0 j ≤ six_E (4 * (j / 16 / 2 % 2) + 2 * (j / 4 / 2 % 2) + j % 2)
  have d {f} (h) := Levels.decay (f := f) (a := a) (b := b) h (le.trans G.1.1) G.1.1 le
  --> d : ∀ {f : ℝ → ℝ}, Levels f (six_E 9) (six_E 9) → 0 ≤ a → a ≤ b → f b - rexp ((a - b) * boot_E1) * f a ≤ rexp (-b * boot_E0 j) - rexp ((a - b) * boot_E1) * rexp (-a * boot_E0 j)
  obtain x | x := (j / 16).mod_two_eq_zero_or_one.symm
  --> x : j / 16 % 2 = 1
  · exact d (wall S F x _ _)
  --> x : j / 16 % 2 = 0
  obtain y | y := (j / 4).mod_two_eq_zero_or_one.symm
  --> y : j / 4 % 2 = 1
  · simpa only [tr, Z_swap (tw (j / 4))] using d (wall S F y (tw (j / 16)) (tw j))
  --> y : j / 4 % 2 = 0
  generalize hc : 4 * (j / 16 / 2 % 2) + 2 * (j / 4 / 2 % 2) + j % 2 = c at h
  --> c : ℕ;  hc : 4 * (j / 16 / 2 % 2) + 2 * (j / 4 / 2 % 2) + j % 2 = c
  --> h : j / 16 % 2 + j / 4 % 2 + j / 2 % 2 ≠ 0 ∨ boot_E0 j ≤ six_E c
  have e : tw j = (Fin.ofNat 2 c, Fin.ofNat 2 (j / 2)) ∧ tw (j / 16) = (Fin.ofNat 2 0, Fin.ofNat 2 (c / 4)) ∧
      tw (j / 4) = (0, Fin.ofNat 2 (c / 2 % 2)) := by
    simp only [tw, Prod.mk.injEq, Fin.ext_iff, Fin.val_ofNat, and_true]
    --> ⊢ j % 2 = c % 2 ∧ (j / 16 % 2 = 0 % 2 ∧ j / 16 / 2 % 2 = c / 4 % 2) ∧ j / 4 % 2 = ↑0 ∧ j / 4 / 2 % 2 = c / 2 % 2 % 2
    have := j.mod_lt two_pos
    --> this : j % 2 < 2
    generalize j / 16 / 2 = u, j / 4 / 2 = v, j % 2 = w at hc this ⊢
    --> u v w : ℕ;  hc : 4 * (u % 2) + 2 * (v % 2) + w = c;  this : w < 2
    --> ⊢ w = c % 2 ∧ (j / 16 % 2 = 0 % 2 ∧ u % 2 = c / 4 % 2) ∧ j / 4 % 2 = ↑0 ∧ v % 2 = c / 2 % 2 % 2
    simp only [x, y]
    --> ⊢ w = c % 2 ∧ (True ∧ u % 2 = c / 4 % 2) ∧ 0 = ↑0 ∧ v % 2 = c / 2 % 2 % 2
    clear * - hc this
    interval_cases w <;> lia
  simp only [tr, e]
  --> ⊢ 0 ≤ a → a ≤ b → ((sec (Fin.ofNat 2 c, Fin.ofNat 2 (j / 2)) fun x => Z (Fin.ofNat 2 0, Fin.ofNat 2 (c / 4)) (0, Fin.ofNat 2 (c / 2 % 2)) x 6 6 b) - rexp ((a - b) * boot_E1) * sec (Fin.ofNat 2 c, Fin.ofNat 2 (j / 2)) fun x => Z (Fin.ofNat 2 0, Fin.ofNat 2 (c / 4)) (0, Fin.ofNat 2 (c / 2 % 2)) x 6 6 a) ≤ …
  refine (unflipped S F (by omega) _).decay ?_ G.1.1 le
  --> ⊢ boot_E0 j ≤ six_E (if Fin.ofNat 2 (j / 2) = 0 then c else 9)
  split_ifs with p
  --> p : Fin.ofNat 2 (j / 2) = 0  ⊢ boot_E0 j ≤ six_E c
  exacts [h.neg_resolve_left (by rw [x, y, zero_add, zero_add]; exact congrArg Fin.val p), le.trans G.1.1]
end
end Neel.Six
end
section -- Strip.Sites
namespace Neel.Strip
open Matrix Numerics Neel.Ring Jet
noncomputable section
variable {k j L g a b s t : ℕ}
noncomputable def opens (k j i s t : ℕ) := tri 3 (if s = t then 1 else 0) fun c d => jet fun o => if c = 0 then strip_end k j i d s t o else 0
noncomputable def closes (k j i s t : ℕ) := tri 3 (if s = t then 1 else 0) fun c d => jet fun o =>
  if d = 0 then (if c = 0 then 1 else -row_J (c - 1)) * strip_end k j i c s t o else 0
variable {f f' : Fin (L * strip_m k) → Fin strip_D} {σ τ : Fin (k + 2) → Fin L → ℕ} (F : Facts_Strip_Data) (hk : k < 3)
noncomputable def home (i : Fin (k + 2)) : Fin (strip_m k) := ⟨strip_site k i, ((F.2.1 k hk).2.1 i i.2).1⟩
include F hk
end
end Neel.Strip
end -- Strip.Sites
section -- Strip.Rows
namespace Neel.Strip
open Matrix Numerics Neel.Ring Jet Neel.Top
noncomputable section
noncomputable def raw (d x : ℕ) (z : ℝ) (a : ℕ) : Matrix (Fin d) (Fin d) ℝ := of fun s t => row_port x a s t 0 + z * row_port x a s t 1
noncomputable def ports {d} (O : ℕ → Matrix (Fin d) (Fin d) ℝ) :=
  ![(1 / 2 : ℝ) • 1 - O 0, √(13 / 80) • (O 2 + O 1), √(13 / 80) • (O 2 - O 1)]
noncomputable def num {L d} (σ : Fin L → Fin d) (y : Fin L) : ℕ := σ y
variable {k j i L d d' : ℕ}
noncomputable def trial (k j L : ℕ) : Jet ℝ := L • ∑ i ∈ .range (k + 2), jet (strip_e k j i)
section Link
variable {S S' S'' A : Type} [Fintype A] [DecidableEq S] [DecidableEq S']
noncomputable def same (s t : S) : ℝ := if s = t then 1 else 0
noncomputable def link (O : A → Matrix S S ℝ) (O' : A → Matrix S' S' ℝ) (s t u v) := ∑ a, O a s t * O' a u v
end Link
noncomputable abbrev End0 (L) := Fin L → Fin bath_d
noncomputable abbrev End1 (L) := (Fin L → Fin 2) × End0 L
end
end Neel.Strip
end
section -- Obs.Main
namespace Neel.Obs
open Matrix Filter Topology
variable {e β φ t : ℝ} {l m L : ℕ}
theorem Known.box {k ε φ' φ''} : Known e l k m β t ε φ φ' φ'' → Box e l β φ (2 * m + 2) (k + 2) β ∧
    Box e l (2 * β) φ' (2 * m + 2) (m + 2) (2 * β) ∧ φ'' * ((m + 2) ^ 2 * (2 * β)) ≤ 1 / 1600
  | ⟨⟨_, _, ek, _⟩, a, b, c, h, _⟩ => by
    --> ⊢ Box e l β φ (2 * m + 2) (k + 2) β ∧ Box e l (2 * β) φ' (2 * m + 2) (m + 2) (2 * β) ∧ φ'' * ((↑m + 2) ^ 2 * (2 * β)) ≤ 1 / 1600
    have := a.β_pos
    --> this : 0 < β
    have p {φ x : ℝ} (h : 0 < φ) (h' : 0 < x) : 0 < φ * x := mul_pos h h'
    have x := p (x := (2 * m + 2 : ℕ) * (k + 2 : ℕ) * β) a.φ_pos (by positivity)
    --> x : 0 < φ * (↑(2 * m + 2) * ↑(k + 2) * β)
    have y k := p (x := (2 * m + 2 : ℕ) * (k + 2 : ℕ) * (2 * β)) b.φ_pos (by positivity)
    --> y : ∀ (k : ℕ), 0 < φ' * (↑(2 * m + 2) * ↑(k + 2) * (2 * β))
    have z := p (x := (m + 2) ^ 2 * (2 * β)) (c 0).φ_pos (by positivity)
    --> z : 0 < φ'' / 32 ^ 0 * ((↑m + 2) ^ 2 * (2 * β))
    refine ⟨⟨a, even_ref _, ek.add even_two, by omega, by omega, le_rfl, ?_⟩,
      ⟨b, even_ref _, .add (by simpa using (c 0).even) even_two, by omega, by omega, le_rfl, ?_⟩, ?_⟩ <;>
      linarith only [h.1, h.2.1, x, y k, y m, z]
theorem spectrum {k ε φ' φ''} (K : Known e l k m β t ε φ φ' φ'') : ∀ᶠ n in atTop, Odd n → ∃ u v su sv,
    Spectrum (k + 2) β n (Real.exp (-e * ((k + 2 : ℕ) * β))) (2 * (φ * ((k + 2 : ℕ) * β))) t ε u v su sv := by
  obtain ⟨B, B', small⟩ := K.box
  --> B : Box e l β φ (2 * m + 2) (k + 2) β;  B' : Box e l (2 * β) φ' (2 * m + 2) (m + 2) (2 * β)
  --> small : φ'' * ((↑m + 2) ^ 2 * (2 * β)) ≤ 1 / 1600
  obtain ⟨⟨le, km, -, d1, d2⟩, h, -, hs, ⟨hε, -, t0⟩, gap⟩ := K
  --> h : Scale e l β φ;  hs : ∀ (n : ℕ), Scale e (2 ^ n * m) (2 ^ n * (2 * β)) (φ'' / 32 ^ n)
  --> gap : ∀ (c : ℝ), c = 1 ∨ c = -1 → Dominant (Ze e c (k + 2) β) t;  le : l ≤ k;  km : k ≤ m
  --> d1 : Deep l m (φ * (↑(k + 2) * β));  d2 : Deep l m (φ' * (↑(k + 2) * (2 * β)))
  --> hε : 0.7 * (φ * (↑(2 * m + 2) * ↑(k + 2) * β)) + 3 * (φ' * (↑(2 * m + 2) * ↑(k + 2) * (2 * β))) + 0.9 * (φ' * (↑(2 * m + 2) * ↑(m + 2) * (2 * β))) + 56 * (φ'' * ((↑m + 2) ^ 2 * (2 * β))) ≤ ε
  --> t0 : 0 ≤ t
  have β0 := h.β_pos
  --> β0 : 0 < β
  have C := B'.mono B.ex B.ey (by omega) (by omega) le_rfl le_rfl
  --> C : Box e l (2 * β) φ' (2 * m + 2) (k + 2) (2 * β)
  have tr (c : ℝ) (hc : c ∈ ({1, -1} : Finset ℝ)) : ∀ᶠ n in atTop,
      -1 / 2 ≤ trace (rowD (0, 1) _ n * (sector (rowD (1, 0) _ n) c * nT e (k + 2) β n) ^ l) ∧
      Dominant (fun m => trace (sector (rowD (0, 1) _ n) 1 * (sector (rowD (1, 0) _ n) c * nT e (k + 2) β n) ^ m)) t := by
    rw [Finset.mem_insert, Finset.mem_singleton] at hc
    --> hc : c = 1 ∨ c = -1
    have c1 := mul_self_eq_one_iff.2 hc
    --> c1 : c * c = 1
    have T (θ) {m} := tendsto_sector (k := m) e (k + 2) θ β0.le c1
    --> T : ∀ (θ : Fin 2) {m : ℕ}, 2 ≤ m → Tendsto (fun n => (rowD (0, θ) (k + 2) n * (sector (rowD (1, 0) (k + 2) n) c * nT e (k + 2) β n) ^ m).trace) atTop (𝓝 ((Zn e (0, θ) 0 m (k + 2) β + c * Zn e (1, θ) 0 m (k + 2) β) / 2))
    refine ((T 1 (by linarith only [h.big])).eventually_const_le (sector_pos e l _ 1 β0.le c1)).and
      ((gap c hc).eventually fun m m2 => (((T 0 m2).add (T 1 m2)).div_const 2).congr fun n => ?_)
    --> B : Box e l β φ (2 * m✝ + 2) (k + 2) β;  B' : Box e l (2 * β) φ' (2 * m✝ + 2) (m✝ + 2) (2 * β)
    --> small : φ'' * ((↑m✝ + 2) ^ 2 * (2 * β)) ≤ 1 / 1600
    --> hs : ∀ (n : ℕ), Scale e (2 ^ n * m✝) (2 ^ n * (2 * β)) (φ'' / 32 ^ n);  km : k ≤ m✝
    --> d1 : Deep l m✝ (φ * (↑(k + 2) * β));  d2 : Deep l m✝ (φ' * (↑(k + 2) * (2 * β)))
    --> hε : 0.7 * (φ * (↑(2 * m✝ + 2) * ↑(k + 2) * β)) + 3 * (φ' * (↑(2 * m✝ + 2) * ↑(k + 2) * (2 * β))) + 0.9 * (φ' * (↑(2 * m✝ + 2) * ↑(m✝ + 2) * (2 * β))) + 56 * (φ'' * ((↑m✝ + 2) ^ 2 * (2 * β))) ≤ ε
    --> C : Box e l (2 * β) φ' (2 * m✝ + 2) (k + 2) (2 * β);  m2 : 2 ≤ m;  n : ℕ
    --> ⊢ ((rowD (0, 0) (k + 2) n * …).trace + (rowD (0, 1) (k + 2) n * (sector (rowD (1, 0) (k + 2) n) c * nT e (k + 2) β n) ^ m).trace) / 2 = (sector (rowD (0, 1) (k + 2) n) 1 * (sector (rowD (1, 0) (k + 2) n) c * nT e (k + 2) β n) ^ m).trace
    rw [trace_sector, Prod.mk_zero_zero, rowD_zero, one_mul, one_mul]
  --> tr : ∀ c ∈ {1, -1}, ∀ᶠ (n : ℕ) in atTop, -1 / 2 ≤ (rowD (0, 1) (k + 2) n * (sector (rowD (1, 0) (k + 2) n) c * nT e (k + 2) β n) ^ l).trace ∧ Dominant (fun m => (sector (rowD (0, 1) (k + 2) n) 1 * (sector (rowD (1, 0) (k + 2) n) c * nT e (k + 2) β n) ^ m).trace) t
  filter_upwards [B.doublet, (eventually_all_finset _).2 tr,
    eventually_all.2 fun y => eventually_all.2 (B.corr_amp (d1.fine h.even (le.trans km)) (far_ref le_rfl) y)] with n ⟨u, v, su, sv, d⟩ tr amp hn
  --> n : ℕ;  u v : RowHist (k + 2) n → ℝ;  su sv : ℝ
  --> d : Doublet (nT e (k + 2) β n) (rowD (1, 0) (k + 2) n) l (φ * (↑(k + 2) * β)) u v su sv
  --> tr : ∀ i ∈ {1, -1}, -1 / 2 ≤ (rowD (0, 1) (k + 2) n * (sector (rowD (1, 0) (k + 2) n) i * nT e (k + 2) β n) ^ l).trace ∧ Dominant (fun m => (sector (rowD (0, 1) (k + 2) n) 1 * (sector (rowD (1, 0) (k + 2) n) i * nT e (k + 2) β n) ^ m).trace) t
  --> amp : ∀ (i i_1 : Fin (k + 2)) {u v : RowHist (k + 2) n → ℝ} {su sv : ℝ}, Doublet (nT e (k + 2) β n) (rowD (1, 0) (k + 2) n) l (φ * (↑(k + 2) * β)) u v su sv → |corr e β 0 ⟨m + 1, ⋯⟩ i i_1 - u ⬝ᵥ nI e β n 0 (site i Sz) *ᵥ v * u ⬝ᵥ nI e β n 0 (site i_1 Sz) *ᵥ v| ≤ 13 / 5 / 6 * (φ * (↑(2 * m + 2) * ↑(k + 2) * β))
  --> hn : Odd n
  obtain ⟨Pu, Pv, g⟩ := d.gap (flip_row ..) (by simp only [commute_iff_eq, rowD_mul, add_comm (G := Twist)])
    ((B.le B.lx.le).trans (by norm_num)) t0 tr
  --> Pu : rowD (0, 1) (k + 2) n *ᵥ u = u;  Pv : rowD (0, 1) (k + 2) n *ᵥ v = v
  --> g : ∀ (x : RowHist (k + 2) n → ℝ), rowD (0, 1) (k + 2) n *ᵥ x = x → u ⬝ᵥ x = 0 → v ⬝ᵥ x = 0 → nT e (k + 2) β n *ᵥ x ⬝ᵥ nT e (k + 2) β n *ᵥ x ≤ t ^ 2 * x ⬝ᵥ x
  have T (x) : rowT (k + 2) β n *ᵥ x = Real.exp (-e * ((k + 2 : ℕ) * β)) • nT e (k + 2) β n *ᵥ x := by
    simp [nT, smul_mulVec, Real.exp_neg]
  refine ⟨u, v, su, sv, d.even.unit, d.odd.unit, d.orth, d.Ru.trans (one_smul ..), d.Rv.trans (neg_one_smul ..), Pu, Pv,
    ?_, ?_, d.even.abs_le, d.odd.abs_le, fun x hx hu hv => ?_, amp_average d hn β0 fun y y' => ?_⟩
  --> ⊢ rowT (k + 2) β n *ᵥ u = (Real.exp (-e * (↑(k + 2) * β)) * su) • u
  · rw [T, d.top_eig (by norm_num) d.even, smul_smul]
  --> ⊢ rowT (k + 2) β n *ᵥ v = (Real.exp (-e * (↑(k + 2) * β)) * sv) • v
  · rw [T, d.top_eig (by norm_num) d.odd, smul_smul]
  --> x : RowHist (k + 2) n → ℝ;  hx : rowD (0, 1) (k + 2) n *ᵥ x = x;  hu : u ⬝ᵥ x = 0;  hv : v ⬝ᵥ x = 0
  --> ⊢ rowT (k + 2) β n *ᵥ x ⬝ᵥ rowT (k + 2) β n *ᵥ x ≤ (Real.exp (-e * (↑(k + 2) * β)) * t) ^ 2 * x ⬝ᵥ x
  · grw [T, smul_dotProduct, dotProduct_smul, smul_smul, smul_eq_mul, g x hx hu hv]
    --> ⊢ Real.exp (-e * (↑(k + 2) * β)) * Real.exp (-e * (↑(k + 2) * β)) * (t ^ 2 * x ⬝ᵥ x) ≤ …
    exact le_of_eq (by ring)
  --> y y' : Fin (k + 2)
  --> ⊢ |u ⬝ᵥ nI e β n 0 (site y Sz) *ᵥ v * u ⬝ᵥ nI e β n 0 (site y' Sz) *ᵥ v - value| ≤ ε
  · refine (dist_triangle _ (corr ..) _).trans ((add_le_add ((abs_sub_comm ..).trans_le (amp y y' d)) ((dist_triangle4 _ (corr ..) (refCorr ..) _).trans
        (add_le_add_three (B.cool C ..) ((dist_triangle _ (corr ..) _).trans (add_le_add
          (C.step_x' (d2.fine h.even (le.trans km)) C (far_ref le_rfl) (far_ref le_rfl) y y' 0 0) (C.step_y B' _ _ 0 0))) (refCorr_value hs small)))).trans ?_)
    --> ⊢ 13 / 5 / 6 * (φ * (↑(2 * m + 2) * ↑(k + 2) * β)) + (φ * (↑(2 * m + 2) * ↑(k + 2) * β) / 4 + 6 / 5 * (φ' * (↑(2 * m + 2) * ↑(k + 2) * (2 * β))) + (13 / 5 / 6 * (φ' * (↑(2 * m + 2) * ↑(k + 2) * (2 * β))) + 13 / 5 / 6 * (φ' * (↑(2 * m + 2) * ↑(k + 2) * (2 * β))) + (9 / 10 * (φ' * (↑(2 * m + 2) * ↑(k + 2) * (2 * β))) + 9 / 10 * (φ' * (↑(2 * m + 2) * ↑(m + 2) * (2 * β))))) + 56 * (φ'' * ((↑m + 2) ^ 2 * (2 * β)))) ≤ ε
    linarith only [hε, mul_nonneg (2 * m + 2).cast_nonneg B.κ_pos.le, mul_nonneg (2 * m + 2).cast_nonneg C.κ_pos.le]
end Neel.Obs
end
section -- Top.Row
namespace Neel.Top
open Matrix Filter Pert
open scoped RealInnerProductSpace Norms.L2Operator
noncomputable section
variable {L l m n : ℕ} {β e φ ρ η t ε su sv : ℝ} {u v : RowHist L n → ℝ}
theorem mem_evens {x : Space L n} : x ∈ evens L n ↔ rowD (0, 1) L n *ᵥ x.ofLp = x.ofLp :=
  (WithLp.ofLp_injective 2).eq_iff.symm
theorem dot_transpose {ι : Type} [Fintype ι] (M : Matrix ι ι ℝ) (x y : ι → ℝ) : Mᵀ *ᵥ x ⬝ᵥ y = x ⬝ᵥ M *ᵥ y := by
  rw [dotProduct_mulVec, mulVec_transpose]
theorem setup_of_spectrum (s : Obs.Spectrum L β n ρ η t ε u v su sv) (L0 : 0 < L) (β0 : 0 < β) (ρ0 : 0 < ρ) (t0 : 0 ≤ t)
    (hn : ‖(L * β)⁻¹ • ρ⁻¹ • (rowA L β n * rowT L β n)‖ ≤ 0.54) :
    Setup (opT L β ρ n) (opA L β n) ((L * β)⁻¹ • toEuclideanLin (rowA L β n)ᵀ) (evens L n) (.toLp 2 u) (.toLp 2 v) su sv
      (u ⬝ᵥ (rowA L β n * rowT L β n) *ᵥ v / (ρ * (L * β))) η t (1 / (L * β)) := by
  have nrm (x : Space L n) : ‖x‖ ^ 2 = x.ofLp ⬝ᵥ x.ofLp := (Obs.dot_self_eq _).symm
  have ap (c : ℝ) (M : Matrix (RowHist L n) (RowHist L n) ℝ) (x : Space L n) :
    ((c • toEuclideanLin M) x).ofLp = c • M *ᵥ x.ofLp := rfl
  have RA (x) : rowD (1, 0) L n *ᵥ rowA L β n *ᵥ x = -(rowA L β n *ᵥ rowD (1, 0) L n *ᵥ x) := by
    simp [rowD_mul_rowA, chi, neg_mulVec]
  have orth {x y} (hx : rowD (1, 0) L n *ᵥ x = x) (hy : rowD (1, 0) L n *ᵥ y = -y) : x ⬝ᵥ y = 0 ∧ y ⬝ᵥ x = 0 := by
    have := dot_transpose (rowD (1, 0) L n) x y
    --> this : (rowD (1, 0) L n)ᵀ *ᵥ x ⬝ᵥ y = x ⬝ᵥ rowD (1, 0) L n *ᵥ y
    rw [rowD_isSymm, hx, hy, dotProduct_neg, self_eq_neg] at this
    --> this : x ⬝ᵥ y = 0
    rwa [dotProduct_comm y, and_self]
  have Au := RA u
  --> Au : rowD (1, 0) L n *ᵥ rowA L β n *ᵥ u = -(rowA L β n *ᵥ rowD (1, 0) L n *ᵥ u)
  have Av := RA v
  --> Av : rowD (1, 0) L n *ᵥ rowA L β n *ᵥ v = -(rowA L β n *ᵥ rowD (1, 0) L n *ᵥ v)
  rw [s.Ru] at Au
  --> Au : rowD (1, 0) L n *ᵥ rowA L β n *ᵥ u = -(rowA L β n *ᵥ u)
  rw [s.Rv, mulVec_neg, neg_neg] at Av
  --> Av : rowD (1, 0) L n *ᵥ rowA L β n *ᵥ v = rowA L β n *ᵥ v
  have V0 : 0 < L * β := by positivity
  refine ⟨fun x y => ?_, fun x y => ?_, fun x => WithLp.ofLp_injective 2 ?_, fun x => ?_, fun x => ?norm, ?_, ?_, ?_,
    WithLp.ofLp_injective 2 ?_, WithLp.ofLp_injective 2 ?_, s.su_near, s.sv_near, ?_, ?_, ?_, ?_, mem_evens.2 s.Pu,
    mem_evens.2 s.Pv, fun x hx => mem_evens.2 ?_, fun x hx p => le_of_sq_le_sq ?_ (by positivity)⟩
  case norm =>
    --> x : Space L n  ⊢ ‖(opA L β n) ((opT L β ρ n) x)‖ ≤ 0.54 * ‖x‖
    grw [← hn, ← l2_opNorm_mulVec]
    --> ⊢ ‖(opA L β n) ((opT L β ρ n) x)‖ ≤ ‖(EuclideanSpace.equiv (RowHist L n) ℝ).symm (((↑L * β)⁻¹ • ρ⁻¹ • (rowA L β n * rowT L β n)) *ᵥ x.ofLp)‖
    refine (congrArg _ (WithLp.ofLp_injective 2 ?_)).le
    --> ⊢ ((opA L β n) ((opT L β ρ n) x)).ofLp = (… …).ofLp
    simp only [opT, opA, ap, mulVec_smul, smul_mulVec, mulVec_mulVec]; /-> ⊢ (↑L * β)⁻¹ • ρ⁻¹ • (rowA L β n * rowT L β n) *ᵥ x.ofLp = (… ((↑L * β)⁻¹ • ρ⁻¹ • (rowA L β n * rowT L β n) *ᵥ x.ofLp)).ofLp -/ rfl
  --> x y : Space L n  ⊢ ⟪(opT L β ρ n) x, y⟫ = ⟪x, (opT L β ρ n) y⟫
  all_goals simp only [mul_pow, nrm, inner_eq, opT, opA, ap, mulVec_smul, smul_dotProduct, dotProduct_smul, smul_eq_mul,
    dot_transpose, s.uu, s.vv, s.uv, s.Tu, s.Tv, smul_smul, inv_mul_cancel_left₀ ρ0.ne', orth s.Ru Au, orth Av s.Rv,
    orth Av Au, mul_zero, ← mulVec_mulVec, WithLp.ofLp_smul]
  --> ⊢ ρ⁻¹ * rowT L β n *ᵥ x.ofLp ⬝ᵥ y.ofLp = ρ⁻¹ * x.ofLp ⬝ᵥ rowT L β n *ᵥ y.ofLp
  · rw [← dot_transpose, rowT_isSymm]
  --> ⊢ (ρ⁻¹ * (↑L * β)⁻¹) • rowT L β n *ᵥ (rowA L β n)ᵀ *ᵥ x.ofLp = ((↑L * β)⁻¹ * ρ⁻¹) • rowA L β n *ᵥ rowT L β n *ᵥ x.ofLp
  · rw [mulVec_mulVec, mulVec_mulVec, rowA_mul_rowT, mul_comm]
  --> ⊢ (↑L * β)⁻¹ * ((↑L * β)⁻¹ * x.ofLp ⬝ᵥ rowA L β n *ᵥ (rowA L β n)ᵀ *ᵥ x.ofLp) ≤ (↑L * β)⁻¹ * ((↑L * β)⁻¹ * rowA L β n *ᵥ x.ofLp ⬝ᵥ rowA L β n *ᵥ x.ofLp) + 1 / (↑L * β) * x.ofLp ⬝ᵥ x.ofLp
  · grw [← dot_transpose, rowA_transpose_le β0.le]
    --> ⊢ (↑L * β)⁻¹ * ((↑L * β)⁻¹ * (… + ↑L * β * x.ofLp ⬝ᵥ x.ofLp)) ≤ (↑L * β)⁻¹ * ((↑L * β)⁻¹ * rowA L β n *ᵥ x.ofLp ⬝ᵥ rowA L β n *ᵥ x.ofLp) + 1 / (↑L * β) * x.ofLp ⬝ᵥ x.ofLp
    exact le_of_eq (by field_simp)
  --> ⊢ (↑L * β)⁻¹ * sv * u ⬝ᵥ rowA L β n *ᵥ v = ρ * sv * u ⬝ᵥ rowA L β n *ᵥ v / (ρ * (↑L * β))
  · field_simp
  --> hx : x ∈ evens L n
  --> ⊢ (↑L * β)⁻¹ • rowD (0, 1) L n *ᵥ (rowA L β n)ᵀ *ᵥ x.ofLp = (↑L * β)⁻¹ • (rowA L β n)ᵀ *ᵥ x.ofLp
  · have := congrArg transpose (rowD_mul_rowA (0, 1) L β n)
    --> this : (rowD (0, 1) L n * rowA L β n)ᵀ = (chi (1, 0) (0, 1) • (rowA L β n * rowD (0, 1) L n))ᵀ
    rw [show chi (1, 0) (0, 1) = 1 from pow_zero _, one_smul, transpose_mul, transpose_mul, rowD_isSymm] at this
    --> this : (rowA L β n)ᵀ * rowD (0, 1) L n = rowD (0, 1) L n * (rowA L β n)ᵀ
    rw [mulVec_mulVec, ← this, ← mulVec_mulVec, mem_evens.1 hx]
  --> hx : x ∈ evens L n;  p : Perp (WithLp.toLp 2 u) (WithLp.toLp 2 v) x
  --> ⊢ ρ⁻¹ * (ρ⁻¹ * rowT L β n *ᵥ x.ofLp ⬝ᵥ rowT L β n *ᵥ x.ofLp) ≤ t ^ 2 * x.ofLp ⬝ᵥ x.ofLp
  · grw [s.gap _ (mem_evens.1 hx) ((inner_eq _ _).symm.trans p.1) ((inner_eq _ _).symm.trans p.2)]
    --> ⊢ ρ⁻¹ * (ρ⁻¹ * ((ρ * t) ^ 2 * x.ofLp ⬝ᵥ x.ofLp)) ≤ t ^ 2 * x.ofLp ⬝ᵥ x.ofLp
    exact le_of_eq (by field_simp)
theorem norm_submatrix_le {ι : Type} [Fintype ι] [DecidableEq ι] (M : Matrix ι ι ℝ) (e : Equiv.Perm ι) :
    ‖M.submatrix e e‖ ≤ ‖M‖ := by
  have : M.submatrix e e = e.permMatrix ℝ * M * e⁻¹.permMatrix ℝ := by
    simp only [PEquiv.toMatrix_toPEquiv_mul, PEquiv.mul_toMatrix_toPEquiv]; /-> ⊢ M.submatrix ⇑e ⇑e = (M.submatrix (⇑e) id).submatrix id ⇑(Equiv.symm e⁻¹) -/ rfl
  grw [this, norm_mul₃_le, permMatrix_l2_opNorm_le, permMatrix_l2_opNorm_le, mul_one, one_mul]
open Obs in
theorem norm_aT {Lx} (B : Box e l β φ Lx L β) : ∀ᶠ n in atTop,
    ‖(L * β)⁻¹ • (Real.exp (-e * (L * β)))⁻¹ • (rowA L β n * rowT L β n)‖ ≤ 0.54 := by
  filter_upwards [eventually_all.2 fun y : Fin L => B.norm_nI (f := fun σ => sz (σ y)) one_half_pos fun σ => abs_sz _,
    eventually_gt_atTop 0] with n h n0
  --> n : ℕ;  h : ∀ (i : Fin L), ‖nI e β n 0 (diagonal fun σ => sz (σ i))‖ ≤ 1 / 2 * (107 / 100)
  --> n0 : 0 < n
  have β0 := B.pos
  --> β0 : 0 < β
  have L0 := B.ly.pos
  --> L0 : 0 < L
  have (t : Fin n) (y) : ‖Real.exp (e * (L * β)) • rowZ L β n t y‖ ≤ 0.54 := by
    have := t.neZero
    --> this : NeZero n
    have := y.neZero
    --> this : NeZero L
    have s := rowZ_shift β 0 t y 0
    --> s : (rowZ L β n (↑0) y).submatrix ⇑(shift t 0) ⇑(shift t 0) = rowZ L β n (↑(0 + t)) (y + 0)
    rw [zero_add, add_zero] at s
    --> s : (rowZ L β n (↑0) y).submatrix ⇑(shift t 0) ⇑(shift t 0) = rowZ L β n (↑t) y
    rw [← s, rowZ, Sz_diag, site_diagonal]
    --> ⊢ ‖Real.exp (e * (↑L * β)) • ((spin.row L 1).Tins β n (↑0) (diagonal fun σ => sz (σ y))).submatrix ⇑(shift t 0) ⇑(shift t 0)‖ ≤ 0.54
    exact ((norm_submatrix_le _ (shift t 0)).trans (h y)).trans (by norm_num)
  rw [rowA_mul_rowT_eq L β0.le, ← Real.exp_neg, neg_mul, neg_neg, smul_comm (Real.exp _), smul_smul,
    norm_smul_of_nonneg (by positivity), ← Fintype.sum_prod_type', Finset.smul_sum]
  --> ⊢ (↑L * β)⁻¹ * (β / ↑n) * ‖∑ x, Real.exp (e * (↑L * β)) • rowZ L β n (↑x.1) x.2‖ ≤ 0.54
  grw [norm_sum_le_of_le _ fun p _ => this p.1 p.2]
  --> ⊢ (↑L * β)⁻¹ * (β / ↑n) * ∑ b, 0.54 ≤ 0.54
  simp only [Finset.sum_const, Finset.card_univ, Fintype.card_prod, Fintype.card_fin, nsmul_eq_mul, Nat.cast_mul]
  --> ⊢ (↑L * β)⁻¹ * (β / ↑n) * (↑n * ↑L * 0.54) ≤ 0.54
  exact le_of_eq (by field_simp)
open Obs in
theorem isolated {k φ' φ''} (K : Obs.Known e l k m β t ε φ φ' φ'') (hη : 2 * (φ * ((k + 2 : ℕ) * β)) ≤ η) : Isolated (k + 2) β e η t ε := by
  have β0 := K.first.β_pos
  --> β0 : 0 < β
  have t0 := K.error.2.2
  --> t0 : 0 ≤ t
  refine Nat.frequently_odd.mp ?_
  --> ⊢ ∀ᶠ (x : ℕ) in atTop, Odd x → ∃ a' u v su sv m, |m ^ 2 - value| ≤ ε ∧ Setup (opT (k + 2) β (Real.exp (-e * (↑(k + 2) * β))) x) (opA (k + 2) β x) a' (evens (k + 2) x) u v su sv m η t (1 / (↑(k + 2) * β))
  filter_upwards [Obs.spectrum K, norm_aT K.box.1] with n s hn odd
  --> n : ℕ
  --> s : Odd n → ∃ u v su sv, Spectrum (k + 2) β n (Real.exp (-e * (↑(k + 2) * β))) (2 * (φ * (↑(k + 2) * β))) t ε u v su sv
  --> hn : ‖(↑(k + 2) * β)⁻¹ • (Real.exp (-e * (↑(k + 2) * β)))⁻¹ • (rowA (k + 2) β n * rowT (k + 2) β n)‖ ≤ 0.54
  --> odd : Odd n
  --> ⊢ ∃ a' u v su sv m, |m ^ 2 - value| ≤ ε ∧ Setup (opT (k + 2) β (Real.exp (-e * (↑(k + 2) * β))) n) (opA (k + 2) β n) a' (evens (k + 2) n) u v su sv m η t (1 / (↑(k + 2) * β))
  obtain ⟨u, v, su, sv, s⟩ := s odd
  --> u v : RowHist (k + 2) n → ℝ;  su sv : ℝ
  --> s : Spectrum (k + 2) β n (Real.exp (-e * (↑(k + 2) * β))) (2 * (φ * (↑(k + 2) * β))) t ε u v su sv
  exact ⟨_, _, _, _, _, _, s.obs, setup_of_spectrum
    { s with su_near := s.su_near.trans hη, sv_near := s.sv_near.trans hη } (by omega) β0 (Real.exp_pos _) t0 hn⟩
end
end Neel.Top
end
section -- Top.Gram
namespace Neel.Top
open Matrix Filter Topology Pert
open scoped RealInnerProductSpace
noncomputable section
theorem jet_zero {ι : Type} (x : ℝ → ι → ℝ) : jet 0 x = x 0 := by ext; /-> x✝ : ι  ⊢ jet 0 x x✝ = x 0 x✝ -/ simp only [jet, iteratedDeriv_zero]
theorem iteratedDeriv_dot {ι : Type} [Fintype ι] {x y : ℝ → ι → ℝ} {j : ℕ} (hx : ∀ l, ContDiff ℝ j (x · l))
    (hy : ∀ l, ContDiff ℝ j (y · l)) (σ : ℝ) : iteratedDeriv j (fun z => x z ⬝ᵥ y (σ * z)) 0 =
      ∑ i ∈ .range (j + 1), j.choose i * σ ^ (j - i) * (jet i x ⬝ᵥ jet (j - i) y) := by
  have hσ (l) : ContDiff ℝ j fun z => y (σ * z) l := (hy l).comp (contDiff_const.mul contDiff_id)
  simp only [dotProduct, Finset.mul_sum]
  --> ⊢ iteratedDeriv j (fun z => ∑ i, x z i * y (σ * z) i) 0 = ∑ i ∈ Finset.range (j + 1), ∑ i_1, ↑(j.choose i) * σ ^ (j - i) * (jet i x i_1 * jet (j - i) y i_1)
  rw [iteratedDeriv_fun_sum fun l _ => ((hx l).mul (hσ l)).contDiffAt, Finset.sum_comm]
  --> ⊢ ∑ i, iteratedDeriv j (fun x_1 => x x_1 i * y (σ * x_1) i) 0 = ∑ y_1, ∑ x_1 ∈ Finset.range (j + 1), ↑(j.choose x_1) * σ ^ (j - x_1) * (jet x_1 x y_1 * jet (j - x_1) y y_1)
  refine Finset.sum_congr rfl fun l _ => (iteratedDeriv_fun_mul (hx l).contDiffAt (hσ l).contDiffAt).trans
    (Finset.sum_congr rfl fun i _ => ?_)
  --> l : ι;  x✝¹ : l ∈ Finset.univ;  i : ℕ;  x✝ : i ∈ Finset.range (j + 1)
  --> ⊢ ↑(j.choose i) * iteratedDeriv i (fun x_1 => x x_1 l) 0 * iteratedDeriv (j - i) (fun z => y (σ * z) l) 0 = ↑(j.choose i) * σ ^ (j - i) * (jet i x l * jet (j - i) y l)
  simp only [iteratedDeriv_comp_const_mul ((hy l).of_le (mod_cast j.sub_le i)), jet, mul_zero]
  --> ⊢ … * (σ ^ (j - i) * iteratedDeriv (j - i) (fun x => y x l) 0) = ↑(j.choose i) * σ ^ (j - i) * (iteratedDeriv i (fun x_1 => x x_1 l) 0 * iteratedDeriv (j - i) (fun x => y x l) 0)
  ring
theorem jet_mulVec {ι : Type} [Fintype ι] (M : Matrix ι ι ℝ) {x : ℝ → ι → ℝ} {j : ℕ} (hx : ∀ l, ContDiff ℝ j (x · l)) :
    jet j (fun z => M *ᵥ x z) = M *ᵥ jet j x :=
  funext fun l => (iteratedDeriv_fun_sum fun m _ => (contDiff_const.mul (hx m)).contDiffAt).trans
    (Finset.sum_congr rfl fun m _ => iteratedDeriv_const_mul _ (hx m).contDiffAt)
theorem jet_expLower {A : Type} [Fintype A] [DecidableEq A] {n} {x : ℝ → Hist A n → ℝ}
    (hx : ∀ l, ContDiff ℝ 1 (x · l)) (c : A → ℝ) (β) :
    jet 1 (fun z => expLower (fun a => z * c a) β n *ᵥ x z) = lower c β n *ᵥ x 0 + jet 1 x := by
  have e (z ε) : lower1 (fun a => z * c a) ε = z • lower1 c ε := by
    ext (_ | a) (_ | b) <;> simp [lower1, mul_left_comm]
  ext l
  --> l : Hist A n
  --> ⊢ jet 1 (fun z => expLower (fun a => z * c a) β n *ᵥ x z) l = (lower c β n *ᵥ x 0 + jet 1 x) l
  simp only [jet, iteratedDeriv_one, expLower, e, Pi.add_apply]
  --> ⊢ deriv (fun x_1 => ((tens fun x => 1 + x_1 • lower1 c (β / ↑n)) *ᵥ x x_1) l) 0 = (lower c β n *ᵥ x 0) l + deriv (fun x_1 => x x_1 l) 0
  refine (HasDerivAt.fun_sum fun m _ => (hasDerivAt_tens _ l m).fun_mul
    ((hx m).differentiable one_ne_zero 0).hasDerivAt).deriv.trans ?_
  --> ⊢ ∑ i, ((∑ i, site i (lower1 c (β / ↑n))) l i * x 0 i + tens (fun x => 1 + 0 • lower1 c (β / ↑n)) l i * deriv (fun x_1 => x x_1 i) 0) = …
  simp only [Finset.sum_add_distrib, zero_smul, add_zero, tens_one, one_apply, boole_mul, Fintype.sum_ite_eq]
  --> ⊢ ∑ x_1, (∑ i, site i (lower1 c (β / ↑n))) l x_1 * x 0 x_1 + deriv (fun x_1 => x x_1 l) 0 = …
  rfl
variable {S : Type} [Fintype S] [DecidableEq S] {L : ℕ} (B : ℝ → Sys S (Fin L × Fin 3)) (β ρ : ℝ)
variable {B β ρ} {k : ℕ}
theorem chainZ_zero (r σ k) : chainZ B r σ β k 0 = chainZ B 1 1 β k 0 := by
  obtain _ | _ | k := k <;> simp only [chainZ, chain0, chain1, chain2, half0, half1, mul_zero]
theorem vec_zero (r n) : jet 0 (vec B β r 0 n) = (B 0).b β n ∧
    jet 0 (vec B β r 1 n) = rowT L β n *ᵥ (B 0).b β n := by
  simp only [jet_zero, vec, half0, mul_zero, inField_zero, rowT, and_self]
theorem nvec_zero (r n) : nvec B β ρ r 0 0 n = unit B β n ∧
    nvec B β ρ r 1 0 n = opT L β ρ n (unit B β n) := by
  simp only [nvec, vec_zero, unit, opT, pow_zero, pow_one, mul_one, map_smul, LinearMap.smul_apply, smul_smul, true_and]
  --> ⊢ ((√(size B β n))⁻¹ * ρ⁻¹) • WithLp.toLp 2 (rowT L β n *ᵥ (B 0).b β n) = ((√(size B β n))⁻¹ * ρ⁻¹) • (toEuclideanLin (rowT L β n)) (WithLp.toLp 2 ((B 0).b β n))
  rfl
theorem HasParity.mem (h : HasParity (B 0)) {n} : unit B β n ∈ evens L n :=
  Submodule.smul_mem _ _ (mem_evens.2 (h.even β n))
variable (hB : Sys.Poly fun _ => B)
include hB
theorem nvec_one (hβ : 0 ≤ β) (n) : nvec B β ρ 0 0 1 n = opA L β n (unit B β n) ∧
    nvec B β ρ 0 1 1 n = opA L β n (opT L β ρ n (unit B β n)) ∧
    nvec B β ρ 1 1 1 n = opA L β n (opT L β ρ n (unit B β n)) + opT L β ρ n (nvec B β ρ 1 0 1 n) := by
  have c (x : RowHist L n → ℝ) : jet 1 (fun _ => x) = 0 := by ext; /-> x✝ : RowHist L n  ⊢ jet 1 (fun x_1 => x) x✝ = 0 x✝ -/ simp [jet]
  --> c : ∀ (x : RowHist L n → ℝ), (jet 1 fun x_1 => x) = 0
  have j0 (x : RowHist L n → ℝ) := jet_expLower (x := fun _ => x) (fun _ => contDiff_const) (fun p => szField p.2) β
  --> j0 : ∀ (x : RowHist L n → ℝ), (jet 1 fun z => expLower (fun a => z * szField a.2) β n *ᵥ x) = lower (fun p => szField p.2) β n *ᵥ x + jet 1 fun x_1 => x
  have j1 := jet_expLower (x := fun z => (spin.row L 1).T β n *ᵥ (B z).b β n)
    (fun l => ((hB.isEnd β).step (.refl _) (.const (spin.row L 1)) hβ).contDiff n l) (fun p => szField p.2) β
  --> j1 : (jet 1 fun z => expLower (fun a => z * szField a.2) β n *ᵥ (spin.row L 1).T β n *ᵥ (B z).b β n) = lower (fun p => szField p.2) β n *ᵥ (spin.row L 1).T β n *ᵥ (B 0).b β n + jet 1 fun z => (spin.row L 1).T β n *ᵥ (B z).b β n
  have j2 := jet_mulVec ((spin.row L 1).T β n) (j := 1) fun l => (hB.isEnd β).contDiff n l
  --> j2 : (jet 1 fun z => (spin.row L 1).T β n *ᵥ (B z).b β n) = (spin.row L 1).T β n *ᵥ jet 1 fun x => (B x).b β n
  simp only [nvec, vec, half0, zero_mul, one_mul, sub_self, sub_zero, inField_zero]
  simp only [inField, Sys.field_T _ _ hβ, Sys.field_b _ _ hβ, ← mulVec_mulVec,
    j0, j1, j2, c, add_zero, unit, opT, opA, rowT, rowA, map_smul, LinearMap.smul_apply, toLpLin_toLp, toLin'_apply, WithLp.toLp_add, smul_add,
    smul_smul, pow_zero, pow_one, one_mul]
  refine ⟨trivial, ?_, ?_⟩ <;> module
theorem tendsto_vec (hβ : 0 ≤ β) (hk : k < 3) (r σ : ℝ) (j : ℕ) :
    Tendsto (fun n => ∑ i ∈ .range (j + 1), j.choose i * σ ^ (j - i) *
        (jet i (vec B β r ((k + 1) / 2) n) ⬝ᵥ jet (j - i) (vec B β r (k / 2) n))) atTop
      (𝓝 (iteratedDeriv j (chainZ B r σ β k) 0)) := by
  have e0 := (poly_inField (hB.scale r) (.mul (.const (1 - r)) .snd)).isEnd β
  --> e0 : IsEnd β (fun z => inField (B (r * z)) ((1 - r) * z)) fun n z => (inField (B (r * z)) ((1 - r) * z)).b β n
  have e1 := ((hB.scale r).isEnd β).step (.refl _) (poly_inField (.const (spin.row L 1)) .snd) hβ
  --> e1 : IsEnd β (fun z => glue (Equiv.refl ((Fin L → Fin 2) × S)) 0 (inField (spin.row L 1) z) (B (r * z))) fun n z => (inField (spin.row L 1) z).T β n *ᵥ (B (r * z)).b β n
  simp only [glue_refl] at e1
  --> e1 : IsEnd β (fun z => (inField (spin.row L 1) z).attach (B (r * z))) …
  have key {S S'} [Fintype S] [DecidableEq S] [Fintype S'] [DecidableEq S'] {B : ℝ → Sys S (Fin L × Fin 3)} {B' : ℝ → Sys S' _}
      {v v'} (e : IsEnd β B v) (e' : IsEnd β B' v') :=
    (e.tendsto (e'.scale σ) (.refl _) hβ j 0).congr fun n => iteratedDeriv_dot (e.contDiff n ·) (e'.contDiff n ·) σ
  simp only [glue_refl] at key
  interval_cases k
  --> hk : 0 < 3
  --> ⊢ Tendsto (fun n => ∑ i ∈ Finset.range (j + 1), ↑(j.choose i) * σ ^ (j - i) * jet i (vec B β r ((0 + 1) / 2) n) ⬝ᵥ jet (j - i) (vec B β r (0 / 2) n)) atTop (𝓝 (iteratedDeriv j (chainZ B r σ β 0) 0))
  exacts [key e0 e0, key e1 e0, key e1 e1]
omit hB in
theorem inner_nvec (r k j j' n) : ⟪nvec B β ρ r ((k + 1) / 2) j n, nvec B β ρ r (k / 2) j' n⟫ =
    (size B β n)⁻¹ * ρ⁻¹ ^ k * (L * β)⁻¹ ^ (j + j') *
      (jet j (vec B β r ((k + 1) / 2) n) ⬝ᵥ jet j' (vec B β r (k / 2) n)) := by
  rw [nvec, nvec, real_inner_smul_left, real_inner_smul_right, inner_eq, ← mul_assoc, mul_mul_mul_comm, ← mul_inv,
    Real.mul_self_sqrt (x := size ..) (Obs.dot_self_nonneg _), mul_mul_mul_comm, ← pow_add, ← pow_add,
    show (k + 1) / 2 + k / 2 = k by omega, ← mul_assoc]
variable (hβ : 0 < β) (Z0 : chainZ B 1 1 β 0 0 ≠ 0)
include hβ
theorem tendsto_size : Tendsto (size B β) atTop (𝓝 (chainZ B 1 1 β 0 0)) := by
  have := tendsto_vec hB hβ.le zero_lt_three 1 1 0
  --> this : Tendsto (fun n => ∑ i ∈ Finset.range (0 + 1), ↑(Nat.choose 0 i) * 1 ^ (0 - i) * jet i (vec B β 1 ((0 + 1) / 2) n) ⬝ᵥ jet (0 - i) (vec B β 1 (0 / 2) n)) atTop (𝓝 (iteratedDeriv 0 (chainZ B 1 1 β 0) 0))
  rw [iteratedDeriv_zero] at this
  --> this : Tendsto … atTop (𝓝 (chainZ B 1 1 β 0 0))
  exact this.congr (by simp [vec_zero, size])
include Z0
theorem norm_unit : ∀ᶠ n in atTop, ‖unit B β n‖ ^ 2 = 1 := by
  filter_upwards [(tendsto_size hB hβ).eventually_ne Z0] with n hn
  --> n : ℕ;  hn : size B β n ≠ 0
  rw [unit, norm_smul_of_nonneg (by positivity), mul_pow, ← Obs.dot_self_eq, inv_pow, Real.sq_sqrt (x := size ..) (Obs.dot_self_nonneg _)]
  --> ⊢ (size B β n)⁻¹ * (B 0).b β n ⬝ᵥ (B 0).b β n = 1
  exact inv_mul_cancel₀ hn
theorem tendsto_moment (ρ) (hk : k < 3) :
    Tendsto (fun n => ⟪nvec B β ρ 1 ((k + 1) / 2) 0 n, nvec B β ρ 1 (k / 2) 0 n⟫) atTop
      (𝓝 (moment B β ρ k)) := by
  have := tendsto_vec hB hβ.le hk 1 1 0
  --> this : Tendsto (fun n => ∑ i ∈ Finset.range (0 + 1), ↑(Nat.choose 0 i) * 1 ^ (0 - i) * jet i (vec B β 1 ((k + 1) / 2) n) ⬝ᵥ jet (0 - i) (vec B β 1 (k / 2) n)) atTop (𝓝 (iteratedDeriv 0 (chainZ B 1 1 β k) 0))
  rw [iteratedDeriv_zero] at this
  --> this : Tendsto … atTop (𝓝 (chainZ B 1 1 β k 0))
  exact ((((tendsto_size hB hβ).inv₀ Z0).mul_const _).mul this).congr (by simp [inner_nvec])
theorem tendsto_pair (L0 : 0 < L) (hk : k < 3) {r F0 F1 F2 G0 G1 G2 : ℝ}
    (hF : HasJet (chainZ B r 1 β k) β F0 F1 F2) (hG : HasJet (chainZ B r (-1) β k) β G0 G1 G2) (ν ν' p q : ℝ) :
    let x := nvec B β ρ r ((k + 1) / 2)
    let w := nvec B β ρ r (k / 2)
    Tendsto (fun n => p * (⟪x 1 n + ν • x 0 n, w 0 n⟫ + ⟪x 0 n, w 1 n + ν' • w 0 n⟫) +
        q * ⟪x 1 n + ν • x 0 n, w 1 n + ν' • w 0 n⟫) atTop
      (𝓝 (moment B β ρ k * (p * (ν + 1 * ν' - F1 / L) + q * ((ν + 1 * ν' - F1 / L) ^ 2 / 4 - F2 / (2 * L * (L * β)) -
        ((ν + -1 * ν' - G1 / L) ^ 2 / 4 - G2 / (2 * L * (L * β))))))) := by
  have t (σ j) (c : ℝ) := (tendsto_vec hB hβ.le hk r σ j).const_mul c
  --> t : ∀ (σ : ℝ) (j : ℕ) (c : ℝ), Tendsto (fun x => c * ∑ i ∈ Finset.range (j + 1), ↑(j.choose i) * σ ^ (j - i) * jet i (vec B β r ((k + 1) / 2) x) ⬝ᵥ jet (j - i) (vec B β r (k / 2) x)) atTop (𝓝 (c * iteratedDeriv j (chainZ B r σ β k) 0))
  refine (((((tendsto_size hB hβ).inv₀ Z0).mul_const (ρ⁻¹ ^ k)).mul (((t 1 0 (p * (ν + ν') + q * ν * ν')).add
    ((t 1 1 ((p + q * (ν + ν') / 2) / (L * β))).add (t (-1) 1 (q * (ν' - ν) / 2 / (L * β))))).add
    ((t 1 2 (q / 4 / (L * β) ^ 2)).sub (t (-1) 2 (q / 4 / (L * β) ^ 2))))).congr fun n => ?_).trans
    (congrArg nhds ?_).le
  --> n : ℕ  ⊢ (long)
  · simp only [inner_add_left, inner_add_right, real_inner_smul_left, real_inner_smul_right, inner_nvec,
      Finset.sum_range_succ, Finset.sum_range_zero, Nat.choose, Nat.reduceSub]
    ring
  --> ⊢ (chainZ B 1 1 β 0 0)⁻¹ * ρ⁻¹ ^ k * ((p * (ν + ν') + q * ν * ν') * iteratedDeriv 0 (chainZ B r 1 β k) 0 + ((p + q * (ν + ν') / 2) / (↑L * β) * iteratedDeriv 1 (chainZ B r 1 β k) 0 + q * (ν' - ν) / 2 / (↑L * β) * iteratedDeriv 1 (chainZ B r (-1) β k) 0) + (q / 4 / (↑L * β) ^ 2 * iteratedDeriv 2 (chainZ B r 1 β k) 0 - q / 4 / (↑L * β) ^ 2 * iteratedDeriv 2 (chainZ B r (-1) β k) 0)) = moment B β ρ k * …
  · simp only [iteratedDeriv_zero, iteratedDeriv_one, hF.2, hG.2, moment]
    rw [chainZ_zero r 1, chainZ_zero r (-1)]
    generalize (chainZ B 1 1 β 0 0)⁻¹ * ρ⁻¹ ^ k = c
    --> c : ℝ
    --> ⊢ c * ((p * (ν + ν') + q * ν * ν') * chainZ B 1 1 β k 0 + ((p + q * (ν + ν') / 2) / (↑L * β) * (-β * F1 * chainZ B 1 1 β k 0) + q * (ν' - ν) / 2 / (↑L * β) * (-β * G1 * chainZ B 1 1 β k 0)) + (q / 4 / (↑L * β) ^ 2 * (((β * F1) ^ 2 - 2 * β * F2) * chainZ B 1 1 β k 0) - q / 4 / (↑L * β) ^ 2 * (((β * G1) ^ 2 - 2 * β * G2) * chainZ B 1 1 β k 0))) = c * chainZ B 1 1 β k 0 * …
    field_simp
    --> ⊢ c * chainZ B 1 1 β k 0 * (↑L * β * ((p * (ν + ν') + ν * ν' * q) * 2 * ↑L + (-((p * 2 + (ν + ν') * q) * F1) + -(q * (ν' - ν) * G1))) * 4 + q * 2 * (β * F1 ^ 2 - 2 * F2 - (β * G1 ^ 2 - 2 * G2))) = c * chainZ B 1 1 β k 0 * (p * 2 * ↑L * β * 4 * ((ν + ν') * ↑L - F1) + q * (2 * β * ((ν + ν') * ↑L - F1) ^ 2 - 4 * F2 - (2 * β * (↑L * (ν + -ν') - G1) ^ 2 - 4 * G2)))
    ring
omit Z0 in
theorem temple {e η t ε W Θ θ : ℝ} {F : ℕ → ℝ} (iso : Isolated L β e η t ε)
    (par : HasParity (B 0))
    (hF : ∀ k < 3, chainZ B 1 1 β k 0 = Real.exp (-β * F k)) (hθ : θ = Real.exp (e * (L * β) - β * (F 1 - F 0)))
    (t0 : 0 ≤ t) (t1 : t ≤ 1) (η0 : 0 ≤ η) (η1 : η ≤ 1) (W0 : 0 ≤ W)
    (hW : (1 + η) ^ 2 * (Real.exp (β * (2 * F 1 - F 0 - F 2)) - 1) ≤ W) (ηΘ : η ≤ Θ) (hΘ : W + 2 * η < Θ * (θ - t)) :
    moment B β (Real.exp (-e * (L * β))) 1 = θ ∧ θ ∈ Set.Icc (1 - Θ) (1 + η) ∧
      moment B β (Real.exp (-e * (L * β))) 2 ≤ θ ^ 2 + W := by
  have Z0 := (hF 0 (by omega)).trans_ne (Real.exp_ne_zero _)
  --> Z0 : chainZ B 1 1 β 0 0 ≠ 0
  have m1 := tendsto_moment (k := 1) hB hβ Z0 (Real.exp (-e * (L * β))) (by omega)
  --> m1 : Tendsto (fun n => ⟪nvec B β (Real.exp (-e * (↑L * β))) 1 ((1 + 1) / 2) 0 n, nvec B β (Real.exp (-e * (↑L * β))) 1 (1 / 2) 0 n⟫) atTop (𝓝 (moment B β (Real.exp (-e * (↑L * β))) 1))
  have m2 := tendsto_moment (k := 2) hB hβ Z0 (Real.exp (-e * (L * β))) (by omega)
  --> m2 : Tendsto (fun n => ⟪nvec B β (Real.exp (-e * (↑L * β))) 1 ((2 + 1) / 2) 0 n, nvec B β (Real.exp (-e * (↑L * β))) 1 (2 / 2) 0 n⟫) atTop (𝓝 (moment B β (Real.exp (-e * (↑L * β))) 2))
  obtain ⟨e1, e2⟩ : moment B β (Real.exp (-e * (L * β))) 1 = θ ∧
      moment B β (Real.exp (-e * (L * β))) 2 = θ ^ 2 * Real.exp (β * (2 * F 1 - F 0 - F 2)) := by
    simp only [moment, hF, hθ, Nat.reduceLT, ← Real.exp_neg, ← Real.exp_nat_mul, ← Real.exp_add, Real.exp_eq_exp]
    --> ⊢ -(-β * F 0) + ↑1 * -(-e * (↑L * β)) + -β * F 1 = e * (↑L * β) - β * (F 1 - F 0) ∧ -(-β * F 0) + ↑2 * -(-e * (↑L * β)) + -β * F 2 = ↑2 * (e * (↑L * β) - β * (F 1 - F 0)) + β * (2 * F 1 - F 0 - F 2)
    constructor <;> ring
  simp only [Nat.reduceAdd, Nat.reduceDiv, nvec_zero, e1, e2] at m1 m2 ⊢
  --> m1 : Tendsto (fun n => ⟪(opT L β (Real.exp (-e * (↑L * β))) n) (unit B β n), unit B β n⟫) atTop (𝓝 θ)
  --> m2 : Tendsto (fun n => ⟪(opT L β (Real.exp (-e * (↑L * β))) n) (unit B β n), (opT L β (Real.exp (-e * (↑L * β))) n) (unit B β n)⟫) atTop (𝓝 (θ ^ 2 * Real.exp (β * (2 * F 1 - F 0 - F 2))))
  --> ⊢ True ∧ θ ∈ Set.Icc (1 - Θ) (1 + η) ∧ θ ^ 2 * Real.exp (β * (2 * F 1 - F 0 - F 2)) ≤ θ ^ 2 + W
  have key := (iso.and_eventually (norm_unit hB hβ Z0)).mono fun n ⟨⟨_, _, _, _, _, _, _, s⟩, hb⟩ =>
    s.temple t0 t1 η1 par.mem hb
  --> key : ∃ᶠ (x : ℕ) in atTop, ⟪(opT L β (Real.exp (-e * (↑L * β))) x) (unit B β x), unit B β x⟫ ≤ 1 + η ∧ (1 + η + t) * ⟪(opT L β (Real.exp (-e * (↑L * β))) x) (unit B β x), unit B β x⟫ - ⟪(opT L β (Real.exp (-e * (↑L * β))) x) (unit B β x), (opT L β (Real.exp (-e * (↑L * β))) x) (unit B β x)⟫ ≤ (1 + η) * t + 2 * η
  have h1 := le_of_tendsto_of_frequently m1 (key.mono fun _ h => h.1)
  --> h1 : θ ≤ 1 + η
  have h2 := le_of_tendsto_of_frequently ((m1.const_mul _).sub m2) (key.mono fun _ h => h.2)
  --> h2 : (1 + η + t) * θ - θ ^ 2 * Real.exp (β * (2 * F 1 - F 0 - F 2)) ≤ (1 + η) * t + 2 * η
  have θ0 : 0 < θ := hθ ▸ Real.exp_pos _
  generalize Real.exp (β * _) = x at hW h2
  --> x : ℝ;  hW : (1 + η) ^ 2 * (x - 1) ≤ W;  h2 : (1 + η + t) * θ - θ ^ 2 * x ≤ (1 + η) * t + 2 * η
  --> ⊢ True ∧ θ ∈ Set.Icc (1 - Θ) (1 + η) ∧ θ ^ 2 * x ≤ θ ^ 2 + W
  have h3 : θ ^ 2 * (x - 1) ≤ W := by
    obtain h | h := le_total 0 (x - 1)
    --> h : 0 ≤ x - 1
    · grw [h1, hW]
    --> h : x - 1 ≤ 0
    · exact (mul_nonpos_of_nonneg_of_nonpos (sq_nonneg _) h).trans W0
  have h4 : 1 + η - θ ≤ Θ := le_of_mul_le_mul_right (by linarith only [h2, h3, hΘ])
    (pos_of_mul_pos_right (by linarith only [hΘ, W0, η0] : 0 < Θ * (θ - t)) (η0.trans ηΘ))
  exact ⟨trivial, ⟨by linarith only [h4, η0], h1⟩, by linarith only [h3]⟩
end
end Neel.Top
end
section -- Top.Main
namespace Neel.Top
open Matrix Filter Topology Pert Numerics
open scoped RealInnerProductSpace
noncomputable section
theorem certificate {ι : Type} [Fintype ι] {s : ℕ} {r p x0 x1 v0 v1 w0 w1 : EuclideanSpace ℝ ι}
    (hs : psd 9 (top_form s)) (G : Gram top_t (1 / top_V) top_A top_eta r p x0 x1 v0 v1 w0 w1) (q) :
    (2 * s - 1) * (⟪x0, v1⟫ - 2 * ⟪x0, q⟫) + top_kappa s * ‖q - v1‖ ^ 2 ≤
      top_mul s 0 * ‖r‖ ^ 2 + top_mul s 1 * ⟪r, q⟫ + top_mul s 2 * ‖q‖ ^ 2 + top_mul s 3 * ⟪r, p⟫ + top_mul s 4 * ‖p‖ ^ 2 +
        (top_mul s 5 ^ 2 + 4 * top_mul s 6 ^ 2) * top_eta ^ 2 := by
  let e (i : ℕ) := [x0, x1, v0, v1, w0, w1, q, r, p].getD i 0
  let Λ (f : ℕ → ℕ → ℝ) := ∑ i ∈ .range 9, ∑ j ∈ .range 9, f i j * ⟪e i, e j⟫
  have h : 0 ≤ Λ fun i j => top_form s i j := by
    refine (Finset.sum_nonneg (s := .univ) fun l _ => hs (e · l)).trans_eq ?_
    --> ⊢ ∑ i, ∑ i_1 ∈ Finset.range 9, ∑ j ∈ Finset.range 9, (e i_1).ofLp i * top_form s i_1 j * (e j).ofLp i = Λ fun i j => top_form s i j
    simp only [Λ, inner_eq, dotProduct, Finset.mul_sum, Finset.sum_comm (s := (.univ : Finset ι)), mul_assoc,
      mul_left_comm _ (top_form ..)]
  have add (f g : ℕ → ℕ → ℝ) : (Λ fun i j => f i j + g i j) = Λ f + Λ g := by simp only [Λ, add_mul, Finset.sum_add_distrib]
  have sub (f g : ℕ → ℕ → ℝ) : (Λ fun i j => f i j - g i j) = Λ f - Λ g := by simp only [Λ, sub_mul, Finset.sum_sub_distrib]
  have mul (c : ℝ) (f : ℕ → ℕ → ℝ) : (Λ fun i j => c * f i j) = c * Λ f := by simp only [Λ, mul_assoc, Finset.mul_sum]
  have one (a b) (ha : a < 9) (hb : b < 9) : (Λ fun i j => fam_id i a * fam_id j b) = ⟪e a, e b⟫ := by
    simp [Λ, fam_id, ha, hb]
  clear_value Λ
  simp only [top_form, add, sub, mul, one, Nat.reduceLT] at h
  simp only [e, List.getD_cons_succ, List.getD_cons_zero, G.adj, real_inner_self_eq_norm_sq] at h
  have sq {x : EuclideanSpace ℝ ι} {b} (h : ‖x‖ ≤ b) (c : ℝ) : c ^ 2 * ‖x‖ ^ 2 ≤ c ^ 2 * b ^ 2 := by gcongr
  have k := add_le_add_three (add_le_add (sq G.r (top_mul s 5)) (sq G.p (top_mul s 6)))
    (add_le_add (G.gap (top_mul s 7) (top_mul s 8)) (G.gap (top_mul s 9) 0))
    (add_le_add (G.comm (top_mul s 10) (top_mul s 11)) (G.comm (top_mul s 12) 0))
  simp only [norm_add_sq_real, norm_sub_sq_real, real_inner_smul_left, real_inner_smul_right, norm_smul, mul_pow,
    Real.norm_eq_abs, sq_abs, inner_sub_right] at k ⊢
  --> ⊢ … + top_kappa s * (‖q‖ ^ 2 - 2 * ⟪q, v1⟫ + ‖v1‖ ^ 2) ≤ …
  linear_combination h + k
theorem mul_le_of_near {x y m r X : ℝ} (hx : |x| ≤ X) (hy : |y - m| ≤ r) : x * y ≤ X * (|m| + r) := by
  have := (abs_nonneg _).trans hx
  --> this : 0 ≤ X
  grw [le_abs_self (x * y), abs_mul, hx, ← hy, ← abs_add_le, add_sub_cancel]
theorem near_lin {p q a u v a' u' v' A U V : ℝ} (ha : |a - a'| ≤ A) (hu : |u - u'| ≤ U) (hv : |v - v'| ≤ V) :
    |p * a + q * (u - v) - (p * a' + q * (u' - v'))| ≤ |p| * A + |q| * (U + V) := by
  rw [add_sub_add_comm, ← mul_sub, ← mul_sub, sub_sub_sub_comm]
  --> ⊢ |p * (a - a') + q * (u - u' - (v - v'))| ≤ |p| * A + |q| * (U + V)
  grw [abs_add_le, abs_mul, abs_mul, ha, abs_sub, hu, hv]
theorem near_au {k j : ℕ} {F1 F2 : ℝ} (β0 : 0 < top_beta) (h1 : |F1 - top_mid k j 1| ≤ top_rad k j 1)
    (h2 : |F2 - top_mid k j 2| ≤ top_rad k j 2) :
    let a := top_shift ((k + 1) / 2) j + fam_sign j * top_shift (k / 2) j - F1 / top_L
    |a - top_amid k j| ≤ top_arad k j ∧ |a ^ 2 / 4 - F2 / (2 * top_L * top_V) - top_umid k j| ≤ top_urad k j := by
  intro a
  --> a : ℝ
  --> ⊢ |a - top_amid k j| ≤ top_arad k j ∧ |a ^ 2 / 4 - F2 / (2 * ↑top_L * top_V) - top_umid k j| ≤ top_urad k j
  have d {x m r c : ℝ} (h : |x - m| ≤ r) (hc : 0 ≤ c) : |m / c - x / c| ≤ r / c := by
    grw [← sub_div, abs_div, abs_sub_comm, h, abs_of_nonneg hc]
  have ha : |a - top_amid k j| ≤ top_arad k j := by
    simpa only [a, top_amid, top_arad, sub_sub_sub_cancel_left] using d h1 top_L.cast_nonneg
  refine ⟨ha, ?_⟩
  --> ⊢ |a ^ 2 / 4 - F2 / (2 * ↑top_L * top_V) - top_umid k j| ≤ top_urad k j
  clear_value a
  rw [top_umid, top_urad, sub_sub_sub_comm, ← sub_div]
  --> ⊢ |(a ^ 2 - top_amid k j ^ 2) / 4 - (F2 / (2 * ↑top_L * top_V) - top_mid k j 2 / (↑(2 * top_L) * top_V))| ≤ top_arad k j * (2 * |top_amid k j| + top_arad k j) / 4 + top_rad k j 2 / (↑(2 * top_L) * top_V)
  have V0 : 0 ≤ 2 * top_L * top_V := by unfold top_V; /-> ⊢ 0 ≤ 2 * ↑top_L * (↑top_L * top_beta) -/ positivity
  push_cast
  --> ⊢ |(a ^ 2 - top_amid k j ^ 2) / 4 - (F2 / (2 * ↑top_L * top_V) - top_mid k j 2 / (2 * ↑top_L * top_V))| ≤ … + top_rad k j 2 / (2 * ↑top_L * top_V)
  refine (abs_sub _ _).trans (add_le_add ?_ ((abs_sub_comm _ _).trans_le (d h2 V0)))
  --> ⊢ |(a ^ 2 - top_amid k j ^ 2) / 4| ≤ top_arad k j * (2 * |top_amid k j| + top_arad k j) / 4
  have := (abs_nonneg _).trans ha
  --> this : 0 ≤ top_arad k j
  rw [show a ^ 2 - top_amid k j ^ 2 = (a - top_amid k j) * (2 * top_amid k j + (a - top_amid k j)) by ring, abs_div, abs_mul]
  --> ⊢ |a - top_amid k j| * |2 * top_amid k j + (a - top_amid k j)| / |4| ≤ …
  grw [abs_add_le, ha, ha]
  --> ⊢ top_arad k j * (|2 * top_amid k j| + top_arad k j) / |4| ≤ …
  norm_num
variable [Case] {S : Type} [Fintype S] [DecidableEq S] (B : ℝ → Sys S (Fin top_L × Fin 3)) (ρ : ℝ)
variable {B ρ} {k j : ℕ}
theorem Jets.of_near {E0 E1 E2 : ℝ} {D : Err} (h : JetNear (chainZ B (fam_resp j) (fam_sign j) top_beta k) top_beta E0 E1 E2 D)
    (hx : top_excess k j E0 E1 E2 (D (-1) 0 0) (D 1 0 0) (D 0 (-1) 0) (D 0 1 0) (D 0 0 (-1)) (D 0 0 1) ≤ 0)
    (hs : ∀ s < 2, top_gain Case.luck s k j + (D (top_rest Case.luck s k j 0) (top_rest Case.luck s k j 1) (top_rest Case.luck s k j 2) + D (top_part Case.luck s k j 0) (top_part Case.luck s k j 1) (top_part Case.luck s k j 2)) ≤ top_spare Case.luck s k j 0 E0 + top_spare Case.luck s k j 1 E1 + top_spare Case.luck s k j 2 E2) : Jets B k j := by
  obtain ⟨d0, d1, d2, h, H⟩ := h
  --> d0 d1 d2 : ℝ
  --> h : HasJet (chainZ B (fam_resp j) (fam_sign j) top_beta k) top_beta (E0 + d0) (E1 + d1) (E2 + d2)
  --> H : ∀ (u v w : ℝ), u * d0 + v * d1 + w * d2 ≤ D u v w
  have one {m r E u v w x y z d : ℝ} (h : m - E + D u v w ≤ r ∧ E - m + D x y z ≤ r)
      (e : u * d0 + v * d1 + w * d2 = -d ∧ x * d0 + y * d1 + z * d2 = d) : |E + d - m| ≤ r :=
    abs_le.2 ⟨by linarith only [H u v w, e.1, h.1], by linarith only [H x y z, e.2, h.2]⟩
  simp only [top_excess, max_le_iff, sub_nonpos] at hx
  --> hx : (top_mid k j 0 - E0 + D (-1) 0 0 ≤ top_rad k j 0 ∧ E0 - top_mid k j 0 + D 1 0 0 ≤ top_rad k j 0) ∧ (top_mid k j 1 - E1 + D 0 (-1) 0 ≤ top_rad k j 1 ∧ E1 - top_mid k j 1 + D 0 1 0 ≤ top_rad k j 1) ∧ top_mid k j 2 - E2 + D 0 0 (-1) ≤ top_rad k j 2 ∧ E2 - top_mid k j 2 + D 0 0 1 ≤ top_rad k j 2
  refine ⟨_, _, _, h, one hx.1 (by simp), one hx.2.1 (by simp), one hx.2.2 (by simp), fun s l => ?_⟩
  --> s : ℕ;  l : s < 2
  --> ⊢ top_gain Case.luck s k j ≤ top_spare Case.luck s k j 0 (E0 + d0) + top_spare Case.luck s k j 1 (E1 + d1) + top_spare Case.luck s k j 2 (E2 + d2)
  simp only [top_spare, if_true, one_ne_zero, two_ne_zero, if_false] at hs ⊢
  --> hs : ∀ s < 2, … ≤ top_w Case.luck s k j 0 * (top_mid k 1 0 - E0) + (top_w Case.luck s k j 1 * (top_mid k j 1 - E1) + |top_w Case.luck s k j 1| * top_rad k j 1) + (top_w Case.luck s k j 2 * (top_mid k j 2 - E2) + |top_w Case.luck s k j 2| * top_rad k j 2)
  --> ⊢ top_gain Case.luck s k j ≤ top_w Case.luck s k j 0 * (top_mid k 1 0 - (E0 + d0)) + (top_w Case.luck s k j 1 * (top_mid k j 1 - (E1 + d1)) + |top_w Case.luck s k j 1| * top_rad k j 1) + (top_w Case.luck s k j 2 * (top_mid k j 2 - (E2 + d2)) + |top_w Case.luck s k j 2| * top_rad k j 2)
  linear_combination (norm := (simp only [top_rest]; exact le_of_eq (by ring))) hs s l + (H (top_rest Case.luck s k j 0) (top_rest Case.luck s k j 1) (top_rest Case.luck s k j 2) + H (top_part Case.luck s k j 0) (top_part Case.luck s k j 1) (top_part Case.luck s k j 2))
theorem free_eq {r σ F} (β0 : 0 < top_beta) (h : chainZ B r σ top_beta k 0 = Real.exp (-top_beta * F)) : free B k = F := by
  simp [free, ← chainZ_zero r σ, h, β0.ne']
theorem spare_le (s) {F1 F2 : ℝ} (β0 : 0 < top_beta) (h1 : |F1 - top_mid k j 1| ≤ top_rad k j 1) :
    let a := top_shift ((k + 1) / 2) j + fam_sign j * top_shift (k / 2) j - F1 / top_L
    top_p s k j * (a - top_amid k j) + top_q s k j * (a ^ 2 / 4 - F2 / (2 * top_L * top_V) - top_umid k j) + top_spare Case.luck s k j 1 F1 + top_spare Case.luck s k j 2 F2 ≤
      |top_p s k j| * top_arad k j + |top_q s k j| * top_urad k j := by
  intro a
  --> a : ℝ
  --> ⊢ top_p s k j * (a - top_amid k j) + top_q s k j * (a ^ 2 / 4 - F2 / (2 * ↑top_L * top_V) - top_umid k j) + top_spare Case.luck s k j 1 F1 + top_spare Case.luck s k j 2 F2 ≤ |top_p s k j| * top_arad k j + |top_q s k j| * top_urad k j
  have e : a - top_amid k j = (top_mid k j 1 - F1) / top_L := by simp only [a, top_amid]; /-> ⊢ top_shift ((k + 1) / 2) j + fam_sign j * top_shift (k / 2) j - F1 / ↑top_L - (top_shift ((k + 1) / 2) j + fam_sign j * top_shift (k / 2) j - top_mid k j 1 / ↑top_L) = (top_mid k j 1 - F1) / ↑top_L -/ ring
  have ha : |a - top_amid k j| ≤ top_arad k j := by grw [e, abs_div, abs_sub_comm, h1, Nat.abs_cast, top_arad]
  have := (abs_nonneg _).trans ha
  --> this : 0 ≤ top_arad k j
  have := weigh_le (top_q s k j) (x := (a - top_amid k j) * (2 * top_amid k j + (a - top_amid k j)))
    (r := top_arad k j * (2 * |top_amid k j| + top_arad k j)) (by grw [abs_mul, abs_add_le, ha, ha, abs_mul, abs_two])
  --> this : top_q s k j * ((a - top_amid k j) * (2 * top_amid k j + (a - top_amid k j))) ≤ |top_q s k j| * (top_arad k j * (2 * |top_amid k j| + top_arad k j))
  simp only [top_spare, top_w, if_true, Nat.reduceEqDiff, if_false, abs_div, abs_neg, abs_mul, Nat.abs_cast, top_V, abs_of_pos β0, top_urad, top_umid, top_arad] at this ⊢
  --> this : … ≤ |top_q s k j| * (top_rad k j 1 / ↑top_L * (2 * |top_amid k j| + top_rad k j 1 / ↑top_L))
  --> ⊢ (long)
  push_cast
  linear_combination this / 4 + top_p s k j * e
theorem variational {e : ℝ} {m : ℕ} (hB : Sys.Poly fun _ => B) (β0 : 0 < top_beta) (jets : ∀ k < 3, ∀ j < 4, Jets B k (j + 1))
    (he : top_hi 1 - top_lo 0 ≤ e * top_L) (hm : Even m) (m2 : 2 ≤ m) : Real.exp (-e * (m * top_L * top_beta)) ≤ Z 0 0 0 m top_L top_beta := by
  obtain ⟨F, _, _, ⟨hF, -⟩, f, -⟩ := jets 0 (by omega) 0 (by omega)
  --> F : ℝ;  hF : chainZ B (fam_resp (0 + 1)) (fam_sign (0 + 1)) top_beta 0 0 = Real.exp (-top_beta * F)
  --> f : |F - top_mid 0 (0 + 1) 0| ≤ top_rad 0 (0 + 1) 0
  obtain ⟨G, _, _, ⟨hG, -⟩, g, -⟩ := jets 1 (by omega) 0 (by omega)
  --> G : ℝ;  hG : chainZ B (fam_resp (0 + 1)) (fam_sign (0 + 1)) top_beta 1 0 = Real.exp (-top_beta * G)
  --> g : |G - top_mid 1 (0 + 1) 0| ≤ top_rad 1 (0 + 1) 0
  rw [chainZ_zero] at hF hG
  --> hF : chainZ B 1 1 top_beta 0 0 = Real.exp (-top_beta * F)
  --> hG : chainZ B 1 1 top_beta 1 0 = Real.exp (-top_beta * G)
  have Z0 := hF.trans_ne (Real.exp_ne_zero _)
  --> Z0 : chainZ B 1 1 top_beta 0 0 ≠ 0
  refine le_trans ?_ (le_of_tendsto_of_tendsto ((tendsto_moment (k := 1) hB β0 Z0 1 (by omega)).pow m) (tendsto_rowT_pow 0 _ β0.le m2)
    ((norm_unit hB β0 Z0).mono fun n hn => ?_))
  --> ⊢ Real.exp (-e * (↑m * ↑top_L * top_beta)) ≤ moment B top_beta 1 1 ^ m
  · simp only [moment, hF, hG, inv_one, one_pow, mul_one, ← Real.exp_neg, ← Real.exp_add, ← Real.exp_nat_mul, Real.exp_le_exp]
    --> ⊢ -e * (↑m * ↑top_L * top_beta) ≤ ↑m * (-(-top_beta * F) + -top_beta * G)
    rw [top_hi, top_lo] at he
    --> he : top_mid 1 1 0 + top_rad 1 1 0 - (top_mid 0 1 0 - top_rad 0 1 0) ≤ e * ↑top_L
    linear_combination m * top_beta * (he + le_of_abs_le g + neg_le_of_abs_le f)
  --> n : ℕ;  hn : ‖unit B top_beta n‖ ^ 2 = 1
  --> ⊢ (fun x => ⟪nvec B top_beta 1 1 ((1 + 1) / 2) 0 x, nvec B top_beta 1 1 (1 / 2) 0 x⟫ ^ m) n ≤ (fun n => (rowT top_L top_beta n ^ m * rowD 0 top_L n).trace) n
  · have := Obs.abs_form_le (rowT top_L top_beta n) (unit B top_beta n)
    --> this : |(unit B top_beta n).ofLp ⬝ᵥ rowT top_L top_beta n *ᵥ (unit B top_beta n).ofLp| ≤ ‖rowT top_L top_beta n‖ * (unit B top_beta n).ofLp ⬝ᵥ (unit B top_beta n).ofLp
    rw [Obs.dot_self_eq, hn, mul_one] at this
    --> this : |(unit B top_beta n).ofLp ⬝ᵥ rowT top_L top_beta n *ᵥ (unit B top_beta n).ofLp| ≤ ‖rowT top_L top_beta n‖
    simp only [Nat.reduceAdd, Nat.reduceDiv, nvec_zero, rowD_zero, mul_one, opT, inv_one, one_smul]
    --> ⊢ ⟪(toEuclideanLin (rowT top_L top_beta n)) (unit B top_beta n), unit B top_beta n⟫ ^ m ≤ (rowT top_L top_beta n ^ m).trace
    rw [real_inner_comm, inner_eq, ← hm.pow_abs]
    --> ⊢ |(unit B top_beta n).ofLp ⬝ᵥ (… (unit B top_beta n)).ofLp| ^ m ≤ (rowT top_L top_beta n ^ m).trace
    exact (pow_le_pow_left₀ (abs_nonneg _) this m).trans (Obs.norm_pow_le_trace (rowT_isSymm ..) hm (by omega))
theorem tendsto_resid (hB : Sys.Poly fun _ => B) (β0 : 0 < top_beta) (Z0 : chainZ B 1 1 top_beta 0 0 ≠ 0) :
    Tendsto (fun n => ‖resid B ρ n‖ ^ 2) atTop (𝓝 (moment B top_beta ρ 2 - 2 * moment B top_beta ρ 1 + 1)) := by
  have t (k) := tendsto_moment (k := k) hB β0 Z0 ρ
  --> t : ∀ k < 3, Tendsto (fun n => ⟪nvec B top_beta ρ 1 ((k + 1) / 2) 0 n, nvec B top_beta ρ 1 (k / 2) 0 n⟫) atTop (𝓝 (moment B top_beta ρ k))
  simpa only [resid, norm_sub_sq_real, Nat.reduceAdd, Nat.reduceDiv, nvec_zero, real_inner_self_eq_norm_sq, show moment B top_beta ρ 0 = 1 by simp [moment, Z0]]
    using ((t 2 (by omega)).sub ((t 1 (by omega)).const_mul 2)).add (t 0 (by omega))
theorem exp_room {θ b W X x m : ℝ} (θ0 : 0 < θ) (θ1 : θ ≤ b) (W0 : 0 ≤ W) (hW : b ^ 2 * (X.exp - 1) ≤ W) (e : m = θ ^ 2 * x.exp) : m * (X - x + 1) ≤ θ ^ 2 + W := by
  grw [e, Real.add_one_le_exp, mul_assoc, ← Real.exp_add, add_sub_cancel, ← sub_le_iff_le_add', ← mul_sub_one]
  --> ⊢ θ ^ 2 * (Real.exp X - 1) ≤ W
  obtain h | h := le_total 0 (X.exp - 1)
  --> h : 0 ≤ Real.exp X - 1
  exacts [by grw [θ1, hW], by grw [h, mul_zero, W0]]
namespace Known
variable (h : Known B ρ)
include h
theorem moment_zero : moment B top_beta ρ 0 = 1 := by simp [moment, h.Z0]
theorem tendsto_resid : type_of% (Top.tendsto_resid (ρ := ρ) h.hB h.β0 h.Z0) := Top.tendsto_resid h.hB h.β0 h.Z0
theorem tendsto_term (hj : j = 1 ∨ j = 3) (k) (hk : k < 3) (p q : ℝ) : ∃ τ, |τ - top_tmid k j p q| ≤ top_trad k j p q ∧
    (∀ s < 2, p = top_p s k j ∧ q = top_q s k j → τ + (saving B s k j + saving B s k (j + 1)) ≤ top_tmid k j p q + top_trad k j p q) ∧
    Tendsto (term B ρ k j p q) atTop (𝓝 (moment B top_beta ρ k * τ)) := by
  obtain ⟨F0, F1, F2, hF, -, f1, f2, f⟩ : Jets B k j := by obtain rfl | rfl := hj <;> exact h.jets k hk _ (by omega)
  obtain ⟨G0, G1, G2, hG, -, g1, g2, g⟩ := h.jets k hk j (by omega)
  --> G0 G1 G2 : ℝ
  --> hG : HasJet (chainZ B (fam_resp (j + 1)) (fam_sign (j + 1)) top_beta k) top_beta G0 G1 G2
  --> g1 : |G1 - top_mid k (j + 1) 1| ≤ top_rad k (j + 1) 1
  --> g2 : |G2 - top_mid k (j + 1) 2| ≤ top_rad k (j + 1) 2
  --> g : ∀ s < 2, top_gain Case.luck s k (j + 1) ≤ top_spare Case.luck s k (j + 1) 0 G0 + top_spare Case.luck s k (j + 1) 1 G1 + top_spare Case.luck s k (j + 1) 2 G2
  have e : fam_resp (j + 1) = fam_resp j ∧ fam_sign j = 1 ∧ fam_sign (j + 1) = -1 ∧
      ∀ i, top_shift i (j + 1) = top_shift i j := by
    obtain rfl | rfl := hj <;> simp [fam_resp, fam_sign, top_shift]
  obtain ⟨a, u⟩ := near_au h.β0 f1 f2
  --> a : |top_shift ((k + 1) / 2) j + fam_sign j * top_shift (k / 2) j - F1 / ↑top_L - top_amid k j| ≤ top_arad k j
  --> u : |(top_shift ((k + 1) / 2) j + fam_sign j * top_shift (k / 2) j - F1 / ↑top_L) ^ 2 / 4 - F2 / (2 * ↑top_L * top_V) - top_umid k j| ≤ top_urad k j
  obtain ⟨-, v⟩ := near_au h.β0 g1 g2
  --> v : |(top_shift ((k + 1) / 2) (j + 1) + fam_sign (j + 1) * top_shift (k / 2) (j + 1) - G1 / ↑top_L) ^ 2 / 4 - G2 / (2 * ↑top_L * top_V) - top_umid k (j + 1)| ≤ top_urad k (j + 1)
  simp only [e] at hF hG a u v
  --> hF : HasJet (chainZ B (fam_resp j) 1 top_beta k) top_beta F0 F1 F2
  --> hG : HasJet (chainZ B (fam_resp j) (-1) top_beta k) top_beta G0 G1 G2
  --> a : |top_shift ((k + 1) / 2) j + 1 * top_shift (k / 2) j - F1 / ↑top_L - top_amid k j| ≤ top_arad k j
  --> u : |(top_shift ((k + 1) / 2) j + 1 * top_shift (k / 2) j - F1 / ↑top_L) ^ 2 / 4 - F2 / (2 * ↑top_L * top_V) - top_umid k j| ≤ top_urad k j
  --> v : |(top_shift ((k + 1) / 2) j + -1 * top_shift (k / 2) j - G1 / ↑top_L) ^ 2 / 4 - G2 / (2 * ↑top_L * top_V) - top_umid k (j + 1)| ≤ top_urad k (j + 1)
  refine ⟨_, ?_, ?_, tendsto_pair h.hB h.β0 h.Z0 h.L0 hk hF hG _ _ p q⟩
  --> ⊢ |p * (top_shift ((k + 1) / 2) j + 1 * top_shift (k / 2) j - F1 / ↑top_L) + q * ((top_shift ((k + 1) / 2) j + 1 * top_shift (k / 2) j - F1 / ↑top_L) ^ 2 / 4 - F2 / (2 * ↑top_L * (↑top_L * top_beta)) - ((top_shift ((k + 1) / 2) j + -1 * top_shift (k / 2) j - G1 / ↑top_L) ^ 2 / 4 - G2 / (2 * ↑top_L * (↑top_L * top_beta)))) - top_tmid k j p q| ≤ top_trad k j p q
  · exact near_lin a u v
  --> ⊢ ∀ s < 2, p = top_p s k j ∧ q = top_q s k j → p * (top_shift ((k + 1) / 2) j + 1 * top_shift (k / 2) j - F1 / ↑top_L) + q * ((top_shift ((k + 1) / 2) j + 1 * top_shift (k / 2) j - F1 / ↑top_L) ^ 2 / 4 - F2 / (2 * ↑top_L * (↑top_L * top_beta)) - ((top_shift ((k + 1) / 2) j + -1 * top_shift (k / 2) j - G1 / ↑top_L) ^ 2 / 4 - G2 / (2 * ↑top_L * (↑top_L * top_beta)))) + … ≤ top_tmid k j p q + top_trad k j p q
  rintro s hs ⟨rfl, rfl⟩
  --> s : ℕ;  hs : s < 2
  --> ⊢ top_p s k j * … + top_q s k j * … + … ≤ top_tmid k j (top_p s k j) (top_q s k j) + top_trad k j (top_p s k j) (top_q s k j)
  have x := add_le_add (spare_le s (F2 := F2) h.β0 f1) (spare_le s (F2 := G2) h.β0 g1)
  have : top_p s k (j + 1) = 0 ∧ top_q s k (j + 1) = -top_q s k j := by obtain rfl | rfl := hj <;> simp [top_p, top_q, fam_sign]
  simp only [e, this, abs_neg, abs_zero, top_V] at x
  simp only [saving, top_tmid, top_trad]
  --> ⊢ … + (top_gain Case.luck s k j - top_spare Case.luck s k j 0 (free B k) + (top_gain Case.luck s k (j + 1) - top_spare Case.luck s k (j + 1) 0 (free B k))) ≤ top_p s k j * top_amid k j + top_q s k j * (top_umid k j - top_umid k (j + 1)) + (|top_p s k j| * top_arad k j + |top_q s k j| * (top_urad k j + top_urad k (j + 1)))
  linear_combination x + f s hs + g s hs - congrArg (top_spare Case.luck s k j 0) (free_eq h.β0 hF.1) - congrArg (top_spare Case.luck s k (j + 1) 0) (free_eq h.β0 hG.1)
theorem lin_saving (hj : j = 1 ∨ j = 3) {p0 p1 p2 q0 q1 q2 c : ℝ} (x : ℕ → ℝ) (hc : top_lin j p0 p1 p2 q0 q1 q2 < c)
    (hx : x = 0 ∨ ∃ s < 2, x = (fun k => saving B s k j + saving B s k (j + 1)) ∧
      (p0 = top_p s 0 j ∧ q0 = top_q s 0 j) ∧ (p1 = top_p s 1 j ∧ q1 = top_q s 1 j) ∧ p2 = top_p s 2 j ∧ q2 = top_q s 2 j) :
    ∀ᶠ n in atTop, term B ρ 0 j p0 q0 n + term B ρ 1 j p1 q1 n + term B ρ 2 j p2 q2 n ≤ c - (x 0 + x 1 + x 2) := by
  obtain ⟨τ0, n0, s0, t0⟩ := h.tendsto_term hj 0 (by omega) p0 q0
  --> τ0 : ℝ;  n0 : |τ0 - top_tmid 0 j p0 q0| ≤ top_trad 0 j p0 q0
  --> s0 : ∀ s < 2, p0 = top_p s 0 j ∧ q0 = top_q s 0 j → τ0 + (saving B s 0 j + saving B s 0 (j + 1)) ≤ top_tmid 0 j p0 q0 + top_trad 0 j p0 q0
  --> t0 : Tendsto (term B ρ 0 j p0 q0) atTop (𝓝 (moment B top_beta ρ 0 * τ0))
  obtain ⟨τ1, n1, s1, t1⟩ := h.tendsto_term hj 1 (by omega) p1 q1
  --> τ1 : ℝ;  n1 : |τ1 - top_tmid 1 j p1 q1| ≤ top_trad 1 j p1 q1
  --> s1 : ∀ s < 2, p1 = top_p s 1 j ∧ q1 = top_q s 1 j → τ1 + (saving B s 1 j + saving B s 1 (j + 1)) ≤ top_tmid 1 j p1 q1 + top_trad 1 j p1 q1
  --> t1 : Tendsto (term B ρ 1 j p1 q1) atTop (𝓝 (moment B top_beta ρ 1 * τ1))
  obtain ⟨τ2, n2, s2, t2⟩ := h.tendsto_term hj 2 (by omega) p2 q2
  --> τ2 : ℝ;  n2 : |τ2 - top_tmid 2 j p2 q2| ≤ top_trad 2 j p2 q2
  --> s2 : ∀ s < 2, p2 = top_p s 2 j ∧ q2 = top_q s 2 j → τ2 + (saving B s 2 j + saving B s 2 (j + 1)) ≤ top_tmid 2 j p2 q2 + top_trad 2 j p2 q2
  --> t2 : Tendsto (term B ρ 2 j p2 q2) atTop (𝓝 (moment B top_beta ρ 2 * τ2))
  refine ((t0.add t1).add t2).eventually_le_const ((sub_lt_sub_right hc _).trans_le' ?_)
  --> ⊢ moment B top_beta ρ 0 * τ0 + moment B top_beta ρ 1 * τ1 + moment B top_beta ρ 2 * τ2 ≤ top_lin j p0 p1 p2 q0 q1 q2 - (x 0 + x 1 + x 2)
  have a := mul_le_of_near (y := τ1 + 2 * τ2) (m := top_tmid 1 j p1 q1 + 2 * top_tmid 2 j p2 q2)
    (r := top_trad 1 j p1 q1 + 2 * top_trad 2 j p2 q2) h.Th (by
      --> ⊢ |τ1 + 2 * τ2 - (top_tmid 1 j p1 q1 + 2 * top_tmid 2 j p2 q2)| ≤ top_trad 1 j p1 q1 + 2 * top_trad 2 j p2 q2
      grw [add_sub_add_comm, ← mul_sub, abs_add_le, abs_mul, n1, n2, abs_two])
  --> a : (moment B top_beta ρ 1 - 1) * (τ1 + 2 * τ2) ≤ top_Th * (|top_tmid 1 j p1 q1 + 2 * top_tmid 2 j p2 q2| + (top_trad 1 j p1 q1 + 2 * top_trad 2 j p2 q2))
  have b := mul_le_of_near ((abs_of_nonneg (ge_of_tendsto' h.tendsto_resid fun _ => sq_nonneg _)).trans_le h.R.le) n2
  --> b : (moment B top_beta ρ 2 - 2 * moment B top_beta ρ 1 + 1) * τ2 ≤ top_R * (|top_tmid 2 j p2 q2| + top_trad 2 j p2 q2)
  simp only [top_lin, h.moment_zero]
  --> ⊢ 1 * τ0 + moment B top_beta ρ 1 * τ1 + moment B top_beta ρ 2 * τ2 ≤ top_tmid 0 j p0 q0 + top_tmid 1 j p1 q1 + top_tmid 2 j p2 q2 + (top_trad 0 j p0 q0 + top_trad 1 j p1 q1 + top_trad 2 j p2 q2) + top_Th * (|top_tmid 1 j p1 q1 + 2 * top_tmid 2 j p2 q2| + (top_trad 1 j p1 q1 + 2 * top_trad 2 j p2 q2)) + top_R * (|top_tmid 2 j p2 q2| + top_trad 2 j p2 q2) - (x 0 + x 1 + x 2)
  obtain rfl | ⟨s, l, rfl, e⟩ := hx
  --> ⊢ … ≤ … - (0 0 + 0 1 + 0 2)
  · simp only [Pi.zero_apply]
    --> ⊢ … ≤ … - (0 + 0 + 0)
    linear_combination a + b + le_of_abs_le n0 + le_of_abs_le n1 + le_of_abs_le n2
  --> s : ℕ;  l : s < 2
  --> e : (p0 = top_p s 0 j ∧ q0 = top_q s 0 j) ∧ (p1 = top_p s 1 j ∧ q1 = top_q s 1 j) ∧ p2 = top_p s 2 j ∧ q2 = top_q s 2 j
  --> ⊢ … ≤ … - ((fun k => saving B s k j + saving B s k (j + 1)) 0 + (fun k => saving B s k j + saving B s k (j + 1)) 1 + (fun k => saving B s k j + saving B s k (j + 1)) 2)
  · linear_combination a + b + s0 s l e.1 + s1 s l e.2.1 + s2 s l e.2.2
theorem lin (hj : j = 1 ∨ j = 3) {p0 p1 p2 q0 q1 q2 c : ℝ} (hc : top_lin j p0 p1 p2 q0 q1 q2 < c) :
    ∀ᶠ n in atTop, term B ρ 0 j p0 q0 n + term B ρ 1 j p1 q1 n + term B ρ 2 j p2 q2 n ≤ c := by
  simpa using h.lin_saving hj 0 hc (.inl rfl)
theorem fam (hj : j = 1 ∨ j = 3) {g k l c : ℝ} (x : ℕ → ℝ) (hc : top_fam j g k l < c)
    (hx : x = 0 ∨ ∃ s < 2, x = (fun k => saving B s k j + saving B s k (j + 1)) ∧ g = (if j = 1 then 2 * (s : ℝ) - 1 else 0) ∧ k = top_mul s j ∧ l = top_mul s (j + 1)) : ∀ᶠ n in atTop,
    let q := dvec B ρ j 1 n - dvec B ρ j 0 n
    g * (⟪unit B top_beta n, q⟫ + ⟪resid B ρ n, dvec B ρ j 0 n⟫) + k * ⟪resid B ρ n, q⟫ + l * ‖q‖ ^ 2 ≤ c - (x 0 + x 1 + x 2) := by
  refine (h.lin_saving hj x hc (hx.imp_right ?_)).mono fun n hn => le_of_eq_of_le ?_ hn
  --> ⊢ (∃ s < 2, (x = fun k => saving B s k j + saving B s k (j + 1)) ∧ (g = if j = 1 then 2 * ↑s - 1 else 0) ∧ k = top_mul s j ∧ l = top_mul s (j + 1)) → ∃ s < 2, (x = fun k => saving B s k j + saving B s k (j + 1)) ∧ (k / 2 - g = top_p s 0 j ∧ l = top_q s 0 j) ∧ (g - k = top_p s 1 j ∧ -2 * l = top_q s 1 j) ∧ k / 2 = top_p s 2 j ∧ l = top_q s 2 j
  · rintro ⟨s, l, e, f⟩
    --> hc : top_fam j g k l✝ < c;  hx : x = 0 ∨ ∃ s < 2, … ∧ … ∧ k = top_mul s j ∧ l✝ = top_mul s (j + 1)
    --> s : ℕ;  l : s < 2;  e : x = fun k => saving B s k j + saving B s k (j + 1)
    --> f : (g = if j = 1 then 2 * ↑s - 1 else 0) ∧ k = top_mul s j ∧ l✝ = top_mul s (j + 1)
    --> ⊢ ∃ s < 2, … ∧ (k / 2 - g = top_p s 0 j ∧ l✝ = top_q s 0 j) ∧ (g - k = top_p s 1 j ∧ -2 * l✝ = top_q s 1 j) ∧ k / 2 = top_p s 2 j ∧ l✝ = top_q s 2 j
    refine ⟨s, l, e, ?_⟩
    --> ⊢ (k / 2 - g = top_p s 0 j ∧ l✝ = top_q s 0 j) ∧ (g - k = top_p s 1 j ∧ -2 * l✝ = top_q s 1 j) ∧ k / 2 = top_p s 2 j ∧ l✝ = top_q s 2 j
    obtain rfl | rfl := hj <;> interval_cases s <;> norm_num [f, top_p, top_q, top_diff, fam_sign] <;> and_intros <;> ring
  --> n : ℕ
  --> hn : term B ρ 0 j (k / 2 - g) l n + term B ρ 1 j (g - k) (-2 * l) n + term B ρ 2 j (k / 2) l n ≤ c - (x 0 + x 1 + x 2)
  --> ⊢ g * (⟪unit B top_beta n, dvec B ρ j 1 n - dvec B ρ j 0 n⟫ + ⟪resid B ρ n, dvec B ρ j 0 n⟫) + k * ⟪resid B ρ n, dvec B ρ j 1 n - dvec B ρ j 0 n⟫ + l * ‖dvec B ρ j 1 n - dvec B ρ j 0 n‖ ^ 2 = term B ρ 0 j (k / 2 - g) l n + term B ρ 1 j (g - k) (-2 * l) n + term B ρ 2 j (k / 2) l n
  simp only [term, resid, Nat.reduceAdd, Nat.reduceDiv, nvec_zero]
  generalize opT _ _ _ _ _ = w
  --> w : Space top_L n  ⊢ (long)
  generalize unit B _ _ = x
  --> hx : x✝ = 0 ∨ ∃ s < 2, (x✝ = …) ∧ …;  hn : … ≤ c - (x✝ 0 + x✝ 1 + x✝ 2);  x : Space top_L n
  --> ⊢ g * (⟪x, dvec B ρ j 1 n - dvec B ρ j 0 n⟫ + ⟪w - x, dvec B ρ j 0 n⟫) + k * ⟪w - x, dvec B ρ j 1 n - dvec B ρ j 0 n⟫ + … = (k / 2 - g) * (⟪dvec B ρ j 0 n, x⟫ + ⟪x, dvec B ρ j 0 n⟫) + l * ⟪dvec B ρ j 0 n, dvec B ρ j 0 n⟫ + ((g - k) * (⟪dvec B ρ j 1 n, x⟫ + ⟪w, dvec B ρ j 0 n⟫) + -2 * l * ⟪dvec B ρ j 1 n, dvec B ρ j 0 n⟫) + (k / 2 * (⟪dvec B ρ j 1 n, w⟫ + ⟪w, dvec B ρ j 1 n⟫) + l * ⟪dvec B ρ j 1 n, dvec B ρ j 1 n⟫)
  generalize dvec B ρ j 0 n = x'
  --> x' : Space top_L n
  --> ⊢ g * (⟪x, dvec B ρ j 1 n - x'⟫ + ⟪w - x, x'⟫) + k * ⟪w - x, dvec B ρ j 1 n - x'⟫ + l * ‖dvec B ρ j 1 n - x'‖ ^ 2 = (k / 2 - g) * (⟪x', x⟫ + ⟪x, x'⟫) + l * ⟪x', x'⟫ + ((g - k) * (⟪dvec B ρ j 1 n, x⟫ + ⟪w, x'⟫) + -2 * l * ⟪dvec B ρ j 1 n, x'⟫) + …
  generalize dvec B ρ j 1 n = w'
  --> w' : Space top_L n
  --> ⊢ g * (⟪x, w' - x'⟫ + ⟪w - x, x'⟫) + k * ⟪w - x, w' - x'⟫ + l * ‖w' - x'‖ ^ 2 = … + ((g - k) * (⟪w', x⟫ + ⟪w, x'⟫) + -2 * l * ⟪w', x'⟫) + (k / 2 * (⟪w', w⟫ + ⟪w, w'⟫) + l * ⟪w', w'⟫)
  simp only [norm_sub_sq_real, inner_sub_left, inner_sub_right, real_inner_self_eq_norm_sq, real_inner_comm x x',
    real_inner_comm x w', real_inner_comm w w']
  --> ⊢ g * (⟪x, w'⟫ - ⟪x, x'⟫ + (⟪w, x'⟫ - ⟪x, x'⟫)) + k * (⟪w, w'⟫ - ⟪x, w'⟫ - (⟪w, x'⟫ - ⟪x, x'⟫)) + l * (‖w'‖ ^ 2 - 2 * ⟪w', x'⟫ + ‖x'‖ ^ 2) = (k / 2 - g) * (⟪x, x'⟫ + ⟪x, x'⟫) + l * ‖x'‖ ^ 2 + ((g - k) * (⟪x, w'⟫ + ⟪w, x'⟫) + -2 * l * ⟪w', x'⟫) + (k / 2 * (⟪w, w'⟫ + ⟪w, w'⟫) + l * ‖w'‖ ^ 2)
  ring
end Known
variable {e : ℝ} (facts : Facts_Top_Num) (iso : Isolated top_L top_beta e top_eta top_t top_eps) (he : top_elo ≤ e)
  (hB : Sys.Poly fun _ => B) (par : HasParity (B 0))
  (jets : ∀ k < 3, ∀ j < 4, Jets B k (j + 1))
include facts iso he hB par jets
theorem known : Known B (Real.exp (-e * (top_L * top_beta))) ∧ (top_Th < 1 → e * top_V ∈
    Set.Icc (top_beta * (top_lo 1 - top_hi 0) + Real.log (1 - top_Th)) (top_beta * (top_hi 1 - top_lo 0) + top_eta)) := by
  obtain ⟨⟨L0, β0, t0, t1, η0, η1, -⟩, ⟨W0, hW, ηΘ, hΘ⟩, ⟨hR, -⟩, -⟩ := facts
  --> L0 : 0 < top_L;  β0 : 0 < top_beta;  t0 : 0 ≤ top_t;  t1 : top_t < 1;  η0 : 0 ≤ top_eta
  --> η1 : top_eta ≤ 1e-3;  W0 : 0 ≤ top_W
  --> hW : (1 + top_eta) ^ 2 * (Real.exp (top_beta * (2 * top_hi 1 - top_lo 0 - top_lo 2)) - 1) ≤ top_W
  --> ηΘ : top_eta ≤ top_Th
  --> hΘ : top_W + 2 * top_eta < top_Th * (Real.exp (top_elo * top_V - top_beta * (top_hi 1 - top_lo 0)) - top_t)
  --> hR : top_Th ^ 2 + top_W < top_R
  have (k) (hk : k < 3) : ∃ F, chainZ B 1 1 top_beta k 0 = Real.exp (-top_beta * F) ∧ top_lo k ≤ F ∧ F ≤ top_hi k := by
    obtain ⟨F, _, _, hF, f, -⟩ := jets k hk 0 (by omega)
    --> F : ℝ;  hF : HasJet (chainZ B (fam_resp (0 + 1)) (fam_sign (0 + 1)) top_beta k) top_beta F w✝¹ w✝
    --> f : |F - top_mid k (0 + 1) 0| ≤ top_rad k (0 + 1) 0
    exact ⟨F, (chainZ_zero ..).symm.trans hF.1, sub_le_of_abs_sub_le_left f, sub_le_iff_le_add'.1 (le_of_abs_le f)⟩
  choose! F hF lo hi using this
  --> F : ℕ → ℝ;  hF : ∀ k < 3, chainZ B 1 1 top_beta k 0 = Real.exp (-top_beta * F k)
  --> lo : ∀ k < 3, top_lo k ≤ F k;  hi : ∀ k < 3, F k ≤ top_hi k
  have Θ0 := η0.trans ηΘ
  --> Θ0 : 0 ≤ top_Th
  obtain ⟨e1, ⟨θ0, θ1⟩, e2⟩ := temple hB β0 iso par hF rfl t0 t1.le η0 (η1.trans (by norm_num)) W0
    (by grw [hi 1 (by omega), ← lo 0 (by omega), ← lo 2 (by omega), hW]) ηΘ
    (by grw [hi 1 (by omega), ← lo 0 (by omega), ← he]; /-> ⊢ top_W + 2 * top_eta < top_Th * (Real.exp (top_elo * (↑top_L * top_beta) - top_beta * (top_hi 1 - top_lo 0)) - top_t) -/ exact hΘ)
  --> e1 : moment B top_beta (Real.exp (-e * (↑top_L * top_beta))) 1 = Real.exp (e * (↑top_L * top_beta) - top_beta * (F 1 - F 0))
  --> e2 : moment B top_beta (Real.exp (-e * (↑top_L * top_beta))) 2 ≤ Real.exp (e * (↑top_L * top_beta) - top_beta * (F 1 - F 0)) ^ 2 + top_W
  --> θ0 : 1 - top_Th ≤ Real.exp (e * (↑top_L * top_beta) - top_beta * (F 1 - F 0))
  --> θ1 : Real.exp (e * (↑top_L * top_beta) - top_beta * (F 1 - F 0)) ≤ 1 + top_eta
  have Th : |Real.exp (e * (top_L * top_beta) - top_beta * (F 1 - F 0)) - 1| ≤ top_Th :=
    abs_le.2 ⟨by linarith only [θ0], by linarith only [θ1, ηΘ]⟩
  have Z0 := (hF 0 (by omega)).trans_ne (Real.exp_ne_zero _)
  --> Z0 : chainZ B 1 1 top_beta 0 0 ≠ 0
  have m0 : 0 ≤ moment B top_beta (Real.exp (-e * (top_L * top_beta))) 2 - 2 * _ + 1 := ge_of_tendsto' (tendsto_resid hB β0 Z0) fun _ => sq_nonneg _
  --> m0 : 0 ≤ moment B top_beta (Real.exp (-e * (↑top_L * top_beta))) 2 - 2 * moment B top_beta (Real.exp (-e * (↑top_L * top_beta))) 1 + 1
  grw [← Th, sq_abs] at hR
  --> hR : (Real.exp (e * (↑top_L * top_beta) - top_beta * (F 1 - F 0)) - 1) ^ 2 + top_W < top_R
  refine ⟨⟨hB, L0, β0, Z0, jets, e1 ▸ Th, ?_, ?_⟩, fun h => ⟨?_, ?_⟩⟩
  --> ⊢ moment B top_beta … 2 - 2 * moment B top_beta (Real.exp (-e * (↑top_L * top_beta))) 1 + 1 < top_R
  · linear_combination hR + e2 - 2 * e1
  --> ⊢ moment B top_beta … 2 - 2 * moment B top_beta (Real.exp (-e * (↑top_L * top_beta))) 1 + 1 < top_R - room B
  · have e2 : moment B top_beta (Real.exp (-e * (top_L * top_beta))) 2 =
        Real.exp (e * (top_L * top_beta) - top_beta * (F 1 - F 0)) ^ 2 * Real.exp (top_beta * (2 * F 1 - F 0 - F 2)) := by
      simp only [moment, hF, Nat.reduceLT, ← Real.exp_neg, ← Real.exp_nat_mul, ← Real.exp_add, Real.exp_eq_exp]
      --> ⊢ -(-top_beta * F 0) + ↑2 * -(-e * (↑top_L * top_beta)) + -top_beta * F 2 = ↑2 * … + top_beta * (2 * F 1 - F 0 - F 2)
      ring
    have l : top_beta * (2 * F 1 - F 0 - F 2) ≤ top_beta * (2 * top_hi 1 - top_lo 0 - top_lo 2) := by grw [hi 1 (by omega), lo 0 (by omega), lo 2 (by omega)]
    simp only [room, fun k h => free_eq β0 (hF k h), Nat.reduceLT]
    --> ⊢ … < top_R - (1 - 2 * top_Th) * (top_beta * (2 * top_hi 1 - top_lo 0 - top_lo 2) - top_beta * (2 * F 1 - F 0 - F 2))
    linear_combination hR - 2 * e1 + exp_room (Real.exp_pos _) θ1 W0 hW e2 + mul_le_mul_of_nonneg_right
      (show 1 - 2 * top_Th ≤ moment B top_beta (Real.exp (-e * (top_L * top_beta))) 2 by linarith only [m0, e1, θ0]) (sub_nonneg.2 l)
  --> h : top_Th < 1  ⊢ top_beta * (top_lo 1 - top_hi 0) + Real.log (1 - top_Th) ≤ e * top_V
  · grw [lo 1 (by omega), ← hi 0 (by omega), (Real.log_le_iff_le_exp (sub_pos.2 h)).2 θ0, add_sub_cancel, top_V]
  --> h : top_Th < 1  ⊢ e * top_V ≤ top_beta * (top_hi 1 - top_lo 0) + top_eta
  · grw [← hi 1 (by omega), lo 0 (by omega), top_V]
    --> ⊢ e * (↑top_L * top_beta) ≤ top_beta * (F 1 - F 0) + top_eta
    linear_combination (Real.add_one_le_exp _).trans θ1
theorem side (s : ℕ) (hs : s < 2) : (2 * s - 1) * (value - top_mu ^ 2) ≤ top_D s + top_eps := by
  have h := (known facts iso he hB par jets).1
  --> h : Known B (Real.exp (-e * (↑top_L * top_beta)))
  obtain ⟨⟨L0, β0, t0, t1, η0, η1, μ0, μ1⟩, -, ⟨-, K0, K1, hK⟩, ⟨hy, S0, hS, P0, hP⟩, ⟨cm0, hcm, X0, hX, hA⟩, cert, -⟩ := facts
  --> L0 : 0 < top_L;  β0 : 0 < top_beta;  t0 : 0 ≤ top_t;  t1 : top_t < 1;  η0 : 0 ≤ top_eta
  --> η1 : top_eta ≤ 1e-3;  μ0 : 0 < top_mu;  μ1 : top_mu ≤ 0.5;  K0 : 0 ≤ top_K;  K1 : top_K < 1
  --> hK : top_R ≤ ((1 - top_t) * top_K) ^ 2;  hy : top_lin 1 0 0 0 1 0 0 < 0.25 ^ 2;  S0 : 0 ≤ top_S
  --> hS : top_lin 3 0 0 0 0 0 1 < top_S ^ 2;  P0 : 0 ≤ top_P;  hP : top_fam 3 0 0 1 < top_P ^ 2
  --> cm0 : 0 < top_cm;  hcm : top_S + 0.54 * top_K ≤ top_mu * (1 - top_K ^ 2 - top_eta - 2 * top_cm)
  --> X0 : 0 ≤ top_X
  --> hX : top_t ^ 2 * ((top_P + 2 * top_eta) ^ 2 / (1 - top_t) + 1 / top_V * top_K ^ 2) + 2 * (top_S ^ 2 + top_X ^ 2) / top_cm * top_K ^ 2 < (1 - top_t) * top_X ^ 2
  --> hA : (top_S + top_X) ^ 2 / top_cm ≤ top_A
  --> cert : ∀ s < 2, (psd 9 fun i j => top_form s i j) ∧ 0 ≤ top_D s ∧ ∀ luck < 64, 2 * top_mu * (top_total s - top_saved luck s) + 3 * top_eta < top_D s * (1 - top_K ^ 2)
  obtain ⟨cert, D0, hD⟩ := cert s hs
  --> cert : psd 9 fun i j => top_form s i j;  D0 : 0 ≤ top_D s
  --> hD : ∀ luck < 64, 2 * top_mu * (top_total s - top_saved luck s) + 3 * top_eta < top_D s * (1 - top_K ^ 2)
  obtain ⟨δ, δ0, hδ⟩ := exists_pos_mul_lt (sub_pos.2 (hD _ Case.lt)) (4 * top_mu)
  --> δ : ℝ;  δ0 : 0 < δ
  --> hδ : 4 * top_mu * δ < top_D s * (1 - top_K ^ 2) - (2 * top_mu * (top_total s - top_saved Case.luck s) + 3 * top_eta)
  unfold Isolated at iso
  --> iso : ∃ᶠ (n : ℕ) in atTop, ∃ a' u v su sv m, |m ^ 2 - value| ≤ top_eps ∧ Setup (opT top_L top_beta (Real.exp (-e * (↑top_L * top_beta))) n) (opA top_L top_beta n) a' (evens top_L n) u v su sv m top_eta top_t (1 / (↑top_L * top_beta))
  generalize Real.exp _ = ρ at h iso
  --> ρ : ℝ;  h : Known B ρ
  --> iso : ∃ᶠ (n : ℕ) in atTop, ∃ a' u v su sv m, |m ^ 2 - value| ≤ top_eps ∧ Setup (opT top_L top_beta ρ n) (opA top_L top_beta n) a' (evens top_L n) u v su sv m top_eta top_t (1 / (↑top_L * top_beta))
  obtain ⟨n, ⟨a', u, v, su, sv, m, hm, setup⟩, hb, hR, sharp, hy, hS, hP, f1, f3⟩ := (iso.and_eventually <|
    (norm_unit hB β0 h.Z0).and <| (h.tendsto_resid.eventually_le_const h.R).and <| (h.tendsto_resid.eventually_le_const h.sharp).and <| (h.lin (.inl rfl) hy).and <|
    (h.lin (.inr rfl) hS).and <| (h.fam (.inr rfl) 0 hP (.inl rfl)).and <|
    (h.fam (.inl rfl) _ (lt_add_of_pos_right (top_fam 1 (2 * s - 1) (top_mul s 1) (top_mul s 2)) δ0) (.inr ⟨s, hs, rfl, rfl, rfl, rfl⟩)).and <|
    h.fam (.inr rfl) _ (lt_add_of_pos_right (top_fam 3 0 (top_mul s 3) (top_mul s 4)) δ0) (.inr ⟨s, hs, rfl, rfl, rfl, rfl⟩)).exists
  --> n : ℕ;  a' : Space top_L n →ₗ[ℝ] Space top_L n;  u v : Space top_L n;  su sv m : ℝ
  --> hm : |m ^ 2 - value| ≤ top_eps
  --> setup : Setup (opT top_L top_beta ρ n) (opA top_L top_beta n) a' (evens top_L n) u v su sv m top_eta top_t (1 / (↑top_L * top_beta))
  --> hb : ‖unit B top_beta n‖ ^ 2 = 1;  hR : ‖resid B ρ n‖ ^ 2 ≤ top_R
  --> sharp : ‖resid B ρ n‖ ^ 2 ≤ top_R - room B
  --> hy : term B ρ 0 1 0 1 n + term B ρ 1 1 0 0 n + term B ρ 2 1 0 0 n ≤ 0.25 ^ 2
  --> hS : term B ρ 0 3 0 0 n + term B ρ 1 3 0 0 n + term B ρ 2 3 0 1 n ≤ top_S ^ 2
  --> hP : have q := dvec B ρ 3 1 n - dvec B ρ 3 0 n; 0 * (⟪unit B top_beta n, q⟫ + ⟪resid B ρ n, dvec B ρ 3 0 n⟫) + 0 * ⟪resid B ρ n, q⟫ + 1 * ‖q‖ ^ 2 ≤ top_P ^ 2 - (0 0 + 0 1 + 0 2)
  --> f1 : have q := dvec B ρ 1 1 n - dvec B ρ 1 0 n; (2 * ↑s - 1) * (⟪unit B top_beta n, q⟫ + ⟪resid B ρ n, dvec B ρ 1 0 n⟫) + top_mul s 1 * ⟪resid B ρ n, q⟫ + top_mul s 2 * ‖q‖ ^ 2 ≤ top_fam 1 (2 * ↑s - 1) (top_mul s 1) (top_mul s 2) + δ - (saving B s 0 1 + saving B s 0 (1 + 1) + (saving B s 1 1 + saving B s 1 (1 + 1)) + (saving B s 2 1 + saving B s 2 (1 + 1)))
  --> f3 : have q := dvec B ρ 3 1 n - dvec B ρ 3 0 n; 0 * (⟪unit B top_beta n, q⟫ + ⟪resid B ρ n, dvec B ρ 3 0 n⟫) + top_mul s 3 * ⟪resid B ρ n, q⟫ + top_mul s 4 * ‖q‖ ^ 2 ≤ top_fam 3 0 (top_mul s 3) (top_mul s 4) + δ - (saving B s 0 3 + saving B s 0 (3 + 1) + (saving B s 1 3 + saving B s 1 (3 + 1)) + (saving B s 2 3 + saving B s 2 (3 + 1)))
  obtain ⟨d0, d1, dq⟩ : let b := unit B top_beta n; let T := opT top_L top_beta ρ n; let a := opA top_L top_beta n
      dvec B ρ 3 0 n = a b - top_mu • b ∧ dvec B ρ 3 1 n = a (T b) - top_mu • T b ∧
      dvec B ρ 1 1 n - dvec B ρ 1 0 n = a (T b) - top_mu • T b + (T (dvec B ρ 1 0 n) - dvec B ρ 1 0 n) := by
    simp only [dvec, fam_resp, top_shift, Nat.reduceLT, if_true, if_false, nvec_zero, nvec_one hB β0.le, map_add, map_smul]
    refine ⟨?_, ?_, ?_⟩ <;> module
  have dp : dvec B ρ 3 1 n - dvec B ρ 3 0 n = opA top_L top_beta n (resid B ρ n) - top_mu • resid B ρ n := by
    rw [d0, d1, resid, map_sub, smul_sub, sub_sub_sub_comm]
  simp only [term, zero_mul, Pi.zero_apply, sub_zero, zero_add, add_zero, one_mul, Nat.reduceAdd, Nat.reduceDiv, real_inner_self_eq_norm_sq, dp]
    at hy hS hP f1 f3
  --> f1 : (2 * ↑s - 1) * (⟪unit B top_beta n, dvec B ρ 1 1 n - dvec B ρ 1 0 n⟫ + ⟪resid B ρ n, dvec B ρ 1 0 n⟫) + top_mul s 1 * ⟪resid B ρ n, dvec B ρ 1 1 n - dvec B ρ 1 0 n⟫ + top_mul s 2 * ‖dvec B ρ 1 1 n - dvec B ρ 1 0 n‖ ^ 2 ≤ … - (saving B s 0 1 + saving B s 0 2 + (saving B s 1 1 + saving B s 1 2) + (saving B s 2 1 + saving B s 2 2))
  --> hy : ‖dvec B ρ 1 0 n‖ ^ 2 ≤ 0.25 ^ 2;  hS : ‖dvec B ρ 3 1 n‖ ^ 2 ≤ top_S ^ 2
  --> hP : ‖(opA top_L top_beta n) (resid B ρ n) - top_mu • resid B ρ n‖ ^ 2 ≤ top_P ^ 2
  --> f3 : top_mul s 3 * ⟪resid B ρ n, (opA top_L top_beta n) (resid B ρ n) - top_mu • resid B ρ n⟫ + top_mul s 4 * ‖(opA top_L top_beta n) (resid B ρ n) - top_mu • resid B ρ n‖ ^ 2 ≤ … - (saving B s 0 3 + saving B s 0 4 + (saving B s 1 3 + saving B s 1 4) + (saving B s 2 3 + saving B s 2 4))
  obtain ⟨x0, x1, v0, v1, w0, w1, c, G, hc, lo, hi⟩ := setup.main (r := resid B ρ n)
    ⟨t0, t1, η1, by positivity, μ0, μ1, cm0, hcm, X0, hX, hA⟩ par.mem hb rfl dq
    (le_of_sq_le_sq (hR.trans hK) (mul_nonneg (sub_nonneg.2 t1.le) K0)) hy (le_of_sq_le_sq (d1 ▸ hS) S0) (le_of_sq_le_sq hP P0)
  --> x0 x1 v0 v1 w0 w1 : Space top_L n;  c : ℝ
  --> G : Gram top_t (1 / (↑top_L * top_beta)) top_A top_eta (resid B ρ n) ((opA top_L top_beta n) (resid B ρ n) - top_mu • resid B ρ n) x0 x1 v0 v1 w0 w1
  --> hc : 1 - top_K ^ 2 ≤ c
  --> lo : 2 * top_mu * (⟪unit B top_beta n, dvec B ρ 1 1 n - dvec B ρ 1 0 n⟫ + ⟪resid B ρ n, dvec B ρ 1 0 n⟫ + ⟪x0, v1⟫ - 2 * ⟪x0, dvec B ρ 1 1 n - dvec B ρ 1 0 n⟫) - 3 * top_eta ≤ (m ^ 2 - top_mu ^ 2) * c
  --> hi : (m ^ 2 - top_mu ^ 2) * c ≤ 2 * top_mu * (⟪unit B top_beta n, dvec B ρ 1 1 n - dvec B ρ 1 0 n⟫ + ⟪resid B ρ n, dvec B ρ 1 0 n⟫ + ⟪x0, v1⟫ - 2 * ⟪x0, dvec B ρ 1 1 n - dvec B ρ 1 0 n⟫) + 1.01 * ‖dvec B ρ 1 1 n - dvec B ρ 1 0 n - v1‖ ^ 2 + 3 * top_eta
  have key := certificate cert G (dvec B ρ 1 1 n - dvec B ρ 1 0 n)
  grw [le_abs_self (top_mul s 0), sharp] at key
  have κ : 2 * top_mu * top_kappa s = 1.01 * s := by rw [top_kappa]; field_simp; /-> ⊢ 2 * 0.505 * ↑s = ↑s * 1.01 -/ ring
  generalize ‖_ - v1‖ ^ 2 = Q at hi key
  --> Q : ℝ;  hi : (m ^ 2 - top_mu ^ 2) * c ≤ … + 1.01 * Q + 3 * top_eta
  have c0 : 0 < c := (sub_pos.2 (pow_lt_one₀ K0 K1 two_ne_zero)).trans_le hc
  have both {x y z : ℝ} (lo : y - z ≤ x) (hi : x ≤ y + 1.01 * Q + z) : (2 * s - 1) * (x - y) ≤ 1.01 * s * Q + z := by
    interval_cases s
    --> hs : 0 < 2;  cert : psd 9 fun i j => top_form 0 i j;  D0 : 0 ≤ top_D 0
    --> hD : ∀ luck < 64, 2 * top_mu * (top_total 0 - top_saved luck 0) + 3 * top_eta < top_D 0 * (1 - top_K ^ 2)
    --> hδ : 4 * top_mu * δ < top_D 0 * (1 - top_K ^ 2) - (2 * top_mu * (top_total 0 - top_saved Case.luck 0) + 3 * top_eta)
    --> f1 : (2 * ↑0 - 1) * … + top_mul 0 1 * … + top_mul 0 2 * … ≤ top_fam 1 (2 * ↑0 - 1) (top_mul 0 1) (top_mul 0 2) + δ - (saving B 0 0 1 + saving B 0 0 2 + (saving B 0 1 1 + saving B 0 1 2) + (saving B 0 2 1 + saving B 0 2 2))
    --> f3 : top_mul 0 3 * … + top_mul 0 4 * … ≤ top_fam 3 0 (top_mul 0 3) (top_mul 0 4) + δ - (saving B 0 0 3 + saving B 0 0 4 + (saving B 0 1 3 + saving B 0 1 4) + (saving B 0 2 3 + saving B 0 2 4))
    --> κ : 2 * top_mu * top_kappa 0 = 1.01 * ↑0  ⊢ (2 * ↑0 - 1) * (x - y) ≤ 1.01 * ↑0 * Q + z
    exacts [by linear_combination lo, by linear_combination hi]
  have h1 : (2 * s - 1) * (m ^ 2 - top_mu ^ 2) ≤ top_D s := by
    refine le_of_mul_le_mul_right ?_ c0
    --> ⊢ (2 * ↑s - 1) * (m ^ 2 - top_mu ^ 2) * c ≤ top_D s * c
    have : top_saved Case.luck s = |top_mul s 0| * room B + ∑ k ∈ .range 3, ∑ j ∈ .range 4, saving B s k (j + 1) := by
      simp [top_saved, room, saving, top_spare, top_w, top_diff, top_slope, top_hi, top_lo, Finset.sum_range_succ]
      ring
    simp only [top_total, this, Finset.sum_range_succ, Finset.sum_range_zero, Nat.reduceAdd] at hδ
    linear_combination both lo hi + 2 * top_mu * (key + f1 + f3) + hδ.le + top_D s * hc - Q * κ
  rw [abs_le] at hm
  --> hm : -top_eps ≤ m ^ 2 - value ∧ m ^ 2 - value ≤ top_eps
  interval_cases s
  --> hs : 0 < 2;  cert : psd 9 fun i j => top_form 0 i j;  D0 : 0 ≤ top_D 0
  --> hD : ∀ luck < 64, 2 * top_mu * (top_total 0 - top_saved luck 0) + 3 * top_eta < top_D 0 * (1 - top_K ^ 2)
  --> hδ : 4 * top_mu * δ < top_D 0 * (1 - top_K ^ 2) - (2 * top_mu * (top_total 0 - top_saved Case.luck 0) + 3 * top_eta)
  --> f1 : (2 * ↑0 - 1) * … + top_mul 0 1 * … + top_mul 0 2 * … ≤ top_fam 1 (2 * ↑0 - 1) (top_mul 0 1) (top_mul 0 2) + δ - (saving B 0 0 1 + saving B 0 0 2 + (saving B 0 1 1 + saving B 0 1 2) + (saving B 0 2 1 + saving B 0 2 2))
  --> f3 : top_mul 0 3 * … + top_mul 0 4 * … ≤ top_fam 3 0 (top_mul 0 3) (top_mul 0 4) + δ - (saving B 0 0 3 + saving B 0 0 4 + (saving B 0 1 3 + saving B 0 1 4) + (saving B 0 2 3 + saving B 0 2 4))
  --> κ : 2 * top_mu * top_kappa 0 = 1.01 * ↑0
  --> both : ∀ {x y z : ℝ}, y - z ≤ x → x ≤ y + 1.01 * Q + z → (2 * ↑0 - 1) * (x - y) ≤ 1.01 * ↑0 * Q + z
  --> h1 : (2 * ↑0 - 1) * (m ^ 2 - top_mu ^ 2) ≤ top_D 0
  --> ⊢ (2 * ↑0 - 1) * (value - top_mu ^ 2) ≤ top_D 0 + top_eps
  exacts [by linear_combination h1 + hm.2, by linear_combination h1 + hm.1]
theorem bounds : top_lower ≤ value ∧ value ≤ top_upper := by
  have := side facts iso he hB par jets
  --> this : ∀ s < 2, (2 * ↑s - 1) * (value - top_mu ^ 2) ≤ top_D s + top_eps
  rw [top_lower, top_upper]
  --> ⊢ top_mu ^ 2 - top_D 0 - top_eps ≤ value ∧ value ≤ top_mu ^ 2 + top_D 1 + top_eps
  exact ⟨by linear_combination this 0 (by omega), by linear_combination this 1 (by omega)⟩
end
end Neel.Top
end
section -- Gap.Cube
namespace Neel.Gap
open Matrix Kronecker
noncomputable section
variable {m a b c q u v v' : ℕ} {A K : Type} [Fintype A] [Fintype K]
theorem net_swap [NeZero a] [NeZero b] (w : Fin a → Fin b → A → A → K → K → ℝ) : net w = net fun t i z z' y y' => w i t y y' z z' :=
  Finset.sum_comm.trans (Fintype.sum_equiv (.piComm _) _ _ fun _ => Fintype.sum_equiv (.piComm _) _ _ fun _ => Finset.prod_comm)
theorem net_gauge [NeZero a] [NeZero b] (f : A → ℝ) (g : K → ℝ) (w : Fin a → Fin b → A → A → K → K → ℝ) :
    (net fun i t y y' z z' => f y * f y' * (g z * g z') * w i t y y' z z') =
      net fun i t y y' z z' => f y * f y * (g z * g z) * w i t y y' z z' := by
  simp only [net, Finset.prod_mul_distrib]
  congr! 5 with y _ z
  --> y : Fin a → Fin b → A;  a✝¹ : y ∈ Finset.univ;  z : Fin a → Fin b → K;  a✝ : z ∈ Finset.univ
  --> ⊢ ∏ x, ∏ x_1, f (y (x + 1) x_1) = ∏ x, ∏ x_1, f (y x x_1)
  exacts [Equiv.prod_comp (.addRight 1) fun i => ∏ t, f (y i t), Fintype.prod_congr _ _ fun i => Equiv.prod_comp (.addRight 1) (g ∘ z i)]
theorem twice : ∀ g : Twist, g + g = 0 := by decide
theorem Leg.sft_mul (X : Leg) (hb : Even b) (g h) : sft b u (X.ρ g) * sft b v (X.ρ h) = sft b (u + v) (X.ρ (g + h)) := by
  rw [Gap.sft_mul, sft_sign hb (X.mul g h)]
theorem Leg.sft_pow (X : Leg) (hb : Even b) (hq : Even q) (h : b ∣ q * v) (g) : sft b v (X.ρ g) ^ q = 1 := by
  obtain ⟨q, rfl⟩ := hq
  --> h : b ∣ (q + q) * v  ⊢ sft b v (X.ρ g) ^ (q + q) = 1
  rw [← two_mul, pow_mul, sq, X.sft_mul hb, twice, X.zero, Gap.sft_pow, one_pow, sft_one (by rwa [mul_add, ← add_mul])]
namespace Cube
variable (V : Cube)
theorem T_apply [NeZero a] [NeZero b] (l r) : V.T a b l r = net fun i t y y' z z' => V.W ((l i t, y), z) ((r i t, y'), z') := by
  simp only [T, plane, submatrix_apply, ring_apply, Fintype.prod_sum]; /-> ⊢ ∑ x, ∑ x_1, ∏ i, ∏ t, V.W ((Equiv.arrowProdEquivProdArrow (Fin b) (fun i => V.X.K) fun i => V.Y.K).symm (l i, x i) t, x_1 i t) ((Equiv.arrowProdEquivProdArrow (Fin b) (fun i => V.X.K) fun i => V.Y.K).symm (r i, x (i + 1)) t, x_1 i (t + 1)) = … -/ rfl
theorem T_symm [NeZero a] [NeZero b] : V.Refl → (V.T a b).IsSymm
  | ⟨f, g, hf, hg, h⟩ => .ext fun l r => by
    --> ⊢ V.T a b r l = V.T a b l r
    simpa only [T_apply, hf, hg, h, one_mul] using net_gauge f g fun i t y y' z z' => V.W ((l i t, y), z) ((r i t, y'), z')
theorem commute_plane [NeZero b] (g v) : Commute (sft b v (V.X.ρ g) ⊗ₖ sft b v (V.Y.ρ g)) (V.plane b) := by
  obtain ⟨G, h⟩ : ∃ G, V.Z.ρ g * G = 1 := by
    obtain h | h := V.Z.mul g g <;> rw [twice, V.Z.zero] at h
    --> h : V.Z.ρ g * V.Z.ρ g = 1
    exacts [⟨_, h⟩, ⟨-V.Z.ρ g, by simp [h]⟩]
  exact commute_reindex (commute_ring (u := v) (V.comm g) h) _ (by ext; /-> i✝ j✝ : (Fin b → V.X.K) × (Fin b → V.Y.K)  ⊢ kroneckerMap (fun x1 x2 => x1 * x2) (sft b v (V.X.ρ g)) (sft b v (V.Y.ρ g)) i✝ j✝ = (sft b v (kroneckerMap (fun x1 x2 => x1 * x2) (V.X.ρ g) (V.Y.ρ g))).submatrix (⇑(Equiv.arrowProdEquivProdArrow (Fin b) (fun i => V.X.K) fun i => V.Y.K).symm) (⇑(Equiv.arrowProdEquivProdArrow (Fin b) (fun i => V.X.K) fun i => V.Y.K).symm) i✝ j✝ -/ simp [sft, Finset.prod_mul_distrib])
theorem raw_rot [NeZero a] [NeZero b] (g m u v) :
    V.rot.raw g m b a v u = trace (ring a (turn (V.plane b)) ^ m * sft a u (sft b v (V.Y.ρ g))) := by
  have := trace_reindex (.piComm _) (ring a (turn (V.plane b))) (sft a u (sft b v (V.Y.ρ g))) m 1
  --> this : (((ring a (turn (V.plane b))).submatrix ⇑(Equiv.piComm fun a_1 b => V.Y.K) ⇑(Equiv.piComm fun a_1 b => V.Y.K) ^ m * (sft a u (sft b v (V.Y.ρ g))).submatrix ⇑(Equiv.piComm fun a_1 b => V.Y.K) ⇑(Equiv.piComm fun a_1 b => V.Y.K)) ^ 1).trace = ((ring a (turn (V.plane b)) ^ m * sft a u (sft b v (V.Y.ρ g))) ^ 1).trace
  rw [pow_one, pow_one] at this
  --> this : ….trace = ….trace
  rw [← this]
  --> ⊢ V.rot.raw g m b a v u = ((ring a (turn (V.plane b))).submatrix ⇑(Equiv.piComm fun a_1 b => V.Y.K) ⇑(Equiv.piComm fun a_1 b => V.Y.K) ^ m * (sft a u (sft b v (V.Y.ρ g))).submatrix ⇑(Equiv.piComm fun a_1 b => V.Y.K) ⇑(Equiv.piComm fun a_1 b => V.Y.K)).trace
  refine congrArg₂ (fun T U => trace (T ^ m * U)) (Matrix.ext fun l r => ((T_apply ..).trans (net_swap _)).trans ?_)
    (by ext; simp only [sft, submatrix_apply, of_apply]; /-> i✝ j✝ : Fin b → Fin a → V.rot.X.K  ⊢ ∏ t, ∏ x, V.Y.ρ g (i✝ t x) (j✝ (sh v t) (sh u x)) = ∏ t, ∏ t_1, V.Y.ρ g ((Equiv.piComm fun a_1 b => V.Y.K) i✝ t t_1) ((Equiv.piComm fun a_1 b => V.Y.K) j✝ (sh u t) (sh v t_1)) -/ exact Finset.prod_comm)
  --> l r : Fin b → Fin a → V.rot.X.K
  --> ⊢ (net fun t i z z' y y' => V.rot.W ((l i t, y), z) ((r i t, y'), z')) = … (⇑(Equiv.piComm fun a_1 b => V.Y.K)) (⇑(Equiv.piComm fun a_1 b => V.Y.K)) l r
  simp only [turn, plane, submatrix_apply, ring_apply, Fintype.prod_sum]; rfl
theorem dual [NeZero q] [NeZero m] [NeZero c] [NeZero b] (hb : Even b) (hq : Even q) (h : b ∣ q * v) (h' : b ∣ v' + v) (σ) :
    V.F σ m (q * c) b c v = V.rot.F σ c b (q * m) v' m := by
  refine congrArg (· / 4) (Fintype.sum_congr _ _ fun g => ?_)
  --> g : Twist
  --> ⊢ chi σ g * V.raw g (m * (V.X.n + 1)) (q * c * (V.Y.n + 1)) (b * (V.Z.n + 1)) (c * (V.Y.n + 1)) (v * (V.Z.n + 1)) = chi σ g * V.rot.raw g (c * (V.rot.X.n + 1)) (b * (V.rot.Y.n + 1)) (q * m * (V.rot.Z.n + 1)) (v' * (V.rot.Y.n + 1)) (m * (V.rot.Z.n + 1))
  replace h := mul_assoc q .. ▸ mul_dvd_mul_right h (V.Z.n + 1)
  --> h : b * (V.Z.n + 1) ∣ q * (v * (V.Z.n + 1))
  rw [raw_rot, mul_assoc, mul_assoc, ← modular (V.commute_plane g _) (V.X.sft_pow (hb.mul_right _) hq h g)
    (V.Y.sft_pow (hb.mul_right _) hq h g)]
  --> ⊢ chi σ g * V.raw g (m * (V.X.n + 1)) (q * (c * (V.Y.n + 1))) (b * (V.Z.n + 1)) (c * (V.Y.n + 1)) (v * (V.Z.n + 1)) = chi σ g * (ring (q * (c * (V.rot.X.n + 1))) (V.plane (b * (V.Z.n + 1))) ^ (m * (V.rot.Z.n + 1)) * sft (q * (c * (V.rot.X.n + 1))) (c * (V.rot.X.n + 1)) (sft (b * (V.Z.n + 1)) (v * (V.Z.n + 1)) (V.X.ρ g))).trace
  · rfl
  --> ⊢ sft (b * (V.rot.Y.n + 1)) (v' * (V.rot.Y.n + 1)) (V.Y.ρ g) * sft (b * (V.Z.n + 1)) (v * (V.Z.n + 1)) (V.Y.ρ g) = 1
  rw [V.Y.sft_mul (hb.mul_right _), twice, V.Y.zero]
  --> ⊢ sft (b * (V.rot.Y.n + 1)) (v' * (V.rot.Y.n + 1) + v * (V.Z.n + 1)) 1 = 1
  exact sft_one (add_mul v' .. ▸ mul_dvd_mul_right h' _)
theorem classes [NeZero a] [NeZero b] (r : V.Refl) (hb : Even b) (hu : a ∣ 4 * u) (hv : b ∣ 4 * v) (σ) :
    ∃ t : Mom → (Fin a → Fin b → V.X.K) → ℝ, ∀ s : Mom, ∀ m ≠ 0,
      ((∑ g, chi σ g * V.raw g m a b (s.1.val * u) (s.2.val * v)) / 4 : ℝ) = ∑ k, wave k s * (∑ i, t k i ^ m : ℝ) := by
  have add {a u} (h : a ∣ 4 * u) (i j : ZMod 4) : i.val * u + j.val * u ≡ (i + j).val * u [MOD a] :=
    add_mul _ _ u ▸ ((Nat.mod_modEq _ 4).symm.mul_right' u).of_dvd h
  have neg {a u} (h : a ∣ 4 * u) (i : ZMod 4) : a ∣ i.val * u + (-i).val * u := Nat.modEq_zero_iff_dvd.1 (by simpa using add h i (-i))
  have n (g : Twist) := neg_eq_of_add_eq_zero_left (twice g)
  --> n : ∀ (g : Twist), -g = g
  choose t h using fun k => exists_class (D := fun g : Twist × Mom => sft a (g.2.1.val * u) (sft b (g.2.2.val * v) (V.X.ρ g.1)))
    (V.T_symm r) (fun g => commute_ring (V.commute_plane ..) (by rw [V.Y.sft_mul hb, twice, V.Y.zero, sft_one (neg hv g.2.2)]))
    (fun g h => by rw [sft_mul, V.X.sft_mul hb, sft_mod (add hu ..), sft_mod (add hv ..)]; /-> k : Mom;  g h : Twist × Mom  ⊢ sft a ((g.2.1 + h.2.1).val * u) (sft b ((g.2.2 + h.2.2).val * v) (V.X.ρ (g.1 + h.1))) = sft a ((g + h).2.1.val * u) (sft b ((g + h).2.2.val * v) (V.X.ρ (g + h).1)) -/ rfl)
    (fun g => by rw [sft_transpose (neg hu _), sft_transpose (neg hv _), sft_sign hb (V.X.symm _), Prod.fst_neg g, n]; /-> k : Mom;  g : Twist × Mom  ⊢ sft a ((-g.2.1).val * u) (sft b ((-g.2.2).val * v) (V.X.ρ g.1)) = sft a ((-g).2.1.val * u) (sft b ((-g).2.2.val * v) (V.X.ρ g.1)) -/ rfl)
    (fun g => chi σ g.1 * wave k (-g.2)) (fun g h => by simp [chi_add, wave_add]; /-> k : Mom;  g h : Twist × Mom  ⊢ ↑(chi σ g.1) * wave k (-g.2) * (↑(chi σ h.1) * wave k (-h.2)) = ↑(chi σ g.1) * ↑(chi σ h.1) * (wave k (-h.2) * wave k (-g.2)) -/ ring)
    fun g => by rw [star_mul', star_wave]; /-> k : Mom;  g : Twist × Mom  ⊢ star ↑(chi σ g.1) * wave k (- -g.2) = ↑(chi σ (-g).1) * wave k (-(-g).2) -/ simp [n]
  --> t : Mom → (Fin a → Fin b → V.X.K) → ℝ
  --> h : ∀ (k : Mom) (m : ℕ), m ≠ 0 → ↑(∑ i, t k i ^ m) = (↑(Fintype.card (Twist × Mom)))⁻¹ * ∑ g, ↑(chi σ g.1) * wave k (-g.2) * ↑(V.T a b ^ m * sft a (g.2.1.val * u) (sft b (g.2.2.val * v) (V.X.ρ g.1))).trace
  refine ⟨t, fun s m m0 => ?_⟩
  --> s : Mom;  m : ℕ;  m0 : m ≠ 0
  simp only [h _ m m0, Fintype.sum_prod_type_right (α₂ := Mom), mul_right_comm _ (wave ..), ← Finset.sum_mul]
  --> ⊢ … = ∑ x, wave x s * ((↑(Fintype.card (Twist × Mom)))⁻¹ * ∑ x_1, (∑ i, ↑(chi σ i) * ↑(V.T a b ^ m * sft a (x_1.1.val * u) (sft b (x_1.2.val * v) (V.X.ρ i))).trace) * wave x (-x_1))
  simp only [mul_left_comm (wave _ s), ← Finset.mul_sum, mul_comm _ (wave _ (-_)), inversion, raw]
  --> ⊢ ↑((∑ g, chi σ g * (V.T a b ^ m * sft a (s.1.val * u) (sft b (s.2.val * v) (V.X.ρ g))).trace) / 4) = (↑(Fintype.card (Twist × Mom)))⁻¹ * (16 * ∑ i, ↑(chi σ i) * ↑(V.T a b ^ m * sft a (s.1.val * u) (sft b (s.2.val * v) (V.X.ρ i))).trace)
  simp; /-> ⊢ (∑ x, ↑(chi σ x) * ↑(V.T a b ^ m * sft a (s.1.val * u) (sft b (s.2.val * v) (V.X.ρ x))).trace) / 4 = 64⁻¹ * … -/ ring
end Cube
end
end Neel.Gap
end
section -- Gap.Trotter
namespace Neel.Gap
open Matrix Kronecker Filter Topology
noncomputable section
theorem vertex_symm (r x x' y y') : vertex r x' x y y' = vertex r x x' y y' ∧ vertex r y y' x x' = vertex r x x' y y' := by
  cases x <;> cases x' <;> cases y <;> cases y' <;> exact ⟨rfl, rfl⟩
theorem vertex_map {r r' s} (f g : Matrix (Fin 2) (Fin 2) ℝ →ₗ[ℝ] Matrix (Fin 2) (Fin 2) ℝ) (h1 : f 1 = g 1)
    (h : ∀ a, r • f (port a) = s a • r' • g (port a)) (x x' y y') :
    f (vertex r x x' y y') = (wt s x * wt s x' * (wt s y * wt s y')) • g (vertex r' x x' y y') := by
  cases x <;> cases x' <;> cases y <;> cases y' <;>
    simp only [vertex, wt, Option.elim, f.map_smul, g.map_smul, f.map_zero, g.map_zero, smul_zero, h, h1, one_mul, mul_one, one_smul]
theorem wt_mul (s s' x) : wt s x * wt s' x = wt (s * s') x := by cases x <;> simp [wt]
theorem wt_one : wt 1 = 1 := by ext (_ | _) <;> rfl
theorem wt_sq {s : Fin 3 → ℝ} (h : ∀ a, s a * s a = 1) (x) : wt s x * wt s x = 1 := by cases x <;> simp [wt, h]
noncomputable abbrev space : Leg where
  K := Event
  n := 0
  ρ g := diagonal (wt (portSign g))
  zero := by simp [portSign_zero, wt_one]
  mul g h := .inl (by simp only [diagonal_mul_diagonal, wt_mul, Pi.mul_def, portSign, ← chi_add]; /-> ⊢ (diagonal fun i => wt (fun i => chi (portCharge i) (g + h)) i) = diagonal (wt (portSign (g + h))) -/ rfl)
  symm _ := .inl (diagonal_transpose _)
noncomputable abbrev time (n : ℕ) : Leg :=
  have this (k : ℕ) (M : Matrix (Fin 2) (Fin 2) ℝ) : (-1 : ℝ) ^ k • M = M ∨ (-1 : ℝ) ^ k • M = -M := by
    obtain h | h := neg_one_pow_eq_or ℝ k <;> simp [h]
  ⟨Fin 2, n, twistOp, twistOp_zero, fun _ _ => twistOp_mul .. ▸ this .., fun _ => twistOp_transpose _ ▸ this ..⟩
noncomputable abbrev cube (n : ℕ) : Cube := ⟨space, space, time n, of fun p q => vertex √(2⁻¹ / (n + 1 : ℕ)) p.1.1 q.1.1 p.1.2 q.1.2 p.2 q.2,
  fun g => commute_iff.2 fun (x, y) (x', y') => by
    --> ⊢ (time n).ρ g * ∑ b, kroneckerMap (fun x1 x2 => x1 * x2) (space.ρ g) (space.ρ g) (x, y) b • blk (of fun p q => vertex (√(2⁻¹ / ↑(n + 1))) p.1.1 q.1.1 p.1.2 q.1.2 p.2 q.2) b (x', y') = (∑ b, kroneckerMap (fun x1 x2 => x1 * x2) (space.ρ g) (space.ρ g) b (x', y') • blk (of fun p q => vertex (√(2⁻¹ / ↑(n + 1))) p.1.1 q.1.1 p.1.2 q.1.2 p.2 q.2) (x, y) b) * (time n).ρ g
    generalize √_ = r
    --> r : ℝ
    --> ⊢ (time n).ρ g * ∑ b, … • blk (of fun p q => vertex r p.1.1 q.1.1 p.1.2 q.1.2 p.2 q.2) b (x', y') = (∑ b, … • blk (of fun p q => vertex r p.1.1 q.1.1 p.1.2 q.1.2 p.2 q.2) (x, y) b) * (time n).ρ g
    have : twistOp g * _ = _ • (_ * twistOp g) := vertex_map (r := r) (r' := r) (s := portSign g) (.mulLeft ℝ _) (.mulRight ℝ _) (by simp)
      (by simp [twistOp_mul_port, smul_comm r]) x x' y y'
    --> this : twistOp g * vertex r x x' y y' = (wt (portSign g) x * wt (portSign g) x' * (wt (portSign g) y * wt (portSign g) y')) • (vertex r x x' y y' * twistOp g)
    simp only [diagonal_kronecker_diagonal, diagonal_apply, ite_smul, zero_smul, Fintype.sum_ite_eq, Fintype.sum_ite_eq', mul_smul_comm, smul_mul_assoc]
    --> ⊢ (wt (portSign g) x * wt (portSign g) y) • (twistOp g * blk … (x, y) (x', y')) = (wt (portSign g) x' * wt (portSign g) y') • (blk … (x, y) (x', y') * twistOp g)
    refine (congrArg _ this).trans ((smul_smul ..).trans (congrArg (· • _) ?_))
    --> ⊢ wt (portSign g) x * wt (portSign g) y * (wt (portSign g) x * wt (portSign g) x' * (wt (portSign g) y * wt (portSign g) y')) = wt (portSign g) x' * wt (portSign g) y'
    have := wt_sq (portSign_mul_self g)
    --> this : ∀ (x : Event), wt (portSign g) x * wt (portSign g) x = 1
    grind⟩
variable {a b m : ℕ}
theorem refl (n) : (cube n).Refl ∧ (cube n).rot.Refl ∧ (cube n).rot.rot.Refl := by
  have s := wt_sq (s := ![1, 1, -1]) (by simp [Fin.forall_fin_succ])
  --> s : ∀ (x : Event), wt ![1, 1, -1] x * wt ![1, 1, -1] x = 1
  refine ⟨⟨1, 1, by simp, by simp, fun x x' y y' z z' => ?_⟩, ⟨1, 1, by simp, by simp, fun y y' z z' x x' => ?_⟩, _, _, s, s, fun z z' x x' y y' => ?_⟩
  --> x x' : (cube n).X.K;  y y' : (cube n).Y.K;  z z' : (cube n).Z.K
  --> ⊢ 1 y * 1 y' * (1 z * 1 z') * (cube n).W ((x', y), z) ((x, y'), z') = (cube n).W ((x, y), z) ((x', y'), z')
  · simp [(vertex_symm _ x x' y y').1]
  --> y y' : (cube n).rot.X.K;  z z' : (cube n).rot.Y.K;  x x' : (cube n).rot.Z.K
  --> ⊢ 1 z * 1 z' * (1 x * 1 x') * (cube n).rot.W ((y', z), x) ((y, z'), x') = (cube n).rot.W ((y, z), x) ((y', z'), x')
  · simp only [Pi.one_apply, one_mul]
    exact congr($((vertex_symm ..).2.trans ((vertex_symm ..).1.trans (vertex_symm _ x x' y y').2)) z z')
  --> z z' : (cube n).rot.rot.X.K;  x x' : (cube n).rot.rot.Y.K;  y y' : (cube n).rot.rot.Z.K
  --> ⊢ wt ![1, 1, -1] x * wt ![1, 1, -1] x' * (wt ![1, 1, -1] y * wt ![1, 1, -1] y') * (cube n).rot.rot.W ((z', x), y) ((z, x'), y') = (cube n).rot.rot.W ((z, x), y) ((z', x'), y')
  refine congr($(vertex_map (transposeLinearEquiv _ _ ℝ ℝ).1 .id transpose_one (fun a => ?_) x x' y y') z' z).symm
  --> a : Fin 3
  --> ⊢ √(2⁻¹ / ↑(n + 1)) • ↑(transposeLinearEquiv (Fin 2) (Fin 2) ℝ ℝ) (port a) = ![1, 1, -1] a • √(2⁻¹ / ↑(n + 1)) • LinearMap.id (port a)
  fin_cases a <;> simp [port, Sz, pauliX, pauliJ, ← Matrix.ext_iff]
theorem wt_zero (x) : wt (fun _ => 0) x = if x = none then 1 else 0 := by cases x <;> rfl
theorem amp_zero (x : Fin a → Fin b → Event) : amp 0 x = if x = fun _ _ => none then 1 else 0 := by
  simp [amp, wt_zero, Finset.prod_boole, funext_iff]
theorem deriv_amp {f : (Fin a → Fin b → Event) → ℝ → ℝ} {f' : _ → ℝ} (h : ∀ x, HasDerivAt (f x) (f' x) 0) :
    HasDerivAt (fun ε => ∑ x, amp ε x * f x ε) (∑ p, ∑ c, f (one p c) 0 + f' fun _ _ => none) 0 := by
  have w (x) : HasDerivAt (fun ε => wt (fun _ => ε) x) (∑ c, if x = some c then 1 else 0) 0 := by
    cases x <;> simp [wt, hasDerivAt_const, hasDerivAt_id']
  --> w : ∀ (x : Event), HasDerivAt (fun ε => wt (fun x => ε) x) (∑ c, if x = some c then 1 else 0) 0
  have this (x : Fin a → Fin b → _) : HasDerivAt (amp · x) (∑ p, ∑ c, if x = one p c then 1 else 0) 0 := by
    refine (HasDerivAt.fun_finsetProd fun p _ => w _).congr_deriv ?_
    --> ⊢ (∑ i, (∏ j ∈ Finset.univ.erase i, wt (fun x => 0) (x j.1 j.2)) • ∑ c, if x i.1 i.2 = some c then 1 else 0) = ∑ p, ∑ c, if x = one p c then 1 else 0
    simp only [wt_zero, Finset.prod_boole, smul_eq_mul, Finset.mul_sum, ite_zero_mul_ite_zero, mul_one, funext_iff, one, Prod.forall]
    --> ⊢ (∑ x_1, ∑ x_2, if (∀ (a_1 : Fin a) (b_1 : Fin b), (a_1, b_1) ∈ Finset.univ.erase x_1 → x a_1 b_1 = none) ∧ x x_1.1 x_1.2 = some x_2 then 1 else 0) = ∑ x_1, ∑ x_2, if ∀ (x_3 : Fin a) (x_4 : Fin b), x x_3 x_4 = if (x_3, x_4) = x_1 then some x_2 else none then 1 else 0
    congr! 3 with ⟨i, t⟩
    --> i : Fin a;  t : Fin b;  a✝¹ : (i, t) ∈ Finset.univ;  x✝ : Fin 3;  a✝ : x✝ ∈ Finset.univ
    --> ⊢ (∀ (a_1 : Fin a) (b_1 : Fin b), (a_1, b_1) ∈ Finset.univ.erase (i, t) → x a_1 b_1 = none) ∧ x (i, t).1 (i, t).2 = some x✝ ↔ ∀ (x_1 : Fin a) (x_2 : Fin b), x x_1 x_2 = if (x_1, x_2) = (i, t) then some x✝ else none
    grind
  refine (HasDerivAt.fun_sum fun x _ => (this x).fun_mul (h x)).congr_deriv ?_
  --> ⊢ ∑ i, ((∑ p, ∑ c, if i = one p c then 1 else 0) * f i 0 + amp 0 i * f' i) = ∑ p, ∑ c, f (one p c) 0 + f' fun x x_1 => none
  simp only [Finset.sum_add_distrib, Finset.sum_mul, amp_zero, boole_mul, Finset.sum_comm (γ := Fin a → _), Fintype.sum_ite_eq']
variable [NeZero a] [NeZero b]
theorem deriv_slot (ha : 2 ≤ a) (hb : 2 ≤ b) (g σ τ) : slot a b g √0 σ τ = (1 : Matrix _ _ ℝ) σ τ ∧
    HasDerivWithinAt (slot a b g √· σ τ) (-torusH g 0 a b σ τ) (Set.Ici 0) 0 := by
  let B (x y : Fin a → Fin b → Event) := (∏ t, wt (portSign g) (x 0 t)) *
    tens (fun i => tens fun t => vertex 1 (x i t) (x (i + 1) t) (y i t) (y i (t + 1))) σ τ
  have e (ε) (h : 0 ≤ ε) : slot a b g √ε σ τ = ∑ x, amp ε x * ∑ y, amp ε y * B x y := by
    have := vertex_map (r := √ε) (r' := 1) (s := fun _ => √ε) .id .id rfl (by simp)
    --> this : ∀ (x x' y y' : Event), LinearMap.id (vertex (√ε) x x' y y') = (wt (fun x => √ε) x * wt (fun x => √ε) x' * (wt (fun x => √ε) y * wt (fun x => √ε) y')) • LinearMap.id (vertex 1 x x' y y')
    simp only [LinearMap.id_apply] at this
    --> this : ∀ (x x' y y' : Event), vertex (√ε) x x' y y' = … • vertex 1 x x' y y'
    simp only [slot, of_apply, this, Matrix.smul_apply, smul_eq_mul, mul_left_comm (ite ..)]
    --> ⊢ (net fun i t x x' y y' => wt (fun x => √ε) x * wt (fun x => √ε) x' * (wt (fun x => √ε) y * wt (fun x => √ε) y') * ((if i = 0 then wt (portSign g) x else 1) * vertex 1 x x' y y' (σ i t) (τ i t))) = ∑ x, amp ε x * ∑ y, amp ε y * B x y
    rw [net_gauge]
    --> ⊢ (net fun i t y y' z z' => wt (fun x => √ε) y * wt (fun x => √ε) y * (wt (fun x => √ε) z * wt (fun x => √ε) z) * ((if i = 0 then wt (portSign g) y else 1) * vertex 1 y y' z z' (σ i t) (τ i t))) = ∑ x, amp ε x * ∑ y, amp ε y * B x y
    simp [net, wt_mul, Pi.mul_def, h, amp, B, Finset.mul_sum, Finset.prod_mul_distrib, Fintype.prod_prod_type, tens_apply, mul_assoc, -ite_mul]
  refine ⟨by simp [-Real.sqrt_zero, e, amp_zero, B, wt, vertex, tens_one],
    ((deriv_amp fun x => deriv_amp fun y => hasDerivAt_const 0 (B x y)).hasDerivWithinAt.congr_of_mem e Set.self_mem_Ici).congr_deriv ?_⟩
  --> ⊢ ∑ p, ∑ c, ∑ x, amp 0 x * B (one p c) x + (∑ p, ∑ c, B (fun x x_1 => none) (one p c) + 0) = -torusH g 0 a b σ τ
  have s (i : Fin a) (t : Fin b) (G : Matrix (Fin 2) _ ℝ) : site i (site t G) = tens fun i' => tens fun t' => if i' = i ∧ t' = t then G else 1 :=
    congrArg tens (funext fun x' => by split_ifs <;> simp [site, tens_one, *])
  rw [← Equiv.sum_comp (.addRight (1, 0)), add_comm, ← Equiv.sum_comp (.addRight (0, 1)), add_comm]
  --> ⊢ ∑ i, ∑ c, ∑ x, amp 0 x * B (one ((Equiv.addRight (1, 0)) i) c) x + (∑ i, ∑ c, B (fun x x_1 => none) (one ((Equiv.addRight (0, 1)) i) c) + 0) = -torusH g 0 a b σ τ
  simp only [amp_zero, boole_mul, Fintype.sum_ite_eq', add_zero, ← Finset.sum_add_distrib, Fintype.sum_prod_type, torusH_eq,
    Matrix.neg_apply, neg_neg, Matrix.sum_apply, Matrix.add_apply, Matrix.smul_apply, s, tens_mul_tens, smul_eq_mul, B, one,
    Equiv.coe_addRight, Prod.mk_add_mk, Prod.mk.injEq, add_left_inj, finRotate_apply, portSign_zero, ← Base.add_one_eq_zero_iff]
  have p {a} [NeZero a] (h : 2 ≤ a) (i : Fin a) : i ≠ i + 1 := finRotate_apply i ▸ finRotate_ne h i
  clear e s
  refine Fintype.sum_congr _ _ fun i => Fintype.sum_congr _ _ fun t => Fintype.sum_congr _ _ fun c => ?_
  --> i : Fin a;  t : Fin b;  c : Fin 3  ⊢ (long)
  refine congrArg₂ _ ?_ ?_ <;> refine congrArg₂ _ ?_ (congrArg (fun M : _ → _ => tens (fun i => tens (M i)) σ τ) (funext₂ fun i' t' => ?_))
  --> ⊢ ∏ x, wt (portSign g) (if 0 = i + 1 ∧ x = t then some c else none) = if i + 1 = 0 then portSign g c else 1
  · simp [apply_ite (wt _), ite_and, eq_comm (b := i + 1), show wt _ none = 1 from rfl]; /-> ⊢ (if i + 1 = 0 then wt (portSign g) (some c) else 1) = if i + 1 = 0 then portSign g c else 1 -/ rfl
  --> i' : Fin a;  t' : Fin b
  --> ⊢ vertex 1 (if i' = i + 1 ∧ t' = t then some c else none) (if i' = i ∧ t' = t then some c else none) none none = (if i' = i ∧ t' = t then port c else 1) * if i' = i + 1 ∧ t' = t then port c else 1
  · split_ifs <;> grind [vertex, one_smul, mul_one, one_mul]
  --> ⊢ ∏ x, wt (portSign g) none = if t + 1 = 0 then 1 c else 1
  · simp [wt]
  --> i' : Fin a;  t' : Fin b
  --> ⊢ vertex 1 none none (if i' = i ∧ t' = t + 1 then some c else none) (if i' = i ∧ t' = t then some c else none) = (if i' = i ∧ t' = t then port c else 1) * if i' = i ∧ t' = t + 1 then port c else 1
  · split_ifs <;> grind [vertex, one_smul, mul_one, one_mul]
theorem tendsto_slot (ha : 2 ≤ a) (hb : 2 ≤ b) (g g') (m : ℕ) :
    Tendsto (fun n : ℕ => trace (torusOp g' a b * slot a b g √(2⁻¹ / (n + 1 : ℕ)) ^ (m * (n + 1)))) atTop (𝓝 (Z g 0 g' a b (m / 2))) := by
  have : gibbs (m / 2) (torusH g 0 a b) = gibbs 2⁻¹ (torusH g 0 a b) ^ m := .trans (congrArg NormedSpace.exp (by module)) (Matrix.exp_nsmul ..)
  simp only [Z, this, pow_mul']
  --> ⊢ Tendsto (fun n => (torusOp g' a b * (slot a b g √(2⁻¹ / ↑(n + 1)) ^ (n + 1)) ^ m).trace) atTop (𝓝 (torusOp g' a b * gibbs 2⁻¹ (torusH g 0 a b) ^ m).trace)
  refine (continuous_id.matrix_trace.tendsto _).comp (.const_mul _ (.pow ((tendsto_matrix_one_add_pow (y := fun n : ℕ => slot a b g √(2⁻¹ / (n + 1 : ℕ)) - 1)
    (tendsto_add_atTop_nat 1) (tendsto_pi_nhds.2 fun σ => tendsto_pi_nhds.2 fun τ => ?_)).congr fun _ => by rw [add_sub_cancel]) m))
  --> σ τ : Fin a → Fin b → Fin 2
  --> ⊢ Tendsto (fun i => (↑(i + 1) • (slot a b g √(2⁻¹ / ↑(i + 1)) - 1)) σ τ) atTop (𝓝 ((-2⁻¹ • torusH g 0 a b) σ τ))
  obtain ⟨e, d⟩ := deriv_slot ha hb g σ τ
  --> e : slot a b g (√0) σ τ = 1 σ τ
  --> d : HasDerivWithinAt (fun x => slot a b g (√x) σ τ) (-torusH g 0 a b σ τ) (Set.Ici 0) 0
  simpa [-Real.sqrt_zero, e] using d.hasFDerivWithinAt.lim (c := fun n => ((n + 1 : ℕ) : ℝ)) (Base.tendsto_slot 2⁻¹)
    (.of_forall fun n => Set.mem_Ici.2 (by positivity)) (tendsto_const_nhds.congr fun n => (mul_div_cancel₀ _ (by positivity)).symm)
theorem raw_space [NeZero m] (n g) : (cube n).raw g a b m 0 0 = (cube n).rot.raw g a m b 0 0 ∧
    (cube n).rot.raw g a m b 0 0 = trace (slot a b g √(2⁻¹ / (n + 1 : ℕ)) ^ m) := by
  constructor
  --> ⊢ (cube n).raw g a b m 0 0 = (cube n).rot.raw g a m b 0 0
  · rw [Cube.raw_rot, show turn ((cube n).plane m) = (cube n).plane m from
      Matrix.ext fun _ _ => trace_prod_congr fun _ => (vertex_symm ..).2]; /-> ⊢ (cube n).raw g a b m 0 0 = (ring b ((cube n).plane m) ^ a * sft b 0 (sft m 0 ((cube n).Y.ρ g))).trace -/ rfl
  --> ⊢ (cube n).rot.raw g a m b 0 0 = (slot a b g √(2⁻¹ / ↑(n + 1)) ^ m).trace
  have := trace_prod_mpo (k := a) (n := m) (fun _ => 1) (fun _ _ => blk ((cube n).rot.plane b)) fun x => ∏ t, wt (portSign g) (x t)
  --> this : ((List.ofFn fun i => mpo 1 fun x => blk ((cube n).rot.plane b)).prod * diagonal fun l => ∏ t, ∏ t_1, wt (portSign g) (l t t_1)).trace = ((tens fun x => 1) * (List.ofFn fun t => ∑ m, (∏ t, wt (portSign g) (m 0 t)) • tens fun i => blk ((cube n).rot.plane b) (m i) (m (i + 1))).prod).trace
  simp only [mpo, one_mul, List.ofFn_const, List.prod_replicate, tens_one] at this
  --> this : ((of fun l r => (List.ofFn fun t => blk ((cube n).rot.plane b) (l t) (r t)).prod.trace) ^ a * …).trace = ((∑ x, (∏ t, wt (portSign g) (x 0 t)) • tens fun i => blk ((cube n).rot.plane b) (x i) (x (i + 1))) ^ m).trace
  refine .trans ?_ (this.trans (congrArg (fun M => trace (M ^ m)) (Matrix.ext fun σ τ => ?_)))
  --> ⊢ (cube n).rot.raw g a m b 0 0 = ((of fun l r => (List.ofFn fun t => blk ((cube n).rot.plane b) (l t) (r t)).prod.trace) ^ a * diagonal fun l => ∏ t, ∏ t_1, wt (portSign g) (l t t_1)).trace
  · rw [Cube.raw, sft_zero, sft_zero, show (cube n).rot.X.ρ g = diagonal _ from rfl, tens_diagonal, tens_diagonal]; /-> ⊢ ((cube n).rot.T m b ^ a * diagonal fun σ => ∏ i, ∏ i_1, wt (portSign g) (σ i i_1)).trace = … -/ rfl
  --> σ τ : Fin a → Fin b → Fin 2
  --> ⊢ (∑ x, (∏ t, wt (portSign g) (x 0 t)) • tens fun i => blk ((cube n).rot.plane b) (x i) (x (i + 1))) σ τ = slot a b g (√(2⁻¹ / ↑(n + 1))) σ τ
  simp only [Matrix.sum_apply, Matrix.smul_apply, tens_apply, blk, of_apply, Cube.plane, submatrix_apply, ring_apply, Fintype.prod_sum,
    Finset.smul_sum]
  refine Fintype.sum_congr _ _ fun x => Fintype.sum_congr _ _ fun y => ?_
  --> x y : Fin a → Fin b → Event  ⊢ (long)
  simp only [Finset.prod_mul_distrib, Finset.prod_ite_irrel, Finset.prod_const_one, Fintype.prod_ite_eq', ← (vertex_symm _ (x _ _) ..).2]
  rfl
theorem tendsto_F (σ) (ha : 2 ≤ a) (hb : 2 ≤ b) [NeZero m] :
    Tendsto (fun n => (cube n).F σ a b m 0 0) atTop (𝓝 ((∑ g, chi σ g * Z g 0 0 a b (m / 2)) / 4)) ∧
    Tendsto (fun n => (cube n).rot.F σ a m b 0 0) atTop (𝓝 ((∑ g, chi σ g * Z g 0 0 a b (m / 2)) / 4)) ∧
    Tendsto (fun n => (cube n).rot.rot.F σ m a b 0 0) atTop (𝓝 ((∑ g, chi σ g * Z 0 0 g a b (m / 2)) / 4)) := by
  have t (f f' : Twist → _) := (tendsto_finsetSum .univ fun g _ => (tendsto_slot ha hb (f g) (f' g) m).const_mul (chi σ g)).div_const 4
  --> t : ∀ (f f' : Twist → Twist), Tendsto (fun a_1 => (∑ c, chi σ c * (torusOp (f' c) a b * slot a b (f c) √(2⁻¹ / ↑(a_1 + 1)) ^ (m * (a_1 + 1))).trace) / 4) atTop (𝓝 ((∑ c, chi σ c * Z (f c) 0 (f' c) a b (↑m / 2)) / 4))
  simp only [Cube.F, zero_add, mul_one, zero_mul, raw_space]
  --> ⊢ Tendsto (fun n => (∑ x, chi σ x * (slot a b x √(2⁻¹ / ↑(n + 1)) ^ (m * (n + 1))).trace) / 4) atTop … ∧ Tendsto (fun n => (∑ x, chi σ x * (slot a b x √(2⁻¹ / ↑(n + 1)) ^ (m * (n + 1))).trace) / 4) atTop … ∧ Tendsto (fun n => (∑ x, chi σ x * (cube n).rot.rot.raw x (m * (n + 1)) a b 0 0) / 4) atTop …
  refine and_self_left.2 ⟨by simpa only [torusOp_zero, one_mul] using t (·) fun _ => 0, (t (fun _ => 0) (·)).congr fun n =>
    congrArg (· / 4) (Fintype.sum_congr _ _ fun g => congrArg _ ?_)⟩
  --> n : ℕ;  g : Twist
  --> ⊢ (torusOp g a b * slot a b 0 √(2⁻¹ / ↑(n + 1)) ^ (m * (n + 1))).trace = (cube n).rot.rot.raw g (m * (n + 1)) a b 0 0
  rw [Cube.raw, sft_zero, sft_zero, trace_mul_comm]
  --> ⊢ (… * torusOp g a b).trace = ((cube n).rot.rot.T a b ^ (m * (n + 1)) * tens fun x => tens fun x => (cube n).rot.rot.X.ρ g).trace
  refine congrArg (fun M => trace (M ^ _ * _)) (Matrix.ext fun σ τ => .trans ?_ ((cube n).rot.rot.T_apply σ τ).symm)
  --> t : ∀ (f f' : Twist → Twist), Tendsto (fun a_1 => (∑ c, chi σ✝ c * …) / 4) atTop (𝓝 ((∑ c, chi σ✝ c * Z (f c) 0 (f' c) a b (↑m / 2)) / 4))
  --> σ τ : Fin a → Fin b → Fin 2
  --> ⊢ slot a b 0 (√(2⁻¹ / ↑(n + 1))) σ τ = net fun i t y y' z z' => (cube n).rot.rot.W ((σ i t, y), z) ((τ i t, y'), z')
  simp only [slot, portSign_zero, wt_one, Pi.one_apply, ite_self, one_mul]
  rfl
end
end Neel.Gap
end
section -- Gap.Line
namespace Neel.Gap
open Filter Topology Real Boot
noncomputable section
variable {e : ℝ} {d a b m n q u v k D M A B h : ℕ}
noncomputable def G (e : ℝ) (q d a b n u v : ℕ) :=
  exp (e * (2 * a * b)) ^ n * limUnder (hyperfilter ℕ) fun N => (Cube.rot^[d] (cube N)).F (tw q) n (2 * a) (2 * b) u v
theorem G_mod (hu : u ≡ A [MOD 2 * a]) (hv : v ≡ B [MOD 2 * b]) : G e q d a b n u v = G e q d a b n A B := by
  simp only [G, Cube.F, Cube.raw, sft_mod (hu.mul_right' _), sft_mod (hv.mul_right' _)]
theorem G_dual (hd : d < 3) (z : h * m ≠ 0 ∧ n ≠ 0 ∧ b ≠ 0) (hv : 2 * b ∣ 2 * h * v) (hu : 2 * b ∣ u + v) :
    G e q d (h * m) b n m v = G e q ((d + 1) % 3) b (h * n) m u n := by
  simp only [mul_ne_zero_iff] at z
  --> z : (h ≠ 0 ∧ m ≠ 0) ∧ n ≠ 0 ∧ b ≠ 0
  simp only [← neZero_iff] at z
  --> z : (NeZero h ∧ NeZero m) ∧ NeZero n ∧ NeZero b
  obtain ⟨⟨_, _⟩, _, _⟩ := z
  --> left✝¹ : NeZero h;  right✝¹ : NeZero m;  left✝ : NeZero n;  right✝ : NeZero b
  have r (V) : Cube.rot^[(d + 1) % 3] V = (Cube.rot^[d] V).rot := by interval_cases d <;> rfl
  simp only [G, ← mul_assoc, Cube.dual _ (even_two_mul b) (even_two_mul h) hv hu, r, ← exp_nat_mul]
  --> ⊢ (rexp (↑n * e * 2 * ↑(h * m) * ↑b) * (↑(hyperfilter ℕ)).limUnder fun N => (Cube.rot^[d] (cube N)).rot.F (tw q) m (2 * b) (2 * h * n) u n) = rexp (↑m * e * 2 * ↑b * ↑(h * n)) * (↑(hyperfilter ℕ)).limUnder fun N => (Cube.rot^[d] (cube N)).rot.F (tw q) m (2 * b) (2 * h * n) u n
  exact congrArg (exp · * _) (by push_cast; /-> ⊢ ↑n * e * 2 * (↑h * ↑m) * ↑b = ↑m * e * 2 * ↑b * (↑h * ↑n) -/ ring)
namespace Ln
variable (l : Ln d a b)
include l
theorem vol : vol (lat d m a b) = m * (4 * a * b) := by
  have := l.1
  --> this : d < 3
  interval_cases d <;> simp [vol_eq, lat, pick] <;> ring
theorem adm (hm : 2 ≤ m) : Adm (lat d m a b) := fun _ => ⟨Nat.ofNat_le_cast.2 (show 2 ≤ _ by grind [pick, Ln]), fun _ => ⟨_, rfl⟩⟩
theorem pows (e j) : Pows (P e d a b j) := by
  obtain ⟨I, t, t0, H⟩ := exists_terms (e := e) (l.adm le_rfl) ⟨d, l.1⟩ j
  --> I : Type;  t : I → ℝ;  t0 : ∀ (i : I), 0 ≤ t i
  --> H : ∀ (s' : Box), Line (lat d 2 a b) ⟨d, ⋯⟩ s' → HasSum (fun x => t x ^ s' ⟨d, ⋯⟩) (S e s' (↑⟨d, ⋯⟩) j)
  exact ⟨I, t, t0, fun n hn => by simpa [P, lat, pick] using H _ ⟨l.adm hn, fun c hc => by simp [lat, pick, Fin.val_ne_of_ne hc]⟩⟩
theorem tendsto (σ) (hn : 2 ≤ n) : Tendsto (fun N => (Cube.rot^[d] (cube N)).F σ n (2 * a) (2 * b) 0 0) atTop (𝓝 (sec σ (Zd d a b n))) := by
  have ⟨_, _, _⟩ := l
  --> left✝¹ : d < 3;  left✝ : 2 ≤ a;  right✝ : 2 ≤ b
  have t (a b m) (h : 2 ≤ a ∧ 2 ≤ b ∧ m ≠ 0) := @tendsto_F a b m ⟨by omega⟩ ⟨by omega⟩ σ h.1 h.2.1 ⟨h.2.2⟩
  --> t : ∀ (a b m : ℕ), 2 ≤ a ∧ 2 ≤ b ∧ m ≠ 0 → Tendsto (fun n => (cube n).F σ a b m 0 0) atTop (𝓝 ((∑ g, chi σ g * Z g 0 0 a b (↑m / 2)) / 4)) ∧ Tendsto (fun n => (cube n).rot.F σ a m b 0 0) atTop (𝓝 ((∑ g, chi σ g * Z g 0 0 a b (↑m / 2)) / 4)) ∧ Tendsto (fun n => (cube n).rot.rot.F σ m a b 0 0) atTop (𝓝 ((∑ g, chi σ g * Z 0 0 g a b (↑m / 2)) / 4))
  interval_cases d
  --> l : Ln 0 a b;  left✝ : 0 < 3
  --> ⊢ Tendsto (fun N => (Cube.rot^[0] (cube N)).F σ n (2 * a) (2 * b) 0 0) atTop (𝓝 (sec σ (Zd 0 a b n)))
  · simpa [sec, Zd] using (t n (2 * a) (2 * b) (by omega)).1
  --> l : Ln 1 a b;  left✝ : 1 < 3
  --> ⊢ Tendsto (fun N => (Cube.rot^[1] (cube N)).F σ n (2 * a) (2 * b) 0 0) atTop (𝓝 (sec σ (Zd 1 a b n)))
  · simpa [sec, Zd, Z_swap 0] using (t n (2 * b) (2 * a) (by omega)).2.1
  --> l : Ln 2 a b;  left✝ : 2 < 3
  --> ⊢ Tendsto (fun N => (Cube.rot^[2] (cube N)).F σ n (2 * a) (2 * b) 0 0) atTop (𝓝 (sec σ (Zd 2 a b n)))
  · exact (t _ _ _ (by omega)).2.2
theorem G_eq (hn : 2 ≤ n) : G e q d a b n 0 0 = exp (e * (2 * a * b)) ^ n * sec (tw q) (Zd d a b n) :=
  congrArg _ ((l.tendsto _ hn).mono_left Nat.hyperfilter_le_atTop).limUnder_eq
theorem P_eq (hq : q < 3) (hm : 2 ≤ m) : P e d a b (q * 4 ^ (2 - d)) m = G e q d a b (2 * m) 0 0 := by
  rw [l.G_eq (by omega), P, S_eq, l.vol, ← exp_nat_mul]
  --> ⊢ (rexp (e * (↑m * (4 * ↑a * ↑b))) * act d 0 (tw (q * 4 ^ (2 - d) / 16)) fun a_1 => act d 1 (tw (q * 4 ^ (2 - d) / 4)) fun b_1 => act d 2 (tw (q * 4 ^ (2 - d))) (Zb (lat d m a b) a_1 b_1)) = rexp (↑(2 * m) * (e * (2 * ↑a * ↑b))) * sec (tw q) (Zd d a b (2 * m))
  refine congrArg₂ (exp · * ·) (by push_cast; ring) ?_
  --> ⊢ (act d 0 (tw (q * 4 ^ (2 - d) / 16)) …) = sec (tw q) (Zd d a b (2 * m))
  have t : tw (q * 16 / 4) = 0 ∧ tw (q * 16) = 0 ∧ tw (q * 4 / 16) = 0 ∧ tw (q * 4) = 0 ∧ tw (q / 16) = 0 ∧ tw (q / 4) = 0 := by
    revert q; /-> ⊢ ∀ {q : ℕ}, q < 3 → … -/ decide
  have := l.1
  --> this : d < 3
  interval_cases d <;> simp [act, sec, Zd, Zb, lat, pick, t]
theorem classes (e q) (hu : 2 * a ∣ 4 * u) (hv : 2 * b ∣ 4 * v) : Classes fun s n => G e q d a b n (s.1.val * u) (s.2.val * v) := by
  have ⟨_, _, _⟩ := l
  --> left✝¹ : d < 3;  left✝ : 2 ≤ a;  right✝ : 2 ≤ b
  have : NeZero a := ⟨by omega⟩
  have : NeZero b := ⟨by omega⟩
  have r (N) : (Cube.rot^[d] (cube N)).Refl := by interval_cases d; /-> l : Ln 0 a b;  left✝ : 0 < 3  ⊢ (Cube.rot^[0] (cube N)).Refl -/ exacts [(refl N).1, (refl N).2.1, (refl N).2.2]
  have m {a u} (h : a ∣ 4 * u) (X : Leg) : a * (X.n + 1) ∣ 4 * (u * (X.n + 1)) := mul_assoc 4 u _ ▸ mul_dvd_mul_right h _
  choose t H using fun V r => Cube.classes V r ((even_two_mul b).mul_right _) (m hu V.Y) (m hv V.Z) (tw q)
  --> t : (V : Cube) → V.Refl → Mom → (Fin (2 * a * (V.Y.n + 1)) → Fin (2 * b * (V.Z.n + 1)) → V.X.K) → ℝ
  --> H : ∀ (V : Cube) (r : V.Refl) (s : Mom) (m : ℕ), m ≠ 0 → ↑((∑ g, chi (tw q) g * V.raw g m (2 * a * (V.Y.n + 1)) (2 * b * (V.Z.n + 1)) (s.1.val * (u * (V.Y.n + 1))) (s.2.val * (v * (V.Z.n + 1)))) / 4) = ∑ k, wave k s * ↑(∑ i, t V r k i ^ m)
  refine .smul _ (.of_tendsto ((l.tendsto (tw q) le_rfl).congr (by simp))
    fun N => ⟨fun k i => t _ (r N) k i ^ ((Cube.rot^[d] (cube N)).X.n + 1), fun s n n0 => ?_⟩)
  --> N : ℕ;  s : Mom;  n : ℕ;  n0 : n ≠ 0
  --> ⊢ ↑((Cube.rot^[d] (cube N)).F (tw q) n (2 * a) (2 * b) (s.1.val * u) (s.2.val * v)) = ∑ k, wave k s * ↑(∑ i, (fun k i => t (Cube.rot^[d] (cube N)) ⋯ k i ^ ((Cube.rot^[d] (cube N)).X.n + 1)) k i ^ n)
  simp only [← pow_mul', Cube.F, mul_assoc (ZMod.val _)]
  --> ⊢ ↑((∑ x, chi (tw q) x * (Cube.rot^[d] (cube N)).raw x (n * ((Cube.rot^[d] (cube N)).X.n + 1)) (2 * a * ((Cube.rot^[d] (cube N)).Y.n + 1)) (2 * b * ((Cube.rot^[d] (cube N)).Z.n + 1)) (s.1.val * (u * ((Cube.rot^[d] (cube N)).Y.n + 1))) (s.2.val * (v * ((Cube.rot^[d] (cube N)).Z.n + 1)))) / 4) = ∑ x, wave x s * ↑(∑ x_1, t (Cube.rot^[d] (cube N)) ⋯ x x_1 ^ (n * ((Cube.rot^[d] (cube N)).X.n + 1)))
  exact H _ _ s _ (by positivity)
theorem G_neg (hu : 2 * a ∣ 4 * u) (hv : 2 * b ∣ 4 * v) (hn : 3 ≤ n) (hk : k = 1 ∨ k = 3) :
    G e q d a b n u v = G e q d a b n (k * u % (2 * a)) (k * v % (2 * b)) := by
  rw [G_mod (Nat.mod_modEq ..) (Nat.mod_modEq ..)]
  --> ⊢ G e q d a b n u v = G e q d a b n (k * u) (k * v)
  have : G e q d a b n (3 * u) (3 * v) = G e q d a b n (1 * u) (1 * v) := (l.classes e q hu hv).neg hn 1
  obtain rfl | rfl := hk <;> simp [this]
theorem dual (l' : Ln D A B) (hu : 2 * a ∣ 4 * u) (hv : 2 * b ∣ 4 * v) (H : 3 ≤ n ∧ (k = 1 ∨ k = 3) ∧ 4 % (2 * h) = 0 ∧
    (D = d ∧ n = 2 * M ∧ A = a ∧ B = b ∨
      D = (d + 1) % 3 ∧ a = h * (2 * M) ∧ A = b ∧ B = h * n ∧ k * u % (2 * a) = 2 * M ∧ 2 * h * (k * v % (2 * b)) % (2 * b) = 0 ∨
      d = (D + 1) % 3 ∧ b = h * (2 * M) ∧ B = a ∧ A = h * n ∧ k * v % (2 * b) = 2 * M ∧ 2 * h * (k * u % (2 * a)) % (2 * a) = 0)) :
    ∃ u' v', 2 * A ∣ 4 * u' ∧ 2 * B ∣ 4 * v' ∧ ∀ e q, G e q d a b n u v = G e q D A B (2 * M) u' v' := by
  obtain ⟨hn, hk, h4, H⟩ := H
  --> hn : 3 ≤ n;  hk : k = 1 ∨ k = 3;  h4 : 4 % (2 * h) = 0;  H : D = d ∧ n = 2 * M ∧ A = a ∧ B = b ∨ …
  simp only [l.G_neg hu hv hn hk, ← Nat.dvd_iff_mod_eq_zero] at H h4 ⊢
  --> H : D = d ∧ n = 2 * M ∧ A = a ∧ B = b ∨ D = (d + 1) % 3 ∧ a = h * (2 * M) ∧ A = b ∧ B = h * n ∧ k * u % (2 * a) = 2 * M ∧ 2 * b ∣ 2 * h * (k * v % (2 * b)) ∨ d = (D + 1) % 3 ∧ b = h * (2 * M) ∧ B = a ∧ A = h * n ∧ k * v % (2 * b) = 2 * M ∧ 2 * a ∣ 2 * h * (k * u % (2 * a))
  --> h4 : 2 * h ∣ 4
  --> ⊢ ∃ u' v', 2 * A ∣ 4 * u' ∧ 2 * B ∣ 4 * v' ∧ ∀ (e : ℝ) (q : ℕ), G e q d a b n (k * u % (2 * a)) (k * v % (2 * b)) = G e q D A B (2 * M) u' v'
  have s (e q) := l.G_neg (e := e) (q := q) hu hv hn hk
  --> s : ∀ (e : ℝ) (q : ℕ), G e q d a b n u v = G e q d a b n (k * u % (2 * a)) (k * v % (2 * b))
  generalize k * u % _ = U, k * v % _ = V at *
  --> U V : ℕ
  --> H : D = d ∧ n = 2 * M ∧ A = a ∧ B = b ∨ D = (d + 1) % 3 ∧ a = h * (2 * M) ∧ A = b ∧ B = h * n ∧ U = 2 * M ∧ 2 * b ∣ 2 * h * V ∨ d = (D + 1) % 3 ∧ b = h * (2 * M) ∧ B = a ∧ A = h * n ∧ V = 2 * M ∧ 2 * a ∣ 2 * h * U
  --> s : ∀ (e : ℝ) (q : ℕ), G e q d a b n u v = G e q d a b n U V
  --> ⊢ ∃ u' v', 2 * A ∣ 4 * u' ∧ 2 * B ∣ 4 * v' ∧ ∀ (e : ℝ) (q : ℕ), G e q d a b n U V = G e q D A B (2 * M) u' v'
  have f {a u} (H : a ∣ 2 * h * u) : a ∣ 4 * u := H.trans (mul_dvd_mul_right h4 _)
  have := And.intro l.2 l'.2
  --> this : (2 ≤ a ∧ 2 ≤ b) ∧ 2 ≤ A ∧ 2 ≤ B
  obtain ⟨rfl, rfl, rfl, rfl⟩ | ⟨rfl, rfl, rfl, rfl, rfl, H⟩ | ⟨rfl, rfl, rfl, rfl, rfl, H⟩ := H
  --> hn : 3 ≤ 2 * M;  hu : 2 * A ∣ 4 * u;  hv : 2 * B ∣ 4 * v;  this : (2 ≤ A ∧ 2 ≤ B) ∧ 2 ≤ A ∧ 2 ≤ B
  --> l : Ln D A B;  s : ∀ (e : ℝ) (q : ℕ), G e q D A B (2 * M) u v = G e q D A B (2 * M) U V
  --> ⊢ ∃ u' v', 2 * A ∣ 4 * u' ∧ 2 * B ∣ 4 * v' ∧ ∀ (e : ℝ) (q : ℕ), G e q D A B (2 * M) U V = G e q D A B (2 * M) u' v'
  · exact ⟨u, v, hu, hv, fun _ _ => (s ..).symm⟩
  --> hu : 2 * (h * (2 * M)) ∣ 4 * u;  hv : 2 * A ∣ 4 * v;  l : Ln d (h * (2 * M)) A
  --> l' : Ln ((d + 1) % 3) A (h * n);  this : (2 ≤ h * (2 * M) ∧ 2 ≤ A) ∧ 2 ≤ A ∧ 2 ≤ h * n
  --> H : 2 * A ∣ 2 * h * V
  --> s : ∀ (e : ℝ) (q : ℕ), G e q d (h * (2 * M)) A n u v = G e q d (h * (2 * M)) A n (2 * M) V
  --> ⊢ ∃ u' v', 2 * A ∣ 4 * u' ∧ 2 * (h * n) ∣ 4 * v' ∧ ∀ (e : ℝ) (q : ℕ), G e q d (h * (2 * M)) A n (2 * M) V = G e q ((d + 1) % 3) A (h * n) (2 * M) u' v'
  · exact ⟨3 * V, n, (f H).trans ⟨3, by ring⟩, f (mul_assoc ..).symm.dvd, fun _ _ => G_dual l.1 (by omega) H ((f H).trans ⟨1, by ring⟩)⟩
  --> hv : 2 * (h * (2 * M)) ∣ 4 * v;  hu : 2 * B ∣ 4 * u;  l : Ln ((D + 1) % 3) B (h * (2 * M))
  --> l' : Ln D (h * n) B;  this : (2 ≤ B ∧ 2 ≤ h * (2 * M)) ∧ 2 ≤ h * n ∧ 2 ≤ B;  H : 2 * B ∣ 2 * h * U
  --> s : ∀ (e : ℝ) (q : ℕ), G e q ((D + 1) % 3) B (h * (2 * M)) n u v = G e q ((D + 1) % 3) B (h * (2 * M)) n U (2 * M)
  --> ⊢ ∃ u' v', 2 * (h * n) ∣ 4 * u' ∧ 2 * B ∣ 4 * v' ∧ ∀ (e : ℝ) (q : ℕ), G e q ((D + 1) % 3) B (h * (2 * M)) n U (2 * M) = G e q D (h * n) B (2 * M) u' v'
  · exact ⟨n, 3 * U, f (mul_assoc ..).symm.dvd, (f H).trans ⟨3, by ring⟩,
      fun _ _ => (G_dual l'.1 (by grind) (H.trans ⟨3, by ring⟩) ((f H).trans ⟨1, by ring⟩)).symm⟩
end Ln
end
end Neel.Gap
end
section -- Gap.Odd
namespace Neel.Gap
open Matrix Finset Real Obs Boot
variable {ι α : Type} [Fintype ι] [DecidableEq ι] [Fintype α] [DecidableEq α] {A B A' B' : Matrix ι ι ℝ} {f : ι → ℂ} {c c' : ℂ}
  {e r ω : ℝ} {a b a' b' m n : ℕ}
theorem Sim.site {f : α → ι → ℂ} {x} (h : Sim (f x) c A B) : Sim (fun σ : α → ι => ∏ y, f y (σ y)) c (site x A) (site x B) := fun σ τ => by
  --> ⊢ (fun σ => ∏ y, f y (σ y)) σ * ↑(Neel.site x A σ τ) = c * ↑(Neel.site x B σ τ) * (fun σ => ∏ y, f y (σ y)) τ
  simp only [site_apply, ← mul_prod_erase _ _ (mem_univ x)]
  --> ⊢ (f x (σ x) * ∏ y ∈ univ.erase x, f y (σ y)) * ↑(if ∀ (j : α), j ≠ x → σ j = τ j then A (σ x) (τ x) else 0) = c * ↑(if ∀ (j : α), j ≠ x → σ j = τ j then B (σ x) (τ x) else 0) * (f x (τ x) * ∏ y ∈ univ.erase x, f y (τ y))
  split_ifs with e
  --> e : ∀ (j : α), j ≠ x → σ j = τ j  ⊢ … * ↑(A (σ x) (τ x)) = c * ↑(B (σ x) (τ x)) * …
  · rw [mul_right_comm, h, prod_congr rfl fun y hy => by rw [e y (ne_of_mem_erase hy)], mul_assoc]
  --> e : ¬∀ (j : α), j ≠ x → σ j = τ j
  --> ⊢ (f x (σ x) * ∏ y ∈ univ.erase x, f y (σ y)) * ↑0 = c * ↑0 * (f x (τ x) * ∏ y ∈ univ.erase x, f y (τ y))
  · simp
theorem Sim.mul (h : Sim f c A B) (h' : Sim f c' A' B') : Sim f (c * c') (A * A') (B * B') := fun i j => by
  --> ⊢ f i * ↑((A * A') i j) = c * c' * ↑((B * B') i j) * f j
  simp only [mul_apply, Complex.ofReal_sum, Complex.ofReal_mul, mul_sum, sum_mul]
  --> ⊢ ∑ i_1, f i * (↑(A i i_1) * ↑(A' i_1 j)) = ∑ i_1, c * c' * (↑(B i i_1) * ↑(B' i_1 j)) * f j
  exact sum_congr rfl fun k _ => by linear_combination A' k j * h i k + c * B i k * h' k j
theorem Sim.trace (h : Sim f 1 (-A) (-B)) (z : ∀ i, f i ≠ 0) (β) : trace (gibbs β A) = trace (gibbs β B) := sum_congr rfl fun i _ => by
  --> ⊢ (gibbs β A).diag i = (gibbs β B).diag i
  have this (p : ℂ →ₗ[ℝ] ℝ) := congr($(gibbs_mul_of_mul (H := B) (K := A) (V := diagonal (p <| f ·))
    (by ext i j; simpa [mul_comm (f i), mul_comm (p _), ← Complex.real_smul] using congr(p $(h i j)).symm) β) i i)
  --> this : ∀ (p : ℂ →ₗ[ℝ] ℝ), (gibbs β B * diagonal fun x => p (f x)) i i = ((diagonal fun x => p (f x)) * gibbs β A) i i
  by_contra n
  --> n : ¬(gibbs β A).diag i = (gibbs β B).diag i  ⊢ False
  simp only [mul_diagonal, diagonal_mul, mul_comm (gibbs β B i i), mul_eq_mul_left_iff] at this
  --> this : ∀ (p : ℂ →ₗ[ℝ] ℝ), gibbs β B i i = gibbs β A i i ∨ p (f i) = 0
  exact z i (Complex.ext ((this Complex.reLm).resolve_left (Ne.symm n)) ((this Complex.imLm).resolve_left (Ne.symm n)))
theorem Z_odd (m a β) : Z (0, 1) 0 0 (2 * m + 1) (2 * a) β = Z 0 0 0 (2 * m + 1) (2 * a) β := by
  let ζ (x : Fin (2 * m + 1)) (y : Fin (2 * a)) : ℂ := .I * (-1) ^ (x.val + y.val)
  have z (x y x' y') : ζ x y * ζ x' y' = (-1) ^ (x.val + y + (x' + y') + 1) := by
    rw [mul_mul_mul_comm, Complex.I_mul_I]; /-> ⊢ -1 * ((-1) ^ (↑x + ↑y) * (-1) ^ (↑x' + ↑y')) = (-1) ^ (↑x + ↑y + (↑x' + ↑y') + 1) -/ ring
  have p (c : ℂ → ℂ) {M N} (h : ∀ u, u * u = -1 → Sim ![1, u] (c u) M N) (x x' y y') :=
    have s (x y) := Sim.site (f := fun x (σ : _ → _) => ∏ y, ![1, ζ x y] (σ y)) (x := x) (.site (x := y) (h _ (by simp [z, pow_succ])))
    (s x y).mul (s x' y')
  --> p : ∀ (c : ℂ → ℂ) {M N : Matrix (Fin (Nat.succ 0).succ) (Fin (Nat.succ 0).succ) ℝ}, (∀ (u : ℂ), u * u = -1 → Sim ![1, u] (c u) M N) → ∀ (x x' : Fin (2 * m + 1)) (y y' : Fin (2 * a)), Sim (fun σ => ∏ y, ∏ y_1, ![1, ζ y y_1] (σ y y_1)) (c (ζ x y) * c (ζ x' y')) (site x (site y M) * site x' (site y' M)) (site x (site y N) * site x' (site y' N))
  have b (θ : Fin 2) (x x' : Fin _) (y y' : Fin _) (h : (x.val + y + (x' + y') + 1) % 2 = θ) :
      Sim (fun σ : Conf _ _ => ∏ x, ∏ y, ![1, ζ x y] (σ x y)) 1 (bond (0, θ) x x' y y') (bond 0 x x' y y') := fun σ τ => by
    --> θ : Fin 2;  x x' : Fin (2 * m + 1);  y y' : Fin (2 * a);  h : (↑x + ↑y + (↑x' + ↑y') + 1) % 2 = ↑θ
    --> σ τ : Conf (2 * m + 1) (2 * a)
    --> ⊢ (fun σ => ∏ x, ∏ y, ![1, ζ x y] (σ x y)) σ * ↑(bond (0, θ) x x' y y' σ τ) = 1 * ↑(bond 0 x x' y y' σ τ) * (fun σ => ∏ x, ∏ y, ![1, ζ x y] (σ x y)) τ
    have X := p (-·) (M := pauliX) (N := pauliJ) (by simp +contextual [Sim, pauliX, pauliJ]) x x' y y' σ τ
    --> X : (fun σ => ∏ y, ∏ y_1, ![1, ζ y y_1] (σ y y_1)) σ * ↑((site x (site y pauliX) * site x' (site y' pauliX)) σ τ) = -ζ x y * -ζ x' y' * ↑((site x (site y pauliJ) * site x' (site y' pauliJ)) σ τ) * (fun σ => ∏ y, ∏ y_1, ![1, ζ y y_1] (σ y y_1)) τ
    have J := p (-·) (M := pauliJ) (N := pauliX) (by simp +contextual [Sim, pauliX, pauliJ]) x x' y y' σ τ
    --> J : (fun σ => ∏ y, ∏ y_1, ![1, ζ y y_1] (σ y y_1)) σ * ↑((site x (site y pauliJ) * site x' (site y' pauliJ)) σ τ) = -ζ x y * -ζ x' y' * ↑((site x (site y pauliX) * site x' (site y' pauliX)) σ τ) * (fun σ => ∏ y, ∏ y_1, ![1, ζ y y_1] (σ y y_1)) τ
    have Z := p (fun _ => 1) (M := pauliZ) (N := pauliZ) (by simp [Sim, pauliZ]) x x' y y' σ τ
    --> Z : (fun σ => ∏ y, ∏ y_1, ![1, ζ y y_1] (σ y y_1)) σ * ↑((site x (site y pauliZ) * site x' (site y' pauliZ)) σ τ) = 1 * 1 * ↑((site x (site y pauliZ) * site x' (site y' pauliZ)) σ τ) * (fun σ => ∏ y, ∏ y_1, ![1, ζ y y_1] (σ y y_1)) τ
    rw [neg_mul_neg, z, neg_one_pow_eq_pow_mod_two, h] at X J
    --> X : … = (-1) ^ ↑θ * … * …;  J : … = (-1) ^ ↑θ * … * …
    fin_cases θ <;> dsimp only at X J <;> simp [bond, xyz, portSign, chi, portCharge, pair]
    --> h : (↑x + ↑y + (↑x' + ↑y') + 1) % 2 = ↑((fun i => i) ⟨0, ⋯⟩)
    --> X : (∏ y, ∏ y_1, ![1, ζ y y_1] (σ y y_1)) * … = (-1) ^ 0 * … * ∏ y, ∏ y_1, ![1, ζ y y_1] (τ y y_1)
    --> J : (∏ y, ∏ y_1, ![1, ζ y y_1] (σ y y_1)) * … = (-1) ^ 0 * … * ∏ y, ∏ y_1, ![1, ζ y y_1] (τ y y_1)
    --> ⊢ (long)
    · linear_combination 13 / 80 * (X + J) + Z / 4
    --> h : (↑x + ↑y + (↑x' + ↑y') + 1) % 2 = ↑((fun i => i) ⟨1, ⋯⟩)
    --> X : (∏ y, ∏ y_1, ![1, ζ y y_1] (σ y y_1)) * … = (-1) ^ 1 * … * ∏ y, ∏ y_1, ![1, ζ y y_1] (τ y y_1)
    --> J : (∏ y, ∏ y_1, ![1, ζ y y_1] (σ y y_1)) * … = (-1) ^ 1 * … * ∏ y, ∏ y_1, ![1, ζ y y_1] (τ y y_1)
    --> ⊢ (long)
    · linear_combination -13 / 80 * (X + J) + Z / 4
  --> b : ∀ (θ : Fin 2) (x x' : Fin (2 * m + 1)) (y y' : Fin (2 * a)), (↑x + ↑y + (↑x' + ↑y') + 1) % 2 = ↑θ → Sim (fun σ => ∏ x, ∏ y, ![1, ζ x y] (σ x y)) 1 (bond (0, θ) x x' y y') (bond 0 x x' y y')
  have r {n} (x : Fin n) : (finRotate n x).val = if x.val + 1 = n then 0 else x.val + 1 := by
    obtain ⟨n, rfl⟩ := Nat.exists_eq_add_one.2 x.pos
    --> x : Fin (n + 1)  ⊢ ↑((finRotate (n + 1)) x) = if ↑x + 1 = n + 1 then 0 else ↑x + 1
    simp only [coe_finRotate, Fin.ext_iff, Fin.val_last, add_left_inj]
  simp only [Z, torusOp_zero, one_mul]
  --> ⊢ (gibbs β (torusH (0, 1) 0 (2 * m + 1) (2 * a))).trace = (gibbs β (torusH 0 0 (2 * m + 1) (2 * a))).trace
  refine Sim.trace (f := fun σ : Conf _ _ => ∏ x, ∏ y, ![1, ζ x y] (σ x y)) (fun σ τ => ?_)
    (fun σ => prod_ne_zero_iff.2 fun x _ => prod_ne_zero_iff.2 fun y _ => (by simp [ζ] : ∀ s, ![1, ζ x y] s ≠ 0) _) β
  --> σ τ : Conf (2 * m + 1) (2 * a)
  --> ⊢ (fun σ => ∏ x, ∏ y, ![1, ζ x y] (σ x y)) σ * ↑((-torusH (0, 1) 0 (2 * m + 1) (2 * a)) σ τ) = 1 * ↑((-torusH 0 0 (2 * m + 1) (2 * a)) σ τ) * (fun σ => ∏ x, ∏ y, ![1, ζ x y] (σ x y)) τ
  simp only [Obs.neg_torusH, Matrix.sum_apply, Matrix.add_apply, Complex.ofReal_sum, Complex.ofReal_add, mul_sum, sum_mul, mul_add, add_mul, ite_self]
  --> ⊢ ∑ x, ∑ x_1, ((∏ x, ∏ y, ![1, ζ x y] (σ x y)) * ↑(bond (if ↑x + 1 = 2 * m + 1 then (0, 1) else 0) x ((finRotate (2 * m + 1)) x) x_1 x_1 σ τ) + (∏ x, ∏ y, ![1, ζ x y] (σ x y)) * ↑(bond 0 x x x_1 ((finRotate (2 * a)) x_1) σ τ)) = ∑ x, ∑ x_1, (1 * ↑(bond 0 x ((finRotate (2 * m + 1)) x) x_1 x_1 σ τ) * ∏ x, ∏ y, ![1, ζ x y] (τ x y) + 1 * ↑(bond 0 x x x_1 ((finRotate (2 * a)) x_1) σ τ) * ∏ x, ∏ y, ![1, ζ x y] (τ x y))
  refine sum_congr rfl fun x _ => sum_congr rfl fun y _ => congrArg₂ (· + ·) ?_ (b 0 _ _ _ _ (by rw [r]; split_ifs <;> omega) σ τ)
  --> x : Fin (2 * m + 1);  x✝¹ : x ∈ univ;  y : Fin (2 * a);  x✝ : y ∈ univ
  --> ⊢ (∏ x, ∏ y, ![1, ζ x y] (σ x y)) * ↑(bond … x ((finRotate (2 * m + 1)) x) y y σ τ) = 1 * ↑(bond 0 x ((finRotate (2 * m + 1)) x) y y σ τ) * ∏ x, ∏ y, ![1, ζ x y] (τ x y)
  split_ifs with h
  --> h : ↑x + 1 = 2 * m + 1
  --> ⊢ (∏ x, ∏ y, ![1, ζ x y] (σ x y)) * ↑(bond (0, 1) x ((finRotate (2 * m + 1)) x) y y σ τ) = …
  exacts [b 1 _ _ _ _ (by rw [r, if_pos h]; omega) σ τ, b 0 _ _ _ _ (by rw [r, if_neg h]; omega) σ τ]
theorem Zn_mono {g} (l : Ln 0 a b) (ha : a ≤ a') (hb : b ≤ b') (h : Zn e g 0 n (2 * a) b ≤ exp ω ^ (a * b)) :
    Zn e g 0 n (2 * a') b' ≤ exp ω ^ (a' * b') := by
  have i (a b : ℕ) : Zn e g 0 n (2 * a) b ≤ exp ω ^ (a * b) ↔ Z 0 g 0 (2 * a) n b ≤ exp (ω - 2 * e * n) ^ (a * b) := by
    rw [Zn, Z_swap, ← le_div_iff₀' (exp_pos _), ← exp_nat_mul, ← exp_nat_mul, ← exp_sub]; push_cast; /-> ⊢ Z 0 g 0 (2 * a) n ↑b ≤ rexp (↑a * ↑b * ω - e * (↑n * (2 * ↑a) * ↑b)) ↔ Z 0 g 0 (2 * a) n ↑b ≤ rexp (↑a * ↑b * (ω - 2 * e * ↑n)) -/ ring_nf
  have m {f n k} {c : ℝ} (p : Pows f) (hn : 2 ≤ n) (hk : n ≤ k) (c0 : 0 ≤ c) (h : f n ≤ c ^ n) : f k ≤ c ^ k := by
    simpa using p.mono (v := 1) hn hk (p.rate_le hn c0 h) (by rwa [one_mul])
  rw [i, pow_mul] at h
  --> h : Z 0 g 0 (2 * a) n ↑b ≤ (rexp (ω - 2 * e * ↑n) ^ a) ^ b
  rw [i, pow_mul']
  --> ⊢ Z 0 g 0 (2 * a') n ↑b' ≤ (rexp (ω - 2 * e * ↑n) ^ b') ^ a'
  refine m (f := fun a => Z 0 g 0 (2 * a) n b') (pows_sq (f := (Z 0 g 0 · n b')) ?_) l.2.1 ha (by positivity) ?_
  --> ⊢ IsPowerSum fun x => Z 0 g 0 x n ↑b'
  · choose t H _ using fun N => exists_spectrum ((spin.row n (portSign g)).TG_isSymm b' N (tens fun _ => twistOp 0))
    --> t : (N : ℕ) → Hist (Fin n × Fin 3) N → ℝ
    --> H : ∀ (N k : ℕ), ((spin.row n (portSign g)).TG (↑b') N (tens fun x => twistOp 0) ^ k).trace = ∑ i, t N i ^ k
    --> a✝ : ∀ (N : ℕ) (β : ℝ), (gibbs β ((spin.row n (portSign g)).TG (↑b') N (tens fun x => twistOp 0))).trace = ∑ i, rexp (-β * t N i)
    exact .of_tendsto (t := t) fun k hk => (Sys.tendsto_TG_pow _ b'.cast_nonneg hk _ _).congr fun N => by
      --> k : ℕ;  hk : 2 ≤ k;  N : ℕ
      --> ⊢ ((spin.row n (portSign g)).TG (↑b') N (tens fun x => twistOp 0) ^ k * histSign (fun p => portSign 0 p.2) N).trace = ∑ i, t N i ^ k
      rw [← H, portSign_zero]; /-> ⊢ (… * histSign (fun p => 1 p.2) N).trace = ((spin.row n (portSign g)).TG (↑b') N (tens fun x => twistOp 0) ^ k).trace -/ exact congrArg _ ((congrArg _ (histSign_one N)).trans (mul_one _))
  --> ⊢ Z 0 g 0 (2 * a) n ↑b' ≤ (rexp (ω - 2 * e * ↑n) ^ b') ^ a
  obtain ⟨E, -, H⟩ := exists_spectrum (torusH_isSymm 0 g (2 * a) n)
  --> E : (Fin (2 * a) → Fin n → Fin 2) → ℝ
  --> H : ∀ (β : ℝ), (gibbs β (torusH 0 g (2 * a) n)).trace = ∑ i, rexp (-β * E i)
  rw [pow_right_comm]
  --> ⊢ Z 0 g 0 (2 * a) n ↑b' ≤ (rexp (ω - 2 * e * ↑n) ^ a) ^ b'
  refine m (f := fun b => Z 0 g 0 (2 * a) n b) ⟨_, (exp <| -E ·), fun _ => exp_nonneg _, fun k _ => ?_⟩ l.2.2 hb (by positivity) h
  --> k : ℕ;  x✝ : 2 ≤ k
  --> ⊢ HasSum (fun x => (fun x => rexp (-E x)) x ^ k) ((fun b => Z 0 g 0 (2 * a) n ↑b) k)
  simpa only [Z, torusOp_zero, one_mul, H, neg_mul_comm, exp_nat_mul] using hasSum_fintype _
theorem odd_le (l : Ln 0 a b) (hm : 2 ≤ m) (ha : a ≤ a') (hb : b ≤ b') (r0 : 0 ≤ r) (H : ∀ q < 2, P e 0 a b (q * 16) m ≤ r ^ m)
    (hw : (√r * r ^ m - exp ω ^ (a * b) / 2) ^ 2 + (√r * r ^ m) ^ 2 ≤ 2 * P e 0 a b 16 (2 * m + 1)) :
    |G e 2 0 a' b' (2 * m + 1) 0 0| ≤ exp ω ^ (a' * b') / 4 := by
  have o (q) (hq : q < 2) : G e q 0 a b (2 * m + 1) 0 0 ≤ √r * r ^ m ∧
      P e 0 a b (q * 4 ^ (2 - 0)) (2 * m + 1) ≤ ((√r * r ^ m) ^ 2 + G e q 0 a b (2 * m + 1) 0 0 ^ 2) / 2 := by
    have p : IsPowerSum (G e q 0 a b · 0 0) := (isPowerSum_Z (tw q) 0 0 (even_two_mul a) b.cast_nonneg).imp fun _ ⟨t, h⟩ =>
      ⟨(exp (e * (2 * a * b)) * t ·), fun n hn => by simpa only [l.G_eq (Nat.le_of_lt hn), mul_pow] using! (h n hn).mul_left _⟩
    have E {m} := l.P_eq (e := e) (m := m) (Nat.lt_succ_of_lt hq)
    --> E : ∀ {m : ℕ}, 2 ≤ m → P e 0 a b (q * 4 ^ (2 - 0)) m = G e q 0 a b (2 * m) 0 0
    have u := (E hm).ge.trans (H q hq)
    --> u : G e q 0 a b (2 * m) 0 0 ≤ r ^ m
    have z := (pows_sq p).nonneg hm
    --> z : 0 ≤ G e q 0 a b (2 * m) 0 0
    obtain ⟨x, y, -⟩ := odd_power p hm (sqrt_nonneg r) (((pows_sq p).rate_le hm r0 u).trans (sq_sqrt r0).ge)
    --> x : G e q 0 a b (2 * m + 1) 0 0 ≤ √r * G e q 0 a b (2 * m) 0 0
    --> y : G e q 0 a b (2 * (2 * m + 1)) 0 0 ≤ (√r ^ 2 * G e q 0 a b (2 * m) 0 0 ^ 2 + G e q 0 a b (2 * m + 1) 0 0 ^ 2) / 2
    exact ⟨by grw [x, u], by grw [E (by omega), y, u, mul_pow]⟩
  have g {a b} (l : Ln 0 a b) (q) : G e q 0 a b (2 * m + 1) 0 0 = sec (tw q) (Zn e · 0 (2 * m + 1) (2 * a) b) := by
    simp only [l.G_eq (n := 2 * m + 1) (by omega), sec, Zd, Zn, mul_div, mul_sum, ← exp_nat_mul, mul_left_comm _ (exp _), ← mul_assoc]
    --> ⊢ (∑ x, rexp (↑(2 * m + 1) * e * 2 * ↑a * ↑b) * chi (tw q) x * if True then Z x 0 0 (2 * m + 1) (2 * a) ↑b else if 0 = 1 then Z 0 x 0 (2 * b) (2 * m + 1) ↑a else Z 0 0 x (2 * a) (2 * b) (↑(2 * m + 1) / 2)) / 4 = (∑ x, rexp (e * ↑(2 * m + 1) * ↑(2 * a) * ↑b) * chi (tw q) x * Z x 0 0 (2 * m + 1) (2 * a) ↑b) / 4
    push_cast; /-> ⊢ (∑ x, rexp ((2 * ↑m + 1) * e * 2 * ↑a * ↑b) * chi (tw q) x * Z x 0 0 (2 * m + 1) (2 * a) ↑b) / 4 = (∑ x, rexp (e * (2 * ↑m + 1) * (2 * ↑a) * ↑b) * chi (tw q) x * Z x 0 0 (2 * m + 1) (2 * a) ↑b) / 4 -/ ring_nf
  have n (θ) {a b : ℕ} := Zn_nonneg e (1, θ) (2 * m + 1) (2 * a) b
  --> n : ∀ (θ : Fin 2) {a b : ℕ}, 0 ≤ Zn e (1, θ) 0 (2 * m + 1) (2 * a) ↑b
  have k (θ) : Zn e (1, θ) 0 (2 * m + 1) (2 * a) b ≤ Zn e (0, θ) 0 (2 * m + 1) (2 * a) b :=
    mul_le_mul_of_nonneg_left (le_of_abs_le (griffiths b.cast_nonneg ..).1) (exp_nonneg _)
  have s (f : Twist → ℝ) : sec (tw 0) f = (f (0, 0) + f (0, 1) + f (1, 0) + f (1, 1)) / 4 ∧
      sec (tw 1) f = (f (0, 0) + f (0, 1) - f (1, 0) - f (1, 1)) / 4 ∧ sec (tw 2) f = (f (0, 0) - f (0, 1) + f (1, 0) - f (1, 1)) / 4 := by
    and_intros <;> simp [sec, tw, chi, Fintype.sum_prod_type] <;> ring
  have y := le_of_sq_le_sq (a := √r * r ^ m - exp ω ^ (a * b) / 2) (b := G e 1 0 a b (2 * m + 1) 0 0)
    (by linarith only [hw, (o 1 one_lt_two).2]) (by simp only [g l, s]; /-> ⊢ 0 ≤ (Zn e (0, 0) 0 (2 * m + 1) (2 * a) ↑b + Zn e (0, 1) 0 (2 * m + 1) (2 * a) ↑b - Zn e (1, 0) 0 (2 * m + 1) (2 * a) ↑b - Zn e (1, 1) 0 (2 * m + 1) (2 * a) ↑b) / 4 -/ linarith only [k 0, k 1])
  --> y : √r * r ^ m - rexp ω ^ (a * b) / 2 ≤ G e 1 0 a b (2 * m + 1) 0 0
  have x := (o 0 two_pos).1
  --> x : G e 0 0 a b (2 * m + 1) 0 0 ≤ √r * r ^ m
  have z : Zn e (0, 1) 0 (2 * m + 1) (2 * a') b' = Zn e (0, 0) 0 (2 * m + 1) (2 * a') b' := by rw [Zn, Z_odd, Prod.mk_zero_zero, Zn]
  simp only [g l, g ⟨l.1, l.2.1.trans ha, l.2.2.trans hb⟩, s, abs_le] at x y ⊢
  --> x : (Zn e (0, 0) 0 (2 * m + 1) (2 * a) ↑b + Zn e (0, 1) 0 (2 * m + 1) (2 * a) ↑b + Zn e (1, 0) 0 (2 * m + 1) (2 * a) ↑b + Zn e (1, 1) 0 (2 * m + 1) (2 * a) ↑b) / 4 ≤ √r * r ^ m
  --> y : √r * r ^ m - rexp ω ^ (a * b) / 2 ≤ (Zn e (0, 0) 0 (2 * m + 1) (2 * a) ↑b + Zn e (0, 1) 0 (2 * m + 1) (2 * a) ↑b - Zn e (1, 0) 0 (2 * m + 1) (2 * a) ↑b - Zn e (1, 1) 0 (2 * m + 1) (2 * a) ↑b) / 4
  --> ⊢ -(rexp ω ^ (a' * b') / 4) ≤ (Zn e (0, 0) 0 (2 * m + 1) (2 * a') ↑b' - Zn e (0, 1) 0 (2 * m + 1) (2 * a') ↑b' + Zn e (1, 0) 0 (2 * m + 1) (2 * a') ↑b' - Zn e (1, 1) 0 (2 * m + 1) (2 * a') ↑b') / 4 ∧ (Zn e (0, 0) 0 (2 * m + 1) (2 * a') ↑b' - Zn e (0, 1) 0 (2 * m + 1) (2 * a') ↑b' + Zn e (1, 0) 0 (2 * m + 1) (2 * a') ↑b' - Zn e (1, 1) 0 (2 * m + 1) (2 * a') ↑b') / 4 ≤ rexp ω ^ (a' * b') / 4
  have w (θ) := Zn_mono (e := e) (g := (1, θ)) (n := 2 * m + 1) (ω := ω) l ha hb
  --> w : ∀ (θ : Fin 2), Zn e (1, θ) 0 (2 * m + 1) (2 * a) ↑b ≤ rexp ω ^ (a * b) → Zn e (1, θ) 0 (2 * m + 1) (2 * a') ↑b' ≤ rexp ω ^ (a' * b')
  have := w 0 (by linarith only [x, y, @n 1 a b])
  --> this : Zn e (1, 0) 0 (2 * m + 1) (2 * a') ↑b' ≤ rexp ω ^ (a' * b')
  have u := w 1 (by linarith only [x, y, @n 0 a b])
  --> u : Zn e (1, 1) 0 (2 * m + 1) (2 * a') ↑b' ≤ rexp ω ^ (a' * b')
  constructor <;> linarith only [this, u, z, @n 0 a' b', @n 1 a' b']
end Neel.Gap
end
section -- Gap.Rules
namespace Neel.Gap
open Finset Real Numerics Boot
noncomputable section
variable {e y v w θ : ℝ} {s s' : Boot.Box} {d a b j m q T : ℕ}
theorem top_cases (e d a b j) : top e d a b j = 0 ∨ top e d a b j = rate (P e d a b j) := (ite_eq_or_eq ..).symm
theorem sector_lt (hq : q < 3) (d) : q * 4 ^ (2 - d) < 64 := by grw [Nat.sub_le] <;> omega
theorem plain_nonneg (p : gap_plain d T = 1) (hj : j < 64) : 0 ≤ boot_C d T j := by obtain h | h := of_ite p j hj <;> simp [h]
theorem rate_sub_zero {f} : (rate fun n => f n - 0 ^ n) = rate f :=
  congrArg sSup (Set.ext fun _ => forall₂_congr fun n h => by simp [Nat.ne_zero_of_lt h])
theorem Pows.le_rate {f} (h : Pows f) (hm : 2 ≤ m) (hv : f m ≤ v) (hθ : v ≤ 2 * θ) (hw : θ ^ 2 + (v - θ) ^ 2 < f (2 * m)) : θ ≤ rate f ^ m := by
  have a := (h.sub (.inr rfl)).double hm
  --> a : f (2 * m) - rate f ^ (2 * m) ≤ (f m - rate f ^ m) ^ 2
  have b := h.decay hm m
  --> b : f (m + m) ≤ rate f ^ m * f m
  have r0 := pow_nonneg h.rate_nonneg m
  --> r0 : 0 ≤ rate f ^ m
  have r1 := sub_nonneg.2 (h.pow_le hm)
  --> r1 : 0 ≤ f m - rate f ^ m
  grw [pow_mul', hv] at a
  --> a : f (2 * m) - (rate f ^ m) ^ 2 ≤ (v - rate f ^ m) ^ 2
  grw [← two_mul, hv] at b
  --> b : f (2 * m) ≤ rate f ^ m * v
  generalize rate f ^ m = r at *
  --> r : ℝ;  a : f (2 * m) - r ^ 2 ≤ (v - r) ^ 2;  b : f (2 * m) ≤ r * v;  r0 : 0 ≤ r;  r1 : 0 ≤ f m - r
  --> ⊢ θ ≤ r
  by_contra! c
  --> c : r < θ  ⊢ False
  obtain k | k := le_total (v - θ) r
  --> k : v - θ ≤ r
  · linarith [mul_nonneg (sub_nonneg.2 k) (sub_nonneg.2 c.le)]
  --> k : r ≤ v - θ
  · linarith [mul_le_mul_of_nonneg_right k (by linarith : 0 ≤ v), mul_le_mul_of_nonneg_right hθ (r0.trans c.le)]
theorem Ln.sub (l : Ln d a b) (e j) : Pows fun m => P e d a b j m - top e d a b j ^ m := (l.pows e j).sub (top_cases ..)
theorem Ln.excited (l : Ln d a b) (e) (p : gap_plain d T = 1) : Pows (X e d a b T) ∧
    ∀ c, 0 ≤ c → (rate (X e d a b T) ≤ c ↔ ∀ j < 64, boot_C d T j ≠ 0 → (rate fun m => P e d a b j m - top e d a b j ^ m) ≤ c) := by
  have z : Rep Empty.elim fun _ => 0 := ⟨nofun, fun _ _ => hasSum_empty⟩
  --> z : Rep Empty.elim fun x => 0
  obtain ⟨s, u, j, hj⟩ := Pows.sum (f := X e d a b T) (w := fun (j : Fin 64) m => boot_C d T j * (P e d a b j m - top e d a b j ^ m))
    (fun j => (of_ite p j j.2).elim (fun h => by simpa [h] using ⟨_, _, z⟩) fun h => by simpa [h] using l.sub e j) fun _ _ => sum_range _
  --> s : Pows (X e d a b T)
  --> u : ∀ (k : Fin 64), (rate fun m => boot_C d T ↑k * (P e d a b (↑k) m - top e d a b ↑k ^ m)) ≤ rate (X e d a b T)
  --> j : Fin 64
  --> hj : rate (X e d a b T) = rate fun m => boot_C d T ↑j * (P e d a b (↑j) m - top e d a b ↑j ^ m)
  refine ⟨s, fun c c0 => ⟨fun h j hj n => by simpa [(of_ite p j hj).resolve_left n] using (u ⟨j, hj⟩).trans h, fun H => ?_⟩⟩
  --> c : ℝ;  c0 : 0 ≤ c
  --> H : ∀ j < 64, boot_C d T j ≠ 0 → (rate fun m => P e d a b j m - top e d a b j ^ m) ≤ c
  --> ⊢ rate (X e d a b T) ≤ c
  obtain h | h := of_ite p j j.2 <;> simp only [hj, h, zero_mul, one_mul]
  --> h : boot_C d T ↑j = 0  ⊢ (rate fun m => 0) ≤ c
  exacts [z.spec.1.2 ⟨c0, nofun⟩, H j j.2 (by simp [h])]
variable (F : Facts_Boot_Num)
include F
theorem X_unit (hd : d < 3) (hj : j < 64) : X e d a b (boot_unit d j) = fun m => P e d a b j m - top e d a b j ^ m := by
  ext m
  --> m : ℕ  ⊢ X e d a b (boot_unit d j) m = P e d a b j m - top e d a b j ^ m
  rw [X, sum_congr rfl fun i hi => by rw [F.2.1 d hd j hj i (mem_range.1 hi)]]
  --> ⊢ ∑ i ∈ range 64, (if i = j then 1 else 0) * (P e d a b i m - top e d a b i ^ m) = P e d a b j m - top e d a b j ^ m
  simp [hj]
theorem Y_split (hd : d < 3) (hm : 2 ≤ m) : Y e (lat d m a b) T =
    X e d a b T m + boot_C d T 0 * rate (P e d a b 0) ^ m + boot_C d T (4 ^ (2 - d)) * rate (P e d a b (4 ^ (2 - d))) ^ m := by
  simp only [X, mul_sub, sum_sub_distrib, P, ← Y_eq F (Nat.lt_succ_of_lt hd)]
  --> ⊢ Y e (lat d m a b) T = Y e (lat d m a b) T - ∑ x ∈ range 64, boot_C d T x * top e d a b x ^ m + … + …
  rw [sum_eq_add_of_mem 0 (4 ^ (2 - d)) (by simp) (by simpa using sector_lt (q := 1) (by omega) d) (by positivity)
    fun j _ h => by simp [top, h, show m ≠ 0 by omega]]
  --> ⊢ Y e (lat d m a b) T = Y e (lat d m a b) T - (boot_C d T 0 * top e d a b 0 ^ m + boot_C d T (4 ^ (2 - d)) * top e d a b (4 ^ (2 - d)) ^ m) + … + …
  simp [top, add_assoc]
theorem Y_mono (A' : Adm s') (A : Adm s) (h : ∀ c, s' c = s c ∨ s' c ≤ s c ∧ Plain c T) (y0 : 0 ≤ y) (hy : Y e s' T ≤ y) :
    Y e s T ≤ y ^ (vol s / vol s') := by
  have this (d : Fin 3) (H : Y e (mix d s s') T ≤ y ^ (vol (mix d s s') / vol s')) :
      Y e (mix (d + 1) s s') T ≤ y ^ (vol (mix (d + 1) s s') / vol s') := by
    obtain h | ⟨h, p⟩ := h d
    --> h : s' d = s d
    · rwa [← show mix d s s' = mix (d + 1) s s' from funext fun c => (eq_or_ne c d).elim (by rintro rfl; simp [mix, h]) (mix_succ d c)]
    --> h : s' d ≤ s d;  p : Plain d T
    have B (k) : Adm (mix k s s') := A.ite A' _
    obtain ⟨z, l⟩ := p.le F e (B (d + 1)) ⟨B d, mix_succ d⟩ (by simp [mix, h])
    --> z : 0 ≤ Y e (mix (↑d) s s') T
    --> l : Y e (mix (↑d + 1) s s') T ≤ Y e (mix (↑d) s s') T ^ (mix (↑d + 1) s s' d / mix (↑d) s s' d)
    refine l.trans ((rpow_le_rpow z H (div_pos ((B _).pos d) ((B _).pos d)).le).trans_eq ?_)
    --> ⊢ (y ^ (vol (mix (↑d) s s') / vol s')) ^ (mix (↑d + 1) s s' d / mix (↑d) s s' d) = …
    have := A'.pos d
    --> this : 0 < s' d
    rw [← rpow_mul y0]
    --> ⊢ y ^ (vol (mix (↑d) s s') / vol s' * …) = …
    exact congrArg _ (by generalize vol s' = v; /-> v : ℝ  ⊢ vol (mix (↑d) s s') / v * (mix (↑d + 1) s s' d / mix (↑d) s s' d) = vol (mix (↑d + 1) s s') / v -/ fin_cases d <;> simp [vol_eq, mix] at this ⊢ <;> field)
  exact mix_three (s := s) ▸ this 2 (this 1 (this 0 (hy.trans_eq (by rw [show mix (0 : Fin 3) s s' = s' from rfl, div_self A'.vol.ne', rpow_one]))))
theorem Y_weak (e) {U} (A : Adm s) (h : boot_bad T 0 U 0 = 0) : Y e s T ≤ Y e s U := le_of_add_le_add_right (Y_le F e A h)
variable (N : Facts_Gap_Num) (lo : ∀ s, Adm s → 0 ≤ e + press s) (l : Ln d a b)
include N lo l
theorem one_le (m) : 1 ≤ rate (P e d a b 0) ^ m := one_le_pow₀ <| (l.pows e 0).one_le fun m hm => by
  --> ⊢ 1 / 8 ≤ P e d a b 0 m
  have A := l.adm hm
  --> A : Adm (lat d m a b)
  obtain ⟨-, x, y, -⟩ := F.2.2.2.1.2 d l.1
  --> x : boot_bad (boot_T 5) (boot_T 4) (boot_T (6 + d)) (boot_T (6 + d)) = 0
  --> y : boot_bad (boot_T (6 + d)) (boot_T 4) (boot_T d) (boot_T d) = 0
  rw [P, ← Y_unit F l.1 (by omega)]
  --> ⊢ 1 / 8 ≤ Y e (lat d m a b) (boot_unit d 0)
  linarith only [Y_le F e A x, Y_le F e A y, Y_le F e A (N.1.2 d l.1).1, (Y_named F e (lat d m a b)).1, Y_full (e := e) F A,
    one_le_exp (mul_nonneg (lo _ A) A.vol.le)]
theorem flipped (hm : 2 ≤ m) (h : Y e (lat d m a b) (gap_wall d) ≤ w) : 1 - 2 * w ≤ P e d a b (1 * 4 ^ (2 - d)) m := by
  grw [← h, one_le F N lo l m, (l.pows e 0).pow_le hm, P, P, ← Y_unit F l.1 (by omega), ← Y_unit F l.1 (sector_lt (by omega) d)]
  --> ⊢ Y e (lat d m a b) (boot_unit d 0) - 2 * Y e (lat d m a b) (gap_wall d) ≤ Y e (lat d m a b) (boot_unit d (1 * 4 ^ (2 - d)))
  simp only [Y_eq F (Nat.lt_succ_self 3), sub_le_iff_le_add, mul_sum, ← sum_add_distrib, ← mul_assoc, ← add_mul, one_mul]
  --> ⊢ ∑ j ∈ range 64, boot_C 3 (boot_unit d 0) j * S e (lat d m a b) 3 j ≤ ∑ x ∈ range 64, (boot_C 3 (boot_unit d (4 ^ (2 - d))) x + 2 * boot_C 3 (gap_wall d) x) * S e (lat d m a b) 3 x
  exact sum_le_sum fun j hj => mul_le_mul_of_nonneg_right ((N.1.2 d l.1).2 j (mem_range.1 hj)) (S_nonneg (l.adm hm) (by omega) j)
end
end Neel.Gap
end
section -- Gap.Cert
namespace Neel.Gap
open Finset Real Numerics Boot
variable {e c : ℝ} {d a b i m n q s t x y A B T U V : ℕ}
theorem r_pos (x a b) : 0 < gap_r x a b := exp_pos _
theorem sum_mom (f : ℕ → ℕ → ℝ) : ∑ s ∈ range 4, ∑ t ∈ range 4, f s t = ∑ s : Mom, f s.1.val s.2.val := by
  simp only [Fintype.sum_prod_type, sum_range]; /-> ⊢ ∑ i, ∑ i_1, f ↑i ↑i_1 = ∑ x, ∑ x_1, f x.val x_1.val -/ rfl
theorem Ln.full (l : Ln d a b) (F : Facts_Boot_Num) (hm : 2 ≤ m) :
    Y e (lat d m a b) (boot_T 5) ≤ gap_r x a b ^ m ↔ e + press (lat d m a b) ≤ gap_val x 0 := by
  rw [gap_r, ← exp_nat_mul, ← mul_assoc, ← l.vol, mul_comm, full_le F (l.adm hm)]
namespace Known
variable (K : Known e i)
include K
theorem below (h : gap_below i x T d m a b = 1) : ∃ (s : Boot.Box) (r y : ℝ), Adm s ∧ 0 ≤ r ∧ 0 ≤ y ∧ Y e s (gap_T x) ≤ y ∧ y ^ r = gap_r x a b ^ m ∧
    ∀ {T y}, gap_below i x T d m a b = 1 → 0 ≤ y → Y e s T ≤ y → Y e (lat d m a b) T ≤ y ^ r := by
  obtain ⟨l, hm, hx, k, -⟩ := of_ite h
  --> l : d < 3 ∧ 2 ≤ a ∧ 2 ≤ b;  hm : 2 ≤ m;  hx : x < i;  k : gap_kind x < 5
  obtain ⟨l', hn, c⟩ := K.claim x hx
  --> l' : Ln (gap_box x 0) (gap_box x 2) (gap_box x 3);  hn : 2 ≤ gap_box x 1
  --> c : if gap_kind x < 5 then Y e (lat (gap_box x 0) (gap_box x 1) (gap_box x 2) (gap_box x 3)) (gap_T x) ≤ gap_r x (gap_box x 2) (gap_box x 3) ^ gap_box x 1 else 0 < gap_val x 1 ∧ rate (X e (gap_box x 0) (gap_box x 2) (gap_box x 3) (gap_T x)) ≤ gap_val x 1 ∧ X e (gap_box x 0) (gap_box x 2) (gap_box x 3) (gap_T x) (gap_box x 1) ≤ gap_val x 0
  have A := Ln.adm l hm
  --> A : Adm (lat d m a b)
  have A' := l'.adm hn
  --> A' : Adm (lat (gap_box x 0) (gap_box x 1) (gap_box x 2) (gap_box x 3))
  rw [if_pos k, gap_r, ← exp_nat_mul, ← mul_assoc, ← l'.vol] at c
  --> c : … ≤ rexp (vol (lat (gap_box x 0) (gap_box x 1) (gap_box x 2) (gap_box x 3)) * gap_val x 0)
  refine ⟨_, _, _, A', (div_pos A.vol A'.vol).le, exp_nonneg _, c, ?_, fun h => Y_mono K.F A' A fun c =>
    ((of_ite h).2.2.2.2 c c.2).imp (congrArg Nat.cast) (.imp Nat.cast_le.2 (of_ite (p := ∀ _ < 64, _)))⟩
  --> ⊢ rexp (vol (lat (gap_box x 0) (gap_box x 1) (gap_box x 2) (gap_box x 3)) * gap_val x 0) ^ (vol (lat d m a b) / vol (lat (gap_box x 0) (gap_box x 1) (gap_box x 2) (gap_box x 3))) = gap_r x a b ^ m
  rw [← exp_mul, mul_right_comm, mul_div_cancel₀ _ A'.vol.ne', Ln.vol l, mul_assoc, exp_nat_mul, gap_r]
theorem own (h : gap_below i x (gap_T x) d m a b = 1) : Ln d a b ∧ 2 ≤ m ∧ Y e (lat d m a b) (gap_T x) ≤ gap_r x a b ^ m :=
  have ⟨_, _, _, _, _, y0, u, E, H⟩ := K.below h
  ⟨(of_ite h).1, (of_ite h).2.1, E ▸ H h y0 u⟩
theorem has (h : gap_has i x T d m a b = 1) : Y e (lat d m a b) T ≤ gap_r x a b ^ m :=
  have ⟨l, hm, u⟩ := K.own (of_ite h).1
  (Y_weak K.F e (l.adm hm) (of_ite h).2).trans u
theorem weight (l : Ln d a b) (h : gap_on i x d m a b = 1) :
    X e d a b (gap_T x) m ≤ gap_X x d m a b ∧ (5 ≤ gap_kind x → rate (X e d a b (gap_T x)) ≤ gap_val x 1) := by
  obtain ⟨p, hm, h | ⟨hx, k, rfl, hn, rfl, rfl⟩⟩ := of_ite h
  --> p : gap_plain d (gap_T x) = 1;  hm : 2 ≤ m;  h : gap_below i x (gap_T x) d m a b = 1
  · have k := (of_ite h).2.2.2.1
    --> k : gap_kind x < 5
    refine ⟨?_, by omega⟩
    --> ⊢ X e d a b (gap_T x) m ≤ gap_X x d m a b
    have := plain_nonneg p (j := 0) (by omega)
    --> this : 0 ≤ boot_C d (gap_T x) 0
    grw [gap_X, if_pos k, ← (K.own h).2.2, Y_split K.F l.1 hm, ← one_le K.F K.N K.lo l,
      ← mul_nonneg (plain_nonneg p ((one_mul _).ge.trans_lt (sector_lt (by omega) d))) (pow_nonneg (l.pows e _).rate_nonneg m)]
    --> ⊢ X e d a b (gap_T x) m ≤ X e d a b (gap_T x) m + boot_C d (gap_T x) 0 * 1 + 0 - boot_C d (gap_T x) 0
    simp
  --> hm : 2 ≤ m;  hx : x < i;  k : 5 ≤ gap_kind x;  p : gap_plain (gap_box x 0) (gap_T x) = 1
  --> hn : gap_box x 1 ≤ m;  l : Ln (gap_box x 0) (gap_box x 2) (gap_box x 3)
  --> h : gap_on i x (gap_box x 0) m (gap_box x 2) (gap_box x 3) = 1
  --> ⊢ X e (gap_box x 0) (gap_box x 2) (gap_box x 3) (gap_T x) m ≤ gap_X x (gap_box x 0) m (gap_box x 2) (gap_box x 3) ∧ (5 ≤ gap_kind x → rate (X e (gap_box x 0) (gap_box x 2) (gap_box x 3) (gap_T x)) ≤ gap_val x 1)
  obtain ⟨-, n2, c⟩ := K.claim x hx
  --> n2 : 2 ≤ gap_box x 1
  --> c : if gap_kind x < 5 then Y e (lat (gap_box x 0) (gap_box x 1) (gap_box x 2) (gap_box x 3)) (gap_T x) ≤ gap_r x (gap_box x 2) (gap_box x 3) ^ gap_box x 1 else 0 < gap_val x 1 ∧ rate (X e (gap_box x 0) (gap_box x 2) (gap_box x 3) (gap_T x)) ≤ gap_val x 1 ∧ X e (gap_box x 0) (gap_box x 2) (gap_box x 3) (gap_T x) (gap_box x 1) ≤ gap_val x 0
  simp only [gap_X, k.not_gt, if_false] at c ⊢
  --> c : 0 < gap_val x 1 ∧ rate (X e (gap_box x 0) (gap_box x 2) (gap_box x 3) (gap_T x)) ≤ gap_val x 1 ∧ X e (gap_box x 0) (gap_box x 2) (gap_box x 3) (gap_T x) (gap_box x 1) ≤ gap_val x 0
  --> ⊢ … ≤ gap_val x 0 / gap_val x 1 ^ gap_box x 1 * gap_val x 1 ^ m ∧ …
  exact ⟨(l.excited e p).1.mono n2 hn c.2.1 (by simpa [c.1.ne'] using c.2.2), fun _ => c.2.1⟩
theorem cap (l : Ln d a b) (h : gap_cap i x d a b c = 1) :
    ∀ j < 64, boot_C d (gap_T x) j ≠ 0 → (rate fun m => P e d a b j m - top e d a b j ^ m) ≤ c :=
  have ⟨c0, o, h⟩ := of_ite h
  have p := l.excited e (of_ite o).1
  have w := K.weight l o
  (p.2 c c0.le).1 (h.elim (fun h => (w.2 h.1).trans h.2) fun h => p.1.rate_le (of_ite o).2.1 c0.le (w.1.trans h))
theorem mean (A : Adm (lat d m a b)) (h : gap_mean i x y U V d m a b = 1) : Y e (lat d m a b) (gap_T i) ≤ gap_r i a b ^ m := by
  obtain ⟨t, u, ⟨-, v, f⟩ | ⟨v, w, ⟨bu, zu⟩, ⟨bv, zv⟩, f⟩⟩ := of_ite h
  --> t : boot_bad (gap_T i) (gap_T i) U V = 0;  u : gap_has i x U d m a b = 1
  --> v : gap_has i y V d m a b = 1;  f : gap_r x a b ^ m + gap_r y a b ^ m ≤ 2 * gap_r i a b ^ m
  · linarith only [Y_le K.F e A t, K.has u, K.has v, f]
  --> t : boot_bad (gap_T i) (gap_T i) U V = 0;  u : gap_has i x U d m a b = 1
  --> v : gap_has i x V d m a b = 1;  w : boot_bad U V (gap_T y) (gap_T y) = 0
  --> bu : gap_below i y U d m a b = 1;  zu : boot_bad (boot_T 4) 0 U 0 = 0
  --> f : gap_r x a b ^ m + (gap_r y a b ^ m) ^ 2 / gap_r x a b ^ m ≤ 2 * gap_r i a b ^ m
  --> bv : gap_below i y V d m a b = 1;  zv : boot_bad (boot_T 4) 0 V 0 = 0
  obtain ⟨s, r, g, B, r0, g0, hg, E, H⟩ := K.below bu
  --> s : Box;  r g : ℝ;  B : Adm s;  r0 : 0 ≤ r;  g0 : 0 ≤ g;  hg : Y e s (gap_T y) ≤ g
  --> E : g ^ r = gap_r y a b ^ m
  --> H : ∀ {T : ℕ} {y_1 : ℝ}, gap_below i y T d m a b = 1 → 0 ≤ y_1 → Y e s T ≤ y_1 → Y e (lat d m a b) T ≤ y_1 ^ r
  have z {s T} (A : Adm s) (h : boot_bad (boot_T 4) 0 T 0 = 0) := (Y_named K.F e s).1.ge.trans (Y_weak K.F e A h)
  --> z : ∀ {s : Box} {T : ℕ}, Adm s → boot_bad (boot_T 4) 0 T 0 = 0 → 0 ≤ Y e s T
  have p : Y e (lat d m a b) U * Y e (lat d m a b) V ≤ (gap_r y a b ^ m) ^ 2 := by
    refine (mul_le_mul (H bu (z B zu) le_rfl) (H bv (z B zv) le_rfl) (z A zv) (rpow_nonneg (z B zu) _)).trans ?_
    --> ⊢ Y e s U ^ r * Y e s V ^ r ≤ (gap_r y a b ^ m) ^ 2
    rw [← mul_rpow (z B zu) (z B zv), ← E, rpow_pow_comm g0]
    --> ⊢ (Y e s U * Y e s V) ^ r ≤ (g ^ 2) ^ r
    refine rpow_le_rpow (mul_nonneg (z B zu) (z B zv)) ?_ r0
    --> ⊢ Y e s U * Y e s V ≤ g ^ 2
    linarith only [sq_nonneg (Y e s U - Y e s V), pow_le_pow_left₀ (add_nonneg (z B zu) (z B zv)) ((Y_le K.F e B w).trans (add_le_add hg hg)) 2]
  have x0 := pow_pos (r_pos x a b) m
  --> x0 : 0 < gap_r x a b ^ m
  rw [← le_sub_iff_add_le', div_le_iff₀ x0] at f
  --> f : (gap_r y a b ^ m) ^ 2 ≤ (2 * gap_r i a b ^ m - gap_r x a b ^ m) * gap_r x a b ^ m
  refine le_of_mul_le_mul_left ?_ x0
  --> ⊢ gap_r x a b ^ m * Y e (lat d m a b) (gap_T i) ≤ gap_r x a b ^ m * gap_r i a b ^ m
  linarith only [f, p, mul_le_mul_of_nonneg_left (Y_le K.F e A t) x0.le, mul_nonneg (sub_nonneg.2 (K.has u)) (sub_nonneg.2 (K.has v))]
theorem grow (l : Ln d a b) (h : gap_grow i d m a b = 1) : Y e (lat d m a b) (gap_T i) ≤ gap_r i a b ^ m := by
  unfold gap_grow at h
  extract_lets c x W at h
  --> c : ℝ;  x : ℕ → ℕ → ℕ;  W : ℕ → ℝ
  obtain ⟨p, z, k2, km, c0, t, C, o, H, f⟩ := of_ite h
  --> p : gap_plain d (gap_T i) = 1;  z : boot_C d (gap_T i) (4 ^ (2 - d)) = 0;  k2 : 2 ≤ gap_par i 0
  --> km : gap_par i 0 ≤ m;  c0 : 0 < c
  --> t : gap_has i (gap_arg i 0) (boot_unit d 0) d (gap_size (gap_arg i 0) d) a b = 1
  --> C : ∀ o < 2, ∀ j < 64, boot_C d (gap_T i) j ≤ ∑ h ∈ range (gap_par i (2 + o)), boot_C d (gap_T (x o h)) j
  --> o : ∀ h < gap_par i 2, gap_on i (x 0 h) d (gap_par i 0) a b = 1
  --> H : (m < gap_par i 1 ∧ W 1 ≤ W 0 ∧ ∀ h < gap_par i 3, gap_on i (x 1 h) d (gap_par i 1) a b = 1) ∨ ∀ h < gap_par i 3, gap_cap i (x 1 h) d a b c = 1
  --> f : W 0 * c ^ m + boot_C d (gap_T i) 0 * gap_r (gap_arg i 0) a b ^ m ≤ gap_r i a b ^ m
  clear h
  have sum (o) (ho : o < 2) (hn : 2 ≤ gap_par i o) (H : ∀ h < gap_par i (2 + o), gap_on i (x o h) d (gap_par i o) a b = 1) :
      X e d a b (gap_T i) (gap_par i o) ≤ W o * c ^ gap_par i o := by
    grw [div_mul_cancel₀ _ (by positivity), ← sum_le_sum fun h hh => (K.weight l (H h (mem_range.1 hh))).1]
    --> ⊢ X e d a b (gap_T i) (gap_par i o) ≤ ∑ i_1 ∈ range (gap_par i (2 + o)), X e d a b (gap_T (x o i_1)) (gap_par i o)
    simp only [X, sum_comm (t := range 64), ← sum_mul]
    --> ⊢ ∑ j ∈ range 64, boot_C d (gap_T i) j * (P e d a b j (gap_par i o) - top e d a b j ^ gap_par i o) ≤ ∑ x_1 ∈ range 64, (∑ i ∈ range (gap_par i (2 + o)), boot_C d (gap_T (x o i)) x_1) * (P e d a b x_1 (gap_par i o) - top e d a b x_1 ^ gap_par i o)
    exact sum_le_sum fun j hj => mul_le_mul_of_nonneg_right (C o ho j (mem_range.1 hj)) ((l.sub e j).nonneg hn)
  have s := sum 0 two_pos k2 o
  --> s : X e d a b (gap_T i) (gap_par i 0) ≤ W 0 * c ^ gap_par i 0
  have ⟨P, r⟩ := l.excited e p
  --> P : Pows (X e d a b (gap_T i))
  --> r : ∀ (c : ℝ), 0 ≤ c → (rate (X e d a b (gap_T i)) ≤ c ↔ ∀ j < 64, boot_C d (gap_T i) j ≠ 0 → (rate fun m => Gap.P e d a b j m - top e d a b j ^ m) ≤ c)
  have u : X e d a b (gap_T i) m ≤ W 0 * c ^ m := by
    obtain ⟨ml, w, o⟩ | H := H
    --> ml : m < gap_par i 1;  w : W 1 ≤ W 0;  o : ∀ h < gap_par i 3, gap_on i (x 1 h) d (gap_par i 1) a b = 1
    · exact P.convex k2 km ml c0 s (by grw [sum 1 one_lt_two (by omega) o, w])
    --> H : ∀ h < gap_par i 3, gap_cap i (x 1 h) d a b c = 1
    refine P.mono k2 km ((r c c0.le).2 fun j hj n => ?_) s
    --> j : ℕ;  hj : j < 64;  n : boot_C d (gap_T i) j ≠ 0
    --> ⊢ (rate fun m => Gap.P e d a b j m - top e d a b j ^ m) ≤ c
    obtain ⟨h, hh, n⟩ := exists_ne_zero_of_sum_ne_zero (((plain_nonneg p hj).lt_of_ne' n).trans_le (C 1 one_lt_two j hj)).ne'
    --> h : ℕ;  hh : h ∈ range (gap_par i (2 + 1));  n : boot_C d (gap_T (x 1 h)) j ≠ 0
    exact K.cap l (H h (mem_range.1 hh)) j hj n
  have := plain_nonneg p (j := 0) (by decide)
  --> this : 0 ≤ boot_C d (gap_T i) 0
  have r0 := (l.pows e 0).rate_nonneg
  --> r0 : 0 ≤ rate (Gap.P e d a b 0)
  grw [Y_split K.F l.1 (k2.trans km), z, zero_mul, add_zero, u,
    (l.pows e 0).rate_le (K.own (of_ite t).1).2.1 (r_pos ..).le ((Y_unit K.F l.1 (by decide)).ge.trans (K.has t)), f]
theorem pure (h : gap_pure i x y q d m a b = 1) :
    gap_th q ≤ top e d a b (q * 4 ^ (2 - d)) ^ m ∧ P e d a b (q * 4 ^ (2 - d)) m - gap_th q ≤ gap_r x a b ^ m - gap_th (q % 2) := by
  obtain ⟨hq, h, t, w⟩ := of_ite h
  --> hq : q < 3;  h : gap_below i x (gap_T x) d m a b = 1
  --> t : boot_bad (boot_unit d (q * 4 ^ (2 - d))) (if q = 2 then boot_unit d 0 else boot_T 4) (gap_T x) (boot_T 4) = 0
  --> w : q ≠ 1 ∨ gap_has i y (gap_wall d) d (2 * m) a b = 1 ∧ gap_r x a b ^ m ≤ 2 * gap_low ∧ gap_low ^ 2 + (gap_r x a b ^ m - gap_low) ^ 2 < 1 - 2 * gap_r y a b ^ (2 * m)
  obtain ⟨l, hm, u⟩ := K.own h
  --> l : Ln d a b;  hm : 2 ≤ m;  u : Y e (lat d m a b) (gap_T x) ≤ gap_r x a b ^ m
  have o := one_le K.F K.N K.lo l m
  --> o : 1 ≤ rate (P e d a b 0) ^ m
  replace t := Y_le K.F e (l.adm hm) t
  --> t : Y e (lat d m a b) (boot_unit d (q * 4 ^ (2 - d))) + Y e (lat d m a b) … ≤ Y e (lat d m a b) (gap_T x) + Y e (lat d m a b) (boot_T 4)
  grw [apply_ite (Y e _), (Y_named K.F e _).1, add_zero, u, Y_unit K.F l.1 (sector_lt hq d), Y_unit K.F l.1 (by decide), ← P, ← P] at t
  --> t : (P e d a b (q * 4 ^ (2 - d)) m + if q = 2 then P e d a b 0 m else 0) ≤ gap_r x a b ^ m
  interval_cases q <;> simp [gap_th, top] at t ⊢
  --> h : gap_pure i x y 0 d m a b = 1;  hq : 0 < 3
  --> w : 0 ≠ 1 ∨ gap_has i y (gap_wall d) d (2 * m) a b = 1 ∧ gap_r x a b ^ m ≤ 2 * gap_low ∧ gap_low ^ 2 + (gap_r x a b ^ m - gap_low) ^ 2 < 1 - 2 * gap_r y a b ^ (2 * m)
  --> t : P e d a b 0 m ≤ gap_r x a b ^ m  ⊢ 1 ≤ rate (P e d a b 0) ^ m ∧ P e d a b 0 m ≤ gap_r x a b ^ m
  · exact ⟨o, t⟩
  --> h : gap_pure i x y 1 d m a b = 1;  hq : 1 < 3
  --> w : 1 ≠ 1 ∨ gap_has i y (gap_wall d) d (2 * m) a b = 1 ∧ gap_r x a b ^ m ≤ 2 * gap_low ∧ gap_low ^ 2 + (gap_r x a b ^ m - gap_low) ^ 2 < 1 - 2 * gap_r y a b ^ (2 * m)
  --> t : P e d a b (4 ^ (2 - d)) m ≤ gap_r x a b ^ m
  --> ⊢ gap_low ≤ rate (P e d a b (4 ^ (2 - d))) ^ m ∧ P e d a b (4 ^ (2 - d)) m ≤ gap_r x a b ^ m
  · obtain ⟨w, v, f⟩ := w.resolve_left (· rfl)
    --> w : gap_has i y (gap_wall d) d (2 * m) a b = 1;  v : gap_r x a b ^ m ≤ 2 * gap_low
    --> f : gap_low ^ 2 + (gap_r x a b ^ m - gap_low) ^ 2 < 1 - 2 * gap_r y a b ^ (2 * m)
    exact ⟨(l.pows ..).le_rate hm t v (by simpa using f.trans_le (flipped K.F K.N K.lo l (by omega) (K.has w))), t⟩
  --> h : gap_pure i x y 2 d m a b = 1;  hq : 2 < 3
  --> w : 2 ≠ 1 ∨ gap_has i y (gap_wall d) d (2 * m) a b = 1 ∧ gap_r x a b ^ m ≤ 2 * gap_low ∧ gap_low ^ 2 + (gap_r x a b ^ m - gap_low) ^ 2 < 1 - 2 * gap_r y a b ^ (2 * m)
  --> t : P e d a b (2 * 4 ^ (2 - d)) m + P e d a b 0 m ≤ gap_r x a b ^ m
  --> ⊢ P e d a b (2 * 4 ^ (2 - d)) m ≤ gap_r x a b ^ m - 1
  · linarith only [t, o, (l.pows e 0).pow_le hm]
theorem near (l : Ln d a b) (hu : 2 * a ∣ 4 * gap_par i 1) (hv : 2 * b ∣ 4 * gap_par i 2) (h : gap_near i s t q d n a b = 1) :
    |(|G e q d a b n (s * gap_par i 1) (t * gap_par i 2)| - gap_th q)| ≤ gap_Phi i q n s t := by
  obtain ⟨p, h⟩ := of_ite h
  --> p : gap_pure i (gap_dual i n s t 6) (gap_dual i n s t 7) q (gap_dual i n s t 0) (gap_dual i n s t 1) (gap_dual i n s t 2) (gap_dual i n s t 3) = 1
  obtain ⟨l', hm, -⟩ := K.own (of_ite p).2.1
  --> l' : Ln (gap_dual i n s t 0) (gap_dual i n s t 2) (gap_dual i n s t 3);  hm : 2 ≤ gap_dual i n s t 1
  obtain ⟨u, v, hu, hv, E⟩ := l.dual l' (hu.trans ⟨s, by ring⟩) (hv.trans ⟨t, by ring⟩) h
  --> u v : ℕ;  hu : 2 * gap_dual i n s t 2 ∣ 4 * u;  hv : 2 * gap_dual i n s t 3 ∣ 4 * v
  --> E : ∀ (e : ℝ) (q : ℕ), G e q d a b n (s * gap_par i 1) (t * gap_par i 2) = G e q (gap_dual i n s t 0) (gap_dual i n s t 2) (gap_dual i n s t 3) (2 * gap_dual i n s t 1) u v
  rw [E, ← one_mul u, ← one_mul v]
  --> ⊢ ||G e q (gap_dual i n s t 0) (gap_dual i n s t 2) (gap_dual i n s t 3) (2 * gap_dual i n s t 1) (1 * u) (1 * v)| - gap_th q| ≤ gap_Phi i q n s t
  exact ((l'.classes e q hu hv).near (fun _ h => by simpa using l'.P_eq (of_ite p).1 h) (top_cases ..) hm
    (by have := K.N.1.1; unfold gap_th; positivity) (K.pure p).1 1).trans (K.pure p).2
theorem signs (l : Ln 0 a b) (hu : 2 * a ∣ 4 * gap_par i 1) (hv : 2 * b ∣ 4 * gap_par i 2) (h : gap_signs i x y A B c m a b = 1)
    (H : ∀ s : Mom, |G e 2 0 a b (2 * m) (s.1.val * gap_par i 1) (s.2.val * gap_par i 2)| ≤ gap_Phi i 2 (2 * m) s.1.val s.2.val)
    (c0 : 0 ≤ gap_val i 1) : rate (P e 0 a b 32) ≤ gap_val i 1 ∧ P e 0 a b 32 (2 * m + 1) ≤ gap_val i 0 := by
  unfold gap_signs at h
  extract_lets R E at h
  --> R : ℝ;  E : ℕ → ℕ → ℝ
  obtain ⟨z, cp, n, ha, hb, hx, hy, w, o, f, g⟩ := of_ite h
  --> z : 0 ≤ c;  cp : gap_cap i (gap_arg i 11) 0 a b (c ^ 2) = 1
  --> n : boot_C 0 (gap_T (gap_arg i 11)) 32 ≠ 0;  ha : A ≤ a;  hb : B ≤ b
  --> hx : ∀ q < 2, gap_has i x (boot_unit 0 (q * 16)) 0 m A B = 1
  --> hy : gap_has i y (gap_wall 0) 0 (2 * m + 1) A B = 1
  --> w : (R - rexp (gap_val i 3) ^ (A * B) / 2) ^ 2 + R ^ 2 ≤ 2 * (1 - 2 * gap_r y A B ^ (2 * m + 1))
  --> o : ∀ s < 4, ∀ t < 4, s * gap_par i 1 % (2 * a) = 0 ∧ t * gap_par i 2 % (2 * b) = 0 ∨ gap_near i s t 2 0 (2 * m + 1) a b = 1
  --> f : ((c * ((∑ s ∈ range 4, ∑ t ∈ range 4, gap_Phi i 2 (2 * m) s t) / 16) + (∑ s ∈ range 4, ∑ t ∈ range 4, E s t) / 16) / 2) ^ 2 ≤ gap_val i 1 ^ (2 * m + 1)
  --> g : (c ^ 2 * ((∑ s ∈ range 4, ∑ t ∈ range 4, gap_Phi i 2 (2 * m) s t ^ 2) / 16) + (∑ s ∈ range 4, ∑ t ∈ range 4, E s t ^ 2) / 16) / 2 ≤ gap_val i 0
  obtain ⟨l', hm, -⟩ := K.own (of_ite (hx 0 two_pos)).1
  --> l' : Ln 0 A B;  hm : 2 ≤ m
  simp only [sum_mom] at f g
  --> f : ((c * ((∑ s, gap_Phi i 2 (2 * m) s.1.val s.2.val) / 16) + (∑ s, E s.1.val s.2.val) / 16) / 2) ^ 2 ≤ gap_val i 1 ^ (2 * m + 1)
  --> g : (c ^ 2 * ((∑ s, gap_Phi i 2 (2 * m) s.1.val s.2.val ^ 2) / 16) + (∑ s, E s.1.val s.2.val ^ 2) / 16) / 2 ≤ gap_val i 0
  refine ((l.classes e 2 hu hv).signs (E := fun s => E s.1.val s.2.val) (fun _ h => by simpa using l.P_eq (q := 2) (by decide) h) hm z
    (rate_sub_zero.ge.trans (K.cap l cp 32 (by decide) n)) H fun s => ?_).imp (· _ c0 f) g.trans'
  --> s : Mom
  --> ⊢ |G e 2 0 a b (2 * m + 1) (s.1.val * gap_par i 1) (s.2.val * gap_par i 2)| ≤ E s.1.val s.2.val
  unfold E
  --> ⊢ … ≤ if s.1.val * gap_par i 1 % (2 * a) = 0 ∧ s.2.val * gap_par i 2 % (2 * b) = 0 then rexp (gap_val i 3) ^ (a * b) / 4 else gap_Phi i 2 (2 * m + 1) s.1.val s.2.val
  split_ifs with s0
  --> s0 : s.1.val * gap_par i 1 % (2 * a) = 0 ∧ s.2.val * gap_par i 2 % (2 * b) = 0
  --> ⊢ |G e 2 0 a b (2 * m + 1) (s.1.val * gap_par i 1) (s.2.val * gap_par i 2)| ≤ rexp (gap_val i 3) ^ (a * b) / 4
  · rw [G_mod (A := 0) (B := 0) s0.1 s0.2]
    --> ⊢ |G e 2 0 a b (2 * m + 1) 0 0| ≤ rexp (gap_val i 3) ^ (a * b) / 4
    exact odd_le l' hm ha hb (r_pos ..).le (fun q hq => (Y_unit K.F l.1 (sector_lt (Nat.lt_succ_of_lt hq) 0)).ge.trans (K.has (hx q hq)))
      (w.trans (mul_le_mul_of_nonneg_left (flipped K.F K.N K.lo l' (by linarith only [hm]) (K.has hy)) zero_le_two))
  --> s0 : ¬(s.1.val * gap_par i 1 % (2 * a) = 0 ∧ s.2.val * gap_par i 2 % (2 * b) = 0)
  --> ⊢ |G e 2 0 a b (2 * m + 1) (s.1.val * gap_par i 1) (s.2.val * gap_par i 2)| ≤ gap_Phi i 2 (2 * m + 1) s.1.val s.2.val
  · simpa [gap_th] using K.near l hu hv ((o _ s.1.val_lt _ s.2.val_lt).resolve_left s0)
theorem rule (H : Energy e) (s : gap_size i = gap_pick d m a b) (h : gap_rule i (gap_kind i) q d m a b = 1) : Claim e i d m a b := by
  replace h := of_ite h
  obtain ⟨l : Ln d a b, hm, ⟨k, h⟩ | ⟨k, c0, hq, n2, t, ⟨hu, hv⟩, o, h⟩⟩ := h <;> refine ⟨l, hm, ?_⟩
  --> l : Ln d a b;  hm : 2 ≤ m;  k : gap_kind i < 5
  --> ⊢ if gap_kind i < 5 then Y e (lat d m a b) (gap_T i) ≤ gap_r i a b ^ m else 0 < gap_val i 1 ∧ rate (X e d a b (gap_T i)) ≤ gap_val i 1 ∧ X e d a b (gap_T i) m ≤ gap_val i 0
  · rw [if_pos k]
    --> ⊢ Y e (lat d m a b) (gap_T i) ≤ gap_r i a b ^ m
    obtain ⟨-, h, E, f⟩ | ⟨-, h, E, f⟩ | ⟨-, h, f⟩ | ⟨-, h⟩ | h := h
    --> h : boot_has 0 q (gap_T i) = 1;  E : ∀ c < 3, boot_size q c = gap_size i c
    --> f : boot_val 0 q (gap_T i) ≤ gap_r i a b ^ m
    · rw [show lat d m a b = box q from funext fun c => congrArg Nat.cast (s ▸ E c c.2).symm]
      --> ⊢ Y e (Boot.box q) (gap_T i) ≤ gap_r i a b ^ m
      exact (H.holds h).trans f
    --> h : gap_T i = boot_T 5;  E : ∀ c < 3, 2 ^ gap_par i 1 * boot_size (boot_box 0) c = gap_size i c
    --> f : boot_phi / (21 / 10) / 32 ^ gap_par i 1 ≤ gap_val i 0
    · rw [h, l.full K.F hm, show lat d m a b = (2 : ℝ) ^ gap_par i 1 • box (boot_box 0) from
        funext fun c => (congrArg Nat.cast (s ▸ E c c.2).symm).trans (by simp [Boot.box])]
      --> ⊢ e + press (2 ^ gap_par i 1 • Boot.box (boot_box 0)) ≤ gap_val i 0
      exact (H.hi _).trans f
    --> h : gap_has i (i - 1) (boot_swap (gap_T i)) ((4 - d) % 3) m b a = 1
    --> f : gap_r (i - 1) b a ^ m ≤ gap_r i a b ^ m
    · refine (Y_swap K.F ?_ ?_ ?_).trans_le ((K.has h).trans f) <;> have := l.1 <;> interval_cases d <;> rfl
    --> h : gap_mean i (gap_arg i 0) (gap_arg i 1) q (gap_par i 1) d m a b = 1
    exacts [K.mean (l.adm hm) h, K.grow l h]
  --> l : Ln d a b;  hm : 2 ≤ m;  k : 5 ≤ gap_kind i;  c0 : 0 < gap_val i 1;  hq : q < 3;  n2 : 2 ≤ m / 2
  --> t : gap_T i = boot_unit d (q * 4 ^ (2 - d));  hu : 4 * gap_par i 1 % (2 * a) = 0
  --> hv : 4 * gap_par i 2 % (2 * b) = 0;  o : ∀ s < 4, ∀ t < 4, gap_near i s t q d (2 * (m / 2)) a b = 1
  --> h : m = 2 * (m / 2) ∧ gap_class i q d (m / 2) a b = 1 ∨ m = 2 * (m / 2) + 1 ∧ q = 2 ∧ d = 0 ∧ gap_signs i (gap_arg i 5) (gap_arg i 10) (gap_par i 3) (gap_par i 4) (gap_val i 2) (m / 2) a b = 1
  --> ⊢ if gap_kind i < 5 then Y e (lat d m a b) (gap_T i) ≤ gap_r i a b ^ m else 0 < gap_val i 1 ∧ rate (X e d a b (gap_T i)) ≤ gap_val i 1 ∧ X e d a b (gap_T i) m ≤ gap_val i 0
  generalize m / 2 = n at *
  --> n : ℕ;  n2 : 2 ≤ n;  o : ∀ s < 4, ∀ t < 4, gap_near i s t q d (2 * n) a b = 1
  --> h : m = 2 * n ∧ gap_class i q d n a b = 1 ∨ m = 2 * n + 1 ∧ q = 2 ∧ d = 0 ∧ gap_signs i (gap_arg i 5) (gap_arg i 10) (gap_par i 3) (gap_par i 4) (gap_val i 2) n a b = 1
  rw [← Nat.dvd_iff_mod_eq_zero] at hu hv
  --> hu : 2 * a ∣ 4 * gap_par i 1;  hv : 2 * b ∣ 4 * gap_par i 2
  replace o (s : Mom) := K.near l hu hv (o _ s.1.val_lt _ s.2.val_lt)
  --> o : ∀ (s : Mom), ||G e q d a b (2 * n) (s.1.val * gap_par i 1) (s.2.val * gap_par i 2)| - gap_th q| ≤ gap_Phi i q (2 * n) s.1.val s.2.val
  rw [if_neg k.not_gt, t, X_unit K.F l.1 (sector_lt hq d)]
  --> ⊢ 0 < gap_val i 1 ∧ (rate fun m => P e d a b (q * 4 ^ (2 - d)) m - top e d a b (q * 4 ^ (2 - d)) ^ m) ≤ gap_val i 1 ∧ (fun m => P e d a b (q * 4 ^ (2 - d)) m - top e d a b (q * 4 ^ (2 - d)) ^ m) m ≤ gap_val i 0
  obtain ⟨rfl, h⟩ | ⟨rfl, rfl, rfl, h⟩ := h
  --> h : gap_class i q d n a b = 1;  s : gap_size i = gap_pick d (2 * n) a b;  hm : 2 ≤ 2 * n
  --> ⊢ 0 < gap_val i 1 ∧ … ∧ … (2 * n) ≤ gap_val i 0
  · obtain ⟨p, z, f, g⟩ := of_ite h
    --> p : gap_pure i (gap_arg i 0) (gap_arg i 5) q d n a b = 1
    --> z : q = 2 ∨ gap_Phi i q (2 * n) 0 0 < gap_th q
    --> f : (∑ s ∈ range 4, ∑ t ∈ range 4, gap_Phi i q (2 * n) s t) / 16 ≤ gap_val i 1 ^ n
    --> g : (∑ s ∈ range 4, ∑ t ∈ range 4, gap_Phi i q (2 * n) s t ^ 2) / 16 ≤ gap_val i 0
    rw [sum_mom] at f g
    --> f : (∑ s, gap_Phi i q (2 * n) s.1.val s.2.val) / 16 ≤ gap_val i 1 ^ n
    --> g : (∑ s, gap_Phi i q (2 * n) s.1.val s.2.val ^ 2) / 16 ≤ gap_val i 0
    exact ⟨c0, ((l.classes e q hu hv).cap (fun _ h => by simpa using l.P_eq hq h) (top_cases ..) n2 (K.pure p).1 o
      (z.imp_left (by rintro rfl; rfl))).imp (fun h => le_of_pow_le_pow_left₀ (by positivity) c0.le (h.trans f)) g.trans'⟩
  --> hm : 2 ≤ 2 * n + 1;  hq : 2 < 3
  --> h : gap_signs i (gap_arg i 5) (gap_arg i 10) (gap_par i 3) (gap_par i 4) (gap_val i 2) n a b = 1
  --> l : Ln 0 a b;  s : gap_size i = gap_pick 0 (2 * n + 1) a b
  --> t : gap_T i = boot_unit 0 (2 * 4 ^ (2 - 0))
  --> o : ∀ (s : Mom), ||G e 2 0 a b (2 * n) (s.1.val * gap_par i 1) (s.2.val * gap_par i 2)| - gap_th 2| ≤ gap_Phi i 2 (2 * n) s.1.val s.2.val
  --> ⊢ 0 < gap_val i 1 ∧ (rate fun m => P e 0 a b (2 * 4 ^ (2 - 0)) m - top e 0 a b (2 * 4 ^ (2 - 0)) ^ m) ≤ gap_val i 1 ∧ (fun m => P e 0 a b (2 * 4 ^ (2 - 0)) m - top e 0 a b (2 * 4 ^ (2 - 0)) ^ m) (2 * n + 1) ≤ gap_val i 0
  · simpa [top, c0, rate_sub_zero] using K.signs l hu hv h (by simpa [gap_th, -Prod.forall] using o) c0.le
end Known
end Neel.Gap
end
section -- Gap.Main
namespace Neel.Gap
open Finset Real Numerics Boot Filter
variable {e t φ : ℝ} {s : Boot.Box} {a b m q : ℕ}
theorem Pows.gapped {f} (h : Pows f) (t0 : 0 < t) (r : (rate fun n => f n - rate f ^ n) ≤ 0.9999 * t) :
    ∃ n, 2 ≤ n ∧ f n ^ 2 - f (n + n) < t ^ n * max (f n) (t ^ n) := by
  obtain ⟨n, hn, l⟩ := ((eventually_ge_atTop 2).and (((tendsto_pow_atTop_nhds_zero_of_lt_one (r := (0.9999 : ℝ)) (by norm_num)
    (by norm_num)).const_mul ((f 2 - rate f ^ 2) / (0.9999 * t) ^ 2)).eventually_lt_const (u := 1 / 2) (by simp))).exists
  --> n : ℕ;  hn : 2 ≤ n;  l : (f 2 - rate f ^ 2) / (0.9999 * t) ^ 2 * 0.9999 ^ n < 1 / 2
  have x := (h.sub (.inr rfl)).mono le_rfl hn r (div_mul_cancel₀ _ (by positivity)).ge
  --> x : f n - rate f ^ n ≤ (f 2 - rate f ^ 2) / (0.9999 * t) ^ 2 * (0.9999 * t) ^ n
  have p := pow_pos t0 n
  --> p : 0 < t ^ n
  replace x : f n - rate f ^ n < t ^ n / 2 := by rw [mul_pow _ t n] at x; /-> x : f n - rate f ^ n ≤ (f 2 - rate f ^ 2) / (0.9999 * t) ^ 2 * (0.9999 ^ n * t ^ n) -/ linarith only [x, mul_lt_mul_of_pos_right l p]
  refine ⟨n, hn, ?_⟩
  --> ⊢ f n ^ 2 - f (n + n) < t ^ n * max (f n) (t ^ n)
  grw [← h.pow_le (n := n + n) (by omega), pow_add]
  --> ⊢ f n ^ 2 - rate f ^ n * rate f ^ n < t ^ n * max (f n) (t ^ n)
  linarith only [mul_lt_mul_of_pos_right x (lt_max_of_lt_right (b := f n) p), sq_nonneg (f n - rate f ^ n),
    mul_le_mul_of_nonneg_left (le_max_left (f n) (t ^ n)) (sub_nonneg.2 (h.pow_le hn))]
theorem Ln.Ze (l : Ln 0 a b) (hq : q < 2) (hm : 2 ≤ m) : Obs.Ze e ((-1) ^ q) (2 * a) b (2 * m) = P e 0 a b (q * 16) m := by
  rw [P, S_eq, l.vol]
  --> ⊢ … = rexp (e * (↑m * (4 * ↑a * ↑b))) * act 0 0 (tw (q * 16 / 16)) fun a_1 => act 0 1 (tw (q * 16 / 4)) fun b_1 => act 0 2 (tw (q * 16)) (Zb (lat 0 m a b) a_1 b_1)
  interval_cases q <;> simp [Obs.Ze, Obs.Zn, act, sec, Zb, lat, pick, chi, tw, Fintype.sum_prod_type, Prod.mk_zero_zero] <;> ring_nf
theorem Known.scale (K : Known e gap_n) (H : Energy e) (h : gap_scale q a b = 1) (k : ℕ) :
    Obs.Scale e (2 ^ k * (2 * a)) (2 ^ k * b) (gap_phi q / 32 ^ k) := by
  obtain ⟨h, big, φ0, v, small⟩ := of_ite h
  --> h : gap_has gap_n (gap_arg gap_n (2 + q)) (boot_T 5) 0 a a b = 1;  big : 8 ≤ a;  φ0 : 0 < gap_phi q
  --> v : 2.17 * gap_val (gap_arg gap_n (2 + q)) 0 ≤ gap_phi q
  --> small : gap_phi q * (↑a * (4 * ↑a * ↑b)) ≤ 3e-5
  obtain ⟨l, hm, -⟩ := K.own (of_ite h).1
  --> l : Ln 0 a b;  hm : 2 ≤ a
  have A := l.adm hm
  --> A : Adm (lat 0 a a b)
  rw [← l.vol] at small
  --> small : gap_phi q * vol (lat 0 a a b) ≤ 3e-5
  obtain ⟨e', lo, p⟩ := exists_energy K.F (φ := gap_phi q / (21 / 10)) A (by positivity) (by linarith only [small])
    (by linarith only [(l.full K.F hm).1 (K.has h), v, φ0, K.lo _ (pow_one (2 : ℝ) ▸ (A.smul 1).1)])
  --> e' : ℝ;  lo : ∀ (s : Box), Adm s → 0 ≤ e' + press s
  --> p : ∀ (k : ℕ), e' + press (2 ^ k • lat 0 a a b) ≤ gap_phi q / (21 / 10) / 32 ^ k
  have he : e - e' ≤ 0 := ge_of_tendsto' (tendsto_const_nhds.div_atTop (tendsto_pow_atTop_atTop_of_one_lt (r := (32 : ℝ)) (by norm_num)))
    fun k => le_trans (by linarith only [lo _ ((entry K.F two_pos K.F.2.2.2.2.2.2.2.2.1.1).1.smul k).1]) (H.hi k)
  refine ⟨by simp, by grw [← k.one_le_two_pow]; omega, (A.smul k).1.pos 2, by positivity, ?_⟩
  --> ⊢ Obs.Pure e (2 ^ k * (2 * a)) (2 ^ k * ↑b) (gap_phi q / 32 ^ k)
  rw [mul_left_comm]
  --> ⊢ Obs.Pure e (2 * (2 ^ k * a)) (2 ^ k * ↑b) (gap_phi q / 32 ^ k)
  refine Boot.pure K.F K.lo (le_mul_of_one_le_of_le k.one_le_two_pow hm) ((A.smul k).1 2).1 (by positivity) ?_
  --> ⊢ e + press ![↑(2 ^ k * a), ↑(2 ^ k * a), 2 ^ k * ↑b] ≤ gap_phi q / 32 ^ k / (21 / 10)
  grw [div_right_comm, ← p, sub_nonpos.1 he]
  --> ⊢ e' + press ![↑(2 ^ k * a), ↑(2 ^ k * a), 2 ^ k * ↑b] ≤ e' + press (2 ^ k • lat 0 a a b)
  exact (congrArg (e' + press ·) (by ext c; fin_cases c <;> simp [lat, pick])).le
theorem main (F : Facts_Boot_Num) (N : Facts_Gap_Num) (H : Energy e) :
    Obs.Known e (2 * gap_h 0) (2 * gap_h 1) (2 * gap_h 2) gap_beta gap_t gap_eps (gap_phi 0) (gap_phi 1) (gap_phi 2) := by
  have K (i) (h : i ≤ gap_n) : Known e i := by
    induction i using Nat.strong_induction_on with | _ i ih => ?_
    --> ih : ∀ m < i, m ≤ gap_n → Known e m
    exact ⟨F, N, H.lo, fun x hx => (ih x hx (by omega)).rule H rfl (N.2.1 x (by omega))⟩
  specialize K _ le_rfl
  --> K : Known e gap_n
  obtain ⟨⟨h, a, b, x, y⟩, ε, -, c, -⟩ := N.2.2
  --> h : gap_h 0 ≤ gap_h 1 ∧ gap_h 1 ≤ gap_h 2;  a : gap_scale 0 (gap_h 0) gap_beta = 1
  --> b : ∀ q < 2, gap_scale (1 + q) (gap_h (2 * q)) (2 * gap_beta) = 1
  --> x : gap_deep (gap_phi 0 * (↑gap_L * ↑gap_beta)) = 1
  --> y : gap_deep (gap_phi 1 * (↑gap_L * (2 * ↑gap_beta))) = 1
  --> ε : 0.7 * (gap_phi 0 * (↑(2 * (2 * gap_h 2) + 2) * ↑gap_L * ↑gap_beta)) + 3 * (gap_phi 1 * (↑(2 * (2 * gap_h 2) + 2) * ↑gap_L * (2 * ↑gap_beta))) + 0.9 * (gap_phi 1 * (↑(2 * (2 * gap_h 2) + 2) * ↑(2 * gap_h 2 + 2) * (2 * ↑gap_beta))) + 56 * (gap_phi 2 * ((↑(2 * gap_h 2) + 2) ^ 2 * (2 * ↑gap_beta))) ≤ gap_eps ∧ gap_eps ≤ 1e-3 ∧ 0 ≤ gap_t
  --> c : ∀ q < 2, gap_cap gap_n (gap_arg gap_n q) 0 (gap_h 1 + 1) gap_beta (0.9999 * gap_t ^ 2) = 1 ∧ boot_C 0 (gap_T (gap_arg gap_n q)) (q * 16) ≠ 0
  refine ⟨⟨by omega, by omega, even_two_mul _, ⟨_, of_ite x⟩, _, of_ite y⟩, by simpa using K.scale H a 0, by simpa using K.scale H (b 0 two_pos) 0, by simpa using K.scale H (b 1 one_lt_two), ε, fun r hr => ?_⟩
  --> r : ℝ;  hr : r = 1 ∨ r = -1  ⊢ Obs.Dominant (Obs.Ze e r (2 * gap_h 1 + 2) ↑gap_beta) gap_t
  obtain ⟨l, hm, -⟩ := K.own (of_ite (of_ite a).1).1
  --> l : Ln 0 (gap_h 0) gap_beta;  hm : 2 ≤ gap_h 0
  have l : Ln 0 (gap_h 1 + 1) gap_beta := ⟨l.1, by omega, l.2.2⟩
  obtain ⟨q, hq, rfl⟩ : ∃ q < 2, r = (-1) ^ q := by simpa [Nat.le_one_iff_eq_zero_or_eq_one] using hr
  --> ⊢ Obs.Dominant (Obs.Ze e ((-1) ^ q) (2 * gap_h 1 + 2) ↑gap_beta) gap_t
  obtain ⟨c, n⟩ := c q hq
  --> c : gap_cap gap_n (gap_arg gap_n q) 0 (gap_h 1 + 1) gap_beta (0.9999 * gap_t ^ 2) = 1
  --> n : boot_C 0 (gap_T (gap_arg gap_n q)) (q * 16) ≠ 0
  have g := K.cap l c _ (by omega) n
  --> g : (rate fun m => P e 0 (gap_h 1 + 1) gap_beta (q * 16) m - top e 0 (gap_h 1 + 1) gap_beta (q * 16) ^ m) ≤ 0.9999 * gap_t ^ 2
  rw [top, if_pos (by omega)] at g
  --> g : (rate fun m => … - rate (P e 0 (gap_h 1 + 1) gap_beta (q * 16)) ^ m) ≤ 0.9999 * gap_t ^ 2
  obtain ⟨n, hn, g⟩ := (l.pows ..).gapped (by linarith only [(of_ite c).1]) g
  --> n : ℕ;  hn : 2 ≤ n
  --> g : P e 0 (gap_h 1 + 1) gap_beta (q * 16) n ^ 2 - P e 0 (gap_h 1 + 1) gap_beta (q * 16) (n + n) < (gap_t ^ 2) ^ n * max (P e 0 (gap_h 1 + 1) gap_beta (q * 16) n) ((gap_t ^ 2) ^ n)
  rw [← l.Ze hq hn, ← l.Ze hq (by omega), ← pow_mul, mul_add 2 n] at g
  --> g : Obs.Ze e ((-1) ^ q) (2 * (gap_h 1 + 1)) (↑gap_beta) (2 * n) ^ 2 - Obs.Ze e ((-1) ^ q) (2 * (gap_h 1 + 1)) (↑gap_beta) (2 * n + 2 * n) < gap_t ^ (2 * n) * max (Obs.Ze e ((-1) ^ q) (2 * (gap_h 1 + 1)) (↑gap_beta) (2 * n)) (gap_t ^ (2 * n))
  exact ⟨2 * n, even_two_mul n, by omega, g⟩
end Neel.Gap
end
section -- Strip.Loop
namespace Neel.Strip
open Matrix Neel.Ring
variable {C 𝕜 : Type} [Fintype C] [DecidableEq C] [CommRing 𝕜] {n L m : ℕ} {u : Fin n → Tri C 𝕜}
section Splits
variable {I : Type} [Fintype I] {D : I → Type} [∀ i, Fintype (D i)] [∀ i, DecidableEq (D i)] {e : ∀ i, D i → C}
structure Splits (e : ∀ i, D i → C) (u : Tri C 𝕜) (v : ∀ i, Tri (D i) 𝕜) : Prop where
  m (i) : (v i).m = u.m
  h : u.h = ∑ i, (v i).h
  p (i a) : u.p (e i a) = (v i).p a
  q (i a) : u.q (e i a) = (v i).q a
  y (i a b) : u.y (e i a) (e i b) = (v i).y a b
  n (i a b) : u.n (e i a) (e i b) = (v i).n a b
  off {i j} : i ≠ j → ∀ a b, u.y (e i a) (e j b) = 0
end Splits
end Neel.Strip
end
section -- Ring.Len
namespace Neel.Ring
run_prune
open Matrix
namespace Jet
section
variable {R ι : Type} {x y : Jet R} {n : ℕ}
variable [Ring R]
end
variable {x y s : J}
end Jet
open Jet
variable {ι κ : Type} {b c p q : J}
structure CS (c b p q : J) : Prop where
  p0 : 0 ≤ p
  q0 : 0 ≤ q
  le : |b| ≤ c * (p.sqrt * q.sqrt)
variable [Fintype ι] [Fintype κ] (x y : ι → J) (X Y : Matrix ι κ J)
variable {x y X}
variable {t : J}
end Neel.Ring
end
section -- Loop.Sizes
namespace Neel.Ring
open Jet
noncomputable section
structure Sizes where
  (m L block range a b : ℕ)
  (ε total start card sing0 sing1 xw : ℝ)
  (κ M g Q res trace cost lap defect dual diff near A P : J)
  (δ pull : ℕ → J)
namespace Sizes
variable (s : Sizes)
noncomputable abbrev T := s.block * s.m
noncomputable abbrev ρ := s.range * s.m
noncomputable def arc := s.L - ((2 * s.a + 1 + s.b) * s.block + s.range)
noncomputable def long := s.L + s.b * s.block
noncomputable def count := ones ^ s.T
noncomputable def err := (s.T : ℝ) • (s.M ^ (s.T - 1) * s.res.sqrt)
noncomputable def rms := √((s.sing0 ^ 2 + s.sing1 ^ 2) / 2)
noncomputable def step := (s.count.had (s.Q + s.err)).sqrt.sharp √s.rms
noncomputable def wedge := (s.step * s.step).sharp (√(s.sing0 * s.sing1))
noncomputable def low := √s.xw • s.g.tail.sqrt.geo
noncomputable def lifts : ℕ → J
  | 0 => const √s.start
  | t + 1 => ((lifts t).c0 ^ 2 • s.count.had (s.δ t + s.err) + s.count.had (s.pull t)).sqrt + (s.count.had (s.δ t + s.err)).sqrt * (lifts t).tail
noncomputable def lift := s.lifts (s.a) * s.low
noncomputable def mid := (s.count.had (s.trace + √s.card • s.err)).sqrt
noncomputable def mix := s.wedge ^ s.b * s.mid * (s.lift * s.lift)
noncomputable def K := s.κ ^ (s.long * s.m)
noncomputable def Z := (((s.K * ((s.arc : ℝ) • s.cost)).puff (s.ε)).puff (s.ε)).sqrt
noncomputable def norm := (s.K * s.P).sqrt
noncomputable def short := (s.κ ^ (s.b * s.T) * s.P).sqrt
noncomputable def peel := √(s.long * s.m : ℕ) • (s.K * ((s.long : ℝ) • s.defect)).sqrt
noncomputable def edge := const √s.total + s.near.sqrt
noncomputable def slip := const (abs (s.total - 1)) + s.near.sqrt * (const √s.total + s.edge) + s.peel * s.norm + (s.K * s.diff).sqrt * (s.K * s.dual).sqrt + (0.5 : ℝ) • (s.short.tail * s.short.tail)
noncomputable def inv := ((1 / (1 - s.slip.c0)) • s.slip.tail).geo
noncomputable def leak := s.mix * s.edge * s.edge * s.norm * s.mix
noncomputable def main := (s.K * ((s.arc : ℝ) • s.dual)).sqrt * ((s.K * ((s.arc : ℝ) • s.lap)).puff (s.ε)).sqrt
noncomputable def O := (s.L / s.arc : ℝ) • ((1 / (1 - s.slip.c0)) • (s.inv * (s.leak * s.Z + (s.peel * s.Z + s.main))))
noncomputable def N := (1 / (1 - s.slip.c0)) • (s.inv * (s.leak * s.norm + (2 : ℝ) • (s.peel * s.norm)))
noncomputable def gram := s.A.sqrt.head (√(s.edge.c0))
noncomputable def wrap := s.mix * s.gram * s.gram
noncomputable def R := (s.L / s.arc : ℝ) • (√(1 / (1 - s.slip.c0)) • (s.inv * (s.Z.sqr + (s.wrap * s.Z).sqr).sqrt))
noncomputable def psi := √(1 / (1 - s.slip.c0)) • (s.inv * (s.norm.sqr + (s.wrap * s.norm).sqr).sqrt)
structure Ok : Prop where
  block : 0 < s.block
  a : 0 < s.a
  b : 0 < s.b
  L : (2 * s.a + 1 + s.b) * s.block + s.range < s.L
  κ : 1 ≤ s.κ
  ε : 0 < s.ε
  sing0 : 0 < s.sing0
  sing1 : 0 < s.sing1
  edge : 0 < s.edge.c0
  slip : s.slip.c0 < 1
end Sizes
end
end Neel.Ring
end
section -- Loop.Store
namespace Neel.Ring
run_prune
open Matrix Jet Finset
variable {ι G A C D P Q X Y : Type} [Fintype ι] [Fintype G] [Fintype A] [Fintype C] [Fintype D] [Fintype P] [Fintype Q] [Fintype X] [Fintype Y]
variable {κ c c' : J} {ε : ℝ} {M : A → Matrix D D J} {l l' : Matrix P D J} {T : A → Matrix Q D J} {g : Matrix X D J} {r : Matrix Y D J}
  {e e' : Matrix D D J} {x : ι → Matrix D D J}
end Neel.Ring
end -- Loop.Store
section -- Loop.Test
namespace Neel.Ring
run_prune
open Matrix Jet Finset
noncomputable section
variable {ι A D X Y : Type} [Fintype ι] [Fintype A] [Fintype D] [DecidableEq D]
variable [Fintype X] [Fintype Y] (κ : J) (ε : ℝ) (w w' z : ℕ → Matrix D D ℝ) (d : ℕ → D → ℝ) (N : A → Matrix D D J) (g : Matrix D D J) (y : Matrix D X J)
end
end Neel.Ring
end -- Loop.Test
section -- Loop.Block
namespace Neel.Ring
run_prune
open Matrix Finset Jet
variable {ι κ D P X : Type} [Fintype ι] [Fintype κ] [Fintype D] [Fintype P] [Fintype X] [DecidableEq D]
variable {s : Sizes} {B : ι → Matrix D D J} {l r : Matrix P D J} {p d : Matrix D D ℝ} {a b c z : J} {y : Matrix D X J}
end Neel.Ring
end -- Loop.Block
section -- Loop.Open
namespace Neel.Ring
run_prune
open Matrix Jet
open Finset hiding sum_cons
variable {A C D X : Type} [Fintype A] [Fintype C] [Fintype D] [Fintype X] [DecidableEq C] [DecidableEq D]
section
variable {G Y : Type} [CommRing G] [Fintype Y] (U : G → A → Tri C (Matrix D D J)) (τ : A → Matrix X D J) (l : G → Matrix (Fin 3 × D) D J) (T : G → A → Matrix Y D J)
end
end Neel.Ring
end -- Loop.Open
section -- Loop.Arith
namespace Neel.Ring
open Jet Numerics
variable (luck q j u : ℕ)
noncomputable abbrev sizes : Sizes := ⟨strip_m q,
  ring_L,
  ring_block1 q j u,
  ring_range1 q j u,
  ring_a1 q j u,
  ring_b1 q j u,
  ring_ep q j u,
  ring_total q j u,
  ring_start1 q j u,
  ring_card q j u,
  ring_sing0 luck q j u,
  ring_sing1 luck q j u,
  ring_xw q j u,
  seq (ring_kap q j u),
  seq (ring_M q j u),
  seq (ring_g q j u),
  seq (ring_Q q j u),
  seq (ring_res luck q j u),
  seq (ring_trace q j u),
  seq (ring_cost luck q j u),
  seq (ring_lap luck q j u),
  seq (ring_defect luck q j u),
  seq (ring_dual luck q j u),
  seq (ring_diff luck q j u),
  seq (ring_near luck q j u),
  seq (ring_A luck q j u),
  seq (ring_P luck q j u),
  fun t => seq fun n => ring_x q (t + 8) (ring_of (j + 1) n) n,
  fun t => seq fun n => ring_pull q (t + 8) (ring_of (j + 1) n) n⟩
end Neel.Ring
end
section -- Loop.Flow
namespace Neel.Ring
run_prune
open Matrix Jet
open Finset hiding sum_cons
variable {ι A D X Y : Type} [Fintype ι] [Fintype A] [Fintype D] [Fintype X] [Fintype Y] {s : Sizes} {n : ℕ}
variable [DecidableEq D]
section
end
end Neel.Ring
end -- Loop.Flow
section -- Loop.Sector
namespace Neel.Ring
run_prune
open Matrix Kronecker Finset
variable {ι κ D : Type} [DecidableEq D] [DecidableEq κ]
variable [Fintype κ]
variable [Fintype ι] [Fintype D] {B x y : ι → Matrix D D ℝ} {o : D} {σ : D → ℝ} {a b c e θ : ℝ} {T Q : Matrix D D ℝ}
end Neel.Ring
end -- Loop.Sector
section -- Vm.Net
namespace Neel.Vm
run_prune
open Finset Numerics Eng Matrix
noncomputable section
variable {q f D j : ℕ} {p y : Node q}
structure In (f : ℕ) (p : Node q) : Prop where
  q : vm_q p.1 = q
  live : Live p.1 p.2.1 (vm_blk p.1 p.2.1)
  ph : vm_ph (vm_blk p.1 p.2.1) = f
noncomputable instance : Decidable (In f p) := Classical.dec _
noncomputable def cut (f : ℕ) (z : ℕ → Ix q → ℝ) (p : Node q) := if In f p then z p.1 p.2 else 0
noncomputable def shift (σ : ℕ) (u : Thin q) := if σ = 0 then u else mix (σ - 1) u
noncomputable def resp (U : ℕ → Thin q) (y : Node q) (w : List ℕ) := cut (vm_ph (vm_blk y.1 y.2.1) + w.length) fun v x => U v (w ++ [vm_id y.1 - 1]) x y.2
variable [F : Prog]
noncomputable def rhs (z : ℕ → ℕ → Ix q → ℝ) (v : ℕ) (x : Ix q) := ∑ n ∈ range (vm_nt v), F.coef v n *
  ∑ y : Ix q, fac (vm_ta (vm_t0 v + n)) x.1 x.2 y.1 y.2 * z (letter (vm_ta (vm_t0 v + n))) (vm_tb (vm_t0 v + n)) y
noncomputable def W (σ : ℕ) (p r : Node q) := ∑ n ∈ range (vm_nt p.1), if letter (vm_ta (vm_t0 p.1 + n)) = σ then if vm_tb (vm_t0 p.1 + n) = r.1 then
  F.coef p.1 n * if vm_q p.1 = q ∧ vm_blk p.1 p.2.1 ≠ 4 then fac (vm_ta (vm_t0 p.1 + n)) p.2.1 p.2.2 r.2.1 r.2.2 else 0 else 0 else 0
noncomputable def Solves (U : ℕ → Thin q) := ∀ v < vm_nv, vm_q v = q → ∀ w x z, U v w x z = rhs (fun σ u y => shift σ (U u) w y z) v x +
  if vm_id v ≠ 0 ∧ w = [vm_id v - 1] ∧ x = z ∧ vm_blk v x.1 ≠ 0 then 1 else 0
namespace Solves
variable {U : ℕ → Thin q} (S : Solves U)
include S
variable (hy : In (16 * j) y) (id : vm_id y.1 ≠ 0)
include hy id
end Solves
end
end Neel.Vm
end
section -- Vm.Good
namespace Neel.Vm
run_prune
open Finset Numerics Eng Chance
noncomputable section
variable {d : Draw} {q c x j k i v I b f t y n i' j' y' : ℕ} {p r : Node q}
noncomputable def stage (c : ℕ) := vm_rf (vm_r0 c) % 16
noncomputable def outs (q v : ℕ) : Finset (Node q) := ({u | ∃ n < vm_nt v, vm_tb (vm_t0 v + n) = u.1} : Finset _) ×ˢ univ
noncomputable def page (v I i : ℕ) := vm_p0 (vm_ph (vm_blk v I)) + (vm_at (vm_blk v I) 0 + i / 32)
noncomputable def job (q c j : ℕ) : Luck.Job (Node q) (Fin (vm_cd c)) where
  seed := j
  top t := 1088 * vm_top (16 * j + t)
  addr t u k := u.elim (fun p => slot (16 * j + t) k (vm_at (vm_blk p.1 p.2.1) 0) p.2.2) fun s => slot (16 * j + t) k (s.1 * vm_panels (16 * j + (t - 1))) s.2
  ν t := cut (16 * j + t) fun v x => vm_amp (page v x.1 x.2) * vm_two (vm_ex (vm_blk v x.1))
  η t := cut (16 * j + t) fun v x => vm_eta (page v x.1 x.2)
  x d t p k := cut (16 * j + t) (fun v x => val d (vm_blk v x.1) k x.2) p
variable [F : Prog]
noncomputable def claim (q c : ℕ) : Luck.Claim (Node q) (Fin (vm_cd c)) :=
  ⟨vm_shape (vm_rf (vm_r0 c) / 16), stage c, vm_eps c, vm_op c, vm_total c, fun _ => 256⁻¹, .of (W 0), fun s => .of (W (s + 1)), outs q (vm_nv + c)⟩
noncomputable def claim_ok (hc : c < vm_nc) := pass (F.check.2.2.2.2.1 c hc) (vm_claimOk.eq_def ..)
noncomputable def share_ok (hc : c < vm_nc) (hn : n < vm_nr c) := pass ((claim_ok hc).2.2.1 n hn).1 (vm_shareOk.eq_def ..)
end
end Neel.Vm
end -- Vm.Good
section -- Vm.Main
namespace Neel.Vm
run_prune
open Finset Numerics Eng Api
noncomputable section
noncomputable def held (Z : ℕ → ℕ → ℕ → ℕ) (q m : ℕ) : Mat q :=
  leaf q (fun I i J j => vm_cut (Z (eng_mb m + eng_pos (eng_ms m) I J) i j) (vm_mask (eng_mb m + eng_pos (eng_ms m) I J) (i / 32) (j / 32)))
    fun I J => if eng_pos (eng_ms m) I J = 0 then 0 else vm_e (eng_mb m + eng_pos (eng_ms m) I J)
variable (q v ty N : ℕ) (c : ℕ → ℝ) (a b : ℕ → ℕ) (z : ℕ → ℕ → ℕ → ℕ → ℕ) (e : ℕ → ℕ → ℕ) {V : Type} [AddCommGroup V] [Module ℝ V]
noncomputable def LeafOk (I J g : ℕ) :=
  letI E := if I = J ∨ ty = 2 then e I J else 0
  ty / 2 = 1 ∧ if g = 0 then E = 0 else E = vm_e g ∧ ∀ i < eng_dim q I, ∀ j < eng_dim q J,
    vm_cut (vm_raw g i j) (vm_mask g (i / 32) (j / 32)) = if I = J ∧ i = j ∨ ty = 2 then z I i J j else 18014398509481984
noncomputable def TermsOk := (∀ n < vm_nt v, vm_tu (vm_t0 v + n) < N ∧ vm_ti v (vm_tu (vm_t0 v + n)) = n) ∧
  ∀ u < N, if vm_ti v u < vm_nt v ∧ vm_tu (vm_t0 v + vm_ti v u) = u then vm_same q (vm_t0 v + vm_ti v u) ty (c u) (a u) (b u) = 1 else c u = 0
noncomputable def ValueOk := if ty = 4 ∧ v < vm_nv then vm_nt v = 0 ∧ vm_id v = N + 1 ∧ ∀ I < eng_G, min (vm_blk v I) 1 = min (e I I) 1
  else (ty = if v < vm_nv then 1 else 5) ∧ vm_id v = 0 ∧ TermsOk q v ty N c a b
noncomputable def Listed (P : ℕ → ℕ → V → Prop) (X : V) :=
  ∃ A : ℕ → V, X = ∑ n ∈ range (vm_nt v), c n • A n ∧ ∀ n < vm_nt v, ∃ a b, P a b (A n) ∧ vm_same q (vm_t0 v + n) ty (c n) a b = 1
structure Linked {q} (val : ℕ → Val q) (X : Val q) : Prop where
  node : v < vm_nv → ∃ u, Listed q v 1 c (Is val) u ∧ X.thin = u + if vm_id v = 0 then 0 else source q (vm_id v - 1) (vm_blk v · ≠ 0)
  claim : ¬v < vm_nv → Listed q v 5 c (Weighs val) X.real
variable {q v ty N c a b z e} {val : ℕ → Val q} {X : Val q} {m n t : ℕ}
variable (pick : ∀ q, ℕ → ℕ → Val q) (leaves : ∀ m < vm_nm, m < vm_nin ∨ (pick (vm_mq m) (vm_mk m % 256) (vm_mk m / 256)).mat = held vm_raw _ m)
include leaves
end
end Neel.Vm
end
section -- Strip.Sites
namespace Neel.Strip
open Matrix Numerics Neel.Ring Jet
noncomputable section
variable {k j L g a b s t : ℕ}
structure Codes (f : Fin (L * strip_m k) → Fin strip_D) (σ : Fin (k + 2) → Fin L → ℕ) : Prop where
  lt (n) : f n < strip_d k (n % strip_m k)
  eq {i : Fin (k + 2)} {g : Fin (strip_m k)} : strip_site k i = g → ∀ y, strip_digit k i (f (finProdFinEquiv (y, g))) = σ i y
variable {f f' : Fin (L * strip_m k) → Fin strip_D} {σ τ : Fin (k + 2) → Fin L → ℕ} (F : Facts_Strip_Data) (hk : k < 3)
include F hk
variable (hσ : Codes f σ) (hτ : Codes f' τ)
include hσ hτ
end
end Neel.Strip
end
section -- Strip.Loop
namespace Neel.Strip
open Matrix Neel.Ring
variable {C 𝕜 : Type} [Fintype C] [DecidableEq C] [CommRing 𝕜] {n L m : ℕ} {u : Fin n → Tri C 𝕜}
section Splits
variable {I : Type} [Fintype I] {D : I → Type} [∀ i, Fintype (D i)] [∀ i, DecidableEq (D i)] {e : ∀ i, D i → C}
theorem loop_sum (he : (Sigma.uncurry e).Bijective) {v : Fin n → ∀ i, Tri (D i) 𝕜} (h : ∀ k, Splits e (u k) (v k)) :
    loop u = ∑ i, loop (v · i) := by
  have s (f : C → 𝕜) : ∑ c, f c = ∑ i, ∑ a, f (e i a) := (he.sum_comp f).symm.trans (Fintype.sum_sigma _)
  suffices k : Splits e (List.ofFn u).prod fun i => (List.ofFn (v · i)).prod by
    --> k : Splits e (List.ofFn u).prod fun i => (List.ofFn fun x => v x i).prod
    simp only [loop_eq, k.h, s, k.n, Finset.sum_add_distrib]
  induction n with
  | zero =>
    --> u : Fin 0 → Tri C 𝕜;  v : Fin 0 → (i : I) → Tri (D i) 𝕜;  h : ∀ (k : Fin 0), Splits e (u k) (v k)
    have this (i j a b) : e i a = e j b ↔ Sigma.mk i a = ⟨j, b⟩ := he.1.eq_iff (a := ⟨i, a⟩) (b := ⟨j, b⟩)
    constructor <;> simp +contextual [one_apply, this]
  | succ n ih =>
    --> ih : ∀ {u : Fin n → Tri C 𝕜} {v : Fin n → (i : I) → Tri (D i) 𝕜}, (∀ (k : Fin n), Splits e (u k) (v k)) → Splits e (List.ofFn u).prod fun i => (List.ofFn fun x => v x i).prod
    --> u : Fin (n + 1) → Tri C 𝕜;  v : Fin (n + 1) → (i : I) → Tri (D i) 𝕜
    --> h : ∀ (k : Fin (n + 1)), Splits e (u k) (v k)
    have a := h 0
    --> a : Splits e (u 0) (v 0)
    have b := ih fun k => h k.succ
    --> b : Splits e (List.ofFn fun k => u k.succ).prod fun i => (List.ofFn fun x => v x.succ i).prod
    have l (i c) (f : C → 𝕜) : ∑ d, (u 0).y (e i c) d * f d = ∑ d, (v 0 i).y c d * f (e i d) :=
      (s _).trans <| (Fintype.sum_eq_single i fun j h => by simp [a.off h.symm]).trans (by simp only [a.y])
    have r (i c) (f : C → 𝕜) : ∑ d, f d * (List.ofFn (u <| Fin.succ ·)).prod.y d (e i c) = _ :=
      (s _).trans <| Fintype.sum_eq_single i fun j h => by simp [b.off h]
    --> r : ∀ (i : I) (c : D i) (f : C → 𝕜), ∑ d, f d * (List.ofFn fun x => u x.succ).prod.y d (e i c) = ∑ a, f (e i a) * (List.ofFn fun x => u x.succ).prod.y (e i a) (e i c)
    constructor <;> simp only [List.ofFn_succ, List.prod_cons, Tri.mul_m, Tri.mul_h, Tri.mul_p, Tri.mul_q, Tri.mul_y, Tri.mul_n,
      Matrix.add_apply, vecMulVec_apply, mul_apply, l, r, a.m, b.m, a.p, b.p, a.q, b.q, b.y, a.n, b.n, implies_true]
    --> ⊢ (u 0).m * (List.ofFn fun i => u i.succ).prod.h + (u 0).h * (List.ofFn fun i => u i.succ).prod.m + ∑ c, (u 0).p c * (List.ofFn fun i => u i.succ).prod.q c = ∑ x, ((u 0).m * (List.ofFn fun i => v i.succ x).prod.h + (v 0 x).h * (List.ofFn fun i => u i.succ).prod.m + ∑ c, (v 0 x).p c * (List.ofFn fun i => v i.succ x).prod.q c)
    · simp only [a.h, b.h, s, a.p, b.q, Finset.sum_add_distrib, Finset.mul_sum, Finset.sum_mul]
    --> ⊢ ∀ {i j : I}, i ≠ j → ∀ (a : D i) (b : D j), ∑ d, (v 0 i).y a d * (List.ofFn fun i => u i.succ).prod.y (e i d) (e j b) = 0
    · exact fun h => by simp [b.off h]
end Splits
theorem prod_nn {u : Fin (n + 1) → Tri C 𝕜} (h : ∀ i, (u i).y = 0) :
    let P := (List.ofFn u).prod
    P.y = 0 ∧ P.m = ∏ l, (u l).m ∧ (∀ c, P.q c = ∏ l, if l.val = 0 then (u l).q c else (u l).m) ∧
      (∀ c, P.p c = ∏ l, if l.val = n then (u l).p c else (u l).m) ∧
      P.h = (∑ i ∈ .range (n + 1), ∏ l, if l.val = i then (u l).h else (u l).m) +
        ∑ i ∈ .range n, ∑ c, ∏ l, if l.val = i then (u l).p c else if l.val = i + 1 then (u l).q c else (u l).m := by
  induction n with
  --> u : Fin (0 + 1) → Tri C 𝕜;  h : ∀ (i : Fin (0 + 1)), (u i).y = 0
  --> ⊢ let P := (List.ofFn u).prod; P.y = 0 ∧ P.m = ∏ l, (u l).m ∧ … ∧ (∀ (c : C), P.p c = ∏ l, if ↑l = 0 then (u l).p c else (u l).m) ∧ P.h = (∑ i ∈ Finset.range (0 + 1), …) + ∑ i ∈ Finset.range 0, …
  | zero => simp [h]
  | succ n ih =>
    --> u : Fin (n + 1 + 1) → Tri C 𝕜;  h : ∀ (i : Fin (n + 1 + 1)), (u i).y = 0
    --> ⊢ let P := (List.ofFn u).prod; P.y = 0 ∧ P.m = ∏ l, (u l).m ∧ … ∧ (∀ (c : C), P.p c = ∏ l, if ↑l = n + 1 then (u l).p c else (u l).m) ∧ P.h = (∑ i ∈ Finset.range (n + 1 + 1), …) + ∑ i ∈ Finset.range (n + 1), …
    replace ih := ih fun i => h i.succ
    dsimp only at ih ⊢
    --> ⊢ (List.ofFn u).prod.y = 0 ∧ (List.ofFn u).prod.m = ∏ l, (u l).m ∧ (∀ (c : C), (List.ofFn u).prod.q c = …) ∧ (∀ (c : C), (List.ofFn u).prod.p c = …) ∧ (List.ofFn u).prod.h = …
    rw [List.ofFn_succ, Finset.sum_range_succ' _ (n + 1), add_comm (_ + _ : 𝕜), Finset.sum_range_succ' _ n]
    simp only [List.prod_cons, Tri.mul_m, Tri.mul_h, Tri.mul_p, Tri.mul_q, Tri.mul_y, ih, h, Fin.prod_univ_succ (n := n + 1),
      Fin.val_succ, Fin.val_zero, Nat.add_right_cancel_iff, Nat.add_one_ne_zero, Nat.zero_ne_add_one, if_true, if_false,
      Matrix.zero_apply, mul_zero, zero_mul, Finset.sum_const_zero, add_zero, implies_true, true_and, ← Finset.mul_sum]
    ring
theorem loop_nn' (hn : 2 ≤ n) (h : ∀ i, (u i).y = 0) : loop u = (∑ i, ∏ l, if l = i then (u l).h else (u l).m) +
    ∑ i, ∑ c, ∏ l, if l = i then (u l).p c else if l = finRotate n i then (u l).q c else (u l).m := by
  obtain ⟨n, rfl⟩ := Nat.exists_eq_add_of_le' hn
  --> u : Fin (n + 2) → Tri C 𝕜;  hn : 2 ≤ n + 2;  h : ∀ (i : Fin (n + 2)), (u i).y = 0
  --> ⊢ loop u = … + ∑ i, ∑ c, ∏ l, if l = i then (u l).p c else if l = (finRotate (n + 2)) i then (u l).q c else (u l).m
  rw [loop_eq, (prod_nn h).2.2.2.2, add_assoc]
  --> ⊢ (∑ i ∈ Finset.range (n + 1 + 1), ∏ l, if ↑l = i then (u l).h else (u l).m) + ((∑ i ∈ Finset.range (n + 1), ∑ c, ∏ l, if ↑l = i then (u l).p c else if ↑l = i + 1 then (u l).q c else (u l).m) + ∑ c, (List.ofFn u).prod.n c c) = …
  refine congrArg₂ _ (by simp only [Finset.sum_range, Fin.val_inj]) (.trans (congrArg₂ _ ?_ ?_) (Fin.sum_univ_castSucc _).symm)
  --> ⊢ … = ∑ i, ∑ c, ∏ l, if l = i.castSucc then (u l).p c else if l = (finRotate (n + 2)) i.castSucc then (u l).q c else (u l).m
  · simp only [Finset.sum_range, finRotate_apply, Fin.coeSucc_eq_succ, Fin.ext_iff, Fin.val_succ, Fin.val_castSucc]
  --> ⊢ ∑ c, (List.ofFn u).prod.n c c = ∑ c, ∏ l, if l = Fin.last (n + 1) then (u l).p c else if l = (finRotate (n + 2)) (Fin.last (n + 1)) then (u l).q c else (u l).m
  · obtain ⟨y, -, -, p, -⟩ := prod_nn fun i => h i.succ
    --> y : (List.ofFn fun i => u i.succ).prod.y = 0
    --> p : ∀ (c : C), (List.ofFn fun i => u i.succ).prod.p c = ∏ l, if ↑l = n then (u l.succ).p c else (u l.succ).m
    rw [List.ofFn_succ, finRotate_last]
    --> ⊢ ∑ c, (u 0 :: List.ofFn fun i => u i.succ).prod.n c c = ∑ c, ∏ l, if l = Fin.last (n + 1) then (u l).p c else if l = 0 then (u l).q c else (u l).m
    simp [-List.ofFn_succ, -Fin.val_eq_zero_iff, y, p, h, vecMulVec_apply, Fin.prod_univ_succ (n := n + 1), Fin.ext_iff]
theorem loop_nn (hn : 2 ≤ n) (same : Fin n → Prop) [DecidablePred same] (h : ∀ i, (u i).y = 0)
    (hm : ∀ i, (u i).m = if same i then 1 else 0) : loop u = ∑ i, ((if ∀ l ≠ i, same l then (u i).h else 0) +
      ∑ c, if ∀ l ≠ finRotate n i, l ≠ i → same l then (u i).p c * (u (finRotate n i)).q c else 0) := by
  have e {s : Finset (Fin n)} {i} (h : i ∈ s) (f g : Fin n → 𝕜) : (∏ l ∈ s, if l = i then f l else g l) = f i * ∏ l ∈ s.erase i, g l := by
    rw [← Finset.mul_prod_erase _ _ h, if_pos rfl, Finset.prod_ite_of_false fun _ => Finset.ne_of_mem_erase]
  simp only [loop_nn' hn h, Finset.sum_add_distrib, e, hm, Finset.prod_boole, Finset.mem_erase, Finset.mem_univ, and_true, and_imp,
    ne_eq, (finRotate_ne hn _).symm, not_false_eq_true, mul_ite, mul_one, mul_zero]
theorem loop_gauge [NeZero n] [Algebra ℝ 𝕜] {w : ℕ} {m m' : Fin n → 𝕜} {f f' : Fin n → ℕ → ℕ → 𝕜} (e : ℕ → ℕ) (g : ℕ → ℝ)
    (x : Fin n → ℝ) (h0 : e 0 = 0) (he : ∀ c < w + 1, e c < w + 1 ∧ e (e c) = c ∧ g c ^ 2 = 1) (hm : ∀ i, m i = x i • m' i)
    (hf : ∀ i, ∀ c < w + 1, ∀ d < w + 1, f i c d = (x i * (g c * g d)) • f' i (e c) (e d)) :
    loop (fun i => tri w (m i) (f i)) = (∏ i, x i) • loop fun i => tri w (m' i) (f' i) := by
  let E : Equiv.Perm (Fin (w + 1)) := Function.Involutive.toPerm (fun c => ⟨_, (he c c.2).1⟩) fun c => Fin.ext (he c c.2).2.1
  have v (c) : (E c).val = e c := rfl
  have z (c : Fin (w + 1)) : e c = 0 ↔ c.val = 0 := by have := (he c c.2).2.1; /-> this : e (e ↑c) = ↑c -/ grind
  have a (m : 𝕜) (f c d) : (tri w m f).mat (finSuccEquiv w c) (finSuccEquiv w d) = if c.val = 0 then
      if d.val = 0 then ⟨m, 0, f c d⟩ else ⟨0, f c d, 0⟩ else if d.val = 0 then ⟨0, f c d, 0⟩ else ⟨f c d, 0, 0⟩ := by
    cases c using Fin.cases <;> cases d using Fin.cases <;> simp [Tri.mat]
  have b (i c d) : (tri w (m i) (f i)).mat (finSuccEquiv w c) (finSuccEquiv w d) =
      (x i * (g c * g d)) • (tri w (m' i) (f' i)).mat (finSuccEquiv w (E c)) (finSuccEquiv w (E d)) := by
    simp only [a, v, z, hm, hf i c c.2 d d.2]
    split_ifs with h k k <;> ext <;> simp only [Jet.smul_c0, Jet.smul_c1, Jet.smul_c2, smul_zero]
    --> h : ↑c = 0;  k : ↑d = 0  ⊢ x i • m' i = (x i * (g ↑c * g ↑d)) • m' i
    rw [h, k, ← sq, (he 0 w.succ_pos).2.2, mul_one]
  simp only [loop, trace_prod_ofFn, ← Jet.smul_c2, Finset.smul_sum, ← Equiv.sum_comp (.piCongrRight fun _ : Fin n => finSuccEquiv w)]
  --> ⊢ (∑ i, ∏ i_1, (tri w (m i_1) (f i_1)).mat ((Equiv.piCongrRight fun x => finSuccEquiv w) i i_1) ((Equiv.piCongrRight fun x => finSuccEquiv w) i (i_1 + 1))).c2 = (∑ x_1, (∏ i, x i) • ∏ i, (tri w (m' i) (f' i)).mat ((Equiv.piCongrRight fun x => finSuccEquiv w) x_1 i) ((Equiv.piCongrRight fun x => finSuccEquiv w) x_1 (i + 1))).c2
  refine congrArg _ (Fintype.sum_equiv (.piCongrRight fun _ => E) _ _ fun c => ?_)
  --> c : Fin n → Fin (w + 1)
  --> ⊢ ∏ i, (tri w (m i) (f i)).mat (… c i) (… c (i + 1)) = (∏ i, x i) • ∏ i, (tri w (m' i) (f' i)).mat (… ((Equiv.piCongrRight fun x => E) c) i) (… ((Equiv.piCongrRight fun x => E) c) (i + 1))
  simp only [Equiv.piCongrRight_apply, Pi.map_apply, b, Finset.prod_smul, Finset.prod_mul_distrib]
  --> ⊢ ((∏ x_1, x x_1) * ((∏ x, g ↑(c x)) * ∏ x, g ↑(c (x + 1)))) • ∏ i, (tri w (m' i) (f' i)).mat ((finSuccEquiv w) (E (c i))) ((finSuccEquiv w) (E (c (i + 1)))) = (∏ x_1, x x_1) • ∏ x, (tri w (m' x) (f' x)).mat ((finSuccEquiv w) (E (c x))) ((finSuccEquiv w) (E (c (x + 1))))
  rw [Fintype.prod_equiv (.addRight 1) (fun i => g (c (i + 1))) (fun i => g (c i)) fun _ => rfl, ← sq, ← Finset.prod_pow,
    Fintype.prod_eq_one _ fun i => (he _ (c i).2).2.2, mul_one]
end Neel.Strip
end
section -- Strip.Str
namespace Neel.Strip
open Numerics Neel.Ring Finset
noncomputable section
section
variable {C 𝕜 : Type} [Fintype C] [DecidableEq C] [CommRing 𝕜] (u : ℕ → Tri C 𝕜)
theorem seg_mul (a m n) : seg u a m * seg u (a + m) n = seg u a (m + n) := by simp [seg, ← List.range'_append_1]
theorem seg_succ (a n) : seg u a (n + 1) = u a * seg u (a + 1) n := rfl
theorem starts_mul (X Y Z : Tri C 𝕜) : starts (X * Y) Z = starts X (Y * Z) + starts Y (Z * X) := by
  have e (a b : C → 𝕜) : (Matrix.vecMulVec a b * Z.y).trace = ∑ c, (∑ d, b d * Z.y d c) * a c := by
    simp [Matrix.trace, Matrix.mul_apply, Matrix.vecMulVec_apply, sum_mul, mul_rotate (a _)]
  simp only [starts, Tri.mul_n, add_mul, Matrix.trace_add, e, Matrix.trace_mul_comm X.y, Tri.mul_h,
    Tri.mul_m, Tri.mul_p, Tri.mul_q, Tri.mul_y, mul_add, sum_add_distrib, sum_mul, mul_sum, mul_assoc]
  rw [sum_comm, sum_comm (f := fun _ _ => Y.p _ * _)]
  simp only [mul_rotate' X.m]
  ring
theorem loop_starts {L} (h : u.Periodic (L + 1)) :
    loop (fun y : Fin (L + 1) => u y) = ∑ y ∈ range (L + 1), starts (u y) (seg u (y + 1) L) := by
  suffices ∀ n k, n + k = L + 1 → starts (seg u 0 n) (seg u n k) = ∑ y ∈ range n, starts (u y) (seg u (y + 1) L) by
    --> this : ∀ (n k : ℕ), n + k = L + 1 → starts (seg u 0 n) (seg u n k) = ∑ y ∈ range n, starts (u y) (seg u (y + 1) L)
    have e : List.ofFn (fun y : Fin (L + 1) => u y) = (List.range' 0 (L + 1)).map u :=
      List.ext_getElem (by simp) (by simp [-List.ofFn_succ])
    rw [← this _ 0 rfl, loop_eq, e]
    --> ⊢ (List.map u (List.range' 0 (L + 1))).prod.h + ∑ c, (List.map u (List.range' 0 (L + 1))).prod.n c c = starts (seg u 0 (L + 1)) (seg u (L + 1) 0)
    simp [starts, seg, Matrix.trace]
  intro n
  --> n : ℕ
  --> ⊢ ∀ (k : ℕ), n + k = L + 1 → starts (seg u 0 n) (seg u n k) = ∑ y ∈ range n, starts (u y) (seg u (y + 1) L)
  induction n with
  --> ⊢ ∀ (k : ℕ), 0 + k = L + 1 → starts (seg u 0 0) (seg u 0 k) = ∑ y ∈ range 0, starts (u y) (seg u (y + 1) L)
  | zero => simp [starts, seg]
  | succ n ih =>
    --> ih : ∀ (k : ℕ), n + k = L + 1 → starts (seg u 0 n) (seg u n k) = ∑ y ∈ range n, starts (u y) (seg u (y + 1) L)
    --> ⊢ ∀ (k : ℕ), n + 1 + k = L + 1 → starts (seg u 0 (n + 1)) (seg u (n + 1) k) = ∑ y ∈ range (n + 1), starts (u y) (seg u (y + 1) L)
    intro k e
    --> k : ℕ;  e : n + 1 + k = L + 1
    have p : seg u 0 n = seg u (n + 1 + k) n := by simp [seg, List.range'_eq_map_range, e, Function.comp_def, add_comm (L + 1), h _]
    rw [sum_range_succ, ← ih (1 + k) (by omega), ← seg_mul, starts_mul, zero_add, seg_mul, p, seg_mul, show k + n = L by omega]
    --> ⊢ starts (seg u (n + 1 + k) n) (seg u n (1 + k)) + starts (seg u n 1) (seg u (n + 1) L) = starts (seg u (n + 1 + k) n) (seg u n (1 + k)) + starts (u n) (seg u (n + 1) L)
    simp [seg]
end
variable {x r a b L : ℕ}
theorem range_le (x) : row_range x ≤ 3 := by unfold row_range; /-> ⊢ (if ∑ c ∈ range (row_w x), ∑ d ∈ range (row_w x), row_far x c d = 0 then 2 else 3) ≤ 3 -/ split <;> omega
theorem str_symm (F : Facts_Strip_Data) (hx : x < 2) (ha : a < row_d x ^ (r + 1)) (hb : b < row_d x ^ (r + 1)) :
    str x r 0 b a = str x r 0 a b := by
  obtain ⟨h0, -, hc, h⟩ := F.1 x hx
  --> h0 : row_adj x 0 = 0
  --> hc : ∀ c < row_w x + 1, row_adj x c < row_w x + 1 ∧ row_adj x (row_adj x c) = c ∧ row_sg x c ^ 2 = 1 ∧ row_cpar x c ^ 2 = 1
  replace h {s t c d} (hs : s < row_d x) (hc : c < row_w x + 1) (ht : t < row_d x) (hd : d < row_w x + 1) :
      jet (row_W x c d t s) = (row_sg x c * row_sg x d) • jet (row_W x (row_adj x c) (row_adj x d) s t) := by
    ext <;> simp [((h s hs t ht).1 c hc d hd _ _).1]
  suffices ∀ c < row_w x + 1, str x r c b a = (row_sg x c * row_sg x 0) • str x r (row_adj x c) a b by simp [this, h0, ← sq, hc]
  induction r generalizing a b with
  --> ha : a < row_d x ^ (0 + 1);  hb : b < row_d x ^ (0 + 1)
  --> ⊢ ∀ c < row_w x + 1, str x 0 c b a = (row_sg x c * row_sg x 0) • str x 0 (row_adj x c) a b
  | zero => exact fun c l => by rw [str, str, h (by simpa using ha) l (by simpa using hb) (by omega), h0]
  | succ r ih =>
    --> ih : ∀ {a b : ℕ}, a < row_d x ^ (r + 1) → b < row_d x ^ (r + 1) → ∀ c < row_w x + 1, str x r c b a = (row_sg x c * row_sg x 0) • str x r (row_adj x c) a b
    --> ha : a < row_d x ^ (r + 1 + 1);  hb : b < row_d x ^ (r + 1 + 1)
    --> ⊢ ∀ c < row_w x + 1, str x (r + 1) c b a = (row_sg x c * row_sg x 0) • str x (r + 1) (row_adj x c) a b
    intro c l
    --> c : ℕ;  l : c < row_w x + 1
    rw [pow_succ'] at ha hb
    --> ha : a < row_d x * row_d x ^ (r + 1);  hb : b < row_d x * row_d x ^ (r + 1)
    have m (a) := Nat.mod_lt a (Nat.pos_of_lt_mul_right ha)
    --> m : ∀ (a : ℕ), a % row_d x < row_d x
    have i (e) (he : e ∈ range (row_w x)) : row_adj x (e + 1) - 1 ∈ range (row_w x) ∧ row_adj x (e + 1) - 1 + 1 = row_adj x (e + 1) ∧
        row_adj x (row_adj x (e + 1) - 1 + 1) - 1 = e := by
      have := hc (e + 1); clear h ih hc; /-> this : e + 1 < row_w x + 1 → row_adj x (e + 1) < row_w x + 1 ∧ row_adj x (row_adj x (e + 1)) = e + 1 ∧ row_sg x (e + 1) ^ 2 = 1 ∧ row_cpar x (e + 1) ^ 2 = 1 -/ grind
    rw [str, str, smul_sum]
    --> ⊢ ∑ e ∈ range (row_w x), jet (row_W x c (e + 1) (b % row_d x) (a % row_d x)) * str x r (e + 1) (b / row_d x) (a / row_d x) = ∑ x_1 ∈ range (row_w x), (row_sg x c * row_sg x 0) • (jet (row_W x (row_adj x c) (x_1 + 1) (a % row_d x) (b % row_d x)) * str x r (x_1 + 1) (a / row_d x) (b / row_d x))
    refine sum_nbij' (fun e => row_adj x (e + 1) - 1) (fun e => row_adj x (e + 1) - 1) (i · · |>.1) (i · · |>.1) (i · · |>.2.2) (i · · |>.2.2) fun e he => ?_
    --> e : ℕ;  he : e ∈ range (row_w x)
    --> ⊢ … = (row_sg x c * row_sg x 0) • (jet (row_W x (row_adj x c) (row_adj x (e + 1) - 1 + 1) (a % row_d x) (b % row_d x)) * str x r (row_adj x (e + 1) - 1 + 1) (a / row_d x) (b / row_d x))
    have k := Nat.add_lt_add_right (mem_range.1 he) 1
    --> k : e + 1 < row_w x + 1
    rw [h (m a) l (m b) k, ih (Nat.div_lt_of_lt_mul ha) (Nat.div_lt_of_lt_mul hb) _ k, (i e he).2.1, smul_mul_smul_comm]
    --> ⊢ (row_sg x c * row_sg x (e + 1) * (row_sg x (e + 1) * row_sg x 0)) • (jet (row_W x (row_adj x c) (row_adj x (e + 1)) (a % row_d x) (b % row_d x)) * str x r (row_adj x (e + 1)) (a / row_d x) (b / row_d x)) = (row_sg x c * row_sg x 0) • (jet (row_W x (row_adj x c) (row_adj x (e + 1)) (a % row_d x) (b % row_d x)) * str x r (row_adj x (e + 1)) (a / row_d x) (b / row_d x))
    exact congrArg (· • _) (by linear_combination row_sg x c * row_sg x 0 * (hc _ k).2.2.1)
theorem forall_outside {y n} (hy : y < L) (h : n + r = L) (P : ℕ → Prop) :
    (∀ u < L, (∀ l < r, (y + l) % L ≠ u) → P u) ↔ ∀ l < n, P ((y + r + l) % L) := by
  have m (l) (h : l < L) : y + l < L ∧ (y + l) % L = y + l ∨ L ≤ y + l ∧ (y + l) % L = y + l - L := by
    rw [Nat.add_mod_eq_ite, Nat.mod_eq_of_lt hy, Nat.mod_eq_of_lt h]; /-> ⊢ y + l < L ∧ (if L ≤ y + l then y + l - L else y + l) = y + l ∨ L ≤ y + l ∧ (if L ≤ y + l then y + l - L else y + l) = y + l - L -/ split <;> omega
  simp only [add_assoc]
  --> ⊢ (∀ u < L, (∀ l < r, (y + l) % L ≠ u) → P u) ↔ ∀ l < n, P ((y + (r + l)) % L)
  refine ⟨fun H l _ => H _ (Nat.mod_lt _ hy.pos) fun k _ => by have := m k; have := m (r + l); omega, fun H u _ k => ?_⟩
  --> H : ∀ l < n, P ((y + (r + l)) % L);  u : ℕ;  x✝ : u < L;  k : ∀ l < r, (y + l) % L ≠ u  ⊢ P u
  obtain ⟨l, _, rfl⟩ : ∃ l < L, (y + l) % L = u := by
    by_cases y ≤ u
    --> h✝ : y ≤ u
    exacts [⟨u - y, by have := m (u - y); omega⟩, ⟨u + L - y, by have := m (u + L - y); /-> h✝ : ¬y ≤ u;  this : u + L - y < L → y + (u + L - y) < L ∧ (y + (u + L - y)) % L = y + (u + L - y) ∨ L ≤ y + (u + L - y) ∧ (y + (u + L - y)) % L = y + (u + L - y) - L  ⊢ u + L - y < L ∧ (y + (u + L - y)) % L = u -/ omega⟩]
  --> ⊢ P ((y + l) % L)
  obtain ⟨l, rfl⟩ := Nat.exists_eq_add_of_le (not_lt.1 (k l · rfl))
  --> left✝ : r + l < L;  x✝ : (y + (r + l)) % L < L;  k : ∀ l_1 < r, (y + l_1) % L ≠ (y + (r + l)) % L
  --> ⊢ P ((y + (r + l)) % L)
  exact H l (by omega)
theorem rowH_str (F : Facts_Strip_Data) (hx : x < 2) (hL : 3 ≤ L) {σ τ : ℕ → ℕ} (hσ : ∀ y < L, σ y < row_d x) (hτ : ∀ y < L, τ y < row_d x) :
    rowH x (fun y : Fin L => σ y) (fun y => τ y) = ∑ r ∈ range (row_range x), ∑ y ∈ range L,
      if ∀ u < L, (∀ l < r + 1, (y + l) % L ≠ u) → σ u = τ u then
        str x r 0 (∑ l ∈ range (r + 1), σ ((y + l) % L) * row_d x ^ l) (∑ l ∈ range (r + 1), τ ((y + l) % L) * row_d x ^ l) else 0 := by
  let u (y) := rowW x (σ (y % L)) (τ (y % L))
  replace hσ y := hσ _ (Nat.mod_lt y (Nat.zero_lt_of_lt hL))
  --> hσ : ∀ (y : ℕ), σ (y % L) < row_d x
  replace hτ y := hτ _ (Nat.mod_lt y (Nat.zero_lt_of_lt hL))
  --> hτ : ∀ (y : ℕ), τ (y % L) < row_d x
  have m (a n) : (seg u a n).m = if ∀ l < n, σ ((a + l) % L) = τ ((a + l) % L) then 1 else 0 := by
    induction n with
    --> ⊢ (seg u a 0).m = if ∀ l < 0, σ ((a + l) % L) = τ ((a + l) % L) then 1 else 0
    | zero => simp [seg]
    | succ n ih =>
      --> ih : (seg u a n).m = if ∀ l < n, σ ((a + l) % L) = τ ((a + l) % L) then 1 else 0
      --> ⊢ (seg u a (n + 1)).m = if ∀ l < n + 1, σ ((a + l) % L) = τ ((a + l) % L) then 1 else 0
      rw [← seg_mul, Tri.mul_m, ih, seg_succ]
      --> ⊢ (if ∀ l < n, σ ((a + l) % L) = τ ((a + l) % L) then 1 else 0) * (u (a + n) * seg u (a + n + 1) 0).m = …
      simp [seg, u, rowW, ← ite_and, and_comm, -Order.lt_add_one_iff, Nat.forall_lt_succ_right]
  have z (y) {c d : Fin _} (h : row_far x c d = 0) : (u y).y c d = 0 := by
    simp only [row_far, sum_eq_zero_iff, mem_range, ite_eq_left_iff, one_ne_zero, imp_false, not_not] at h
    --> h : ∀ i < row_d x, ∀ i_1 < row_d x, ∀ i_2 < 3, row_W x (↑c + 1) (↑d + 1) i i_1 i_2 = 0
    ext <;> simp [u, rowW, h, hσ, hτ]
  have zz (y y' c e d X) : (u y).y c e * ((u y').y e d * X) = 0 := by
    have := F.2.2.1 x hx e e.2
    --> this : (∑ c ∈ range (row_w x), row_far x c ↑e) * ∑ c ∈ range (row_w x), row_far x (↑e) c = 0
    simp only [mul_eq_zero, sum_eq_zero_iff, mem_range] at this
    --> this : (∀ i < row_w x, row_far x i ↑e = 0) ∨ ∀ i < row_w x, row_far x (↑e) i = 0
    obtain h | h := this <;> simp [z, h]
  have d {a} (h : a < row_d x) (b) : (b * row_d x + a) % row_d x = a ∧ (b * row_d x + a) / row_d x = b :=
    ((Nat.div_mod_unique h.pos).2 ⟨by ring, h⟩).symm
  obtain ⟨n, rfl⟩ := Nat.exists_eq_add_of_le' hL
  --> n : ℕ;  hL : 3 ≤ n + 3;  hσ : ∀ (y : ℕ), σ (y % (n + 3)) < row_d x
  --> hτ : ∀ (y : ℕ), τ (y % (n + 3)) < row_d x
  --> m : ∀ (a n_1 : ℕ), (seg u a n_1).m = if ∀ l < n_1, σ ((a + l) % (n + 3)) = τ ((a + l) % (n + 3)) then 1 else 0
  --> ⊢ … = ∑ r ∈ range (row_range x), ∑ y ∈ range (n + 3), if ∀ u < n + 3, (∀ l < r + 1, (y + l) % (n + 3) ≠ u) → σ u = τ u then str x r 0 (∑ l ∈ range (r + 1), σ ((y + l) % (n + 3)) * row_d x ^ l) (∑ l ∈ range (r + 1), τ ((y + l) % (n + 3)) * row_d x ^ l) else 0
  refine .trans ?_ ((loop_starts u (L := n + 2) (by simp [u, add_assoc])).trans ((sum_congr rfl fun y hy => ?_).trans sum_comm))
  --> ⊢ (rowH x (fun y => σ ↑y) fun y => τ ↑y) = loop fun y => u ↑y
  · simp only [rowH, u, Nat.mod_eq_of_lt (Fin.is_lt _)]
  --> y : ℕ;  hy : y ∈ range (n + 2 + 1)
  --> ⊢ starts (u y) (seg u (y + 1) (n + 2)) = ∑ y_1 ∈ range (row_range x), if ∀ u < n + 3, (∀ l < y_1 + 1, (y + l) % (n + 3) ≠ u) → σ u = τ u then str x y_1 0 (∑ l ∈ range (y_1 + 1), σ ((y + l) % (n + 3)) * row_d x ^ l) (∑ l ∈ range (y_1 + 1), τ ((y + l) % (n + 3)) * row_d x ^ l) else 0
  trans ∑ r ∈ range (row_range x), [(u y).h, ∑ c, (u y).p c * (u (y + 1)).q c,
    ∑ c, (u y).p c * ∑ d, (u (y + 1)).y c d * (u (y + 2)).q d].getD r 0 * (seg u (y + (r + 1)) (n + (2 - r))).m
  --> ⊢ … = ∑ r ∈ range (row_range x), [(u y).h, ∑ c, (u y).p c * (u (y + 1)).q c, ∑ c, (u y).p c * ∑ d, (u (y + 1)).y c d * (u (y + 2)).q d].getD r 0 * (seg u (y + (r + 1)) (n + (2 - r))).m
  · have : (u y).n = 0 := rfl
    unfold row_range
    --> ⊢ … = ∑ r ∈ range (if ∑ c ∈ range (row_w x), ∑ d ∈ range (row_w x), row_far x c d = 0 then 2 else 3), …
    split_ifs with h
    --> h : ∑ c ∈ range (row_w x), ∑ d ∈ range (row_w x), row_far x c d = 0
    --> ⊢ … = ∑ x_1 ∈ range 2, … x_1 0 * (seg u (y + (x_1 + 1)) (n + (2 - x_1))).m
    · simp only [sum_eq_zero_iff, mem_range] at h
      --> h : ∀ i < row_w x, ∀ i_1 < row_w x, row_far x i i_1 = 0
      simp [starts, sum_range_succ, seg_succ, z, h, this, sum_mul, mul_assoc]
    --> h : ¬∑ c ∈ range (row_w x), ∑ d ∈ range (row_w x), row_far x c d = 0
    --> ⊢ … = ∑ x_1 ∈ range 3, … x_1 0 * (seg u (y + (x_1 + 1)) (n + (2 - x_1))).m
    · simp [starts, sum_range_succ, seg_succ, zz, this, sum_mul, mul_assoc, mul_add, mul_sum, sum_add_distrib, add_assoc]
  --> ⊢ ∑ r ∈ range (row_range x), [(u y).h, ∑ c, (u y).p c * (u (y + 1)).q c, ∑ c, (u y).p c * ∑ d, (u (y + 1)).y c d * (u (y + 2)).q d].getD r 0 * (seg u (y + (r + 1)) (n + (2 - r))).m = …
  refine sum_congr rfl fun r hr => ?_
  --> r : ℕ;  hr : r ∈ range (row_range x)
  --> ⊢ … = if ∀ u < n + 3, (∀ l < r + 1, (y + l) % (n + 3) ≠ u) → σ u = τ u then str x r 0 (∑ l ∈ range (r + 1), σ ((y + l) % (n + 3)) * row_d x ^ l) (∑ l ∈ range (r + 1), τ ((y + l) % (n + 3)) * row_d x ^ l) else 0
  replace hr := (mem_range.1 hr).trans_le (range_le x)
  --> hr : r < 3
  rw [m, mul_boole]
  --> ⊢ (if ∀ l < n + (2 - r), σ ((y + (r + 1) + l) % (n + 3)) = τ ((y + (r + 1) + l) % (n + 3)) then … else 0) = …
  refine if_congr (forall_outside (mem_range.1 hy) (by omega) fun u => σ u = τ u).symm ?_ rfl
  --> ⊢ [(u y).h, ∑ c, (u y).p c * (u (y + 1)).q c, ∑ c, (u y).p c * ∑ d, (u (y + 1)).y c d * (u (y + 2)).q d].getD r 0 = str x r 0 (∑ l ∈ range (r + 1), σ ((y + l) % (n + 3)) * row_d x ^ l) (∑ l ∈ range (r + 1), τ ((y + l) % (n + 3)) * row_d x ^ l)
  interval_cases r <;> simp only [sum_range_succ', pow_succ, ← mul_assoc, ← sum_mul, str, pow_zero, mul_one, d, hσ, hτ] <;>
    simp only [sum_range_zero, zero_mul, zero_add, sum_range (n := row_w x)] <;> rfl
end
end Neel.Strip
end
section -- Therm.Str
namespace Neel.Therm
run_prune
open Finset Numerics Neel.Ring Neel.Strip
noncomputable def lin (z : ℕ → ℝ) : Jet ℝ →+ ℝ := .mk' (fun x => z 0 * x.c0 + z 1 * x.c1 + z 2 * x.c2) fun _ _ => by simp; /-> ⊢ z 0 * (x✝¹.c0 + x✝.c0) + z 1 * (x✝¹.c1 + x✝.c1) + z 2 * (x✝¹.c2 + x✝.c2) = z 0 * x✝¹.c0 + z 1 * x✝¹.c1 + z 2 * x✝¹.c2 + (z 0 * x✝.c0 + z 1 * x✝.c1 + z 2 * x✝.c2) -/ ring
theorem lin_jet (z f : ℕ → ℝ) : ∑ o ∈ range 3, (if z o = 0 then 0 else z o * f o) = lin z (jet f) :=
  (sum_congr rfl fun o _ => ite_eq_right_iff.2 fun h => by rw [h, zero_mul]).trans (by simp [sum_range_succ, lin])
variable {x c e r a b m : ℕ}
theorem jet_zero (h : therm_nonzero x c e a b = 0) : jet (row_W x c e a b) = 0 := by
  unfold therm_nonzero at h
  --> h : (if c ≤ row_w x ∧ e ≤ row_w x then ∑ o ∈ range 3, if row_W x c e a b o = 0 then 0 else 1 else 1) = 0
  split at h <;> simp at h
  --> h✝ : c ≤ row_w x ∧ e ≤ row_w x;  h : ∀ i < 3, row_W x c e a b i = 0
  ext <;> simp [h]
theorem jet_step (f : ℕ → ℕ → ℝ) : (jet fun o => ∑ e ∈ range (row_w x), if therm_nonzero x c (e + 1) a b = 0 then 0
    else ∑ n ∈ range (o + 1), row_W x c (e + 1) a b n * f e (o - n)) = ∑ e ∈ range (row_w x), jet (row_W x c (e + 1) a b) * jet (f e) := by
  ext <;> simp only [Jet.sum_c0, Jet.sum_c1, Jet.sum_c2, jet_c0, jet_c1, jet_c2] <;> refine sum_congr rfl fun e _ => ?_ <;> split <;>
    first | simp [jet_zero ‹_›] | simp [sum_range_succ]
theorem jet_str (hr : r < 3) : jet (therm_str x (r + 1) a b) = str x r 0 a b := by
  have two (c a b) : jet (therm_two x c a b) = str x 1 c a b := jet_step _
  interval_cases r
  --> hr : 0 < 3  ⊢ jet (therm_str x (0 + 1) a b) = str x 0 0 a b
  exacts [rfl, two .., (jet_step fun e => therm_two x (e + 1) _ _).trans (by simp only [two]; /-> hr : 2 < 3  ⊢ ∑ x_1 ∈ range (row_w x), jet (row_W x 0 (x_1 + 1) (a % row_d x) (b % row_d x)) * str x 1 (x_1 + 1) (a / row_d x) (b / row_d x) = str x 2 0 a b -/ rfl)]
theorem str_charge (G : Facts_Therm_Mat) (hx : x < 2) (hc : c < row_w x + 1) (ha : a < row_d x ^ (r + 1))
    (hb : b < row_d x ^ (r + 1)) (h : str x r c a b ≠ 0) : (therm_qs x (r + 1) a + therm_cq x c) % 32 = therm_qs x (r + 1) b := by
  have q {c e s t} (hc he hs ht) (h : jet (row_W x c e s t) ≠ 0) := ((G.1 x hx).2 c hc e he s hs t ht).resolve_left (mt jet_zero h)
  --> q : ∀ {c e s t : ℕ}, c < row_w x + 1 → e < row_w x + 1 → s < row_d x → t < row_d x → jet (row_W x c e s t) ≠ 0 → (therm_lq x s + therm_cq x c + therm_cq x e) % 32 = therm_lq x t % 32
  have u (r a) : therm_qs x (r + 1) a = _ := (therm_qs.eq_1 ..).trans (if_neg r.succ_ne_zero)
  --> u : ∀ (r a : ℕ), therm_qs x (r + 1) a = (therm_lq x (a % row_d x) + 31 * therm_qs x (r + 1 - 1) (a / row_d x)) % 32
  have z := (G.1 x hx).1
  --> z : therm_cq x 0 = 0
  have d : 0 < row_d x := Nat.pos_of_lt_mul_left ha
  induction r generalizing c a b with
  | zero =>
    --> ha : a < row_d x ^ (0 + 1);  hb : b < row_d x ^ (0 + 1);  h : str x 0 c a b ≠ 0
    --> ⊢ (therm_qs x (0 + 1) a + therm_cq x c) % 32 = therm_qs x (0 + 1) b
    rw [pow_one] at ha hb
    --> ha : a < row_d x;  hb : b < row_d x
    have v (a) : therm_qs x (0 + 1 - 1) a = 0 := (therm_qs.eq_1 ..).trans (if_pos rfl)
    have := q hc (by omega) ha hb h
    --> this : (therm_lq x a + therm_cq x c + therm_cq x 0) % 32 = therm_lq x b % 32
    rw [u, u, v, v, Nat.mod_eq_of_lt ha, Nat.mod_eq_of_lt hb]
    --> ⊢ ((therm_lq x a + 31 * 0) % 32 + therm_cq x c) % 32 = (therm_lq x b + 31 * 0) % 32
    omega
  | succ r ih =>
    --> ih : ∀ {c a b : ℕ}, c < row_w x + 1 → a < row_d x ^ (r + 1) → b < row_d x ^ (r + 1) → str x r c a b ≠ 0 → (therm_qs x (r + 1) a + therm_cq x c) % 32 = therm_qs x (r + 1) b
    --> ha : a < row_d x ^ (r + 1 + 1);  hb : b < row_d x ^ (r + 1 + 1);  h : str x (r + 1) c a b ≠ 0
    --> ⊢ (therm_qs x (r + 1 + 1) a + therm_cq x c) % 32 = therm_qs x (r + 1 + 1) b
    obtain ⟨e, he, h⟩ := exists_ne_zero_of_sum_ne_zero h
    --> e : ℕ;  he : e ∈ range (row_w x)
    --> h : jet (row_W x c (e + 1) (a % row_d x) (b % row_d x)) * str x r (e + 1) (a / row_d x) (b / row_d x) ≠ 0
    replace he := Nat.add_lt_add_right (mem_range.1 he) 1
    --> he : e + 1 < row_w x + 1
    have := q hc he (a.mod_lt d) (b.mod_lt d) (left_ne_zero_of_mul h)
    --> this : (therm_lq x (a % row_d x) + therm_cq x c + therm_cq x (e + 1)) % 32 = therm_lq x (b % row_d x) % 32
    have := ih he ((Nat.div_lt_iff_lt_mul d).2 ha) ((Nat.div_lt_iff_lt_mul d).2 hb) (right_ne_zero_of_mul h)
    --> this : (therm_qs x (r + 1) (a / row_d x) + therm_cq x (e + 1)) % 32 = therm_qs x (r + 1) (b / row_d x)
    rw [u _ a, u _ b, Nat.add_sub_cancel]
    --> ⊢ ((therm_lq x (a % row_d x) + 31 * therm_qs x (r + 1) (a / row_d x)) % 32 + therm_cq x c) % 32 = (therm_lq x (b % row_d x) + 31 * therm_qs x (r + 1) (b / row_d x)) % 32
    omega
theorem M_str (F : Facts_Strip_Data) (G : Facts_Therm_Mat) (hx : x < 2) (hr : r < 3) (h : therm_range m = r + 1)
    (h' : therm_kind m = x) (ha : a < row_d x ^ (r + 1)) (hb : b < row_d x ^ (r + 1)) :
    therm_M m a b = lin (therm_z m) (str x r 0 a b) := by
  simp only [therm_M, therm_q, therm_raw, h, h', if_neg r.succ_ne_zero, lin_jet, jet_str hr]
  --> ⊢ (if therm_qs x (r + 1) a = therm_qs x (r + 1) b then (lin (therm_z m)) (str x r 0 (max a b) (min a b)) else 0) = (lin (therm_z m)) (str x r 0 a b)
  split_ifs with e
  --> e : therm_qs x (r + 1) a = therm_qs x (r + 1) b
  --> ⊢ (lin (therm_z m)) (str x r 0 (max a b) (min a b)) = (lin (therm_z m)) (str x r 0 a b)
  · rcases le_total a b with e | e <;> simp [e, str_symm F hx ha hb]
  --> e : ¬therm_qs x (r + 1) a = therm_qs x (r + 1) b  ⊢ 0 = (lin (therm_z m)) (str x r 0 a b)
  · refine (map_zero _).symm.trans (congrArg _ (by_contra fun f => e ?_))
    --> f : ¬0 = str x r 0 a b  ⊢ therm_qs x (r + 1) a = therm_qs x (r + 1) b
    rw [← str_charge G hx (Nat.succ_pos _) ha hb (Ne.symm f), (G.1 x hx).1, therm_qs]
    --> ⊢ (if r + 1 = 0 then 0 else (therm_lq x (a % row_d x) + 31 * therm_qs x (r + 1 - 1) (a / row_d x)) % 32) = ((if r + 1 = 0 then 0 else (therm_lq x (a % row_d x) + 31 * therm_qs x (r + 1 - 1) (a / row_d x)) % 32) + 0) % 32
    simp
end Neel.Therm
end
section -- Strip.Symm
namespace Neel.Strip
open Matrix Numerics Neel.Ring Jet
noncomputable section
namespace Good
variable {r : ℝ} {a b c d : Jet ℝ}
theorem add (h : Good r a b) (k : Good r c d) : Good r (a + c) (b + d) := ⟨by rw [h.1, k.1], by rw [smul_add, h.2, k.2]⟩
theorem sum {n} {p q : Fin n → Prop} {_ : DecidablePred p} {_ : DecidablePred q} {f g : Fin n → Jet ℝ} (e : ∀ i, q i ↔ p i)
    (h : ∀ i, p i → Good r (f i) (g i)) : Good r (∑ i, if p i then f i else 0) (∑ i, if q i then g i else 0) := by
  unfold Good at *
  --> h : ∀ (i : Fin n), p i → g i = f i ∧ r • f i = f i
  --> ⊢ ((∑ i, if q i then g i else 0) = ∑ i, if p i then f i else 0) ∧ (r • ∑ i, if p i then f i else 0) = ∑ i, if p i then f i else 0
  simp +contextual only [Finset.smul_sum, smul_ite, smul_zero, e, h, and_self]
theorem scale (h : Good r a b) (c) : Good r (scale c a) (scale c b) :=
  ⟨by rw [h.1], .trans (by ext <;> simp [mul_left_comm]) (congrArg _ h.2)⟩
theorem comm {p q : ℝ} (h : Good (p * q) a b) (hp : p ^ 2 = 1) : p • a = q • a := by
  rw [← h.2, smul_smul, ← mul_assoc, ← sq, hp, one_mul, h.2]
end Good
variable {k j i x L s t u v : ℕ}
theorem kind_lt : strip_kind k i < 2 := by unfold strip_kind; /-> ⊢ (if i = 0 ∨ i = k + 1 then 1 else 0) < 2 -/ split <;> omega
theorem mem_confs {σ} : σ ∈ confs k L ↔ ∀ i y, σ i y < row_d (strip_kind k i) := by simp [confs]
variable (F : Facts_Strip_Data)
include F
theorem rel_self (hx : x < 2) (hs : s < row_d x) (h : s = t) : rel x s t = 1 := h ▸ (sq _).symm.trans ((F.1 x hx).2.1 s hs)
theorem rel_id (hx : x < 2) (hs : s < row_d x) : rel x s t * fam_id s t = fam_id s t := by
  rw [fam_id, mul_boole]
  --> ⊢ (if s = t then rel x s t else 0) = if s = t then 1 else 0
  exact if_ctx_congr .rfl (rel_self F hx hs) fun _ => rfl
theorem port_good (hx : x < 2) (hs : s < row_d x) (ht : t < row_d x) (a) (ha : a < 3) (o) :
    row_port x a t s o = row_port x (2 * a % 3) s t o ∧
      rel x s t * row_port x a s t o = (if a = 0 then 1 else -1) * row_port x a s t o := by
  by_cases h : x < o
  --> h : x < o
  · simp only [row_port, if_pos h, mul_zero, and_self]
  --> h : ¬x < o
  obtain ⟨p, q⟩ := ((F.1 x hx).2.2.2 s hs t ht).2 a ha o (by omega)
  --> p : row_port x a t s o = row_port x (2 * a % 3) s t o
  --> q : row_par x s * row_port x a s t o = (if a = 0 then 1 else -1) * row_par x t * row_port x a s t o
  rw [rel, mul_right_comm, q, mul_right_comm, mul_assoc (ite ..), ← rel, rel_self F hx ht rfl, mul_one]
  --> ⊢ … ∧ … = (if a = 0 then 1 else -1) * row_port x a s t o
  exact ⟨p, rfl⟩
theorem row_good [NeZero L] {σ τ : Fin L → ℕ} (hx : x < 2) (hσ : ∀ y, σ y < row_d x) (hτ : ∀ y, τ y < row_d x) :
    Good (∏ y, rel x (σ y) (τ y)) (rowH x σ τ) (rowH x τ σ) := by
  obtain ⟨h0, -, hc, h⟩ := F.1 x hx
  --> h0 : row_adj x 0 = 0
  --> hc : ∀ c < row_w x + 1, row_adj x c < row_w x + 1 ∧ row_adj x (row_adj x c) = c ∧ row_sg x c ^ 2 = 1 ∧ row_cpar x c ^ 2 = 1
  replace h y := (h _ (hσ y) _ (hτ y)).1
  --> h : ∀ (y : Fin L), ∀ c < row_w x + 1, ∀ d < row_w x + 1, ∀ o < 3, row_W x c d (τ y) (σ y) o = row_sg x c * row_sg x d * row_W x (row_adj x c) (row_adj x d) (σ y) (τ y) o ∧ row_W x c d (σ y) (τ y) o = row_par x (σ y) * row_par x (τ y) * (row_cpar x c * row_cpar x d) * row_W x c d (σ y) (τ y) o
  have j {f g : ℕ → ℝ} {r : ℝ} (h : ∀ o < 3, f o = r * g o) : jet f = r • jet g := by ext <;> exact h _ (by omega)
  refine ⟨(loop_gauge (row_adj x) (row_sg x) 1 h0 (by simp +contextual only [hc, and_self, implies_true])
    (by simp [eq_comm]) fun y c hc d hd => j fun o ho => ?_).trans (?_ : _ • rowH x σ τ = _),
    (loop_gauge id (row_cpar x) _ rfl (fun c h => ⟨h, rfl, (hc c h).2.2.2⟩) (fun y => ?_)
      fun y c hc d hd => j fun o ho => (h y c hc d hd o ho).2).symm⟩
  --> y : Fin L;  c : ℕ;  hc : c < row_w x + 1;  d : ℕ;  hd : d < row_w x + 1;  o : ℕ;  ho : o < 3
  --> ⊢ row_W x c d (τ y) (σ y) o = 1 y * (row_sg x c * row_sg x d) * row_W x (row_adj x c) (row_adj x d) (σ y) (τ y) o
  · rw [(h y c hc d hd o ho).1, Pi.one_apply, one_mul]
  --> ⊢ (∏ i, 1 i) • rowH x σ τ = rowH x σ τ
  · simp
  --> y : Fin L  ⊢ (if σ y = τ y then 1 else 0) = rel x (σ y) (τ y) • if σ y = τ y then 1 else 0
  · split
    --> h✝ : σ y = τ y  ⊢ 1 = rel x (σ y) (τ y) • 1
    exacts [by rw [rel_self F hx (hσ y) ‹_›, one_smul], (smul_zero _).symm]
theorem link_good (hs : s < row_d (strip_kind k i)) (ht : t < row_d (strip_kind k i)) (hu : u < row_d (strip_kind k (i + 1)))
    (hv : v < row_d (strip_kind k (i + 1))) : Good (rel (strip_kind k i) s t * rel (strip_kind k (i + 1)) u v)
      (jet (strip_link k j i s t u v)) (jet (strip_link k j i t s v u)) := by
  have c (s t) : fam_id t s = fam_id s t := if_congr eq_comm rfl rfl
  have one {i s t} (hs : s < row_d (strip_kind k i)) (ht : t < row_d (strip_kind k i)) :
      (∀ a < 3, ∀ o, strip_port k j i a t s o = strip_port k j i (2 * a % 3) s t o ∧
        rel (strip_kind k i) s t * strip_port k j i a s t o = (if a = 0 then 1 else -1) * strip_port k j i a s t o) ∧
      ∀ o, strip_half k j i t s o = strip_half k j i s t o ∧
        rel (strip_kind k i) s t * strip_half k j i s t o = strip_half k j i s t o := by
    have m (o r v) : r * strip_pow k j i o v = strip_pow k j i o (r * v) := by simp only [strip_pow, mul_ite, mul_left_comm r]
    refine (and_iff_left_of_imp fun h o => ?_).2 fun a ha o => by simp only [strip_port, m, port_good F kind_lt hs ht a ha, and_self]
    --> h : ∀ a < 3, ∀ (o : ℕ), strip_port k j i a t s o = strip_port k j i (2 * a % 3) s t o ∧ rel (strip_kind k i) s t * strip_port k j i a s t o = (if a = 0 then 1 else -1) * strip_port k j i a s t o
    --> o : ℕ
    simp only [strip_half, c s t, h 0 three_pos, mul_sub, mul_add, mul_ite, mul_zero, mul_div, mul_left_comm (rel ..),
      rel_id F kind_lt hs, if_true, one_mul, Nat.zero_mod, and_self]
  have e {f g : ℕ → ℝ} {r : ℝ} (h : ∀ o, g o = f o ∧ r * f o = f o) : Good r (jet f) (jet g) := by simp [Good, Jet.ext_iff, h]
  refine e fun o => ?_
  --> o : ℕ
  --> ⊢ strip_link k j i t s v u o = strip_link k j i s t u v o ∧ rel (strip_kind k i) s t * rel (strip_kind k (i + 1)) u v * strip_link k j i s t u v o = strip_link k j i s t u v o
  simp only [strip_link, c s t, c u v, Finset.sum_range (n := 3), Fin.sum_univ_three, mul_sub, mul_add, Finset.mul_sum,
    mul_left_comm (_ * _) (row_J _), mul_mul_mul_comm (rel ..), one hs ht, one hu hv, Fin.is_lt, rel_id F kind_lt hs, rel_id F kind_lt hu]
  simp [row_J, add_right_comm]
theorem entry_good [NeZero L] (σ τ : confs k L) :
    Good (∏ i : Fin (k + 2), ∏ y, rel (strip_kind k i) (σ.1 i y) (τ.1 i y)) (H k j L σ τ) (H k j L τ σ) := by
  have hσ := mem_confs.1 σ.2
  --> hσ : ∀ (i : Fin (k + 2)) (y : Fin L), ↑σ i y < row_d (strip_kind k ↑i)
  have hτ := mem_confs.1 τ.2
  --> hτ : ∀ (i : Fin (k + 2)) (y : Fin L), ↑τ i y < row_d (strip_kind k ↑i)
  have e {i y} := rel_self F kind_lt (hσ i y) (t := τ.1 i y)
  --> e : ∀ {i : Fin (k + 2)} {y : Fin L}, ↑σ i y = ↑τ i y → rel (strip_kind k ↑i) (↑σ i y) (↑τ i y) = 1
  have e' {i} (h : σ.1 i = τ.1 i) := Fintype.prod_eq_one _ fun y => e (congrFun h y)
  --> e' : ∀ {i : Fin (k + 2)}, ↑σ i = ↑τ i → ∏ a, rel (strip_kind k ↑i) (↑σ i a) (↑τ i a) = 1
  simp only [H, of_apply, entry, linkH]
  refine .add (.sum (by simp [eq_comm]) fun i h => ?_) (.sum (by simp [eq_comm]) fun i h => .sum (by simp [eq_comm]) fun y hy => ?_)
  --> i : Fin (k + 2);  h : ∀ (l : Fin (k + 2)), l ≠ i → ↑σ l = ↑τ l
  --> ⊢ Good … ((scale (strip_r k j ↑i)) (rowH (strip_kind k ↑i) (↑σ i) (↑τ i))) ((scale (strip_r k j ↑i)) (rowH (strip_kind k ↑i) (↑τ i) (↑σ i)))
  · rw [Fintype.prod_eq_single i fun l p => e' (h l p)]
    --> ⊢ Good (∏ a, rel (strip_kind k ↑i) (↑σ i a) (↑τ i a)) … …
    exact (row_good F kind_lt (hσ i) (hτ i)).scale _
  --> i : Fin (k + 1);  h : ∀ (l : Fin (k + 1 + 1)), l ≠ i.castSucc → l ≠ i.succ → ↑σ l = ↑τ l;  y : Fin L
  --> hy : ∀ (x : Fin L), x ≠ y → ↑σ i.castSucc x = ↑τ i.castSucc x ∧ ↑σ i.succ x = ↑τ i.succ x
  --> ⊢ Good … (jet (strip_link k j (↑i) (↑σ i.castSucc y) (↑τ i.castSucc y) (↑σ i.succ y) (↑τ i.succ y))) (jet (strip_link k j (↑i) (↑τ i.castSucc y) (↑σ i.castSucc y) (↑τ i.succ y) (↑σ i.succ y)))
  · rw [Fintype.prod_eq_mul _ _ i.castSucc_lt_succ.ne fun l p => e' (h l p.1 p.2), Fintype.prod_eq_single y fun x p => e (hy x p).1,
      Fintype.prod_eq_single y fun x p => e (hy x p).2]
    --> ⊢ Good (rel (strip_kind k ↑i.castSucc) (↑σ i.castSucc y) (↑τ i.castSucc y) * rel (strip_kind k ↑i.succ) (↑σ i.succ y) (↑τ i.succ y)) … …
    exact link_good F (hσ i.castSucc y) (hτ i.castSucc y) (hσ i.succ y) (hτ i.succ y)
theorem par_sq {σ : Fin L → ℕ} (hx : x < 2) (hσ : ∀ y, σ y < row_d x) : (∏ y, row_par x (σ y)) ^ 2 = 1 :=
  (Finset.prod_pow ..).symm.trans (Fintype.prod_eq_one _ fun y => (F.1 x hx).2.1 _ (hσ y))
theorem H_symm (k j L) [NeZero L] : Pert.Symm ((H k j L).map c0) ((H k j L).map c1) ((H k j L).map c2) (P k L) := by
  have s : (H k j L).IsSymm := .ext fun σ τ => (entry_good F σ τ).1
  have p := entry_good F (k := k) (j := j) (L := L)
  --> p : ∀ (σ τ : ↥(confs k L)), Good (∏ i, ∏ y, rel (strip_kind k ↑i) (↑σ i y) (↑τ i y)) (H k j L σ τ) (H k j L τ σ)
  simp only [rel, Finset.prod_mul_distrib] at p
  --> p : ∀ (σ τ : ↥(confs k L)), Good ((∏ x, ∏ x_1, row_par (strip_kind k ↑x) (↑σ x x_1)) * ∏ x, ∏ x_1, row_par (strip_kind k ↑x) (↑τ x x_1)) (H k j L σ τ) (H k j L τ σ)
  replace p σ τ := (p σ τ).comm <| (Finset.prod_pow ..).symm.trans (Fintype.prod_eq_one _ fun i => par_sq F kind_lt (mem_confs.1 σ.2 i))
  --> p : ∀ (σ τ : ↥(confs k L)), … • H k j L σ τ = (∏ x, …) • H k j L σ τ
  refine ⟨s.map _, s.map _, s.map _, isSymm_diagonal _, ?_, ?_⟩ <;> ext σ τ <;> rw [P, diagonal_mul, mul_diagonal, mul_comm (Matrix.map ..)]
  --> σ τ : ↥(confs k L)
  --> ⊢ (∏ i, ∏ y, row_par (strip_kind k ↑i) (↑σ i y)) * (H k j L).map c0 σ τ = (∏ i, ∏ y, row_par (strip_kind k ↑i) (↑τ i y)) * (H k j L).map c0 σ τ
  exacts [congrArg c0 (p σ τ), congrArg c1 (p σ τ)]
end
end Neel.Strip
end
section -- Therm.Main
namespace Neel.Therm
run_prune
open Finset Matrix Numerics Neel.Ring Neel.Strip
noncomputable section
variable {n L k j v p t d : ℕ}
noncomputable def enc (σ : Fin n → Fin L → ℕ) : Conf :=
  .onFinset (range (n * L)) (fun w => if h : w < n * L then σ.uncurry (finProdFinEquiv.symm ⟨w, h⟩) else 0) (by simp +contextual)
theorem wire_eq (i : Fin n) (y : Fin L) : i * L + y = finProdFinEquiv (i, y) := by simp; /-> ⊢ ↑i * L + ↑y = ↑y + L * ↑i -/ ring
theorem enc_apply (σ : Fin n → Fin L → ℕ) (i : Fin n) (y : Fin L) : enc σ (i * L + y) = σ i y := by
  simp [enc, wire_eq, -finProdFinEquiv_apply_val, -finProdFinEquiv_symm_apply]
theorem enc_out (σ : Fin n → Fin L → ℕ) {w} (h : ¬w < n * L) : enc σ w = 0 := dif_neg h
theorem wire_cases {q : ℕ → Prop} (a : ∀ (i : Fin n) (y : Fin L), i * L + y < n * L → q (i * L + y)) (b : ∀ w, ¬w < n * L → q w) (w) : q w :=
  (em _).elim (fun h => finProdFinEquiv.surjective.forall (p := (q ·.1)) |>.2
    (fun (i, y) => wire_eq i y ▸ a i y (wire_eq i y ▸ Fin.is_lt _)) ⟨w, h⟩) (b w)
theorem wire_inj {i l y} (h : y < L) (u : Fin L) : i * L + y = l * L + u ↔ i = l ∧ y = u := by
  refine ⟨fun e => ?_, fun e => by rw [e.1, e.2]⟩
  --> e : i * L + y = l * L + ↑u  ⊢ i = l ∧ y = ↑u
  have : y = u := by simpa [Nat.mod_eq_of_lt, h] using congrArg (· % L) e
  simpa [this, h.ne_bot, Nat.ne_zero_of_lt h] using e
theorem term_enc {m} {f : ℕ → ℕ} (hd : 0 < d) (h : therm_tlen p t = m)
    (h' : ∀ l < therm_tlen p t, therm_tw p t l = f l ∧ therm_ts p t l = d ^ l) (M) (σ τ : Fin n → Fin L → ℕ) :
    term (therm_weight p t) M (enc σ) (enc τ) = if ∀ (i : Fin n) (y : Fin L), (∀ l < m, f l ≠ i * L + y) → σ i y = τ i y then
      M (∑ l ∈ range m, enc σ (f l) * d ^ l) (∑ l ∈ range m, enc τ (f l) * d ^ l) else 0 := by
  have e (w) : therm_weight p t w = ∑ l ∈ range m, if f l = w then d ^ l else 0 :=
    h ▸ sum_congr rfl fun l hl => by simp only [h' l (mem_range.1 hl)]
  have w (ρ : Conf) : ρ.weight (therm_weight p t) = ∑ l ∈ range m, ρ (f l) * d ^ l := by
    simp only [Finsupp.weight_apply, Finsupp.sum, e, smul_sum]
    --> ⊢ (∑ x ∈ ρ.support, ∑ x_1 ∈ range m, ρ x • if f x_1 = x then d ^ x_1 else 0) = ∑ l ∈ range m, ρ (f l) * d ^ l
    exact sum_comm.trans (sum_congr rfl fun l _ => by simp +contextual)
  rw [term, w, w]
  --> ⊢ (if ∀ (w : ℕ), therm_weight p t w = 0 → (enc σ) w = (enc τ) w then … else 0) = if ∀ (i : Fin n) (y : Fin L), (∀ l < m, f l ≠ ↑i * L + ↑y) → σ i y = τ i y then M (∑ l ∈ range m, (enc σ) (f l) * d ^ l) (∑ l ∈ range m, (enc τ) (f l) * d ^ l) else 0
  congr 1
  --> ⊢ (∀ (w : ℕ), …) = …
  simp only [e, sum_eq_zero_iff, mem_range, ite_eq_right_iff, (pow_pos hd _).ne', eq_iff_iff, ← enc_apply]
  --> ⊢ (∀ (w : ℕ), (∀ i < m, f i = w → False) → (enc σ) w = (enc τ) w) ↔ ∀ (i : Fin n) (y : Fin L), (∀ l < m, f l ≠ ↑i * L + ↑y) → (enc σ) (↑i * L + ↑y) = (enc τ) (↑i * L + ↑y)
  exact ⟨fun h i y => h _, fun h => wire_cases (fun i y _ => h i y) fun w hw _ => by rw [enc_out σ hw, enc_out τ hw]⟩
theorem code_lt {f : ℕ → ℕ} (h : ∀ l, f l < d) (n) : ∑ l ∈ range n, f l * d ^ l < d ^ n := by
  simpa [Frame.code, Frame.size, Frame.stride] using (Frame.code_spec (F := ⟨n, fun _ => d⟩) fun l _ => h l).1
theorem sum_blocks (c : ℕ → ℕ) (f : ℕ → ℝ) (n) :
    ∑ t ∈ range (∑ i ∈ range n, c i), f t = ∑ i ∈ range n, ∑ r ∈ range (c i), f (∑ l ∈ range i, c l + r) := by
  induction n with
  --> ⊢ ∑ t ∈ range (∑ i ∈ range 0, c i), f t = ∑ i ∈ range 0, ∑ r ∈ range (c i), f (∑ l ∈ range i, c l + r)
  | zero => rfl
  --> ih : ∑ t ∈ range (∑ i ∈ range n, c i), f t = ∑ i ∈ range n, ∑ r ∈ range (c i), f (∑ l ∈ range i, c l + r)
  --> ⊢ ∑ t ∈ range (∑ i ∈ range (n + 1), c i), f t = ∑ i ∈ range (n + 1), …
  | succ n ih => rw [sum_range_succ, sum_range_add, ih, sum_range_succ]
theorem Life.live_zero {S : Life} (h : n ≤ S.N ∧ ∀ w < S.N, if w < n then S.time 1 w = 0 else S.time 1 w ≠ 0) : S.live 0 = range n := by
  ext w
  --> w : ℕ  ⊢ w ∈ S.live 0 ↔ w ∈ range n
  have := h.2 w
  --> this : w < S.N → if w < n then S.time 1 w = 0 else S.time 1 w ≠ 0
  simp only [live, mem_filter, mem_range]
  --> ⊢ w < S.N ∧ S.time 1 w ≤ 0 ∧ 0 ≤ S.time 0 w ↔ w < n
  grind
variable (F : Facts_Strip_Data) (G : Facts_Therm_Mat) (V : Facts_Therm_Vm) (K : Facts_Therm_Link) (hk : k < 3) (hj : j < 4)
include F G K hk hj
theorem start_ker (hv : v < 5) (hp : p = therm_prog k (j + 1) v) (σ τ : confs k therm_L) :
    (∑ t ∈ (prog p).terms.live 0, (prog p).ker 0 0 t) (enc σ.1) (enc τ.1) = lin (therm_coef k (j + 1) v) (H k (j + 1) therm_L σ τ) := by
  obtain ⟨-, -, -, -, h0, h⟩ := (K.1 k hk j hj v hv p (by omega)).resolve_left (· hp)
  --> h0 : ∀ o < 2, (if o = 0 then k + 2 else therm_first k (k + 2)) * therm_L ≤ therm_N p o ∧ ∀ w < therm_N p o, if w < (if o = 0 then k + 2 else therm_first k (k + 2)) * therm_L then therm_time p o 1 w = 0 else therm_time p o 1 w ≠ 0
  replace h (i : Fin (k + 2)) := ((h i i.2 _ kind_lt).resolve_left (· rfl)).2
  replace h0 : (prog p).terms.live 0 = range (therm_first k (k + 2) * therm_L) := Life.live_zero (h0 1 one_lt_two)
  have L (y) : y % therm_L < therm_L := Nat.mod_lt _ (three_pos.trans_le K.2.1)
  have lt (σ : confs k therm_L) (i : Fin (k + 2)) (y hy) : enc σ.1 (i * therm_L + y) < _ :=
    (enc_apply σ.1 i ⟨y, hy⟩).trans_lt (mem_confs.1 σ.2 i _)
  --> lt : ∀ (σ : ↥(confs k therm_L)) (i : Fin (k + 2)), ∀ y < therm_L, (enc ↑σ) (↑i * therm_L + y) < row_d (strip_kind k ↑i)
  have T (i r hr y hy) := term_enc (n := k + 2) (L := therm_L) (Nat.zero_lt_of_lt (lt σ i y hy)) ((h i).1 r hr y hy).2.1 ((h i).1 r hr y hy).2.2
  have S (n) := sum_blocks (fun _ => therm_L) (n := n)
  --> S : ∀ (n : ℕ) (f : ℕ → ℝ), ∑ t ∈ range (∑ i ∈ range n, therm_L), f t = ∑ i ∈ range n, ∑ r ∈ range therm_L, f (∑ l ∈ range i, therm_L + r)
  simp only [sum_const, card_range, smul_eq_mul] at S
  --> S : ∀ (n : ℕ) (f : ℕ → ℝ), ∑ x ∈ range (n * therm_L), f x = ∑ x ∈ range n, ∑ x_1 ∈ range therm_L, f (x * therm_L + x_1)
  trans ∑ i : Fin (k + 2), ∑ r ∈ range (row_range (strip_kind k i) + min (k + 1 - i) 1), ∑ y ∈ range therm_L,
    term (therm_weight p (therm_bare k i r y)) (therm_M (therm_tmat p (therm_bare k i r y) 0)) (enc σ.1) (enc τ.1)
  --> ⊢ … = ∑ i, ∑ r ∈ range (row_range (strip_kind k ↑i) + min (k + 1 - ↑i) 1), ∑ y ∈ range therm_L, term (therm_weight p (therm_bare k (↑i) r y)) (therm_M (therm_tmat p (therm_bare k (↑i) r y) 0)) (enc ↑σ) (enc ↑τ)
  · rw [Finset.sum_apply, Finset.sum_apply, h0, S, therm_first, sum_blocks, sum_range]
    --> ⊢ ∑ i, ∑ r ∈ …, ∑ x ∈ range therm_L, (prog p).ker 0 0 ((∑ l ∈ range ↑i, (row_range (strip_kind k l) + min (k + 1 - l) 1) + r) * therm_L + x) (enc ↑σ) (enc ↑τ) = ∑ i, ∑ r ∈ range (row_range (strip_kind k ↑i) + min (k + 1 - ↑i) 1), …
    rfl
  --> ⊢ ∑ i, ∑ r ∈ range (row_range (strip_kind k ↑i) + min (k + 1 - ↑i) 1), ∑ y ∈ range therm_L, term (therm_weight p (therm_bare k (↑i) r y)) (therm_M (therm_tmat p (therm_bare k (↑i) r y) 0)) (enc ↑σ) (enc ↑τ) = …
  simp only [sum_range_add, sum_add_distrib, H, of_apply, entry, map_add, map_sum]
  refine congrArg₂ _ (sum_congr rfl fun i _ => ?_) ?_
  --> i : Fin (k + 2);  x✝ : i ∈ univ
  --> ⊢ ∑ r ∈ range (row_range (strip_kind k ↑i)), … = (lin (therm_coef k (j + 1) v)) (if ∀ (l : Fin (k + 2)), l ≠ i → ↑σ l = ↑τ l then (scale (strip_r k (j + 1) ↑i)) (rowH (strip_kind k ↑i) (↑σ i) (↑τ i)) else 0)
  · have := rowH_str F kind_lt K.2.1 (lt σ i) (lt τ i)
    simp only [enc_apply] at this
    simp only [this, map_sum, ite_sum_zero]
    refine sum_congr rfl fun r hr => sum_congr rfl fun y hy => ?_
    --> r : ℕ;  hr : r ∈ range (row_range (strip_kind k ↑i));  y : ℕ;  hy : y ∈ range therm_L  ⊢ (long)
    rw [mem_range] at hr hy
    --> hr : r < row_range (strip_kind k ↑i);  hy : y < therm_L  ⊢ (long)
    obtain ⟨a, b, c⟩ := (h i).2.1 r hr
    --> a : therm_range (therm_tmat p (therm_bare k (↑i) r 0) 0) = r + 1
    --> b : therm_kind (therm_tmat p (therm_bare k (↑i) r 0) 0) = strip_kind k ↑i
    --> c : ∀ o < 3, therm_z (therm_tmat p (therm_bare k (↑i) r 0) 0) o = strip_pow k (j + 1) (↑i) o (therm_coef k (j + 1) v o)
    --> ⊢ (long)
    rw [T i r (by omega) y hy, ((h i).1 r (by omega) y hy).1]
    simp only [hr, if_true, apply_ite (scale _), apply_ite (lin _), map_zero, ← ite_and, ne_eq, wire_inj (L _), Fin.val_inj]
    refine if_congr ?_ ?_ rfl
    --> ⊢ (∀ (i_1 : Fin (k + 2)) (y_1 : Fin therm_L), (∀ l < r + 1, ¬(i = i_1 ∧ (y + l) % therm_L = ↑y_1)) → ↑σ i_1 y_1 = ↑τ i_1 y_1) ↔ (∀ (l : Fin (k + 2)), ¬l = i → ↑σ l = ↑τ l) ∧ ∀ u < therm_L, (∀ l < r + 1, ¬(y + l) % therm_L = u) → (enc ↑σ) (↑i * therm_L + u) = (enc ↑τ) (↑i * therm_L + u)
    · rw [← Fin.forall_iff (p := fun u : Fin therm_L => (∀ l < r + 1, (y + l) % therm_L ≠ u) → enc σ.1 (i * therm_L + u) = enc τ.1 (i * therm_L + u))]
      --> ⊢ … ↔ … ∧ ∀ (i_1 : Fin therm_L), (∀ l < r + 1, (y + l) % therm_L ≠ ↑i_1) → (enc ↑σ) (↑i * therm_L + ↑i_1) = (enc ↑τ) (↑i * therm_L + ↑i_1)
      simp only [enc_apply, funext_iff]
      --> ⊢ … ↔ (∀ (l : Fin (k + 2)), ¬l = i → ∀ (x : Fin therm_L), ↑σ l x = ↑τ l x) ∧ ∀ (i_1 : Fin therm_L), … → ↑σ i i_1 = ↑τ i i_1
      clear * -; grind
    · rw [M_str F G kind_lt (hr.trans_le (range_le _)) a b (code_lt (fun _ => lt σ i _ (L _)) _) (code_lt (fun _ => lt τ i _ (L _)) _)]
      simp [lin, c, strip_pow]
      ring
  · rw [Fin.sum_univ_castSucc, Fin.val_last, Nat.sub_self, Nat.zero_min, sum_range_zero, add_zero]
    refine sum_congr rfl fun i _ => ?_
    --> i : Fin (k + 1);  x✝ : i ∈ univ  ⊢ (long)
    have e : min (k + 1 - i.castSucc) 1 = 1 := by simp; /-> ⊢ 1 ≤ k + 1 - ↑i -/ omega
    simp only [e, sum_range_one, linkH, ite_sum_zero, map_sum, sum_range (n := therm_L), add_zero]
    refine sum_congr rfl fun y _ => ?_
    --> y : Fin therm_L;  x✝ : y ∈ univ  ⊢ (long)
    rw [T _ _ (by omega) y y.2, ((h _).1 _ (by omega) y y.2).1]
    simp only [lt_irrefl, if_false, apply_ite (lin _), map_zero, ← ite_and, ne_eq, wire_inj y.2]
    refine if_congr ?_ ?_ rfl
    --> ⊢ (∀ (i_1 : Fin (k + 2)) (y_1 : Fin therm_L), (∀ l < 2, ¬(↑i.castSucc + l = ↑i_1 ∧ ↑y = ↑y_1)) → ↑σ i_1 y_1 = ↑τ i_1 y_1) ↔ (∀ (l : Fin (k + 1 + 1)), ¬l = i.castSucc → ¬l = i.succ → ↑σ l = ↑τ l) ∧ ∀ (x : Fin therm_L), ¬x = y → ↑σ i.castSucc x = ↑τ i.castSucc x ∧ ↑σ i.succ x = ↑τ i.succ x
    · simp only [Nat.forall_lt_succ_right, funext_iff, Fin.ext_iff, Fin.val_succ, Fin.val_castSucc]
      --> ⊢ (∀ (i_1 : Fin (k + 2)) (y_1 : Fin therm_L), ((∀ m < 0, ¬(↑i + m = ↑i_1 ∧ ↑y = ↑y_1)) ∧ ¬(↑i + 0 = ↑i_1 ∧ ↑y = ↑y_1)) ∧ ¬(↑i + 1 = ↑i_1 ∧ ↑y = ↑y_1) → ↑σ i_1 y_1 = ↑τ i_1 y_1) ↔ (∀ (l : Fin (k + 1 + 1)), ¬↑l = ↑i → ¬↑l = ↑i + 1 → ∀ (x : Fin therm_L), ↑σ l x = ↑τ l x) ∧ ∀ (x : Fin therm_L), ¬↑x = ↑y → …
      clear * -; grind
    · refine .trans ?_ (((h i.castSucc).2.2.resolve_left i.is_le.not_gt _ (mem_confs.1 σ.2 _ y) _ (mem_confs.1 τ.2 _ y)
        _ (mem_confs.1 σ.2 i.succ y) _ (mem_confs.1 τ.2 i.succ y)).trans (lin_jet ..))
      simp [sum_range_succ, ← enc_apply]
include V
theorem start_levels (hv : v < 5) (hp : p = therm_prog k (j + 1) v) :
    ∃ par, P k therm_L = diagonal ((-1) ^ par ·) ∧ HasLevels ((H k (j + 1) therm_L).map (lin (therm_coef k (j + 1) v))) par
      (fun c => therm_level p (min c 2) + therm_mu p * c) (therm_count p) := by
  obtain ⟨h1, h2, -, -, h0, h⟩ := (K.1 k hk j hj v hv p (by omega)).resolve_left (· hp)
  --> h1 : p < therm_n 8;  h2 : 0 < therm_na p 0
  --> h0 : ∀ o < 2, (if o = 0 then k + 2 else therm_first k (k + 2)) * therm_L ≤ therm_N p o ∧ ∀ w < therm_N p o, if w < (if o = 0 then k + 2 else therm_first k (k + 2)) * therm_L then therm_time p o 1 w = 0 else therm_time p o 1 w ≠ 0
  replace h (i : Fin (k + 2)) (y : Fin therm_L) := ((h i i.2 _ kind_lt).resolve_left (· rfl)).1 y y.2
  --> h : ∀ (i : Fin (k + 2)) (y : Fin therm_L), therm_d p (↑i * therm_L + ↑y) = row_d (strip_kind k ↑i) ∧ ∀ s < row_d (strip_kind k ↑i), row_par (strip_kind k ↑i) s = (-1) ^ therm_wpar p (↑i * therm_L + ↑y) s
  replace h0 : (prog p).wires.live 0 = range ((k + 2) * therm_L) := Life.live_zero (h0 0 two_pos)
  have inj : (fun σ : confs k therm_L => enc σ.1).Injective := fun σ τ e => by ext; /-> σ τ : ↥(confs k therm_L);  e : (fun σ => enc ↑σ) σ = (fun σ => enc ↑σ) τ;  x✝¹ : Fin (k + 2);  x✝ : Fin therm_L  ⊢ ↑σ x✝¹ x✝ = ↑τ x✝¹ x✝ -/ simp only [← enc_apply, e]
  have mem (ρ) : ρ ∈ box (therm_d p) (range ((k + 2) * therm_L)) ↔ ∃ σ : confs k therm_L, enc σ.1 = ρ := by
    simp only [mem_box, mem_range]
    --> ⊢ (∀ (w : ℕ), ρ w < if w < (k + 2) * therm_L then therm_d p w else 1) ↔ ∃ σ, enc ↑σ = ρ
    refine ⟨fun e => ⟨⟨fun i y => ρ (i * therm_L + y), mem_confs.2 fun i y => ?_⟩,
      Finsupp.ext (wire_cases (fun _ _ _ => enc_apply ..) fun w hw => ?_)⟩, fun ⟨σ, e⟩ => e ▸ wire_cases
        (fun i y hw => by rw [if_pos hw, (h i y).1, enc_apply]; exact mem_confs.1 σ.2 i y) fun w hw => by simp [enc_out _ hw, hw]⟩
    --> e : ∀ (w : ℕ), ρ w < if w < (k + 2) * therm_L then therm_d p w else 1;  i : Fin (k + 2)
    --> y : Fin therm_L  ⊢ ρ (↑i * therm_L + ↑y) < row_d (strip_kind k ↑i)
    · exact (e _).trans_eq ((if_pos (wire_eq i y ▸ Fin.is_lt _)).trans (h i y).1)
    --> e : ∀ (w : ℕ), ρ w < if w < (k + 2) * therm_L then therm_d p w else 1;  w : ℕ
    --> hw : ¬w < (k + 2) * therm_L  ⊢ (enc ↑⟨fun i y => ρ (↑i * therm_L + ↑y), ⋯⟩) w = ρ w
    · rw [enc_out _ hw, Nat.lt_one_iff.1 ((e w).trans_eq (if_neg hw))]
  have := (prog_valid V h1).levels h2
  --> this : Levels (box (prog p).d ((prog p).wires.live 0)) (form (prog p).d ((prog p).wires.live 0) (∑ t ∈ (prog p).terms.live 0, (prog p).ker 0 0 t)) (parity (prog p).par ((prog p).wires.live 0)) (fun c => (prog p).pen 0 0 (min c 2) + (prog p).mu * ↑c) (prog p).count
  rw [h0] at this
  --> this : Levels (box (prog p).d (range ((k + 2) * therm_L))) (form (prog p).d (range ((k + 2) * therm_L)) …) (parity (prog p).par (range ((k + 2) * therm_L))) … (prog p).count
  refine ⟨_, congrArg _ (funext fun σ => ?_), this.comap inj mem (fun ψ => le_of_eq ?_) fun _ => rfl⟩
  --> σ : ↥(confs k therm_L)
  --> ⊢ ∏ i, ∏ y, row_par (strip_kind k ↑i) (↑σ i y) = (-1) ^ parity (prog p).par (range ((k + 2) * therm_L)) (enc ↑σ)
  · simp only [parity, sum_range, ← finProdFinEquiv.sum_comp, Fintype.sum_prod_type, ← wire_eq, enc_apply, ← prod_pow_eq_pow_sum]
    --> ⊢ ∏ i, ∏ y, row_par (strip_kind k ↑i) (↑σ i y) = ∏ x, ∏ i, (-1) ^ (prog p).par (↑x * therm_L + ↑i) (↑σ x i)
    exact prod_congr rfl fun i _ => prod_congr rfl fun y _ => (h i y).2 _ (mem_confs.1 σ.2 i y)
  --> ψ : Conf → ℝ
  --> ⊢ form (prog p).d (range ((k + 2) * therm_L)) (∑ t ∈ (prog p).terms.live 0, (prog p).ker 0 0 t) ψ = (ψ ∘ fun σ => enc ↑σ) ⬝ᵥ (H k (j + 1) therm_L).map ⇑(lin (therm_coef k (j + 1) v)) *ᵥ ψ ∘ fun σ => enc ↑σ
  · have e : box (prog p).d (range ((k + 2) * therm_L)) = univ.map ⟨_, inj⟩ := Finset.ext fun ρ => (mem ρ).trans (by simp)
    --> e : box (prog p).d (range ((k + 2) * therm_L)) = Finset.map { toFun := fun σ => enc ↑σ, inj' := inj } univ
    simp only [form, act, dot, e, sum_map, Function.Embedding.coeFn_mk, start_ker F G K hk hj hv hp]
    --> ⊢ ∑ x, ψ (enc ↑x) * ∑ x_1, (lin (therm_coef k (j + 1) v)) (H k (j + 1) therm_L x x_1) * ψ (enc ↑x_1) = …
    rfl
theorem start_lower (v) (hv : v < 5) (x : confs k therm_L → ℝ) : therm_low (therm_prog k (j + 1) v) * (x ⬝ᵥ x) ≤
    lin (therm_coef k (j + 1) v) (.map (fun f => x ⬝ᵥ (H k (j + 1) therm_L).map f *ᵥ x) ⟨Jet.c0, Jet.c1, Jet.c2⟩) := by
  obtain ⟨-, -, h, hγ, -⟩ := (K.1 k hk j hj v hv _ (Nat.lt_succ_self _)).resolve_left (· rfl)
  --> h : 0 ≤ therm_mu (therm_prog k (j + 1) v)
  --> hγ : ∀ c < 3, therm_low (therm_prog k (j + 1) v) ≤ therm_level (therm_prog k (j + 1) v) c
  obtain ⟨_, -, l⟩ := start_levels F G V K hk hj hv rfl
  --> w✝ : ↥(confs k therm_L) → ℕ
  --> l : HasLevels ((H k (j + 1) therm_L).map ⇑(lin (therm_coef k (j + 1) v))) w✝ (fun c => therm_level (therm_prog k (j + 1) v) (min c 2) + therm_mu (therm_prog k (j + 1) v) * ↑c) (therm_count (therm_prog k (j + 1) v))
  refine (l.lower (fun n => le_add_of_le_of_nonneg (hγ _ (by omega)) (by positivity)) x).trans_eq ?_
  --> ⊢ x ⬝ᵥ (H k (j + 1) therm_L).map ⇑(lin (therm_coef k (j + 1) v)) *ᵥ x = …
  simp only [lin, AddMonoidHom.mk'_apply, Jet.map, ← smul_eq_mul, ← dotProduct_smul, ← smul_mulVec, ← dotProduct_add, ← add_mulVec]
  --> ⊢ x ⬝ᵥ ((H k (j + 1) therm_L).map fun x => therm_coef k (j + 1) v 0 • x.c0 + therm_coef k (j + 1) v 1 • x.c1 + therm_coef k (j + 1) v 2 • x.c2) *ᵥ x = x ⬝ᵥ (therm_coef k (j + 1) v 0 • (H k (j + 1) therm_L).map Jet.c0 + therm_coef k (j + 1) v 1 • (H k (j + 1) therm_L).map Jet.c1 + therm_coef k (j + 1) v 2 • (H k (j + 1) therm_L).map Jet.c2) *ᵥ x
  rfl
theorem gapped : Gapped k (j + 1) therm_L (let A := therm_A k (j + 1); ⟨A 0, A 1, A 2, A 3, A 4, A 5⟩) := by
  obtain ⟨hz, hβ, hc⟩ := K.2.2.1 k hk j hj
  --> hz : 0 < therm_field k (j + 1);  hβ : 0 < therm_beta k
  --> hc : therm_count (therm_prog k (j + 1) 0) 0 = 1 ∧ 0 < therm_tail (therm_prog k (j + 1) 0) (therm_beta k)
  obtain ⟨-, -, hμ, -⟩ := (K.1 k hk j hj 0 (by omega) _ (Nat.lt_succ_self _)).resolve_left (· rfl)
  --> hμ : 0 ≤ therm_mu (therm_prog k (j + 1) 0)
  obtain ⟨par, hP, l⟩ := start_levels F G V K hk hj (v := 0) (by omega) rfl
  --> par : ↥(confs k therm_L) → ℕ;  hP : P k therm_L = diagonal fun x => (-1) ^ par x
  --> l : HasLevels ((H k (j + 1) therm_L).map ⇑(lin (therm_coef k (j + 1) 0))) par (fun c => therm_level (therm_prog k (j + 1) 0) (min c 2) + therm_mu (therm_prog k (j + 1) 0) * ↑c) (therm_count (therm_prog k (j + 1) 0))
  rw [show ⇑(lin (therm_coef k (j + 1) 0)) = Jet.c0 by ext; simp [lin, therm_coef]] at l
  --> l : HasLevels ((H k (j + 1) therm_L).map Jet.c0) par … …
  have low := start_lower F G V K hk hj
  --> low : ∀ v < 5, ∀ (x : ↥(confs k therm_L) → ℝ), therm_low (therm_prog k (j + 1) v) * x ⬝ᵥ x ≤ (lin (therm_coef k (j + 1) v)) (Jet.map (fun f => x ⬝ᵥ (H k (j + 1) therm_L).map f *ᵥ x) { c0 := Jet.c0, c1 := Jet.c1, c2 := Jet.c2 })
  have : NeZero therm_L := .of_gt K.2.1
  have two (v w hv hw) (x : confs k therm_L → ℝ) (h : 0 ≤ x ⬝ᵥ x := Fintype.sum_nonneg fun i => mul_self_nonneg (x i)) := And.intro
    ((mul_le_mul_of_nonneg_right (min_le_left _ (therm_low (therm_prog k (j + 1) w))) h).trans (low v hv x))
    ((mul_le_mul_of_nonneg_right (min_le_right (therm_low (therm_prog k (j + 1) v)) _) h).trans (low w hw x))
  simp only [therm_A, Nat.reduceEqDiff, if_true, if_false]
  refine ⟨?_, fun e he => ?_, fun x => ?_, fun x => ?_⟩
  · refine (l.even hc.1 fun n hn => ?_).imp fun w hw x hx => hw x fun σ hσ => ?_
    --> n : ℕ;  hn : 2 ≤ n  ⊢ (long)
    · rw [min_eq_right hn]; dsimp only; gcongr; /-> ⊢ 2 ≤ ↑n -/ exact_mod_cast hn
    --> w x : ↥(confs k therm_L) → ℝ;  hx : P k therm_L *ᵥ x = x;  σ : ↥(confs k therm_L);  hσ : x σ ≠ 0
    --> ⊢ par σ % 2 = 0
    · have := congrFun hx σ
      --> this : (P k therm_L *ᵥ x) σ = x σ
      rwa [hP, mulVec_diagonal, mul_eq_right₀ hσ, neg_one_pow_eq_one_iff_even (by norm_num), Nat.even_iff] at this
  --> e : ℝ;  he : ∀ (x : ↥(confs k therm_L) → ℝ), e * x ⬝ᵥ x ≤ x ⬝ᵥ (H k (j + 1) therm_L).map Jet.c0 *ᵥ x
  --> ⊢ (long)
  · refine (l.tail (H_symm F ..).symK hc.1 hβ.le (fun n hn => ?_) he).trans_eq (congrArg _ ((Real.exp_log hc.2).symm.trans (congrArg _ ?_)))
    --> n : ℕ;  hn : n ≠ 0
    --> ⊢ Real.exp (-therm_beta k * (therm_level (therm_prog k (j + 1) 0) (min n 2) + therm_mu (therm_prog k (j + 1) 0) * ↑n)) ≤ Real.exp (-therm_beta k * (therm_level (therm_prog k (j + 1) 0) 1 + therm_mu (therm_prog k (j + 1) 0))) * 10000 * 1e-4 ^ n + Real.exp (-therm_beta k * therm_level (therm_prog k (j + 1) 0) 2) * Real.exp (-therm_beta k * therm_mu (therm_prog k (j + 1) 0)) ^ n
    · obtain rfl | h := (by omega : n = 1 ∨ 2 ≤ n)
      --> hn : 1 ≠ 0
      --> ⊢ Real.exp (-therm_beta k * (therm_level (therm_prog k (j + 1) 0) (min 1 2) + therm_mu (therm_prog k (j + 1) 0) * ↑1)) ≤ … * 1e-4 ^ 1 + … * … ^ 1
      · exact le_add_of_le_of_nonneg (by norm_num [mul_assoc]) (by positivity)
      --> h : 2 ≤ n
      · refine le_add_of_nonneg_of_le (by positivity) ?_
        --> ⊢ Real.exp (-therm_beta k * (therm_level (therm_prog k (j + 1) 0) (min n 2) + therm_mu (therm_prog k (j + 1) 0) * ↑n)) ≤ Real.exp (-therm_beta k * therm_level (therm_prog k (j + 1) 0) 2) * Real.exp (-therm_beta k * therm_mu (therm_prog k (j + 1) 0)) ^ n
        rw [min_eq_right h, ← Real.exp_nat_mul, ← Real.exp_add, Real.exp_le_exp]; /-> ⊢ -therm_beta k * (… + therm_mu (therm_prog k (j + 1) 0) * ↑n) ≤ -therm_beta k * therm_level (therm_prog k (j + 1) 0) 2 + ↑n * … -/ linarith only
    · dsimp only; /-> ⊢ Real.log (therm_tail (therm_prog k (j + 1) 0) (therm_beta k)) = -therm_beta k * (-Real.log (therm_tail (therm_prog k (j + 1) 0) (therm_beta k)) / therm_beta k) -/ field_simp
  --> x : ↥(confs k therm_L) → ℝ  ⊢ (long)
  · have := two 1 2 (by omega) (by omega) x
    simp only [lin, AddMonoidHom.mk'_apply, Jet.map, therm_coef, Nat.reduceEqDiff, Nat.reduceLT, if_true, if_false, or_false] at this
    simp only [div_mul_eq_mul_div, ← add_div, le_div_iff₀ hz]
    --> ⊢ |x ⬝ᵥ (H k (j + 1) therm_L).map Jet.c1 *ᵥ x| * therm_field k (j + 1) ≤ 1 * x ⬝ᵥ (H k (j + 1) therm_L).map Jet.c0 *ᵥ x + -min (therm_low (therm_prog k (j + 1) 1)) (therm_low (therm_prog k (j + 1) 2)) * x ⬝ᵥ x
    exact abs_by_cases (· * _ ≤ _) (by linarith only [this.2]) (by linarith only [this.1])
  --> x : ↥(confs k therm_L) → ℝ  ⊢ (long)
  · have := two 3 4 (by omega) (by omega) x
    simpa [lin, therm_coef, abs_le, le_neg] using this
end
end Neel.Therm
end
section -- Ring.Len
namespace Neel.Ring
run_prune
open Matrix
namespace Jet
section
variable {R ι : Type} {x y : Jet R} {n : ℕ}
variable [Ring R]
end
variable {x y s : J}
end Jet
open Jet
variable {ι κ : Type} {b c p q : J}
theorem sqrt_mul_add {a b c d : ℝ} (ha : 0 ≤ a) (hb : 0 ≤ b) (hc : 0 ≤ c) (hd : 0 ≤ d) :
    √a * √b + √c * √d ≤ √(a + c) * √(b + d) := by
  simpa [*] using Real.sum_mul_le_sqrt_mul_sqrt .univ ![√a, √c] ![√b, √d]
theorem CS.add {b' p' q'} (c0 : 0 ≤ c) (h : CS c b p q) (k : CS c b' p' q') : CS c (b + b') (p + p') (q + q') := by
  refine ⟨add_nonneg h.1 k.1, add_nonneg h.2 k.2, ?_⟩
  --> ⊢ |b + b'| ≤ c * (sqrt (p + p') * sqrt (q + q'))
  grw [abs_add_le, h.3, k.3, ← mul_add]
  --> ⊢ c * (sqrt p * sqrt q + sqrt p' * sqrt q') ≤ c * (sqrt (p + p') * sqrt (q + q'))
  refine mul_le_mul_of_nonneg_left ?_ c0
  --> ⊢ sqrt p * sqrt q + sqrt p' * sqrt q' ≤ sqrt (p + p') * sqrt (q + q')
  obtain ⟨⟨_, _, _⟩, ⟨_, _, _⟩, -⟩ := h
  --> left✝³ : ((fun x => (x.c0, x.c1, x.c2)) 0).1 ≤ ((fun x => (x.c0, x.c1, x.c2)) p).1
  --> left✝² : ((fun x => (x.c0, x.c1, x.c2)) 0).2.1 ≤ ((fun x => (x.c0, x.c1, x.c2)) p).2.1
  --> right✝¹ : ((fun x => (x.c0, x.c1, x.c2)) 0).2.2 ≤ ((fun x => (x.c0, x.c1, x.c2)) p).2.2
  --> left✝¹ : ((fun x => (x.c0, x.c1, x.c2)) 0).1 ≤ ((fun x => (x.c0, x.c1, x.c2)) q).1
  --> left✝ : ((fun x => (x.c0, x.c1, x.c2)) 0).2.1 ≤ ((fun x => (x.c0, x.c1, x.c2)) q).2.1
  --> right✝ : ((fun x => (x.c0, x.c1, x.c2)) 0).2.2 ≤ ((fun x => (x.c0, x.c1, x.c2)) q).2.2
  obtain ⟨⟨_, _, _⟩, ⟨_, _, _⟩, -⟩ := k
  --> left✝³ : ((fun x => (x.c0, x.c1, x.c2)) 0).1 ≤ ((fun x => (x.c0, x.c1, x.c2)) p').1
  --> left✝² : ((fun x => (x.c0, x.c1, x.c2)) 0).2.1 ≤ ((fun x => (x.c0, x.c1, x.c2)) p').2.1
  --> right✝¹ : ((fun x => (x.c0, x.c1, x.c2)) 0).2.2 ≤ ((fun x => (x.c0, x.c1, x.c2)) p').2.2
  --> left✝¹ : ((fun x => (x.c0, x.c1, x.c2)) 0).1 ≤ ((fun x => (x.c0, x.c1, x.c2)) q').1
  --> left✝ : ((fun x => (x.c0, x.c1, x.c2)) 0).2.1 ≤ ((fun x => (x.c0, x.c1, x.c2)) q').2.1
  --> right✝ : ((fun x => (x.c0, x.c1, x.c2)) 0).2.2 ≤ ((fun x => (x.c0, x.c1, x.c2)) q').2.2
  have m {a b c d e f : ℝ} (h : a + c ≤ e) (k : b + d ≤ f) : a + b + (c + d) ≤ e + f := by linarith
  refine ⟨?_, m ?_ ?_, m (m ?_ ?_) ?_⟩ <;> apply sqrt_mul_add <;> assumption
theorem CS.zero : CS c 0 0 0 := ⟨le_rfl, le_rfl, by simp [le_def]⟩
theorem CS.sum {s : Finset ι} {b p q : ι → J} (c0 : 0 ≤ c) (h : ∀ i ∈ s, CS c (b i) (p i) (q i)) :
    CS c (∑ i ∈ s, b i) (∑ i ∈ s, p i) (∑ i ∈ s, q i) := by
  induction s using Finset.cons_induction with
  --> h : ∀ i ∈ ∅, CS c (b i) (p i) (q i)  ⊢ CS c (∑ i ∈ ∅, b i) (∑ i ∈ ∅, p i) (∑ i ∈ ∅, q i)
  | empty => exact .zero
  --> i : ι;  h✝ : i ∉ s
  --> ih : (∀ i ∈ s, CS c (b i) (p i) (q i)) → CS c (∑ i ∈ s, b i) (∑ i ∈ s, p i) (∑ i ∈ s, q i)
  --> h : ∀ i_1 ∈ Finset.cons i s h✝, CS c (b i_1) (p i_1) (q i_1)
  --> ⊢ CS c (∑ i ∈ Finset.cons i s h✝, b i) (∑ i ∈ Finset.cons i s h✝, p i) (∑ i ∈ Finset.cons i s h✝, q i)
  | cons i s _ ih => simp only [Finset.sum_cons, Finset.forall_mem_cons] at h ⊢; /-> h : CS c (b i) (p i) (q i) ∧ ∀ x ∈ s, CS c (b x) (p x) (q x)  ⊢ CS c (b i + ∑ i ∈ s, b i) (p i + ∑ i ∈ s, p i) (q i + ∑ i ∈ s, q i) -/ exact h.1.add c0 (ih h.2)
theorem CS.mono {p' q'} (c0 : 0 ≤ c) (h : CS c b p q) (hp : p ≤ p') (hq : q ≤ q') : CS c b p' q' :=
  ⟨h.1.trans hp, h.2.trans hq, h.3.trans (mul_le_mul_of_nonneg_left (mul_le_mul (sqrt_mono hp) (sqrt_mono hq) sqrt_nonneg sqrt_nonneg) c0)⟩
variable [Fintype ι] [Fintype κ] (x y : ι → J) (X Y : Matrix ι κ J)
theorem cs_mul (x y : J) : CS 1 (x * y) x.sqr y.sqr :=
  ⟨had_self_nonneg, had_self_nonneg, abs_mul_le.trans (by simp [le_def, Real.sqrt_mul_self_eq_abs])⟩
theorem cs_dot : CS 1 (x ⬝ᵥ y) (ssq x) (ssq y) := .sum zero_le_one fun _ _ => cs_mul ..
theorem frob_transpose : frob Xᵀ = frob X := Finset.sum_comm
variable {x y X}
theorem ssq_nonneg : 0 ≤ ssq x := (cs_dot x x).1
theorem frob_nonneg : 0 ≤ frob X := Finset.sum_nonneg fun _ _ => ssq_nonneg
@[simp] theorem ssq_zero : ssq (0 : ι → J) = 0 := by ext <;> simp [ssq]
@[simp] theorem frob_zero : frob (0 : Matrix ι κ J) = 0 := Finset.sum_eq_zero fun _ _ => ssq_zero
theorem len_nonneg : 0 ≤ len x := sqrt_nonneg
theorem abs_dot (hx : len x ≤ p) (hy : len y ≤ q) : |x ⬝ᵥ y| ≤ p * q :=
  (cs_dot x y).3.trans ((one_mul _).trans_le (mul_le_mul hx hy len_nonneg (len_nonneg.trans hx)))
theorem sqrt_sum_add (f g : ι → ℝ) : √(∑ i, (f i + g i) ^ 2) ≤ √(∑ i, f i ^ 2) + √(∑ i, g i ^ 2) := by
  simpa [EuclideanSpace.norm_eq] using norm_add_le (WithLp.toLp 2 f) (WithLp.toLp 2 g)
theorem sqrt_sum_mul (c : ℝ) (f : ι → ℝ) : √(∑ i, (c * f i) ^ 2) = |c| * √(∑ i, f i ^ 2) := by
  simp [mul_pow, ← Finset.mul_sum, sq_nonneg, Real.sqrt_sq_eq_abs]
theorem len_eq : len x = ⟨√(∑ i, (x i).c0 ^ 2), √(∑ i, (x i).c1 ^ 2), √(∑ i, (x i).c2 ^ 2)⟩ := by
  ext <;> simp [len, ssq, sq]
theorem ssq_smul (c : ℝ) : ssq (c • x) = c ^ 2 • ssq x := by
  rw [ssq, ssq, Finset.smul_sum]
  --> ⊢ ∑ i, had ((c • x) i) ((c • x) i) = ∑ x_1, c ^ 2 • had (x x_1) (x x_1)
  exact Finset.sum_congr rfl fun i _ => by ext <;> simp <;> ring
theorem frob_smul (c : ℝ) : frob (c • X) = c ^ 2 • frob X := by simp only [frob, Finset.smul_sum, ← ssq_smul]; /-> ⊢ ∑ i, ssq ((c • X) i) = ∑ x, ssq (c • X x) -/ rfl
theorem len_smul (hb : |b| ≤ p) (hx : len x ≤ q) : len (b • x) ≤ p * q := by
  refine le_trans ?_ (mul_le_mul hb hx len_nonneg ((abs_nonneg _).trans hb))
  --> ⊢ len (b • x) ≤ |b| * len x
  simp [len_eq, le_def, ← sqrt_sum_mul, sqrt_sum_add]
  --> ⊢ √(∑ x_1, (b.c0 * (x x_1).c2 + b.c1 * (x x_1).c1 + b.c2 * (x x_1).c0) ^ 2) ≤ √(∑ i, (b.c0 * (x i).c2) ^ 2) + √(∑ i, (b.c1 * (x i).c1) ^ 2) + √(∑ i, (b.c2 * (x i).c0) ^ 2)
  grw [sqrt_sum_add, sqrt_sum_add]
theorem len_tail (hx : len x ≤ p) : len (fun i => (x i).tail) ≤ p.tail :=
  le_trans (by simp [len_eq, le_def]) (tail_mono hx)
theorem ssq_sub : ssq (x - y) = ssq x + ssq y - (2 : ℝ) • hdot x y := by
  simp only [ssq, hdot, Finset.smul_sum, ← Finset.sum_add_distrib, ← Finset.sum_sub_distrib]
  --> ⊢ ∑ i, had ((x - y) i) ((x - y) i) = ∑ x_1, (had (x x_1) (x x_1) + had (y x_1) (y x_1) - 2 • had (x x_1) (y x_1))
  exact Finset.sum_congr rfl fun i _ => by ext <;> simp <;> ring
theorem len_contract (f : κ → ℝ) (t : ι → κ → J) :
    len (fun i => ∑ j, f j • t i j) ≤ √(∑ j, f j ^ 2) • (∑ i, ssq (t i)).sqrt := by
  have (t : ι → κ → ℝ) : √(∑ i, (∑ j, f j * t i j) ^ 2) ≤ √(∑ j, f j ^ 2) * √(∑ i, ∑ j, t i j ^ 2) := by
    grw [Finset.sum_mul_sq_le_sq_mul_sq, ← Finset.mul_sum, Real.sqrt_mul (by positivity)]
  simp [len_eq, le_def, ssq, ← sq, this]
theorem proj_self (h : |x ⬝ᵥ x - 1| ≤ q) (hx : len x ≤ p) : |proj x x - 1| ≤ q + (0.5 : ℝ) • (p.tail * p.tail) := by
  have e : x ⬝ᵥ x = proj x x + (proj x x).tail + (x · |>.tail) ⬝ᵥ (x · |>.tail) := by
    ext <;> simp [proj, dotProduct, ← Finset.sum_add_distrib] <;> exact Finset.sum_congr rfl fun _ _ => by ring
  grw [← h, ← abs_dot (len_tail hx) (len_tail hx), e]
  --> ⊢ |proj x x - 1| ≤ |(proj x x + tail (proj x x) + (fun x_1 => tail (x x_1)) ⬝ᵥ fun x_1 => tail (x x_1)) - 1| + 0.5 • |(fun i => tail (x i)) ⬝ᵥ fun i => tail (x i)|
  have z : ((x · |>.tail) ⬝ᵥ (x · |>.tail)).c0 = 0 := by simp [dotProduct]
  simp [Jet.le_def, z]
  --> ⊢ |(proj x x).c1| ≤ |(proj x x).c1 + (proj x x).c1 + ((fun x_1 => tail (x x_1)) ⬝ᵥ fun x_1 => tail (x x_1)).c1| + 0.5 * |((fun x_1 => tail (x x_1)) ⬝ᵥ fun x_1 => tail (x x_1)).c1| ∧ |(proj x x).c2| ≤ |(proj x x).c2 + (proj x x).c2 + ((fun x_1 => tail (x x_1)) ⬝ᵥ fun x_1 => tail (x x_1)).c2| + 0.5 * |((fun x_1 => tail (x x_1)) ⬝ᵥ fun x_1 => tail (x x_1)).c2|
  grind
variable {t : J}
theorem abs_le_of_mul (h : |q - 1| ≤ t) (t1 : t.c0 < 1) (hb : |q * c| ≤ b) : |c| ≤ t.recip * b := by
  obtain ⟨v, e, hv⟩ := exists_inv h t1
  --> v : J;  e : v * q = 1;  hv : |v| ≤ geom t
  replace hv : |v| ≤ t.recip :=
    hv.trans (le_smul_of_one_le_left ((abs_nonneg _).trans hv) (le_add_of_nonneg_right ((abs_nonneg _).trans h.1)))
  rw [← one_mul c, ← e, mul_assoc]
  --> ⊢ |v * (q * c)| ≤ recip t * b
  exact abs_mul_le.trans (mul_le_mul hv hb (abs_nonneg _) ((abs_nonneg _).trans hv))
theorem len_le_of_mul {φ : κ → J} (h : |proj φ φ - 1| ≤ t) (t1 : t.c0 < 1) (hb : ∑ i, ssq (x i • φ) ≤ b) : len x ≤ t.recip * b.sqrt := by
  obtain ⟨v, e, hv⟩ := exists_inv h t1
  --> v : J;  e : v * proj φ φ = 1;  hv : |v| ≤ geom t
  have a : |∑ j, (φ j).c0 ^ 2 - 1| ≤ t.c0 := by simpa [proj, sq] using h.1
  have : x = v • fun i => ∑ j, (φ j).c0 • (x i • φ) j := funext fun i => by
    --> i : ι  ⊢ x i = (v • fun i => ∑ j, (φ j).c0 • (x i • φ) j) i
    simp only [Pi.smul_apply, smul_eq_mul, ← mul_smul_comm, ← Finset.mul_sum]
    --> ⊢ x i = v * (x i * ∑ i, (φ i).c0 • φ i)
    rw [← proj, mul_left_comm, e, mul_one]
  rw [abs_le] at a
  --> a : -t.c0 ≤ ∑ j, (φ j).c0 ^ 2 - 1 ∧ ∑ j, (φ j).c0 ^ 2 - 1 ≤ t.c0
  rw [this, recip, smul_mul_assoc, ← mul_smul_comm]
  --> ⊢ len (v • fun i => ∑ j, (φ j).c0 • (x i • φ) j) ≤ geom t * (1 + t.c0) • sqrt b
  exact len_smul hv ((len_contract _ _).trans (smul_le_smul' (Real.sqrt_le_iff.2 ⟨by linarith, by linarith [sq_nonneg t.c0]⟩)
    (sqrt_mono hb) (by linarith) sqrt_nonneg))
end Neel.Ring
end
section -- Ring.Norm
namespace Neel.Ring
run_prune
open Matrix Kronecker Finset Jet
variable {𝕜 𝕜' 𝕜'' ι A B X Y X' Y' : Type} [CommRing 𝕜] [CommRing 𝕜'] [CommRing 𝕜''] [Fintype A] [Fintype B]
variable [Fintype X] [Fintype Y] [Fintype X'] [Fintype Y']
theorem kron_flat (x : Matrix X Y 𝕜) (y : Matrix X' Y' 𝕜) (e : Matrix Y Y' 𝕜) : x ⊗ₖ y * flat e = flat (x * e * yᵀ) := by
  ext
  --> i✝ : X × X';  j✝ : Unit
  --> ⊢ (kroneckerMap (fun x1 x2 => x1 * x2) x y * flat e) i✝ j✝ = flat (x * e * yᵀ) i✝ j✝
  simp only [flat, mul_apply, of_apply, kroneckerMap_apply, Fintype.sum_prod_type_right, sum_mul, transpose_apply, mul_right_comm _ (y _ _)]
theorem ip_eq (x y : Matrix X Y 𝕜) : ip x y = ∑ i, ∑ j, x i j * y i j := sum_comm
theorem ip_comm (x y : Matrix X Y 𝕜) : ip x y = ip y x := by simp only [ip_eq, mul_comm]
theorem ip_transpose (x y : Matrix X Y 𝕜) : ip xᵀ yᵀ = ip x y := sum_comm
theorem ip_mul_left (l : Matrix X' X 𝕜) (x : Matrix X Y 𝕜) (y) : ip (l * x) y = ip x (lᵀ * y) := by
  simp only [ip, transpose_mul, Matrix.mul_assoc]
theorem ip_mul_right (r : Matrix Y Y' 𝕜) (x : Matrix X Y 𝕜) (y) : ip (x * r) y = ip x (y * rᵀ) := by
  rw [← ip_transpose, transpose_mul, ip_mul_left, ← transpose_mul, ip_transpose]
theorem ip_add (x y z : Matrix X Y 𝕜) : ip x (y + z) = ip x y + ip x z := by simp only [ip, Matrix.mul_add, trace_add]
theorem ip_sub (x y z : Matrix X Y 𝕜) : ip x (y - z) = ip x y - ip x z := by simp only [ip, Matrix.mul_sub, trace_sub]
theorem ip_sum (x : Matrix X Y 𝕜) (y : ι → Matrix X Y 𝕜) (s) : ip x (∑ i ∈ s, y i) = ∑ i ∈ s, ip x (y i) := by
  simp only [ip, Matrix.mul_sum, trace_sum]
theorem sum_ip (x : Matrix X Y 𝕜) (y : ι → Matrix X Y 𝕜) (s) : ip (∑ i ∈ s, y i) x = ∑ i ∈ s, ip (y i) x := by
  simp only [ip_comm _ x, ip_sum]
theorem ip_smul [Algebra ℝ 𝕜] (x y : Matrix X Y 𝕜) (c : ℝ) : ip x (c • y) = c • ip x y := by simp only [ip, Matrix.mul_smul, trace_smul]
@[simp] theorem ip_zero (x : Matrix X Y 𝕜) : ip x 0 = 0 := ip_sum x 0 (∅ : Finset ℕ)
theorem flat_ip (x y : Matrix X Y 𝕜) (i j) : ((flat x)ᵀ * flat y) i j = ip x y := Fintype.sum_prod_type_right _
theorem flat_kron_flat (a : Matrix X X' 𝕜) (b : Matrix Y Y' 𝕜) (x : Matrix X Y 𝕜) (y : Matrix X' Y' 𝕜) (i j) :
    ((flat a)ᵀ * x ⊗ₖ y * flat b) i j = ip x (a * y * bᵀ) := by
  rw [Matrix.mul_assoc, kron_flat, flat_ip, ip_comm, ip_mul_right, ip_mul_right, transpose_transpose]
theorem flat_transfer (a : Matrix X X' 𝕜) (b : Matrix Y Y' 𝕜) (x : A → Matrix X Y 𝕜) (y : A → Matrix X' Y' 𝕜) (i j) :
    ((flat a)ᵀ * transfer x y * flat b) i j = ∑ s, ip (x s) (a * y s * bᵀ) := by
  simp only [transfer, Matrix.mul_sum, Matrix.sum_mul, Matrix.sum_apply, flat_kron_flat]
theorem ip_sandwich (l l' : Matrix X' X 𝕜) (r r' : Matrix Y' Y 𝕜) (x y : Matrix X Y 𝕜) :
    ip x (lᵀ * l' * y * (rᵀ * r')ᵀ) = ip (l * x * rᵀ) (l' * y * r'ᵀ) := by
  rw [ip_mul_right, ip_mul_left]
  --> ⊢ ip x (lᵀ * l' * y * (rᵀ * r')ᵀ) = ip x (lᵀ * (l' * y * r'ᵀ * rᵀᵀ))
  simp only [transpose_mul, Matrix.mul_assoc]
variable [PartialOrder 𝕜] [PartialOrder 𝕜'] [PartialOrder 𝕜''] [Algebra ℝ 𝕜] [Algebra ℝ 𝕜'] [Algebra ℝ 𝕜'']
end Neel.Ring
end -- Ring.Norm
section -- Ring.Arc
namespace Neel.Ring
run_prune
open Matrix Jet
open Finset hiding sum_cons
variable {G A C D : Type} [CommRing G]
variable (U : G → A → Tri C (Matrix D D J)) (χ : ℕ → ℝ)
variable [Fintype C] [Fintype D]
variable [DecidableEq C] [DecidableEq D]
noncomputable def rep : Tri C (Matrix D D J) →* Matrix (Option C × D) (Option C × D) JJ where
  toFun x := of fun i j => (x.mat i.1 j.1).map (· i.2 j.2)
  map_one' := Matrix.ext fun i j => by
    --> ⊢ of (fun i j => Jet.map (fun x => x i.2 j.2) (Tri.mat 1 i.1 j.1)) i j = 1 i j
    by_cases h : i.1 = j.1 <;> by_cases k : i.2 = j.2 <;> ext : 1 <;> simp [Tri.mat_one, one_apply, Prod.ext_iff, h, k]
  map_mul' x y := by
    --> ⊢ (of fun i j => Jet.map (fun x => x i.2 j.2) ((x * y).mat i.1 j.1)) = (of fun i j => Jet.map (fun x => x i.2 j.2) (x.mat i.1 j.1)) * of fun i j => Jet.map (fun x => x i.2 j.2) (y.mat i.1 j.1)
    ext : 2 <;> simp [Tri.mat_mul, mul_apply, Fintype.sum_prod_type, Matrix.sum_apply, sum_add_distrib, -Fintype.sum_option]
theorem rep_apply (x : Tri C (Matrix D D J)) (i j) : rep x i j = (x.mat i.1 j.1).map (· i.2 j.2) := rfl
theorem resid_eq (x : Tri C (Matrix D D J)) : x.resid = (trace (rep x)).c2 := by
  simp [trace, Fintype.sum_prod_type, rep_apply, Tri.mat, Tri.resid]
variable (a : ℕ) {n k p ρ : ℕ} (w : Fin n → A)
@[simp] theorem word_m (a) : (word U a w).m = word (plain U) a w := map_word U a w ⟨⟨Tri.m, rfl⟩, fun _ _ => rfl⟩
theorem marked_eq : (word (marked U χ) a w).m = word (plain U) a w ∧ (word (marked U χ) a w).q = (word U a w).q ∧
    (word (marked U χ) a w).y = (word U a w).y := by
  induction w using Fin.snocInduction <;> simp [marked, funext_iff, *]
theorem terms_cons (s) : terms U χ a (Fin.cons s w) = plain U a s * terms U χ (a + 1) w + χ a • first U a w s := by
  simp [terms, first, marked_eq, marked, smul_sum, add_assoc]
theorem first_snoc (a s t) : first U a (Fin.snoc w t) s = first U a w s * plain U (a + 1 + n) t +
    ∑ c, ∑ e, (U a s).p c * (word U (a + 1) w).y c e * (U (a + 1 + n) t).q e := by
  simp [first, mul_add, add_mul, mul_sum, sum_mul, mul_assoc, sum_add_distrib, add_assoc]
variable {U χ a w}
theorem marked_congr {χ'} (b : ℕ) (e : (a : G) = b) (h : ∀ i < n, χ (a + i) = χ' (b + i)) :
    word (marked U χ) a w = word (marked U χ') b w := by simp [word, marked, h, e]
theorem marked_zero (h : ∀ i < n, χ (a + i) = 0) : word (marked U χ) a w = (word U a w).mark 0 := by
  rw [marked_congr (χ' := 0) a rfl h, ← word_cast U]
  --> ⊢ word (marked U 0) a w = Tri.mark 0 (word (fun k => U ↑k) a w)
  exact (map_word _ a w ⟨⟨Tri.mark 0, by ext : 1 <;> simp [funext_iff]⟩, fun _ _ => by ext : 1 <;> simp [funext_iff]⟩).symm
theorem terms_left (e : (p : G) = 0) (u : Fin p → A) :
    terms U (arc p k) 0 (Fin.append u w) = word (plain U) 0 u * terms U (arc 0 k) 0 w := by
  rw [terms, word_append, marked_zero (by grind [arc]), marked_congr (χ' := arc 0 k) 0 (by simpa) (by grind [arc])]
  --> ⊢ (Tri.mark 0 (word U (↑0) u) * word (marked U (arc 0 k)) 0 w).h = word (plain U) 0 u * terms U (arc 0 k) 0 w
  simp [terms]
theorem terms_right (nil : ∀ {t}, ρ ≤ t → ∀ a (w : Fin t → A), (word U a w).y = 0) (h : k + ρ ≤ n) :
    (word (marked U (arc 0 k)) 0 w).n = 0 ∧
      ∀ {p} (v : Fin p → A), terms U (arc 0 k) 0 (Fin.append w v) = terms U (arc 0 k) 0 w * word (plain U) n v := by
  obtain ⟨t, rfl⟩ := Nat.exists_eq_add_of_le (le_self_add.trans h)
  --> t : ℕ;  w : Fin (k + t) → A;  h : k + ρ ≤ k + t
  --> ⊢ … ∧ ∀ {p : ℕ} (v : Fin p → A), … = terms U (arc 0 k) 0 w * word (plain U) (↑(k + t)) v
  obtain ⟨⟨u, w⟩, rfl : Fin.append u w = _⟩ := (Fin.appendEquiv k t).surjective w
  --> u : Fin k → A;  w : Fin t → A
  --> ⊢ (word (marked U (arc 0 k)) 0 (Fin.append u w)).n = 0 ∧ ∀ {p : ℕ} (v : Fin p → A), terms U (arc 0 k) 0 (Fin.append (Fin.append u w) v) = terms U (arc 0 k) 0 (Fin.append u w) * word (plain U) (↑(k + t)) v
  have this {a n} {w : Fin n → A} (h : k ≤ a) : word (marked U (arc 0 k)) a w = _ := marked_zero (by grind [arc])
  --> this : ∀ {a n : ℕ} {w : Fin n → A}, k ≤ a → word (marked U (arc 0 k)) a w = Tri.mark 0 (word U (↑a) w)
  simp [terms, this, nil (t := t) (by omega)]
theorem arc_mean [Fintype A] {m L ℓ : ℕ} (m0 : 0 < m) (e : (m : G) = 0) (nil : ∀ {t}, ρ ≤ t → ∀ a (w : Fin t → A), (word U a w).y = 0)
    (ℓ0 : 0 < ℓ) (h : ℓ * m + ρ ≤ L * m) :
    let ψ (w : Fin (L * m) → A) := trace (word (plain U) 0 w)
    let r (w : Fin (L * m) → A) := (word U 0 w).resid
    let r' (w : Fin (L * m) → A) := trace (terms U (arc 0 (ℓ * m)) 0 w)
    ψ ⬝ᵥ r = (L / ℓ : ℝ) • (ψ ⬝ᵥ r') ∧ ∀ z : J, len (z • r) ≤ (L / ℓ : ℝ) • len (z • r') := by
  intro ψ r r'
  --> ψ r r' : (Fin (L * m) → A) → J
  --> ⊢ ψ ⬝ᵥ r = (↑L / ↑ℓ) • (ψ ⬝ᵥ r') ∧ ∀ (z : J), len (z • r) ≤ (↑L / ↑ℓ) • len (z • r')
  have ℓL : ℓ ≤ L := Nat.le_of_mul_le_mul_right (le_self_add.trans h) m0
  have : NeZero L := ⟨by omega⟩
  obtain ⟨χ, hχ⟩ : ∃ χ : ℕ → ℝ, ∀ k, χ k = if k / m % L < ℓ then 1 else 0 := ⟨_, fun _ => rfl⟩
  have s k : ∑ c : Fin L, χ (c * m + k) = ℓ :=
    (Fintype.sum_equiv (.addRight (.ofNat L (k / m))) _ (fun c : Fin L => if c < ℓ then 1 else 0)
      (by simp [hχ, Fin.val_add, mul_comm _ m, Nat.mul_add_div m0])).trans (by simp [Fin.card_filter_val_lt, ℓL])
  have lin {n} (w : Fin n → A) : let x (c : Fin L) := word (marked U (χ <| c * m + ·)) 0 w
      ∑ c, (x c).h = (ℓ : ℝ) • (word U 0 w).h ∧ (∀ i, ∑ c, (x c).p i = (ℓ : ℝ) • (word U 0 w).p i) ∧
        ∀ i j, ∑ c, (x c).n i j = (ℓ : ℝ) • (word U 0 w).n i j := by
    induction w using Fin.snocInduction with
    --> ⊢ let x := fun c => word (marked U fun x => χ (↑c * m + x)) 0 Fin.elim0; ∑ c, (x c).h = ↑ℓ • (word U 0 Fin.elim0).h ∧ (∀ (i : C), ∑ c, (x c).p i = ↑ℓ • (word U 0 Fin.elim0).p i) ∧ ∀ (i j : C), ∑ c, (x c).n i j = ↑ℓ • (word U 0 Fin.elim0).n i j
    | elim0 => simp
    | snoc w t ih =>
      --> w : Fin n✝ → A;  t : A
      --> ih : let x := fun c => word (marked U fun x => χ (↑c * m + x)) 0 w; ∑ c, (x c).h = ↑ℓ • (word U 0 w).h ∧ (∀ (i : C), ∑ c, (x c).p i = ↑ℓ • (word U 0 w).p i) ∧ ∀ (i j : C), ∑ c, (x c).n i j = ↑ℓ • (word U 0 w).n i j
      --> ⊢ let x := fun c => word (marked U fun x => χ (↑c * m + x)) 0 (Fin.snoc w t); ∑ c, (x c).h = ↑ℓ • (word U 0 (Fin.snoc w t)).h ∧ (∀ (i : C), ∑ c, (x c).p i = ↑ℓ • (word U 0 (Fin.snoc w t)).p i) ∧ ∀ (i j : C), ∑ c, (x c).n i j = ↑ℓ • (word U 0 (Fin.snoc w t)).n i j
      dsimp only at ih
      --> ih : ∑ c, (word (marked U fun x => χ (↑c * m + x)) 0 w).h = ↑ℓ • (word U 0 w).h ∧ (∀ (i : C), ∑ c, (word (marked U fun x => χ (↑c * m + x)) 0 w).p i = ↑ℓ • (word U 0 w).p i) ∧ ∀ (i j : C), ∑ c, (word (marked U fun x => χ (↑c * m + x)) 0 w).n i j = ↑ℓ • (word U 0 w).n i j
      simp [marked_eq, marked, mul_apply, vecMulVec_apply, sum_add_distrib, sum_comm (γ := Fin L), ← sum_mul, ← sum_smul, s, ih, smul_sum]
  let t (w : Fin (L * m) → A) (c : Fin L) := word (marked U χ) (c * m) w
  have hr : r = fun w => ∑ c, (ℓ : ℝ)⁻¹ • (t w c).resid := funext fun w => by
    --> w : Fin (L * m) → A  ⊢ r w = ∑ c, (↑ℓ)⁻¹ • (t w c).resid
    have this c : t w c = word (marked U (χ <| c * m + ·)) 0 w := marked_congr 0 (by simp [e]) (by simp)
    simp only [← smul_sum, this, Tri.resid, sum_add_distrib, ← trace_sum, sum_comm (γ := Fin L), (lin w).1, (lin w).2.2]
    --> ⊢ r w = (↑ℓ)⁻¹ • ((↑ℓ • (word U 0 w).h).trace + (↑ℓ • ∑ x, (word U 0 w).n x x).trace)
    simp [r, Tri.resid, ℓ0.ne']
  have rot (F : J → J → J) c : ∑ w, F (ψ w) (t w c).resid = ∑ w, F (ψ w) (r' w) := by
    have a (w : Fin (L * m) → A) : word (marked U χ) 0 w = word (marked U (arc 0 (ℓ * m))) 0 w := marked_congr 0 rfl fun i h => by
      --> w : Fin (L * m) → A;  i : ℕ;  h : i < L * m  ⊢ χ (0 + i) = arc 0 (ℓ * m) (0 + i)
      simp [hχ, arc, Nat.mod_eq_of_lt ((Nat.div_lt_iff_lt_mul m0).2 h), Nat.div_lt_iff_lt_mul m0]
    have := sum_word_rotate (marked U χ) (n := L * m) (f := fun x => F (trace x.m) x.resid)
      (fun x y => by simp only [resid_eq, map_mul, Tri.mul_m, trace_mul_comm x.m, trace_mul_comm (rep x)])
      (fun k => by ext : 1; simp [marked, hχ, e, Nat.add_mul_div_right _ _ m0]) (c * m)
    --> this : ∑ w, F (word (marked U χ) (↑(↑c * m)) w).m.trace (word (marked U χ) (↑(↑c * m)) w).resid = ∑ w, F (word (marked U χ) 0 w).m.trace (word (marked U χ) 0 w).resid
    simpa [a, marked_eq, e, t, Tri.resid, (terms_right nil h).1] using! this
  rw [hr]
  --> ⊢ (ψ ⬝ᵥ fun w => ∑ c, (↑ℓ)⁻¹ • (t w c).resid) = (↑L / ↑ℓ) • (ψ ⬝ᵥ r') ∧ ∀ (z : J), len (z • fun w => ∑ c, (↑ℓ)⁻¹ • (t w c).resid) ≤ (↑L / ↑ℓ) • len (z • r')
  refine ⟨?_, fun z => ((len_contract (fun _ => (ℓ : ℝ)⁻¹) fun w c => z * (t w c).resid).trans_eq ?_).trans_eq'
    (by simp only [Pi.smul_def, smul_eq_mul, mul_sum, mul_smul_comm])⟩
  --> ⊢ (ψ ⬝ᵥ fun w => ∑ c, (↑ℓ)⁻¹ • (t w c).resid) = (↑L / ↑ℓ) • (ψ ⬝ᵥ r')
  · simp only [dotProduct, mul_sum, sum_comm (α := Fin L), rot (· * (ℓ : ℝ)⁻¹ • ·)]
    --> ⊢ ∑ x, ∑ w, ψ w * (↑ℓ)⁻¹ • r' w = (↑L / ↑ℓ) • ∑ i, ψ i * r' i
    simp [smul_sum, div_eq_mul_inv, mul_smul, Nat.cast_smul_eq_nsmul, -nsmul_eq_mul]
  --> z : J  ⊢ √(∑ j, (↑ℓ)⁻¹ ^ 2) • sqrt (∑ i, ssq fun c => z * (t i c).resid) = (↑L / ↑ℓ) • len (z • r')
  · simp only [ssq, sum_comm (α := Fin L), rot fun _ x => (z * x).had (z * x), sum_const, ← Nat.cast_smul_eq_nsmul ℝ, sqrt_smul (Nat.cast_nonneg _),
      smul_smul]
    --> ⊢ (√(↑(#univ) • (↑ℓ)⁻¹ ^ 2) * √↑(#univ)) • sqrt (∑ w, had (z * r' w) (z * r' w)) = (↑L / ↑ℓ) • len (z • r')
    exact congrArg (· • _) (by simp [mul_right_comm _ _⁻¹, div_eq_mul_inv])
end Neel.Ring
end
section -- Loop.Arith
namespace Neel.Ring
open Jet Numerics
variable (luck q j u : ℕ)
theorem pow_eq (x : J) (e) : x ^ e = seq (ring_pow x.c0 x.c1 x.c2 e) := by
  induction e with
  --> ⊢ x ^ 0 = seq (ring_pow x.c0 x.c1 x.c2 0)
  | zero => ext <;> simp [ring_pow]
  --> ih : x ^ e = seq (ring_pow x.c0 x.c1 x.c2 e)  ⊢ x ^ (e + 1) = seq (ring_pow x.c0 x.c1 x.c2 (e + 1))
  | succ e ih => rw [pow_succ, ih]; /-> ⊢ seq (ring_pow x.c0 x.c1 x.c2 e) * x = seq (ring_pow x.c0 x.c1 x.c2 (e + 1)) -/ rcases e with _ | _ | e <;> ext <;> simp [ring_pow] <;> ring
variable {luck q j u} in
theorem lifts_eq (a : (sizes luck q j u).count = seq (ring_count q j u)) (b : (sizes luck q j u).err = seq (ring_err luck q j u)) (t) :
    (sizes luck q j u).lifts t = seq (ring_lifts luck q j u t) := by
  induction t with
  --> ⊢ (sizes luck q j u).lifts 0 = seq (ring_lifts luck q j u 0)
  | zero => unfold seq ring_lifts; rfl
  --> ih : (sizes luck q j u).lifts t = seq (ring_lifts luck q j u t)
  --> ⊢ (sizes luck q j u).lifts (t + 1) = seq (ring_lifts luck q j u (t + 1))
  | succ t ih => unfold seq ring_lifts; rewrite [Sizes.lifts, ih, a, b]; rfl
theorem sizes_eq : let s := sizes luck q j u
    s.sing0 = ring_sing0 luck q j u ∧ s.sing1 = ring_sing1 luck q j u ∧ s.edge = seq (ring_edge luck q j u) ∧ s.slip = seq (ring_slip luck q j u) ∧ s.psi = seq (ring_psi luck q j u) ∧ s.N = seq (ring_N luck q j u) ∧ s.R = seq (ring_R luck q j u) ∧ s.O = seq (ring_O luck q j u) := by
  intro s
  --> s : Sizes
  --> ⊢ s.sing0 = ring_sing0 luck q j u ∧ s.sing1 = ring_sing1 luck q j u ∧ s.edge = seq (ring_edge luck q j u) ∧ s.slip = seq (ring_slip luck q j u) ∧ s.psi = seq (ring_psi luck q j u) ∧ s.N = seq (ring_N luck q j u) ∧ s.R = seq (ring_R luck q j u) ∧ s.O = seq (ring_O luck q j u)
  have count : s.count = seq (ring_count q j u) := by rewrite [Sizes.count, pow_eq]; /-> ⊢ seq (ring_pow ones.c0 ones.c1 ones.c2 s.T) = seq (ring_count q j u) -/ rfl
  have err : s.err = seq (ring_err luck q j u) := by rewrite [Sizes.err, pow_eq]; /-> ⊢ ↑s.T • (seq (ring_pow s.M.c0 s.M.c1 s.M.c2 (s.T - 1)) * sqrt s.res) = seq (ring_err luck q j u) -/ rfl
  have rms : s.rms = ring_rms luck q j u := by rewrite [Sizes.rms]; /-> ⊢ √((s.sing0 ^ 2 + s.sing1 ^ 2) / 2) = ring_rms luck q j u -/ rfl
  have step : s.step = seq (ring_step luck q j u) := by rewrite [Sizes.step, count, err, rms]; /-> ⊢ sharp (sqrt ((seq (ring_count q j u)).had (s.Q + seq (ring_err luck q j u)))) √(ring_rms luck q j u) = seq (ring_step luck q j u) -/ rfl
  have wedge : s.wedge = seq (ring_wedge luck q j u) := by rewrite [Sizes.wedge, step]; /-> ⊢ sharp (seq (ring_step luck q j u) * seq (ring_step luck q j u)) √(s.sing0 * s.sing1) = seq (ring_wedge luck q j u) -/ rfl
  have low : s.low = seq (ring_low q j u) := by rewrite [Sizes.low]; /-> ⊢ √s.xw • geo (tail s.g).sqrt = seq (ring_low q j u) -/ rfl
  have lift : s.lift = seq (ring_lift luck q j u) := by rewrite [Sizes.lift, low, lifts_eq count err]; /-> ⊢ seq (ring_lifts luck q j u s.a) * seq (ring_low q j u) = seq (ring_lift luck q j u) -/ rfl
  have mid : s.mid = seq (ring_mid luck q j u) := by rewrite [Sizes.mid, count, err]; /-> ⊢ sqrt ((seq (ring_count q j u)).had (s.trace + √s.card • seq (ring_err luck q j u))) = seq (ring_mid luck q j u) -/ rfl
  have mix : s.mix = seq (ring_mix luck q j u) := by rewrite [Sizes.mix, wedge, lift, mid, pow_eq]; /-> ⊢ seq (ring_pow (seq (ring_wedge luck q j u)).c0 (seq (ring_wedge luck q j u)).c1 (seq (ring_wedge luck q j u)).c2 s.b) * seq (ring_mid luck q j u) * (seq (ring_lift luck q j u) * seq (ring_lift luck q j u)) = seq (ring_mix luck q j u) -/ rfl
  have K : s.K = seq (ring_K q j u) := by rewrite [Sizes.K, pow_eq]; /-> ⊢ seq (ring_pow s.κ.c0 s.κ.c1 s.κ.c2 (s.long * s.m)) = seq (ring_K q j u) -/ rfl
  have Z : s.Z = seq (ring_Z luck q j u) := by rewrite [Sizes.Z, K]; /-> ⊢ sqrt (puff (puff (seq (ring_K q j u) * ↑s.arc • s.cost) s.ε) s.ε) = seq (ring_Z luck q j u) -/ rfl
  have norm : s.norm = seq (ring_norm luck q j u) := by rewrite [Sizes.norm, K]; /-> ⊢ sqrt (seq (ring_K q j u) * s.P) = seq (ring_norm luck q j u) -/ rfl
  have short : s.short = seq (ring_short luck q j u) := by rewrite [Sizes.short, pow_eq]; /-> ⊢ sqrt (seq (ring_pow s.κ.c0 s.κ.c1 s.κ.c2 (s.b * s.T)) * s.P) = seq (ring_short luck q j u) -/ rfl
  have peel : s.peel = seq (ring_peel luck q j u) := by rewrite [Sizes.peel, K]; /-> ⊢ √↑(s.long * s.m) • sqrt (seq (ring_K q j u) * ↑s.long • s.defect) = seq (ring_peel luck q j u) -/ rfl
  have edge : s.edge = seq (ring_edge luck q j u) := by rewrite [Sizes.edge]; /-> ⊢ const √s.total + sqrt s.near = seq (ring_edge luck q j u) -/ rfl
  have slip : s.slip = seq (ring_slip luck q j u) := by rewrite [Sizes.slip, K, norm, short, peel, edge]; /-> ⊢ const |s.total - 1| + sqrt s.near * (const √s.total + seq (ring_edge luck q j u)) + seq (ring_peel luck q j u) * seq (ring_norm luck q j u) + sqrt (seq (ring_K q j u) * s.diff) * sqrt (seq (ring_K q j u) * s.dual) + 0.5 • ((seq (ring_short luck q j u)).tail * (seq (ring_short luck q j u)).tail) = seq (ring_slip luck q j u) -/ rfl
  have inv : s.inv = seq (ring_inv luck q j u) := by rewrite [Sizes.inv, slip]; /-> ⊢ ((1 / (1 - (seq (ring_slip luck q j u)).c0)) • (seq (ring_slip luck q j u)).tail).geo = seq (ring_inv luck q j u) -/ rfl
  have leak : s.leak = seq (ring_leak luck q j u) := by rewrite [Sizes.leak, mix, norm, edge]; /-> ⊢ seq (ring_mix luck q j u) * seq (ring_edge luck q j u) * seq (ring_edge luck q j u) * seq (ring_norm luck q j u) * seq (ring_mix luck q j u) = seq (ring_leak luck q j u) -/ rfl
  have main : s.main = seq (ring_main luck q j u) := by rewrite [Sizes.main, K]; /-> ⊢ sqrt (seq (ring_K q j u) * ↑s.arc • s.dual) * sqrt (puff (seq (ring_K q j u) * ↑s.arc • s.lap) s.ε) = seq (ring_main luck q j u) -/ rfl
  have O : s.O = seq (ring_O luck q j u) := by rewrite [Sizes.O, Z, peel, slip, inv, leak, main]; /-> ⊢ (↑s.L / ↑s.arc) • (1 / (1 - (seq (ring_slip luck q j u)).c0)) • (seq (ring_inv luck q j u) * (seq (ring_leak luck q j u) * seq (ring_Z luck q j u) + (seq (ring_peel luck q j u) * seq (ring_Z luck q j u) + seq (ring_main luck q j u)))) = seq (ring_O luck q j u) -/ rfl
  have N : s.N = seq (ring_N luck q j u) := by rewrite [Sizes.N, norm, peel, slip, inv, leak]; /-> ⊢ (1 / (1 - (seq (ring_slip luck q j u)).c0)) • (seq (ring_inv luck q j u) * (seq (ring_leak luck q j u) * seq (ring_norm luck q j u) + 2 • (seq (ring_peel luck q j u) * seq (ring_norm luck q j u)))) = seq (ring_N luck q j u) -/ rfl
  have gram : s.gram = seq (ring_gram luck q j u) := by rewrite [Sizes.gram, edge]; /-> ⊢ head (sqrt s.A) √(seq (ring_edge luck q j u)).c0 = seq (ring_gram luck q j u) -/ rfl
  have wrap : s.wrap = seq (ring_wrap luck q j u) := by rewrite [Sizes.wrap, mix, gram]; /-> ⊢ seq (ring_mix luck q j u) * seq (ring_gram luck q j u) * seq (ring_gram luck q j u) = seq (ring_wrap luck q j u) -/ rfl
  have R : s.R = seq (ring_R luck q j u) := by rewrite [Sizes.R, Z, slip, inv, wrap]; /-> ⊢ (↑s.L / ↑s.arc) • √(1 / (1 - (seq (ring_slip luck q j u)).c0)) • (seq (ring_inv luck q j u) * sqrt ((seq (ring_Z luck q j u)).sqr + sqr (seq (ring_wrap luck q j u) * seq (ring_Z luck q j u)))) = seq (ring_R luck q j u) -/ rfl
  have psi : s.psi = seq (ring_psi luck q j u) := by rewrite [Sizes.psi, norm, slip, inv, wrap]; /-> ⊢ √(1 / (1 - (seq (ring_slip luck q j u)).c0)) • (seq (ring_inv luck q j u) * sqrt ((seq (ring_norm luck q j u)).sqr + sqr (seq (ring_wrap luck q j u) * seq (ring_norm luck q j u)))) = seq (ring_psi luck q j u) -/ rfl
  exact ⟨rfl, rfl, edge, slip, psi, N, R, O⟩
end Neel.Ring
end
section -- Vm.Net
namespace Neel.Vm
run_prune
open Finset Numerics Eng Matrix
noncomputable section
variable {q f D j : ℕ} {p y : Node q}
theorem In.lt (h : In f p) : p.2.2 < eng_dim (vm_q p.1) p.2.1 := by rw [h.q]; /-> ⊢ ↑p.2.snd < eng_dim q ↑p.2.fst -/ exact p.2.2.2
variable [F : Prog]
theorem cut_before {z} : cut (16 * j - 1) z p = 0 := if_neg fun h => by arith [h.ph, h.live.ok.1]
theorem W_lt (h : W f p y ≠ 0) : y.1.1 < p.1 := by
  obtain ⟨n, hn, h⟩ := exists_ne_zero_of_sum_ne_zero h
  --> n : ℕ;  hn : n ∈ range (vm_nt ↑p.1)
  --> h : (if letter (vm_ta (vm_t0 ↑p.1 + n)) = f then if vm_tb (vm_t0 ↑p.1 + n) = ↑y.1 then Prog.coef (↑p.1) n * if vm_q ↑p.1 = q ∧ vm_blk ↑p.1 ↑p.2.fst ≠ 4 then fac (vm_ta (vm_t0 ↑p.1 + n)) ↑p.2.fst ↑p.2.snd ↑y.2.fst ↑y.2.snd else 0 else 0 else 0) ≠ 0
  exact (ite_ne_right_iff.1 (ite_ne_right_iff.1 h).2).1 ▸ (term_ok p.1.2 (mem_range.1 hn)).1
theorem cut_rhs (z : ℕ → ℕ → Ix q → ℝ) (f0 : 0 < f) (hD : vm_letters f ≤ D) (hz : ∀ σ (r : Node q), vm_q r.1 = q → vm_blk r.1 r.2.1 = 0 → z σ r.1 r.2 = 0) :
    cut f (rhs z) p = ∑ r, W 0 p r * cut f (z 0) r + ∑ s : Fin D, ∑ r, W (s + 1) p r * cut (f - 1) (z (s + 1)) r := by
  refine .trans (b := ∑ σ ∈ range (D + 1), ∑ r, W σ p r * cut (f - min σ 1) (z σ) r) ?_ (by rw [sum_range_succ', sum_range, add_comm]; /-> ⊢ ∑ r, W 0 p r * cut (f - min 0 1) (z 0) r + ∑ i, ∑ r, W (↑i + 1) p r * cut (f - min (↑i + 1) 1) (z (↑i + 1)) r = … -/ simp)
  --> ⊢ cut f (rhs z) p = ∑ σ ∈ range (D + 1), ∑ r, W σ p r * cut (f - min σ 1) (z σ) r
  rw [cut, rhs, ite_sum_zero]
  --> ⊢ (∑ x ∈ range (vm_nt ↑p.1), if In f p then Prog.coef (↑p.1) x * ∑ y, fac (vm_ta (vm_t0 ↑p.1 + x)) ↑p.2.fst ↑p.2.snd ↑y.fst ↑y.snd * z (letter (vm_ta (vm_t0 ↑p.1 + x))) (vm_tb (vm_t0 ↑p.1 + x)) y else 0) = …
  simp only [W, sum_mul, sum_comm (s := univ) (t := range _)]
  --> ⊢ … = ∑ x ∈ range (D + 1), ∑ y ∈ range (vm_nt ↑p.1), ∑ x_1, (if letter (vm_ta (vm_t0 ↑p.1 + y)) = x then if vm_tb (vm_t0 ↑p.1 + y) = ↑x_1.1 then Prog.coef (↑p.1) y * if vm_q ↑p.1 = q ∧ vm_blk ↑p.1 ↑p.2.fst ≠ 4 then fac (vm_ta (vm_t0 ↑p.1 + y)) ↑p.2.fst ↑p.2.snd ↑x_1.2.fst ↑x_1.2.snd else 0 else 0 else 0) * cut (f - min x 1) (z x) x_1
  refine (sum_eq fun n hn => ?_).trans sum_comm
  --> n : ℕ;  hn : n < vm_nt ↑p.1  ⊢ (long)
  obtain ⟨l, hq, -⟩ := term_ok p.1.2 hn
  --> l : vm_tb (vm_t0 ↑p.1 + n) < ↑p.1;  hq : vm_q (vm_tb (vm_t0 ↑p.1 + n)) = vm_q ↑p.1  ⊢ (long)
  obtain ⟨u, hu⟩ : ∃ u : Fin vm_nv, vm_tb (vm_t0 p.1 + n) = u := ⟨⟨_, l.trans p.1.2⟩, rfl⟩
  rw [sum_comm, Fintype.sum_prod_type_right, mul_sum, ite_sum_zero]
  refine sum_congr rfl fun y _ => ?_
  --> y : Ix q;  x✝ : y ∈ univ  ⊢ (long)
  simp only [hu, ite_mul, zero_mul, sum_ite_eq, Fin.val_inj, ← ite_sum_zero, mem_univ, if_true, mem_range_succ_iff, cut]
  by_cases ok : vm_q p.1 = q ∧ vm_blk p.1 p.2.1 ≠ 4
  on_goal 2 => rw [if_neg ok, if_neg fun h => ok ⟨h.q, h.live.ne.2⟩]; /-> ok : ¬(vm_q ↑p.1 = q ∧ vm_blk ↑p.1 ↑p.2.fst ≠ 4)  ⊢ 0 = if letter (vm_ta (vm_t0 ↑p.1 + n)) ≤ D then Prog.coef (↑p.1) n * 0 * if In (f - min (letter (vm_ta (vm_t0 ↑p.1 + n))) 1) (u, y) then z (letter (vm_ta (vm_t0 ↑p.1 + n))) (↑u) y else 0 else 0 -/ simp
  --> ok : vm_q ↑p.1 = q ∧ vm_blk ↑p.1 ↑p.2.fst ≠ 4  ⊢ (long)
  rw [hu, ok.1] at hq
  --> hq : vm_q ↑u = q  ⊢ (long)
  by_cases o : vm_ob (vm_ta (vm_t0 p.1 + n)) p.2.1 y.1 = 0
  --> o : vm_ob (vm_ta (vm_t0 ↑p.1 + n)) ↑p.2.fst ↑y.fst = 0  ⊢ (long)
  · simp [fac, o]
  --> o : ¬vm_ob (vm_ta (vm_t0 ↑p.1 + n)) ↑p.2.fst ↑y.fst = 0  ⊢ (long)
  by_cases x0 : vm_blk u y.1 = 0
  --> x0 : vm_blk ↑u ↑y.fst = 0  ⊢ (long)
  · simp [hz _ (u, y) hq x0]
  --> x0 : ¬vm_blk ↑u ↑y.fst = 0  ⊢ (long)
  obtain ⟨B, C, e, l, -⟩ := hu ▸ (Edge.mk p.1.2 hn p.2.1.2 y.1.2 rfl o).ok rfl (congrArg (vm_blk · _) hu) ok.2 x0
  --> B : Live (↑p.1) (↑p.2.fst) (vm_blk ↑p.1 ↑p.2.fst);  C : Live (↑u) (↑y.fst) (vm_blk ↑u ↑y.fst)
  --> e : vm_ph (vm_blk ↑u ↑y.fst) + min (letter (vm_ta (vm_t0 ↑p.1 + n))) 1 = vm_ph (vm_blk ↑p.1 ↑p.2.fst)
  --> l : letter (vm_ta (vm_t0 ↑p.1 + n)) ≤ vm_letters (vm_ph (vm_blk ↑p.1 ↑p.2.fst))  ⊢ (long)
  simp only [if_pos ok, mul_ite_zero, ← ite_and, mul_assoc]
  --> ⊢ (if In f p then Prog.coef (↑p.1) n * (fac (vm_ta (vm_t0 ↑p.1 + n)) ↑p.2.fst ↑p.2.snd ↑y.fst ↑y.snd * z (letter (vm_ta (vm_t0 ↑p.1 + n))) (↑u) y) else 0) = if letter (vm_ta (vm_t0 ↑p.1 + n)) ≤ D ∧ In (f - min (letter (vm_ta (vm_t0 ↑p.1 + n))) 1) (u, y) then Prog.coef (↑p.1) n * (fac (vm_ta (vm_t0 ↑p.1 + n)) ↑p.2.fst ↑p.2.snd ↑y.fst ↑y.snd * z (letter (vm_ta (vm_t0 ↑p.1 + n))) (↑u) y) else 0
  exact if_congr ⟨fun h => ⟨l.trans (h.ph ▸ hD), hq, C, Nat.eq_sub_of_add_eq (e.trans h.ph)⟩,
    fun h => ⟨ok.1, B, by arith [e, f0, show vm_ph (vm_blk u y.1) = _ from h.2.ph]⟩⟩ rfl rfl
namespace Solves
variable {U : ℕ → Thin q} (S : Solves U)
include S
theorem support {v : Fin vm_nv} {x z : Ix q} {w} (hq : vm_q v = q) (h4 : vm_blk v x.1 ≠ 4) (h : U v w x z ≠ 0) :
    ∃ j u l, In (16 * j + l.length) (v, x) ∧ In (16 * j) (u, z) ∧ vm_id u ≠ 0 ∧ w = l ++ [vm_id u - 1] ∧ l.length < 12 ∧
      ∀ s ∈ l, ∃ t ≤ l.length, s < vm_letters (16 * j + t) := by
  induction v using WellFoundedLT.induction generalizing x w with | _ v ih =>
  --> ih : ∀ y < v, ∀ {x : Ix q} {w : List ℕ}, vm_q ↑y = q → vm_blk ↑y ↑x.fst ≠ 4 → (U ↑y) w x z ≠ 0 → ∃ j u l, In (16 * j + l.length) (y, x) ∧ In (16 * j) (u, z) ∧ vm_id ↑u ≠ 0 ∧ w = l ++ [vm_id ↑u - 1] ∧ l.length < 12 ∧ ∀ s ∈ l, ∃ t ≤ l.length, s < vm_letters (16 * j + t)
  rw [S v v.2 hq] at h
  --> h : (rhs (fun σ u y => (shift σ (U u)) w y z) (↑v) x + if vm_id ↑v ≠ 0 ∧ w = [vm_id ↑v - 1] ∧ x = z ∧ vm_blk ↑v ↑x.fst ≠ 0 then 1 else 0) ≠ 0
  split_ifs at h with k
  --> k : vm_id ↑v ≠ 0 ∧ w = [vm_id ↑v - 1] ∧ x = z ∧ vm_blk ↑v ↑x.fst ≠ 0
  --> h : rhs (fun σ u y => (shift σ (U u)) w y z) (↑v) x + 1 ≠ 0
  · obtain ⟨i, e, rfl, k⟩ := k
    --> i : vm_id ↑v ≠ 0;  e : w = [vm_id ↑v - 1];  k : vm_blk ↑v ↑x.fst ≠ 0
    --> ih : ∀ y < v, ∀ {x_1 : Ix q} {w : List ℕ}, vm_q ↑y = q → vm_blk ↑y ↑x_1.fst ≠ 4 → (U ↑y) w x_1 x ≠ 0 → ∃ j u l, In (16 * j + l.length) (y, x_1) ∧ In (16 * j) (u, x) ∧ …
    --> h : rhs (fun σ u y => (shift σ (U u)) w y x) (↑v) x + 1 ≠ 0
    --> ⊢ ∃ j u l, In (16 * j + l.length) (v, x) ∧ In (16 * j) (u, x) ∧ …
    have B := Live.mk v.2 x.1.2 rfl ⟨k, h4⟩
    --> B : Live (↑v) (↑x.fst) (vm_blk ↑v ↑x.fst)
    obtain ⟨j, hj⟩ := Nat.dvd_of_mod_eq_zero (B.ok.2.1.resolve_left i).1
    --> j : ℕ;  hj : vm_ph (vm_blk ↑v ↑x.fst) = 16 * j
    exact ⟨j, v, [], ⟨hq, B, hj⟩, ⟨hq, B, hj⟩, i, e, by simp⟩
  --> k : ¬(vm_id ↑v ≠ 0 ∧ w = [vm_id ↑v - 1] ∧ x = z ∧ vm_blk ↑v ↑x.fst ≠ 0)
  --> h : rhs (fun σ u y => (shift σ (U u)) w y z) (↑v) x + 0 ≠ 0
  obtain ⟨n, hn, h⟩ := exists_ne_zero_of_sum_ne_zero ((add_zero _).symm.trans_ne h)
  --> n : ℕ;  hn : n ∈ range (vm_nt ↑v)
  --> h : Prog.coef (↑v) n * ∑ y, fac (vm_ta (vm_t0 ↑v + n)) ↑x.fst ↑x.snd ↑y.fst ↑y.snd * … (letter (vm_ta (vm_t0 ↑v + n))) (vm_tb (vm_t0 ↑v + n)) y ≠ 0
  obtain ⟨y, -, h⟩ := exists_ne_zero_of_sum_ne_zero (right_ne_zero_of_mul h)
  --> y : Ix q
  --> h : fac (vm_ta (vm_t0 ↑v + n)) ↑x.fst ↑x.snd ↑y.fst ↑y.snd * (fun σ u y => (shift σ (U u)) w y z) (letter (vm_ta (vm_t0 ↑v + n))) (vm_tb (vm_t0 ↑v + n)) y ≠ 0
  rw [mem_range] at hn
  --> hn : n < vm_nt ↑v
  obtain ⟨l, e, -⟩ := term_ok v.2 hn
  --> l : vm_tb (vm_t0 ↑v + n) < ↑v;  e : vm_q (vm_tb (vm_t0 ↑v + n)) = vm_q ↑v
  have E := (Edge.mk v.2 hn x.1.2 y.1.2 rfl fun o => left_ne_zero_of_mul h (if_pos o)).ok rfl rfl h4
  replace ih w := @ih ⟨_, l.trans v.2⟩ l y w (e.trans hq) fun h => (E (h.trans_ne four_ne_zero)).2.1.ne.2 h
  --> ih : ∀ (w : List ℕ), (U ↑⟨vm_tb (vm_t0 ↑v + n), ⋯⟩) w y z ≠ 0 → ∃ j u l_1, In (16 * j + l_1.length) (⟨vm_tb (vm_t0 ↑v + n), ⋯⟩, y) ∧ In (16 * j) (u, z) ∧ vm_id ↑u ≠ 0 ∧ w = l_1 ++ [vm_id ↑u - 1] ∧ l_1.length < 12 ∧ ∀ s ∈ l_1, ∃ t ≤ l_1.length, s < vm_letters (16 * j + t)
  replace h := right_ne_zero_of_mul h
  --> h : (fun σ u y => (shift σ (U u)) w y z) (letter (vm_ta (vm_t0 ↑v + n))) (vm_tb (vm_t0 ↑v + n)) y ≠ 0
  generalize letter _ = σ at h E
  --> σ : ℕ;  h : (fun σ u y => (shift σ (U u)) w y z) σ (vm_tb (vm_t0 ↑v + n)) y ≠ 0
  obtain _ | s := σ
  --> h : (fun σ u y => (shift σ (U u)) w y z) 0 (vm_tb (vm_t0 ↑v + n)) y ≠ 0
  · obtain ⟨j, u, l, i, k⟩ := ih w h
    --> ih : ∀ (w : List ℕ), … → ∃ j u l, In (16 * j + l.length) (⟨vm_tb (vm_t0 ↑v + n), ⋯⟩, y) ∧ In (16 * j) (u, z) ∧ vm_id ↑u ≠ 0 ∧ w = l ++ [vm_id ↑u - 1] ∧ l.length < 12 ∧ ∀ s ∈ l, ∃ t ≤ l.length, s < vm_letters (16 * j + t)
    --> j : ℕ;  u : Fin vm_nv;  l : List ℕ;  i : In (16 * j + l.length) (⟨vm_tb (vm_t0 ↑v + n), ⋯⟩, y)
    --> k : In (16 * j) (u, z) ∧ vm_id ↑u ≠ 0 ∧ w = l ++ [vm_id ↑u - 1] ∧ l.length < 12 ∧ ∀ s ∈ l, ∃ t ≤ l.length, s < vm_letters (16 * j + t)
    obtain ⟨B, -, e, -⟩ := E i.live.ne.1
    --> B : Live (↑v) (↑x.fst) (vm_blk ↑v ↑x.fst)
    --> e : vm_ph (vm_blk (vm_tb (vm_t0 ↑v + n)) ↑y.fst) + min 0 1 = vm_ph (vm_blk ↑v ↑x.fst)
    exact ⟨j, u, l, ⟨hq, B, e.symm.trans i.ph⟩, k⟩
  --> s : ℕ;  h : (fun σ u y => (shift σ (U u)) w y z) (s + 1) (vm_tb (vm_t0 ↑v + n)) y ≠ 0
  obtain _ | ⟨t, w⟩ := w <;> simp [shift, ite_entry] at h
  --> t : ℕ;  k : ¬(vm_id ↑v ≠ 0 ∧ t :: w = [vm_id ↑v - 1] ∧ x = z ∧ vm_blk ↑v ↑x.fst ≠ 0)
  --> h✝¹ : rhs (fun σ u y => (shift σ (U u)) (t :: w) y z) (↑v) x + 0 ≠ 0
  --> h✝ : Prog.coef (↑v) n * ∑ y, fac (vm_ta (vm_t0 ↑v + n)) ↑x.fst ↑x.snd ↑y.fst ↑y.snd * (fun σ u y => (shift σ (U u)) (t :: w) y z) (letter (vm_ta (vm_t0 ↑v + n))) (vm_tb (vm_t0 ↑v + n)) y ≠ 0
  --> h : t = s ∧ ¬(U (vm_tb (vm_t0 ↑v + n))) w y z = 0
  --> ⊢ ∃ j u l, In (16 * j + l.length) (v, x) ∧ In (16 * j) (u, z) ∧ vm_id ↑u ≠ 0 ∧ t :: w = l ++ [vm_id ↑u - 1] ∧ …
  obtain ⟨j, u, l, i, a, b, rfl, c, k⟩ := ih w h.2
  --> ih : ∀ (w : List ℕ), … → ∃ j u l, In (16 * j + l.length) (⟨vm_tb (vm_t0 ↑v + n), ⋯⟩, y) ∧ In (16 * j) (u, z) ∧ vm_id ↑u ≠ 0 ∧ w = l ++ [vm_id ↑u - 1] ∧ l.length < 12 ∧ ∀ s ∈ l, ∃ t ≤ l.length, s < vm_letters (16 * j + t)
  --> j : ℕ;  u : Fin vm_nv;  l : List ℕ;  i : In (16 * j + l.length) (⟨vm_tb (vm_t0 ↑v + n), ⋯⟩, y)
  --> a : In (16 * j) (u, z);  b : vm_id ↑u ≠ 0
  --> k✝ : ¬(vm_id ↑v ≠ 0 ∧ t :: (l ++ [vm_id ↑u - 1]) = [vm_id ↑v - 1] ∧ x = z ∧ vm_blk ↑v ↑x.fst ≠ 0)
  --> h✝¹ : rhs (fun σ u_1 y => (shift σ (U u_1)) (t :: (l ++ [vm_id ↑u - 1])) y z) (↑v) x + 0 ≠ 0
  --> h✝ : Prog.coef (↑v) n * ∑ y, … * (fun σ u_1 y => (shift σ (U u_1)) (t :: (l ++ [vm_id ↑u - 1])) y z) (letter (vm_ta (vm_t0 ↑v + n))) (vm_tb (vm_t0 ↑v + n)) y ≠ 0
  --> h : t = s ∧ ¬(U (vm_tb (vm_t0 ↑v + n))) (l ++ [vm_id ↑u - 1]) y z = 0;  c : l.length < 12
  --> k : ∀ s ∈ l, ∃ t ≤ l.length, s < vm_letters (16 * j + t)
  --> ⊢ ∃ j u_1 l_1, In (16 * j + l_1.length) (v, x) ∧ In (16 * j) (u_1, z) ∧ vm_id ↑u_1 ≠ 0 ∧ t :: (l ++ [vm_id ↑u - 1]) = l_1 ++ [vm_id ↑u_1 - 1] ∧ l_1.length < 12 ∧ ∀ s ∈ l_1, ∃ t ≤ l_1.length, s < vm_letters (16 * j + t)
  obtain ⟨B, -, e, m, -⟩ := i.ph ▸ E i.live.ne.1
  --> B : Live (↑v) (↑x.fst) (vm_blk ↑v ↑x.fst)
  --> e : 16 * j + l.length + min (s + 1) 1 = vm_ph (vm_blk ↑v ↑x.fst)
  --> m : s + 1 ≤ vm_letters (vm_ph (vm_blk ↑v ↑x.fst))
  rw [min_eq_right s.succ_pos, add_assoc] at e
  --> e : 16 * j + (l.length + 1) = vm_ph (vm_blk ↑v ↑x.fst)
  exact ⟨j, u, t :: l, ⟨hq, B, e.symm⟩, a, b, rfl, by arith [e, c, B.ph.2, l.length_cons (a := t)],
    List.forall_mem_cons.2 ⟨⟨l.length + 1, le_rfl, by rwa [e, h.1]⟩, fun s h => (k s h).imp fun _ => And.imp_left Nat.le_succ_of_le⟩⟩
variable (hy : In (16 * j) y) (id : vm_id y.1 ≠ 0)
include hy id
theorem resp_eq (w) (hD : vm_letters (16 * j + w.length) ≤ D) : resp U y w p = ∑ r, W 0 p r * resp U y w r +
    ∑ s : Fin D, ∑ r, W (s + 1) p r * cut (16 * j + w.length - 1) (fun v x => mix s (U v) (w ++ [vm_id y.1 - 1]) x y.2) r +
      if w = [] ∧ p = y then 1 else 0 := by
  rw [resp, hy.ph]
  --> ⊢ cut (16 * j + w.length) (fun v x => (U v) (w ++ [vm_id ↑y.1 - 1]) x y.2) p = ∑ r, W 0 p r * cut (16 * j + w.length) (fun v x => (U v) (w ++ [vm_id ↑y.1 - 1]) x y.2) r + … + if w = [] ∧ p = y then 1 else 0
  refine .trans ?_ (congrArg (· + _) (cut_rhs (fun σ v x => shift σ (U v) (w ++ [vm_id y.1 - 1]) x y.2) (by arith [hy.ph, hy.live.ok.1.1]) hD ?_))
  --> ⊢ … = cut (16 * j + w.length) (rhs fun σ v x => (shift σ (U v)) (w ++ [vm_id ↑y.1 - 1]) x y.2) p + if w = [] ∧ p = y then 1 else 0
  · unfold cut
    --> ⊢ (if In (16 * j + w.length) p then … (↑p.1) p.2 else 0) = (if In (16 * j + w.length) p then rhs (fun σ v x => …) (↑p.1) p.2 else 0) + if w = [] ∧ p = y then 1 else 0
    by_cases h : In (16 * j + w.length) p
    on_goal 2 => rw [if_neg h, if_neg h, if_neg fun k => h (by rwa [k.1, k.2]), add_zero]
    --> h : In (16 * j + w.length) p
    rw [if_pos h, if_pos h]
    --> ⊢ … = … + if w = [] ∧ p = y then 1 else 0
    beta_reduce
    --> ⊢ (U ↑p.1) (w ++ [vm_id ↑y.1 - 1]) p.2 y.2 = …
    rw [S _ p.1.2 h.q]
    --> ⊢ (rhs (fun σ u y_1 => (shift σ (U u)) (w ++ [vm_id ↑y.1 - 1]) y_1 y.2) (↑p.1) p.2 + if vm_id ↑p.1 ≠ 0 ∧ w ++ [vm_id ↑y.1 - 1] = [vm_id ↑p.1 - 1] ∧ p.2 = y.2 ∧ vm_blk ↑p.1 ↑p.2.fst ≠ 0 then 1 else 0) = …
    refine congrArg _ (if_congr ⟨fun ⟨a, b, c, _⟩ => ?_, by rintro ⟨rfl, rfl⟩; exact ⟨id, rfl, rfl, hy.live.ne.1⟩⟩ rfl rfl)
    --> x✝ : vm_id ↑p.1 ≠ 0 ∧ w ++ [vm_id ↑y.1 - 1] = [vm_id ↑p.1 - 1] ∧ p.2 = y.2 ∧ vm_blk ↑p.1 ↑p.2.fst ≠ 0
    --> a : vm_id ↑p.1 ≠ 0;  b : w ++ [vm_id ↑y.1 - 1] = [vm_id ↑p.1 - 1];  c : p.2 = y.2
    --> right✝ : vm_blk ↑p.1 ↑p.2.fst ≠ 0  ⊢ w = [] ∧ p = y
    obtain ⟨rfl, e⟩ := List.append_singleton_inj (bs := []).1 b
    --> e : vm_id ↑y.1 - 1 = vm_id ↑p.1 - 1;  hD : vm_letters (16 * j + [].length) ≤ D
    --> h : In (16 * j + [].length) p
    --> x✝ : vm_id ↑p.1 ≠ 0 ∧ [] ++ [vm_id ↑y.1 - 1] = [vm_id ↑p.1 - 1] ∧ p.2 = y.2 ∧ vm_blk ↑p.1 ↑p.2.fst ≠ 0
    --> b : [] ++ [vm_id ↑y.1 - 1] = [vm_id ↑p.1 - 1]  ⊢ [] = [] ∧ p = y
    refine ⟨rfl, Prod.ext (Fin.ext ((h.live.ok.2.1.resolve_left a).2.symm.trans (.trans ?_ (hy.live.ok.2.1.resolve_left id).2))) c⟩
    --> ⊢ vm_src (vm_ph (vm_blk ↑p.1 ↑p.2.fst)) (↑p.2.fst) (vm_id ↑p.1) = vm_src (vm_ph (vm_blk ↑y.1 ↑y.2.fst)) (↑y.2.fst) (vm_id ↑y.1)
    rw [h.ph, hy.ph, c]
    --> ⊢ vm_src (16 * j + [].length) (↑y.2.fst) (vm_id ↑p.1) = vm_src (16 * j) (↑y.2.fst) (vm_id ↑y.1)
    exact congrArg _ (by arith [a, e, id])
  --> ⊢ ∀ (σ : ℕ) (r : Node q), vm_q ↑r.1 = q → vm_blk ↑r.1 ↑r.2.fst = 0 → (shift σ (U ↑r.1)) (w ++ [vm_id ↑y.1 - 1]) r.2 y.2 = 0
  · intro σ r a b
    --> σ : ℕ;  r : Node q;  a : vm_q ↑r.1 = q;  b : vm_blk ↑r.1 ↑r.2.fst = 0
    have e w : U r.1 w r.2 y.2 = 0 := not_not.1 fun h => have ⟨_, _, _, i, _⟩ := S.support a (by simp [b]) h; i.live.ne.1 b
    cases σ <;> cases w ++ _ <;> simp [shift, e, ite_entry]
theorem nil : resp U y [] = of (W 0) *ᵥ resp U y [] + Pi.single y 1 :=
  funext fun p => (S.resp_eq hy id [] le_rfl).trans (by simp [cut_before, mulVec, dotProduct, Pi.single_apply])
theorem cons (s : Fin D) (w) (hD : vm_letters (16 * j + (w.length + 1)) ≤ D) :
    resp U y (s :: w) = of (W 0) *ᵥ resp U y (s :: w) + of (W (s + 1)) *ᵥ resp U y w := by
  ext p
  --> p : Node q
  --> ⊢ resp U y (↑s :: w) p = (of (W 0) *ᵥ resp U y (↑s :: w) + of (W (↑s + 1)) *ᵥ resp U y w) p
  rw [S.resp_eq hy id (s :: w) hD, Fintype.sum_eq_single s fun t h => by simp [Fin.val_inj, h.symm, cut]]
  --> ⊢ (∑ r, W 0 p r * resp U y (↑s :: w) r + ∑ r, W (↑s + 1) p r * cut (16 * j + (↑s :: w).length - 1) (fun v x => (mix (↑s) (U v)) (↑s :: w ++ [vm_id ↑y.1 - 1]) x y.2) r + if ↑s :: w = [] ∧ p = y then 1 else 0) = …
  simp [mulVec, dotProduct, resp, hy.ph]
omit hy id in
theorem mass_le {N} {K : Type} (J : K → ℕ) (Y : Finset (Node q)) (hq : vm_q p.1 = q) (hN : N < 12)
    (out : vm_blk p.1 p.2.1 = 0 ∨ ∃ n, 0 < J n ∧ vm_ph (vm_blk p.1 p.2.1) = 16 * J n + N)
    (hD : ∀ n, ∀ t ≤ N, vm_letters (16 * J n + t) ≤ D) (hY : ∀ n y, In (16 * J n) y → vm_id y.1 ≠ 0 → y ∈ Y) :
    ∑ w ∈ (U p.1).support, ∑ z, U p.1 w p.2 z ^ 2 ≤ ∑ y : Y, ∑ w : Fin N → Fin D, resp U y ((List.ofFn w).map Fin.val) p ^ 2 := by
  rw [← sum_product', ← sum_product']
  --> ⊢ ∑ x ∈ (U ↑p.1).support ×ˢ univ, (U ↑p.1) x.1 p.2 x.2 ^ 2 ≤ ∑ x ∈ univ ×ˢ univ, resp U (↑x.1) (List.map Fin.val (List.ofFn x.2)) p ^ 2
  refine sum_le_cover (fun a b => a = ((List.ofFn b.2).map Fin.val ++ [vm_id b.1.1.1 - 1], b.1.1.2)) (fun _ => sq_nonneg _)
    (fun _ _ _ a b => a.trans b.symm) fun ⟨w, z⟩ h => ?_
  --> x✝ : List ℕ × Ix q;  w : List ℕ;  z : Ix q;  h : (U ↑p.1) (w, z).1 p.2 (w, z).2 ^ 2 ≠ 0
  --> ⊢ ∃ b ∈ univ ×ˢ univ, (w, z) = (List.map Fin.val (List.ofFn b.2) ++ [vm_id ↑(↑b.1).1 - 1], (↑b.1).2) ∧ (U ↑p.1) (w, z).1 p.2 (w, z).2 ^ 2 = resp U (↑b.1) (List.map Fin.val (List.ofFn b.2)) p ^ 2
  obtain ⟨j, u, l, i, a, b, (rfl : w = _), c, k⟩ := S.support hq (fun e => out.elim (by simp [e]) fun ⟨_, l, h⟩ => (live_of h l).2 e) (ne_zero_pow two_ne_zero h)
  --> j : ℕ;  u : Fin vm_nv;  l : List ℕ;  i : In (16 * j + l.length) (p.1, p.2);  b : vm_id ↑u ≠ 0
  --> h : (U ↑p.1) (l ++ [vm_id ↑u - 1], z).1 p.2 (l ++ [vm_id ↑u - 1], z).2 ^ 2 ≠ 0
  --> a : In (16 * j) (u, (l ++ [vm_id ↑u - 1], z).2);  c : l.length < 12
  --> k : ∀ s ∈ l, ∃ t ≤ l.length, s < vm_letters (16 * j + t)
  --> ⊢ ∃ b ∈ univ ×ˢ univ, (l ++ [vm_id ↑u - 1], z) = … ∧ (U ↑p.1) (l ++ [vm_id ↑u - 1], z).1 p.2 (l ++ [vm_id ↑u - 1], z).2 ^ 2 = …
  obtain ⟨m, -, e⟩ := out.resolve_left i.live.ne.1
  --> m : K;  e : vm_ph (vm_blk ↑p.1 ↑p.2.fst) = 16 * J m + N
  obtain ⟨rfl, n⟩ : j = J m ∧ l.length = N := by arith [e.symm.trans i.ph, c, hN]
  lift l to List (Fin D) using fun s h => have ⟨t, a, b⟩ := k s h; b.trans_le (hD m t (n ▸ a))
  --> l : List (Fin D)
  --> h : (U ↑p.1) (List.map Fin.val l ++ [vm_id ↑u - 1], z).1 p.2 (List.map Fin.val l ++ [vm_id ↑u - 1], z).2 ^ 2 ≠ 0
  --> c : (List.map Fin.val l).length < 12;  n : (List.map Fin.val l).length = N
  --> i : In (16 * J m + (List.map Fin.val l).length) (p.1, p.2)
  --> a : In (16 * J m) (u, (List.map Fin.val l ++ [vm_id ↑u - 1], z).2)
  --> k : ∀ s ∈ List.map Fin.val l, ∃ t ≤ (List.map Fin.val l).length, s < vm_letters (16 * J m + t)
  --> ⊢ ∃ b ∈ univ ×ˢ univ, (List.map Fin.val l ++ [vm_id ↑u - 1], z) = … ∧ (U ↑p.1) (List.map Fin.val l ++ [vm_id ↑u - 1], z).1 p.2 (List.map Fin.val l ++ [vm_id ↑u - 1], z).2 ^ 2 = …
  obtain rfl := (l.length_map _).symm.trans n
  --> hN : l.length < 12
  --> out : vm_blk ↑p.1 ↑p.2.fst = 0 ∨ ∃ n, 0 < J n ∧ vm_ph (vm_blk ↑p.1 ↑p.2.fst) = 16 * J n + l.length
  --> hD : ∀ (n : K), ∀ t ≤ l.length, vm_letters (16 * J n + t) ≤ D
  --> e : vm_ph (vm_blk ↑p.1 ↑p.2.fst) = 16 * J m + l.length;  n : (List.map Fin.val l).length = l.length
  refine ⟨(⟨_, hY m _ a b⟩, l.get), by simp, ?_⟩
  simp only [List.ofFn_get, resp, cut, a.ph, if_pos i, and_self]
end Solves
end
end Neel.Vm
end
section -- Vm.Good
namespace Neel.Vm
run_prune
open Finset Numerics Eng Chance
noncomputable section
variable {d : Draw} {q c x j k i v I b f t y n i' j' y' : ℕ} {p r : Node q}
theorem psd_of {G A : ℕ → ℕ → ℝ} {T} (h : ∀ j < k, 0 < vm_job.L x G j j) (tr : ∑ j ∈ range k, G j j ≤ T) (s : ∀ i j, A i j = A j i)
    (e : ∀ j < k, ∀ i ≤ j, G j i = A j i) : psd k (fun i j => (if i = j then vm_op (vm_rc x) else 0) - A i j) ∧ ∑ j ∈ range k, A j j ≤ T := by
  refine ⟨fun u => ?_, (sum_eq fun j l => e j l j le_rfl).ge.trans tr⟩
  --> u : ℕ → ℝ
  have d := vm_job.L.eq_def x G
  --> d : ∀ (i j : ℕ), vm_job.L x G i j = have s := if i ≤ j then (if i = j then vm_op (vm_rc x) else 0) - G j i - ∑ m ∈ range i, vm_job.L x G m i * vm_job.L x G m j else 0; if i < j then s / vm_job.L x G i i else √s
  generalize vm_job.L x G = L at *
  --> L : ℕ → ℕ → ℝ;  h : ∀ j < k, 0 < L j j
  --> d : ∀ (i j : ℕ), L i j = have s := if i ≤ j then … - ∑ m ∈ range i, L m i * L m j else 0; if i < j then s / L i i else √s
  suffices a : ∀ j < k, ∀ i ≤ j, (if i = j then vm_op (vm_rc x) else 0) - A i j = ∑ m ∈ range k, L m i * L m j by
    --> a : ∀ j < k, ∀ i ≤ j, (if i = j then vm_op (vm_rc x) else 0) - A i j = ∑ m ∈ range k, L m i * L m j
    refine (sum_nonneg (s := range k) fun m _ => mul_self_nonneg (∑ i ∈ range k, u i * L m i)).trans_eq ?_
    --> ⊢ ∑ i ∈ range k, (∑ i_1 ∈ range k, u i_1 * L i i_1) * ∑ i_1 ∈ range k, u i_1 * L i i_1 = …
    simp only [sum_mul_sum]
    --> ⊢ ∑ x ∈ range k, ∑ i ∈ range k, ∑ j ∈ range k, u i * L x i * (u j * L x j) = ∑ x_1 ∈ range k, ∑ x_2 ∈ range k, u x_1 * ((if x_1 = x_2 then vm_op (vm_rc x) else 0) - A x_1 x_2) * u x_2
    refine sum_comm.trans (sum_eq fun i hi => sum_comm.trans (sum_eq fun j hj => ?_))
    --> i : ℕ;  hi : i < k;  j : ℕ;  hj : j < k
    --> ⊢ ∑ x ∈ range k, u i * L x i * (u j * L x j) = u i * ((if i = j then vm_op (vm_rc x) else 0) - A i j) * u j
    obtain l | l := le_total i j <;> [rw [a j hj i l]; rw [s, if_congr eq_comm rfl rfl, a i hi j l]]
    --> l : i ≤ j  ⊢ ∑ x ∈ range k, u i * L x i * (u j * L x j) = (u i * ∑ m ∈ range k, L m i * L m j) * u j
    all_goals rw [mul_sum, sum_mul]; exact sum_eq fun _ _ => by ring
  intro j hj i l
  --> j : ℕ;  hj : j < k;  i : ℕ;  l : i ≤ j
  rw [sum_window 0 (i + 1) (by omega) fun m _ n => by simp [d m i, show ¬m < i by omega, show ¬m ≤ i by omega], sum_range_succ, s, ← e j hj i l,
    ← sub_eq_iff_eq_add']
  --> ⊢ … - G j i - ∑ x ∈ range i, L (0 + x) i * L (0 + x) j = L (0 + i) i * L (0 + i) j
  have p := h i (by omega)
  --> p : 0 < L i i
  specialize d i j
  --> d : L i j = have s := if i ≤ j then (if i = j then vm_op (vm_rc x) else 0) - G j i - ∑ m ∈ range i, L m i * L m j else 0; if i < j then s / L i i else √s
  simp only [if_pos l, zero_add] at d ⊢
  --> d : L i j = if i < j then (… - ∑ m ∈ range i, L m i * L m j) / L i i else √((if i = j then vm_op (vm_rc x) else 0) - G j i - ∑ m ∈ range i, L m i * L m j)
  --> ⊢ (if i = j then vm_op (vm_rc x) else 0) - G j i - ∑ x ∈ range i, L x i * L x j = L i i * L i j
  obtain rfl | l := l.eq_or_lt
  --> hj : i < k;  l : i ≤ i
  --> d : L i i = if i < i then ((if i = i then vm_op (vm_rc x) else 0) - G i i - ∑ m ∈ range i, L m i * L m i) / L i i else √((if i = i then vm_op (vm_rc x) else 0) - G i i - ∑ m ∈ range i, L m i * L m i)
  --> ⊢ (if i = i then vm_op (vm_rc x) else 0) - G i i - ∑ x ∈ range i, L x i * L x i = L i i * L i i
  · rw [d, if_neg i.lt_irrefl] at p ⊢; /-> p : 0 < √((if i = i then vm_op (vm_rc x) else 0) - G i i - ∑ m ∈ range i, L m i * L m i)  ⊢ … = √((if i = i then vm_op (vm_rc x) else 0) - G i i - ∑ m ∈ range i, L m i * L m i) * √((if i = i then vm_op (vm_rc x) else 0) - G i i - ∑ m ∈ range i, L m i * L m i) -/ rw [Real.mul_self_sqrt (Real.sqrt_pos.1 p).le]
  --> l : i < j
  · rw [d, if_pos l, mul_div_cancel₀ _ p.ne']
theorem grid_inj (h : i * n + x = j * n + y) (a : x < n) (b : y < n) : i = j ∧ x = y := by
  have := congrArg (· % n) h
  --> this : (i * n + x) % n = (j * n + y) % n
  simp only [Nat.mul_add_mod_of_lt, a, b] at this
  --> this : x = y
  exact ⟨Nat.eq_of_mul_eq_mul_right a.pos (by omega), this⟩
theorem noise_eq (a) : Luck.noise d a = gauss d a := by rw [Luck.noise, gauss]; push_cast; /-> ⊢ ↑(luck_gauss (Luck.dice d a)) - 2048 = ↑(luck_gauss (Luck.dice d a)) - 2048 -/ rfl
variable [F : Prog]
noncomputable def In.row (h : In f p) := h.ph ▸ h.live.row h.live.nl h.lt
noncomputable def In.tile (h : In f p) := h.ph ▸ h.live.tile h.live.nl h.row.1
end
end Neel.Vm
end -- Vm.Good
section -- Strip.Sites
namespace Neel.Strip
open Matrix Numerics Neel.Ring Jet
noncomputable section
theorem trial_restrict {ι κ : Type} [Fintype ι] [Fintype κ] [DecidableEq κ] {E : κ → ι} (hE : E.Injective) {K W U P B}
    {p : κ → ℝ} (ψ : Fin 3 → ι → ℝ) (hψ : ∀ o i, ψ o i ≠ 0 → ∃ σ, E σ = i ∧ p σ = 1) (h : Pert.Trial K W U P B (ψ 0) (ψ 1) (ψ 2)) :
    Pert.Trial (K.submatrix E E) (W.submatrix E E) (U.submatrix E E) (diagonal p) B (ψ 0 ∘ E) (ψ 1 ∘ E) (ψ 2 ∘ E) := by
  have z (o i) (hi : i ∉ Set.range E) : ψ o i = 0 := by_contra fun h => hi ((hψ o i h).imp fun _ => And.left)
  have dot (o) (x : ι → ℝ) : ψ o ∘ E ⬝ᵥ x ∘ E = ψ o ⬝ᵥ x :=
    Fintype.sum_of_injective E hE _ _ (fun i hi => by rw [z o i hi, zero_mul]) fun _ => rfl
  have mul (o) (M : Matrix ι ι ℝ) : M.submatrix E E *ᵥ ψ o ∘ E = (M *ᵥ ψ o) ∘ E :=
    funext fun _ => Fintype.sum_of_injective E hE _ _ (fun i hi => by rw [z o i hi, mul_zero]) fun _ => rfl
  have even (o) : diagonal p *ᵥ ψ o ∘ E = ψ o ∘ E := funext fun σ => by
    --> o : Fin 3;  σ : κ  ⊢ (diagonal p *ᵥ ψ o ∘ E) σ = (ψ o ∘ E) σ
    have := hψ o (E σ)
    --> this : ψ o (E σ) ≠ 0 → ∃ σ_1, E σ_1 = E σ ∧ p σ_1 = 1
    simp only [hE.eq_iff, exists_eq_left] at this
    --> this : ψ o (E σ) ≠ 0 → p σ = 1
    by_cases h : ψ o (E σ) = 0 <;> simp [mulVec_diagonal, this, h]
  have short {x R} (h : Pert.Short (ψ 0) x R) : Pert.Short (ψ 0 ∘ E) (x ∘ E) R := by
    refine ⟨h.1, ?_⟩
    --> ⊢ x ∘ E ⬝ᵥ x ∘ E ≤ R ^ 2 * ψ 0 ∘ E ⬝ᵥ ψ 0 ∘ E
    grw [dot, ← h.2]
    --> ⊢ x ∘ E ⬝ᵥ x ∘ E ≤ x ⬝ᵥ x
    exact (Finset.sum_map _ ⟨E, hE⟩ fun i => x i * x i).ge.trans (Finset.sum_le_univ_sum_of_nonneg fun _ => mul_self_nonneg _)
  constructor <;> try simp only [mul, ← Pi.smul_comp, ← Pi.add_comp, dot, even]
  --> ⊢ 0 < ψ 0 ⬝ᵥ ψ 0
  exacts [h.pos, short h.r0, short h.r1, short h.r2, h.o0, h.o1, h.o2, h.n1, h.n2, short h.p1, short h.p2]
variable {k j L g a b s t : ℕ}
theorem diff_eq_zero : strip_diff k g a b s t = 0 ↔
    ∀ i : Fin (k + 2), strip_site k i = g → i ≠ a → i ≠ b → strip_digit k i s = strip_digit k i t := by
  simp [strip_diff, Finset.sum_range]
theorem jet_pow (i) (f : ℕ → ℝ) : (jet fun o => strip_pow k j i o (f o)) = scale (strip_r k j i) (jet f) := rfl
@[simp] theorem jet_zero : (jet fun _ => 0) = 0 := rfl
theorem opens_mul (k j i s t u v) : opens k j i s t * closes k j (i + 1) u v =
    tri 3 (if s = t ∧ u = v then 1 else 0) fun c d => jet fun o => if c = 0 ∧ d = 0 then strip_link k j i s t u v o else 0 := by
  refine Tri.ext ((ite_zero_mul_ite_zero ..).trans (by rw [mul_one]; rfl)) ?_ ?_ ?_ ?_ ?_
  --> ⊢ (opens k j i s t * closes k j (i + 1) u v).h = (tri 3 (if s = t ∧ u = v then 1 else 0) …).h
  · have e (s t : ℕ) : (if s = t then 1 else 0) = const (fam_id s t) := by simp [fam_id]
    simp only [opens, closes, e, strip_end, Tri.mul_h, tri, if_true, Nat.add_one_ne_zero, if_false, Nat.add_sub_cancel, and_self]
    --> ⊢ ((const (fam_id s t) * jet fun o => 1 * strip_half k j (i + 1) u v o) + (jet fun o => strip_half k j i s t o) * const (fam_id u v) + ∑ x, (jet fun o => strip_port k j i (↑x) s t o) * jet fun o => -row_J ↑x * strip_port k j (i + 1) (↑x) u v o) = jet fun o => strip_link k j i s t u v o
    ext <;> simp only [add_c0, add_c1, add_c2, mul_c0, mul_c1, mul_c2, const_apply_c0, const_apply_c1,
      const_apply_c2, jet, strip_link, Finset.sum_range_succ, Finset.sum_range_zero, Fin.sum_univ_three, Fin.val_zero, Fin.val_one,
      Fin.val_two, Nat.reduceSub] <;> ring
  --> ⊢ (opens k j i s t * closes k j (i + 1) u v).p = (tri 3 (if s = t ∧ u = v then 1 else 0) …).p
  all_goals ext : 1; simp [opens, closes, mul_apply, vecMulVec_apply]
theorem pos_mod {m} (y : Fin L) (g : Fin m) : (finProdFinEquiv (y, g)).val % m = g := by simp [Nat.mod_eq_of_lt]
variable {f f' : Fin (L * strip_m k) → Fin strip_D} {σ τ : Fin (k + 2) → Fin L → ℕ} (F : Facts_Strip_Data) (hk : k < 3)
include F hk
theorem letter_ext (g : Fin (strip_m k)) (hs : s < strip_d k g) (ht : t < strip_d k g)
    (h : ∀ i : Fin (k + 2), strip_site k i = g → strip_digit k i s = strip_digit k i t) : s = t :=
  (((F.2.1 k hk).2.2.1 g g.2).2 s hs t ht).resolve_right (· (diff_eq_zero.2 fun i e _ _ => h i e))
theorem exists_codes (L) : ∃ E : confs k L → Fin (L * strip_m k) → Fin strip_D, E.Injective ∧ (∀ σ, Codes (E σ) σ.1) ∧
    ∀ f : Fin _ → Fin _, (∀ n, f n < strip_d k (n % strip_m k)) → ∃ σ, E σ = f := by
  obtain ⟨-, lt, le, card, -⟩ := F.2.1 k hk
  --> lt : ∀ i < k + 2, strip_site k i < strip_m k ∧ ∀ s < strip_d k (strip_site k i), strip_digit k i s < row_d (strip_kind k i)
  --> le : ∀ g < strip_m k, strip_d k g ≤ strip_D ∧ ∀ s < strip_d k g, ∀ t < strip_d k g, s = t ∨ strip_diff k g (k + 2) (k + 2) s t ≠ 0
  --> card : ∏ g ∈ Finset.range (strip_m k), strip_d k g = ∏ i ∈ Finset.range (k + 2), row_d (strip_kind k i)
  let dig (x : ∀ n : Fin (L * strip_m k), Fin (strip_d k (n % strip_m k))) : confs k L :=
    ⟨fun i y => strip_digit k i (x (finProdFinEquiv (y, home F hk i))), Fintype.mem_piFinset.2 fun i =>
      Fintype.mem_piFinset.2 fun y => Finset.mem_range.2 ((lt i i.2).2 _ ((x _).2.trans_eq (congrArg _ (pos_mod ..))))⟩
  have : dig.Bijective := by
    refine (Fintype.bijective_iff_injective_and_card _).2 ⟨fun x x' h => funext fun n => ?_, ?_⟩
    --> x x' : (n : Fin (L * strip_m k)) → Fin (strip_d k (↑n % strip_m k));  h : dig x = dig x'
    --> n : Fin (L * strip_m k)  ⊢ x n = x' n
    · obtain ⟨⟨y, g⟩, rfl⟩ := finProdFinEquiv.surjective n
      --> y : Fin L;  g : Fin (strip_m k)  ⊢ x (finProdFinEquiv (y, g)) = x' (finProdFinEquiv (y, g))
      have e := congrArg (strip_d k) (pos_mod y g)
      --> e : strip_d k (↑(finProdFinEquiv (y, g)) % strip_m k) = strip_d k ↑g
      refine Fin.ext (letter_ext F hk g ((x _).2.trans_eq e) ((x' _).2.trans_eq e) fun i hi => ?_)
      --> i : Fin (k + 2);  hi : strip_site k ↑i = ↑g
      --> ⊢ strip_digit k ↑i ↑(x (finProdFinEquiv (y, g))) = strip_digit k ↑i ↑(x' (finProdFinEquiv (y, g)))
      obtain rfl : home F hk i = g := Fin.ext hi
      --> ⊢ strip_digit k ↑i ↑(x (finProdFinEquiv (y, home F hk i))) = strip_digit k ↑i ↑(x' (finProdFinEquiv (y, home F hk i)))
      exact congr(($h).1 i y)
    --> ⊢ Fintype.card ((n : Fin (L * strip_m k)) → Fin (strip_d k (↑n % strip_m k))) = Fintype.card ↥(confs k L)
    · rw [Fintype.card_pi, Fintype.card_coe, ← finProdFinEquiv.prod_comp, Fintype.prod_prod_type]
      --> ⊢ ∏ x, ∏ y, Fintype.card (Fin (strip_d k (↑(finProdFinEquiv (x, y)) % strip_m k))) = (confs k L).card
      simp only [Finset.prod_range] at card
      --> card : ∏ i, strip_d k ↑i = ∏ i, row_d (strip_kind k ↑i)
      simp only [Fintype.card_fin, pos_mod, card, confs, Fintype.card_piFinset, Finset.card_range]
      --> ⊢ ∏ x, ∏ i, row_d (strip_kind k ↑i) = ∏ x, ∏ x_1, row_d (strip_kind k ↑x)
      exact Finset.prod_comm
  obtain ⟨x, l, r⟩ := Function.bijective_iff_has_inverse.1 this
  --> x : ↥(confs k L) → (n : Fin (L * strip_m k)) → Fin (strip_d k (↑n % strip_m k))
  --> l : Function.LeftInverse x dig;  r : Function.RightInverse x dig
  have c (n : Fin (L * strip_m k)) := (le _ n.modNat.2).1
  --> c : ∀ (n : Fin (L * strip_m k)), strip_d k ↑n.modNat ≤ strip_D
  refine ⟨fun σ n => (x σ n).castLE (c n), (Function.Injective.piMap fun n => Fin.castLE_injective (c n)).comp r.injective,
    fun σ => ⟨fun n => (x σ n).2, fun {i g} hi y => ?_⟩, fun f h => ⟨dig fun n => ⟨_, h n⟩, by simp only [l _]; /-> f : Fin (L * strip_m k) → Fin strip_D;  h : ∀ (n : Fin (L * strip_m k)), ↑(f n) < strip_d k (↑n % strip_m k)  ⊢ (fun n => Fin.castLE ⋯ ⟨↑(f n), ⋯⟩) = f -/ rfl⟩⟩
  --> σ : ↥(confs k L);  i : Fin (k + 2);  g : Fin (strip_m k);  hi : strip_site k ↑i = ↑g;  y : Fin L
  --> ⊢ strip_digit k ↑i ↑((fun σ n => Fin.castLE ⋯ (x σ n)) σ (finProdFinEquiv (y, g))) = ↑σ i y
  obtain rfl : home F hk i = g := Fin.ext hi
  --> ⊢ strip_digit k ↑i ↑((fun σ n => Fin.castLE ⋯ (x σ n)) σ (finProdFinEquiv (y, home F hk i))) = ↑σ i y
  exact congr(($(r σ)).1 i y)
theorem Codes.par (h : Codes f σ) :
    ∏ n : Fin _, strip_par k (n % strip_m k) (f n) = ∏ i : Fin (k + 2), ∏ y, row_par (strip_kind k i) (σ i y) := by
  simp only [strip_par, Finset.prod_range]
  --> ⊢ (∏ n, ∏ i, if strip_site k ↑i = ↑n % strip_m k then row_par (strip_kind k ↑i) (strip_digit k ↑i ↑(f n)) else 1) = …
  refine Finset.prod_comm.trans (Fintype.prod_congr _ _ fun i => ?_)
  --> i : Fin (k + 2)
  --> ⊢ (∏ x, if strip_site k ↑i = ↑x % strip_m k then row_par (strip_kind k ↑i) (strip_digit k ↑i ↑(f x)) else 1) = …
  rw [← finProdFinEquiv.prod_comp, Fintype.prod_prod_type]
  --> ⊢ (∏ x, ∏ y, if strip_site k ↑i = ↑(finProdFinEquiv (x, y)) % strip_m k then row_par (strip_kind k ↑i) (strip_digit k ↑i ↑(f (finProdFinEquiv (x, y)))) else 1) = …
  simp only [pos_mod]
  --> ⊢ (∏ x, ∏ x_1, if strip_site k ↑i = ↑x_1 then row_par (strip_kind k ↑i) (strip_digit k ↑i ↑(f (finProdFinEquiv (x, x_1)))) else 1) = …
  exact Fintype.prod_congr _ _ fun y => (Fintype.prod_eq_single (home F hk i) fun g e => if_neg (Fin.val_ne_of_ne e).symm).trans
    ((if_pos rfl).trans (congrArg _ (h.eq rfl y)))
variable (hσ : Codes f σ) (hτ : Codes f' τ)
include hσ hτ
theorem loop_block {w} (a b : Fin (k + 2)) (le : strip_site k a ≤ strip_site k b) (A B : ℕ → ℕ → Tri (Fin w) (Jet ℝ))
    (T : ℕ → ℕ → ℕ → ℕ → ℕ → ℕ → ℝ) (h0 : ∀ g c d s t, strip_diff k g a b s t ≠ 0 → ∀ o, T g c d s t o = 0)
    (h1 : ∀ g s t, strip_diff k g a b s t = 0 →
      tri w (if (strip_site k a = g → strip_digit k a s = strip_digit k a t) ∧
        (strip_site k b = g → strip_digit k b s = strip_digit k b t) then 1 else 0) (fun c d => jet (T g c d s t)) =
      (if strip_site k a = g then A (strip_digit k a s) (strip_digit k a t) else 1) *
        if strip_site k b = g then B (strip_digit k b s) (strip_digit k b t) else 1) :
    (loop fun n => tri w (if f n = f' n then 1 else 0) fun c d => jet (T (n % strip_m k) c d (f n) (f' n))) =
      if ∀ l ≠ a, l ≠ b → σ l = τ l then loop fun y => A (σ a y) (τ a y) * B (σ b y) (τ b y) else 0 := by
  have d (y) (g : Fin (strip_m k)) : strip_diff k g a b (f (finProdFinEquiv (y, g))) (f' (finProdFinEquiv (y, g))) = 0 ↔
      ∀ i : Fin (k + 2), strip_site k i = g → i ≠ a → i ≠ b → σ i y = τ i y := by
    simp +contextual only [diff_eq_zero, hσ.eq, hτ.eq, Fin.val_ne_iff]
  split_ifs with h
  --> h : ∀ (l : Fin (k + 2)), l ≠ a → l ≠ b → σ l = τ l
  --> ⊢ (loop fun n => tri w (if f n = f' n then 1 else 0) fun c d => jet (T (↑n % strip_m k) c d ↑(f n) ↑(f' n))) = loop fun y => A (σ a y) (τ a y) * B (σ b y) (τ b y)
  · refine loop_columns le (home F hk b).2 fun y g => ?_
    --> y : Fin L;  g : Fin (strip_m k)
    --> ⊢ (tri w (if f (finProdFinEquiv (y, g)) = f' (finProdFinEquiv (y, g)) then 1 else 0) fun c d => jet (T (↑(finProdFinEquiv (y, g)) % strip_m k) c d ↑(f (finProdFinEquiv (y, g))) ↑(f' (finProdFinEquiv (y, g))))) = (if strip_site k ↑a = ↑g then A (σ a y) (τ a y) else 1) * if strip_site k ↑b = ↑g then B (σ b y) (τ b y) else 1
    have e := (d y g).2 fun i _ p q => congrFun (h i p q) y
    --> e : strip_diff k ↑g ↑a ↑b ↑(f (finProdFinEquiv (y, g))) ↑(f' (finProdFinEquiv (y, g))) = 0
    refine .trans ?_ ((h1 _ _ _ e).trans (by simp +contextual only [hσ.eq, hτ.eq]))
    --> ⊢ … = tri w (if (strip_site k ↑a = ↑g → strip_digit k ↑a ↑(f (finProdFinEquiv (y, g))) = strip_digit k ↑a ↑(f' (finProdFinEquiv (y, g)))) ∧ (strip_site k ↑b = ↑g → strip_digit k ↑b ↑(f (finProdFinEquiv (y, g))) = strip_digit k ↑b ↑(f' (finProdFinEquiv (y, g)))) then 1 else 0) fun c d => jet (T (↑g) c d ↑(f (finProdFinEquiv (y, g))) ↑(f' (finProdFinEquiv (y, g))))
    rw [pos_mod]
    --> ⊢ (tri w … …) = tri w (if (strip_site k ↑a = ↑g → strip_digit k ↑a ↑(f (finProdFinEquiv (y, g))) = strip_digit k ↑a ↑(f' (finProdFinEquiv (y, g)))) ∧ (strip_site k ↑b = ↑g → strip_digit k ↑b ↑(f (finProdFinEquiv (y, g))) = strip_digit k ↑b ↑(f' (finProdFinEquiv (y, g)))) then 1 else 0) fun c d => jet (T (↑g) c d ↑(f (finProdFinEquiv (y, g))) ↑(f' (finProdFinEquiv (y, g))))
    refine congrArg (tri w · _) (if_congr ⟨fun e => by simp only [e, implies_true, and_self], fun p =>
      Fin.ext (letter_ext F hk g (pos_mod y g ▸ hσ.lt _) (pos_mod y g ▸ hτ.lt _) fun i hi => ?_)⟩ rfl rfl)
    --> p : (strip_site k ↑a = ↑g → strip_digit k ↑a ↑(f (finProdFinEquiv (y, g))) = strip_digit k ↑a ↑(f' (finProdFinEquiv (y, g)))) ∧ (strip_site k ↑b = ↑g → strip_digit k ↑b ↑(f (finProdFinEquiv (y, g))) = strip_digit k ↑b ↑(f' (finProdFinEquiv (y, g))))
    --> i : Fin (k + 2);  hi : strip_site k ↑i = ↑g
    --> ⊢ strip_digit k ↑i ↑(f (finProdFinEquiv (y, g))) = strip_digit k ↑i ↑(f' (finProdFinEquiv (y, g)))
    obtain rfl | ha := eq_or_ne i a
    --> le : strip_site k ↑i ≤ strip_site k ↑b
    --> h0 : ∀ (g c d s t : ℕ), strip_diff k g (↑i) (↑b) s t ≠ 0 → ∀ (o : ℕ), T g c d s t o = 0
    --> h1 : ∀ (g s t : ℕ), strip_diff k g (↑i) (↑b) s t = 0 → (tri w (if (strip_site k ↑i = g → strip_digit k (↑i) s = strip_digit k (↑i) t) ∧ … then 1 else 0) fun c d => jet (T g c d s t)) = (if strip_site k ↑i = g then A (strip_digit k (↑i) s) (strip_digit k (↑i) t) else 1) * …
    --> d : ∀ (y : Fin L) (g : Fin (strip_m k)), strip_diff k ↑g ↑i ↑b ↑(f (finProdFinEquiv (y, g))) ↑(f' (finProdFinEquiv (y, g))) = 0 ↔ ∀ (i_1 : Fin (k + 2)), strip_site k ↑i_1 = ↑g → i_1 ≠ i → i_1 ≠ b → σ i_1 y = τ i_1 y
    --> h : ∀ (l : Fin (k + 2)), l ≠ i → l ≠ b → σ l = τ l
    --> e : strip_diff k ↑g ↑i ↑b ↑(f (finProdFinEquiv (y, g))) ↑(f' (finProdFinEquiv (y, g))) = 0
    --> p : (strip_site k ↑i = ↑g → strip_digit k ↑i ↑(f (finProdFinEquiv (y, g))) = strip_digit k ↑i ↑(f' (finProdFinEquiv (y, g)))) ∧ …
    · exact p.1 hi
    --> ha : i ≠ a
    obtain rfl | hb := eq_or_ne i b
    --> le : strip_site k ↑a ≤ strip_site k ↑i
    --> h0 : ∀ (g c d s t : ℕ), strip_diff k g (↑a) (↑i) s t ≠ 0 → ∀ (o : ℕ), T g c d s t o = 0
    --> h1 : ∀ (g s t : ℕ), strip_diff k g (↑a) (↑i) s t = 0 → (tri w (if … ∧ (strip_site k ↑i = g → strip_digit k (↑i) s = strip_digit k (↑i) t) then 1 else 0) fun c d => jet (T g c d s t)) = … * if strip_site k ↑i = g then B (strip_digit k (↑i) s) (strip_digit k (↑i) t) else 1
    --> d : ∀ (y : Fin L) (g : Fin (strip_m k)), strip_diff k ↑g ↑a ↑i ↑(f (finProdFinEquiv (y, g))) ↑(f' (finProdFinEquiv (y, g))) = 0 ↔ ∀ (i_1 : Fin (k + 2)), strip_site k ↑i_1 = ↑g → i_1 ≠ a → i_1 ≠ i → σ i_1 y = τ i_1 y
    --> h : ∀ (l : Fin (k + 2)), l ≠ a → l ≠ i → σ l = τ l
    --> e : strip_diff k ↑g ↑a ↑i ↑(f (finProdFinEquiv (y, g))) ↑(f' (finProdFinEquiv (y, g))) = 0
    --> p : … ∧ (strip_site k ↑i = ↑g → strip_digit k ↑i ↑(f (finProdFinEquiv (y, g))) = strip_digit k ↑i ↑(f' (finProdFinEquiv (y, g))))
    exacts [p.2 hi, diff_eq_zero.1 e i hi (Fin.val_ne_of_ne ha) (Fin.val_ne_of_ne hb)]
  --> h : ¬∀ (l : Fin (k + 2)), l ≠ a → l ≠ b → σ l = τ l
  --> ⊢ (loop fun n => tri w (if f n = f' n then 1 else 0) fun c d => jet (T (↑n % strip_m k) c d ↑(f n) ↑(f' n))) = 0
  · simp only [not_forall, funext_iff] at h
    --> h : ∃ x, ∃ (_ : x ≠ a) (_ : x ≠ b), ∃ x_1, ¬σ x x_1 = τ x x_1
    obtain ⟨i, p, q, y, h⟩ := h
    --> i : Fin (k + 2);  p : i ≠ a;  q : i ≠ b;  y : Fin L;  h : ¬σ i y = τ i y
    have e (c c') := funext (h0 _ c c' _ _ fun e => h ((d y (home F hk i)).1 e i rfl p q))
    --> e : ∀ (c c' : ℕ), T (↑(home F hk i)) c c' ↑(f (finProdFinEquiv (y, home F hk i))) ↑(f' (finProdFinEquiv (y, home F hk i))) = fun x => 0
    refine loop_zero (finProdFinEquiv (y, home F hk i)) ?_
    --> ⊢ (tri w (if f (finProdFinEquiv (y, home F hk i)) = f' (finProdFinEquiv (y, home F hk i)) then 1 else 0) fun c d => jet (T (↑(finProdFinEquiv (y, home F hk i)) % strip_m k) c d ↑(f (finProdFinEquiv (y, home F hk i))) ↑(f' (finProdFinEquiv (y, home F hk i))))).mat = 0
    rw [if_neg fun e => h (by rw [← hσ.eq (g := home F hk i) rfl, e, hτ.eq rfl])]
    --> ⊢ (tri w 0 …).mat = 0
    simp only [pos_mod, e]
    --> ⊢ (tri w 0 fun c d => jet fun x => 0).mat = 0
    ext (_ | c) (_ | d) : 1 <;> rfl
theorem snake_eq (hL : 2 ≤ L) : snake k j _ f f' = entry k j σ τ := by
  have pass (w) : tri w 1 (fun c d => jet (strip_pass c d)) = 1 := by
    refine Tri.ext rfl rfl rfl rfl (Matrix.ext fun c d => ?_) rfl
    --> c d : Fin w  ⊢ (tri w 1 fun c d => jet (strip_pass c d)).y c d = Tri.y 1 c d
    by_cases h : c = d <;> ext <;> simp [strip_pass, h, Fin.val_inj]
  obtain ⟨mono, -, -, -, c1, c2⟩ := F.2.1 k hk
  --> mono : ∀ i < k + 1, strip_site k i ≤ strip_site k (i + 1)
  --> c1 : ∀ c < strip_C k, strip_blk k c < k + 2 + (k + 1) ∧ strip_idx k c < row_w (strip_kind k (strip_blk k c)) ∧ strip_chan k (strip_blk k c) (strip_idx k c) = c
  --> c2 : ∀ b < k + 2 + (k + 1), ∀ a < row_w (strip_kind k b), strip_chan k b a < strip_C k ∧ strip_blk k (strip_chan k b a) = b ∧ strip_idx k (strip_chan k b a) = a
  have e : snake k j _ f f' = ∑ b : Fin (k + 2 + (k + 1)), loop fun n => tri (row_w (strip_kind k b))
      (if f n = f' n then 1 else 0) fun c d => jet (strip_block k j (n % strip_m k) b c d (f n) (f' n)) := by
    rw [snake, map_apply, mpo_apply, one_mul]
    --> ⊢ (List.ofFn fun t => (Tri.map (fun x => x (f t) (f' t)) (W k j ↑t)).mat).prod.trace.c2 = …
    refine loop_sum (e := fun (b : Fin _) (a : Fin _) => Fin.mk _ (c2 b b.2 a a.2).1)
      ⟨fun ⟨b, a⟩ ⟨b', a'⟩ h => ?_, fun c => ⟨⟨⟨_, (c1 c c.2).1⟩, _, (c1 c c.2).2.1⟩, Fin.ext (c1 c c.2).2.2⟩⟩ fun n => ?_
    --> x✝¹ x✝ : (b : Fin (k + 2 + (k + 1))) × Fin (row_w (strip_kind k ↑b));  b : Fin (k + 2 + (k + 1))
    --> a : Fin (row_w (strip_kind k ↑b));  b' : Fin (k + 2 + (k + 1));  a' : Fin (row_w (strip_kind k ↑b'))
    --> h : Sigma.uncurry (fun b a => ⟨strip_chan k ↑b ↑a, ⋯⟩) ⟨b, a⟩ = Sigma.uncurry (fun b a => ⟨strip_chan k ↑b ↑a, ⋯⟩) ⟨b', a'⟩
    --> ⊢ ⟨b, a⟩ = ⟨b', a'⟩
    · have p := (c2 b b.2 a a.2).2
      --> p : strip_blk k (strip_chan k ↑b ↑a) = ↑b ∧ strip_idx k (strip_chan k ↑b ↑a) = ↑a
      rw [show strip_chan k b a = strip_chan k b' a' from congrArg Fin.val h] at p
      --> p : strip_blk k (strip_chan k ↑b' ↑a') = ↑b ∧ strip_idx k (strip_chan k ↑b' ↑a') = ↑a
      simp only [c2, Fin.is_lt, Fin.val_inj] at p
      --> p : b' = b ∧ ↑a' = ↑a
      obtain ⟨rfl, p⟩ := p
      --> a : Fin (row_w (strip_kind k ↑b'));  h : Sigma.uncurry … ⟨b', a⟩ = …;  p : ↑a' = ↑a
      --> ⊢ ⟨b', a⟩ = ⟨b', a'⟩
      rw [Fin.ext p]
    --> n : Fin (L * strip_m k)
    --> ⊢ Splits (fun b a => ⟨strip_chan k ↑b ↑a, ⋯⟩) (Tri.map (fun x => x (f n) (f' n)) (W k j ↑n)) fun b => …
    · refine ⟨fun _ => rfl, ?_, fun _ _ => ?_, fun _ _ => ?_, fun _ _ _ => ?_, fun _ _ _ => rfl, fun h _ _ => ?_⟩
      --> ⊢ ….h = ∑ i, (tri (row_w (strip_kind k ↑i)) (if f n = f' n then 1 else 0) fun c d => jet (strip_block k j (↑n % strip_m k) (↑i) c d ↑(f n) ↑(f' n))).h
      · ext <;> simp [op, strip_h, Finset.sum_range]
      --> x✝¹ : Fin (k + 2 + (k + 1));  x✝ : Fin (row_w (strip_kind k ↑x✝¹))
      --> ⊢ ….p ⟨strip_chan k ↑x✝¹ ↑x✝, ⋯⟩ = (tri (row_w (strip_kind k ↑x✝¹)) (if f n = f' n then 1 else 0) fun c d => jet (strip_block k j (↑n % strip_m k) (↑x✝¹) c d ↑(f n) ↑(f' n))).p x✝
      all_goals simp only [Tri.map, W, op, tri, map_apply, of_apply, jet, strip_p, strip_q, strip_y, c2, Fin.is_lt, if_true]
      --> h : i✝ ≠ j✝;  x✝¹ : Fin (row_w (strip_kind k ↑i✝));  x✝ : Fin (row_w (strip_kind k ↑j✝))
      --> ⊢ { c0 := if ↑i✝ = ↑j✝ then strip_block k j (↑n % strip_m k) (↑i✝) (↑x✝¹ + 1) (↑x✝ + 1) (↑(f n)) (↑(f' n)) 0 else 0, c1 := if ↑i✝ = ↑j✝ then strip_block k j (↑n % strip_m k) (↑i✝) (↑x✝¹ + 1) (↑x✝ + 1) (↑(f n)) (↑(f' n)) 1 else 0, c2 := if ↑i✝ = ↑j✝ then strip_block k j (↑n % strip_m k) (↑i✝) (↑x✝¹ + 1) (↑x✝ + 1) (↑(f n)) (↑(f' n)) 2 else 0 } = 0
      simp only [Fin.val_inj, h]; /-> ⊢ { c0 := if False then … else 0, c1 := if False then … else 0, c2 := if False then … else 0 } = 0 -/ rfl
  --> e : snake k j (L * strip_m k) f f' = ∑ b, loop fun n => tri (row_w (strip_kind k ↑b)) (if f n = f' n then 1 else 0) fun c d => jet (strip_block k j (↑n % strip_m k) (↑b) c d ↑(f n) ↑(f' n))
  unfold strip_block at e
  --> e : snake k j (L * strip_m k) f f' = ∑ b, loop fun n => tri (row_w (strip_kind k ↑b)) (if f n = f' n then 1 else 0) fun c d => jet fun o => if max ↑(f n) ↑(f' n) < strip_d k (↑n % strip_m k) then if ↑b < k + 2 then strip_rowblk k j (↑n % strip_m k) (↑b) c d (↑(f n)) (↑(f' n)) o else strip_linkblk k j (↑n % strip_m k) (↑b - (k + 2)) c d (↑(f n)) (↑(f' n)) o else 0
  simp only [max_lt (hσ.lt _) (hτ.lt _), if_true, Fin.sum_univ_add (a := k + 2), Fin.val_castAdd, Fin.is_lt, Fin.val_natAdd,
    add_lt_iff_neg_left, Nat.not_lt_zero, if_false, Nat.add_sub_cancel_left] at e
  --> e : snake k j (L * strip_m k) f f' = (∑ x, loop fun n => tri (row_w (strip_kind k ↑x)) (if f n = f' n then 1 else 0) fun c d => jet fun o => strip_rowblk k j (↑n % strip_m k) (↑x) c d (↑(f n)) (↑(f' n)) o) + ∑ x, loop fun n => tri (row_w (strip_kind k (k + 2 + ↑x))) (if f n = f' n then 1 else 0) fun c d => jet fun o => strip_linkblk k j (↑n % strip_m k) (↑x) c d (↑(f n)) (↑(f' n)) o
  refine e.trans (congrArg₂ _ (Fintype.sum_congr _ _ fun i => ?_) (Fintype.sum_congr _ _ fun i => ?_))
  --> i : Fin (k + 2)
  --> ⊢ (loop fun n => tri (row_w (strip_kind k ↑i)) (if f n = f' n then 1 else 0) fun c d => jet fun o => strip_rowblk k j (↑n % strip_m k) (↑i) c d (↑(f n)) (↑(f' n)) o) = if ∀ (l : Fin (k + 2)), l ≠ i → σ l = τ l then (scale (strip_r k j ↑i)) (rowH (strip_kind k ↑i) (σ i) (τ i)) else 0
  · refine (loop_block F hk hσ hτ i i le_rfl (fun s t => (rowW _ s t).map (scale (strip_r k j i))) (fun _ _ => 1)
      (strip_rowblk k j · i) (fun _ _ _ _ _ h _ => if_neg h) fun g s t h => ?_).trans ?_
    --> g s t : ℕ;  h : strip_diff k g (↑i) (↑i) s t = 0  ⊢ (long)
    · unfold strip_rowblk
      by_cases e : strip_site k i = g <;> simp only [h, e, if_true, if_false, mul_one, jet_pow]
      --> e : strip_site k ↑i = g
      --> ⊢ (tri (row_w (strip_kind k ↑i)) (if (True → strip_digit k (↑i) s = strip_digit k (↑i) t) ∧ (True → strip_digit k (↑i) s = strip_digit k (↑i) t) then 1 else 0) fun c d => (scale (strip_r k j ↑i)) (jet (row_W (strip_kind k ↑i) c d (strip_digit k (↑i) s) (strip_digit k (↑i) t)))) = Tri.map (⇑(scale (strip_r k j ↑i))) (rowW (strip_kind k ↑i) (strip_digit k (↑i) s) (strip_digit k (↑i) t))
      · ext : 1 <;> first | rfl | simp [rowW]
      --> e : ¬strip_site k ↑i = g
      --> ⊢ (tri (row_w (strip_kind k ↑i)) (if (False → strip_digit k (↑i) s = strip_digit k (↑i) t) ∧ (False → strip_digit k (↑i) s = strip_digit k (↑i) t) then 1 else 0) fun c d => jet fun o => strip_pass c d o) = 1
      · simp only [false_implies, and_self, if_true, pass]
    --> ⊢ (if ∀ (l : Fin (k + 2)), l ≠ i → l ≠ i → σ l = τ l then loop fun y => Tri.map (⇑(scale (strip_r k j ↑i))) (rowW (strip_kind k ↑i) (σ i y) (τ i y)) * 1 else 0) = …
    · simp only [mul_one, loop_map, imp_iff_or_not, or_self_right, rowH]
  --> i : Fin (k + 1)
  --> ⊢ (loop fun n => tri (row_w (strip_kind k (k + 2 + ↑i))) (if f n = f' n then 1 else 0) fun c d => jet fun o => strip_linkblk k j (↑n % strip_m k) (↑i) c d (↑(f n)) (↑(f' n)) o) = if ∀ (l : Fin (k + 1 + 1)), l ≠ i.castSucc → l ≠ i.succ → σ l = τ l then linkH k j (↑i) (σ i.castSucc) (τ i.castSucc) (σ i.succ) (τ i.succ) else 0
  · rw [show row_w (strip_kind k (k + 2 + i)) = 3 from if_pos (if_neg (by omega))]
    --> ⊢ (loop fun n => tri 3 (if f n = f' n then 1 else 0) …) = …
    refine (loop_block F hk hσ hτ i.castSucc i.succ (mono i i.2) (opens k j i) (closes k j (i + 1))
      (strip_linkblk k j · i) (fun _ _ _ _ _ h _ => if_neg h) fun g s t (h : strip_diff k g i (i + 1) s t = 0) => ?_).trans
        (if_congr .rfl ?_ rfl)
    --> g s t : ℕ;  h : strip_diff k g (↑i) (↑i + 1) s t = 0  ⊢ (long)
    · unfold strip_linkblk
      by_cases e : strip_site k i = g <;> by_cases e' : strip_site k (i + 1) = g <;> simp only [Fin.val_succ, Fin.val_castSucc,
        h, e, e', if_true, if_false, mul_one, one_mul, opens_mul, true_implies, false_implies, and_true, true_and]
      --> e : strip_site k ↑i = g;  e' : ¬strip_site k (↑i + 1) = g
      --> ⊢ (tri 3 (if strip_digit k (↑i) s = strip_digit k (↑i) t then 1 else 0) fun c d => jet fun o => if c = 0 then strip_end k j (↑i) d (strip_digit k (↑i) s) (strip_digit k (↑i) t) o else 0) = opens k j (↑i) (strip_digit k (↑i) s) (strip_digit k (↑i) t)
      exacts [rfl, rfl, pass 3]
    --> ⊢ (loop fun y => opens k j (↑i) (σ i.castSucc y) (τ i.castSucc y) * closes k j (↑i + 1) (σ i.succ y) (τ i.succ y)) = …
    · simp only [opens_mul]
      --> ⊢ (loop fun y => tri 3 (if σ i.castSucc y = τ i.castSucc y ∧ σ i.succ y = τ i.succ y then 1 else 0) fun c d => jet fun o => if c = 0 ∧ d = 0 then strip_link k j (↑i) (σ i.castSucc y) (τ i.castSucc y) (σ i.succ y) (τ i.succ y) o else 0) = …
      refine (loop_nn hL _ (fun _ => rfl) fun _ => rfl).trans (Fintype.sum_congr _ _ fun y => ?_)
      --> y : Fin L  ⊢ (long)
      exact add_eq_left.2 (Fintype.sum_eq_zero _ fun c => ite_eq_right_iff.2 fun _ => zero_mul _)
omit hσ hτ in
theorem Solved.trial {B} (hL : 2 ≤ L) (h : Solved k j L B) :
    ∃ ψ0 ψ1 ψ2, Pert.Trial ((H k j L).map c0) ((H k j L).map c1) ((H k j L).map c2) (P k L) B ψ0 ψ1 ψ2 := by
  obtain ⟨ψ, _, h, supp⟩ := h
  --> ψ : (Fin (L * strip_m k) → Fin strip_D) → Jet ℝ
  --> w✝ : Matrix (Fin (L * strip_m k) → Fin strip_D) (Fin (L * strip_m k) → Fin strip_D) ℝ
  --> h : Pert.Trial ((snake k j (L * strip_m k)).map c0) ((snake k j (L * strip_m k)).map c1) ((snake k j (L * strip_m k)).map c2) w✝ B (fun x => (ψ x).c0) (fun x => (ψ x).c1) fun x => (ψ x).c2
  --> supp : ∀ (σ : Fin (L * strip_m k) → Fin strip_D), ψ σ ≠ 0 → (∀ (n : Fin (L * strip_m k)), ↑(σ n) < strip_d k (↑n % strip_m k)) ∧ ∏ n, strip_par k (↑n % strip_m k) ↑(σ n) = 1
  obtain ⟨E, inj, c, surj⟩ := exists_codes F hk L
  --> E : ↥(confs k L) → Fin (L * strip_m k) → Fin strip_D;  inj : Function.Injective E
  --> c : ∀ (σ : ↥(confs k L)), Codes (E σ) ↑σ
  --> surj : ∀ (f : Fin (L * strip_m k) → Fin strip_D), (∀ (n : Fin (L * strip_m k)), ↑(f n) < strip_d k (↑n % strip_m k)) → ∃ σ, E σ = f
  rw [show H k j L = (snake k j _).submatrix E E from Matrix.ext fun σ τ => (snake_eq F hk (c σ) (c τ) hL).symm]
  --> ⊢ ∃ ψ0 ψ1 ψ2, Pert.Trial (((snake k j (L * strip_m k)).submatrix E E).map c0) (((snake k j (L * strip_m k)).submatrix E E).map c1) (((snake k j (L * strip_m k)).submatrix E E).map c2) (P k L) B ψ0 ψ1 ψ2
  refine ⟨_, _, _, trial_restrict inj ![(ψ · |>.c0), (ψ · |>.c1), (ψ · |>.c2)] (fun o f e => ?_) h⟩
  --> o : Fin 3;  f : Fin (L * strip_m k) → Fin strip_D
  --> e : ![fun x => (ψ x).c0, fun x => (ψ x).c1, fun x => (ψ x).c2] o f ≠ 0
  --> ⊢ ∃ σ, E σ = f ∧ ∏ i, ∏ y, row_par (strip_kind k ↑i) (↑σ i y) = 1
  obtain ⟨p, q⟩ := supp f fun z => e (by fin_cases o <;> simp [z])
  --> p : ∀ (n : Fin (L * strip_m k)), ↑(f n) < strip_d k (↑n % strip_m k)
  --> q : ∏ n, strip_par k (↑n % strip_m k) ↑(f n) = 1
  obtain ⟨σ, rfl⟩ := surj f p
  --> σ : ↥(confs k L);  e : ![fun x => (ψ x).c0, fun x => (ψ x).c1, fun x => (ψ x).c2] o (E σ) ≠ 0
  --> p : ∀ (n : Fin (L * strip_m k)), ↑(E σ n) < strip_d k (↑n % strip_m k)
  --> q : ∏ n, strip_par k (↑n % strip_m k) ↑(E σ n) = 1
  --> ⊢ ∃ σ_1, E σ_1 = E σ ∧ ∏ i, ∏ y, row_par (strip_kind k ↑i) (↑σ_1 i y) = 1
  exact ⟨σ, rfl, (c σ).par F hk ▸ q⟩
end
end Neel.Strip
end
section -- Strip.Rows
namespace Neel.Strip
open Matrix Numerics Neel.Ring Jet Neel.Top
noncomputable section
noncomputable def ev (z : ℝ) : Jet ℝ →+ ℝ := .mk' (fun x => x.c0 + z * x.c1 + z ^ 2 * x.c2) fun _ _ => by simp; /-> ⊢ x✝¹.c0 + x✝.c0 + z * (x✝¹.c1 + x✝.c1) + z ^ 2 * (x✝¹.c2 + x✝.c2) = x✝¹.c0 + z * x✝¹.c1 + z ^ 2 * x✝¹.c2 + (x✝.c0 + z * x✝.c1 + z ^ 2 * x✝.c2) -/ ring
theorem ev_apply (z x) : ev z x = x.c0 + z * x.c1 + z ^ 2 * x.c2 := rfl
noncomputable def rowSys (L d x : ℕ) (z : ℝ) : Sys (Fin L → Fin d) (Fin L × Fin 3) :=
  ⟨of fun σ τ => 0.8 * ev z (rowH x (num σ) (num τ)), fun p => site p.1 (ports (raw d x z) p.2)⟩
noncomputable def bath (L) := rowSys L bath_d 1
variable {k j i L d d' : ℕ}
theorem num_inj {σ τ : Fin L → Fin d} : num σ = num τ ↔ σ = τ := Fin.val_injective.comp_left.eq_iff
theorem rowH_spin (hL : 2 ≤ L) (σ τ : Fin L → ℕ) : rowH 0 σ τ = const (∑ y,
    ((if ∀ l ≠ y, σ l = τ l then row_W 0 0 0 (σ y) (τ y) 0 else 0) - ∑ a : Fin 3, row_J a * if ∀ l ≠ finRotate L y, l ≠ y → σ l = τ l
      then row_port 0 a (σ y) (τ y) 0 * row_port 0 a (σ (finRotate L y)) (τ (finRotate L y)) 0 else 0)) := by
  have e (s t) : rowW 0 s t = (tri 3 (fam_id s t) (row_W 0 · · s t 0)).map const := Tri.ext (apply_ite const _ 1 0).symm rfl rfl rfl rfl rfl
  simp only [rowH, e]
  --> ⊢ (loop fun y => Tri.map (⇑const) (tri 3 (fam_id (σ y) (τ y)) fun x1 x2 => row_W 0 x1 x2 (σ y) (τ y) 0)) = …
  refine (loop_map ..).trans (congrArg _ ((loop_nn (C := Fin 3) hL (fun l => σ l = τ l) (fun _ => rfl) fun _ => rfl).trans ?_))
  simp [row_W, sub_eq_add_neg, ← Finset.sum_neg_distrib, neg_ite, mul_left_comm]
theorem spin_row (hL : 2 ≤ L) (z) : rowSys L 2 0 z = spin.row L 1 := by
  let O (a) : Matrix (Fin 2) (Fin 2) ℝ := of fun s t => row_port 0 a s t 0
  have e : raw 2 0 z = O := by ext; /-> i✝ j✝ : Fin 2  ⊢ raw 2 0 z x✝ i✝ j✝ = O x✝ i✝ j✝ -/ exact add_eq_left.2 (mul_zero z)
  have p : port = ports O := by
    simp only [ports, port, vecCons_inj, and_true]
    --> ⊢ Sz = (1 / 2) • 1 - O 0 ∧ √(13 / 80) • pauliX = √(13 / 80) • (O 2 + O 1) ∧ √(13 / 80) • pauliJ = √(13 / 80) • (O 2 - O 1)
    refine ⟨?_, congrArg _ ?_, congrArg _ ?_⟩ <;> norm_num [← Matrix.ext_iff, funext_iff, Sz, pauliX, pauliJ, O, row_port]
  refine Sys.ext ?_ (by simp only [rowSys, e, ← p]; /-> ⊢ (fun p => site p.1 (port p.2)) = (spin.row L 1).O -/ rfl)
  --> ⊢ (rowSys L 2 0 z).h = (spin.row L 1).h
  trans (0.8 : ℝ) • ∑ y, (site y ((1.25 : ℝ) • (O 0 - (4⁻¹ : ℝ) • 1)) - ∑ a : Fin 3, row_J a • (site y (O a) * site (finRotate L y) (O a)))
  --> ⊢ (rowSys L 2 0 z).h = 0.8 • ∑ y, (site y (1.25 • (O 0 - 4⁻¹ • 1)) - ∑ a, row_J ↑a • (site y (O ↑a) * site ((finRotate L) y) (O ↑a)))
  · ext σ τ
    --> σ τ : Fin L → Fin 2  ⊢ (rowSys L 2 0 z).h σ τ = (0.8 • …) σ τ
    have c (x) : ev z (const x) = x := by simp [ev_apply]
    simp only [rowSys, of_apply, rowH_spin hL, c, Matrix.smul_apply, Matrix.sum_apply, Matrix.sub_apply, site_apply, smul_eq_mul,
      site_mul_site_apply (finRotate_ne hL _), num, Fin.val_inj, O, row_W, fam_id, one_apply, div_eq_inv_mul, lt_irrefl, if_true, if_false, row_port]
    congr!
  --> ⊢ 0.8 • ∑ y, (site y (1.25 • (O 0 - 4⁻¹ • 1)) - ∑ a, row_J ↑a • (site y (O ↑a) * site ((finRotate L) y) (O ↑a))) = (spin.row L 1).h
  refine add_right_cancel (b := ∑ y, (1 / 2 : ℝ) • site y (O 0)) ?_
  --> ⊢ … + ∑ y, (1 / 2) • site y (O 0) = (spin.row L 1).h + ∑ y, (1 / 2) • site y (O 0)
  nth_rw 2 [← Equiv.sum_comp (finRotate L)]
  --> ⊢ … + ∑ i, (1 / 2) • site ((finRotate L) i) (O 0) = …
  simp only [Cell.row, ringH_one, Finset.smul_sum, ← Finset.sum_sub_distrib, ← Finset.sum_add_distrib]
  --> ⊢ ∑ x, (0.8 • (site x (1.25 • (O 0 - 4⁻¹ • 1)) - ∑ a, row_J ↑a • (site x (O ↑a) * site ((finRotate L) x) (O ↑a))) + (1 / 2) • site ((finRotate L) x) (O 0)) = ∑ x, (site x spin.h - ∑ c, site x (spin.R c) * site ((finRotate L) x) (spin.L c) + (1 / 2) • site x (O 0))
  refine Fintype.sum_congr _ _ fun y => ?_
  --> y : Fin L
  --> ⊢ 0.8 • (site y (1.25 • (O 0 - 4⁻¹ • 1)) - ∑ a, row_J ↑a • (site y (O ↑a) * site ((finRotate L) y) (O ↑a))) + (1 / 2) • site ((finRotate L) y) (O 0) = site y spin.h - ∑ c, site y (spin.R c) * site ((finRotate L) y) (spin.L c) + (1 / 2) • site y (O 0)
  simp only [spin, p, Fin.sum_univ_three, ports, cons_val, site_smul, smul_mul_smul_comm, row_J, Fin.val_zero, Fin.val_one, Fin.val_two,
    Real.mul_self_sqrt (by positivity : (0 : ℝ) ≤ 13 / 80), Nat.reduceEqDiff, if_true, if_false]
  simp only [site_add, site_sub, site_smul, site_one, site_zero, mul_add, add_mul, mul_sub, sub_mul, smul_mul_assoc, mul_smul_comm,
    mul_one, one_mul]
  module
theorem poly_bath (L) : Sys.Poly fun _ => bath L := by
  have r (a) : PolyMat fun _ z => raw bath_d 1 z a := fun _ _ => .add (.const _) (.mul .snd (.const _))
  --> r : ∀ (a : ℕ), PolyMat fun x z => raw bath_d 1 z a
  refine ⟨fun σ τ => ?_, fun (y, a) => .site ?_ y⟩
  --> σ τ : Fin L → Fin bath_d  ⊢ IsPoly fun ε z => (fun ε z => (bath L z).h) ε z σ τ
  · simp only [bath, rowSys, of_apply, ev_apply, sq]
    --> ⊢ IsPoly fun ε z => 0.8 * ((rowH 1 (num σ) (num τ)).c0 + z * (rowH 1 (num σ) (num τ)).c1 + z * z * (rowH 1 (num σ) (num τ)).c2)
    exact .mul (.const _) (.add (.add (.const _) (.mul .snd (.const _))) (.mul (.mul .snd .snd) (.const _)))
  --> x✝ : Fin L × Fin 3;  y : Fin L;  a : Fin 3  ⊢ PolyMat fun ε z => ports (raw bath_d 1 z) (y, a).2
  · fin_cases a
    --> ⊢ PolyMat fun ε z => ports (raw bath_d 1 z) (y, (fun i => i) ⟨0, ⋯⟩).2
    exacts [.sub (.const _) (r 0), .smul (.const _) ((r 2).add (r 1)), .smul (.const _) ((r 2).sub (r 1))]
theorem hasParity_bath (F : Facts_Strip_Data) (L) [NeZero L] (z) : HasParity (bath L z) := by
  have sq (s : Fin bath_d) := rel_self F one_lt_two s.2 rfl
  --> sq : ∀ (s : Fin bath_d), rel 1 ↑s ↑s = 1
  refine ⟨tens fun _ => diagonal fun s => row_par 1 s, isUnit_tens (isUnit_diagonal.2 (.of_mul_eq_one _ (funext sq))), ?_,
    fun (y, a) => tens_mul_site_smul ?_ y⟩
  --> ⊢ (tens fun x => diagonal fun s => row_par 1 ↑s) * (bath L z).h = (bath L z).h * tens fun x => diagonal fun s => row_par 1 ↑s
  · ext σ τ
    --> σ τ : Fin L → Fin bath_d  ⊢ (… * (bath L z).h) σ τ = ((bath L z).h * …) σ τ
    have := row_good F one_lt_two (σ · |>.2) (τ · |>.2)
    --> this : Good (∏ y, rel 1 ↑(σ y) ↑(τ y)) (rowH 1 (fun x => ↑(σ x)) fun x => ↑(τ x)) (rowH 1 (fun x => ↑(τ x)) fun x => ↑(σ x))
    simp only [rel, Finset.prod_mul_distrib] at this
    --> this : Good ((∏ x, row_par 1 ↑(σ x)) * ∏ x, row_par 1 ↑(τ x)) … …
    replace this : ev z (_ • rowH 1 (num σ) (num τ)) = ev z (_ • rowH 1 (num σ) (num τ)) :=
      congrArg _ (this.comm (par_sq F one_lt_two (σ · |>.2)))
    --> this : (ev z) ((∏ x, row_par 1 ↑(σ x)) • rowH 1 (num σ) (num τ)) = (ev z) ((∏ x, row_par 1 ↑(τ x)) • rowH 1 (num σ) (num τ))
    simp only [tens_diagonal, diagonal_mul, mul_diagonal, bath, rowSys, of_apply, ev_apply, smul_c0, smul_c1, smul_c2, smul_eq_mul] at this ⊢
    --> this : (∏ x, row_par 1 ↑(σ x)) * (rowH 1 (num σ) (num τ)).c0 + z * ((∏ x, row_par 1 ↑(σ x)) * (rowH 1 (num σ) (num τ)).c1) + z ^ 2 * ((∏ x, row_par 1 ↑(σ x)) * (rowH 1 (num σ) (num τ)).c2) = (∏ x, row_par 1 ↑(τ x)) * (rowH 1 (num σ) (num τ)).c0 + z * ((∏ x, row_par 1 ↑(τ x)) * (rowH 1 (num σ) (num τ)).c1) + z ^ 2 * ((∏ x, row_par 1 ↑(τ x)) * (rowH 1 (num σ) (num τ)).c2)
    --> ⊢ (∏ i, row_par 1 ↑(σ i)) * (0.8 * ((rowH 1 (num σ) (num τ)).c0 + z * (rowH 1 (num σ) (num τ)).c1 + z ^ 2 * (rowH 1 (num σ) (num τ)).c2)) = 0.8 * ((rowH 1 (num σ) (num τ)).c0 + z * (rowH 1 (num σ) (num τ)).c1 + z ^ 2 * (rowH 1 (num σ) (num τ)).c2) * ∏ i, row_par 1 ↑(τ i)
    linear_combination 0.8 * this
  --> x✝ : Fin L × Fin 3;  y : Fin L;  a : Fin 3
  --> ⊢ (diagonal fun s => row_par 1 ↑s) * ports (raw bath_d 1 z) (y, a).2 = portSign (0, 1) (y, a).2 • (ports (raw bath_d 1 z) (y, a).2 * diagonal fun s => row_par 1 ↑s)
  · have r (a) (ha : a < 3) : diagonal (fun s : Fin _ => row_par 1 s) * raw bath_d 1 z a =
        (if a = 0 then 1 else -1 : ℝ) • (raw bath_d 1 z a * diagonal fun s : Fin _ => row_par 1 s) := by
      ext s t
      --> s t : Fin bath_d
      --> ⊢ ((diagonal fun s => row_par 1 ↑s) * raw bath_d 1 z a) s t = ((if a = 0 then 1 else -1) • …) s t
      have := ((F.1 1 one_lt_two).2.2.2 s s.2 t t.2).2 a ha
      --> this : ∀ o < 3, row_port 1 a (↑t) (↑s) o = row_port 1 (2 * a % 3) (↑s) (↑t) o ∧ row_par 1 ↑s * row_port 1 a (↑s) (↑t) o = (if a = 0 then 1 else -1) * row_par 1 ↑t * row_port 1 a (↑s) (↑t) o
      simp only [diagonal_mul, mul_diagonal, Matrix.smul_apply, smul_eq_mul, raw, of_apply]
      --> ⊢ row_par 1 ↑s * (row_port 1 a (↑s) (↑t) 0 + z * row_port 1 a (↑s) (↑t) 1) = (if a = 0 then 1 else -1) * ((row_port 1 a (↑s) (↑t) 0 + z * row_port 1 a (↑s) (↑t) 1) * row_par 1 ↑t)
      linear_combination (this 0 (by omega)).2 + z * (this 1 (by omega)).2
    --> r : ∀ a < 3, (diagonal fun s => row_par 1 ↑s) * raw bath_d 1 z a = (if a = 0 then 1 else -1) • (raw bath_d 1 z a * diagonal fun s => row_par 1 ↑s)
    fin_cases a <;> simp [ports, r, portSign, portCharge, chi, mul_add, add_mul, sub_eq_add_neg]
noncomputable def member (k j i L d : ℕ) (z : ℝ) := inField (rowSys L d (strip_kind k i) (strip_r k j i * z)) (strip_f k j i * z)
section Link
variable {S S' S'' A : Type} [Fintype A] [DecidableEq S] [DecidableEq S']
theorem attach_h (X : Sys S A) (B : Sys S' A) (s t) :
    (X.attach B).h s t = X.h s.1 t.1 * same s.2 t.2 + same s.1 t.1 * B.h s.2 t.2 - link X.O B.O s.1 t.1 s.2 t.2 := by
  simp only [Sys.attach, Matrix.sub_apply, Matrix.sum_apply]; /-> ⊢ (kroneckerMap (fun x1 x2 => x1 * x2) X.h 1 + kroneckerMap (fun x1 x2 => x1 * x2) 1 B.h) s t - ∑ c, kroneckerMap (fun x1 x2 => x1 * x2) (X.O c) (B.O c) s t = … -/ rfl
theorem attach_link (X : Sys S A) (B : Sys S' A) (O : A → Matrix S'' S'' ℝ) (s t u v) :
    link (X.attach B).O O s t u v = link X.O O s.1 t.1 u v * same s.2 t.2 ∧
      link O (X.attach B).O u v s t = link O X.O u v s.1 t.1 * same s.2 t.2 := by
  simp only [link, Finset.sum_mul]
  --> ⊢ ∑ a, (X.attach B).O a s t * O a u v = ∑ i, X.O i s.1 t.1 * O i u v * same s.2 t.2 ∧ ∑ a, O a u v * (X.attach B).O a s t = ∑ i, O i u v * X.O i s.1 t.1 * same s.2 t.2
  exact ⟨Fintype.sum_congr _ _ fun _ => mul_right_comm .., Fintype.sum_congr _ _ fun _ => (mul_assoc ..).symm⟩
end Link
theorem ev_linkH (z) (σ τ : Fin L → Fin d) (σ' τ' : Fin L → Fin d') : ev z (linkH k j i (num σ) (num τ) (num σ') (num τ')) =
    let own (i) {d} (σ τ : Fin L → Fin d) := (1 + strip_kind k i) / 2 * (1.25 * (member k j i L d z).h σ τ -
      ev z (scale (strip_r k j i) (rowH (strip_kind k i) (num σ) (num τ))) - L * (ev z (jet (strip_e k j i)) * same σ τ))
    own i σ τ * same σ' τ' + same σ τ * own (i + 1) σ' τ' - 1.25 * link (member k j i L d z).O (member k j (i + 1) L d' z).O σ τ σ' τ' := by
  have a (i) {d} (σ τ : Fin L → Fin d) (e) : 1.25 * (member k j i L d z).h σ τ -
      ev z (scale (strip_r k j i) (rowH (strip_kind k i) (num σ) (num τ))) - L * (e * same σ τ) =
      ∑ y, (-1.25 * (strip_f k j i * z * (member k j i L d z).O (y, 0) σ τ) - e * site y 1 σ τ) := by
    simp [site_one, member, inField, Sys.field, Fintype.sum_prod_type, szField, Matrix.sum_apply, ← Finset.mul_sum, rowSys, ev_apply,
      show (1 : Matrix _ _ ℝ) σ τ = same σ τ from rfl]
    ring
  simp only [a, link, Fintype.sum_prod_type, Fin.sum_univ_three, Finset.mul_sum, Finset.sum_mul, ← Finset.sum_add_distrib,
    ← Finset.sum_sub_distrib, linkH, map_sum]
  refine Fintype.sum_congr _ _ fun y => ?_
  --> y : Fin L  ⊢ (long)
  have s {d} (σ τ : Fin L → Fin d) : same σ τ = site y 1 σ τ := by rw [site_one]; /-> ⊢ same σ τ = 1 σ τ -/ rfl
  simp only [s, member, inField, Sys.field, rowSys, site_apply, num, Fin.val_inj, imp_and, forall_and, ite_and]
  split_ifs <;> try simp only [map_zero, mul_zero, zero_mul, sub_zero, add_zero]
  --> h✝¹ : ∀ (x : Fin L), x ≠ y → σ x = τ x;  h✝ : ∀ (x : Fin L), x ≠ y → σ' x = τ' x  ⊢ (long)
  have p (i a s t) : row_port (strip_kind k i) a s t 2 = 0 := if_pos kind_lt
  have o {d} (s t : Fin d) : (1 : Matrix _ _ ℝ) s t = fam_id s t := if_congr Fin.ext_iff rfl rfl
  --> o : ∀ {d : ℕ} (s t : Fin d), 1 s t = fam_id ↑s ↑t  ⊢ (long)
  have f (o) : fam_id o 0 = if o = 0 then 1 else 0 := rfl
  simp only [ports, cons_val, Matrix.smul_apply, smul_eq_mul, mul_mul_mul_comm √(13 / 80) _ √(13 / 80), Real.mul_self_sqrt (by positivity : (0 : ℝ) ≤ 13 / 80),
    Matrix.add_apply, Matrix.sub_apply, o, raw, of_apply, ev_apply, jet, strip_link, Finset.sum_range_succ, Finset.sum_range_zero,
    strip_half, strip_port, strip_pow, Nat.reduceSub, p, f, row_J, Nat.reduceEqDiff, if_true, if_false, Nat.cast_add, Nat.cast_one]
  ring
noncomputable def confEquiv {ι} (e : ι → Fin (k + 2) → Fin L → ℕ) (inj : e.Injective) (mem : ∀ σ i y, e σ i y < row_d (strip_kind k i))
    (inv : (∀ i : Fin (k + 2), Fin L → Fin (row_d (strip_kind k i))) → ι) (h : ∀ σ i, e (inv σ) i = num (σ i)) : ι ≃ confs k L :=
  .ofBijective (fun σ => ⟨e σ, mem_confs.2 (mem σ)⟩) ⟨.of_comp (f := Subtype.val) inj,
    fun σ => ⟨inv fun i y => ⟨_, mem_confs.1 σ.2 i y⟩, Subtype.ext (funext (h _))⟩⟩
noncomputable def conf0 : End0 L × End0 L ≃ confs 0 L :=
  confEquiv (fun σ => ![num σ.1, num σ.2]) (fun _ _ => by simp [num_inj, Prod.ext_iff])
    (fun _ i _ => by fin_cases i <;> exact Fin.is_lt _) (fun σ => (σ 0, σ 1)) fun _ i => by fin_cases i <;> rfl
noncomputable def conf1 : End1 L × End0 L ≃ confs 1 L :=
  confEquiv (fun σ => ![num σ.1.2, num σ.1.1, num σ.2]) (fun _ _ => by simp +contextual [num_inj, Prod.ext_iff])
    (fun _ i _ => by fin_cases i <;> exact Fin.is_lt _) (fun σ => ((σ 1, σ 0), σ 2)) fun _ i => by fin_cases i <;> rfl
noncomputable def conf2 : End1 L × End1 L ≃ confs 2 L :=
  confEquiv (fun σ => ![num σ.1.2, num σ.1.1, num σ.2.1, num σ.2.2]) (fun _ _ => by simp +contextual [num_inj, Prod.ext_iff])
    (fun _ i _ => by fin_cases i <;> exact Fin.is_lt _) (fun σ => ((σ 1, σ 0), σ 2, σ 3)) fun _ i => by fin_cases i <;> rfl
noncomputable def Matches {ι : Type} [DecidableEq ι] (j : ℕ) (e : ι ≃ confs k L) (M : ℝ → ℝ → ℝ → Matrix ι ι ℝ) : Prop :=
  ∀ z σ τ, ev z (H k j L (e σ) (e τ)) = 1.25 * M (fam_resp j) (fam_sign j) z σ τ - ev z (trial k j L) * same σ τ
theorem matches_chain (hL : 2 ≤ L) (j) :
    Matches j conf0 (chain0 (bath L)) ∧ Matches j conf1 (chain1 (bath L)) ∧ Matches j conf2 (chain2 (bath L)) := by
  have e (z) : let R (k i d) := member k j i L d z
      chain0 (bath L) (fam_resp j) (fam_sign j) z = ((R 0 0 _).attach (R 0 1 _)).h ∧
      chain1 (bath L) (fam_resp j) (fam_sign j) z = (((R 1 1 _).attach (R 1 0 _)).attach (R 1 2 _)).h ∧
      chain2 (bath L) (fam_resp j) (fam_sign j) z = (((R 2 1 _).attach (R 2 0 _)).attach ((R 2 2 _).attach (R 2 3 _))).h := by
    simp [member, strip_kind, strip_r, strip_f, strip_side, spin_row hL, inField_zero, chain0, chain1, chain2, half0, half1, bath, mul_assoc]
  have c {d} (σ τ : Fin L → Fin d) (x) : (if σ = τ then x else 0) = same σ τ * x := (boole_mul ..).symm
  have s {S S'} [DecidableEq S] [DecidableEq S'] (σ τ : S × S') : same σ τ = same σ.1 τ.1 * same σ.2 τ.2 := by
    simp only [same, Prod.ext_iff, ite_zero_mul_ite_zero, mul_one]
  have l (k z) (O : _ → Matrix (Fin L → Fin 2) _ ℝ) (s t u v) : link (member k j 0 L bath_d z).O O s t u v =
    link O (member k j 0 L bath_d z).O u v s t := Fintype.sum_congr _ _ fun _ => mul_comm ..
  have v0 (σ : End0 L × _) : (conf0 σ).1 = ![num σ.1, num σ.2] := rfl
  have v1 (σ : End1 L × _) : (conf1 σ).1 = ![num σ.1.2, num σ.1.1, num σ.2] := rfl
  have v2 (σ : End1 L × _) : (conf2 σ).1 = ![num σ.1.2, num σ.1.1, num σ.2.1, num σ.2.2] := rfl
  refine ⟨?_, ?_, ?_⟩ <;> intro z σ τ <;>
    simp [e, H, v0, v1, v2, entry, Fin.sum_univ_succ, Fin.forall_fin_succ, num_inj, apply_ite (ev z), ite_and, c,
      ev_linkH, attach_h, attach_link, s, l, trial, Finset.sum_range_succ, -nsmul_eq_mul, strip_kind] <;> ring
end
end Neel.Strip
end
section -- Strip.Main
namespace Neel.Strip
open Matrix Numerics Neel.Ring Jet Neel.Top Pert
variable {k j L : ℕ} {β : ℝ}
theorem Matches.pf {ι : Type} [Fintype ι] [DecidableEq ι] {e : ι ≃ confs k L} {M} (h : Matches j e M) (z) :
    let K (c : Jet ℝ → ℝ) := (H k j L).map c + c (trial k j L) • 1
    trace (gibbs β (M (fam_resp j) (fam_sign j) z)) = trace (gibbs (0.8 * β) (K c0 + z • K c1 + z ^ 2 • K c2)) := by
  intro K
  --> K : (Jet ℝ → ℝ) → Matrix ↥(confs k L) ↥(confs k L) ℝ
  --> ⊢ (gibbs β (M (fam_resp j) (fam_sign j) z)).trace = (gibbs (0.8 * β) (K c0 + z • K c1 + z ^ 2 • K c2)).trace
  rw [← trace_submatrix_equiv _ e, ← gibbs_submatrix]
  --> ⊢ … = (gibbs (0.8 * β) ((K c0 + z • K c1 + z ^ 2 • K c2).submatrix ⇑e ⇑e)).trace
  refine congrArg (fun M => trace (NormedSpace.exp M)) (Matrix.ext fun σ τ => ?_)
  --> σ τ : ι
  --> ⊢ (-β • M (fam_resp j) (fam_sign j) z) σ τ = (-(0.8 * β) • (K c0 + z • K c1 + z ^ 2 • K c2).submatrix ⇑e ⇑e) σ τ
  replace h := h z σ τ
  --> h : (ev z) (H k j L (e σ) (e τ)) = 1.25 * M (fam_resp j) (fam_sign j) z σ τ - (ev z) (trial k j L) * same σ τ
  simp only [K, Matrix.smul_apply, submatrix_apply, Matrix.add_apply, map_apply, one_apply, e.apply_eq_iff_eq, smul_eq_mul, ev_apply, same] at h ⊢
  --> h : (H k j L (e σ) (e τ)).c0 + z * (H k j L (e σ) (e τ)).c1 + z ^ 2 * (H k j L (e σ) (e τ)).c2 = … - ((trial k j L).c0 + z * (trial k j L).c1 + z ^ 2 * (trial k j L).c2) * if σ = τ then 1 else 0
  --> ⊢ -β * M (fam_resp j) (fam_sign j) z σ τ = -(0.8 * β) * (((H k j L (e σ) (e τ)).c0 + (trial k j L).c0 * if σ = τ then 1 else 0) + z * ((H k j L (e σ) (e τ)).c1 + (trial k j L).c1 * if σ = τ then 1 else 0) + z ^ 2 * ((H k j L (e σ) (e τ)).c2 + (trial k j L).c2 * if σ = τ then 1 else 0))
  linear_combination 0.8 * β * h
theorem jetNear (F : Facts_Strip_Data) (hk : k < 3) (hL : 2 ≤ L) {B A D} (s : Solved k j L B) (g : Gapped k j L A)
    (a : Arith B A (0.8 * β) D) :
    JetNear (chainZ (bath L) (fam_resp j) (fam_sign j) β k) (0.8 * β) (trial k j L).c0 (trial k j L).c1 (trial k j L).c2 D := by
  have : NeZero L := ⟨by omega⟩
  obtain ⟨ψ0, ψ1, ψ2, t⟩ := s.trial F hk hL
  --> ψ0 ψ1 ψ2 : ↥(confs k L) → ℝ
  --> t : Trial ((H k j L).map c0) ((H k j L).map c1) ((H k j L).map c2) (P k L) B ψ0 ψ1 ψ2
  obtain ⟨s0, s1, s2, p, p0, p1⟩ := H_symm F k j L
  --> s0 : ((H k j L).map c0).IsSymm;  s1 : ((H k j L).map c1).IsSymm;  s2 : ((H k j L).map c2).IsSymm
  --> p : (P k L).IsSymm;  p0 : P k L * (H k j L).map c0 = (H k j L).map c0 * P k L
  --> p1 : P k L * (H k j L).map c1 = (H k j L).map c1 * P k L
  have sy (c : ℝ) := (isSymm_one (n := confs k L) (α := ℝ)).smul c
  --> sy : ∀ (c : ℝ), (c • 1).IsSymm
  have co (c : ℝ) := (Commute.one_right (P k L)).smul_right c
  --> co : ∀ (c : ℝ), Commute (P k L) (c • 1)
  refine (congrArg (JetNear · _ _ _ _ _) (funext fun z => ?_)).mpr (jets (ψ0 := ψ0) (ψ1 := ψ1) (ψ2 := ψ2)
    ⟨s0.add (sy (trial k j L).c0), s1.add (sy (trial k j L).c1), s2.add (sy (trial k j L).c2), p, Commute.add_right p0 (co _),
      Commute.add_right p1 (co _)⟩ (by simpa only [add_sub_cancel_right]) (by simpa only [add_sub_cancel_right]) a)
  --> z : ℝ
  --> ⊢ chainZ (bath L) (fam_resp j) (fam_sign j) β k z = (gibbs (0.8 * β) ((H k j L).map c0 + (trial k j L).c0 • 1 + z • ((H k j L).map c1 + (trial k j L).c1 • 1) + z ^ 2 • ((H k j L).map c2 + (trial k j L).c2 • 1))).trace
  obtain ⟨m0, m1, m2⟩ := matches_chain hL j
  --> m0 : Matches j conf0 (chain0 (bath L));  m1 : Matches j conf1 (chain1 (bath L))
  --> m2 : Matches j conf2 (chain2 (bath L))
  interval_cases k
  --> hk : 0 < 3;  s : Solved 0 j L B;  g : Gapped 0 j L A;  ψ0 ψ1 ψ2 : ↥(confs 0 L) → ℝ
  --> t : Trial ((H 0 j L).map c0) ((H 0 j L).map c1) ((H 0 j L).map c2) (P 0 L) B ψ0 ψ1 ψ2
  --> s0 : ((H 0 j L).map c0).IsSymm;  s1 : ((H 0 j L).map c1).IsSymm;  s2 : ((H 0 j L).map c2).IsSymm
  --> p : (P 0 L).IsSymm;  p0 : P 0 L * (H 0 j L).map c0 = (H 0 j L).map c0 * P 0 L
  --> p1 : P 0 L * (H 0 j L).map c1 = (H 0 j L).map c1 * P 0 L;  co : ∀ (c : ℝ), Commute (P 0 L) (c • 1)
  --> ⊢ chainZ (bath L) (fam_resp j) (fam_sign j) β 0 z = (gibbs (0.8 * β) ((H 0 j L).map c0 + (trial 0 j L).c0 • 1 + z • ((H 0 j L).map c1 + (trial 0 j L).c1 • 1) + z ^ 2 • ((H 0 j L).map c2 + (trial 0 j L).c2 • 1))).trace
  exacts [m0.pf z, m1.pf z, m2.pf z]
theorem near_scale {f c E0 E1 E2 D} (h : JetNear f (c * β) E0 E1 E2 D) (hc : 0 ≤ c) :
    JetNear f β (c * E0) (c * E1) (c * E2) (c * D · · ·) := by
  obtain ⟨d0, d1, d2, ⟨j0, j1, j2⟩, h⟩ := h
  --> d0 d1 d2 : ℝ;  h : ∀ (u v w : ℝ), u * d0 + v * d1 + w * d2 ≤ D u v w
  --> j0 : f 0 = Real.exp (-(c * β) * (E0 + d0));  j1 : deriv f 0 = -(c * β) * (E1 + d1) * f 0
  --> j2 : iteratedDeriv 2 f 0 = ((c * β * (E1 + d1)) ^ 2 - 2 * (c * β) * (E2 + d2)) * f 0
  exact ⟨c * d0, c * d1, c * d2, ⟨j0.trans (congrArg _ (by ring)), j1.trans (by ring), j2.trans (by ring)⟩, fun u v w => by linear_combination c * h u v w⟩
end Neel.Strip
end
section -- Ring.Norm
namespace Neel.Ring
run_prune
open Matrix Kronecker Finset Jet
variable {𝕜 𝕜' 𝕜'' ι A B X Y X' Y' : Type} [CommRing 𝕜] [CommRing 𝕜'] [CommRing 𝕜''] [Fintype A] [Fintype B]
variable [Fintype X] [Fintype Y] [Fintype X'] [Fintype Y']
variable [PartialOrder 𝕜] [PartialOrder 𝕜'] [PartialOrder 𝕜''] [Algebra ℝ 𝕜] [Algebra ℝ 𝕜'] [Algebra ℝ 𝕜'']
structure Pos (f : 𝕜 → 𝕜') : Prop where
  add x y : f (x + y) = f x + f y
  smul (c : ℝ) x : f (c • x) = c • f x
  nonneg {x} : 0 ≤ x → 0 ≤ f x
namespace Pos
variable {f : 𝕜 → 𝕜'} {g : 𝕜'' → 𝕜}
end Pos
variable (𝕜) in
class Graded : Prop where
  basis : ∃ (ι : Type) (_ : Fintype ι) (e : ι → 𝕜) (f : ι → 𝕜 → ℝ), (∀ i, 0 ≤ e i) ∧ (∀ i, Pos (f i)) ∧ ∀ x, ∑ i, f i x • e i = x
variable [IsOrderedRing 𝕜] {a b : 𝕜} {T U : Matrix X Y 𝕜}
end Neel.Ring
end -- Ring.Norm
section -- Loop.Wedge
namespace Neel.Ring
run_prune
open Matrix Kronecker Finset Jet
variable {𝕜 ι B X : Type} [CommRing 𝕜] [Algebra ℝ 𝕜]
variable [Fintype ι] [Fintype B] [Fintype X] [DecidableEq B] {a b c θ : ℝ}
section
variable [PartialOrder 𝕜] [IsOrderedRing 𝕜] [PosSMulMono ℝ 𝕜] [Graded 𝕜] {T x y : Matrix B B 𝕜} {a b c : 𝕜}
end
variable {T : Matrix X ι ℝ}
end Neel.Ring
end
section -- Vm.Good
namespace Neel.Vm
run_prune
open Finset Numerics Eng Chance
noncomputable section
variable {d : Draw} {q c x j k i v I b f t y n i' j' y' : ℕ} {p r : Node q}
structure Share (c x j : ℕ) : Prop where
  lt : x < vm_r0 vm_nc ∧ 0 < j ∧ j < vm_nj ∧ stage c < 12
  rc : vm_rc x = c
  rf : vm_rf x = 16 * j + stage c
  shape : vm_shape j = vm_shape (vm_rf (vm_r0 c) / 16)
  cd : vm_cd c ≤ vm_d j
  all : ∀ t ≤ stage c, vm_k (16 * j + t) ≠ 0 ∧ vm_letters (16 * j + t) ≤ vm_cd c ∧ vm_err (16 * j + t) ≤ (256 * vm_eps c) ^ 2
variable [F : Prog]
namespace Share
variable (S : Share c x j) (ht : t ≤ stage c)
include S ht
end Share
end
end Neel.Vm
end
section -- Ring.Norm
namespace Neel.Ring
run_prune
open Matrix Kronecker Finset Jet
variable {𝕜 𝕜' 𝕜'' ι A B X Y X' Y' : Type} [CommRing 𝕜] [CommRing 𝕜'] [CommRing 𝕜''] [Fintype A] [Fintype B]
variable [Fintype X] [Fintype Y] [Fintype X'] [Fintype Y']
variable [PartialOrder 𝕜] [PartialOrder 𝕜'] [PartialOrder 𝕜''] [Algebra ℝ 𝕜] [Algebra ℝ 𝕜'] [Algebra ℝ 𝕜'']
namespace Pos
variable {f : 𝕜 → 𝕜'} {g : 𝕜'' → 𝕜}
theorem zero (h : Pos f) : f 0 = 0 := (AddMonoidHom.mk' f h.1).map_zero
theorem sub (h : Pos f) (x y) : f (x - y) = f x - f y := (AddMonoidHom.mk' f h.1).map_sub x y
theorem sum (h : Pos f) (s) (x : ι → 𝕜) : f (∑ i ∈ s, x i) = ∑ i ∈ s, f (x i) := map_sum (AddMonoidHom.mk' f h.1) x s
theorem comp (h : Pos f) (k : Pos g) : Pos fun x => f (g x) := ⟨fun _ _ => by rw [k.1, h.1], fun _ _ => by rw [k.2, h.2], (h.3 <| k.3 ·)⟩
theorem id : Pos fun x : 𝕜 => x := ⟨fun _ _ => rfl, fun _ _ => rfl, (·)⟩
theorem co (n) : Pos (co (R := 𝕜) n) := ⟨fun _ _ => co_add, fun _ _ => co_smul _, fun ⟨_, _, _⟩ => by rcases n with _ | _ | _ <;> assumption⟩
theorem null : Pos fun _ : 𝕜 => (0 : 𝕜') := ⟨by simp, by simp, by simp⟩
theorem jet {g h} (a : Pos f) (b : Pos g) (c : Pos h) : Pos fun x => Jet.mk (f x) (g x) (h x) :=
  ⟨fun _ _ => by rw [a.1, b.1, c.1]; rfl, fun _ _ => by rw [a.2, b.2, c.2]; rfl, fun k => ⟨a.3 k, b.3 k, c.3 k⟩⟩
theorem const : Pos (const (R := 𝕜)) := jet id null null
end Pos
noncomputable instance : Graded ℝ := ⟨Unit, inferInstance, 1, _, by simp, fun _ => .id, by simp⟩
noncomputable instance [h : Graded 𝕜] : Graded (Jet 𝕜) := by
  obtain ⟨ι, _, e, f, a, b, c⟩ := h
  --> w✝ : Fintype ι;  e : ι → 𝕜;  f : ι → 𝕜 → ℝ;  a : ∀ (i : ι), 0 ≤ e i;  b : ∀ (i : ι), Pos (f i)
  --> c : ∀ (x : 𝕜), ∑ i, f i x • e i = x
  exact ⟨Fin 3 × ι, inferInstance, fun i => seq fun n => if n = i.1 then e i.2 else 0, _,
    fun i => le_co.2 fun n h => by rw [co_seq h, (Pos.co n).zero]; /-> i : Fin 3 × ι;  n : ℕ;  h : n < 3  ⊢ 0 ≤ if n = ↑i.1 then e i.2 else 0 -/ exact ite_nonneg (a _) le_rfl,
    fun i => (b i.2).comp (.co i.1), fun x => by ext <;> simp [Fintype.sum_prod_type, Fin.sum_univ_three, c]⟩
variable [IsOrderedRing 𝕜] {a b : 𝕜} {T U : Matrix X Y 𝕜}
end Neel.Ring
end -- Ring.Norm
section -- Ring.Coef
namespace Neel.Ring
run_prune
open Matrix Finset Jet
variable {ι C D X Y Z : Type} {n : ℕ} {x y : J} {S T : Matrix X Y J}
variable [Fintype ι] [Fintype C] [Fintype D] [Fintype Y]
variable [Fintype X] [Fintype Z]
noncomputable abbrev inl : J →+* JJ := const
noncomputable abbrev inr : J →+* JJ := hom const
noncomputable def both : J →* JJ := inl.toMonoidHom * inr.toMonoidHom
noncomputable def dia (x : JJ) : J := ⟨x.c0.c0, x.c1.c1, x.c2.c2⟩
end Neel.Ring
end
section -- Loop.Wedge
namespace Neel.Ring
run_prune
open Matrix Kronecker Finset Jet
variable {𝕜 ι B X : Type} [CommRing 𝕜] [Algebra ℝ 𝕜]
variable [Fintype ι] [Fintype B] [Fintype X] [DecidableEq B] {a b c θ : ℝ}
section
variable [PartialOrder 𝕜] [IsOrderedRing 𝕜] [PosSMulMono ℝ 𝕜] [Graded 𝕜] {T x y : Matrix B B 𝕜} {a b c : 𝕜}
end
noncomputable def nilp (x : JJ) : JJ := ⟨x.c0.tail, x.c1, x.c2⟩
variable {T : Matrix X ι ℝ}
end Neel.Ring
end
section -- Loop.Store
namespace Neel.Ring
run_prune
open Matrix Jet Finset
variable {ι G A C D P Q X Y : Type} [Fintype ι] [Fintype G] [Fintype A] [Fintype C] [Fintype D] [Fintype P] [Fintype Q] [Fintype X] [Fintype Y]
noncomputable def Le (a : Matrix P D J) (c : J) (b : Matrix Q D J) : Prop := ∀ ⦃X : Type⦄ [Fintype X] (y : Matrix D X J), frob (a * y) ≤ c * frob (b * y)
noncomputable def Stores (κ : J) (ε : ℝ) (M : A → Matrix D D J) (l l' : Matrix P D J) (T : A → Matrix Q D J) : Prop :=
  ∀ ⦃X : Type⦄ [Fintype X] (y : Matrix D X J) (ξ : A → Matrix D X J), ∑ s, frob (l * (M s * y + ξ s)) ≤ κ * frob (l' * y) + (frob (∑ s, T s * ξ s)).puff ε
noncomputable def size (l : Matrix X D J) (x : ι → Matrix D D J) (r : Matrix Y D J) : J := ∑ w, frob (l * x w * rᵀ)
variable {κ c c' : J} {ε : ℝ} {M : A → Matrix D D J} {l l' : Matrix P D J} {T : A → Matrix Q D J} {g : Matrix X D J} {r : Matrix Y D J}
  {e e' : Matrix D D J} {x : ι → Matrix D D J}
end Neel.Ring
end -- Loop.Store
section -- Loop.Test
namespace Neel.Ring
run_prune
open Matrix Jet Finset
noncomputable section
variable {ι A D X Y : Type} [Fintype ι] [Fintype A] [Fintype D] [DecidableEq D]
noncomputable def Jet.var : J := ⟨0, 1, 0⟩
variable [Fintype X] [Fintype Y] (κ : J) (ε : ℝ) (w w' z : ℕ → Matrix D D ℝ) (d : ℕ → D → ℝ) (N : A → Matrix D D J) (g : Matrix D D J) (y : Matrix D X J)
end
end Neel.Ring
end -- Loop.Test
section -- Loop.Open
namespace Neel.Ring
run_prune
open Matrix Jet
open Finset hiding sum_cons
variable {A C D X : Type} [Fintype A] [Fintype C] [Fintype D] [Fintype X] [DecidableEq C] [DecidableEq D]
section
variable {G Y : Type} [CommRing G] [Fintype Y] (U : G → A → Tri C (Matrix D D J)) (τ : A → Matrix X D J) (l : G → Matrix (Fin 3 × D) D J) (T : G → A → Matrix Y D J)
noncomputable def ending {n} (a : G) (w : Fin n → A) (c : C) : Matrix D Y J := ∑ e, (word U a w).y c e * ∑ t, (U (a + n) t).q e * (T (a + n) t)ᵀ
noncomputable def link {n} (a : G) (w : Fin n → A) : Matrix X Y J := ∑ s, τ s * ∑ c, (U a s).p c * ending U T (a + 1) w c
noncomputable def price (a : G) (n : ℕ) : J := frob ((∑ t, τ t * (U a t).h) * (l (a + 1))ᵀ) + ∑ t ∈ range n, ∑ w : Fin t → A, frob (link U τ T a w)
end
end Neel.Ring
end -- Loop.Open
section -- Loop.Flow
namespace Neel.Ring
run_prune
open Matrix Jet
open Finset hiding sum_cons
variable {ι A D X Y : Type} [Fintype ι] [Fintype A] [Fintype D] [Fintype X] [Fintype Y] {s : Sizes} {n : ℕ}
noncomputable def pull (B : ι → Matrix D D ℝ) (Q : Matrix D D ℝ) := ∑ w, (B w)ᵀ * (Q * B w)
variable [DecidableEq D]
section
end
end Neel.Ring
end -- Loop.Flow
section -- Loop.Sector
namespace Neel.Ring
run_prune
open Matrix Kronecker Finset
variable {ι κ D : Type} [DecidableEq D] [DecidableEq κ]
noncomputable def sect (f : D → κ) (a : κ) : Matrix D D ℝ := diagonal fun i => if f i = a then 1 else 0
variable [Fintype κ]
variable [Fintype ι] [Fintype D] {B x y : ι → Matrix D D ℝ} {o : D} {σ : D → ℝ} {a b c e θ : ℝ} {T Q : Matrix D D ℝ}
end Neel.Ring
end -- Loop.Sector
section -- Vm.Good
namespace Neel.Vm
run_prune
open Finset Numerics Eng Chance
noncomputable section
variable {d : Draw} {q c x j k i v I b f t y n i' j' y' : ℕ} {p r : Node q}
variable [F : Prog]
theorem share (hc : c < vm_nc) (hn : n < vm_nr c) : Share c (vm_r0 c + n) (vm_rf (vm_r0 c + n) / 16) :=
  have ⟨h, _, k⟩ := share_ok hc hn
  have s := stage.eq_def c
  ⟨by arith [h, s, hn, (claim_ok hc).2.1], h.1, by arith [h, s], h.2.2.2.2.1, h.2.2.2.2.2, fun t l => k t (by arith [h, s, l])⟩
theorem sum_outs (hc : c < vm_nc) (G : ℕ → Ix q → ℝ) :
    ∑ p ∈ outs q (vm_nv + c), G p.1 p.2 = ∑ n ∈ range (vm_nt (vm_nv + c)), ∑ x, G (vm_tb (vm_t0 (vm_nv + c) + n)) x := by
  have h n l := (claim_ok hc).2.2.2 n (mem_range.1 l)
  --> h : ∀ n ∈ range (vm_nt (vm_nv + c)), vm_tb (vm_t0 (vm_nv + c) + n) < vm_nv ∧ vm_q (vm_tb (vm_t0 (vm_nv + c) + n)) = vm_q (vm_nv + c) ∧ (∀ i < n, vm_tb (vm_t0 (vm_nv + c) + i) ≠ vm_tb (vm_t0 (vm_nv + c) + n)) ∧ ∀ I < eng_G, vm_outOk c (vm_tb (vm_t0 (vm_nv + c) + n)) I = 1
  rw [outs, sum_product, eq_comm]
  --> ⊢ … = ∑ x with ∃ n < vm_nt (vm_nv + c), vm_tb (vm_t0 (vm_nv + c) + n) = ↑x, ∑ y, G ↑(x, y).1 (x, y).2
  exact sum_bij (fun n l => ⟨_, (h n l).1⟩) (fun n l => by simpa using ⟨n, mem_range.1 l, rfl⟩)
    (fun a k b l e => le_antisymm (not_lt.1 fun n => (h a k).2.2.1 b n (Fin.mk.inj e).symm) (not_lt.1 fun n => (h b l).2.2.1 a n (Fin.mk.inj e)))
    (by simp [Fin.ext_iff]) fun _ _ => rfl
theorem Live.gram (B : Live v I b) (R : Ran d (vm_ph b)) (hi : i < vm_k (vm_ph b)) (hj : j < vm_k (vm_ph b)) :
    gram (mem d (vm_ph b / 16)) b i j = ∑ r ∈ range (eng_dim (vm_q v) I), val d b i r * val d b j r := by
  simp only [Vm.gram, val, sum_mul_sum]
  refine (sum_eq fun l hl => (sum_eq fun h hh => ?_).trans sum_comm).trans sum_comm
  --> l : ℕ;  hl : l < vm_nl b;  h : ℕ;  hh : h < vm_nl b
  --> ⊢ (∑ t ∈ range (vm_tiles b), ↑(dot (mem d (vm_ph b / 16)) (vm_addr (vm_ph b) (vm_at b l + t) i) (vm_addr (vm_ph b) (vm_at b h + t) j)) - ↑(vm_tiles b) * 9223372036854775808) * vm_two (vm_ex b + 28 * l + 12) * vm_two (vm_ex b + 28 * h + 12) = ∑ y ∈ range (eng_dim (vm_q v) I), ↑(X d (vm_ph b) i (vm_at b l) y) * vm_two (vm_ex b + 28 * l + 12) * (↑(X d (vm_ph b) j (vm_at b h) y) * vm_two (vm_ex b + 28 * h + 12))
  have y {l} (hl : l < vm_nl b) {t} (ht : t < vm_tiles b) : vm_at b l + t < vm_size (vm_ph b) := by arith [B.ok.1, at_le hl, ht]
  have a := sum_eq fun t ht => dot_spec (R.col (y hl ht) (B.ph.col hi)) (R.col (y hh ht) (B.ph.col hj))
  --> a : ∑ k ∈ range (vm_tiles b), ↑(dot (mem d (vm_ph b / 16)) (vm_addr (vm_ph b) (vm_at b l + k) i) (vm_addr (vm_ph b) (vm_at b h + k) j)) = ∑ k ∈ range (vm_tiles b), (2 ^ 63 + ∑ i_1 ∈ range 32, sd (mem d (vm_ph b / 16)) (vm_addr (vm_ph b) (vm_at b l + k) i) i_1 * sd (mem d (vm_ph b / 16)) (vm_addr (vm_ph b) (vm_at b h + k) j) i_1)
  rw [sum_add_distrib, sum_const, card_range, nsmul_eq_mul, ← sum_tiles (c := eng_dim (vm_q v) I)
    (F := fun r => X d (vm_ph b) i (vm_at b l) r * X d (vm_ph b) j (vm_at b h) r) 32 (vm_tiles b) _ (by arith [B.ok.1])] at a
  --> a : … = ↑(vm_tiles b) * 2 ^ 63 + ∑ k ∈ range (eng_dim (vm_q v) I), X d (vm_ph b) i (vm_at b l) k * X d (vm_ph b) j (vm_at b h) k
  · rify at a
    --> a : ∑ x ∈ range (vm_tiles b), ↑(dot (mem d (vm_ph b / 16)) (vm_addr (vm_ph b) (vm_at b l + x) i) (vm_addr (vm_ph b) (vm_at b h + x) j)) = ↑(vm_tiles b) * 2 ^ 63 + ∑ x ∈ range (eng_dim (vm_q v) I), ↑(X d (vm_ph b) i (vm_at b l) x) * ↑(X d (vm_ph b) j (vm_at b h) x)
    rw [a, show (2 ^ 63 : ℝ) = 9223372036854775808 by norm_num, add_sub_cancel_left, sum_mul, sum_mul]
    --> ⊢ ∑ i_1 ∈ range (eng_dim (vm_q v) I), ↑(X d (vm_ph b) i (vm_at b l) i_1) * ↑(X d (vm_ph b) j (vm_at b h) i_1) * vm_two (vm_ex b + 28 * l + 12) * vm_two (vm_ex b + 28 * h + 12) = …
    exact sum_eq fun _ _ => by ring
  --> a : … = ↑(vm_tiles b) * 2 ^ 63 + ∑ x ∈ range (vm_tiles b), ∑ i_1 ∈ range 32, sd (mem d (vm_ph b / 16)) (vm_addr (vm_ph b) (vm_at b l + x) i) i_1 * sd (mem d (vm_ph b / 16)) (vm_addr (vm_ph b) (vm_at b h + x) j) i_1
  --> ⊢ ∀ t < vm_tiles b, ∀ k < 32, sd (mem d (vm_ph b / 16)) … k * sd (mem d (vm_ph b / 16)) … k = if 32 * t + k < eng_dim (vm_q v) I then X d (vm_ph b) i (vm_at b l) (32 * t + k) * X d (vm_ph b) j (vm_at b h) (32 * t + k) else 0
  intro t ht k hk
  --> t : ℕ;  ht : t < vm_tiles b;  k : ℕ;  hk : k < 32
  have e : (32 * t + k) / 32 = t := by arith [hk]
  rw [← X_tile t hk, ← X_tile t hk, ite_eq_left_iff.2 fun n => ?_]
  --> n : ¬32 * t + k < eng_dim (vm_q v) I
  --> ⊢ 0 = X d (vm_ph b) i (vm_at b l) (32 * t + k) * X d (vm_ph b) j (vm_at b h) (32 * t + k)
  rw [R.zero (y hl (e.trans_lt ht)) (B.ph.col hi) (.inr (by rw [e]; arith [(B.tile hl ht).1.1, n, hk])), zero_mul]
theorem Phase.slot_mem (h : Phase f) (hy : y + i / 32 < vm_size f) (hj : j < vm_k f) : 1088 * vm_top f ≤ slot f j y i ∧ slot f j y i < 1088 * vm_top (f + 1) := by
  rw [slot]; /-> ⊢ 1088 * vm_top f ≤ 2 * vm_addr f (y + i / 32) j + i % 32 ∧ 2 * vm_addr f (y + i / 32) j + i % 32 < 1088 * vm_top (f + 1) -/ arith [h.addr (y + i / 32) (h.col hj), hy]
omit F in
theorem slot_inj (e : slot f j y i = slot f j' y' i') (h : y + i / 32 < vm_size f) (k : y' + i' / 32 < vm_size f) :
    y + i / 32 = y' + i' / 32 ∧ i % 32 = i' % 32 ∧ j = j' := by
  unfold slot vm_addr at e
  --> e : 2 * (544 * (vm_top f + j / 32 * vm_size f + (y + i / 32)) + 17 * (j % 32)) + i % 32 = 2 * (544 * (vm_top f + j' / 32 * vm_size f + (y' + i' / 32)) + 17 * (j' % 32)) + i' % 32
  generalize a : vm_top f + _ + _ = A, b : vm_top f + j' / 32 * _ + _ = B at e
  --> A B : ℕ;  a : vm_top f + j / 32 * vm_size f + (y + i / 32) = A
  --> b : vm_top f + j' / 32 * vm_size f + (y' + i' / 32) = B
  --> e : 2 * (544 * A + 17 * (j % 32)) + i % 32 = 2 * (544 * B + 17 * (j' % 32)) + i' % 32
  have c : A = B := by arith [e]
  arith [e, c, grid_inj (i := j / 32) (j := j' / 32) (by arith [a, b, c]) h k]
theorem In.inj (h : In f p) (k : In f r) (e : vm_at (vm_blk p.1 p.2.1) 0 + p.2.2 / 32 = vm_at (vm_blk r.1 r.2.1) 0 + r.2.2 / 32)
    (m : p.2.2.1 % 32 = r.2.2 % 32) : p = r := by
  have l {p : Node q} (h : In f p) : p.2.2.1 / 32 < 8 ∧ p.2.1.1 < 1024 := by arith [h.row.1, h.live.ok.1, F.check.2.2.2.1.1]
  have : p.1.1 = r.1 ∧ p.2.1.1 = r.2.1 ∧ p.2.2.1 = r.2.2 := by arith [(e ▸ h.tile.1.2.2.2).symm.trans k.tile.1.2.2.2, l h, l k, m]
  exact Prod.ext (Fin.ext this.1) (Sigma.ext (Fin.ext this.2.1) ((Fin.heq_ext_iff (congrArg _ this.2.1)).2 this.2.2))
theorem sum_eta : ∑ p : Node q, cut f (fun v x => vm_eta (page v x.1 x.2)) p ^ 2 ≤ vm_err f := by
  refine (sum_le_cover (t := {y ∈ range (vm_size f) | ¬y < vm_gam f}.sigma fun y => range (min 32 (vm_rows (vm_p0 f + y))))
    (fun p y => In f p ∧ y.1 = vm_at (vm_blk p.1 p.2.1) 0 + p.2.2 / 32 ∧ y.2 = p.2.2 % 32) (fun y => sq_nonneg (vm_eta (vm_p0 f + y.1)))
    (fun _ _ _ a b => a.1.inj b.1 (a.2.1.symm.trans b.2.1) (a.2.2.symm.trans b.2.2)) fun p h => ?_).trans_eq ?_
  --> p : Node q;  h : cut f (fun v x => vm_eta (page v ↑x.fst ↑x.snd)) p ^ 2 ≠ 0
  --> ⊢ ∃ b ∈ {y ∈ range (vm_size f) | ¬y < vm_gam f}.sigma fun y => range (min 32 (vm_rows (vm_p0 f + y))), (In f p ∧ b.fst = vm_at (vm_blk ↑p.1 ↑p.2.fst) 0 + ↑p.2.snd / 32 ∧ b.snd = ↑p.2.snd % 32) ∧ … = vm_eta (vm_p0 f + b.fst) ^ 2
  · replace h := (ite_ne_right_iff.1 (ne_zero_pow two_ne_zero h)).1
    --> h : In f p
    refine ⟨⟨_, _⟩, ?_, ⟨h, rfl, rfl⟩, by rw [cut, if_pos h, page, h.ph]⟩
    --> ⊢ ⟨…, ↑p.2.snd % 32⟩ ∈ {y ∈ range (vm_size f) | ¬y < vm_gam f}.sigma fun y => range (min 32 (vm_rows (vm_p0 f + y)))
    simp only [mem_sigma, mem_filter, mem_range]
    --> ⊢ (… < vm_size f ∧ ¬vm_at (vm_blk ↑p.1 ↑p.2.fst) 0 + ↑p.2.snd / 32 < vm_gam f) ∧ ↑p.2.snd % 32 < min 32 (vm_rows (vm_p0 f + (vm_at (vm_blk ↑p.1 ↑p.2.fst) 0 + ↑p.2.snd / 32)))
    arith [h.row, h.tile.1.1, h.lt]
  --> ⊢ ∑ b ∈ {y ∈ range (vm_size f) | ¬y < vm_gam f}.sigma fun y => range (min 32 (vm_rows (vm_p0 f + y))), vm_eta (vm_p0 f + b.fst) ^ 2 = vm_err f
  · simp only [sum_sigma, sum_const, card_range, nsmul_eq_mul, sum_filter, ite_not, vm_err]
namespace Share
variable (S : Share c x j) (ht : t ≤ stage c)
include S ht
theorem ph : Phase (16 * j + t) ∧ (16 * j + t) / 16 = j ∧ (16 * j + t) % 16 = t := by arith [S.lt, ht]
theorem ran (ok : vm_job d j ≠ 0) : Ran d (16 * j + t) := ⟨(S.ph ht).1, by rwa [(S.ph ht).2.1]⟩
theorem k_eq : (claim q c).k t = vm_k (16 * j + t) := by
  obtain ⟨a, b, e⟩ := S.ph ht
  --> a : Phase (16 * j + t);  b : (16 * j + t) / 16 = j;  e : (16 * j + t) % 16 = t
  rw [a.ok.1, b, e, S.shape]; /-> ⊢ (claim q c).k t = luck_k (vm_shape (vm_rf (vm_r0 c) / 16)) t -/ rfl
theorem static : (job q c j).Static (claim q c) t := by
  obtain ⟨P, e, m⟩ := S.ph ht
  --> P : Phase (16 * j + t);  e : (16 * j + t) / 16 = j;  m : (16 * j + t) % 16 = t
  have l := (t.sub_le 1).trans ht
  --> l : t - 1 ≤ stage c
  have g {s} (h : (job q c j).live (claim q c) t (.inr s)) :
      s.2 / 32 < vm_panels (16 * j + (t - 1)) ∧ s.1 * vm_panels (16 * j + (t - 1)) + s.2 / 32 < vm_gam (16 * j + t) := by
    rw [vm_gam, e, m, if_neg (not_or_intro h.1 (S.all t ht).1), Nat.add_sub_assoc (Nat.pos_of_ne_zero h.1)]
    --> ⊢ … ∧ … < vm_d j * vm_panels (16 * j + (t - Nat.succ 0))
    have k := (S.ph l).1.col (h.2.trans_eq (S.k_eq l))
    --> k : s.2 / 32 < vm_panels (16 * j + (t - 1))
    exact ⟨k, (Nat.add_lt_add_left k _).trans_le ((add_one_mul _ _).ge.trans (Nat.mul_le_mul_right _ (s.1.2.trans_le S.cd)))⟩
  have G {s} h := (P.gam (@g s h).2).1
  --> G : ∀ {s : Fin (vm_cd c) × ℕ}, Luck.Job.live (claim q c) (job q c j) t (Sum.inr s) → ↑s.1 * vm_panels (16 * j + (t - 1)) + s.2 / 32 < vm_size (16 * j + t)
  refine ⟨?_, ?_, ?_, sum_eta.trans (S.all t ht).2.2, ?_⟩ <;> try rw [S.k_eq ht]
  --> ⊢ (job q c j).top t ≤ (job q c j).top (t + 1) ∧ (job q c j).top (t + 1) ≤ 2 ^ 32
  · simp only [job, ← add_assoc]; /-> ⊢ 1088 * vm_top (16 * j + t) ≤ 1088 * vm_top (16 * j + t + 1) ∧ 1088 * vm_top (16 * j + t + 1) ≤ 2 ^ 32 -/ arith [P.ok]
  --> ⊢ ∀ (u : Node q ⊕ Fin (vm_cd c) × ℕ) (j_1 : ℕ), Luck.Job.live (claim q c) (job q c j) t u → j_1 < vm_k (16 * j + t) → (job q c j).top t ≤ (job q c j).addr t u j_1 ∧ (job q c j).addr t u j_1 < (job q c j).top (t + 1)
  · rintro (p | s) k h hk
    --> p : Node q;  k : ℕ;  h : Luck.Job.live (claim q c) (job q c j) t (Sum.inl p)
    --> hk : k < vm_k (16 * j + t)
    --> ⊢ (job q c j).top t ≤ (job q c j).addr t (Sum.inl p) k ∧ (job q c j).addr t (Sum.inl p) k < (job q c j).top (t + 1)
    exacts [P.slot_mem (ite_ne_right_iff.1 h).1.row.2.2 hk, P.slot_mem (G h) hk]
  --> ⊢ ∀ (u : Node q ⊕ Fin (vm_cd c) × ℕ) (j_1 : ℕ) (u' : Node q ⊕ Fin (vm_cd c) × ℕ) (j' : ℕ), Luck.Job.live (claim q c) (job q c j) t u → j_1 < vm_k (16 * j + t) → Luck.Job.live (claim q c) (job q c j) t u' → j' < vm_k (16 * j + t) → (job q c j).addr t u j_1 = (job q c j).addr t u' j' → u = u' ∧ j_1 = j'
  · have L {p} (h : (job q c j).live (claim q c) t (.inl p)) := (ite_ne_right_iff.1 h).1
    --> L : ∀ {p : Node q}, Luck.Job.live (claim q c) (job q c j) t (Sum.inl p) → In (16 * j + t) p
    rintro (p | s) k (p' | s') k' h - h' - e
    --> p : Node q;  k : ℕ;  p' : Node q;  k' : ℕ;  h : Luck.Job.live (claim q c) (job q c j) t (Sum.inl p)
    --> h' : Luck.Job.live (claim q c) (job q c j) t (Sum.inl p')
    --> e : (job q c j).addr t (Sum.inl p) k = (job q c j).addr t (Sum.inl p') k'
    --> ⊢ Sum.inl p = Sum.inl p' ∧ k = k'
    · obtain ⟨a, b, e⟩ := slot_inj e (L h).row.2.2 (L h').row.2.2
      --> a : vm_at (vm_blk ↑p.1 ↑p.2.fst) 0 + ↑p.2.snd / 32 = vm_at (vm_blk ↑p'.1 ↑p'.2.fst) 0 + ↑p'.2.snd / 32
      --> b : ↑p.2.snd % 32 = ↑p'.2.snd % 32;  e : k = k'
      exact ⟨congrArg _ ((L h).inj (L h') a b), e⟩
    --> p : Node q;  k : ℕ;  s' : Fin (vm_cd c) × ℕ;  k' : ℕ
    --> h : Luck.Job.live (claim q c) (job q c j) t (Sum.inl p)
    --> h' : Luck.Job.live (claim q c) (job q c j) t (Sum.inr s')
    --> e : (job q c j).addr t (Sum.inl p) k = (job q c j).addr t (Sum.inr s') k'
    --> ⊢ Sum.inl p = Sum.inr s' ∧ k = k'
    · arith [(slot_inj e (L h).row.2.2 (G h')).1, (L h).row, g h']
    --> s : Fin (vm_cd c) × ℕ;  k : ℕ;  p' : Node q;  k' : ℕ
    --> h : Luck.Job.live (claim q c) (job q c j) t (Sum.inr s)
    --> h' : Luck.Job.live (claim q c) (job q c j) t (Sum.inl p')
    --> e : (job q c j).addr t (Sum.inr s) k = (job q c j).addr t (Sum.inl p') k'
    --> ⊢ Sum.inr s = Sum.inl p' ∧ k = k'
    · arith [(slot_inj e (G h) (L h').row.2.2).1, (L h').row, g h]
    --> s : Fin (vm_cd c) × ℕ;  k : ℕ;  s' : Fin (vm_cd c) × ℕ;  k' : ℕ
    --> h : Luck.Job.live (claim q c) (job q c j) t (Sum.inr s)
    --> h' : Luck.Job.live (claim q c) (job q c j) t (Sum.inr s')
    --> e : (job q c j).addr t (Sum.inr s) k = (job q c j).addr t (Sum.inr s') k'
    --> ⊢ Sum.inr s = Sum.inr s' ∧ k = k'
    obtain ⟨a, b, e⟩ := slot_inj e (G h) (G h')
    --> a : ↑s.1 * vm_panels (16 * j + (t - 1)) + s.2 / 32 = ↑s'.1 * vm_panels (16 * j + (t - 1)) + s'.2 / 32
    --> b : s.2 % 32 = s'.2 % 32;  e : k = k'
    replace a := grid_inj a (g h).1 (g h').1
    --> a : ↑s.1 = ↑s'.1 ∧ s.2 / 32 = s'.2 / 32
    exact ⟨congrArg _ (Prod.ext (Fin.ext a.1) (by arith [a.2, b])), e⟩
  --> ⊢ ∀ (d d' : Draw), (∀ a < (job q c j).top (t + 1), Luck.dice d a = Luck.dice d' a) → ∀ (p : Node q), ∀ j_1 < vm_k (16 * j + t), (job q c j).x d t p j_1 = (job q c j).x d' t p j_1
  refine fun d d' h p k hk => ite_congr rfl (fun i => sum_eq fun l hl => ?_) fun _ => rfl
  --> d d' : Draw;  h : ∀ a < (job q c j).top (t + 1), Luck.dice d a = Luck.dice d' a;  p : Node q;  k : ℕ
  --> hk : k < vm_k (16 * j + t);  i : In (16 * j + t) p;  l : ℕ;  hl : l < vm_nl (vm_blk ↑p.1 ↑p.2.fst)
  --> ⊢ ↑(X d (vm_ph (vm_blk ↑p.1 ↑p.2.fst)) k (vm_at (vm_blk ↑p.1 ↑p.2.fst) l) ↑p.2.snd) * vm_two (vm_ex (vm_blk ↑p.1 ↑p.2.fst) + 28 * l + 12) = ↑(X d' (vm_ph (vm_blk ↑p.1 ↑p.2.fst)) k (vm_at (vm_blk ↑p.1 ↑p.2.fst) l) ↑p.2.snd) * vm_two (vm_ex (vm_blk ↑p.1 ↑p.2.fst) + 28 * l + 12)
  have := (P.slot_mem (i.ph ▸ i.live.row hl i.lt).2.2 hk).2
  --> this : slot (16 * j + t) k (vm_at (vm_blk ↑p.1 ↑p.2.fst) l) ↑p.2.snd < 1088 * vm_top (16 * j + t + 1)
  rw [i.ph, X, X, sd, sd, mem_causal fun a ha => h a ?_]
  --> a : ℕ
  --> ha : a < 2 * (vm_addr (16 * j + t) (vm_at (vm_blk ↑p.1 ↑p.2.fst) l + ↑p.2.snd / 32) k + ↑p.2.snd % 32 / 2) + 2
  --> ⊢ a < (job q c j).top (t + 1)
  simp only [job, slot, ← add_assoc (16 * j)] at this ⊢
  --> this : 2 * vm_addr (16 * j + t) (vm_at (vm_blk ↑p.1 ↑p.2.fst) l + ↑p.2.snd / 32) k + ↑p.2.snd % 32 < 1088 * vm_top (16 * j + t + 1)
  --> ⊢ a < 1088 * vm_top (16 * j + t + 1)
  arith [this, ha]
theorem step (ok : vm_job d j ≠ 0) (hk : k < vm_k (16 * j + t)) : letI r := job q c j
    |r.x d t p k - (∑ y, W 0 p y * r.x d t y k + r.mix (claim q c) d t p k + r.ν t p * Luck.noise d (r.addr t (.inl p) k))| ≤ r.η t p * r.ν t p := by
  suffices e : ∑ y, W 0 p y * (job q c j).x d t y k + (job q c j).mix (claim q c) d t p k =
      cut (16 * j + t) (rhs fun σ u y => shifted d k σ (vm_blk u y.1) y.2) p by
    --> e : ∑ y, W 0 p y * (job q c j).x d t y k + Luck.Job.mix (claim q c) (job q c j) d t p k = cut (16 * j + t) (rhs fun σ u y => shifted d k σ (vm_blk u ↑y.fst) ↑y.snd) p
    rw [e]
    --> ⊢ |(job q c j).x d t p k - (cut (16 * j + t) (rhs fun σ u y => shifted d k σ (vm_blk u ↑y.fst) ↑y.snd) p + …)| ≤ …
    by_cases h : In (16 * j + t) p <;> simp only [job, cut, h, ↓reduceIte, noise_eq, Sum.elim_inl]
    --> h : In (16 * j + t) p
    --> ⊢ |val d (vm_blk ↑p.1 ↑p.2.fst) k ↑p.2.snd - (rhs (fun σ u y => …) (↑p.1) p.2 + ↑(vm_amp (page ↑p.1 ↑p.2.fst ↑p.2.snd)) * vm_two (vm_ex (vm_blk ↑p.1 ↑p.2.fst)) * ↑(gauss d (slot (16 * j + t) k (vm_at (vm_blk ↑p.1 ↑p.2.fst) 0) ↑p.2.snd)))| ≤ vm_eta (page ↑p.1 ↑p.2.fst ↑p.2.snd) * (↑(vm_amp (page ↑p.1 ↑p.2.fst ↑p.2.snd)) * vm_two (vm_ex (vm_blk ↑p.1 ↑p.2.fst)))
    · have := h.live.step (d := d) (h.ph.symm ▸ S.ran ht ok) h.lt (h.ph.symm ▸ hk) (P := page p.1 p.2.1 p.2.2) rfl
      --> this : |val d (vm_blk ↑p.1 ↑p.2.fst) k ↑p.2.snd - (total d (↑p.1) (↑p.2.fst) k ↑p.2.snd + ↑(vm_amp (page ↑p.1 ↑p.2.fst ↑p.2.snd)) * vm_two (vm_ex (vm_blk ↑p.1 ↑p.2.fst)) * ↑(gauss d (slot (vm_ph (vm_blk ↑p.1 ↑p.2.fst)) k (vm_at (vm_blk ↑p.1 ↑p.2.fst) 0) ↑p.2.snd)))| ≤ vm_eta (page ↑p.1 ↑p.2.fst ↑p.2.snd) * (↑(vm_amp (page ↑p.1 ↑p.2.fst ↑p.2.snd)) * vm_two (vm_ex (vm_blk ↑p.1 ↑p.2.fst)))
      simp only [total, h.q, h.ph, ← sum_ix] at this
      --> this : |… - (∑ x ∈ range (vm_nt ↑p.1), Prog.coef (↑p.1) x * ∑ y, fac (vm_ta (vm_t0 ↑p.1 + x)) ↑p.2.fst ↑p.2.snd ↑y.fst ↑y.snd * shifted d k (letter (vm_ta (vm_t0 ↑p.1 + x))) (vm_blk (vm_tb (vm_t0 ↑p.1 + x)) ↑y.fst) ↑y.snd + … * ↑(gauss d (slot (16 * j + t) k (vm_at (vm_blk ↑p.1 ↑p.2.fst) 0) ↑p.2.snd)))| ≤ …
      exact this
    --> h : ¬In (16 * j + t) p
    --> ⊢ |0 - (0 + 0 * ↑(gauss d (slot (16 * j + t) k (vm_at (vm_blk ↑p.1 ↑p.2.fst) 0) ↑p.2.snd)))| ≤ 0 * 0
    · simp
  rw [cut_rhs _ (by arith [S.lt]) (S.all t ht).2.1 fun σ r _ e => by simp [e, shifted, val, vm_nl]]
  --> ⊢ … = ∑ r, W 0 p r * cut (16 * j + t) (fun u y => shifted d k 0 (vm_blk u ↑y.fst) ↑y.snd) r + ∑ s, ∑ r, W (↑s + 1) p r * cut (16 * j + t - 1) (fun u y => shifted d k (↑s + 1) (vm_blk u ↑y.fst) ↑y.snd) r
  refine congrArg _ ?_
  --> ⊢ Luck.Job.mix (claim q c) (job q c j) d t p k = ∑ s, ∑ r, W (↑s + 1) p r * cut (16 * j + t - 1) (fun u y => shifted d k (↑s + 1) (vm_blk u ↑y.fst) ↑y.snd) r
  obtain _ | t := t
  --> ht : 0 ≤ stage c;  hk : k < vm_k (16 * j + 0)
  --> ⊢ Luck.Job.mix (claim q c) (job q c j) d 0 p k = ∑ s, ∑ r, W (↑s + 1) p r * cut (16 * j + 0 - 1) … r
  · simp [Luck.Job.mix, cut_before]
  --> ht : t + 1 ≤ stage c;  hk : k < vm_k (16 * j + (t + 1))
  --> ⊢ Luck.Job.mix (claim q c) (job q c j) d (t + 1) p k = ∑ s, ∑ r, W (↑s + 1) p r * cut (16 * j + (t + 1) - 1) … r
  rw [Luck.Job.mix, if_neg t.succ_ne_zero, Nat.add_one_sub_one, Nat.add_succ_sub_one, S.k_eq (Nat.le_of_succ_le ht)]
  --> ⊢ (claim q c).g (t + 1) * ∑ s, ∑ i ∈ range (vm_k (16 * j + t)), (∑ q_1, (claim q c).C s p q_1 * (job q c j).x d t q_1 i) * Luck.noise d ((job q c j).addr (t + 1) (Sum.inr (s, i)) k) = ∑ s, ∑ r, W (↑s + 1) p r * cut (16 * j + t) … r
  simp only [mul_sum, sum_mul]
  --> ⊢ ∑ x, ∑ x_1 ∈ range (vm_k (16 * j + t)), ∑ i, (claim q c).g (t + 1) * ((claim q c).C x p i * (job q c j).x d t i x_1 * Luck.noise d ((job q c j).addr (t + 1) (Sum.inr (x, x_1)) k)) = …
  refine sum_congr rfl fun s _ => sum_comm.trans (sum_congr rfl fun y _ => ?_)
  --> s : Fin (vm_cd c);  x✝¹ : s ∈ univ;  y : Node q;  x✝ : y ∈ univ
  --> ⊢ ∑ x ∈ range (vm_k (16 * j + t)), (claim q c).g (t + 1) * ((claim q c).C s p y * (job q c j).x d t y x * Luck.noise d ((job q c j).addr (t + 1) (Sum.inr (s, x)) k)) = W (↑s + 1) p y * cut (16 * j + t) … y
  by_cases h : In (16 * j + t) y <;> simp [job, claim, cut, h, noise_eq]
  --> h : In (16 * j + t) y
  --> ⊢ ∑ x ∈ range (vm_k (16 * j + t)), 256⁻¹ * (W (↑s + 1) p y * val d (vm_blk ↑y.1 ↑y.2.fst) x ↑y.2.snd * ↑(gauss d (slot (16 * j + (t + 1)) k (↑s * vm_panels (16 * j + t)) x))) = W (↑s + 1) p y * shifted d k (↑s + 1) (vm_blk ↑y.1 ↑y.2.fst) ↑y.2.snd
  simp [shifted, h.ph, mul_sum, add_assoc]
  --> ⊢ … = ∑ i ∈ range (vm_k (16 * j + t)), W (↑s + 1) p y * (256⁻¹ * (val d (vm_blk ↑y.1 ↑y.2.fst) i ↑y.2.snd * ↑(gauss d (slot (16 * j + (t + 1)) k (↑s * vm_panels (16 * j + t)) i))))
  exact sum_eq fun _ _ => by ring
omit ht in
theorem good (hc : c < vm_nc) (hq : vm_q (vm_nv + c) = q) (ok : vm_job d j ≠ 0) : (job q c j).Good (claim q c) d ∧ (job q c j).tr (claim q c) d ≤ vm_tr x (vm_job d j) := by
  have e := (S.ph le_rfl).2.1
  --> e : (16 * j + stage c) / 16 = j
  have h := S.rf ▸ S.rc ▸ ((job_spec _ _ ok).2 x S.lt.1).neg_resolve_left (S.rf ▸ e)
  --> h : PartOk (mem d j) x (vm_nv + c) (16 * j + stage c) (vm_tr x (vm_job d j))
  have := psd_of (A := (job q c j).gram (claim q c) d) h.2 h.1 (fun _ _ => sum_congr rfl fun _ _ => mul_comm ..) fun i hi k hk => ?_
  --> this : (psd (vm_k (16 * j + stage c)) fun i j_1 => (if i = j_1 then vm_op (vm_rc x) else 0) - Luck.Job.gram (claim q c) (job q c j) d i j_1) ∧ ∑ j_1 ∈ range (vm_k (16 * j + stage c)), Luck.Job.gram (claim q c) (job q c j) d j_1 j_1 ≤ vm_tr x (vm_job d j)
  · rw [S.rc, ← S.k_eq (q := q) le_rfl] at this
    --> this : (psd ((claim q c).k (stage c)) fun i j_1 => (if i = j_1 then vm_op c else 0) - …) ∧ ∑ j_1 ∈ range ((claim q c).k (stage c)), … ≤ vm_tr x (vm_job d j)
    exact ⟨⟨fun _ => S.static, fun t ht p k hk => S.step ht ok (hk.trans_eq (S.k_eq ht)), this.1⟩, this.2⟩
  --> i : ℕ;  hi : i < vm_k (16 * j + stage c);  k : ℕ;  hk : k ≤ i
  --> ⊢ (if i < k then 0 else ∑ n ∈ range (vm_nt (vm_nv + c)), ∑ I ∈ range eng_G, if vm_ph (vm_blk ((fun n => vm_tb (vm_t0 (vm_nv + c) + n)) n) I) = 16 * j + stage c then gram (mem d j) (vm_blk ((fun n => vm_tb (vm_t0 (vm_nv + c) + n)) n) I) i k else 0) = Luck.Job.gram (claim q c) (job q c j) d i k
  let V b i k r := if vm_ph b = 16 * j + stage c then val d b i r * val d b k r else 0
  have Q n hn := ((claim_ok hc).2.2.2 n hn).2.1.trans hq
  --> Q : ∀ n < vm_nt (vm_nv + c), vm_q (vm_tb (vm_t0 (vm_nv + c) + n)) = q
  refine (if_neg hk.not_gt).trans (((sum_eq fun n hn => ?_).trans (sum_outs hc fun v x => V (vm_blk v x.1) i k x.2).symm).trans (sum_congr rfl fun p m => ?_))
  --> n : ℕ;  hn : n < vm_nt (vm_nv + c)
  --> ⊢ (∑ I ∈ range eng_G, …) = ∑ x, V (vm_blk (vm_tb (vm_t0 (vm_nv + c) + n)) ↑x.fst) i k ↑x.snd
  · rw [sum_ix fun I => V (vm_blk _ I) i k]
    --> ⊢ … = ∑ K ∈ range eng_G, ∑ k_1 ∈ range (eng_dim q K), V (vm_blk (vm_tb (vm_t0 (vm_nv + c) + n)) K) i k k_1
    refine sum_eq fun I hI => .trans (ite_congr rfl (fun h => ?_) fun _ => rfl) (ite_sum_zero ..)
    --> I : ℕ;  hI : I < eng_G
    --> h : vm_ph (vm_blk ((fun n => vm_tb (vm_t0 (vm_nv + c) + n)) n) I) = 16 * j + stage c
    --> ⊢ … = ∑ x ∈ range (eng_dim q I), val d (vm_blk (vm_tb (vm_t0 (vm_nv + c) + n)) I) i x * val d (vm_blk (vm_tb (vm_t0 (vm_nv + c) + n)) I) k x
    have := (Live.mk ((claim_ok hc).2.2.2 n hn).1 hI rfl (live_of h S.lt.2.1)).gram (d := d) (i := i) (j := k)
    rw [h, e, Q n hn] at this
    --> this : Ran d (16 * j + stage c) → i < vm_k (16 * j + stage c) → k < vm_k (16 * j + stage c) → gram (mem d j) (vm_blk (vm_tb (vm_t0 (vm_nv + c) + n)) I) i k = ∑ r ∈ range (eng_dim q I), val d (vm_blk (vm_tb (vm_t0 (vm_nv + c) + n)) I) i r * val d (vm_blk (vm_tb (vm_t0 (vm_nv + c) + n)) I) k r
    exact this (S.ran le_rfl ok) hi (hk.trans_lt hi)
  --> p : Node q;  m : p ∈ (claim q c).out
  --> ⊢ V (vm_blk ↑p.1 ↑p.2.fst) i k ↑p.2.snd = (job q c j).x d (claim q c).n p i * (job q c j).x d (claim q c).n p k
  obtain ⟨n, hn, m⟩ := (mem_filter.1 (mem_product.1 m).1).2
  --> n : ℕ;  hn : n < vm_nt (vm_nv + c);  m : vm_tb (vm_t0 (vm_nv + c) + n) = ↑p.1
  have : In (16 * j + stage c) p ↔ _ := ⟨In.ph, fun h => ⟨m ▸ Q n hn, ⟨p.1.2, p.2.1.2, rfl, live_of h S.lt.2.1⟩, h⟩⟩
  --> this : In (16 * j + stage c) p ↔ vm_ph (vm_blk ↑p.1 ↑p.2.fst) = 16 * j + stage c
  simp only [job, claim, cut, this, V, ite_zero_mul_ite_zero, and_self]
end Share
theorem Solves.bound {U : ℕ → Thin q} (hU : Solves U) {luck} (run : Lucky luck) (hc : c < vm_nc) (hq : vm_q (vm_nv + c) = q) :
    ∑ n ∈ range (vm_nt (vm_nv + c)), mass (U (vm_tb (vm_t0 (vm_nv + c) + n))) ≤ vm_bound luck c := by
  obtain ⟨⟨ε, op, b⟩, ⟨n12, nr, -⟩, side, out⟩ := claim_ok hc
  --> ε : 0 < vm_eps c;  op : 0 < vm_op c;  n12 : vm_rf (vm_r0 c) % 16 < 12;  nr : vm_nr c ≤ 256
  --> side : ∀ n < vm_nr c, vm_shareOk c n (vm_rf (vm_r0 c + n)) (vm_rf (vm_r0 c)) = 1 ∧ vm_side (vm_rf (vm_r0 c + n) / 16) = vm_side (vm_rf (vm_r0 c) / 16)
  --> out : ∀ n < vm_nt (vm_nv + c), vm_tb (vm_t0 (vm_nv + c) + n) < vm_nv ∧ vm_q (vm_tb (vm_t0 (vm_nv + c) + n)) = vm_q (vm_nv + c) ∧ (∀ i < n, vm_tb (vm_t0 (vm_nv + c) + i) ≠ vm_tb (vm_t0 (vm_nv + c) + n)) ∧ ∀ I < eng_G, vm_outOk c (vm_tb (vm_t0 (vm_nv + c) + n)) I = 1
  obtain ⟨pos, le⟩ := b luck run.1
  --> pos : 0 < (fun i => luck_bound (vm_shape (vm_rf (vm_r0 c) / 16)) (vm_rf (vm_r0 c) % 16) (vm_nats (vm_side (vm_rf (vm_r0 c) / 16) % 4) i) (vm_eps c) (vm_op c) (vm_total c)) (vm_pick luck (vm_side (vm_rf (vm_r0 c) / 16) % 4))
  --> le : (fun i => luck_bound (vm_shape (vm_rf (vm_r0 c) / 16)) (vm_rf (vm_r0 c) % 16) (vm_nats (vm_side (vm_rf (vm_r0 c) / 16) % 4) i) (vm_eps c) (vm_op c) (vm_total c)) (vm_pick luck (vm_side (vm_rf (vm_r0 c) / 16) % 4)) ≤ vm_bound luck c
  replace run := run.2 _ (Nat.mod_lt (vm_side (vm_rf (vm_r0 c) / 16)) four_pos)
  --> run : vm_nats (vm_side (vm_rf (vm_r0 c) / 16) % 4) (vm_pick luck (vm_side (vm_rf (vm_r0 c) / 16) % 4)) < 200 ∧ luck_risk (vm_nats (vm_side (vm_rf (vm_r0 c) / 16) % 4) (vm_pick luck (vm_side (vm_rf (vm_r0 c) / 16) % 4))) < law.real (hull {d | vm_run d = 1 ∧ True} (vm_side (vm_rf (vm_r0 c) / 16) % 4))
  let J (n : Fin (vm_nr c)) := vm_rf (vm_r0 c + n) / 16
  have S n : Share c _ (J n) := share hc n.2
  --> S : ∀ (n : Fin (vm_nr c)), Share c (vm_r0 c + ↑n) (J n)
  have good d (h : vm_run d = 1) :=
    have h := test.1 ((vm_run.eq_1 d).symm.trans h)
    have g n := (S n).good (d := Chance.part d (J n)) hc hq (h.1 _ (S n).lt.2.2.1)
    And.intro (fun n => (g n).1) ((sum_le_sum (s := univ) fun n _ => (g n).2).trans (c := vm_total c) ((sum_range _).ge.trans (h.2 c hc) :))
  --> good : ∀ (d : Draw), vm_run d = 1 → (∀ (n : Fin (vm_nr c)), Luck.Job.Good (claim q c) (job q c (J n)) (part d (J n))) ∧ ∑ i, Luck.Job.tr (claim q c) (job q c (J i)) (part d (J i)) ≤ vm_total c
  let Y : Finset (Node q) := {y | vm_id y.1 ≠ 0 ∧ ∃ n, In (16 * J n) y}
  choose id n hy using fun y : Y => (mem_filter.1 y.2).2
  --> id : ∀ (y : ↥Y), vm_id ↑(↑y).1 ≠ 0;  n : ↥Y → Fin (vm_nr c);  hy : ∀ (y : ↥Y), In (16 * J (n y)) ↑y
  refine le_trans ?_ ((Luck.main F.luck (claim q c) (fun n : Fin _ => job q c (J n)) (by simpa)
    (.of_lt_imp_ne fun a b l (e : J a = J b) => (share_ok hc b.2).2.1 a l (by rw [(S a).rf, (S b).rf, e])) (·.1) (fun _ _ => W_lt) ε op
    run.1 (run.2.trans_le (MeasureTheory.measureReal_mono fun e ⟨d, h, k⟩ => by
      --> e : Draw;  x✝ : e ∈ hull {d | vm_run d = 1 ∧ True} (vm_side (vm_rf (vm_r0 c) / 16) % 4);  d : Draw
      --> h : d ∈ {d | vm_run d = 1 ∧ True}
      --> k : ∀ (j : ℕ), vm_side j % 4 = vm_side (vm_rf (vm_r0 c) / 16) % 4 → part e j = part d j
      --> ⊢ e ∈ {d | (∀ (κ : Fin (vm_nr c)), Luck.Job.Good (claim q c) (job q c (J κ)) (part d (job q c (J κ)).seed)) ∧ ∑ κ, Luck.Job.tr (claim q c) (job q c (J κ)) (part d (job q c (J κ)).seed) ≤ (claim q c).tr}
      have k (n) : Chance.part e (job q c (J n)).seed = Chance.part d (J n) := k _ (congrArg (· % 4) (side n n.2).2)
      simpa only [Set.mem_ofPred, k] using! good d h.1)) pos (a := 256⁻¹) (Y := Y) Subtype.val_injective
    (fun y => ⟨n y, pow_le_pow_left₀ (by norm_num) ?_ 2⟩) (fun y w => resp U y (w.map Fin.val)) (fun y => hU.nil (hy y) (id y))
    fun y s w l => hU.cons (hy y) (id y) s _ ((S _).all _ (by rwa [List.length_map])).2.1).trans le)
  on_goal 2 =>
    --> y : ↥Y  ⊢ 256⁻¹ ≤ (job q c (J (n y))).ν 0 ↑y
    simp only [job, cut, add_zero, if_pos (hy y), page, (hy y).ph]
    --> ⊢ 256⁻¹ ≤ ↑(vm_amp (vm_p0 (16 * J (n y)) + (vm_at (vm_blk ↑(↑y).1 ↑(↑y).2.fst) 0 + ↑(↑y).2.snd / 32))) * vm_two (vm_ex (vm_blk ↑(↑y).1 ↑(↑y).2.fst))
    linarith only [(hy y).tile.2.1.resolve_left (id y)]
  --> ⊢ … ≤ (256 * 256⁻¹ * ∏ t ∈ range (claim q c).n, 256 * (claim q c).g (t + 1)) ^ 2 * ∑ y, ∑ w, ∑ p ∈ (claim q c).out, resp U (↑y) (List.map Fin.val (List.ofFn w)) p ^ 2
  rw [show 256 * _ * _ = (1 : ℝ) by simp [claim], one_pow, one_mul, sum_comm_cycle]
  --> ⊢ … ≤ ∑ z ∈ (claim q c).out, ∑ x, ∑ y, resp U (↑x) (List.map Fin.val (List.ofFn y)) z ^ 2
  have e (u : Thin q) : mass u = _ := sum_comm
  --> e : ∀ (u : Thin q), mass u = ∑ y, ∑ x ∈ u.support, ∑ j, u x y j ^ 2
  rw [sum_eq fun _ _ => e _, ← sum_outs hc fun v x => ∑ w ∈ (U v).support, ∑ z, U v w x z ^ 2]
  --> ⊢ ∑ p ∈ outs q (vm_nv + c), ∑ w ∈ (U ↑p.1).support, ∑ z, (U ↑p.1) w p.2 z ^ 2 ≤ …
  refine sum_le_sum fun p m => ?_
  --> p : Node q;  m : p ∈ outs q (vm_nv + c)
  --> ⊢ … ≤ ∑ x, ∑ y, resp U (↑x) (List.map Fin.val (List.ofFn y)) p ^ 2
  obtain ⟨n, hn, m⟩ := (mem_filter.1 (mem_product.1 m).1).2
  --> hy : ∀ (y : ↥Y), In (16 * J (n✝ y)) ↑y;  n : ℕ;  hn : n < vm_nt (vm_nv + c)
  --> m : vm_tb (vm_t0 (vm_nv + c) + n) = ↑p.1
  obtain ⟨-, a, -, b⟩ := m ▸ out n hn
  --> a : vm_q ↑p.1 = vm_q (vm_nv + c);  b : ∀ I < eng_G, vm_outOk c (↑p.1) I = 1
  refine hU.mass_le J Y (a.trans hq) n12 ((pass (b _ p.2.1.2) (vm_outOk.eq_def ..)).imp_right fun h => ?_) (fun n t l => ((S n).all t l).2.1)
    fun n y a b => mem_filter.2 ⟨mem_univ _, b, n, a⟩
  --> h : (∑ n ∈ range (vm_nr c), if vm_rf (vm_r0 c + n) = vm_ph (vm_blk ↑p.1 ↑p.2.fst) then 1 else 0) ≠ 0
  --> ⊢ ∃ n, 0 < J n ∧ vm_ph (vm_blk ↑p.1 ↑p.2.fst) = 16 * J n + (claim q c).n
  obtain ⟨n, -, h⟩ := exists_ne_zero_of_sum_ne_zero ((sum_range _).symm.trans_ne h)
  --> hy : ∀ (y : ↥Y), In (16 * J (n✝¹ y)) ↑y;  hn : n✝ < vm_nt (vm_nv + c)
  --> m : vm_tb (vm_t0 (vm_nv + c) + n✝) = ↑p.1;  n : Fin (vm_nr c)
  --> h : (if vm_rf (vm_r0 c + ↑n) = vm_ph (vm_blk ↑p.1 ↑p.2.fst) then 1 else 0) ≠ 0
  exact ⟨n, (S n).lt.2.1, (ite_ne_right_iff.1 h).1.symm.trans (S n).rf⟩
end
end Neel.Vm
end
section -- Vm.Main
namespace Neel.Vm
run_prune
open Finset Numerics Eng Api
noncomputable section
theorem two_eq (e) : vm_two e = two e := ((zpow_sub₀ two_ne_zero _ _).trans (congrArg₂ _ (zpow_natCast ..) (zpow_ofNat ..))).symm
variable (q v ty N : ℕ) (c : ℕ → ℝ) (a b : ℕ → ℕ) (z : ℕ → ℕ → ℕ → ℕ → ℕ) (e : ℕ → ℕ → ℕ) {V : Type} [AddCommGroup V] [Module ℝ V]
variable {q v ty N c a b z e} {val : ℕ → Val q} {X : Val q} {m n t : ℕ}
theorem TermsOk.listed {P} {X : V} (h : TermsOk q v ty N c a b) (T : Terms P N c a b X) : Listed q v ty (fun n => c (vm_tu (vm_t0 v + n))) P X := by
  obtain ⟨A, rfl, T⟩ := T
  --> A : ℕ → V;  T : ∀ (t : ℕ), P (a t) (b t) (A t)
  --> ⊢ Listed q v ty (fun n => c (vm_tu (vm_t0 v + n))) P (∑ t ∈ range N, c t • A t)
  refine ⟨fun n => A (vm_tu (vm_t0 v + n)), .symm ?_, fun n l => ⟨_, _, T _, by simpa [h.1 n l, l] using h.2 _ (h.1 n l).1⟩⟩
  --> ⊢ ∑ n ∈ range (vm_nt v), (fun n => c (vm_tu (vm_t0 v + n))) n • (fun n => A (vm_tu (vm_t0 v + n))) n = ∑ t ∈ range N, c t • A t
  have k n l := h.1 n (mem_range.1 l)
  --> k : ∀ n ∈ range (vm_nt v), vm_tu (vm_t0 v + n) < N ∧ vm_ti v (vm_tu (vm_t0 v + n)) = n
  refine sum_of_injOn _ (Set.LeftInvOn.injOn fun n l => (k n l).2) (fun n l => mem_range.2 (k n l).1) (fun u l n => ?_) fun _ _ => rfl
  --> u : ℕ;  l : u ∈ range N;  n : u ∉ (fun n => vm_tu (vm_t0 v + n)) '' ↑(range (vm_nt v))
  --> ⊢ c u • A u = 0
  exact smul_eq_zero_of_left ((if_neg fun k => n ⟨_, mem_range.2 k.1, k.2⟩).mp (h.2 u (mem_range.1 l))) _
theorem Api.Holds.linked (H : Holds val ty N c a b z e X) (ok : ValueOk q v ty N c a b e) : ∃ c, Linked v c val X := by
  obtain ⟨h, n, i, k⟩ | ⟨-, h, i, k⟩ := ite_prop_iff_or.1 ok
  --> h : ty = 4 ∧ v < vm_nv;  n : vm_nt v = 0;  i : vm_id v = N + 1
  --> k : ∀ I < eng_G, min (vm_blk v I) 1 = min (e I I) 1
  · refine ⟨0, fun _ => ⟨0, ⟨0, by rw [n]; rfl, by arith [n]⟩, ?_⟩, absurd h.2⟩
    --> x✝ : v < vm_nv
    --> ⊢ X.thin = 0 + if vm_id v = 0 then 0 else source q (vm_id v - 1) fun x => vm_blk v x ≠ 0
    have (I : Fin eng_G) : vm_blk v I = 0 ↔ e I I = 0 := by arith [k I I.2]
    simp [H.src h.1, i, source, this]
  --> h : ty = if v < vm_nv then 1 else 5;  i : vm_id v = 0;  k : TermsOk q v ty N c a b
  refine ⟨fun n => c (vm_tu (vm_t0 v + n)), fun l => ?_, fun l => ?_⟩ <;> simp only [l, ↓reduceIte] at h <;> subst h
  --> l : v < vm_nv;  H : Holds val 1 N c a b z e X;  ok : ValueOk q v 1 N c a b e
  --> k : TermsOk q v 1 N c a b
  --> ⊢ ∃ u, Listed q v 1 (fun n => c (vm_tu (vm_t0 v + n))) (Is val) u ∧ X.thin = u + if vm_id v = 0 then 0 else source q (vm_id v - 1) fun x => vm_blk v x ≠ 0
  exacts [⟨_, k.listed (H.node rfl), by rw [if_pos i, add_zero]⟩, k.listed (H.claim rfl)]
theorem ix_eq {x y : Ix q} : x = y ↔ x.1.1 = y.1 ∧ x.2.1 = y.2 :=
  ⟨by rintro rfl; simp, fun h => Sigma.ext (Fin.ext h.1) ((Fin.heq_ext_iff (congrArg _ h.1)).2 h.2)⟩
theorem Api.Holds.leaf (H : Holds val ty N c a b z e X) (ok : ∀ I < eng_G, ∀ J < eng_G, LeafOk q ty z e I J (vm_ob (4 * m) I J / 2)) :
    X.mat = held vm_raw q m := by
  ext x y
  --> x y : Ix q  ⊢ X.mat x y = held vm_raw q m x y
  obtain ⟨t, h⟩ := ok _ x.1.2 _ y.1.2
  --> t : ty / 2 = 1
  have : X.mat x y = num (if x.1.1 = y.1 ∧ x.2.1 = y.2 ∨ ty = 2 then z x.1 x.2 y.1 y.2 else 18014398509481984) (if x.1.1 = y.1 ∨ ty = 2 then e x.1 y.1 else 0) := by
    obtain t | t : ty = 2 ∨ ty = 3 := by arith [t]
    · simp [H.full t, t, Eng.leaf]
    by_cases k : x = y
    --> k : x = y
    · subst k; /-> ⊢ X.mat x x = num (if ↑x.fst = ↑x.fst ∧ ↑x.snd = ↑x.snd ∨ ty = 2 then z ↑x.fst ↑x.snd ↑x.fst ↑x.snd else 18014398509481984) (if ↑x.fst = ↑x.fst ∨ ty = 2 then e ↑x.fst ↑x.fst else 0) -/ simp [H.diag t, dleaf]
    --> k : ¬x = y
    · norm_num [H.diag t, t, dleaf, ← ix_eq, k, num]
  rw [this, held, Eng.leaf, Matrix.of_apply]
  by_cases p : eng_pos (eng_ms m) x.1 y.1 = 0 <;> simp [vm_ob, show 4 * m % 2 = 0 ∧ 4 * m / 2 % 2 = 0 by arith [], p, -ite_eq_right_iff] at h
  --> p : eng_pos (eng_ms m) ↑x.fst ↑y.fst = 0
  --> h : (if ↑x.fst = ↑y.fst ∨ ty = 2 then e ↑x.fst ↑y.fst else 0) = 0  ⊢ (long)
  · simp only [num, h, p, if_true]
  --> p : ¬eng_pos (eng_ms m) ↑x.fst ↑y.fst = 0
  --> h : (if ↑x.fst = ↑y.fst ∨ ty = 2 then e ↑x.fst ↑y.fst else 0) = vm_e (eng_mb m + eng_pos (eng_ms m) ↑x.fst ↑y.fst) ∧ ∀ i < eng_dim q ↑x.fst, ∀ j < eng_dim q ↑y.fst, vm_cut (vm_raw (eng_mb m + eng_pos (eng_ms m) ↑x.fst ↑y.fst) i j) (vm_mask (eng_mb m + eng_pos (eng_ms m) ↑x.fst ↑y.fst) (i / 32) (j / 32)) = if ↑x.fst = ↑y.fst ∧ i = j ∨ ty = 2 then z (↑x.fst) i (↑y.fst) j else 18014398509481984
  --> ⊢ (long)
  · rw [h.1, h.2 _ x.2.2 _ y.2.2, if_neg p]
theorem fac_odd (h : ¬t % 2 = 0) (x y : Ix q) : fac t x.1 x.2 y.1 y.2 = (1 : Mat q) x y := by
  simp [fac, ob_odd h, h, Matrix.one_apply, ix_eq, ite_and]
theorem fac_even [Prog] {Z} (hv : v < vm_nv) (hn : n < vm_nt v) (e : vm_ta (vm_t0 v + n) = t) (h : t % 2 = 0)
    (hZ : ∀ g, vm_nin ≤ t / 4 ∨ g < vm_ng → vm_raw g = Z g) (x y : Ix q) : fac t x.1 x.2 y.1 y.2 = turn (t / 2) (held Z q (t / 4)) x y := by
  have k o := ((Edge.mk hv hn x.1.2 y.1.2 e o).even h).2.2.imp_right fun h => hZ _ h.1
  --> k : vm_ob t ↑x.fst ↑y.fst ≠ 0 → vm_e (vm_ob t ↑x.fst ↑y.fst / 2) ≠ 0 ∧ vm_raw (vm_ob t ↑x.fst ↑y.fst / 2) = Z (vm_ob t ↑x.fst ↑y.fst / 2)
  have : t % 4 = 0 ↔ t / 2 % 2 = 0 := by arith [h]
  obtain e | e := (t / 2).mod_two_eq_zero_or_one <;>
    simp only [fac, vm_ob, h, this, e, turn, held, leaf, Matrix.transpose_apply, Matrix.of_apply, zero_ne_one, one_ne_zero, ↓reduceIte] at k ⊢ <;>
    generalize eng_pos _ _ _ = p at k ⊢ <;> by_cases h : p = 0 <;> simp [h, Nat.mul_add_div] at k <;> norm_num [h, k, Nat.mul_add_div, num, vm_num, mask, two_eq]
variable (pick : ∀ q, ℕ → ℕ → Val q) (leaves : ∀ m < vm_nm, m < vm_nin ∨ (pick (vm_mq m) (vm_mk m % 256) (vm_mk m / 256)).mat = held vm_raw _ m)
include leaves
theorem apply_eq [Prog] {c a b} (hv : v < vm_nv) (hn : n < vm_nt v) (e : vm_ta (vm_t0 v + n) = t) (h : vm_same q (vm_t0 v + n) 1 c a b = 1) (u) :
    ∃ A : Mat q, (∀ x y : Ix q, fac t x.1 x.2 y.1 y.2 = A x y) ∧ apply (keyed (pick q)) (a % 8) (a / 8) u = A • shift (letter t) u := by
  replace h := ((if_neg (by decide)).mp (pass h (vm_same.eq_def ..)).2.2.2).2
  --> h : if a % 8 = 1 then vm_ta (vm_t0 v + n) = 1 else if a % 8 = 2 then vm_ta (vm_t0 v + n) = 2 * (a / 8) + 3 else if a % 8 < 6 then vm_ta (vm_t0 v + n) = 4 * (eng_in q (a / 8) / 2) + 2 * ((eng_in q (a / 8) + a) % 2) ∧ eng_in q (a / 8) / 2 < vm_nin else vm_ta (vm_t0 v + n) % 4 = 2 * (a % 2) ∧ vm_nin ≤ vm_ta (vm_t0 v + n) / 4 ∧ vm_mq (vm_ta (vm_t0 v + n) / 4) = q ∧ vm_mk (vm_ta (vm_t0 v + n) / 4) = a / 8
  rw [e] at h
  --> h : if a % 8 = 1 then t = 1 else if a % 8 = 2 then t = 2 * (a / 8) + 3 else if a % 8 < 6 then t = … ∧ eng_in q (a / 8) / 2 < vm_nin else t % 4 = 2 * (a % 2) ∧ vm_nin ≤ t / 4 ∧ vm_mq (t / 4) = q ∧ vm_mk (t / 4) = a / 8
  rw [apply, factor]
  --> ⊢ ∃ A, … ∧ (if a % 8 = 1 then u else if a % 8 = 2 then mix (a / 8) u else turn (a % 8) (if a % 8 < 6 then input q (a / 8) else (keyed (pick q) (a / 8)).mat) • u) = A • shift (letter t) u
  split_ifs at h ⊢
  --> h✝ : a % 8 = 1;  h : t = 1
  --> ⊢ ∃ A, (∀ (x y : Ix q), fac t ↑x.fst ↑x.snd ↑y.fst ↑y.snd = A x y) ∧ u = A • shift (letter t) u
  iterate 2 exact ⟨_, fac_odd (by arith [h]), by simp [h, shift, letter, Nat.mul_add_div]⟩
  --> h✝² : ¬a % 8 = 1;  h✝¹ : ¬a % 8 = 2;  h✝ : a % 8 < 6
  --> h : t = 4 * (eng_in q (a / 8) / 2) + 2 * ((eng_in q (a / 8) + a) % 2) ∧ eng_in q (a / 8) / 2 < vm_nin
  --> ⊢ ∃ A, … ∧ turn (a % 8) (input q (a / 8)) • u = A • shift (letter t) u
  all_goals
    have t0 : t % 2 = 0 := by arith [h.1]
    rw [shift, letter, if_pos (if_pos t0)]
  --> t0 : t % 2 = 0
  --> ⊢ ∃ A, (∀ (x y : Ix q), fac t ↑x.fst ↑x.snd ↑y.fst ↑y.snd = A x y) ∧ turn (a % 8) (input q (a / 8)) • u = A • u
  · refine ⟨_, fac_even hv hn e t0 fun g k => funext₂ fun _ _ => if_pos (by arith [h, k]), congrArg (· • u) ?_⟩
    --> ⊢ turn (a % 8) (input q (a / 8)) = turn (t / 2) (held eng_z q (t / 4))
    rw [input, view, turn, turn, show t / 4 = eng_in q (a / 8) / 2 by arith [h]]
    --> ⊢ (if a % 8 % 2 = 0 then if eng_in q (a / 8) % 2 = 0 then kept q (eng_in q (a / 8) / 2) else Matrix.transpose (kept q (eng_in q (a / 8) / 2)) else Matrix.transpose (if eng_in q (a / 8) % 2 = 0 then kept q (eng_in q (a / 8) / 2) else Matrix.transpose (kept q (eng_in q (a / 8) / 2)))) = if t / 2 % 2 = 0 then held eng_z q (eng_in q (a / 8) / 2) else Matrix.transpose (held eng_z q (eng_in q (a / 8) / 2))
    replace h : t / 2 % 2 = (eng_in q (a / 8) % 2 + a % 8 % 2) % 2 := by arith [h]
    obtain e | e := (eng_in q (a / 8)).mod_two_eq_zero_or_one <;> obtain k | k := (a % 8).mod_two_eq_zero_or_one <;> rw [h, e, k] <;> rfl
  --> h✝ : ¬a % 8 < 6;  h : t % 4 = 2 * (a % 2) ∧ vm_nin ≤ t / 4 ∧ vm_mq (t / 4) = q ∧ vm_mk (t / 4) = a / 8
  --> t0 : t % 2 = 0  ⊢ ∃ A, … ∧ turn (a % 8) (keyed (pick q) (a / 8)).mat • u = A • u
  refine ⟨_, fac_even hv hn e t0 fun _ _ => rfl, ?_⟩
  --> ⊢ turn (a % 8) (keyed (pick q) (a / 8)).mat • u = turn (t / 2) (held vm_raw q (t / 4)) • u
  obtain ⟨h, l, rfl, k⟩ := h
  --> h : t % 4 = 2 * (a % 2);  l : vm_nin ≤ t / 4;  k : vm_mk (t / 4) = a / 8;  u : Thin (vm_mq (t / 4))
  --> ⊢ turn (a % 8) (keyed (pick (vm_mq (t / 4))) (a / 8)).mat • u = turn (t / 2) (held vm_raw (vm_mq (t / 4)) (t / 4)) • u
  rw [keyed, ← k, (leaves _ (by arith [(term_ok hv hn).2.2.2.1, e, t0])).resolve_left l.not_gt, turn, turn, show a % 8 % 2 = t / 2 % 2 by arith [h]]
theorem solves [F : Prog] (L : ∀ v < vm_nv, vm_q v = q → Linked v (F.coef v) (keyed (pick q)) (keyed (pick q) (vm_key v))) :
    Solves fun v => (keyed (pick q) (vm_key v)).thin := fun v hv hq w x z => by
  --> ⊢ ((fun v => (keyed (pick q) (vm_key v)).thin) v) w x z = rhs (fun σ u y => (shift σ ((fun v => (keyed (pick q) (vm_key v)).thin) u)) w y z) v x + if vm_id v ≠ 0 ∧ w = [vm_id v - 1] ∧ x = z ∧ vm_blk v ↑x.fst ≠ 0 then 1 else 0
  obtain ⟨_, ⟨A, rfl, h⟩, e⟩ := (L v hv hq).node hv
  --> A : ℕ → Thin q
  --> h : ∀ n < vm_nt v, ∃ a b, Is (keyed (pick q)) a b (A n) ∧ vm_same q (vm_t0 v + n) 1 (Prog.coef v n) a b = 1
  --> e : (keyed (pick q) (vm_key v)).thin = ∑ n ∈ range (vm_nt v), Prog.coef v n • A n + if vm_id v = 0 then 0 else source q (vm_id v - 1) fun x => vm_blk v x ≠ 0
  simp only [e, Finsupp.add_apply, Matrix.add_apply, Finsupp.finsetSum_apply, Matrix.sum_apply]
  --> ⊢ ∑ c ∈ range (vm_nt v), (Prog.coef v c • A c) w x z + (if vm_id v = 0 then 0 else source q (vm_id v - 1) fun x => vm_blk v x ≠ 0) w x z = rhs (fun σ u y => (shift σ (keyed (pick q) (vm_key u)).thin) w y z) v x + …
  refine congrArg₂ _ (sum_eq fun n hn => congrArg (F.coef v n * ·) (?_ : A n w x z = _)) ?_
  --> n : ℕ;  hn : n < vm_nt v
  --> ⊢ (A n) w x z = ∑ y, fac (vm_ta (vm_t0 v + n)) ↑x.fst ↑x.snd ↑y.fst ↑y.snd * … (letter (vm_ta (vm_t0 v + n))) (vm_tb (vm_t0 v + n)) y
  · obtain ⟨a, b, i, h⟩ := h n hn
    --> a b : ℕ;  i : Is (keyed (pick q)) a b (A n);  h : vm_same q (vm_t0 v + n) 1 (Prog.coef v n) a b = 1
    obtain ⟨a0, b0, rfl, -⟩ := pass h (vm_same.eq_def ..)
    --> a0 : a ≠ 0;  i : Is (keyed (pick q)) a (vm_key (vm_tb (vm_t0 v + n))) (A n)
    --> h : vm_same q (vm_t0 v + n) 1 (Prog.coef v n) a (vm_key (vm_tb (vm_t0 v + n))) = 1
    --> b0 : vm_key (vm_tb (vm_t0 v + n)) ≠ 0
    obtain ⟨B, e, k⟩ := apply_eq pick leaves hv hn rfl h (keyed (pick q) (vm_key (vm_tb (vm_t0 v + n)))).thin
    --> B : Mat q;  e : ∀ (x y : Ix q), fac (vm_ta (vm_t0 v + n)) ↑x.fst ↑x.snd ↑y.fst ↑y.snd = B x y
    --> k : apply (keyed (pick q)) (a % 8) (a / 8) (keyed (pick q) (vm_key (vm_tb (vm_t0 v + n)))).thin = B • shift (letter (vm_ta (vm_t0 v + n))) (keyed (pick q) (vm_key (vm_tb (vm_t0 v + n)))).thin
    simp only [i a0 b0, e, k]; /-> ⊢ (B • shift (letter (vm_ta (vm_t0 v + n))) (keyed (pick q) (vm_key (vm_tb (vm_t0 v + n)))).thin) w x z = ∑ x_1, B x x_1 * (shift (letter (vm_ta (vm_t0 v + n))) (keyed (pick q) (vm_key (vm_tb (vm_t0 v + n)))).thin) w x_1 z -/ rfl
  --> ⊢ (if vm_id v = 0 then 0 else source q (vm_id v - 1) fun x => vm_blk v x ≠ 0) w x z = if vm_id v ≠ 0 ∧ w = [vm_id v - 1] ∧ x = z ∧ vm_blk v ↑x.fst ≠ 0 then 1 else 0
  by_cases i : vm_id v = 0
  --> i : vm_id v = 0
  · simp [i]
  --> i : ¬vm_id v = 0
  · simp [i, source, Finsupp.single_apply, ite_entry, Matrix.diagonal_apply, ite_and, @eq_comm _ w]
theorem sound (luck : Facts_Luck_Num) (check : Facts_Vm_Check) {s} (run : Lucky s)
    (h : ∀ v < vm_nv + vm_nc, ∃ c, Linked v c (keyed (pick (vm_q v))) (pick _ (vm_key v % 256) (vm_key v / 256))) (q) : Sound (keyed (pick q)) s := by
  choose! c h' using h
  --> c : ℕ → ℕ → ℝ
  --> h' : ∀ v < vm_nv + vm_nc, Linked v (c v) (keyed (pick (vm_q v))) (pick (vm_q v) (vm_key v % 256) (vm_key v / 256))
  have h v (l : v < vm_nv + vm_nc) (e : vm_q v = q) : Linked v (c v) (keyed (pick q)) (keyed (pick q) (vm_key v)) := by subst e; rw [keyed]; /-> ⊢ Linked v (c v) (keyed (pick (vm_q v))) (pick (vm_q v) (vm_key v % 256) (vm_key v / 256)) -/ exact h' v l
  let _ : Prog := ⟨luck, check, c, fun v hv n hn => by
    --> v : ℕ;  hv : v < vm_nv;  n : ℕ;  hn : n < vm_nt v
    --> ⊢ |c v n - vm_coef (vm_tc (vm_t0 v + n))| * vm_two (vm_ce (vm_tc (vm_t0 v + n))) ≤ 1 / 9223372036854775808
    obtain ⟨_, ⟨_, -, k⟩, -⟩ := (h' v (by omega)).node hv
    --> w✝¹ : Thin (vm_q v);  w✝ : ℕ → Thin (vm_q v)
    --> k : ∀ n < vm_nt v, ∃ a b, Is (keyed (pick (vm_q v))) a b (w✝ n) ∧ vm_same (vm_q v) (vm_t0 v + n) 1 (c v n) a b = 1
    obtain ⟨_, _, -, k⟩ := k n hn
    --> k✝ : ∀ n < vm_nt v, ∃ a b, Is (keyed (pick (vm_q v))) a b (w✝² n) ∧ vm_same (vm_q v) (vm_t0 v + n) 1 (c v n) a b = 1
    --> k : vm_same (vm_q v) (vm_t0 v + n) 1 (c v n) w✝¹ w✝ = 1
    exact ((if_neg (by decide)).mp (pass k (vm_same.eq_def ..)).2.2.2).1⟩
  intro key k
  --> key : ℕ;  k : vm_has q key = 1  ⊢ (keyed (pick q) key).real ≤ vm_bound s (vm_claim q key)
  obtain ⟨-, hc, hq, e⟩ := pass k (vm_has.eq_def ..)
  --> hc : vm_claim q key < vm_nc;  hq : vm_q (vm_nv + vm_claim q key) = q
  --> e : vm_key (vm_nv + vm_claim q key) = key
  obtain ⟨A, e, k⟩ := e ▸ (h _ (by omega) hq).claim (by omega)
  --> A : ℕ → ℝ
  --> e : (keyed (pick q) key).real = ∑ n ∈ range (vm_nt (vm_nv + vm_claim q key)), c (vm_nv + vm_claim q key) n • A n
  --> k : ∀ n < vm_nt (vm_nv + vm_claim q key), ∃ a b, Weighs (keyed (pick q)) a b (A n) ∧ vm_same q (vm_t0 (vm_nv + vm_claim q key) + n) 5 (c (vm_nv + vm_claim q key) n) a b = 1
  refine (e.trans (sum_eq fun n hn => ?_)).trans_le ((solves pick leaves fun v _ => h v (by omega)).bound run hc hq)
  --> n : ℕ;  hn : n < vm_nt (vm_nv + vm_claim q key)
  --> ⊢ c (vm_nv + vm_claim q key) n • A n = mass (keyed (pick q) (vm_key (vm_tb (vm_t0 (vm_nv + vm_claim q key) + n)))).thin
  obtain ⟨_, _, w, k⟩ := k n hn
  --> w : Weighs (keyed (pick q)) w✝¹ w✝ (A n)
  --> k : vm_same q (vm_t0 (vm_nv + vm_claim q key) + n) 5 (c (vm_nv + vm_claim q key) n) w✝¹ w✝ = 1
  obtain ⟨-, b0, rfl, c1⟩ := pass k (vm_same.eq_def ..)
  --> w : Weighs (keyed (pick q)) w✝ (vm_key (vm_tb (vm_t0 (vm_nv + vm_claim q key) + n))) (A n)
  --> k : vm_same q … 5 (c (vm_nv + vm_claim q key) n) w✝ (vm_key (vm_tb (vm_t0 (vm_nv + vm_claim q key) + n))) = 1
  --> b0 : vm_key (vm_tb (vm_t0 (vm_nv + vm_claim q key) + n)) ≠ 0
  rw [(if_pos rfl).mp c1, one_smul, w b0]
end
end Neel.Vm
end
section -- Loop.SysMain
open Numerics Neel.Vm in
theorem Neel.Eqs.sound (l : Facts_Luck_Num) (c : Facts_Vm_Check) (r : Facts_Vm_Run) (f : Facts_Loop_Sys) (v : Facts_Loop_SysVm) : ∃ luck < 64, ∀ q, Claims q luck := by
  refine (lucky l c r).imp fun luck k => .intro k.1 fun q => claims q f (Vm.sound pick (fun m h => (v.1 m h).imp_right fun h => (holds ..).leaf fun I a J b => ?_) l c k (fun x h => (holds ..).linked ?_) q)
  --> luck : ℕ;  k : Lucky luck;  q m : ℕ;  h✝ : m < vm_nm
  --> h : ∀ I < eng_G, ∀ J < eng_G, sys_0leaf (vm_mq m) (vm_mk m % 256) (vm_mk m / 256) I J (vm_ob (4 * m) I J / 2) = 1
  --> I : ℕ;  a : I < eng_G;  J : ℕ;  b : J < eng_G
  --> ⊢ LeafOk (vm_mq m) (sys_0ty (vm_mq m) (vm_mk m % 256) (vm_mk m / 256)) (sys_0z (vm_mq m) (vm_mk m % 256) (vm_mk m / 256)) (sys_0e (vm_mq m) (vm_mk m % 256) (vm_mk m / 256)) I J (vm_ob (4 * m) I J / 2)
  · simpa only [sys_0leaf, LeafOk, Vm.test] using h I a J b
  --> luck : ℕ;  k : Lucky luck;  q x : ℕ;  h : x < vm_nv + vm_nc
  --> ⊢ ValueOk (vm_q x) x (sys_0ty (vm_q x) (vm_key x % 256) (vm_key x / 256)) (sys_0n (vm_q x) (vm_key x % 256) (vm_key x / 256)) (sys_0c (vm_q x) (vm_key x % 256) (vm_key x / 256)) (sys_0a (vm_q x) (vm_key x % 256) (vm_key x / 256)) (sys_0b (vm_q x) (vm_key x % 256) (vm_key x / 256)) (sys_0e (vm_q x) (vm_key x % 256) (vm_key x / 256))
  · simpa only [sys_0value, sys_0term, ValueOk, TermsOk, Vm.test] using v.2.1 x h
end
section -- Ring.Norm
namespace Neel.Ring
run_prune
open Matrix Kronecker Finset Jet
variable {𝕜 𝕜' 𝕜'' ι A B X Y X' Y' : Type} [CommRing 𝕜] [CommRing 𝕜'] [CommRing 𝕜''] [Fintype A] [Fintype B]
variable [Fintype X] [Fintype Y] [Fintype X'] [Fintype Y']
variable [PartialOrder 𝕜] [PartialOrder 𝕜'] [PartialOrder 𝕜''] [Algebra ℝ 𝕜] [Algebra ℝ 𝕜'] [Algebra ℝ 𝕜'']
namespace Pos
variable {f : 𝕜 → 𝕜'} {g : 𝕜'' → 𝕜}
end Pos
structure Bd (T : Matrix X Y 𝕜) (c : 𝕜) : Prop where
  nonneg : 0 ≤ c
  op {f} : Pos f → Op (T.map f) (f c)
noncomputable abbrev Fro (T : Matrix X Y 𝕜) (c : 𝕜) : Prop := Bd (flat T) c
noncomputable def Tens (x : A → Matrix X Y 𝕜) (c : 𝕜) : Prop := Bd (vstack x) c ∧ Bd (vstack fun s => (x s)ᵀ) c
variable [IsOrderedRing 𝕜] {a b : 𝕜} {T U : Matrix X Y 𝕜}
namespace Bd
variable [g : Graded 𝕜]
end Bd
namespace Tens
variable {x : A → Matrix X Y 𝕜}
variable [Graded 𝕜]
end Tens
variable {c : J} {S : Matrix X Y J}
end Neel.Ring
end
section -- Loop.Eval
namespace Neel.Ring
run_prune
open Matrix Jet Numerics
open Finset hiding sum_cons
open Eng (Ix Mat)
open Vm (Thin mass turn)
noncomputable section
class Given where
  (luck q fam : ℕ)
  lucky : luck < 64
  lt : q < 3
  lt' : fam < 4
  check : Facts_Loop_Check
  num : Facts_Loop_Num
  claims : Eqs.Claims q luck
open Given (q fam)
variable [Given] {ι X : Type} {n : ℕ}
noncomputable def tr (v : ℕ) (A : Mat q J) := if v % 2 = 0 then A else Aᵀ
noncomputable abbrev Col := List ℕ × Ix q
variable (φ : X → Col) (Y Y' : ℕ → ℕ → Thin q) (u u' : Thin q) (A : Mat q) (c : ℝ) (F : Finset ι)
section
variable (A : ℕ → ℕ → Mat q) (Y : ℕ → ℕ → ℕ → Thin q) (t v : ℕ)
end
noncomputable def named (s : ℕ) (i : Ix q) : Col := ([s], i)
variable {u Y φ} [Fintype X]
end
end Neel.Ring
end
section -- Loop.Inputs
namespace Neel.Ring
run_prune
open Matrix Jet Numerics
open Finset hiding sum_cons
open Eng (Ix Mat)
open Vm (Thin mass turn)
noncomputable section
open Given (q fam)
variable [Given]
noncomputable abbrev Bond := ZMod (strip_m q)
noncomputable abbrev Chan := Fin (strip_C q)
noncomputable abbrev Letter := Fin strip_D
noncomputable abbrev Sz := sizes Given.luck q fam
namespace Given
noncomputable def basic := check.1 q lt
noncomputable def state (i : Ix q) := basic.2.2.2.2.2.2.1 _ i.1.2 _ i.2.2
noncomputable def family := basic.2.2.2.2.2.2.2.2 fam lt'
noncomputable def small := num.1 luck lucky q lt fam lt'
noncomputable instance : NeZero (strip_m q) := ⟨basic.1.ne'⟩
noncomputable def shared (k : Bond) (s t : Letter) := check.2.1 q lt fam lt' _ k.val_lt s s.2 t t.2
end Given
end
end Neel.Ring
end -- Loop.Inputs
section -- Loop.Sketch
namespace Neel.Ring
run_prune
open Matrix Jet Numerics
open Finset hiding sum_cons
open Eng (Ix Mat)
open Vm (Thin mass turn)
noncomputable section
open Given (q fam)
variable [Given] {X : Type} {φ : X → Col} {p a t n : ℕ} {k : Bond} {c : Chan} {s : Letter}
attribute [local irreducible] frob word
noncomputable def colR (x : Fin 3 × Ix q) : Col := ([x.1], x.2)
noncomputable def colX (l : List ℕ) (x : Option Letter × Fin 3 × Ix q) : Col := (l ++ [3 * x.1.elim 1 (·.1 + 2) + x.2.1], x.2.2)
noncomputable abbrev tints (k : Bond) := ring_tints q k.val
noncomputable def words : ℕ → Bond → Finset (List ℕ)
  | 0, _ => {[]}
  | t + 1, k => (range (tints (k + 1) t * strip_D) ×ˢ words t (k + 1)).image fun x => x.1 :: x.2
noncomputable def pol := ring_pol q (fam + 1)
noncomputable def polarise (u) (Y : ℕ → ℕ → ℕ → ℕ → Thin q) (a f n t) := ∑ i ∈ range (n + 1), pol u i • Y a (ring_of f (n - i)) (n - i) t
end
end Neel.Ring
end
section -- Loop.Weights
namespace Neel.Ring
run_prune
open Matrix Jet Numerics
open Finset hiding sum_cons
open Eng (Ix Mat)
open Vm (Thin mass turn)
noncomputable section
open Given (q fam)
end
end Neel.Ring
end -- Loop.Weights
section -- Loop.Flow
namespace Neel.Ring
run_prune
open Matrix Jet
open Finset hiding sum_cons
variable {ι A D X Y : Type} [Fintype ι] [Fintype A] [Fintype D] [Fintype X] [Fintype Y] {s : Sizes} {n : ℕ}
variable [DecidableEq D]
section
variable {M : ℕ → A → Matrix D D J} (m1 : 1 ≤ s.M) (hM : ∀ t, Tens (M t) s.M.sqrt)
include m1 hM
end
variable {B : ι → Matrix D D J} {Q : Matrix D D J}
end Neel.Ring
end
section -- Loop.Sector
namespace Neel.Ring
run_prune
open Matrix Kronecker Finset
variable {ι κ D : Type} [DecidableEq D] [DecidableEq κ]
variable [Fintype κ]
variable [Fintype ι] [Fintype D] {B x y : ι → Matrix D D ℝ} {o : D} {σ : D → ℝ} {a b c e θ : ℝ} {T Q : Matrix D D ℝ}
structure Tiles where
  (se sa fit : ℝ)
  (c U : ℕ → ℕ → ℝ)
noncomputable def Tiles.core (t : Tiles) (a b x y : ℕ) := if (a / 2 + b / 2 + x / 2 + y / 2) % 2 = 1 then 0 else
  if a + x = 0 then t.sa + t.fit * t.c b y else if b + y = 0 then t.sa + t.fit * t.c a x else min (t.c x a * t.c b y) (t.c y b * t.c a x)
variable {t : Tiles} {f : D → Fin 3}
noncomputable abbrev paired (σ : D → ℝ) (i : D × D) := diagonal σ i.1 i.2
end Neel.Ring
end -- Loop.Sector
section -- Loop.Mixing
namespace Neel.Ring
run_prune
open Matrix Jet Numerics
open Finset hiding sum_cons
open Eng (Ix Mat)
open Vm (Thin mass turn)
noncomputable section
open Given (q fam)
end
end Neel.Ring
end -- Loop.Mixing
section -- Loop.Main
namespace Neel.Ring
run_prune
open Matrix Jet Numerics
open Finset hiding sum_cons
open Eng (Ix Mat)
open Vm (Thin mass turn)
noncomputable section
open Given (q fam)
variable [Given] {u v : ℕ}
attribute [local irreducible] frob
noncomputable def bounds (B : ℕ → ℝ) (i : ℕ) : Pert.Bounds :=
  let C n := if i < 2 then B (i + 2 * n + 8) else if n < 3 then B n else 0
  ⟨B 0, C 1, C 2, B 3, B 4, B 5, B 6, B 7, B 8, B 9, C 3, C 4⟩
end
end Neel.Ring
end
section -- Main.Inputs
namespace Neel.Main
open Numerics Neel.Strip
noncomputable def ringB (luck k j : ℕ) : ℕ → Pert.Bounds := Ring.bounds (ring_B luck k j)
noncomputable def thermA (k j : ℕ) : Pert.Apriori := let A := therm_A k j; ⟨A 0, A 1, A 2, A 3, A 4, A 5⟩
noncomputable def FromRing := ∃ luck < 64, ∀ k < 3, ∀ j < 4, ∀ i < 3, Solved k (j + 1) ring_L (ringB luck k (j + 1) i)
end Neel.Main
end
section -- Ring.Norm
namespace Neel.Ring
run_prune
open Matrix Kronecker Finset Jet
variable {𝕜 𝕜' 𝕜'' ι A B X Y X' Y' : Type} [CommRing 𝕜] [CommRing 𝕜'] [CommRing 𝕜''] [Fintype A] [Fintype B]
variable [Fintype X] [Fintype Y] [Fintype X'] [Fintype Y']
variable [PartialOrder 𝕜] [PartialOrder 𝕜'] [PartialOrder 𝕜''] [Algebra ℝ 𝕜] [Algebra ℝ 𝕜'] [Algebra ℝ 𝕜'']
namespace Pos
variable {f : 𝕜 → 𝕜'} {g : 𝕜'' → 𝕜}
end Pos
theorem Op.bd {T : Matrix X Y ℝ} {c} (h : Op T c) : Bd T c := by
  refine ⟨h.1, fun {f} p => ?_⟩
  --> f : ℝ → ℝ;  p : Pos f  ⊢ Op (T.map f) (f c)
  have e x : |f 1| * x = f x := by rw [abs_of_nonneg (p.3 zero_le_one), mul_comm, ← smul_eq_mul, ← p.2, smul_eq_mul, mul_one]
  exact (h.smul |f 1|).congr (by ext; simp [e]) (by simp [e])
variable [IsOrderedRing 𝕜] {a b : 𝕜} {T U : Matrix X Y 𝕜}
theorem Pos.mul (h : 0 ≤ a) : Pos (a * ·) := ⟨mul_add a, fun _ _ => mul_smul_comm .., mul_nonneg h⟩
namespace Bd
omit [IsOrderedRing 𝕜] in
theorem map {g : 𝕜 → 𝕜'} (h : Bd T a) (k : Pos g) : Bd (T.map g) (g a) := ⟨k.3 h.1, fun p => h.2 (p.comp k)⟩
theorem mono (h : Bd T a) (k : a ≤ b) : Bd T b := ⟨h.1.trans k, fun p => (h.2 p).mono (sub_nonneg.1 (p.sub .. ▸ p.3 (sub_nonneg.2 k)))⟩
theorem congr (h : Bd T a) (e : U = T) (k : a = b) : Bd U b := e ▸ k ▸ h
theorem zero : Bd (0 : Matrix X Y 𝕜) 0 := ⟨le_rfl, fun p => by rw [Matrix.map_zero _ p.zero, p.zero]; /-> ⊢ Op 0 0 -/ exact .zero⟩
theorem one [DecidableEq X] : Bd (1 : Matrix X X 𝕜) 1 := ⟨zero_le_one, fun {f} p =>
  (Op.one.smul (f 1)).congr (by ext; simp [one_apply, apply_ite f, p.zero]) (by simp [p.3 zero_le_one])⟩
theorem add (h : Bd T a) (k : Bd U b) : Bd (T + U) (a + b) :=
  ⟨add_nonneg h.1 k.1, fun p => ((h.2 p).add (k.2 p)).congr (Matrix.map_add _ p.1 ..) (p.1 ..).symm⟩
theorem sub (h : Bd T a) (k : Bd U b) : Bd (T - U) (a + b) :=
  ⟨add_nonneg h.1 k.1, fun p => ((h.2 p).add ((k.2 p).smul (-1))).congr (by ext; simp [p.sub, ← sub_eq_add_neg]) (by simp [p.1])⟩
theorem sum {s : Finset ι} {T : ι → Matrix X Y 𝕜} {a : ι → 𝕜} (h : ∀ i ∈ s, Bd (T i) (a i)) :
    Bd (∑ i ∈ s, T i) (∑ i ∈ s, a i) := by
  rw [← sum_attach, ← sum_attach s]
  --> ⊢ Bd (∑ x ∈ s.attach, T ↑x) (∑ x ∈ s.attach, a ↑x)
  exact sum_hom_rel zero fun i _ _ => (h i i.2).add
theorem smul [PosSMulMono ℝ 𝕜] (h : Bd T a) (c : ℝ) : Bd (c • T) (|c| • a) :=
  ⟨smul_nonneg (abs_nonneg _) h.1, fun p => ((h.2 p).smul c).congr (Matrix.ext fun _ _ => p.2 ..) (p.2 ..).symm⟩
theorem transpose (h : Bd T a) : Bd Tᵀ a := ⟨h.1, fun p => (h.2 p).transpose⟩
theorem submatrix (h : Bd T a) (f : X' → X) (g : Y' → Y) (hf : f.Injective := by intro; grind) (hg : g.Injective := by intro; grind) :
    Bd (T.submatrix f g) a := ⟨h.1, fun p => (h.2 p).submatrix hf hg⟩
theorem schur {T : Matrix A B (Matrix X Y 𝕜)} {k : A → B → ℝ} {p : A → ℝ} {q : B → ℝ} (a0 : 0 ≤ a) (h : ∀ i j, Bd (T i j) (k i j • a))
    (hp : ∀ i, 0 < p i ∧ ∑ j, k i j * q j ≤ p i) (hq : ∀ j, 0 < q j ∧ ∑ i, p i * k i j ≤ q j) : Bd (comp _ _ _ _ _ T) a :=
  ⟨a0, fun {f} e => .schur (T := T.map (·.map f)) (e.3 a0) (fun i j => ((h i j).2 e).congr rfl (e.2 ..)) hp hq⟩
theorem one_kron [DecidableEq A] (h : Bd T a) : Bd ((1 : Matrix A A 𝕜) ⊗ₖ T) a :=
  (schur (T := diagonal fun _ => T) (k := fun i j => if i = j then 1 else 0) (p := 1) (q := 1) h.1
    (fun i j => by split_ifs <;> simp [*, zero]) (by simp) (by simp)).congr
    (by ext i j; by_cases h : i.1 = j.1 <;> simp [h, one_apply]) rfl
theorem unflat (h : Fro T a) : Bd T a := ⟨h.1, fun p => (Op.frobenius le_rfl).mono (op_flat.1 (h.2 p))⟩
theorem swap (h : Fro T a) : Fro Tᵀ a := h.submatrix .swap id
variable [g : Graded 𝕜]
theorem mul {U : Matrix Y Y' 𝕜} (h : Bd T a) (k : Bd U b) : Bd (T * U) (a * b) := by
  obtain ⟨ι, _, e, g, e0, pg, s⟩ := g
  --> ι : Type;  w✝ : Fintype ι;  e : ι → 𝕜;  g : ι → 𝕜 → ℝ;  e0 : ∀ (i : ι), 0 ≤ e i
  --> pg : ∀ (i : ι), Pos (g i);  s : ∀ (x : 𝕜), ∑ i, g i x • e i = x
  refine ⟨mul_nonneg h.1 k.1, fun {f} p => ?_⟩
  --> f : 𝕜 → ℝ;  p : Pos f  ⊢ Op ((T * U).map f) (f (a * b))
  have this x y : ∑ i, g i x * f (e i * y) = f (x * y) := by
    conv_rhs => rw [← s x]
    --> ⊢ ∑ i, g i x * f (e i * y) = f ((∑ i, g i x • e i) * y)
    simp only [sum_mul, p.sum, smul_mul_assoc, p.2, smul_eq_mul]
  refine (Op.sum fun i => (h.2 (pg i)).mul (k.2 (p.comp (.mul (e0 i))))).congr ?_ (this ..)
  --> ⊢ (T * U).map f = ∑ i, T.map (g i) * U.map fun x => f (e i * x)
  ext
  --> i✝ : X;  j✝ : Y'  ⊢ (T * U).map f i✝ j✝ = (∑ i, T.map (g i) * U.map fun x => f (e i * x)) i✝ j✝
  simp only [map_apply, mul_apply, Matrix.sum_apply, p.sum, sum_comm (γ := ι), this]
theorem pow [DecidableEq X] {T : Matrix X X 𝕜} (h : Bd T a) (n : ℕ) : Bd (T ^ n) (a ^ n) := by
  induction n <;> simp only [pow_zero, pow_succ, one, mul, *]
theorem kron {U : Matrix X' Y' 𝕜} (h : Bd T a) (k : Bd U b) : Bd (T ⊗ₖ U) (a * b) := by
  classical
  exact ((h.one_kron.submatrix .swap .swap).mul k.one_kron).congr (by ext; simp [mul_apply, Fintype.sum_prod_type, one_apply]) rfl
protected theorem transfer {x : A → Matrix X Y 𝕜} {y : A → Matrix X' Y' 𝕜} (h : Bd (vstack fun s => (x s)ᵀ) a) (k : Bd (vstack y) b) :
    Bd (transfer x y) (a * b) := by
  classical
  refine ((h.transpose.kron one).mul (k.one_kron.submatrix (fun i => (i.1.2, i.1.1, i.2)) id)).congr ?_ (by simp)
  --> ⊢ transfer x y = kroneckerMap (fun x1 x2 => x1 * x2) (vstack fun s => (x s)ᵀ)ᵀ 1 * (kroneckerMap (fun x1 x2 => x1 * x2) 1 (vstack y)).submatrix (fun i => (i.1.2, i.1.1, i.2)) id
  ext
  --> i✝ : X × X';  j✝ : Y × Y'  ⊢ transfer x y i✝ j✝ = (… * …) i✝ j✝
  simp [transfer, mul_apply, Matrix.sum_apply, Fintype.sum_prod_type, one_apply, vstack]
theorem stack {x : A → Matrix X Y 𝕜} {y : B → Matrix Y Y' 𝕜} (h : Bd (vstack x) a) (k : Bd (vstack y) b) :
    Bd (vstack fun s : B × A => x s.2 * y s.1) (a * b) := by
  classical
  exact ((h.one_kron.mul k).submatrix (fun i => (i.1.1, i.1.2, i.2)) id).congr
    (by ext; simp [mul_apply, Fintype.sum_prod_type, one_apply, vstack]) rfl
theorem mul_fro {U : Matrix Y Y' 𝕜} (h : Bd T a) (k : Fro U b) : Fro (T * U) (a * b) := by
  classical
  simpa [kron_flat] using (h.kron one).mul k
theorem fro_kron {U : Matrix X' Y' 𝕜} (h : Fro T a) (k : Fro U b) : Fro (T ⊗ₖ U) (a * b) :=
  (h.kron k).submatrix (fun i : (X × X') × Y × Y' => ((i.1.1, i.2.1), i.1.2, i.2.2)) fun _ : Unit => ((), ())
theorem fro_transfer {x : A → Matrix X Y 𝕜} {y : A → Matrix X' Y' 𝕜} (h : Fro (vstack x) a) (k : Fro (vstack y) b) :
    Fro (transfer x y) (a * b) := by
  replace h : Fro (of fun (i : X × Y) s => x s i.1 i.2) a := h.submatrix (fun i : (X × Y) × A => ((i.2, i.1.1), i.1.2)) id
  replace k : Fro (of fun s (i : X' × Y') => y s i.1 i.2) b := k.submatrix (fun i : A × X' × Y' => ((i.1, i.2.1), i.2.2)) id
  exact ((h.unflat.mul_fro k).submatrix (fun i => ((i.1.1, i.2.1), i.1.2, i.2.2)) id).congr
    (by ext; exact Matrix.sum_apply ..) rfl
end Bd
namespace Tens
variable {x : A → Matrix X Y 𝕜}
theorem mono (h : Tens x a) (k : a ≤ b) : Tens x b := ⟨h.1.mono k, h.2.mono k⟩
theorem symm (h : Tens x a) : Tens (fun s => (x s)ᵀ) a := And.symm h
theorem zero : Tens (fun _ : A => (0 : Matrix X Y 𝕜)) 0 := ⟨.zero, .zero⟩
theorem one [DecidableEq X] [Subsingleton A] : Tens (fun _ : A => (1 : Matrix X X 𝕜)) 1 := by
  simp only [Tens, transpose_one, and_self]
  --> ⊢ Bd (vstack fun x => 1) 1
  exact Bd.one.submatrix _ id Prod.snd_injective
theorem sum {s : Finset ι} {x : ι → A → Matrix X Y 𝕜} {a : ι → 𝕜} (h : ∀ i, Tens (x i) (a i)) :
    Tens (∑ i ∈ s, x i) (∑ i ∈ s, a i) := sum_hom_rel zero fun i _ _ k => ⟨(h i).1.add k.1, (h i).2.add k.2⟩
theorem comp {y : B → Matrix X Y 𝕜} (h : Tens x a) (e : A ≃ B) (k : ∀ s, y (e s) = x s) : Tens y a := by
  obtain rfl : y = x ∘ e.symm := e.eq_comp_symm _ _ |>.2 (funext k)
  --> ⊢ Tens (x ∘ ⇑e.symm) a
  have := e.symm.injective.prodMap (@Function.injective_id X)
  --> this : Function.Injective (Prod.map (⇑e.symm) id)
  exact ⟨h.1.submatrix _ id this, h.2.submatrix _ id (e.symm.injective.prodMap Function.injective_id)⟩
variable [Graded 𝕜]
theorem mul {y : B → Matrix Y Y' 𝕜} (h : Tens x a) (k : Tens y b) : Tens (fun s : A × B => x s.1 * y s.2) (a * b) :=
  ⟨(h.1.stack k.1).submatrix (fun i : (A × B) × X => (i.1.swap, i.2)) id, (k.2.stack h.2).congr (by simp) (mul_comm ..)⟩
theorem act {W : Matrix A A 𝕜} (h : Tens x b) (k : Bd W a) : Tens (fun s => ∑ t, W s t • x t) (a * b) := by
  classical
  refine ⟨((k.kron .one).mul h.1).congr ?_ (by ring), ((k.kron .one).mul h.2).congr ?_ (by ring)⟩ <;> ext <;>
    simp [vstack, mul_apply, Matrix.sum_apply, Fintype.sum_prod_type, one_apply]
end Tens
variable {c : J} {S : Matrix X Y J}
theorem Bd.jet {T : Matrix X Y (Jet 𝕜)} {c} (h : ∀ n < 3, Bd (T.map (co n)) (co n c)) : Bd T c := by
  obtain ⟨a, b, c⟩ := all3.1 h
  --> h : ∀ n < 3, Bd (T.map (co n)) (co n c✝);  a : Bd (T.map (co 0)) (co 0 c✝)
  --> b : Bd (T.map (co 1)) (co 1 c✝);  c : Bd (T.map (co 2)) (co 2 c✝)  ⊢ Bd T c✝
  exact (((a.map .const).add (b.map (.jet .null .id .null))).add (c.map (.jet .null .null .id))).congr (by ext <;> simp) (by ext <;> simp)
theorem co_had (n) (x y : J) : co n (x.had y) = co n x * co n y := by rcases n with _ | _ | _ <;> rfl
theorem co_sqrt (n) : co n c.sqrt = √(co n c) := by rcases n with _ | _ | _ <;> rfl
theorem co_ssq (n) (x : X → J) : co n (ssq x) = sz fun i => co n (x i) := by simp only [ssq, sz, co_sum, co_had, sq]
noncomputable def cf (n : ℕ) (S : Matrix X Y J) : Matrix X Y ℝ := S.map (co n)
theorem co_frob (n) : co n (frob S) = fr (cf n S) := by simp only [frob, co_sum, co_ssq]; /-> ⊢ (∑ x, sz fun i => co n (S x i)) = fr (cf n S) -/ rfl
theorem fro_iff : Fro S c ↔ (frob S).sqrt ≤ c := by
  simp only [le_co, co_sqrt, co_frob, ← op_flat]
  --> ⊢ Fro S c ↔ ∀ n < 3, Op (flat (cf n S)) (co n c)
  exact ⟨fun h n _ => h.2 (.co n), fun h => .jet fun n k => (h n k).bd⟩
theorem Fro.of (h : frob S ≤ c) : Fro S c.sqrt := fro_iff.2 (sqrt_mono h)
theorem frob_vstack (x : A → Matrix X Y J) : frob (vstack x) = ∑ s, frob (x s) := Fintype.sum_prod_type _
theorem Bd.abs {S : Matrix Unit Unit J} (h : Bd S c) : |S () ()| ≤ c := by
  simpa [Jet.le_def, frob, ssq, Real.sqrt_mul_self_eq_abs] using (fro_iff (S := S)).1 (h.submatrix Prod.fst id)
theorem Fro.ip {S' c'} (h : Fro S c) (k : Fro S' c') : |ip S S'| ≤ c * c' := flat_ip S S' _ _ ▸ (h.transpose.mul k).abs
end Neel.Ring
end
section -- Ring.Coef
namespace Neel.Ring
run_prune
open Matrix Finset Jet
variable {ι C D X Y Z : Type} {n : ℕ} {x y : J} {S T : Matrix X Y J}
noncomputable def mk (F : ℕ → Matrix X Y ℝ) : Matrix X Y J := of fun i j => seq (F · i j)
noncomputable def up (T : Matrix X Y ℝ) : Matrix X Y J := T.map const
theorem co_ext (h : ∀ n < 3, co n x = co n y) : x = y := let h := all3.1 h; Jet.ext h.1 h.2.1 h.2.2
theorem cf_ext (h : ∀ n < 3, cf n S = cf n T) : S = T := Matrix.ext fun i j => co_ext fun n k => congrFun₂ (h n k) i j
theorem co_mul : ∀ {n}, n < 3 → co n (x * y) = ∑ i ∈ range (n + 1), co i x * co (n - i) y := @(all3.2 (by simp [sum_range_succ]))
@[simp] theorem cf_mk {F : ℕ → Matrix X Y ℝ} (h : n < 3) : cf n (mk F) = F n := Matrix.ext fun i j => co_seq (f := (F · i j)) h
@[simp] theorem cf_add : cf n (S + T) = cf n S + cf n T := Matrix.ext fun _ _ => co_add
@[simp] theorem cf_sub : cf n (S - T) = cf n S - cf n T := Matrix.ext fun _ _ => co_sub
@[simp] theorem cf_smul (c : ℝ) : cf n (c • T) = c • cf n T := Matrix.ext fun _ _ => co_smul c
@[simp] theorem cf_zero : cf n (0 : Matrix X Y J) = 0 := Matrix.ext fun _ _ => (Pos.co n).zero
@[simp] theorem cf_transpose : cf n Tᵀ = (cf n T)ᵀ := rfl
@[simp] theorem cf_sum (s) (T : ι → Matrix X Y J) : cf n (∑ i ∈ s, T i) = ∑ i ∈ s, cf n (T i) :=
  map_sum (AddMonoidHom.mk' (cf n) fun _ _ => cf_add) T s
theorem cf_up {T : Matrix X Y ℝ} : cf n (up T) = if n = 0 then T else 0 := by rcases n with _ | _ | _ <;> rfl
@[simp] theorem up_transpose {T : Matrix X Y ℝ} : (up T)ᵀ = up Tᵀ := rfl
theorem cf_jsmul (h : n < 3) : cf n (x • T) = ∑ i ∈ range (n + 1), co i x • cf (n - i) T := by
  ext
  --> i✝ : X;  j✝ : Y  ⊢ cf n (x • T) i✝ j✝ = (∑ i ∈ range (n + 1), co i x • cf (n - i) T) i✝ j✝
  simp [cf, co_mul h, Matrix.sum_apply]
variable [Fintype ι] [Fintype C] [Fintype D] [Fintype Y]
theorem cf_mul {T : Matrix Y Z J} (h : n < 3) : cf n (S * T) = ∑ i ∈ range (n + 1), cf i S * cf (n - i) T := by
  ext
  --> i✝ : X;  j✝ : Z  ⊢ cf n (S * T) i✝ j✝ = (∑ i ∈ range (n + 1), cf i S * cf (n - i) T) i✝ j✝
  simp [cf, co_mul h, Matrix.sum_apply, mul_apply, sum_comm (γ := Y)]
@[simp] theorem cf_up_mul {T : Matrix Y Z J} {S : Matrix X Y ℝ} : cf n (up S * T) = S * cf n T := by
  ext
  --> i✝ : X;  j✝ : Z  ⊢ cf n (up S * T) i✝ j✝ = (S * cf n T) i✝ j✝
  simp [cf, up, mul_apply, ← smul_eq]
@[simp] theorem cf_mul_up {T : Matrix Y Z ℝ} : cf n (S * up T) = cf n S * T :=
  transpose_injective (by rw [← cf_transpose, transpose_mul]; /-> ⊢ cf n ((up T)ᵀ * Sᵀ) = (cf n S * T)ᵀ -/ simp)
variable [Fintype X] [Fintype Z]
theorem Bd.cf (h : Bd T x) (n) : Op (cf n T) (co n x) := h.2 (.co n)
theorem Op.up {T : Matrix X Y ℝ} {c} (h : Op T c) : Bd (up T) (const c) := h.bd.map .const
theorem fr_eq_ip (T : Matrix X Y ℝ) : fr T = ip T T := by simp only [ip_eq, fr, sz, sq]
theorem ip_vstack (a b : ι → Matrix X Y ℝ) : ip (vstack a) (vstack b) = ∑ i, ip (a i) (b i) := by
  simp only [ip_eq, Fintype.sum_prod_type, vstack, of_apply]
theorem fr_smul (c : ℝ) (T : Matrix X Y ℝ) : fr (c • T) = c ^ 2 * fr T := by simp only [fr, mul_sum, ← sz_smul]; /-> ⊢ ∑ i, sz ((c • T) i) = ∑ x, sz (c • T x) -/ rfl
theorem fr_mul (T : Matrix X Y ℝ) (v : Matrix Y Z ℝ) : fr (T * v) = ∑ j, sz (T *ᵥ vᵀ j) := sum_comm
theorem fr_add (S T : Matrix X Y ℝ) : fr (S + T) = fr S + fr T + 2 * ip S T := by
  simp only [fr_eq_ip, ip_add, ip_comm (S + T), ip_comm T S]
  --> ⊢ ip S S + ip S T + (ip S T + ip T T) = ip S S + ip T T + 2 * ip S T
  ring
theorem Op.fr {T : Matrix X Y ℝ} {c} (h : Op T c) (v : Matrix Y Z ℝ) : √(fr (T * v)) ≤ c * √(fr v) := by
  grw [fr_mul, h.2, ← mul_sum, ← Ring.fr, fr_transpose, Real.sqrt_mul (sq_nonneg _), Real.sqrt_sq h.1]
theorem abs_ip (S T : Matrix X Y ℝ) : |ip S T| ≤ √(fr S) * √(fr T) := by
  rw [← Real.sqrt_mul fr_nonneg]
  --> ⊢ |ip S T| ≤ √(fr S * fr T)
  simpa only [ip_eq, fr, sz, dotProduct, Fintype.sum_prod_type] using
    Real.abs_le_sqrt (dot_sq_le (fun i : X × Y => S i.1 i.2) fun i => T i.1 i.2)
theorem sqrt_fr_add (S T : Matrix X Y ℝ) : √(fr (S + T)) ≤ √(fr S) + √(fr T) := op_flat.1 ((op_flat.2 le_rfl).add (op_flat.2 le_rfl))
theorem frob_flat : frob (flat T) = frob T := by simp only [frob, ssq, Fintype.sum_prod_type, Fintype.sum_unique]; /-> ⊢ ∑ x, ∑ y, had (flat T (x, y) default) (flat T (x, y) default) = ∑ i, ∑ i_1, had (T i i_1) (T i i_1) -/ rfl
theorem both_eq : both x = inl x * inr x := rfl
theorem co_both (a b) : co a (co b (inl x * inr y)) = co a x * co b y := by
  rcases a with _ | _ | _ <;> rcases b with _ | _ | _ <;> simp [co]
noncomputable def tot : JJ →+* J where
  toFun x := ⟨x.c0.c0, x.c0.c1 + x.c1.c0, x.c0.c2 + x.c1.c1 + x.c2.c0⟩
  map_one' := by ext <;> simp
  map_zero' := by ext <;> simp
  map_add' _ _ := by ext <;> dsimp <;> ring
  map_mul' _ _ := by ext <;> simp only [mul_c0, mul_c1, mul_c2, add_c0, add_c1] <;> ring
theorem Pos.inr : Pos inr := .jet (.comp .const (.co 0)) (.comp .const (.co 1)) (.comp .const (.co 2))
theorem Pos.dia : Pos dia := .jet (.comp (.co 0) (.co 0)) (.comp (.co 1) (.co 1)) (.comp (.co 2) (.co 2))
theorem Pos.tot : Pos tot := ⟨map_add _, fun _ _ => by ext <;> simp [Ring.tot, mul_add],
  fun h => ⟨h.1.1, add_nonneg h.1.2.1 h.2.1.1, add_nonneg (add_nonneg h.1.2.2 h.2.1.2.1) h.2.2.1⟩⟩
theorem dia_mul : dia (inl x * inr y) = x.had y := Jet.ext (co_both 0 0) (co_both 1 1) (co_both 2 2)
theorem dia_both : dia (both x) = x.sqr := dia_mul
@[simp] theorem tot_inl : tot (inl x) = x := by ext <;> simp [tot]
@[simp] theorem tot_inr : tot (inr x) = x := by ext <;> simp [tot]
noncomputable def gram (a b : Matrix X D J) : Matrix D D JJ := (a.map inl)ᵀ * b.map inr
noncomputable def twin (x y : ι → Matrix D D J) : Matrix (D × D) (D × D) JJ := transfer (x · |>.map inl) (y · |>.map inr)
theorem Tens.twin {a b : ι → Matrix D D J} (h : Tens a x) (k : Tens b y) : Bd (twin a b) (inl x * inr y) :=
  .transfer (h.2.map .const) (k.1.map .inr)
theorem Fro.twin {a b : ι → Matrix D D J} (h : Fro (vstack a) x) (k : Fro (vstack b) y) : Fro (twin a b) (inl x * inr y) :=
  Bd.fro_transfer (h.map .const) (k.map .inr)
theorem gram_twin (l l' : Matrix X D J) (r r' : Matrix Y D J) (x y : ι → Matrix D D J) :
    ((flat (gram l l'))ᵀ * twin x y * flat (gram r r')) () () = ∑ w, ip ((l * x w * rᵀ).map inl) ((l' * y w * r'ᵀ).map inr) := by
  simp only [twin, flat_transfer, gram, ip_sandwich, Matrix.map_mul, transpose_map]
theorem dia_ip : dia (ip (T.map inl) (T.map inr)) = frob T := by simp only [ip_eq, Pos.dia.sum, map_apply, dia_mul]; /-> ⊢ ∑ x, ∑ x_1, had (T x x_1) (T x x_1) = frob T -/ rfl
theorem Bd.dia {T : Matrix Unit Unit JJ} {c} (h : Bd T c) : dia (T () ()) ≤ dia c := (le_abs_self _).trans (h.map .dia).abs
noncomputable def cross (a b : ι → C → Matrix X D ℝ) : ℝ := ∑ k, ∑ c, ∑ d, fr ((a k c)ᵀ * b k d)
noncomputable def Four (α : ι → C → Matrix X D J) (S : J) : Prop := ∀ n < 3, √√(cross (cf n <| α · ·) (cf n <| α · ·)) ≤ co n S
theorem cross_le (a b : ι → C → Matrix X D ℝ) : cross a b ≤ √(cross a a) * √(cross b b) := by
  let v (a : ι → C → Matrix X D ℝ) := vstack fun k => ∑ c, a k c * (a k c)ᵀ
  have this a b : cross a b = ip (v a) (v b) := by
    simp only [v, ip_vstack, sum_ip, cross]
    --> ⊢ ∑ k, ∑ c, ∑ d, fr ((a k c)ᵀ * b k d) = ∑ x, ∑ i, ip (a x i * (a x i)ᵀ) (∑ c, b x c * (b x c)ᵀ)
    simp only [ip_sum]
    --> ⊢ ∑ k, ∑ c, ∑ d, fr ((a k c)ᵀ * b k d) = ∑ x, ∑ x_1, ∑ i, ip (a x x_1 * (a x x_1)ᵀ) (b x i * (b x i)ᵀ)
    congr! 3
    --> x✝² : ι;  a✝² : x✝² ∈ univ;  x✝¹ : C;  a✝¹ : x✝¹ ∈ univ;  x✝ : C;  a✝ : x✝ ∈ univ
    --> ⊢ fr ((a x✝² x✝¹)ᵀ * b x✝² x✝) = ip (a x✝² x✝¹ * (a x✝² x✝¹)ᵀ) (b x✝² x✝ * (b x✝² x✝)ᵀ)
    rw [fr_eq_ip, ip_mul_left, ip_comm (_ * _), ip_mul_right, Matrix.mul_assoc]
    --> ⊢ ip (b x✝² x✝) ((a x✝² x✝¹)ᵀᵀ * ((a x✝² x✝¹)ᵀ * b x✝² x✝)) = ip (b x✝² x✝) (a x✝² x✝¹ * ((a x✝² x✝¹)ᵀ * (b x✝² x✝)ᵀᵀ))
    rfl
  grw [this, this, this, ← fr_eq_ip, ← fr_eq_ip, ← abs_ip, ← le_abs_self]
theorem Four.bd {α : ι → C → Matrix X D J} (h : Four α x) :
    Bd (vstack fun i : ι × C × C => flat (gram (α i.1 i.2.1) (α i.1 i.2.2))) (both x) := by
  refine .jet fun b hb => .jet fun a ha => ((Op.frobenius ((cross_le (cf a <| α · ·) (cf b <| α · ·)).trans_eq' ?_)).mono ?_).bd
  --> b : ℕ;  hb : b < 3;  a : ℕ;  ha : a < 3
  --> ⊢ (cross (fun x1 x2 => cf a (α x1 x2)) fun x1 x2 => cf b (α x1 x2)) = fr ((….map (co b)).map (co a))
  · simp only [cross, fr, sz, vstack, flat, gram, cf, mul_apply, Fintype.sum_prod_type, co_both, map_apply, of_apply, transpose_apply,
      co_sum, Fintype.sum_unique]
  --> b : ℕ;  hb : b < 3;  a : ℕ;  ha : a < 3
  --> ⊢ √(√(cross (fun x1 x2 => cf a (α x1 x2)) fun x1 x2 => cf a (α x1 x2)) * √(cross (fun x1 x2 => cf b (α x1 x2)) fun x1 x2 => cf b (α x1 x2))) ≤ co a (co b (both x))
  · rw [both_eq, co_both, Real.sqrt_mul (Real.sqrt_nonneg _)]
    --> ⊢ √… * √… ≤ co a x * co b x
    exact mul_le_mul (h a ha) (h b hb) (Real.sqrt_nonneg _) ((Real.sqrt_nonneg _).trans (h a ha))
theorem Four.fro {l : Matrix X D J} (h : Four (fun _ _ : Unit => l) x) : Fro (gram l l) (both x) := h.bd.submatrix (default, ·) id
end Neel.Ring
end
section -- Loop.Eval
namespace Neel.Ring
run_prune
open Matrix Jet Numerics
open Finset hiding sum_cons
open Eng (Ix Mat)
open Vm (Thin mass turn)
noncomputable section
open Given (q fam)
variable [Given] {ι X : Type} {n : ℕ}
noncomputable def jet (c : ℕ → ℕ → ℝ) : J := seq fun n => c (ring_of (fam + 1) n) n
noncomputable def pack (F : ℕ → ℕ → Matrix ι X ℝ) := mk fun n => F (ring_of (fam + 1) n) n
theorem co_jet {c} (h : n < 3) : co n (jet c) = c (ring_of (fam + 1) n) n := co_seq h
theorem cf_pack {F : ℕ → ℕ → Matrix ι X ℝ} (h : n < 3) : cf n (pack F) = F (ring_of (fam + 1) n) n := cf_mk h
theorem of_zero : ring_of (fam + 1) 0 = 0 := rfl
theorem of_of {i} (h : i ≤ n) : ring_of (ring_of (fam + 1) n) i = ring_of (fam + 1) i := by unfold ring_of; /-> ⊢ (if i = 0 then 0 else if n = 0 then 0 else fam + 1) = if i = 0 then 0 else fam + 1 -/ grind
theorem cf_tr {v} {A : Mat q J} : cf n (tr v A) = turn v (cf n A) := apply_ite ..
theorem turn_succ {v} {A : Mat q} : turn (v + 1) A = (turn v A)ᵀ := by unfold turn; /-> ⊢ (if (v + 1) % 2 = 0 then A else Aᵀ) = (if v % 2 = 0 then A else Aᵀ)ᵀ -/ split_ifs <;> first | rfl | omega
variable (φ : X → Col) (Y Y' : ℕ → ℕ → Thin q) (u u' : Thin q) (A : Mat q) (c : ℝ) (F : Finset ι)
noncomputable def sel : Matrix (Ix q) X ℝ := of fun i x => u (φ x).1 i (φ x).2
noncomputable def ev := pack fun f n => sel φ (Y f n)
theorem cf_ev (h : n < 3) : cf n (ev φ Y) = sel φ (Y (ring_of (fam + 1) n) n) := cf_mk h
theorem sel_add : sel φ (u + u') = sel φ u + sel φ u' := rfl
theorem sel_sub : sel φ (u - u') = sel φ u - sel φ u' := rfl
theorem sel_smul : sel φ (c • u) = c • sel φ u := rfl
theorem sel_mul : sel φ (A • u) = A * sel φ u := rfl
theorem sel_sum (u : ι → Thin q) : sel φ (∑ i ∈ F, u i) = ∑ i ∈ F, sel φ (u i) := map_sum (AddMonoidHom.mk' _ (sel_add φ)) u F
theorem ev_add : ev φ (fun f n => Y f n + Y' f n) = ev φ Y + ev φ Y' := rfl
theorem ev_sub : ev φ (fun f n => Y f n - Y' f n) = ev φ Y - ev φ Y' := rfl
theorem ev_zero : ev φ (fun _ _ => 0) = 0 := rfl
theorem ev_smul : ev φ (fun f n => c • Y f n) = c • ev φ Y := rfl
theorem ev_up : ev φ (fun f n => A • Y f n) = up A * ev φ Y := cf_ext fun n h => by rw [cf_up_mul, cf_ev _ _ h, cf_ev _ _ h, sel_mul]
theorem ev_ite (p : Prop) [Decidable p] : ev φ (fun f n => if p then Y f n else Y' f n) = if p then ev φ Y else ev φ Y' := by split_ifs <;> rfl
theorem ev_sum (Y : ℕ → ℕ → ℕ → Thin q) : ev φ (fun f m => ∑ i ∈ range n, Y i f m) = ∑ i : Fin n, ev φ (Y i) :=
  cf_ext fun n h => by simp only [cf_sum, cf_ev _ _ h, sel_sum, sum_range]
section
variable (A : ℕ → ℕ → Mat q) (Y : ℕ → ℕ → ℕ → Thin q) (t v : ℕ)
theorem ev_conv : ev φ (fun f n => ∑ i ∈ range (n + 1), A (ring_of f i) i • Y (ring_of f (n - i)) (n - i) t) = pack A * ev φ (Y · · t) :=
  cf_ext fun n h => by
    --> ⊢ cf n (ev φ fun f n => ∑ i ∈ range (n + 1), A (ring_of f i) i • Y (ring_of f (n - i)) (n - i) t) = cf n (pack A * ev φ fun x1 x2 => Y x1 x2 t)
    rw [cf_mul h, cf_ev _ _ h, sel_sum]
    --> ⊢ ∑ i ∈ range (n + 1), sel φ (A (ring_of (ring_of (fam + 1) n) i) i • Y (ring_of (ring_of (fam + 1) n) (n - i)) (n - i) t) = ∑ i ∈ range (n + 1), cf i (pack A) * cf (n - i) (ev φ fun x1 x2 => Y x1 x2 t)
    refine sum_congr rfl fun i m => ?_
    --> i : ℕ;  m : i ∈ range (n + 1)
    --> ⊢ sel φ (A (ring_of (ring_of (fam + 1) n) i) i • Y (ring_of (ring_of (fam + 1) n) (n - i)) (n - i) t) = cf i (pack A) * cf (n - i) (ev φ fun x1 x2 => Y x1 x2 t)
    rw [mem_range_succ_iff] at m
    --> m : i ≤ n
    rw [cf_pack (by omega), cf_ev _ _ (by omega), of_of m, of_of (n.sub_le i), sel_mul]
theorem ev_convT : ev φ (fun f n => ∑ i ∈ range (n + 1), (A (ring_of f i) i)ᵀ • Y (ring_of f (n - i)) (n - i) t) = (pack A)ᵀ * ev φ (Y · · t) :=
  ev_conv φ (fun f n => (A f n)ᵀ) Y t
theorem ev_turn : ev φ (fun f n => ∑ i ∈ range (n + 1), turn v (A (ring_of f i) i) • Y (ring_of f (n - i)) (n - i) t) = tr v (pack A) * ev φ (Y · · t) := by
  unfold turn tr
  --> ⊢ (ev φ fun f n => ∑ i ∈ range (n + 1), (if v % 2 = 0 then A (ring_of f i) i else (A (ring_of f i) i)ᵀ) • Y (ring_of f (n - i)) (n - i) t) = (if v % 2 = 0 then pack A else (pack A)ᵀ) * ev φ fun x1 x2 => Y x1 x2 t
  split_ifs
  --> h✝ : v % 2 = 0
  --> ⊢ (ev φ fun f n => ∑ x ∈ range (n + 1), A (ring_of f x) x • Y (ring_of f (n - x)) (n - x) t) = pack A * ev φ fun x1 x2 => Y x1 x2 t
  exacts [ev_conv .., ev_convT ..]
theorem ev_jet (c : ℕ → ℕ → ℝ) : ev φ (fun f n => ∑ i ∈ range (n + 1), c (ring_of f i) i • Y (ring_of f (n - i)) (n - i) t) = jet c • ev φ (Y · · t) := by
  have : pack (c · · • (1 : Mat q)) = jet c • 1 := by ext i j <;> by_cases h : i = j <;> simp [pack, mk, jet, h]
  simpa [this] using ev_conv φ (c · · • 1) Y t
end
theorem ev_simps : (type_of% (@ev_add ‹_›)) ∧ (type_of% (@ev_sub ‹_›)) ∧ (type_of% (@ev_zero ‹_›)) ∧ (type_of% (@ev_smul ‹_›)) ∧ (type_of% (@ev_up ‹_›)) ∧ (type_of% (@ev_ite ‹_›)) ∧
    (type_of% (@ev_sum ‹_›)) ∧ (type_of% (@ev_conv ‹_›)) ∧ (type_of% (@ev_convT ‹_›)) ∧ (type_of% (@ev_turn ‹_›)) ∧ (type_of% (@ev_jet ‹_›)) :=
  ⟨@ev_add _, @ev_sub _, @ev_zero _, @ev_smul _, @ev_up _, @ev_ite _, @ev_sum _, @ev_conv _, @ev_convT _, @ev_turn _, @ev_jet _⟩
theorem by_ev {Y Y' : ℕ → ℕ → ℕ → Thin q} (h : ∀ f n t, Y f n t = Y' f n t) (X) (φ : X → Col) (t) : ev φ (Y · · t) = ev φ (Y' · · t) := by simp only [h]
theorem Z_apply (u v k p s l) : Eqs.Z q u v k p s l = if [s] = l then 1 else 0 := by simp [Eqs.Z_eq, Vm.source, Finsupp.single_apply]
theorem sel_named : sel (named n) u = u [n] := rfl
variable {u Y φ} [Fintype X]
theorem mass0 : 0 ≤ mass u := Vm.sum_le_mass u ∅
theorem fr_le_mass (l) : fr (u l) ≤ mass u := (Vm.sum_le_mass u {l}).trans_eq' (sum_singleton ..)
noncomputable def weight (Y : ℕ → ℕ → Thin q) := jet fun f n => mass (Y f n)
theorem sum_ev_le {φ : ι → X → Col} (h : φ.Injective2) : ∑ i ∈ F, frob (ev (φ i) Y) ≤ weight Y := le_co.2 fun n k => by
  --> ⊢ co n (∑ i ∈ F, frob (ev (φ i) Y)) ≤ co n (weight Y)
  classical
  simp only [co_sum, co_frob, cf_ev _ _ k, weight, co_jet k]
  --> ⊢ ∑ x ∈ F, fr (sel (φ x) (Y (ring_of (fam + 1) n) n)) ≤ mass (Y (ring_of (fam + 1) n) n)
  generalize Y _ n = u
  --> u : Thin q  ⊢ ∑ x ∈ F, fr (sel (φ x) u) ≤ mass u
  let G := (F ×ˢ univ).map ⟨_, h.uncurry⟩
  refine (((sum_le_sum_of_subset_of_nonneg (s := G) (t := G.image (·.1) ×ˢ univ) (f := fun z => sz (u z.1 · z.2))
    (fun _ m => mem_product.2 ⟨mem_image_of_mem _ m, mem_univ _⟩) fun _ _ _ => sz_nonneg).trans_eq' ?_).trans_eq ?_).trans (Vm.sum_le_mass u (G.image (·.1)))
  --> ⊢ (∑ i ∈ G, sz fun x => u i.1 x i.2) = ∑ x ∈ F, fr (sel (φ x) u)
  rw [sum_map]
  --> ⊢ (∑ x ∈ F ×ˢ univ, sz fun x_1 => u ({ toFun := Function.uncurry φ, inj' := ⋯ } x).1 x_1 ({ toFun := Function.uncurry φ, inj' := ⋯ } x).2) = ∑ x ∈ F, fr (sel (φ x) u)
  all_goals rw [sum_product]; exact sum_congr rfl fun _ _ => sum_comm
theorem ev_le (h : φ.Injective) : frob (ev φ Y) ≤ weight Y := by
  simpa using sum_ev_le {()} (φ := fun _ => φ) (Y := Y) fun _ _ _ _ e => ⟨rfl, h e⟩
theorem named_le : frob (ev (named 0) Y) ≤ weight Y := ev_le (Prod.mk_right_injective _)
theorem weight0 : 0 ≤ weight Y := frob_nonneg.trans named_le
end
end Neel.Ring
end
section -- Loop.Wedge
namespace Neel.Ring
run_prune
open Matrix Kronecker Finset Jet
variable {𝕜 ι B X : Type} [CommRing 𝕜] [Algebra ℝ 𝕜]
noncomputable def skew (T U : Matrix B B 𝕜) : Matrix (B × B) (B × B) 𝕜 := (2⁻¹ : ℝ) • (T ⊗ₖ U - (T ⊗ₖ U).submatrix id .swap)
noncomputable def wedge (T : Matrix B B 𝕜) : Matrix (B × B) (B × B) 𝕜 := (2⁻¹ : ℝ) • (T ⊗ₖ T - (T ⊗ₖ T).submatrix id .swap)
variable [Fintype ι] [Fintype B] [Fintype X] [DecidableEq B] {a b c θ : ℝ}
theorem wedge_mul (T U : Matrix B B 𝕜) : wedge (T * U) = T ⊗ₖ T * wedge U := by
  rw [wedge, wedge, mul_smul_comm, mul_sub, mul_kronecker_mul]
  --> ⊢ 2⁻¹ • (… * kroneckerMap (fun x1 x2 => x1 * x2) U U - (kroneckerMap (fun x1 x2 => x1 * x2) T T * kroneckerMap (fun x1 x2 => x1 * x2) U U).submatrix id Prod.swap) = 2⁻¹ • (kroneckerMap (fun x1 x2 => x1 * x2) T T * kroneckerMap (fun x1 x2 => x1 * x2) U U - kroneckerMap (fun x1 x2 => x1 * x2) T T * (kroneckerMap (fun x1 x2 => x1 * x2) U U).submatrix id Prod.swap)
  rfl
theorem skew_mul (x y T U : Matrix B B 𝕜) : x ⊗ₖ y * skew T U = skew (x * T) (y * U) := by
  rw [skew, skew, mul_smul_comm, mul_sub, mul_kronecker_mul]
  --> ⊢ 2⁻¹ • (… * kroneckerMap (fun x1 x2 => x1 * x2) T U - kroneckerMap (fun x1 x2 => x1 * x2) x y * (kroneckerMap (fun x1 x2 => x1 * x2) T U).submatrix id Prod.swap) = 2⁻¹ • (kroneckerMap (fun x1 x2 => x1 * x2) x y * kroneckerMap (fun x1 x2 => x1 * x2) T U - (kroneckerMap (fun x1 x2 => x1 * x2) x y * kroneckerMap (fun x1 x2 => x1 * x2) T U).submatrix id Prod.swap)
  rfl
theorem skew_mul' (x y U : Matrix B B 𝕜) : skew x y * U ⊗ₖ U = skew (x * U) (y * U) := by
  rw [skew, skew, smul_mul_assoc, sub_mul, mul_kronecker_mul]
  --> ⊢ 2⁻¹ • (kroneckerMap (fun x1 x2 => x1 * x2) x y * … - (kroneckerMap (fun x1 x2 => x1 * x2) x y).submatrix id Prod.swap * kroneckerMap (fun x1 x2 => x1 * x2) U U) = 2⁻¹ • (kroneckerMap (fun x1 x2 => x1 * x2) x y * kroneckerMap (fun x1 x2 => x1 * x2) U U - (kroneckerMap (fun x1 x2 => x1 * x2) x y * kroneckerMap (fun x1 x2 => x1 * x2) U U).submatrix id Prod.swap)
  congr 2
  --> ⊢ (kroneckerMap (fun x1 x2 => x1 * x2) x y).submatrix id Prod.swap * kroneckerMap (fun x1 x2 => x1 * x2) U U = (kroneckerMap (fun x1 x2 => x1 * x2) x y * kroneckerMap (fun x1 x2 => x1 * x2) U U).submatrix id Prod.swap
  exact Matrix.ext fun i j => Fintype.sum_equiv (.prodComm B B) _ _ fun k => congrArg _ (mul_comm ..)
theorem wedge_mul_wedge (T U : Matrix B B 𝕜) : wedge T * wedge U = wedge (T * U) := by
  have : (T ⊗ₖ T).submatrix id .swap * wedge U = T ⊗ₖ T * -wedge U :=
    Matrix.ext fun i j => Fintype.sum_equiv (.prodComm B B) _ _ fun k => congrArg _ (by simp [wedge, ← smul_neg, mul_comm])
  rw [wedge_mul, wedge, smul_mul_assoc, sub_mul, this, mul_neg]
  --> ⊢ 2⁻¹ • (kroneckerMap (fun x1 x2 => x1 * x2) T T * wedge U - -(kroneckerMap (fun x1 x2 => x1 * x2) T T * wedge U)) = kroneckerMap (fun x1 x2 => x1 * x2) T T * wedge U
  module
noncomputable def emb (x : Matrix B B 𝕜) : Matrix (B × B × B) B 𝕜 := of fun i j => if i.2.2 = j then x i.1 i.2.1 else 0
theorem sum_minor_le (u v : B → ℝ) : ∑ i, ∑ j, (u i * v j - u j * v i) ^ 2 ≤ 2 * (sz u * sz v) := by
  refine le_of_eq_of_le (b := sz u * sz v + sz v * sz u - 2 * (u ⬝ᵥ v * u ⬝ᵥ v)) ?_ (by linarith [sq_nonneg (u ⬝ᵥ v)])
  --> ⊢ ∑ i, ∑ j, (u i * v j - u j * v i) ^ 2 = sz u * sz v + sz v * sz u - 2 * (u ⬝ᵥ v * u ⬝ᵥ v)
  simp only [sz, dotProduct, sum_mul_sum]
  --> ⊢ … = ∑ i, ∑ j, u i ^ 2 * v j ^ 2 + ∑ i, ∑ j, v i ^ 2 * u j ^ 2 - 2 * ∑ i, ∑ j, u i * v i * (u j * v j)
  simp only [mul_sum, ← sum_add_distrib, ← sum_sub_distrib]
  --> ⊢ … = ∑ x, ∑ x_1, (u x ^ 2 * v x_1 ^ 2 + v x ^ 2 * u x_1 ^ 2 - 2 * (u x * v x * (u x_1 * v x_1)))
  congr! 2
  --> x✝¹ : B;  a✝¹ : x✝¹ ∈ univ;  x✝ : B;  a✝ : x✝ ∈ univ
  --> ⊢ (u x✝¹ * v x✝ - u x✝ * v x✝¹) ^ 2 = u x✝¹ ^ 2 * v x✝ ^ 2 + v x✝¹ ^ 2 * u x✝ ^ 2 - 2 * (u x✝¹ * v x✝¹ * (u x✝ * v x✝))
  ring
section
variable [PartialOrder 𝕜] [IsOrderedRing 𝕜] [PosSMulMono ℝ 𝕜] [Graded 𝕜] {T x y : Matrix B B 𝕜} {a b c : 𝕜}
theorem Bd.wedge (h : Bd T a) : Bd (wedge T) (a * a) :=
  (((h.kron h).sub ((h.kron h).submatrix id .swap)).smul _).congr rfl (by rw [abs_inv, abs_two]; /-> ⊢ 2⁻¹ • (a * a + a * a) = a * a -/ module)
theorem Bd.wedge_pow (h : Bd (Ring.wedge T) a) {n} (k : 0 < n) : Bd (Ring.wedge (T ^ n)) (a ^ n) := by
  induction n, k using Nat.le_induction with
  --> ⊢ Bd (Ring.wedge (T ^ Nat.succ 0)) (a ^ Nat.succ 0)
  | base => simpa
  --> hmn✝ : Nat.succ 0 ≤ n;  ih : Bd (Ring.wedge (T ^ n)) (a ^ n)
  --> ⊢ Bd (Ring.wedge (T ^ (n + 1))) (a ^ (n + 1))
  | succ n _ ih => simpa only [pow_succ, wedge_mul_wedge] using ih.mul h
theorem Bd.anti (h : Fro x a) : Bd ((1 : Matrix B B 𝕜) ⊗ₖ Ring.wedge (1 : Matrix B B 𝕜) * emb x) (√2⁻¹ • a) := by
  have z := smul_nonneg (Real.sqrt_nonneg 2⁻¹) h.1
  --> z : 0 ≤ √2⁻¹ • a
  refine congr (T := (2⁻¹ : ℝ) • (emb x - (emb x).submatrix (.map id .swap) id)) ⟨z, fun {f} p => ⟨p.3 z, fun v => ?_⟩⟩ ?_ rfl
  --> f : 𝕜 → ℝ;  p : Pos f;  v : B → ℝ
  --> ⊢ sz ((2⁻¹ • (emb x - (emb x).submatrix (Prod.map id Prod.swap) id)).map f *ᵥ v) ≤ f (√2⁻¹ • a) ^ 2 * sz v
  · have a := mul_le_mul_of_nonneg_right (Real.sqrt_le_iff.1 ((op_flat (T := x.map f)).1 (h.2 p))).2 (sz_nonneg (v := v))
    --> h : Fro x a✝;  z : 0 ≤ √2⁻¹ • a✝;  a : fr (x.map f) * sz v ≤ f a✝ ^ 2 * sz v
    --> ⊢ sz ((2⁻¹ • (emb x - (emb x).submatrix (Prod.map id Prod.swap) id)).map f *ᵥ v) ≤ f (√2⁻¹ • a✝) ^ 2 * sz v
    rw [Matrix.map_smul _ _ (p.2 _), smul_mulVec, sz_smul, sz, p.2]
    --> ⊢ 2⁻¹ ^ 2 * ∑ i, (….map f *ᵥ v) i ^ 2 ≤ (√2⁻¹ • f a✝) ^ 2 * sz v
    simp [mulVec, dotProduct, emb, p.sub, apply_ite f, p.zero, sub_mul, Fintype.sum_prod_type, mul_pow]
    --> ⊢ (2 ^ 2)⁻¹ * ∑ x_1, ∑ x_2, ∑ x_3, (f (x x_1 x_2) * v x_3 - f (x x_1 x_3) * v x_2) ^ 2 ≤ 2⁻¹ * f a✝ ^ 2 * sz v
    grw [sum_minor_le, ← mul_sum, ← sum_mul]
    --> ⊢ (2 ^ 2)⁻¹ * (2 * ((∑ i, sz fun x_1 => f (x i x_1)) * sz v)) ≤ 2⁻¹ * f a✝ ^ 2 * sz v
    linarith [show (∑ i, sz fun j => f (x i j)) * _ ≤ _ from a]
  --> ⊢ … * emb x = 2⁻¹ • (emb x - (emb x).submatrix (Prod.map id Prod.swap) id)
  · ext
    --> i✝ : B × B × B;  j✝ : B  ⊢ (… * emb x) i✝ j✝ = (2⁻¹ • …) i✝ j✝
    simp [mul_apply, Ring.wedge, Fintype.sum_prod_type, one_apply, ← smul_sum, sub_mul, Prod.ext_iff, ite_and, Prod.map, Prod.swap]
theorem Bd.minor (h : Bd (Ring.wedge T) c) (hx : Fro x a) (hy : Fro y b) : Bd (trace (x * y * T) • T - T * (x * y) * T) (b * c * a) := by
  refine (((hy.anti.transpose.mul h.one_kron).mul hx.swap.anti).smul 2).congr ?_ (by simp [smul_smul, ← mul_inv])
  --> ⊢ (x * y * T).trace • T - T * (x * y) * T = 2 • ((kroneckerMap (fun x1 x2 => x1 * x2) 1 (Ring.wedge 1) * emb y)ᵀ * kroneckerMap (fun x1 x2 => x1 * x2) 1 (Ring.wedge T) * (kroneckerMap (fun x1 x2 => x1 * x2) 1 (Ring.wedge 1) * emb xᵀ))
  have : (Ring.wedge (1 : Matrix B B 𝕜))ᵀ = Ring.wedge 1 := by ext; /-> i✝ j✝ : B × B  ⊢ (Ring.wedge 1)ᵀ i✝ j✝ = Ring.wedge 1 i✝ j✝ -/ simp [Ring.wedge, one_apply, Prod.ext_iff, eq_comm, and_comm]
  rw [transpose_mul, ← kroneckerMap_transpose, this, ← Matrix.mul_assoc _ _ (emb _)]
  --> ⊢ … = 2 • ((emb y)ᵀ * kroneckerMap (fun x1 x2 => x1 * x2) 1ᵀ (Ring.wedge 1) * … * … * emb xᵀ)
  simp only [Matrix.mul_assoc _ (_ ⊗ₖ _) (_ ⊗ₖ _), ← mul_kronecker_mul, wedge_mul_wedge, transpose_one, one_mul, mul_one]
  --> ⊢ … = 2 • ((emb y)ᵀ * … * emb xᵀ)
  rw [← Matrix.smul_mul, ← Matrix.mul_smul, ← kronecker_smul]
  --> ⊢ … = (emb y)ᵀ * kroneckerMap (fun x1 x2 => x1 * x2) 1 (2 • Ring.wedge T) * emb xᵀ
  ext i j
  --> i j : B  ⊢ ((x * y * T).trace • T - T * (x * y) * T) i j = (… * emb xᵀ) i j
  simp only [Ring.wedge, smul_inv_smul₀ (two_ne_zero' ℝ), submatrix_apply, mul_apply, kroneckerMap_apply, Matrix.sub_apply, Matrix.smul_apply,
    transpose_apply, emb, of_apply, one_apply, trace, diag_apply, Fintype.sum_prod_type, mul_ite, ite_mul, mul_zero, zero_mul,
    sum_ite_irrel, sum_const_zero, Fintype.sum_ite_eq']
  --> ⊢ (∑ i, ∑ x_1, (∑ j, x i j * y j x_1) * T x_1 i) • T i j - ∑ x_1, (∑ x_2, T i x_2 * ∑ j, x x_2 j * y j x_1) * T x_1 j = ∑ x_1, ∑ x_2, (∑ x, y x_1 x * (1 * (T x x_2 * T i j - T (id (x, i)).1 (x_2, j).swap.1 * T (id (x, i)).2 (x_2, j).swap.2))) * x x_2 x_1
  simp only [smul_eq_mul, sum_mul, mul_sum, mul_sub, sub_mul, sum_sub_distrib, id, Prod.swap]
  --> ⊢ ∑ x_1, ∑ x_2, ∑ i_1, x x_1 i_1 * y i_1 x_2 * T x_2 x_1 * T i j - ∑ x_1, ∑ x_2, ∑ i_1, T i x_2 * (x x_2 i_1 * y i_1 x_1) * T x_1 j = ∑ x_1, ∑ x_2, ∑ i_1, y x_1 i_1 * (1 * (T i_1 x_2 * T i j)) * x x_2 x_1 - ∑ x_1, ∑ x_2, ∑ i_1, y x_1 i_1 * (1 * (T i_1 j * T i x_2)) * x x_2 x_1
  refine congrArg₂ _ ?_ ?_ <;> rw [sum_comm_cycle] <;> congr! 1
  on_goal 2 => rw [sum_comm]
  --> a✝ : x✝ ∈ univ
  --> ⊢ ∑ x_1, ∑ y_1, x x_1 x✝ * y x✝ y_1 * T y_1 x_1 * T i j = ∑ x_1, ∑ i_1, y x✝ i_1 * (1 * (T i_1 x_1 * T i j)) * x x_1 x✝
  all_goals congr! 2; ring
end
theorem Bd.sharp {T : Matrix X ι JJ} {x} (h : Bd T (both x)) (x0 : 0 ≤ x) (k : Op (T.map (·.c0.c0)) a) (a0 : 0 < a) :
    Bd T (both (x.sharp √a)) ∧ 0 ≤ x.sharp √a := by
  have p := le_max_left 1 (x.c0 / √a)
  --> p : 1 ≤ max 1 (x.c0 / √a)
  have q := (div_le_iff₀ (Real.sqrt_pos.2 a0)).1 (le_max_right 1 (x.c0 / √a))
  --> q : x.c0 ≤ max 1 (x.c0 / √a) * √a
  refine ⟨.jet fun j hj => .jet fun i hi => Op.bd ?_, Real.sqrt_nonneg _, (smul_nonneg (zero_le_one.trans p) x0).2⟩
  --> j : ℕ;  hj : j < 3;  i : ℕ;  hi : i < 3
  --> ⊢ Op ((T.map (co j)).map (co i)) (co i (co j (both (Jet.sharp x √a))))
  have := (h.map (.co j)).cf i
  --> this : Op (Ring.cf i (T.map (co j))) (co i (co j (both x)))
  rw [both_eq, co_both] at this ⊢
  --> this : Op (Ring.cf i (T.map (co j))) (co i x * co j x)
  --> ⊢ Op ((T.map (co j)).map (co i)) (co i (Jet.sharp x √a) * co j (Jet.sharp x √a))
  rw [Jet.sharp]
  --> ⊢ Op ((T.map (co j)).map (co i)) (co i (head (max 1 (x.c0 / √a) • x) √a) * co j (head (max 1 (x.c0 / √a) • x) √a))
  generalize max 1 (x.c0 / √a) = t at *
  --> t : ℝ;  p : 1 ≤ t;  q : x.c0 ≤ t * √a
  --> ⊢ Op ((T.map (co j)).map (co i)) (co i (head (t • x) √a) * co j (head (t • x) √a))
  have e n : co (n + 1) ((t • x).head √a) = t * co (n + 1) x := by cases n <;> rfl
  have z n := (Pos.co n).3 x0
  --> z : ∀ (n : ℕ), 0 ≤ co n x
  obtain _ | i := i <;> obtain _ | j := j
  --> hi hj : 0 < 3;  this : Op (Ring.cf 0 (T.map (co 0))) (co 0 x * co 0 x)
  --> ⊢ Op ((T.map (co 0)).map (co 0)) (co 0 (head (t • x) √a) * co 0 (head (t • x) √a))
  · exact k.mono (Real.mul_self_sqrt a0.le).ge
  --> hi : 0 < 3;  hj : j + 1 < 3;  this : Op (Ring.cf 0 (T.map (co (j + 1)))) (co 0 x * co (j + 1) x)
  --> ⊢ Op ((T.map (co (j + 1))).map (co 0)) (co 0 (head (t • x) √a) * co (j + 1) (head (t • x) √a))
  all_goals refine this.mono ?_; simp only [e, co0, head_c0]
  --> ⊢ x.c0 * co (j + 1) x ≤ √a * (t * co (j + 1) x)
  · linarith [mul_le_mul_of_nonneg_right q (z (j + 1))]
  --> hi : i + 1 < 3;  hj : 0 < 3;  this : Op (Ring.cf (i + 1) (T.map (co 0))) (co (i + 1) x * co 0 x)
  --> ⊢ co (i + 1) x * x.c0 ≤ t * co (i + 1) x * √a
  · linarith [mul_le_mul_of_nonneg_right q (z (i + 1))]
  --> hi : i + 1 < 3;  this : Op (Ring.cf (i + 1) (T.map (co (j + 1)))) (co (i + 1) x * co (j + 1) x)
  --> ⊢ co (i + 1) x * co (j + 1) x ≤ t * co (i + 1) x * (t * co (j + 1) x)
  · exact mul_le_mul_of_nonneg (le_mul_of_one_le_left (z _) p) (le_mul_of_one_le_left (z _) p) (z _) (mul_nonneg (by linarith) (z _))
theorem Op.skew {x y U : Matrix B B ℝ} {p q : B → ℝ} (u : U * Uᵀ = 1) (hx : (x * U)ᵀ * (x * U) = diagonal p) (hy : (y * U)ᵀ * (y * U) = diagonal q)
    (c0 : 0 ≤ c) (h : ∀ i j, i ≠ j → p i * q j + p j * q i ≤ 2 * c ^ 2) : Op (skew x y) c := by
  have one : Op Uᵀ 1 := ⟨zero_le_one, by simp [sz_mulVec, u, ← sz_eq_dot]⟩
  refine (Op.mul (T := Ring.skew (x * U) (y * U)) ⟨c0, fun v => ?_⟩ ((one.bd.kron one.bd).2 .id)).congr (by simp [skew_mul', mul_assoc, u]) (by simp)
  --> v : B × B → ℝ  ⊢ sz (Ring.skew (x * U) (y * U) *ᵥ v) ≤ c ^ 2 * sz v
  have e k : (Ring.skew (1 : Matrix B B ℝ) 1 *ᵥ v) k = (v k - v k.swap) / 2 := by
    simp [Ring.skew, mulVec, dotProduct, one_apply, mul_assoc, ← mul_sum, sub_mul, ← Prod.swap_eq_iff_eq_swap, div_eq_inv_mul]
  rw [← mul_one (x * U), ← mul_one (y * U), ← skew_mul, ← mulVec_mulVec, sz_mulVec, ← kroneckerMap_transpose, ← mul_kronecker_mul, hx, hy,
    diagonal_kronecker_diagonal, sz, mul_sum, dotProduct, ← sub_nonpos, ← sum_sub_distrib, ← double_add_nonpos]
  --> ⊢ ∑ x, ((Ring.skew 1 1 *ᵥ v) x * ((diagonal fun mn => p mn.1 * q mn.2) *ᵥ Ring.skew 1 1 *ᵥ v) x - c ^ 2 * v x ^ 2) + ∑ x, ((Ring.skew 1 1 *ᵥ v) x * ((diagonal fun mn => p mn.1 * q mn.2) *ᵥ Ring.skew 1 1 *ᵥ v) x - c ^ 2 * v x ^ 2) ≤ 0
  nth_rw 1 [← (Equiv.prodComm B B).sum_comp, ← sum_add_distrib]
  --> ⊢ ∑ x, ((Ring.skew 1 1 *ᵥ v) ((Equiv.prodComm B B) x) * … ((Equiv.prodComm B B) x) - c ^ 2 * v ((Equiv.prodComm B B) x) ^ 2 + …) ≤ 0
  refine sum_nonpos fun ⟨i, j⟩ _ => ?_
  --> x✝¹ : B × B;  i j : B;  x✝ : (i, j) ∈ univ
  --> ⊢ (Ring.skew 1 1 *ᵥ v) ((Equiv.prodComm B B) (i, j)) * … ((Equiv.prodComm B B) (i, j)) - c ^ 2 * v ((Equiv.prodComm B B) (i, j)) ^ 2 + ((Ring.skew 1 1 *ᵥ v) (i, j) * … (i, j) - c ^ 2 * v (i, j) ^ 2) ≤ 0
  simp only [mulVec_diagonal, e, Equiv.prodComm_apply, Prod.swap]
  --> ⊢ (v (j, i) - v (i, j)) / 2 * (p j * q i * ((v (j, i) - v (i, j)) / 2)) - c ^ 2 * v (j, i) ^ 2 + ((v (i, j) - v (j, i)) / 2 * (p i * q j * ((v (i, j) - v (j, i)) / 2)) - c ^ 2 * v (i, j) ^ 2) ≤ 0
  obtain rfl | k := eq_or_ne i j
  --> x✝ : (i, i) ∈ univ
  --> ⊢ (v (i, i) - v (i, i)) / 2 * (p i * q i * ((v (i, i) - v (i, i)) / 2)) - c ^ 2 * v (i, i) ^ 2 + ((v (i, i) - v (i, i)) / 2 * (p i * q i * ((v (i, i) - v (i, i)) / 2)) - c ^ 2 * v (i, i) ^ 2) ≤ 0
  · linarith only [sq_nonneg (c * v (i, i))]
  --> k : i ≠ j
  · linarith only [mul_le_mul_of_nonneg_left (h i j k) (sq_nonneg (v (i, j) - v (j, i))), sq_nonneg (c * (v (i, j) + v (j, i)))]
where double_add_nonpos {x : ℝ} : x + x ≤ 0 ↔ x ≤ 0 := by constructor <;> intro h <;> linarith only [h]
theorem wedge_of_gap {T : Matrix B B ℝ} {l p} (h : Op T c) (k : Op (T - vecMulVec l p) θ) :
    Op (wedge T) (c * θ) ∧ Op (skew T 1) √((c ^ 2 + θ ^ 2) / 2) := by
  obtain ⟨U, d, u, u', e⟩ : ∃ (U : Matrix B B ℝ) (d : B → ℝ), U * Uᵀ = 1 ∧ Uᵀ * U = 1 ∧ (T * U)ᵀ * (T * U) = diagonal d :=
    have H := isHermitian_conjTranspose_mul_self T
    ⟨_, H.eigenvalues, H.eigenvectorUnitary.2.2, H.eigenvectorUnitary.2.1, by simpa [mul_assoc] using! H.conjStarAlgAut_star_eigenvectorUnitary⟩
  have a i : 0 ≤ d i ∧ d i ≤ c ^ 2 := by
    have := And.intro (sz_nonneg (v := T *ᵥ U *ᵥ Pi.single i 1)) (h.2 (U *ᵥ Pi.single i 1))
    --> this : 0 ≤ sz (T *ᵥ U *ᵥ Pi.single i 1) ∧ sz (T *ᵥ U *ᵥ Pi.single i 1) ≤ c ^ 2 * sz (U *ᵥ Pi.single i 1)
    rw [mulVec_mulVec, sz_mulVec, sz_mulVec, e, u'] at this
    --> this : 0 ≤ Pi.single i 1 ⬝ᵥ diagonal d *ᵥ Pi.single i 1 ∧ Pi.single i 1 ⬝ᵥ diagonal d *ᵥ Pi.single i 1 ≤ c ^ 2 * Pi.single i 1 ⬝ᵥ 1 *ᵥ Pi.single i 1
    simpa
  have b i j (n : i ≠ j) : d i ≤ θ ^ 2 ∨ d j ≤ θ ^ 2 := by
    have this x y (z : (p ᵥ* U) i * x + (p ᵥ* U) j * y = 0) : (d i - θ ^ 2) * x ^ 2 + (d j - θ ^ 2) * y ^ 2 ≤ 0 := by
      have := k.2 (U *ᵥ (Pi.single i x + Pi.single j y))
      --> this : sz ((T - vecMulVec l p) *ᵥ U *ᵥ (Pi.single i x + Pi.single j y)) ≤ θ ^ 2 * sz (U *ᵥ (Pi.single i x + Pi.single j y))
      rw [sub_mulVec, vecMulVec_mulVec, dotProduct_mulVec, dotProduct_add, dotProduct_single, dotProduct_single, z, MulOpposite.op_zero, zero_smul,
        sub_zero, mulVec_mulVec, sz_mulVec, sz_mulVec, e, u'] at this
      --> this : (Pi.single i x + Pi.single j y) ⬝ᵥ diagonal d *ᵥ (Pi.single i x + Pi.single j y) ≤ θ ^ 2 * (Pi.single i x + Pi.single j y) ⬝ᵥ 1 *ᵥ (Pi.single i x + Pi.single j y)
      simp [mulVec_diagonal, n, n.symm] at this
      --> this : x * (d i * x) + y * (d j * y) ≤ θ ^ 2 * (x * x + y * y)
      linarith only [this]
    generalize (p ᵥ* U) i = x, (p ᵥ* U) j = y at this
    --> x y : ℝ
    --> this : ∀ (x_1 y_1 : ℝ), x * x_1 + y * y_1 = 0 → (d i - θ ^ 2) * x_1 ^ 2 + (d j - θ ^ 2) * y_1 ^ 2 ≤ 0
    simp only [← not_lt, ← sub_pos (b := θ ^ 2), ← not_and_or]
    --> ⊢ ¬(0 < d i - θ ^ 2 ∧ 0 < d j - θ ^ 2)
    rintro ⟨_, _⟩
    --> left✝ : 0 < d i - θ ^ 2;  right✝ : 0 < d j - θ ^ 2  ⊢ False
    obtain rfl | z := eq_or_ne x 0
    --> this : ∀ (x y_1 : ℝ), 0 * x + y * y_1 = 0 → (d i - θ ^ 2) * x ^ 2 + (d j - θ ^ 2) * y_1 ^ 2 ≤ 0
    exacts [(this 1 0 (by ring)).not_gt (by positivity), (this (-y) x (by ring)).not_gt (by positivity)]
  refine ⟨.skew u e e (mul_nonneg h.1 k.1) fun i j n => ?_, .skew (q := 1) u e (by simpa) (Real.sqrt_nonneg _) fun i j n => ?_⟩
  --> i j : B;  n : i ≠ j  ⊢ d i * d j + d j * d i ≤ 2 * (c * θ) ^ 2
  · obtain b | b := b i j n
    --> b : d i ≤ θ ^ 2
    · linarith only [mul_le_mul b (a j).2 (a j).1 (sq_nonneg _)]
    --> b : d j ≤ θ ^ 2
    · linarith only [mul_le_mul b (a i).2 (a i).1 (sq_nonneg _)]
  --> i j : B;  n : i ≠ j  ⊢ d i * 1 j + d j * 1 i ≤ 2 * √((c ^ 2 + θ ^ 2) / 2) ^ 2
  · rw [Real.sq_sqrt (by positivity), Pi.one_def]
    --> ⊢ d i * (fun x => 1) j + d j * (fun x => 1) i ≤ 2 * ((c ^ 2 + θ ^ 2) / 2)
    obtain b | b := b i j n <;> linarith only [b, a i, a j]
theorem Pos.nilp : Pos nilp := .jet (.comp (.jet .null (.co 1) (.co 2)) (.co 0)) (.co 1) (.co 2)
theorem add_nilp (x : JJ) : const (const x.c0.c0) + nilp x = x := by ext <;> simp [nilp]
theorem Bd.gap {T : Matrix B B JJ} {x l p} (t : Bd T (both x)) (x0 : 0 ≤ x) (h : Op (T.map (·.c0.c0)) c) (k : Op (T.map (·.c0.c0) - vecMulVec l p) θ)
    (c0 : 0 < c) (θ0 : 0 < θ) (e : √((c ^ 2 + θ ^ 2) / 2) = a) : Bd (Ring.wedge T) (both ((x.sharp √a * x.sharp √a).sharp √(c * θ))) := by
  obtain ⟨w, s⟩ := e ▸ wedge_of_gap h k
  --> w : Op (Ring.wedge (T.map fun x => x.c0.c0)) (c * θ);  s : Op (skew (T.map fun x => x.c0.c0) 1) a
  have a0 : 0 < a := e ▸ by positivity
  have le : c * θ ≤ a * a := by rw [← e, Real.mul_self_sqrt (by positivity)]; /-> ⊢ c * θ ≤ (c ^ 2 + θ ^ 2) / 2 -/ linarith only [sq_nonneg (c - θ)]
  obtain ⟨E, y0⟩ := ((t.map .nilp).mono (b := both x) ⟨⟨t.1.1.1, le_rfl⟩, le_rfl⟩).sharp x0 (Op.zero.mono a0.le) a0
  --> E : Bd (T.map nilp) (both (Jet.sharp x √a));  y0 : 0 ≤ Jet.sharp x √a
  have y := add_nilp (both (x.sharp √a))
  --> y : const (const (both (Jet.sharp x √a)).c0.c0) + nilp (both (Jet.sharp x √a)) = both (Jet.sharp x √a)
  rw [show (both (x.sharp √a)).c0.c0 = a from Real.mul_self_sqrt a0.le] at y
  --> y : const (const a) + nilp (both (Jet.sharp x √a)) = both (Jet.sharp x √a)
  replace E : Bd (T.map nilp) _ := E.map .nilp
  --> E : Bd (T.map nilp) (nilp (both (Jet.sharp x √a)))
  replace s := E.one_kron.mul (s.up.map .const)
  --> s : Bd (kroneckerMap (fun x1 x2 => x1 * x2) 1 (T.map nilp) * (up (skew (T.map fun x => x.c0.c0) 1)).map ⇑const) (nilp (both (Jet.sharp x √a)) * const (const a))
  refine (sharp (T := Ring.wedge T) ((((((w.mono le).up.map .const).add s).sub (s.submatrix .swap id)).add E.wedge).congr ?_ ?_) (mul_nonneg y0 y0) w (mul_pos c0 θ0)).1
  --> ⊢ Ring.wedge T = (up (Ring.wedge (T.map fun x => x.c0.c0))).map ⇑const + kroneckerMap (fun x1 x2 => x1 * x2) 1 (T.map nilp) * (up (skew (T.map fun x => x.c0.c0) 1)).map ⇑const - (kroneckerMap (fun x1 x2 => x1 * x2) 1 (T.map nilp) * (up (skew (T.map fun x => x.c0.c0) 1)).map ⇑const).submatrix Prod.swap id + Ring.wedge (T.map nilp)
  · have (x y : Matrix B B ℝ) : (up (skew x y)).map const = skew ((up x).map const) ((up y).map const) := by ext <;> simp [skew, up]
    erw [this, this, skew_mul, show (up 1).map const = 1 by simp [up], one_mul, mul_one]
    --> ⊢ Ring.wedge T = skew ((up (T.map fun x => x.c0.c0)).map ⇑const) ((up (T.map fun x => x.c0.c0)).map ⇑const) + skew ((up (T.map fun x => x.c0.c0)).map ⇑const) (T.map nilp) - (skew ((up (T.map fun x => x.c0.c0)).map ⇑const) (T.map nilp)).submatrix Prod.swap id + Ring.wedge (T.map nilp)
    conv_lhs => rw [← show (up (T.map (·.c0.c0))).map const + T.map nilp = T from Matrix.ext fun _ _ => add_nilp _]
    --> ⊢ Ring.wedge ((up (T.map fun x => x.c0.c0)).map ⇑const + T.map nilp) = …
    ext : 1
    --> i✝ j✝ : B × B  ⊢ Ring.wedge … i✝ j✝ = (… + Ring.wedge (T.map nilp)) i✝ j✝
    simp only [Ring.wedge, skew, Matrix.add_apply, Matrix.sub_apply, Matrix.smul_apply, submatrix_apply, kroneckerMap_apply, id, Prod.swap, ← smul_add, ← smul_sub]
    exact congrArg _ (by ring)
  --> ⊢ const (const (a * a)) + nilp (both (Jet.sharp x √a)) * const (const a) + nilp (both (Jet.sharp x √a)) * const (const a) + nilp (both (Jet.sharp x √a)) * nilp (both (Jet.sharp x √a)) = both (Jet.sharp x √a * Jet.sharp x √a)
  · conv_rhs => rw [map_mul, ← y]
    --> ⊢ … = (const (const a) + nilp (both (Jet.sharp x √a))) * (const (const a) + nilp (both (Jet.sharp x √a)))
    simp only [map_mul]
    --> ⊢ const (const a) * const (const a) + … + … + … = …
    ring
variable {T : Matrix X ι ℝ}
theorem Op.of_le (h : ∀ v, sz (T *ᵥ v) ≤ a * sz v) : Op T √a :=
  ⟨Real.sqrt_nonneg _, fun v => (h v).trans (mul_le_mul_of_nonneg_right (le_sup_left.trans Real.sq_sqrt'.ge) sz_nonneg)⟩
end Neel.Ring
end
section -- Loop.Store
namespace Neel.Ring
run_prune
open Matrix Jet Finset
variable {ι G A C D P Q X Y : Type} [Fintype ι] [Fintype G] [Fintype A] [Fintype C] [Fintype D] [Fintype P] [Fintype Q] [Fintype X] [Fintype Y]
theorem Le.refl {a : Matrix P D J} : Le a 1 a := fun _ _ _ => (one_mul _).ge
noncomputable def mean (e : Matrix D D J) (x y : ι → Matrix D D J) (e' : Matrix D D J) : J := ∑ w, ip (x w) (e * y w * e'ᵀ)
variable {κ c c' : J} {ε : ℝ} {M : A → Matrix D D J} {l l' : Matrix P D J} {T : A → Matrix Q D J} {g : Matrix X D J} {r : Matrix Y D J}
  {e e' : Matrix D D J} {x : ι → Matrix D D J}
theorem size_nonneg : 0 ≤ size l x r := sum_nonneg fun _ _ => frob_nonneg
theorem frob_swap : frob (l * e * rᵀ) = frob (r * eᵀ * lᵀ) := by rw [← frob_transpose]; /-> ⊢ frob (l * e * rᵀ)ᵀ = frob (r * eᵀ * lᵀ) -/ simp [Matrix.mul_assoc]
theorem Le.right (h : Le l c r) (g : Matrix X D J) : frob (g * lᵀ) ≤ c * frob (g * rᵀ) := by
  simp +singlePass only [← frob_transpose (ι := X)]
  --> ⊢ frob (g * lᵀ)ᵀ ≤ c * frob (g * rᵀ)ᵀ
  simpa using h gᵀ
theorem Le.size (h : Le l c g) : size l x r ≤ c * size g x r ∧ size r x l ≤ c * size r x g := by
  simp only [Ring.size, mul_sum]
  --> ⊢ ∑ w, frob (l * x w * rᵀ) ≤ ∑ i, c * frob (g * x i * rᵀ) ∧ ∑ w, frob (r * x w * lᵀ) ≤ ∑ i, c * frob (r * x i * gᵀ)
  exact ⟨sum_le_sum fun _ _ => by simpa only [Matrix.mul_assoc] using h _, sum_le_sum fun _ _ => h.right _⟩
theorem Le.cs (h : Le g 1 r) (l l' : Matrix P D J) (x y : ι → Matrix D D J) : CS 1 (mean (lᵀ * l') x y (gᵀ * g)) (Ring.size l x r) (Ring.size l' y r) :=
  .sum zero_le_one fun _ _ => .mono zero_le_one ⟨frob_nonneg, frob_nonneg, by rw [ip_sandwich, one_mul]; /-> ⊢ |ip (l * x x✝¹ * gᵀ) (l' * y x✝¹ * gᵀ)| ≤ sqrt (frob (l * x x✝¹ * gᵀ)) * sqrt (frob (l' * y x✝¹ * gᵀ)) -/ exact (Fro.of le_rfl).ip (.of le_rfl)⟩
    ((h.right _).trans_eq (one_mul _)) ((h.right _).trans_eq (one_mul _))
theorem Jet.puff_add : (c + c').puff ε = c.puff ε + c'.puff ε := by ext <;> simp <;> ring
theorem Jet.puff_sum {Q} (s) (f : Q → J) : (∑ i ∈ s, f i).puff ε = ∑ i ∈ s, (f i).puff ε := map_sum (AddMonoidHom.mk' (puff · ε) fun _ _ => puff_add) f s
@[simp] theorem Jet.puff_zero : puff 0 ε = 0 := puff_sum (Q := Unit) ∅ 0
@[gcongr] theorem Jet.puff_mono (e : 0 ≤ ε) (h : c ≤ c') : c.puff ε ≤ c'.puff ε := add_le_add h (smul_le_smul_of_nonneg_left (tail_mono h) e)
theorem Jet.puff_nonneg (e : 0 ≤ ε) (h : 0 ≤ c) : 0 ≤ c.puff ε := puff_zero.ge.trans (puff_mono e h)
theorem Jet.mul_puff (e : 0 ≤ ε) (k : 0 ≤ κ) (h : 0 ≤ c) : κ * c.puff ε ≤ (κ * c).puff ε :=
  (le_add_of_nonneg_right (smul_nonneg (mul_nonneg e h.1) (tail_nonneg k))).trans_eq (by ext <;> simp <;> ring)
theorem Stores.smul (h : Stores κ ε M l l' T) (c : J) : Stores κ ε M (c • l) (c • l') (c • T ·) := fun _ _ y ξ => by
  --> ⊢ ∑ s, frob (c • l * (M s * y + ξ s)) ≤ κ * frob (c • l' * y) + puff (frob (∑ s, (fun x => c • T x) s * ξ s)) ε
  simpa only [Matrix.mul_smul, Matrix.smul_mul, ← smul_add] using h (c • y) (c • ξ ·)
theorem Stores.left (h : Stores κ ε M l l' T) (y : ι → Matrix D D J) (ξ : ι → A → Matrix D D J) (r : Matrix Y D J) :
    ∑ w, ∑ s, frob (l * (M s * y w + ξ w s) * rᵀ) ≤ κ * size l' y r + (∑ w, frob ((∑ s, T s * ξ w s) * rᵀ)).puff ε := by
  simp only [size, mul_sum, puff_sum, ← sum_add_distrib, Matrix.sum_mul, Matrix.add_mul, Matrix.mul_assoc]
  --> ⊢ ∑ x, ∑ x_1, frob (l * (M x_1 * (y x * rᵀ) + ξ x x_1 * rᵀ)) ≤ ∑ x, (κ * frob (l' * (y x * rᵀ)) + puff (frob (∑ x_1, T x_1 * (ξ x x_1 * rᵀ))) ε)
  exact sum_le_sum fun _ _ => h _ _
theorem Stores.right (h : Stores κ ε (fun s => (M s)ᵀ) l l' T) (y : Matrix X D J) (ξ : A → Matrix X D J) :
    ∑ s, frob ((y * M s + ξ s) * lᵀ) ≤ κ * frob (y * l'ᵀ) + (frob (∑ s, ξ s * (T s)ᵀ)).puff ε := by
  simp +singlePass only [← frob_transpose (ι := X)]
  --> ⊢ ∑ x, frob ((y * M x + ξ x) * lᵀ)ᵀ ≤ κ * frob (y * l'ᵀ)ᵀ + puff (frob (∑ s, ξ s * (T s)ᵀ)ᵀ) ε
  simpa [transpose_sum] using h yᵀ fun s => (ξ s)ᵀ
variable {s : Sizes} {σ : Matrix D D ℝ} (t : fr σ = s.total) (h : frob (e - up σ) ≤ s.near)
include t
end Neel.Ring
end
section -- Loop.Test
namespace Neel.Ring
run_prune
open Matrix Jet Finset
noncomputable section
variable {ι A D X Y : Type} [Fintype ι] [Fintype A] [Fintype D] [DecidableEq D]
variable [Fintype X] [Fintype Y] (κ : J) (ε : ℝ) (w w' z : ℕ → Matrix D D ℝ) (d : ℕ → D → ℝ) (N : A → Matrix D D J) (g : Matrix D D J) (y : Matrix D X J)
noncomputable def wt : J := ∑ r : Fin 3, var ^ r.1 * frob (up (w r) * y)
noncomputable def rev : Matrix D X J := mk fun n => (w n)ᵀ * (w n * cf (2 - n) y)
noncomputable def rest := g - up (cf 0 g)
noncomputable def slack : Matrix D X J := mk (fun n => ∑ r ∈ range (n + 1), co (n - r) κ • ((w' r)ᵀ * (w' r * cf (2 - n) y))) - rev z y -
  ∑ s, ((N s)ᵀ * rev w (N s * y) + ε⁻¹ • ((rest (N s))ᵀ * rev w (rest (N s) * y)))
noncomputable def room : J := κ * wt w' y - ∑ s, (wt w (N s * y) + ε⁻¹ • wt w (rest (N s) * y))
noncomputable def Slack : Prop := ∀ ⦃X : Type⦄ [Fintype X] (y : Matrix D X J), wt (fun r => diagonal (d r)⁻¹) y ≤ room κ ε w w' N y
noncomputable def form (n) (u : Matrix D Y J) := ∑ r ∈ range (n + 1), (w r * cf (n - r) u)ᵀ * (w r * cf (n - r) y)
noncomputable def coefs := vstack fun n : Fin 3 => cf n y
variable {κ ε w w' z d N g y} {p : D → ℝ} (hp : ∀ r, d r * (d r)⁻¹ = p) (hN : ∀ s, N s * up (diagonal p) = N s)
variable (w g) in
noncomputable def weigh : Matrix (Fin 3 × D) D J := vstack fun r => var ^ r.1 • (up (w r) * g)
variable [DecidableEq A]
variable (w d N) in
noncomputable def toll (s : A) (o : Option A) (r) := o.elim (diagonal (d r) * (cf 0 (N s))ᵀ * (w r)ᵀ * w r) (if · = s then w r else 0)
end
end Neel.Ring
end
section -- Loop.Block
namespace Neel.Ring
run_prune
open Matrix Finset Jet
variable {ι κ D P X : Type} [Fintype ι] [Fintype κ] [Fintype D] [Fintype P] [Fintype X] [DecidableEq D]
noncomputable def Gapped (s : Sizes) (B : ι → Matrix D D ℝ) : Prop := Op (transfer B B) s.sing0 ∧ ∃ u, Op (transfer B B - vecMulVec u u) s.sing1
variable {s : Sizes} {B : ι → Matrix D D J} {l r : Matrix P D J} {p d : Matrix D D ℝ} {a b c z : J} {y : Matrix D X J}
end Neel.Ring
end -- Loop.Block
section -- Loop.Open
namespace Neel.Ring
run_prune
open Matrix Jet
open Finset hiding sum_cons
variable {A C D X : Type} [Fintype A] [Fintype C] [Fintype D] [Fintype X] [DecidableEq C] [DecidableEq D]
section
variable {G Y : Type} [CommRing G] [Fintype Y] (U : G → A → Tri C (Matrix D D J)) (τ : A → Matrix X D J) (l : G → Matrix (Fin 3 × D) D J) (T : G → A → Matrix Y D J)
end
attribute [local irreducible] frob ip word
variable {s : Sizes} {n : ℕ} {c x y z : J}
namespace Sizes
end Sizes
variable [NeZero s.m] {U : ZMod s.m → A → Tri C (Matrix D D J)}
variable (U) in
noncomputable def start (a) (w : Fin (n + 1) → A) := first U a (Fin.tail w) (w 0)
end Neel.Ring
end -- Loop.Open
section -- Loop.Close
namespace Neel.Ring
run_prune
open Matrix Jet
open Finset hiding sum_cons
attribute [local irreducible] frob ip word
variable {ι A C D : Type} [Fintype ι] [Fintype A] [Fintype C] [Fintype D] [DecidableEq C] [DecidableEq D] {s : Sizes} {n : ℕ} {z z' : J}
variable [NeZero s.m] (U : ZMod s.m → A → Tri C (Matrix D D J))
noncomputable abbrev blocks (t : ℕ) := word (plain U) 0 (n := t * s.T)
end Neel.Ring
end -- Loop.Close
section -- Loop.Sketch
namespace Neel.Ring
run_prune
open Matrix Jet Numerics
open Finset hiding sum_cons
open Eng (Ix Mat)
open Vm (Thin mass turn)
noncomputable section
open Given (q fam)
variable [Given] {X : Type} {φ : X → Col} {p a t n : ℕ} {k : Bond} {c : Chan} {s : Letter}
attribute [local irreducible] frob word
noncomputable abbrev Gj (φ : X → Col) (p) (k : Bond) (a) := ev φ (Eqs.G q p k.val · · a)
noncomputable abbrev Vj (φ : X → Col) (p) (k : Bond) (c : Chan) (a t) := ev φ (Eqs.V q p k.val c a · · t)
noncomputable def share (p) (k : Bond) (Λ : Chan → Mat q J) (a t) := ∑ l ∈ words t k, frob (∑ c, Λ c * Vj (colX l) p k c (a + 2) t)
noncomputable def outs (k : Bond) (Y : ℕ → ℕ → ℕ → ℕ → Thin q) :=
  ∑ t ∈ range (ring_range q * strip_m q), ∑ a ∈ range (strip_D + 2) with ring_out q (k + 1).val a t = 1, weight (Y a · · t)
end
end Neel.Ring
end
section -- Loop.Flow
namespace Neel.Ring
run_prune
open Matrix Jet
open Finset hiding sum_cons
variable {ι A D X Y : Type} [Fintype ι] [Fintype A] [Fintype D] [Fintype X] [Fintype Y] {s : Sizes} {n : ℕ}
noncomputable def push (M : A → Matrix D D J) (Q : Matrix D D J) := mk fun n => ∑ i ∈ range (n + 1), pull (cf i <| M ·) (cf (n - i) Q)
variable [DecidableEq D]
noncomputable def Flow (s : Sizes) (B : ι → Matrix D D J) (Q : Matrix D D J) : Prop :=
  ∃ E, Fro E s.err ∧ ∀ n < 3, ∀ v, ∑ w, sz (cf n (B w) *ᵥ v) ≤ co n s.count * v ⬝ᵥ cf n (Q + E) *ᵥ v
section
variable {M : ℕ → A → Matrix D D J} (m1 : 1 ≤ s.M) (hM : ∀ t, Tens (M t) s.M.sqrt)
include m1 hM
end
variable {B : ι → Matrix D D J} {Q : Matrix D D J}
end Neel.Ring
end
section -- Loop.Sector
namespace Neel.Ring
run_prune
open Matrix Kronecker Finset
variable {ι κ D : Type} [DecidableEq D] [DecidableEq κ]
variable [Fintype κ]
variable [Fintype ι] [Fintype D] {B x y : ι → Matrix D D ℝ} {o : D} {σ : D → ℝ} {a b c e θ : ℝ} {T Q : Matrix D D ℝ}
noncomputable def Tiles.mat (t : Tiles) (θ : ℝ) := of fun ((a, b) : Fin 3 × Fin 3) ((x, y) : Fin 3 × Fin 3) =>
  if a.1 + b = 0 ∨ x.1 + y = 0 then t.se + |1 - θ| * (t.U a b * t.U x y) else t.core a b x y + |-θ| * (t.U a b * t.U x y)
variable {t : Tiles} {f : D → Fin 3}
end Neel.Ring
end -- Loop.Sector
section -- Main.Inputs
namespace Neel.Main
open Numerics Neel.Strip
noncomputable def FromTherm := ∀ k < 3, ∀ j < 4, Gapped k (j + 1) therm_L (thermA k (j + 1))
end Neel.Main
end
section -- Loop.Store
namespace Neel.Ring
run_prune
open Matrix Jet Finset
variable {ι G A C D P Q X Y : Type} [Fintype ι] [Fintype G] [Fintype A] [Fintype C] [Fintype D] [Fintype P] [Fintype Q] [Fintype X] [Fintype Y]
variable {κ c c' : J} {ε : ℝ} {M : A → Matrix D D J} {l l' : Matrix P D J} {T : A → Matrix Q D J} {g : Matrix X D J} {r : Matrix Y D J}
  {e e' : Matrix D D J} {x : ι → Matrix D D J}
structure Side [Zero G] (s : Sizes) (o i : G → G) (σ : Matrix D D ℝ) (M : G → A → Matrix D D J) where
  l : G → Matrix (Fin 3 × D) D J
  T : G → A → Matrix (Option A × Fin 3 × D) D J
  a : Matrix D D J
  stores k : Stores s.κ s.ε (M k) (l (o k)) (l (i k)) (T k)
  le : Le a 1 (l 0)
  near : frob (aᵀ * a - up σ) ≤ s.near
  A : frob a ≤ s.A
variable {s : Sizes} {σ : Matrix D D ℝ} (t : fr σ = s.total) (h : frob (e - up σ) ≤ s.near)
include t
end Neel.Ring
end
section -- Loop.Block
namespace Neel.Ring
run_prune
open Matrix Finset Jet
variable {ι κ D P X : Type} [Fintype ι] [Fintype κ] [Fintype D] [Fintype P] [Fintype X] [DecidableEq D]
structure Block (s : Sizes) (B : ι → Matrix D D J) (l : Matrix P D J) (p d : Matrix D D ℝ) : Prop where
  low {X : Type} [Fintype X] (y : Matrix D X J) : (frob (up d * y)).sqrt ≤ s.low * (frob (l * y)).sqrt
  one : Op p 1
  start v : sz (p *ᵥ v) ≤ s.start * sz (d *ᵥ v)
  nonneg t : 0 ≤ s.count.had (s.δ t + s.err) ∧ 0 ≤ s.count.had (s.pull t)
  drift {t n} : t < s.a → n < 3 → ∀ v,
    sz (cf n (vstack B) *ᵥ v) ≤ co n (s.count.had (s.δ t + s.err)) * sz (p *ᵥ v) + co n (s.count.had (s.pull t)) * sz (d *ᵥ v)
structure Mixing (s : Sizes) (B : ι → Matrix D D J) (l r : Matrix P D J) where
  {p d : Matrix D D ℝ}
  left : Block s B l p d
  right : Block s (fun w => (B w)ᵀ) r p d
  tens : Tens B (s.count.had (s.Q + s.err)).sqrt
  fro : Fro (vstack B) s.mid
  gap : Gapped s (cf 0 <| B ·)
variable {s : Sizes} {B : ι → Matrix D D J} {l r : Matrix P D J} {p d : Matrix D D ℝ} {a b c z : J} {y : Matrix D X J}
namespace Block
variable (h : Block s B l p d)
include h
end Block
end Neel.Ring
end
section -- Loop.Open
namespace Neel.Ring
run_prune
open Matrix Jet
open Finset hiding sum_cons
variable {A C D X : Type} [Fintype A] [Fintype C] [Fintype D] [Fintype X] [DecidableEq C] [DecidableEq D]
section
variable {G Y : Type} [CommRing G] [Fintype Y] (U : G → A → Tri C (Matrix D D J)) (τ : A → Matrix X D J) (l : G → Matrix (Fin 3 × D) D J) (T : G → A → Matrix Y D J)
end
structure Chain (s : Sizes) [NeZero s.m] (U : ZMod s.m → A → Tri C (Matrix D D J)) where
  σ : Matrix D D ℝ
  L : Side s (·) (· + 1) σ (plain U)
  R : Side s (· + 1) (·) σ fun k t => (plain U k t)ᵀ
  (e γ τ : ZMod s.m → Matrix D D J)
  Λ : ZMod s.m → A → Matrix D D J
  ok : s.Ok
  total : fr σ = s.total
  nil {t} : s.ρ ≤ t → ∀ a (w : Fin t → A), (word U a w).y = 0
  Γ k : ∃ x : Matrix D D J, Le x s.κ (L.l (k + 1)) ∧ ∑ t, (plain U k t)ᵀ * e k * plain U k t - e (k + 1) = (γ k)ᵀ * x
  factor k t : (plain U k t)ᵀ * e k = (τ (k + 1))ᵀ * Λ k t
  defect : ∑ k, frob (γ k * (R.l (k + 1))ᵀ) ≤ s.defect
  dual : ∑ k, frob (τ k * (R.l k)ᵀ) ≤ s.dual
  diff : ∃ δ : Matrix D D J, frob (δ * (R.l 0)ᵀ) ≤ s.diff ∧ L.aᵀ * L.a - e 0 = δᵀ * τ 0
  near : frob (e 0 - up σ) ≤ s.near
  P : frob (L.l 0 * (R.l 0)ᵀ) ≤ s.P
  lap : ∑ k, price U (Λ k) R.l R.T k (s.ρ + 1) ≤ s.lap
attribute [local irreducible] frob ip word
variable {s : Sizes} {n : ℕ} {c x y z : J}
namespace Sizes
end Sizes
variable [NeZero s.m] {U : ZMod s.m → A → Tri C (Matrix D D J)}
namespace Chain
variable (S : Chain s U)
noncomputable abbrev b := S.R.aᵀ * S.R.a
noncomputable def bill (c : J) := ∑ k, price U (c • S.L.T k ·) S.R.l S.R.T k (s.ρ + 1)
variable (hn : n ≤ s.long * s.m) (n0 : (n : ZMod s.m) = 0)
include hn n0
end Chain
end Neel.Ring
end
section -- Loop.Close
namespace Neel.Ring
run_prune
open Matrix Jet
open Finset hiding sum_cons
attribute [local irreducible] frob ip word
variable {ι A C D : Type} [Fintype ι] [Fintype A] [Fintype C] [Fintype D] [DecidableEq C] [DecidableEq D] {s : Sizes} {n : ℕ} {z z' : J}
variable [NeZero s.m] (U : ZMod s.m → A → Tri C (Matrix D D J))
structure Loc (l r : Matrix (Fin 3 × D) D J) (F : ℕ → ∀ n, (Fin n → A) → Matrix D D J) (z : J) : Prop where
  left t n u (w : Fin n → A) : F (t * s.T) _ (Fin.append u w) = blocks U t u * F 0 n w
  right n w (v : Fin n → A) : F 0 _ (Fin.append w v) = F 0 (s.arc * s.m + s.ρ) w * word (plain U) 0 v
  size p n : n ≤ s.long * s.m → (n : ZMod s.m) = 0 → (size l (F p n) r).sqrt ≤ z
variable {U} {l r : Matrix (Fin 3 × D) D J} {F F' : ℕ → ∀ n, (Fin n → A) → Matrix D D J} (S : Chain s U)
namespace Loc
section
variable (h : Loc U l r F z) (x : Mixing s (word (plain U) 0 (n := s.T)) l r)
include S h x
end
variable (h : Loc U (S.L.l 0) (S.R.l 0) F z) (x : Mixing s (word (plain U) 0 (n := s.T)) (S.L.l 0) (S.R.l 0))
include h x
end Loc
variable (x : Mixing s (word (plain U) 0 (n := s.T)) (S.L.l 0) (S.R.l 0))
include x
end Neel.Ring
end
section -- Loop.Inputs
namespace Neel.Ring
run_prune
open Matrix Jet Numerics
open Finset hiding sum_cons
open Eng (Ix Mat)
open Vm (Thin mass turn)
noncomputable section
open Given (q fam)
variable [Given]
namespace Given
end Given
variable {n v : ℕ} {b : Bond}
noncomputable def dg (v k : ℕ) (i : Ix q) : ℝ := if ring_bond q i.1 = k then ring_d q v i.1 i.2 else 0
noncomputable def Gr (k l : ℕ) (δ : ℝ) (X : Mat q J) : Prop :=
  ∀ i j, X i j ≠ 0 → (ring_bond q i.1 = (k : Bond).val ∧ ring_bond q j.1 = (l : Bond).val) ∧ ring_ch q k 0 i.1 + δ = ring_ch q l 0 j.1
namespace Gr
variable {k l : ℕ} {δ ε : ℝ} {X Y : Mat q J}
end Gr
noncomputable abbrev Mj (k : Bond) (s : Letter) := pack (Eqs.M q k.val s)
noncomputable abbrev ej (k : Bond) := pack (Eqs.e q k.val)
noncomputable abbrev gj (v) (k : Bond) := pack (Eqs.g q v k.val)
noncomputable abbrev Wj (k : Bond) := Strip.W q (fam + 1) k.val
noncomputable def lj (v) (k : Bond) := weigh (Eqs.w q v k.val) (1 + gj v k)
section
variable (k : ℕ) (hv : v < 2)
include hv
end
variable {c e : Chan} {s t : Letter}
end
end Neel.Ring
end
section -- Loop.Weights
namespace Neel.Ring
run_prune
open Matrix Jet Numerics
open Finset hiding sum_cons
open Eng (Ix Mat)
open Vm (Thin mass turn)
noncomputable section
open Given (q fam)
variable [Given] {X : Type} {φ : X → Col} {n t u v : ℕ} {b : Bond} {Y : ℕ → ℕ → Thin q}
attribute [local irreducible] frob
noncomputable def gi (v) (k : Bond) := 1 - gj v k * (1 - gj v k)
noncomputable def Nj (v : ℕ) (k : Bond) (s) := (1 + gj v (k + v)) * tr v (Mj k s) * gi v (k + (1 - v : ℕ))
noncomputable def aj (v) := up (Eqs.w q v 0 0) * (1 + gj v 0)
noncomputable def Γj (k : Bond) := ∑ s, (Mj k s)ᵀ * ej k * Mj k s - ej (k + 1)
variable (hv : v < 2)
include hv
omit hv
end
end Neel.Ring
end
section -- Loop.Mixing
namespace Neel.Ring
run_prune
open Matrix Jet Numerics
open Finset hiding sum_cons
open Eng (Ix Mat)
open Vm (Thin mass turn)
noncomputable section
open Given (q fam)
variable [Given] {b f k n t u v : ℕ} {y : Ix q → ℝ}
noncomputable def top : Ix q := ⟨⟨_, Given.basic.2.2.2.2.2.1.1⟩, 0, Given.basic.2.2.2.2.2.1.2.1⟩
noncomputable def Bj (v) (w : Fin (ring_T q) → Letter) := tr v (word Mj 0 w)
noncomputable def Qj (v i t) := if t = 0 then up (if i = 1 then 1 else Eqs.Top q i) else pack (Eqs.Q q v i t)
variable (hv : v < 2)
include hv
omit hv
end
end Neel.Ring
end
section -- Loop.Store
namespace Neel.Ring
run_prune
open Matrix Jet Finset
variable {ι G A C D P Q X Y : Type} [Fintype ι] [Fintype G] [Fintype A] [Fintype C] [Fintype D] [Fintype P] [Fintype Q] [Fintype X] [Fintype Y]
variable {κ c c' : J} {ε : ℝ} {M : A → Matrix D D J} {l l' : Matrix P D J} {T : A → Matrix Q D J} {g : Matrix X D J} {r : Matrix Y D J}
  {e e' : Matrix D D J} {x : ι → Matrix D D J}
variable {s : Sizes} {σ : Matrix D D ℝ} (t : fr σ = s.total) (h : frob (e - up σ) ≤ s.near)
include t
theorem fro_total : Fro (up σ) (const √s.total) := (op_flat.2 (congrArg _ t).le).up
include h in
theorem fro_edge : Fro e s.edge := ((fro_total t).add (Fro.of h)).congr (add_sub_cancel _ (flat e)).symm rfl
include h in
theorem ip_edge (k : frob (e' - up σ) ≤ s.near) : |ip e e' - 1| ≤ const |s.total - 1| + s.near.sqrt * (const √s.total + s.edge) := by
  have : const |s.total - 1| = |ip (up σ) (up σ) - 1| := by ext <;> simp [← t, ip_eq, fr_eq_ip, up]
  grw [mul_add, this, ← (Fro.of k).ip (fro_total t), ← (Fro.of h).ip (fro_edge t k), ← abs_add_le, ← abs_add_le]
  --> ⊢ |ip e e' - 1| ≤ |ip (up σ) (up σ) - 1 + (ip (e' - up σ) (up σ) + ip (e - up σ) e')|
  rw [ip_comm (_ - _), ip_comm (_ - _), ip_sub, ip_sub, ip_comm e', ip_comm e']
  --> ⊢ |ip e e' - 1| ≤ |ip (up σ) (up σ) - 1 + (ip (up σ) e' - ip (up σ) (up σ) + (ip e e' - ip (up σ) e'))|
  exact (congrArg abs (by ring)).le
theorem Side.gram [Zero G] {o i : G → G} {M} (L : Side (A := A) s o i σ M) (ok : s.Ok) : Fro (gram L.a L.a) (both s.gram) := by
  have a := (fro_edge t L.near).unflat.cf 0
  --> a : Op (cf 0 (L.aᵀ * L.a)) (co 0 s.edge)
  have b : √(fr (cf 0 (L.aᵀ * L.a))) ≤ _ := op_flat.1 ((fro_edge t L.near).cf 0)
  --> b : √(fr (cf 0 (L.aᵀ * L.a))) ≤ co 0 s.edge
  simp only [cf_mul three_pos, zero_add, sum_range_one] at a b
  --> a : Op (cf 0 L.aᵀ * cf (0 - 0) L.a) (co 0 s.edge)
  --> b : √(fr (cf 0 L.aᵀ * cf (0 - 0) L.a)) ≤ co 0 s.edge
  have c n : √(fr (cf (n + 1) L.a)) ≤ co (n + 1) s.gram := ((op_flat (T := cf (n + 1) L.a)).1 ((Fro.of L.A).cf (n + 1))).trans_eq (by cases n <;> rfl)
  have d : ∀ n, Op (cf n L.a) (co n s.gram) | 0 => a.of_sq | n + 1 => (Op.frobenius le_rfl).mono (c n)
  have e m n := ((d m).transpose.fr _).trans (mul_le_mul_of_nonneg_left (c n) (d m).1)
  --> e : ∀ (m n : ℕ), √(fr ((cf m L.a)ᵀ * cf (n + 1) L.a)) ≤ co m s.gram * co (n + 1) s.gram
  refine .jet fun n _ => .jet fun m _ => ((op_flat (T := (cf m L.a)ᵀ * cf n L.a)).2 ?_).bd.congr ?_ (co_both m n).symm
  --> n : ℕ;  x✝¹ : n < 3;  m : ℕ;  x✝ : m < 3
  --> ⊢ √(fr ((cf m L.a)ᵀ * cf n L.a)) ≤ co m s.gram * co n s.gram
  · obtain _ | n := n
    --> x✝ : 0 < 3  ⊢ √(fr ((cf m L.a)ᵀ * cf 0 L.a)) ≤ co m s.gram * co 0 s.gram
    · obtain _ | m := m
      --> ⊢ √(fr ((cf 0 L.a)ᵀ * cf 0 L.a)) ≤ co 0 s.gram * co 0 s.gram
      · exact b.trans (Real.mul_self_sqrt ok.edge.le).ge
      --> x✝ : m + 1 < 3  ⊢ √(fr ((cf (m + 1) L.a)ᵀ * cf 0 L.a)) ≤ co (m + 1) s.gram * co 0 s.gram
      · rw [← fr_transpose, transpose_mul, mul_comm]; /-> ⊢ √(fr ((cf 0 L.a)ᵀ * (cf (m + 1) L.a)ᵀᵀ)) ≤ co 0 s.gram * co (m + 1) s.gram -/ exact e 0 m
    --> x✝ : n + 1 < 3  ⊢ √(fr ((cf m L.a)ᵀ * cf (n + 1) L.a)) ≤ co m s.gram * co (n + 1) s.gram
    · exact e m n
  --> n : ℕ;  x✝¹ : n < 3;  m : ℕ;  x✝ : m < 3
  --> ⊢ ((flat (Ring.gram L.a L.a)).map (co n)).map (co m) = flat ((cf m L.a)ᵀ * cf n L.a)
  · ext
    --> i✝ : D × D;  j✝ : Unit
    --> ⊢ ((flat (Ring.gram L.a L.a)).map (co n)).map (co m) i✝ j✝ = flat ((cf m L.a)ᵀ * cf n L.a) i✝ j✝
    simp only [flat, Ring.gram, cf, mul_apply, co_both, map_apply, of_apply, transpose_apply, co_sum]
end Neel.Ring
end
section -- Loop.Test
namespace Neel.Ring
run_prune
open Matrix Jet Finset
noncomputable section
variable {ι A D X Y : Type} [Fintype ι] [Fintype A] [Fintype D] [DecidableEq D]
theorem test {S : Matrix D D ℝ} (hS : Sᵀ = S) {d : D → ℝ} {c : ℕ → ℝ} (x : A → ℕ → Matrix D ι ℝ) {n}
    (hs : ∀ m t, x m (t + 1) = (1 + |c t|) • x m t - |c t| • (diagonal d * (S * (diagonal d * x m t))))
    (h0 : ∀ u, (∀ i, d i = 0 → u i = 0) → sz u = ∑ m, sz (u ᵥ* x m 0)) (h : ∑ m, fr (x m n) < 1)
    (v) (hv : ∀ i, d i = 0 → v i = 0) : sz (d⁻¹ * v) ≤ v ⬝ᵥ S *ᵥ v := by
  have H : (diagonal d * (S * diagonal d) - diagonal (d / d)).IsHermitian := by simp [IsHermitian, hS, mul_assoc]
  have e : diagonal d *ᵥ (d⁻¹ * v) = v ∧ diagonal (d / d) *ᵥ (d⁻¹ * v) = d⁻¹ * v := by
    constructor <;> ext i <;> by_cases z : d i = 0 <;> simp [mulVec_diagonal, z, hv]
  suffices 0 ≤ H.eigenvalues by
    --> this : 0 ≤ H.eigenvalues
    have := (H.posSemidef_iff_eigenvalues_nonneg.2 this).dotProduct_mulVec_nonneg (d⁻¹ * v)
    --> this : 0 ≤ star (d⁻¹ * v) ⬝ᵥ (diagonal d * (S * diagonal d) - diagonal (d / d)) *ᵥ (d⁻¹ * v)
    rwa [star_trivial, sub_mulVec, ← mulVec_mulVec, ← mulVec_mulVec, e.1, e.2, dotProduct_sub, ← sz_eq_dot, ← diagonal_transpose, ← mulVec_dot, e.1, sub_nonneg] at this
  refine fun i => not_lt.1 fun μ0 : _ < 0 => ?_
  --> i : D;  μ0 : H.eigenvalues i < 0  ⊢ False
  have a := H.mulVec_eigenvectorBasis i
  --> a : (diagonal d * (S * diagonal d) - diagonal (d / d)) *ᵥ (H.eigenvectorBasis i).ofLp = H.eigenvalues i • (H.eigenvectorBasis i).ofLp
  have b : sz (H.eigenvectorBasis i) = 1 := by rw [sz, ← EuclideanSpace.real_norm_sq_eq]; /-> ⊢ ‖H.eigenvectorBasis i‖ ^ 2 = 1 -/ simp
  rw [← vecMul_transpose, ← conjTranspose_eq_transpose_of_trivial, H.eq] at a
  --> a : (H.eigenvectorBasis i).ofLp ᵥ* … = …
  generalize (H.eigenvectorBasis i).ofLp = u, H.eigenvalues i = μ at a b μ0
  --> u : (i : D) → (fun x => ℝ) i;  μ : ℝ
  --> a : u ᵥ* (diagonal d * (S * diagonal d) - diagonal (d / d)) = μ • u;  b : sz u = 1;  μ0 : μ < 0
  rw [vecMul_sub, ← vecMul_vecMul, ← vecMul_vecMul, sub_eq_iff_eq_add] at a
  --> a : u ᵥ* diagonal d ᵥ* S ᵥ* diagonal d = μ • u + u ᵥ* diagonal (d / d)
  have z j (z : d j = 0) : u j = 0 := by simpa [vecMul_diagonal, z, μ0.ne, -vecMul_vecMul] using congrFun a j
  rw [show u ᵥ* diagonal (d / d) = u by ext j; by_cases k : d j = 0 <;> simp [vecMul_diagonal, z, k]] at a
  --> a : u ᵥ* diagonal d ᵥ* S ᵥ* diagonal d = μ • u + u
  refine h.not_ge ((b.symm.trans (h0 u z)).trans_le (sum_le_sum fun m _ => ?_))
  --> m : A;  x✝ : m ∈ univ  ⊢ sz (u ᵥ* x m 0) ≤ fr (x m n)
  refine (monotone_nat_of_le_succ (f := fun t => sz (u ᵥ* x m t)) (fun t => ?_) n.zero_le).trans ?_
  --> t : ℕ  ⊢ sz (u ᵥ* x m t) ≤ sz (u ᵥ* x m (t + 1))
  · refine (le_mul_of_one_le_left sz_nonneg (one_le_pow₀ (a := 1 - |c t| * μ) (by nlinarith only [μ0, abs_nonneg (c t)]))).trans_eq
      (sz_smul.symm.trans (congrArg _ ?_))
    --> ⊢ (1 - |c t| * μ) • u ᵥ* x m t = u ᵥ* x m (t + 1)
    simp only [hs, vecMul_sub, vecMul_smul, ← vecMul_vecMul, a, add_vecMul, smul_vecMul]
    --> ⊢ (1 - |c t| * μ) • u ᵥ* x m t = (1 + |c t|) • u ᵥ* x m t - |c t| • (μ • u ᵥ* x m t + u ᵥ* x m t)
    module
  --> ⊢ (fun t => sz (u ᵥ* x m t)) n ≤ fr (x m n)
  · simpa [b, fr_nonneg, mulVec_transpose] using (Op.frobenius (T := x m n) le_rfl).transpose.2 u
theorem vstack_mul {A R : Type} [Ring R] (x : A → Matrix X ι R) (y : Matrix ι Y R) : vstack x * y = vstack (x · * y) := rfl
theorem sum_vstack {A : Type} (x : ι → A → Matrix X Y J) : ∑ i, vstack (x i) = vstack (∑ i, x i ·) := by ext : 1; /-> i✝ : A × X;  j✝ : Y  ⊢ (∑ i, vstack (x i)) i✝ j✝ = vstack (fun x_1 => ∑ i, x i x_1) i✝ j✝ -/ simp [vstack, Matrix.sum_apply]
variable [Fintype X] [Fintype Y] (κ : J) (ε : ℝ) (w w' z : ℕ → Matrix D D ℝ) (d : ℕ → D → ℝ) (N : A → Matrix D D J) (g : Matrix D D J) (y : Matrix D X J)
theorem frob_var (y : Matrix X Y J) : frob (var • y) = var * frob y := by ext <;> simp [frob, ssq, var]
theorem frob_vars (y : Matrix X Y J) (r : ℕ) : frob (var ^ r • y) = var ^ r * frob y := by
  induction r <;> simp [pow_succ', mul_smul, frob_var, mul_assoc, *]
theorem var_nonneg {r : ℕ} : 0 ≤ var ^ r := pow_nonneg (by simp [Jet.le_def, var]) _
theorem wt_eq : wt w y = seq fun n => trace (form w y n y) := by
  have this n r : trace ((w r * cf n y)ᵀ * (w r * cf n y)) = co n (frob (up (w r) * y)) := by rw [co_frob, cf_up_mul, fr_eq_ip, ip]
  simp only [form, trace_sum, this]
  --> ⊢ wt w y = seq fun n => ∑ x ∈ range (n + 1), co (n - x) (frob (up (w x) * y))
  ext <;> simp [wt, Fin.sum_univ_three, sum_range_succ, sq, var]
theorem slack_eq (u : Matrix D Y J) : cf 2 (uᵀ * slack κ ε w w' z N y) = ∑ i ∈ range 3, co i κ • form w' y (2 - i) u - form z y 2 u -
    ∑ s, (form w (N s * y) 2 (N s * u) + ε⁻¹ • form w (rest (N s) * y) 2 (rest (N s) * u)) := by
  have this w (g : Matrix D D J) (y : Matrix D X J) : cf 2 (uᵀ * (gᵀ * rev w y)) = form w y 2 (g * u) := by
    rw [← Matrix.mul_assoc, ← transpose_mul, cf_mul (by omega), ← sum_flip]
    --> ⊢ ∑ r ∈ range (2 + 1), cf (2 - r) (g * u)ᵀ * cf (2 - (2 - r)) (rev w y) = form w y 2 (g * u)
    generalize g * u = u
    --> ⊢ ∑ r ∈ range (2 + 1), cf (2 - r) uᵀ * cf (2 - (2 - r)) (rev w y) = form w y 2 u
    simp [form, rev, sum_range_succ, Matrix.mul_assoc]
  have e := this z 1 y
  --> e : cf 2 (uᵀ * (1ᵀ * rev z y)) = form z y 2 (1 * u)
  simp only [transpose_one, Matrix.one_mul] at e
  --> e : cf 2 (uᵀ * rev z y) = form z y 2 u
  simp only [slack, e, Matrix.mul_sub, Matrix.mul_sum, Matrix.mul_add, Matrix.mul_smul, cf_sub, cf_sum, cf_add, cf_smul, this, sub_left_inj]
  --> ⊢ cf 2 (uᵀ * mk fun n => ∑ r ∈ range (n + 1), co (n - r) κ • ((w' r)ᵀ * (w' r * cf (2 - n) y))) = …
  simp [cf_mul, form, sum_range_succ, Matrix.mul_assoc, Matrix.mul_add]
  abel
variable {κ ε w w' z d N g y} {p : D → ℝ} (hp : ∀ r, d r * (d r)⁻¹ = p) (hN : ∀ s, N s * up (diagonal p) = N s)
include hp hN in
theorem Slack.of_test (hw : ∀ r : Fin 3, w' r * diagonal p = w' r) (hz : ∀ r : Fin 3, z r * diagonal p = z r) {c : ℕ → ℝ} (x : Fin 3 → ℕ → Matrix D D J) {n}
    (hs : ∀ m t, ∀ n < 3, cf n (x m (t + 1)) = (1 + |c t|) • cf n (x m t) -
      |c t| • (diagonal (d (2 - n)) * cf (2 - n) (slack κ ε w w' z N (mk fun n => diagonal (d (2 - n)) * cf n (x m t)))))
    (h0 : ∀ m n : Fin 3, cf n (x m 0) = if n = m then diagonal p else 0) (h : ∑ i ∈ range 3, ∑ m, fr (cf i (x m n)) < 1) :
    ∀ y : Matrix D X J, wt z y ≤ room κ ε w w' N y := by
  let F {X} (y : Matrix D X J) := vstack fun n : Fin 3 => cf (2 - n) (slack κ ε w w' z N y)
  have a {X Y} (u : Matrix D Y J) (y : Matrix D X J) : (coefs u)ᵀ * F y = cf 2 (uᵀ * slack κ ε w w' z N y) := by
    rw [cf_mul (by omega), sum_range]
    --> ⊢ (coefs u)ᵀ * F y = ∑ i, cf (↑i) uᵀ * cf (2 - ↑i) (slack κ ε w w' z N y)
    ext
    --> i✝ : Y;  j✝ : X
    --> ⊢ ((coefs u)ᵀ * F y) i✝ j✝ = (∑ i, cf (↑i) uᵀ * cf (2 - ↑i) (slack κ ε w w' z N y)) i✝ j✝
    exact (Fintype.sum_prod_type _).trans (Eq.symm (Matrix.sum_apply ..))
  obtain ⟨I, i⟩ : ∃ I : Matrix D (Fin 3 × D) J, coefs I = 1 :=
    ⟨mk fun n => submatrix 1 (Fin.ofNat 3 n, ·) id, by ext; simp [coefs, vstack]; /-> i✝ j✝ : Fin 3 × D  ⊢ 1 (i✝.1, i✝.2) (id j✝) = 1 i✝ j✝ -/ rfl⟩
  have b {X} [Fintype X] (y : Matrix D X J) : (F I)ᵀ * coefs y = F y := by
    rw [← Matrix.one_mul (F y), ← transpose_one, ← i, ← transpose_inj, transpose_mul, transpose_transpose, a, a, slack_eq, slack_eq]
    --> ⊢ ∑ i ∈ range 3, co i κ • form w' I (2 - i) y - form z I 2 y - ∑ s, (form w (N s * I) 2 (N s * y) + ε⁻¹ • form w (rest (N s) * I) 2 (rest (N s) * y)) = (∑ i ∈ range 3, co i κ • form w' y (2 - i) I - form z y 2 I - ∑ s, (form w (N s * y) 2 (N s * I) + ε⁻¹ • form w (rest (N s) * y) 2 (rest (N s) * I)))ᵀ
    simp only [form, transpose_sub, transpose_sum, transpose_add, transpose_smul, transpose_mul _ᵀ, transpose_transpose]
  have o r i : p i = if d r i = 0 then 0 else 1 := by rw [← hp r]; /-> ⊢ (d r * (d r)⁻¹) i = if d r i = 0 then 0 else 1 -/ split_ifs with k <;> simp [k]
  have T := test (S := (F I)ᵀ) (by simpa [i] using (b I).symm) (d := fun i => d (2 - i.1) i.2) (c := c) (n := n) (coefs <| x · ·) (fun m t => ?_) (fun u k => ?_) ?_
  --> T : ∀ (v : Fin 3 × D → ℝ), (∀ (i : Fin 3 × D), d (2 - ↑i.1) i.2 = 0 → v i = 0) → sz ((fun i => d (2 - ↑i.1) i.2)⁻¹ * v) ≤ v ⬝ᵥ (F I)ᵀ *ᵥ v
  · let G (y : Matrix D X J) := room κ ε w w' N y - wt z y
    have e y : G (var • y) = var * G y := by
      simp only [G, room, wt, Matrix.mul_smul, frob_var, mul_left_comm _ var, ← mul_sum, ← mul_smul_comm _ var, ← mul_add, ← mul_sub]
    suffices k : ∀ y, 0 ≤ (G y).c2 from fun y =>
      sub_nonneg.1 ⟨(k (var • var • y)).trans_eq (by rw [e, e]; simp [var, G]), (k (var • y)).trans_eq (by rw [e]; simp [var, G]), k y⟩
    intro y
    --> y : Matrix D X J
    have e {w} (h : ∀ r : Fin 3, w r.1 * diagonal p = w r.1) : wt w (up (diagonal p) * y) = wt w y :=
      sum_congr rfl fun r _ => congrArg (_ * frob ·) (cf_ext fun _ _ => by simp only [cf_up_mul, ← Matrix.mul_assoc (w r), h])
    have f s : rest (N s) * up (diagonal p) = rest (N s) := by rw [rest, sub_mul, hN, up, up, ← Matrix.map_mul, ← cf_mul_up, hN]
    rw [show G y = G (up (diagonal p) * y) by simp only [G, room, ← Matrix.mul_assoc, hN, f, e hw, e hz]]
    --> ⊢ 0 ≤ (G (up (diagonal p) * y)).c2
    have k i j r (h : d r i = 0) n : cf n (up (diagonal p) * y) i j = 0 := by simp [o r, h]
    generalize up (diagonal p) * y = y at k
    --> e : ∀ {w : ℕ → Matrix D D ℝ}, (∀ (r : Fin 3), w ↑r * diagonal p = w ↑r) → wt w (up (diagonal p) * y✝) = wt w y✝
    --> k : ∀ (i : D) (j : X) (r : ℕ), d r i = 0 → ∀ (n : ℕ), cf n y i j = 0  ⊢ 0 ≤ (G y).c2
    refine (sum_nonneg (s := univ) fun j _ => sz_nonneg.trans (T (coefs y · j) fun i h => k _ _ _ h _)).trans_eq ?_
    --> ⊢ (∑ i, (fun x => coefs y x i) ⬝ᵥ (F I)ᵀ *ᵥ fun x => coefs y x i) = (G y).c2
    change trace ((coefs y)ᵀ * ((F I)ᵀ * coefs y)) = _
    --> ⊢ ((coefs y)ᵀ * ((F I)ᵀ * coefs y)).trace = (G y).c2
    simp [G, b, a, slack_eq, room, wt_eq, sum_range_succ, sub_right_comm _ (form z _ _ _)]
  --> m : Fin 3;  t : ℕ
  --> ⊢ coefs (x m (t + 1)) = (1 + |c t|) • coefs (x m t) - |c t| • ((diagonal fun i => d (2 - ↑i.1) i.2) * ((F I)ᵀ * ((diagonal fun i => d (2 - ↑i.1) i.2) * coefs (x m t))))
  · rw [show diagonal (fun i : Fin 3 × D => d (2 - i.1) i.2) * coefs (x m t) = coefs (mk fun n => diagonal (d (2 - n)) * cf n (x m t)) by ext; simp [coefs, vstack], b]
    --> ⊢ coefs (x m (t + 1)) = (1 + |c t|) • coefs (x m t) - |c t| • (… * F (mk fun n => diagonal (d (2 - n)) * cf n (x m t)))
    ext
    --> i✝ : Fin 3 × D;  j✝ : D  ⊢ coefs (x m (t + 1)) i✝ j✝ = ((1 + |c t|) • coefs (x m t) - …) i✝ j✝
    simp [coefs, vstack, F, hs]
  --> u : Fin 3 × D → ℝ;  k : ∀ (i : Fin 3 × D), d (2 - ↑i.1) i.2 = 0 → u i = 0
  --> ⊢ sz u = ∑ m, sz (u ᵥ* coefs (x m 0))
  · refine (sz_prod u).trans (sum_congr rfl fun m _ => congrArg _ (funext fun j => ?_))
    --> m : Fin 3;  x✝ : m ∈ univ;  j : D  ⊢ u (m, j) = (u ᵥ* coefs (x m 0)) j
    simp [vecMul, dotProduct, coefs, vstack, h0, Fintype.sum_prod_type, Matrix.ite_apply, diagonal_apply, o (2 - m)]
    --> ⊢ d (2 - ↑m) j = 0 → u (m, j) = 0
    grind
  --> ⊢ ∑ m, fr (coefs (x m n)) < 1
  · rw [sum_range, sum_comm] at h
    --> h : ∑ y, ∑ x_1, fr (cf (↑x_1) (x y n)) < 1
    exact h.trans_eq' (sum_congr rfl fun _ _ => Eq.symm (Fintype.sum_prod_type _))
theorem two_ip_le (e : 0 < ε) (a b : Matrix X Y ℝ) : 2 * ip a b ≤ ε⁻¹ * fr a + ε * fr b := by
  have := fr_nonneg (T := a + -ε • b)
  --> this : 0 ≤ fr (a + -ε • b)
  rw [fr_add, fr_smul, ip_smul, smul_eq_mul] at this
  --> this : 0 ≤ fr a + (-ε) ^ 2 * fr b + 2 * (-ε * ip a b)
  field_simp
  --> ⊢ 2 * ip a b * ε ≤ fr a + ε ^ 2 * fr b
  linarith
theorem absorb (e : 0 < ε) {w a b : Matrix D D ℝ} (h : ∀ s, cf 0 (N s) * (bᵀ * a) = cf 0 (N s)) (η : A → Matrix D X J) :
    ∑ s, frob (up w * (N s * y + η s)) ≤ frob (up a * y) + ∑ s, (frob (up w * (N s * y)) + ε⁻¹ • frob (up w * (rest (N s) * y))) +
      (frob (∑ s, up (b * (cf 0 (N s))ᵀ * wᵀ * w) * η s) + ∑ s, frob (up w * η s)).puff ε := le_co.2 fun n _ => by
  --> ⊢ co n (∑ s, frob (up w * (N s * y + η s))) ≤ co n (frob (up a * y) + ∑ s, (frob (up w * (N s * y)) + ε⁻¹ • frob (up w * (rest (N s) * y))) + puff (frob (∑ s, up (b * (cf 0 (N s))ᵀ * wᵀ * w) * η s) + ∑ s, frob (up w * η s)) ε)
  obtain ⟨t, p, k⟩ : ∃ t, (∀ x, co n (puff x ε) = co n x + t * co n x) ∧ 0 ≤ t ∧
      ∀ s c, 2 * ip (w * cf n (rest (N s) * y)) c ≤ ε⁻¹ * fr (w * cf n (rest (N s) * y)) + t * fr c := by
    obtain _ | n := n
    --> x✝ : 0 < 3
    --> ⊢ ∃ t, (∀ (x : J), co 0 (puff x ε) = co 0 x + t * co 0 x) ∧ 0 ≤ t ∧ ∀ (s : A) (c : Matrix D X ℝ), 2 * ip (w * cf 0 (rest (N s) * y)) c ≤ ε⁻¹ * fr (w * cf 0 (rest (N s) * y)) + t * fr c
    · exact ⟨0, by simp [cf_mul, rest, cf_up, fr_eq_ip, ip]⟩
    --> x✝ : n + 1 < 3
    --> ⊢ ∃ t, (∀ (x : J), co (n + 1) (puff x ε) = co (n + 1) x + t * co (n + 1) x) ∧ 0 ≤ t ∧ ∀ (s : A) (c : Matrix D X ℝ), 2 * ip (w * cf (n + 1) (rest (N s) * y)) c ≤ ε⁻¹ * fr (w * cf (n + 1) (rest (N s) * y)) + t * fr c
    · exact ⟨ε, fun _ => by cases n <;> rfl, e.le, fun _ => two_ip_le e _⟩
  have i := two_ip_le one_pos (a * cf n y) (∑ s, b * (cf 0 (N s))ᵀ * wᵀ * w * cf n (η s))
  --> i : 2 * ip (a * cf n y) (∑ s, b * (cf 0 (N s))ᵀ * wᵀ * w * cf n (η s)) ≤ 1⁻¹ * fr (a * cf n y) + 1 * fr (∑ s, b * (cf 0 (N s))ᵀ * wᵀ * w * cf n (η s))
  have j s : ip (a * cf n y) (b * (cf 0 (N s))ᵀ * wᵀ * w * cf n (η s)) =
      ip (w * cf n (N s * y)) (w * cf n (η s)) - ip (w * cf n (rest (N s) * y)) (w * cf n (η s)) := by
    rw [rest]
    --> ⊢ … = … - ip (w * cf n ((N s - up (cf 0 (N s))) * y)) (w * cf n (η s))
    nth_rw 2 [← h]
    --> ⊢ … = … - ip (w * cf n ((N s - up (cf 0 (N s) * (bᵀ * a))) * y)) (w * cf n (η s))
    generalize cf 0 (N s) = M
    --> M : Matrix D D ℝ
    --> ⊢ ip (a * cf n y) (b * Mᵀ * wᵀ * w * cf n (η s)) = … - ip (w * cf n ((N s - up (M * (bᵀ * a))) * y)) (w * cf n (η s))
    simp [ip, Matrix.sub_mul, Matrix.mul_assoc]
  have l := sum_le_sum (s := univ) fun s _ => k.2 s (w * cf n (η s))
  --> l : ∑ i, 2 * ip (w * cf n (rest (N i) * y)) (w * cf n (η i)) ≤ ∑ i, (ε⁻¹ * fr (w * cf n (rest (N i) * y)) + t * fr (w * cf n (η i)))
  simp only [p, co_add, co_sum, co_smul, co_frob, cf_sum, cf_add, cf_up_mul, Matrix.mul_add, fr_add, ip_sum, j, smul_eq_mul, sum_add_distrib,
    sum_sub_distrib, ← mul_sum] at i l ⊢
  --> i : 2 * (∑ x, ip (w * cf n (N x * y)) (w * cf n (η x)) - ∑ x, ip (w * cf n (rest (N x) * y)) (w * cf n (η x))) ≤ …
  --> l : 2 * ∑ i, … ≤ ε⁻¹ * ∑ i, fr (w * cf n (rest (N i) * y)) + t * ∑ i, fr (w * cf n (η i))
  --> ⊢ ∑ x, fr (w * cf n (N x * y)) + ∑ x, fr (w * cf n (η x)) + 2 * ∑ i, ip (w * cf n (N i * y)) (w * cf n (η i)) ≤ fr (a * cf n y) + (∑ x, fr (w * cf n (N x * y)) + ε⁻¹ * ∑ i, fr (w * cf n (rest (N i) * y))) + (fr (∑ x, b * (cf 0 (N x))ᵀ * wᵀ * w * cf n (η x)) + ∑ x, fr (w * cf n (η x)) + t * (fr (∑ x, b * (cf 0 (N x))ᵀ * wᵀ * w * cf n (η x)) + ∑ x, fr (w * cf n (η x))))
  linarith only [i, l, mul_nonneg k.1 (fr_nonneg (T := ∑ s, b * (cf 0 (N s))ᵀ * wᵀ * w * cf n (η s)))]
theorem frob_weigh : frob (weigh w g * y) = wt w (g * y) := by
  simp only [weigh, wt, vstack_mul, frob_vstack, Matrix.smul_mul, frob_vars, Matrix.mul_assoc]
theorem le_wt : frob (up (w 0) * y) ≤ wt w y :=
  (one_mul _).ge.trans (single_le_sum (f := fun r : Fin 3 => var ^ r.1 * frob (up (w r) * y)) (fun _ _ => mul_nonneg var_nonneg frob_nonneg) (mem_univ 0))
theorem le_weigh : Le (up (w 0) * g) 1 (weigh w g) := fun _ _ _ => by rw [frob_weigh, one_mul, Matrix.mul_assoc]; /-> ⊢ frob (up (w 0) * (g * x✝)) ≤ wt w (g * x✝) -/ exact le_wt
theorem Slack.le (h : Slack κ ε w w' d N) (e : 0 < ε) : Le (up (diagonal (d 0)⁻¹) * g) κ (weigh w' g) := fun _ _ _ => by
  --> ⊢ frob (up (diagonal (d 0)⁻¹) * g * x✝) ≤ κ * frob (weigh w' g * x✝)
  rw [frob_weigh, Matrix.mul_assoc]
  --> ⊢ frob (up (diagonal (d 0)⁻¹) * (g * x✝)) ≤ κ * wt w' (g * x✝)
  exact (le_wt.trans (h _)).trans (sub_le_self _ (sum_nonneg fun _ _ =>
    add_nonneg (frob_nonneg.trans le_wt) (smul_nonneg (by positivity) (frob_nonneg.trans le_wt))))
variable [DecidableEq A]
theorem up_mul (a b : Matrix D D ℝ) : up (a * b) = up a * up b := Matrix.map_mul
theorem sum_up_ite (t : A) (a : Matrix D D ℝ) (y : A → Matrix D X J) : ∑ s, up (if t = s then a else 0) * y s = up a * y t :=
  (Fintype.sum_eq_single t fun s h => by simp [h.symm, up]).trans (by simp)
include hp hN in
theorem Slack.stores (h : Slack κ ε w w' d N) (e : 0 < ε) {M g'} (k : ∀ s, g * M s = N s * g') (z : ∀ s, cf 0 (M s) = cf 0 (N s)) :
    Stores κ ε M (weigh w g) (weigh w' g') fun s => vstack fun o => weigh (toll w d M s o) g := fun X _ y ξ => by
  --> ⊢ ∑ s, frob (weigh w g * (M s * y + ξ s)) ≤ κ * frob (weigh w' g' * y) + puff (frob (∑ s, (fun s => vstack fun o => weigh (toll w d M s o) g) s * ξ s)) ε
  have a := sum_le_sum (s := univ) fun (r : Fin 3) _ => (mul_le_mul_of_nonneg_left (absorb (N := N) (y := g' * y) (w := w r) (a := diagonal (d r)⁻¹)
    (b := diagonal (d r)) e (fun s => by simpa [← hp r] using! congrArg (cf 0) (hN s)) (g * ξ ·)) (var_nonneg (r := r))).trans
      ((mul_add ..).trans_le (add_le_add le_rfl (mul_puff e.le var_nonneg (add_nonneg frob_nonneg (sum_nonneg fun _ _ => frob_nonneg)))))
  --> a : ∑ i, var ^ ↑i * ∑ s, frob (up (w ↑i) * (N s * (g' * y) + g * ξ s)) ≤ ∑ i, (var ^ ↑i * (frob (up (diagonal (d ↑i)⁻¹) * (g' * y)) + ∑ s, (frob (up (w ↑i) * (N s * (g' * y))) + ε⁻¹ • frob (up (w ↑i) * (rest (N s) * (g' * y))))) + puff (var ^ ↑i * (frob (∑ s, up (diagonal (d ↑i) * (cf 0 (N s))ᵀ * (w ↑i)ᵀ * w ↑i) * (g * ξ s)) + ∑ s, frob (up (w ↑i) * (g * ξ s)))) ε)
  grw [frob_weigh, ← le_sub_iff_add_le.1 (h (g' * y))]
  --> ⊢ … ≤ wt (fun r => diagonal (d r)⁻¹) (g' * y) + ∑ s, (wt w (N s * (g' * y)) + ε⁻¹ • wt w (rest (N s) * (g' * y))) + …
  simp only [frob_weigh, Matrix.mul_add g, ← Matrix.mul_assoc g, k, Matrix.mul_assoc (N _)]
  --> ⊢ ∑ x, wt w (N x * (g' * y) + g * ξ x) ≤ … + puff (frob (∑ x, (vstack fun o => weigh (toll w d M x o) g) * ξ x)) ε
  rw [sum_add_distrib, ← puff_sum] at a
  --> a : … ≤ ∑ x, var ^ ↑x * (frob (up (diagonal (d ↑x)⁻¹) * (g' * y)) + ∑ s, (frob (up (w ↑x) * (N s * (g' * y))) + ε⁻¹ • frob (up (w ↑x) * (rest (N s) * (g' * y))))) + puff (∑ i, var ^ ↑i * …) ε
  refine (a.trans_eq' ?_).trans_eq (congrArg₂ (· + puff · ε) ?_ ?_)
  --> ⊢ ∑ i, var ^ ↑i * ∑ s, frob (up (w ↑i) * (N s * (g' * y) + g * ξ s)) = ∑ x, wt w (N x * (g' * y) + g * ξ x)
  · simp only [wt, mul_sum, sum_comm (γ := Fin 3)]
  --> ⊢ ∑ x, var ^ ↑x * (frob (up (diagonal (d ↑x)⁻¹) * (g' * y)) + ∑ s, (frob (up (w ↑x) * (N s * (g' * y))) + ε⁻¹ • frob (up (w ↑x) * (rest (N s) * (g' * y))))) = …
  · simp only [wt, mul_add, mul_sum, smul_sum, mul_smul_comm, sum_add_distrib, sum_comm (γ := Fin 3)]
  --> ⊢ ∑ i, var ^ ↑i * (frob (∑ s, up (diagonal (d ↑i) * (cf 0 (N s))ᵀ * (w ↑i)ᵀ * w ↑i) * (g * ξ s)) + ∑ s, frob (up (w ↑i) * (g * ξ s))) = frob …
  · simp only [Fintype.sum_option, toll, Option.elim, sum_up_ite, z, weigh, vstack_mul, sum_vstack, frob_vstack, Matrix.smul_mul, ← smul_sum, frob_vars, Matrix.mul_assoc, mul_add, mul_sum,
      sum_add_distrib, sum_comm (γ := Fin 3)]
end
end Neel.Ring
end
section -- Loop.Block
namespace Neel.Ring
run_prune
open Matrix Finset Jet
variable {ι κ D P X : Type} [Fintype ι] [Fintype κ] [Fintype D] [Fintype P] [Fintype X] [DecidableEq D]
variable {s : Sizes} {B : ι → Matrix D D J} {l r : Matrix P D J} {p d : Matrix D D ℝ} {a b c z : J} {y : Matrix D X J}
theorem frob_mul_le (h : ∀ i < 3, ∀ j < 3, √(fr (cf i l * cf j y)) ≤ co i a * co j b + co i c * co j z) : (frob (l * y)).sqrt ≤ a * b + c * z :=
  le_co.2 fun n k => by
    --> ⊢ co n (sqrt (frob (l * y))) ≤ co n (a * b + c * z)
    rw [co_sqrt, co_frob, cf_mul k, co_add, co_mul k, co_mul k, ← sum_add_distrib]
    --> ⊢ √(fr (∑ i ∈ range (n + 1), cf i l * cf (n - i) y)) ≤ ∑ x ∈ range (n + 1), (co x a * co (n - x) b + co x c * co (n - x) z)
    exact (le_sum_of_subadditive (fun x => √(fr x)) (by simp [fr_eq_ip]) sqrt_fr_add ..).trans (sum_le_sum fun i m => h i (by grind) _ (by omega))
theorem fr_mul_le {T : Matrix P D ℝ} {α β} (h : ∀ v, sz (T *ᵥ v) ≤ α * sz (p *ᵥ v) + β * sz (d *ᵥ v)) (y : Matrix D X ℝ) :
    fr (T * y) ≤ α * fr (p * y) + β * fr (d * y) := by grw [fr_mul, h, sum_add_distrib, fr_mul, fr_mul, mul_sum, mul_sum]
theorem sqrt_fr_le {α} (h : ∀ v, sz (p *ᵥ v) ≤ α * sz (d *ᵥ v)) (y : Matrix D X ℝ) : √(fr (p * y)) ≤ √α * √(fr (d * y)) := by
  grw [← Real.sqrt_mul' _ fr_nonneg, fr_mul_le (α := 0) (p := 0) (by simpa using h), zero_mul, zero_add]
theorem sqrt_frob_le {α} (h : ∀ v, sz (p *ᵥ v) ≤ α * sz (d *ᵥ v)) : (frob (up p * y)).sqrt ≤ √α • (frob (up d * y)).sqrt :=
  le_co.2 fun n _ => by simp only [co_smul, co_sqrt, co_frob, cf_up_mul, smul_eq_mul, sqrt_fr_le h]
theorem Sizes.low0 : 0 ≤ s.low := smul_nonneg (Real.sqrt_nonneg _) (add_nonneg (add_nonneg zero_le_one sqrt_nonneg) (mul_nonneg sqrt_nonneg sqrt_nonneg))
theorem Sizes.lifts0 : ∀ t, 0 ≤ s.lifts t
  | 0 => const_nonneg (Real.sqrt_nonneg _)
  | t + 1 => add_nonneg sqrt_nonneg (mul_nonneg sqrt_nonneg (tail_nonneg (lifts0 t)))
theorem le_low {t} (l' : Le (up p * (1 + t)) 1 l) (h : ∀ v, sz (d *ᵥ v) ≤ s.xw * sz (p *ᵥ v))
    (k : ∀ n < 3, ∀ v, sz ((d * cf n t) *ᵥ v) ≤ co n s.g.tail * sz (d *ᵥ v)) : (frob (up d * y)).sqrt ≤ s.low * (frob (l * y)).sqrt := by
  have a : Fro (up d * t * y) (s.g.tail.sqrt * (frob (up d * y)).sqrt + 0 * 0) := fro_iff.2 (frob_mul_le fun i hi j _ => by
    --> i : ℕ;  hi : i < 3;  j : ℕ;  x✝ : j < 3
    --> ⊢ √(fr (cf i (up d * t) * cf j y)) ≤ co i (tail s.g).sqrt * co j (sqrt (frob (up d * y))) + co i 0 * co j 0
    simp [(Pos.co i).zero, co_sqrt, co_frob, sqrt_fr_le (k i hi)])
  have b : Fro (up d * ((1 + t) * y)) (√s.xw • (frob (l * y)).sqrt) := fro_iff.2 (by grw [sqrt_frob_le h, ← Matrix.mul_assoc, l' _, one_mul])
  have c : Fro (up d * y) _ := (b.sub a).congr (congrArg flat (a₂ := up d * ((1 + t) * y) - up d * t * y) (by simp [Matrix.add_mul, Matrix.mul_add, Matrix.mul_assoc])) rfl
  --> c : Fro (up d * y) (√s.xw • sqrt (frob (l * y)) + ((tail s.g).sqrt * sqrt (frob (up d * y)) + 0 * 0))
  refine le_of_le_mul (s := s.g.tail.sqrt) sqrt_nonneg (by simp) (sub_le_iff_le_add.2 ((fro_iff.1 c).trans_eq ?_))
  --> ⊢ √s.xw • sqrt (frob (l * y)) + ((tail s.g).sqrt * sqrt (frob (up d * y)) + 0 * 0) = s.low * sqrt (frob (l * y)) - (tail s.g).sqrt * (s.low * sqrt (frob (l * y))) + (tail s.g).sqrt * sqrt (frob (up d * y))
  have : s.g.tail.sqrt ^ 3 = 0 := by ext <;> simp [pow_succ]
  rw [Sizes.low, geo, smul_eq, smul_eq]
  --> ⊢ const √s.xw * sqrt (frob (l * y)) + … = const √s.xw * (1 + (tail s.g).sqrt + (tail s.g).sqrt * (tail s.g).sqrt) * sqrt (frob (l * y)) - (tail s.g).sqrt * (const √s.xw * (1 + (tail s.g).sqrt + (tail s.g).sqrt * (tail s.g).sqrt) * sqrt (frob (l * y))) + …
  linear_combination const √s.xw * (frob (l * y)).sqrt * this
namespace Block
variable (h : Block s B l p d)
include h
theorem step {t} (ht : t < s.a) (hz : (frob (l * y)).sqrt ≤ z) (hc : (frob y).sqrt ≤ s.lifts t * (s.low * z) ∨ t = 0) :
    (frob (vstack B * y)).sqrt ≤ s.lifts (t + 1) * (s.low * z) := by
  replace hz := (h.low y).trans (mul_le_mul_of_nonneg_left hz s.low0)
  --> hz : sqrt (frob (up d * y)) ≤ s.low * z
  generalize s.low * z = z at *
  --> hc : sqrt (frob y) ≤ s.lifts t * z ∨ t = 0;  hz : sqrt (frob (up d * y)) ≤ z
  --> ⊢ sqrt (frob (vstack B * y)) ≤ s.lifts (t + 1) * z
  replace hc : (frob (up p * y)).sqrt ≤ (s.lifts t).c0 • z + (s.lifts t).tail * z := by
    rw [smul_eq, ← add_mul, show const _ + _ = s.lifts t by ext <;> simp]
    --> ⊢ sqrt (frob (up p * y)) ≤ s.lifts t * z
    obtain hc | rfl := hc
    --> hc : sqrt (frob y) ≤ s.lifts t * z
    · exact (fro_iff.1 (h.one.up.mul_fro (fro_iff.2 hc))).trans_eq (one_mul _)
    --> ht : 0 < s.a  ⊢ sqrt (frob (up p * y)) ≤ s.lifts 0 * z
    · grw [sqrt_frob_le h.start, hz, smul_eq, Sizes.lifts]
  rw [Sizes.lifts, add_mul, mul_assoc]
  --> ⊢ sqrt (frob (vstack B * y)) ≤ sqrt ((s.lifts t).c0 ^ 2 • had s.count (s.δ t + s.err) + had s.count (s.pull t)) * z + sqrt (had s.count (s.δ t + s.err)) * (tail (s.lifts t) * z)
  refine frob_mul_le fun i hi j hj => ?_
  --> i : ℕ;  hi : i < 3;  j : ℕ;  hj : j < 3
  --> ⊢ √(fr (cf i (vstack B) * cf j y)) ≤ co i (sqrt …) * co j z + co i (sqrt (had s.count (s.δ t + s.err))) * co j (tail (s.lifts t) * z)
  have a := le_co.1 hc j hj
  --> a : co j (sqrt (frob (up p * y))) ≤ co j ((s.lifts t).c0 • z + tail (s.lifts t) * z)
  have b := le_co.1 hz j hj
  --> b : co j (sqrt (frob (up d * y))) ≤ co j z
  simp only [co_sqrt, co_frob, cf_up_mul, Real.sqrt_le_iff, co_add, co_smul, smul_eq_mul] at a b ⊢
  --> a : 0 ≤ (s.lifts t).c0 * co j z + co j (tail (s.lifts t) * z) ∧ fr (p * cf j y) ≤ ((s.lifts t).c0 * co j z + co j (tail (s.lifts t) * z)) ^ 2
  --> b : 0 ≤ co j z ∧ fr (d * cf j y) ≤ co j z ^ 2
  --> ⊢ 0 ≤ √((s.lifts t).c0 ^ 2 * co i (had s.count (s.δ t + s.err)) + co i (had s.count (s.pull t))) * co j z + √(co i (had s.count (s.δ t + s.err))) * co j (tail (s.lifts t) * z) ∧ fr (cf i (vstack B) * cf j y) ≤ (√((s.lifts t).c0 ^ 2 * co i (had s.count (s.δ t + s.err)) + co i (had s.count (s.pull t))) * co j z + √(co i (had s.count (s.δ t + s.err))) * co j (tail (s.lifts t) * z)) ^ 2
  have α0 := (Pos.co i).3 (h.nonneg t).1
  --> α0 : 0 ≤ co i (had s.count (s.δ t + s.err))
  have β0 := (Pos.co i).3 (h.nonneg t).2
  --> β0 : 0 ≤ co i (had s.count (s.pull t))
  have := (Pos.co j).3 (mul_nonneg (tail_nonneg (s.lifts0 t)) (sqrt_nonneg.trans hz))
  --> this : 0 ≤ co j (tail (s.lifts t) * z)
  have z0 := b.1
  --> z0 : 0 ≤ co j z
  refine ⟨by positivity, ?_⟩
  --> ⊢ fr (cf i (vstack B) * cf j y) ≤ (√((s.lifts t).c0 ^ 2 * co i (had s.count (s.δ t + s.err)) + co i (had s.count (s.pull t))) * co j z + √(co i (had s.count (s.δ t + s.err))) * co j (tail (s.lifts t) * z)) ^ 2
  grw [fr_mul_le (h.drift ht hi), a.2, b.2]
  --> ⊢ co i (had s.count (s.δ t + s.err)) * ((s.lifts t).c0 * co j z + co j (tail (s.lifts t) * z)) ^ 2 + co i (had s.count (s.pull t)) * co j z ^ 2 ≤ …
  generalize co i (s.count.had (_ + _)) = α, co i (s.count.had (s.pull t)) = β, (s.lifts t).c0 = L at *
  --> α β L : ℝ;  hc : sqrt (frob (up p * y)) ≤ L • z + tail (s.lifts t) * z
  --> a : 0 ≤ L * co j z + co j (tail (s.lifts t) * z) ∧ fr (p * cf j y) ≤ (L * co j z + co j (tail (s.lifts t) * z)) ^ 2
  --> α0 : 0 ≤ α;  β0 : 0 ≤ β
  --> ⊢ α * (L * co j z + co j (tail (s.lifts t) * z)) ^ 2 + β * co j z ^ 2 ≤ (√(L ^ 2 * α + β) * co j z + √α * co j (tail (s.lifts t) * z)) ^ 2
  have k : L * α ≤ √(L ^ 2 * α + β) * √α := Real.sqrt_mul' _ α0 ▸ Real.le_sqrt_of_sq_le (by linarith only [mul_nonneg α0 β0])
  simp (disch := positivity) only [add_sq, mul_pow, Real.sq_sqrt]
  --> ⊢ α * (L ^ 2 * co j z ^ 2 + 2 * (L * co j z) * co j (tail (s.lifts t) * z) + co j (tail (s.lifts t) * z) ^ 2) + β * co j z ^ 2 ≤ (L ^ 2 * α + β) * co j z ^ 2 + 2 * (√(L ^ 2 * α + β) * co j z) * (√α * co j (tail (s.lifts t) * z)) + α * co j (tail (s.lifts t) * z) ^ 2
  linarith only [mul_le_mul_of_nonneg_right k (mul_nonneg z0 this)]
theorem lift (ok : s.Ok) {ι' : ℕ → Type} [∀ t, Fintype (ι' t)] (x : ∀ t, ι' t → Matrix D D J) (y : κ → Matrix D X J)
    (h0 : ∀ f : Matrix D D J → J, ∑ u, f (x 0 u) = f 1) (hs : ∀ t (f : Matrix D D J → J), ∑ u, f (x (t + 1) u) = ∑ w, ∑ u, f (B w * x t u))
    (hz : ∀ t < s.a, (∑ u, ∑ i, frob (l * (x t u * y i))).sqrt ≤ z) : (∑ u, ∑ i, frob (x s.a u * y i)).sqrt ≤ s.lift * z := by
  suffices ∀ n ≤ s.a, (∑ u, ∑ i, frob (x n u * y i)).sqrt ≤ s.lifts n * (s.low * z) ∨ n = 0 from
    ((this _ le_rfl).resolve_right ok.a.ne').trans (mul_assoc ..).ge
  --> ⊢ ∀ n ≤ s.a, sqrt (∑ u, ∑ i, frob (x n u * y i)) ≤ s.lifts n * (s.low * z) ∨ n = 0
  intro n hn
  --> n : ℕ;  hn : n ≤ s.a
  induction n with
  --> hn : 0 ≤ s.a  ⊢ sqrt (∑ u, ∑ i, frob (x 0 u * y i)) ≤ s.lifts 0 * (s.low * z) ∨ 0 = 0
  | zero => exact .inr rfl
  | succ n ih =>
    --> ih : n ≤ s.a → sqrt (∑ u, ∑ i, frob (x n u * y i)) ≤ s.lifts n * (s.low * z) ∨ n = 0
    --> hn : n + 1 ≤ s.a
    --> ⊢ sqrt (∑ u, ∑ i, frob (x (n + 1) u * y i)) ≤ s.lifts (n + 1) * (s.low * z) ∨ n + 1 = 0
    let Y := (vstack fun i : ι' n × κ => (x n i.1 * y i.2)ᵀ)ᵀ
    have e {P : Type} [Fintype P] (a : Matrix P D J) : frob (a * Y) = ∑ u, ∑ i, frob (a * (x n u * y i)) := by
      simp +singlePass only [← frob_transpose (ι := P)]
      --> ⊢ frob (a * Y)ᵀ = ∑ x_1, ∑ x_2, frob (a * (x n x_1 * y x_2))ᵀ
      exact (Fintype.sum_prod_type _).trans (Fintype.sum_prod_type _)
    refine .inl ((h.step hn (e l ▸ hz n hn) ((ih (by omega)).imp_left (le_of_eq_of_le ?_))).trans_eq' ?_)
    --> ⊢ sqrt (frob Y) = sqrt (∑ u, ∑ i, frob (x n u * y i))
    · simpa using congrArg sqrt (e (1 : Matrix D D J))
    --> ⊢ sqrt (frob (vstack B * Y)) = sqrt (∑ u, ∑ i, frob (x (n + 1) u * y i))
    · rw [e, hs n fun a => ∑ i, frob (a * y i), ← sum_comm_cycle]
      --> ⊢ sqrt (∑ u, ∑ i, frob (vstack B * (x n u * y i))) = sqrt (∑ x_1, ∑ y_1, ∑ z, frob (B z * x n x_1 * y y_1))
      simp only [Matrix.mul_assoc, ← frob_vstack (A := ι)]
      --> ⊢ … = sqrt (∑ x_1, ∑ x_2, frob (vstack fun s => B s * (x n x_1 * y x_2)))
      rfl
end Block
theorem Mixing.wedge (h : Mixing s B l r) (ok : s.Ok) : Bd (wedge (twin B B)) (both s.wedge) := by
  obtain ⟨c, u, k⟩ := h.gap
  --> c : Op (transfer (fun x => cf 0 (B x)) fun x => cf 0 (B x)) s.sing0;  u : D × D → ℝ
  --> k : Op ((transfer (fun x => cf 0 (B x)) fun x => cf 0 (B x)) - vecMulVec u u) s.sing1
  have t := h.tens
  --> t : Tens B (sqrt (had s.count (s.Q + s.err)))
  have e : (twin B B).map (·.c0.c0) = transfer (cf 0 <| B ·) (cf 0 <| B ·) := by ext; /-> i✝ j✝ : D × D  ⊢ (twin B B).map (fun x => x.c0.c0) i✝ j✝ = transfer (fun x => cf 0 (B x)) (fun x => cf 0 (B x)) i✝ j✝ -/ simp [twin, transfer, cf, Matrix.sum_apply]
  exact (t.twin t).gap t.1.1 (e ▸ c) (e ▸ k) ok.sing0 ok.sing1 rfl
end Neel.Ring
end
section -- Loop.Open
namespace Neel.Ring
run_prune
open Matrix Jet
open Finset hiding sum_cons
variable {A C D X : Type} [Fintype A] [Fintype C] [Fintype D] [Fintype X] [DecidableEq C] [DecidableEq D]
section
variable {G Y : Type} [CommRing G] [Fintype Y] (U : G → A → Tri C (Matrix D D J)) (τ : A → Matrix X D J) (l : G → Matrix (Fin 3 × D) D J) (T : G → A → Matrix Y D J)
theorem price_nonneg (a n) : 0 ≤ price U τ l T a n := add_nonneg frob_nonneg (sum_nonneg fun _ _ => sum_nonneg fun _ _ => frob_nonneg)
end
attribute [local irreducible] frob ip word
variable {s : Sizes} {n : ℕ} {c x y z : J}
theorem Jet.abs_trans {a b} (h : |x - y| ≤ a) (k : |y - z| ≤ b) : |x - z| ≤ a + b := by grw [← h, ← k, ← abs_add_le, sub_add_sub_cancel]
theorem CS.congr {b b'} (h : CS c b x y) (e : b' = b) : CS c b' x y := e ▸ h
namespace Sizes
theorem Ok.κ0 (h : s.Ok) : 0 ≤ s.κ := zero_le_one.trans h.κ
theorem Ok.K0 (h : s.Ok) : 0 ≤ s.K := pow_nonneg h.κ0 _
theorem Ok.K (h : s.Ok) (k : n ≤ s.long * s.m) (x0 : 0 ≤ x) : s.κ ^ n * x ≤ s.K * x := mul_le_mul_of_nonneg_right (pow_le_pow_right₀ h.κ k) x0
theorem Ok.puff (h : s.Ok) (x0 : 0 ≤ x) : s.κ * x.puff s.ε ≤ (s.κ * x).puff s.ε := mul_puff h.ε.le h.κ0 x0
theorem Ok.puff₂ (h : s.Ok) (x0 : 0 ≤ x) : s.κ * ((s.κ ^ n * x).puff s.ε).puff s.ε ≤ ((s.κ ^ (n + 1) * x).puff s.ε).puff s.ε := by
  have e := h.ε.le
  --> e : 0 ≤ s.ε
  have := mul_nonneg (pow_nonneg h.κ0 n) x0
  --> this : 0 ≤ s.κ ^ n * x
  grw [h.puff (puff_nonneg e this), h.puff this, pow_succ', mul_assoc]
end Sizes
variable [NeZero s.m] {U : ZMod s.m → A → Tri C (Matrix D D J)}
theorem arc_nonneg {p k i} (h : 0 ≤ x) : 0 ≤ arc p k i • x := smul_nonneg (ite_nonneg zero_le_one le_rfl) h
theorem sum_arc {f : ZMod s.m → J} (f0 : ∀ k, 0 ≤ f k) (h : ∑ k, f k ≤ x) (p F) : ∑ k ∈ F, arc p (s.arc * s.m) k • f k ≤ (s.arc : ℝ) • x := by
  simp only [arc, boole_smul, sum_ite_mem]
  --> ⊢ ∑ i ∈ F ∩ Ico p (p + s.arc * s.m), f ↑i ≤ ↑s.arc • x
  grw [← h, sum_le_sum_of_subset_of_nonneg inter_subset_right fun _ _ _ => f0 _]
  --> ⊢ ∑ i ∈ Ico p (p + s.arc * s.m), f ↑i ≤ ↑s.arc • ∑ k, f k
  simp only [sum_Ico_eq_sum_range, Nat.add_sub_cancel_left, Nat.cast_add, sum_period, Nat.cast_smul_eq_nsmul, le_rfl]
theorem mean_cons (e a b) (y : (Fin (n + 1) → A) → Matrix D D J) : mean e (word (plain U) a) y b =
    ∑ w, ip (word (plain U) (a + 1) w) ((∑ t, (plain U a t)ᵀ * e * y (Fin.cons t w)) * bᵀ) := by
  simp only [mean, sum_cons, word_cons, ip_mul_left, sum_mul, ip_sum, mul_assoc]
theorem ip_one (a b : Matrix D D J) : ip 1 (a * bᵀ) = ip a b := by rw [← ip_mul_right, one_mul, ip_comm]
namespace Chain
variable (S : Chain s U)
theorem size_plain {a : ZMod s.m} (e : a + n = 0) : size (S.L.l a) (word (plain U) a (n := n)) (S.R.l 0) ≤ s.κ ^ n * s.P := by
  have := S.ok.κ0
  --> this : 0 ≤ s.κ
  induction n generalizing a with
  --> e : a + ↑0 = 0  ⊢ size (S.L.l a) (word (plain U) a) (S.R.l 0) ≤ s.κ ^ 0 * s.P
  | zero => simp at e; /-> e : a = 0 -/ simpa [size, e] using S.P
  | succ n ih =>
    --> ih : ∀ {a : ZMod s.m}, a + ↑n = 0 → size (S.L.l a) (word (plain U) a) (S.R.l 0) ≤ s.κ ^ n * s.P
    --> e : a + ↑(n + 1) = 0  ⊢ size (S.L.l a) (word (plain U) a) (S.R.l 0) ≤ s.κ ^ (n + 1) * s.P
    grw [pow_succ', mul_assoc, ← @ih (a + 1) (by rw [← e]; push_cast; /-> ⊢ a + 1 + ↑n = a + (↑n + 1) -/ ring)]
    --> ⊢ size (S.L.l a) (word (plain U) a) (S.R.l 0) ≤ s.κ * size (S.L.l (a + 1)) (word (plain U) (a + 1)) (S.R.l 0)
    simpa [size, sum_cons] using (S.L.stores a).left (word (plain U) (a + 1) (n := n)) 0 (S.R.l 0)
theorem size_norm (h : n ≤ s.long * s.m) (e : (n : ZMod s.m) = 0) : size (S.L.l 0) (word (plain U) 0 (n := n)) (S.R.l 0) ≤ s.K * s.P :=
  (S.size_plain (by simpa)).trans (S.ok.K h (frob_nonneg.trans S.P))
theorem size_γ (h : n ≤ s.long * s.m) {a b : ZMod s.m} (e : a + n = b) {γ : Matrix D D J} :
    size γ (word (plain U) a (n := n)) (S.R.l b) ≤ s.K * frob (γ * (S.R.l a)ᵀ) := by
  have := S.ok.κ0
  --> this : 0 ≤ s.κ
  grw [← e, ← S.ok.K h frob_nonneg]
  --> ⊢ size γ (word (plain U) a) (S.R.l (a + ↑n)) ≤ s.κ ^ n * frob (γ * (S.R.l a)ᵀ)
  clear h e
  induction n with
  --> ⊢ size γ (word (plain U) a) (S.R.l (a + ↑0)) ≤ s.κ ^ 0 * frob (γ * (S.R.l a)ᵀ)
  | zero => simp [size]
  | succ n ih =>
    --> ih : size γ (word (plain U) a) (S.R.l (a + ↑n)) ≤ s.κ ^ n * frob (γ * (S.R.l a)ᵀ)
    --> ⊢ size γ (word (plain U) a) (S.R.l (a + ↑(n + 1))) ≤ s.κ ^ (n + 1) * frob (γ * (S.R.l a)ᵀ)
    grw [pow_succ', mul_assoc, ← ih, size, size, sum_snoc, mul_sum]
    --> ⊢ ∑ w, ∑ s_1, frob (γ * word (plain U) a (Fin.snoc w s_1) * (S.R.l (a + ↑(n + 1)))ᵀ) ≤ ∑ i, s.κ * frob (γ * word (plain U) a i * (S.R.l (a + ↑n))ᵀ)
    exact sum_le_sum fun w _ => by simpa [Matrix.mul_assoc, add_assoc] using (S.R.stores (a + n)).right (γ * word (plain U) a w) 0
theorem inner (τ : A → Matrix X D J) (a : ZMod s.m) (n) :
    ∑ w : Fin n → A, frob ((∑ t, τ t * first U a w t) * (S.R.l (a + 1 + n))ᵀ) ≤ (s.κ ^ n * price U τ S.R.l S.R.T a (s.ρ + 1)).puff s.ε := by
  have κ0 := S.ok.κ0
  --> κ0 : 0 ≤ s.κ
  have ε0 := S.ok.ε.le
  --> ε0 : 0 ≤ s.ε
  have p t := sum_nonneg (s := univ) fun (w : Fin t → A) _ => frob_nonneg (X := link U τ S.R.T a w)
  --> p : ∀ (t : ℕ), 0 ≤ ∑ i, frob (link U τ S.R.T a i)
  refine le_trans ?_ (puff_mono ε0 (mul_le_mul_of_nonneg_left (?_ : price U τ S.R.l S.R.T a n ≤ _) (pow_nonneg κ0 n)))
  --> ⊢ … ≤ puff (s.κ ^ n * price U τ S.R.l S.R.T a n) s.ε
  · induction n with
    --> ⊢ ∑ w, frob ((∑ t, τ t * first U a w t) * (S.R.l (a + 1 + ↑0))ᵀ) ≤ puff (s.κ ^ 0 * price U τ S.R.l S.R.T a 0) s.ε
    | zero => simpa [price, first, puff] using smul_nonneg ε0 (tail_nonneg frob_nonneg)
    | succ n ih =>
      --> ih : ∑ w, frob ((∑ t, τ t * first U a w t) * (S.R.l (a + 1 + ↑n))ᵀ) ≤ puff (s.κ ^ n * price U τ S.R.l S.R.T a n) s.ε
      --> ⊢ ∑ w, frob ((∑ t, τ t * first U a w t) * (S.R.l (a + 1 + ↑(n + 1)))ᵀ) ≤ puff (s.κ ^ (n + 1) * price U τ S.R.l S.R.T a (n + 1)) s.ε
      grw [sum_snoc, price, sum_range_succ, ← add_assoc (frob _), ← price, mul_add, ← le_mul_of_one_le_left (p n) (one_le_pow₀ S.ok.κ),
        pow_succ', mul_assoc, puff_add, ← S.ok.puff (mul_nonneg (pow_nonneg κ0 n) (price_nonneg ..)), ← ih, mul_sum, puff_sum, ← sum_add_distrib]
      --> ⊢ ∑ w, ∑ s_1, frob ((∑ t, τ t * first U a (Fin.snoc w s_1) t) * (S.R.l (a + 1 + ↑(n + 1)))ᵀ) ≤ ∑ x, (s.κ * frob ((∑ t, τ t * first U a x t) * (S.R.l (a + 1 + ↑n))ᵀ) + puff (frob (link U τ S.R.T a x)) s.ε)
      refine sum_le_sum fun w _ => (((S.R.stores (a + 1 + n)).right (∑ t, τ t * first U a w t) fun t =>
        ∑ s, τ s * ∑ c, ∑ e, (U a s).p c * (word U (a + 1) w).y c e * (U (a + 1 + n) t).q e).trans_eq' ?_).trans_eq ?_
      --> w : Fin n → A;  x✝ : w ∈ univ
      --> ⊢ ∑ s_1, frob (((∑ t, τ t * first U a w t) * plain U (a + 1 + ↑n) s_1 + ∑ s_2, τ s_2 * ∑ c, ∑ e, (U a s_2).p c * (word U (a + 1) w).y c e * (U (a + 1 + ↑n) s_1).q e) * (S.R.l (a + 1 + ↑n + 1))ᵀ) = …
      · simp only [first_snoc, Matrix.mul_add, sum_add_distrib, Matrix.sum_mul, Matrix.mul_assoc, Nat.cast_succ, add_assoc]
      --> w : Fin n → A;  x✝ : w ∈ univ
      --> ⊢ s.κ * frob ((∑ t, τ t * first U a w t) * (S.R.l (a + 1 + ↑n))ᵀ) + puff (frob (∑ s_1, (∑ s_2, τ s_2 * ∑ c, ∑ e, (U a s_2).p c * (word U (a + 1) w).y c e * (U (a + 1 + ↑n) s_1).q e) * (S.R.T (a + 1 + ↑n) s_1)ᵀ)) s.ε = s.κ * frob ((∑ t, τ t * first U a w t) * (S.R.l (a + 1 + ↑n))ᵀ) + puff (frob (link U τ S.R.T a w)) s.ε
      · simp only [link, ending, Matrix.sum_mul, Matrix.mul_sum, Matrix.mul_assoc]
        rw [sum_comm]
        simp only [sum_comm (γ := C) (α := A)]
  --> ⊢ price U τ S.R.l S.R.T a n ≤ price U τ S.R.l S.R.T a (s.ρ + 1)
  · grw [price, sum_le_sum_of_subset_of_nonneg (range_mono (n.le_add_left (s.ρ + 1))) fun t _ _ => p t, sum_range_add]
    --> ⊢ frob ((∑ t, τ t * (U a t).h) * (S.R.l (a + 1))ᵀ) + (∑ x ∈ range (s.ρ + 1), ∑ i, frob (link U τ S.R.T a i) + ∑ x ∈ range n, ∑ i, frob (link U τ S.R.T a i)) ≤ price U τ S.R.l S.R.T a (s.ρ + 1)
    simp only [price, link, ending, S.nil (le_self_add.trans le_self_add), Matrix.zero_apply, Matrix.mul_zero, Matrix.zero_mul, frob_zero,
      sum_const_zero, add_zero, le_rfl]
theorem cost0 (hc : S.bill c ≤ x) : 0 ≤ (s.arc : ℝ) • x := sum_arc (fun _ => price_nonneg ..) hc 0 ∅
theorem size_terms (hc : S.bill c ≤ x) (p) {a : ℕ} {b : ZMod s.m} (e : a + n = b) :
    size (c • S.L.l a) (terms U (arc p (s.arc * s.m)) a (n := n)) (S.R.l b) ≤ ((s.κ ^ n * (s.arc : ℝ) • x).puff s.ε).puff s.ε := by
  have κ0 := S.ok.κ0
  --> κ0 : 0 ≤ s.κ
  have ε0 := S.ok.ε.le
  --> ε0 : 0 ≤ s.ε
  grw [← e, ← mul_le_mul_of_nonneg_left (sum_arc (fun _ => price_nonneg ..) hc p (Ico a (a + n))) (pow_nonneg κ0 n)]
  --> ⊢ size (c • S.L.l ↑a) (terms U (arc p (s.arc * s.m)) a) (S.R.l (↑a + ↑n)) ≤ puff (puff (s.κ ^ n * ∑ k ∈ Ico a (a + n), arc p (s.arc * s.m) k • price U (fun x => c • S.L.T (↑k) x) S.R.l S.R.T (↑k) (s.ρ + 1)) s.ε) s.ε
  clear e
  induction n generalizing a with
  --> ⊢ size (c • S.L.l ↑a) (terms U (arc p (s.arc * s.m)) a) (S.R.l (↑a + ↑0)) ≤ puff (puff (s.κ ^ 0 * ∑ k ∈ Ico a (a + 0), …) s.ε) s.ε
  | zero => simp [size, terms]
  | succ n ih =>
    --> ih : ∀ {a : ℕ}, size (c • S.L.l ↑a) (terms U (arc p (s.arc * s.m)) a) (S.R.l (↑a + ↑n)) ≤ puff (puff (s.κ ^ n * ∑ k ∈ Ico a (a + n), arc p (s.arc * s.m) k • price U (fun x => c • S.L.T (↑k) x) S.R.l S.R.T (↑k) (s.ρ + 1)) s.ε) s.ε
    --> ⊢ size (c • S.L.l ↑a) (terms U (arc p (s.arc * s.m)) a) (S.R.l (↑a + ↑(n + 1))) ≤ puff (puff (s.κ ^ (n + 1) * ∑ k ∈ Ico a (a + (n + 1)), …) s.ε) s.ε
    grw [sum_eq_sum_Ico_succ_bot (by omega), mul_add, ← mul_le_mul_of_nonneg_right (pow_le_pow_right₀ S.ok.κ n.le_succ) (arc_nonneg (price_nonneg ..)),
      puff_add, puff_add, ← S.ok.puff₂ (sum_nonneg fun _ _ => arc_nonneg (price_nonneg ..)), show a + (n + 1) = a + 1 + n by omega, ← ih,
      size, sum_cons, add_comm (puff ..)]
    --> ⊢ ∑ w, ∑ s_1, frob (c • S.L.l ↑a * terms U (arc p (s.arc * s.m)) a (Fin.cons s_1 w) * (S.R.l (↑a + ↑(n + 1)))ᵀ) ≤ s.κ * size (c • S.L.l ↑(a + 1)) (terms U (arc p (s.arc * s.m)) (a + 1)) (S.R.l (↑(a + 1) + ↑n)) + puff (puff (s.κ ^ n * arc p (s.arc * s.m) a • price U (fun x => c • S.L.T (↑a) x) S.R.l S.R.T (↑a) (s.ρ + 1)) s.ε) s.ε
    simp only [terms_cons, Nat.cast_succ, add_comm (n : ZMod s.m), ← add_assoc]
    --> ⊢ ∑ x, ∑ x_1, frob (c • S.L.l ↑a * (plain U (↑a) x_1 * terms U (arc p (s.arc * s.m)) (a + 1) x + arc p (s.arc * s.m) a • first U (↑a) x x_1) * (S.R.l (↑a + 1 + ↑n))ᵀ) ≤ s.κ * size (c • S.L.l (↑a + 1)) … (S.R.l (↑a + 1 + ↑n)) + …
    refine (((S.L.stores a).smul c).left ..).trans (add_le_add le_rfl (puff_mono ε0 ?_))
    --> ⊢ ∑ w, frob ((∑ s_1, c • S.L.T (↑a) s_1 * arc p (s.arc * s.m) a • first U (↑a) w s_1) * (S.R.l (↑a + 1 + ↑n))ᵀ) ≤ puff … s.ε
    unfold arc
    --> ⊢ ∑ w, frob ((∑ s_1, c • S.L.T (↑a) s_1 * (if a ∈ Ico p (p + s.arc * s.m) then 1 else 0) • first U (↑a) w s_1) * (S.R.l (↑a + 1 + ↑n))ᵀ) ≤ puff (s.κ ^ n * (if a ∈ Ico p (p + s.arc * s.m) then 1 else 0) • …) s.ε
    split_ifs <;> simp [S.inner, -Matrix.smul_mul]
theorem outer {χ : ℕ → ℝ} (y : ℕ → ∀ n, (Fin n → A) → Matrix D D J) (hn : n ≤ s.long * s.m) (n0 : (n : ZMod s.m) = 0) (x0 : 0 ≤ x)
    (hy : ∀ a n w t, y a _ (Fin.cons t w) = plain U a t * y (a + 1) n w + χ a • first U a w t)
    (hx : ∀ a j : ℕ, j + 1 ≤ n → (a + j : ZMod s.m) = 0 → s.κ * size (S.L.l a) (y a j) (S.R.l 0) ≤ x) :
    |mean (S.e 0) (word (plain U) 0) (y 0 n) S.b - (mean (S.e 0) (word (plain U) 0) (y n 0) S.b +
      ∑ a ∈ range n, χ a • mean (S.e a) (word (plain U) a) (start U a (n := n - (a + 1))) S.b)| ≤ s.peel * x.sqrt := by
  have := sum_range_sub' (fun a => mean (S.e a) (word (plain U) a) (y a (n - a)) S.b) n
  --> this : ∑ i ∈ range n, (mean (S.e ↑i) (word (plain U) ↑i) (y i (n - i)) S.b - mean (S.e ↑(i + 1)) (word (plain U) ↑(i + 1)) (y (i + 1) (n - (i + 1))) S.b) = mean (S.e ↑0) (word (plain U) ↑0) (y 0 (n - 0)) S.b - mean (S.e ↑n) (word (plain U) ↑n) (y n (n - n)) S.b
  rw [Nat.sub_self, n0, Nat.cast_zero, Nat.sub_zero] at this
  --> this : … = mean (S.e 0) (word (plain U) 0) (y 0 n) S.b - mean (S.e 0) (word (plain U) 0) (y n 0) S.b
  rw [← sub_sub, ← this, ← sum_sub_distrib]
  --> ⊢ |∑ x ∈ range n, (mean (S.e ↑x) (word (plain U) ↑x) (y x (n - x)) S.b - mean (S.e ↑(x + 1)) (word (plain U) ↑(x + 1)) (y (x + 1) (n - (x + 1))) S.b - χ x • mean (S.e ↑x) (word (plain U) ↑x) (start U ↑x) S.b)| ≤ s.peel * sqrt x
  have := S.ok.K0
  --> this : 0 ≤ s.K
  refine ((CS.sum (p := fun k : ℕ => s.K * frob (S.γ k * (S.R.l (k + 1))ᵀ)) (q := fun _ => x) zero_le_one fun a ha => ?_).mono
    (p' := s.K * (s.long : ℝ) • s.defect) (q' := ((s.long * s.m : ℕ) : ℝ) • x) zero_le_one ?_ ?_).3.trans_eq ?_
  --> a : ℕ;  ha : a ∈ range n
  --> ⊢ CS 1 (mean (S.e ↑a) (word (plain U) ↑a) (y a (n - a)) S.b - mean (S.e ↑(a + 1)) (word (plain U) ↑(a + 1)) (y (a + 1) (n - (a + 1))) S.b - χ a • mean (S.e ↑a) (word (plain U) ↑a) (start U ↑a) S.b) (s.K * frob (S.γ ↑a * (S.R.l (↑a + 1))ᵀ)) x
  · obtain ⟨j, rfl⟩ := Nat.exists_eq_add_of_le (mem_range.1 ha)
    --> j : ℕ;  hn : a.succ + j ≤ s.long * s.m;  n0 : ↑(a.succ + j) = 0
    --> hx : ∀ (a_1 j_1 : ℕ), j_1 + 1 ≤ a.succ + j → ↑a_1 + ↑j_1 = 0 → s.κ * size (S.L.l ↑a_1) (y a_1 j_1) (S.R.l 0) ≤ x
    --> this : ∑ i ∈ range (a.succ + j), (mean (S.e ↑i) (word (plain U) ↑i) (y i (a.succ + j - i)) S.b - mean (S.e ↑(i + 1)) (word (plain U) ↑(i + 1)) (y (i + 1) (a.succ + j - (i + 1))) S.b) = mean (S.e 0) (word (plain U) 0) (y 0 (a.succ + j)) S.b - mean (S.e 0) (word (plain U) 0) (y (a.succ + j) 0) S.b
    --> ha : a ∈ range (a.succ + j)
    --> ⊢ CS 1 (mean (S.e ↑a) (word (plain U) ↑a) (y a (a.succ + j - a)) S.b - mean (S.e ↑(a + 1)) (word (plain U) ↑(a + 1)) (y (a + 1) (a.succ + j - (a + 1))) S.b - …) … x
    obtain ⟨d, h, e⟩ := S.Γ a
    --> d : Matrix D D J;  h : Le d s.κ (S.L.l (↑a + 1))
    --> e : ∑ t, (plain U (↑a) t)ᵀ * S.e ↑a * plain U (↑a) t - S.e (↑a + 1) = (S.γ ↑a)ᵀ * d
    push_cast at n0
    --> n0 : ↑a + 1 + ↑j = 0
    rw [Nat.add_sub_cancel_left, show a + 1 + j - a = j + 1 by omega]
    --> ⊢ CS 1 (mean (S.e ↑a) (word (plain U) ↑a) (y a (j + 1)) S.b - mean (S.e ↑(a + 1)) (word (plain U) ↑(a + 1)) (y (a + 1) j) S.b - …) … x
    refine ((S.R.le.cs (S.γ a) d _ (y (a + 1) j)).mono zero_le_one (S.size_γ (by omega) n0)
      (h.size.1.trans (by simpa [n0] using hx (a + 1) j (by omega)))).congr ?_
    --> ⊢ … - … = mean ((S.γ ↑a)ᵀ * d) (word (plain U) (↑a + 1)) (y (a + 1) j) (S.R.aᵀ * S.R.a)
    simp only [← e, mean_cons, hy, start, Fin.tail_cons, Fin.cons_zero]
    --> ⊢ ∑ x, ip (word (plain U) (↑a + 1) x) ((∑ x_1, (plain U (↑a) x_1)ᵀ * S.e ↑a * (plain U (↑a) x_1 * y (a + 1) j x + χ a • first U (↑a) x x_1)) * S.bᵀ) - … - χ a • ∑ x, ip (word (plain U) (↑a + 1) x) ((∑ x_1, (plain U (↑a) x_1)ᵀ * S.e ↑a * first U (↑a) x x_1) * S.bᵀ) = mean (∑ t, (plain U (↑a) t)ᵀ * S.e ↑a * plain U (↑a) t - S.e (↑a + 1)) (word (plain U) (↑a + 1)) (y (a + 1) j) (S.R.aᵀ * S.R.a)
    simp only [mean, Nat.cast_succ, smul_sum, ← ip_smul, ← sum_sub_distrib, ← ip_sub]
    --> ⊢ ∑ x, ip (word (plain U) (↑a + 1) x) (… * S.bᵀ - S.e (↑a + 1) * y (a + 1) j x * S.bᵀ - χ a • …) = ∑ w, ip (word (plain U) (↑a + 1) w) (… * y (a + 1) j w * (S.R.aᵀ * S.R.a)ᵀ)
    simp [mul_add, add_mul, sub_mul, sum_mul, mul_assoc, sum_add_distrib, add_sub_right_comm, smul_sum]
  --> ⊢ ∑ i ∈ range n, s.K * frob (S.γ ↑i * (S.R.l (↑i + 1))ᵀ) ≤ s.K * ↑s.long • s.defect
  · grw [← mul_sum, sum_le_sum_of_subset_of_nonneg (range_mono hn) fun _ _ _ => frob_nonneg, ← S.defect, Nat.cast_smul_eq_nsmul, ← sum_period _ 0]
    --> ⊢ s.K * ∑ i ∈ range (s.long * s.m), frob (S.γ ↑i * (S.R.l (↑i + 1))ᵀ) ≤ s.K * ∑ i ∈ range (s.long * s.m), frob (S.γ (0 + ↑i) * (S.R.l (0 + ↑i + 1))ᵀ)
    simp only [zero_add, le_rfl]
  --> ⊢ ∑ i ∈ range n, x ≤ ↑(s.long * s.m) • x
  · grw [sum_const, card_range, nsmul_le_nsmul_left x0 hn, Nat.cast_smul_eq_nsmul]
  --> ⊢ 1 * (sqrt (s.K * ↑s.long • s.defect) * sqrt (↑(s.long * s.m) • x)) = s.peel * sqrt x
  · simp only [sqrt_smul (Nat.cast_nonneg _), Sizes.peel, mul_smul_comm, smul_mul_assoc, one_mul]
variable (hn : n ≤ s.long * s.m) (n0 : (n : ZMod s.m) = 0)
include hn n0
theorem mean_plain : |mean (S.e 0) (word (plain U) 0 (n := n)) (word (plain U) 0) S.b - ip (S.e 0) S.b| ≤ s.peel * s.norm := by
  have P0 := frob_nonneg.trans S.P
  --> P0 : 0 ≤ s.P
  have := S.ok.κ0
  --> this : 0 ≤ s.κ
  simpa [mean, ip_one, -transpose_mul] using! S.outer (χ := 0) (fun a _ => word (plain U) a) hn n0 (mul_nonneg S.ok.K0 P0) (by simp)
    fun a j h e => by grw [S.size_plain e, ← S.ok.K (h.trans hn) P0, pow_succ', mul_assoc]
theorem mean_terms (hc : S.bill 1 ≤ s.cost) (p) : |mean (S.e 0) (word (plain U) 0 (n := n)) (terms U (arc p (s.arc * s.m)) 0) S.b| ≤ s.peel * s.Z + s.main := by
  have K0 := S.ok.K0
  --> K0 : 0 ≤ s.K
  have κ0 := S.ok.κ0
  --> κ0 : 0 ≤ s.κ
  have ε0 := S.ok.ε.le
  --> ε0 : 0 ≤ s.ε
  rw [← sub_zero (mean _ _ _ _)]
  --> ⊢ |mean (S.e 0) (word (plain U) 0) (terms U (arc p (s.arc * s.m)) 0) S.b - 0| ≤ s.peel * s.Z + s.main
  refine abs_trans (S.outer (fun a _ => terms U (arc p (s.arc * s.m)) a) hn n0 (puff_nonneg ε0 (puff_nonneg ε0 (mul_nonneg K0 (S.cost0 hc))))
    (fun _ _ => terms_cons _ _ _) fun a j h e => by grw [← one_smul J (S.L.l a), S.size_terms hc p e, S.ok.puff₂ (S.cost0 hc), S.ok.K (h.trans hn) (S.cost0 hc)]) ?_
  --> ⊢ |mean (S.e 0) (word (plain U) 0) (terms U (arc p (s.arc * s.m)) n) S.b + ∑ a ∈ range n, arc p (s.arc * s.m) a • mean (S.e ↑a) (word (plain U) ↑a) (start U ↑a) S.b - 0| ≤ s.main
  rw [sub_zero, show mean (ι := Fin 0 → A) _ _ (terms U _ n) _ = 0 by simp [mean, terms], zero_add]
  --> ⊢ |∑ a ∈ range n, arc p (s.arc * s.m) a • mean (S.e ↑a) (word (plain U) ↑a) (start U ↑a) S.b| ≤ s.main
  refine ((CS.sum (p := fun k : ℕ => s.K * arc p (s.arc * s.m) k • frob (S.τ (k + 1) * (S.R.l (k + 1))ᵀ))
    (q := fun k => (s.K * arc p (s.arc * s.m) k • price U (S.Λ k) S.R.l S.R.T k (s.ρ + 1)).puff s.ε) zero_le_one fun a ha => ?_).mono zero_le_one ?_ ?_).3.trans_eq (one_mul _)
  --> a : ℕ;  ha : a ∈ range n
  --> ⊢ CS 1 (arc p (s.arc * s.m) a • …) (s.K * arc p (s.arc * s.m) a • frob (S.τ (↑a + 1) * (S.R.l (↑a + 1))ᵀ)) (puff (s.K * arc p (s.arc * s.m) a • price U (S.Λ ↑a) S.R.l S.R.T (↑a) (s.ρ + 1)) s.ε)
  · rw [mem_range] at ha
    --> ha : a < n
    have e : (a + 1 + (n - (a + 1) : ℕ) : ZMod s.m) = 0 := by simp [Nat.cast_sub ha, n0]
    unfold arc
    --> ⊢ CS 1 ((if a ∈ Ico p (p + s.arc * s.m) then 1 else 0) • …) (s.K * (if a ∈ Ico p (p + s.arc * s.m) then 1 else 0) • …) (puff (s.K * (if a ∈ Ico p (p + s.arc * s.m) then 1 else 0) • …) s.ε)
    split_ifs <;> simp only [one_smul, zero_smul, mul_zero, puff_zero, CS.zero]
    --> h✝ : a ∈ Ico p (p + s.arc * s.m)
    --> ⊢ CS 1 (mean (S.e ↑a) (word (plain U) ↑a) (start U ↑a) S.b) (s.K * …) (puff (s.K * …) s.ε)
    refine ((S.R.le.cs _ 1 _ fun w => ∑ t, S.Λ a t * first U a w t).mono zero_le_one (S.size_γ (by omega) e) ?_).congr ?_
    --> ⊢ size 1 (fun w => ∑ t, S.Λ (↑a) t * first U (↑a) w t) (S.R.l 0) ≤ puff … s.ε
    · grw [← S.ok.K (n := n - (a + 1)) (by omega) (price_nonneg ..), ← S.inner, e]
      --> ⊢ … ≤ ∑ w, frob ((∑ t, S.Λ (↑a) t * first U (↑a) w t) * (S.R.l 0)ᵀ)
      simp only [size, one_mul, le_rfl]
    --> ⊢ mean (S.e ↑a) (word (plain U) ↑a) (start U ↑a) S.b = mean ((S.τ (↑a + 1))ᵀ * 1) (word (plain U) (↑a + 1)) (fun w => ∑ t, S.Λ (↑a) t * first U (↑a) w t) (S.R.aᵀ * S.R.a)
    · rw [mean_cons]
      --> ⊢ ∑ w, ip (word (plain U) (↑a + 1) w) ((∑ t, (plain U (↑a) t)ᵀ * S.e ↑a * start U (↑a) (Fin.cons t w)) * S.bᵀ) = …
      simp only [mean, start, Fin.tail_cons, Fin.cons_zero, S.factor, mul_one, mul_assoc (S.τ _)ᵀ (S.Λ _ _), mul_sum]
  --> ⊢ ∑ i ∈ range n, s.K * arc p (s.arc * s.m) i • frob (S.τ (↑i + 1) * (S.R.l (↑i + 1))ᵀ) ≤ s.K * ↑s.arc • s.dual
  · exact (mul_sum ..).ge.trans (mul_le_mul_of_nonneg_left (sum_arc (fun _ => frob_nonneg)
      ((Equiv.sum_comp (.addRight 1) fun k => frob (S.τ k * (S.R.l k)ᵀ)).trans_le S.dual) p _) K0)
  --> ⊢ ∑ i ∈ range n, puff (s.K * arc p (s.arc * s.m) i • price U (S.Λ ↑i) S.R.l S.R.T (↑i) (s.ρ + 1)) s.ε ≤ puff (s.K * ↑s.arc • s.lap) s.ε
  · grw [← puff_sum, ← mul_sum, sum_arc (fun _ => price_nonneg ..) S.lap]
theorem slip (hb : n = s.b * s.T) : let φ (i : (Fin n → A) × _ × _) := (S.L.a * word (plain U) 0 i.1 * S.R.aᵀ) i.2.1 i.2.2
    |mean (S.e 0) (word (plain U) 0 (n := n)) (word (plain U) 0) S.b - 1| ≤ s.slip ∧ |proj φ φ - 1| ≤ s.slip := by
  intro φ
  --> φ : (Fin n → A) × D × D → J
  --> ⊢ |mean (S.e 0) (word (plain U) 0) (word (plain U) 0) S.b - 1| ≤ s.slip ∧ |proj φ φ - 1| ≤ s.slip
  obtain ⟨δ, h, e⟩ := S.diff
  --> δ : Matrix D D J;  h : frob (δ * (S.R.l 0)ᵀ) ≤ s.diff;  e : S.L.aᵀ * S.L.a - S.e 0 = δᵀ * S.τ 0
  have γ {γ x} (h : _ ≤ x) := (S.size_γ (γ := γ) hn ((zero_add _).trans n0)).trans (mul_le_mul_of_nonneg_left h S.ok.K0)
  --> γ : ∀ {γ : Matrix D D J} {x : J}, frob (γ * (S.R.l 0)ᵀ) ≤ x → size γ (word (plain U) 0) (S.R.l 0) ≤ s.K * x
  have a := abs_trans (S.mean_plain hn n0) (ip_edge S.total S.near S.R.near)
  --> a : |mean (S.e 0) (word (plain U) 0) (word (plain U) 0) S.b - 1| ≤ s.peel * s.norm + (const |s.total - 1| + sqrt s.near * (const √s.total + s.edge))
  have b := ((S.R.le.cs δ (S.τ 0) _ _).mono zero_le_one (γ h) (γ (S.dual.trans' (single_le_sum (f := fun k => frob (S.τ k * (S.R.l k)ᵀ))
    (fun _ _ => frob_nonneg) (mem_univ 0))))).3
  --> b : |mean (δᵀ * S.τ 0) (word (plain U) 0) (word (plain U) 0) (S.R.aᵀ * S.R.a)| ≤ 1 * (sqrt (s.K * s.diff) * sqrt (s.K * s.dual))
  rw [← e, one_mul] at b
  --> b : |mean (S.L.aᵀ * S.L.a - S.e 0) (word (plain U) 0) (word (plain U) 0) (S.R.aᵀ * S.R.a)| ≤ sqrt (s.K * s.diff) * sqrt (s.K * s.dual)
  rw [add_comm (_ * _)] at a
  --> a : … ≤ const |s.total - 1| + … + s.peel * s.norm
  have t := Jet.tail_nonneg (x := s.short) sqrt_nonneg
  --> t : 0 ≤ tail s.short
  refine ⟨le_add_of_le_of_nonneg (le_add_of_le_of_nonneg a ((abs_nonneg _).trans b)) (smul_nonneg (by norm_num) (mul_nonneg t t)),
    proj_self ((abs_trans (b.trans_eq' ?_) a).trans_eq (add_comm ..)) (sqrt_mono ?_)⟩
  --> ⊢ |mean (S.L.aᵀ * S.L.a - S.e 0) (word (plain U) 0) (word (plain U) 0) (S.R.aᵀ * S.R.a)| = |φ ⬝ᵥ φ - …|
  · simp only [mean, sub_mul, ip_sub, sum_sub_distrib, ip_sandwich]
    --> ⊢ |∑ x, ip (S.L.a * word (plain U) 0 x * S.R.aᵀ) (S.L.a * word (plain U) 0 x * S.R.aᵀ) - ∑ x, ip (word (plain U) 0 x) (S.e 0 * word (plain U) 0 x * (S.R.aᵀ * S.R.a)ᵀ)| = |φ ⬝ᵥ φ - ∑ w, ip (word (plain U) 0 w) (S.e 0 * word (plain U) 0 w * S.bᵀ)|
    simp only [φ, ip_eq, dotProduct, Fintype.sum_prod_type]
  --> ⊢ ssq φ ≤ s.κ ^ (s.b * s.T) * s.P
  · grw [← hb, ← S.size_plain ((zero_add _).trans n0), ← one_mul (size ..), ← S.L.le.size.1, ← one_mul (size ..), ← S.R.le.size.2]
    --> ⊢ ssq φ ≤ size S.L.a (word (plain U) 0) S.R.a
    simp only [φ, size, frob, ssq, Fintype.sum_prod_type, le_rfl]
end Chain
end Neel.Ring
end
section -- Loop.Close
namespace Neel.Ring
run_prune
open Matrix Jet
open Finset hiding sum_cons
attribute [local irreducible] frob ip word
variable {ι A C D : Type} [Fintype ι] [Fintype A] [Fintype C] [Fintype D] [DecidableEq C] [DecidableEq D] {s : Sizes} {n : ℕ} {z z' : J}
theorem trace_twin (x y : ι → Matrix D D J) : trace (twin x y) = ∑ w, inl (trace (x w)) * inr (trace (y w)) := by
  simp only [twin, transfer, trace_sum, trace_kronecker, AddMonoidHom.map_trace]
theorem twin_mul {κ : Type} [Fintype κ] (x y : ι → Matrix D D J) (x' y' : κ → Matrix D D J) :
    twin x y * twin x' y' = twin (fun i : ι × κ => x i.1 * x' i.2) fun i => y i.1 * y' i.2 := by
  simp only [twin, transfer, sum_mul_sum, Fintype.sum_prod_type, Matrix.map_mul, mul_kronecker_mul]
theorem twin_append {k} (x y : (Fin (n + k) → A) → Matrix D D J) :
    twin x y = twin (fun i : _ × _ => x (Fin.append i.1 i.2)) fun i => y (Fin.append i.1 i.2) := ((Fin.appendEquiv n k).sum_comp _).symm
theorem exists_div (h : |z - 1| ≤ s.slip) (t1 : s.slip.c0 < 1) :
    0 ≤ 1 / z.c0 ∧ 1 / z.c0 ≤ 1 / (1 - s.slip.c0) ∧ ∃ v, |v| ≤ s.inv ∧ ∀ c, v * (1 / z.c0) • (z * c) = c := by
  have a : 1 - s.slip.c0 ≤ z.c0 := sub_le_comm.1 (abs_sub_le_iff.1 h.1).2
  have b := sub_pos.2 t1
  --> b : 0 < 1 - s.slip.c0
  have p := b.trans_le a
  --> p : 0 < z.c0
  have i := one_div_le_one_div_of_le b a
  --> i : 1 / z.c0 ≤ 1 / (1 - s.slip.c0)
  have k : |-((1 / z.c0) • z.tail)| ≤ (1 / (1 - s.slip.c0)) • s.slip.tail := (abs_neg _).trans_le
    ((abs_smul_le (by positivity) ((tail_mono h).trans_eq' (by ext <;> simp))).trans (smul_le_smul_of_nonneg_right i (tail_nonneg ((abs_nonneg _).trans h))))
  refine ⟨by positivity, i, geo _, (abs_add_le ..).trans (add_le_add ((abs_add_le ..).trans (add_le_add (abs_of_nonneg zero_le_one).le k))
    (abs_mul_le.trans (mul_self_le_mul_self (abs_nonneg _) k))), fun c => ?_⟩
  --> c : J  ⊢ (-((1 / z.c0) • tail z)).geo * (1 / z.c0) • (z * c) = c
  rw [← smul_mul_assoc, ← mul_assoc]
  --> ⊢ (-((1 / z.c0) • tail z)).geo * (1 / z.c0) • z * c = c
  refine .trans (congrArg (· * c) ?_) (one_mul c)
  --> ⊢ (-((1 / z.c0) • tail z)).geo * (1 / z.c0) • z = 1
  ext <;> simp [geo, -mul_eq_zero] <;> field
theorem abs_le_div {c b} (h : |z - 1| ≤ s.slip) (t1 : s.slip.c0 < 1) (hb : |z * c| ≤ b) : |c| ≤ (1 / (1 - s.slip.c0)) • (s.inv * b) := by
  obtain ⟨p, i, v, k, e⟩ := exists_div h t1
  --> p : 0 ≤ 1 / z.c0;  i : 1 / z.c0 ≤ 1 / (1 - s.slip.c0);  v : J;  k : |v| ≤ s.inv
  --> e : ∀ (c : J), v * (1 / z.c0) • (z * c) = c
  rw [← e c, ← mul_smul_comm _ s.inv]
  --> ⊢ |v * (1 / z.c0) • (z * c)| ≤ s.inv * (1 / (1 - s.slip.c0)) • b
  exact abs_mul_le.trans (mul_le_mul k ((abs_smul_le p hb).trans (smul_le_smul_of_nonneg_right i ((abs_nonneg _).trans hb))) (abs_nonneg _) ((abs_nonneg _).trans k))
theorem len_le_div {x : ι → J} {φ : A → J} (h : |proj φ φ - 1| ≤ s.slip) (t1 : s.slip.c0 < 1) (hb : ∑ i, ssq (x i • φ) ≤ z) :
    len x ≤ √(1 / (1 - s.slip.c0)) • (s.inv * z.sqrt) := by
  obtain ⟨p, i, v, k, e⟩ := exists_div h t1
  --> p : 0 ≤ 1 / (proj φ φ).c0;  i : 1 / (proj φ φ).c0 ≤ 1 / (1 - s.slip.c0);  v : J;  k : |v| ≤ s.inv
  --> e : ∀ (c : J), v * (1 / (proj φ φ).c0) • (proj φ φ * c) = c
  have : x = v • fun i => ∑ j, (1 / (proj φ φ).c0 * (φ j).c0) • (x i • φ) j := funext fun i => (e _).symm.trans (by
    --> i : ι
    --> ⊢ v * (1 / (proj φ φ).c0) • (proj φ φ * x i) = (v • fun i => ∑ j, (1 / (proj φ φ).c0 * (φ j).c0) • (x i • φ) j) i
    simp only [Pi.smul_apply, smul_eq_mul, mul_smul, ← smul_sum, mul_comm (x i), proj, sum_mul, smul_mul_assoc])
  rw [this, ← mul_smul_comm]
  --> ⊢ len (v • fun i => ∑ j, (1 / (proj φ φ).c0 * (φ j).c0) • (x i • φ) j) ≤ s.inv * √(1 / (1 - s.slip.c0)) • sqrt z
  refine len_smul k ((len_contract _ _).trans (smul_le_smul' (Real.sqrt_le_sqrt (i.trans_eq' ?_)) (sqrt_mono hb) (Real.sqrt_nonneg _) sqrt_nonneg))
  --> ⊢ 1 / (proj φ φ).c0 = ∑ j, (1 / (proj φ φ).c0 * (φ j).c0) ^ 2
  simp only [mul_pow, ← mul_sum, proj, sum_c0, smul_c0, smul_eq_mul, ← sq]
  --> ⊢ 1 / ∑ x, (φ x).c0 ^ 2 = (1 / ∑ x, (φ x).c0 ^ 2) ^ 2 * ∑ i, (φ i).c0 ^ 2
  field_simp
theorem Sizes.cast_T (t) : ((t * s.T : ℕ) : ZMod s.m) = 0 := by simp
theorem Sizes.Ok.sites (h : s.Ok) : s.L * s.m = s.arc * s.m + s.ρ + (s.a + 1 + s.b + s.a) * s.T ∧
    s.long * s.m = (s.b + s.a) * s.T + (s.arc * s.m + s.ρ + (s.a + 1 + s.b) * s.T) := by
  rw [long, ← Nat.sub_add_cancel h.L.le, ← arc]
  --> ⊢ (s.arc + ((2 * s.a + 1 + s.b) * s.block + s.range)) * s.m = … ∧ (s.arc + ((2 * s.a + 1 + s.b) * s.block + s.range) + s.b * s.block) * s.m = …
  constructor <;> ring
variable [NeZero s.m] (U : ZMod s.m → A → Tri C (Matrix D D J))
variable {U} {l r : Matrix (Fin 3 × D) D J} {F F' : ℕ → ∀ n, (Fin n → A) → Matrix D D J} (S : Chain s U)
theorem Chain.loc : Loc U (S.L.l 0) (S.R.l 0) (fun _ _ => word (plain U) 0) s.norm :=
  ⟨by simp, by simp, fun _ _ h e => sqrt_mono (S.size_norm h e)⟩
noncomputable abbrev Sizes.paid (s : Sizes) (z : J) := (((s.K * (s.arc : ℝ) • z).puff s.ε).puff s.ε).sqrt
theorem Chain.loc' {c} (hc : S.bill c ≤ z) : Loc U (S.L.l 0) (S.R.l 0) (fun p _ w => c • terms U (arc p (s.arc * s.m)) 0 w) (s.paid z) :=
  ⟨fun _ _ _ _ => by rw [terms_left (s.cast_T _), mul_smul_comm], by simp [(terms_right S.nil le_rfl).2],
    fun p n h e => sqrt_mono (le_trans (by simpa only [e, Nat.cast_zero, add_zero, size, Matrix.mul_smul, Matrix.smul_mul] using S.size_terms hc p (a := 0) (n := n) rfl)
      (puff_mono S.ok.ε.le (puff_mono S.ok.ε.le (S.ok.K h (S.cost0 hc)))))⟩
namespace Loc
section
variable (h : Loc U l r F z) (x : Mixing s (word (plain U) 0 (n := s.T)) l r)
include S h x
theorem fro : Fro (vstack fun i : _ × _ × _ => blocks U s.a i.1 * (F 0 (s.arc * s.m + s.ρ) i.2.1 * blocks U s.a i.2.2)) (s.lift * (s.lift * z)) := by
  have h0 (f : Matrix D D J → J) : ∑ u, f (blocks U 0 u) = f 1 := by rw [blocks, zero_mul]; /-> ⊢ ∑ u, f (word (plain U) 0 u) = f 1 -/ simp
  rw [fro_iff, frob_vstack, Fintype.sum_prod_type]
  --> ⊢ sqrt (∑ x, ∑ y, frob (blocks U s.a (x, y).1 * (F 0 (s.arc * s.m + s.ρ) (x, y).2.1 * blocks U s.a (x, y).2.2))) ≤ s.lift * (s.lift * z)
  refine x.left.lift S.ok (blocks U) (fun i : _ × _ => F 0 _ i.1 * blocks U s.a i.2) h0 (fun t f => ?_) fun t ht => ?_
  --> t : ℕ;  f : Matrix D D J → J
  --> ⊢ ∑ u, f (blocks U (t + 1) u) = ∑ w, ∑ u, f (word (plain U) 0 w * blocks U t u)
  · rw [blocks, add_comm, one_add_mul]
    --> ⊢ ∑ u, f (word (plain U) 0 u) = ∑ w, ∑ u, f (word (plain U) 0 w * blocks U t u)
    simp [sum_append]
  --> t : ℕ;  ht : t < s.a
  --> ⊢ sqrt (∑ u, ∑ i, frob (l * (blocks U t u * (F 0 (s.arc * s.m + s.ρ) i.1 * blocks U s.a i.2)))) ≤ s.lift * z
  refine (x.right.lift S.ok (fun t u => (blocks U t u)ᵀ) (fun i : _ × _ => (l * (blocks U t i.1 * F 0 (s.arc * s.m + s.ρ) i.2))ᵀ)
    (fun f => by simp [h0 fun a => f aᵀ]) (fun t f => ?_) fun k hk =>
      (h.size (t * s.T) (t * s.T + (s.arc * s.m + s.ρ + k * s.T)) ?_ (by simp)).trans_eq' ?_).trans_eq' ?_
  --> ht : t✝ < s.a;  f : Matrix D D J → J
  --> ⊢ ∑ u, f (blocks U (t + 1) u)ᵀ = ∑ w, ∑ u, f ((word (plain U) 0 w)ᵀ * (blocks U t u)ᵀ)
  · rw [blocks, add_one_mul, sum_append, sum_comm]
    --> ⊢ ∑ y, ∑ x, f (word (plain U) 0 (Fin.append x y))ᵀ = ∑ w, ∑ u, f ((word (plain U) 0 w)ᵀ * (blocks U t u)ᵀ)
    simp
  --> k : ℕ;  hk : k < s.a  ⊢ t * s.T + (s.arc * s.m + s.ρ + k * s.T) ≤ s.long * s.m
  · rw [S.ok.sites.2]
    --> ⊢ t * s.T + (s.arc * s.m + s.ρ + k * s.T) ≤ (s.b + s.a) * s.T + (s.arc * s.m + s.ρ + (s.a + 1 + s.b) * s.T)
    gcongr <;> omega
  --> k : ℕ;  hk : k < s.a
  --> ⊢ sqrt (Ring.size l (F (t * s.T) (t * s.T + (s.arc * s.m + s.ρ + k * s.T))) r) = sqrt (∑ u, ∑ i, frob (r * ((blocks U k u)ᵀ * (l * (blocks U t i.1 * F 0 (s.arc * s.m + s.ρ) i.2))ᵀ)))
  · simp only [Ring.size, sum_append (n := t * s.T), sum_append (k := k * s.T), h.left, h.right, Fintype.sum_prod_type, frob_swap (l := l)]
    --> ⊢ sqrt (∑ x, ∑ x_1, ∑ x_2, frob (r * (blocks U t x * (F 0 (s.arc * s.m + s.ρ) x_1 * word (plain U) 0 x_2))ᵀ * lᵀ)) = sqrt (∑ x, ∑ x_1, ∑ x_2, frob (r * ((blocks U k x)ᵀ * (l * (blocks U t x_1 * F 0 (s.arc * s.m + s.ρ) x_2))ᵀ)))
    rw [sum_comm_cycle]
    --> ⊢ sqrt (∑ z, ∑ x, ∑ y, frob (r * (blocks U t x * (F 0 (s.arc * s.m + s.ρ) y * word (plain U) 0 z))ᵀ * lᵀ)) = …
    simp only [transpose_mul, Matrix.mul_assoc]
  --> ⊢ sqrt (∑ u, ∑ i, frob ((blocks U s.a u)ᵀ * (l * (blocks U t i.1 * F 0 (s.arc * s.m + s.ρ) i.2))ᵀ)) = …
  · simp only [← transpose_mul, frob_transpose, Fintype.sum_prod_type, Matrix.mul_assoc]
    --> ⊢ sqrt (∑ x, ∑ x_1, ∑ x_2, frob (l * (blocks U t x_1 * (F 0 (s.arc * s.m + s.ρ) x_2 * blocks U s.a x)))) = sqrt (∑ x, ∑ x_1, ∑ x_2, frob (l * (blocks U t x * (F 0 (s.arc * s.m + s.ρ) x_1 * blocks U s.a x_2))))
    exact congrArg _ sum_comm_cycle.symm
theorem closed (k : Loc U l r F' z') : Bd (trace (twin (F 0 (s.L * s.m)) (F' 0 _)) • twin (blocks U s.b) (blocks U s.b) -
    twin (F ((s.b + s.a) * s.T) (s.long * s.m)) (F' ((s.b + s.a) * s.T) _)) ((inl (s.mix * z) * inr (s.mix * z'))) := by
  have H := ((x.wedge S.ok).wedge_pow S.ok.b).minor ((h.fro S x).twin (k.fro S x)) (x.fro.twin x.fro)
  generalize hE : twin (word (plain U) 0 (n := s.T)) _ = E at H
  --> E : Matrix (D × D) (D × D) JJ;  hE : twin (word (plain U) 0) (word (plain U) 0) = E
  have e t : twin (word (plain U) 0 (n := t * s.T)) (word (plain U) 0) = E ^ t := by
    induction t with
    --> ⊢ twin (word (plain U) 0) (word (plain U) 0) = E ^ 0
    | zero => rw [zero_mul]; simp [twin, transfer]
    --> ih : twin (word (plain U) 0) (word (plain U) 0) = E ^ t
    --> ⊢ twin (word (plain U) 0) (word (plain U) 0) = E ^ (t + 1)
    | succ t ih => rw [add_one_mul, twin_append, pow_succ, ← ih, ← hE, twin_mul]; /-> ⊢ (twin (fun i => word (plain U) 0 (Fin.append i.1 i.2)) fun i => word (plain U) 0 (Fin.append i.1 i.2)) = twin (fun i => word (plain U) 0 i.1 * word (plain U) 0 i.2) fun i => word (plain U) 0 i.1 * word (plain U) 0 i.2 -/ simp
  have r t : twin (F 0 (s.arc * s.m + s.ρ + t * s.T)) (F' 0 _) = twin (F 0 (s.arc * s.m + s.ρ)) (F' 0 _) * E ^ t := by
    simp only [twin_append (k := t * s.T), ← e, twin_mul, h.right, k.right]
  --> h : Loc U l r✝ F z;  x : Mixing s (word (plain U) 0) l r✝;  k : Loc U l r✝ F' z'
  --> r : ∀ (t : ℕ), twin (F 0 (s.arc * s.m + s.ρ + t * s.T)) (F' 0 (s.arc * s.m + s.ρ + t * s.T)) = twin (F 0 (s.arc * s.m + s.ρ)) (F' 0 (s.arc * s.m + s.ρ)) * E ^ t
  have l t n : twin (F (t * s.T) (t * s.T + n)) (F' (t * s.T) _) = E ^ t * twin (F 0 n) (F' 0 _) := by
    simp only [twin_append (k := n), ← e, twin_mul, h.left, k.left]
  --> h : Loc U l✝ r✝ F z;  x : Mixing s (word (plain U) 0) l✝ r✝;  k : Loc U l✝ r✝ F' z'
  --> l : ∀ (t n : ℕ), twin (F (t * s.T) (t * s.T + n)) (F' (t * s.T) (t * s.T + n)) = E ^ t * twin (F 0 n) (F' 0 n)
  rw [← twin_mul _ _ (fun i : _ × _ => F 0 _ i.1 * blocks U s.a i.2) fun i => F' 0 _ i.1 * blocks U s.a i.2, ← twin_mul, e] at H
  --> H : Bd ((E ^ s.a * (twin (F 0 (s.arc * s.m + s.ρ)) (F' 0 (s.arc * s.m + s.ρ)) * E ^ s.a) * E * E ^ s.b).trace • E ^ s.b - E ^ s.b * (E ^ s.a * (twin (F 0 (s.arc * s.m + s.ρ)) (F' 0 (s.arc * s.m + s.ρ)) * E ^ s.a) * E) * E ^ s.b) (inl s.mid * inr s.mid * both s.wedge ^ s.b * (inl (s.lift * (s.lift * z)) * inr (s.lift * (s.lift * z'))))
  rw [S.ok.sites.1, S.ok.sites.2, l, r, r, e, pow_add, ← mul_assoc, trace_mul_comm]
  --> ⊢ Bd ((E ^ s.a * (twin (F 0 (s.arc * s.m + s.ρ)) (F' 0 (s.arc * s.m + s.ρ)) * E ^ (s.a + 1 + s.b))).trace • E ^ s.b - E ^ (s.b + s.a) * (twin (F 0 (s.arc * s.m + s.ρ)) (F' 0 (s.arc * s.m + s.ρ)) * E ^ (s.a + 1 + s.b))) …
  refine H.congr (by simp only [pow_add, pow_one, mul_assoc]) ?_
  --> ⊢ inl s.mid * inr s.mid * both s.wedge ^ s.b * (inl (s.lift * (s.lift * z)) * inr (s.lift * (s.lift * z'))) = inl (s.mix * z) * inr (s.mix * z')
  simp only [Sizes.mix, both_eq, map_mul, map_pow]
  --> ⊢ inl s.mid * inr s.mid * (inl s.wedge * inr s.wedge) ^ s.b * (inl s.lift * (inl s.lift * inl z) * (inr s.lift * (inr s.lift * inr z'))) = inl s.wedge ^ s.b * inl s.mid * (inl s.lift * inl s.lift) * inl z * (inr s.wedge ^ s.b * inr s.mid * (inr s.lift * inr s.lift) * inr z')
  ring
end
variable (h : Loc U (S.L.l 0) (S.R.l 0) F z) (x : Mixing s (word (plain U) 0 (n := s.T)) (S.L.l 0) (S.R.l 0))
include h x
theorem len : len (trace <| F 0 (s.L * s.m) ·) ≤ √(1 / (1 - s.slip.c0)) • (s.inv * (z.sqr + (s.wrap * z).sqr).sqrt) := by
  refine len_le_div (S.slip (n := s.b * s.T) (by rw [S.ok.sites.2, add_mul]; omega) (s.cast_T _) rfl).2 S.ok.slip ?_
  --> ⊢ ∑ i, ssq ((F 0 (s.L * s.m) i).trace • fun i => (S.L.a * word (plain U) 0 i.1 * S.R.aᵀ) i.2.1 i.2.2) ≤ sqr z + sqr (s.wrap * z)
  have := ((((S.L.gram S.total S.ok).transpose.mul (h.closed S x h)).mul (S.R.gram S.total S.ok)).congr (b := both (s.wrap * z)) rfl
    (by simp only [Sizes.wrap, both_eq, map_mul]; ring)).dia
  --> this : dia (((flat (gram S.L.a S.L.a))ᵀ * ((twin (F 0 (s.L * s.m)) (F 0 (s.L * s.m))).trace • twin (blocks U s.b) (blocks U s.b) - twin (F ((s.b + s.a) * s.T) (s.long * s.m)) (F ((s.b + s.a) * s.T) (s.long * s.m))) * flat (gram S.R.a S.R.a)) () ()) ≤ dia (both (s.wrap * z))
  simp only [Matrix.mul_sub, Matrix.sub_mul, Matrix.mul_smul, Matrix.smul_mul, Matrix.sub_apply, Matrix.smul_apply, gram_twin,
    dia_both, Pos.dia.sub, trace_twin, smul_eq_mul, sum_mul_sum, Pos.dia.sum, dia_ip, sub_le_iff_le_add'] at this
  --> this : ∑ x, ∑ i, dia (inl (F 0 (s.L * s.m) x).trace * inr (F 0 (s.L * s.m) x).trace * ip ((S.L.a * blocks U s.b i * S.R.aᵀ).map ⇑inl) ((S.L.a * blocks U s.b i * S.R.aᵀ).map ⇑inr)) ≤ ∑ x, frob (S.L.a * F ((s.b + s.a) * s.T) (s.long * s.m) x * S.R.aᵀ) + sqr (s.wrap * z)
  grw [← (sqrt_le.1 (h.size ((s.b + s.a) * s.T) _ le_rfl (by simp))).2, ← one_mul (Ring.size ..), ← S.L.le.size.1, ← one_mul (Ring.size ..),
    ← S.R.le.size.2, Ring.size, ← this]
  --> ⊢ … ≤ ∑ x, ∑ i, dia (inl (F 0 (s.L * s.m) x).trace * inr (F 0 (s.L * s.m) x).trace * ip ((S.L.a * blocks U s.b i * S.R.aᵀ).map ⇑inl) ((S.L.a * blocks U s.b i * S.R.aᵀ).map ⇑inr))
  simp only [ip_eq, mul_sum, Pos.dia.sum, ssq, Fintype.sum_prod_type, ← dia_mul, Pi.smul_apply, smul_eq_mul, map_mul, map_apply,
    mul_mul_mul_comm _ (inr _) (inl _), le_rfl]
theorem dot : |mean (S.e 0) (blocks U s.b) (blocks U s.b) S.b * ((trace <| word (plain U) 0 ·) ⬝ᵥ (trace <| F 0 (s.L * s.m) ·)) -
    mean (S.e 0) (word (plain U) 0) (F ((s.b + s.a) * s.T) (s.long * s.m)) S.b| ≤ s.leak * z := by
  refine ((((fro_edge S.total S.near).transpose.mul ((S.loc.closed S x h).map .tot)).mul (fro_edge S.total S.R.near)).abs.trans_eq ?_).trans_eq' ?_
  --> ⊢ s.edge * tot (inl (s.mix * s.norm) * inr (s.mix * z)) * s.edge = s.leak * z
  · simp only [Sizes.leak, map_mul, tot_inl, tot_inr]
    --> ⊢ s.edge * (s.mix * s.norm * (s.mix * z)) * s.edge = s.mix * s.edge * s.edge * s.norm * s.mix * z
    ring
  --> ⊢ |((flat (S.e 0))ᵀ * ((twin (word (plain U) 0) (F 0 (s.L * s.m))).trace • twin (blocks U s.b) (blocks U s.b) - twin (word (plain U) 0) …).map ⇑tot * flat (S.R.aᵀ * S.R.a)) () ()| = |(mean (S.e 0) (blocks U s.b) (blocks U s.b) S.b * (fun x => (word (plain U) 0 x).trace) ⬝ᵥ fun x => (F 0 (s.L * s.m) x).trace) - mean (S.e 0) (word (plain U) 0) (F ((s.b + s.a) * s.T) (s.long * s.m)) S.b|
  have a c (T V : Matrix (D × D) (D × D) JJ) : (c • T - V).map tot = tot c • T.map tot - V.map tot := by ext : 1; /-> i✝ j✝ : D × D  ⊢ (c • T - V).map (⇑tot) i✝ j✝ = (tot c • T.map ⇑tot - V.map ⇑tot) i✝ j✝ -/ simp
  have b {n} (x y : (Fin n → A) → Matrix D D J) : (twin x y).map tot = transfer x y := by ext : 1; /-> i✝ j✝ : D × D  ⊢ (twin x y).map (⇑tot) i✝ j✝ = transfer x y i✝ j✝ -/ simp [twin, transfer, Matrix.sum_apply]
  rw [a, b, b, mul_comm (mean ..)]
  --> ⊢ |((flat (S.e 0))ᵀ * (tot … • transfer (blocks U s.b) (blocks U s.b) - transfer (word (plain U) 0) …) * flat (S.R.aᵀ * S.R.a)) () ()| = |(… ⬝ᵥ fun x => (F 0 (s.L * s.m) x).trace) * mean (S.e 0) (blocks U s.b) (blocks U s.b) S.b - …|
  simp only [Matrix.mul_sub, Matrix.sub_mul, Matrix.mul_smul, Matrix.smul_mul, Matrix.sub_apply, Matrix.smul_apply, flat_transfer,
    trace_twin, map_sum, map_mul, tot_inl, tot_inr, mean, dotProduct, smul_eq_mul]
end Loc
variable (x : Mixing s (word (plain U) 0 (n := s.T)) (S.L.l 0) (S.R.l 0))
include x
end Neel.Ring
end
section -- Loop.Trial
namespace Neel.Ring
run_prune
open Matrix Kronecker Finset Jet
variable {ι A C D : Type} [Fintype ι] [Fintype A] [Fintype C] [Fintype D] [DecidableEq ι] [DecidableEq A] [DecidableEq C] [DecidableEq D] {m n : ℕ}
  (W : ZMod m → Tri C (Matrix A A J)) (M : ZMod m → A → Matrix D D J) (E F : ZMod m → C → Matrix D D J) (K : ZMod m → Matrix D D J)
noncomputable def act (O : Matrix A A J) (M : A → Matrix D D J) (s : A) := ∑ t, O s t • M t
noncomputable def dress (k s) := Tri.gauge (E k) (F k) (K k) * (W k).map (act · (M k) s) * .ungauge (E (k + 1)) (F (k + 1)) (K (k + 1))
noncomputable def opens (p : C → Matrix A A J) (y : C → C → Matrix A A J) (k s e) :=
  act (p e) (M k) s + ∑ c, E k c * act (y c e) (M k) s - M k s * E (k + 1) e
variable {W M E F K} {k : ZMod m} {s : A}
section
variable (h : ∀ k, (W k).m = 1)
include h
end
end Neel.Ring
end
section -- Loop.Inputs
namespace Neel.Ring
run_prune
open Matrix Jet Numerics
open Finset hiding sum_cons
open Eng (Ix Mat)
open Vm (Thin mass turn)
noncomputable section
open Given (q fam)
variable [Given]
namespace Given
end Given
variable {n v : ℕ} {b : Bond}
namespace Gr
variable {k l : ℕ} {δ ε : ℝ} {X Y : Mat q J}
end Gr
noncomputable def Uj := dress Wj Mj (fun k c => pack (Eqs.E q k.val c)) (fun k c => pack (Eqs.F q k.val c)) fun k => pack (Eqs.K q k.val)
section
variable (k : ℕ) (hv : v < 2)
include hv
end
variable {c e : Chan} {s t : Letter}
end
end Neel.Ring
end
section -- Loop.Flow
namespace Neel.Ring
run_prune
open Matrix Jet
open Finset hiding sum_cons
variable {ι A D X Y : Type} [Fintype ι] [Fintype A] [Fintype D] [Fintype X] [Fintype Y] {s : Sizes} {n : ℕ}
theorem Bd.chain {𝕜 : Type} [CommRing 𝕜] [PartialOrder 𝕜] [Algebra ℝ 𝕜] [IsOrderedRing 𝕜] [Graded 𝕜] {E : ℕ → Matrix X X 𝕜} {m r : 𝕜} (m1 : 1 ≤ m)
    (hE : ∀ t, Bd (E t) m) (x y : ℕ → Matrix X Y 𝕜) (h0 : x 0 = y 0) (hx : ∀ t, x (t + 1) = E t * x t) (hy : ∀ t < n, Bd (E t * y t - y (t + 1)) r) :
    Bd (x n - y n) ((n : ℝ) • (m ^ (n - 1) * r)) := by
  rw [Nat.cast_smul_eq_nsmul]
  --> ⊢ Bd (x n - y n) (n • (m ^ (n - 1) * r))
  induction n with
  --> hy : ∀ t < 0, Bd (E t * y t - y (t + 1)) r  ⊢ Bd (x 0 - y 0) (0 • (m ^ (0 - 1) * r))
  | zero => simp [h0, zero]
  | succ n ih =>
    --> ih : (∀ t < n, Bd (E t * y t - y (t + 1)) r) → Bd (x n - y n) (n • (m ^ (n - 1) * r))
    --> hy : ∀ t < n + 1, Bd (E t * y t - y (t + 1)) r
    --> ⊢ Bd (x (n + 1) - y (n + 1)) ((n + 1) • (m ^ (n + 1 - 1) * r))
    rw [Nat.forall_lt_succ_right] at hy
    --> hy : (∀ m < n, Bd (E m * y m - y (m + 1)) r) ∧ Bd (E n * y n - y (n + 1)) r
    refine ((((hE n).mul (ih hy.1)).add (hy.2.mono (le_mul_of_one_le_left hy.2.1 (one_le_pow₀ m1 (n := n)))))).congr (by simp [hx, Matrix.mul_sub]) ?_
    --> ⊢ m * n • (m ^ (n - 1) * r) + m ^ n * r = (n + 1) • (m ^ (n + 1 - 1) * r)
    cases n <;> simp
    --> ih : (∀ t < n✝ + 1, Bd (E t * y t - y (t + 1)) r) → Bd (x (n✝ + 1) - y (n✝ + 1)) ((n✝ + 1) • (m ^ (n✝ + 1 - 1) * r))
    --> hy : (∀ m < n✝ + 1, Bd (E m * y m - y (m + 1)) r) ∧ Bd (E (n✝ + 1) * y (n✝ + 1) - y (n✝ + 1 + 1)) r
    --> ⊢ m * ((↑n✝ + 1) * (m ^ n✝ * r)) + m ^ (n✝ + 1) * r = (↑n✝ + 1 + 1) * (m ^ (n✝ + 1) * r)
    ring
theorem Op.transfer {x y : ι → Matrix X Y ℝ} {a b} (h : Op (vstack fun s => (x s)ᵀ) a) (k : Op (vstack y) b) : Op (transfer x y) (a * b) :=
  (h.bd.transfer k.bd).2 .id
theorem flat_pull (B : ι → Matrix D D ℝ) (Q) : transfer (fun w => (B w)ᵀ) (fun w => (B w)ᵀ) * flat Q = flat (pull B Q) := by
  simp only [transfer, Matrix.sum_mul, kron_flat]
  --> ⊢ ∑ x, flat ((B x)ᵀ * Q * (B x)ᵀᵀ) = flat (pull B Q)
  ext
  --> i✝ : D × D;  j✝ : Unit  ⊢ (∑ x, flat ((B x)ᵀ * Q * (B x)ᵀᵀ)) i✝ j✝ = flat (pull B Q) i✝ j✝
  simp [pull, flat, Matrix.sum_apply, mul_assoc]
theorem pull_form (B : ι → Matrix D D ℝ) (Q v) : v ⬝ᵥ pull B Q *ᵥ v = ∑ w, B w *ᵥ v ⬝ᵥ Q *ᵥ B w *ᵥ v := by
  simp only [pull, sum_mulVec, dotProduct_sum, mulVec_dot, mulVec_mulVec]
theorem sz_sum_le {ι} {F : Finset ι} {x : ι → X → ℝ} {c q : ι → ℝ} (h : ∀ i, 0 ≤ c i ∧ 0 ≤ q i ∧ sz (x i) ≤ c i * q i) :
    sz (∑ i ∈ F, x i) ≤ (∑ i ∈ F, c i) * ∑ i ∈ F, q i := by
  refine (Real.sqrt_le_iff.1 (F.le_sum_of_subadditive (fun x => √(sz x)) (by simp) sqrt_sum_add x)).2.trans
    (sum_sq_le_sum_mul_sum_of_sq_le_mul F ?_ ?_ ?_) <;> simp [h, sz_nonneg]
variable [DecidableEq D]
theorem cf_one : cf n (1 : Matrix D D J) = if n = 0 then 1 else 0 := by simp [← cf_up, up]
theorem Tens.pull {M : A → Matrix D D J} {m : J} (h : Tens M m.sqrt) (m1 : 1 ≤ m) (n) :
    Op (transfer (fun s => (cf n (M s))ᵀ) fun s => (cf n (M s))ᵀ) (co n m) :=
  (Op.transfer (x := fun s => (cf n (M s))ᵀ) (y := fun s => (cf n (M s))ᵀ) (h.1.cf n) (h.2.cf n)).congr rfl
    (by rw [co_sqrt, Real.mul_self_sqrt ((Pos.co n).3 (zero_le_one.trans m1))])
section
variable {M : ℕ → A → Matrix D D J} (m1 : 1 ≤ s.M) (hM : ∀ t, Tens (M t) s.M.sqrt)
include m1 hM
theorem flow₀ (Q : ℕ → Matrix D D ℝ) (h : ∀ t < s.T, fr (pull (cf 0 <| M t ·) (Q t) - Q (t + 1)) ≤ s.res.c0) :
    √(fr (pull (cf 0 <| word M 0 (n := s.T) ·) (Q 0) - Q s.T)) ≤ s.err.c0 := by
  refine op_flat.1 (((Bd.chain m1.1 (fun t => ((hM t).pull m1 0).bd) (fun t => flat (pull (cf 0 <| word M 0 (n := t) ·) (Q 0))) (flat <| Q ·)
    (by simp [pull, cf_one]) (fun t => ?_) fun t k => (op_flat.2 (Real.sqrt_le_sqrt (h t k))).bd.congr (by rw [flat_pull]; rfl) rfl).2 .id).congr rfl ?_)
  --> t : ℕ
  --> ⊢ flat (pull (fun x => cf 0 (word M 0 x)) (Q 0)) = (transfer (fun s => (cf 0 (M t s))ᵀ) fun s => (cf 0 (M t s))ᵀ) * flat (pull (fun x => cf 0 (word M 0 x)) (Q 0))
  · rw [flat_pull, pull, sum_snoc, sum_comm]
    --> ⊢ flat (∑ y, ∑ x, (cf 0 (word M 0 (Fin.snoc x y)))ᵀ * (Q 0 * cf 0 (word M 0 (Fin.snoc x y)))) = flat (pull (fun s => cf 0 (M t s)) …)
    simp [pull, cf_mul, mul_sum, sum_mul, mul_assoc]
  --> ⊢ ↑s.T • (((fun x => (x.c0, x.c1, x.c2)) s.M).1 ^ (s.T - 1) * √s.res.c0) = s.err.c0
  · exact congrArg (fun x => _ * (x * _)) (map_pow (⟨⟨c0, rfl⟩, fun _ _ => rfl⟩ : J →* ℝ) ..).symm
theorem flow (Q : ℕ → Matrix D D J) (h0 : Q 0 = 1) (h : ∀ t < s.T, frob (push (M t) (Q t) - Q (t + 1)) ≤ s.res) :
    Flow s (word M 0 (n := s.T)) (Q s.T) := by
  obtain ⟨x, x0, xs⟩ : ∃ x : ℕ → Matrix D D J, x 0 = 1 ∧ ∀ t, x (t + 1) = push (M t) (x t) := ⟨Nat.rec 1 (push <| M ·), rfl, fun _ => rfl⟩
  let E t := mk fun n => transfer (fun s => (cf n (M t s))ᵀ) fun s => (cf n (M t s))ᵀ
  have e t Q : E t * flat Q = flat (push (M t) Q) := cf_ext fun n k => by
    --> h0 : Q✝ 0 = 1;  h : ∀ t < s.T, frob (push (M t) (Q✝ t) - Q✝ (t + 1)) ≤ s.res;  t : ℕ
    --> Q : Matrix D D J;  n : ℕ;  k : n < 3  ⊢ cf n (E t * flat Q) = cf n (flat (push (M t) Q))
    rw [cf_mul k, show cf n (flat _) = flat (cf n _) from rfl, push, cf_mk k]
    --> ⊢ ∑ i ∈ range (n + 1), cf i (E t) * cf (n - i) (flat Q) = flat (∑ i ∈ range (n + 1), pull (fun x => cf i (M t x)) (cf (n - i) Q))
    exact .trans (sum_congr rfl fun i m => by rw [cf_mk (by grind)]; /-> i : ℕ;  m : i ∈ range (n + 1)  ⊢ (transfer (fun s => (cf i (M t s))ᵀ) fun s => (cf i (M t s))ᵀ) * cf (n - i) (flat Q) = (AddMonoidHom.mk' flat ⋯) (pull (fun x => cf i (M t x)) (cf (n - i) Q)) -/ exact flat_pull _ (cf _ Q))
      (map_sum (AddMonoidHom.mk' (flat : Matrix D D ℝ → _) fun _ _ => rfl) ..).symm
  refine ⟨x s.T - Q s.T, Bd.chain (E := E) m1 (fun t => .jet fun n k => ((hM t).pull m1 n).bd.congr (cf_mk k) rfl) (flat <| x ·) (flat <| Q ·)
    (by simp only [x0, h0]) (by simp [e, xs]) fun t k => (Fro.of (h t k)).congr (by rw [e]; rfl) rfl, ?_⟩
  --> ⊢ ∀ n < 3, ∀ (v : D → ℝ), ∑ w, sz (cf n (word M 0 w) *ᵥ v) ≤ co n s.count * v ⬝ᵥ cf n (Q s.T + (x s.T - Q s.T)) *ᵥ v
  rw [add_sub_cancel, Sizes.count]
  --> ⊢ ∀ n < 3, ∀ (v : D → ℝ), ∑ w, sz (cf n (word M 0 w) *ᵥ v) ≤ co n (ones ^ s.T) * v ⬝ᵥ cf n (x s.T) *ᵥ v
  suffices ∀ t, ∀ n < 3, ∀ v, 0 ≤ v ⬝ᵥ cf n (x t) *ᵥ v ∧ ∑ w, sz (cf n (word M 0 (n := t) w) *ᵥ v) ≤ co n (ones ^ t) * v ⬝ᵥ cf n (x t) *ᵥ v from (this _ · · · |>.2)
  --> ⊢ ∀ (t n : ℕ), n < 3 → ∀ (v : D → ℝ), 0 ≤ v ⬝ᵥ cf n (x t) *ᵥ v ∧ ∑ w, sz (cf n (word M 0 w) *ᵥ v) ≤ co n (ones ^ t) * v ⬝ᵥ cf n (x t) *ᵥ v
  intro t
  --> t : ℕ
  --> ⊢ ∀ n < 3, ∀ (v : D → ℝ), 0 ≤ v ⬝ᵥ cf n (x t) *ᵥ v ∧ ∑ w, sz (cf n (word M 0 w) *ᵥ v) ≤ co n (ones ^ t) * v ⬝ᵥ cf n (x t) *ᵥ v
  induction t with
  --> ⊢ ∀ n < 3, ∀ (v : D → ℝ), 0 ≤ v ⬝ᵥ cf n (x 0) *ᵥ v ∧ ∑ w, sz (cf n (word M 0 w) *ᵥ v) ≤ co n (ones ^ 0) * v ⬝ᵥ cf n (x 0) *ᵥ v
  | zero => simp only [all3]; /-> ⊢ (∀ (v : D → ℝ), 0 ≤ v ⬝ᵥ cf 0 (x 0) *ᵥ v ∧ ∑ w, sz (cf 0 (word M 0 w) *ᵥ v) ≤ co 0 (ones ^ 0) * v ⬝ᵥ cf 0 (x 0) *ᵥ v) ∧ (∀ (v : D → ℝ), 0 ≤ v ⬝ᵥ cf 1 (x 0) *ᵥ v ∧ ∑ w, sz (cf 1 (word M 0 w) *ᵥ v) ≤ co 1 (ones ^ 0) * v ⬝ᵥ cf 1 (x 0) *ᵥ v) ∧ ∀ (v : D → ℝ), 0 ≤ v ⬝ᵥ cf 2 (x 0) *ᵥ v ∧ ∑ w, sz (cf 2 (word M 0 w) *ᵥ v) ≤ co 2 (ones ^ 0) * v ⬝ᵥ cf 2 (x 0) *ᵥ v -/ simp [x0, cf_one, ← sz_eq_dot, sz_nonneg]
  | succ t ih =>
    --> ih : ∀ n < 3, ∀ (v : D → ℝ), 0 ≤ v ⬝ᵥ cf n (x t) *ᵥ v ∧ ∑ w, sz (cf n (word M 0 w) *ᵥ v) ≤ co n (ones ^ t) * v ⬝ᵥ cf n (x t) *ᵥ v
    --> ⊢ ∀ n < 3, ∀ (v : D → ℝ), 0 ≤ v ⬝ᵥ cf n (x (t + 1)) *ᵥ v ∧ ∑ w, sz (cf n (word M 0 w) *ᵥ v) ≤ co n (ones ^ (t + 1)) * v ⬝ᵥ cf n (x (t + 1)) *ᵥ v
    intro n k v
    --> n : ℕ;  k : n < 3;  v : D → ℝ
    simp only [xs, push, cf_mk k, sum_mulVec, dotProduct_sum, pull_form]
    --> ⊢ 0 ≤ ∑ x_1 ∈ range (n + 1), ∑ w, cf x_1 (M t w) *ᵥ v ⬝ᵥ cf (n - x_1) (x t) *ᵥ cf x_1 (M t w) *ᵥ v ∧ ∑ w, sz (cf n (word M 0 w) *ᵥ v) ≤ co n (ones ^ (t + 1)) * ∑ x_1 ∈ range (n + 1), ∑ w, cf x_1 (M t w) *ᵥ v ⬝ᵥ cf (n - x_1) (x t) *ᵥ cf x_1 (M t w) *ᵥ v
    rw [sum_comm, sum_snoc, sum_comm (γ := Fin t → A), mul_sum, pow_succ', co_mul k]
    --> ⊢ 0 ≤ ∑ y, ∑ x_1 ∈ range (n + 1), cf x_1 (M t y) *ᵥ v ⬝ᵥ cf (n - x_1) (x t) *ᵥ cf x_1 (M t y) *ᵥ v ∧ ∑ y, ∑ x, sz (cf n (word M 0 (Fin.snoc x y)) *ᵥ v) ≤ ∑ i, (∑ i ∈ range (n + 1), co i ones * co (n - i) (ones ^ t)) * ∑ x_1 ∈ range (n + 1), cf x_1 (M t i) *ᵥ v ⬝ᵥ cf (n - x_1) (x t) *ᵥ cf x_1 (M t i) *ᵥ v
    refine ⟨sum_nonneg fun _ _ => sum_nonneg fun _ _ => (ih _ (by omega) _).1, sum_le_sum fun a _ => le_of_eq_of_le ?_
      (sz_sum_le (x := fun i => vstack (cf (n - i) <| word M 0 (n := t) ·) *ᵥ cf i (M t a) *ᵥ v) fun i => ?_)⟩
    --> a : A;  x✝ : a ∈ univ
    --> ⊢ ∑ x, sz (cf n (word M 0 (Fin.snoc x a)) *ᵥ v) = sz (∑ i ∈ range (n + 1), (vstack fun x => cf (n - i) (word M 0 x)) *ᵥ cf i (M t a) *ᵥ v)
    · rw [sz_prod]
      --> ⊢ … = ∑ i, sz fun j => … (i, j)
      congr! 2
      --> x✝ : Fin t → A;  a✝ : x✝ ∈ univ  ⊢ cf n (word M 0 (Fin.snoc x✝ a)) *ᵥ v = fun j => … (x✝, j)
      rw [word_snoc, cf_mul k, ← sum_flip, sum_mulVec]
      --> ⊢ ∑ i ∈ range (n + 1), (cf (n - i) (word M 0 x✝) * cf (n - (n - i)) (M (0 + ↑t) a)) *ᵥ v = …
      ext
      --> a✝ : x✝¹ ∈ univ;  x✝ : D
      --> ⊢ (∑ i ∈ range (n + 1), (cf (n - i) (word M 0 x✝¹) * cf (n - (n - i)) (M (0 + ↑t) a)) *ᵥ v) x✝ = … (x✝¹, x✝)
      simp only [Finset.sum_apply, ← mulVec_mulVec, zero_add]
      --> ⊢ ∑ c ∈ range (n + 1), (cf (n - c) (word M 0 x✝¹) *ᵥ cf (n - (n - c)) (M (↑t) a) *ᵥ v) x✝ = ∑ c ∈ range (n + 1), ((vstack fun x => cf (n - c) (word M 0 x)) *ᵥ cf c (M t a) *ᵥ v) (x✝¹, x✝)
      exact sum_congr rfl fun i m => by rw [Nat.sub_sub_self (by grind)]; /-> i : ℕ;  m : i ∈ range (n + 1)  ⊢ (cf (n - i) (word M 0 x✝¹) *ᵥ cf i (M (↑t) a) *ᵥ v) x✝ = ((vstack fun x => cf (n - i) (word M 0 x)) *ᵥ cf i (M t a) *ᵥ v) (x✝¹, x✝) -/ rfl
    --> a : A;  x✝ : a ∈ univ;  i : ℕ
    --> ⊢ 0 ≤ co i ones * co (n - i) (ones ^ t) ∧ 0 ≤ cf i (M t a) *ᵥ v ⬝ᵥ cf (n - i) (x t) *ᵥ cf i (M t a) *ᵥ v ∧ sz ((vstack fun x => cf (n - i) (word M 0 x)) *ᵥ cf i (M t a) *ᵥ v) ≤ co i ones * co (n - i) (ones ^ t) * cf i (M t a) *ᵥ v ⬝ᵥ cf (n - i) (x t) *ᵥ cf i (M t a) *ᵥ v
    · rw [show co i ones = 1 by rcases i with _ | _ | _ <;> rfl, one_mul, sz_vstack]
      --> ⊢ 0 ≤ co (n - i) (ones ^ t) ∧ … ∧ ∑ s, sz (cf (n - i) (word M 0 s) *ᵥ cf i (M t a) *ᵥ v) ≤ co (n - i) (ones ^ t) * …
      exact ⟨(Pos.co _).3 (pow_nonneg (by simp [Jet.le_def]) _), ih _ (by omega) _⟩
end
theorem Sizes.count0 : 0 ≤ s.count := pow_nonneg (by simp [Jet.le_def]) _
variable {B : ι → Matrix D D J} {Q : Matrix D D J}
theorem Flow.le (h : Flow s B Q) (k : n < 3) (v) : ∑ w, sz (cf n (B w) *ᵥ v) ≤ co n s.count * (v ⬝ᵥ cf n Q *ᵥ v + co n s.err * sz v) := by
  obtain ⟨E, a, b⟩ := h
  --> E : Matrix D D J;  a : Fro E s.err
  --> b : ∀ n < 3, ∀ (v : D → ℝ), ∑ w, sz (cf n (B w) *ᵥ v) ≤ co n s.count * v ⬝ᵥ cf n (Q + E) *ᵥ v
  have := (Pos.co n).3 s.count0
  --> this : 0 ≤ co n s.count
  grw [b n k, ← (a.unflat.cf n).quad, cf_add, add_mulVec, dotProduct_add]
theorem Flow.fro (h : Flow s B Q) (t : trace Q = s.trace) (c : Fintype.card D = s.card) : Fro (vstack B) s.mid := .of (le_co.2 fun n k => by
  --> ⊢ co n (frob (vstack B)) ≤ co n (had s.count (s.trace + √s.card • s.err))
  obtain ⟨E, a, b⟩ := h
  --> E : Matrix D D J;  a : Fro E s.err
  --> b : ∀ n < 3, ∀ (v : D → ℝ), ∑ w, sz (cf n (B w) *ᵥ v) ≤ co n s.count * v ⬝ᵥ cf n (Q + E) *ᵥ v
  have := (Pos.co n).3 s.count0
  --> this : 0 ≤ co n s.count
  have e := (le_abs_self _).trans (abs_ip 1 (cf n E))
  --> e : ip 1 (cf n E) ≤ √(fr 1) * √(fr (cf n E))
  rw [show fr (1 : Matrix D D ℝ) = s.card by simpa [fr_eq_trace]] at e
  --> e : ip 1 (cf n E) ≤ √s.card * √(fr (cf n E))
  grw [co_had, co_add, co_smul, smul_eq_mul, ← (op_flat (T := cf n E)).1 (a.cf n), ← e, ← t, co_frob, ← fr_transpose]
  --> ⊢ fr (cf n (vstack B))ᵀ ≤ co n s.count * (co n Q.trace + ip 1 (cf n E))
  refine ((sum_le_sum (s := univ) fun i _ => b n k (Pi.single i 1)).trans_eq' (sum_congr rfl fun i _ => ?_)).trans_eq ?_
  --> i : D;  x✝ : i ∈ univ  ⊢ ∑ w, sz (cf n (B w) *ᵥ Pi.single i 1) = sz ((cf n (vstack B))ᵀ i)
  · rw [sz_prod]
    --> ⊢ ∑ w, sz (cf n (B w) *ᵥ Pi.single i 1) = ∑ i_1, sz fun j => (cf n (vstack B))ᵀ i (i_1, j)
    simp only [mulVec_single_one]
    --> ⊢ ∑ x, sz ((cf n (B x)).col i) = ∑ i_1, sz fun j => (cf n (vstack B))ᵀ i (i_1, j)
    rfl
  --> ⊢ ∑ i, co n s.count * Pi.single i 1 ⬝ᵥ cf n (Q + E) *ᵥ Pi.single i 1 = …
  · simp [ip, trace, ← mul_sum, sum_add_distrib, cf])
theorem sum_word_reverse {G S : Type} [CommRing G] [AddCommMonoid S] (M : G → A → Matrix D D J) (f : Matrix D D J → S) :
    ∑ w : Fin n → A, f (word (fun (t : ℕ) s => (M (-(t + 1)) s)ᵀ) 0 w) = ∑ w : Fin n → A, f (word M (-n) w)ᵀ := by
  induction n generalizing f with
  --> ⊢ ∑ w, f (word (fun t s => (M (-(↑t + 1)) s)ᵀ) 0 w) = ∑ w, f (word M (-↑0) w)ᵀ
  | zero => simp
  | succ n ih =>
    --> ih : ∀ (f : Matrix D D J → S), ∑ w, f (word (fun t s => (M (-(↑t + 1)) s)ᵀ) 0 w) = ∑ w, f (word M (-↑n) w)ᵀ
    --> ⊢ ∑ w, f (word (fun t s => (M (-(↑t + 1)) s)ᵀ) 0 w) = ∑ w, f (word M (-↑(n + 1)) w)ᵀ
    rw [sum_snoc, sum_cons]
    --> ⊢ ∑ w, ∑ s, f (word (fun t s => (M (-(↑t + 1)) s)ᵀ) 0 (Fin.snoc w s)) = ∑ w, ∑ s, f (word M (-↑(n + 1)) (Fin.cons s w))ᵀ
    simpa [add_comm] using ih fun x => ∑ s, f (x * (M (-(n + 1)) s)ᵀ)
theorem contract {M : ℕ → A → Matrix D D J} {r} {φ : ℕ → A → ℕ → ℕ → ℝ} (x : ℕ → ℕ → ℕ → Matrix D D ℝ) {y : ℕ → Matrix D D ℝ}
    (h0 : ∀ u b, x u b 0 = if b = 0 then y u else 0) (hs : ∀ u b t, x u b (t + 1) = ∑ s, ∑ a ∈ range (r + 1), φ t s a b • ((cf 0 (M t s))ᵀ * x u a t))
    (h : ∀ t < n, ∀ v : ℕ → ℝ, ∑ s, ∑ a ∈ range (r + 1), (∑ b ∈ range (r + 1), φ t s a b * v b) ^ 2 ≤ ∑ b ∈ range (r + 1), v b ^ 2) :
    ∃ ψ : (Fin n → A) → ℝ, sz ψ ≤ 1 ∧ ∀ u, x u 0 n = ∑ w, ψ w • ((cf 0 (word M 0 w))ᵀ * y u) := by
  suffices ∃ ψ : ℕ → (Fin n → A) → ℝ, (∀ v : ℕ → ℝ, ∑ w, (∑ b ∈ range (r + 1), ψ b w * v b) ^ 2 ≤ ∑ b ∈ range (r + 1), v b ^ 2) ∧
      ∀ b u, x u b n = ∑ w, ψ b w • ((cf 0 (word M 0 w))ᵀ * y u) from
    let ⟨ψ, a, b⟩ := this; ⟨_, by simpa using! a fun b => if b = 0 then 1 else 0, b 0⟩
  --> ⊢ ∃ ψ, (∀ (v : ℕ → ℝ), ∑ w, (∑ b ∈ range (r + 1), ψ b w * v b) ^ 2 ≤ ∑ b ∈ range (r + 1), v b ^ 2) ∧ ∀ (b u : ℕ), x u b n = ∑ w, ψ b w • ((cf 0 (word M 0 w))ᵀ * y u)
  induction n with
  --> h : ∀ t < 0, ∀ (v : ℕ → ℝ), ∑ s, ∑ a ∈ range (r + 1), (∑ b ∈ range (r + 1), φ t s a b * v b) ^ 2 ≤ ∑ b ∈ range (r + 1), v b ^ 2
  --> ⊢ ∃ ψ, … ∧ ∀ (b u : ℕ), x u b 0 = …
  | zero => exact ⟨fun b _ => if b = 0 then 1 else 0, fun v => by simp [sum_range_succ']; positivity, by simp [h0, cf_one]⟩
  | succ n ih =>
    --> ih : (∀ t < n, ∀ (v : ℕ → ℝ), ∑ s, ∑ a ∈ range (r + 1), (∑ b ∈ range (r + 1), φ t s a b * v b) ^ 2 ≤ ∑ b ∈ range (r + 1), v b ^ 2) → ∃ ψ, (∀ (v : ℕ → ℝ), ∑ w, (∑ b ∈ range (r + 1), ψ b w * v b) ^ 2 ≤ ∑ b ∈ range (r + 1), v b ^ 2) ∧ ∀ (b u : ℕ), x u b n = ∑ w, ψ b w • ((cf 0 (word M 0 w))ᵀ * y u)
    --> h : ∀ t < n + 1, …  ⊢ ∃ ψ, … ∧ ∀ (b u : ℕ), x u b (n + 1) = …
    rw [Nat.forall_lt_succ_right] at h
    --> h : (∀ m < n, ∀ (v : ℕ → ℝ), ∑ s, ∑ a ∈ range (r + 1), (∑ b ∈ range (r + 1), φ m s a b * v b) ^ 2 ≤ ∑ b ∈ range (r + 1), v b ^ 2) ∧ ∀ (v : ℕ → ℝ), ∑ s, ∑ a ∈ range (r + 1), (∑ b ∈ range (r + 1), φ n s a b * v b) ^ 2 ≤ ∑ b ∈ range (r + 1), v b ^ 2
    obtain ⟨ψ, a, b⟩ := ih h.1
    --> ψ : ℕ → (Fin n → A) → ℝ
    --> a : ∀ (v : ℕ → ℝ), ∑ w, (∑ b ∈ range (r + 1), ψ b w * v b) ^ 2 ≤ ∑ b ∈ range (r + 1), v b ^ 2
    --> b : ∀ (b u : ℕ), x u b n = ∑ w, ψ b w • ((cf 0 (word M 0 w))ᵀ * y u)
    refine ⟨fun b w => ∑ a ∈ range (r + 1), ψ a (Fin.init w) * φ n (w (.last n)) a b, fun v => ?_, fun _ _ => ?_⟩ <;> rw [sum_snoc, sum_comm]
    --> v : ℕ → ℝ
    --> ⊢ ∑ y, ∑ x, (∑ b ∈ range (r + 1), (fun b w => ∑ a ∈ range (r + 1), ψ a (Fin.init w) * φ n (w (Fin.last n)) a b) b (Fin.snoc x y) * v b) ^ 2 ≤ ∑ b ∈ range (r + 1), v b ^ 2
    · refine (sum_le_sum fun s _ => le_of_eq_of_le ?_ (a _)).trans (h.2 v)
      --> s : A;  x✝ : s ∈ univ
      --> ⊢ ∑ x, (∑ b ∈ range (r + 1), … b (Fin.snoc x s) * v b) ^ 2 = ∑ w, (∑ b ∈ range (r + 1), ψ b w * ∑ b_1 ∈ range (r + 1), φ n s b b_1 * v b_1) ^ 2
      simp only [Fin.init_snoc, Fin.snoc_last, sum_mul, mul_sum, mul_assoc]
      --> ⊢ ∑ x, (∑ x_1 ∈ range (r + 1), ∑ x_2 ∈ range (r + 1), ψ x_2 x * (φ n s x_2 x_1 * v x_1)) ^ 2 = ∑ x, (∑ x_1 ∈ range (r + 1), ∑ i ∈ range (r + 1), ψ x_1 x * (φ n s x_1 i * v i)) ^ 2
      congr! 2
      --> x✝ : Fin n → A;  a✝ : x✝ ∈ univ
      --> ⊢ ∑ x ∈ range (r + 1), ∑ x_1 ∈ range (r + 1), ψ x_1 x✝ * (φ n s x_1 x * v x) = ∑ x ∈ range (r + 1), ∑ i ∈ range (r + 1), ψ x x✝ * (φ n s x i * v i)
      exact sum_comm
    --> ⊢ x x✝ x✝¹ (n + 1) = ∑ y_1, ∑ x, (fun b w => ∑ a ∈ range (r + 1), ψ a (Fin.init w) * φ n (w (Fin.last n)) a b) x✝¹ (Fin.snoc x y_1) • ((cf 0 (word M 0 (Fin.snoc x y_1)))ᵀ * y x✝)
    · simp [hs, b, cf_mul, sum_smul, mul_sum, smul_sum, smul_smul, mul_assoc, mul_comm (ψ _ _), sum_comm (γ := ℕ)]
end Neel.Ring
end
section -- Loop.Sector
namespace Neel.Ring
run_prune
open Matrix Kronecker Finset
variable {ι κ D : Type} [DecidableEq D] [DecidableEq κ]
@[simp] theorem sect_transpose {f : D → κ} {a} : (sect f a)ᵀ = sect f a := diagonal_transpose _
theorem sect_prod (f : D → κ) (a) : sect (Prod.map f f) a = sect f a.1 ⊗ₖ sect f a.2 := by
  simp only [sect, diagonal_kronecker_diagonal, boole_mul, Prod.ext_iff, ite_and, Prod.map_fst, Prod.map_snd]
variable [Fintype κ]
theorem sum_sect (f : D → κ) : ∑ a, sect f a = 1 := by ext; /-> i✝ j✝ : D  ⊢ (∑ a, sect f a) i✝ j✝ = 1 i✝ j✝ -/ simp [sect, Matrix.sum_apply, diagonal_apply, one_apply]
variable [Fintype ι] [Fintype D] {B x y : ι → Matrix D D ℝ} {o : D} {σ : D → ℝ} {a b c e θ : ℝ} {T Q : Matrix D D ℝ}
theorem sect_form {f : D → κ} (a v) : v ⬝ᵥ sect f a *ᵥ v = sz (sect f a *ᵥ v) := by simp +contextual [sz_mulVec, sect]
theorem sz_sect (f : D → κ) (v) : ∑ a, sz (sect f a *ᵥ v) = sz v := by
  simp only [← sect_form, ← dotProduct_sum, ← sum_mulVec, sum_sect, one_mulVec, sz_eq_dot v]
theorem Op.sect (f : D → κ) (a) : Op (sect f a) 1 := ⟨zero_le_one, fun v => by
  --> ⊢ sz (Ring.sect f a *ᵥ v) ≤ 1 ^ 2 * sz v
  simpa [sz_sect] using single_le_sum (f := fun a => sz (Ring.sect f a *ᵥ v)) (fun _ _ => sz_nonneg) (mem_univ a)⟩
theorem Op.tiles (f : D → κ) {N : Matrix κ κ ℝ} (k : Op N c) (h : ∀ a b, Op (Ring.sect f a * T * Ring.sect f b) (N a b)) : Op T c := ⟨k.1, fun v => by
  --> ⊢ sz (T *ᵥ v) ≤ c ^ 2 * sz v
  rw [← sz_sect f]
  --> ⊢ ∑ a, sz (Ring.sect f a *ᵥ T *ᵥ v) ≤ c ^ 2 * sz v
  refine (sum_le_sum fun a _ => (Real.sqrt_le_iff.1 ?_).2).trans ((k.2 fun b => √(sz (Ring.sect f b *ᵥ v))).trans_eq (congrArg _ ?_))
  --> a : κ;  x✝ : a ∈ univ
  --> ⊢ √(sz (Ring.sect f a *ᵥ T *ᵥ v)) ≤ (N *ᵥ fun b => √(sz (Ring.sect f b *ᵥ v))) a
  · nth_rw 1 [← one_mulVec v, ← sum_sect f, sum_mulVec, mulVec_sum, mulVec_sum]
    --> ⊢ √(sz (∑ i, Ring.sect f a *ᵥ T *ᵥ Ring.sect f i *ᵥ v)) ≤ (N *ᵥ fun b => √(sz (Ring.sect f b *ᵥ v))) a
    refine (le_sum_of_subadditive (fun x => √(sz x)) (by simp) sqrt_sum_add ..).trans (sum_le_sum fun b _ => ?_)
    --> b : κ;  x✝ : b ∈ univ
    --> ⊢ √(sz (Ring.sect f a *ᵥ T *ᵥ Ring.sect f b *ᵥ v)) ≤ (fun j => N a j) b * (fun b => √(sz (Ring.sect f b *ᵥ v))) b
    have : Ring.sect f b * Ring.sect f b = Ring.sect f b := by simp +contextual [Ring.sect]
    simpa [mul_assoc, this, sq_nonneg, (h a b).1] using Real.sqrt_le_sqrt ((h a b).2 (Ring.sect f b *ᵥ v))
  --> ⊢ (sz fun b => √(sz (Ring.sect f b *ᵥ v))) = sz v
  · exact (sum_congr rfl fun _ _ => Real.sq_sqrt sz_nonneg).trans (sz_sect f v)⟩
theorem Op.swap (h : Op (Ring.transfer x y) a) : Op (Ring.transfer y x) a :=
  (h.submatrix Prod.swap_injective Prod.swap_injective).congr (by ext; simp [Ring.transfer, Matrix.sum_apply, mul_comm]) rfl
theorem Op.contract (h : Op (vstack x) a) (c : ι → ℝ) : Op (∑ w, c w • x w) (√(sz c) * a) := by
  refine ⟨mul_nonneg (Real.sqrt_nonneg _) h.1, fun v => ?_⟩
  --> v : D → ℝ  ⊢ sz ((∑ w, c w • x w) *ᵥ v) ≤ (√(sz c) * a) ^ 2 * sz v
  grw [mul_pow, Real.sq_sqrt sz_nonneg, mul_assoc, ← mul_le_mul_of_nonneg_left (h.2 v) sz_nonneg, sz.eq_1 (vstack x *ᵥ v), Fintype.sum_prod_type_right, mul_sum]
  --> ⊢ sz ((∑ w, c w • x w) *ᵥ v) ≤ ∑ i, sz c * ∑ x_1, (vstack x *ᵥ v) (x_1, i) ^ 2
  simp only [sum_mulVec, smul_mulVec]
  --> ⊢ sz (∑ x_1, c x_1 • x x_1 *ᵥ v) ≤ ∑ i, sz c * ∑ x_1, (vstack x *ᵥ v) (x_1, i) ^ 2
  exact sum_le_sum fun i _ => (dot_sq_le c fun w => (x w *ᵥ v) i).trans_eq' (by rw [Finset.sum_apply]; /-> i : D;  x✝ : i ∈ univ  ⊢ (c ⬝ᵥ fun w => (x w *ᵥ v) i) ^ 2 = (∑ c_1, (c c_1 • x c_1 *ᵥ v) i) ^ 2 -/ rfl)
theorem Op.outer (u v : D → ℝ) : Op (vecMulVec u v) (√(sz u) * √(sz v)) :=
  (frobenius (by simp [Ring.fr, sz, vecMulVec_apply, mul_pow, sum_mul_sum])).congr rfl (Real.sqrt_mul sz_nonneg _)
variable {t : Tiles} {f : D → Fin 3}
noncomputable def part (f : D → Fin 3) (B : ι → Matrix D D ℝ) (a b w) := sect f a * B w * sect f b
noncomputable def Stay (t : Tiles) (f : D → Fin 3) (o : D) (B : ι → Matrix D D ℝ) :=
  ∃ g : ι → ℝ, Op (∑ w, g w • ((1 - sect f 0) * B w)) t.sa ∧ √(sz fun w => B w o o - g w) ≤ t.fit
end Neel.Ring
end -- Loop.Sector
section -- Loop.Mixing
namespace Neel.Ring
run_prune
open Matrix Jet Numerics
open Finset hiding sum_cons
open Eng (Ix Mat)
open Vm (Thin mass turn)
noncomputable section
open Given (q fam)
variable [Given] {b f k n t u v : ℕ} {y : Ix q → ℝ}
noncomputable def sites (v t) (s : Letter) := tr v (pack (Eqs.M q (ring_site q v t) s))
variable (hv : v < 2)
include hv
omit hv in
noncomputable abbrev tiles : Tiles := ⟨ring_tiny Given.luck q 1, ring_tiny Given.luck q 2, ring_tiny Given.luck q 3, ring_col Given.luck q, ring_both q⟩
omit hv
end
end Neel.Ring
end
section -- Loop.Close
namespace Neel.Ring
run_prune
open Matrix Jet
open Finset hiding sum_cons
attribute [local irreducible] frob ip word
variable {ι A C D : Type} [Fintype ι] [Fintype A] [Fintype C] [Fintype D] [DecidableEq C] [DecidableEq D] {s : Sizes} {n : ℕ} {z z' : J}
variable [NeZero s.m] (U : ZMod s.m → A → Tri C (Matrix D D J))
variable {U} {l r : Matrix (Fin 3 × D) D J} {F F' : ℕ → ∀ n, (Fin n → A) → Matrix D D J} (S : Chain s U)
namespace Loc
section
variable (h : Loc U l r F z) (x : Mixing s (word (plain U) 0 (n := s.T)) l r)
include S h x
end
variable (h : Loc U (S.L.l 0) (S.R.l 0) F z) (x : Mixing s (word (plain U) 0 (n := s.T)) (S.L.l 0) (S.R.l 0))
include h x
end Loc
structure Est (ψ r : ι → J) (P N O : J) : Prop where
  p : len ψ ≤ P
  n : |ψ ⬝ᵥ ψ - 1| ≤ N
  o : |ψ ⬝ᵥ r| ≤ O
variable (x : Mixing s (word (plain U) 0 (n := s.T)) (S.L.l 0) (S.R.l 0))
include x
end Neel.Ring
end
section -- Loop.Sector
namespace Neel.Ring
run_prune
open Matrix Kronecker Finset
variable {ι κ D : Type} [DecidableEq D] [DecidableEq κ]
variable [Fintype κ]
variable [Fintype ι] [Fintype D] {B x y : ι → Matrix D D ℝ} {o : D} {σ : D → ℝ} {a b c e θ : ℝ} {T Q : Matrix D D ℝ}
variable {t : Tiles} {f : D → Fin 3}
structure Half (t : Tiles) (f : D → Fin 3) (o : D) (σ : D → ℝ) (B : ι → Matrix D D ℝ) : Prop where
  top i : f i = 0 ↔ i = o
  fix : √(fr (pull B (sect f 0) - σ o • diagonal σ)) ≤ t.se
  col (a b : Fin 3) : Op (vstack (part f B a b)) (t.c a b)
namespace Half
variable (l : Half t f o σ B)
include l
variable (r : Half t f o σ fun w => (B w)ᵀ) (h : Stay t f o B) (p : ∀ w, ∃ n, ∀ i j, B w i j ≠ 0 → ((f i).1 / 2 + f j / 2 + n) % 2 = 0)
include r h p
end Half
end Neel.Ring
end
section -- Loop.Close
namespace Neel.Ring
run_prune
open Matrix Jet
open Finset hiding sum_cons
attribute [local irreducible] frob ip word
variable {ι A C D : Type} [Fintype ι] [Fintype A] [Fintype C] [Fintype D] [DecidableEq C] [DecidableEq D] {s : Sizes} {n : ℕ} {z z' : J}
variable [NeZero s.m] (U : ZMod s.m → A → Tri C (Matrix D D J))
variable {U} {l r : Matrix (Fin 3 × D) D J} {F F' : ℕ → ∀ n, (Fin n → A) → Matrix D D J} (S : Chain s U)
namespace Loc
section
variable (h : Loc U l r F z) (x : Mixing s (word (plain U) 0 (n := s.T)) l r)
include S h x
end
variable (h : Loc U (S.L.l 0) (S.R.l 0) F z) (x : Mixing s (word (plain U) 0 (n := s.T)) (S.L.l 0) (S.R.l 0))
include h x
end Loc
variable (x : Mixing s (word (plain U) 0 (n := s.T)) (S.L.l 0) (S.R.l 0))
include x
theorem Chain.res {c} (h : n < 3) (hc : ∀ i ≤ n, co i (S.bill c) ≤ co i s.cost) : co n (len (c • (word U 0 (n := s.L * s.m) · |>.resid))) ≤ co n s.R := by
  obtain ⟨-, r⟩ := arc_mean (ℓ := s.arc) (NeZero.pos s.m) (by simp) S.nil (Nat.sub_pos_of_lt S.ok.L) (le_self_add.trans S.ok.sites.1.ge)
  --> r : ∀ (z : J), len (z • fun w => (word U 0 w).resid) ≤ (↑s.L / ↑s.arc) • len (z • fun w => (terms U (arc 0 (s.arc * s.m)) 0 w).trace)
  replace hc : S.bill c ≤ seq fun i => if i ≤ n then co i s.cost else co i (S.bill c) := le_co.2 fun i k => by rw [co_seq k]; split_ifs with e; /-> i : ℕ;  k : i < 3;  e : i ≤ n  ⊢ co i (S.bill c) ≤ co i s.cost -/ exacts [hc i e, le_rfl]
  refine (le_co.1 ((r c).trans (smul_le_smul_of_nonneg_left (((S.loc' hc).len S x).trans_eq' (by simp only [trace_smul]; rfl)) (by positivity))) n h).trans_eq ?_
  --> ⊢ co n ((↑s.L / ↑s.arc) • √(1 / (1 - s.slip.c0)) • (s.inv * sqrt (sqr (s.paid (seq fun i => if i ≤ n then co i s.cost else co i (S.bill c))) + sqr (s.wrap * s.paid (seq fun i => if i ≤ n then co i s.cost else co i (S.bill c)))))) = co n s.R
  rw [Sizes.R, Sizes.Z, Sizes.paid]
  --> ⊢ co n ((↑s.L / ↑s.arc) • √(1 / (1 - s.slip.c0)) • (s.inv * sqrt (sqr (sqrt (puff (puff (s.K * ↑s.arc • seq …) s.ε) s.ε)) + sqr (s.wrap * sqrt (puff (puff (s.K * ↑s.arc • seq …) s.ε) s.ε))))) = co n ((↑s.L / ↑s.arc) • √(1 / (1 - s.slip.c0)) • (s.inv * sqrt (sqr (sqrt (puff (puff (s.K * ↑s.arc • s.cost) s.ε) s.ε)) + sqr (s.wrap * sqrt (puff (puff (s.K * ↑s.arc • s.cost) s.ε) s.ε)))))
  generalize s.inv = a, s.wrap = b, s.K = k, s.slip = d, s.cost = e, S.bill _ = f
  --> a b k : J;  d : Jet ℝ;  e f : J
  --> ⊢ co n ((↑s.L / ↑s.arc) • √(1 / (1 - d.c0)) • (a * sqrt (sqr (sqrt (puff (puff (k * ↑s.arc • seq fun i => if i ≤ n then co i e else co i f) s.ε) s.ε)) + sqr (b * sqrt (puff (puff (k * ↑s.arc • seq fun i => if i ≤ n then co i e else co i f) s.ε) s.ε))))) = co n ((↑s.L / ↑s.arc) • √(1 / (1 - d.c0)) • (a * sqrt (sqr (sqrt (puff (puff (k * ↑s.arc • e) s.ε) s.ε)) + sqr (b * sqrt (puff (puff (k * ↑s.arc • e) s.ε) s.ε)))))
  interval_cases n <;> simp only [puff, sqr, smul_c0, smul_c1, smul_c2, mul_c0, mul_c1, mul_c2, sqrt_c0, sqrt_c1, sqrt_c2, add_c0, add_c1, add_c2,
    had_c0, had_c1, had_c2, tail_c0, tail_c1, tail_c2, seq_c0, seq_c1, seq_c2, Nat.reduceLeDiff, le_refl, ↓reduceIte, co0, co1, co2]
theorem Chain.est (hc : S.bill 1 ≤ s.cost) : Est (fun w : Fin (s.L * s.m) → A => trace (word (plain U) 0 w)) (word U 0 · |>.resid) s.psi s.N s.O := by
  obtain ⟨e, e'⟩ := S.ok.sites
  --> e : s.L * s.m = s.arc * s.m + s.ρ + (s.a + 1 + s.b + s.a) * s.T
  --> e' : s.long * s.m = (s.b + s.a) * s.T + (s.arc * s.m + s.ρ + (s.a + 1 + s.b) * s.T)
  obtain ⟨o, r⟩ := arc_mean (ℓ := s.arc) (NeZero.pos s.m) (by simp) S.nil (Nat.sub_pos_of_lt S.ok.L) (le_self_add.trans e.ge)
  --> o : ((fun w => (word (plain U) 0 w).trace) ⬝ᵥ fun w => (word U 0 w).resid) = (↑s.L / ↑s.arc) • ((fun w => (word (plain U) 0 w).trace) ⬝ᵥ fun w => (terms U (arc 0 (s.arc * s.m)) 0 w).trace)
  --> r : ∀ (z : J), len (z • fun w => (word U 0 w).resid) ≤ (↑s.L / ↑s.arc) • len (z • fun w => (terms U (arc 0 (s.arc * s.m)) 0 w).trace)
  have b : s.b * s.T ≤ s.long * s.m := by rw [e', add_mul]; /-> ⊢ s.b * s.T ≤ s.b * s.T + s.a * s.T + (s.arc * s.m + s.ρ + (s.a + 1 + s.b) * s.T) -/ omega
  have div {c z} := abs_le_div (c := c) (b := z) (S.slip b (s.cast_T _) rfl).1 S.ok.slip
  --> div : ∀ {c z : J}, |mean (S.e 0) (word (plain U) 0) (word (plain U) 0) S.b * c| ≤ z → |c| ≤ (1 / (1 - s.slip.c0)) • (s.inv * z)
  have p : (0 : ℝ) ≤ s.L / s.arc := by positivity
  refine ⟨(S.loc.len S x :), div ?_, (congrArg abs o).trans_le (abs_smul_le p (div ?_))⟩
  --> ⊢ |mean (S.e 0) (word (plain U) 0) (word (plain U) 0) S.b * ((… ⬝ᵥ fun w => (word (plain U) 0 w).trace) - 1)| ≤ s.leak * s.norm + 2 • (s.peel * s.norm)
  · rw [mul_sub_one, two_smul]
    --> ⊢ |(… * … ⬝ᵥ fun w => (word (plain U) 0 w).trace) - mean (S.e 0) (word (plain U) 0) (word (plain U) 0) S.b| ≤ s.leak * s.norm + (s.peel * s.norm + s.peel * s.norm)
    exact abs_trans (S.loc.dot S x) (abs_trans (S.mean_plain le_rfl (by simp))
      ((abs_sub_comm ..).trans_le (S.mean_plain b (s.cast_T _))))
  --> ⊢ |mean (S.e 0) (word (plain U) 0) (word (plain U) 0) S.b * … ⬝ᵥ fun w => (terms U (arc 0 (s.arc * s.m)) 0 w).trace| ≤ s.leak * s.Z + (s.peel * s.Z + s.main)
  · have := (S.loc' hc).dot S x
    --> this : |(mean (S.e 0) (blocks U s.b) (blocks U s.b) S.b * (fun x => (word (plain U) 0 x).trace) ⬝ᵥ fun x => (1 • terms U (arc 0 (s.arc * s.m)) 0 x).trace) - mean (S.e 0) (word (plain U) 0) (fun w => 1 • terms U (arc ((s.b + s.a) * s.T) (s.arc * s.m)) 0 w) S.b| ≤ s.leak * s.paid s.cost
    simp only [one_smul] at this
    --> this : |(… * … ⬝ᵥ fun x => (terms U (arc 0 (s.arc * s.m)) 0 x).trace) - mean (S.e 0) (word (plain U) 0) (fun w => …) S.b| ≤ s.leak * s.paid s.cost
    simpa only [sub_zero] using! abs_trans (z := 0) this ((congrArg abs (sub_zero _)).trans_le (S.mean_terms le_rfl (by simp) hc _))
end Neel.Ring
end
section -- Loop.Trial
namespace Neel.Ring
run_prune
open Matrix Kronecker Finset Jet
variable {ι A C D : Type} [Fintype ι] [Fintype A] [Fintype C] [Fintype D] [DecidableEq ι] [DecidableEq A] [DecidableEq C] [DecidableEq D] {m n : ℕ}
  (W : ZMod m → Tri C (Matrix A A J)) (M : ZMod m → A → Matrix D D J) (E F : ZMod m → C → Matrix D D J) (K : ZMod m → Matrix D D J)
variable {W M E F K} {k : ZMod m} {s : A}
theorem resid_dress (n0 : (n : ZMod m) = 0) (σ : Fin n → A) : (word (dress W M E F K) 0 σ).resid =
    ((mpo 1 fun (k : Fin n) s t => ((W k.val).map (· s t)).mat).map c2 *ᵥ (trace <| word M 0 ·)) σ := by
  have b k s : rep ((W k).map (act · (M k) s)) = ∑ t, ((W k).map (· s t)).mat ⊗ₖ (M k t).map const := by
    ext ⟨_ | c, i⟩ ⟨_ | d, j⟩ : 2 <;> simp [rep_apply, Tri.mat, act, Matrix.sum_apply]
  have c (τ : Fin n → A) : trace (List.ofFn fun k : Fin n => (M k.val (τ k)).map const).prod = const (trace (word M 0 τ)) := by
    rw [AddMonoidHom.map_trace]
    --> ⊢ (List.ofFn fun k => (M (↑↑k) (τ k)).map ⇑const).prod.trace = ((word M 0 τ).map ⇑const).trace
    exact congrArg _ (.trans (by simp [word]) (map_word M 0 τ const.mapMatrix.toMonoidHom).symm)
  unfold dress
  --> ⊢ (word (fun k s => Tri.gauge (E k) (F k) (K k) * Tri.map (fun x => act x (M k) s) (W k) * Tri.ungauge (E (k + 1)) (F (k + 1)) (K (k + 1))) 0 σ).resid = …
  rw [word_conj (g' := fun k => Tri.ungauge (E k) (F k) (K k)) _ _ _ (fun _ => Tri.gauge_mul ..) fun _ => Tri.ungauge_mul .., zero_add, n0,
    resid_eq, map_mul, trace_mul_comm, ← map_mul, ← mul_assoc, Tri.ungauge_mul, one_mul, map_word]
  --> ⊢ (word (fun k s => rep (Tri.map (fun x => act x (M k) s) (W k))) 0 σ).trace.c2 = …
  simp [word, b, prod_ofFn_sum, prod_ofFn_kronecker, trace_kronecker, c, mpo_apply, mulVec, dotProduct]
theorem dress_y (c e) : (dress W M E F K k s).y c e = act ((W k).y c e) (M k) s := by simp [dress]
theorem act_one : act 1 (M k) s = M k s := by simp [act, one_apply]
section
variable (h : ∀ k, (W k).m = 1)
include h
theorem dress_m : plain (dress W M E F K) = M := by ext : 2; /-> x✝¹ : ZMod m;  x✝ : A  ⊢ plain (dress W M E F K) x✝¹ x✝ = M x✝¹ x✝ -/ simp [plain, dress, h, act_one]
theorem dress_p (e) : (dress W M E F K k s).p e = opens M E (W k).p ((W k).y · ·) k s e := by
  simp [dress, opens, h, act_one, one_apply, neg_add_eq_sub]
theorem dress_q (c) : (dress W M E F K k s).q c = act ((W k).q c) (M k) s + ∑ e, act ((W k).y c e) (M k) s * F (k + 1) e - F k c * M k s := by
  simp [dress, h, act_one, one_apply, neg_add_eq_sub, sub_add_eq_add_sub]
theorem dress_h : (dress W M E F K k s).h = act (W k).h (M k) s + ∑ c, E k c * act ((W k).q c) (M k) s +
    ∑ e, (dress W M E F K k s).p e * F (k + 1) e + K k * M k s - M k s * K (k + 1) := by
  simp only [dress_p h]
  --> ⊢ (dress W M E F K k s).h = … + ∑ x, opens M E (W k).p (fun x1 x2 => (W k).y x1 x2) k s x * F (k + 1) x + K k * M k s - M k s * K (k + 1)
  simp [dress, opens, h, act_one, mul_sub, sub_mul, mul_sum, mul_assoc, mul_add, add_mul, sum_mul, sum_add_distrib]
  rw [sum_comm]
  abel
end
theorem mps_support [NeZero n] {σ : Fin n → A} {ok : ℕ → A → Prop} {par : ℕ → A → ℝ} (z : D → ℝ) (h : trace (word M 0 σ) ≠ 0)
    (k : ∀ (k : ℕ) s i j, M k s i j ≠ 0 → ok k s ∧ z i ≠ 0 ∧ par k s * z i = z j) :
    (∀ k : Fin n, ok k (σ k)) ∧ ∏ k : Fin n, par k (σ k) = 1 := by
  simp only [word, trace_prod_ofFn, zero_add] at h
  --> h : ∑ x, ∏ i, M (↑↑i) (σ i) (x i) (x (i + 1)) ≠ 0
  obtain ⟨x, -, h⟩ := exists_ne_zero_of_sum_ne_zero h
  --> x : Fin n → D;  h : ∏ i, M (↑↑i) (σ i) (x i) (x (i + 1)) ≠ 0
  replace k i := k (i : Fin n) (σ i) (x i) (x (i + 1)) fun e => h (prod_eq_zero (mem_univ i) e)
  --> k : ∀ (i : Fin n), ok (↑i) (σ i) ∧ z (x i) ≠ 0 ∧ par (↑i) (σ i) * z (x i) = z (x (i + 1))
  refine ⟨(k · |>.1), (mul_eq_right₀ (prod_ne_zero_iff.2 fun i (_ : i ∈ univ) => (k i).2.1)).1 ?_⟩
  --> ⊢ (∏ k, par (↑k) (σ k)) * ∏ x_1, z (x x_1) = ∏ x_1, z (x x_1)
  rw [← prod_mul_distrib]
  --> ⊢ ∏ x_1, par (↑x_1) (σ x_1) * z (x x_1) = ∏ x_1, z (x x_1)
  exact Fintype.prod_equiv (.addRight 1) _ _ fun i => (k i).2.2
theorem Est.trial {H : Matrix ι ι J} {ψ P N O B} {p : ι → ℝ} {R0 R1 R2 m1 m2 : ℝ} (h : Est ψ (H *ᵥ ψ) (seq P) (seq N) (seq O)) (hN : N 0 ≤ 0.0009)
    (hp : ∀ i, ψ i ≠ 0 → p i = 1) (r : let f a b := len (Jet.mk (1 : ℝ) a b • H *ᵥ ψ); (f 0 0).c0 ≤ R0 ∧ (f m1 m2).c1 ≤ R1 ∧ (f m1 m2).c2 ≤ R2)
    (e : B = ⟨1.001 * R0, 1.001 * R1, 1.001 * R2, 1.001 * O 0, 1.001 * O 1, 1.001 * O 2, 1.001 * N 1, 1.001 * N 2, 1.001 * P 1, 1.001 * P 2, m1, m2⟩) :
    Pert.Trial (H.map c0) (H.map c1) (H.map c2) (diagonal p) B (ψ · |>.c0) (ψ · |>.c1) (ψ · |>.c2) := by
  subst e
  --> ⊢ Pert.Trial (H.map c0) (H.map c1) (H.map c2) (diagonal p) { R0 := 1.001 * R0, R1 := 1.001 * R1, R2 := 1.001 * R2, O0 := 1.001 * O 0, O1 := 1.001 * O 1, O2 := 1.001 * O 2, N1 := 1.001 * N 1, N2 := 1.001 * N 2, P1 := 1.001 * P 1, P2 := 1.001 * P 2, m := m1, p := m2 } (fun x => (ψ x).c0) (fun x => (ψ x).c1) fun x => (ψ x).c2
  have n : 1 ≤ 1.001 * (ψ · |>.c0) ⬝ᵥ (ψ · |>.c0) := by
    have := (Jet.le_def.1 h.n).1.trans hN
    --> this : |ψ ⬝ᵥ ψ - 1|.c0 ≤ 9e-4
    simp only [abs_c0, sub_c0, dotProduct, sum_c0, mul_c0, one_c0, abs_le] at this ⊢
    --> this : -9e-4 ≤ ∑ x, (ψ x).c0 * (ψ x).c0 - 1 ∧ ∑ x, (ψ x).c0 * (ψ x).c0 - 1 ≤ 9e-4
    --> ⊢ 1 ≤ 1.001 * ∑ x, (ψ x).c0 * (ψ x).c0
    linarith
  have a {x y b : ℝ} (h : |x| ≤ b) (e : y = x) : |y| ≤ 1.001 * b * (ψ · |>.c0) ⬝ᵥ (ψ · |>.c0) := by
    rw [e]
    --> ⊢ |x| ≤ 1.001 * b * (fun x => (ψ x).c0) ⬝ᵥ fun x => (ψ x).c0
    linarith [mul_le_mul_of_nonneg_left n ((abs_nonneg _).trans h)]
  have s {x b y} (h : √x ≤ b) (e : y ⬝ᵥ y = x) : Pert.Short (ψ · |>.c0) y (1.001 * b) := by
    obtain ⟨b0, h⟩ := Real.sqrt_le_iff.1 h
    --> b0 : 0 ≤ b;  h : x ≤ b ^ 2
    exact ⟨by positivity, by linarith [mul_le_mul_of_nonneg_left n (sq_nonneg b), sq_nonneg b]⟩
  have ev (f : J → ℝ) (z : f 0 = 0) : diagonal p *ᵥ f ∘ ψ = f ∘ ψ := by
    ext i
    --> i : ι  ⊢ (diagonal p *ᵥ f ∘ ψ) i = (f ∘ ψ) i
    by_cases e : ψ i = 0 <;> simp [mulVec_diagonal, e, z, hp]
  refine ⟨by linarith, ev c0 rfl, ev c1 rfl, s r.1 ?_, s r.2.1 ?_, s r.2.2 ?_, a h.o.1 ?_, a h.o.2.1 ?_, a h.o.2.2 ?_,
    a h.n.2.1 ?_, a h.n.2.2 ?_, s h.p.2.1 ?_, s h.p.2.2 ?_⟩ <;>
    simp [ssq, mulVec, dotProduct, sum_add_distrib, mul_comm (ψ _).c1 (ψ _).c0, mul_comm (ψ _).c2 (ψ _).c0] <;> first | ring1 | exact sum_congr rfl fun _ _ => by ring
end Neel.Ring
end
section -- Loop.Inputs
namespace Neel.Ring
run_prune
open Matrix Jet Numerics
open Finset hiding sum_cons
open Eng (Ix Mat)
open Vm (Thin mass turn)
noncomputable section
open Given (q fam)
variable [Given]
namespace Given
noncomputable def site (k : ℕ) {n} h := (check.2.2.1 q lt fam lt' _ (k.mod_lt (NeZero.pos _)) _ (k : Bond).val_lt n h).resolve_left (by simp [ring_at])
noncomputable def chan (k) (c : Chan) {n} (h : n < 3) := (site k h).2.2.2.2 c c.2
noncomputable def entry (k c) (s t : Letter) {n} (h : n < 3) := (chan k c h).2.2.2.2 s s.2 t t.2
end Given
variable {n v : ℕ} {b : Bond}
theorem sizes_ok (h : n < 6) : (Sz n).Ok := by
  obtain ⟨a, b, c, d⟩ := Given.small.2.2.2 n h
  --> a : 0 < ring_sing0 Given.luck q fam n;  b : 0 < ring_sing1 Given.luck q fam n
  --> c : 0 < ring_edge Given.luck q fam n 0;  d : ring_slip Given.luck q fam n 0 < 1
  obtain ⟨a', b', c', d', -⟩ := sizes_eq Given.luck q fam n
  --> a' : (sizes Given.luck q fam n).sing0 = ring_sing0 Given.luck q fam n
  --> b' : (sizes Given.luck q fam n).sing1 = ring_sing1 Given.luck q fam n
  --> c' : (sizes Given.luck q fam n).edge = seq (ring_edge Given.luck q fam n)
  --> d' : (sizes Given.luck q fam n).slip = seq (ring_slip Given.luck q fam n)
  obtain ⟨x, y, z⟩ := Given.family
  --> x : 1 ≤ ring_kappa q (fam + 1) 0 ∧ 0 ≤ ring_kappa q (fam + 1) 1 ∧ 0 ≤ ring_kappa q (fam + 1) 2
  --> y : 0 < ring_eps q (fam + 1)
  --> z : ∀ u < 6, 0 < ring_b q (fam + 1) u ∧ (2 * ring_a q + 1 + ring_b q (fam + 1) u) * ring_block q + ring_range q < ring_L
  exact ⟨Given.basic.2.1, Given.basic.2.2.2.1, (z n h).1, (z n h).2, x, y, a' ▸ a, b' ▸ b, c' ▸ c, d' ▸ d⟩
theorem at_add : ring_at q (b.val + n) = (b + n).val := by simp [ring_at, ZMod.val_add]
theorem at_succ : ring_at q (b.val + 1) = (b + 1).val := by rw [at_add, Nat.cast_one]
theorem sum_val {R : Type} [AddCommMonoid R] (f : ℕ → R) : ∑ k ∈ range (strip_m q), f k = ∑ k : Bond, f k.val := by
  rw [← one_nsmul (∑ k : Bond, _), ← sum_period _ 0, one_mul]
  --> ⊢ ∑ k ∈ range (strip_m q), f k = ∑ i ∈ range (strip_m q), f (0 + ↑i).val
  exact sum_congr rfl fun k h => by rw [zero_add, ZMod.val_cast_of_lt (mem_range.1 h)]
theorem ch_add : ring_ch q (v % (2 * strip_m q) + n) = ring_ch q (v + n) := by unfold ring_ch; /-> ⊢ (fun x i => ring_charge q ((v % (2 * strip_m q) + n) % (2 * strip_m q)) x i) = fun x i => ring_charge q ((v + n) % (2 * strip_m q)) x i -/ simp
theorem ch_mod : ring_ch q (v % (2 * strip_m q)) = ring_ch q v := ch_add (n := 0)
theorem Dg_eq (v k) : Eqs.Dg q v k = diagonal (dg v k) := by
  rw [Eqs.Dg_eq]
  --> ⊢ Eng.dleaf q (sys_Dg_z q v k) (sys_Dg_e q v k) = diagonal (dg v k)
  refine congrArg diagonal (funext fun i => ?_)
  --> i : Ix q
  --> ⊢ Eng.num (sys_Dg_z q v k ↑i.fst ↑i.snd ↑i.fst ↑i.snd) (sys_Dg_e q v k ↑i.fst ↑i.fst) = dg v k i
  by_cases h : ring_bond q i.1 = k <;> simp [dg, sys_Dg_e, sys_Dg_z, Eng.num, h, Eng.two, ring_d, add_sub_assoc, zpow_add₀]
  --> h : ring_bond q ↑i.fst = k
  --> ⊢ (18014398509481984 + (536870912 * (↑(ring_dz q v ↑i.fst ↑i.snd) + 1) - 2 ^ 54)) * (2 ^ ring_de q v ↑i.fst * (2 ^ 112)⁻¹) = (↑(ring_dz q v ↑i.fst ↑i.snd) + 1) * 2 ^ ring_de q v ↑i.fst / 2 ^ 83
  ring
theorem d_pos {I i} : 0 < ring_d q v I i := by unfold ring_d; /-> ⊢ 0 < ↑(ring_dz q v I i + 1) * 2 ^ ring_de q v I / 2 ^ 83 -/ positivity
theorem dg_zero (i) : dg 0 n i = if ring_bond q i.1 = n then 1 else 0 := by rw [dg, (Given.state i).1]
theorem dg_inv : dg v n * (dg v n)⁻¹ = dg 0 n := funext fun i => by simp +contextual [dg_zero, dg.eq_1 v, d_pos.ne']
theorem of_test {x i j} {p : ℕ → ℕ → Prop} {d} (h : @ite _ (∀ I < eng_G, ∀ J < eng_G, vm_pos (eng_in q x) I J = 0 ∨ p I J) d 1 0 = 1)
    (k : Vm.input q x i j ≠ 0) : p i.1 j.1 := ((ite_ne_right_iff.1 (h.trans_ne one_ne_zero)).1 _ i.1.2 _ j.1.2).resolve_left (mt Vm.input_zero k)
omit [Given] in
theorem pick {f : ℕ → ℝ} {c} (h : ∑ i ∈ range n, f i ≤ c) (k : v < n)
    (f0 : ∀ i, 0 ≤ f i := by intro; repeat' with_reducible first | exact mass0 | rfl | refine sum_nonneg' fun _ => ?_ | split) : f v ≤ c :=
  (single_le_sum (fun i _ => f0 i) (mem_range.2 k)).trans h
omit [Given] in
theorem seq_ne {f : ℕ → ℝ} (h : seq f ≠ 0) : ∃ n < 3, f n ≠ 0 := by
  contrapose! h
  --> h : ∀ n < 3, f n = 0  ⊢ seq f = 0
  exact co_ext fun n k => (co_seq k).trans ((h n k).trans (Pos.co n).zero.symm)
theorem mk_ne {F : ℕ → Mat q} {i j} (h : mk F i j ≠ 0) : ∃ n < 3, F n i j ≠ 0 := seq_ne h
namespace Gr
variable {k l : ℕ} {δ ε : ℝ} {X Y : Mat q J}
theorem input {x : ℕ → ℕ} (h : ∀ n < 3, ring_lives q (eng_in q (x n)) (k % (2 * strip_m q)) l δ = 1) : Gr k (k + l) δ (mk (Vm.input q <| x ·)) :=
  fun i j e => by
    --> ⊢ (ring_bond q ↑i.fst = ZMod.val ↑k ∧ ring_bond q ↑j.fst = ZMod.val ↑(k + l)) ∧ ring_ch q k 0 ↑i.fst + δ = ring_ch q (k + l) 0 ↑j.fst
    obtain ⟨n, k, e⟩ := mk_ne e
    --> h : ∀ n < 3, ring_lives q (eng_in q (x n)) (k✝ % (2 * strip_m q)) l δ = 1;  n : ℕ;  k : n < 3
    --> e : Vm.input q (x n) i j ≠ 0
    --> ⊢ (ring_bond q ↑i.fst = ZMod.val ↑k✝ ∧ ring_bond q ↑j.fst = ZMod.val ↑(k✝ + l)) ∧ ring_ch q k✝ 0 ↑i.fst + δ = ring_ch q (k✝ + l) 0 ↑j.fst
    simpa [ring_at, ch_add, ch_mod, -Nat.cast_add, ← Nat.mod_add_mod (_ % (2 * _)), Nat.mod_mul_left_mod] using of_test (h n k) e
theorem cast (h : Gr k l δ X) (e : δ = ε := by ring) : Gr k l ε X := e ▸ h
theorem zero : Gr k l δ 0 := fun _ _ h => (h rfl).elim
theorem add (h : Gr k l δ X) (h' : Gr k l δ Y) : Gr k l δ (X + Y) := fun i j e => (ne_or_eq ..).elim (h i j) fun z => h' i j (by simpa [z] using e)
theorem sub (h : Gr k l δ X) (h' : Gr k l δ Y) : Gr k l δ (X - Y) := sub_eq_add_neg X Y ▸ h.add fun i j e => h' i j (neg_ne_zero.1 e)
theorem sum {X : Fin n → Mat q J} (h : ∀ i, Gr k l δ (X i)) : Gr k l δ (∑ i, X i) := sum_induction _ _ (fun _ _ => add) zero fun i _ => h i
theorem mul (h : Gr k l δ X) (h' : Gr l n ε Y) : Gr k n (δ + ε) (X * Y) := fun i j e => by
  --> ⊢ (ring_bond q ↑i.fst = ZMod.val ↑k ∧ ring_bond q ↑j.fst = ZMod.val ↑n) ∧ ring_ch q k 0 ↑i.fst + (δ + ε) = ring_ch q n 0 ↑j.fst
  obtain ⟨x, -, e⟩ := exists_ne_zero_of_sum_ne_zero e
  --> x : Ix q;  e : (fun j => X i j) x * (fun j_1 => Y j_1 j) x ≠ 0
  have a := h i x (left_ne_zero_of_mul e)
  --> a : (ring_bond q ↑i.fst = ZMod.val ↑k ∧ ring_bond q ↑x.fst = ZMod.val ↑l) ∧ ring_ch q k 0 ↑i.fst + δ = ring_ch q l 0 ↑x.fst
  have b := h' x j (right_ne_zero_of_mul e)
  --> b : (ring_bond q ↑x.fst = ZMod.val ↑l ∧ ring_bond q ↑j.fst = ZMod.val ↑n) ∧ ring_ch q l 0 ↑x.fst + ε = ring_ch q n 0 ↑j.fst
  exact ⟨⟨a.1.1, b.1.2⟩, by rw [← add_assoc, a.2, b.2]⟩
theorem mul₀ (h : Gr k l δ X) (h' : Gr l l 0 Y) : Gr k l δ (X * Y) := (h.mul h').cast
theorem T (h : Gr k l δ X) : Gr l k (-δ) Xᵀ := fun i j e => (h j i e).imp .symm (add_neg_eq_of_eq_add ·.symm)
theorem smul {c : J} (h : Gr k l δ X) (e : c ≠ 0 → δ = ε) : Gr k l ε (c • X) := fun i j z => e (left_ne_zero_of_mul z) ▸ h i j (right_ne_zero_of_mul z)
theorem cf (h : Gr k l δ X) (n) : Gr k l δ (up (cf n X)) := fun i j e => h i j fun z => e (by simp [up, Ring.cf, z, (Pos.co n).zero])
theorem dg : Gr k k 0 (up (diagonal (dg v (k : Bond).val))) := fun i j e => by
  --> ⊢ (ring_bond q ↑i.fst = ZMod.val ↑k ∧ ring_bond q ↑j.fst = ZMod.val ↑k) ∧ ring_ch q k 0 ↑i.fst + 0 = ring_ch q k 0 ↑j.fst
  obtain ⟨rfl, z⟩ := ite_ne_right_iff.1 (ne_zero_of_map (f := const) e)
  --> z : Ring.dg v (ZMod.val ↑k) i ≠ 0;  e : up (diagonal (Ring.dg v (ZMod.val ↑k))) i i ≠ 0
  --> ⊢ (ring_bond q ↑i.fst = ZMod.val ↑k ∧ ring_bond q ↑i.fst = ZMod.val ↑k) ∧ ring_ch q k 0 ↑i.fst + 0 = ring_ch q k 0 ↑i.fst
  exact ⟨and_self_iff.2 (ite_ne_right_iff.1 z).1, add_zero _⟩
theorem right (h : Gr k l δ X) : X * up (diagonal (Ring.dg 0 (l : Bond).val)) = X := Matrix.ext fun i j => by
  --> ⊢ (X * up (diagonal (Ring.dg 0 (ZMod.val ↑l)))) i j = X i j
  simp only [up, diagonal_map (map_zero _), mul_diagonal, dg_zero]
  --> ⊢ X i j * const (if ring_bond q ↑j.fst = ZMod.val ↑l then 1 else 0) = X i j
  by_cases e : X i j = 0 <;> simp [e, h i j]
theorem left (h : Gr k l δ X) : up (diagonal (Ring.dg 0 (k : Bond).val)) * X = X := transpose_injective (by simpa using h.T.right)
end Gr
noncomputable def tj (v : ℕ) (k : Bond) := toll (Eqs.w q v (k + v).val) (fun r => dg (ring_pre r) (k + (1 - v : ℕ)).val) (tr v <| Mj k ·)
noncomputable def Tj (v k s) := vstack fun o => weigh (tj v k s o) (1 + gj v (k + v))
noncomputable abbrev Dj (v) (k : Bond) := up (diagonal (dg v k.val))
theorem Uj_m : plain Uj = Mj := dress_m fun _ => rfl
section
variable (k : ℕ) (hv : v < 2)
theorem gr_M (s : Letter) : Gr k (k + 1) (ring_ch q k 1 s) (Mj k s) := (Gr.input fun _ h => ((Given.site k h).1 s s.2).2.2.1).cast (by rw [ch_mod])
theorem gr_e : Gr k k 0 (ej k) := .input fun _ h => (Given.site k h).2.1
include hv
theorem gr_g : Gr k k 0 (gj v k) := .input fun _ h => ((Given.site k h).2.2.2.1 v hv).1
theorem gr_w (r : Fin 3) : Gr k k 0 (up (Eqs.w q v (k : Bond).val r)) :=
  cf_mk (F := Eqs.w q v _) r.2 ▸ (Gr.input fun _ h => ((Given.site k h).2.2.2.1 v hv).2.1).cf r
theorem g_zero : cf 0 (gj v b) = 0 := by
  obtain ⟨k, rfl⟩ := b.natCast_zmod_surjective
  --> k : ℕ  ⊢ cf 0 (gj v ↑k) = 0
  exact Matrix.ext fun i j => not_not.1 fun e => (of_test ((Given.site k three_pos).2.2.2.1 v hv).2.2 e).1.false
theorem g_cube : gj v b * (gj v b * gj v b) = 0 := cf_ext (by simp only [all3]; /-> ⊢ cf 0 (gj v b * (gj v b * gj v b)) = cf 0 0 ∧ cf 1 (gj v b * (gj v b * gj v b)) = cf 1 0 ∧ cf 2 (gj v b * (gj v b * gj v b)) = cf 2 0 -/ simp [cf_mul, sum_range_succ, g_zero hv])
variable {k} in
theorem Gr.g {δ X} (h : Gr n k δ X) : Gr n k δ (X * (1 + gj v k)) := (mul_one_add X _).symm ▸ h.add (h.mul₀ (gr_g k hv))
theorem gr_tr (s : Letter) : Gr (k + v) (k + (1 - v)) ((-1) ^ v * ring_ch q k 1 s) (tr v (Mj k s)) := by
  interval_cases v
  --> hv : 0 < 2  ⊢ Gr (k + 0) (k + (1 - 0)) ((-1) ^ 0 * ring_ch q k 1 ↑s) (tr 0 (Mj (↑k) s))
  exacts [(gr_M k s).cast, (gr_M k s).T.cast]
theorem gr_T (o) (r : Fin 3) : ∃ l δ, ∀ s : Letter, Gr l (k + v) (δ - (-1) ^ v * ring_ch q k 1 s) (up (tj v k s o r) * (1 + gj v (k + v))) := by
  have w := gr_w (k + v) hv r
  --> w : Gr (k + v) (k + v) 0 (up (Eqs.w q v (ZMod.val ↑(k + v)) ↑r))
  obtain _ | t := o <;> simp only [tj, toll, Option.elim, up_mul, ← Nat.cast_add]
  --> ⊢ ∃ l δ, ∀ (s : Letter), Gr l (k + v) (δ - (-1) ^ v * ring_ch q k 1 ↑s) (up (diagonal (dg (ring_pre ↑r) (ZMod.val ↑(k + (1 - v))))) * up (cf 0 (tr v (Mj (↑k) s)))ᵀ * up (Eqs.w q v (ZMod.val ↑(k + v)) ↑r)ᵀ * up (Eqs.w q v (ZMod.val ↑(k + v)) ↑r) * (1 + gj v ↑(k + v)))
  · exact ⟨_, 0, fun s => .g hv (((Gr.dg.mul ((gr_tr k hv s).cf 0).T).mul w.T).mul w).cast⟩
  --> t : Letter
  --> ⊢ ∃ l δ, ∀ (s : Letter), Gr l (k + v) (δ - (-1) ^ v * ring_ch q k 1 ↑s) (up (if t = s then Eqs.w q v (ZMod.val ↑(k + v)) ↑r else 0) * (1 + gj v ↑(k + v)))
  · exact ⟨k + v, (-1) ^ v * ring_ch q k 1 t, fun s => .g hv (by split_ifs with e; /-> s : Letter;  e : t = s  ⊢ Gr (k + v) (k + v) ((-1) ^ v * ring_ch q k 1 ↑t - (-1) ^ v * ring_ch q k 1 ↑s) (up (Eqs.w q v (ZMod.val ↑(k + v)) ↑r)) -/ exacts [w.cast (by simp [e]), .zero])⟩
end
theorem M_even {s i j} (e : Mj b s i j ≠ 0) : s < strip_d q b.val ∧ strip_par q b.val s * ring_par q i.1 = ring_par q j.1 := by
  obtain ⟨k, rfl⟩ := b.natCast_zmod_surjective
  --> k : ℕ;  e : Mj (↑k) s i j ≠ 0
  --> ⊢ ↑s < strip_d q (↑k).val ∧ strip_par q (↑k).val ↑s * ring_par q ↑i.fst = ring_par q ↑j.fst
  obtain ⟨n, h, e⟩ := mk_ne e
  --> n : ℕ;  h : n < 3;  e : Eqs.M q (↑k).val (↑s) (ring_of (fam + 1) n) n i j ≠ 0
  exact (of_test ((Given.site k h).1 s s.2).2.2.2 e :)
variable {c e : Chan} {s t : Letter}
theorem act_h : act (Wj b).h (Mj b) s = ∑ t : Letter, jet (ring_h q b.val s t) • Mj b t := by
  simp [act, Strip.op, Strip.jet, jet, seq, ring_h, ring_of, Nat.mod_eq_of_lt b.val_lt, Given.shared]
theorem act_p : act ((Wj b).p c) (Mj b) s = ∑ t : Letter, jet (ring_p q b.val c s t) • Mj b t := by
  simp [act, Strip.op, Strip.jet, jet, seq, ring_p, ring_of, Nat.mod_eq_of_lt b.val_lt, Given.shared]
theorem act_q : act ((Wj b).q c) (Mj b) s = ∑ t : Letter, jet (ring_q q b.val c s t) • Mj b t := by
  simp [act, Strip.op, Strip.jet, jet, seq, ring_q, ring_of, Nat.mod_eq_of_lt b.val_lt, Given.shared]
theorem act_y : act ((Wj b).y c e) (Mj b) s = (Uj b s).y c e := (dress_y ..).symm
theorem Uj_p : (Uj b s).p c = ∑ t : Letter, jet (ring_p q b.val c s t) • Mj b t + ∑ e : Chan, pack (Eqs.E q b.val e) * (Uj b s).y e c - Mj b s * pack (Eqs.E q (b + 1).val c) :=
  (dress_p (fun _ => rfl) c).trans (by simp only [opens, act_p, act_y])
theorem Uj_q : (Uj b s).q c = ∑ t : Letter, jet (ring_q q b.val c s t) • Mj b t + ∑ e, (Uj b s).y c e * pack (Eqs.F q (b + 1).val e) - pack (Eqs.F q b.val c) * Mj b s :=
  (dress_q (fun _ => rfl) c).trans (by simp only [act_q, act_y])
theorem Uj_y : (Uj b s).y c e = const (if c = e then ring_thru q b.val c else 0) • Mj b s + ∑ t : Letter, jet (ring_y q b.val c e s t) • Mj b t := by
  have this t : (Wj b).y c e s t = (if s = t then if t < strip_d q b.val then const (if c = e then ring_thru q b.val c else 0) else 0 else 0) + jet (ring_y q b.val c e s t) := by
    ext <;> simp [Strip.op, jet, ring_y, ring_of, Nat.mod_eq_of_lt b.val_lt, Given.shared, apply_ite c0, apply_ite c1, apply_ite c2]
    --> ⊢ strip_y q 1 (ZMod.val b) (↑c) (↑e) (↑s) (↑t) 0 = (if s = t then if ↑t < strip_d q (ZMod.val b) then if c = e then ring_thru q (ZMod.val b) ↑c else 0 else 0 else 0) + if ↑c = ↑e ∧ ↑s = ↑t ∧ ↑t < strip_d q (ZMod.val b) then strip_y q 1 (ZMod.val b) (↑c) (↑e) (↑s) (↑t) 0 - ring_thru q (ZMod.val b) ↑c else strip_y q 1 (ZMod.val b) (↑c) (↑e) (↑s) (↑t) 0
    grind
  simp only [Uj, dress_y, act, this, add_smul, sum_add_distrib, ite_smul, zero_smul, Fintype.sum_ite_eq, add_left_inj, ite_eq_left_iff]
  --> ⊢ ¬↑s < strip_d q (ZMod.val b) → 0 = const (if c = e then ring_thru q (ZMod.val b) ↑c else 0) • Mj b s
  exact fun h => (smul_eq_zero_of_right _ (Matrix.ext fun _ _ => not_not.1 (h <| M_even · |>.1))).symm
theorem y_ne (k : ℕ) (h : jet (ring_y q (k : Bond).val c e s t) ≠ 0) : ring_busy q (k : Bond).val c ≠ 0 ∧ ring_level q (k + 1 : Bond).val e < ring_level q (k : Bond).val c ∧
    ring_ch q k 1 t = ring_ch q k 1 s + ring_ch q (k + 1) 2 e - ring_ch q k 2 c := by
  obtain ⟨n, h, z⟩ := seq_ne h
  --> n : ℕ;  h : n < 3;  z : ring_y q (ZMod.val ↑k) (↑c) (↑e) (↑s) (↑t) (ring_of (fam + 1) n) n ≠ 0
  simpa only [at_succ, ch_add, ch_mod] using ((Given.entry k c s t h).2.2 e e.2).resolve_left z
theorem thru_ne (k : ℕ) (h : const (if c = e then ring_thru q (k : Bond).val c else 0) ≠ 0) :
    ring_level q (k + 1 : Bond).val e < ring_level q (k : Bond).val c ∧ ring_ch q k 2 c = ring_ch q (k + 1) 2 e := by
  obtain ⟨rfl, z⟩ := ite_ne_right_iff.1 (ne_zero_of_map h)
  --> z : ring_thru q (ZMod.val ↑k) ↑c ≠ 0
  --> h : const (if c = c then ring_thru q (ZMod.val ↑k) ↑c else 0) ≠ 0
  --> ⊢ ring_level q (ZMod.val (↑k + 1)) ↑c < ring_level q (ZMod.val ↑k) ↑c ∧ ring_ch q k 2 ↑c = ring_ch q (k + 1) 2 ↑c
  simpa only [at_succ, ch_add, ch_mod] using (Given.chan k c three_pos).2.2.2.1.resolve_left z
theorem y_zero (h : ring_level q b.val c ≤ ring_level q (b + 1).val e) : (Uj b s).y c e = 0 := by
  obtain ⟨k, rfl⟩ := b.natCast_zmod_surjective
  --> k : ℕ;  h : ring_level q (↑k).val ↑c ≤ ring_level q (ZMod.val (↑k + 1)) ↑e  ⊢ (Uj (↑k) s).y c e = 0
  rw [Uj_y, not_not.1 fun z => h.not_gt (thru_ne k z).1, zero_smul, zero_add]
  --> ⊢ ∑ t, jet (ring_y q (↑k).val ↑c ↑e ↑s ↑t) • Mj (↑k) t = 0
  exact sum_eq_zero fun _ _ => smul_eq_zero_of_left (not_not.1 fun z => h.not_gt (y_ne k z).2.1) _
theorem word_y {w : Fin n → Letter} (h : ring_level q b.val c < n) : (word Uj b w).y c e = 0 := by
  induction w using Fin.consInduction generalizing b c with
  --> h : ring_level q (ZMod.val b) ↑c < 0  ⊢ (word Uj b Fin.elim0).y c e = 0
  | elim0 => omega
  | cons s w ih =>
    --> s : Letter;  w : Fin n✝ → Letter
    --> ih : ∀ {b : Bond} {c : Chan}, ring_level q (ZMod.val b) ↑c < n✝ → (word Uj b w).y c e = 0
    --> h : ring_level q (ZMod.val b) ↑c < n✝ + 1  ⊢ (word Uj b (Fin.cons s w)).y c e = 0
    rw [word_cons, Tri.mul_y, mul_apply]
    --> ⊢ ∑ j, (Uj b s).y c j * (word Uj (b + 1) w).y j e = 0
    exact sum_eq_zero fun d _ => (le_or_gt ..).elim (fun z => mul_eq_zero_of_left (y_zero z) _) fun z => mul_eq_zero_of_right _ (ih (lt_of_lt_of_le z (Nat.le_of_lt_succ h)))
theorem Uj_nil (h : ring_range q * strip_m q ≤ n) (b) (w : Fin n → Letter) : (word Uj b w).y = 0 := by
  obtain ⟨k, rfl⟩ := b.natCast_zmod_surjective
  --> k : ℕ  ⊢ (word Uj (↑k) w).y = 0
  exact Matrix.ext fun c _ => word_y ((Given.chan k c three_pos).2.2.1.trans_le h)
theorem gr_y (k : ℕ) : Gr k (k + 1) (ring_ch q k 1 s + ring_ch q (k + 1) 2 e - ring_ch q k 2 c) ((Uj k s).y c e) := by
  rw [Uj_y]
  --> ⊢ Gr k (k + 1) … (const (if c = e then ring_thru q (↑k).val ↑c else 0) • Mj (↑k) s + ∑ t, jet (ring_y q (↑k).val ↑c ↑e ↑s ↑t) • Mj (↑k) t)
  exact ((gr_M k s).smul fun z => by simp [thru_ne k z]).add (.sum fun t => (gr_M k t).smul (y_ne k · |>.2.2))
theorem gr_p (k : ℕ) : Gr k (k + 1) (ring_ch q k 1 s + ring_ch q (k + 1) 2 c) ((Uj k s).p c) := by
  have E k (c : Chan) : Gr k k (ring_ch q k 2 c) (pack (Eqs.E q (k : Bond).val c)) := (Gr.input fun _ h => (Given.chan k c h).1).cast (by rw [ch_mod])
  rw [Uj_p, ← Nat.cast_add_one]
  --> ⊢ Gr k (k + 1) … (∑ t, jet (ring_p q (↑k).val ↑c ↑s ↑t) • Mj (↑k) t + ∑ e, pack (Eqs.E q (↑k).val ↑e) * (Uj (↑k) s).y e c - Mj (↑k) s * pack (Eqs.E q (ZMod.val ↑(k + 1)) ↑c))
  refine ((Gr.sum fun t => (gr_M k t).smul fun z => ?_).add (.sum fun e => ((E k e).mul (gr_y k)).cast)).sub ((gr_M k s).mul (E _ c)).cast
  --> t : Fin strip_D;  z : jet (ring_p q (↑k).val ↑c ↑s ↑t) ≠ 0
  --> ⊢ ring_ch q k 1 ↑t = ring_ch q k 1 ↑s + ring_ch q (k + 1) 2 ↑c
  obtain ⟨n, h, z⟩ := seq_ne z
  --> n : ℕ;  h : n < 3;  z : ring_p q (↑k).val (↑c) (↑s) (↑t) (ring_of (fam + 1) n) n ≠ 0
  simpa only [ch_add, ch_mod] using (Given.entry k c s t h).1.resolve_left z
theorem gr_q (k : ℕ) : Gr k (k + 1) (ring_ch q k 1 s - ring_ch q k 2 c) ((Uj k s).q c) := by
  have F k (c : Chan) : Gr k k (-ring_ch q k 2 c) (pack (Eqs.F q (k : Bond).val c)) := (Gr.input fun _ h => (Given.chan k c h).2.1).cast (by rw [ch_mod])
  rw [Uj_q, ← Nat.cast_add_one]
  --> ⊢ Gr k (k + 1) … (∑ t, jet (ring_q q (↑k).val ↑c ↑s ↑t) • Mj (↑k) t + ∑ e, (Uj (↑k) s).y c e * pack (Eqs.F q (ZMod.val ↑(k + 1)) ↑e) - pack (Eqs.F q (↑k).val ↑c) * Mj (↑k) s)
  refine ((Gr.sum fun t => (gr_M k t).smul fun z => ?_).add (.sum fun e => (Gr.mul (gr_y k) (F _ e)).cast)).sub ((F k c).mul (gr_M k s)).cast
  --> t : Fin strip_D;  z : jet (ring_q q (↑k).val ↑c ↑s ↑t) ≠ 0
  --> ⊢ ring_ch q k 1 ↑t = ring_ch q k 1 ↑s - ring_ch q k 2 ↑c
  obtain ⟨n, h, z⟩ := seq_ne z
  --> n : ℕ;  h : n < 3;  z : ring_q q (↑k).val (↑c) (↑s) (↑t) (ring_of (fam + 1) n) n ≠ 0
  simpa only [ch_mod] using (Given.entry k c s t h).2.1.resolve_left z
end
end Neel.Ring
end
section -- Loop.Sketch
namespace Neel.Ring
run_prune
open Matrix Jet Numerics
open Finset hiding sum_cons
open Eng (Ix Mat)
open Vm (Thin mass turn)
noncomputable section
open Given (q fam)
variable [Given] {X : Type} {φ : X → Col} {p a t n : ℕ} {k : Bond} {c : Chan} {s : Letter}
attribute [local irreducible] frob word
theorem colR_inj : colR.Injective := fun _ _ => by simp [colR, Prod.ext_iff, Fin.ext_iff]
theorem colX_inj : colX.Injective2 := by
  rintro _ _ ⟨_ | _, _, _⟩ ⟨_ | _, _, _⟩ <;> simp [colX] <;> grind
theorem ev_weigh {Y : ℕ → ℕ → Thin q} {w g} {e : Fin 3 → List ℕ} (h : ∀ f, ∀ n r : Fin 3, Y f n (e r) = if n = r then (w n.1)ᵀ else 0) :
    ev (Prod.map e id) Y + gᵀ * ev (Prod.map e id) Y = (weigh w (1 + g))ᵀ := by
  have : ev (Prod.map e id) Y = (weigh w 1)ᵀ := cf_ext fun n k => Matrix.ext fun i ⟨r, j⟩ => by
    --> n : ℕ;  k : n < 3;  i : Ix q;  x✝ : Fin 3 × Ix q;  r : Fin 3;  j : Ix q
    --> ⊢ cf n (ev (Prod.map e id) Y) i (r, j) = cf n (weigh w 1)ᵀ i (r, j)
    rw [cf_ev _ _ k]
    --> ⊢ sel (Prod.map e id) (Y (ring_of (fam + 1) n) n) i (r, j) = cf n (weigh w 1)ᵀ i (r, j)
    refine (congrFun₂ (h _ ⟨n, k⟩ r) i j).trans ?_
    --> ⊢ (if ⟨n, k⟩ = r then (w ↑⟨n, k⟩)ᵀ else 0) i j = cf n (weigh w 1)ᵀ i (r, j)
    simp only [weigh, mul_one]
    --> ⊢ (if ⟨n, k⟩ = r then (w n)ᵀ else 0) i j = cf n (vstack fun r => var ^ ↑r • up (w ↑r))ᵀ i (r, j)
    fin_cases r <;> interval_cases n <;> simp [cf, vstack, up, var, sq]
  rw [this, show weigh w (1 + g) = weigh w 1 * (1 + g) by simp [weigh, vstack_mul]]
  --> ⊢ (weigh w 1)ᵀ + gᵀ * (weigh w 1)ᵀ = (weigh w 1 * (1 + g))ᵀ
  simp [Matrix.add_mul]
theorem R_colR : ev colR (Eqs.R q k.val · · p) = (lj 1 k)ᵀ := by
  simp only [by_ev (Eqs.R_eq _ _), ev_simps]
  --> ⊢ ((ev colR fun f n => Eqs.R0 q (ZMod.val k) f n p) + (pack (Eqs.g q 1 (ZMod.val k)))ᵀ * ev colR fun f n => Eqs.R0 q (ZMod.val k) f n p) = (lj 1 k)ᵀ
  exact ev_weigh (e := ([·.1])) (by simp [Eqs.R0_eq, Z_apply, Fin.val_inj])
theorem R_colX : ev (colX []) (Eqs.R q k.val · · p) = 0 := by
  have : ev (colX []) (Eqs.R0 q k.val · · p) = 0 := cf_ext fun n h => by
    --> n : ℕ;  h : n < 3  ⊢ cf n (ev (colX []) fun x1 x2 => Eqs.R0 q (ZMod.val k) x1 x2 p) = cf n 0
    rw [cf_ev _ _ h, cf_zero, Eqs.R0_eq, sel_mul, show sel _ _ = 0 from Matrix.ext fun i x => ?_, Matrix.mul_zero]
    --> i : Ix q;  x : Option Letter × Fin 3 × Ix q
    --> ⊢ sel (colX []) (Eqs.Z q 0 0 (ZMod.val k) p n) i x = 0 i x
    exact congrFun₂ ((Z_apply ..).trans (if_neg (by obtain ⟨_ | _, _⟩ := x <;> simp [colX] <;> omega))) _ _
  simp only [by_ev (Eqs.R_eq _ _), ev_simps, this, Matrix.mul_zero, add_zero]
theorem X_col (e : ℕ) {w} (h : ∀ r, (if e = 1 then tj 1 k s none r else 0) + (if e = s + 2 then Eqs.w q 1 (k + 1).val r else 0) = w r) :
    ev (Prod.map (fun r : Fin 3 => [3 * e + r]) id) (Eqs.X q k.val s · · p) = (weigh w (1 + gj 1 (k + 1)))ᵀ := by
  simp only [by_ev (Eqs.X_eq _ _ _), ev_simps, at_succ]
  --> ⊢ ((ev … fun f n => Eqs.X3 q (ZMod.val k) (↑s) f n p) + (pack (Eqs.g q 1 (ZMod.val (k + 1))))ᵀ * ev (Prod.map (fun r => [3 * e + ↑r]) id) fun f n => Eqs.X3 q (ZMod.val k) (↑s) f n p) = (weigh w (1 + gj 1 (k + 1)))ᵀ
  refine ev_weigh fun f n r => ?_
  --> f : ℕ;  n r : Fin 3
  --> ⊢ (Eqs.X3 q (ZMod.val k) (↑s) f (↑n) p) [3 * e + ↑r] = if n = r then (w ↑n)ᵀ else 0
  have this a : 3 * a + n = 3 * e + r ↔ n = r ∧ e = a := by omega
  have one : 3 + n.1 = _ ↔ _ := this 1
  --> one : 3 + ↑n = 3 * e + ↑r ↔ n = r ∧ e = 1
  split_ifs with z <;> simp only [Eqs.X3_eq, Eqs.X2_eq, Eqs.X1_eq, Eqs.X0_eq, Finsupp.add_apply, Finsupp.smul_apply, Z_apply, List.singleton_inj, this, one] <;>
    simp [z, ← h, tj, toll, tr, Dg_eq, at_succ, mul_add, apply_ite transpose, cf_pack, of_zero]
theorem X_colR : ev colR (Eqs.X q k.val s · · p) = 0 := by simpa [weigh, up] using! X_col (k := k) (s := s) (p := p) 0 (w := 0) (by simp)
theorem X_colX : ev (colX []) (Eqs.X q k.val s · · p) = (Tj 1 k s)ᵀ := by
  rw [Tj, Nat.cast_one]
  --> ⊢ … = (vstack fun o => weigh (tj 1 k s o) (1 + gj 1 (k + 1)))ᵀ
  refine Matrix.ext fun i ⟨o, x⟩ => congrFun₂ (X_col (o.elim 1 (·.1 + 2)) (w := tj 1 k s o) fun r => ?_) i x
  --> i : Ix q;  x✝ : Option Letter × Fin 3 × Ix q;  o : Option Letter;  x : Fin 3 × Ix q;  r : ℕ
  --> ⊢ ((if (o.elim 1 fun x => ↑x + 2) = 1 then tj 1 k s none r else 0) + if (o.elim 1 fun x => ↑x + 2) = ↑s + 2 then Eqs.w q 1 (ZMod.val (k + 1)) r else 0) = tj 1 k s o r
  cases o <;> simp [tj, toll, Fin.val_inj]
theorem sum_thru (x : ℝ) (v : Chan → Matrix (Ix q) X J) : ∑ e, const (if c = e then x else 0) • v e = x • v c :=
  (Fintype.sum_eq_single c fun s h => by simp [h.symm]).trans (by ext : 1; /-> i✝ : Ix q;  j✝ : X  ⊢ (const (if c = c then x else 0) • v c) i✝ j✝ = (x • v c) i✝ j✝ -/ simp [smul_eq])
theorem idle (h : ring_busy q k.val c = 0) (d : Chan) (s x : Letter) : jet (ring_y q k.val c d s x) = 0 := by
  obtain ⟨k, rfl⟩ := k.natCast_zmod_surjective
  --> k : ℕ;  h : ring_busy q (↑k).val ↑c = 0  ⊢ jet (ring_y q (↑k).val ↑c ↑d ↑s ↑x) = 0
  exact not_not.1 (y_ne k · |>.1 h)
theorem sum_far (x : Letter) (v : ℕ → Matrix (Ix q) X J) :
    ∑ d : Fin (ring_far q k.val c), jet (ring_y q k.val c d s x) • v d = ∑ d : Chan, jet (ring_y q k.val c d s x) • v d := by
  obtain ⟨h, e⟩ | ⟨-, e⟩ := eq_ite_iff.1 (ring_far.eq_1 q k.val c) <;> rw [e]
  --> h : ring_busy q (ZMod.val k) ↑c = 0;  e : ring_far q (ZMod.val k) ↑c = 0
  exact (sum_eq_zero fun d _ => smul_eq_zero_of_left (idle h ..) _).symm
theorem ev_U : ev φ (Eqs.U q k.val c · · p) = ∑ s, (Uj k s).q c * ev φ (Eqs.X q k.val s · · p) := by
  have a (x : Letter) : ev φ (Eqs.YX q k.val c x · · p) = ∑ s : Letter, ∑ d : Chan, jet (ring_y q k.val c d s x) • ev φ (Eqs.FX q k.val d s · · p) := by
    simp only [by_ev (Eqs.YX_eq _ _ _ _), ev_simps]
    --> ⊢ (∑ x_1, ∑ x_2, jet (ring_y q (ZMod.val k) ↑c ↑x_2 ↑x_1 ↑x) • ev φ fun x1 x2 => Eqs.FX q (ZMod.val k) (↑x_2) (↑x_1) x1 x2 p) = …
    exact sum_congr rfl fun s _ => sum_far x fun d => ev φ (Eqs.FX q k.val d s · · p)
  have b (x : Letter) : ite (ring_busy q k.val c = 0) 0 (Mj k x * ev φ (Eqs.YX q k.val c x · · p)) = _ := ite_eq_right_iff.2 fun h => by simp [a, idle h]
  --> b : ∀ (x : Letter), (if ring_busy q (ZMod.val k) ↑c = 0 then 0 else Mj k x * ev φ fun x1 x2 => Eqs.YX q (ZMod.val k) (↑c) (↑x) x1 x2 p) = Mj k x * ev φ fun x1 x2 => Eqs.YX q (ZMod.val k) (↑c) (↑x) x1 x2 p
  simp only [by_ev (Eqs.U_eq _ _ _), by_ev (Eqs.QX_eq _ _ _ _), by_ev (Eqs.MX_eq _ _), ev_simps, b]
  simp only [a, by_ev (Eqs.FX_eq _ _ _ _), ev_simps, at_succ, Uj_q, Uj_y, Matrix.sub_mul, Matrix.add_mul, Matrix.sum_mul, Matrix.smul_mul, Matrix.mul_assoc,
    Matrix.mul_sum, Matrix.mul_smul, sum_add_distrib, sum_sub_distrib, sum_thru, sum_comm (γ := Chan) (α := Letter)]
  rw [add_comm]
  exact congrArg₂ (fun x y => x + (_ + y) - _) sum_comm sum_comm
theorem ev_YV : ev φ (Eqs.YV q p k.val c s a · · t) = act ((Wj k).q c) (Mj k) s * Gj φ p (k + 1) a + ∑ d, (Uj k s).y c d * Vj φ p (k + 1) d a t := by
  simp only [by_ev (Eqs.YV_eq _ _ _ _ _ _), ev_simps, fun x => sum_far (k := k) (c := c) (s := s) x fun d => ev φ (Eqs.MV q p k.val d x a · · t)]
  --> ⊢ ring_thru q (ZMod.val k) ↑c • (pack (Eqs.M q (ZMod.val k) ↑s) * ev φ fun x1 x2 => Eqs.V q p (ring_at q (ZMod.val k + 1)) (↑c) a x1 x2 t) + ∑ x, ((jet (ring_q q (ZMod.val k) ↑c ↑s ↑x) • ev φ fun x1 x2 => Eqs.MG q p (ZMod.val k) (↑x) x1 x2 a) + ∑ d, jet (ring_y q (ZMod.val k) ↑c ↑d ↑s ↑x) • ev φ fun x1 x2 => Eqs.MV q p (ZMod.val k) (↑d) (↑x) a x1 x2 t) = …
  simp only [by_ev (Eqs.MV_eq _ _ _ _ _ _), by_ev (Eqs.MG_eq _ _ _ _), ev_simps, at_succ, act_q, Uj_y, Matrix.add_mul, Matrix.sum_mul, Matrix.smul_mul,
    sum_add_distrib, sum_thru, sum_comm (γ := Chan) (α := Letter)]
  exact add_left_comm ..
theorem ev_G : Gj φ p k a = if a = 1 then ev φ (Eqs.R q k.val · · p) else 0 := by simp only [Gj, Eqs.G_eq, ev_simps]
theorem V_zero (h : a ≠ 1) (l : ring_level q k.val c < ring_moved a t) : Vj φ p k c a t = 0 := by rw [Vj, by_ev (Eqs.V_eq _ _ _ _ _)]; simp [Eqs.G_eq, h, l, ev_zero]
theorem YV_zero (h : a ≠ 1) (l : ring_level q k.val c ≤ ring_moved a t) : ev φ (Eqs.YV q p k.val c s a · · t) = 0 := by
  rw [ev_YV, ev_G, if_neg h, Matrix.mul_zero, zero_add]
  --> ⊢ ∑ d, (Uj k s).y c d * Vj φ p (k + 1) d a t = 0
  exact sum_eq_zero fun d _ => (le_or_gt ..).elim (fun z => by rw [y_zero (c := c) (e := d) (b := k) z, Matrix.zero_mul])
    fun z : ring_level q (k + 1).val d < ring_level q k.val c => by rw [V_zero h (z.trans_le l), Matrix.mul_zero]
theorem ev_Xi (h : a = 1 → t = 0) : ev φ (Eqs.Xi q p k.val s a · · t) =
    (Uj k s).h * Gj φ p (k + 1) a + ∑ c, (Uj k s).p c * (Vj φ p (k + 1) c a t - pack (Eqs.F q (k + 1).val c) * Gj φ p (k + 1) a) := by
  have x (d : Chan) (c : J) : ite (ring_moved a t ≤ ring_level q (k + 1).val d) (c • Vj φ p (k + 1) d a t) 0 = _ :=
    ite_eq_left_iff.2 fun l => by simp [V_zero (by grind [ring_moved]) (not_le.1 l)]
  --> x : ∀ (d : Chan) (c : J), (if ring_moved a t ≤ ring_level q (ZMod.val (k + 1)) ↑d then c • Vj φ p (k + 1) d a t else 0) = c • Vj φ p (k + 1) d a t
  have y (c : Chan) (A : Mat q J) : ite (a = 1 ∨ ring_moved a t < ring_level q k.val c) (A * ev φ (Eqs.YV q p k.val c s a · · t)) 0 = _ :=
    ite_eq_left_iff.2 fun l => by rw [YV_zero (by omega) (by omega), Matrix.mul_zero]
  --> y : ∀ (c : Chan) (A : Mat q J), (if a = 1 ∨ ring_moved a t < ring_level q (ZMod.val k) ↑c then A * ev φ fun x1 x2 => Eqs.YV q p (ZMod.val k) (↑c) (↑s) a x1 x2 t else 0) = A * ev φ fun x1 x2 => Eqs.YV q p (ZMod.val k) (↑c) (↑s) a x1 x2 t
  simp only [by_ev (Eqs.Xi_eq _ _ _ _ _), by_ev (Eqs.EV_eq _ _ _ _), by_ev (Eqs.PV_eq _ _ _ _ _ _), by_ev (Eqs.MG_eq _ _ _ _), ev_simps, at_succ, x, y]
  rw [Uj, dress_h fun _ => rfl, ← Uj]
  simp only [Matrix.mul_sub (Mj _ _), fun x => apply_ite (@HMul.hMul _ (Matrix (Ix q) X J) (Matrix (Ix q) X J) _ (Mj k x)), Matrix.mul_zero, sum_add_distrib, sum_sub_distrib, Fin.val_inj, Fintype.sum_ite_eq]
  simp only [ev_YV, Matrix.mul_smul, act_h, Uj_p, Matrix.sub_mul, Matrix.add_mul, Matrix.sum_mul, Matrix.smul_mul, Matrix.mul_assoc, Matrix.mul_add, Matrix.mul_sub,
    Matrix.mul_sum, sum_add_distrib, sum_sub_distrib, sum_comm (γ := Chan) (α := Letter)]
  rw [sum_comm (γ := Chan)]
  abel
theorem V_start (h : a < 2) : Vj φ p k c a 0 - pack (Eqs.F q k.val c) * Gj φ p k a = ∑ s, (Uj k s).q c * ev φ (Eqs.X q k.val s · · p) := by
  rw [Vj, by_ev (Eqs.V_eq _ _ _ _ _)]
  simp only [ev_simps]
  simp [ring_moved, Nat.div_eq_of_lt h, h, show a ≠ 3 by omega, ev_U]
theorem U_free (k c f n p) : Eqs.U q k c f n p = Eqs.U q k c f n 0 := by
  have X k s f n : Eqs.X q k s f n p = Eqs.X q k s f n 0 := by simp only [Eqs.X_eq, Eqs.X3_eq, Eqs.X2_eq, Eqs.X1_eq, Eqs.X0_eq, Eqs.Z_eq]
  simp only [Eqs.U_eq, Eqs.MX_eq, Eqs.QX_eq, Eqs.YX_eq, Eqs.FX_eq, X]
theorem G_free (p k a f n) : Eqs.G q p k a f n = Eqs.G q 0 k a f n := by simp only [Eqs.G_eq, Eqs.R_eq, Eqs.R0_eq, Eqs.Z_eq]
theorem V_free (p k c a f n t) : Eqs.V q p k c a f n t = Eqs.V q 0 k c a f n t := by
  have ih k c b f n u (_ : u < t ∨ u = t ∧ b < a) := V_free p k c b f n u
  --> ih : ∀ (k c b f n u : ℕ), u < t ∨ u = t ∧ b < a → Eqs.V q p k c b f n u = Eqs.V q 0 k c b f n u
  have ih' x k c b f n (_ : t ≠ 0) := (V_free (p + x) k c b f n (t - 1)).trans (V_free (0 + x) k c b f n (t - 1)).symm
  --> ih' : ∀ (x k c b f n : ℕ), t ≠ 0 → Eqs.V q (p + x) k c b f n (t - 1) = Eqs.V q (0 + x) k c b f n (t - 1)
  have u x k c f n := (U_free k c f n (p + x)).trans (U_free k c f n (0 + x)).symm
  --> u : ∀ (x k c f n : ℕ), Eqs.U q k c f n (p + x) = Eqs.U q k c f n (0 + x)
  have y p r k c s b u (_ : u < t ∨ u = t ∧ b < a) : Eqs.YV q p k c s b f n u = Eqs.YV q r k c s b f n u := by
    simp only [Eqs.YV_eq, Eqs.MV_eq, Eqs.MG_eq, G_free p, G_free r, fun k c f n => (V_free p k c b f n u).trans (V_free r k c b f n u).symm]
  rewrite [Eqs.V_eq, Eqs.V_eq q 0]
  refine congrArg₂ _ (ite_congr rfl (fun _ => rfl) fun _ => ite_congr rfl (fun h => ite_congr rfl (fun _ => ?_) fun _ => ?_) fun _ => ite_congr rfl (fun _ => U_free ..) fun _ =>
    ite_congr rfl (fun _ => y _ _ _ _ _ _ _ (by omega)) fun _ => ?_) (by simp only [G_free p])
  --> x✝¹ : ¬ring_level q k c < ring_moved a t;  h : t ≠ 0;  x✝ : a < 3  ⊢ (long)
  · simp only [Eqs.XV_eq, Eqs.WV_eq, ih' _ _ _ _ _ _ h, fun x s b => y (p + x) (0 + x) k c s b (t - 1) (by omega)]
  --> x✝¹ : ¬ring_level q k c < ring_moved a t;  h : t ≠ 0;  x✝ : ¬a < 3  ⊢ (long)
  · simp (disch := omega) only [ih]
  --> x✝³ : ¬ring_level q k c < ring_moved a t;  x✝² : ¬t ≠ 0;  x✝¹ : ¬a < 2
  --> x✝ : ¬(2 < a ∧ ring_width q k + 2 ≤ a)  ⊢ (long)
  · simp only [u, fun x s => y (p + x) (0 + x) k c s 0 0 (by omega)]
termination_by (t, a)
decreasing_by all_goals rw [Prod.lex_def]; omega
theorem V_shift (x k c f) : Eqs.V q (p + x) k c a f n t = Eqs.V q p k c a f n t := by rw [V_free, V_free p]
theorem YV_shift (x k c s f) : Eqs.YV q (p + x) k c s a f n t = Eqs.YV q p k c s a f n t := by simp only [Eqs.YV_eq, Eqs.MV_eq, Eqs.MG_eq, V_shift, G_free p, G_free (p + x)]
theorem V_from : Vj φ p k c (a + 2) 0 = if ring_level q k.val c < 1 then 0 else if 0 < a ∧ ring_width q k.val ≤ a then ev φ (Eqs.YV q p k.val c (a - ring_width q k.val) 2 · · 0) else
    ∑ s : Letter with ring_tint q k.val s.1 = a, if ring_busy q k.val c = 0 then ring_thru q k.val c • (Mj k s * ev φ (Eqs.U q (k + 1).val c · · p)) else ev φ (Eqs.YV q p k.val c s 0 · · 0) := by
  rw [Vj, by_ev (Eqs.V_eq _ _ _ _ _)]
  simp only [ev_simps, at_succ, YV_shift, U_free _ _ _ _ p, U_free _ _ _ _ (_ + _)]
  simp [ring_moved, ev_G, sum_filter, -sum_ite_irrel]
theorem V_deep : Vj φ p k c (ring_width q k.val + s + 2) 0 = ∑ d, (Uj k s).y c d * Vj φ p (k + 1) d 2 0 := by
  have := ((Given.site k.val three_pos).1 s s.2).1
  --> this : ring_tint q (ZMod.val ↑(ZMod.val k)) ↑s < ring_width q (ZMod.val ↑(ZMod.val k))
  rw [k.natCast_zmod_val] at this
  --> this : ring_tint q (ZMod.val k) ↑s < ring_width q (ZMod.val k)
  rw [V_from, if_pos (c := _ ∧ _) (by omega), Nat.add_sub_cancel_left, ite_eq_right_iff.2 fun l => (YV_zero (a := 2) (t := 0) (by omega) l.le).symm]
  --> ⊢ (ev φ fun x1 x2 => Eqs.YV q p (ZMod.val k) (↑c) (↑s) 2 x1 x2 0) = ∑ d, (Uj k s).y c d * Vj φ p (k + 1) d 2 0
  simp [ev_YV, ev_G]
theorem V_tint (h : a < ring_width q k.val) : Vj φ p k c (a + 2) 0 = ∑ s : Letter with ring_tint q k.val s.1 = a, ∑ d, (Uj k s).y c d * ∑ s, (Uj (k + 1) s).q d * ev φ (Eqs.X q (k + 1).val s · · p) := by
  have this (s : Letter) : ite (ring_busy q k.val c = 0) (ring_thru q k.val c • (Mj k s * ev φ (Eqs.U q (k + 1).val c · · p))) (ev φ (Eqs.YV q p k.val c s 0 · · 0)) = _ :=
    ite_eq_right_iff.2 fun h => by simp [ev_YV, ev_G, ev_U, ← V_start two_pos, Uj_y, idle h, sum_thru]
  --> this : ∀ (s : Letter), (if ring_busy q (ZMod.val k) ↑c = 0 then ring_thru q (ZMod.val k) ↑c • (Mj k s * ev φ fun x1 x2 => Eqs.U q (ZMod.val (k + 1)) (↑c) x1 x2 p) else ev φ fun x1 x2 => Eqs.YV q p (ZMod.val k) (↑c) (↑s) 0 x1 x2 0) = ev φ fun x1 x2 => Eqs.YV q p (ZMod.val k) (↑c) (↑s) 0 x1 x2 0
  simp only [V_from, this, h.not_ge, and_false, if_false]
  --> ⊢ (if ring_level q (ZMod.val k) ↑c < 1 then 0 else ∑ x with ring_tint q (ZMod.val k) ↑x = a, ev φ fun x1 x2 => Eqs.YV q p (ZMod.val k) (↑c) (↑x) 0 x1 x2 0) = …
  rw [ite_eq_right_iff.2 fun l => by simp [YV_zero (k := k) (c := c) (t := 0) zero_ne_one (by grind [ring_moved])]]
  --> ⊢ (∑ x with ring_tint q (ZMod.val k) ↑x = a, …) = …
  simp [ev_YV, ev_G, ← V_start two_pos, sum_filter]
theorem letter_inj {s t : Letter} : a * strip_D + s = n * strip_D + t ↔ a = n ∧ s = t := by
  have : NeZero strip_D := .of_gt s.2
  exact ((Nat.divModEquiv _).symm.injective.eq_iff (a := (a, s)) (b := (n, t))).trans Prod.ext_iff
theorem ev_mix {l} (x y Y) : ev (colX (x :: l)) (fun f n => Vm.mix y (Y f n)) = if x = y then ev (colX l) Y else 0 := by
  simp only [ev, sel, colX, List.cons_append, Vm.mix_cons]
  --> ⊢ (pack fun f n => of fun i x_1 => (if x = y then (Y f n) (l ++ [(3 * x_1.1.elim 1 fun x => ↑x + 2) + ↑x_1.2.1]) else 0) i x_1.2.2) = if x = y then pack fun f n => of fun i x => (Y f n) (l ++ [(3 * x.1.elim 1 fun x => ↑x + 2) + ↑x.2.1]) i x.2.2 else 0
  split_ifs <;> rfl
theorem ev_MW : ∑ x : Letter, (ring_thru q k.val c • (Mj k x * ev φ (Eqs.WV q p k.val c x a · · t)) + if ring_busy q k.val c = 0 then 0 else Mj k x * ev φ (Eqs.XV q p k.val c x a · · t)) =
    ∑ s, ∑ d, (Uj k s).y c d * ev φ (Eqs.WV q p k.val d s a · · t) := by
  have e (x : Letter) : ev φ (Eqs.XV q p k.val c x a · · t) = ∑ s : Letter, ∑ d : Chan, jet (ring_y q k.val c d s x) • ev φ (Eqs.WV q p k.val d s a · · t) := by
    simp only [by_ev (Eqs.XV_eq _ _ _ _ _ _), ev_simps]
    --> ⊢ (∑ x_1, ∑ x_2, jet (ring_y q (ZMod.val k) ↑c ↑x_2 ↑x_1 ↑x) • ev φ fun x1 x2 => Eqs.WV q p (ZMod.val k) (↑x_2) (↑x_1) a x1 x2 t) = …
    exact sum_congr rfl fun s _ => sum_far x fun d => ev φ (Eqs.WV q p k.val d s a · · t)
  have b (x : Letter) : ite (ring_busy q k.val c = 0) 0 (Mj k x * ev φ (Eqs.XV q p k.val c x a · · t)) = _ := ite_eq_right_iff.2 fun h => by simp [e, idle h]
  --> b : ∀ (x : Letter), (if ring_busy q (ZMod.val k) ↑c = 0 then 0 else Mj k x * ev φ fun x1 x2 => Eqs.XV q p (ZMod.val k) (↑c) (↑x) a x1 x2 t) = Mj k x * ev φ fun x1 x2 => Eqs.XV q p (ZMod.val k) (↑c) (↑x) a x1 x2 t
  simp only [b]
  --> ⊢ ∑ x, (ring_thru q (ZMod.val k) ↑c • (Mj k x * ev φ fun x1 x2 => Eqs.WV q p (ZMod.val k) (↑c) (↑x) a x1 x2 t) + Mj k x * ev φ fun x1 x2 => Eqs.XV q p (ZMod.val k) (↑c) (↑x) a x1 x2 t) = ∑ s, ∑ d, (Uj k s).y c d * ev φ fun x1 x2 => Eqs.WV q p (ZMod.val k) (↑d) (↑s) a x1 x2 t
  simp only [e, Uj_y, Matrix.add_mul, Matrix.sum_mul, Matrix.smul_mul, Matrix.mul_sum, Matrix.mul_smul, sum_add_distrib, sum_thru, sum_comm (γ := Chan) (α := Letter)]
  --> ⊢ ∑ x, … + ∑ x, ∑ x_1, ∑ x_2, jet (ring_y q (ZMod.val k) ↑c ↑x_2 ↑x_1 ↑x) • (Mj k x * ev φ fun x1 x2 => Eqs.WV q p (ZMod.val k) (↑x_2) (↑x_1) a x1 x2 t) = ∑ x, ring_thru q (ZMod.val k) ↑c • (Mj k x * ev φ fun x1 x2 => Eqs.WV q p (ZMod.val k) (↑c) (↑x) a x1 x2 t) + ∑ x, ∑ y, ∑ x_1, jet (ring_y q (ZMod.val k) ↑c ↑x_1 ↑x ↑y) • (Mj k y * ev φ fun x1 x2 => Eqs.WV q p (ZMod.val k) (↑x_1) (↑x) a x1 x2 t)
  exact congrArg _ sum_comm
theorem V_succ {l} : Vj (colX (a :: l)) p k c 2 (t + 1) = if ring_level q k.val c < ring_moved 2 (t + 1) then 0 else ∑ b : Fin (tints (k + 1) t), ∑ s : Letter,
    if a = b * strip_D + s ∧ (b + (t + 1) ≠ 1 ∨ ring_deep q k.val ≤ s) then ev (colX l) (Eqs.YV q p k.val c s (b + 2) · · t) else 0 := by
  rw [Vj, by_ev (Eqs.V_eq _ _ _ _ _), at_succ]
  simp only [ev_simps, ev_MW]
  have w (d s : ℕ) := by_ev (Eqs.WV_eq q p k.val d s 2) _ (colX (a :: l)) (t + 1)
  rw [at_succ] at w
  simp only [w, ev_simps, ev_mix, YV_shift, V_shift, ← ite_and, and_comm (a := _ ∨ _), ev_YV, ev_G, t.add_one_ne_zero, ne_eq, not_false_eq_true, Nat.reduceLT, Nat.reduceEqDiff, ↓reduceIte,
    Matrix.mul_zero, zero_add, add_zero]
  refine congrArg _ (ite_eq_right_iff.2 fun _ => .trans (sum_congr rfl fun s _ => ?_) sum_comm)
  --> x✝¹ : ring_deep q (ZMod.val (k + 1)) + 2 < ring_tints q (ZMod.val (k + 1)) (t + 1 - 1)
  --> s : Fin strip_D;  x✝ : s ∈ univ
  --> ⊢ (∑ x, (Uj k s).y c x * ∑ x_1, if a = ↑x_1 * strip_D + ↑s ∧ (¬↑x_1 + (t + 1) = 1 ∨ ring_deep q (ZMod.val k) ≤ ↑s) then ev (colX l) fun f n => Eqs.V q p (ZMod.val (k + 1)) (↑x) (↑x_1 + 2) f n (t + 1 - 1) else 0) = ∑ y, if a = ↑y * strip_D + ↑s ∧ (¬↑y + (t + 1) = 1 ∨ ring_deep q (ZMod.val k) ≤ ↑s) then ∑ d, (Uj k s).y c d * Vj (colX l) p (k + 1) d (↑y + 2) (t + 1 - 1) else 0
  simp only [Matrix.mul_sum]
  --> ⊢ (∑ x, ∑ a_1, (Uj k s).y c x * if a = ↑a_1 * strip_D + ↑s ∧ (¬↑a_1 + (t + 1) = 1 ∨ ring_deep q (ZMod.val k) ≤ ↑s) then ev (colX l) fun f n => Eqs.V q p (ZMod.val (k + 1)) (↑x) (↑a_1 + 2) f n (t + 1 - 1) else 0) = …
  refine sum_comm.trans (sum_congr rfl fun b _ => ?_)
  --> b : Fin (ring_tints q (ZMod.val (k + 1)) (t + 1 - 1));  x✝ : b ∈ univ
  --> ⊢ (∑ x, (Uj k s).y c x * if a = ↑b * strip_D + ↑s ∧ (¬↑b + (t + 1) = 1 ∨ ring_deep q (ZMod.val k) ≤ ↑s) then ev (colX l) fun f n => Eqs.V q p (ZMod.val (k + 1)) (↑x) (↑b + 2) f n (t + 1 - 1) else 0) = if a = ↑b * strip_D + ↑s ∧ (¬↑b + (t + 1) = 1 ∨ ring_deep q (ZMod.val k) ≤ ↑s) then ∑ d, (Uj k s).y c d * Vj (colX l) p (k + 1) d (↑b + 2) (t + 1 - 1) else 0
  split_ifs
  --> h✝ : a = ↑b * strip_D + ↑s ∧ (¬↑b + (t + 1) = 1 ∨ ring_deep q (ZMod.val k) ≤ ↑s)
  --> ⊢ (∑ x, (Uj k s).y c x * …) = …
  exacts [rfl, sum_eq_zero fun _ _ => Matrix.mul_zero _]
theorem V_mix {l} (a : Fin (tints (k + 1) t)) (h : a + (t + 1) ≠ 1 ∨ ring_deep q k.val ≤ s) :
    Vj (colX ((a * strip_D + s) :: l)) p k c 2 (t + 1) = ∑ d, (Uj k s).y c d * Vj (colX l) p (k + 1) d (a + 2) t := by
  simp [V_succ, letter_inj, Fin.val_inj, ite_and, h]
  --> ⊢ (if ring_level q (ZMod.val k) ↑c < ring_moved 2 (t + 1) then 0 else ev (colX l) fun x1 x2 => Eqs.YV q p (ZMod.val k) (↑c) (↑s) (↑a + 2) x1 x2 t) = …
  rw [ite_eq_right_iff.2 fun l => (YV_zero (by omega) (by grind [ring_moved, ring_tints])).symm]
  --> ⊢ (ev (colX l) …) = …
  simp [ev_YV, ev_G]
theorem V_both {l} : Vj (colX (a :: l)) p k c 3 1 = (if ring_set q 5 1 = 0 then Vj (colX (a :: l)) p k c 2 1 else 0) +
    ∑ b : Fin (tints k 0) with ring_late q k.val b.1 ≠ 0, if a = tints (k + 1) 0 * strip_D + b then Vj (colX l) p k c (b + 2) 0 else 0 := by
  by_cases h : ring_level q k.val c = 0
  --> h : ring_level q (ZMod.val k) ↑c = 0
  · simp [V_zero, h, ring_moved]
  --> h : ¬ring_level q (ZMod.val k) ↑c = 0
  rw [Vj, by_ev (Eqs.V_eq _ _ _ _ _), at_succ]
  simp only [ev_simps, ev_mix]
  simp [ring_moved, h, ev_G, sum_filter]
theorem V_early {l} (z : ring_set q 5 1 = 0) (h : a < tints (k + 1) 0 * strip_D) : Vj (colX (a :: l)) p k c 3 1 = Vj (colX (a :: l)) p k c 2 1 := by
  rw [V_both, if_pos z, sum_eq_zero fun _ _ => if_neg (by omega), add_zero]
theorem V_late {l} (b : Fin (tints k 0)) (h : ring_late q k.val b ≠ 0) : Vj (colX ((tints (k + 1) 0 * strip_D + b) :: l)) p k c 3 1 = Vj (colX l) p k c (b + 2) 0 := by
  have this (a : Fin (tints (k + 1) 0)) (s : Letter) : tints (k + 1) 0 * strip_D + b ≠ a * strip_D + s :=
    ne_of_gt (by linarith only [Nat.mul_le_mul_right strip_D (show a.1 + 1 ≤ _ from a.2), s.2, b.1.zero_le])
  simp [V_both, V_succ (t := 0), this, Fin.val_inj, h]
theorem sum_tints (k : ℕ) [Fintype X] {Z : Letter → Matrix (Ix q) X J} (h : ∀ i j, ∃ x, ∀ s, Z s i j ≠ 0 → ring_ch q k 1 s = x) :
    ∑ s, frob (Z s) = ∑ a ∈ range (ring_width q (k : Bond).val), frob (∑ s : Letter with ring_tint q (k : Bond).val s.1 = a, Z s) := by
  have g (s : Letter) := (Given.site k three_pos).1 s s.2
  rw [← sum_fiberwise_of_maps_to fun s _ => mem_range.2 (g s).1]
  --> ⊢ ∑ j ∈ range (ring_width q (ZMod.val ↑k)), ∑ i with ring_tint q (ZMod.val ↑k) ↑i = j, frob (Z i) = …
  simp only [frob, ssq, sum_comm (γ := Letter), Matrix.sum_apply]
  --> ⊢ ∑ x ∈ range (ring_width q (ZMod.val ↑k)), ∑ x_1, ∑ y, ∑ x with ring_tint q (ZMod.val ↑k) ↑x = x, had (Z x x_1 y) (Z x x_1 y) = ∑ x ∈ range (ring_width q (ZMod.val ↑k)), ∑ i, ∑ x_1, had (∑ c with ring_tint q (ZMod.val ↑k) ↑c = x, Z c i x_1) (∑ c with ring_tint q (ZMod.val ↑k) ↑c = x, Z c i x_1)
  congr! 3 with a _ i _ j
  --> a : ℕ;  a✝² : a ∈ range (ring_width q (ZMod.val ↑k));  i : Ix q;  a✝¹ : i ∈ univ;  j : X
  --> a✝ : j ∈ univ
  --> ⊢ ∑ x with ring_tint q (ZMod.val ↑k) ↑x = a, had (Z x i j) (Z x i j) = had (∑ c with ring_tint q (ZMod.val ↑k) ↑c = a, Z c i j) (∑ c with ring_tint q (ZMod.val ↑k) ↑c = a, Z c i j)
  generalize hF : ({s | ring_tint q (k : Bond).val s.1 = a} : Finset Letter) = F
  --> F : Finset Letter;  hF : {s | ring_tint q (ZMod.val ↑k) ↑s = a} = F
  --> ⊢ ∑ x ∈ F, had (Z x i j) (Z x i j) = had (∑ c ∈ F, Z c i j) (∑ c ∈ F, Z c i j)
  by_cases! z : ∀ s ∈ F, Z s i j = 0
  --> z : ∀ s ∈ F, Z s i j = 0
  · ext <;> simp +contextual [z]
  --> z : ∃ s ∈ F, Z s i j ≠ 0
  obtain ⟨s, m, z⟩ := z
  --> s : Letter;  m : s ∈ F;  z : Z s i j ≠ 0
  obtain ⟨x, h⟩ := h i j
  --> x : ℝ;  h : ∀ (s : Letter), Z s i j ≠ 0 → ring_ch q k 1 ↑s = x
  have this t (m' : t ∈ F) (e : t ≠ s) : Z t i j = 0 := not_not.1 fun z' => by
    --> t : Letter;  m' : t ∈ F;  e : t ≠ s;  z' : ¬Z t i j = 0  ⊢ False
    simp only [← hF, mem_filter] at m m'
    --> m : s ∈ univ ∧ ring_tint q (ZMod.val ↑k) ↑s = a;  m' : t ∈ univ ∧ ring_tint q (ZMod.val ↑k) ↑t = a
    simpa [m, m', ch_mod, h s z, h t z', Fin.val_inj, e, -ZMod.val_natCast] using (g t).2.1 s s.2
  rw [sum_eq_single_of_mem s m this, sum_eq_single_of_mem s m fun t m e => by ext <;> simp [this t m e]]
theorem sum_assoc {ι κ} [Fintype ι] [Fintype κ] (Λ : ι → Mat q J) (y : ι → κ → Mat q J) (x : κ → Matrix (Ix q) X J) :
    ∑ c, Λ c * ∑ d, y c d * x d = ∑ d, (∑ c, Λ c * y c d) * x d := by
  simp only [Matrix.sum_mul, Matrix.mul_sum, Matrix.mul_assoc]
  --> ⊢ ∑ x_1, ∑ a, Λ x_1 * (y x_1 a * x a) = ∑ x_1, ∑ x_2, Λ x_2 * (y x_2 x_1 * x x_1)
  exact sum_comm
theorem ending_cons (w : Fin n → Letter) : ending Uj (Tj 1) k (Fin.cons s w) c = ∑ d, (Uj k s).y c d * ending Uj (Tj 1) (k + 1) w d := by
  unfold ending
  --> ⊢ ∑ e, (word Uj k (Fin.cons s w)).y c e * ∑ t, (Uj (k + ↑(n + 1)) t).q e * (Tj 1 (k + ↑(n + 1)) t)ᵀ = ∑ d, (Uj k s).y c d * ∑ e, (word Uj (k + 1) w).y d e * ∑ t, (Uj (k + 1 + ↑n) t).q e * (Tj 1 (k + 1 + ↑n) t)ᵀ
  rw [sum_assoc (fun d => (Uj k s).y c d) ((word Uj (k + 1) w).y · ·), word_cons, Nat.cast_succ, add_comm (n : Bond), add_assoc]
  --> ⊢ ∑ e, (Uj k s * word Uj (k + 1) w).y c e * ∑ t, (Uj (k + (1 + ↑n)) t).q e * (Tj 1 (k + (1 + ↑n)) t)ᵀ = ∑ d, (∑ c_1, (Uj k s).y c c_1 * (word Uj (k + 1) w).y c_1 d) * ∑ t, (Uj (k + (1 + ↑n)) t).q d * (Tj 1 (k + (1 + ↑n)) t)ᵀ
  rfl
theorem ending_nil (w : Fin 0 → Letter) : ending Uj (Tj 1) k w c = ∑ s, (Uj k s).q c * (Tj 1 k s)ᵀ :=
  (Fintype.sum_eq_single c fun s h => by simp [h.symm]).trans (by simp)
theorem sum_words (f : List ℕ → J) : ∑ l ∈ words (t + 1) k, f l = ∑ x ∈ range (tints (k + 1) t * strip_D), ∑ l ∈ words t (k + 1), f (x :: l) := by
  rw [words, sum_image fun _ _ _ _ => by simp [Prod.ext_iff], sum_product]
theorem share0 {Λ} : 0 ≤ share p k Λ a t := sum_nonneg fun _ _ => frob_nonneg
theorem share_le (Λ : Chan → Mat q J) : ∑ s, ∑ a ∈ range (tints (k + 1) t), share p (k + 1) (fun d => ∑ c, Λ c * (Uj k s).y c d) a t ≤
    share p k Λ 0 (t + 1) + if t = 0 then ∑ s ∈ range (ring_deep q k.val), share p k Λ (ring_width q k.val + s) 0 else 0 := by
  have e (f : ℕ → J) n : ∑ x ∈ range (n * strip_D), f x = ∑ s : Letter, ∑ a ∈ range n, f (a * strip_D + s) := by
    induction n <;> simp [add_one_mul, sum_range_add, sum_add_distrib, sum_range (n := strip_D), *]
  have as k s := sum_assoc (X := Option Letter × Fin 3 × Ix q) Λ ((Uj k s).y · ·)
  --> as : ∀ (k : ZMod (strip_m q)) (s : Fin strip_D) (x : Fin (strip_C q) → Matrix (Ix q) (Option Letter × Fin 3 × Ix q) J), ∑ c, Λ c * ∑ d, (Uj k s).y c d * x d = ∑ d, (∑ c, Λ c * (Uj k s).y c d) * x d
  let x s := if t = 0 then if s ∈ range (ring_deep q k.val) then share p k Λ (ring_width q k.val + s) 0 else 0 else 0
  have x0 s : 0 ≤ x s := ite_nonneg (ite_nonneg share0 le_rfl) le_rfl
  refine le_trans ?_ (add_le_add le_rfl (c := ∑ s : Letter, ∑ a ∈ range (tints (k + 1) t), if a = 0 then x s else 0) ?_)
  --> ⊢ … ≤ share p k Λ 0 (t + 1) + ∑ s, ∑ a ∈ range (tints (k + 1) t), if a = 0 then x ↑s else 0
  · rw [share, sum_words, e]
    --> ⊢ … ≤ ∑ s, ∑ a ∈ range (tints (k + 1) t), ∑ l ∈ words t (k + 1), frob (∑ c, Λ c * Vj (colX ((a * strip_D + ↑s) :: l)) p k c (0 + 2) (t + 1)) + …
    simp only [← sum_add_distrib]
    --> ⊢ … ≤ ∑ x_1, ∑ x_2 ∈ range (tints (k + 1) t), (∑ l ∈ words t (k + 1), frob (∑ c, Λ c * Vj (colX ((x_2 * strip_D + ↑x_1) :: l)) p k c (0 + 2) (t + 1)) + if x_2 = 0 then x ↑x_1 else 0)
    refine sum_le_sum fun s _ => sum_le_sum fun a m => ?_
    --> s : Fin strip_D;  x✝ : s ∈ univ;  a : ℕ;  m : a ∈ range (tints (k + 1) t)
    --> ⊢ … ≤ ∑ l ∈ words t (k + 1), frob (∑ c, Λ c * Vj (colX ((a * strip_D + ↑s) :: l)) p k c (0 + 2) (t + 1)) + if a = 0 then x ↑s else 0
    by_cases h : a + (t + 1) ≠ 1 ∨ ring_deep q k.val ≤ s
    --> h : a + (t + 1) ≠ 1 ∨ ring_deep q (ZMod.val k) ≤ ↑s
    · exact le_add_of_le_of_nonneg (by simp only [share, V_mix ⟨a, mem_range.1 m⟩ h, as, le_rfl]) (ite_nonneg (x0 _) le_rfl)
    --> h : ¬(a + (t + 1) ≠ 1 ∨ ring_deep q (ZMod.val k) ≤ ↑s)
    obtain ⟨rfl, rfl, d⟩ : a = 0 ∧ t = 0 ∧ s < ring_deep q k.val := by omega
    --> ⊢ share p (k + 1) … 0 0 ≤ ∑ l ∈ words 0 (k + 1), frob (∑ c, Λ c * Vj (colX ((0 * strip_D + ↑s) :: l)) p k c (0 + 2) (0 + 1)) + if 0 = 0 then x ↑s else 0
    exact le_add_of_nonneg_of_le (sum_nonneg fun _ _ => frob_nonneg) (by simp only [x, mem_range, d, if_true, share, words, V_deep, as, le_rfl])
  --> ⊢ (∑ s, ∑ a ∈ range (tints (k + 1) t), if a = 0 then x ↑s else 0) ≤ …
  · simp only [sum_ite_eq']
    --> ⊢ (∑ x_1, if 0 ∈ range (tints (k + 1) t) then x ↑x_1 else 0) ≤ …
    grw [ite_le_sup]
    --> ⊢ ∑ x_1, x ↑x_1 ⊔ 0 ≤ …
    simp only [sup_eq_left.2 (x0 _), ← sum_range x, x, sum_ite_irrel, sum_const_zero, sum_ite_mem]
    --> ⊢ (if t = 0 then ∑ i ∈ range strip_D ∩ range (ring_deep q (ZMod.val k)), share p k Λ (ring_width q (ZMod.val k) + i) 0 else 0) ≤ …
    split_ifs
    --> h✝ : t = 0
    --> ⊢ … ≤ ∑ i ∈ range (ring_deep q (ZMod.val k)), share p k Λ (ring_width q (ZMod.val k) + i) 0
    exacts [sum_le_sum_of_subset_of_nonneg inter_subset_right fun _ _ _ => share0, le_rfl]
theorem stages (p n k : ℕ) {l δ} {Λ : Chan → Mat q J} (h : ∀ c : Chan, Gr l k (δ + ring_ch q k 2 c) (Λ c)) :
    ∑ t ∈ range n, ∑ w : Fin (t + 1) → Letter, frob (∑ c, Λ c * ending Uj (Tj 1) k w c) ≤ ∑ t ∈ range n, ∑ a ∈ range (tints k t), share p k Λ a t := by
  induction n generalizing k δ Λ with
  --> ⊢ ∑ t ∈ range 0, … ≤ ∑ t ∈ range 0, …
  | zero => rfl
  | succ n ih =>
  --> ih : ∀ (k : ℕ) {δ : ℝ} {Λ : Chan → Mat q J}, (∀ (c : Chan), Gr l k (δ + ring_ch q k 2 ↑c) (Λ c)) → ∑ t ∈ range n, ∑ w, frob (∑ c, Λ c * ending Uj (Tj 1) (↑k) w c) ≤ ∑ t ∈ range n, ∑ a ∈ range (tints (↑k) t), share p (↑k) Λ a t
  --> ⊢ ∑ t ∈ range (n + 1), … ≤ ∑ t ∈ range (n + 1), …
  have : ∑ w : Fin (0 + 1) → Letter, frob (∑ c, Λ c * ending Uj (Tj 1) k w c) = ∑ a ∈ range (ring_width q (k : Bond).val), share p k Λ a 0 := by
    simp only [sum_cons, ending_cons, ending_nil, Fintype.sum_unique]
    --> ⊢ ∑ x, frob (∑ x_1, Λ x_1 * ∑ x_2, (Uj (↑k) x).y x_1 x_2 * ∑ s, (Uj (↑k + 1) s).q x_2 * (Tj 1 (↑k + 1) s)ᵀ) = …
    refine (sum_tints k fun i ⟨o, r, j⟩ => ?_).trans (sum_congr rfl fun a m => by
      --> a : ℕ;  m : a ∈ range (ring_width q (ZMod.val ↑k))
      --> ⊢ frob (∑ s with ring_tint q (ZMod.val ↑k) ↑s = a, ∑ x, Λ x * ∑ x_1, (Uj (↑k) s).y x x_1 * ∑ s, (Uj (↑k + 1) s).q x_1 * (Tj 1 (↑k + 1) s)ᵀ) = share p (↑k) Λ a 0
      simp only [share, words, sum_singleton, V_tint (mem_range.1 m), X_colX, Matrix.mul_sum (filter _ _), sum_comm (t := filter _ _)])
    --> i : Ix q;  x✝ : Option Letter × Fin 3 × Ix q;  o : Option Letter;  r : Fin 3;  j : Ix q
    --> ⊢ ∃ x, ∀ (s : Letter), (∑ x, Λ x * ∑ x_1, (Uj (↑k) s).y x x_1 * ∑ s, (Uj (↑k + 1) s).q x_1 * (Tj 1 (↑k + 1) s)ᵀ) i (o, r, j) ≠ 0 → ring_ch q k 1 ↑s = x
    rw [← Nat.cast_add_one]
    --> ⊢ ∃ x, ∀ (s : Letter), (∑ x, Λ x * ∑ x_1, (Uj (↑k) s).y x x_1 * ∑ s, (Uj (↑(k + 1)) s).q x_1 * (Tj 1 (↑(k + 1)) s)ᵀ) i (o, r, j) ≠ 0 → ring_ch q k 1 ↑s = x
    obtain ⟨l', ε, T⟩ := gr_T (k + 1) one_lt_two o r
    --> l' : ℕ;  ε : ℝ
    --> T : ∀ (s : Letter), Gr l' (k + 1 + 1) (ε - (-1) ^ 1 * ring_ch q (k + 1) 1 ↑s) (up (tj 1 (↑(k + 1)) s o ↑r) * (1 + gj 1 (↑(k + 1) + ↑1)))
    refine ⟨ring_ch q l' 0 j.1 - ring_ch q l 0 i.1 - δ + ε, fun s z => ?_⟩
    --> s : Letter
    --> z : (∑ x, Λ x * ∑ x_1, (Uj (↑k) s).y x x_1 * ∑ s, (Uj (↑(k + 1)) s).q x_1 * (Tj 1 (↑(k + 1)) s)ᵀ) i (o, r, j) ≠ 0
    --> ⊢ ring_ch q k 1 ↑s = ring_ch q l' 0 ↑j.fst - ring_ch q l 0 ↑i.fst - δ + ε
    have x (d : Chan) := Gr.sum (δ := -ε - ring_ch q (k + 1) 2 d) fun t => ((gr_q (s := t) (c := d) _).mul ((T t).smul (c := var ^ r.1) fun _ => rfl).T).cast (by ring)
    --> x : ∀ (d : Chan), Gr (k + 1) l' (-ε - ring_ch q (k + 1) 2 ↑d) (∑ i, (Uj (↑(k + 1)) i).q d * (var ^ ↑r • (up (tj 1 (↑(k + 1)) i o ↑r) * (1 + gj 1 (↑(k + 1) + ↑1))))ᵀ)
    have y (c : Chan) := Gr.sum (δ := ring_ch q k 1 s - ε - ring_ch q k 2 c) fun d => ((gr_y (s := s) (c := c) (e := d) _).mul (x d)).cast (by ring)
    --> y : ∀ (c : Chan), Gr k l' (ring_ch q k 1 ↑s - ε - ring_ch q k 2 ↑c) (∑ i, (Uj (↑k) s).y c i * ∑ i_1, (Uj (↑(k + 1)) i_1).q i * (var ^ ↑r • (up (tj 1 (↑(k + 1)) i_1 o ↑r) * (1 + gj 1 (↑(k + 1) + ↑1))))ᵀ)
    linarith only [(Gr.sum (δ := δ + ring_ch q k 1 s - ε) (fun c => ((h c).mul (y c)).cast (by ring)) i j
      (by simpa only [Matrix.sum_apply, mul_apply] using! z)).2]
  replace ih (s : Letter) := ih (k + 1) (δ := δ + ring_ch q k 1 s) (Λ := fun d => ∑ c, Λ c * (Uj k s).y c d) fun d => .sum fun c => ((h c).mul (gr_y _)).cast (by ring)
  --> ih : ∀ (s : Letter), ∑ t ∈ range n, ∑ w, frob (∑ c, (∑ c_1, Λ c_1 * (Uj (↑k) s).y c_1 c) * ending Uj (Tj 1) (↑(k + 1)) w c) ≤ ∑ t ∈ range n, ∑ a ∈ range (tints (↑(k + 1)) t), share p (↑(k + 1)) (fun d => ∑ c, Λ c * (Uj (↑k) s).y c d) a t
  rw [Nat.cast_succ] at ih
  --> ih : ∀ (s : Letter), ∑ t ∈ range n, ∑ w, frob (∑ c, … * ending Uj (Tj 1) (↑k + 1) w c) ≤ ∑ t ∈ range n, ∑ a ∈ range (tints (↑k + 1) t), share p (↑k + 1) … a t
  rw [sum_range_succ', sum_range_succ', this, show tints k 0 = _ + _ from rfl, sum_range_add, add_comm (∑ _ ∈ range (ring_width ..), _), ← add_assoc]
  --> ⊢ ∑ k_1 ∈ range n, … + ∑ a ∈ range (ring_width q (ZMod.val ↑k)), share p (↑k) Λ a 0 ≤ ∑ k_1 ∈ range n, ∑ a ∈ range (tints (↑k) (k_1 + 1)), share p (↑k) Λ a (k_1 + 1) + ∑ x ∈ range (ring_deep q (ZMod.val ↑k)), share p (↑k) Λ (ring_width q (ZMod.val ↑k) + x) 0 + ∑ x ∈ range (ring_width q (ZMod.val ↑k)), share p (↑k) Λ x 0
  refine add_le_add ?_ le_rfl
  --> ⊢ ∑ k_1 ∈ range n, ∑ w, frob (∑ c, Λ c * ending Uj (Tj 1) (↑k) w c) ≤ ∑ k_1 ∈ range n, ∑ a ∈ range (tints (↑k) (k_1 + 1)), share p (↑k) Λ a (k_1 + 1) + ∑ x ∈ range (ring_deep q (ZMod.val ↑k)), share p (↑k) Λ (ring_width q (ZMod.val ↑k) + x) 0
  have c t (f : (Fin (t + 2) → Letter) → J) := (sum_cons f).trans sum_comm
  --> c : ∀ (t : ℕ) (f : (Fin (t + 2) → Letter) → J), ∑ w, f w = ∑ y, ∑ x, f (Fin.cons y x)
  simp only [c, ending_cons, fun X k s => sum_assoc (X := X) Λ ((Uj k s).y · ·), fun t => show tints k (t + 1) = 1 from rfl, sum_range_one]
  --> ⊢ ∑ x ∈ range n, ∑ x_1, ∑ x_2, frob (∑ d, (∑ c, Λ c * (Uj (↑k) x_1).y c d) * ending Uj (Tj 1) (↑k + 1) x_2 d) ≤ ∑ x ∈ range n, share p (↑k) Λ 0 (x + 1) + …
  grw [sum_comm, ih, sum_comm, share_le, sum_add_distrib, sum_ite_eq', ite_le_sup, sup_eq_left.2 (sum_nonneg fun _ _ => share0)]
noncomputable abbrev cost [Fintype X] (τ : Letter → Matrix X (Ix q) J) (k : Bond) := price Uj τ (lj 1) (Tj 1) k (ring_range q * strip_m q + 1)
theorem cost_le_outs (p k : ℕ) {l δ τ} (h : ∀ s : Letter, Gr l k (δ - ring_ch q k 1 s) (τ s)) (Y : ℕ → ℕ → ℕ → ℕ → Thin q)
    (hY : ∀ (X) [Fintype X] (φ : X → Col) a t, ev φ (Y a · · t) = ∑ s : Letter, τ s * ev φ (Eqs.Xi q p (k : Bond).val s a · · t)) : cost τ k ≤ outs k Y := by
  let Λ c := ∑ s, τ s * (Uj k s).p c
  have y l a t : ev (colX l) (Y (a + 2) · · t) = ∑ c, Λ c * Vj (colX l) p (k + 1) c (a + 2) t := by simp [hY, ev_Xi, ev_G, sum_assoc, Λ, -ZMod.val_natCast]
  have b a t : share p (k + 1) Λ a t ≤ weight (Y (a + 2) · · t) := by simpa only [y] using! sum_ev_le (Y := (Y (a + 2) · · t)) (words t (k + 1)) colX_inj
  have late : (if ring_set q 5 1 = 0 then share p (k + 1) Λ 0 1 else 0) + ∑ a ∈ range (tints (k + 1) 0) with ¬ring_late q (k + 1 : Bond).val a = 0, share p (k + 1) Λ a 0 ≤ weight (Y 3 · · 1) := by
    refine (sum_ev_le (range (tints (k + 1 + 1) 0 * strip_D + tints (k + 1) 0)) (φ := (colX [·])) fun _ _ _ _ e => by simpa using colX_inj e).trans' ?_
    --> ⊢ … ≤ ∑ i ∈ range (tints (↑k + 1 + 1) 0 * strip_D + tints (↑k + 1) 0), frob (ev (colX [i]) fun x1 x2 => Y 3 x1 x2 1)
    rw [sum_range_add, share, sum_words, sum_filter]
    refine add_le_add ?_ (sum_le_sum fun a m => ?_)
    --> ⊢ (if ring_set q 5 1 = 0 then ∑ x ∈ range (tints (↑k + 1 + 1) 0 * strip_D), ∑ l ∈ words 0 (↑k + 1 + 1), frob (∑ c, Λ c * Vj (colX (x :: l)) p (↑k + 1) c (0 + 2) 1) else 0) ≤ ∑ x ∈ range (tints (↑k + 1 + 1) 0 * strip_D), frob (ev (colX [x]) fun x1 x2 => Y 3 x1 x2 1)
    · split_ifs with z
      --> z : ring_set q 5 1 = 0
      --> ⊢ ∑ x ∈ range (tints (↑k + 1 + 1) 0 * strip_D), ∑ l ∈ words 0 (↑k + 1 + 1), frob (∑ c, Λ c * Vj (colX (x :: l)) p (↑k + 1) c (0 + 2) 1) ≤ ∑ x ∈ range (tints (↑k + 1 + 1) 0 * strip_D), frob (ev (colX [x]) fun x1 x2 => Y 3 x1 x2 1)
      exacts [sum_le_sum fun x m => by simp only [words, sum_singleton, y _ 1, V_early z (mem_range.1 m), le_rfl], sum_nonneg fun _ _ => frob_nonneg]
    --> a : ℕ;  m : a ∈ range (tints (↑k + 1) 0)
    --> ⊢ (if … then share p (↑k + 1) Λ a 0 else 0) ≤ frob (ev (colX [tints (↑k + 1 + 1) 0 * strip_D + a]) fun x1 x2 => Y 3 x1 x2 1)
    split_ifs with z
    --> z : ring_late q (ZMod.val (↑k + 1)) a = 0
    --> ⊢ 0 ≤ frob (ev (colX [tints (↑k + 1 + 1) 0 * strip_D + a]) fun x1 x2 => Y 3 x1 x2 1)
    exacts [frob_nonneg, by simp only [share, words, sum_singleton, y _ 1, V_late ⟨a, mem_range.1 m⟩ z, le_rfl]]
  obtain ⟨F, hF, late⟩ : ∃ F : Finset ℕ, (∀ a, a ∈ F ↔ a = 3 ∨ ring_set q 5 1 ≠ 0 ∧ a = 2) ∧
      share p (k + 1) Λ 0 1 + ∑ a ∈ range (tints (k + 1) 0) with ¬ring_late q (k + 1 : Bond).val a = 0, share p (k + 1) Λ a 0 ≤ ∑ a ∈ F, weight (Y a · · 1) := by
    split_ifs at late with z
    --> z : ring_set q 5 1 = 0;  late : share p (↑k + 1) Λ 0 1 + … ≤ weight fun x1 x2 => Y 3 x1 x2 1
    · exact ⟨{3}, by simp [z], by rwa [sum_singleton]⟩
    --> z : ¬ring_set q 5 1 = 0;  late : 0 + … ≤ weight fun x1 x2 => Y 3 x1 x2 1
    · exact ⟨{2, 3}, by simp [z, or_comm], by grw [sum_pair (by decide), ← late, zero_add, b 0]⟩
  obtain ⟨-, le, hn⟩ := (Given.site (k + 1) three_pos).2.2.1
  --> le : max (ring_tints q (ZMod.val ↑(k + 1)) 0) 2 ≤ strip_D;  hn : 2 ≤ ring_range q * strip_m q
  obtain ⟨n, hn⟩ := Nat.exists_eq_add_of_le' hn
  --> n : ℕ;  hn : ring_range q * strip_m q = n + 2
  have st := stages p (n + 2) (k + 1) (δ := δ) (Λ := Λ) fun c => .sum fun s => ((h s).mul (gr_p k)).cast (by ring)
  --> st : ∑ t ∈ range (n + 2), ∑ w, frob (∑ c, Λ c * ending Uj (Tj 1) (↑(k + 1)) w c) ≤ ∑ t ∈ range (n + 2), ∑ a ∈ range (tints (↑(k + 1)) t), share p (↑(k + 1)) Λ a t
  rw [Nat.cast_succ] at le st
  --> le : max (ring_tints q (ZMod.val (↑k + 1)) 0) 2 ≤ strip_D
  --> st : ∑ t ∈ range (n + 2), ∑ w, frob (∑ c, Λ c * ending Uj (Tj 1) (↑k + 1) w c) ≤ ∑ t ∈ range (n + 2), ∑ a ∈ range (tints (↑k + 1) t), share p (↑k + 1) Λ a t
  have e t : {a ∈ range (strip_D + 2) | ring_out q (k + 1 : Bond).val a t = 1} =
      if t = 0 then insert 1 ({a ∈ range (tints (k + 1) 0) | ring_late q (k + 1 : Bond).val a = 0}.image (· + 2)) else if t = 1 then F else {2} := by
    clear * - le hF
    ext (_ | _ | a) <;> rcases t with _ | _ | t <;> simp [ring_out, tints, hF] <;> grind
  have li t (w : Fin (t + 1) → _) : link Uj τ (Tj 1) k w = ∑ c, Λ c * ending Uj (Tj 1) (k + 1) w c := sum_assoc ..
  suffices frob ((∑ t, τ t * (Uj k t).h) * (lj 1 (k + 1))ᵀ) + ∑ w : Fin 0 → _, frob (link Uj τ (Tj 1) k w) ≤ weight (Y 1 · · 0) by
    --> this : frob ((∑ t, τ t * (Uj (↑k) t).h) * (lj 1 (↑k + 1))ᵀ) + ∑ w, frob (link Uj τ (Tj 1) (↑k) w) ≤ weight fun x1 x2 => Y 1 x1 x2 0
    grw [cost, price, sum_range_succ', add_left_comm, this, hn]
    --> ⊢ (∑ k_1 ∈ range (n + 2), ∑ w, frob (link Uj τ (Tj 1) (↑k) w) + weight fun x1 x2 => Y 1 x1 x2 0) ≤ outs (↑k) Y
    simp only [li, outs, e, hn]
    --> ⊢ (∑ x ∈ range (n + 2), ∑ x_1, frob (∑ c, Λ c * ending Uj (Tj 1) (↑k + 1) x_1 c) + weight fun x1 x2 => Y 1 x1 x2 0) ≤ ∑ x ∈ range (n + 2), ∑ x_1 ∈ if x = 0 then insert 1 (image (fun x => x + 2) ({a ∈ range (tints (↑k + 1) 0) | ring_late q (ZMod.val (↑k + 1)) a = 0})) else if x = 1 then F else {2}, weight fun x1 x2 => Y x_1 x1 x2 x
    grw [st]
    --> ⊢ (∑ t ∈ range (n + 2), ∑ a ∈ range (tints (↑k + 1) t), share p (↑k + 1) Λ a t + weight fun x1 x2 => Y 1 x1 x2 0) ≤ …
    simp [sum_range_succ' _ (n + 1), sum_range_succ' _ n, fun t => show tints (k + 1) (t + 1) = 1 from rfl]
    grw [← late, ← b 0, ← sum_le_sum fun a _ => b a 0, ← sum_filter_add_sum_filter_not (range (tints ..)) (ring_late q (k + 1 : Bond).val · = 0)]
    exact le_of_eq (by abel)
  --> ⊢ frob ((∑ t, τ t * (Uj (↑k) t).h) * (lj 1 (↑k + 1))ᵀ) + ∑ w, frob (link Uj τ (Tj 1) (↑k) w) ≤ weight fun x1 x2 => Y 1 x1 x2 0
  refine (ev_le (colR_inj.sumElim (colX_inj.right []) ?_)).trans_eq' ?_
  --> ⊢ ∀ (a : Fin 3 × Ix q) (b : Option Letter × Fin 3 × Ix q), colR a ≠ colX [] b
  · rintro _ ⟨_ | _, _⟩ <;> simp [colR, colX] <;> omega
  --> ⊢ frob (ev (colR ⊕ᵥ colX []) fun x1 x2 => Y 1 x1 x2 0) = …
  trans frob (ev colR (Y 1 · · 0)) + frob (ev (colX []) (Y 1 · · 0))
  --> ⊢ … = frob (ev colR fun x1 x2 => Y 1 x1 x2 0) + frob (ev (colX []) fun x1 x2 => Y 1 x1 x2 0)
  · simp only [frob, ssq, Fintype.sum_sum_type, sum_add_distrib]
    rfl
  --> ⊢ frob (ev colR fun x1 x2 => Y 1 x1 x2 0) + frob (ev (colX []) fun x1 x2 => Y 1 x1 x2 0) = …
  · simp only [hY, ev_Xi fun _ => rfl, V_start one_lt_two]
    --> ⊢ frob (∑ x, τ x * ((Uj (↑k) x).h * Gj colR p (↑k + 1) 1 + ∑ x_1, (Uj (↑k) x).p x_1 * ∑ s, (Uj (↑k + 1) s).q x_1 * ev colR fun x1 x2 => Eqs.X q (ZMod.val (↑k + 1)) (↑s) x1 x2 p)) + frob (∑ x, τ x * ((Uj (↑k) x).h * Gj (colX []) p (↑k + 1) 1 + ∑ x_1, (Uj (↑k) x).p x_1 * ∑ s, (Uj (↑k + 1) s).q x_1 * ev (colX []) fun x1 x2 => Eqs.X q (ZMod.val (↑k + 1)) (↑s) x1 x2 p)) = …
    simp [ev_G, R_colR, R_colX, X_colR, X_colX, link, ending_nil, Matrix.sum_mul, Matrix.mul_assoc]
theorem cost_vstack {ι} [Fintype ι] [Fintype X] (τ : Letter → ι → Matrix X (Ix q) J) : cost (vstack <| τ ·) k = ∑ i, cost (τ · i) k := by
  simp only [cost, price, link, vstack_mul, sum_vstack, frob_vstack, sum_add_distrib, sum_comm (γ := ι)]
theorem cost_var (c : J) (τ : Letter → Mat q J) : cost (c • var ^ n • τ ·) k = var ^ n * cost (c • τ ·) k := by
  simp only [smul_comm c]
  --> ⊢ cost (fun x => var ^ n • c • τ x) k = var ^ n * cost (fun x => c • τ x) k
  simp only [cost, price, link, Matrix.smul_mul, ← smul_sum, frob_vars, mul_add, mul_sum]
omit [Given] in
theorem co_vars (x : ℕ → J) (h : n < 3) : co n (∑ r : Fin 3, var ^ r.1 * x r) = ∑ r ∈ range (n + 1), co (n - r) (x r) := by
  interval_cases n <;> simp [Fin.sum_univ_three, sum_range_succ, var, sq]
theorem smul_vstack {ι} (c : J) (x : ι → Matrix X (Ix q) J) : c • vstack x = vstack (c • x ·) := rfl
theorem pol_zone {u i} (h : i ≤ n) (k : n < 3) : pol (ring_zone q (fam + 1) u n) i = pol u i := by
  interval_cases n <;> interval_cases i <;> simp only [pol, ring_zone] <;> split_ifs <;> simp_all <;> simp [ring_pol]
theorem polarise_eq {u r Y} (k : n < 3) : polarise u Y a (ring_of (fam + 1) (n - r)) (n - r) t =
    let f := ring_of (fam + 1) n; let z := ring_zone q (fam + 1) u n
    if ring_zone q f z (n - r) ≠ 0 then ∑ i ∈ range (n - r + 1), ring_pol q f z i • Y a (ring_of f (n - r - i)) (n - r - i) t else Y a (ring_of (fam + 1) (n - r)) (n - r) t := by
  obtain rfl | z := eq_or_ne n 0
  --> k : 0 < 3
  --> ⊢ polarise u Y a (ring_of (fam + 1) (0 - r)) (0 - r) t = let f := ring_of (fam + 1) 0; let z := ring_zone q (fam + 1) u 0; if ring_zone q f z (0 - r) ≠ 0 then ∑ i ∈ range (0 - r + 1), ring_pol q f z i • Y a (ring_of f (0 - r - i)) (0 - r - i) t else Y a (ring_of (fam + 1) (0 - r)) (0 - r) t
  · simp [polarise, ring_zone, pol, ring_pol, ring_of]
  --> z : n ≠ 0
  simp only [show ring_of (fam + 1) n = fam + 1 from if_neg z, ite_not]
  --> ⊢ … = if ring_zone q (fam + 1) (ring_zone q (fam + 1) u n) (n - r) = 0 then … else ∑ x ∈ range (n - r + 1), ring_pol q (fam + 1) (ring_zone q (fam + 1) u n) x • Y a (ring_of (fam + 1) (n - r - x)) (n - r - x) t
  have e {i} (h : i ∈ range (n - r + 1)) := pol_zone (u := u) ((mem_range_succ_iff.1 h).trans (n.sub_le r)) k
  --> e : ∀ {i : ℕ}, i ∈ range (n - r + 1) → pol (ring_zone q (fam + 1) u n) i = pol u i
  split_ifs with z
  --> z : ring_zone q (fam + 1) (ring_zone q (fam + 1) u n) (n - r) = 0
  --> ⊢ polarise u Y a (ring_of (fam + 1) (n - r)) (n - r) t = Y a (ring_of (fam + 1) (n - r)) (n - r) t
  · refine (sum_eq_single_of_mem 0 (by simp) fun i h l => ?_).trans (by simp [pol, ring_pol, of_of])
    --> i : ℕ;  h : i ∈ range (n - r + 1);  l : i ≠ 0
    --> ⊢ pol u i • Y a (ring_of (ring_of (fam + 1) (n - r)) (n - r - i)) (n - r - i) t = 0
    rw [← e h, ← pol_zone (mem_range_succ_iff.1 h) (by omega), z]
    --> ⊢ pol 0 i • Y a (ring_of (ring_of (fam + 1) (n - r)) (n - r - i)) (n - r - i) t = 0
    simp [pol, ring_pol, l]
  --> z : ¬ring_zone q (fam + 1) (ring_zone q (fam + 1) u n) (n - r) = 0
  --> ⊢ polarise u Y a (ring_of (fam + 1) (n - r)) (n - r) t = ∑ x ∈ range (n - r + 1), ring_pol q (fam + 1) (ring_zone q (fam + 1) u n) x • Y a (ring_of (fam + 1) (n - r - x)) (n - r - x) t
  · exact sum_congr rfl fun i h => by rw [← e h, of_of (Nat.sub_le ..), pol]
theorem sum_halves (p t) (S : Bond → Finset ℕ) (F : ℕ → Bond → ℕ → ℝ) : ∑ k, ∑ a ∈ S k, F p k a =
    ∑ h ∈ range (ring_halves q t), ∑ k, ∑ a ∈ S k with ring_half q a t = (2 * p + h) % 2, F ((2 * p + h) / 2) k a := by
  have := ite_eq_or_eq (q = 2 ∧ t = 0) 2 1
  --> this : (if q = 2 ∧ t = 0 then 2 else 1) = 2 ∨ (if q = 2 ∧ t = 0 then 2 else 1) = 1
  rw [← ring_halves] at this
  --> this : ring_halves q t = 2 ∨ ring_halves q t = 1
  rw [sum_comm (s := range _)]
  --> ⊢ ∑ k, ∑ a ∈ S k, F p k a = ∑ y, ∑ x ∈ range (ring_halves q t), ∑ a ∈ S y with ring_half q a t = (2 * p + x) % 2, F ((2 * p + x) / 2) y a
  refine sum_congr rfl fun k _ => (sum_fiberwise_of_maps_to (g := (ring_half q · t)) (fun a _ => mem_range.2 ?_) _).symm.trans (sum_congr rfl fun h m => ?_)
  --> k : Bond;  x✝¹ : k ∈ univ;  a : ℕ;  x✝ : a ∈ S k  ⊢ ring_half q a t < ring_halves q t
  · unfold ring_half
    --> ⊢ (if a = 1 then ring_halves q t - 1 else 0) < ring_halves q t
    split <;> omega
  --> k : Bond;  x✝ : k ∈ univ;  h : ℕ;  m : h ∈ range (ring_halves q t)
  --> ⊢ ∑ i ∈ S k with ring_half q i t = h, F p k i = ∑ a ∈ S k with ring_half q a t = (2 * p + h) % 2, F ((2 * p + h) / 2) k a
  · rw [mem_range] at m
    --> m : h < ring_halves q t
    rw [show (2 * p + h) % 2 = h by omega, show (2 * p + h) / 2 = p by omega]
theorem cost_le {u} (hu : u < 6) (h : n < 3) : co n (∑ k, cost (seq (pol u) • Tj 0 k ·) k) ≤ co n (Sz u).cost := by
  refine le_trans ?_ ((sum_le_sum fun t m => sum_le_sum fun i l => Given.claims.cost Given.lt fam Given.lt' n h u hu t (mem_range.1 m) i (mem_range.1 l)).trans (co_seq (f := ring_cost Given.luck q fam u) h).ge)
  --> ⊢ … ≤ ∑ i ∈ range (ring_range q * strip_m q), ∑ i_1 ∈ range (ring_halves q i), Eqs.Cost q (2 * ring_set q (fam + 1) n + i_1) (ring_of (fam + 1) n) n (ring_zone q (fam + 1) u n) i
  generalize ring_set _ _ _ = p
  --> p : ℕ
  --> ⊢ … ≤ ∑ i ∈ range (ring_range q * strip_m q), ∑ i_1 ∈ range (ring_halves q i), Eqs.Cost q (2 * p + i_1) (ring_of (fam + 1) n) n (ring_zone q (fam + 1) u n) i
  let Y (k : Bond) (o : Option Letter) r := polarise u (o.elim (Eqs.T4 q p k.val r) (Eqs.T1 q p k.val · r))
  have this k : cost (seq (pol u) • Tj 0 k ·) k ≤ ∑ r : Fin 3, var ^ r.1 * ∑ o, outs k (Y k o r) := by
    obtain ⟨k, rfl⟩ := k.natCast_zmod_surjective
    --> k : ℕ  ⊢ cost (fun x => seq (pol u) • Tj 0 (↑k) x) ↑k ≤ ∑ r, var ^ ↑r * ∑ o, outs (↑k) (Y (↑k) o ↑r)
    unfold Tj weigh
    --> ⊢ cost (fun x => seq (pol u) • vstack fun o => vstack fun r => var ^ ↑r • (up (tj 0 (↑k) x o ↑r) * (1 + gj 0 (↑k + ↑0)))) ↑k ≤ …
    simp only [smul_vstack, cost_vstack, cost_var, mul_sum, sum_comm (γ := Fin 3)]
    --> ⊢ ∑ x, ∑ x_1, var ^ ↑x_1 * cost (fun x_2 => seq (pol u) • (up (tj 0 (↑k) x_2 x ↑x_1) * (1 + gj 0 (↑k + ↑0)))) ↑k ≤ ∑ y, ∑ x, var ^ ↑x * outs (↑k) (Y (↑k) y ↑x)
    refine sum_le_sum fun o _ => sum_le_sum fun r _ => mul_le_mul_of_nonneg_left ?_ var_nonneg
    --> o : Option Letter;  x✝¹ : o ∈ univ;  r : Fin 3;  x✝ : r ∈ univ
    --> ⊢ cost (fun x => seq (pol u) • (up (tj 0 (↑k) x o ↑r) * (1 + gj 0 (↑k + ↑0)))) ↑k ≤ outs (↑k) (Y (↑k) o ↑r)
    obtain ⟨l, δ, T⟩ := gr_T k two_pos o r
    --> l : ℕ;  δ : ℝ
    --> T : ∀ (s : Letter), Gr l (k + 0) (δ - (-1) ^ 0 * ring_ch q k 1 ↑s) (up (tj 0 (↑k) s o ↑r) * (1 + gj 0 (↑k + ↑0)))
    refine cost_le_outs p k (δ := δ) (fun s => (T s).smul fun _ => by ring) _ fun X _ φ a t => (ev_jet φ _ t fun _ => pol u).trans ?_
    --> X : Type;  x✝ : Fintype X;  φ : X → Col;  a t : ℕ
    --> ⊢ ((jet fun x => pol u) • ev φ fun x1 x2 => o.elim (Eqs.T4 q p (↑k).val ↑r) (fun x => Eqs.T1 q p (↑k).val ↑x ↑r) a x1 x2 t) = ∑ s, seq (pol u) • (up (tj 0 (↑k) s o ↑r) * (1 + gj 0 (↑k + ↑0))) * ev φ fun x1 x2 => Eqs.Xi q p (ZMod.val ↑k) (↑s) a x1 x2 t
    simp only [Matrix.smul_mul, ← smul_sum]
    --> ⊢ … = seq (pol u) • ∑ x, up (tj 0 (↑k) x o ↑r) * (1 + gj 0 (↑k + ↑0)) * ev φ fun x1 x2 => Eqs.Xi q p (ZMod.val ↑k) (↑x) a x1 x2 t
    refine congrArg _ ?_
    --> ⊢ (ev φ fun x1 x2 => o.elim (Eqs.T4 q p (↑k).val ↑r) (fun x => Eqs.T1 q p (↑k).val ↑x ↑r) a x1 x2 t) = ∑ x, up (tj 0 (↑k) x o ↑r) * (1 + gj 0 (↑k + ↑0)) * ev φ fun x1 x2 => Eqs.Xi q p (ZMod.val ↑k) (↑x) a x1 x2 t
    generalize (k : Bond) = k
    --> T : ∀ (s : Letter), Gr l (k✝ + 0) (δ - (-1) ^ 0 * ring_ch q k✝ 1 ↑s) (up (tj 0 (↑k✝) s o ↑r) * (1 + gj 0 (↑k✝ + ↑0)))
    --> k : Bond
    --> ⊢ (ev φ fun x1 x2 => o.elim (Eqs.T4 q p (ZMod.val k) ↑r) (fun x => Eqs.T1 q p (ZMod.val k) ↑x ↑r) a x1 x2 t) = ∑ x, up (tj 0 k x o ↑r) * (1 + gj 0 (k + ↑0)) * ev φ fun x1 x2 => Eqs.Xi q p (ZMod.val k) (↑x) a x1 x2 t
    cases o <;> simp only [Option.elim, by_ev (Eqs.T4_eq _ _ _ _ _), by_ev (Eqs.T3_eq _ _ _ _ _), by_ev (Eqs.T2_eq _ _ _ _ _ _), by_ev (Eqs.T1_eq _ _ _ _ _ _),
      by_ev (Eqs.T0_eq _ _ _ _ _), ev_simps] <;> simp [tj, toll, tr, up_mul, Matrix.mul_assoc, sum_up_ite, Matrix.add_mul, Matrix.mul_sum, Dg_eq, at_succ, cf_pack, of_zero]
  grw [co_sum, le_co.1 (this _) n h]
  --> ⊢ ∑ i, co n (∑ r, var ^ ↑r * ∑ o, outs i (Y i o ↑r)) ≤ …
  simp only [fun k => co_vars (fun r => ∑ o, outs k (Y k o r)) h]
  --> ⊢ ∑ x, ∑ r ∈ range (n + 1), co (n - r) (∑ o, outs x (Y x o r)) ≤ …
  simp only [Eqs.Cost_eq, sum_val, at_succ, ← sum_filter, ← filter_filter, outs, co_sum, weight, co_jet ((n.sub_le _).trans_lt h), of_of (n.sub_le _), sum_comm (γ := Option _) (α := ℕ),
    sum_comm (s := range (n + 1)) (α := ℕ), sum_comm (γ := Bond) (t := range _)]
  simp only [Fintype.sum_option, sum_range (n := strip_D), Y, Option.elim, polarise_eq h]
  refine sum_le_sum fun t _ => le_trans ?_ (sum_halves p t _ fun p k a => ∑ r ∈ range (n + 1), let f := ring_of (fam + 1) n; let z := ring_zone q (fam + 1) u n
    if ring_zone q f z (n - r) ≠ 0 then mass (Eqs.T6 q p k.val r a z f (n - r) t) + ∑ s : Letter, mass (Eqs.T5 q p k.val s r a z f (n - r) t)
    else mass (Eqs.T4 q p k.val r a (ring_of (fam + 1) (n - r)) (n - r) t) + ∑ s : Letter, mass (Eqs.T1 q p k.val s r a (ring_of (fam + 1) (n - r)) (n - r) t)).le
  --> t : ℕ;  x✝ : t ∈ range (ring_range q * strip_m q)  ⊢ (long)
  iterate 3 refine sum_le_sum fun _ _ => ?_
  --> x✝⁵ : Bond;  x✝⁴ : x✝⁵ ∈ univ
  --> x✝² : x✝³ ∈ {a ∈ range (strip_D + 2) | ring_out q (ZMod.val (x✝⁵ + 1)) a t = 1}
  --> x✝ : x✝¹ ∈ range (n + 1)  ⊢ (long)
  dsimp only
  split_ifs <;> simp only [Eqs.T5_eq, Eqs.T6_eq, le_rfl]
theorem lap_le {u} : ∑ k, cost (fun s => Dj 2 (k + 1) * ((Mj k s)ᵀ * ej k)) k ≤ (Sz u).lap := le_co.2 fun n h => by
  --> ⊢ co n (∑ k, cost (fun s => Dj 2 (k + 1) * ((Mj k s)ᵀ * ej k)) k) ≤ co n (Sz u).lap
  refine le_trans ?_ ((sum_le_sum fun t m => sum_le_sum fun i l => Given.claims.lap Given.lt fam Given.lt' n h t (mem_range.1 m) i (mem_range.1 l)).trans (co_seq (f := ring_lap Given.luck q fam u) h).ge)
  --> ⊢ … ≤ ∑ i ∈ range (ring_range q * strip_m q), ∑ i_1 ∈ range (ring_halves q i), Eqs.Lap q (2 * ring_set q (fam + 1) n + i_1) (ring_of (fam + 1) n) n i
  generalize ring_set _ _ _ = p
  --> p : ℕ
  --> ⊢ … ≤ ∑ i ∈ range (ring_range q * strip_m q), ∑ i_1 ∈ range (ring_halves q i), Eqs.Lap q (2 * p + i_1) (ring_of (fam + 1) n) n i
  refine (le_co.1 (sum_le_sum (g := fun k => outs k (Eqs.L2 q p k.val)) fun k _ => ?_) n h).trans_eq ?_
  --> k : Bond;  x✝ : k ∈ univ
  --> ⊢ cost (fun s => Dj 2 (k + 1) * ((Mj k s)ᵀ * ej k)) k ≤ outs k (Eqs.L2 q p (ZMod.val k))
  · obtain ⟨k, rfl⟩ := k.natCast_zmod_surjective
    --> k : ℕ;  x✝ : ↑k ∈ univ
    --> ⊢ cost (fun s => Dj 2 (↑k + 1) * ((Mj (↑k) s)ᵀ * ej ↑k)) ↑k ≤ outs (↑k) (Eqs.L2 q p (↑k).val)
    rw [← Nat.cast_add_one]
    --> ⊢ cost (fun s => Dj 2 ↑(k + 1) * ((Mj (↑k) s)ᵀ * ej ↑k)) ↑k ≤ outs (↑k) (Eqs.L2 q p (↑k).val)
    refine cost_le_outs p k (δ := 0) (fun s => (Gr.dg.mul ((gr_M k s).T.mul (gr_e k))).cast) _ fun X _ φ a t => ?_
    --> X : Type;  x✝ : Fintype X;  φ : X → Col;  a t : ℕ
    --> ⊢ (ev φ fun x1 x2 => Eqs.L2 q p (↑k).val a x1 x2 t) = ∑ s, up (diagonal (dg 2 (ZMod.val ↑(k + 1)))) * ((Mj (↑k) s)ᵀ * ej ↑k) * ev φ fun x1 x2 => Eqs.Xi q p (ZMod.val ↑k) (↑s) a x1 x2 t
    simp only [by_ev (Eqs.L2_eq _ _ _ _), by_ev (Eqs.L1_eq _ _ _ _), by_ev (Eqs.L0_eq _ _ _ _ _), ev_simps, Matrix.mul_assoc, Matrix.mul_sum, Dg_eq, at_succ, Nat.cast_succ]
  --> ⊢ co n (∑ i, outs i (Eqs.L2 q p (ZMod.val i))) = …
  · simp only [Eqs.Lap_eq, sum_val, at_succ, ← sum_filter, ← filter_filter, outs, co_sum, weight, co_jet h, sum_comm (γ := Bond) (t := range _)]
    exact sum_congr rfl fun t _ => sum_halves p t _ fun p k a => mass (Eqs.L2 q p k.val a (ring_of (fam + 1) n) n t)
end
end Neel.Ring
end
section -- Loop.Weights
namespace Neel.Ring
run_prune
open Matrix Jet Numerics
open Finset hiding sum_cons
open Eng (Ix Mat)
open Vm (Thin mass turn)
noncomputable section
open Given (q fam)
variable [Given] {X : Type} {φ : X → Col} {n t u v : ℕ} {b : Bond} {Y : ℕ → ℕ → Thin q}
attribute [local irreducible] frob
theorem Gr.factor {δ A} (h : Gr n t δ A) (v) : (Dj v t * Aᵀ)ᵀ * up (diagonal (Ring.dg v (t : Bond).val)⁻¹) = A := by
  rw [transpose_mul, up_transpose, diagonal_transpose, mul_assoc, ← up_mul, diagonal_mul_diagonal, ← Pi.mul_def, dg_inv]
  --> ⊢ Aᵀᵀ * up (diagonal (Ring.dg 0 (ZMod.val ↑t))) = A
  exact h.right
theorem ev_Y (h : u % 3 ≠ 2) : ev (named 0) (Eqs.Y q · · u) = 1 := cf_ext fun n k => by
  --> ⊢ cf n (ev (named 0) fun x1 x2 => Eqs.Y q x1 x2 u) = cf n 1
  rw [cf_ev _ _ k, show (1 : Mat q J) = up 1 by simp [up], cf_up, Eqs.Y_eq, if_neg h, sel_named]
  --> ⊢ (if n = 0 then Eqs.Z q 0 0 0 (100 + u) 0 else 0) [0] = if n = 0 then 1 else 0
  split_ifs <;> simp [Z_apply]
theorem ev_Y' (h : u % 3 = 2) : ev colR (Eqs.Y q · · u) = (lj 1 0)ᵀ := by simpa [Eqs.Y_eq, h] using R_colR (k := 0)
theorem ev_Y1 : ev φ (Eqs.Y1 q v n · · u) = up (Eqs.w q v 0 n) * (1 + gj v 0) * ev φ (Eqs.Y q · · u) := by
  simp only [by_ev (Eqs.Y1_eq _ _ _), by_ev (Eqs.Y0_eq _ _), ev_simps, Matrix.add_mul, mul_one_add, Matrix.mul_assoc, gj, ZMod.val_zero]
theorem ev_Y3 : ev φ (Eqs.Y3 q v · · u) = (if v = 2 then ej 0 else (aj v)ᵀ * aj v)ᵀ * ev φ (Eqs.Y q · · u) := by
  simp only [by_ev (Eqs.Y3_eq _ _), by_ev (Eqs.Y2_eq _ _), ev_simps, ev_Y1]
  --> ⊢ (if v = 2 then (pack (Eqs.e q 0))ᵀ * ev φ fun x1 x2 => Eqs.Y q x1 x2 u else up (Eqs.w q v 0 0)ᵀ * (up (Eqs.w q v 0 0) * (1 + gj v 0) * ev φ fun x1 x2 => Eqs.Y q x1 x2 u) + (pack (Eqs.g q v 0))ᵀ * (up (Eqs.w q v 0 0)ᵀ * (up (Eqs.w q v 0 0) * (1 + gj v 0) * ev φ fun x1 x2 => Eqs.Y q x1 x2 u))) = …
  split_ifs <;> simp only [ej, gj, aj, ZMod.val_zero, transpose_mul, transpose_transpose, Matrix.mul_assoc]
  --> h✝ : ¬v = 2
  --> ⊢ up (Eqs.w q v 0 0)ᵀ * (up (Eqs.w q v 0 0) * ((1 + pack (Eqs.g q v 0)) * ev φ fun x1 x2 => Eqs.Y q x1 x2 u)) + (pack (Eqs.g q v 0))ᵀ * (up (Eqs.w q v 0 0)ᵀ * (up (Eqs.w q v 0 0) * ((1 + pack (Eqs.g q v 0)) * ev φ fun x1 x2 => Eqs.Y q x1 x2 u))) = (1 + pack (Eqs.g q v 0))ᵀ * ((up (Eqs.w q v 0 0))ᵀ * (up (Eqs.w q v 0 0) * ((1 + pack (Eqs.g q v 0)) * ev φ fun x1 x2 => Eqs.Y q x1 x2 u)))
  rw [transpose_add, Matrix.add_mul 1ᵀ, transpose_one, Matrix.one_mul, up_transpose]
theorem size_le (h : u < 5) {x : ℕ → J} (k : ∀ k, x k ≤ weight (Eqs.Out q k · · u)) :
    ∑ k ∈ range (if u < 2 then strip_m q else if u = 2 then 1 else if u = 3 then 3 else 2), x k ≤ jet (sys_Size Given.luck q · · u) :=
  (sum_le_sum fun i _ => k i).trans (le_co.2 fun n k => by
    --> ⊢ co n (∑ i ∈ range (if u < 2 then strip_m q else if u = 2 then 1 else if u = 3 then 3 else 2), weight fun x1 x2 => Eqs.Out q i x1 x2 u) ≤ co n (jet fun x1 x2 => sys_Size Given.luck q x1 x2 u)
    grw [co_jet k, ← Given.claims.size Given.lt fam Given.lt' n k u (by omega), Eqs.Size_eq, co_sum]
    --> ⊢ ∑ i ∈ …, co n (weight fun x1 x2 => Eqs.Out q i x1 x2 u) ≤ ∑ k ∈ range (if u < 2 then strip_m q else if u = 2 then 1 else if u = 3 then 3 else if u = 4 then 2 else n + 1), mass (Eqs.Out q k (ring_of (fam + 1) n) n u)
    exact (sum_congr (by interval_cases u <;> rfl) fun _ _ => co_jet k).le)
theorem size_le' (h : u < 2) : ∑ k : Bond, frob (ev colR (Eqs.Out q k.val · · u)) ≤ jet (sys_Size Given.luck q · · u) := by
  simpa only [if_pos h, sum_val] using size_le (u := u) (by omega) fun _ => ev_le colR_inj
theorem size_one [Fintype X] (i : φ.Injective) (u) (h : 2 ≤ u ∧ u < 5) (k : v < if u = 2 then 1 else if u = 3 then 3 else 2) :
    frob (ev φ (Eqs.Out q v · · u)) ≤ jet (sys_Size Given.luck q · · u) :=
  (size_le h.2 fun k => ev_le (Y := (Eqs.Out q k · · u)) i).trans'
    (single_le_sum (f := fun k => frob (ev φ (Eqs.Out q k · · u))) (fun _ _ => frob_nonneg) (mem_range.2 (by rwa [if_neg h.1.not_gt])))
theorem near_le (h : v < 3) : frob ((if v = 2 then ej 0 else (aj v)ᵀ * aj v) - up (diagonal (dg 1 0))) ≤ (Sz u).near := by
  refine (size_one (φ := named 0) (Prod.mk_right_injective _) 3 (by omega) h).trans_eq' ?_
  --> ⊢ frob (ev (named 0) fun x1 x2 => Eqs.Out q v x1 x2 3) = …
  simp [Eqs.Out_eq, ev_sub, ev_up, ev_Y3, ev_Y, Dg_eq, ← frob_transpose (ite _ _ _ - _)]
theorem A_le (h : v < 2) : frob (aj v) ≤ (Sz u).A := by
  simpa [Eqs.Out_eq, ev_Y1, ev_Y] using! size_one (φ := named 0) (Prod.mk_right_injective _) 4 (by omega) h
theorem P_le : frob (lj 0 0 * (lj 1 0)ᵀ) ≤ (Sz u).P := le_co.2 fun n h => by
  --> ⊢ co n (frob (lj 0 0 * (lj 1 0)ᵀ)) ≤ co n (Sz u).P
  refine le_trans ?_ ((Given.claims.size Given.lt fam Given.lt' n h 5 (by omega)).trans (co_seq (f := ring_P Given.luck q fam u) h).ge)
  --> ⊢ co n (frob (lj 0 0 * (lj 1 0)ᵀ)) ≤ Eqs.Size q (ring_of (fam + 1) n) n 5
  rw [lj, frob_weigh, wt, co_vars (fun r => frob (up (Eqs.w q 0 _ r) * _)) h, Eqs.Size_eq]
  --> ⊢ ∑ r ∈ range (n + 1), co (n - r) (frob (up (Eqs.w q 0 (ZMod.val 0) r) * ((1 + gj 0 0) * (lj 1 0)ᵀ))) ≤ ∑ k ∈ range (if 5 < 2 then strip_m q else if 5 = 2 then 1 else if 5 = 3 then 3 else if 5 = 4 then 2 else n + 1), mass (Eqs.Out q k (ring_of (fam + 1) n) n 5)
  refine sum_le_sum fun r _ => ?_
  --> r : ℕ;  x✝ : r ∈ range (n + 1)  ⊢ … ≤ mass (Eqs.Out q r (ring_of (fam + 1) n) n 5)
  have k := (n.sub_le r).trans_lt h
  --> k : n - r < 3
  simpa [Eqs.Out_eq, of_of, weight, co_jet k, ev_Y1, ev_Y', Matrix.mul_assoc] using le_co.1 (ev_le colR_inj (Y := (Eqs.Y1 q 0 r · · 5))) _ k
noncomputable def γj (k : Bond) := Dj (ring_pre 0) (k + 1) * (Γj k * gi 0 (k + 1))ᵀ
theorem defect_le : ∑ k : Bond, frob (γj k * (lj 1 (k + 1))ᵀ) ≤ (Sz u).defect := by
  refine (size_le' two_pos).trans_eq' (sum_congr rfl fun k _ => congrArg _ ?_)
  --> k : Bond;  x✝ : k ∈ univ
  --> ⊢ (ev colR fun x1 x2 => Eqs.Out q (ZMod.val k) x1 x2 0) = γj k * (lj 1 (k + 1))ᵀ
  have : ev colR (Eqs.D1 q · · k.val) = (Γj k)ᵀ * (lj 1 (k + 1))ᵀ := by
    simp only [by_ev (Eqs.D1_eq _), by_ev (Eqs.D0_eq _ _), by_ev (Eqs.MG_eq _ _ _ _), ev_simps, at_succ, ev_G, if_true, R_colR, Γj, transpose_sub,
      transpose_sum, transpose_mul, transpose_transpose, Matrix.sub_mul, Matrix.sum_mul, Matrix.mul_assoc]
  simp only [Eqs.Out_eq, ↓reduceIte, by_ev (Eqs.D3_eq _), by_ev (Eqs.D2_eq _), ev_simps, at_succ, this]
  --> ⊢ up (Eqs.Dg q (ring_pre 0) (ZMod.val (k + 1))) * ((Γj k)ᵀ * (lj 1 (k + 1))ᵀ - (pack (Eqs.g q 0 (ZMod.val (k + 1))))ᵀ * ((Γj k)ᵀ * (lj 1 (k + 1))ᵀ - (pack (Eqs.g q 0 (ZMod.val (k + 1))))ᵀ * ((Γj k)ᵀ * (lj 1 (k + 1))ᵀ))) = γj k * (lj 1 (k + 1))ᵀ
  simp [γj, gi, Dg_eq, Matrix.mul_assoc, Matrix.sub_mul, Matrix.mul_sub]
noncomputable def base (b r : ℕ) := diagonal fun i => √(dg (ring_floor r) b i)
theorem base_sq : (base t n)ᵀ * base t n = Eqs.Dg q (ring_floor n) t := by
  simpa [base, Dg_eq] using fun i => Real.mul_self_sqrt (x := dg _ _ i) (ite_nonneg d_pos.le le_rfl)
theorem le_diag [Fintype X] {y : Matrix (Ix q) X J} {d : Ix q → ℝ} (h : ∀ i : Ix q, ring_bond q i.1 = t → 1 ≤ (d i * ring_d q v i.1 i.2) ^ 2) :
    frob (up (diagonal (dg v t)⁻¹) * y) ≤ frob (up (diagonal d) * y) := by
  simp only [le_co, co_frob, cf_up_mul, fr_mul]
  --> ⊢ ∀ n < 3, ∑ j, sz (diagonal (dg v t)⁻¹ *ᵥ (cf n y)ᵀ j) ≤ ∑ j, sz (diagonal d *ᵥ (cf n y)ᵀ j)
  refine fun n _ => sum_le_sum fun _ _ => sum_le_sum fun i _ => ?_
  --> n : ℕ;  x✝³ : n < 3;  x✝² : X;  x✝¹ : x✝² ∈ univ;  i : Ix q;  x✝ : i ∈ univ
  --> ⊢ (diagonal (dg v t)⁻¹ *ᵥ (cf n y)ᵀ x✝²) i ^ 2 ≤ (diagonal d *ᵥ (cf n y)ᵀ x✝²) i ^ 2
  simp only [mulVec_diagonal, mul_pow, Pi.inv_apply, dg, inv_pow] at h ⊢
  --> h : ∀ (i : Ix q), ring_bond q ↑i.fst = t → 1 ≤ d i ^ 2 * ring_d q v ↑i.fst ↑i.snd ^ 2
  --> ⊢ ((if ring_bond q ↑i.fst = t then ring_d q v ↑i.fst ↑i.snd else 0) ^ 2)⁻¹ * (cf n y)ᵀ x✝² i ^ 2 ≤ d i ^ 2 * (cf n y)ᵀ x✝² i ^ 2
  refine mul_le_mul_of_nonneg_right ?_ (sq_nonneg _)
  --> ⊢ ((if ring_bond q ↑i.fst = t then ring_d q v ↑i.fst ↑i.snd else 0) ^ 2)⁻¹ ≤ d i ^ 2
  split_ifs with k
  --> k : ring_bond q ↑i.fst = t  ⊢ (ring_d q v ↑i.fst ↑i.snd ^ 2)⁻¹ ≤ d i ^ 2
  exacts [(inv_le_iff_one_le_mul₀ (pow_pos d_pos 2)).2 (h i k), by simp [sq_nonneg]]
theorem dual_copy (k : Bond) (r) : co 0 (frob (up (diagonal (dg 3 k.val)) * (lj 1 k)ᵀ)) ≤ Vm.mass (Eqs.P5 q k.val r) := by
  refine (le_co.1 (ev_le (φ := named r) (Y := fun _ _ => Eqs.P5 q k.val r) (Prod.mk_right_injective _)) 0 three_pos).trans_eq' ?_
  --> ⊢ co 0 (frob (ev (named r) fun x x_1 => Eqs.P5 q (ZMod.val k) r)) = …
  rw [← frob_transpose (_ * _), transpose_mul, transpose_transpose, lj, frob_weigh, wt, co_vars (fun r => frob (up (Eqs.w q 1 _ r) * _)) three_pos,
    sum_range_one, ← frob_transpose (_ * _), co_frob, co_frob, cf_ev _ _ three_pos]
  --> ⊢ fr (sel (named r) (Eqs.P5 q (ZMod.val k) r)) = fr (cf (0 - 0) (up (Eqs.w q 1 (ZMod.val k) 0) * ((1 + gj 1 k) * (up (diagonal (dg 3 (ZMod.val k))))ᵀ))ᵀ)
  refine congrArg _ (?_ : Eqs.P5 q k.val r [r] = _)
  --> ⊢ (Eqs.P5 q (ZMod.val k) r) [r] = cf (0 - 0) …
  simp [Eqs.P5_eq, Eqs.P4_eq, Z_apply, Dg_eq, g_zero, show cf 0 (1 : Mat q J) = 1 from Matrix.map_one _ rfl rfl]
theorem dual_le : ∑ k : Bond, frob (up (diagonal (dg 2 k.val)⁻¹) * (lj 1 k)ᵀ) ≤ (Sz u).dual := by
  refine (sum_le_sum fun (k : Bond) _ => le_diag (d := dg 3 k.val) fun i h => one_le_pow₀ (by rw [dg, if_pos h, mul_comm]; exact (Given.state i).2.1)).trans
    (le_co.2 fun n h => le_trans ?_ (co_seq (f := ring_dual Given.luck q fam u) h).ge)
  --> n : ℕ;  h : n < 3
  --> ⊢ co n (∑ i, frob (up (diagonal (dg 3 (ZMod.val i))) * (lj 1 i)ᵀ)) ≤ ring_dual Given.luck q fam u n
  rw [ring_dual]
  --> ⊢ … ≤ if n = 0 then sys_Fix Given.luck q 4 / 32 else sys_Size Given.luck q (ring_of (fam + 1) n) n 1
  split_ifs with z
  --> z : n = 0
  --> ⊢ co n (∑ i, frob (up (diagonal (dg 3 (ZMod.val i))) * (lj 1 i)ᵀ)) ≤ sys_Fix Given.luck q 4 / 32
  · grw [← Given.claims.fix Given.lt 4 (by omega), Eqs.Fix_eq, if_neg (by omega), z, co_sum]
    --> ⊢ ∑ i, co 0 (frob …) ≤ (∑ r ∈ range 32, ∑ k ∈ range (strip_m q), mass (Eqs.P5 q k r)) / 32
    simp only [sum_val]
    --> ⊢ … ≤ (∑ x ∈ range 32, ∑ k, mass (Eqs.P5 q (ZMod.val k) x)) / 32
    grw [← dual_copy]
    --> ⊢ … ≤ (∑ x ∈ range 32, ∑ k, co 0 (frob (up (diagonal (dg 3 (ZMod.val k))) * (lj 1 k)ᵀ))) / 32
    simp
  --> z : ¬n = 0
  --> ⊢ co n (∑ i, frob (up (diagonal (dg 3 (ZMod.val i))) * (lj 1 i)ᵀ)) ≤ sys_Size Given.luck q (ring_of (fam + 1) n) n 1
  · refine (le_co.1 ((size_le' one_lt_two).trans_eq' ?_) n h).trans_eq (co_jet h)
    --> ⊢ ∑ k, frob (ev colR fun x1 x2 => Eqs.Out q (ZMod.val k) x1 x2 1) = ∑ i, …
    simp only [Eqs.Out_eq, one_ne_zero, ↓reduceIte, ev_up, R_colR, Dg_eq]
theorem le_base [Fintype X] {y : Matrix (Ix q) X J} : wt (fun r => diagonal (dg (ring_pre r) t)⁻¹) y ≤ wt (base t) y :=
  sum_le_sum fun r _ => mul_le_mul_of_nonneg_left (le_diag fun i h => by
    --> ⊢ 1 ≤ (√(dg (ring_floor ↑r) t i) * ring_d q (ring_pre ↑r) ↑i.fst ↑i.snd) ^ 2
    rw [dg, if_pos h, mul_pow, Real.sq_sqrt d_pos.le]
    --> ⊢ 1 ≤ ring_d q (ring_floor ↑r) ↑i.fst ↑i.snd * ring_d q (ring_pre ↑r) ↑i.fst ↑i.snd ^ 2
    exact Given.check.2.2.2.1 q Given.lt r r.2 _ i.1.2 _ i.2.2) var_nonneg
variable (hv : v < 2)
include hv
theorem gi_mul : gi v b * (1 + gj v b) = 1 := by
  simp only [gi, mul_sub, sub_mul, mul_add, mul_one, one_mul, mul_assoc, g_cube hv]
  --> ⊢ 1 - (gj v b - gj v b * gj v b) + (gj v b - (gj v b * gj v b - 0)) = 1
  abel
theorem Gr.gi {δ A} (h : Gr n t δ A) : Gr n t δ (A * gi v t) := by
  have g := gr_g t hv
  --> g : Gr t t 0 (gj v ↑t)
  simpa only [Ring.gi, mul_sub, mul_one] using h.sub ((h.mul₀ g).sub (h.mul₀ (g.mul₀ g)))
theorem N_zero {s} : cf 0 (Nj v b s) = turn v (Eqs.M q b.val s 0 0) := by
  simp [Nj, gi, mul_sub, add_mul, cf_mul, g_zero hv, cf_tr]
  --> ⊢ turn v (cf 0 (Mj b s)) = turn v (Eqs.M q (ZMod.val b) (↑s) 0 0)
  rfl
theorem ev_B5 : ev φ (Eqs.B5 q v b.val (fam + 1) · · t) = slack (Sz u).κ (ring_eps q (fam + 1)) (Eqs.w q v (b + v).val) (Eqs.w q v (b + (1 - v : ℕ)).val)
    (base (b + (1 - v : ℕ)).val) (Nj v b) (ev φ (Eqs.A0 q v b.val (fam + 1) · · t)) := by
  generalize hy : ev φ (Eqs.A0 q v b.val (fam + 1) · · t) = y
  --> y : Matrix (Ix q) X J;  hy : (ev φ fun x1 x2 => Eqs.A0 q v (ZMod.val b) (fam + 1) x1 x2 t) = y
  --> ⊢ … = slack (Sz u).κ (ring_eps q (fam + 1)) (Eqs.w q v (ZMod.val (b + ↑v))) … (base (ZMod.val (b + ↑(1 - v)))) (Nj v b) y
  have a (s : Letter) : ev φ (Eqs.A4 q v b.val (fam + 1) s · · t) = Nj v b s * y := by
    simp only [by_ev (Eqs.A4_eq _ _ _ _ _), by_ev (Eqs.A3_eq _ _ _ _ _), by_ev (Eqs.A2_eq _ _ _ _), by_ev (Eqs.A1_eq _ _ _ _), ev_simps, hy, at_add, Nj, gi,
      ↓Matrix.mul_assoc, Matrix.sub_mul, Matrix.add_mul, Matrix.one_mul]
  have c (s : Letter) : ev φ (Eqs.A5 q v b.val (fam + 1) s · · t) = rest (Nj v b s) * y := cf_ext fun n h => by
    --> s : Letter;  n : ℕ;  h : n < 3
    --> ⊢ cf n (ev φ fun x1 x2 => Eqs.A5 q v (ZMod.val b) (fam + 1) (↑s) x1 x2 t) = cf n (rest (Nj v b s) * y)
    rw [cf_ev _ _ h, Eqs.A5_eq]
    --> ⊢ sel φ (if n = 0 then 0 else Eqs.A4 q v (ZMod.val b) (fam + 1) (↑s) (ring_of (fam + 1) n) n t - turn v (Eqs.M q (ZMod.val b) (↑s) 0 0) • Eqs.A0 q v (ZMod.val b) (fam + 1) (ring_of (fam + 1) n) n t) = cf n (rest (Nj v b s) * y)
    split_ifs with z
    --> z : n = 0  ⊢ sel φ 0 = cf n (rest (Nj v b s) * y)
    · simp [z, cf_mul, rest, cf_up]; /-> ⊢ sel φ 0 = 0 -/ rfl
    --> z : ¬n = 0  ⊢ sel φ (… - …) = cf n (rest (Nj v b s) * y)
    · rw [rest, Matrix.sub_mul, ← a, N_zero hv, ← hy, cf_sub, cf_up_mul, cf_ev _ _ h, cf_ev _ _ h]; /-> ⊢ … = sel φ (Eqs.A4 q v (ZMod.val b) (fam + 1) (↑s) (ring_of (fam + 1) n) n t) - turn v (Eqs.M q (ZMod.val b) (↑s) 0 0) * sel φ (Eqs.A0 q v (ZMod.val b) (fam + 1) (ring_of (fam + 1) n) n t) -/ rfl
  have d (s : Letter) : ev φ (fun _ n => Eqs.A7 q v b.val (fam + 1) s n t) = (ring_eps q (fam + 1))⁻¹ • rev (Eqs.w q v (b + v).val) (rest (Nj v b s) * y) :=
    cf_ext fun n h => by simp (disch := omega) [← c, cf_ev, rev, Eqs.A7_eq, Eqs.A6_eq, sel_mul, sel_smul, at_add]
  --> d : ∀ (s : Letter), (ev φ fun x n => Eqs.A7 q v (ZMod.val b) (fam + 1) (↑s) n t) = (ring_eps q (fam + 1))⁻¹ • rev (Eqs.w q v (ZMod.val (b + ↑v))) (rest (Nj v b s) * y)
  have e (s : Letter) : ev φ (fun _ n => (Eqs.w q v (b + v).val n)ᵀ • Eqs.A6 q v b.val (fam + 1) s 0 n t) = rev (Eqs.w q v (b + v).val) (Nj v b s * y) :=
    cf_ext fun n h => by simp (disch := omega) [← a, cf_ev, rev, Eqs.A6_eq, sel_mul, at_add]
  --> e : ∀ (s : Letter), (ev φ fun x n => (Eqs.w q v (ZMod.val (b + ↑v)) n)ᵀ • Eqs.A6 q v (ZMod.val b) (fam + 1) (↑s) 0 n t) = rev (Eqs.w q v (ZMod.val (b + ↑v))) (Nj v b s * y)
  simp only [by_ev (Eqs.B5_eq _ _ _ _), by_ev (Eqs.B4_eq _ _ _ _), by_ev (Eqs.B3_eq _ _ _ _), by_ev (Eqs.B2_eq _ _ _ _ _), by_ev (Eqs.B1_eq _ _ _ _ _), ev_simps, at_add, d, e]
  rw [sub_add, slack]
  refine congrArg₂ _ (cf_ext fun n h => ?_) ?_
  --> n : ℕ;  h : n < 3  ⊢ (long)
  · simp (disch := omega) [← hy, rev, ← Matrix.mul_assoc (base _ _)ᵀ, base_sq, cf_ev, co_seq, Eqs.B0_eq, sel_sum, sel_mul, sel_smul, at_add, ring_kap, -Nat.cast_sub]
  simp only [Matrix.mul_sum, ← sum_sub_distrib]
  refine sum_congr rfl fun s _ => ?_
  --> s : Fin strip_D;  x✝ : s ∈ univ  ⊢ (long)
  rw [← Matrix.mul_smul]
  generalize rev _ (Nj v b s * y) = x, (ring_eps q (fam + 1))⁻¹ • rev _ (rest (Nj v b s) * y) = z
  --> x z : Matrix (Ix q) X J  ⊢ (long)
  rw [rest, transpose_sub, Matrix.sub_mul, ← add_sub_assoc, ← Matrix.mul_add, N_zero hv, turn_succ, show tr (v + 1) (Mj b s) = (tr v (Mj b s))ᵀ by interval_cases v <;> rfl]
  simp only [Nj, gi, transpose_mul, transpose_sub, transpose_add, transpose_one, up_transpose, Matrix.mul_assoc]
  simp only [Matrix.sub_mul, Matrix.mul_sub, Matrix.mul_assoc, Matrix.add_mul, Matrix.one_mul]
theorem stores (k : Bond) : Stores (Sz u).κ (Sz u).ε (tr v <| Mj k ·) (lj v (k + v)) (lj v (k + (1 - v : ℕ))) (Tj v k) ∧
    Le (up (diagonal (dg (ring_pre 0) (k + (1 - v : ℕ)).val)⁻¹) * (1 + gj v (k + (1 - v : ℕ)))) (Sz u).κ (lj v (k + (1 - v : ℕ))) := by
  have ⟨a, b⟩ : (∀ s, Nj v k s * Dj 0 (k + (1 - v : ℕ)) = Nj v k s) ∧ ∀ r : Fin 3, let w := Eqs.w q v (k + (1 - v : ℕ)).val r; w * diagonal (dg 0 (k + (1 - v : ℕ)).val) = w := by
    obtain ⟨k, rfl⟩ := k.natCast_zmod_surjective
    --> k : ℕ
    --> ⊢ (∀ (s : Letter), Nj v (↑k) s * Dj 0 (↑k + ↑(1 - v)) = Nj v (↑k) s) ∧ ∀ (r : Fin 3), let w := Eqs.w q v (ZMod.val (↑k + ↑(1 - v))) ↑r; w * diagonal (dg 0 (ZMod.val (↑k + ↑(1 - v)))) = w
    simp only [Nj, ← Nat.cast_add, one_add_mul]
    --> ⊢ (∀ (s : Letter), (tr v (Mj (↑k) s) + gj v ↑(k + v) * tr v (Mj (↑k) s)) * gi v ↑(k + (1 - v)) * Dj 0 ↑(k + (1 - v)) = (tr v (Mj (↑k) s) + gj v ↑(k + v) * tr v (Mj (↑k) s)) * gi v ↑(k + (1 - v))) ∧ ∀ (r : Fin 3), Eqs.w q v (ZMod.val ↑(k + (1 - v))) ↑r * diagonal (dg 0 (ZMod.val ↑(k + (1 - v)))) = Eqs.w q v (ZMod.val ↑(k + (1 - v))) ↑r
    exact ⟨fun s => (((gr_tr k hv s).add ((gr_g _ hv).mul (gr_tr k hv s)).cast).gi hv).right, fun r => cf_mul_up.symm.trans (congrArg (cf 0) (gr_w _ hv r).right)⟩
  suffices h : Slack (Sz u).κ (ring_eps q (fam + 1)) (Eqs.w q v (k + v).val) (Eqs.w q v (k + (1 - v : ℕ)).val) (fun r => dg (ring_pre r) (k + (1 - v : ℕ)).val) (Nj v k) from
    ⟨h.stores (fun _ => dg_inv) a Given.family.2.1 (fun s => by rw [Nj, mul_assoc, gi_mul hv, mul_one]) fun s => by rw [N_zero hv, cf_tr]; rfl, h.le Given.family.2.1⟩
  --> ⊢ Slack (Sz u).κ (ring_eps q (fam + 1)) (Eqs.w q v (ZMod.val (k + ↑v))) (Eqs.w q v (ZMod.val (k + ↑(1 - v)))) (fun r => dg (ring_pre r) (ZMod.val (k + ↑(1 - v)))) (Nj v k)
  refine fun X _ y => le_base.trans <| Slack.of_test (fun r => dg_inv (v := ring_cond r)) a b (fun r => by simp +contextual [base, dg_zero, dg.eq_1 (ring_floor _), apply_ite Real.sqrt])
    (c := fun t => ring_xs q 0 (fam + 1) 0 (t + 2)) (fun m t => ev (named m) (Eqs.It q v k.val (fam + 1) · · t))
    (n := ring_steps q 0 (fam + 1) 0) (fun m t n h => ?_) (fun m n => ?_) (Given.small.1.trans_le' ?_) y
  --> X : Type;  x✝ : Fintype X;  y : Matrix (Ix q) X J;  m : Fin 3;  t n : ℕ;  h : n < 3  ⊢ (long)
  · rw [show mk _ = ev (named m) (Eqs.A0 q v k.val (fam + 1) · · t) by simp only [Eqs.A0_eq, Eqs.Ic_eq, Dg_eq, at_add]; rfl, ← ev_B5 hv, cf_ev _ _ h, cf_ev _ _ h,
      cf_ev _ _ (by omega), Eqs.It_eq, if_neg t.succ_ne_zero, Dg_eq, at_add]
    rfl
  --> X : Type;  x✝ : Fintype X;  y : Matrix (Ix q) X J;  m n : Fin 3
  --> ⊢ cf (↑n) (ev (named ↑m) fun x1 x2 => Eqs.It q v (ZMod.val k) (fam + 1) x1 x2 0) = if n = m then diagonal (dg 0 (ZMod.val (k + ↑(1 - v)))) else 0
  · rw [cf_ev _ _ n.2, Eqs.It_eq]
    simp [sel_named, Z_apply, Dg_eq, at_add, Fin.val_inj]
  --> X : Type;  x✝ : Fintype X;  y : Matrix (Ix q) X J
  --> ⊢ ∑ i ∈ range 3, ∑ m, fr (cf i (ev (named ↑m) fun x1 x2 => Eqs.It q v (ZMod.val k) (fam + 1) x1 x2 (ring_steps q 0 (fam + 1) 0))) ≤ sys_Slack Given.luck q (fam + 1)
  · refine (sum_le_sum fun n _ => ?_).trans (pick (pick (Eqs.Slack_eq .. ▸ Given.claims.slack Given.lt fam Given.lt') hv) k.val_lt)
    --> n : ℕ;  x✝ : n ∈ range 3
    --> ⊢ ∑ m, fr (cf n …) ≤ mass (Eqs.It q v (ZMod.val k) (fam + 1) (ring_of (fam + 1) n) n (ring_steps q 0 (fam + 1) 0))
    simpa [cf_ev _ _ (mem_range.1 ‹_›), Fin.sum_univ_three, add_assoc] using! Vm.sum_le_mass _ {[0], [1], [2]}
omit hv
theorem Γ_eq (k : Bond) : ∃ x : Mat q J, Le x (Sz u).κ (lj 0 (k + 1)) ∧ Γj k = (γj k)ᵀ * x := by
  refine ⟨_, by simpa using (stores two_pos k).2, ?_⟩
  --> ⊢ Γj k = (γj k)ᵀ * (up (diagonal (dg (ring_pre 0) (ZMod.val (k + 1)))⁻¹) * (1 + gj 0 (k + 1)))
  obtain ⟨k, rfl⟩ := k.natCast_zmod_surjective
  --> k : ℕ
  --> ⊢ Γj ↑k = (γj ↑k)ᵀ * (up (diagonal (dg (ring_pre 0) (ZMod.val (↑k + 1)))⁻¹) * (1 + gj 0 (↑k + 1)))
  have : Gr (k + 1) (k + 1) 0 (Γj k) := by
    rw [Γj, ← Nat.cast_add_one]
    --> ⊢ Gr (k + 1) (k + 1) 0 (∑ s, (Mj (↑k) s)ᵀ * ej ↑k * Mj (↑k) s - ej ↑(k + 1))
    exact .sub (.sum fun s => (((gr_M k s).T.mul (gr_e k)).mul (gr_M k s)).cast) (gr_e _)
  rw [γj, ← Nat.cast_add_one, ← mul_assoc, (this.gi two_pos).factor, mul_assoc, gi_mul two_pos, mul_one]
theorem diff_le : ∃ δ : Mat q J, frob (δ * (lj 1 0)ᵀ) ≤ (Sz u).diff ∧ (aj 0)ᵀ * aj 0 - ej 0 = δᵀ * up (diagonal (dg 2 (0 : Bond).val)⁻¹) := by
  have a : Gr 0 0 0 (aj 0) := by simpa using! (gr_w 0 two_pos 0).g two_pos
  refine ⟨Dj 2 0 * ((aj 0)ᵀ * aj 0 - ej 0)ᵀ, (size_one colR_inj 2 (by omega) one_pos).trans_eq' ?_,
    by simpa only [Nat.cast_zero] using ((Gr.sub (a.T.mul a).cast (gr_e 0)).factor 2).symm⟩
  --> ⊢ frob (ev colR fun x1 x2 => Eqs.Out q 0 x1 x2 2) = frob (Dj 2 0 * ((aj 0)ᵀ * aj 0 - ej 0)ᵀ * (lj 1 0)ᵀ)
  simp [Eqs.Out_eq, ev_sub, ev_up, ev_Y3, ev_Y', Dg_eq, Dj, Matrix.mul_assoc, Matrix.sub_mul, Matrix.mul_sub]
end
end Neel.Ring
end
section -- Loop.Sector
namespace Neel.Ring
run_prune
open Matrix Kronecker Finset
variable {ι κ D : Type} [DecidableEq D] [DecidableEq κ]
variable [Fintype κ]
variable [Fintype ι] [Fintype D] {B x y : ι → Matrix D D ℝ} {o : D} {σ : D → ℝ} {a b c e θ : ℝ} {T Q : Matrix D D ℝ}
variable {t : Tiles} {f : D → Fin 3}
namespace Half
variable (l : Half t f o σ B)
include l
theorem row : Op (sect (Prod.map f f) 0 * (transfer B B - vecMulVec (paired σ) (paired σ))) t.se := by
  refine (Op.frobenius (((Fintype.sum_eq_single (o, o) fun i h => ?_).trans ((sz_prod _).trans (congrArg fr (Matrix.ext fun i j => ?_)))).le)).mono l.fix
  --> i : D × D;  h : i ≠ (o, o)
  --> ⊢ sz ((sect (Prod.map f f) 0 * (transfer B B - vecMulVec (paired σ) (paired σ))) i) = 0
  · simp [Prod.ext_iff, -not_and] at h
    --> h : ¬(i.1 = o ∧ i.2 = o)
    simp [sz, sect, Prod.ext_iff, l.top, h]
  --> i j : D  ⊢ … (o, o) (i, j) = (pull B (sect f 0) - σ o • diagonal σ) i j
  · rw [sect, diagonal_mul]
    --> ⊢ (if Prod.map f f (o, o) = 0 then 1 else 0) * … (o, o) (i, j) = …
    simp [transfer, pull, Matrix.sum_apply, mul_apply, sect, diagonal_apply, vecMulVec_apply, l.top]
theorem stay {φ : ι → ℝ} (φ1 : sz φ ≤ 1) (hT : Op T √a) (hφ : fr (c • ∑ w, φ w • ((B w)ᵀ * (1 - sect f 0)) - T) ≤ b)
    (hQ : √(fr (pull B (sect f 0) - Q)) ≤ e) (hc : (Q o o - 2 * c * ∑ w, φ w * B w o o + c ^ 2) ^ 2 ≤ θ)
    (sa : √a + √b = t.sa) (fit : √(√θ + e) = t.fit) : Stay t f o B := by
  refine ⟨(c * φ ·), (hT.add (.frobenius hφ)).transpose.congr (by simp [transpose_sum, smul_sum, mul_smul]) sa, fit ▸ Real.sqrt_le_sqrt ?_⟩
  --> ⊢ (sz fun w => B w o o - (fun x => c * φ x) w) ≤ √θ + e
  have := ((Op.frobenius le_rfl).mono hQ).quad (Pi.single o 1)
  --> this : Pi.single o 1 ⬝ᵥ (pull B (sect f 0) - Q) *ᵥ Pi.single o 1 ≤ e * sz (Pi.single o 1)
  simp only [sub_mulVec, dotProduct_sub, pull_form, sect_form] at this
  --> this : ∑ x, sz (sect f 0 *ᵥ B x *ᵥ Pi.single o 1) - Pi.single o 1 ⬝ᵥ Q *ᵥ Pi.single o 1 ≤ e * sz (Pi.single o 1)
  simp [sz, sect, mulVec_diagonal, Pi.single_apply, l.top] at this
  --> this : ∑ x, B x o o ^ 2 ≤ e + Q o o
  have e w : (B w o o - c * φ w) ^ 2 = B w o o ^ 2 - 2 * c * (φ w * B w o o) + c ^ 2 * φ w ^ 2 := by ring
  --> ⊢ (sz fun w => B w o o - (fun x => c * φ x) w) ≤ √θ + e✝
  simp only [sz, e, sum_add_distrib, sum_sub_distrib, ← mul_sum] at φ1 ⊢
  --> φ1 : ∑ i, φ i ^ 2 ≤ 1
  --> ⊢ ∑ x, B x o o ^ 2 - 2 * c * ∑ i, φ i * B i o o + c ^ 2 * ∑ i, φ i ^ 2 ≤ √θ + e✝
  linarith [Real.le_sqrt_of_sq_le hc, mul_le_mul_of_nonneg_left φ1 (sq_nonneg c)]
variable (r : Half t f o σ fun w => (B w)ᵀ) (h : Stay t f o B) (p : ∀ w, ∃ n, ∀ i j, B w i j ≠ 0 → ((f i).1 / 2 + f j / 2 + n) % 2 = 0)
include r h p
theorem core (a b x y : Fin 3) (z : ¬(a.1 + b = 0 ∨ x.1 + y = 0)) : Op (transfer (part f B a x) (part f B b y)) (t.core a b x y) := by
  have k a x b y : Op (transfer (part f B a x) (part f B b y)) _ := .transfer ((r.col x a).congr (by unfold part; simp [mul_assoc]) rfl) (l.col b y)
  --> k : ∀ (a x b y : Fin 3), Op (transfer (part f B a x) (part f B b y)) (t.c ↑x ↑a * t.c ↑b ↑y)
  have s {a b x y : Fin 3} (e : a.1 + x = 0) (z : b ≠ 0) : Op (transfer (part f B a x) (part f B b y)) (t.sa + t.fit * t.c b y) := by
    obtain ⟨g, h, k⟩ := h
    --> g : ι → ℝ;  h : Op (∑ w, g w • ((1 - sect f 0) * B w)) t.sa;  k : √(sz fun w => B w o o - g w) ≤ t.fit
    obtain ⟨rfl, rfl⟩ : a = 0 ∧ x = 0 := by omega
    --> ⊢ Op (transfer (part f B 0 0) (part f B b y)) (t.sa + t.fit * t.c ↑b ↑y)
    replace z : sect f b * (1 - sect f 0) = sect f b := by simp +contextual [mul_sub, sect, z.symm]
    replace h : Op (∑ w, B w o o • part f B b y w) (t.sa + t.fit * t.c b y) :=
      ((((Op.sect f b).mul h).mul (.sect f y)).add (((l.col b y).contract _).mono (mul_le_mul_of_nonneg_right k (l.col b y).1))).congr
        (by simp [part, sub_smul, sum_mul, mul_sum, ← mul_assoc, z]) (by ring)
    refine (((Op.sect f 0).bd.kron h.bd).2 .id).congr (Matrix.ext fun i j => ?_) (one_mul _)
    --> i j : D × D
    --> ⊢ transfer (part f B 0 0) (part f B b y) i j = (kroneckerMap (fun x1 x2 => x1 * x2) (sect f 0) (∑ w, B w o o • part f B b y w)).map (fun x => x) i j
    by_cases a : i.1 = o <;> by_cases b : j.1 = o <;> simp [transfer, part.eq_1 f B 0, sect, Matrix.sum_apply, diagonal_apply, l.top, a, b, eq_comm (a := o)]
  unfold Tiles.core
  --> ⊢ Op … (if (↑a / 2 + ↑b / 2 + ↑x / 2 + ↑y / 2) % 2 = 1 then 0 else if ↑a + ↑x = 0 then t.sa + t.fit * t.c ↑b ↑y else if ↑b + ↑y = 0 then t.sa + t.fit * t.c ↑a ↑x else min (t.c ↑x ↑a * t.c ↑b ↑y) (t.c ↑y ↑b * t.c ↑a ↑x))
  split_ifs with e m n
  --> e : (↑a / 2 + ↑b / 2 + ↑x / 2 + ↑y / 2) % 2 = 1  ⊢ Op (transfer (part f B a x) (part f B b y)) 0
  · refine Op.zero.congr (sum_eq_zero fun w _ => Matrix.ext fun i j => not_not.1 fun h => ?_) rfl
    --> w : ι;  x✝ : w ∈ univ;  i j : D × D
    --> h : ¬kroneckerMap (fun x1 x2 => x1 * x2) (part f B a x w) (part f B b y w) i j = 0 i j  ⊢ False
    obtain ⟨n, p⟩ := p w
    --> n : ℕ;  p : ∀ (i j : D), B w i j ≠ 0 → (↑(f i) / 2 + ↑(f j) / 2 + n) % 2 = 0
    simp only [part, sect, kroneckerMap_apply, mul_diagonal, diagonal_mul, Matrix.zero_apply, mul_eq_zero, not_or, ← ne_eq, ite_ne_right_iff] at h
    --> h : (((f i.1 = a ∧ 1 ≠ 0) ∧ B w i.1 j.1 ≠ 0) ∧ f j.1 = x ∧ 1 ≠ 0) ∧ ((f i.2 = b ∧ 1 ≠ 0) ∧ B w i.2 j.2 ≠ 0) ∧ f j.2 = y ∧ 1 ≠ 0
    have := p _ _ h.1.1.2
    --> this : (↑(f i.1) / 2 + ↑(f j.1) / 2 + n) % 2 = 0
    have := p _ _ h.2.1.2
    --> this : (↑(f i.2) / 2 + ↑(f j.2) / 2 + n) % 2 = 0
    rw [← h.1.1.1.1, ← h.1.2.1, ← h.2.1.1.1, ← h.2.2.1] at e
    --> e : (↑(f i.1) / 2 + ↑(f i.2) / 2 + ↑(f j.1) / 2 + ↑(f j.2) / 2) % 2 = 1
    omega
  --> e : ¬(↑a / 2 + ↑b / 2 + ↑x / 2 + ↑y / 2) % 2 = 1;  m : ↑a + ↑x = 0
  --> ⊢ Op (transfer (part f B a x) (part f B b y)) (t.sa + t.fit * t.c ↑b ↑y)
  exacts [s m (by omega), (s n (by omega)).swap, min_rec' _ (k ..) (k ..).swap]
theorem gapped (U : ∀ a b : Fin 3, √(sz (sect (Prod.map f f) (a, b) *ᵥ paired σ)) = t.U a b) (k : Op (t.mat θ) c) :
    Op (transfer B B - θ • vecMulVec (paired σ) (paired σ)) c := k.tiles (Prod.map f f) fun (a, b) (x, y) => by
  --> ⊢ Op (sect (Prod.map f f) (a, b) * (transfer B B - θ • vecMulVec (paired σ) (paired σ)) * sect (Prod.map f f) (x, y)) (t.mat θ (a, b) (x, y))
  have u : Op (sect (Prod.map f f) (a, b) * vecMulVec (paired σ) (paired σ) * sect (Prod.map f f) (x, y)) (t.U a b * t.U x y) := by
    rw [← U, ← U, mul_vecMulVec, vecMulVec_mul, ← mulVec_transpose, sect_transpose]
    --> ⊢ Op (vecMulVec (sect (Prod.map f f) (a, b) *ᵥ paired σ) (sect (Prod.map f f) (x, y) *ᵥ paired σ)) (√(sz (sect (Prod.map f f) (a, b) *ᵥ paired σ)) * √(sz (sect (Prod.map f f) (x, y) *ᵥ paired σ)))
    exact .outer ..
  simp only [Tiles.mat, of_apply, mul_sub, sub_mul _ _ (sect _ _), mul_smul_comm, smul_mul_assoc]
  --> ⊢ Op (sect (Prod.map f f) (a, b) * transfer B B * sect (Prod.map f f) (x, y) - θ • (sect (Prod.map f f) (a, b) * vecMulVec (paired σ) (paired σ) * sect (Prod.map f f) (x, y))) (if ↑a + ↑b = 0 ∨ ↑x + ↑y = 0 then t.se + |1 - θ| * (t.U ↑a ↑b * t.U ↑x ↑y) else t.core ↑a ↑b ↑x ↑y + |(-θ)| * (t.U ↑a ↑b * t.U ↑x ↑y))
  split_ifs with z
  --> z : ↑a + ↑b = 0 ∨ ↑x + ↑y = 0  ⊢ Op … (t.se + |1 - θ| * (t.U ↑a ↑b * t.U ↑x ↑y))
  · refine (Op.add (T := sect (Prod.map f f) (a, b) * (transfer B B - vecMulVec (paired σ) (paired σ)) * sect (Prod.map f f) (x, y)) ?_
      (u.smul _)).congr (by simp only [mul_sub, sub_mul]; module) rfl
    --> ⊢ Op (sect (Prod.map f f) (a, b) * (transfer B B - vecMulVec (paired σ) (paired σ)) * sect (Prod.map f f) (x, y)) t.se
    obtain ⟨rfl, rfl⟩ | ⟨rfl, rfl⟩ : a = 0 ∧ b = 0 ∨ x = 0 ∧ y = 0 := by omega
    --> ⊢ Op (sect (Prod.map f f) (0, 0) * … * sect (Prod.map f f) (x, y)) t.se
    · exact (l.row.mul (.sect ..)).congr rfl (mul_one _)
    --> ⊢ Op (… * sect (Prod.map f f) (0, 0)) t.se
    · exact ((Op.sect (Prod.map f f) (a, b)).mul r.row.transpose).congr
        (by simp [mul_assoc, transfer, transpose_sum, ← kroneckerMap_transpose, Prod.mk_zero_zero]) (one_mul _)
  --> z : ¬(↑a + ↑b = 0 ∨ ↑x + ↑y = 0)  ⊢ Op … (t.core ↑a ↑b ↑x ↑y + |(-θ)| * (t.U ↑a ↑b * t.U ↑x ↑y))
  · refine ((l.core r h p a b x y z).add (u.smul _)).congr ?_ rfl
    --> ⊢ … - … = transfer (part f B a x) (part f B b y) + -θ • (sect (Prod.map f f) (a, b) * vecMulVec (paired σ) (paired σ) * sect (Prod.map f f) (x, y))
    simp only [neg_smul, sub_eq_add_neg, transfer, sect_prod, mul_sum, sum_mul, part, mul_kronecker_mul]
end Half
end Neel.Ring
end
section -- Loop.Mixing
namespace Neel.Ring
run_prune
open Matrix Jet Numerics
open Finset hiding sum_cons
open Eng (Ix Mat)
open Vm (Thin mass turn)
noncomputable section
open Given (q fam)
variable [Given] {b f k n t u v : ℕ} {y : Ix q → ℝ}
noncomputable def cls (i : Ix q) : Fin 3 := ⟨ring_class q i.1 i.2, by unfold ring_class; /-> ⊢ (if ↑i.fst = ring_top q ∧ ↑i.snd = 0 then 0 else if ring_odd q ↑i.fst = 0 then 1 else 2) < 3 -/ split_ifs <;> decide⟩
theorem cls_top (i) : cls i = 0 ↔ i = top := .trans (b := i.1 = ring_top q ∧ i.2.1 = 0) (by simp only [cls, Fin.mk_eq_zero, ring_class]; /-> ⊢ (if ↑i.fst = ring_top q ∧ ↑i.snd = 0 then 0 else if ring_odd q ↑i.fst = 0 then 1 else 2) = 0 ↔ ↑i.fst = ring_top q ∧ ↑i.snd = 0 -/ grind)
  ⟨fun h => Sigma.ext (Fin.ext h.1) ((Fin.heq_ext_iff (congrArg _ h.1)).2 h.2), (· ▸ ⟨rfl, rfl⟩)⟩
theorem cls_odd (i) : (cls i).1 / 2 = if ring_odd q i.1 = 0 then 0 else 1 := by
  have := Given.basic.2.2.2.2.2.1.2.2.2
  --> this : ring_odd q (ring_top q) = 0
  simp only [cls, ring_class]
  --> ⊢ (if ↑i.fst = ring_top q ∧ ↑i.snd = 0 then 0 else if ring_odd q ↑i.fst = 0 then 1 else 2) / 2 = …
  grind
theorem Top_eq : Eqs.Top q u = sect cls (if u = 0 then 0 else 2) := by
  rw [Eqs.Top_eq]
  --> ⊢ Eng.dleaf q (sys_Top_z q u) (sys_Top_e q u) = sect cls (if u = 0 then 0 else 2)
  refine congrArg diagonal (funext fun i => ?_)
  --> i : Ix q
  --> ⊢ Eng.num (sys_Top_z q u ↑i.fst ↑i.snd ↑i.fst ↑i.snd) (sys_Top_e q u ↑i.fst ↑i.fst) = if cls i = if u = 0 then 0 else 2 then 1 else 0
  have := Given.basic.2.2.2.2.2.1.2.2.2
  --> this : ring_odd q (ring_top q) = 0
  simp only [cls, ring_class, Fin.ext_iff, sys_Top_e, sys_Top_z]
  --> ⊢ Eng.num (if ↑i.snd = 0 ∨ u ≠ 0 then 3 * 2 ^ 53 else 2 ^ 54) (if u = 0 then if ↑i.fst = ring_top q then 459 else 0 else if ring_odd q ↑i.fst = 0 then 0 else 459) = if (if ↑i.fst = ring_top q ∧ ↑i.snd = 0 then 0 else if ring_odd q ↑i.fst = 0 then 1 else 2) = ↑(if u = 0 then 0 else 2) then 1 else 0
  obtain ⟨⟨I, _⟩, j, _⟩ := i
  --> I : ℕ;  isLt✝¹ : I < eng_G;  j : ℕ;  isLt✝ : j < eng_dim q ↑⟨I, isLt✝¹⟩  ⊢ (long)
  by_cases a : I = ring_top q
  --> a : I = ring_top q  ⊢ (long)
  · by_cases b : j = 0 <;> cases u <;> norm_num [this, Eng.num, Eng.two, a, b]
  --> a : ¬I = ring_top q  ⊢ (long)
  · by_cases b : ring_odd q I = 0 <;> cases u <;> norm_num [Eng.num, Eng.two, a, b]
theorem dg_top : dg 1 0 top = ring_d q 1 (ring_top q) 0 := if_pos Given.basic.2.2.2.2.2.1.2.2.1
theorem word_even (k) (w : Fin n → Letter) : ∃ p, ∀ i j, word Mj k w i j ≠ 0 → ((cls i).1 / 2 + cls j / 2 + p) % 2 = 0 := by
  induction w using Fin.consInduction generalizing k with
  --> ⊢ ∃ p, ∀ (i j : Ix q), word Mj k Fin.elim0 i j ≠ 0 → (↑(cls i) / 2 + ↑(cls j) / 2 + p) % 2 = 0
  | elim0 => exact ⟨0, fun i j h => by obtain rfl : i = j := not_not.1 (h <| one_apply_ne ·); /-> i : Ix q  ⊢ (↑(cls i) / 2 + ↑(cls i) / 2 + 0) % 2 = 0 -/ omega⟩
  | cons s w ih =>
    --> s : Letter;  w : Fin n✝ → Letter
    --> ih : ∀ (k : Bond), ∃ p, ∀ (i j : Ix q), word Mj k w i j ≠ 0 → (↑(cls i) / 2 + ↑(cls j) / 2 + p) % 2 = 0
    --> ⊢ ∃ p, ∀ (i j : Ix q), word Mj k (Fin.cons s w) i j ≠ 0 → (↑(cls i) / 2 + ↑(cls j) / 2 + p) % 2 = 0
    obtain ⟨p, ih⟩ := ih (k + 1)
    --> p : ℕ;  ih : ∀ (i j : Ix q), word Mj (k + 1) w i j ≠ 0 → (↑(cls i) / 2 + ↑(cls j) / 2 + p) % 2 = 0
    refine ⟨p + if strip_par q k.val s = 1 then 0 else 1, fun i j h => ?_⟩
    --> i j : Ix q;  h : word Mj k (Fin.cons s w) i j ≠ 0
    --> ⊢ (↑(cls i) / 2 + ↑(cls j) / 2 + (p + if strip_par q (ZMod.val k) ↑s = 1 then 0 else 1)) % 2 = 0
    rw [word_cons] at h
    --> h : (Mj k s * word Mj (k + 1) w) i j ≠ 0
    obtain ⟨x, -, h⟩ := exists_ne_zero_of_sum_ne_zero h
    --> x : Ix q;  h : (fun j => Mj k s i j) x * (fun j_1 => word Mj (k + 1) w j_1 j) x ≠ 0
    have a := (M_even (left_ne_zero_of_mul h)).2
    --> a : strip_par q (ZMod.val k) ↑s * ring_par q ↑i.fst = ring_par q ↑x.fst
    have b := ih x j (right_ne_zero_of_mul h)
    --> b : (↑(cls x) / 2 + ↑(cls j) / 2 + p) % 2 = 0
    simp only [cls_odd i, cls_odd x, ring_par] at a b ⊢
    --> a : (strip_par q (ZMod.val k) ↑s * if ring_odd q ↑i.fst = 0 then 1 else -1) = if ring_odd q ↑x.fst = 0 then 1 else -1
    --> b : ((if ring_odd q ↑x.fst = 0 then 0 else 1) + ↑(cls j) / 2 + p) % 2 = 0
    --> ⊢ ((if ring_odd q ↑i.fst = 0 then 0 else 1) + ↑(cls j) / 2 + …) % 2 = 0
    generalize (cls j).1 / 2 = c at b
    --> c : ℕ;  b : ((if ring_odd q ↑x.fst = 0 then 0 else 1) + c + p) % 2 = 0  ⊢ (… + c + …) % 2 = 0
    clear * - a b
    grind
noncomputable def plus (u v n) := if u < 6 then sect cls 0 + ring_tilt q u ^ 2 • sect cls 2 else if u = 6 ∧ n = 0 then (Eqs.w q v 0 0)ᵀ * Eqs.w q v 0 0 else diagonal (dg 1 0)
noncomputable def minus (u v k f n) := if u = 1 then ∑ s ∈ range strip_D, (turn v (Eqs.M q k s f n))ᵀ * turn v (Eqs.M q k s f n) else if u = 2 then (Eqs.A q)ᵀ * Eqs.A q
  else if u = 6 then if n = 0 then diagonal (dg 1 0) else (Eqs.g q v 0 f n)ᵀ * (diagonal (dg 1 0) * Eqs.g q v 0 f n)
  else ∑ i ∈ range 3, ring_share u i • (Eqs.Q q v i (ring_T q) f n + (Eqs.Q q v i (ring_T q) f n)ᵀ)
noncomputable abbrev onto (b) := diagonal (dg 0 b)
noncomputable def root := diagonal fun i => √(dg 1 0 i)
theorem op_onto : Op (onto b) 1 := ⟨zero_le_one, fun y => by
  --> ⊢ sz (onto b *ᵥ y) ≤ 1 ^ 2 * sz y
  rw [one_pow, one_mul]
  --> ⊢ sz (onto b *ᵥ y) ≤ sz y
  exact sum_le_sum fun i _ => by rw [mulVec_diagonal, dg_zero]; /-> i : Ix q;  x✝ : i ∈ univ  ⊢ ((if ring_bond q ↑i.fst = b then 1 else 0) * y i) ^ 2 ≤ y i ^ 2 -/ split_ifs <;> simp [sq_nonneg]⟩
theorem sz_onto : sz (onto b *ᵥ y) ≤ sz y := by simpa using op_onto.2 y
theorem root_form : y ⬝ᵥ diagonal (dg 1 0) *ᵥ y = sz (root *ᵥ y) := by
  simp [sz_mulVec, root, fun i => Real.mul_self_sqrt (x := dg 1 0 i) (ite_nonneg d_pos.le le_rfl)]
theorem root_onto : root *ᵥ onto 0 *ᵥ y = root *ᵥ y := funext fun i => by simp only [root, mulVec_diagonal, dg_zero]; /-> ⊢ √(dg 1 0 i) * ((if ring_bond q ↑i.fst = 0 then 1 else 0) * y i) = √(dg 1 0 i) * y i -/ split_ifs <;> simp [dg, *]
theorem Gr.onto {δ A} (h : Gr k b δ A) : Ring.cf n A *ᵥ onto (b : Bond).val *ᵥ y = Ring.cf n A *ᵥ y := by rw [mulVec_mulVec, ← cf_mul_up, h.right]
theorem x_nonneg : 0 ≤ ring_x q u f n := ite_nonneg le_rfl (abs_nonneg _)
theorem jet_x (u) : 0 ≤ jet (ring_x q u) := ⟨x_nonneg, x_nonneg, x_nonneg⟩
theorem share_form (Q : ℕ → Mat q) (c : ℕ → ℝ) : y ⬝ᵥ (∑ i ∈ range 3, c i • (Q i + (Q i)ᵀ)) *ᵥ y =
    2 * c 0 * y ⬝ᵥ Q 0 *ᵥ y + 2 * c 1 * y ⬝ᵥ Q 1 *ᵥ y + 2 * c 2 * y ⬝ᵥ Q 2 *ᵥ y := by
  simp [sum_range_succ, add_mulVec, smul_mulVec, ← mulVec_dot, dotProduct_comm _ y]
  --> ⊢ c 0 * y ⬝ᵥ Q 0 *ᵥ y + c 0 * y ⬝ᵥ Q 0 *ᵥ y + (c 1 * y ⬝ᵥ Q 1 *ᵥ y + c 1 * y ⬝ᵥ Q 1 *ᵥ y) + (c 2 * y ⬝ᵥ Q 2 *ᵥ y + c 2 * y ⬝ᵥ Q 2 *ᵥ y) = …
  ring
noncomputable def Tested (u v k b f n) := ∀ y,
  onto b *ᵥ y ⬝ᵥ minus u v k f n *ᵥ onto b *ᵥ y ≤ ring_x q u f n * sz (onto b *ᵥ y) + ring_pull q u f n * onto b *ᵥ y ⬝ᵥ plus u v n *ᵥ onto b *ᵥ y
theorem tested (h : mass (Eqs.Jt q u v k b f n t) < 1) : Tested u v k b f n := fun y => by
  --> ⊢ onto b *ᵥ y ⬝ᵥ minus u v k f n *ᵥ onto b *ᵥ y ≤ ring_x q u f n * sz (onto b *ᵥ y) + ring_pull q u f n * onto b *ᵥ y ⬝ᵥ plus u v n *ᵥ onto b *ᵥ y
  have z i : dg (9 + u) b i = 0 ↔ ¬ring_bond q i.1 = b := by simp [dg, d_pos.ne']
  refine sub_nonneg.1 ((sz_nonneg.trans (test (S := ring_x q u f n • 1 + ring_pull q u f n • plus u v n - minus u v k f n) ?_ (d := dg (9 + u) b)
    (c := fun t => ring_xs q u f n (t + 2)) (fun (_ : Unit) t => Eqs.Jt q u v k b f n t [min u 2]) (fun _ t => ?_) (fun y h => ?_)
    ((Fintype.sum_unique _).trans_lt ((fr_le_mass _).trans_lt h)) (onto b *ᵥ y) ?_)).trans_eq ?_)
  --> ⊢ (ring_x q u f n • 1 + ring_pull q u f n • plus u v n - minus u v k f n)ᵀ = ring_x q u f n • 1 + ring_pull q u f n • plus u v n - minus u v k f n
  · simp [plus, minus, apply_ite transpose, transpose_sum, mul_assoc, add_comm (_ᵀ : Mat q), -smul_add]
  --> h : mass (Eqs.Jt q u v k b f n t✝) < 1;  x✝ : Unit
  --> ⊢ (Eqs.Jt q u v k b f n (t + 1)) [min u 2] = (1 + |ring_xs q u f n (t + 2)|) • (Eqs.Jt q u v k b f n t) [min u 2] - |ring_xs q u f n (t + 2)| • (diagonal (dg (9 + u) b) * ((ring_x q u f n • 1 + ring_pull q u f n • plus u v n - minus u v k f n) * (diagonal (dg (9 + u) b) * (Eqs.Jt q u v k b f n t) [min u 2])))
  · rw [Eqs.Jt_eq, if_neg t.succ_ne_zero, show Eqs.J3 q u v k b f n _ = (ring_x q u f n • 1 + ring_pull q u f n • plus u v n - minus u v k f n) • Eqs.J0 q u v k b f n t from ?_,
      Eqs.J0_eq, Eqs.Jc_eq, Dg_eq]
    --> ⊢ ((1 + ring_rate q u f n (t + 1 - 1)) • Eqs.Jt q u v k b f n (t + 1 - 1) - ring_rate q u f n (t + 1 - 1) • diagonal (dg (9 + u) b) • … • diagonal (dg (9 + u) b) • Eqs.Jt q u v k b f n t) [min u 2] = (1 + |ring_xs q u f n (t + 2)|) • (Eqs.Jt q u v k b f n t) [min u 2] - |ring_xs q u f n (t + 2)| • (diagonal (dg (9 + u) b) * ((ring_x q u f n • 1 + ring_pull q u f n • plus u v n - minus u v k f n) * …))
    · rfl
    --> ⊢ Eqs.J3 q u v k b f n (t + 1 - 1) = … • Eqs.J0 q u v k b f n t
    simp +contextual only [Eqs.J3_eq, Eqs.J2_eq, Eqs.J1_eq, plus, minus, sub_smul, add_smul, smul_assoc, one_smul, ite_smul, sum_smul, mul_smul, Top_eq, Dg_eq,
      turn_succ, ↓reduceIte, Nat.add_sub_cancel, Nat.reduceEqDiff]
  --> h : ∀ (i : Ix q), dg (9 + u) b i = 0 → y i = 0
  --> ⊢ sz y = ∑ m, sz (y ᵥ* (Eqs.Jt q u v k b f n 0) [min u 2])
  · rw [Fintype.sum_unique, Eqs.Jt_eq]
    --> ⊢ sz y = sz (y ᵥ* (if 0 = 0 then Eqs.Dg q 0 b • Eqs.Z q (2 + n) v k f (min u 2) else (1 + ring_rate q u f n (0 - 1)) • Eqs.Jt q u v k b f n (0 - 1) - ring_rate q u f n (0 - 1) • Eqs.Dg q (9 + u) b • Eqs.J3 q u v k b f n (0 - 1)) [min u 2])
    exact congrArg _ (funext fun i => by simp +contextual [Z_apply, Dg_eq, vecMul_diagonal, dg_zero, h, z])
  --> ⊢ ∀ (i : Ix q), dg (9 + u) b i = 0 → (onto b *ᵥ y) i = 0
  · simp +contextual [z, mulVec_diagonal, dg_zero]
  --> ⊢ onto b *ᵥ y ⬝ᵥ (ring_x q u f n • 1 + ring_pull q u f n • plus u v n - minus u v k f n) *ᵥ onto b *ᵥ y = … - onto b *ᵥ y ⬝ᵥ minus u v k f n *ᵥ onto b *ᵥ y
  · simp only [sub_mulVec, add_mulVec, smul_mulVec, one_mulVec, dotProduct_sub, dotProduct_add, dotProduct_smul, smul_eq_mul, sz_eq_dot]
theorem tens_M (k : Bond) : Tens (tr v <| Mj k ·) (Sz u).M.sqrt := by
  suffices h : ∀ v < 2, Bd (vstack (tr v <| Mj k ·)) (Sz u).M.sqrt by
    --> h : ∀ v < 2, Bd (vstack fun x => tr v (Mj k x)) (sqrt (Sz u).M)
    unfold tr
    --> ⊢ Tens (fun x => if v % 2 = 0 then Mj k x else (Mj k x)ᵀ) (sqrt (Sz u).M)
    split_ifs
    --> h✝ : v % 2 = 0  ⊢ Tens (fun x => Mj k x) (sqrt (Sz u).M)
    exacts [⟨h 0 two_pos, h 1 one_lt_two⟩, ⟨h 1 one_lt_two, h 0 two_pos⟩]
  refine fun v hv => .jet fun n h => Op.bd (T := vstack (cf n <| tr v <| Mj k ·)) ?_
  --> hv : v < 2;  n : ℕ;  h : n < 3  ⊢ Op (vstack fun x => cf n (tr v (Mj k x))) (co n (sqrt (Sz u).M))
  rw [co_sqrt, co_seq h]
  --> ⊢ Op (vstack fun x => cf n (tr v (Mj k x))) √(ring_M q fam u n)
  refine .of_le fun y => le_trans ?_ (mul_le_mul_of_nonneg_left (sz_onto (b := (k + (1 - v : ℕ)).val)) x_nonneg)
  --> y : Ix q → ℝ
  --> ⊢ sz ((vstack fun x => cf n (tr v (Mj k x))) *ᵥ y) ≤ ring_M q fam u n * sz (onto (ZMod.val (k + ↑(1 - v))) *ᵥ y)
  have a := tested ((pick (pick (Eqs.Norm_eq .. ▸ Given.claims.norm Given.lt fam Given.lt' n h) hv) k.val_lt).trans_lt (Given.small.2.1 n h).1) y
  --> a : onto (ring_at q (ZMod.val k + (1 - v))) *ᵥ y ⬝ᵥ minus 1 v (ZMod.val k) (ring_of (fam + 1) n) n *ᵥ onto (ring_at q (ZMod.val k + (1 - v))) *ᵥ y ≤ ring_x q 1 (ring_of (fam + 1) n) n * sz (onto (ring_at q (ZMod.val k + (1 - v))) *ᵥ y) + ring_pull q 1 (ring_of (fam + 1) n) n * onto (ring_at q (ZMod.val k + (1 - v))) *ᵥ y ⬝ᵥ plus 1 v n *ᵥ onto (ring_at q (ZMod.val k + (1 - v))) *ᵥ y
  obtain ⟨k, rfl⟩ := k.natCast_zmod_surjective
  --> k : ℕ
  --> a : onto (ring_at q ((↑k).val + (1 - v))) *ᵥ y ⬝ᵥ minus 1 v (↑k).val (ring_of (fam + 1) n) n *ᵥ onto (ring_at q ((↑k).val + (1 - v))) *ᵥ y ≤ ring_x q 1 (ring_of (fam + 1) n) n * sz (onto (ring_at q ((↑k).val + (1 - v))) *ᵥ y) + … * onto (ring_at q ((↑k).val + (1 - v))) *ᵥ y ⬝ᵥ plus 1 v n *ᵥ onto (ring_at q ((↑k).val + (1 - v))) *ᵥ y
  --> ⊢ sz ((vstack fun x => cf n (tr v (Mj (↑k) x))) *ᵥ y) ≤ ring_M q fam u n * sz (onto (ZMod.val (↑k + ↑(1 - v))) *ᵥ y)
  have b s := (gr_tr k hv s).onto (n := n) (y := y)
  --> b : ∀ (s : Letter), cf n (tr v (Mj (↑k) s)) *ᵥ onto (ZMod.val ↑(k + (1 - v))) *ᵥ y = cf n (tr v (Mj (↑k) s)) *ᵥ y
  simp only [cf_tr, cf_pack h, Nat.cast_add] at b
  --> b : ∀ (s : Letter), turn v (Eqs.M q (ZMod.val ↑k) (↑s) (ring_of (fam + 1) n) n) *ᵥ onto (ZMod.val (↑k + ↑(1 - v))) *ᵥ y = turn v (Eqs.M q (ZMod.val ↑k) (↑s) (ring_of (fam + 1) n) n) *ᵥ y
  simp only [minus, if_true, sum_range, sum_mulVec, dotProduct_sum, ← sz_mulVec, at_add, b] at a
  --> a : ∑ x, sz (turn v (Eqs.M q (ZMod.val ↑k) (↑x) (ring_of (fam + 1) n) n) *ᵥ y) ≤ ring_x q 1 (ring_of (fam + 1) n) n * sz (onto (ZMod.val (↑k + ↑(1 - v))) *ᵥ y) + … * onto (ZMod.val (↑k + ↑(1 - v))) *ᵥ y ⬝ᵥ plus 1 v n *ᵥ onto (ZMod.val (↑k + ↑(1 - v))) *ᵥ y
  simpa [sz_vstack, cf_tr, cf_pack h, ring_pull] using! a
theorem tens_sites (t) : Tens (sites v t) (Sz u).M.sqrt := by
  unfold sites
  --> ⊢ Tens (fun s => tr v (pack (Eqs.M q (ring_site q v t) ↑s))) (sqrt (Sz u).M)
  rw [ring_site, ring_at, ← ZMod.val_natCast]
  --> ⊢ Tens (fun s => tr v (pack (Eqs.M q (↑(if v = 0 then t else (t + 1) * (strip_m q - 1))).val ↑s))) (sqrt (Sz u).M)
  exact tens_M _
theorem M_one : 1 ≤ (Sz u).M := ⟨Given.basic.2.2.2.2.1, (jet_x 1).2⟩
theorem T_ne : ring_T q ≠ 0 := (mul_pos Given.basic.2.1 Given.basic.1).ne'
theorem fix_le (h : u < 4) : fr (Eqs.P3 q u [0]) ≤ sys_Fix Given.luck q u := (fr_le_mass _).trans (by simpa only [Eqs.Fix_eq, if_pos h] using Given.claims.fix Given.lt u (by omega))
variable (hv : v < 2)
include hv
theorem tested' (u) (h : n < 3) (k : 5 < u ∨ 1 < u ∧ n = 0 := by omega) (l : u < ring_a q + 8 := by omega) : Tested u v 0 0 (ring_of (fam + 1) n) n :=
  tested (((if_pos k).ge.trans (pick (pick (Eqs.Test_eq .. ▸ Given.claims.test Given.lt fam Given.lt' n h) hv) l)).trans_lt (Given.small.2.1 n h).2)
theorem sum_sites {R : Type} [AddCommMonoid R] (f : Mat q J → R) : ∑ w : Fin (ring_T q) → _, f (word (sites v) 0 w) = ∑ w, f (Bj v w) := by
  unfold sites
  --> ⊢ ∑ w, f (word (fun t s => tr v (pack (Eqs.M q (ring_site q v t) ↑s))) 0 w) = ∑ w, f (Bj v w)
  simp only [ring_site, ring_at, ← ZMod.val_natCast]
  --> ⊢ ∑ x, f (word (fun t s => tr v (pack (Eqs.M q (↑(if v = 0 then t else (t + 1) * (strip_m q - 1))).val ↑s))) 0 x) = ∑ w, f (Bj v w)
  interval_cases v
  --> hv : 0 < 2
  --> ⊢ ∑ x, f (word (fun t s => tr 0 (pack (Eqs.M q (↑(if 0 = 0 then t else (t + 1) * (strip_m q - 1))).val ↑s))) 0 x) = ∑ w, f (Bj 0 w)
  · exact sum_congr rfl fun w _ => congrArg f ((word_cast Mj w 0).trans (by rw [Nat.cast_zero]; /-> w : Fin (ring_T q) → Letter;  x✝ : w ∈ univ  ⊢ word Mj 0 w = Bj 0 w -/ rfl))
  --> hv : 1 < 2
  --> ⊢ ∑ x, f (word (fun t s => tr 1 (pack (Eqs.M q (↑(if 1 = 0 then t else (t + 1) * (strip_m q - 1))).val ↑s))) 0 x) = ∑ w, f (Bj 1 w)
  · simpa [tr, Bj, Given.basic.1, -ZMod.val_natCast, show (ring_T q : Bond) = 0 by simp [ring_T]] using sum_word_reverse Mj f (n := ring_T q)
theorem B_onto {w} : cf n (Bj v w) *ᵥ onto 0 *ᵥ y = cf n (Bj v w) *ᵥ y := by
  obtain ⟨t, h⟩ := Nat.exists_eq_add_one_of_ne_zero T_ne
  --> t : ℕ;  h : ring_T q = t + 1
  have e : (ring_T q : Bond) = 0 := by simp [ring_T]
  unfold Bj
  --> ⊢ cf n (tr v (word Mj 0 w)) *ᵥ onto 0 *ᵥ y = cf n (tr v (word Mj 0 w)) *ᵥ y
  generalize ring_T q = T at *
  --> T : ℕ;  w : Fin T → Letter;  h : T = t + 1;  e : ↑T = 0
  subst h
  --> w : Fin (t + 1) → Letter;  e : ↑(t + 1) = 0
  have a := (gr_M t (w (.last t))).right
  --> a : Mj (↑t) (w (Fin.last t)) * up (diagonal (dg 0 (ZMod.val ↑(t + 1)))) = Mj (↑t) (w (Fin.last t))
  have b := (gr_M 0 (w 0)).T.right
  --> b : (Mj (↑0) (w 0))ᵀ * up (diagonal (dg 0 (ZMod.val ↑0))) = (Mj (↑0) (w 0))ᵀ
  simp only [e, Nat.cast_zero, ZMod.val_zero] at a b
  --> a : Mj (↑t) (w (Fin.last t)) * up (diagonal (dg 0 0)) = Mj (↑t) (w (Fin.last t))
  --> b : (Mj 0 (w 0))ᵀ * up (diagonal (dg 0 0)) = (Mj 0 (w 0))ᵀ
  rw [mulVec_mulVec, ← cf_mul_up, tr]
  --> ⊢ cf n ((if v % 2 = 0 then word Mj 0 w else (word Mj 0 w)ᵀ) * up (onto 0)) *ᵥ y = cf n (if v % 2 = 0 then word Mj 0 w else (word Mj 0 w)ᵀ) *ᵥ y
  split_ifs
  --> h✝ : v % 2 = 0  ⊢ cf n (word Mj 0 w * up (onto 0)) *ᵥ y = cf n (word Mj 0 w) *ᵥ y
  · rw [← Fin.snoc_init_self w, word_snoc, zero_add, mul_assoc, a]
  --> h✝ : ¬v % 2 = 0  ⊢ cf n ((word Mj 0 w)ᵀ * up (onto 0)) *ᵥ y = cf n (word Mj 0 w)ᵀ *ᵥ y
  · rw [← Fin.cons_self_tail w, word_cons, transpose_mul, mul_assoc, b]
theorem res_le (i) (h : n < 3) (k : i = 1 ∨ n = 0) (hi : i < 3) (ht : t < ring_T q) :
    fr (cf n (push (sites v t) (Qj v i t) - Qj v i (t + 1))) ≤ co n (Sz u).res := by
  rw [co_seq h]
  --> ⊢ fr (cf n (push (sites v t) (Qj v i t) - Qj v i (t + 1))) ≤ ring_res Given.luck q fam u n
  refine ((fr_le_mass [0]).trans ((if_pos k).ge.trans (pick (pick (pick (Eqs.Res_eq .. ▸ Given.claims.res Given.lt fam Given.lt' n h) hv) hi) ht))).trans_eq' (congrArg _ ?_)
  --> ⊢ (Eqs.Q2 q v i (ring_of (fam + 1) n) n t) [0] = cf n (push (sites v t) (Qj v i t) - Qj v i (t + 1))
  rw [cf_sub, push, cf_mk h, Eqs.Q2_eq, Finsupp.sub_apply, Finsupp.finsetSum_apply]
  refine congrArg₂ _ (sum_congr rfl fun r m => ?_) (by simp [Qj, Z_apply, cf_pack h])
  --> r : ℕ;  m : r ∈ range (n + 1)
  --> ⊢ (∑ s ∈ range strip_D, turn (v + 1) (Eqs.M q (ring_site q v t) s (ring_of (ring_of (fam + 1) n) r) r) • Eqs.Q1 q v i s (ring_of (ring_of (fam + 1) n) r) r (ring_of (ring_of (fam + 1) n) (n - r)) (n - r) t) [0] = pull (fun x => cf r (sites v t x)) (cf (n - r) (Qj v i t))
  rw [mem_range] at m
  --> m : r < n + 1
  rw [of_of (by omega), of_of (by omega)]
  --> ⊢ (∑ s ∈ range strip_D, turn (v + 1) (Eqs.M q (ring_site q v t) s (ring_of (fam + 1) r) r) • Eqs.Q1 q v i s (ring_of (fam + 1) r) r (ring_of (fam + 1) (n - r)) (n - r) t) [0] = …
  rw [Finsupp.finsetSum_apply, sum_range]
  --> ⊢ ∑ i_1, (turn (v + 1) (Eqs.M q (ring_site q v t) (↑i_1) (ring_of (fam + 1) r) r) • Eqs.Q1 q v i (↑i_1) (ring_of (fam + 1) r) r (ring_of (fam + 1) (n - r)) (n - r) t) [0] = …
  refine sum_congr rfl fun s _ => ?_
  --> s : Fin strip_D;  x✝ : s ∈ univ
  --> ⊢ (turn (v + 1) (Eqs.M q (ring_site q v t) (↑s) (ring_of (fam + 1) r) r) • Eqs.Q1 q v i (↑s) (ring_of (fam + 1) r) r (ring_of (fam + 1) (n - r)) (n - r) t) [0] = ((fun x => cf r (sites v t x)) s)ᵀ * (cf (n - r) (Qj v i t) * (fun x => cf r (sites v t x)) s)
  simp only [Eqs.Q1_eq, Qj, ite_not]
  --> ⊢ (… • if t = 0 then if n - r = 0 then if i = 1 then Eqs.Q0 q v (↑s) (ring_of (fam + 1) r) r t else Eqs.Top q i • Eqs.Q0 q v (↑s) (ring_of (fam + 1) r) r t else 0 else Eqs.Q q v i t (ring_of (fam + 1) (n - r)) (n - r) • Eqs.Q0 q v (↑s) (ring_of (fam + 1) r) r t) [0] = (cf r (sites v t s))ᵀ * (cf (n - r) (if t = 0 then up (if i = 1 then 1 else Eqs.Top q i) else pack (Eqs.Q q v i t)) * cf r (sites v t s))
  simp (disch := omega) only [apply_ite (cf _), cf_up, sites, cf_tr, cf_pack]
  --> ⊢ … = (turn v (Eqs.M q (ring_site q v t) (↑s) (ring_of (fam + 1) r) r))ᵀ * ((if t = 0 then if n - r = 0 then if i = 1 then 1 else Eqs.Top q i else 0 else Eqs.Q q v i t (ring_of (fam + 1) (n - r)) (n - r)) * turn v (Eqs.M q (ring_site q v t) (↑s) (ring_of (fam + 1) r) r))
  split_ifs <;> simp [Eqs.Q0_eq, Z_apply, turn_succ]
theorem flow_B : Flow (Sz u) (Bj v) (pack (Eqs.Q q v 1 (ring_T q))) := by
  obtain ⟨E, a, b⟩ := flow (s := Sz u) M_one tens_sites (Qj v 1) (by simp [Qj, up]) fun t h => le_co.2 fun n k =>
    (co_frob n).trans_le (res_le hv 1 k (.inl rfl) (by omega) h)
  --> E : Matrix (Ix q) (Ix q) J;  a : Fro E (Sz u).err
  --> b : ∀ n < 3, ∀ (v_1 : Ix q → ℝ), ∑ w, sz (cf n (word (sites v) 0 w) *ᵥ v_1) ≤ co n (Sz u).count * v_1 ⬝ᵥ cf n (Qj v 1 (Sz u).T + E) *ᵥ v_1
  rw [show Qj v 1 (Sz u).T = _ from if_neg T_ne] at b
  --> b : ∀ n < 3, ∀ (v_1 : Ix q → ℝ), … ≤ co n (Sz u).count * v_1 ⬝ᵥ cf n (pack (Eqs.Q q v 1 (Sz u).T) + E) *ᵥ v_1
  exact ⟨E, a, fun n h y => (sum_sites hv fun x => sz (cf n x *ᵥ y)).ge.trans (b n h y)⟩
theorem flow_top (i) (k : i < 3 := by omega) :
    √(fr (pull (cf 0 <| Bj v ·) (if i = 1 then 1 else Eqs.Top q i) - Eqs.Q q v i (ring_T q) 0 0)) ≤ ring_tiny Given.luck q 0 := by
  have := flow₀ (s := Sz 0) (M := sites v) M_one tens_sites (cf 0 <| Qj v i ·) fun t h => by simpa [push] using res_le (u := 0) hv i three_pos (.inr rfl) k h
  --> this : √(fr (pull (fun x => cf 0 (word (sites v) 0 x)) (cf 0 (Qj v i 0)) - cf 0 (Qj v i (Sz 0).T))) ≤ (Sz 0).err.c0
  rw [show Qj v i (Sz 0).T = _ from if_neg T_ne, Sizes.err, pow_eq] at this
  --> this : √(fr (… - cf 0 (pack (Eqs.Q q v i (Sz 0).T)))) ≤ (↑(Sz 0).T • (seq (ring_pow (Sz 0).M.c0 (Sz 0).M.c1 (Sz 0).M.c2 ((Sz 0).T - 1)) * sqrt (Sz 0).res)).c0
  rwa [pull, ← sum_sites hv fun x => (cf 0 x)ᵀ * (_ * cf 0 x)]
theorem drift (h : n < 3) (k : 6 < t) (l : t < ring_a q + 8) (y) : sz (cf n (vstack (Bj v)) *ᵥ y) ≤
    co n ((Sz u).count.had (jet (ring_x q t) + (Sz u).err)) * sz (onto 0 *ᵥ y) + co n ((Sz u).count.had (jet (ring_pull q t))) * sz (root *ᵥ y) := by
  have a := (flow_B (u := u) hv).le h (onto 0 *ᵥ y)
  --> a : ∑ w, sz (cf n (Bj v w) *ᵥ onto 0 *ᵥ y) ≤ co n (Sz u).count * (onto 0 *ᵥ y ⬝ᵥ cf n (pack (Eqs.Q q v 1 (ring_T q))) *ᵥ onto 0 *ᵥ y + co n (Sz u).err * sz (onto 0 *ᵥ y))
  have b := mul_le_mul_of_nonneg_left ((tested' hv t h) y) ((Pos.co n).3 (Sz u).count0)
  --> b : co n (Sz u).count * onto 0 *ᵥ y ⬝ᵥ minus t v 0 (ring_of (fam + 1) n) n *ᵥ onto 0 *ᵥ y ≤ co n (Sz u).count * (ring_x q t (ring_of (fam + 1) n) n * sz (onto 0 *ᵥ y) + ring_pull q t (ring_of (fam + 1) n) n * onto 0 *ᵥ y ⬝ᵥ plus t v n *ᵥ onto 0 *ᵥ y)
  simp (disch := omega) only [minus, plus, if_neg, share_form, root_form, root_onto, B_onto hv, cf_pack] at a b
  --> a : ∑ x, sz (cf n (Bj v x) *ᵥ y) ≤ co n (Sz u).count * (onto 0 *ᵥ y ⬝ᵥ Eqs.Q q v 1 (ring_T q) (ring_of (fam + 1) n) n *ᵥ onto 0 *ᵥ y + co n (Sz u).err * sz (onto 0 *ᵥ y))
  --> b : co n (Sz u).count * (2 * ring_share t 0 * onto 0 *ᵥ y ⬝ᵥ Eqs.Q q v 0 (ring_T q) (ring_of (fam + 1) n) n *ᵥ onto 0 *ᵥ y + 2 * ring_share t 1 * onto 0 *ᵥ y ⬝ᵥ Eqs.Q q v 1 (ring_T q) (ring_of (fam + 1) n) n *ᵥ onto 0 *ᵥ y + 2 * ring_share t 2 * onto 0 *ᵥ y ⬝ᵥ Eqs.Q q v 2 (ring_T q) (ring_of (fam + 1) n) n *ᵥ onto 0 *ᵥ y) ≤ co n (Sz u).count * (… + … * sz (root *ᵥ y))
  simp (disch := omega) only [ring_share, if_neg, ↓reduceIte] at b
  --> b : co n (Sz u).count * (2 * 0 * … + 2 * 0.5 * … + 2 * 0 * …) ≤ …
  simp only [co_had, co_add, co_jet h]
  --> ⊢ sz (cf n (vstack (Bj v)) *ᵥ y) ≤ co n (Sz u).count * (ring_x q t (ring_of (fam + 1) n) n + co n (Sz u).err) * sz (onto 0 *ᵥ y) + co n (Sz u).count * ring_pull q t (ring_of (fam + 1) n) n * sz (root *ᵥ y)
  exact (sz_vstack (cf n <| Bj v ·) y).trans_le (by linarith only [a, b])
theorem had_nonneg : 0 ≤ (Sz u).count.had (jet (ring_x q t) + (Sz u).err) ∧ 0 ≤ (Sz u).count.had (jet (ring_pull q t)) := by
  obtain ⟨_, e, -⟩ := flow_B (u := u) hv
  --> w✝ : Matrix (Ix q) (Ix q) J;  e : Fro w✝ (Sz u).err
  have a {x} (h : 0 ≤ x) : 0 ≤ (Sz u).count.had x := (had_mono (Sz u).count0 h le_rfl (Sz u).count0).trans' had_self_nonneg
  have b {f n} : 0 ≤ ring_pull q t f n := ite_nonneg le_rfl (abs_nonneg _)
  exact ⟨a (add_nonneg (jet_x t) e.1), a ⟨b, b, b⟩⟩
theorem bd_B : Bd (vstack (Bj v)) ((Sz u).count.had ((Sz u).Q + (Sz u).err)).sqrt := .jet fun n h => co_sqrt n ▸ Op.bd (.of_le fun y =>
  (drift (u := u) (t := 7) hv h (by omega) (by omega) y).trans (add_le_of_le_of_nonpos
    (mul_le_mul_of_nonneg_left sz_onto ((Pos.co n).3 (had_nonneg hv).1)) (by simp [co_had, co_jet h, ring_pull])))
theorem block : Block (Sz u) (Bj v) (lj v 0) (onto 0) root := by
  refine ⟨fun _ => le_low le_weigh (fun y => ?_) fun n h y => ?_, op_onto, fun y => ?_, fun _ => had_nonneg hv, fun k h => drift hv h (by omega) (add_lt_add_left k 8)⟩
  --> X✝ : Type;  x✝ : Matrix (Ix q) X✝ J;  y : Ix q → ℝ
  --> ⊢ sz (root *ᵥ y) ≤ (Sz u).xw * sz (Eqs.w q v (ZMod.val 0) 0 *ᵥ y)
  · have a := (tested' hv 6 three_pos) y
    --> a : onto 0 *ᵥ y ⬝ᵥ minus 6 v 0 (ring_of (fam + 1) 0) 0 *ᵥ onto 0 *ᵥ y ≤ ring_x q 6 (ring_of (fam + 1) 0) 0 * sz (onto 0 *ᵥ y) + ring_pull q 6 (ring_of (fam + 1) 0) 0 * onto 0 *ᵥ y ⬝ᵥ plus 6 v 0 *ᵥ onto 0 *ᵥ y
    have b := (gr_w 0 hv 0).onto (n := 0) (y := y)
    --> b : cf 0 (up (Eqs.w q v (ZMod.val ↑0) ↑0)) *ᵥ onto (ZMod.val ↑0) *ᵥ y = cf 0 (up (Eqs.w q v (ZMod.val ↑0) ↑0)) *ᵥ y
    simp [cf_up, -mulVec_mulVec] at b
    --> b : Eqs.w q v 0 0 *ᵥ onto 0 *ᵥ y = Eqs.w q v 0 0 *ᵥ y
    simpa [minus, plus, root_form, root_onto, ring_x, ← sz_mulVec, b, -mulVec_mulVec] using! a
  --> X✝ : Type;  x✝ : Matrix (Ix q) X✝ J;  n : ℕ;  h : n < 3;  y : Ix q → ℝ
  --> ⊢ sz ((root * cf n (gj v 0)) *ᵥ y) ≤ co n (tail (Sz u).g) * sz (root *ᵥ y)
  · obtain _ | n := n
    --> h : 0 < 3  ⊢ sz ((root * cf 0 (gj v 0)) *ᵥ y) ≤ co 0 (tail (Sz u).g) * sz (root *ᵥ y)
    · simp [g_zero hv]
    --> h : n + 1 < 3  ⊢ sz ((root * cf (n + 1) (gj v 0)) *ᵥ y) ≤ co (n + 1) (tail (Sz u).g) * sz (root *ᵥ y)
    have a := (tested' hv 6 h) y
    --> a : onto 0 *ᵥ y ⬝ᵥ minus 6 v 0 (ring_of (fam + 1) (n + 1)) (n + 1) *ᵥ onto 0 *ᵥ y ≤ ring_x q 6 (ring_of (fam + 1) (n + 1)) (n + 1) * sz (onto 0 *ᵥ y) + ring_pull q 6 (ring_of (fam + 1) (n + 1)) (n + 1) * onto 0 *ᵥ y ⬝ᵥ plus 6 v (n + 1) *ᵥ onto 0 *ᵥ y
    have b := (gr_g 0 hv).onto (n := n + 1) (y := y)
    --> b : cf (n + 1) (gj v ↑0) *ᵥ onto (ZMod.val ↑0) *ᵥ y = cf (n + 1) (gj v ↑0) *ᵥ y
    simp [cf_pack h, -mulVec_mulVec] at b
    --> b : Eqs.g q v 0 (ring_of (fam + 1) (n + 1)) (n + 1) *ᵥ onto 0 *ᵥ y = Eqs.g q v 0 (ring_of (fam + 1) (n + 1)) (n + 1) *ᵥ y
    rw [show co (n + 1) (Sz u).g.tail = co (n + 1) (Sz u).g by cases n <;> rfl]
    --> ⊢ sz ((root * cf (n + 1) (gj v 0)) *ᵥ y) ≤ co (n + 1) (Sz u).g * sz (root *ᵥ y)
    simpa [minus, plus, root_form, root_onto, ring_x, ← mulVec_mulVec, ← mulVec_dot, b, cf_pack h, co_seq h] using! a
  --> y : Ix q → ℝ  ⊢ sz (onto 0 *ᵥ y) ≤ (Sz u).start * sz (root *ᵥ y)
  · rw [sz, sz, mul_sum]
    --> ⊢ ∑ i, (onto 0 *ᵥ y) i ^ 2 ≤ ∑ i, (Sz u).start * (root *ᵥ y) i ^ 2
    refine sum_le_sum fun i _ => ?_
    --> i : Ix q;  x✝ : i ∈ univ  ⊢ (onto 0 *ᵥ y) i ^ 2 ≤ (Sz u).start * (root *ᵥ y) i ^ 2
    simp only [root, mulVec_diagonal, mul_pow, ← mul_assoc, dg_zero]
    --> ⊢ (if ring_bond q ↑i.fst = 0 then 1 else 0) ^ 2 * y i ^ 2 ≤ ring_start1 q fam u * √(dg 1 0 i) ^ 2 * y i ^ 2
    refine mul_le_mul_of_nonneg_right ?_ (sq_nonneg _)
    --> ⊢ (if ring_bond q ↑i.fst = 0 then 1 else 0) ^ 2 ≤ ring_start1 q fam u * √(dg 1 0 i) ^ 2
    split_ifs with h <;> simp [dg, h, d_pos.le]
    --> h : ring_bond q ↑i.fst = 0  ⊢ 1 ≤ ring_start1 q fam u * ring_d q 1 ↑i.fst ↑i.snd
    exact (Given.state i).2.2.2.neg_resolve_left h
theorem flow_cls (a : Fin 3) : ∑ w, sz (sect cls a *ᵥ cf 0 (Bj v w) *ᵥ y) ≤ y ⬝ᵥ minus (a + 3) v 0 0 0 *ᵥ y + 3 * ring_tiny Given.luck q 0 * sz y := by
  have e i k := (Op.frobenius le_rfl).mono (flow_top hv i k)
  --> e : ∀ i < 3, Op (pull (fun x => cf 0 (Bj v x)) (if i = 1 then 1 else Eqs.Top q i) - Eqs.Q q v i (ring_T q) 0 0) (ring_tiny Given.luck q 0)
  have f := all3.1 fun i k => And.intro ((e i k).quad y) (((e i k).smul (-1)).quad y)
  have g := sum_congr (s₁ := univ) rfl fun w _ => sz_sect cls (cf 0 (Bj v w) *ᵥ y)
  --> g : ∑ w, ∑ a, sz (sect cls a *ᵥ cf 0 (Bj v w) *ᵥ y) = ∑ w, sz (cf 0 (Bj v w) *ᵥ y)
  have := mul_nonneg (e 0 three_pos).1 (sz_nonneg (v := y))
  --> this : 0 ≤ ring_tiny Given.luck q 0 * sz y
  simp only [Nat.reduceEqDiff, ↓reduceIte, Top_eq, smul_mulVec, dotProduct_smul, sub_mulVec, dotProduct_sub, pull_form, sect_form, one_mulVec, ← sz_eq_dot,
    Fin.sum_univ_three, sum_add_distrib, abs_neg, abs_one, smul_eq_mul] at f g
  --> g : ∑ x, sz (sect cls 0 *ᵥ cf 0 (Bj v x) *ᵥ y) + ∑ x, sz (sect cls 1 *ᵥ cf 0 (Bj v x) *ᵥ y) + ∑ x, sz (sect cls 2 *ᵥ cf 0 (Bj v x) *ᵥ y) = ∑ w, sz (cf 0 (Bj v w) *ᵥ y)
  simp (disch := omega) only [minus, if_neg, share_form]
  --> ⊢ … ≤ 2 * ring_share (↑a + 3) 0 * y ⬝ᵥ Eqs.Q q v 0 (ring_T q) 0 0 *ᵥ y + 2 * ring_share (↑a + 3) 1 * y ⬝ᵥ Eqs.Q q v 1 (ring_T q) 0 0 *ᵥ y + 2 * ring_share (↑a + 3) 2 * y ⬝ᵥ Eqs.Q q v 2 (ring_T q) 0 0 *ᵥ y + 3 * ring_tiny Given.luck q 0 * sz y
  fin_cases a <;> simp [ring_share, -mulVec_mulVec] <;> linarith only [f, g, this]
theorem half : Half tiles cls top (dg 1 0) (cf 0 <| Bj v ·) := by
  have e := flow_top hv 0
  --> e : √(fr (pull (fun x => cf 0 (Bj v x)) (if 0 = 1 then 1 else Eqs.Top q 0) - Eqs.Q q v 0 (ring_T q) 0 0)) ≤ ring_tiny Given.luck q 0
  refine ⟨cls_top, (sqrt_fr_add (Eqs.P3 q v [0]) _).trans (add_le_add (Real.sqrt_le_sqrt ((fix_le (by omega)).trans ?_)) e) |>.trans_eq' ?_, fun a b => .of_le fun y => ?_⟩
  --> ⊢ sys_Fix Given.luck q v ≤ max (sys_Fix Given.luck q 0) (sys_Fix Given.luck q 1)
  · interval_cases v
    --> hv : 0 < 2
    --> e : √(fr (pull (fun x => cf 0 (Bj 0 x)) (if 0 = 1 then 1 else Eqs.Top q 0) - Eqs.Q q 0 0 (ring_T q) 0 0)) ≤ ring_tiny Given.luck q 0
    --> ⊢ sys_Fix Given.luck q 0 ≤ max (sys_Fix Given.luck q 0) (sys_Fix Given.luck q 1)
    exacts [le_sup_left, le_sup_right]
  --> ⊢ √(fr ((Eqs.P3 q v) [0] + (pull (fun x => cf 0 (Bj v x)) (if 0 = 1 then 1 else Eqs.Top q 0) - Eqs.Q q v 0 (ring_T q) 0 0))) = √(fr (pull (fun x => cf 0 (Bj v x)) (sect cls 0) - dg 1 0 top • diagonal (dg 1 0)))
  · simp [Eqs.P3_eq, hv, Eqs.Q3_eq, Z_apply, Dg_eq, dg_top, Top_eq]
  --> a b : Fin 3;  y : Ix q → ℝ
  --> ⊢ sz (vstack (part cls (fun x => cf 0 (Bj v x)) a b) *ᵥ y) ≤ ((ring_x q (↑a + 3) 0 0 + ring_pull q (↑a + 3) 0 0 * if ↑b = 0 then 1 else if ↑b = 2 then ring_tilt q (↑a + 3) ^ 2 else 0) + 3 * ring_tiny Given.luck q 0) * sz y
  replace e := (Real.sqrt_nonneg _).trans e
  --> e : 0 ≤ ring_tiny Given.luck q 0
  have l := (sz_onto (b := 0)).trans ((Op.sect cls b).2 y)
  --> l : sz (onto 0 *ᵥ sect cls b *ᵥ y) ≤ 1 ^ 2 * sz y
  have z a : sect cls a *ᵥ onto 0 *ᵥ sect cls b *ᵥ y = (if b = a then 1 else 0 : ℝ) • onto 0 *ᵥ sect cls b *ᵥ y :=
    funext fun i => by by_cases h : cls i = b <;> simp [sect, mulVec_diagonal, h, -mulVec_mulVec, -ite_smul]
  have c := (tested' hv (a + 3) three_pos) (sect cls b *ᵥ y)
  --> c : onto 0 *ᵥ sect cls b *ᵥ y ⬝ᵥ minus (↑a + 3) v 0 (ring_of (fam + 1) 0) 0 *ᵥ onto 0 *ᵥ sect cls b *ᵥ y ≤ ring_x q (↑a + 3) (ring_of (fam + 1) 0) 0 * sz (onto 0 *ᵥ sect cls b *ᵥ y) + ring_pull q (↑a + 3) (ring_of (fam + 1) 0) 0 * onto 0 *ᵥ sect cls b *ᵥ y ⬝ᵥ plus (↑a + 3) v 0 *ᵥ onto 0 *ᵥ sect cls b *ᵥ y
  simp only [sz_vstack, part, ← mulVec_mulVec, one_pow, one_mul, ← B_onto hv (y := sect cls b *ᵥ y)] at l ⊢
  --> l : sz (onto 0 *ᵥ sect cls b *ᵥ y) ≤ sz y
  --> ⊢ ∑ x, sz (sect cls a *ᵥ cf 0 (Bj v x) *ᵥ onto 0 *ᵥ sect cls b *ᵥ y) ≤ …
  generalize onto 0 *ᵥ sect cls b *ᵥ y = x at *
  --> x : Ix q → ℝ;  z : ∀ (a : Fin 3), sect cls a *ᵥ x = (if b = a then 1 else 0) • x
  --> c : x ⬝ᵥ … *ᵥ x ≤ … * sz x + … * x ⬝ᵥ plus (↑a + 3) v 0 *ᵥ x;  l : sz x ≤ sz y
  --> ⊢ ∑ x_1, sz (sect cls a *ᵥ cf 0 (Bj v x_1) *ᵥ x) ≤ …
  have : 0 ≤ ring_x q (a + 3) 0 0 := x_nonneg
  have : 0 ≤ ring_pull q (a + 3) 0 0 := ite_nonneg le_rfl (abs_nonneg _)
  refine ((flow_cls hv a).trans (add_le_add_left c _)).trans ((mul_le_mul_of_nonneg_left l (by positivity)).trans_eq' ?_)
  --> ⊢ … * sz x = ring_x q (↑a + 3) (ring_of (fam + 1) 0) 0 * sz x + ring_pull q (↑a + 3) (ring_of (fam + 1) 0) 0 * x ⬝ᵥ plus (↑a + 3) v 0 *ᵥ x + 3 * ring_tiny Given.luck q 0 * sz x
  simp only [plus, if_pos (show a.1 + 3 < 6 by omega), add_mulVec, smul_mulVec, z, dotProduct_add, dotProduct_smul, ← sz_eq_dot, of_zero]
  --> ⊢ … = ring_x q (↑a + 3) 0 0 * sz x + ring_pull q (↑a + 3) 0 0 * ((if b = 0 then 1 else 0) • sz x + ring_tilt q (↑a + 3) ^ 2 • (if b = 2 then 1 else 0) • sz x) + 3 * ring_tiny Given.luck q 0 * sz x
  fin_cases b <;> simp <;> ring
omit hv
theorem stay : Stay tiles cls top (cf 0 <| Bj 0 ·) := by
  obtain ⟨φ, a, b⟩ := contract (M := fun t : ℕ => Mj t) (n := ring_T q) (r := ring_rank q) (φ := (ring_phi q · ·)) (Eqs.P1 q · · · [0]) (y := (Eqs.P0 q · [0]))
    (fun _ _ => by rw [Eqs.P1_eq, if_pos rfl]; split_ifs <;> rfl) (fun _ _ _ => by rw [Eqs.P1_eq]; simp [sum_range, cf_pack, ring_at, of_zero]) fun t h x => by
      --> t : ℕ;  h : t < ring_T q;  x : ℕ → ℝ
      --> ⊢ ∑ s, ∑ a ∈ range (ring_rank q + 1), (∑ b ∈ range (ring_rank q + 1), ring_phi q t (↑s) a b * x b) ^ 2 ≤ ∑ b ∈ range (ring_rank q + 1), x b ^ 2
      refine sub_nonneg.1 ((Given.basic.2.2.2.2.2.2.2.1 t h x).trans_eq ?_)
      --> ⊢ ∑ i ∈ range (ring_rank q + 1), ∑ j ∈ range (ring_rank q + 1), x i * (fun b c => ↑(if b = c then 1 else 0) - ∑ s ∈ range strip_D, ∑ a ∈ range (ring_rank q + 1), ring_phi q t s a b * ring_phi q t s a c) i j * x j = … - ∑ s, ∑ a ∈ range (ring_rank q + 1), (∑ b ∈ range (ring_rank q + 1), ring_phi q t (↑s) a b * x b) ^ 2
      simp only [mul_sub, sub_mul, sum_sub_distrib]
      --> ⊢ ∑ x_1 ∈ range (ring_rank q + 1), ∑ x_2 ∈ range (ring_rank q + 1), x x_1 * ↑(if x_1 = x_2 then 1 else 0) * x x_2 - ∑ x_1 ∈ range (ring_rank q + 1), ∑ x_2 ∈ range (ring_rank q + 1), (x x_1 * ∑ s ∈ range strip_D, ∑ a ∈ range (ring_rank q + 1), ring_phi q t s a x_1 * ring_phi q t s a x_2) * x x_2 = …
      refine congrArg₂ _ (sum_congr rfl fun i m => by simp [m, sq, -mem_range]) ?_
      --> ⊢ ∑ x_1 ∈ range (ring_rank q + 1), ∑ x_2 ∈ range (ring_rank q + 1), (x x_1 * ∑ s ∈ range strip_D, ∑ a ∈ range (ring_rank q + 1), ring_phi q t s a x_1 * ring_phi q t s a x_2) * x x_2 = ∑ s, ∑ a ∈ range (ring_rank q + 1), (∑ b ∈ range (ring_rank q + 1), ring_phi q t (↑s) a b * x b) ^ 2
      refine .trans ?_ (sum_range fun s => ∑ a ∈ _, (∑ b ∈ _, ring_phi q t s a b * x b) ^ 2)
      --> ⊢ … = ∑ i ∈ range strip_D, ∑ a ∈ range (ring_rank q + 1), (∑ b ∈ range (ring_rank q + 1), ring_phi q t i a b * x b) ^ 2
      simp only [← sum_product' (range strip_D)]
      --> ⊢ ∑ x_1 ∈ range (ring_rank q + 1), ∑ x_2 ∈ range (ring_rank q + 1), (x x_1 * ∑ x ∈ range strip_D ×ˢ range (ring_rank q + 1), ring_phi q t x.1 x.2 x_1 * ring_phi q t x.1 x.2 x_2) * x x_2 = ∑ x_1 ∈ range strip_D ×ˢ range (ring_rank q + 1), (∑ b ∈ range (ring_rank q + 1), ring_phi q t x_1.1 x_1.2 b * x b) ^ 2
      simp only [sq, mul_sum, sum_mul, sum_comm (γ := ℕ × ℕ) (α := ℕ)]
      --> ⊢ ∑ x_1 ∈ range (ring_rank q + 1), ∑ x_2 ∈ range (ring_rank q + 1), ∑ i ∈ …, x x_1 * (ring_phi q t i.1 i.2 x_1 * ring_phi q t i.1 i.2 x_2) * x x_2 = ∑ x_1 ∈ range (ring_rank q + 1), ∑ y ∈ range (ring_rank q + 1), ∑ x_2 ∈ …, ring_phi q t x_2.1 x_2.2 y * x y * (ring_phi q t x_2.1 x_2.2 x_1 * x x_1)
      congr! 3
      --> a✝² : x✝² ∈ range (ring_rank q + 1);  a✝¹ : x✝¹ ∈ range (ring_rank q + 1);  x✝ : ℕ × ℕ
      --> a✝ : x✝ ∈ range strip_D ×ˢ range (ring_rank q + 1)
      --> ⊢ x x✝² * (ring_phi q t x✝.1 x✝.2 x✝² * ring_phi q t x✝.1 x✝.2 x✝¹) * x x✝¹ = ring_phi q t x✝.1 x✝.2 x✝¹ * x x✝¹ * (ring_phi q t x✝.1 x✝.2 x✝² * x x✝²)
      ring
  --> φ : (Fin (ring_T q) → Letter) → ℝ;  a : sz φ ≤ 1
  --> b : ∀ (u : ℕ), (Eqs.P1 q u 0 (ring_T q)) [0] = ∑ w, φ w • ((cf 0 (word (fun t => Mj ↑t) 0 w))ᵀ * (Eqs.P0 q u) [0])
  simp only [word_cast, Nat.cast_zero] at b
  --> b : ∀ (u : ℕ), (Eqs.P1 q u 0 (ring_T q)) [0] = ∑ x, φ x • ((cf 0 (word Mj 0 x))ᵀ * (Eqs.P0 q u) [0])
  refine (half two_pos).stay a (a := ring_x q 2 0 0) (Q := Eqs.Q q 0 0 (ring_T q) 0 0) (T := Eqs.A q) (c := ring_fit q) (.of_le fun y => ?_) ((fix_le (u := 3) (by omega)).trans_eq' ?_) (e := ring_tiny Given.luck q 0)
    (by simpa [Top_eq] using flow_top two_pos 0) (θ := sys_Fix Given.luck q 2)
    ((fix_le (u := 2) (by omega)).trans' ?_) (by simp [ring_tiny]) (by simp [ring_tiny])
  --> y : Ix q → ℝ  ⊢ sz (Eqs.A q *ᵥ y) ≤ ring_x q 2 0 0 * sz y
  · have a := (tested' two_pos 2 three_pos) y
    --> a : onto 0 *ᵥ y ⬝ᵥ minus 2 0 0 (ring_of (fam + 1) 0) 0 *ᵥ onto 0 *ᵥ y ≤ ring_x q 2 (ring_of (fam + 1) 0) 0 * sz (onto 0 *ᵥ y) + ring_pull q 2 (ring_of (fam + 1) 0) 0 * onto 0 *ᵥ y ⬝ᵥ plus 2 0 0 *ᵥ onto 0 *ᵥ y
    have b := (Gr.input (k := 0) (x := fun _ => sys_A_k q) fun _ h => (Given.site 0 h).2.2.1.1).onto (n := 0) (y := y)
    --> b : cf 0 (mk fun x => Vm.input q (sys_A_k q)) *ᵥ onto (ZMod.val ↑(0 + 0)) *ᵥ y = cf 0 (mk fun x => Vm.input q (sys_A_k q)) *ᵥ y
    simp [← Eqs.A_eq, minus, ring_pull, ← sz_mulVec, -mulVec_mulVec] at a b
    --> a : sz (Eqs.A q *ᵥ onto 0 *ᵥ y) ≤ ring_x q 2 (ring_of (fam + 1) 0) 0 * sz (onto 0 *ᵥ y)
    --> b : Eqs.A q *ᵥ onto 0 *ᵥ y = Eqs.A q *ᵥ y
    exact b ▸ a.trans (mul_le_mul_of_nonneg_left sz_onto x_nonneg)
  --> ⊢ fr ((Eqs.P3 q 3) [0]) = fr (ring_fit q • ∑ w, φ w • ((cf 0 (Bj 0 w))ᵀ * (1 - sect cls 0)) - Eqs.A q)
  · simp [Eqs.P3_eq, b, Eqs.P0_eq, Z_apply, Top_eq, Bj, tr]
  --> ⊢ (Eqs.Q q 0 0 (ring_T q) 0 0 top top - 2 * ring_fit q * ∑ w, φ w * cf 0 (Bj 0 w) top top + ring_fit q ^ 2) ^ 2 ≤ fr ((Eqs.P3 q 2) [0])
  · refine (((single_le_sum (fun _ _ => sq_nonneg _) (mem_univ top)).trans
      (single_le_sum (f := (sz <| Eqs.P3 q 2 [0] ·)) (fun _ _ => sz_nonneg) (mem_univ top)))).trans_eq' ?_
    --> ⊢ (Eqs.P3 q 2) [0] top top ^ 2 = …
    simp [Eqs.P3_eq, Eqs.P2_eq, b, Eqs.P0_eq, Z_apply, Top_eq, Bj, tr, sect, cls_top, Matrix.sum_apply]
theorem sum_ix (f : ℕ → ℕ → ℝ) : ∑ I ∈ range eng_G, ∑ i ∈ range (eng_dim q I), f I i = ∑ i : Ix q, f i.1 i.2 := by
  simp only [sum_range, Fintype.sum_sigma]
theorem total_eq : fr (diagonal (dg 1 0)) = ring_sum q := by
  rw [ring_sum, sum_ix]
  --> ⊢ fr (diagonal (dg 1 0)) = ∑ i, if ring_bond q ↑i.fst = 0 then ring_d q 1 ↑i.fst ↑i.snd ^ 2 else 0
  simp +contextual [fr_eq_trace, dg, sq]
theorem entry_eq (x) (i : Ix q) : Vm.input q x i i = ring_entry q x i.1 i.2 := by
  rw [Vm.input, Eng.view]
  --> ⊢ (if eng_in q x % 2 = 0 then Vm.kept q (eng_in q x / 2) else (Vm.kept q (eng_in q x / 2))ᵀ) i i = ring_entry q x ↑i.fst ↑i.snd
  split_ifs <;> simp only [transpose_apply, Vm.kept, Eng.leaf, of_apply, Eng.num, Eng.two, zpow_sub₀ (two_ne_zero' ℝ)] <;> rfl
theorem op_tiles (h : ℕ) : Op (tiles.mat h) (ring_sing Given.luck q h) := by
  let N t := of fun i j : Fin 3 × Fin 3 => ring_square Given.luck q h t i.1 i.2 j.1 j.2
  have s t {c} (h : Op (N (t + 1)) c) : Op (N t) √c := .of_sq (h.congr (Matrix.ext fun i j =>
    .trans (by simp [N, mul_apply, Fintype.sum_prod_type, sum_range]) (ring_square.eq_def ..).symm) rfl)
  exact (s 0 (s 1 (s 2 (.frobenius (by simp only [N, fr, sz, Fintype.sum_prod_type, sum_range, of_apply, le_rfl]))))).congr
    (Matrix.ext fun i j => (ring_square.eq_def Given.luck q h 0 i.1 i.2 j.1 j.2).symm) (ring_sing.eq_1 ..).symm
theorem gapped (h : ℕ) : Op (transfer (cf 0 <| Bj 0 ·) (cf 0 <| Bj 0 ·) - (h : ℝ) • vecMulVec (paired (dg 1 0)) (paired (dg 1 0))) (ring_sing Given.luck q h) := by
  refine (half two_pos).gapped (half one_lt_two) stay (fun w => (word_even 0 w).imp fun _ h i j e => h i j fun z => e (congrArg c0 z))
    (fun a b => congrArg _ ?_) (op_tiles h)
  --> a b : Fin 3
  --> ⊢ sz (sect (Prod.map cls cls) (a, b) *ᵥ paired (dg 1 0)) = ∑ I ∈ range eng_G, ∑ i ∈ range (eng_dim q I), if ring_class q I i = ↑a ∧ ring_class q I i = ↑b ∧ ring_bond q I = 0 then ring_d q 1 I i ^ 2 else 0
  rw [sz_prod, sum_ix]
  --> ⊢ (∑ i, sz fun j => … (i, j)) = ∑ i, if ring_class q ↑i.fst ↑i.snd = ↑a ∧ ring_class q ↑i.fst ↑i.snd = ↑b ∧ ring_bond q ↑i.fst = 0 then ring_d q 1 ↑i.fst ↑i.snd ^ 2 else 0
  refine sum_congr rfl fun i _ => (Fintype.sum_eq_single i fun j e => by simp [sect, mulVec_diagonal, e.symm]).trans ?_
  --> i : Ix q;  x✝ : i ∈ univ  ⊢ (fun j => …) i ^ 2 = …
  simp [sect, mulVec_diagonal, paired, dg, cls, Fin.ext_iff, ← ite_and, and_comm, and_left_comm]
noncomputable def mixing : Mixing (Sz u) (word Mj 0 (n := ring_T q)) (lj 0 0) (lj 1 0) := by
  refine ⟨block two_pos, block one_lt_two, ⟨bd_B two_pos, bd_B one_lt_two⟩, (flow_B two_pos).fro (co_ext fun n h => ?_) (by simp [ring_card, sum_range]),
    by simpa using! gapped 0, paired (dg 1 0), by simpa using! gapped 1⟩
  --> h : n < 3  ⊢ co n (pack (Eqs.Q q 0 1 (ring_T q))).trace = co n (Sz u).trace
  rw [co_seq h, ring_trace, sum_ix, trace, co_sum]
  --> ⊢ ∑ i, co n ((pack (Eqs.Q q 0 1 (ring_T q))).diag i) = ∑ i, ring_entry q (sys_Q_k q 0 1 (ring_T q) (ring_of (fam + 1) n) n) ↑i.fst ↑i.snd
  exact sum_congr rfl fun i _ => (congrFun₂ (cf_pack h) i i).trans (entry_eq ..)
end
end Neel.Ring
end
section -- Loop.Main
namespace Neel.Ring
run_prune
open Matrix Jet Numerics
open Finset hiding sum_cons
open Eng (Ix Mat)
open Vm (Thin mass turn)
noncomputable section
open Given (q fam)
variable [Given] {u v : ℕ}
attribute [local irreducible] frob
theorem le_aj : Le (aj v) 1 (lj v 0) := by rw [lj, ZMod.val_zero]; /-> ⊢ Le (aj v) 1 (weigh (Eqs.w q v 0) (1 + gj v 0)) -/ exact le_weigh
noncomputable def chain (h : u < 6) : Chain (Sz u) Uj where
  σ := diagonal (dg 1 0)
  L := ⟨lj 0, Tj 0, aj 0, fun k => by simpa [Uj_m, tr] using! (stores (u := u) two_pos k).1, le_aj, by simpa using near_le three_pos, A_le two_pos⟩
  R := ⟨lj 1, Tj 1, aj 1, fun k => by erw [Uj_m]; simpa [tr] using! (stores (u := u) one_lt_two k).1, le_aj, by simpa using near_le (v := 1), A_le one_lt_two⟩
  e := ej
  γ := γj
  τ k := up (diagonal (dg 2 k.val)⁻¹)
  Λ k s := Dj 2 (k + 1) * ((Mj k s)ᵀ * ej k)
  ok := sizes_ok h
  total := total_eq
  nil := Uj_nil
  Γ := by dsimp only; erw [Uj_m]; /-> ⊢ ∀ (k : ZMod (strip_m q)), ∃ x, Le x (seq (ring_kap q fam u)) (lj 0 (k + 1)) ∧ ∑ t, (Mj k t)ᵀ * ej k * Mj k t - ej (k + 1) = (γj k)ᵀ * x -/ exact Γ_eq
  factor k s := by
    --> ⊢ (plain Uj k s)ᵀ * ej k = (up (diagonal (dg 2 (k + 1).val)⁻¹))ᵀ * (Dj 2 (k + 1) * ((Mj k s)ᵀ * ej k))
    obtain ⟨k, rfl⟩ := k.natCast_zmod_surjective
    --> k : ℕ
    --> ⊢ (plain Uj (↑k) s)ᵀ * ej ↑k = (up (diagonal (dg 2 (↑k + 1).val)⁻¹))ᵀ * (Dj 2 (↑k + 1) * ((Mj (↑k) s)ᵀ * ej ↑k))
    erw [Uj_m]
    --> ⊢ (Mj (↑k) s)ᵀ * ej ↑k = (up (diagonal (dg 2 (↑k + 1).val)⁻¹))ᵀ * (Dj 2 (↑k + 1) * ((Mj (↑k) s)ᵀ * ej ↑k))
    simpa using! congrArg transpose (((gr_e k).T.mul (gr_M k s)).factor 2).symm
  defect := defect_le
  dual := dual_le
  diff := diff_le
  near := by simpa using near_le (v := 2)
  P := P_le
  lap := lap_le
theorem est : let ψ (w : Fin (ring_L * strip_m q) → Letter) := trace (word Mj 0 w)
    let r := Strip.snake q (fam + 1) _ *ᵥ ψ
    Est ψ r (seq (ring_psi Given.luck q fam 3)) (seq (ring_N Given.luck q fam 3)) (seq (ring_O Given.luck q fam 3)) ∧
      ∀ u n, u < 6 ∧ n < 3 → co n (len (seq (pol u) • r)) ≤ co n (seq (ring_R Given.luck q fam u)) := by
  have x u : Mixing (Sz u) (word (plain Uj) 0 (n := ring_T q)) (lj 0 0) (lj 1 0) := by rw [Uj_m]; /-> ⊢ Mixing (Sz u) (word Mj 0) (lj 0 0) (lj 1 0) -/ exact mixing
  have := And.intro ((chain (by omega)).est (x 3) (le_co.2 fun n h => cost_le (u := 3) (by omega) h))
    fun u n (h : u < 6 ∧ n < 3) => (chain h.1).res (x u) h.2 fun i k => cost_le h.1 (by omega)
  --> this : Est (fun w => (word (plain Uj) 0 w).trace) (fun x => (word Uj 0 x).resid) (Sz 3).psi (Sz 3).N (Sz 3).O ∧ ∀ (u n : ℕ), u < 6 ∧ n < 3 → co n (len (seq (pol u) • fun x => (word Uj 0 x).resid)) ≤ co n (Sz u).R
  simp only [sizes_eq, Uj_m] at this
  --> this : Est (fun w => (word Mj 0 w).trace) (fun x => (word Uj 0 x).resid) (seq (ring_psi Given.luck q fam 3)) (seq (ring_N Given.luck q fam 3)) (seq (ring_O Given.luck q fam 3)) ∧ ∀ (u n : ℕ), u < 6 ∧ n < 3 → … ≤ co n (seq (ring_R Given.luck q fam u))
  simpa [Uj, resid_dress, Strip.snake, Strip.W] using this
theorem solved (i) (h : i < 3) : Strip.Solved q (fam + 1) ring_L (bounds (ring_B Given.luck q (fam + 1)) i) := by
  have e : pol ((i + 4) % 6) = pol ((i + 1) % 3) := by interval_cases i <;> rfl
  have : NeZero ring_L := .of_gt (sizes_ok (Nat.succ_pos 5)).L
  have s (σ : Fin (ring_L * strip_m q) → _) e := mps_support (M := Mj) (σ := σ) (ok := fun k s => s < strip_d q (k % strip_m q))
    (par := fun k s => strip_par q (k % strip_m q) s) (ring_par q ·.1) e fun k s x y e => by simpa [Given.state x] using M_even e
  --> s : ∀ (σ : Fin (ring_L * strip_m q) → Letter), (word Mj 0 σ).trace ≠ 0 → (∀ (k : Fin (ring_L * strip_m q)), ↑(σ k) < strip_d q (↑k % strip_m q)) ∧ ∏ k, strip_par q (↑k % strip_m q) ↑(σ k) = 1
  exact ⟨_, _, est.1.trial (m1 := pol ((i + 1) % 3) 1) (m2 := pol ((i + 1) % 3) 2) Given.small.2.2.1 (s · · |>.2)
    ⟨est.2 0 0 (by decide), (e ▸ est.2 ((i + 4) % 6) 1 (by omega) :), est.2 ((i + 1) % 3) 2 (by omega)⟩ (by interval_cases i <;> simp [bounds, ring_B, pol, ring_pol]), s⟩
end
theorem main (l : Facts_Luck_Num) (c : Facts_Vm_Check) (r : Facts_Vm_Run) (f : Facts_Loop_Sys) (v : Facts_Loop_SysVm) (a : Facts_Loop_Check) (b : Facts_Loop_Num) :
    ∃ luck < 64, ∀ q < 3, ∀ j < 4, ∀ i < 3, Strip.Solved q (j + 1) ring_L (bounds (ring_B luck q (j + 1)) i) :=
  (Eqs.sound l c r f v).imp fun luck s => ⟨s.1, fun q h j k => @solved ⟨luck, q, j, s.1, h, k, a, b, s.2 q⟩⟩
end Neel.Ring
end
section -- Main.Inputs
namespace Neel.Main
open Numerics Neel.Strip
theorem fromRing : Facts_Luck_Num → Facts_Vm_Check → Facts_Vm_Run → Facts_Loop_Sys → Facts_Loop_SysVm → Facts_Loop_Check → Facts_Loop_Num → FromRing := Ring.main
theorem fromTherm : Facts_Strip_Data → Facts_Therm_Mat → Facts_Therm_Vm → Facts_Therm_Link → FromTherm :=
  fun F G V K _ hk _ => Therm.gapped F G V K hk
theorem fromBoot : Facts_Four_Num → Facts_Six_Sym → Facts_Six_Num → Facts_Six_Glue → Boot.Inputs :=
  fun F S N G => ⟨Four.bound F, Six.bound S (Six.checked N) G⟩
end Neel.Main
end
section -- Main.Join
namespace Neel.Main
open Numerics Neel.Strip Neel.Top
theorem join (F : Facts_Strip_Data) (T : Facts_Top_Num) (B : Facts_Boot_Num) (N : Facts_Gap_Num) (M : Facts_Main_Num)
    (ring : FromRing) (therm : FromTherm) (small : Boot.Inputs) : top_lower ≤ value ∧ value ≤ top_upper := by
  obtain ⟨l, b, η⟩ := N.2.2.2.2.1
  --> l : boot_h ≤ gap_h 1 + 1;  b : boot_beta ≤ ↑gap_beta
  --> η : 2 * (gap_phi 0 * (↑gap_L * ↑gap_beta)) ≤ gap_eta
  have boot := Boot.main B small l b
  --> boot : (∀ (m : ℕ), Even m → 4 ≤ m → Real.exp (-boot_ev * (↑m * ↑(2 * (gap_h 1 + 1)) * ↑gap_beta)) ≤ Z 0 0 0 m (2 * (gap_h 1 + 1)) ↑gap_beta) → ∃ e, boot_elo ≤ e ∧ Boot.Energy e
  obtain ⟨⟨rL, tL, hL, hβ, ht, hη, hε, big, elo, ev⟩, M, -⟩ := M
  --> rL : ring_L = top_L;  tL : therm_L = top_L;  hL : gap_L = top_L;  hβ : ↑gap_beta = top_beta
  --> ht : gap_t = top_t;  hη : gap_eta = top_eta;  hε : gap_eps = top_eps;  big : 16 ≤ top_L
  --> elo : top_elo ≤ boot_elo;  ev : top_hi 1 - top_lo 0 ≤ boot_ev * ↑top_L
  obtain ⟨luck, lt, ring⟩ := ring
  --> luck : ℕ;  lt : luck < 64
  --> ring : ∀ k < 3, ∀ j < 4, ∀ i < 3, Solved k (j + 1) ring_L (ringB luck k (j + 1) i)
  let _ : Case := ⟨luck, lt⟩
  have jets (k) (hk : k < 3) (j) (hj : j < 4) : Jets (bath top_L) k (j + 1) := by
    obtain ⟨a, b, c, x, y⟩ := (M luck lt k hk (j + 1) (by omega)).resolve_left (by omega)
    --> a : 0 < therm_A k (j + 1) 0 - ring_B luck k (j + 1) 3 ∧ 0 < therm_A k (j + 1) 2 - ring_B luck k (j + 1) 3 ∧ 0 < therm_A k (j + 1) 1 ∧ 0 ≤ therm_A k (j + 1) 3 ∧ 0 < therm_A k (j + 1) 4 ∧ 0 ≤ therm_A k (j + 1) 5
    --> b : therm_A k (j + 1) 1 ≤ 0.8 * top_beta ∧ 10 ≤ 0.8 * top_beta * (therm_A k (j + 1) 2 - ring_B luck k (j + 1) 3) ∧ 2 * therm_A k (j + 1) 3 ≤ (0.8 * top_beta - therm_A k (j + 1) 1) * (therm_A k (j + 1) 3 * (therm_A k (j + 1) 2 - ring_B luck k (j + 1) 3) + therm_A k (j + 1) 4)
    --> c : ∀ z < 3, main_err luck k (j + 1) z 1 0 0 0 ≤ 9e-3;  x : main_excess luck k (j + 1) ≤ 0
    --> y : ∀ s < 2, top_gain luck s k (j + 1) + (main_sup luck k (j + 1) (top_rest luck s k (j + 1) 0) (top_rest luck s k (j + 1) 1) (top_rest luck s k (j + 1) 2) + main_sup luck k (j + 1) (top_part luck s k (j + 1) 0) (top_part luck s k (j + 1) 1) (top_part luck s k (j + 1) 2)) ≤ main_spare luck s k (j + 1)
    have ar i h : Pert.Arith (ringB luck k (j + 1) i) (thermA k (j + 1)) (0.8 * top_beta) (main_err luck k (j + 1) i 0) := ⟨a, b, c i h, fun _ _ _ => le_rfl⟩
    have H i h := near_scale (jetNear F hk (by omega) (rL ▸ ring k hk j hj i h) (tL ▸ therm k hk j hj) (ar i h)) (by norm_num)
    --> H : ∀ i < 3, Pert.JetNear (chainZ (bath top_L) (fam_resp (j + 1)) (fam_sign (j + 1)) top_beta k) top_beta (0.8 * (trial k (j + 1) top_L).c0) (0.8 * (trial k (j + 1) top_L).c1) (0.8 * (trial k (j + 1) top_L).c2) fun x1 x2 x3 => 0.8 * main_err luck k (j + 1) i 0 x1 x2 x3
    have e : trial k (j + 1) top_L = .seq (main_E k (j + 1)) := by ext <;> simp [trial, main_E, ← Nat.cast_smul_eq_nsmul ℝ, -nsmul_eq_mul]
    rw [e] at H
    --> H : ∀ i < 3, Pert.JetNear … top_beta (0.8 * (Ring.Jet.seq (main_E k (j + 1))).c0) (0.8 * (Ring.Jet.seq (main_E k (j + 1))).c1) (0.8 * (Ring.Jet.seq (main_E k (j + 1))).c2) …
    exact .of_near (((H 0 three_pos).min (H 1 (by omega)) T.1.2.1.ne').min (H 2 (by omega)) T.1.2.1.ne') x y
  rw [hβ, mul_add_one, ← gap_L, hL] at boot
  --> boot : (∀ (m : ℕ), Even m → 4 ≤ m → Real.exp (-boot_ev * (↑m * ↑top_L * top_beta)) ≤ Z 0 0 0 m top_L top_beta) → ∃ e, boot_elo ≤ e ∧ Boot.Energy e
  obtain ⟨e, he, H⟩ := boot fun m hm _ => variational (poly_bath _) T.1.2.1 jets ev hm (by omega)
  --> e : ℝ;  he : boot_elo ≤ e;  H : Boot.Energy e
  have i := isolated (Gap.main B N H) η
  --> i : Isolated (2 * gap_h 1 + 2) (↑gap_beta) e gap_eta gap_t gap_eps
  rw [← gap_L, hL, hβ, ht, hη, hε] at i
  --> i : Isolated top_L top_beta e top_eta top_t top_eps
  exact bounds T i (elo.trans he) (poly_bath _) (@hasParity_bath F _ ⟨by omega⟩ 0) jets
end Neel.Main
end
section -- Main.Main
section
open Neel Neel.Main
theorem lower : Facts_Boot_Num → Facts_Four_Num → Facts_Gap_Num → Facts_Loop_Check → Facts_Loop_Num → Facts_Loop_Sys → Facts_Loop_SysVm → Facts_Luck_Num → Facts_Main_Num → Facts_Six_Glue → Facts_Six_Num → Facts_Six_Sym → Facts_Strip_Data → Facts_Therm_Link → Facts_Therm_Mat → Facts_Therm_Vm → Facts_Top_Num → Facts_Vm_Check → Facts_Vm_Run → Lower (0.201457933242) :=
  fun h_Boot_Num h_Four_Num h_Gap_Num h_Loop_Check h_Loop_Num h_Loop_Sys h_Loop_SysVm h_Luck_Num h_Main_Num h_Six_Glue h_Six_Num h_Six_Sym h_Strip_Data h_Therm_Link h_Therm_Mat h_Therm_Vm h_Top_Num h_Vm_Check h_Vm_Run =>
    ((join h_Strip_Data h_Top_Num h_Boot_Num h_Gap_Num h_Main_Num) (fromRing h_Luck_Num h_Vm_Check h_Vm_Run h_Loop_Sys h_Loop_SysVm h_Loop_Check h_Loop_Num) (fromTherm h_Strip_Data h_Therm_Mat h_Therm_Vm h_Therm_Link) (fromBoot h_Four_Num h_Six_Sym h_Six_Num h_Six_Glue)).1.trans' h_Main_Num.2.2.1.1
theorem upper : Facts_Boot_Num → Facts_Four_Num → Facts_Gap_Num → Facts_Loop_Check → Facts_Loop_Num → Facts_Loop_Sys → Facts_Loop_SysVm → Facts_Luck_Num → Facts_Main_Num → Facts_Six_Glue → Facts_Six_Num → Facts_Six_Sym → Facts_Strip_Data → Facts_Therm_Link → Facts_Therm_Mat → Facts_Therm_Vm → Facts_Top_Num → Facts_Vm_Check → Facts_Vm_Run → Upper (0.201458345300) :=
  fun h_Boot_Num h_Four_Num h_Gap_Num h_Loop_Check h_Loop_Num h_Loop_Sys h_Loop_SysVm h_Luck_Num h_Main_Num h_Six_Glue h_Six_Num h_Six_Sym h_Strip_Data h_Therm_Link h_Therm_Mat h_Therm_Vm h_Top_Num h_Vm_Check h_Vm_Run =>
    ((join h_Strip_Data h_Top_Num h_Boot_Num h_Gap_Num h_Main_Num) (fromRing h_Luck_Num h_Vm_Check h_Vm_Run h_Loop_Sys h_Loop_SysVm h_Loop_Check h_Loop_Num) (fromTherm h_Strip_Data h_Therm_Mat h_Therm_Vm h_Therm_Link) (fromBoot h_Four_Num h_Six_Sym h_Six_Num h_Six_Glue)).2.trans h_Main_Num.2.2.1.2
end
end

section
open Numerics Frag
set_option maxRecDepth 9999
set_option maxHeartbeats 2000000
open Neel in
theorem main : Facts → Lower (0.201457933242) := fun h => lower (And.intro (by simpa only [Fboot_V_eq, frag0_all, frag32_215, frag33_215, frag34_215, frag35_215, frag36_215, frag3_all, frag4_all, frag7_all, frag8_all, ↓reduceIte, Nat.reduceLT, Frag.r0, Frag.r1, Frag.r2, Frag.r3] using h.2.2.2.2.2.2.2.2.2.2.2.2.2.2.2.2.2.2.2.2.2.2.2.2.2.2.2.2.2.2.2.2.2.2.2.2.2.2.2.1) (And.intro (by simpa only [frag0_all, frag39_223, frag3_all, frag40_223, frag41_223, frag4_all, ↓reduceIte, Nat.reduceLT, Frag.r0, Frag.r1, Frag.r2, Frag.r3] using h.2.2.2.2.2.2.2.2.2.2.2.2.2.2.2.2.1) (And.intro (by simpa only [Fbo … (21728 more characters)
```

## Numerical facts for the upper bound

The proof assumes some finite numerical facts, as the proposition `Facts`, with their definitions in the namespace `Numerics`. They were checked in ball arithmetic by a generated program, which isn't shown.

Some assertions are random. `Passes d` says that those hold for a draw `d` of independent uniform numbers, whose law is `Chance.law`. Of them, `Facts` says only that they hold with probability above 10⁻⁹.

## Proof for the upper bound

What is the same as in the lower bound's proof, or nearly so, is left out.

```lean
-- Left out here: 3117 repetitive declarations (If, step, r0, …, upper).
section
open Numerics Frag
open Neel in
theorem main : Facts → Upper (0.201458345300) := fun h => upper (And.intro (by simpa only [Fboot_V_eq, frag0_all, frag32_215, frag33_215, frag34_215, frag35_215, frag36_215, frag3_all, frag4_all, frag7_all, frag8_all, ↓reduceIte, Nat.reduceLT, Frag.r0, Frag.r1, Frag.r2, Frag.r3] using h.2.2.2.2.2.2.2.2.2.2.2.2.2.2.2.2.2.2.2.2.2.2.2.2.2.2.2.2.2.2.2.2.2.2.2.2.2.2.2.1) (And.intro (by simpa only [frag0_all, frag39_223, frag3_all, frag40_223, frag41_223, frag4_all, ↓reduceIte, Nat.reduceLT, Frag.r0, Frag.r1, Frag.r2, Frag.r3] using h.2.2.2.2.2.2.2.2.2.2.2.2.2.2.2.2.1) (And.intro (by simpa only [Fbo … (21728 more characters)
```
